# Free energy of the φ⁴ field in the continuum plane: bounds proved in Lean

## Problem

Take an L by L torus with lattice spacing a = 1/N, and a real field φ on its sites. The free field of mass 1 has density proportional to exp(−(1/2) Σ (φ(x) − φ(y))² − (a²/2) Σ φ(x)²), where the first sum is over the bonds and the second over the sites. With c the variance of φ at one site, the Wick-ordered fourth power is :φ⁴: = φ⁴ − 6cφ² + 3c². Let Z(N, L) be the mean of exp(−(a²/4) Σ :φ(x)⁴:) in the free field, and let p(N) be the limit of log Z(N, L) / (aL)² as L goes to infinity. The number is the pressure of the continuum theory: the limit of p(N) as N goes to infinity. It is less than 1.

## Result

The exact value is between 0.0027852555575376593821 and 0.0027852555575377091660. The gap is 1.8e-14 of its size. This result is probabilistic: some of the numerical facts use random numbers, and the proof shows that the chance of a false bound passing is at most 10⁻⁹.

## The claim in Lean 4

```lean
import Mathlib

namespace Problem

noncomputable section

abbrev Site (L : ℕ) := ZMod L × ZMod L

def freeWeight (a : ℝ) (L : ℕ) [NeZero L] (φ : Site L → ℝ) : ℝ :=
  Real.exp (-∑ x : Site L,
    ((φ (x + (1, 0)) - φ x) ^ 2 + (φ (x + (0, 1)) - φ x) ^ 2 + a ^ 2 * φ x ^ 2) / 2)

/-- The mean of `f` in the free field with lattice spacing `a`. -/
def freeMean (a : ℝ) (L : ℕ) [NeZero L] (f : (Site L → ℝ) → ℝ) : ℝ :=
  (∫ φ : Site L → ℝ, f φ * freeWeight a L φ) / ∫ φ : Site L → ℝ, freeWeight a L φ

def wick (c t : ℝ) : ℝ := t ^ 4 - 6 * c * t ^ 2 + 3 * c ^ 2

def partition (a : ℝ) (L : ℕ) [NeZero L] : ℝ :=
  let c := freeMean a L fun φ => φ 0 ^ 2
  freeMean a L fun φ => Real.exp (-(a ^ 2 / 4) * ∑ x : Site L, wick c (φ x))

def pressure (a : ℝ) : ℝ :=
  Filter.limsup (fun L : ℕ => Real.log (partition a (L + 1)) / (a * ((L : ℝ) + 1)) ^ 2) Filter.atTop

end

end Problem

noncomputable def value : ℝ :=
  Filter.limsup (fun N : ℕ => min 1 (Problem.pressure (1 / ((N : ℝ) + 1)))) Filter.atTop

def Lower (b : ℝ) : Prop := b ≤ value

def Upper (b : ℝ) : Prop := value ≤ b
```

## Numerical facts

The proof assumes some finite numerical facts, as the proposition `Facts`, with their definitions in the namespace `Numerics`. They were checked in ball arithmetic by a generated program, which isn't shown.

Some assertions are random. `Passes d` says that those hold for a draw `d` of independent uniform numbers, whose law is `Chance.law`. Of them, `Facts` says only that they hold with probability above 10⁻⁹.

## Proof

These are the proof's source modules, each compiled separately. Generated modules, and some other modules and declarations, are left out, often including the final theorem. Some of these lemmas weren't needed in the end, and some belong to baselines or tests with numerical facts of their own. Only the facts behind the result above were checked. Comments that start with `-->` or `/->` are Lean's own output: what is new in the first goal and its hypotheses before the next tactic, apart from very long entries. In them, … is a subterm that hasn't changed since that goal or hypothesis was last shown.

```lean
section -- Ar.Meta
/-! Tactics for the generated files. They build terms, and leave all checking to the kernel. -/

namespace Phi.Ar
open Lean Meta Elab

/-- `rfl`, or else `decide`. -/
scoped elab "ar_rfl" : tactic => Tactic.closeMainGoalUsing `ar_rfl (checkNewUnassigned := false) fun t _ => do
  if let some (_, _, b) := t.eq? then mkExpectedTypeHint (← mkEqRefl b) t else mkDecideProof t

/-- A linear identity in ℕ. -/
scoped elab "ar_lin" : tactic => Tactic.closeMainGoalUsing `ar_lin (checkNewUnassigned := false) fun t _ => do
  forallTelescope t <| fun xs t => do
    let some (.const ``True _, h) ← withReducible (Simp.Arith.Nat.simpCnstr? t) | throwError "not a linear identity:{indentExpr t}"
    mkLambdaFVars xs (mkApp2 (mkConst ``of_eq_true) t h)

scoped macro "ar_hyp" : tactic => `(tactic| with_reducible assumption)

partial def innerFn (e : Expr) (path : List Name) : MetaM Expr :=
  match e with
  | .letE n _ v b _ =>
    if n ∈ path then lambdaTelescope v fun xs v => do mkLambdaFVars xs (← innerFn v path) else innerFn (b.instantiate1 v) path
  | _ => Core.transform e fun
    | .letE _ _ v b _ => return .visit (b.instantiate1 v)
    | e => return if e.isApp && e.getAppFn.isLambda then .visit e.headBeta else .continue

/-- The local function `e_` (or else `f_`), or `x_`, of a table, with the parameters of those around it, and without any `let`. -/
scoped elab "ar_fn% " t:term:max x:ident : term => do
  let t ← Term.elabTermAndSynthesize t none
  lambdaTelescope ((← getConstInfoDefn t.getAppFn.constName!).value.beta t.getAppArgs) fun _ e =>
    innerFn e [`f_, `e_, `mid_, `body_, x.getId]

def Agree (g' g : ℕ → ℕ → ℕ → ℕ) (t : ℕ) : Prop := ∀ u < t, g' u = g u

theorem Agree.mono (g' g t s) (h : Agree g' g t) (hs : Nat.ble s t = true) : Agree g' g s :=
  fun u hu => h u (hu.trans_le (Nat.le_of_ble_eq_true hs))

theorem Agree.at (g' g t s) (h : Agree g' g t) (hs : Nat.ble (s + 1) t = true) : g' s = g s := h s (Nat.le_of_ble_eq_true hs)

/-- `f a₁ a₂ … = f b₁ b₂ …` from the triples `(aᵢ, bᵢ, proof)`. -/
def congrAll (f type : Expr) (args : Array (Expr × Expr × Expr)) : Expr := Id.run do
  let mut (f, g, type, h) := (f, f, type, mkApp2 (.const ``Eq.refl [1]) type f)
  for (a, b, e) in args do
    (f, g, type, h) := (f.app a, g.app b, type.bindingBody!, mkApp8 (.const ``congr [1, 1]) type.bindingDomain! type.bindingBody! f g a b h e)
  h

/-- Makes each `let` of the function `S` a definition `X`, and proves `X_dep` and `S_eq`. Plain `rfl` would take exponential time. -/
scoped elab "ar_scope " S:ident : command => Command.liftTermElabM <| withOptions (Elab.async.set · false) do
  let S := `Numerics ++ S.getId
  let envType := (← getConstInfo ``Agree).type.bindingDomain!
  let eq (type a b) := mkApp3 (.const ``Eq [1]) type a b
  let thm (name xs type value) : MetaM Unit := do
    addDecl <| .thmDecl { name, levelParams := [], type := ← mkForallFVars xs type, value := ← mkLambdaFVars xs value }
  lambdaLetTelescope (← getConstInfoDefn S).value (preserveNondepLet := false) fun xs result =>
  withLocalDeclD `g envType fun g => withLocalDeclD `g' envType fun g' => do
    let ctx ← getLCtx
    let (lets, params) := xs.partition (ctx.getFVar! · |>.isLet)
    let (draw, run) := params.partition fun x => (ctx.getFVar! x).userName == `draw_
    let g₀ := mkAppN (mkConst `Numerics.mc_gauss) draw
    let name (x) := `Numerics ++ (ctx.getFVar! x).userName
    let gauss (x) := do (← (← (ctx.getFVar! x).userName.toString.dropPrefix? "gauss").dropSuffix? "_").toNat?
    let args (g) := draw.map (fun _ => g) ++ run
    let named (g x) := if let some t := gauss x then mkApp g (mkNatLit t) else mkAppN (mkConst (name x)) (args g)
    let mut known : Std.HashMap Expr (Nat × Expr) := {}
    let step (known : Std.HashMap Expr (Nat × Expr)) (v type : Expr) :=
      let ys := (collectFVars {} v).fvarIds.map mkFVar |>.filter known.contains
      let body := v.abstract ys
      let bind (b : Name → Expr → Expr → BinderInfo → Expr) := ys.foldr fun y e => b `x (ctx.getFVar! y).type e .default
      let cong (f : Expr → Expr × Expr × Expr) := congrAll (bind .lam body) (bind .forallE type) (ys.map f)
      (ys, fun g => body.instantiateRev (ys.map (named g)), cong, cong fun y => (y, named g₀ y, known[y]!.2))
    for x in lets do
      let type := (ctx.getFVar! x).type
      let hint := (mkExpectedPropHint · (eq type x (named g₀ x)))
      if let some t := gauss x then
        known := known.insert x (t + 1, hint (congrAll x type #[]))
        continue
      let (ys, value, cong, h) := step known (ctx.getFVar! x).value type
      let t := ys.foldl (max · known[·]!.1) 0
      let value ← mkLambdaFVars (args g) (value g)
      addDecl <| .defnDecl {
        name := name x, levelParams := [], type := ← mkForallFVars (args g) type, value, safety := .safe
        hints := .regular (getMaxHeight (← getEnv) value + 1) }
      modifyEnv (addNoncomputable · (name x))
      enableRealizationsForConst (name x)
      unless draw.isEmpty do
        let vars := #[g', g] ++ run
        withLocalDeclD `h ((← getConstInfoDefn ``Agree).value.beta #[g', g, mkNatLit t]) fun h => do
          let use (lem s) := mkApp6 (mkConst lem) g' g (mkNatLit t) (mkNatLit s) h reflBoolTrue
          withNewBinderInfos (vars.map (·.fvarId!, .implicit)) <|
            thm ((name x).appendAfter "_dep") (vars.push h) (eq type (named g' x) (named g x)) <| cong fun y => (named g' y, named g y,
              if let some s := gauss y then use ``Agree.at s
              else mkAppN (mkConst ((name y).appendAfter "_dep")) (vars.push (use ``Agree.mono known[y]!.1)))
      known := known.insert x (t, hint h)
    let lhs := mkAppN (mkConst S) params
    let type ← inferType lhs
    let (_, value, _, h) := step known result type
    thm (S.appendAfter "_eq") params (eq type lhs (value g₀)) (← mkLetFVars lets (mkExpectedPropHint h (eq type result (value g₀))))

end Phi.Ar
end

section -- Ar.Run
/-! The commands behind in-run code (Vm/README.md). They build terms, and leave all checking to the kernel. -/

namespace Phi.Ar.Run
open Lean Meta Elab

theorem lanes {α : Type} {n b} {f F : α → ℕ → ℕ} {d : ℕ → α} (e : ∀ x p, f x p = F x p)
    (h : ∀ l < 8, ∀ b < n, b * 4 / n ≠ l ∨ f (d b) (b % 2) = 0) (hb : b < n) : F (d b) (b % 2) = 0 :=
  e .. ▸ (h _ (Nat.div_lt_of_lt_mul (by omega)) b hb).neg_resolve_left rfl

theorem nil (_ : 0 = 0) : True := trivial

theorem cons (P) [Decidable P] (Q : Prop) (n) (q : n = 0 → Q) (h : (if P then 0 else 1) + n = 0) : P ∧ Q := by simp_all

partial def tests (e : Expr) : Expr × Expr :=
  match_expr e with
  | HAdd.hAdd _ _ _ _ a b => let (Q, q) := tests b; (mkAnd (a.getArg! 1) Q, mkApp5 (mkConst ``cons) (a.getArg! 1) (a.getArg! 2) Q b q)
  | _ => (mkConst ``True, mkConst ``nil)

def eq := mkApp3 (.const ``Eq [1])

def thm (name : Name) (xs : Array Expr) (type value : Expr) : MetaM Unit := do
  addDecl <| .thmDecl { name, levelParams := [], type := ← mkForallFVars xs type, value := ← mkLambdaFVars xs value }

def defn (name : Name) (xs : Array Expr) (type value : Expr) : MetaM Unit := do
  addDecl <| .defnDecl <| ← mkDefinitionValInferringUnsafe name [] (← mkForallFVars xs type) (← mkLambdaFVars xs value)
    (.regular (getMaxHeight (← getEnv) value + 1))
  modifyEnv (addNoncomputable · name)
  enableRealizationsForConst name

/-- Congruence in the loose variables of `body`, which have the given types. -/
def cong (body type : Expr) (types : Array Expr) :=
  congrAll (types.foldr (.lam `x · · .default) body) (types.foldr (.forallE `x · · .default) type)

/-- Makes each `let` of the function `S` a definition, and proves `S_eq`. Plain `rfl` would take exponential time.
Parameters other than `gauss`, `draw_` and `run_` stand for earlier such definitions. -/
def scope (S : Name) : MetaM Unit := do
  lambdaLetTelescope (← getConstInfoDefn S).value (preserveNondepLet := false) fun xs result => do
  withLocalDeclD `g (← getConstInfo ``Agree).type.bindingDomain! fun g => do
    let decl := (← getLCtx).getFVar!
    let var (n) := xs.filter fun x => (decl x).userName == n
    let (gauss, run, params) := (var `gauss, var `run_, xs.filter fun x => !(decl x).isLet)
    let g₀ := mkAppN (mkConst `Numerics.mc_gauss) (var `draw_)
    let name (x) := `Numerics ++ (decl x).userName
    let args (g) := gauss.map (fun _ => g) ++ run
    let named (g x) := if gauss.contains x then g else mkAppN (mkConst (name x)) (args g)
    let mut known : Std.HashMap Expr Expr := {}
    let step (known : Std.HashMap Expr Expr) (v type : Expr) :=
      let ys := (collectFVars {} v).fvarIds.map mkFVar |>.filter known.contains
      let body := v.abstract ys
      (fun g => body.instantiateRev (ys.map (named g)), cong body type (ys.map (decl · |>.type)) (ys.map fun y => (y, named g₀ y, known[y]!)))
    for x in xs.filter (fun x => (decl x).userName ∉ [`draw_, `run_]) do
      let type := (decl x).type
      let hint := (mkExpectedPropHint · (eq type x (named g₀ x)))
      if (params ++ gauss).contains x then
        known := known.insert x (hint (congrAll x type #[]))
        continue
      let (value, h) := step known (decl x).value type
      let value := value g
      known := known.insert x (hint h)
      defn (name x) (args g) type value
      if let some m := (decl x).userName.toString.dropPrefix? "fails_" then
        let (R, P, h) := (Name.mkSimple s!"Run_{m}", tests value)
        defn R (args g) (.sort 0) P
        thm (R ++ `intro) (args g) (← mkArrow (eq type (named g x) (mkNatLit 0)) (mkAppN (mkConst R) (args g))) h
      let r := value.eta
      if S.isPrefixOf r.getAppFn.constName then
        let h := r.updateFn (mkConst (← getUnfoldEqnFor? r.getAppFn.constName true).get!)
        let P := (← inferType h).replace (if · == r then x else none) |>.abstract #[x]
        thm ((name x).appendAfter "_eq") (args g) (P.instantiate1 (named g x)) <|
          mkApp6 (.const ``Eq.subst [1]) type (.lam `f type P .default) r (named g x) (congrAll value type #[]) h
        setIrreducibleAttribute (name x)
    if gauss.any params.contains then return
    let lhs := mkAppN (mkConst S) params
    let type ← inferType lhs
    let (value, h) := step known result type
    thm (S.appendAfter "_eq") params (eq type lhs (value g₀)) <|
      ← mkLetFVars (xs.drop params.size) (mkExpectedPropHint h (eq type result (value g₀)))

/-- Proves `X_dep` unless it exists, and returns its number of tables. -/
partial def dep (X : Name) : MetaM ℕ := do
  if let some c := (← getEnv).find? (X.appendAfter "_dep") then
    return ← (c.type.getForallBodyMaxDepth 3).bindingDomain!.bindingBody!.bindingDomain!.appArg!.nat?.getDM (throwError "bad {c.name}")
  lambdaBoundedTelescope (← getConstInfoDefn X).value 2 fun xs v => do
  let g := xs[0]!
  withLocalDeclD `g' (← inferType g) fun g' => do
    let mut (v, atoms) := (v, #[])
    while let some a := v.find? fun e => e.isApp && (e.appFn! == g && e.appArg!.nat?.isSome || e.appFn!.isApp && e.appFn!.appArg! == g) do
      let y := mkFVar (← mkFreshFVarId)
      v := v.replace (if · == a then y else none)
      atoms := atoms.push (y, a, ← (a.appArg!.nat?.map (· + 1)).getDM (dep a.getAppFn.constName))
    if g.occurs v then throwError "{X} has a table number that is not a literal"
    let (t, vars, e) := (atoms.foldl (max · ·.2.2) 0, #[g'] ++ xs, mkAppN (mkConst X) xs)
    withLocalDeclD `h ((← getConstInfoDefn ``Agree).value.beta #[g', g, mkNatLit t]) fun h =>
    withNewBinderInfos (vars.map (·.fvarId!, .implicit)) do
      let use (lem s) := mkApp6 (mkConst lem) g' g (mkNatLit t) (mkNatLit s) h reflBoolTrue
      thm (X.appendAfter "_dep") (vars.push h) (← mkEq (e.replaceFVar g g') e) <|
        cong (v.abstract (atoms.map (·.1))) (← inferType e) (← atoms.mapM (inferType ·.2.1)) <| atoms.map fun (_, a, s) =>
          (a.replaceFVar g g', a, if a.appFn! == g then use ``Agree.at (s - 1)
            else mkAppN (mkConst (a.getAppFn.constName.appendAfter "_dep")) (vars.push (use ``Agree.mono s)))
    return t

end Run

open Lean Elab Command in
scoped elab "run_scope " S:ident : command => liftTermElabM <| withOptions (Elab.async.set · false) <| Run.scope (`Numerics ++ S.getId)

open Lean Elab Command in
scoped elab "run_dep " X:ident : command => liftTermElabM <| withOptions (Elab.async.set · false) <| discard <| Run.dep (`Numerics ++ X.getId)

end Phi.Ar
end

section -- Ar.Word
/-! The scalar operations of Ar/Num.py. -/

namespace Phi.Ar
open Numerics

scoped notation "𝐁" => (4611686018427387904 : ℕ)
scoped notation "𝐎" => (4611686018427387905 : ℕ)
scoped notation "𝐇" => (9223372036854775808 : ℕ)

variable {a b c w k l m up dn up' dn' : ℕ}

def sg (w : ℕ) : ℤ := w - 4611686018427387904

theorem arScale_eq : arScale up dn = 2 ^ up / 2 ^ dn := by
  unfold arScale arTwo
  --> ⊢ (if dn ≤ up + 1024 then 2 ^ (up + 1024 - dn) / 2 ^ 1024 else 2 ^ up / 2 ^ dn) = 2 ^ up / 2 ^ dn
  split_ifs with h
  --> h : dn ≤ up + 1024  ⊢ 2 ^ (up + 1024 - dn) / 2 ^ 1024 = 2 ^ up / 2 ^ dn
  · rw [div_eq_div_iff (by positivity) (by positivity), ← pow_add, ← pow_add, Nat.sub_add_cancel h]
  --> h : ¬dn ≤ up + 1024  ⊢ 2 ^ up / 2 ^ dn = 2 ^ up / 2 ^ dn
  · rfl

theorem arScale_pos : 0 < arScale up dn := by rw [arScale_eq]; /-> ⊢ 0 < 2 ^ up / 2 ^ dn -/ positivity

theorem arScale_congr (h : up + dn' = up' + dn) : arScale up dn = arScale up' dn' := by
  rw [arScale_eq, arScale_eq, div_eq_div_iff (by positivity) (by positivity), ← pow_add, ← pow_add, h]

theorem arScale_mul : arScale up dn * arScale up' dn' = arScale (up + up') (dn + dn') := by
  simp only [arScale_eq, pow_add, div_mul_div_comm]

theorem arScale_div : arScale up dn / arScale up' dn' = arScale (up + dn') (dn + up') := by
  simp only [arScale_eq, pow_add, div_div_div_eq]

theorem arScale_up (k) (h : up = k + dn) : arScale up dn = 2 ^ k := by simp [arScale_eq, h, pow_add]

theorem arScale_dn (k) (h : dn = k + up) : arScale up dn = (2 ^ k)⁻¹ := by
  rw [← arScale_up k h, arScale_eq, arScale_eq, inv_div]

theorem arVal_eq : arVal w up dn = sg w * arScale up dn := by simp [arVal, sg]

theorem arPow_eq : ∀ {k}, k ≤ 62 → arPow k = 2 ^ k := by decide +kernel

theorem add_spec : arAdd a b < 𝐇 → a < 𝐇 ∧ b < 𝐇 ∧ sg (arAdd a b) = sg a + sg b := by
  unfold arAdd sg; split_ifs <;> omega

theorem neg_spec : arNeg a < 𝐇 → a < 𝐇 ∧ sg (arNeg a) = -sg a := by
  unfold arNeg sg; /-> ⊢ (if a < 9223372036854775808 then 9223372036854775808 - a else a) < 9223372036854775808 → a < 9223372036854775808 ∧ ↑(if a < 9223372036854775808 then 9223372036854775808 - a else a) - 4611686018427387904 = -(↑a - 4611686018427387904) -/ split_ifs <;> omega

theorem pow_split (h : k ≤ 62) : (2 : ℤ) ^ (62 - k) * 2 ^ k = 4611686018427387904 := by
  rw [← pow_add, Nat.sub_add_cancel h]; /-> ⊢ 2 ^ 62 = 4611686018427387904 -/ rfl

theorem round_div (z : ℤ) : round (z * (2 ^ k)⁻¹ : ℝ) = (z + 2 ^ k / 2) / 2 ^ k := by
  rcases k with _ | k
  --> ⊢ round (↑z * (2 ^ 0)⁻¹) = (z + 2 ^ 0 / 2) / 2 ^ 0
  · simp
  --> ⊢ round (↑z * (2 ^ (k + 1))⁻¹) = (z + 2 ^ (k + 1) / 2) / 2 ^ (k + 1)
  have := Int.floor_div_natCast ((z + 2 ^ k : ℤ) : ℝ) (2 ^ (k + 1))
  --> this : ⌊↑(z + 2 ^ k) / ↑(2 ^ (k + 1))⌋ = ⌊↑(z + 2 ^ k)⌋ / ↑(2 ^ (k + 1))
  rw [Int.floor_intCast] at this
  --> this : ⌊↑(z + 2 ^ k) / ↑(2 ^ (k + 1))⌋ = (z + 2 ^ k) / ↑(2 ^ (k + 1))
  rw [round_eq]
  --> ⊢ ⌊↑z * (2 ^ (k + 1))⁻¹ + 1 / 2⌋ = (z + 2 ^ (k + 1) / 2) / 2 ^ (k + 1)
  convert this using 2
  --> ⊢ ↑z * (2 ^ (k + 1))⁻¹ + 1 / 2 = ↑(z + 2 ^ k) / ↑(2 ^ (k + 1))
  · push_cast; /-> ⊢ ↑z * (2 ^ (k + 1))⁻¹ + 1 / 2 = (↑z + 2 ^ k) / 2 ^ (k + 1) -/ field
  --> ⊢ z + 2 ^ (k + 1) / 2 = z + 2 ^ k
  · simp [pow_succ]
  --> ⊢ 2 ^ (k + 1) = ↑(2 ^ (k + 1))
  · simp

theorem round_right (h : k ≤ 62) :
    round (sg w * (2 ^ k)⁻¹ : ℝ) = ((w + arPow k / 2) / arPow k : ℕ) - arPow (62 - k) := by
  rw [round_div, arPow_eq h, arPow_eq (Nat.sub_le ..), sg, ← pow_split h, sub_add_eq_add_sub,
    Int.sub_mul_ediv_right _ _ (by positivity)]
  --> ⊢ (↑w + 2 ^ k / 2) / 2 ^ k - 2 ^ (62 - k) = ↑((w + 2 ^ k / 2) / 2 ^ k) - ↑(2 ^ (62 - k))
  simp

theorem round_small (hw : w < 𝐇) (h : 62 < k) : round (sg w * (2 ^ k)⁻¹ : ℝ) = 0 := by
  have : (2 : ℤ) ^ 63 ≤ 2 ^ k := pow_le_pow_right₀ one_le_two h
  rw [round_div, sg]
  --> ⊢ (↑w - 4611686018427387904 + 2 ^ k / 2) / 2 ^ k = 0
  exact Int.ediv_eq_zero_of_lt (by omega) (by omega)

theorem round_left (z : ℤ) : round (z * 2 ^ k : ℝ) = z * 2 ^ k := by exact_mod_cast round_intCast (α := ℝ) (z * 2 ^ k)

theorem right_spec (h : k ≤ 62) : arRight c w k < 𝐇 → sg (arRight c w k) = sg c + round (sg w * (2 ^ k)⁻¹ : ℝ) := by
  rw [round_right h]; simp only [arRight, sg]
  generalize (w + arPow k / 2) / arPow k = q
  --> q : ℕ
  --> ⊢ (if c < 9223372036854775808 ∧ w < 9223372036854775808 ∧ arPow (62 - k) ≤ q + c then q + c - arPow (62 - k) else 9223372036854775808) < 9223372036854775808 → ↑(if c < 9223372036854775808 ∧ w < 9223372036854775808 ∧ arPow (62 - k) ≤ q + c then q + c - arPow (62 - k) else 9223372036854775808) - 4611686018427387904 = ↑c - 4611686018427387904 + (↑q - ↑(arPow (62 - k)))
  split_ifs <;> omega

theorem left_aux (h : k ≤ 62) (hv : (a : ℤ) = sg w + arPow (62 - k)) : sg (a * arPow k) = sg w * 2 ^ k := by
  rw [sg, Nat.cast_mul, hv, arPow_eq h, arPow_eq (Nat.sub_le ..), ← pow_split h]; push_cast; /-> ⊢ (sg w + 2 ^ (62 - k)) * 2 ^ k - 2 ^ (62 - k) * 2 ^ k = sg w * 2 ^ k -/ ring

theorem left_spec (h : k ≤ 62) : arLeft c w k < 𝐇 → sg (arLeft c w k) = sg c + sg w * 2 ^ k := by
  simp only [arLeft]; split_ifs with h1
  --> h1 : 4611686018427387904 ≤ w + arPow (62 - k) ∧ 4611686018427387904 ≤ (w + arPow (62 - k) - 4611686018427387904) * arPow k + c
  --> ⊢ (w + arPow (62 - k) - 4611686018427387904) * arPow k + c - 4611686018427387904 < 9223372036854775808 → sg ((w + arPow (62 - k) - 4611686018427387904) * arPow k + c - 4611686018427387904) = sg c + sg w * 2 ^ k
  · rw [← left_aux (a := w + arPow (62 - k) - 𝐁) h] <;> unfold sg <;> omega
  --> h1 : ¬(4611686018427387904 ≤ w + arPow (62 - k) ∧ 4611686018427387904 ≤ (w + arPow (62 - k) - 4611686018427387904) * arPow k + c)
  --> ⊢ 9223372036854775808 < 9223372036854775808 → sg 9223372036854775808 = sg c + sg w * 2 ^ k
  · omega

theorem shift_spec : arShift c w up dn < 𝐇 →
    c < 𝐇 ∧ w < 𝐇 ∧ sg (arShift c w up dn) = sg c + round (sg w * arScale up dn) := by
  have : arShift c w up dn = if c < 𝐇 ∧ w < 𝐇 then if up < dn then if dn - up ≤ 62 then arRight c w (dn - up) else c
      else if up - dn ≤ 62 then arLeft c w (up - dn) else if w = 𝐁 then c else 𝐇 else 𝐇 := by
    simp only [arShift, arRight, arLeft]
  rw [this]; clear this
  split_ifs with h0 h1 h2 h2 h3 <;> first | (exact fun h => absurd h (lt_irrefl _)) | refine fun h => ⟨h0.1, h0.2, ?_⟩
  --> h0 : c < 9223372036854775808 ∧ w < 9223372036854775808;  h1 : up < dn;  h2 : dn - up ≤ 62
  --> h : arRight c w (dn - up) < 9223372036854775808
  --> ⊢ sg (arRight c w (dn - up)) = sg c + round (↑(sg w) * arScale up dn)
  · rw [arScale_dn (dn - up) (by omega), right_spec h2 h]
  --> h0 : c < 9223372036854775808 ∧ w < 9223372036854775808;  h1 : up < dn;  h2 : ¬dn - up ≤ 62
  --> h : c < 9223372036854775808  ⊢ sg c = sg c + round (↑(sg w) * arScale up dn)
  · rw [arScale_dn (dn - up) (by omega), round_small h0.2 (by omega), add_zero]
  --> h0 : c < 9223372036854775808 ∧ w < 9223372036854775808;  h1 : ¬up < dn;  h2 : up - dn ≤ 62
  --> h : arLeft c w (up - dn) < 9223372036854775808
  --> ⊢ sg (arLeft c w (up - dn)) = sg c + round (↑(sg w) * arScale up dn)
  · rw [arScale_up (up - dn) (by omega), left_spec h2 h, round_left]
  --> h0 : c < 9223372036854775808 ∧ w < 9223372036854775808;  h1 : ¬up < dn;  h2 : ¬up - dn ≤ 62
  --> h3 : w = 4611686018427387904;  h : c < 9223372036854775808
  --> ⊢ sg c = sg c + round (↑(sg w) * arScale up dn)
  · simp [h3, sg]

theorem rem_spec : arRem w k < 𝐇 → w < 𝐇 ∧ sg (arRem w k) = sg w - 2 ^ k * round (sg w * (2 ^ k)⁻¹ : ℝ) := by
  unfold arRem; split_ifs with h
  --> h : k ≤ 62 ∧ w < 9223372036854775808
  --> ⊢ (w + arPow k / 2) % arPow k + 4611686018427387904 - arPow k / 2 < 9223372036854775808 → w < 9223372036854775808 ∧ sg ((w + arPow k / 2) % arPow k + 4611686018427387904 - arPow k / 2) = …
  · have : 2 ^ k ≤ 2 ^ 62 := Nat.pow_le_pow_right two_pos h.1
    refine fun _ => ⟨h.2, ?_⟩
    --> x✝ : (w + arPow k / 2) % arPow k + 4611686018427387904 - arPow k / 2 < 9223372036854775808
    --> ⊢ sg ((w + arPow k / 2) % arPow k + 4611686018427387904 - arPow k / 2) = sg w - 2 ^ k * round (↑(sg w) * (2 ^ k)⁻¹)
    rw [round_right h.1, arPow_eq h.1, arPow_eq (Nat.sub_le ..), sg, sg, Nat.cast_sub (by omega)]
    --> ⊢ ↑((w + 2 ^ k / 2) % 2 ^ k + 4611686018427387904) - ↑(2 ^ k / 2) - 4611686018427387904 = ↑w - 4611686018427387904 - 2 ^ k * (↑((w + 2 ^ k / 2) / 2 ^ k) - ↑(2 ^ (62 - k)))
    push_cast
    --> ⊢ (↑w + 2 ^ k / 2) % 2 ^ k + 4611686018427387904 - 2 ^ k / 2 - 4611686018427387904 = ↑w - 4611686018427387904 - 2 ^ k * ((↑w + 2 ^ k / 2) / 2 ^ k - 2 ^ (62 - k))
    rw [Int.emod_def, ← pow_split h.1]; /-> ⊢ ↑w + 2 ^ k / 2 - 2 ^ k * ((↑w + 2 ^ k / 2) / 2 ^ k) + 2 ^ (62 - k) * 2 ^ k - 2 ^ k / 2 - 2 ^ (62 - k) * 2 ^ k = ↑w - 2 ^ (62 - k) * 2 ^ k - … -/ ring
  --> h : ¬(k ≤ 62 ∧ w < 9223372036854775808)
  --> ⊢ w < 9223372036854775808 → w < 9223372036854775808 ∧ sg w = sg w - 2 ^ k * round (↑(sg w) * (2 ^ k)⁻¹)
  · exact fun hw => ⟨hw, by rw [round_small hw (by omega)]; /-> hw : w < 9223372036854775808  ⊢ sg w = sg w - 2 ^ k * 0 -/ ring⟩

/-- The `m` bits above level `l`, or all of them if `m = 0`. -/
def win (l m : ℕ) : (ℕ → ℤ) →+ ℤ :=
  .mk' (fun F => F l - (if m = 0 then 0 else 2 ^ m) * F (l + m)) fun F G => by simp only [Pi.add_apply]; /-> ⊢ F l + G l - (if m = 0 then 0 else 2 ^ m) * (F (l + m) + G (l + m)) = F l - (if m = 0 then 0 else 2 ^ m) * F (l + m) + (G l - (if m = 0 then 0 else 2 ^ m) * G (l + m)) -/ ring

theorem acc_spec (h : arAcc c w up dn l m < 𝐇) :
    c < 𝐇 ∧ w < 𝐇 ∧ sg (arAcc c w up dn l m) = sg c + win l m fun l => round (sg w * arScale up (dn + l)) := by
  have : arAcc c w up dn l m = arShift c (if m = 0 then w else arRem w (dn + l + m - up)) up (dn + l) := by
    simp only [arAcc, arRem]
  rw [this] at h ⊢; clear this
  --> h : arShift c (if m = 0 then w else arRem w (dn + l + m - up)) up (dn + l) < 9223372036854775808
  --> ⊢ c < 9223372036854775808 ∧ w < 9223372036854775808 ∧ sg (arShift c (if m = 0 then w else arRem w (dn + l + m - up)) up (dn + l)) = …
  obtain ⟨hc, hw, e⟩ := shift_spec h
  --> hc : c < 9223372036854775808
  --> hw : (if m = 0 then w else arRem w (dn + l + m - up)) < 9223372036854775808
  --> e : sg (arShift c (if m = 0 then w else arRem w (dn + l + m - up)) up (dn + l)) = sg c + round (↑(sg (if m = 0 then w else arRem w (dn + l + m - up))) * arScale up (dn + l))
  rw [e]; clear e h
  --> ⊢ c < 9223372036854775808 ∧ w < 9223372036854775808 ∧ sg c + round (↑(sg …) * arScale up (dn + l)) = …
  simp only [win, AddMonoidHom.mk'_apply]
  --> ⊢ c < 9223372036854775808 ∧ w < 9223372036854775808 ∧ … = sg c + (… - (if m = 0 then 0 else 2 ^ m) * round (↑(sg w) * arScale up (dn + (l + m))))
  split_ifs at hw ⊢
  --> h✝ : m = 0;  hw : w < 9223372036854775808
  --> ⊢ c < 9223372036854775808 ∧ w < 9223372036854775808 ∧ sg c + … = sg c + (round (↑(sg w) * arScale up (dn + l)) - 0 * …)
  · simp [hc, hw]
  --> h✝ : ¬m = 0;  hw : arRem w (dn + l + m - up) < 9223372036854775808
  --> ⊢ c < 9223372036854775808 ∧ w < 9223372036854775808 ∧ sg c + round (↑(sg (arRem w (dn + l + m - up))) * arScale up (dn + l)) = sg c + (… - 2 ^ m * …)
  obtain ⟨hw, e⟩ := rem_spec hw
  --> hw : w < 9223372036854775808
  --> e : sg (arRem w (dn + l + m - up)) = sg w - 2 ^ (dn + l + m - up) * round (↑(sg w) * (2 ^ (dn + l + m - up))⁻¹)
  refine ⟨hc, hw, congrArg _ ?_⟩
  --> ⊢ round (↑(sg (arRem w (dn + l + m - up))) * arScale up (dn + l)) = round (↑(sg w) * arScale up (dn + l)) - 2 ^ m * round (↑(sg w) * arScale up (dn + (l + m)))
  rw [e]; clear e
  --> ⊢ round (↑(sg w - 2 ^ (dn + l + m - up) * round (↑(sg w) * (2 ^ (dn + l + m - up))⁻¹)) * arScale up (dn + l)) = …
  generalize hk : dn + l + m - up = k
  --> k : ℕ;  hk : dn + l + m - up = k
  --> ⊢ round (↑(sg w - 2 ^ k * round (↑(sg w) * (2 ^ k)⁻¹)) * arScale up (dn + l)) = …
  rcases le_total up (dn + l + m) with h | h
  --> h : up ≤ dn + l + m
  · rw [arScale_dn (dn := dn + (l + m)) k (by omega), ← round_sub_intCast,
      arScale_congr (up' := m) (dn' := k) (by omega), arScale_eq]
    --> ⊢ round (… * (2 ^ m / 2 ^ k)) = round (↑(sg w) * (2 ^ m / 2 ^ k) - ↑(2 ^ m * round (↑(sg w) * (2 ^ k)⁻¹)))
    congr 1; push_cast; /-> ⊢ (↑(sg w) - 2 ^ k * ↑(round (↑(sg w) * (2 ^ k)⁻¹))) * (2 ^ m / 2 ^ k) = ↑(sg w) * (2 ^ m / 2 ^ k) - 2 ^ m * ↑(round (↑(sg w) * (2 ^ k)⁻¹)) -/ field
  --> h : dn + l + m ≤ up
  · obtain ⟨j, rfl⟩ := Nat.exists_eq_add_of_le h
    --> j : ℕ;  hw : arRem w (dn + l + m - (dn + l + m + j)) < 9223372036854775808
    --> hk : dn + l + m - (dn + l + m + j) = k;  h : dn + l + m ≤ dn + l + m + j
    --> ⊢ round (… * arScale (dn + l + m + j) (dn + l)) = round (↑(sg w) * arScale (dn + l + m + j) (dn + l)) - 2 ^ m * round (↑(sg w) * arScale (dn + l + m + j) (dn + (l + m)))
    rw [arScale_up (dn := dn + (l + m)) j (by omega), arScale_up (j + m) (by omega), show k = 0 by omega]
    --> ⊢ round (↑(sg w - 2 ^ 0 * round (↑(sg w) * (2 ^ 0)⁻¹)) * 2 ^ (j + m)) = round (↑(sg w) * 2 ^ (j + m)) - 2 ^ m * round (↑(sg w) * 2 ^ j)
    simp only [round_left]; simp; /-> ⊢ 0 = sg w * 2 ^ (j + m) - 2 ^ m * (sg w * 2 ^ j) -/ ring

theorem hi_lo (ha : a < 𝐇) (hb : b < 𝐇) : sg a * sg b = sg (arHi a b) * 2 ^ 62 + sg (arLo a b) ∧
    a / 2147483648 * (b / 2147483648) + (arMid a b / 2147483648 + (𝐇 - a)) = arHi a b + b := by
  have h1 : a * b + 2 ^ 62 = (a / 2147483648 * (b / 2147483648) + arMid a b / 2147483648) * 2 ^ 62 + arLo a b := by
    have d := (Nat.div_add_mod · 2147483648)
    --> d : ∀ (x : ℕ), 2147483648 * (x / 2147483648) + x % 2147483648 = x
    have e := (d _).trans (arMid.eq_1 a b)
    --> e : 2147483648 * (arMid a b / 2147483648) + arMid a b % 2147483648 = a / 2147483648 * (b % 2147483648) + a % 2147483648 * (b / 2147483648) + (a % 2147483648 * (b % 2147483648) / 2147483648 + 1073741824)
    rw [arLo, ← congr($(d a) * $(d b))]
    --> ⊢ (2147483648 * (a / 2147483648) + a % 2147483648) * (2147483648 * (b / 2147483648) + b % 2147483648) + 2 ^ 62 = … + (arMid a b % 2147483648 * 2147483648 + a % 2147483648 * (b % 2147483648) % 2147483648 + 2305843009213693952)
    linarith [d (a % 2147483648 * (b % 2147483648))]
  have h2 : sg a * sg b = (a * b : ℕ) - 2 ^ 62 * (a + b) + 2 ^ 124 := by unfold sg; push_cast; /-> ⊢ (↑a - 4611686018427387904) * (↑b - 4611686018427387904) = ↑a * ↑b - 4611686018427387904 * (↑a + ↑b) + 21267647932558653966460912964485513216 -/ ring
  have h3 : -2 ^ 124 ≤ sg a * sg b := by
    zify at ha hb
    --> ha : ↑a < 9223372036854775808;  hb : ↑b < 9223372036854775808
    unfold sg; /-> ⊢ -2 ^ 124 ≤ (↑a - 4611686018427387904) * (↑b - 4611686018427387904) -/ linarith [mul_pos (sub_pos.2 ha) (sub_pos.2 hb), show (0 : ℤ) ≤ a * b by positivity]
  have h4 : arLo a b < 𝐇 := by unfold arLo; /-> ⊢ arMid a b % 2147483648 * 2147483648 + a % 2147483648 * (b % 2147483648) % 2147483648 + 2305843009213693952 < 9223372036854775808 -/ omega
  rw [arHi, if_pos ⟨ha, hb⟩]
  --> ⊢ sg a * sg b = sg (a / 2147483648 * (b / 2147483648) + arMid a b / 2147483648 + (9223372036854775808 - a) - b) * 2 ^ 62 + sg (arLo a b) ∧ … = a / 2147483648 * (b / 2147483648) + arMid a b / 2147483648 + (9223372036854775808 - a) - b + b
  rw [h2] at h3 ⊢; clear h2
  --> h3 : -2 ^ 124 ≤ ↑(a * b) - 2 ^ 62 * (↑a + ↑b) + 2 ^ 124
  --> ⊢ ↑(a * b) - 2 ^ 62 * (↑a + ↑b) + 2 ^ 124 = … ∧ …
  generalize a * b = p, a / 2147483648 * (b / 2147483648) = q, arMid a b / 2147483648 = r at *
  --> p q r : ℕ;  h1 : p + 2 ^ 62 = (q + r) * 2 ^ 62 + arLo a b
  --> h3 : -2 ^ 124 ≤ ↑p - 2 ^ 62 * (↑a + ↑b) + 2 ^ 124
  --> ⊢ ↑p - 2 ^ 62 * (↑a + ↑b) + 2 ^ 124 = sg (q + r + (9223372036854775808 - a) - b) * 2 ^ 62 + sg (arLo a b) ∧ q + (r + (9223372036854775808 - a)) = q + r + (9223372036854775808 - a) - b + b
  unfold sg; /-> ⊢ ↑p - 2 ^ 62 * (↑a + ↑b) + 2 ^ 124 = (↑… - 4611686018427387904) * 2 ^ 62 + (↑(arLo a b) - 4611686018427387904) ∧ … -/ omega

theorem hi_lt : arHi a b < 𝐇 → a < 𝐇 ∧ b < 𝐇 := by
  unfold arHi; /-> ⊢ (if … then a / 2147483648 * (b / 2147483648) + arMid a b / 2147483648 + (9223372036854775808 - a) - b else 9223372036854775808) < 9223372036854775808 → a < 9223372036854775808 ∧ b < 9223372036854775808 -/ split_ifs with h <;> simp [h]

theorem fma_spec : arFma c a b up dn < 𝐇 → c < 𝐇 ∧ (a < 𝐇 ∧ b < 𝐇) ∧
    sg (arFma c a b up dn) = sg c + round (sg (arHi a b) * arScale (up + 62) dn) + round (sg (arLo a b) * arScale up dn) := by
  obtain ⟨s, hs⟩ := exists_eq' (a' := dn - up)
  --> s : ℕ;  hs : dn - up = s
  obtain ⟨top, ht⟩ := exists_eq' (a' := a / 2147483648 * (b / 2147483648) + (arMid a b / 2147483648 + (𝐇 - a)))
  --> top : ℕ
  --> ht : a / 2147483648 * (b / 2147483648) + (arMid a b / 2147483648 + (9223372036854775808 - a)) = top
  obtain ⟨q, hq⟩ := exists_eq' (a' := (arLo a b + arPow s / 2) / arPow s)
  --> q : ℕ;  hq : (arLo a b + arPow s / 2) / arPow s = q
  obtain ⟨v, hv⟩ := exists_eq' (a' := top + arPow s - (b + 𝐁))
  --> v : ℕ;  hv : top + arPow s - (b + 4611686018427387904) = v
  have : arFma c a b up dn = if up ≤ dn ∧ s ≤ 124 ∧ a < 𝐇 ∧ b < 𝐇 ∧ c < 𝐇 then if 62 < s then arRight c (top - b) (s - 62) else
      if b + 𝐁 ≤ top + arPow s ∧ 𝐁 + arPow (62 - s) ≤ v * arPow (62 - s) + c + q
      then v * arPow (62 - s) + c + q - (𝐁 + arPow (62 - s)) else 𝐇 else arMul c a b up dn := by
    simp only [arFma, arRight, ← hv, ← hq, ← ht, ← hs, arLo, arMid]
  rw [this]; clear this
  split_ifs with h0 h1 h2 <;> intro h
  --> h0 : up ≤ dn ∧ s ≤ 124 ∧ a < 9223372036854775808 ∧ b < 9223372036854775808 ∧ c < 9223372036854775808
  --> h1 : 62 < s;  h : arRight c (top - b) (s - 62) < 9223372036854775808
  --> ⊢ c < 9223372036854775808 ∧ … ∧ sg (arRight c (top - b) (s - 62)) = …
  · obtain ⟨h2, h3, ha, hb, hc⟩ := h0
    --> h2 : up ≤ dn;  h3 : s ≤ 124;  ha : a < 9223372036854775808;  hb : b < 9223372036854775808
    --> hc : c < 9223372036854775808
    rw [right_spec (by omega) h, ← ht, (hi_lo ha hb).2, arScale_dn (s - 62) (by omega), arScale_dn s (by omega),
      round_small (w := arLo a b) (by unfold arLo; omega) h1]
    --> ⊢ c < 9223372036854775808 ∧ … ∧ sg c + round (↑(sg (arHi a b + b - b)) * (2 ^ (s - 62))⁻¹) = sg c + round (↑(sg (arHi a b)) * (2 ^ (s - 62))⁻¹) + 0
    simp [ha, hb, hc]
  --> h0 : up ≤ dn ∧ s ≤ 124 ∧ a < 9223372036854775808 ∧ b < 9223372036854775808 ∧ c < 9223372036854775808
  --> h1 : ¬62 < s
  --> h2 : b + 4611686018427387904 ≤ top + arPow s ∧ 4611686018427387904 + arPow (62 - s) ≤ v * arPow (62 - s) + c + q
  --> h : v * arPow (62 - s) + c + q - (4611686018427387904 + arPow (62 - s)) < 9223372036854775808
  --> ⊢ c < 9223372036854775808 ∧ … ∧ sg (v * arPow (62 - s) + c + q - (4611686018427387904 + arPow (62 - s))) = …
  · obtain ⟨h4, h3, ha, hb, hc⟩ := h0
    --> h4 : up ≤ dn;  h3 : s ≤ 124;  ha : a < 9223372036854775808;  hb : b < 9223372036854775808
    --> hc : c < 9223372036854775808
    rw [(hi_lo ha hb).2] at ht
    --> ht : arHi a b + b = top
    rw [arScale_up (62 - s) (by omega), arScale_dn s (by omega), round_left, round_right (by omega), hq,
      ← left_aux (a := v) (Nat.sub_le ..) (by rw [Nat.sub_sub_self (by omega), sg]; /-> ⊢ ↑v = ↑(arHi a b) - 4611686018427387904 + ↑(arPow s) -/ omega)]
    --> ⊢ c < 9223372036854775808 ∧ … ∧ … = sg c + sg (v * arPow (62 - s)) + (↑q - ↑(arPow (62 - s)))
    unfold sg; /-> ⊢ c < 9223372036854775808 ∧ … ∧ ↑… - 4611686018427387904 = ↑c - 4611686018427387904 + (↑(v * arPow (62 - s)) - 4611686018427387904) + (↑q - ↑(arPow (62 - s))) -/ omega
  --> h0 : up ≤ dn ∧ s ≤ 124 ∧ a < 9223372036854775808 ∧ b < 9223372036854775808 ∧ c < 9223372036854775808
  --> h1 : ¬62 < s
  --> h2 : ¬(b + 4611686018427387904 ≤ top + arPow s ∧ 4611686018427387904 + arPow (62 - s) ≤ v * arPow (62 - s) + c + q)
  --> h : 9223372036854775808 < 9223372036854775808
  --> ⊢ c < 9223372036854775808 ∧ … ∧ sg 9223372036854775808 = …
  · omega
  --> h0 : ¬(up ≤ dn ∧ s ≤ 124 ∧ a < 9223372036854775808 ∧ b < 9223372036854775808 ∧ c < 9223372036854775808)
  --> h : arMul c a b up dn < 9223372036854775808
  --> ⊢ c < 9223372036854775808 ∧ … ∧ sg (arMul c a b up dn) = …
  · obtain ⟨h1, -, e1⟩ := shift_spec (arMul.eq_1 .. ▸ h)
    --> h1 : arShift c (arHi a b) (up + 62) dn < 9223372036854775808
    --> e1 : sg (arShift (arShift c (arHi a b) (up + 62) dn) (arLo a b) up dn) = sg (arShift c (arHi a b) (up + 62) dn) + round (↑(sg (arLo a b)) * arScale up dn)
    obtain ⟨hc, h2, e2⟩ := shift_spec h1
    --> hc : c < 9223372036854775808;  h2 : arHi a b < 9223372036854775808
    --> e2 : sg (arShift c (arHi a b) (up + 62) dn) = sg c + round (↑(sg (arHi a b)) * arScale (up + 62) dn)
    exact ⟨hc, hi_lt h2, by rw [arMul, e1, e2]⟩

end Phi.Ar
end

section -- Ar.Term
/-! The rules by which gen/arith/ar.py relates the code of an entry to its formula. -/

namespace Phi.Ar
open Numerics Finset
noncomputable section

variable {a b c e w k l m n n' r o u d up dn up' dn' : ℕ} {x y z s v : ℝ} {p : Prop} {ip : Decidable p} {f g h : ℕ → ℝ}
  {F G : ℕ → ℤ}

theorem by_comm : x + y = y + x := add_comm ..
theorem by_sub : x - y = x + -y := sub_eq_add_neg ..
theorem by_zero : x = 0 + x := (zero_add _).symm
theorem by_left_0 : s * (0 : ℝ) = 0 := by simp
theorem by_left_add : s * (x + y) = s * x + s * y := by ring
theorem by_left_ite : s * ite p x y = ite p (s * x) (s * y) := by split <;> rfl
theorem by_left_sum : s * (∑ k ∈ range n, f k) = ∑ k ∈ range n, s * f k := by rw [mul_sum]
theorem by_left_congr (h : x = y) : s * x = s * y := by rw [h]
theorem by_right_0 : (0 : ℝ) * s = 0 := by simp
theorem by_right_add : (x + y) * s = x * s + y * s := by ring
theorem by_right_ite : ite p x y * s = ite p (x * s) (y * s) := by split <;> rfl
theorem by_right_sum : (∑ k ∈ range n, f k) * s = ∑ k ∈ range n, f k * s := by rw [sum_mul]
theorem by_right_congr (h : x = y) : x * s = y * s := by rw [h]
theorem by_div_0 : (0 : ℝ) / s = 0 := by simp
theorem by_div_add : (x + y) / s = x / s + y / s := by ring
theorem by_div_ite : ite p x y / s = ite p (x / s) (y / s) := by split <;> rfl
theorem by_div_sum : (∑ k ∈ range n, f k) / s = ∑ k ∈ range n, f k / s := by rw [sum_div]
theorem by_div_congr (h : x = y) : x / s = y / s := by rw [h]
theorem by_neg_0 : -(0 : ℝ) = 0 := by simp
theorem by_neg_add : -(x + y) = -x + -y := by ring
theorem by_neg_ite : -ite p x y = ite p (-x) (-y) := by split <;> rfl
theorem by_neg_sum : -(∑ k ∈ range n, f k) = ∑ k ∈ range n, -f k := by rw [sum_neg_distrib]
theorem by_neg_congr (h : x = y) : -x = -y := by rw [h]
theorem add_dot : ∑ k ∈ range n, (f k + g k) * h k = ∑ k ∈ range n, f k * h k + ∑ k ∈ range n, g k * h k := by
  simp only [add_mul, sum_add_distrib]
theorem dot_add : ∑ k ∈ range n, h k * (f k + g k) = ∑ k ∈ range n, h k * f k + ∑ k ∈ range n, h k * g k := by
  simp only [mul_add, sum_add_distrib]
theorem Ex.cast (e : y = z) (h : x = z) : x = y := h.trans e.symm
theorem Ex.add (h : x = y) (h' : z = s) : x + z = y + s := by rw [h, h']
theorem Ex.ite (h : p → x = y) (h' : ¬p → z = s) : (if p then x else z) = if p then y else s := ite_congr rfl h h'

structure Sc (s : ℝ) (up dn : ℕ) : Prop where
  eq : s = arScale up dn

theorem Sc.id : Sc (arScale up dn) up dn := ⟨rfl⟩
theorem Sc.one : Sc 1 0 0 := ⟨by simp [arScale_eq]⟩
theorem Sc.two : Sc 2 1 0 := ⟨by simp [arScale_eq]⟩
theorem Sc.mul (h : Sc s up dn) (h' : Sc v u d) : Sc (s * v) (up + u) (dn + d) := ⟨by rw [h.1, h'.1, arScale_mul]⟩
theorem Sc.div (h : Sc s up dn) (h' : Sc v u d) : Sc (s / v) (up + d) (dn + u) := ⟨by rw [h.1, h'.1, arScale_div]⟩
theorem Sc.with (h : Sc v u d) (k : Sc v u d → z ≤ s * v) : z ≤ s * v := k h

/-- `x` is a product of two words, unless one has failed. `𝐎` stands for 1. -/
structure Is (a b up dn : ℕ) (x : ℝ) : Prop where
  eq : a < 𝐇 → b < 𝐇 → x = sg a * sg b * arScale up dn

theorem Is.val (h : Is a 𝐎 up dn x) (ha : a < 𝐇) : x = sg a * arScale up dn := by
  rw [h.1 ha (by omega), show sg 𝐎 = 1 from rfl]; /-> ⊢ ↑(sg a) * ↑1 * arScale up dn = ↑(sg a) * arScale up dn -/ simp

theorem Is.of (h : a < 𝐇 → x = sg a * arScale up dn) : Is a 𝐎 up dn x :=
  ⟨fun ha _ => by rw [h ha, show sg 𝐎 = 1 from rfl]; /-> ⊢ ↑(sg a) * arScale up dn = ↑(sg a) * ↑1 * arScale up dn -/ simp⟩

theorem Is.id : Is w 𝐎 up dn (arVal w up dn) := .of fun _ => arVal_eq
theorem Is.zero : Is 𝐁 𝐎 up dn 0 := .of (by simp [sg])
theorem Is.nat : Is (n + 𝐁) 𝐎 0 0 n := .of (by simp [sg, arScale_eq])
theorem Is.const (n : ℕ) (h : n = x) (e : w = n + 𝐁) : Is w 𝐎 0 0 x := by rw [← h, e]; /-> ⊢ Is (n + 4611686018427387904) 4611686018427387905 0 0 ↑n -/ exact .nat

theorem Is.gauss : Is (n + 4611686018393833472) 𝐎 0 22 (arGauss n) :=
  .of fun _ => by rw [arScale_eq, arGauss, sg]; push_cast; /-> ⊢ (↑n - 2 ^ 25) / 2 ^ 22 = (↑n + 4611686018393833472 - 4611686018427387904) * (2 ^ 0 / 2 ^ 22) -/ ring

theorem Is.get2 (n r o) (h : r = 2 ^ n ∧ o + r / 2 * (r + 1) = 𝐁 ∧ c + r / 2 = 𝐁) (e : u + dn = up + n + d) :
    Is (arGet2 a b k r o) 𝐎 up dn (arVal (arGet a k c) u d + arVal (arGet b k c) up dn) := by
  refine .of fun _ => ?_
  --> x✝ : arGet2 a b k r o < 9223372036854775808
  --> ⊢ arVal (arGet a k c) u d + arVal (arGet b k c) up dn = ↑(sg (arGet2 a b k r o)) * arScale up dn
  obtain ⟨h1, h2, h3⟩ := h
  --> h1 : r = 2 ^ n;  h2 : o + r / 2 * (r + 1) = 4611686018427387904;  h3 : c + r / 2 = 4611686018427387904
  generalize r / 2 = β at *
  --> β : ℕ;  h2 : o + β * (r + 1) = 4611686018427387904;  h3 : c + β = 4611686018427387904
  have h4 : (o : ℝ) + β * (r + 1) = 4611686018427387904 := mod_cast h2
  have h5 (a) : sg (arGet a k c) = arField a k - β := by unfold sg arGet; /-> ⊢ ↑(arField a k + c % 9223372036854775808) - 4611686018427387904 = ↑(arField a k) - ↑β -/ omega
  rw [arVal_eq, arVal_eq, arScale_congr e, h5, h5, arScale_eq, arScale_eq, sg, arGet2]
  --> ⊢ ↑(↑(arField a k) - ↑β) * (2 ^ (up + n) / 2 ^ dn) + ↑(↑(arField b k) - ↑β) * (2 ^ up / 2 ^ dn) = ↑(↑(arField a k * r + arField b k + o) - 4611686018427387904) * (2 ^ up / 2 ^ dn)
  push_cast; rw [← h4, h1]; push_cast; /-> ⊢ (↑(arField a k) - ↑β) * (2 ^ (up + n) / 2 ^ dn) + (↑(arField b k) - ↑β) * (2 ^ up / 2 ^ dn) = (↑(arField a k) * 2 ^ n + ↑(arField b k) + ↑o - (↑o + ↑β * (2 ^ n + 1))) * (2 ^ up / 2 ^ dn) -/ ring

theorem Is.left (h : Is a b up dn x) (hs : Sc s u d) : Is a b (up + u) (dn + d) (s * x) :=
  ⟨fun ha hb => by rw [h.1 ha hb, hs.1, ← arScale_mul]; /-> ⊢ arScale u d * (↑(sg a) * ↑(sg b) * arScale up dn) = ↑(sg a) * ↑(sg b) * (arScale up dn * arScale u d) -/ ring⟩

theorem Is.right (h : Is a b up dn x) (hs : Sc s u d) : Is a b (up + u) (dn + d) (x * s) := mul_comm s x ▸ h.left hs

theorem Is.div (h : Is a b up dn x) (hs : Sc s u d) : Is a b (up + d) (dn + u) (x / s) :=
  ⟨fun ha hb => by rw [h.1 ha hb, hs.1, ← arScale_div]; /-> ⊢ ↑(sg a) * ↑(sg b) * arScale up dn / arScale u d = ↑(sg a) * ↑(sg b) * (arScale up dn / arScale u d) -/ ring⟩

theorem Is.neg (h : Is a b up dn x) : Is (arNeg a) b up dn (-x) :=
  ⟨fun ha hb => by simp [h.1 (neg_spec ha).1 hb, (neg_spec ha).2]⟩

theorem Is.mul (h : Is a 𝐎 up dn x) (h' : Is b 𝐎 u d y) : Is a b (up + u) (dn + d) (x * y) :=
  ⟨fun ha hb => by rw [h.val ha, h'.val hb, ← arScale_mul]; /-> ⊢ ↑(sg a) * arScale up dn * (↑(sg b) * arScale u d) = ↑(sg a) * ↑(sg b) * (arScale up dn * arScale u d) -/ ring⟩

theorem Is.swap (h : Is a b up dn x) : Is b a up dn x := ⟨fun hb ha => by rw [h.1 ha hb]; /-> ⊢ ↑(sg a) * ↑(sg b) * arScale up dn = ↑(sg b) * ↑(sg a) * arScale up dn -/ ring⟩
theorem Is.cast (e : x = y) (h : Is a b up dn y) : Is a b up dn x := e ▸ h
theorem Is.yes (h : Is a b up dn x) (hp : p) : Is (ite p a c) b up dn x := by rwa [if_pos hp]
theorem Is.no (h : Is a b up dn x) (hp : ¬p) : Is (ite p c a) b up dn x := by rwa [if_neg hp]

theorem Is.ite (h : p → Is a 𝐎 up dn x) (h' : ¬p → Is b 𝐎 u d y) (e : up + d = u + dn) :
    Is (if p then a else b) 𝐎 up dn (if p then x else y) := by
  split_ifs with hp
  --> hp : p  ⊢ Is a 4611686018427387905 up dn x
  exacts [h hp, ⟨arScale_congr e ▸ (h' hp).1⟩]

def Near (u d : ℕ) (F : ℕ → ℤ) (x : ℝ) (n : ℕ) : Prop := ∀ l, |x / arScale (u + l) d - F l| ≤ n / 2

def rnd (u d : ℕ) (x : ℝ) (l : ℕ) : ℤ := round (x / arScale (u + l) d)

theorem near_rnd : Near u d (rnd u d x) x 1 := fun _ => by rw [Nat.cast_one]; /-> ⊢ |x / arScale (u + x✝) d - ↑(rnd u d x x✝)| ≤ 1 / 2 -/ exact abs_sub_round _

theorem Near.add (h : Near u d F x n) (h' : Near u d G y n') : Near u d (F + G) (x + y) (n + n') := fun l => by
  --> ⊢ |(x + y) / arScale (u + l) d - ↑((F + G) l)| ≤ ↑(n + n') / 2
  rw [Nat.cast_add, add_div, add_div, Pi.add_apply, Int.cast_add, add_sub_add_comm]
  --> ⊢ |x / arScale (u + l) d - ↑(F l) + (y / arScale (u + l) d - ↑(G l))| ≤ ↑n / 2 + ↑n' / 2
  exact (abs_add_le ..).trans (add_le_add (h l) (h' l))

theorem rnd_eq (e : up + dn' + u = dn + up' + d) : rnd u d (z * arScale up' dn') = fun l => round (z * arScale up (dn + l)) := by
  ext l; rw [rnd, mul_div_assoc, arScale_div, arScale_congr]; /-> l : ℕ  ⊢ up' + d + (dn + l) = up + (dn' + (u + l)) -/ omega

/-- `F l` is `x` in units of `2 ^ (u - d + l)`, after `n` roundings. The word `e` is a window of `F`. -/
structure Dg (l m u d e : ℕ) (F : ℕ → ℤ) (x : ℝ) (n : ℕ) : Prop where
  near : Near u d F x n
  eq : e < 𝐇 → sg e = win l m F

theorem Dg.zero : Dg l m u d 𝐁 0 0 0 := ⟨by simp [Near], by simp [sg]⟩
theorem Dg.cast (hx : x = y) (h : Dg l m u d e F y n) : Dg l m u d e F x n := hx ▸ h

theorem Dg.add (h : Dg l m u d a F x n) (h' : Dg l m u d b G y n') : Dg l m u d (arAdd a b) (F + G) (x + y) (n + n') := by
  refine ⟨h.1.add h'.1, fun he => ?_⟩
  --> he : arAdd a b < 9223372036854775808  ⊢ sg (arAdd a b) = (win l m) (F + G)
  obtain ⟨ha, hb, he⟩ := add_spec he
  --> ha : a < 9223372036854775808;  hb : b < 9223372036854775808;  he : sg (arAdd a b) = sg a + sg b
  rw [he, h.2 ha, h'.2 hb, map_add]

theorem Dg.word (h : Dg l m u d c F x n) (hy : Is w 𝐎 up' dn' y) (e : up + dn' + u = dn + up' + d) :
    Dg l m u d (arAcc c w up dn l m) (F + rnd u d y) (x + y) (n + 1) := by
  refine ⟨h.1.add near_rnd, fun he => ?_⟩
  --> he : arAcc c w up dn l m < 9223372036854775808
  --> ⊢ sg (arAcc c w up dn l m) = (win l m) (F + rnd u d y)
  obtain ⟨hc, hw, he⟩ := acc_spec he
  --> hc : c < 9223372036854775808;  hw : w < 9223372036854775808
  --> he : sg (arAcc c w up dn l m) = sg c + (win l m) fun l => round (↑(sg w) * arScale up (dn + l))
  rw [he, h.2 hc, hy.val hw, rnd_eq e, map_add]

theorem Dg.word0 (h : Dg 0 0 u d c F x n) (hy : Is w 𝐎 up' dn' y) (e : up + dn' + u = dn + up' + d) :
    Dg 0 0 u d (arShift c w up dn) (F + rnd u d y) (x + y) (n + 1) := by simpa [arAcc] using h.word hy e

def rnd2 (u d : ℕ) (x lo : ℝ) : ℕ → ℤ := rnd u d (x - lo) + rnd u d lo

theorem Dg.fma (h : Dg l m u d c F x n) (hy : Is a b up' dn' y) (e : up + dn' + u = dn + up' + d)
    (hw : w < 𝐇 → c < 𝐇 ∧ (a < 𝐇 ∧ b < 𝐇) ∧ sg w = sg c + win l m (fun l => round (sg (arHi a b) * arScale (up + 62) (dn + l))) +
      win l m fun l => round (sg (arLo a b) * arScale up (dn + l))) :
    Dg l m u d w (F + rnd2 u d y (arVal (arLo a b) up' dn')) (x + y) (n + 2) := by
  refine ⟨h.1.add (by convert near_rnd.add near_rnd using 1; exacts [rfl, by ring]), fun he => ?_⟩
  --> he : w < 9223372036854775808  ⊢ sg w = (win l m) (F + rnd2 u d y (arVal (arLo a b) up' dn'))
  obtain ⟨hc, ⟨ha, hb⟩, he⟩ := hw he
  --> hc : c < 9223372036854775808
  --> he : sg w = (sg c + (win l m) fun l => round (↑(sg (arHi a b)) * arScale (up + 62) (dn + l))) + (win l m) fun l => round (↑(sg (arLo a b)) * arScale up (dn + l))
  --> ha : a < 9223372036854775808;  hb : b < 9223372036854775808
  have : y - arVal (arLo a b) up' dn' = sg (arHi a b) * arScale (up' + 62) dn' := by
    rw [hy.1 ha hb, ← Int.cast_mul, (hi_lo ha hb).1, arVal_eq, arScale_eq, arScale_eq]; push_cast; /-> ⊢ (↑(sg (arHi a b)) * 4611686018427387904 + ↑(sg (arLo a b))) * (2 ^ up' / 2 ^ dn') - ↑(sg (arLo a b)) * (2 ^ up' / 2 ^ dn') = ↑(sg (arHi a b)) * (2 ^ (up' + 62) / 2 ^ dn') -/ ring
  rw [he, h.2 hc, rnd2, this, arVal_eq, rnd_eq e, rnd_eq (up := up + 62) (dn := dn) (by omega), map_add, map_add, add_assoc]

theorem Dg.mul (h : Dg l m u d c F x n) (hy : Is a b up' dn' y) (e : up + dn' + u = dn + up' + d) :
    Dg l m u d (arAcc (arAcc c (arHi a b) (up + 62) dn l m) (arLo a b) up dn l m)
      (F + rnd2 u d y (arVal (arLo a b) up' dn')) (x + y) (n + 2) := h.fma hy e fun he => by
  --> ⊢ c < 9223372036854775808 ∧ (a < 9223372036854775808 ∧ b < 9223372036854775808) ∧ sg (arAcc (arAcc c (arHi a b) (up + 62) dn l m) (arLo a b) up dn l m) = (sg c + (win l m) fun l => round (↑(sg (arHi a b)) * arScale (up + 62) (dn + l))) + (win l m) fun l => round (↑(sg (arLo a b)) * arScale up (dn + l))
  obtain ⟨h1, -, e1⟩ := acc_spec he
  --> h1 : arAcc c (arHi a b) (up + 62) dn l m < 9223372036854775808
  --> e1 : sg (arAcc (arAcc c (arHi a b) (up + 62) dn l m) (arLo a b) up dn l m) = sg (arAcc c (arHi a b) (up + 62) dn l m) + (win l m) fun l => round (↑(sg (arLo a b)) * arScale up (dn + l))
  obtain ⟨hc, h2, e2⟩ := acc_spec h1
  --> hc : c < 9223372036854775808;  h2 : arHi a b < 9223372036854775808
  --> e2 : sg (arAcc c (arHi a b) (up + 62) dn l m) = sg c + (win l m) fun l => round (↑(sg (arHi a b)) * arScale (up + 62) (dn + l))
  exact ⟨hc, hi_lt h2, by rw [e1, e2]⟩

theorem Dg.mul0 (h : Dg 0 0 u d c F x n) (hy : Is a b up' dn' y) (e : up + dn' + u = dn + up' + d) :
    Dg 0 0 u d (arFma c a b up dn) (F + rnd2 u d y (arVal (arLo a b) up' dn')) (x + y) (n + 2) :=
  h.fma hy e (by simpa [win] using fma_spec)

theorem Dg.ite (h : p → Dg l m u d a F x n) (h' : ¬p → Dg l m u d b G y n') :
    Dg l m u d (if p then a else b) (if p then F else G) (if p then x else y) (max n n') := by
  split_ifs with hp
  --> hp : p  ⊢ Dg l m u d a F x (max n n')
  · exact ⟨fun l => ((h hp).1 l).trans (by gcongr; omega), (h hp).2⟩
  --> hp : ¬p  ⊢ Dg l m u d b G y (max n n')
  · exact ⟨fun l => ((h' hp).1 l).trans (by gcongr; omega), (h' hp).2⟩

theorem Dg.sum {e : ℕ → ℕ} {F : ℕ → ℕ → ℤ} (h : ∀ k, Dg l m u d (e k) (F k) (f k) n) (hc : r * c + o = 𝐁) :
    Dg l m u d (∑ k ∈ range r, arAdd (e k) c + o) (∑ k ∈ range r, F k) (∑ k ∈ range r, f k) (r * n) := by
  refine ⟨?_, fun he => ?_⟩
  --> ⊢ Near u d (∑ k ∈ range r, F k) (∑ k ∈ range r, f k) (r * n)
  · clear hc
    induction r with
    --> ⊢ Near u d (∑ k ∈ range 0, F k) (∑ k ∈ range 0, f k) (0 * n)
    | zero => simp [Near]
    --> ih : Near u d (∑ k ∈ range r, F k) (∑ k ∈ range r, f k) (r * n)
    --> ⊢ Near u d (∑ k ∈ range (r + 1), F k) (∑ k ∈ range (r + 1), f k) ((r + 1) * n)
    | succ r ih => simpa only [sum_range_succ, add_one_mul] using ih.add (h r).1
  --> he : ∑ k ∈ range r, arAdd (e k) c + o < 9223372036854775808
  --> ⊢ sg (∑ k ∈ range r, arAdd (e k) c + o) = (win l m) (∑ k ∈ range r, F k)
  have (k) (hk : k ∈ range r) : win l m (F k) = arAdd (e k) c - c := by
    obtain ⟨h1, -, h2⟩ := add_spec ((single_le_sum (f := fun k => arAdd (e k) c) (by simp) hk).trans_lt (Nat.lt_of_add_right_lt he))
    --> h1 : e k < 9223372036854775808;  h2 : sg (arAdd (e k) c) = sg (e k) + sg c
    rw [← (h k).2 h1]; unfold sg at *; /-> h2 : ↑(arAdd (e k) c) - 4611686018427387904 = ↑(e k) - 4611686018427387904 + (↑c - 4611686018427387904)  ⊢ ↑(e k) - 4611686018427387904 = ↑(arAdd (e k) c) - ↑c -/ omega
  zify at hc
  --> hc : ↑r * ↑c + ↑o = 4611686018427387904
  simp [sum_congr rfl this, sg, ← hc]

theorem Dg.join (h : Dg l 48 u d a F x n) (h' : Dg k 0 u d b F x n) (e : k = l + 48) : Dg l 0 u d (arShift a b 48 0) F x n := by
  refine ⟨h.1, fun he => ?_⟩
  --> he : arShift a b 48 0 < 9223372036854775808  ⊢ sg (arShift a b 48 0) = (win l 0) F
  obtain ⟨ha, hb, he⟩ := shift_spec he
  --> ha : a < 9223372036854775808;  hb : b < 9223372036854775808
  --> he : sg (arShift a b 48 0) = sg a + round (↑(sg b) * arScale 48 0)
  rw [he, arScale_up (up := 48) (dn := 0) 48 rfl, round_left, h.2 ha, h'.2 hb, e]; simp [win]; /-> ⊢ F l - 281474976710656 * F (l + 48) + F (l + 48) * 281474976710656 = F l -/ ring

theorem Dg.with (_ : Sc v u d) (X : ℕ → ℕ → ℕ) (h : ∀ l m, Dg l m u d (X l m) F x n)
    (k : (∀ l m, Dg l m u d (X l m) F x n) → |y - x| ≤ z) : |y - x| ≤ z := k h

theorem Dg.with20 (_ : Sc v u d) (X : ℕ → ℕ → ℕ) (h : ∀ l m, Dg l m u (d + 20) (X l m) F x n)
    (k : (∀ l m, Dg l m u (d + 20) (X l m) F x n) → |y - x| ≤ z) : |y - x| ≤ z := k h

/-- The stored word `w` is the result of the code `e`, which has not failed. -/
structure Has (w e : ℕ) : Prop where
  eq : w = e
  lt : e < 𝐇

@[elab_without_expected_type]
theorem Has.yes (h : Has w (ite p a b)) (hp : p) : Has w a := by rwa [if_pos hp] at h
@[elab_without_expected_type]
theorem Has.no (h : Has w (ite p a b)) (hp : ¬p) : Has w b := by rwa [if_neg hp] at h
theorem Has.val (h : Has w e) (hy : Is w 𝐎 up dn y) : y = sg e * arScale up dn := (h.1 ▸ hy).val h.2

theorem Has.exact (hy : Is w 𝐎 up dn y) (h : Has w e) (hx : Is e 𝐎 u d x) (he : up + d = u + dn) : y = x := by
  rw [h.val hy, hx.val h.2, arScale_congr he]

theorem abs_scale (h : |x / arScale u d - z| ≤ s) : |z * arScale u d - x| ≤ s * arScale u d := by
  rwa [div_sub' arScale_pos.ne', abs_div, abs_of_pos arScale_pos, div_le_iff₀ arScale_pos, abs_sub_comm, mul_comm] at h

theorem Has.spec (hv : Sc v u d) (hy : Is w 𝐎 up dn y) (h : Has w e) (hx : Dg 0 0 u d e F x n) (he : up + d = u + dn)
    (k : ℕ) (hs : k = s) (hk : n = k) : |y - x| ≤ s / 2 * v := by
  rw [h.val hy, hx.2 h.2, arScale_congr he, hv.1, ← hs, ← hk]
  --> ⊢ |↑((win 0 0) F) * arScale u d - x| ≤ ↑n / 2 * arScale u d
  exact abs_scale (by simpa [win] using hx.1 0)

/-- `y` is the sum of the limbs from level `l` up. -/
structure Lim (l u d : ℕ) (F : ℕ → ℤ) (x : ℝ) (n : ℕ) (y : ℝ) : Prop where
  near : Near u (d + 20) F x n
  eq : y = round (F l * arScale 0 20) * arScale (u + l) d

theorem Lim.top (hy : Is w 𝐎 up dn y) (h : Has w (arShift 𝐁 e 0 20)) (hx : Dg l 0 u (d + 20) e F x n) (he : up + d = u + l + dn) :
    Lim l u d F x n y := by
  obtain ⟨-, h1, h2⟩ := shift_spec h.2
  --> h1 : e < 9223372036854775808
  --> h2 : sg (arShift 4611686018427387904 e 0 20) = sg 4611686018427387904 + round (↑(sg e) * arScale 0 20)
  exact ⟨hx.1, by rw [h.val hy, h2, hx.2 h1, arScale_congr he]; /-> ⊢ ↑(sg 4611686018427387904 + round (↑((win l 0) F) * arScale 0 20)) * arScale (u + l) d = ↑(round (↑(F l) * arScale 0 20)) * arScale (u + l) d -/ simp [win, sg]⟩

theorem Dg.guard (h : Dg l (r + 20) u d e F x n) (he : arShift 𝐁 e 0 20 < 𝐇) :
    sg (arShift 𝐁 e 0 20) = round (F l * arScale 0 20) - 2 ^ r * F (l + r + 20) := by
  obtain ⟨-, h1, h2⟩ := shift_spec he
  --> h1 : e < 9223372036854775808
  --> h2 : sg (arShift 4611686018427387904 e 0 20) = sg 4611686018427387904 + round (↑(sg e) * arScale 0 20)
  rw [h2, h.2 h1, ← round_sub_intCast, show sg 𝐁 = 0 from rfl, zero_add, arScale_eq]
  --> ⊢ round (↑((win l (r + 20)) F) * (2 ^ 0 / 2 ^ 20)) = round (↑(F l) * (2 ^ 0 / 2 ^ 20) - ↑(2 ^ r * F (l + r + 20)))
  congr 1; simp [win, add_assoc]; /-> ⊢ (↑(F l) - 2 ^ (r + 20) * ↑(F (l + (r + 20)))) * (2 ^ 20)⁻¹ = ↑(F l) * (2 ^ 20)⁻¹ - 2 ^ r * ↑(F (l + (r + 20))) -/ ring

theorem Lim.step (hl : Lim k u d F x n y) (hz : Is w 𝐎 up dn z) (h : Has w (arDigit a b r)) (ha : Dg l m u (d + 20) a F x n)
    (hb : Dg (l + r) 20 u (d + 20) b F x n) (hk : k = l + r ∧ m = r + 20) (he : up + d = u + l + dn) : Lim l u d F x n (y + z) := by
  obtain ⟨rfl, rfl⟩ := hk
  --> hl : Lim (l + r) u d F x n y;  ha : Dg l (r + 20) u (d + 20) a F x n
  rw [arDigit] at h
  --> h : Has w (arShift (arShift 4611686018427387904 a 0 20) (arNeg (arShift 4611686018427387904 b 0 20)) r 0)
  obtain ⟨h1, h2, e1⟩ := shift_spec h.2
  --> h1 : arShift 4611686018427387904 a 0 20 < 9223372036854775808
  --> h2 : arNeg (arShift 4611686018427387904 b 0 20) < 9223372036854775808
  --> e1 : sg (arShift (arShift 4611686018427387904 a 0 20) (arNeg (arShift 4611686018427387904 b 0 20)) r 0) = sg (arShift 4611686018427387904 a 0 20) + round (↑(sg (arNeg (arShift 4611686018427387904 b 0 20))) * arScale r 0)
  obtain ⟨h2, e2⟩ := neg_spec h2
  --> h2 : arShift 4611686018427387904 b 0 20 < 9223372036854775808
  --> e2 : sg (arNeg (arShift 4611686018427387904 b 0 20)) = -sg (arShift 4611686018427387904 b 0 20)
  refine ⟨ha.1, ?_⟩
  --> ⊢ y + z = ↑(round (↑(F l) * arScale 0 20)) * arScale (u + l) d
  rw [hl.2, h.val hz, arScale_congr he, e1, arScale_up (up := r) r rfl, round_left, e2, ha.guard h1, hb.guard (r := 0) h2]
  --> ⊢ ↑(round (↑(F (l + r)) * arScale 0 20)) * arScale (u + (l + r)) d + ↑(round (↑(F l) * arScale 0 20) - 2 ^ r * F (l + r + 20) + -(round (↑(F (l + r)) * arScale 0 20) - 2 ^ 0 * F (l + r + 0 + 20)) * 2 ^ r) * arScale (u + l) d = …
  simp only [arScale_eq (dn := d), add_zero]; push_cast; /-> ⊢ … * (2 ^ (u + (l + r)) / 2 ^ d) + (↑(round (↑(F l) * arScale 0 20)) - 2 ^ r * ↑(F (l + r + 20)) + -(↑(round (↑(F (l + r)) * arScale 0 20)) - 1 * ↑(F (l + r + 20))) * 2 ^ r) * (2 ^ (u + l) / 2 ^ d) = ↑(round (↑(F l) * arScale 0 20)) * (2 ^ (u + l) / 2 ^ d) -/ ring

theorem Lim.spec (hv : Sc v u d) (h : Lim l u d F x n y) (hl : l = 0 ∧ n ≤ 1048576) : |y - x| ≤ 2 / 2 * v := by
  obtain ⟨rfl, hn⟩ := hl
  --> hn : n ≤ 1048576;  h : Lim 0 u d F x n y
  have h1 := h.1 0
  --> h1 : |x / arScale (u + 0) (d + 20) - ↑(F 0)| ≤ ↑n / 2
  have h2 := abs_sub_round (F 0 * arScale 0 20)
  --> h2 : |↑(F 0) * arScale 0 20 - ↑(round (↑(F 0) * arScale 0 20))| ≤ 1 / 2
  rw [← arScale_mul, ← div_div] at h1
  --> h1 : |x / arScale u d / arScale 0 20 - ↑(F 0)| ≤ ↑n / 2
  rw [h.2, hv.1, add_zero]
  --> ⊢ |↑(round (↑(F 0) * arScale 0 20)) * arScale u d - x| ≤ 2 / 2 * arScale u d
  refine abs_scale ?_
  --> ⊢ |x / arScale u d - ↑(round (↑(F 0) * arScale 0 20))| ≤ 2 / 2
  rify at hn
  --> hn : ↑n ≤ 1048576
  rw [arScale_dn (up := 0) 20 rfl, abs_le] at *
  --> h1 : -(↑n / 2) ≤ x / arScale u d / (2 ^ 20)⁻¹ - ↑(F 0) ∧ x / arScale u d / (2 ^ 20)⁻¹ - ↑(F 0) ≤ ↑n / 2
  --> h2 : -(1 / 2) ≤ ↑(F 0) * (2 ^ 20)⁻¹ - ↑(round (↑(F 0) * (2 ^ 20)⁻¹)) ∧ ↑(F 0) * (2 ^ 20)⁻¹ - ↑(round (↑(F 0) * (2 ^ 20)⁻¹)) ≤ 1 / 2
  --> ⊢ -(2 / 2) ≤ x / arScale u d - ↑(round (↑(F 0) * (2 ^ 20)⁻¹)) ∧ x / arScale u d - ↑(round (↑(F 0) * (2 ^ 20)⁻¹)) ≤ 2 / 2
  rw [div_inv_eq_mul] at h1
  --> h1 : -(↑n / 2) ≤ x / arScale u d * 2 ^ 20 - ↑(F 0) ∧ x / arScale u d * 2 ^ 20 - ↑(F 0) ≤ ↑n / 2
  constructor <;> linarith [h1.1, h1.2, h2.1, h2.2]

end
end Phi.Ar
end

section -- Ar.Table
/-! The layout of tables, and Winograd's inner product. The definitions follow the generated code literally. -/

namespace Phi.Ar
open Numerics Finset
noncomputable section

variable {a c d e h i j k m n o p q r t u v w x y z N R : ℕ} {T A C f g : ℕ → ℕ}

structure Ok (T : ℕ → ℕ) (N : ℕ) : Prop where
  lt : ∀ p < N, T p < 𝐇

theorem Ok.leaf (hn : n ≤ N) (h : Ok (fun p => if p < n then T p else 0) N) : Ok T n :=
  ⟨fun p hp => by simpa [hp] using h.1 p (by omega)⟩

theorem Ok.max {P Q : Prop} (hP : Ok f N → P) (hQ : Ok g N → Q) (h : Ok (fun p => max (f p) (g p)) N) : P ∧ Q :=
  ⟨hP ⟨fun p hp => (max_lt_iff.1 (h.1 p hp)).1⟩, hQ ⟨fun p hp => (max_lt_iff.1 (h.1 p hp)).2⟩⟩

theorem Ok.sum {P : Prop} (hP : Ok f N → P) (h : ∑ p ∈ range N, f p / 𝐇 = 0) : P := hP ⟨by simpa using h⟩

theorem Ok.add {P Q : Prop} (hP : x = 0 → P) (hQ : y = 0 → Q) (h : x + y = 0) : P ∧ Q := ⟨hP (by omega), hQ (by omega)⟩

def ix (x n y : ℕ) : ℕ := x % 4294967296 * n % 𝐇 + y % 𝐇

theorem ix_eq (h : x * n + y < 4294967296) : ix x n y = x * n + y := by
  rcases n.eq_zero_or_pos with rfl | hn
  --> h : x * 0 + y < 4294967296  ⊢ ix x 0 y = x * 0 + y
  · unfold ix; /-> ⊢ x % 4294967296 * 0 % 9223372036854775808 + y % 9223372036854775808 = x * 0 + y -/ omega
  --> hn : n > 0
  have := Nat.le_mul_of_pos_right x hn
  --> this : x ≤ x * n
  rw [ix, Nat.mod_eq_of_lt (a := x)] <;> omega

theorem split_at (h : i < n) (m) : n * m = i * m + m + (n - 1 - i) * m := by
  rw [← add_one_mul, ← add_mul]; congr 1; /-> ⊢ n = i + 1 + (n - 1 - i) -/ omega

theorem div_mod (h : j < n) : (i * n + j) / n = i ∧ (i * n + j) % n = j :=
  (Nat.div_mod_unique (by omega)).2 ⟨by ring, h⟩

/-- `F` takes a flattened index below `R`. -/
structure Un {α : Type} (F : ℕ → α) (r R : ℕ) (G : α) : Prop where
  eq : R < 4294967296 → r < R ∧ F r = G

theorem lt_lit (n) (h : n < m) : n < m := h

@[elab_without_expected_type]
theorem Un.base {α} (F : ℕ → α) (n) (h : i < n) : Un F i n (F i) := ⟨fun _ => ⟨h, rfl⟩⟩

@[elab_without_expected_type]
theorem Un.step {α} {F} {G : ℕ → α} (h : Un F r R G) (n) (hj : j < n) :
    Un (fun r => F (r / n) (r % n)) (ix r n j) (R * n) (G j) := by
  refine ⟨fun hR => ?_⟩
  --> hR : R * n < 4294967296  ⊢ ix r n j < R * n ∧ F (ix r n j / n) (ix r n j % n) = G j
  obtain ⟨h1, h2⟩ := h.1 ((Nat.le_mul_of_pos_right _ (by omega)).trans_lt hR)
  --> h1 : r < R;  h2 : F r = G
  have := split_at h1 n
  --> this : R * n = r * n + n + (R - 1 - r) * n
  rw [ix_eq (by omega)]
  --> ⊢ r * n + j < R * n ∧ F ((r * n + j) / n) ((r * n + j) % n) = G j
  exact ⟨by omega, by simp only [div_mod hj, h2]⟩

/-- `R` rows of `d` entries in `n` words, cut into `c` panels of width `W` and size `S`. Fields have bias `β`. -/
structure Shape where
  (W S R c n d β : ℕ)

namespace Shape
variable (s : Shape)

def pos (r v : ℕ) : ℕ := ix r s.W (ix (v / s.W) (if s.c = 1 then 0 else s.S - s.W) v)

def frame (F : ℕ → ℕ → ℕ) (p : ℕ) : ℕ :=
  if p % s.S / s.W < s.R ∧ p / s.S * s.W + p % s.W < s.n then F (p % s.S / s.W) (p / s.S * s.W + p % s.W) else s.β * 34359738369

def pack (F : ℕ → ℕ → ℕ → ℕ) : ℕ → ℕ :=
  s.frame fun r v => arPack (F r v (2 * v)) (if v < s.d / 2 then F r v (2 * v + 1) else 𝐁) (𝐁 - s.β)

def pack2 (F : ℕ → ℕ → ℕ → ℕ) : ℕ → ℕ :=
  s.frame fun r v => arPack2 (F (r / 2) v (2 * v)) (if v < s.d / 2 then F (r / 2) v (2 * v + 1) else 𝐁) (r % 2) (2 * s.β)
    (𝐁 - s.β * (2 * s.β + 1))

def get (T : ℕ → ℕ) (r k : ℕ) : ℕ := arGet (T (s.pos r (k / 2))) k (𝐁 - s.β)

def field (T : ℕ → ℕ) (r k : ℕ) : ℕ := arField (T (s.pos r (k / 2))) k

/-- `z` is 1 for packed tables. -/
def Valid (z N : ℕ) : Prop :=
  0 < s.W ∧ s.S = (s.R + z) * s.W ∧ N = s.c * s.S ∧ N < 4294967296 ∧ s.R < 4294967296 ∧ s.n ≤ s.c * s.W ∧
    s.n = (s.d + z) / (z + 1) ∧ z ≤ s.β ∧ s.β ≤ 134217728

instance : Decidable (s.Valid z N) := by unfold Valid; /-> ⊢ Decidable (0 < s.W ∧ s.S = (s.R + z) * s.W ∧ N = s.c * s.S ∧ N < 4294967296 ∧ s.R < 4294967296 ∧ s.n ≤ s.c * s.W ∧ s.n = (s.d + z) / (z + 1) ∧ z ≤ s.β ∧ s.β ≤ 134217728) -/ infer_instance

variable {s}

theorem Valid.pos_eq (hs : s.Valid z N) (hr : r < s.R + z) (hq : q < s.c) (hx : x < s.W) :
    s.pos r (q * s.W + x) = q * s.S + (r * s.W + x) ∧ r * s.W + x < s.S ∧ q * s.S + s.S ≤ N := by
  obtain ⟨-, h1, h2, h3, -⟩ := hs
  --> h1 : s.S = (s.R + z) * s.W;  h2 : N = s.c * s.S;  h3 : N < 4294967296
  have := split_at hr s.W
  --> this : (s.R + z) * s.W = r * s.W + s.W + (s.R + z - 1 - r) * s.W
  have := split_at hq s.S
  --> this : s.c * s.S = q * s.S + s.S + (s.c - 1 - q) * s.S
  have : q * (if s.c = 1 then 0 else s.S - s.W) + q * s.W = q * s.S := by
    rw [← mul_add, mul_eq_mul_left_iff]; /-> ⊢ (if s.c = 1 then 0 else s.S - s.W) + s.W = s.S ∨ q = 0 -/ split <;> omega
  rw [pos, (div_mod hx).1, ix_eq (x := q), ix_eq] <;> omega

theorem Valid.frame {F} (hs : s.Valid z N) (hT : Ok T N) (e : T = s.frame F) (hr : r < s.R + z) (hv : v < s.c * s.W) :
    Has (T (s.pos r v)) (if r < s.R ∧ v < s.n then F r v else s.β * 34359738369) := by
  obtain ⟨q, hq, x, hx, rfl⟩ : ∃ q < s.c, ∃ x < s.W, q * s.W + x = v :=
    ⟨_, (Nat.div_lt_iff_lt_mul hs.1).2 hv, _, Nat.mod_lt _ hs.1, Nat.div_add_mod' ..⟩
  --> ⊢ Has (T (s.pos r (q * s.W + x))) (if r < s.R ∧ q * s.W + x < s.n then F r (q * s.W + x) else s.β * 34359738369)
  obtain ⟨h1, h2, h3⟩ := hs.pos_eq hr hq hx
  --> h1 : s.pos r (q * s.W + x) = q * s.S + (r * s.W + x);  h2 : r * s.W + x < s.S;  h3 : q * s.S + s.S ≤ N
  convert Has.mk rfl (hT.1 (s.pos r (q * s.W + x)) (by omega))
  --> ⊢ (if r < s.R ∧ q * s.W + x < s.n then F r (q * s.W + x) else s.β * 34359738369) = T (s.pos r (q * s.W + x))
  have : (q * s.S + (r * s.W + x)) % s.W = x := by rw [hs.2.1, ← mul_assoc, ← add_assoc, ← add_mul, (div_mod hx).2]
  simp only [h1, e, Shape.frame, div_mod h2, div_mod hx, this]

theorem Valid.has {F} (hs : s.Valid z N) (hT : Ok T N) (e : T = s.frame F) (hr : r < s.R) (hv : v < s.n) :
    Has (T (s.pos r v)) (F r v) := (hs.frame hT e (by omega) (hv.trans_le hs.2.2.2.2.2.1)).yes ⟨hr, hv⟩

end Shape

variable {s s' : Shape}

def Fields (w x y : ℕ) : Prop := w = x + y * 34359738368 ∧ x < 268435456 ∧ y < 268435456

theorem Fields.field (h : Fields w x y) : arField w k = if k % 2 = 0 then x else y := by
  unfold Fields arField at *; /-> h : w = x + y * 34359738368 ∧ x < 268435456 ∧ y < 268435456  ⊢ (if k % 2 = 0 then w % 4294967296 else w / 34359738368) = if k % 2 = 0 then x else y -/ split <;> omega

theorem Has.fields (h : Has w (arPack x y o)) : o ≤ x ∧ o ≤ y ∧ Fields w (x - o) (y - o) := by
  obtain ⟨h1, h2⟩ := h
  --> h1 : w = arPack x y o;  h2 : arPack x y o < 9223372036854775808
  unfold Fields arPack at *; /-> h1 : w = if o ≤ x ∧ o ≤ y ∧ x - o < 268435456 ∧ y - o < 268435456 then x - o + (y - o) * 34359738368 else 9223372036854775808;  h2 : (if o ≤ x ∧ o ≤ y ∧ x - o < 268435456 ∧ y - o < 268435456 then x - o + (y - o) * 34359738368 else 9223372036854775808) < 9223372036854775808  ⊢ o ≤ x ∧ o ≤ y ∧ w = x - o + (y - o) * 34359738368 ∧ x - o < 268435456 ∧ y - o < 268435456 -/ split_ifs at * <;> omega

theorem Has.fields2 (h : Has w (arPack2 x y n r o)) :
    o ≤ x ∧ o ≤ y ∧ Fields w (if n = 0 then (x - o) % r else (x - o) / r) (if n = 0 then (y - o) % r else (y - o) / r) := by
  simp only [arPack2] at h
  --> h : Has w (if o ≤ x ∧ o ≤ y ∧ (if n = 0 then (x - o) % r else (x - o) / r) < 268435456 ∧ (if n = 0 then (y - o) % r else (y - o) / r) < 268435456 then (if n = 0 then (x - o) % r else (x - o) / r) + (if n = 0 then (y - o) % r else (y - o) / r) * 34359738368 else 9223372036854775808)
  have := by_contra fun hp => (h.no hp).2.false
  --> this : o ≤ x ∧ o ≤ y ∧ (if n = 0 then (x - o) % r else (x - o) / r) < 268435456 ∧ (if n = 0 then (y - o) % r else (y - o) / r) < 268435456
  exact ⟨this.1, this.2.1, (h.yes this).1, this.2.2⟩

@[elab_without_expected_type]
theorem Has.plain {F} (hU : Un F r R g) (s : Shape) (hT : Ok T N) (hj : j < d) (hs : s.Valid 0 N ∧ R = s.R ∧ d = s.n)
    (e : T = s.frame F) (hw : w = T (s.pos r j)) : Has w (g j) := by
  obtain ⟨hs, rfl, rfl⟩ := hs
  --> hs : s.Valid 0 N;  hU : Un F r s.R g;  hj : j < s.n
  obtain ⟨hr, rfl⟩ := hU.1 hs.2.2.2.2.1
  --> hr : r < s.R;  hU : Un F r s.R (F r)  ⊢ Has w (F r j)
  exact hw ▸ hs.has hT e hr hj

theorem pick (G : ℕ → ℕ) (hj : j < d) :
    G j = if j % 2 = 0 then G (2 * (j / 2)) else if j / 2 < d / 2 then G (2 * (j / 2) + 1) else 𝐁 := by
  split_ifs <;> first | omega | (congr 1; omega)

@[elab_without_expected_type]
theorem Has.pack {F G} (hU : Un F r R G) (s : Shape) (hT : Ok T N) (hj : j < d) (hs : s.Valid 1 N ∧ R = s.R ∧ d = s.d)
    (e : T = s.pack F) (hw : w = s.get T r j) : Has w (G (j / 2) j) := by
  obtain ⟨hs, rfl, rfl⟩ := hs
  --> hs : s.Valid 1 N;  hU : Un F r s.R G;  hj : j < s.d
  obtain ⟨hR, -, hn, -, hβ⟩ := hs.2.2.2.2
  --> hR : s.R < 4294967296;  hn : s.n = (s.d + 1) / (1 + 1);  hβ : s.β ≤ 134217728
  obtain ⟨hr, rfl⟩ := hU.1 hR
  --> hr : r < s.R;  hU : Un F r s.R (F r)  ⊢ Has w (F r (j / 2) j)
  obtain ⟨h1, h2, h3⟩ := (hs.has (v := j / 2) hT e hr (by omega)).fields
  --> h1 : 4611686018427387904 - s.β ≤ F r (j / 2) (2 * (j / 2))
  --> h2 : 4611686018427387904 - s.β ≤ if j / 2 < s.d / 2 then F r (j / 2) (2 * (j / 2) + 1) else 4611686018427387904
  --> h3 : Fields (T (s.pos r (j / 2))) (F r (j / 2) (2 * (j / 2)) - (4611686018427387904 - s.β)) ((if j / 2 < s.d / 2 then F r (j / 2) (2 * (j / 2) + 1) else 4611686018427387904) - (4611686018427387904 - s.β))
  rw [hw, pick (F r _) hj, Shape.get, arGet, h3.field]
  --> ⊢ Has ((if j % 2 = 0 then F r (j / 2) (2 * (j / 2)) - (4611686018427387904 - s.β) else (if j / 2 < s.d / 2 then F r (j / 2) (2 * (j / 2) + 1) else 4611686018427387904) - (4611686018427387904 - s.β)) + (4611686018427387904 - s.β) % 9223372036854775808) (if j % 2 = 0 then F r (j / 2) (2 * (j / 2)) else if j / 2 < s.d / 2 then F r (j / 2) (2 * (j / 2) + 1) else 4611686018427387904)
  have := h3.2
  --> this : F r (j / 2) (2 * (j / 2)) - (4611686018427387904 - s.β) < 268435456 ∧ (if j / 2 < s.d / 2 then F r (j / 2) (2 * (j / 2) + 1) else 4611686018427387904) - (4611686018427387904 - s.β) < 268435456
  constructor <;> split <;> omega

@[elab_without_expected_type]
theorem Has.pack2 {F G} (hU : Un F r R G) (s : Shape) (hT : Ok T N) (hj : j < d)
    (hs : s.Valid 1 N ∧ R * 2 = s.R ∧ d = s.d) (e : T = s.pack2 F)
    (hw : w = arGet2 (T (s.pos (ix r 2 1) (j / 2))) (T (s.pos (ix r 2 0) (j / 2))) j (2 * s.β) (𝐁 - s.β * (2 * s.β + 1))) :
    Has w (G (j / 2) j) := by
  obtain ⟨hs, h2, rfl⟩ := hs
  --> hs : s.Valid 1 N;  h2 : R * 2 = s.R;  hj : j < s.d
  obtain ⟨hR, -, hn, -, hβ⟩ := hs.2.2.2.2
  --> hR : s.R < 4294967296;  hn : s.n = (s.d + 1) / (1 + 1);  hβ : s.β ≤ 134217728
  obtain ⟨hr, rfl⟩ := hU.1 (by omega)
  --> hr : r < R;  hU : Un F r R (F r)  ⊢ Has w (F r (j / 2) j)
  have (n) (h : n < 2) := (hs.has (r := r * 2 + n) (v := j / 2) hT e (by omega) (by omega)).fields2
  obtain ⟨a, b, lo⟩ := this 0 two_pos
  --> a : 4611686018427387904 - s.β * (2 * s.β + 1) ≤ F ((r * 2 + 0) / 2) (j / 2) (2 * (j / 2))
  --> b : 4611686018427387904 - s.β * (2 * s.β + 1) ≤ if j / 2 < s.d / 2 then F ((r * 2 + 0) / 2) (j / 2) (2 * (j / 2) + 1) else 4611686018427387904
  obtain ⟨-, -, hi⟩ := this 1 one_lt_two
  simp only [div_mod two_pos, div_mod one_lt_two, one_ne_zero, reduceIte] at a b lo hi
  --> a : 4611686018427387904 - s.β * (2 * s.β + 1) ≤ F r (j / 2) (2 * (j / 2))
  --> b : … ≤ if j / 2 < s.d / 2 then F r (j / 2) (2 * (j / 2) + 1) else 4611686018427387904
  --> lo : Fields (T (s.pos (r * 2 + 0) (j / 2))) ((F r (j / 2) (2 * (j / 2)) - (4611686018427387904 - s.β * (2 * s.β + 1))) % (2 * s.β)) (((if j / 2 < s.d / 2 then F r (j / 2) (2 * (j / 2) + 1) else 4611686018427387904) - (4611686018427387904 - s.β * (2 * s.β + 1))) % (2 * s.β))
  --> hi : Fields (T (s.pos (r * 2 + 1) (j / 2))) ((F r (j / 2) (2 * (j / 2)) - (4611686018427387904 - s.β * (2 * s.β + 1))) / (2 * s.β)) (((if j / 2 < s.d / 2 then F r (j / 2) (2 * (j / 2) + 1) else 4611686018427387904) - (4611686018427387904 - s.β * (2 * s.β + 1))) / (2 * s.β))
  rw [hw, pick (F r _) hj, arGet2, ix_eq (by omega), ix_eq (by omega), lo.field, hi.field]
  have key {x o} (h : 𝐁 - o ≤ x) (h' : (x - (𝐁 - o)) / (2 * s.β) < 268435456) :
      Has ((x - (𝐁 - o)) / (2 * s.β) * (2 * s.β) + (x - (𝐁 - o)) % (2 * s.β) + (𝐁 - o)) x := by
    rw [Nat.div_lt_iff_lt_mul (by have := hs.2.2.2.2.2.2.2; omega)] at h'
    --> h' : x - (4611686018427387904 - o) < 268435456 * (2 * s.β)
    rw [Nat.div_add_mod']; /-> ⊢ Has (x - (4611686018427387904 - o) + (4611686018427387904 - o)) x -/ constructor <;> omega
  split
  --> h✝ : j % 2 = 0
  --> ⊢ Has ((F r (j / 2) (2 * (j / 2)) - (4611686018427387904 - s.β * (2 * s.β + 1))) / (2 * s.β) * (2 * s.β) + (F r (j / 2) (2 * (j / 2)) - (4611686018427387904 - s.β * (2 * s.β + 1))) % (2 * s.β) + (4611686018427387904 - s.β * (2 * s.β + 1))) (F r (j / 2) (2 * (j / 2)))
  exacts [key a hi.2.1, key b hi.2.2]

structure Packed (T : ℕ → ℕ) (s : Shape) : Prop where
  valid : ∃ N, s.Valid 1 N
  word : ∀ r < s.R + 1, ∀ v < s.c * s.W, ∃ x y, Fields (T (s.pos r v)) x y ∧
    (r = s.R ∨ s.d ≤ 2 * v → x = s.β) ∧ (r = s.R ∨ s.d ≤ 2 * v + 1 → y = s.β)

theorem Packed.of {F} (hT : Ok T N) (hs : s.Valid 1 N) (e : T = s.frame F)
    (h : ∀ r v w, Has w (F r v) → ∃ x y, Fields w x y ∧ (¬v < s.d / 2 → y = s.β)) : Packed T s := by
  refine ⟨⟨N, hs⟩, fun r hr v hv => ?_⟩
  --> r : ℕ;  hr : r < s.R + 1;  v : ℕ;  hv : v < s.c * s.W
  --> ⊢ ∃ x y, Fields (T (s.pos r v)) x y ∧ (r = s.R ∨ s.d ≤ 2 * v → x = s.β) ∧ (r = s.R ∨ s.d ≤ 2 * v + 1 → y = s.β)
  have h1 := hs.frame hT e hr hv
  --> h1 : Has (T (s.pos r v)) (if r < s.R ∧ v < s.n then F r v else s.β * 34359738369)
  have := hs.2.2.2.2.2.2
  --> this : s.n = (s.d + 1) / (1 + 1) ∧ 1 ≤ s.β ∧ s.β ≤ 134217728
  split_ifs at h1
  --> h✝ : r < s.R ∧ v < s.n;  h1 : Has (T (s.pos r v)) (F r v)
  · obtain ⟨x, y, h2, h3⟩ := h _ _ _ h1
    --> x y : ℕ;  h2 : Fields (T (s.pos r v)) x y;  h3 : ¬v < s.d / 2 → y = s.β
    exact ⟨x, y, h2, by omega⟩
  --> h✝ : ¬(r < s.R ∧ v < s.n);  h1 : Has (T (s.pos r v)) (s.β * 34359738369)
  · exact ⟨s.β, s.β, by rw [h1.1, Fields]; omega, by simp⟩

theorem Packed.pack (F) (hT : Ok T N) (hs : s.Valid 1 N) (e : T = s.pack F) : Packed T s :=
  .of hT hs e fun r v w h => ⟨_, _, h.fields.2.2, fun hv => by have := hs.2.2.2.2.2.2.2; rw [if_neg hv]; /-> this : 1 ≤ s.β ∧ s.β ≤ 134217728  ⊢ 4611686018427387904 - (4611686018427387904 - s.β) = s.β -/ omega⟩

theorem Packed.pack2 (F) (hT : Ok T N) (hs : s.Valid 1 N) (e : T = s.pack2 F) : Packed T s := by
  refine .of hT hs e fun r v w h => ⟨_, _, h.fields2.2.2, fun hv => ?_⟩
  --> r v w : ℕ
  --> h : Has w (arPack2 (F (r / 2) v (2 * v)) (if v < s.d / 2 then F (r / 2) v (2 * v + 1) else 4611686018427387904) (r % 2) (2 * s.β) (4611686018427387904 - s.β * (2 * s.β + 1)))
  --> hv : ¬v < s.d / 2
  --> ⊢ (if r % 2 = 0 then ((if v < s.d / 2 then F (r / 2) v (2 * v + 1) else 4611686018427387904) - (4611686018427387904 - s.β * (2 * s.β + 1))) % (2 * s.β) else ((if v < s.d / 2 then F (r / 2) v (2 * v + 1) else 4611686018427387904) - (4611686018427387904 - s.β * (2 * s.β + 1))) / (2 * s.β)) = s.β
  obtain ⟨h1, h2⟩ := hs.2.2.2.2.2.2.2
  --> h1 : 1 ≤ s.β;  h2 : s.β ≤ 134217728
  rw [if_neg hv, Nat.sub_sub_self (by grw [h2]; omega), mul_add_one]
  --> ⊢ (if r % 2 = 0 then (s.β * (2 * s.β) + s.β) % (2 * s.β) else (s.β * (2 * s.β) + s.β) / (2 * s.β)) = s.β
  simp only [div_mod (show s.β < 2 * s.β by omega), ite_self]

theorem Packed.fields (h : Packed T s) (hr : r < s.R + 1) (hv : v < s.c * s.W) :
    Fields (T (s.pos r v)) (s.field T r (v * 2)) (s.field T r (v * 2 + 1)) := by
  obtain ⟨x, y, h, -⟩ := h.2 r hr v hv
  --> x y : ℕ;  h : Fields (T (s.pos r v)) x y
  simpa [Shape.field, div_mod one_lt_two, h.field] using h

theorem Packed.zero (h : Packed T s) (hr : r < s.R + 1) (hk : k < s.c * s.W * 2) (h0 : r = s.R ∨ s.d ≤ k) :
    s.field T r k = s.β := by
  obtain ⟨x, y, h, h1⟩ := h.2 r hr (k / 2) (by omega)
  --> x y : ℕ;  h : Fields (T (s.pos r (k / 2))) x y
  --> h1 : (r = s.R ∨ s.d ≤ 2 * (k / 2) → x = s.β) ∧ (r = s.R ∨ s.d ≤ 2 * (k / 2) + 1 → y = s.β)
  rw [Shape.field, h.field]; /-> ⊢ (if k % 2 = 0 then x else y) = s.β -/ split <;> omega

/-! ### The kernels -/

def wrap (t n : ℕ) (T : ℕ → ℕ) (z : ℕ) : ℕ :=
  if (0 : ℕ) = 1 ∧ z = 0 then arZ z z z z z z z z z z z z z z z z z z z z z z z z z z z z z z z z z z z z z z z z z z z z z z z z z z z z z z z z z z z z z z z z z z n t else T z

theorem wrap_eq : wrap t n T z = T z := if_neg (by simp)

def low (w : ℕ) : ℕ := w % 4294967296 * 2 / 2 % 4294967296

def mirror (w : ℕ) : ℕ := w / 34359738368 + w % 268435456 * 34359738368

theorem Fields.mirror (h : Fields w x y) : Fields (mirror w) y x := by unfold Fields Ar.mirror at *; /-> h : w = x + y * 34359738368 ∧ x < 268435456 ∧ y < 268435456  ⊢ w / 34359738368 + w % 268435456 * 34359738368 = y + x * 34359738368 ∧ y < 268435456 ∧ x < 268435456 -/ omega

def across (v w : ℕ) : ℕ := low v * (w % 536870912) % 𝐇 + v / 34359738368 * (w / 34359738368) % 𝐇

def within (v w : ℕ) : ℕ := low v * (v / 34359738368) % 𝐇 + low w * (w / 34359738368) % 𝐇

theorem Fields.pair {a₀ a₁ a₂ a₃ c₀ c₁ c₂ c₃} (h₁ : Fields v a₀ a₁) (h₂ : Fields w a₂ a₃) (h₃ : Fields x c₀ c₁) (h₄ : Fields y c₂ c₃) :
    across (v + x) (w + y) % 𝐇 = (a₀ + c₀) * (a₂ + c₂) + (a₁ + c₁) * (a₃ + c₃) ∧
      within (v + x) (w + y) % 𝐇 = (a₀ + c₀) * (a₁ + c₁) + (a₂ + c₂) * (a₃ + c₃) := by
  have sum {v w a b c d} (h : Fields v a b) (h' : Fields w c d) : ((v + w) / 34359738368 = b + d ∧
      (v + w) % 536870912 = a + c ∧ low (v + w) = a + c) ∧ a + c ≤ 536870912 ∧ b + d ≤ 536870912 := by
    unfold Fields at h h'; unfold low; /-> h : v = a + b * 34359738368 ∧ a < 268435456 ∧ b < 268435456;  h' : w = c + d * 34359738368 ∧ c < 268435456 ∧ d < 268435456  ⊢ ((v + w) / 34359738368 = b + d ∧ (v + w) % 536870912 = a + c ∧ (v + w) % 4294967296 * 2 / 2 % 4294967296 = a + c) ∧ … -/ omega
  have key {a b c d} (ha : a ≤ 536870912) (hb : b ≤ 536870912) (hc : c ≤ 536870912) (hd : d ≤ 536870912) :
      (a * b % 𝐇 + c * d % 𝐇) % 𝐇 = a * b + c * d := by
    have := Nat.mul_le_mul ha hb; have := Nat.mul_le_mul hc hd; /-> this✝ : a * b ≤ 536870912 * 536870912;  this : c * d ≤ 536870912 * 536870912 -/ omega
  obtain ⟨e1, a, b⟩ := sum h₁ h₃
  --> e1 : (v + x) / 34359738368 = a₁ + c₁ ∧ (v + x) % 536870912 = a₀ + c₀ ∧ low (v + x) = a₀ + c₀
  --> a : a₀ + c₀ ≤ 536870912;  b : a₁ + c₁ ≤ 536870912
  obtain ⟨e2, c, d⟩ := sum h₂ h₄
  --> e2 : (w + y) / 34359738368 = a₃ + c₃ ∧ (w + y) % 536870912 = a₂ + c₂ ∧ low (w + y) = a₂ + c₂
  --> c : a₂ + c₂ ≤ 536870912;  d : a₃ + c₃ ≤ 536870912
  simp only [across, within, e1, e2, key a b c d, key a c b d, and_self]

/-- `Q n` is the inner product of two words of `A` and two of `C`, plus a term `J` for each. -/
structure Pair (A C : ℕ → ℕ) (Q : ℕ → ℕ → ℕ → ℕ → ℕ → ℕ) (J : ℕ → ℕ → ℕ → ℕ → ℕ) : Prop where
  junk : (∀ a b c d, J a b c d = a * c + b * d) ∨ ∀ a b c d, J a b c d = a * b + c * d
  eq : ∀ {n v w x y a₀ a₁ a₂ a₃ c₀ c₁ c₂ c₃}, Fields (A v) a₀ a₁ → Fields (A w) a₂ a₃ → Fields (C x) c₀ c₁ → Fields (C y) c₂ c₃ →
    Q n v w x y = a₀ * c₀ + a₁ * c₁ + a₂ * c₂ + a₃ * c₃ + J a₀ a₁ a₂ a₃ + J c₀ c₁ c₂ c₃

def read (f : ℕ → ℕ → ℕ) (t : ℕ) (A C : ℕ → ℕ) (n v w x y : ℕ) : ℕ :=
  f (wrap t n A v + wrap t (n + 1) C x) (wrap t (n + 2) A w + wrap t (n + 3) C y)

theorem Pair.plain (t A' C') (hA : A' = A) (hC : C' = C) :
    Pair A C (fun n v w x y => read across t A' C' n v w y x % 𝐇) fun a b c d => a * c + b * d :=
  ⟨by simp, fun a b c d => by simp only [read, wrap_eq, hA, hC, a.pair b d c]; /-> ⊢ (a₀✝ + c₂✝) * (a₂✝ + c₀✝) + (a₁✝ + c₃✝) * (a₃✝ + c₁✝) = a₀✝ * c₀✝ + a₁✝ * c₁✝ + a₂✝ * c₂✝ + a₃✝ * c₃✝ + (a₀✝ * a₂✝ + a₁✝ * a₃✝) + (c₀✝ * c₂✝ + c₁✝ * c₃✝) -/ ring⟩

theorem Pair.left (t A' C') (hA : A' = fun p => mirror (A p)) (hC : C' = C) :
    Pair A C (fun n v w x y => read within t A' C' n v w x y % 𝐇) fun a b c d => a * b + c * d :=
  ⟨by simp, fun a b c d => by simp only [read, wrap_eq, hA, hC, a.mirror.pair b.mirror c d]; /-> ⊢ (a₁✝ + c₀✝) * (a₀✝ + c₁✝) + (a₃✝ + c₂✝) * (a₂✝ + c₃✝) = a₀✝ * c₀✝ + a₁✝ * c₁✝ + a₂✝ * c₂✝ + a₃✝ * c₃✝ + (a₀✝ * a₁✝ + a₂✝ * a₃✝) + (c₀✝ * c₁✝ + c₂✝ * c₃✝) -/ ring⟩

theorem Pair.right (t A' C') (hA : A' = A) (hC : C' = fun p => mirror (C p)) :
    Pair A C (fun n v w x y => read within t A' C' n v w x y % 𝐇) fun a b c d => a * b + c * d :=
  ⟨by simp, fun a b c d => by simp only [read, wrap_eq, hA, hC, a.pair b c.mirror d.mirror]; /-> ⊢ (a₀✝ + c₁✝) * (a₁✝ + c₀✝) + (a₂✝ + c₃✝) * (a₃✝ + c₂✝) = a₀✝ * c₀✝ + a₁✝ * c₁✝ + a₂✝ * c₂✝ + a₃✝ * c₃✝ + (a₀✝ * a₁✝ + a₂✝ * a₃✝) + (c₀✝ * c₁✝ + c₂✝ * c₃✝) -/ ring⟩

structure Step (u : ℕ) (b : (ℕ → ℕ → ℕ → ℕ) → ℕ) : Prop where
  eq : ∀ F, b F = ∑ j ∈ range u, F (4 * j) (u * 2 - 1 - j * 2) (u * 2 - 1 - (j * 2 + 1))

theorem Step.u2 : Step 1 fun F => F 0 1 0 := ⟨by simp⟩
theorem Step.u4 : Step 2 fun F => F 0 3 2 + F 4 1 0 := ⟨by simp [sum_range_succ]⟩

structure Loop (n : ℕ) (L : (ℕ → ℕ) → ℕ) : Prop where
  eq : ∀ f, L f = ∑ i ∈ range n, f i

theorem Loop.one : Loop 1 fun f => f 0 := ⟨by simp⟩
theorem Loop.sum (n) : Loop n fun f => ∑ i ∈ range n, f i := ⟨fun _ => rfl⟩

theorem sum_range_mul {M} [AddCommMonoid M] (f : ℕ → M) : ∑ k ∈ range (n * m), f k = ∑ i ∈ range n, ∑ j ∈ range m, f (i * m + j) := by
  induction n with
  --> ⊢ ∑ k ∈ range (0 * m), f k = ∑ i ∈ range 0, ∑ j ∈ range m, f (i * m + j)
  | zero => simp
  --> ih : ∑ k ∈ range (n * m), f k = ∑ i ∈ range n, ∑ j ∈ range m, f (i * m + j)
  --> ⊢ ∑ k ∈ range ((n + 1) * m), f k = ∑ i ∈ range (n + 1), ∑ j ∈ range m, f (i * m + j)
  | succ n ih => rw [add_one_mul, sum_range_add, ih, sum_range_succ]

def Shape.index (s : Shape) (m a U r o j i : ℕ) : ℕ :=
  s.c * s.S - 1 - (s.R - r) * s.W - (s.c - 1 - o) * s.S - (m - 1 - j) * (a * U) - (a - 1 - i) * U

theorem Packed.index (hT : Packed T s) (hW : s.W = m * (a * u)) (hr : r < s.R + 1) (ho : o < s.c) (hj : j < m) (hi : i < a) (hx : x < u)
    (hv : v = o * s.W + (j * (a * u) + i * u + x)) :
    Fields (T (s.index m a u r o j i - (u - 1 - x))) (s.field T r (v * 2)) (s.field T r (v * 2 + 1)) := by
  obtain ⟨N, hs⟩ := hT.1
  --> N : ℕ;  hs : s.Valid 1 N
  have := split_at hi u
  --> this : a * u = i * u + u + (a - 1 - i) * u
  have := split_at hj (a * u)
  --> this : m * (a * u) = j * (a * u) + a * u + (m - 1 - j) * (a * u)
  have := split_at ho s.S
  --> this : s.c * s.S = o * s.S + s.S + (s.c - 1 - o) * s.S
  have h := hs.2.1 ▸ split_at hr s.W
  --> h : s.S = r * s.W + s.W + (s.R + 1 - 1 - r) * s.W
  rw [Nat.add_sub_cancel] at h
  --> h : s.S = r * s.W + s.W + (s.R - r) * s.W
  convert hT.fields (v := v) hr (by have := split_at ho s.W; omega) using 2
  --> ⊢ s.index m a u r o j i - (u - 1 - x) = s.pos r v
  rw [hv, (hs.pos_eq hr ho (by omega)).1]
  --> ⊢ s.index m a u r o j i - (u - 1 - x) = o * s.S + (r * s.W + (j * (a * u) + i * u + x))
  simp only [Shape.index, Nat.sub_sub (s.c * s.S)]; /-> ⊢ s.c * s.S - (1 + (s.R - r) * s.W + (s.c - 1 - o) * s.S + (m - 1 - j) * (a * u) + (a - 1 - i) * u + (u - 1 - x)) = … -/ omega

structure Dot (D : ℕ → ℕ → ℕ) (A C : ℕ → ℕ) (s s' : Shape) : Prop where
  eq : ∀ {r r'}, D r r' < 𝐇 → sg (D r r') = ∑ k ∈ range s.d, sg (s.get A r k) * sg (s'.get C r' k)

theorem Packed.sg_get (h : Packed T s) : sg (s.get T r k) = s.field T r k - s.β := by
  have := h.1.choose_spec.2.2.2.2.2.2.2
  --> this : 1 ≤ s.β ∧ s.β ≤ 134217728
  unfold sg Shape.get Shape.field arGet; /-> ⊢ ↑(arField (T (s.pos r (k / 2))) k + (4611686018427387904 - s.β) % 9223372036854775808) - 4611686018427387904 = ↑(arField (T (s.pos r (k / 2))) k) - ↑s.β -/ omega

theorem Dot.intro {Q J b L₁ L₂ L₃ D} (hA : Packed A s) (hC : Packed C s') (hQ : Pair A C Q J) (hb : Step u b)
    (h₁ : Loop c L₁) (h₂ : Loop m L₂) (h₃ : Loop a L₃) (dead : ℕ → ℕ) (O Z : ℕ) (K : ℕ → ℕ → ℕ) (T : ℕ → ℕ)
    (hs : (∀ i ∈ List.range a, dead i = 0) ∧ c = s.c ∧ s.W = m * (a * (u * 2)) ∧ s'.W = s.W ∧ s'.c = s.c ∧ O + Z = s.c * s.W * (s.β + s'.β) ^ 2)
    (hK : K = fun r q => (L₁ fun o => L₂ fun j => L₃ fun i => (b fun n x y =>
      Q n (s.index m a (u * 2) r o j i - x) (s.index m a (u * 2) r o j i - y)
        (s'.index m a (u * 2) q o j i - x) (s'.index m a (u * 2) q o j i - y)) - dead i) - O)
    (hT : T = fun p => K (min p s.R) (if p < s.R then s'.R else p - s.R))
    (hD : D = fun r q => if 0 < T r ∧ 0 < T (s.R + q) ∧ 0 < K r q ∧ T r ≤ K r q + 𝐁 ∧ T (s.R + q) ≤ K r q + 𝐁 - T r + Z ∧
      r < s.R ∧ q < s'.R then K r q + 𝐁 - T r + Z - T (s.R + q) else 𝐇) : Dot D A C s s' := by
  obtain ⟨h0, rfl, hW, hW', hc, hZ⟩ := hs
  --> h0 : ∀ i ∈ List.range a, dead i = 0;  h₁ : Loop s.c L₁;  hW : s.W = m * (a * (u * 2))
  --> hW' : s'.W = s.W;  hc : s'.c = s.c;  hZ : O + Z = s.c * s.W * (s.β + s'.β) ^ 2
  let F (f g : ℕ → ℕ) (k) := f (k * 2) * g (k * 2) + f (k * 2 + 1) * g (k * 2 + 1) + f ((k + 1) * 2) * g ((k + 1) * 2) +
    f ((k + 1) * 2 + 1) * g ((k + 1) * 2 + 1) + J (f (k * 2)) (f (k * 2 + 1)) (f ((k + 1) * 2)) (f ((k + 1) * 2 + 1)) +
    J (g (k * 2)) (g (k * 2 + 1)) (g ((k + 1) * 2)) (g ((k + 1) * 2 + 1))
  have key {r q} (hr : r < s.R + 1) (hq : q < s'.R + 1) (h : 0 < K r q) :
      (K r q : ℤ) = (∑ k ∈ range (s.c * m * a * u), F (s.field A r) (s'.field C q) (k * 2) : ℕ) - O := by
    suffices K r q = ∑ k ∈ range (s.c * m * a * u), F (s.field A r) (s'.field C q) (k * 2) - O by clear hZ; /-> this : K r q = ∑ k ∈ range (s.c * m * a * u), F (s.field A r) (s'.field C q) (k * 2) - O -/ omega
    simp only [hK, h₁.1, h₂.1, h₃.1, hb.1, sum_range_mul]
    refine congrArg (· - _) (sum_congr rfl fun o ho => sum_congr rfl fun j hj => sum_congr rfl fun i hi => ?_)
    --> o : ℕ;  ho : o ∈ range s.c;  j : ℕ;  hj : j ∈ range m;  i : ℕ;  hi : i ∈ range a
    --> ⊢ ∑ j_1 ∈ range u, Q (4 * j_1) (s.index m a (u * 2) r o j i - (u * 2 - 1 - j_1 * 2)) (s.index m a (u * 2) r o j i - (u * 2 - 1 - (j_1 * 2 + 1))) (s'.index m a (u * 2) q o j i - (u * 2 - 1 - j_1 * 2)) (s'.index m a (u * 2) q o j i - (u * 2 - 1 - (j_1 * 2 + 1))) - dead i = ∑ j_1 ∈ range u, F (s.field A r) (s'.field C q) ((((o * m + j) * a + i) * u + j_1) * 2)
    rw [h0 i hi, Nat.sub_zero]
    --> ⊢ ∑ j_1 ∈ range u, Q (4 * j_1) (s.index m a (u * 2) r o j i - (u * 2 - 1 - j_1 * 2)) (s.index m a (u * 2) r o j i - (u * 2 - 1 - (j_1 * 2 + 1))) (s'.index m a (u * 2) q o j i - (u * 2 - 1 - j_1 * 2)) (s'.index m a (u * 2) q o j i - (u * 2 - 1 - (j_1 * 2 + 1))) = ∑ j_1 ∈ range u, F (s.field A r) (s'.field C q) ((((o * m + j) * a + i) * u + j_1) * 2)
    refine sum_congr rfl fun k hk => ?_
    --> k : ℕ;  hk : k ∈ range u
    --> ⊢ Q (4 * k) (s.index m a (u * 2) r o j i - (u * 2 - 1 - k * 2)) (s.index m a (u * 2) r o j i - (u * 2 - 1 - (k * 2 + 1))) (s'.index m a (u * 2) q o j i - (u * 2 - 1 - k * 2)) (s'.index m a (u * 2) q o j i - (u * 2 - 1 - (k * 2 + 1))) = F (s.field A r) (s'.field C q) ((((o * m + j) * a + i) * u + k) * 2)
    rw [mem_range] at ho hj hi hk
    --> ho : o < s.c;  hj : j < m;  hi : i < a;  hk : k < u
    refine hQ.2 (hA.index hW hr ho hj hi ?_ ?_) (hA.index hW hr ho hj hi ?_ ?_) (hC.index ?_ hq ?_ hj hi ?_ ?_) (hC.index ?_ hq ?_ hj hi ?_ ?_) <;>
      first | (simp only [hW', hW] <;> ring) | omega
  have hn : s.c * s.W = s.c * m * a * u * 2 := by rw [hW]; /-> ⊢ s.c * (m * (a * (u * 2))) = s.c * m * a * u * 2 -/ ring
  have hn' : s'.c * s'.W = s.c * s.W := by rw [hc, hW']
  generalize s.c * m * a * u = n at *
  --> n : ℕ
  --> key : ∀ {r q : ℕ}, r < s.R + 1 → q < s'.R + 1 → 0 < K r q → ↑(K r q) = ↑(∑ k ∈ range n, …) - ↑O
  --> hn : s.c * s.W = n * 2
  have hd : s.d ≤ n * 2 * 2 := by have := hA.1.choose_spec.2.2.2.2.2; /-> this : s.n ≤ s.c * s.W ∧ s.n = (s.d + 1) / (1 + 1) ∧ 1 ≤ s.β ∧ s.β ≤ 134217728 -/ omega
  have z := lt_add_one s.R
  --> z : s.R < s.R + 1
  have z' := lt_add_one s'.R
  --> z' : s'.R < s'.R + 1
  clear hK hW; subst hD
  --> ⊢ Dot (fun r q => if 0 < T r ∧ 0 < T (s.R + q) ∧ 0 < K r q ∧ T r ≤ K r q + 4611686018427387904 ∧ T (s.R + q) ≤ K r q + 4611686018427387904 - T r + Z ∧ r < s.R ∧ q < s'.R then K r q + 4611686018427387904 - T r + Z - T (s.R + q) else 9223372036854775808) A C s s'
  refine ⟨fun {r q} h => ?_⟩
  --> r q : ℕ
  --> h : (if 0 < T r ∧ 0 < T (s.R + q) ∧ 0 < K r q ∧ T r ≤ K r q + 4611686018427387904 ∧ T (s.R + q) ≤ K r q + 4611686018427387904 - T r + Z ∧ r < s.R ∧ q < s'.R then K r q + 4611686018427387904 - T r + Z - T (s.R + q) else 9223372036854775808) < 9223372036854775808
  --> ⊢ sg (if … then … else 9223372036854775808) = ∑ k ∈ range s.d, sg (s.get A r k) * sg (s'.get C q k)
  split_ifs at h ⊢ with h1
  swap; /-> h1 : ¬(0 < T r ∧ 0 < T (s.R + q) ∧ 0 < K r q ∧ T r ≤ K r q + 4611686018427387904 ∧ T (s.R + q) ≤ K r q + 4611686018427387904 - T r + Z ∧ r < s.R ∧ q < s'.R);  h : 9223372036854775808 < 9223372036854775808  ⊢ sg 9223372036854775808 = ∑ k ∈ range s.d, sg (s.get A r k) * sg (s'.get C q k) -/ omega
  --> h1 : 0 < T r ∧ 0 < T (s.R + q) ∧ 0 < K r q ∧ T r ≤ K r q + 4611686018427387904 ∧ T (s.R + q) ≤ K r q + 4611686018427387904 - T r + Z ∧ r < s.R ∧ q < s'.R
  --> h : K r q + 4611686018427387904 - T r + Z - T (s.R + q) < 9223372036854775808
  --> ⊢ sg (… - T (s.R + q)) = …
  obtain ⟨h1, h2, h3, h4, h5, hr, hq⟩ := h1
  --> h1 : 0 < T r;  h2 : 0 < T (s.R + q);  h3 : 0 < K r q;  h4 : T r ≤ K r q + 4611686018427387904
  --> h5 : T (s.R + q) ≤ K r q + 4611686018427387904 - T r + Z;  hr : r < s.R;  hq : q < s'.R
  rw [sg, Nat.cast_sub h5, Nat.cast_add, Nat.cast_sub h4]
  --> ⊢ ↑(K r q + 4611686018427387904) - ↑(T r) + ↑Z - ↑(T (s.R + q)) - 4611686018427387904 = …
  simp only [hT, hr, hr.le, min_eq_left, min_eq_right, Nat.le_add_right, add_lt_iff_neg_left, Nat.not_lt_zero, reduceIte,
    Nat.add_sub_cancel_left, Nat.cast_add, hA.sg_get, hC.sg_get] at h1 h2 ⊢
  --> h1 : 0 < K r s'.R;  h2 : 0 < K s.R q
  --> ⊢ ↑(K r q) + ↑4611686018427387904 - ↑(K r s'.R) + ↑Z - ↑(K s.R q) - 4611686018427387904 = ∑ x ∈ range s.d, (↑(s.field A r x) - ↑s.β) * (↑(s'.field C q x) - ↑s'.β)
  rw [key hr.step hq.step h3, key hr.step z' h1, key z hq.step h2]
  --> ⊢ ↑(∑ k ∈ range n, F (s.field A r) (s'.field C q) (k * 2)) - ↑O + ↑4611686018427387904 - (↑(∑ k ∈ range n, F (s.field A r) (s'.field C s'.R) (k * 2)) - ↑O) + ↑Z - (↑(∑ k ∈ range n, F (s.field A s.R) (s'.field C q) (k * 2)) - ↑O) - 4611686018427387904 = …
  clear h h1 h2 h3 h4 h5 key
  suffices ∑ k ∈ range s.d, (s.field A r k - s.β : ℤ) * (s'.field C q k - s'.β) = ∑ k ∈ range n, (F (s.field A r) (s'.field C q) (k * 2) -
      F (s.field A r) (s'.field C s'.R) (k * 2) - F (s.field A s.R) (s'.field C q) (k * 2) + 2 * (s.β + s'.β) ^ 2 : ℤ) by
    --> this : ∑ k ∈ range s.d, (↑(s.field A r k) - ↑s.β) * (↑(s'.field C q k) - ↑s'.β) = ∑ k ∈ range n, (↑(F (s.field A r) (s'.field C q) (k * 2)) - ↑(F (s.field A r) (s'.field C s'.R) (k * 2)) - ↑(F (s.field A s.R) (s'.field C q) (k * 2)) + 2 * (↑s.β + ↑s'.β) ^ 2)
    zify [hn] at hZ
    --> hZ : ↑O + ↑Z = ↑n * 2 * (↑s.β + ↑s'.β) ^ 2
    simp [this, sum_add_distrib]; linear_combination hZ
  clear hZ
  rw [sum_subset (range_mono hd), sum_range_mul, sum_range_mul]
  --> ⊢ ∑ i ∈ range n, ∑ j ∈ range 2, ∑ j_1 ∈ range 2, (↑(s.field A r ((i * 2 + j) * 2 + j_1)) - ↑s.β) * (↑(s'.field C q ((i * 2 + j) * 2 + j_1)) - ↑s'.β) = …
  · refine sum_congr rfl fun k hk => ?_
    --> k : ℕ;  hk : k ∈ range n
    --> ⊢ ∑ j ∈ range 2, ∑ j_1 ∈ range 2, (↑(s.field A r ((k * 2 + j) * 2 + j_1)) - ↑s.β) * (↑(s'.field C q ((k * 2 + j) * 2 + j_1)) - ↑s'.β) = … + 2 * (↑s.β + ↑s'.β) ^ 2
    rw [mem_range] at hk
    --> hk : k < n
    simp (disch := omega) only [F, hA.zero z _ (.inl rfl), hC.zero z' _ (.inl rfl), sum_range_succ, sum_range_zero, add_zero]
    rcases hQ.1 with h | h <;> push_cast [h] <;> ring
  --> ⊢ ∀ x ∈ range (n * 2 * 2), x ∉ range s.d → (↑(s.field A r x) - ↑s.β) * (↑(s'.field C q x) - ↑s'.β) = 0
  · intro k h1 h2
    --> k : ℕ;  h1 : k ∈ range (n * 2 * 2);  h2 : k ∉ range s.d
    --> ⊢ (↑(s.field A r k) - ↑s.β) * (↑(s'.field C q k) - ↑s'.β) = 0
    rw [mem_range] at h1 h2
    --> h1 : k < n * 2 * 2;  h2 : ¬k < s.d
    rw [hA.zero hr.step (by omega) (by omega), sub_self, zero_mul]

theorem Is.dot {D} {wa wc ua da uc dc : ℕ → ℕ} (hD : Dot D A C s s') (hd : d = s.d)
    (ha : (fun k => arGet (wa k) k a) = s.get A r) (hc : (fun k => arGet (wc k) k c) = s'.get C q)
    (h : ∀ k, ua k + uc k + (da 0 + dc 0) = ua 0 + uc 0 + (da k + dc k)) : Is (D r q) 𝐎 (ua 0 + uc 0) (da 0 + dc 0)
      (∑ k ∈ range d, arVal (arGet (wa k) k a) (ua k) (da k) * arVal (arGet (wc k) k c) (uc k) (dc k)) := .of fun hw => by
  --> ⊢ ∑ k ∈ range d, arVal (arGet (wa k) k a) (ua k) (da k) * arVal (arGet (wc k) k c) (uc k) (dc k) = ↑(sg (D r q)) * arScale (ua 0 + uc 0) (da 0 + dc 0)
  rw [hD.1 hw, hd, ← ha, ← hc, Int.cast_sum, sum_mul]
  --> ⊢ ∑ k ∈ range s.d, … = ∑ i ∈ range s.d, ↑(sg ((fun k => arGet (wa k) k a) i) * sg ((fun k => arGet (wc k) k c) i)) * arScale (ua 0 + uc 0) (da 0 + dc 0)
  refine sum_congr rfl fun k _ => ?_
  --> k : ℕ;  x✝ : k ∈ range s.d
  --> ⊢ … = ↑(sg ((fun k => arGet (wa k) k a) k) * sg ((fun k => arGet (wc k) k c) k)) * arScale (ua 0 + uc 0) (da 0 + dc 0)
  rw [← arScale_congr (h k), ← arScale_mul, arVal_eq, arVal_eq, Int.cast_mul]; /-> ⊢ ↑(sg (arGet (wa k) k a)) * arScale (ua k) (da k) * (↑(sg (arGet (wc k) k c)) * arScale (uc k) (dc k)) = ↑(sg ((fun k => arGet (wa k) k a) k)) * ↑(sg ((fun k => arGet (wc k) k c) k)) * (arScale (ua k) (da k) * arScale (uc k) (dc k)) -/ ring

-- OLD KERNELS: kept until all Spec files have been regenerated.
def quad (v w : ℕ) : ℕ := v / 34359738368 * (w / 34359738368) % 𝐇 + v % 536870912 * (w % 4294967296) % 𝐇

def quadAt (t : ℕ) (A C : ℕ → ℕ) (p q n x y : ℕ) : ℕ :=
  quad (wrap t n A (p - x) + wrap t (n + 1) C (q - y)) (wrap t (n + 2) A (p - y) + wrap t (n + 3) C (q - x)) % 𝐇

def body4 (t : ℕ) (A C : ℕ → ℕ) (p q : ℕ) : ℕ := quadAt t A C p q 0 3 2 + quadAt t A C p q 4 1 0

def body8 (t : ℕ) (A C : ℕ → ℕ) (p q : ℕ) : ℕ :=
  quadAt t A C p q 0 7 6 + quadAt t A C p q 4 5 4 + (quadAt t A C p q 8 3 2 + quadAt t A C p q 12 1 0)

def term (A C : ℕ → ℕ) (v : ℕ) : ℕ := quad (A v + C (v + 1)) (A (v + 1) + C v) % 𝐇

structure Body (u : ℕ) (A C : ℕ → ℕ) (b : ℕ → ℕ → ℕ) : Prop where
  eq : ∀ p q, b (p + (u * 2 - 1)) (q + (u * 2 - 1)) = ∑ j ∈ range u, term (fun x => A (p + x)) (fun x => C (q + x)) (j * 2)

theorem Body.u4 (t) : Body 2 A C (body4 t A C) := ⟨by simp [body4, quadAt, wrap_eq, term, sum_range_succ]⟩
theorem Body.u8 (t) : Body 4 A C (body8 t A C) := ⟨by simp [body8, quadAt, wrap_eq, term, sum_range_succ, add_assoc]⟩

def off1 (S _m E t : ℕ) : ℕ := E - t * S
def off2 (S m E t : ℕ) : ℕ := E - t / 2 * S - t % 2 * m

structure Off (h : ℕ) (off : ℕ → ℕ → ℕ → ℕ → ℕ) : Prop where
  eq : ∀ {S m E q e}, e < h → off S m E (q * h + e) = E - q * S - e * m

theorem Off.h1 : Off 1 off1 := ⟨by simp [off1]⟩
theorem Off.h2 : Off 2 off2 := ⟨fun h => by simp only [off2, div_mod h]⟩

def Shape.back (s : Shape) (off : ℕ → ℕ → ℕ → ℕ → ℕ) (a U r t i : ℕ) : ℕ :=
  off s.S (a * U) (s.c * s.S - 1 - (s.R - r) * s.W) t - (a - 1 - i) * U

variable {off : ℕ → ℕ → ℕ → ℕ → ℕ} {b K D : ℕ → ℕ → ℕ} {F : ℕ → ℕ → ℕ → ℕ}

theorem Off.back (ho : Off h off) (hT : Packed T s) (hW : s.W = h * (a * u)) (hr : r < s.R + 1) (hq : q < s.c) (he : e < h)
    (hi : i < a) : ∃ p, s.back off a u r (s.c * h - 1 - (q * h + e)) i = p + (u - 1) ∧
      ∀ x < u, s.pos r (((q * h + e) * a + i) * u + x) = p + x := by
  obtain ⟨N, hs⟩ := hT.1
  --> N : ℕ;  hs : s.Valid 1 N
  have := split_at hi u
  --> this : a * u = i * u + u + (a - 1 - i) * u
  have := split_at he (a * u)
  --> this : h * (a * u) = e * (a * u) + a * u + (h - 1 - e) * (a * u)
  refine ⟨q * s.S + r * s.W + e * (a * u) + i * u, ?_, fun x hx => ?_⟩
  --> ⊢ s.back off a u r (s.c * h - 1 - (q * h + e)) i = q * s.S + r * s.W + e * (a * u) + i * u + (u - 1)
  · rw [show s.c * h - 1 - (q * h + e) = (s.c - 1 - q) * h + (h - 1 - e) by have := split_at hq h; omega, Shape.back, ho.1 (by omega)]
    --> ⊢ s.c * s.S - 1 - (s.R - r) * s.W - (s.c - 1 - q) * s.S - (h - 1 - e) * (a * u) - (a - 1 - i) * u = …
    have := split_at hq s.S
    --> this : s.c * s.S = q * s.S + s.S + (s.c - 1 - q) * s.S
    have := hs.2.1 ▸ split_at hr s.W
    --> this : s.S = r * s.W + s.W + (s.R + 1 - 1 - r) * s.W
    have hu : u ≠ 0 := by rintro rfl; /-> hW : s.W = h * (a * 0);  this✝ : a * 0 = i * 0 + 0 + (a - 1 - i) * 0;  this : h * (a * 0) = e * (a * 0) + a * 0 + (h - 1 - e) * (a * 0)  ⊢ False -/ exact hs.1.ne' hW
    rw [Nat.add_sub_cancel] at this
    --> this : s.S = r * s.W + s.W + (s.R - r) * s.W
    omega
  --> x : ℕ;  hx : x < u
  --> ⊢ s.pos r (((q * h + e) * a + i) * u + x) = q * s.S + r * s.W + e * (a * u) + i * u + x
  · convert (hs.pos_eq (x := e * (a * u) + i * u + x) hr hq (by omega)).1 using 1
    --> ⊢ s.pos r (((q * h + e) * a + i) * u + x) = s.pos r (q * s.W + (e * (a * u) + i * u + x))
    · rw [hW]; congr 1; /-> ⊢ ((q * h + e) * a + i) * u + x = q * (h * (a * u)) + (e * (a * u) + i * u + x) -/ ring
    --> ⊢ q * s.S + r * s.W + e * (a * u) + i * u + x = q * s.S + (r * s.W + (e * (a * u) + i * u + x))
    · ring

def loop (F : ℕ → ℕ → ℕ → ℕ) (n k r s t c : ℕ) : ℕ := ∑ o ∈ range (k % 8), if o < c then F r s (min (t - o) (n - 1)) else 0

/-- `K` adds up `m` of the `n` chunks `F`. -/
structure Calls (F : ℕ → ℕ → ℕ → ℕ) (n : ℕ) (K : ℕ → ℕ → ℕ) (m : ℕ) : Prop where
  eq : ∀ r s, K r s = ∑ t ∈ range m, F r s (n - 1 - t)

theorem loop_eq (hc : c ≤ k % 8) (ht : t ≤ n - 1) : loop F n k r q t c = ∑ o ∈ range c, F r q (t - o) := by
  simp only [loop, min_eq_left ((Nat.sub_le ..).trans ht), ← mem_range, sum_ite_mem, range_inter_range, min_eq_right hc]

theorem Calls.one (K) (e : K = fun r s => F r s (min (0 - 0) 0)) : Calls F 1 K 1 := ⟨by simp [e]⟩

theorem Calls.few (K) (e : K = fun r s => ∑ o ∈ range (n % 8), F r s (min (n - 1 - o) (n - 1))) (h : n < 8) : Calls F n K n :=
  ⟨by simp [e, Nat.mod_eq_of_lt h]⟩

theorem Calls.first (k raw) (e : raw = loop F n k) (h : k ≤ k % 8) : Calls F n (fun r s => raw r s (n - 1) k) k ∧ raw = loop F n k :=
  ⟨⟨by simp [e, loop_eq h]⟩, e⟩

theorem Calls.next {raw} (h : Calls F n K m ∧ raw = loop F n k) (c) (hc : c ≤ k % 8) :
    Calls F n (fun r s => K r s + raw r s (n - 1 - m) c) (m + c) ∧ raw = loop F n k :=
  ⟨⟨fun r s => by rw [h.1.1, h.2, loop_eq hc (by omega), sum_range_add]; simp only [Nat.sub_add_eq]⟩, h.2⟩

theorem Calls.last {P : Prop} (h : Calls F n K m ∧ P) (D) (e : D = K) : Calls F n D m := e ▸ h.1

def chunk (b : ℕ → ℕ → ℕ) (off : ℕ → ℕ → ℕ → ℕ → ℕ) (s s' : Shape) (a U r r' t : ℕ) : ℕ :=
  ∑ i ∈ range a, b (s.back off a U r t i) (s'.back off a U r' t i)

theorem quad_eq {a₀ a₁ a₂ a₃ c₀ c₁ c₂ c₃} (h₁ : Fields v a₀ a₁) (h₂ : Fields w a₂ a₃) (h₃ : Fields x c₀ c₁) (h₄ : Fields y c₂ c₃) :
    quad (v + y) (w + x) % 𝐇 = (a₁ + c₃) * (a₃ + c₁) + (a₀ + c₂) * (a₂ + c₀) := by
  have sum {v w a b c d} (h : Fields v a b) (h' : Fields w c d) : ((v + w) / 34359738368 = b + d ∧
      (v + w) % 536870912 = a + c ∧ (v + w) % 4294967296 = a + c) ∧ a + c ≤ 536870912 ∧ b + d ≤ 536870912 := by
    unfold Fields at h h'; /-> h : v = a + b * 34359738368 ∧ a < 268435456 ∧ b < 268435456;  h' : w = c + d * 34359738368 ∧ c < 268435456 ∧ d < 268435456 -/ omega
  obtain ⟨e1, a, b⟩ := sum h₁ h₄
  --> e1 : (v + y) / 34359738368 = a₁ + c₃ ∧ (v + y) % 536870912 = a₀ + c₂ ∧ (v + y) % 4294967296 = a₀ + c₂
  --> a : a₀ + c₂ ≤ 536870912;  b : a₁ + c₃ ≤ 536870912
  obtain ⟨e2, c, d⟩ := sum h₂ h₃
  --> e2 : (w + x) / 34359738368 = a₃ + c₁ ∧ (w + x) % 536870912 = a₂ + c₀ ∧ (w + x) % 4294967296 = a₂ + c₀
  --> c : a₂ + c₀ ≤ 536870912;  d : a₃ + c₁ ≤ 536870912
  have := Nat.mul_le_mul a c
  --> this : (a₀ + c₂) * (a₂ + c₀) ≤ 536870912 * 536870912
  have := Nat.mul_le_mul b d
  --> this : (a₁ + c₃) * (a₃ + c₁) ≤ 536870912 * 536870912
  simp only [quad, e1, e2]; clear e1 e2; /-> ⊢ ((a₁ + c₃) * (a₃ + c₁) % 9223372036854775808 + (a₀ + c₂) * (a₂ + c₀) % 9223372036854775808) % 9223372036854775808 = … -/ omega

theorem winograd {r'} (hA : Packed A s) (hC : Packed C s') (hn : s.c * s.W = n * 2) (hn' : s'.c * s'.W = n * 2)
    (hK : ∀ r < s.R + 1, ∀ r' < s'.R + 1, K r r' = ∑ k ∈ range n, term (fun v => A (s.pos r v)) (fun v => C (s'.pos r' v)) (k * 2))
    (hr : r < s.R + 1) (hr' : r' < s'.R + 1) : (K r r' - K r s'.R - K s.R r' + n * 2 * (s.β + s'.β) ^ 2 : ℤ) =
      ∑ k ∈ range s.d, sg (s.get A r k) * sg (s'.get C r' k) := by
  have hd : s.d ≤ n * 2 * 2 := by have := hA.1.choose_spec.2.2.2.2.2; omega
  have z := lt_add_one s.R
  --> z : s.R < s.R + 1
  have z' := lt_add_one s'.R
  --> z' : s'.R < s'.R + 1
  simp only [hA.sg_get, hC.sg_get]
  --> ⊢ … = ∑ x ∈ range s.d, (↑(s.field A r x) - ↑s.β) * (↑(s'.field C r' x) - ↑s'.β)
  rw [sum_subset (range_mono hd), sum_range_mul, sum_range_mul, hK _ hr _ hr', hK _ hr _ z', hK _ z _ hr', mul_assoc, ← nsmul_eq_mul,
    ← congrArg (· • _) (card_range n), ← sum_const]
  · simp only [Nat.cast_sum, ← sum_sub_distrib, ← sum_add_distrib]
    --> ⊢ ∑ x ∈ range n, (↑(term (fun v => A (s.pos r v)) (fun v => C (s'.pos r' v)) (x * 2)) - ↑(term (fun v => A (s.pos r v)) (fun v => C (s'.pos s'.R v)) (x * 2)) - ↑(term (fun v => A (s.pos s.R v)) (fun v => C (s'.pos r' v)) (x * 2)) + 2 * (↑s.β + ↑s'.β) ^ 2) = ∑ i ∈ range n, ∑ j ∈ range 2, ∑ j_1 ∈ range 2, (↑(s.field A r ((i * 2 + j) * 2 + j_1)) - ↑s.β) * (↑(s'.field C r' ((i * 2 + j) * 2 + j_1)) - ↑s'.β)
    refine sum_congr rfl fun k hk => ?_
    --> k : ℕ;  hk : k ∈ range n
    --> ⊢ ↑(term (fun v => A (s.pos r v)) (fun v => C (s'.pos r' v)) (k * 2)) - ↑(term (fun v => A (s.pos r v)) (fun v => C (s'.pos s'.R v)) (k * 2)) - ↑(term (fun v => A (s.pos s.R v)) (fun v => C (s'.pos r' v)) (k * 2)) + 2 * (↑s.β + ↑s'.β) ^ 2 = ∑ j ∈ range 2, ∑ j_1 ∈ range 2, (↑(s.field A r ((k * 2 + j) * 2 + j_1)) - ↑s.β) * (↑(s'.field C r' ((k * 2 + j) * 2 + j_1)) - ↑s'.β)
    rw [mem_range] at hk
    --> hk : k < n
    have {r r'} (hr : r < _) (hr' : r' < _) := quad_eq (hA.fields (v := k * 2) hr (by omega)) (hA.fields (v := k * 2 + 1) hr (by omega))
      (hC.fields (v := k * 2) hr' (by omega)) (hC.fields (v := k * 2 + 1) hr' (by omega))
    simp (disch := omega) only [term, this, hA.zero z _ (.inl rfl), hC.zero z' _ (.inl rfl), sum_range_succ, sum_range_zero, add_zero]
    push_cast; ring
  --> ⊢ ∀ x ∈ range (n * 2 * 2), x ∉ range s.d → (↑(s.field A r x) - ↑s.β) * (↑(s'.field C r' x) - ↑s'.β) = 0
  · intro k h1 h2
    --> k : ℕ;  h1 : k ∈ range (n * 2 * 2);  h2 : k ∉ range s.d
    --> ⊢ (↑(s.field A r k) - ↑s.β) * (↑(s'.field C r' k) - ↑s'.β) = 0
    rw [mem_range] at h1 h2
    --> h1 : k < n * 2 * 2;  h2 : ¬k < s.d
    rw [hA.zero hr (by omega) (by omega), sub_self, zero_mul]

theorem Dot.of (hA : Packed A s) (hC : Packed C s') (hb : Body u A C b) (ho : Off h off) (a n Z) (T : ℕ → ℕ)
    (hK : Calls (chunk b off s s' a (u * 2)) n K m)
    (hs : m = n ∧ n = s.c * h ∧ s.W = h * (a * (u * 2)) ∧ s'.W = s.W ∧ s.c = s'.c ∧ Z = s.c * s.W * (s.β + s'.β) ^ 2)
    (hT : T = fun p => K (min p s.R) (if p < s.R then s'.R else p - s.R))
    (hD : D = fun r q => if T r ≤ K r q + 𝐁 ∧ T (s.R + q) ≤ K r q + 𝐁 - T r + Z ∧ r < s.R ∧ q < s'.R
      then K r q + 𝐁 - T r + Z - T (s.R + q) else 𝐇) : Dot D A C s s' := by
  obtain ⟨rfl, rfl, hW, hW', hc, hZ⟩ := hs
  --> hK : Calls (chunk b off s s' a (u * 2)) (s.c * h) K (s.c * h);  hW : s.W = h * (a * (u * 2))
  --> hW' : s'.W = s.W;  hc : s.c = s'.c;  hZ : Z = s.c * s.W * (s.β + s'.β) ^ 2
  subst hD
  --> ⊢ Dot (fun r q => if T r ≤ K r q + 4611686018427387904 ∧ T (s.R + q) ≤ K r q + 4611686018427387904 - T r + Z ∧ r < s.R ∧ q < s'.R then K r q + 4611686018427387904 - T r + Z - T (s.R + q) else 9223372036854775808) A C s s'
  refine ⟨fun {r q} h => ?_⟩
  --> ho : Off h✝ off;  hK : Calls (chunk b off s s' a (u * 2)) (s.c * h✝) K (s.c * h✝)
  --> hW : s.W = h✝ * (a * (u * 2));  r q : ℕ
  --> h : (if T r ≤ K r q + 4611686018427387904 ∧ T (s.R + q) ≤ K r q + 4611686018427387904 - T r + Z ∧ r < s.R ∧ q < s'.R then K r q + 4611686018427387904 - T r + Z - T (s.R + q) else 9223372036854775808) < 9223372036854775808
  --> ⊢ sg (if … then … else 9223372036854775808) = ∑ k ∈ range s.d, sg (s.get A r k) * sg (s'.get C q k)
  split_ifs at h ⊢ with h1
  swap; /-> h1 : ¬(T r ≤ K r q + 4611686018427387904 ∧ T (s.R + q) ≤ K r q + 4611686018427387904 - T r + Z ∧ r < s.R ∧ q < s'.R);  h : 9223372036854775808 < 9223372036854775808  ⊢ sg 9223372036854775808 = ∑ k ∈ range s.d, sg (s.get A r k) * sg (s'.get C q k) -/ omega
  --> h1 : T r ≤ K r q + 4611686018427387904 ∧ T (s.R + q) ≤ K r q + 4611686018427387904 - T r + Z ∧ r < s.R ∧ q < s'.R
  --> h : K r q + 4611686018427387904 - T r + Z - T (s.R + q) < 9223372036854775808
  --> ⊢ sg (… - T (s.R + q)) = …
  obtain ⟨h1, h2, hr, hq⟩ := h1
  --> h1 : T r ≤ K r q + 4611686018427387904;  h2 : T (s.R + q) ≤ K r q + 4611686018427387904 - T r + Z
  --> hr : r < s.R;  hq : q < s'.R
  rw [← winograd (K := K) (n := s.c * _ * a * u) hA hC (by rw [hW]; simp only [mul_assoc]; rfl) (by rw [hW', hW, hc]; ring) _ (by omega) (by omega)]
  --> ⊢ … = ↑(K r q) - ↑(K r s'.R) - ↑(K s.R q) + ↑(s.c * h✝ * a * u) * 2 * (↑s.β + ↑s'.β) ^ 2
  · rw [sg, Nat.cast_sub h2, Nat.cast_add, Nat.cast_sub h1]
    --> ⊢ ↑(K r q + 4611686018427387904) - ↑(T r) + ↑Z - ↑(T (s.R + q)) - 4611686018427387904 = …
    simp [hT, hr, hr.le, hZ, hW]; /-> ⊢ ↑(K r q) + 4611686018427387904 - ↑(K r s'.R) + ↑s.c * (↑h✝ * (↑a * (↑u * 2))) * (↑s.β + ↑s'.β) ^ 2 - ↑(K s.R q) - 4611686018427387904 = ↑(K r q) - ↑(K r s'.R) - ↑(K s.R q) + ↑s.c * ↑h✝ * ↑a * ↑u * 2 * (↑s.β + ↑s'.β) ^ 2 -/ ring
  --> ⊢ ∀ r < s.R + 1, ∀ r' < s'.R + 1, K r r' = ∑ k ∈ range (s.c * h✝ * a * u), term (fun v => A (s.pos r v)) (fun v => C (s'.pos r' v)) (k * 2)
  clear! r q T Z
  --> h : ℕ;  ho : Off h off;  hK : Calls (chunk b off s s' a (u * 2)) (s.c * h) K (s.c * h)
  --> hW : s.W = h * (a * (u * 2))
  --> ⊢ ∀ r < s.R + 1, ∀ r' < s'.R + 1, K r r' = ∑ k ∈ range (s.c * h * a * u), …
  intro r hr r' hr'
  --> hr : r < s.R + 1;  r' : ℕ;  hr' : r' < s'.R + 1
  simp only [hK.1, sum_range_mul, chunk]
  --> ⊢ ∑ i ∈ range s.c, ∑ j ∈ range h, ∑ i_1 ∈ range a, b (s.back off a (u * 2) r (s.c * h - 1 - (i * h + j)) i_1) (s'.back off a (u * 2) r' (s.c * h - 1 - (i * h + j)) i_1) = ∑ i ∈ range s.c, ∑ j ∈ range h, ∑ j_1 ∈ range a, ∑ j_2 ∈ range u, term (fun v => A (s.pos r v)) (fun v => C (s'.pos r' v)) ((((i * h + j) * a + j_1) * u + j_2) * 2)
  congr! 3 with q hq e he i hi
  --> hq : q ∈ range s.c;  e : ℕ;  he : e ∈ range h;  i : ℕ;  hi : i ∈ range a
  --> ⊢ b (s.back off a (u * 2) r (s.c * h - 1 - (q * h + e)) i) (s'.back off a (u * 2) r' (s.c * h - 1 - (q * h + e)) i) = ∑ j ∈ range u, term (fun v => A (s.pos r v)) (fun v => C (s'.pos r' v)) ((((q * h + e) * a + i) * u + j) * 2)
  rw [mem_range] at hq he hi
  --> hq : q < s.c;  he : e < h;  hi : i < a
  obtain ⟨p, e1, e2⟩ := ho.back hA hW hr hq he hi
  --> p : ℕ;  e1 : s.back off a (u * 2) r (s.c * h - 1 - (q * h + e)) i = p + (u * 2 - 1)
  --> e2 : ∀ x < u * 2, s.pos r (((q * h + e) * a + i) * (u * 2) + x) = p + x
  obtain ⟨p', e3, e4⟩ := ho.back hC (hW'.trans hW) hr' (hc ▸ hq) he hi
  --> p' : ℕ;  e3 : s'.back off a (u * 2) r' (s'.c * h - 1 - (q * h + e)) i = p' + (u * 2 - 1)
  --> e4 : ∀ x < u * 2, s'.pos r' (((q * h + e) * a + i) * (u * 2) + x) = p' + x
  rw [e1, hc, e3, hb.1]
  --> ⊢ ∑ j ∈ range u, term (fun x => A (p + x)) (fun x => C (p' + x)) (j * 2) = …
  refine sum_congr rfl fun j hj => ?_
  --> j : ℕ;  hj : j ∈ range u
  --> ⊢ term (fun x => A (p + x)) (fun x => C (p' + x)) (j * 2) = term (fun v => A (s.pos r v)) (fun v => C (s'.pos r' v)) ((((q * h + e) * a + i) * u + j) * 2)
  rw [mem_range] at hj
  --> hj : j < u
  simp (disch := omega) only [term, add_mul _ j, mul_assoc _ u, add_assoc _ _ 1, e2, e4]

end
end Phi.Ar
end

section -- Mc.Defs
namespace Phi.Mc
noncomputable section

/-- Tables `g t i j`, such as `Numerics.mc_gauss d`. -/
abbrev Env := ℕ → ℕ → ℕ → ℕ

def val (n : ℕ) : ℝ := (n - 2 ^ 25) / 2 ^ 22

/-- The probability that one block passes. -/
def prob (P : Env → Prop) : ℝ := Chance.law.real {d | P (Numerics.mc_gauss d)}

end
end Phi.Mc
end

section -- Mc.Geo
/-! Generating functions. Below its mean, a sum of negative binomials has a smaller distribution function than a single
one (Bock, Diaconis, Huffer, Perlman), because the mode of a sum of geometrics is at least its mean minus the largest scale. -/

namespace Phi.Mc
open PowerSeries Finset Filter Topology
noncomputable section

variable {P Q : ℝ⟦X⟧} {b c β μ μ' y θ : ℝ} {m n : ℕ}

def Pos (P : ℝ⟦X⟧) : Prop := ∀ n, 0 ≤ coeff n P

theorem Pos.mul_upto (h : Pos Q) (h' : ∀ i ≤ n, 0 ≤ coeff i P) : 0 ≤ coeff n (P * Q) :=
  coeff_mul n P Q ▸ sum_nonneg fun _ hp => mul_nonneg (h' _ (Nat.le.intro (mem_antidiagonal.1 hp))) (h _)

def geo (b : ℝ) : ℝ⟦X⟧ := (1 + C b * (1 - X))⁻¹

theorem geo_mul (h : 0 ≤ b) : geo b * (1 + C b * (1 - X)) = 1 := PowerSeries.inv_mul_cancel _ (by simp; /-> ⊢ ¬1 + b = 0 -/ positivity)

theorem eq_geo (h : 0 ≤ b) (e : P * (1 + C b * (1 - X)) = 1) : P = geo b := by linear_combination geo b * e - P * geo_mul h

theorem coeff_geo_pow (h : 0 ≤ b) (j n : ℕ) : coeff n (geo b ^ (j + 1)) = (1 + b)⁻¹ ^ (j + 1) * ((b / (1 + b)) ^ n * (j + n).choose j) := by
  rw [← eq_geo (P := C (1 + b)⁻¹ * rescale (b / (1 + b)) (mk 1)) h, mul_pow, ← map_pow, ← map_pow, coeff_C_mul,
    mk_one_pow_eq_mk_choose_add, coeff_rescale, coeff_mk]
  --> ⊢ C (1 + b)⁻¹ * (rescale (b / (1 + b))) (PowerSeries.mk 1) * (1 + C b * (1 - X)) = 1
  have h1 := congrArg (rescale (b / (1 + b))) (mk_one_mul_one_sub_eq_one ℝ)
  --> h1 : (rescale (b / (1 + b))) (PowerSeries.mk 1 * (1 - X)) = (rescale (b / (1 + b))) 1
  have h2 := congrArg C (inv_mul_cancel₀ (a := 1 + b) (by positivity))
  --> h2 : C ((1 + b)⁻¹ * (1 + b)) = C 1
  simp only [map_mul, map_sub, map_one, map_add, rescale_X, div_eq_mul_inv] at *
  --> h1 : (rescale (b * (1 + b)⁻¹)) (PowerSeries.mk 1) * (1 - C b * C (1 + b)⁻¹ * X) = 1
  --> h2 : C (1 + b)⁻¹ * (1 + C b) = 1
  --> ⊢ C (1 + b)⁻¹ * (rescale (b * (1 + b)⁻¹)) (PowerSeries.mk 1) * (1 + C b * (1 - X)) = 1
  linear_combination h1 + rescale (b * (1 + b)⁻¹) (mk 1) * h2

/-- Holds for sums of geometrics of scales at most `β` and total mean `μ`. -/
def Good (β μ : ℝ) (P : ℝ⟦X⟧) : Prop := Pos P ∧ ∃ S, Pos S ∧ (1 + C β * (1 - X)) * d⁄dX ℝ P = (C μ + (1 - X) * S) * P

theorem good_one : Good β 0 1 := ⟨fun n => by rw [coeff_one]; positivity, 0, fun _ => le_rfl, by simp⟩

theorem good_geo (h : 0 ≤ b) (h' : b ≤ β) : Good β b (geo b) := by
  have hp : Pos (geo b) := fun n => by rw [← pow_one (geo b), coeff_geo_pow h]; /-> n : ℕ  ⊢ 0 ≤ (1 + b)⁻¹ ^ (0 + 1) * ((b / (1 + b)) ^ n * ↑((0 + n).choose 0)) -/ positivity
  refine ⟨hp, (b * (β - b)) • geo b, fun n => mul_nonneg (mul_nonneg h (sub_nonneg.2 h')) (hp n), ?_⟩
  --> ⊢ (1 + C β * (1 - X)) * (d⁄dX ℝ) (geo b) = (C b + (1 - X) * (b * (β - b)) • geo b) * geo b
  rw [show d⁄dX ℝ (geo b) = geo b ^ 2 * C b by simp [geo], smul_eq_C_mul, map_mul, map_sub]
  --> ⊢ (1 + C β * (1 - X)) * (geo b ^ 2 * C b) = (C b + (1 - X) * (C b * (C β - C b) * geo b)) * geo b
  linear_combination C b * geo b * geo_mul h

theorem Good.mul : Good β μ P → Good β μ' Q → Good β (μ + μ') (P * Q)
  | ⟨p, S, s, e⟩, ⟨q, S', s', e'⟩ => ⟨fun _ => q.mul_upto fun i _ => p i, S + S', fun n => add_nonneg (s n) (s' n), by
    --> ⊢ (1 + C β * (1 - X)) * (d⁄dX ℝ) (P * Q) = (C (μ + μ') + (1 - X) * (S + S')) * (P * Q)
    simp only [Derivation.leibniz, smul_eq_mul, map_add]; /-> ⊢ (1 + C β * (1 - X)) * (P * (d⁄dX ℝ) Q + Q * (d⁄dX ℝ) P) = (C μ + C μ' + (1 - X) * (S + S')) * (P * Q) -/ linear_combination Q * e + P * e'⟩

theorem Good.prod {ι : Type} {s : Finset ι} {μ : ι → ℝ} {P : ι → ℝ⟦X⟧} (h : ∀ i ∈ s, Good β (μ i) (P i)) :
    Good β (∑ i ∈ s, μ i) (∏ i ∈ s, P i) := by
  induction s using cons_induction with
  --> h : ∀ i ∈ ∅, Good β (μ i) (P i)  ⊢ Good β (∑ i ∈ ∅, μ i) (∏ i ∈ ∅, P i)
  | empty => exact good_one
  --> i : ι;  hi : i ∉ s;  ih : (∀ i ∈ s, Good β (μ i) (P i)) → Good β (∑ i ∈ s, μ i) (∏ i ∈ s, P i)
  --> h : ∀ i_1 ∈ cons i s hi, Good β (μ i_1) (P i_1)
  --> ⊢ Good β (∑ i ∈ cons i s hi, μ i) (∏ i ∈ cons i s hi, P i)
  | cons i s hi ih => rw [forall_mem_cons] at h; /-> h : Good β (μ i) (P i) ∧ ∀ x ∈ s, Good β (μ x) (P x) -/ simpa using h.1.mul (ih h.2)

theorem Good.pow (h : Good β μ P) (m : ℕ) : Good β (m * μ) (P ^ m) := by simpa using Good.prod (s := range m) fun _ _ => h

theorem coeff_X_deriv : coeff n (X * d⁄dX ℝ P) = coeff n P * n := by cases n <;> simp [coeff_derivative]

theorem Good.mode (h : Good β μ P) (hβ : 0 ≤ β) (hn : n + β ≤ μ) : 0 ≤ coeff n ((1 - X) * P) := by
  obtain ⟨p, S, s, e⟩ := h
  --> p : Pos P;  S : ℝ⟦X⟧;  s : Pos S;  e : (1 + C β * (1 - X)) * (d⁄dX ℝ) P = (C μ + (1 - X) * S) * P
  induction n using Nat.case_strong_induction_on with
  --> hn : ↑0 + β ≤ μ  ⊢ 0 ≤ (coeff 0) ((1 - X) * P)
  | hz => simpa using p 0
  | hi n ih =>
    --> ih : ∀ m ≤ n, ↑m + β ≤ μ → 0 ≤ (coeff m) ((1 - X) * P);  hn : ↑(n + 1) + β ≤ μ
    --> ⊢ 0 ≤ (coeff (n + 1)) ((1 - X) * P)
    push_cast at hn
    --> hn : ↑n + 1 + β ≤ μ
    have h1 := s.mul_upto fun i hi => ih i hi (by grw [hi]; /-> i : ℕ;  hi : i ≤ n  ⊢ ↑n + β ≤ μ -/ linarith)
    --> h1 : 0 ≤ (coeff n) ((1 - X) * P * S)
    rw [show (1 - X) * P * S = d⁄dX ℝ P + C β * (d⁄dX ℝ P - X * d⁄dX ℝ P) - C μ * P by linear_combination -e] at h1
    --> h1 : 0 ≤ (coeff n) ((d⁄dX ℝ) P + C β * ((d⁄dX ℝ) P - X * (d⁄dX ℝ) P) - C μ * P)
    simp [coeff_X_deriv, coeff_derivative, sub_mul] at h1 ⊢
    --> h1 : μ * (coeff n) P ≤ (coeff (n + 1)) P * (↑n + 1) + β * ((coeff (n + 1)) P * (↑n + 1) - (coeff n) P * ↑n)
    --> ⊢ (coeff n) P ≤ (coeff (n + 1)) P
    exact le_of_mul_le_mul_left (a := (1 + β) * (n + 1)) (by linear_combination h1 + mul_le_mul_of_nonneg_right hn (p n)) (by positivity)

def cum (n : ℕ) : ℝ⟦X⟧ →ₗ[ℝ] ℝ := ∑ i ∈ range n, coeff i

theorem cum_diff : cum (n + 1) ((1 - X) * P) = coeff n P := by
  rw [sub_mul, map_sub, cum, LinearMap.sum_apply, sum_range_succ]; /-> ⊢ ∑ x ∈ range n, (coeff x) (1 * P) + (coeff n) (1 * P) - (∑ i ∈ range (n + 1), coeff i) (X * P) = (coeff n) P -/ simp [sum_range_succ']

/-- The mean of `1 - c N / n` over `N ≤ n`. -/
def ramp (c : ℝ) (n : ℕ) : ℝ⟦X⟧ →ₗ[ℝ] ℝ := cum (n + 1) - (c / n) • cum n ∘ₗ d⁄dX ℝ

theorem Good.ramp (h : Good β μ P) (hβ : 0 ≤ β) : c = 0 ∧ n + β ≤ μ ∨ c = 1 → 0 ≤ ramp c n ((1 - X) * ((1 - X) * P)) := by
  rintro (⟨rfl, hn⟩ | rfl)
  --> hn : ↑n + β ≤ μ  ⊢ 0 ≤ (Mc.ramp 0 n) ((1 - X) * ((1 - X) * P))
  · simpa [Mc.ramp, cum_diff] using h.mode hβ hn
  --> ⊢ 0 ≤ (Mc.ramp 1 n) ((1 - X) * ((1 - X) * P))
  change 0 ≤ cum _ _ - _ * cum n (d⁄dX ℝ _)
  --> ⊢ 0 ≤ (cum (n + 1)) ((1 - X) * ((1 - X) * P)) - 1 / ↑n * (cum n) ((d⁄dX ℝ) ((1 - X) * ((1 - X) * P)))
  rw [show d⁄dX ℝ ((1 - X) * ((1 - X) * P)) = (1 - X) * (d⁄dX ℝ P - X * d⁄dX ℝ P - P - P) by simp; ring, cum_diff]
  --> ⊢ 0 ≤ (coeff n) ((1 - X) * P) - 1 / ↑n * (cum n) ((1 - X) * ((d⁄dX ℝ) P - X * (d⁄dX ℝ) P - P - P))
  obtain _ | n := n
  --> ⊢ 0 ≤ (coeff 0) ((1 - X) * P) - 1 / ↑0 * (cum 0) ((1 - X) * ((d⁄dX ℝ) P - X * (d⁄dX ℝ) P - P - P))
  · simpa using h.1 0
  --> ⊢ 0 ≤ (coeff (n + 1)) ((1 - X) * P) - 1 / ↑(n + 1) * (cum (n + 1)) …
  rw [cum_diff, sub_nonneg, one_div, inv_mul_le_iff₀ (by positivity)]
  --> ⊢ (coeff n) ((d⁄dX ℝ) P - X * (d⁄dX ℝ) P - P - P) ≤ ↑(n + 1) * (coeff (n + 1)) ((1 - X) * P)
  simp [coeff_X_deriv, coeff_derivative, sub_mul]; /-> ⊢ (coeff (n + 1)) P * (↑n + 1) ≤ (↑n + 1) * ((coeff (n + 1)) P - (coeff n) P) + (coeff n) P + (coeff n) P + (coeff n) P * ↑n -/ linarith [h.1 n]

variable {L : ℝ⟦X⟧ →ₗ[ℝ] ℝ} (hL : ∀ β ≥ 0, ∀ μ P, Good β μ P → y + β ≤ μ → 0 ≤ L ((1 - X) * ((1 - X) * P)))

include hL in
theorem Good.merge (hb : 0 ≤ b) (hc : 0 ≤ c) (h : Good (b + c) μ Q) (hn : y ≤ m * (b + c) + μ) :
    L ((geo b * geo c) ^ m * Q) ≤ L (geo (b + c) ^ m * Q) := by
  induction m generalizing Q μ with
  --> hn : y ≤ ↑0 * (b + c) + μ  ⊢ L ((geo b * geo c) ^ 0 * Q) ≤ L (geo (b + c) ^ 0 * Q)
  | zero => rfl
  | succ m ih =>
    --> ih : ∀ {Q : ℝ⟦X⟧} {μ : ℝ}, Good (b + c) μ Q → y ≤ ↑m * (b + c) + μ → L ((geo b * geo c) ^ m * Q) ≤ L (geo (b + c) ^ m * Q)
    --> hn : y ≤ ↑(m + 1) * (b + c) + μ  ⊢ L ((geo b * geo c) ^ (m + 1) * Q) ≤ L (geo (b + c) ^ (m + 1) * Q)
    have h0 := add_nonneg hb hc
    --> h0 : 0 ≤ b + c
    have h1 := ((good_geo hb (by linarith)).mul (good_geo hc (by linarith))).mul h
    --> h1 : Good (b + c) (b + c + μ) (geo b * geo c * Q)
    push_cast at hn
    --> hn : y ≤ (↑m + 1) * (b + c) + μ
    grw [pow_succ, mul_assoc, ih h1 (by linarith), ← sub_nonneg, ← map_sub]
    --> ⊢ 0 ≤ L (geo (b + c) ^ (m + 1) * Q - geo (b + c) ^ m * (geo b * geo c * Q))
    refine (smul_nonneg (mul_nonneg hb hc) (hL _ h0 _ _ (((good_geo h0 le_rfl).pow (m + 1)).mul h1) (by push_cast; linarith))).trans_eq ?_
    --> ⊢ (b * c) • L ((1 - X) * ((1 - X) * (geo (b + c) ^ (m + 1) * (geo b * geo c * Q)))) = …
    rw [← map_smul, smul_eq_C_mul]; congr 1
    --> ⊢ C (b * c) * … = geo (b + c) ^ (m + 1) * Q - …
    linear_combination (norm := (rw [map_add, map_mul]; ring1)) geo (b + c) ^ m * Q *
      (geo (b + c) * congr($(geo_mul hb) * $(geo_mul hc)) - geo b * geo c * geo_mul h0)

include hL in
theorem prod_geo_le {ι : Type} (s : Finset ι) {β : ι → ℝ} (h : ∀ i, 0 ≤ β i ∧ β i ≤ b) (hn : y ≤ m * (b + ∑ i ∈ s, β i)) :
    L (geo b ^ m * ∏ i ∈ s, geo (β i) ^ m) ≤ L (geo (b + ∑ i ∈ s, β i) ^ m) := by
  induction s using cons_induction generalizing b with
  --> hn : y ≤ ↑m * (b + ∑ i ∈ ∅, β i)
  --> ⊢ L (geo b ^ m * ∏ i ∈ ∅, geo (β i) ^ m) ≤ L (geo (b + ∑ i ∈ ∅, β i) ^ m)
  | empty => simp
  | cons i s hi ih =>
    --> i : ι;  hi : i ∉ s
    --> ih : ∀ {b : ℝ}, (∀ (i : ι), 0 ≤ β i ∧ β i ≤ b) → y ≤ ↑m * (b + ∑ i ∈ s, β i) → L (geo b ^ m * ∏ i ∈ s, geo (β i) ^ m) ≤ L (geo (b + ∑ i ∈ s, β i) ^ m)
    --> hn : y ≤ ↑m * (b + ∑ i ∈ cons i s hi, β i)
    --> ⊢ L (geo b ^ m * ∏ i ∈ cons i s hi, geo (β i) ^ m) ≤ L (geo (b + ∑ i ∈ cons i s hi, β i) ^ m)
    have h1 (j) := (h j).imp_right (le_add_of_le_of_nonneg · (h i).1)
    --> h1 : ∀ (j : ι), 0 ≤ β j ∧ β j ≤ b + β i
    rw [sum_cons, ← add_assoc] at hn ⊢
    --> hn : y ≤ ↑m * (b + β i + ∑ x ∈ s, β x)
    --> ⊢ L (geo b ^ m * ∏ i ∈ cons i s hi, geo (β i) ^ m) ≤ L (geo (b + β i + ∑ x ∈ s, β x) ^ m)
    grw [← ih h1 hn, prod_cons, ← mul_assoc, ← mul_pow]
    --> ⊢ L ((geo b * geo (β i)) ^ m * ∏ x ∈ s, geo (β x) ^ m) ≤ L (geo (b + β i) ^ m * ∏ i ∈ s, geo (β i) ^ m)
    exact Good.merge hL ((h i).1.trans (h i).2) (h i).1 (.prod fun j _ => (good_geo (h1 j).1 (h1 j).2).pow m) (by rwa [← mul_sum, ← mul_add])

def poi (y : ℝ) : ℝ⟦X⟧ := Real.exp (-y) • rescale y (exp ℝ)

theorem coeff_poi : coeff n (poi y) = Real.exp (-y) * (y ^ n / n.factorial) := by simp [poi, div_eq_mul_inv]

theorem poi_add : poi (b + c) = poi b * poi c := by simp [poi, exp_mul_exp_eq_exp_add, Real.exp_add, mul_smul]

/-- The distribution function of the Gamma law. -/
def gam (m : ℕ) (y : ℝ) : ℝ := 1 - cum m (poi y)

theorem hasSum_gam (m y) : HasSum (fun j => coeff (j + m) (poi y)) (gam m y) := by
  simpa [gam, cum, coeff_poi, ← Real.exp_eq_exp_ℝ, ← Real.exp_add] using
    (hasSum_nat_add_iff' m).2 ((NormedSpace.expSeries_div_hasSum_exp y).mul_left (Real.exp (-y)))

theorem pos_poi (h : 0 ≤ y) : Pos (poi y) := fun _ => by rw [coeff_poi]; /-> ⊢ 0 ≤ Real.exp (-y) * (y ^ x✝ / ↑x✝.factorial) -/ positivity

theorem gam_nonneg (h : 0 ≤ y) : 0 ≤ gam m y := (hasSum_gam m y).nonneg fun _ => pos_poi h _

theorem cum_poi_nonneg (h : 0 ≤ y) : 0 ≤ cum m (poi y) := by simpa [cum] using sum_nonneg fun i _ => pos_poi h i

theorem gam_le (hy : 0 ≤ y) (h0 : 0 ≤ θ) (h1 : θ ≤ 1) : gam m (y * θ) ≤ θ ^ m * Real.exp (y * (1 - θ)) := by
  refine (hasSum_le (fun j => ?_) (hasSum_gam m _) ((hasSum_gam m y).mul_left _)).trans
    (mul_le_of_le_one_right (by positivity) (sub_le_self _ (cum_poi_nonneg hy)))
  --> j : ℕ  ⊢ (coeff (j + m)) (poi (y * θ)) ≤ θ ^ m * Real.exp (y * (1 - θ)) * (coeff (j + m)) (poi y)
  grw [coeff_poi, coeff_poi, mul_pow, pow_le_pow_of_le_one h0 h1 (m.le_add_left j), show -(y * θ) = y * (1 - θ) + -y by ring, Real.exp_add]
  --> ⊢ Real.exp (y * (1 - θ)) * Real.exp (-y) * (y ^ (j + m) * θ ^ m / ↑(j + m).factorial) ≤ θ ^ m * Real.exp (y * (1 - θ)) * (Real.exp (-y) * (y ^ (j + m) / ↑(j + m).factorial))
  exact le_of_eq (by ring)

theorem tendsto_cum_poi (h0 : 0 ≤ θ) (h1 : θ < 1) : Tendsto (fun n : ℕ => cum (n + 1) (poi (n * θ))) atTop (𝓝 1) := by
  have := (tendsto_pow_atTop_nhds_zero_of_lt_one (r := θ * Real.exp (1 - θ)) (by positivity) (by
    --> ⊢ θ * Real.exp (1 - θ) < 1
    rw [← lt_mul_inv_iff₀ (Real.exp_pos _), ← Real.exp_neg]; simpa using Real.add_one_lt_exp (sub_neg.2 h1).ne)).const_mul θ
  --> this : Tendsto (fun x => θ * (θ * Real.exp (1 - θ)) ^ x) atTop (𝓝 (θ * 0))
  simpa [gam] using (squeeze_zero (fun n => gam_nonneg (by positivity)) (fun n : ℕ => gam_le (m := n + 1) n.cast_nonneg h0 h1.le)
    (by simpa [pow_succ', mul_pow, mul_assoc, Real.exp_nat_mul] using this)).const_sub 1

theorem tendsto_geo (h : 0 < y) (j : ℕ) : Tendsto (fun n : ℕ => n / y * coeff n (geo (n / y) ^ (j + 1))) atTop (𝓝 (coeff j (poi y))) := by
  simp only [coeff_geo_pow (div_nonneg (Nat.cast_nonneg _) h.le), coeff_poi]
  --> ⊢ Tendsto (fun n => ↑n / y * ((1 + ↑n / y)⁻¹ ^ (j + 1) * ((↑n / y / (1 + ↑n / y)) ^ n * ↑((j + n).choose j)))) atTop (𝓝 (Real.exp (-y) * (y ^ j / ↑j.factorial)))
  induction j with
  | zero =>
    --> ⊢ Tendsto (fun n => ↑n / y * ((1 + ↑n / y)⁻¹ ^ (0 + 1) * ((↑n / y / (1 + ↑n / y)) ^ n * ↑((0 + n).choose 0)))) atTop (𝓝 (Real.exp (-y) * (y ^ 0 / ↑(Nat.factorial 0))))
    convert (((Real.tendsto_one_add_div_pow_exp y).mul ((tendsto_const_div_atTop_nhds_zero_nat y).const_add 1)).inv₀ (by simp)).congr'
      ((eventually_gt_atTop 0).mono fun n hn => ?_)
    --> ⊢ Real.exp (-y) * (y ^ 0 / ↑(Nat.factorial 0)) = (Real.exp y * (1 + 0))⁻¹
    · simp [Real.exp_neg]
    --> n : ℕ;  hn : 0 < n  ⊢ ((1 + y / ↑n) ^ n * (1 + y / ↑n))⁻¹ = …
    rw [← pow_succ, ← inv_pow, show (1 + y / n)⁻¹ = n / y / (1 + n / y) by field_simp; /-> ⊢ y + ↑n = ↑n + y -/ ring]
    --> ⊢ (↑n / y / (1 + ↑n / y)) ^ (n + 1) = …
    simp; /-> ⊢ (↑n / y / (1 + ↑n / y)) ^ (n + 1) = ↑n / y * ((1 + ↑n / y)⁻¹ * (↑n / y / (1 + ↑n / y)) ^ n) -/ ring
  | succ j ih =>
    --> ih : Tendsto (fun n => ↑n / y * ((1 + ↑n / y)⁻¹ ^ (j + 1) * ((↑n / y / (1 + ↑n / y)) ^ n * ↑((j + n).choose j)))) atTop (𝓝 (Real.exp (-y) * (y ^ j / ↑j.factorial)))
    --> ⊢ Tendsto (fun n => ↑n / y * ((1 + ↑n / y)⁻¹ ^ (j + 1 + 1) * ((↑n / y / (1 + ↑n / y)) ^ n * ↑((j + 1 + n).choose (j + 1))))) atTop (𝓝 (Real.exp (-y) * (y ^ (j + 1) / ↑(j + 1).factorial)))
    convert ih.mul (tendsto_add_mul_div_add_mul_atTop_nhds 1 1 (j + 1 : ℝ)⁻¹ (inv_ne_zero h.ne')) using 2 with n
    --> n : ℕ
    --> ⊢ … = ↑n / y * ((1 + ↑n / y)⁻¹ ^ (j + 1) * ((↑n / y / (1 + ↑n / y)) ^ n * ↑((j + n).choose j))) * ((1 + (↑j + 1)⁻¹ * ↑n) / (1 + y⁻¹ * ↑n))
    · rw [add_right_comm j 1 n, eq_div_of_mul_eq (a := ((j + n + 1).choose (j + 1) : ℝ)) (Nat.cast_add_one_ne_zero j)
        (b := (j + n + 1) * (j + n).choose j) (mod_cast (Nat.add_one_mul_choose_eq ..).symm), pow_succ _ (j + 1)]
      --> ⊢ ↑n / y * ((1 + ↑n / y)⁻¹ ^ (j + 1) * (1 + ↑n / y)⁻¹ * ((↑n / y / (1 + ↑n / y)) ^ n * ((↑j + ↑n + 1) * ↑((j + n).choose j) / (↑j + 1)))) = …
      field_simp; /-> ⊢ ↑n * (↑n / (y + ↑n)) ^ n * (↑j + ↑n + 1) * ↑((j + n).choose j) = ↑n * (↑n / (y + ↑n)) ^ n * ↑((j + n).choose j) * (↑j + 1 + ↑n) -/ ring
    --> ⊢ Real.exp (-y) * (y ^ (j + 1) / ↑(j + 1).factorial) = Real.exp (-y) * (y ^ j / ↑j.factorial) * ((↑j + 1)⁻¹ / y⁻¹)
    · simp [Nat.factorial_succ]; field_simp; /-> ⊢ y ^ (j + 1) = y * y ^ j -/ ring

theorem tendsto_cum_geo (h : 0 < y) (m : ℕ) : Tendsto (fun n : ℕ => cum (n + 1) (geo (n / y) ^ m)) atTop (𝓝 (gam m y)) := by
  induction m with
  --> ⊢ Tendsto (fun n => (cum (n + 1)) (geo (↑n / y) ^ 0)) atTop (𝓝 (gam 0 y))
  | zero => simp [gam, cum]
  | succ m ih =>
    --> ih : Tendsto (fun n => (cum (n + 1)) (geo (↑n / y) ^ m)) atTop (𝓝 (gam m y))
    --> ⊢ Tendsto (fun n => (cum (n + 1)) (geo (↑n / y) ^ (m + 1))) atTop (𝓝 (gam (m + 1) y))
    convert ih.sub (tendsto_geo h m) using 2 with n
    --> n : ℕ  ⊢ … = (cum (n + 1)) (geo (↑n / y) ^ m) - ↑n / y * (coeff n) (geo (↑n / y) ^ (m + 1))
    · rw [← coeff_C_mul, ← cum_diff, ← map_sub]
      --> ⊢ … = (cum (n + 1)) (geo (↑n / y) ^ m - (1 - X) * (C (↑n / y) * geo (↑n / y) ^ (m + 1)))
      exact congrArg _ (by linear_combination geo (n / y) ^ m * geo_mul (div_nonneg n.cast_nonneg h.le))
    --> ⊢ gam (m + 1) y = gam m y - (coeff m) (poi y)
    · simp [gam, cum, sum_range_succ, sub_sub]

theorem ramp_poi (hc : 0 ≤ c) (h : 0 ≤ y) : (1 - c * y) * cum (n + 1) (poi (n * y)) ≤ ramp c n (poi (n * y)) := by
  have : d⁄dX ℝ (poi (n * y)) = (n * y) • poi (n * y) := by
    ext; simp [coeff_derivative, coeff_poi, Nat.factorial_succ, pow_succ]; /-> ⊢ Real.exp (-(↑n * y)) * ((↑n * y) ^ n✝ * (↑n * y) / ((↑n✝ + 1) * ↑n✝.factorial)) * (↑n✝ + 1) = ↑n * y * (Real.exp (-(↑n * y)) * ((↑n * y) ^ n✝ / ↑n✝.factorial)) -/ field_simp
  have h0 : 0 ≤ n * y := by positivity
  change _ ≤ cum _ _ - _ * cum n (d⁄dX ℝ _)
  --> ⊢ … ≤ (cum (n + 1)) (poi (↑n * y)) - c / ↑n * (cum n) ((d⁄dX ℝ) (poi (↑n * y)))
  rw [this, map_smul, smul_eq_mul, ← mul_assoc, ← mul_assoc, one_sub_mul]
  --> ⊢ (cum (n + 1)) (poi (↑n * y)) - c * y * (cum (n + 1)) (poi (↑n * y)) ≤ (cum (n + 1)) (poi (↑n * y)) - c / ↑n * ↑n * y * (cum n) (poi (↑n * y))
  gcongr
  --> ⊢ 0 ≤ (cum n) (poi (↑n * y))
  · exact cum_poi_nonneg h0
  --> ⊢ c / ↑n * ↑n ≤ c
  · by_cases hn : n = 0 <;> simp [hn, hc]
  --> ⊢ (cum n) (poi (↑n * y)) ≤ (cum (n + 1)) (poi (↑n * y))
  · simpa [cum, sum_range_succ] using pos_poi h0 n

theorem ramp_eq : ramp c n P = ∑ i ∈ range (n + 1), (1 - c * (i / n)) * coeff i P := by
  simp [ramp, cum, coeff_derivative, sub_mul, sum_range_succ' _ n, mul_sum, sub_add_eq_add_sub]
  --> ⊢ ∑ i ∈ range n, c / ↑n * ((coeff (i + 1)) P * (↑i + 1)) = ∑ x ∈ range n, c * ((↑x + 1) / ↑n) * (coeff (x + 1)) P
  exact sum_congr rfl fun _ _ => by ring

theorem tendsto_ramp_geo (h : 0 < y) (c : ℝ) (m : ℕ) :
    Tendsto (fun n : ℕ => ramp c n (geo (n / y) ^ m)) atTop (𝓝 (gam m y - c * m / y * gam (m + 1) y)) := by
  have := (tendsto_cum_geo h m).sub (((tendsto_cum_geo h (m + 1)).sub
    ((tendsto_const_div_atTop_nhds_zero_nat y).mul (tendsto_geo h m))).const_mul (c * m / y))
  --> this : Tendsto (fun x => (cum (x + 1)) (geo (↑x / y) ^ m) - c * ↑m / y * ((cum (x + 1)) (geo (↑x / y) ^ (m + 1)) - y / ↑x * (↑x / y * (coeff x) (geo (↑x / y) ^ (m + 1))))) atTop (𝓝 (gam m y - c * ↑m / y * (gam (m + 1) y - 0 * (coeff m) (poi y))))
  rw [zero_mul, sub_zero] at this
  --> this : Tendsto … atTop (𝓝 (gam m y - c * ↑m / y * gam (m + 1) y))
  refine this.congr' ((eventually_gt_atTop 0).mono fun n hn => ?_)
  --> n : ℕ;  hn : 0 < n
  --> ⊢ (cum (n + 1)) (geo (↑n / y) ^ m) - c * ↑m / y * ((cum (n + 1)) (geo (↑n / y) ^ (m + 1)) - y / ↑n * (↑n / y * (coeff n) (geo (↑n / y) ^ (m + 1)))) = … n
  have this (b : ℝ) : d⁄dX ℝ (geo b ^ m) = (m * b) • geo b ^ (m + 1) := by cases m <;> simp [geo, smul_eq_C_mul]; /-> this : Tendsto (fun x => (cum (x + 1)) (geo (↑x / y) ^ (n✝ + 1)) - c * ↑(n✝ + 1) / y * ((cum (x + 1)) (geo (↑x / y) ^ (n✝ + 1 + 1)) - y / ↑x * (↑x / y * (coeff x) (geo (↑x / y) ^ (n✝ + 1 + 1))))) atTop (𝓝 (gam (n✝ + 1) y - c * ↑(n✝ + 1) / y * gam (n✝ + 1 + 1) y))  ⊢ (↑n✝ + 1) * ((1 + C b * (1 - X))⁻¹ ^ n✝ * ((1 + C b * (1 - X))⁻¹ ^ 2 * C b)) = (↑n✝ + 1) * C b * (1 + C b * (1 - X))⁻¹ ^ (n✝ + 1 + 1) -/ ring
  simp [ramp, this, cum, sum_range_succ, ← mul_sum]; field_simp; /-> ⊢ c * ↑m * (∑ x ∈ range n, (coeff x) (geo (↑n / y) ^ (m + 1)) + (coeff n) (geo (↑n / y) ^ (m + 1)) - (coeff n) (geo (↑n / y) ^ (m + 1))) = c * ↑m * ∑ x ∈ range n, (coeff x) (geo (↑n / y) ^ (m + 1)) -/ ring

end
end Phi.Mc
end

section -- Phi.Defs
/-! Shared definitions: Gaussian models on a discrete torus, and the lattice Hamiltonian on a circle. -/

namespace Phi
open MeasureTheory ProbabilityTheory Filter Topology Real
noncomputable section

/-! ### Momenta and symmetric circulants -/

/-- Absolute value of the representative of `k` in the Brillouin zone. -/
def zabs {n : ℕ} (k : ZMod n) : ℕ := min k.val (n - k.val)

def cosK {n : ℕ} (k x : ZMod n) : ℝ := cos (2 * π * (k.val * x.val) / n)

/-- The symmetric circulant matrix with eigenvalue `σ (zabs k)` on the Fourier mode `k`. -/
def circ (n : ℕ) [NeZero n] (σ : ℕ → ℝ) : Matrix (ZMod n) (ZMod n) ℝ :=
  Matrix.of fun x y => (∑ k : ZMod n, σ (zabs k) * cosK k (x - y)) / n

/-- Eigenvalue of `-Δ` on the mode `k`, for `n` sites on a circle of length `L`. -/
def khat2 (L : ℝ) (n k : ℕ) : ℝ := (2 * n / L * sin (π * k / n)) ^ 2

/-- Its limit as `n → ∞`. -/
def mom2 (L : ℝ) (k : ℕ) : ℝ := (2 * π * k / L) ^ 2

/-! ### Euclidean models -/

/-- The mean of `exp (-κ ∑ :φ⁴:_c)` in the centred Gaussian field of covariance `C`. -/
def gaussZ {ι : Type} [Fintype ι] [DecidableEq ι] (C : Matrix ι ι ℝ) (κ c : ℝ) : ℝ :=
  ∫ φ, exp (-κ * ∑ x, Problem.wick c (φ x)) ∂multivariateGaussian 0 C

/-- Covariance with symbol `σ` on `n × m` sites that cover a torus of area `vol`. -/
def torusCov (n m : ℕ) [NeZero n] [NeZero m] (vol : ℝ) (σ : ℕ → ℕ → ℝ) :
    Matrix (ZMod n × ZMod m) (ZMod n × ZMod m) ℝ :=
  Matrix.of fun x y =>
    (∑ p : ZMod n × ZMod m, σ (zabs p.1) (zabs p.2) * cosK p.1 (x.1 - y.1) * cosK p.2 (x.2 - y.2)) / vol

def torusVar (n m : ℕ) [NeZero n] [NeZero m] (vol : ℝ) (σ : ℕ → ℕ → ℝ) : ℝ :=
  (∑ p : ZMod n × ZMod m, σ (zabs p.1) (zabs p.2)) / vol

/-- The mean of `exp (-g ∫ :φ⁴:)`. -/
def torusZ (n m : ℕ) [NeZero n] [NeZero m] (vol g : ℝ) (σ : ℕ → ℕ → ℝ) : ℝ :=
  gaussZ (torusCov n m vol σ) (g * vol / (n * m)) (torusVar n m vol σ)

/-- Its continuum limit. -/
def contZ (vol g : ℝ) (σ : ℕ → ℕ → ℝ) : ℝ :=
  limUnder atTop fun n : ℕ => torusZ (n + 1) (n + 1) vol g σ

def Dominated (n m : ℕ) (A : ℝ) (σ : ℕ → ℕ → ℝ) : Prop :=
  ∀ i j : ℕ, 2 * i ≤ n → 2 * j ≤ m → 0 ≤ σ i j ∧ σ i j ≤ A / (1 + (i : ℝ) ^ 2 + (j : ℝ) ^ 2)

/-- The free field of mass 1 on the continuum `L × T` torus. -/
def freeSymb (L T : ℝ) (i j : ℕ) : ℝ := 1 / (1 + mom2 L i + mom2 T j)

/-- The dispersion relation, as a function of `u = k²`. -/
def disp (u : ℝ) : ℝ := √(1 + u)

/-- The field whose mode `k` has variance `1 / (2 disp k²)` (if `T = ∞`) but frequency `W k²`.
`softSymb L T disp = freeSymb L T`. -/
def softSymb (L T : ℝ) (W : ℝ → ℝ) (i j : ℕ) : ℝ :=
  W (mom2 L i) / disp (mom2 L i) / (mom2 T j + W (mom2 L i) ^ 2)

/-! ### Fock space as polynomials (Bargmann): `a†ᵢ = X i * ·`, `aᵢ = pderiv i`, vacuum `= 1` -/

open MvPolynomial

abbrev Fock (ι : Type) := MvPolynomial ι ℝ

section
variable {ι : Type}

/-- The Fock (Fischer) inner product. -/
def fip (p q : Fock ι) : ℝ :=
  ∑ α ∈ p.support, (α.prod fun _ k => (k.factorial : ℝ)) * p.coeff α * q.coeff α

variable [Fintype ι]

def cre (f : ι → ℝ) : Module.End ℝ (Fock ι) := ∑ i, f i • LinearMap.mulLeft ℝ (X i)

def ann (f : ι → ℝ) : Module.End ℝ (Fock ι) := ∑ i, f i • (pderiv i).toLinearMap

def dGamma (w : Matrix ι ι ℝ) : Module.End ℝ (Fock ι) :=
  ∑ i, ∑ j, w i j • (LinearMap.mulLeft ℝ (X i) * (pderiv j).toLinearMap)

/-- `:(a†(f) + a(f))⁴:` -/
def wick4 (f : ι → ℝ) : Module.End ℝ (Fock ι) :=
  ∑ k ∈ Finset.range 5, (Nat.choose 4 k : ℝ) • (cre f ^ k * ann f ^ (4 - k))

end

/-- `J` is a circulant (not necessarily symmetric) with `J Jᵀ = (2ω)⁻¹`.
The field is `φ(x) = (L/n)^(-1/2) ∑ y, J x y (a†_y + a_y)`. -/
structure IsRoot (L : ℝ) (n : ℕ) [NeZero n] (J : Matrix (ZMod n) (ZMod n) ℝ) : Prop where
  shift : ∀ x y t, J (x + t) (y + t) = J x y
  sq : J * J.transpose = circ n fun k => 1 / (2 * disp (khat2 L n k))

/-- `(1/4) ∫ :φ⁴:` -/
def pot (L : ℝ) (n : ℕ) [NeZero n] (J : Matrix (ZMod n) (ZMod n) ℝ) : Module.End ℝ (Fock (ZMod n)) :=
  (n / (4 * L)) • ∑ x, wick4 (J x)

def kin (L : ℝ) (n : ℕ) [NeZero n] (W : ℝ → ℝ) : Module.End ℝ (Fock (ZMod n)) :=
  dGamma (circ n fun k => W (khat2 L n k))

/-- The Hamiltonian for `n` sites on a circle of length `L`. The physical one has `W = disp`. -/
def ham (L : ℝ) (n : ℕ) [NeZero n] (W : ℝ → ℝ) (J : Matrix (ZMod n) (ZMod n) ℝ) :
    Module.End ℝ (Fock (ZMod n)) :=
  kin L n W + pot L n J

/-- Translation-invariant and even under `φ → -φ`. -/
structure IsSym {n : ℕ} (χ : Fock (ZMod n)) : Prop where
  shift : ∀ t : ZMod n, rename (· + t) χ = χ
  even : aeval (fun i => -X i) χ = χ

/-- For all large `n`. -/
def ForLarge (P : (n : ℕ) → [NeZero n] → Prop) : Prop := ∃ n₀ : ℕ, ∀ (n : ℕ) [NeZero n], n₀ ≤ n → P n

/-- The ground-state energy density on the circle is at most `E`. -/
def HasTrial (L E : ℝ) : Prop :=
  ForLarge fun n _ => ∃ J, IsRoot L n J ∧ ∃ ψ : Fock (ZMod n), ψ ≠ 0 ∧ fip ψ (ham L n disp J ψ) ≤ E * L * fip ψ ψ

/-- The energy density of symmetric states is at least `E`. -/
def HasFloor (L E : ℝ) : Prop :=
  ForLarge fun n _ => ∃ J, IsRoot L n J ∧ ∀ χ : Fock (ZMod n), IsSym χ → E * L * fip χ χ ≤ fip χ (ham L n disp J χ)

/-- The softened Hamiltonian, with frequencies `W`, has energy density at least `E`. -/
def SoftFloor (L : ℝ) (W : ℝ → ℝ) (E : ℝ) : Prop :=
  ForLarge fun n _ => ∀ J, IsRoot L n J → ∀ χ : Fock (ZMod n), E * L * fip χ χ ≤ fip χ (ham L n W J χ)

structure IsSoft (W : ℝ → ℝ) : Prop where
  cont : ContinuousOn W (Set.Ici 0)
  lower : ∀ u, 0 ≤ u → disp u / 1000 ≤ W u
  upper : ∀ u, 0 ≤ u → W u ≤ disp u

/-- The softened model on the `L × T` torus has pressure at most `u`, for all large `T`. -/
def SoftBound (L : ℝ) (W : ℝ → ℝ) (u : ℝ) : Prop :=
  ∀ᶠ T : ℕ in atTop, ∀ᶠ n : ℕ in atTop,
    log (torusZ (n + 1) (n + 1) (L * T) (1 / 4) (softSymb L T W)) ≤ u * (L * T)

end
end Phi
end

section -- Gauss.Tame
/-! Continuous functions of polynomial growth. `fun_prop` proves `Tame`, and `Tame.integrable` gives
integrability for every Gaussian measure (products included). -/

namespace Phi.Gauss
open MeasureTheory ProbabilityTheory Filter Topology Real Matrix

variable {E F G : Type*} [NormedAddCommGroup E] [NormedAddCommGroup F] [NormedAddCommGroup G]

@[fun_prop] structure Tame (f : E → F) : Prop where
  cont : Continuous f
  bound : ∃ k : ℕ, ∀ x, ‖f x‖ ≤ (2 + ‖x‖) ^ k

variable {f g : E → F} {u v : E → ℝ} {ι κ : Type*}

@[fun_prop] lemma Tame.continuous (hf : Tame f) : Continuous f := hf.cont

lemma Tame.of_le (hu : Tame u) (hf : Continuous f) (h : ∀ x, ‖f x‖ ≤ u x) : Tame f :=
  ⟨hf, hu.bound.imp fun _ hk x => (h x).trans ((le_abs_self _).trans (hk x))⟩

@[fun_prop] lemma tame_id : Tame fun x : E => x :=
  ⟨continuous_id, 1, by simp⟩

@[fun_prop] lemma tame_const (c : F) : Tame fun _ : E => c :=
  ⟨continuous_const, (pow_unbounded_of_one_lt ‖c‖ one_lt_two).imp fun k hk x => hk.le.trans (by gcongr; /-> ⊢ 2 ≤ 2 + ‖x‖ -/ simp)⟩

@[fun_prop] lemma Tame.norm (hf : Tame f) : Tame fun x => ‖f x‖ :=
  ⟨hf.cont.norm, by simpa using hf.bound⟩

@[fun_prop] lemma Tame.add (hf : Tame f) (hg : Tame g) : Tame fun x => f x + g x := by
  obtain ⟨k, hk⟩ := hf.bound
  --> k : ℕ;  hk : ∀ (x : E), ‖f x‖ ≤ (2 + ‖x‖) ^ k
  obtain ⟨l, hl⟩ := hg.bound
  --> l : ℕ;  hl : ∀ (x : E), ‖g x‖ ≤ (2 + ‖x‖) ^ l
  refine ⟨hf.cont.add hg.cont, k + l + 1, fun x => ?_⟩
  --> x : E  ⊢ ‖f x + g x‖ ≤ (2 + ‖x‖) ^ (k + l + 1)
  have : 1 ≤ 2 + ‖x‖ := by linarith [norm_nonneg x]
  trans (2 + ‖x‖) ^ (k + l) * 2
  --> ⊢ ‖f x + g x‖ ≤ (2 + ‖x‖) ^ (k + l) * 2
  · grw [norm_add_le, hk, hl, mul_two]; /-> ⊢ (2 + ‖x‖) ^ k + (2 + ‖x‖) ^ l ≤ (2 + ‖x‖) ^ (k + l) + (2 + ‖x‖) ^ (k + l) -/ gcongr <;> omega
  --> ⊢ (2 + ‖x‖) ^ (k + l) * 2 ≤ (2 + ‖x‖) ^ (k + l + 1)
  · rw [pow_succ]; gcongr; simp

@[fun_prop] lemma Tame.comp {h : F → G} (hh : Tame h) (hf : Tame f) : Tame fun x => h (f x) := by
  obtain ⟨k, hk⟩ := ((tame_const 2).add hf.norm).bound
  --> k : ℕ;  hk : ∀ (x : E), ‖2 + ‖f x‖‖ ≤ (2 + ‖x‖) ^ k
  obtain ⟨l, hl⟩ := hh.bound
  --> l : ℕ;  hl : ∀ (x : F), ‖h x‖ ≤ (2 + ‖x‖) ^ l
  refine ⟨hh.cont.comp hf.cont, k * l, fun x => (hl _).trans ?_⟩
  --> x : E  ⊢ (2 + ‖f x‖) ^ l ≤ (2 + ‖x‖) ^ (k * l)
  rw [pow_mul]; gcongr; /-> ⊢ 2 + ‖f x‖ ≤ (2 + ‖x‖) ^ k -/ exact (le_abs_self _).trans (hk x)

@[fun_prop] lemma Tame.neg (hf : Tame f) : Tame fun x => -f x :=
  hf.norm.of_le hf.cont.neg (by simp)

@[fun_prop] lemma Tame.sub (hf : Tame f) (hg : Tame g) : Tame fun x => f x - g x := by
  simpa only [sub_eq_add_neg] using hf.add hg.neg

@[fun_prop] lemma Tame.smul [NormedSpace ℝ F] (hu : Tame u) (hf : Tame f) : Tame fun x => u x • f x := by
  obtain ⟨k, hk⟩ := hu.bound
  --> k : ℕ;  hk : ∀ (x : E), ‖u x‖ ≤ (2 + ‖x‖) ^ k
  obtain ⟨l, hl⟩ := hf.bound
  --> l : ℕ;  hl : ∀ (x : E), ‖f x‖ ≤ (2 + ‖x‖) ^ l
  exact ⟨hu.cont.smul hf.cont, k + l, fun x => by grw [norm_smul, hk, hl, pow_add]⟩

@[fun_prop] lemma Tame.mul (hu : Tame u) (hv : Tame v) : Tame fun x => u x * v x := hu.smul hv

@[fun_prop] lemma Tame.div_const (hu : Tame u) (c : ℝ) : Tame fun x => u x / c := hu.mul (tame_const _)

@[fun_prop] lemma Tame.abs (hu : Tame u) : Tame fun x => |u x| := hu.norm

@[fun_prop] lemma tame_sum (s : Finset ι) {f : ι → E → F} (h : ∀ i, Tame (f i)) :
    Tame fun x => ∑ i ∈ s, f i x := by
  rw [← Finset.sum_fn]
  --> ⊢ Tame (∑ c ∈ s, f c)
  exact Finset.sum_induction _ Tame (fun _ _ => Tame.add) (tame_const 0) fun i _ => h i

@[fun_prop] lemma tame_prod (s : Finset ι) {f : ι → E → ℝ} (h : ∀ i, Tame (f i)) :
    Tame fun x => ∏ i ∈ s, f i x := by
  rw [← Finset.prod_fn]
  --> ⊢ Tame (∏ c ∈ s, f c)
  exact Finset.prod_induction _ Tame (fun _ _ => Tame.mul) (tame_const 1) fun i _ => h i

@[fun_prop] lemma Tame.pow (hu : Tame u) (k : ℕ) : Tame fun x => u x ^ k := by
  simpa using tame_prod (.range k) fun _ => hu

@[fun_prop] lemma Tame.sqrt (hu : Tame u) : Tame fun x => √(u x) := by
  refine (hu.abs.add (tame_const 1)).of_le hu.cont.sqrt fun x => ?_
  --> x : E  ⊢ ‖√(u x)‖ ≤ |u x| + 1
  rw [norm_of_nonneg (sqrt_nonneg _), sqrt_le_left (by positivity)]
  --> ⊢ u x ≤ (|u x| + 1) ^ 2
  nlinarith [le_abs_self (u x), abs_nonneg (u x)]

@[fun_prop] lemma Tame.max (hu : Tame u) (hv : Tame v) : Tame fun x => max (u x) (v x) :=
  (hu.norm.add hv.norm).of_le (hu.cont.max hv.cont) fun x => by rcases max_choice (u x) (v x) with h | h <;> simp [h]

@[fun_prop] lemma Tame.min (hu : Tame u) (hv : Tame v) : Tame fun x => min (u x) (v x) := by
  simpa [max_neg_neg] using (hu.neg.max hv.neg).neg

@[fun_prop] lemma Tame.prodMk {g : E → G} (hf : Tame f) (hg : Tame g) : Tame fun x => (f x, g x) :=
  (hf.norm.add hg.norm).of_le (hf.cont.prodMk hg.cont) (by simp)

@[fun_prop] lemma Tame.fst {f : E → F × G} (hf : Tame f) : Tame fun x => (f x).1 :=
  hf.norm.of_le hf.cont.fst fun _ => norm_fst_le _

@[fun_prop] lemma Tame.snd {f : E → F × G} (hf : Tame f) : Tame fun x => (f x).2 :=
  hf.norm.of_le hf.cont.snd fun _ => norm_snd_le _

@[fun_prop] lemma tame_apply [Fintype ι] (i : ι) : Tame fun x : ι → E => x i :=
  tame_id.norm.of_le (continuous_apply i) fun x => norm_le_pi_norm x i

@[fun_prop] lemma tame_pi [Fintype ι] {f : E → ι → F} (h : ∀ i, Tame fun x => f x i) :
    Tame fun x i => f x i :=
  (tame_sum .univ fun i => (h i).norm).of_le (continuous_pi fun i => (h i).cont) fun x =>
    (pi_norm_le_iff_of_nonneg (by positivity)).2 fun i => Finset.single_le_sum (fun i _ => norm_nonneg (f x i)) (by simp)

@[fun_prop] lemma Tame.dotProduct [Fintype ι] {f g : E → ι → ℝ} (hf : Tame f) (hg : Tame g) :
    Tame fun x => f x ⬝ᵥ g x := by
  unfold _root_.dotProduct; /-> ⊢ Tame fun x => ∑ i, f x i * g x i -/ fun_prop

@[fun_prop] lemma Tame.mulVec [Fintype ι] [Fintype κ] (A : Matrix κ ι ℝ) {f : E → ι → ℝ} (hf : Tame f) :
    Tame fun x => A *ᵥ f x :=
  tame_pi fun _ => (tame_const _).dotProduct hf

@[fun_prop] lemma Tame.wick (hu : Tame u) (hv : Tame v) : Tame fun x => Problem.wick (u x) (v x) := by
  unfold Problem.wick; /-> ⊢ Tame fun x => v x ^ 4 - 6 * u x * v x ^ 2 + 3 * u x ^ 2 -/ fun_prop

@[fun_prop] lemma continuous_wick {X : Type*} [TopologicalSpace X] {u v : X → ℝ} (hu : Continuous u)
    (hv : Continuous v) : Continuous fun x => Problem.wick (u x) (v x) := by
  unfold Problem.wick; /-> ⊢ Continuous[inst✝, _] fun x => v x ^ 4 - 6 * u x * v x ^ 2 + 3 * u x ^ 2 -/ fun_prop

@[fun_prop] lemma tame_eval [Fintype ι] (p : MvPolynomial ι ℝ) : Tame fun x => MvPolynomial.eval x p := by
  simp only [MvPolynomial.eval_eq]; /-> ⊢ Tame fun x => ∑ d ∈ p.support, MvPolynomial.coeff d p * ∏ i ∈ d.support, x i ^ d i -/ fun_prop

lemma tame_exp (hu : Continuous u) (B : ℝ) (h : ∀ x, u x ≤ B) : Tame fun x => exp (u x) :=
  (tame_const (exp B)).of_le hu.rexp (by simpa using h)

lemma wick_ge (c t : ℝ) : -6 * c ^ 2 ≤ Problem.wick c t := by
  unfold Problem.wick; /-> ⊢ -6 * c ^ 2 ≤ t ^ 4 - 6 * c * t ^ 2 + 3 * c ^ 2 -/ linarith [sq_nonneg (t ^ 2 - 3 * c)]

lemma neg_mul_sum_wick_le [Fintype ι] {κ : ℝ} (hκ : 0 ≤ κ) (c : ℝ) (φ : ι → ℝ) :
    -κ * ∑ x, Problem.wick c (φ x) ≤ 6 * κ * Fintype.card ι * c ^ 2 := by
  grw [neg_mul, ← Finset.sum_le_sum fun x _ => wick_ge c (φ x)]
  --> ⊢ -(κ * ∑ i, -6 * c ^ 2) ≤ 6 * κ * ↑(Fintype.card ι) * c ^ 2
  simp; /-> ⊢ κ * (↑(Fintype.card ι) * (6 * c ^ 2)) ≤ 6 * κ * ↑(Fintype.card ι) * c ^ 2 -/ linarith

lemma tame_exp_wick [Fintype ι] {κ : ℝ} (hκ : 0 ≤ κ) (c : ℝ) :
    Tame fun φ : ι → ℝ => exp (-κ * ∑ x, Problem.wick c (φ x)) :=
  tame_exp (by fun_prop) _ (neg_mul_sum_wick_le hκ c)

lemma Tame.dominated {u : F → E → ℝ} (hu : Tame fun p : F × E => u p.1 p.2) :
    ∃ k : ℕ, ∀ R y x, ‖y‖ ≤ R → ‖u y x‖ ≤ (2 + R) ^ k * (1 + ‖x‖) ^ k := by
  refine hu.bound.imp fun k hk R y x hy => (hk (y, x)).trans ?_
  --> k : ℕ;  hk : ∀ (x : F × E), ‖u x.1 x.2‖ ≤ (2 + ‖x‖) ^ k;  R : ℝ;  y : F;  x : E;  hy : ‖y‖ ≤ R
  --> ⊢ (2 + ‖(y, x)‖) ^ k ≤ (2 + R) ^ k * (1 + ‖x‖) ^ k
  grw [← mul_pow, ← hy, Prod.norm_mk, max_le_add_of_nonneg (norm_nonneg _) (norm_nonneg _)]
  --> ⊢ (2 + (‖y‖ + ‖x‖)) ^ k ≤ ((2 + ‖y‖) * (1 + ‖x‖)) ^ k
  gcongr
  --> ⊢ 2 + (‖y‖ + ‖x‖) ≤ (2 + ‖y‖) * (1 + ‖x‖)
  nlinarith [norm_nonneg x, norm_nonneg y]

variable [NormedSpace ℝ E] [MeasurableSpace E] [BorelSpace E] [FiniteDimensional ℝ E] {μ : Measure E} [IsGaussian μ]

lemma Tame.integrable (hu : Tame u) : Integrable u μ := by
  obtain ⟨k, hk⟩ := hu.bound
  --> k : ℕ;  hk : ∀ (x : E), ‖u x‖ ≤ (2 + ‖x‖) ^ k
  refine ((memLp_const (2 : ℝ)).add (IsGaussian.memLp_id μ k (by simp)).norm).integrable_norm_pow'.mono'
    hu.cont.aestronglyMeasurable (.of_forall fun x => (hk x).trans ?_)
  --> x : E  ⊢ (2 + ‖x‖) ^ k ≤ ‖((fun x => 2) + fun x => ‖id x‖) x‖ ^ k
  gcongr; /-> ⊢ 2 + ‖x‖ ≤ ‖((fun x => 2) + fun x => ‖id x‖) x‖ -/ exact le_abs_self _

lemma Tame.integral {u : F → E → ℝ} (hu : Tame fun p : F × E => u p.1 p.2) : Tame fun y => ∫ x, u y x ∂μ := by
  obtain ⟨k, hk⟩ := hu.dominated
  --> k : ℕ;  hk : ∀ (R : ℝ) (y : F) (x : E), ‖y‖ ≤ R → ‖u y x‖ ≤ (2 + R) ^ k * (1 + ‖x‖) ^ k
  have hi (R : ℝ) : Integrable (fun x => (2 + R) ^ k * (1 + ‖x‖) ^ k) μ := Tame.integrable (by fun_prop)
  refine Tame.of_le ?_ (continuous_iff_continuousAt.2 fun y => ?_) fun y =>
    norm_integral_le_of_norm_le (hi ‖y‖) (.of_forall fun x => hk _ y x le_rfl)
  --> ⊢ Tame fun y => ∫ (x : E), (2 + ‖y‖) ^ k * (1 + ‖x‖) ^ k ∂μ
  · simp only [integral_const_mul]; /-> ⊢ Tame fun y => (2 + ‖y‖) ^ k * ∫ (a : E), (1 + ‖a‖) ^ k ∂μ -/ fun_prop
  --> y : F  ⊢ ContinuousAt (fun y => ∫ (x : E), u y x ∂μ) y
  refine continuousAt_of_dominated (.of_forall fun y => (Tame.integrable (by fun_prop)).1) ?_ (hi (‖y‖ + 1))
    (.of_forall fun x => (Tame.cont (by fun_prop)).continuousAt)
  --> ⊢ ∀ᶠ (x : F) in 𝓝 y, ∀ᵐ (a : E) ∂μ, ‖u x a‖ ≤ (2 + (‖y‖ + 1)) ^ k * (1 + ‖a‖) ^ k
  filter_upwards [Metric.ball_mem_nhds y one_pos] with z hz
  --> z : F;  hz : z ∈ Metric.ball y 1  ⊢ ∀ᵐ (a : E) ∂μ, ‖u z a‖ ≤ (2 + (‖y‖ + 1)) ^ k * (1 + ‖a‖) ^ k
  exact .of_forall fun x => hk _ z x (norm_lt_of_mem_ball hz).le

lemma Tame.hasDerivAt_integral {u u' : ℝ → E → ℝ} (hu : Tame fun p : ℝ × E => u p.1 p.2)
    (hu' : Tame fun p : ℝ × E => u' p.1 p.2) {t : ℝ} (h : ∀ᶠ s in 𝓝 t, ∀ x, HasDerivAt (u · x) (u' s x) s) :
    HasDerivAt (fun s => ∫ x, u s x ∂μ) (∫ x, u' t x ∂μ) t := by
  obtain ⟨k, hk⟩ := hu'.dominated
  --> k : ℕ;  hk : ∀ (R y : ℝ) (x : E), ‖y‖ ≤ R → ‖u' y x‖ ≤ (2 + R) ^ k * (1 + ‖x‖) ^ k
  exact (hasDerivAt_integral_of_dominated_loc_of_deriv_le (inter_mem (Metric.ball_mem_nhds t one_pos) h)
    (.of_forall fun y => (Tame.integrable (by fun_prop)).1) (Tame.integrable (by fun_prop))
    (Tame.integrable (by fun_prop)).1 (.of_forall fun x s hs => hk _ s x (norm_lt_of_mem_ball hs.1).le)
    (Tame.integrable (by fun_prop)) (.of_forall fun x s hs => hs.2 x)).2

end Phi.Gauss
end

section -- Gauss.Basic
/-! Centred Gaussian measures on `ι → ℝ`. -/

namespace Phi.Gauss
open MeasureTheory ProbabilityTheory Filter Topology Real Matrix

variable {ι ι' : Type} [Fintype ι] [DecidableEq ι] [Fintype ι'] [DecidableEq ι'] {B C K : Matrix ι ι ℝ}

noncomputable def gauss (C : Matrix ι ι ℝ) : Measure (ι → ℝ) :=
  (multivariateGaussian 0 C).map (EuclideanSpace.equiv ι ℝ)

instance isGaussian_gauss : IsGaussian (gauss C) := by unfold gauss; /-> ⊢ IsGaussian (Measure.map (⇑(EuclideanSpace.equiv ι ℝ)) (multivariateGaussian 0 C)) -/ infer_instance

lemma integral_gauss {E : Type} [NormedAddCommGroup E] [NormedSpace ℝ E] (F : (ι → ℝ) → E) :
    ∫ φ, F φ ∂gauss C = ∫ φ, F φ.ofLp ∂multivariateGaussian 0 C :=
  integral_map_equiv (MeasurableEquiv.toLp 2 _).symm F

lemma gaussZ_eq (κ c : ℝ) : gaussZ C κ c = ∫ φ, exp (-κ * ∑ x, Problem.wick c (φ x)) ∂gauss C := by
  rw [integral_gauss]; /-> ⊢ gaussZ C κ c = ∫ (φ : EuclideanSpace ℝ ι), rexp (-κ * ∑ x, Problem.wick c (φ.ofLp x)) ∂multivariateGaussian 0 C -/ rfl

omit [DecidableEq ι] in
lemma quad_nonneg (hC : C.PosSemidef) (v : ι → ℝ) : 0 ≤ v ⬝ᵥ C *ᵥ v := hC.dotProduct_mulVec_nonneg v

open scoped MatrixOrder in
lemma exists_root (hC : C.PosSemidef) : ∃ A : Matrix ι ι ℝ, C = A * 1 * Aᵀ := by
  obtain ⟨A, h⟩ := CStarAlgebra.nonneg_iff_eq_mul_star_self.1 hC.nonneg
  --> A : Matrix ι ι ℝ;  h : C = A * star A
  exact ⟨A, by rwa [mul_one]⟩

omit [DecidableEq ι] [DecidableEq ι'] in
lemma quad_conj (A : Matrix ι' ι ℝ) (u v : ι' → ℝ) : u ⬝ᵥ (A * C * Aᵀ) *ᵥ v = u ᵥ* A ⬝ᵥ C *ᵥ (v ᵥ* A) := by
  rw [← mulVec_mulVec, ← mulVec_mulVec, dotProduct_mulVec, mulVec_transpose]

lemma integral_cexp_gauss (hC : C.PosSemidef) (v : ι → ℝ) :
    ∫ φ, Complex.exp ((v ⬝ᵥ φ : ℝ) * Complex.I) ∂gauss C = exp (-(v ⬝ᵥ C *ᵥ v) / 2) := by
  have := charFun_multivariateGaussian (μ := 0) hC (.toLp 2 v)
  --> this : charFun (multivariateGaussian 0 C) (WithLp.toLp 2 v) = Complex.exp (↑(inner ℝ (WithLp.toLp 2 v) 0) * Complex.I - ↑((WithLp.toLp 2 v).ofLp ⬝ᵥ C *ᵥ (WithLp.toLp 2 v).ofLp) / 2)
  simpa [integral_gauss, charFun_apply, EuclideanSpace.inner_eq_star_dotProduct, neg_div] using this

lemma measure_ext_cexp {μ ν : Measure (ι → ℝ)} [IsFiniteMeasure μ] [IsFiniteMeasure ν]
    (h : ∀ v, ∫ φ, Complex.exp ((v ⬝ᵥ φ : ℝ) * Complex.I) ∂μ = ∫ φ, Complex.exp ((v ⬝ᵥ φ : ℝ) * Complex.I) ∂ν) :
    μ = ν := by
  refine Measure.ext_of_charFunDual (funext fun L => ?_)
  --> L : StrongDual ℝ (ι → ℝ)  ⊢ charFunDual μ L = charFunDual ν L
  obtain ⟨v, hv⟩ := (dotProductEquiv ℝ ι).surjective L
  --> v : ι → ℝ;  hv : (dotProductEquiv ℝ ι) v = ↑L
  simp only [charFunDual_apply, show ∀ φ, L φ = v ⬝ᵥ φ from LinearMap.congr_fun hv.symm, h]

lemma eq_gauss {μ : Measure (ι → ℝ)} [IsFiniteMeasure μ] (hC : C.PosSemidef)
    (h : ∀ v, ∫ φ, Complex.exp ((v ⬝ᵥ φ : ℝ) * Complex.I) ∂μ = exp (-(v ⬝ᵥ C *ᵥ v) / 2)) : μ = gauss C :=
  measure_ext_cexp fun v => by rw [h, integral_cexp_gauss hC]

@[simp] lemma gauss_zero : gauss (0 : Matrix ι ι ℝ) = .dirac 0 :=
  (eq_gauss .zero (by simp)).symm

lemma gauss_one : gauss (1 : Matrix ι ι ℝ) = .pi fun _ => gaussianReal 0 1 := by
  rw [gauss, multivariateGaussian_zero_one, ← map_pi_eq_stdGaussian]
  --> ⊢ Measure.map (⇑(EuclideanSpace.equiv ι ℝ)) (Measure.map (WithLp.toLp 2) (Measure.pi fun x => gaussianReal 0 1)) = …
  exact (MeasurableEquiv.toLp 2 _).map_symm_map

lemma gauss_map_mulVec (hC : C.PosSemidef) (A : Matrix ι' ι ℝ) : (gauss C).map (A *ᵥ ·) = gauss (A * C * Aᵀ) := by
  refine eq_gauss (hC.mul_mul_conjTranspose_same A) fun v => ?_
  --> v : ι' → ℝ
  --> ⊢ ∫ (φ : ι' → ℝ), Complex.exp (↑(v ⬝ᵥ φ) * Complex.I) ∂… = ↑(rexp (-(v ⬝ᵥ (A * C * Aᵀ) *ᵥ v) / 2))
  rw [integral_map (Continuous.aemeasurable (by fun_prop)) (Continuous.aestronglyMeasurable (by fun_prop))]
  --> ⊢ ∫ (x : ι → ℝ), Complex.exp (↑(v ⬝ᵥ A *ᵥ x) * Complex.I) ∂gauss C = ↑(rexp (-(v ⬝ᵥ (A * C * Aᵀ) *ᵥ v) / 2))
  simp only [dotProduct_mulVec v A, integral_cexp_gauss hC, quad_conj]

lemma gauss_add (hB : B.PosSemidef) (hC : C.PosSemidef) : gauss (B + C) = gauss B ∗ gauss C := by
  refine (eq_gauss (hB.add hC) fun v => ?_).symm
  --> v : ι → ℝ
  --> ⊢ ∫ (φ : ι → ℝ), Complex.exp (↑(v ⬝ᵥ φ) * Complex.I) ∂gauss B ∗ gauss C = ↑(rexp (-(v ⬝ᵥ (B + C) *ᵥ v) / 2))
  rw [Measure.conv, integral_map (by fun_prop) (Continuous.aestronglyMeasurable (by fun_prop)), add_mulVec,
    dotProduct_add, neg_add, add_div, exp_add, Complex.ofReal_mul, ← integral_cexp_gauss hB,
    ← integral_cexp_gauss hC, ← integral_prod_mul]
  --> ⊢ ∫ (x : (ι → ℝ) × (ι → ℝ)), Complex.exp (↑(v ⬝ᵥ (x.1 + x.2)) * Complex.I) ∂(gauss B).prod (gauss C) = ∫ (z : (ι → ℝ) × (ι → ℝ)), Complex.exp (↑(v ⬝ᵥ z.1) * Complex.I) * Complex.exp (↑(v ⬝ᵥ z.2) * Complex.I) ∂(gauss B).prod (gauss C)
  simp [add_mul, Complex.exp_add]

lemma gauss_map_dot (hC : C.PosSemidef) (v : ι → ℝ) :
    (gauss C).map (v ⬝ᵥ ·) = gaussianReal 0 (v ⬝ᵥ C *ᵥ v).toNNReal := by
  refine Measure.ext_of_charFun (funext fun t => ?_)
  --> t : ℝ
  --> ⊢ charFun (Measure.map (fun x => v ⬝ᵥ x) (gauss C)) t = charFun (gaussianReal 0 (v ⬝ᵥ C *ᵥ v).toNNReal) t
  rw [charFun_gaussianReal, charFun_apply_real, integral_map (Continuous.aemeasurable (by fun_prop)) (by fun_prop)]
  --> ⊢ ∫ (x : ι → ℝ), Complex.exp (↑t * ↑(v ⬝ᵥ x) * Complex.I) ∂gauss C = Complex.exp (↑t * ↑0 * Complex.I - ↑↑(v ⬝ᵥ C *ᵥ v).toNNReal * ↑t ^ 2 / 2)
  convert integral_cexp_gauss hC (t • v) using 1 <;> simp [quad_nonneg hC, mulVec_smul]
  --> ⊢ Complex.exp (-(↑(v ⬝ᵥ C *ᵥ v) * ↑t ^ 2 / 2)) = Complex.exp (-(↑t * (↑t * ↑(v ⬝ᵥ C *ᵥ v))) / 2)
  ring_nf

lemma integral_gauss_conj (hC : C.PosSemidef) (A : Matrix ι' ι ℝ) {F : (ι' → ℝ) → ℝ} (hF : Measurable F) :
    ∫ φ, F φ ∂gauss (A * C * Aᵀ) = ∫ φ, F (A *ᵥ φ) ∂gauss C := by
  rw [← gauss_map_mulVec hC, integral_map (Continuous.aemeasurable (by fun_prop)) hF.aestronglyMeasurable]

lemma integral_gauss_submatrix (hC : C.PosSemidef) (e : ι' → ι) {F : (ι' → ℝ) → ℝ} (hF : Measurable F) :
    ∫ φ, F φ ∂gauss (C.submatrix e e) = ∫ φ, F (fun x => φ (e x)) ∂gauss C := by
  convert integral_gauss_conj hC (.of fun x y => if e x = y then 1 else 0) hF
  --> ⊢ C.submatrix e e = (of fun x y => if e x = y then 1 else 0) * C * (of fun x y => if e x = y then 1 else 0)ᵀ
  · ext; /-> i✝ j✝ : ι'  ⊢ C.submatrix e e i✝ j✝ = (… * …) i✝ j✝ -/ simp [Matrix.mul_apply]
  --> x✝¹ : ι → ℝ;  x✝ : ι'  ⊢ x✝¹ (e x✝) = ((of fun x y => if e x = y then 1 else 0) *ᵥ x✝¹) x✝
  · simp [mulVec, dotProduct]

variable {F : (ι → ℝ) → ℝ}

lemma integral_gauss_smul (hC : C.PosSemidef) (r : ℝ) (hF : Measurable F) :
    ∫ φ, F φ ∂gauss (r ^ 2 • C) = ∫ φ, F (r • φ) ∂gauss C := by
  simpa [smul_mulVec, sq, smul_smul] using integral_gauss_conj hC (r • 1) hF

lemma integral_gauss_add (hB : B.PosSemidef) (hC : C.PosSemidef) (hF : Integrable F (gauss (B + C))) :
    ∫ φ, F φ ∂gauss (B + C) = ∫ ψ, ∫ φ, F (ψ + φ) ∂gauss C ∂gauss B := by
  rw [gauss_add hB hC] at hF ⊢; /-> hF : Integrable F (gauss B ∗ gauss C)  ⊢ ∫ (φ : ι → ℝ), F φ ∂gauss B ∗ gauss C = ∫ (ψ : ι → ℝ), ∫ (φ : ι → ℝ), F (ψ + φ) ∂gauss C ∂gauss B -/ exact integral_conv hF

lemma integral_gauss_dot (hC : C.PosSemidef) (v : ι → ℝ) {f : ℝ → ℝ} (hf : Measurable f) :
    ∫ φ, f (v ⬝ᵥ φ) ∂gauss C = ∫ t, f (√(v ⬝ᵥ C *ᵥ v) * t) ∂gaussianReal 0 1 := by
  rw [← integral_map (Continuous.aemeasurable (by fun_prop)) hf.aestronglyMeasurable, gauss_map_dot hC, eq_comm,
    ← integral_map (by fun_prop) hf.aestronglyMeasurable, gaussianReal_map_const_mul, mul_zero, mul_one]
  --> ⊢ ∫ (y : ℝ), f y ∂gaussianReal 0 (NNReal.mk (√(v ⬝ᵥ C *ᵥ v) ^ 2) ⋯) = ∫ (y : ℝ), f y ∂gaussianReal 0 (v ⬝ᵥ C *ᵥ v).toNNReal
  congr; /-> ⊢ √(v ⬝ᵥ C *ᵥ v) ^ 2 = max (v ⬝ᵥ C *ᵥ v) 0 -/ simp [quad_nonneg hC]

lemma integral_gauss_eval (hC : C.PosSemidef) (x : ι) {f : ℝ → ℝ} (hf : Measurable f) :
    ∫ φ, f (φ x) ∂gauss C = ∫ t, f (√(C x x) * t) ∂gaussianReal 0 1 := by
  simpa using integral_gauss_dot hC (Pi.single x 1) hf

omit [Fintype ι] [DecidableEq ι] in
lemma integral_withDensity_exp {E : Type} [NormedAddCommGroup E] [NormedSpace ℝ E] {ν : Measure (ι → ℝ)}
    (hF : Measurable F) (G : (ι → ℝ) → E) :
    ∫ φ, G φ ∂ν.withDensity (fun φ => .ofReal (exp (F φ))) = ∫ φ, exp (F φ) • G φ ∂ν := by
  rw [integral_withDensity_eq_integral_toReal_smul (by fun_prop) (by simp)]
  --> ⊢ ∫ (x : ι → ℝ), (ENNReal.ofReal (rexp (F x))).toReal • G x ∂ν = ∫ (φ : ι → ℝ), rexp (F φ) • G φ ∂ν
  simp [exp_nonneg]

lemma withDensity_eq_smul {μ ν : Measure (ι → ℝ)} [IsProbabilityMeasure μ] (hF : Continuous F) {c : ℝ} (hc : 0 < c)
    (h : ∀ v, ∫ φ, Complex.exp (F φ + (v ⬝ᵥ φ : ℝ) * Complex.I) ∂ν = c * ∫ φ, Complex.exp ((v ⬝ᵥ φ : ℝ) * Complex.I) ∂μ) :
    (ν.withDensity fun φ => .ofReal (exp (F φ))) = ENNReal.ofReal c • μ := by
  have hi : Integrable (fun φ => exp (F φ)) ν := .of_integral_ne_zero fun e => hc.ne <| Complex.ofReal_injective <| by
    --> e : ∫ (a : ι → ℝ), rexp (F a) ∂ν = 0  ⊢ ↑0 = ↑c
    rw [← e, ← integral_complex_ofReal]; /-> ⊢ ∫ (x : ι → ℝ), ↑(rexp (F x)) ∂ν = ↑c -/ simpa using h 0
  have := isFiniteMeasure_withDensity_ofReal hi.2
  --> this : IsFiniteMeasure (ν.withDensity fun x => ENNReal.ofReal (rexp (F x)))
  have := μ.smul_finite (c := .ofReal c) (by simp)
  --> this : IsFiniteMeasure (ENNReal.ofReal c • μ)
  refine measure_ext_cexp fun v => ?_
  --> v : ι → ℝ
  --> ⊢ (∫ (φ : ι → ℝ), Complex.exp (↑(v ⬝ᵥ φ) * Complex.I) ∂ν.withDensity …) = ∫ (φ : ι → ℝ), Complex.exp (↑(v ⬝ᵥ φ) * Complex.I) ∂ENNReal.ofReal c • μ
  simp [integral_withDensity_exp hF.measurable, ← Complex.exp_add, h, hc.le]

lemma withDensity_exp_quad (hK : K.PosDef) :
    (volume.withDensity fun φ : ι → ℝ => .ofReal (exp (-(φ ⬝ᵥ K *ᵥ φ) / 2))) =
      ENNReal.ofReal √((2 * π) ^ Fintype.card ι / K.det) • gauss K⁻¹ := by
  have hp := hK.det_pos
  --> hp : 0 < K.det
  refine withDensity_eq_smul (by fun_prop) (by positivity) fun v => ?_
  --> v : ι → ℝ
  --> ⊢ ∫ (φ : ι → ℝ), Complex.exp (↑(-(φ ⬝ᵥ K *ᵥ φ) / 2) + ↑(v ⬝ᵥ φ) * Complex.I) ∂ℙ = ↑√((2 * π) ^ Fintype.card ι / K.det) * ∫ (φ : ι → ℝ), Complex.exp (↑(v ⬝ᵥ φ) * Complex.I) ∂gauss K⁻¹
  obtain ⟨A, hA⟩ := exists_root hK.inv.posSemidef
  --> A : Matrix ι ι ℝ;  hA : K⁻¹ = A * 1 * Aᵀ
  have h1 : Aᵀ * (K * A) = 1 := mul_eq_one_comm.1 (by simpa [hA, mul_assoc] using K.mul_nonsing_inv hp.ne'.isUnit)
  have hd : K.det⁻¹ = A.det ^ 2 := by simpa [sq] using congrArg det hA
  have h0 : A.det ≠ 0 := fun h => by simp [h, hp.ne'] at hd
  have hv : volume = ENNReal.ofReal |A.det| • Measure.map (toLin' A) volume := by
    simp [map_matrix_volume_pi_eq_smul_volume_pi h0, smul_smul, ENNReal.mul_inv_cancel, h0]
  have hq (φ : ι → ℝ) : A *ᵥ φ ⬝ᵥ K *ᵥ A *ᵥ φ = φ ⬝ᵥ φ := by
    rw [mulVec_mulVec, dotProduct_mulVec, vecMul_mulVec, h1, vecMul_one]
  rw [integral_cexp_gauss hK.inv.posSemidef, hA, quad_conj, hv, integral_smul_measure,
    integral_map (toLin' A).continuous_of_finiteDimensional.aemeasurable (Continuous.aestronglyMeasurable (by fun_prop)),
    div_eq_inv_mul, hd, sqrt_mul (sq_nonneg _), sqrt_sq_eq_abs, ENNReal.toReal_ofReal (abs_nonneg _),
    Complex.real_smul, Complex.ofReal_mul, mul_assoc, sqrt_eq_rpow, ← rpow_natCast_mul two_pi_pos.le,
    Complex.ofReal_cpow two_pi_pos.le]
  --> ⊢ ↑|A.det| * ∫ (x : ι → ℝ), Complex.exp (↑(-((toLin' A) x ⬝ᵥ K *ᵥ (toLin' A) x) / 2) + ↑(v ⬝ᵥ (toLin' A) x) * Complex.I) ∂ℙ = ↑|A.det| * (↑(2 * π) ^ ↑(↑(Fintype.card ι) * (1 / 2)) * ↑(rexp (-(v ᵥ* A ⬝ᵥ 1 *ᵥ v ᵥ* A) / 2)))
  simp only [toLin'_apply, hq, dotProduct_mulVec v A, one_mulVec]
  --> ⊢ ↑|A.det| * ∫ (x : ι → ℝ), Complex.exp (↑(-(x ⬝ᵥ x) / 2) + ↑(v ᵥ* A ⬝ᵥ x) * Complex.I) ∂ℙ = ↑|A.det| * (… * ↑(rexp (-(v ᵥ* A ⬝ᵥ v ᵥ* A) / 2)))
  generalize v ᵥ* A = u
  --> u : ι → ℝ
  --> ⊢ ↑|A.det| * ∫ (x : ι → ℝ), Complex.exp (↑(-(x ⬝ᵥ x) / 2) + ↑(u ⬝ᵥ x) * Complex.I) ∂ℙ = ↑|A.det| * (… * ↑(rexp (-(u ⬝ᵥ u) / 2)))
  congr 1
  --> ⊢ … = … * ↑(rexp (-(u ⬝ᵥ u) / 2))
  convert GaussianFourier.integral_cexp_neg_mul_sum_add (b := 1 / 2) (by simp) (fun i => Complex.I * u i) using 1
  --> ⊢ … = ∫ (v : ι → ℝ), Complex.exp (-(1 / 2) * ∑ i, ↑(v i) ^ 2 + ∑ i, Complex.I * ↑(u i) * ↑(v i))
  · simp [dotProduct, mul_assoc, ← Finset.mul_sum]; congr with x; /-> x : ι → ℝ  ⊢ Complex.exp ((-∑ x_1, ↑(x x_1) * ↑(x x_1)) / 2 + (∑ x_1, ↑(u x_1) * ↑(x x_1)) * Complex.I) = Complex.exp (-(2⁻¹ * ∑ i, ↑(x i) ^ 2) + Complex.I * ∑ i, ↑(u i) * ↑(x i)) -/ ring_nf
  --> ⊢ … = (↑π / (1 / 2)) ^ (↑(Fintype.card ι) / 2) * Complex.exp ((∑ i, (Complex.I * ↑(u i)) ^ 2) / (4 * (1 / 2)))
  · simp [dotProduct, mul_pow]; /-> ⊢ (2 * ↑π) ^ (↑(Fintype.card ι) * 2⁻¹) * Complex.exp ((-∑ x, ↑(u x) * ↑(u x)) / 2) = (↑π * 2) ^ (↑(Fintype.card ι) / 2) * Complex.exp ((-∑ x, ↑(u x) ^ 2) / (4 * 2⁻¹)) -/ ring_nf

lemma integral_mul_exp_quad (hK : K.PosDef) (F : (ι → ℝ) → ℝ) :
    ∫ φ, F φ * exp (-(φ ⬝ᵥ K *ᵥ φ) / 2) = √((2 * π) ^ Fintype.card ι / K.det) * ∫ φ, F φ ∂gauss K⁻¹ := by
  have := congrArg (∫ φ, F φ ∂·) (withDensity_exp_quad hK)
  --> this : (∫ (φ : ι → ℝ), F φ ∂ℙ.withDensity fun φ => ENNReal.ofReal (rexp (-(φ ⬝ᵥ K *ᵥ φ) / 2))) = ∫ (φ : ι → ℝ), F φ ∂ENNReal.ofReal √((2 * π) ^ Fintype.card ι / K.det) • gauss K⁻¹
  beta_reduce at this
  rw [integral_withDensity_exp (Continuous.measurable (by fun_prop))] at this
  --> this : ∫ (φ : ι → ℝ), rexp (-(φ ⬝ᵥ K *ᵥ φ) / 2) • F φ ∂ℙ = …
  simpa [mul_comm (F _)] using this

lemma integrable_mul_exp_quad (hK : K.PosDef) (hF : Integrable F (gauss K⁻¹)) :
    Integrable fun φ => F φ * exp (-(φ ⬝ᵥ K *ᵥ φ) / 2) := by
  have := hF.smul_measure (c := .ofReal √((2 * π) ^ Fintype.card ι / K.det)) (by simp)
  --> this : Integrable F (ENNReal.ofReal √((2 * π) ^ Fintype.card ι / K.det) • gauss K⁻¹)
  rw [← withDensity_exp_quad hK,
    integrable_withDensity_iff (Continuous.measurable (by fun_prop)).ennreal_ofReal (by simp)] at this
  --> this : Integrable (fun x => F x * (ENNReal.ofReal (rexp (-(x ⬝ᵥ K *ᵥ x) / 2))).toReal) ℙ
  simpa [exp_nonneg] using this

lemma integral_cexp_add_gauss (hC : C.PosSemidef) (u v : ι → ℝ) :
    ∫ φ, Complex.exp ((v ⬝ᵥ φ : ℝ) + (u ⬝ᵥ φ : ℝ) * Complex.I) ∂gauss C =
      Complex.exp ((v ⬝ᵥ C *ᵥ v - u ⬝ᵥ C *ᵥ u : ℝ) / 2 + (u ⬝ᵥ C *ᵥ v : ℝ) * Complex.I) := by
  obtain ⟨A, rfl⟩ := exists_root hC
  --> A : Matrix ι ι ℝ;  hC : (A * 1 * Aᵀ).PosSemidef
  --> ⊢ ∫ (φ : ι → ℝ), … ∂gauss (A * 1 * Aᵀ) = Complex.exp (↑(v ⬝ᵥ (A * 1 * Aᵀ) *ᵥ v - u ⬝ᵥ (A * 1 * Aᵀ) *ᵥ u) / 2 + ↑(u ⬝ᵥ (A * 1 * Aᵀ) *ᵥ v) * Complex.I)
  rw [← gauss_map_mulVec .one, gauss_one,
    integral_map (Continuous.aemeasurable (by fun_prop)) (Continuous.aestronglyMeasurable (by fun_prop))]
  --> ⊢ (∫ (x : ι → ℝ), Complex.exp (↑(v ⬝ᵥ A *ᵥ x) + ↑(u ⬝ᵥ A *ᵥ x) * Complex.I) ∂Measure.pi fun x => gaussianReal 0 1) = …
  simp only [quad_conj, dotProduct_mulVec _ A, one_mulVec]
  --> ⊢ (∫ (x : ι → ℝ), Complex.exp (↑(v ᵥ* A ⬝ᵥ x) + ↑(u ᵥ* A ⬝ᵥ x) * Complex.I) ∂…) = Complex.exp (↑(v ᵥ* A ⬝ᵥ v ᵥ* A - u ᵥ* A ⬝ᵥ u ᵥ* A) / 2 + ↑(u ᵥ* A ⬝ᵥ v ᵥ* A) * Complex.I)
  generalize u ᵥ* A = u, v ᵥ* A = v
  --> ⊢ (∫ (x : ι → ℝ), Complex.exp (↑(v ⬝ᵥ x) + ↑(u ⬝ᵥ x) * Complex.I) ∂…) = Complex.exp (↑(v ⬝ᵥ v - u ⬝ᵥ u) / 2 + ↑(u ⬝ᵥ v) * Complex.I)
  simp only [dotProduct, ← Finset.sum_sub_distrib, Complex.ofReal_sum, Finset.sum_mul, Finset.sum_div,
    ← Finset.sum_add_distrib, Complex.exp_sum]
  --> ⊢ (∫ (x : ι → ℝ), ∏ x_1, Complex.exp (↑(v x_1 * x x_1) + ↑(u x_1 * x x_1) * Complex.I) ∂…) = ∏ x, Complex.exp (↑(v x * v x - u x * u x) / 2 + ↑(u x * v x) * Complex.I)
  rw [integral_fintype_prod_eq_prod fun i t => Complex.exp ((v i * t : ℝ) + (u i * t : ℝ) * Complex.I)]
  --> ⊢ ∏ i, ∫ (x : ℝ), Complex.exp (↑(v i * x) + ↑(u i * x) * Complex.I) ∂gaussianReal 0 1 = …
  congr with i
  --> i : ι  ⊢ … = Complex.exp (↑(v i * v i - u i * u i) / 2 + ↑(u i * v i) * Complex.I)
  convert complexMGF_id_gaussianReal (μ := 0) (v := 1) (v i + u i * Complex.I) using 1
  --> ⊢ … = complexMGF id (gaussianReal 0 1) (↑(v i) + ↑(u i) * Complex.I)
  · simp [complexMGF]; congr with x; /-> x : ℝ  ⊢ Complex.exp (↑(v i) * ↑x + ↑(u i) * ↑x * Complex.I) = Complex.exp ((↑(v i) + ↑(u i) * Complex.I) * ↑x) -/ ring_nf
  --> ⊢ … = Complex.exp ((↑(v i) + ↑(u i) * Complex.I) * ↑0 + ↑↑1 * (↑(v i) + ↑(u i) * Complex.I) ^ 2 / 2)
  · simp [add_sq, mul_pow]; /-> ⊢ Complex.exp ((↑(v i) * ↑(v i) - ↑(u i) * ↑(u i)) / 2 + ↑(u i) * ↑(v i) * Complex.I) = Complex.exp ((↑(v i) ^ 2 + 2 * ↑(v i) * (↑(u i) * Complex.I) + -↑(u i) ^ 2) / 2) -/ ring_nf

lemma integral_exp_gauss (hC : C.PosSemidef) (v : ι → ℝ) : ∫ φ, exp (v ⬝ᵥ φ) ∂gauss C = exp (v ⬝ᵥ C *ᵥ v / 2) :=
  Complex.ofReal_injective (by simpa [← integral_complex_ofReal] using integral_cexp_add_gauss hC 0 v)

lemma integrable_exp_gauss (hC : C.PosSemidef) (v : ι → ℝ) : Integrable (fun φ => exp (v ⬝ᵥ φ)) (gauss C) :=
  .of_integral_ne_zero (by simp [integral_exp_gauss hC])

lemma gauss_map_shift (hC : C.PosSemidef) (v : ι → ℝ) : (gauss C).map (· + C *ᵥ v) =
    (gauss C).withDensity fun φ => .ofReal (exp (v ⬝ᵥ φ - v ⬝ᵥ C *ᵥ v / 2)) := by
  rw [withDensity_eq_smul (μ := (gauss C).map (· + C *ᵥ v)) (by fun_prop) one_pos fun u => ?_]
  --> ⊢ Measure.map (fun x => x + C *ᵥ v) (gauss C) = ENNReal.ofReal 1 • Measure.map (fun x => x + C *ᵥ v) (gauss C)
  · simp
  --> u : ι → ℝ
  --> ⊢ ∫ (φ : ι → ℝ), Complex.exp (↑(v ⬝ᵥ φ - v ⬝ᵥ C *ᵥ v / 2) + ↑(u ⬝ᵥ φ) * Complex.I) ∂gauss C = ↑1 * ∫ (φ : ι → ℝ), Complex.exp (↑(u ⬝ᵥ φ) * Complex.I) ∂…
  rw [integral_map (by fun_prop) (Continuous.aestronglyMeasurable (by fun_prop))]
  --> ⊢ … = ↑1 * ∫ (x : ι → ℝ), Complex.exp (↑(u ⬝ᵥ (x + C *ᵥ v)) * Complex.I) ∂gauss C
  simp only [Complex.ofReal_sub, sub_add_eq_add_sub, Complex.exp_sub, integral_div, integral_cexp_add_gauss hC]
  --> ⊢ Complex.exp ((↑(v ⬝ᵥ C *ᵥ v) - ↑(u ⬝ᵥ C *ᵥ u)) / 2 + ↑(u ⬝ᵥ C *ᵥ v) * Complex.I) / Complex.exp ↑(v ⬝ᵥ C *ᵥ v / 2) = …
  simp [add_mul, Complex.exp_add, integral_mul_const, integral_cexp_gauss hC]
  --> ⊢ Complex.exp ((↑(v ⬝ᵥ C *ᵥ v) - ↑(u ⬝ᵥ C *ᵥ u)) / 2) * Complex.exp (↑(u ⬝ᵥ C *ᵥ v) * Complex.I) / Complex.exp (↑(v ⬝ᵥ C *ᵥ v) / 2) = Complex.exp (-↑(u ⬝ᵥ C *ᵥ u) / 2) * Complex.exp (↑(u ⬝ᵥ C *ᵥ v) * Complex.I)
  simp only [← Complex.exp_add, ← Complex.exp_sub]; /-> ⊢ Complex.exp ((↑(v ⬝ᵥ C *ᵥ v) - ↑(u ⬝ᵥ C *ᵥ u)) / 2 + ↑(u ⬝ᵥ C *ᵥ v) * Complex.I - ↑(v ⬝ᵥ C *ᵥ v) / 2) = Complex.exp (-↑(u ⬝ᵥ C *ᵥ u) / 2 + ↑(u ⬝ᵥ C *ᵥ v) * Complex.I) -/ ring_nf

/-- Cameron-Martin. -/
lemma integral_gauss_shift (hC : C.PosSemidef) (v : ι → ℝ) (hF : Measurable F) :
    ∫ φ, F (φ + C *ᵥ v) ∂gauss C = ∫ φ, F φ * exp (v ⬝ᵥ φ - v ⬝ᵥ C *ᵥ v / 2) ∂gauss C := by
  rw [← integral_map (by fun_prop) hF.aestronglyMeasurable, gauss_map_shift hC,
    integral_withDensity_exp (Continuous.measurable (by fun_prop))]
  --> ⊢ ∫ (φ : ι → ℝ), rexp (v ⬝ᵥ φ - v ⬝ᵥ C *ᵥ v / 2) • F φ ∂gauss C = …
  simp [mul_comm]

/-- Integration by parts. -/
lemma stein (hC : C.PosSemidef) (v : ι → ℝ) {F' : (ι → ℝ) → ℝ} (hF : Tame F) (hF' : Tame F')
    (h : ∀ φ, HasDerivAt (fun t : ℝ => F (φ + t • C *ᵥ v)) (F' φ) 0) :
    ∫ φ, v ⬝ᵥ φ * F φ ∂gauss C = ∫ φ, F' φ ∂gauss C := by
  have h1 := Tame.hasDerivAt_integral (μ := gauss C) (t := 0) (u := fun t φ => F (φ + t • C *ᵥ v))
    (u' := fun t φ => F' (φ + t • C *ᵥ v)) (by fun_prop) (by fun_prop) <| .of_forall fun t φ => by
      --> t : ℝ;  φ : ι → ℝ  ⊢ HasDerivAt (fun x => F (φ + x • C *ᵥ v)) (F' (φ + t • C *ᵥ v)) t
      convert! HasDerivAt.comp_sub_const t t (sub_self t ▸ h (φ + t • C *ᵥ v)) using 3
      --> ⊢ φ + x✝ • C *ᵥ v = φ + t • C *ᵥ v + (x✝ - t) • C *ᵥ v
      module
  --> h1 : HasDerivAt (fun s => ∫ (x : ι → ℝ), F (x + s • C *ᵥ v) ∂gauss C) (∫ (x : ι → ℝ), F' (x + 0 • C *ᵥ v) ∂gauss C) 0
  have h2 := hasDerivAt_integral_of_dominated_loc_of_deriv_le (μ := gauss C) (Icc_mem_nhds neg_one_lt_zero one_pos)
    (.of_forall fun t => Continuous.aestronglyMeasurable (by fun_prop)) (by simpa using hF.integrable)
    (Continuous.aestronglyMeasurable (by fun_prop)) (.of_forall fun φ t ht => ?_)
    ((Tame.integrable (u := fun φ => (F φ * v ⬝ᵥ φ) ^ 2) (by fun_prop)).add
      ((integrable_exp_gauss hC (v + v)).sup (integrable_exp_gauss hC (-v + -v))))
    (.of_forall fun φ t _ => (hasDerivAt_mul_const (x := t) (v ⬝ᵥ φ)).exp.const_mul (F φ))
  --> h2 : Integrable (fun φ => F φ * (rexp (0 * v ⬝ᵥ φ) * v ⬝ᵥ φ)) (gauss C) ∧ HasDerivAt (fun n => ∫ (a : ι → ℝ), F a * rexp (n * v ⬝ᵥ a) ∂gauss C) (∫ (a : ι → ℝ), F a * (rexp (0 * v ⬝ᵥ a) * v ⬝ᵥ a) ∂gauss C) 0
  · simp only [← mulVec_smul, integral_gauss_shift hC _ hF.cont.measurable, exp_sub, mul_div, integral_div] at h1
    --> h1 : HasDerivAt (fun s => (∫ (a : ι → ℝ), F a * rexp (s • v ⬝ᵥ a) ∂gauss C) / rexp (s • v ⬝ᵥ C *ᵥ s • v / 2)) (∫ (x : ι → ℝ), F' (x + C *ᵥ 0 • v) ∂gauss C) 0
    simp only [mulVec_smul, smul_dotProduct, dotProduct_smul, smul_eq_mul] at h1
    --> h1 : HasDerivAt (fun s => (∫ (a : ι → ℝ), F a * rexp (s * v ⬝ᵥ a) ∂gauss C) / rexp (s * (s * v ⬝ᵥ C *ᵥ v) / 2)) (∫ (x : ι → ℝ), F' (x + 0 • C *ᵥ v) ∂gauss C) 0
    simpa [mul_comm (F _)] using (h2.2.fun_div
      (((hasDerivAt_id' 0).fun_mul (hasDerivAt_mul_const _)).div_const 2).exp (exp_ne_zero _)).unique h1
  --> φ : ι → ℝ;  t : ℝ;  ht : t ∈ Set.Icc (-1) 1
  --> ⊢ ‖F φ * (rexp (t * v ⬝ᵥ φ) * v ⬝ᵥ φ)‖ ≤ ((fun φ => (F φ * v ⬝ᵥ φ) ^ 2) + (fun φ => rexp ((v + v) ⬝ᵥ φ)) ⊔ fun φ => rexp ((-v + -v) ⬝ᵥ φ)) φ
  · simp only [Pi.add_apply, Pi.sup_apply, add_dotProduct, neg_dotProduct, ← exp_monotone.map_max]
    --> ⊢ … ≤ (F φ * v ⬝ᵥ φ) ^ 2 + rexp (max (v ⬝ᵥ φ + v ⬝ᵥ φ) (-(v ⬝ᵥ φ) + -(v ⬝ᵥ φ)))
    generalize v ⬝ᵥ φ = y
    --> y : ℝ  ⊢ ‖F φ * (rexp (t * y) * y)‖ ≤ (F φ * y) ^ 2 + rexp (max (y + y) (-y + -y))
    have : t * y + t * y ≤ max (y + y) (-y + -y) :=
      le_max_iff.2 ((le_total 0 y).imp (fun _ => by nlinarith [ht.2]) fun _ => by nlinarith [ht.1])
    grw [← this, exp_add, norm_eq_abs, abs_le]
    --> ⊢ -((F φ * y) ^ 2 + rexp (t * y) * rexp (t * y)) ≤ F φ * (rexp (t * y) * y) ∧ F φ * (rexp (t * y) * y) ≤ (F φ * y) ^ 2 + rexp (t * y) * rexp (t * y)
    constructor <;> linarith [sq_nonneg (F φ * y - exp (t * y)), sq_nonneg (F φ * y + exp (t * y))]

lemma stein_eval (hC : C.PosSemidef) (x : ι) {F' : (ι → ℝ) → ℝ} (hF : Tame F) (hF' : Tame F')
    (h : ∀ φ, HasDerivAt (fun t : ℝ => F fun y => φ y + t * C x y) (F' φ) 0) :
    ∫ φ, φ x * F φ ∂gauss C = ∫ φ, F' φ ∂gauss C := by
  simpa using stein hC (Pi.single x 1) hF hF' fun φ => by
    --> φ : ι → ℝ  ⊢ HasDerivAt (fun t => F (φ + t • C *ᵥ Pi.single x 1)) (F' φ) 0
    convert h φ using 3
    --> x✝ : ℝ  ⊢ φ + x✝ • C *ᵥ Pi.single x 1 = fun y => φ y + x✝ * C x y
    ext; /-> ⊢ (φ + x✝¹ • C *ᵥ Pi.single x 1) x✝ = φ x✝ + x✝¹ * C x x✝ -/ simp [← hC.1.apply x]

lemma integral_eval_gauss (hC : C.PosSemidef) (x : ι) : ∫ φ, φ x ∂gauss C = 0 := by
  simpa using stein_eval hC x (tame_const 1) (tame_const 0) fun _ => hasDerivAt_const ..

lemma integral_mul_gauss (hC : C.PosSemidef) (x y : ι) : ∫ φ, φ x * φ y ∂gauss C = C x y := by
  simpa using stein_eval hC x (tame_apply y) (tame_const _) fun _ => (hasDerivAt_mul_const (C x y)).const_add _

lemma integral_pow_gauss (hC : C.PosSemidef) (x : ι) (k : ℕ) :
    ∫ φ, φ x ^ (k + 2) ∂gauss C = (k + 1) * C x x * ∫ φ, φ x ^ k ∂gauss C := by
  simp only [pow_succ' _ (k + 1), ← integral_const_mul]
  --> ⊢ ∫ (φ : ι → ℝ), φ x * φ x ^ (k + 1) ∂gauss C = ∫ (a : ι → ℝ), (↑k + 1) * C x x * a x ^ k ∂gauss C
  refine stein_eval hC x (by fun_prop) (by fun_prop) fun φ => ?_
  --> φ : ι → ℝ
  --> ⊢ HasDerivAt (fun t => (fun y => φ y + t * C x y) x ^ (k + 1)) ((↑k + 1) * C x x * φ x ^ k) 0
  exact (((hasDerivAt_mul_const _).const_add _).fun_pow _).congr_deriv (by simp; /-> ⊢ (↑k + 1) * φ x ^ k * C x x = (↑k + 1) * C x x * φ x ^ k -/ ring)

lemma integral_wick_gauss (hC : C.PosSemidef) (x : ι) (c t : ℝ) :
    ∫ φ, Problem.wick c (t + φ x) ∂gauss C = Problem.wick (c - C x x) t := by
  have e (y : ℝ) : Problem.wick c (t + y) =
      y ^ 4 + 4 * t * y ^ 3 + 6 * (t ^ 2 - c) * y ^ 2 + 4 * (t ^ 3 - 3 * c * t) * y + Problem.wick c t := by
    unfold Problem.wick; /-> ⊢ (t + y) ^ 4 - 6 * c * (t + y) ^ 2 + 3 * c ^ 2 = … + (t ^ 4 - 6 * c * t ^ 2 + 3 * c ^ 2) -/ ring
  simp (disch := exact Tame.integrable (by fun_prop)) only [e, integral_add, integral_const_mul]
  --> ⊢ ∫ (a : ι → ℝ), a x ^ 4 ∂gauss C + 4 * t * ∫ (a : ι → ℝ), a x ^ 3 ∂gauss C + 6 * (t ^ 2 - c) * ∫ (a : ι → ℝ), a x ^ 2 ∂gauss C + 4 * (t ^ 3 - 3 * c * t) * ∫ (a : ι → ℝ), a x ∂gauss C + ∫ (a : ι → ℝ), Problem.wick c t ∂gauss C = Problem.wick (c - C x x) t
  simp [integral_pow_gauss hC, integral_eval_gauss hC, Problem.wick]; /-> ⊢ (2 + 1) * C x x * C x x + 6 * (t ^ 2 - c) * C x x + (t ^ 4 - 6 * c * t ^ 2 + 3 * c ^ 2) = t ^ 4 - 6 * (c - C x x) * t ^ 2 + 3 * (c - C x x) ^ 2 -/ ring

end Phi.Gauss
end

section -- Mc.Chi
/-! The lower tail of `tr (G A Gᵀ)` is largest if `A` has rank one. -/

namespace Phi.Mc
open PowerSeries Finset Filter Topology MeasureTheory ProbabilityTheory
open ENNReal (ofReal)
open scoped Matrix
noncomputable section

variable {Ω ι : Type} [MeasurableSpace Ω] [Fintype ι] {ν : Measure Ω} [IsProbabilityMeasure ν] {Y : Ω → ℝ} {m n : ℕ} {c x : ℝ}

/-- The generating function of a Poisson variable with random mean `Y`. -/
def pois (ν : Measure Ω) (Y : Ω → ℝ) : ℝ⟦X⟧ := mk fun n => ∫ ω, coeff n (poi (Y ω)) ∂ν

theorem integrable_poi (hY : Measurable Y) (h0 : ∀ ω, 0 ≤ Y ω) (n) : Integrable (fun ω => coeff n (poi (Y ω))) ν := by
  refine .of_bound (by simp only [coeff_poi]; fun_prop) 1 (.of_forall fun ω => ?_)
  --> ω : Ω  ⊢ ‖(coeff n) (poi (Y ω))‖ ≤ 1
  grw [Real.norm_of_nonneg (pos_poi (h0 ω) n), coeff_poi, Real.pow_div_factorial_le_exp _ (h0 ω), ← Real.exp_add]
  --> ⊢ Real.exp (-Y ω + Y ω) ≤ 1
  simp

theorem pois_pi {Y : ι → Ω → ℝ} (hY : ∀ i, Measurable (Y i)) (h0 : ∀ i ω, 0 ≤ Y i ω) (s : Finset ι) :
    pois (.pi fun _ : ι => ν) (fun ω => ∑ i ∈ s, Y i (ω i)) = ∏ i ∈ s, pois ν (Y i) := by
  have hm (n) : Measurable fun y => coeff n (poi y) := by simp only [coeff_poi]; /-> ⊢ Measurable fun y => Real.exp (-y) * (y ^ n / ↑n.factorial) -/ fun_prop
  induction s using cons_induction with
  --> ⊢ (pois (Measure.pi fun x => ν) fun ω => ∑ i ∈ ∅, Y i (ω i)) = ∏ i ∈ ∅, pois ν (Y i)
  | empty => ext; /-> n✝ : ℕ  ⊢ (coeff n✝) (pois (Measure.pi fun x => ν) fun ω => ∑ i ∈ ∅, Y i (ω i)) = (coeff n✝) (∏ i ∈ ∅, pois ν (Y i)) -/ simp [pois, poi]
  | cons i s hi ih =>
    --> i : ι;  hi : i ∉ s
    --> ih : (pois (Measure.pi fun x => ν) fun ω => ∑ i ∈ s, Y i (ω i)) = ∏ i ∈ s, pois ν (Y i)
    --> ⊢ (pois (Measure.pi fun x => ν) fun ω => ∑ i ∈ cons i s hi, Y i (ω i)) = ∏ i ∈ cons i s hi, pois ν (Y i)
    have h1 (a b) := ((iIndepFun_pi (μ := fun _ => ν) fun i => (hY i).aemeasurable).indepFun_finsetSum_of_notMem
      (by fun_prop) hi).symm.comp (hm a) (hm b)
    --> h1 : ∀ (a b : ℕ), ((fun y => (coeff a) (poi y)) ∘ fun ω => Y i (ω i)) ⟂ᵢ[Measure.pi fun x => ν] (fun y => (coeff b) (poi y)) ∘ ∑ j ∈ s, fun ω => Y j (ω j)
    simp only [Function.comp_def, Finset.sum_apply] at h1
    --> h1 : ∀ (a b : ℕ), (fun x => (coeff a) (poi (Y i (x i)))) ⟂ᵢ[Measure.pi fun x => ν] fun x => (coeff b) (poi (∑ c ∈ s, Y c (x c)))
    have h2 := integrable_poi (ν := .pi fun _ : ι => ν) (Y := fun ω => Y i (ω i)) (by fun_prop) fun _ => h0 ..
    --> h2 : ∀ (n : ℕ), Integrable (fun ω => (coeff n) (poi (Y i (ω i)))) (Measure.pi fun x => ν)
    have h3 := integrable_poi (ν := .pi fun _ : ι => ν) (by fun_prop) fun ω => sum_nonneg (s := s) fun i _ => h0 i (ω i)
    --> h3 : ∀ (n : ℕ), Integrable (fun ω => (coeff n) (poi (∑ i ∈ s, Y i (ω i)))) (Measure.pi fun x => ν)
    ext n
    --> n : ℕ  ⊢ (coeff n) … = (coeff n) (∏ i ∈ cons i s hi, pois ν (Y i))
    rw [prod_cons, ← ih]
    --> ⊢ … = (coeff n) (pois ν (Y i) * pois (Measure.pi fun x => ν) fun ω => ∑ i ∈ s, Y i (ω i))
    simp only [pois, sum_cons, poi_add, coeff_mul, coeff_mk]
    --> ⊢ (∫ (ω : ι → Ω), ∑ p ∈ HasAntidiagonal.antidiagonal n, (coeff p.1) (poi (Y i (ω i))) * (coeff p.2) (poi (∑ i ∈ s, Y i (ω i))) ∂Measure.pi fun x => ν) = ∑ x ∈ HasAntidiagonal.antidiagonal n, (∫ (ω : Ω), (coeff x.1) (poi (Y i ω)) ∂ν) * ∫ (ω : ι → Ω), (coeff x.2) (poi (∑ i ∈ s, Y i (ω i))) ∂Measure.pi fun x => ν
    refine (integral_finsetSum _ fun p _ => (h1 _ _).integrable_mul (h2 _) (h3 _)).trans (sum_congr rfl fun p _ => ?_)
    --> p : ℕ × ℕ;  x✝ : p ∈ HasAntidiagonal.antidiagonal n
    --> ⊢ (∫ (a : ι → Ω), ((fun x => (coeff p.1) (poi (Y i (x i)))) * fun x => (coeff p.2) (poi (∑ c ∈ s, Y c (x c)))) a ∂Measure.pi fun x => ν) = (∫ (ω : Ω), (coeff p.1) (poi (Y i ω)) ∂ν) * ∫ (ω : ι → Ω), … ∂Measure.pi fun x => ν
    rw [← integral_comp_eval (X := fun _ : ι => Ω) (μ := fun _ => ν) (i := i) (integrable_poi (hY i) (h0 i) p.1).1]
    --> ⊢ … = (∫ (x : ι → Ω), (coeff p.1) (poi (Y i (x i))) ∂Measure.pi fun x => ν) * …
    exact (h1 p.1 p.2).integral_mul_eq_mul_integral (h2 _).1 (h3 _).1

theorem pois_sq (h : 0 ≤ c) : pois (gaussianReal 0 1) (fun z => c * z ^ 2) ^ 2 = geo (2 * c) := by
  set P := pois (gaussianReal 0 1) _
  --> ⊢ P ^ 2 = geo (2 * c)
  let I (n : ℕ) := ∫ z : ℝ, z ^ n * Real.exp (-(c + 1 / 2) * z ^ 2)
  have h1 (n) : coeff n P = c ^ n / n.factorial / √(2 * Real.pi) * I (2 * n) := by
    simp only [P, I, pois, coeff_mk, integral_gaussianReal_eq_integral_smul one_ne_zero, ← integral_const_mul]
    --> ⊢ ∫ (x : ℝ), gaussianPDFReal 0 1 x • (coeff n) (poi (c * x ^ 2)) = ∫ (a : ℝ), … * (a ^ (2 * n) * Real.exp (-(c + 1 / 2) * a ^ 2))
    congr with z
    --> z : ℝ
    --> ⊢ gaussianPDFReal 0 1 z • (coeff n) (poi (c * z ^ 2)) = … * (z ^ (2 * n) * Real.exp (-(c + 1 / 2) * z ^ 2))
    simp [gaussianPDFReal, coeff_poi, add_mul, Real.exp_add]; /-> ⊢ (√Real.pi)⁻¹ * (√2)⁻¹ * Real.exp (-z ^ 2 / 2) * (Real.exp (-(c * z ^ 2)) * ((c * z ^ 2) ^ n / ↑n.factorial)) = c ^ n / ↑n.factorial / (√2 * √Real.pi) * (z ^ (2 * n) * (Real.exp (-(2⁻¹ * z ^ 2)) * Real.exp (-(c * z ^ 2)))) -/ ring_nf
  have h2 (n : ℕ) : (n + 1) * I n - (2 * c + 1) * I (n + 2) = 0 := by
    have hi (n : ℕ) := integrable_rpow_mul_exp_neg_mul_sq (b := c + 1 / 2) (by positivity) (neg_one_lt_zero.trans_le n.cast_nonneg)
    --> hi : ∀ (n : ℕ), Integrable (fun x => x ^ ↑n * Real.exp (-(c + 1 / 2) * x ^ 2)) ℙ
    simp only [Real.rpow_natCast] at hi
    --> hi : ∀ (n : ℕ), Integrable (fun x => x ^ n * Real.exp (-(c + 1 / 2) * x ^ 2)) ℙ
    rw [← integral_const_mul, ← integral_const_mul, ← integral_sub ((hi _).const_mul _) ((hi _).const_mul _)]
    --> ⊢ ∫ (a : ℝ), (↑n + 1) * (a ^ n * Real.exp (-(c + 1 / 2) * a ^ 2)) - (2 * c + 1) * (a ^ (n + 2) * Real.exp (-(c + 1 / 2) * a ^ 2)) = 0
    exact integral_eq_zero_of_hasDerivAt_of_integrable (fun z => ((hasDerivAt_pow _ z).fun_mul
      ((hasDerivAt_pow 2 z).const_mul _).exp).congr_deriv (by simp; ring)) (((hi _).const_mul _).sub ((hi _).const_mul _)) (hi (n + 1))
  have h3 : d⁄dX ℝ P + C (2 * c) * (d⁄dX ℝ P - X * d⁄dX ℝ P) = C c * P := by
    ext n
    --> n : ℕ  ⊢ (coeff n) ((d⁄dX ℝ) P + C (2 * c) * ((d⁄dX ℝ) P - X * (d⁄dX ℝ) P)) = (coeff n) (C c * P)
    have : coeff n (X * d⁄dX ℝ P) = coeff n P * n := by cases n <;> simp [coeff_derivative]
    simp only [map_add, map_sub, coeff_C_mul, this, coeff_derivative, h1, Nat.factorial_succ, Nat.mul_succ]
    --> ⊢ c ^ (n + 1) / ↑((n + 1) * n.factorial) / √(2 * Real.pi) * I (2 * n + 2) * (↑n + 1) + 2 * c * (c ^ (n + 1) / ↑((n + 1) * n.factorial) / √(2 * Real.pi) * I (2 * n + 2) * (↑n + 1) - c ^ n / ↑n.factorial / √(2 * Real.pi) * I (2 * n) * ↑n) = c * (c ^ n / ↑n.factorial / √(2 * Real.pi) * I (2 * n))
    linear_combination (norm := (push_cast; field_simp; ring)) -(c ^ (n + 1) / n.factorial / √(2 * Real.pi)) * h2 (2 * n)
  refine eq_geo (by positivity) (derivative.ext ?_ ?_)
  --> ⊢ (d⁄dX ℝ) (P ^ 2 * (1 + C (2 * c) * (1 - X))) = (d⁄dX ℝ) 1
  · simp [-map_mul]; rw [map_mul, map_ofNat] at h3 ⊢; /-> h3 : (d⁄dX ℝ) P + 2 * C c * ((d⁄dX ℝ) P - X * (d⁄dX ℝ) P) = C c * P  ⊢ -(P ^ 2 * (2 * C c)) + (1 + 2 * C c * (1 - X)) * (2 * (P * (d⁄dX ℝ) P)) = 0 -/ linear_combination 2 * P * h3
  --> ⊢ constantCoeff (P ^ 2 * (1 + C (2 * c) * (1 - X))) = constantCoeff 1
  · have := h1 0
    --> this : (coeff 0) P = c ^ 0 / ↑(Nat.factorial 0) / √(2 * Real.pi) * I (2 * 0)
    simp only [I, mul_zero, pow_zero, one_mul, integral_gaussian, coeff_zero_eq_constantCoeff] at this
    --> this : constantCoeff P = 1 / ↑(Nat.factorial 0) / √(2 * Real.pi) * √(Real.pi / (c + 1 / 2))
    rw [map_mul, map_pow, this, mul_pow, div_pow, Real.sq_sqrt (by positivity), Real.sq_sqrt (by positivity)]
    --> ⊢ (1 / ↑(Nat.factorial 0)) ^ 2 / (2 * Real.pi) * (Real.pi / (c + 1 / 2)) * constantCoeff (1 + C (2 * c) * (1 - X)) = constantCoeff 1
    simp; field_simp; /-> ⊢ 1 + 2 * c = 2 * c + 1 -/ ring

def rows (k : ℕ) (ι : Type) [Fintype ι] : Measure (Fin k → ι → ℝ) := .pi fun _ => .pi fun _ => gaussianReal 0 1
  deriving IsProbabilityMeasure

theorem pois_quad [DecidableEq ι] {A : Matrix ι ι ℝ} (hA : A.PosSemidef) (h : 0 ≤ c) :
    pois (rows (2 * m) ι) (fun G => c * ∑ i, G i ⬝ᵥ A *ᵥ G i) = ∏ j, geo (2 * (c * hA.1.eigenvalues j)) ^ m := by
  have h0 (j) := mul_nonneg h (hA.eigenvalues_nonneg j)
  --> h0 : ∀ (j : ι), 0 ≤ c * ⋯.eigenvalues j
  simp only [mul_sum, ← pois_sq (h0 _), ← pow_mul, prod_pow]
  --> ⊢ (pois (rows (2 * m) ι) fun G => ∑ i, c * G i ⬝ᵥ A *ᵥ G i) = (∏ x, pois (gaussianReal 0 1) fun z => c * ⋯.eigenvalues x * z ^ 2) ^ (2 * m)
  refine (pois_pi (by fun_prop) (fun _ z => mul_nonneg h (Gauss.quad_nonneg hA z)) _).trans ((Fin.prod_const ..).trans (congrArg (· ^ _) ?_))
  --> ⊢ (pois (Measure.pi fun x => gaussianReal 0 1) fun z => c * z ⬝ᵥ A *ᵥ z) = ∏ x, …
  rw [← pois_pi (by fun_prop) fun j z => mul_nonneg (h0 j) (sq_nonneg z), ← Gauss.gauss_one]
  --> ⊢ (pois (Gauss.gauss 1) fun z => c * z ⬝ᵥ A *ᵥ z) = pois (Gauss.gauss 1) fun ω => ∑ i, c * ⋯.eigenvalues i * ω i ^ 2
  obtain ⟨U, h1, h2⟩ : ∃ U : Matrix ι ι ℝ, Uᵀ * U = 1 ∧ A = U * .diagonal hA.1.eigenvalues * Uᵀ :=
    ⟨_, hA.1.eigenvectorUnitary.2.1, hA.1.spectral_theorem⟩
  generalize hA.1.eigenvalues = e at h2
  --> e : ι → ℝ;  h2 : A = U * Matrix.diagonal e * Uᵀ
  --> ⊢ (pois (Gauss.gauss 1) fun z => c * z ⬝ᵥ A *ᵥ z) = pois (Gauss.gauss 1) fun ω => ∑ i, c * e i * ω i ^ 2
  nth_rw 2 [show (1 : Matrix ι ι ℝ) = Uᵀ * 1 * Uᵀᵀ by simp [h1]]
  --> ⊢ … = pois (Gauss.gauss (Uᵀ * 1 * Uᵀᵀ)) fun ω => ∑ i, c * e i * ω i ^ 2
  refine congrArg PowerSeries.mk (funext fun n => ?_)
  --> n : ℕ
  --> ⊢ ∫ (ω : ι → ℝ), (coeff n) (poi ((fun z => c * z ⬝ᵥ A *ᵥ z) ω)) ∂Gauss.gauss 1 = ∫ (ω : ι → ℝ), (coeff n) (poi ((fun ω => ∑ i, c * e i * ω i ^ 2) ω)) ∂Gauss.gauss (Uᵀ * 1 * Uᵀᵀ)
  rw [Gauss.integral_gauss_conj .one _ (by simp only [coeff_poi]; /-> ⊢ Measurable fun ω => Real.exp (-∑ i, c * e i * ω i ^ 2) * ((∑ i, c * e i * ω i ^ 2) ^ n / ↑n.factorial) -/ fun_prop)]
  --> ⊢ … = ∫ (φ : ι → ℝ), (coeff n) (poi ((fun ω => ∑ i, c * e i * ω i ^ 2) (Uᵀ *ᵥ φ))) ∂Gauss.gauss 1
  refine congrArg _ (funext fun z => congrArg _ (congrArg _ ?_))
  --> z : ι → ℝ  ⊢ (fun z => c * z ⬝ᵥ A *ᵥ z) z = (fun ω => ∑ i, c * e i * ω i ^ 2) (Uᵀ *ᵥ z)
  simp only [h2, Gauss.quad_conj, Matrix.mulVec_transpose]
  --> ⊢ c * z ᵥ* U ⬝ᵥ Matrix.diagonal e *ᵥ z ᵥ* U = ∑ x, c * e x * (z ᵥ* U) x ^ 2
  exact (mul_sum ..).trans (sum_congr rfl fun j _ => by rw [Matrix.mulVec_diagonal]; /-> j : ι;  x✝ : j ∈ univ  ⊢ c * ((z ᵥ* U) j * (e j * (z ᵥ* U) j)) = c * e j * (z ᵥ* U) j ^ 2 -/ ring)

def Avg (ν : Measure Ω) (f : Ω → ℝ) (c : ℝ) : Prop := ∃ F, Integrable F ν ∧ 0 ≤ F ∧ f ≤ F ∧ ∫ ω, F ω ∂ν ≤ c

/-- Stochastic order below the mean (`c = 0`), and convex order (`c = 1`). -/
def Chi (m : ℕ) (ν : Measure Ω) (Y : Ω → ℝ) : Prop := ∀ x > 0, ∀ c, c = 0 ∧ x ≤ 1 ∨ c = 1 →
  Avg ν (fun ω => if Y ω < x then 1 - c * (Y ω / x) else 0) (gam m (m * x) - c / x * gam (m + 1) (m * x))

theorem chi_of_pois {β : ι → ℝ} (hm : 0 < m) (hY : Measurable Y) (h0 : ∀ ω, 0 ≤ Y ω) (hβ : ∀ i, 0 ≤ β i) (h1 : ∑ i, β i = 1)
    (h : ∀ R ≥ 0, pois ν (R * Y ·) = ∏ i, geo (R / m * β i) ^ m) : Chi m ν Y := by
  classical
  intro x hx c hc
  --> x : ℝ;  hx : x > 0;  c : ℝ;  hc : c = 0 ∧ x ≤ 1 ∨ c = 1
  --> ⊢ Avg ν (fun ω => if Y ω < x then 1 - c * (Y ω / x) else 0) (gam m (↑m * x) - c / x * gam (m + 1) (↑m * x))
  obtain ⟨hc0, hc1⟩ : 0 ≤ c ∧ c ≤ 1 := by obtain h | h := hc <;> simp [h]
  obtain ⟨i, hi, h2⟩ := exists_max_image _ β (nonempty_of_sum_ne_zero (h1.trans_ne one_ne_zero))
  --> i : ι;  hi : i ∈ univ;  h2 : ∀ x' ∈ univ, β x' ≤ β i
  replace h0 (ω) := div_nonneg (h0 ω) hx.le
  --> h0 : ∀ (ω : Ω), 0 ≤ Y ω / x
  have h3 (n : ℕ) (ω) := mul_nonneg n.cast_nonneg (h0 ω)
  --> h3 : ∀ (n : ℕ) (ω : Ω), 0 ≤ ↑n * (Y ω / x)
  have h4 (n i) (_ : i ∈ range (n + 1)) := (integrable_poi (ν := ν) (by fun_prop) (h3 n) i).const_mul (1 - c * (i / n))
  --> h4 : ∀ (n i : ℕ), i ∈ range (n + 1) → Integrable (fun x_2 => (1 - c * (↑i / ↑n)) * (coeff i) (poi (↑n * (Y x_2 / x)))) ν
  set f := fun ω => if Y ω < x then 1 - c * (Y ω / x) else 0
  --> ⊢ Avg ν f (gam m (↑m * x) - c / x * gam (m + 1) (↑m * x))
  have hf (ω) : f ω ∈ unitInterval := by
    simp only [f]; split
    --> h✝ : Y ω < x  ⊢ 1 - c * (Y ω / x) ∈ unitInterval
    exacts [Set.Icc.one_sub_mem (unitInterval.mul_mem ⟨hc0, hc1⟩ ⟨h0 ω, ((div_lt_one hx).2 ‹_›).le⟩), unitInterval.zero_mem]
  have h5 (n ω) := unitInterval.mul_mem (hf ω) ⟨cum_poi_nonneg (m := n + 1) (h3 n ω), sub_nonneg.1 (gam_nonneg (h3 n ω))⟩
  --> h5 : ∀ (n : ℕ) (ω : Ω), f ω * (cum (n + 1)) (poi (↑n * (Y ω / x))) ∈ unitInterval
  have h6 {y} (h : y ∈ unitInterval) := (abs_of_nonneg h.1).trans_le h.2
  --> h6 : ∀ {y : ℝ}, y ∈ unitInterval → |y| ≤ 1
  have : Measurable f := .ite (hY measurableSet_Iio) (by fun_prop) measurable_const
  refine ⟨f, .of_bound this.aestronglyMeasurable 1 (.of_forall fun ω => h6 (hf ω)), fun ω => (hf ω).1, le_rfl, ?_⟩
  --> ⊢ ∫ (ω : Ω), f ω ∂ν ≤ gam m (↑m * x) - c / x * gam (m + 1) (↑m * x)
  rw [show c / x = c * m / (m * x) by field_simp]
  --> ⊢ ∫ (ω : Ω), f ω ∂ν ≤ gam m (↑m * x) - c * ↑m / (↑m * x) * gam (m + 1) (↑m * x)
  refine le_of_tendsto_of_tendsto' (tendsto_integral_of_dominated_convergence _ (by simp only [cum, LinearMap.sum_apply, coeff_poi]; /-> ⊢ ∀ (n : ℕ), AEStronglyMeasurable (fun ω => f ω * ∑ x_1 ∈ range (n + 1), Real.exp (-(↑n * (Y ω / x))) * ((↑n * (Y ω / x)) ^ x_1 / ↑x_1.factorial)) ν -/ fun_prop)
    (integrable_const 1) (fun n => .of_forall fun ω => h6 (h5 n ω)) (.of_forall fun ω => ?_)) (tendsto_ramp_geo (by positivity) c m) fun n => ?_
  --> ω : Ω  ⊢ Tendsto (fun n => f ω * (cum (n + 1)) (poi (↑n * (Y ω / x)))) atTop (𝓝 (f ω))
  · by_cases hω : Y ω < x
    --> hω : Y ω < x
    · simpa using (tendsto_cum_poi (h0 ω) ((div_lt_one hx).2 hω)).const_mul (f ω)
    --> hω : ¬Y ω < x
    · simp [f, hω]
  --> n : ℕ
  --> ⊢ ∫ (a : Ω), f a * (cum (n + 1)) (poi (↑n * (Y a / x))) ∂ν ≤ (ramp c n) (geo (↑n / (↑m * x)) ^ m)
  have := prod_geo_le (L := ramp c n) (y := n / x) (fun _ h _ _ h1 h2 => h1.ramp h (hc.imp_left (·.imp_right fun h => by grw [← h2, h, div_one])))
    (m := m) (β := (n / x / m * β ·)) (univ.erase i) fun j =>
    ⟨mul_nonneg (by positivity) (hβ j), mul_le_mul_of_nonneg_left (h2 j (mem_univ _)) (by positivity)⟩
  --> this : ↑n / x ≤ ↑m * (↑n / x / ↑m * β i + ∑ i ∈ univ.erase i, ↑n / x / ↑m * β i) → (ramp c n) (geo (↑n / x / ↑m * β i) ^ m * ∏ i ∈ univ.erase i, geo (↑n / x / ↑m * β i) ^ m) ≤ (ramp c n) (geo (↑n / x / ↑m * β i + ∑ i ∈ univ.erase i, ↑n / x / ↑m * β i) ^ m)
  rw [← mul_sum, ← mul_add, add_sum_erase _ _ hi, h1, mul_one] at this
  --> this : ↑n / x ≤ ↑m * (↑n / x / ↑m) → … ≤ (ramp c n) (geo (↑n / x / ↑m) ^ m)
  grw [div_mul_eq_div_div_swap, ← this (by field_simp; rfl), mul_prod_erase _ (fun i => geo (n / x / m * β i) ^ m) hi, ← h _ (by positivity)]
  --> ⊢ ∫ (a : Ω), f a * (cum (n + 1)) (poi (↑n * (Y a / x))) ∂ν ≤ (ramp c n) (pois ν fun x_1 => ↑n / x * Y x_1)
  refine (integral_mono_of_nonneg (.of_forall fun ω => (h5 n ω).1) (integrable_finsetSum _ (h4 n)) (.of_forall fun ω => ?_)).trans ?_
  --> ω : Ω
  --> ⊢ (fun ω => f ω * (cum (n + 1)) (poi (↑n * (Y ω / x)))) ω ≤ (fun a => ∑ i ∈ range (n + 1), (1 - c * (↑i / ↑n)) * (coeff i) (poi (↑n * (Y a / x)))) ω
  · simp only [f]; split
    --> h✝ : Y ω < x
    --> ⊢ (1 - c * (Y ω / x)) * … ≤ ∑ i ∈ range (n + 1), (1 - c * (↑i / ↑n)) * (coeff i) (poi (↑n * (Y ω / x)))
    · exact (ramp_poi hc0 (h0 ω)).trans_eq ramp_eq
    --> h✝ : ¬Y ω < x  ⊢ 0 * … ≤ ∑ i ∈ range (n + 1), (1 - c * (↑i / ↑n)) * (coeff i) (poi (↑n * (Y ω / x)))
    exact (zero_mul _).trans_le (sum_nonneg fun i hi => mul_nonneg (sub_nonneg.2 (mul_le_one₀ hc1 (by positivity)
      (div_le_one_of_le₀ (by simpa using hi) n.cast_nonneg))) (pos_poi (h3 n ω) i))
  --> ⊢ ∫ (a : Ω), ∑ i ∈ range (n + 1), (1 - c * (↑i / ↑n)) * (coeff i) (poi (↑n * (Y a / x))) ∂ν ≤ …
  simp only [ramp_eq, pois, coeff_mk, integral_finsetSum _ (h4 n), integral_const_mul, mul_comm_div, le_rfl]

theorem chi_quad {A : Matrix ι ι ℝ} (hA : A.PosSemidef) (h : 0 < A.trace) (hm : 0 < m) :
    Chi m (rows (2 * m) ι) fun G => (2 * m * A.trace)⁻¹ * ∑ i, G i ⬝ᵥ A *ᵥ G i := by
  classical
  refine chi_of_pois (β := (hA.1.eigenvalues · / A.trace)) hm (by fun_prop)
    (fun G => mul_nonneg (by positivity) (sum_nonneg fun _ _ => Gauss.quad_nonneg hA _))
    (fun i => div_nonneg (hA.eigenvalues_nonneg i) h.le) ?_ fun R hR => ?_
  --> ⊢ ∑ i, ⋯.eigenvalues i / A.trace = 1
  · rw [← sum_div, div_eq_one_iff_eq h.ne']; /-> ⊢ ∑ i, ⋯.eigenvalues i = A.trace -/ exact hA.1.trace_eq_sum_eigenvalues.symm
  --> R : ℝ;  hR : R ≥ 0
  --> ⊢ (pois (rows (2 * m) ι) fun x => R * ((2 * ↑m * A.trace)⁻¹ * ∑ i, x i ⬝ᵥ A *ᵥ x i)) = ∏ i, geo (R / ↑m * (⋯.eigenvalues i / A.trace)) ^ m
  simp only [← mul_assoc]
  --> ⊢ (pois (rows (2 * m) ι) fun x => R * (2 * ↑m * A.trace)⁻¹ * ∑ i, x i ⬝ᵥ A *ᵥ x i) = …
  rw [pois_quad hA (by positivity)]
  --> ⊢ ∏ j, geo (2 * (R * (2 * ↑m * A.trace)⁻¹ * ⋯.eigenvalues j)) ^ m = …
  congr! 3; /-> x✝ : ι;  a✝ : x✝ ∈ univ  ⊢ 2 * (R * (2 * ↑m * A.trace)⁻¹ * ⋯.eigenvalues x✝) = R / ↑m * (⋯.eigenvalues x✝ / A.trace) -/ ring

end
end Phi.Mc
end

section -- Mc.Table
/-! The law of a table is at most that of rounded Gaussians, times `1.000000004` per entry. -/

namespace Phi.Mc
open Numerics Chance MeasureTheory ProbabilityTheory Set
open ENNReal (ofReal)
noncomputable section

theorem find_spec (v e n : ℕ) : letI r := mc_find v (2 ^ e / 2) n
    r < n + 2 ^ e ∧ (v ∈ Ico (mc_cdf n) (mc_cdf (n + 2 ^ e)) → v ∈ Ico (mc_cdf r) (mc_cdf (r + 1))) := by
  induction e generalizing n with
  --> ⊢ mc_find v (2 ^ 0 / 2) n < n + 2 ^ 0 ∧ (v ∈ Ico (mc_cdf n) (mc_cdf (n + 2 ^ 0)) → v ∈ Ico (mc_cdf (mc_find v (2 ^ 0 / 2) n)) (mc_cdf (mc_find v (2 ^ 0 / 2) n + 1)))
  | zero => rw [mc_find]; /-> ⊢ (if 2 ^ 0 / 2 = 0 then n else mc_find v (2 ^ 0 / 2 / 2) (if mc_cdf (n + 2 ^ 0 / 2) ≤ v then n + 2 ^ 0 / 2 else n)) < n + 2 ^ 0 ∧ (… → v ∈ Ico (mc_cdf (if 2 ^ 0 / 2 = 0 then n else mc_find v (2 ^ 0 / 2 / 2) (if mc_cdf (n + 2 ^ 0 / 2) ≤ v then n + 2 ^ 0 / 2 else n))) (mc_cdf ((if 2 ^ 0 / 2 = 0 then n else mc_find v (2 ^ 0 / 2 / 2) (if mc_cdf (n + 2 ^ 0 / 2) ≤ v then n + 2 ^ 0 / 2 else n)) + 1))) -/ simp
  | succ e ih =>
    --> ih : ∀ (n : ℕ), mc_find v (2 ^ e / 2) n < n + 2 ^ e ∧ (v ∈ Ico (mc_cdf n) (mc_cdf (n + 2 ^ e)) → v ∈ Ico (mc_cdf (mc_find v (2 ^ e / 2) n)) (mc_cdf (mc_find v (2 ^ e / 2) n + 1)))
    --> ⊢ mc_find v (2 ^ (e + 1) / 2) n < n + 2 ^ (e + 1) ∧ (v ∈ Ico (mc_cdf n) (mc_cdf (n + 2 ^ (e + 1))) → v ∈ Ico (mc_cdf (mc_find v (2 ^ (e + 1) / 2) n)) (mc_cdf (mc_find v (2 ^ (e + 1) / 2) n + 1)))
    rw [pow_succ, Nat.mul_div_cancel _ two_pos, mc_find, if_neg (by simp), mul_two, ← add_assoc]
    --> ⊢ mc_find v (2 ^ e / 2) (if mc_cdf (n + 2 ^ e) ≤ v then n + 2 ^ e else n) < n + 2 ^ e + 2 ^ e ∧ (v ∈ Ico (mc_cdf n) (mc_cdf (n + 2 ^ e + 2 ^ e)) → v ∈ Ico (mc_cdf (mc_find v (2 ^ e / 2) (if mc_cdf (n + 2 ^ e) ≤ v then n + 2 ^ e else n))) (mc_cdf (mc_find v (2 ^ e / 2) (if mc_cdf (n + 2 ^ e) ≤ v then n + 2 ^ e else n) + 1)))
    split
    --> h✝ : mc_cdf (n + 2 ^ e) ≤ v
    --> ⊢ mc_find v (2 ^ e / 2) (n + 2 ^ e) < n + 2 ^ e + 2 ^ e ∧ (… → v ∈ Ico (mc_cdf (mc_find v (2 ^ e / 2) (n + 2 ^ e))) (mc_cdf (mc_find v (2 ^ e / 2) (n + 2 ^ e) + 1)))
    · exact (ih _).imp_right fun h h' => h ⟨‹_›, h'.2⟩
    --> h✝ : ¬mc_cdf (n + 2 ^ e) ≤ v
    --> ⊢ mc_find v (2 ^ e / 2) n < n + 2 ^ e + 2 ^ e ∧ (… → v ∈ Ico (mc_cdf (mc_find v (2 ^ e / 2) n)) (mc_cdf (mc_find v (2 ^ e / 2) n + 1)))
    · exact (ih _).imp (Nat.lt_add_right _) fun h h' => h ⟨h'.1, by omega⟩

theorem gauss_lt (d : Draw) (t i j : ℕ) : mc_gauss d t i j < 2 ^ 26 :=
  (find_spec _ _ 0).1.trans_le (by simpa using Nat.pow_le_pow_right two_pos (min_le_right _ 26))

theorem cdf_zero {n : ℕ} (h : n % 256 = 0) (h' : n / 256 = 0) (v) : mc_cdf n ≤ v := by rw [mc_cdf, mc_cum, if_pos h', h]; /-> ⊢ 0 + 0 * ((512 - 0) * mc_node (n / 256) + 0 * mc_node (n / 256 + 1)) ≤ v -/ simp

theorem cdf_eq (j r : ℕ) (h : r ≤ 256) : (mc_cdf (256 * j + r) : ℝ) = mc_cum j + r * ((512 - r) * mc_node j + r * mc_node (j + 1)) := by
  obtain rfl | h := h.eq_or_lt
  --> h : 256 ≤ 256
  --> ⊢ ↑(mc_cdf (256 * j + 256)) = ↑(mc_cum j) + ↑256 * ((512 - ↑256) * ↑(mc_node j) + ↑256 * ↑(mc_node (j + 1)))
  · rw [mc_cdf, mc_cum]; simp; /-> ⊢ 65536 * (↑(mc_node j) + ↑(mc_node (j + 1))) = 256 * ((512 - 256) * ↑(mc_node j) + 256 * ↑(mc_node (j + 1))) -/ ring
  --> h : r < 256
  · simp [mc_cdf, Nat.mul_add_div, Nat.mod_eq_of_lt h, Nat.div_eq_of_lt h, show r ≤ 512 by omega]

def cell (n : ℕ) : Set ℝ := Ioc (val n) (val (n + 1))

theorem val_mono : Monotone val := fun _ _ _ => by unfold val; /-> ⊢ (↑x✝² - 2 ^ 25) / 2 ^ 22 ≤ (↑x✝¹ - 2 ^ 25) / 2 ^ 22 -/ gcongr

theorem cdf_step (hF : Facts_Mc_Gauss) {n : ℕ} (h : n < 2 ^ 26) :
    mc_cdf (n + 1) - mc_cdf n ≤ 2 ^ 62 * ∫ z in cell n, Real.exp (-z ^ 2 / 2) := by
  obtain ⟨j, r, hr, rfl⟩ : ∃ j, ∃ r < 256, n = 256 * j + r := ⟨n / 256, n % 256, by omega⟩
  --> ⊢ ↑(mc_cdf (256 * j + r + 1)) - ↑(mc_cdf (256 * j + r)) ≤ 2 ^ 62 * ∫ (z : ℝ) in cell (256 * j + r), Real.exp (-z ^ 2 / 2)
  have h1 := hF.1 j (by omega)
  --> h1 : mc_edge j ≤ 2147483648
  have hj : (j : ℝ) < 262144 := mod_cast by omega
  have hr' : (r : ℝ) + 1 ≤ 256 := mod_cast hr
  simp only [mc_edge] at h1
  --> h1 : Real.exp ((↑j / 16384 - 8) * (↑j / 16384 - 8) / 2) * max (↑(mc_node j)) (↑(mc_node (j + 1)) / (1 - (↑j / 16384 - 8) / 16384 - 1 / 536870912)) ≤ 2147483648
  set x : ℝ := j / 16384 - 8 with hx
  rw [← le_inv_mul_iff₀ (Real.exp_pos _), ← Real.exp_neg, max_le_iff, div_le_iff₀ (by linarith)] at h1
  --> h1 : ↑(mc_node j) ≤ Real.exp (-(x * x / 2)) * 2147483648 ∧ ↑(mc_node (j + 1)) ≤ Real.exp (-(x * x / 2)) * 2147483648 * (1 - x / 16384 - 1 / 536870912)
  rw [cell, ← intervalIntegral.integral_of_le (val_mono le_self_add)]
  --> ⊢ … ≤ 2 ^ 62 * ∫ (x : ℝ) in val (256 * j + r)..val (256 * j + r + 1), Real.exp (-x ^ 2 / 2)
  grw [← intervalIntegral.integral_mono_on (f := fun z => Real.exp (-(x * x / 2)) * ((x - z) * (x + 1 / 32768) + 1)) (val_mono le_self_add)
    (Continuous.intervalIntegrable (by fun_prop) _ _) (Continuous.intervalIntegrable (by fun_prop) _ _) fun z hz => ?_]
  --> ⊢ … ≤ 2 ^ 62 * ∫ (u : ℝ) in val (256 * j + r)..val (256 * j + r + 1), Real.exp (-(x * x / 2)) * ((x - u) * (x + 1 / 32768) + 1)
  · rw [add_assoc, cdf_eq _ _ hr, cdf_eq _ _ hr.le, intervalIntegral.integral_const_mul,
      intervalIntegral.integral_comp_sub_left (· * _ + 1)]
    --> ⊢ ↑(mc_cum j) + ↑r.succ * ((512 - ↑r.succ) * ↑(mc_node j) + ↑r.succ * ↑(mc_node (j + 1))) - (↑(mc_cum j) + ↑r * ((512 - ↑r) * ↑(mc_node j) + ↑r * ↑(mc_node (j + 1)))) ≤ 2 ^ 62 * (Real.exp (-(x * x / 2)) * ∫ (x_1 : ℝ) in x - val (256 * j + (r + 1))..x - val (256 * j + r), x_1 * (x + 1 / 32768) + 1)
    simp [val]
    --> ⊢ (↑r + 1) * ((512 - (↑r + 1)) * ↑(mc_node j) + (↑r + 1) * ↑(mc_node (j + 1))) ≤ 2 ^ 62 * (Real.exp (-(x * x / 2)) * (((x - (256 * ↑j + ↑r - 2 ^ 25) / 2 ^ 22) ^ 2 - (x - (256 * ↑j + (↑r + 1) - 2 ^ 25) / 2 ^ 22) ^ 2) / 2 * (x + 32768⁻¹) + ((256 * ↑j + (↑r + 1) - 2 ^ 25) / 2 ^ 22 - (256 * ↑j + ↑r - 2 ^ 25) / 2 ^ 22))) + …
    linear_combination (norm := (rw [hx]; linarith only)) mul_le_mul_of_nonneg_left h1.1 (show 0 ≤ (511 - 2 * r : ℝ) by linarith only [hr']) +
      (2 * r + 1 : ℝ) * h1.2
  --> z : ℝ;  hz : z ∈ Icc (val (256 * j + r)) (val (256 * j + r + 1))
  --> ⊢ Real.exp (-(x * x / 2)) * ((x - z) * (x + 1 / 32768) + 1) ≤ Real.exp (-z ^ 2 / 2)
  simp only [val, mem_Icc] at hz; push_cast at hz
  --> hz : (256 * ↑j + ↑r - 2 ^ 25) / 2 ^ 22 ≤ z ∧ z ≤ (256 * ↑j + ↑r + 1 - 2 ^ 25) / 2 ^ 22
  grw [Real.add_one_le_exp, ← Real.exp_add, Real.exp_le_exp]
  --> ⊢ -(x * x / 2) + (x - z) * (x + 1 / 32768) ≤ -z ^ 2 / 2
  linear_combination mul_nonneg (a := z - x) (b := x + 1 / 16384 - z) (by linarith [r.cast_nonneg (α := ℝ)]) (by linarith) / 2

theorem law_cell (hF : Facts_Mc_Gauss) {e M : ℕ} (h2 : M ≤ mc_cdf (2 ^ e)) (he : e ≤ 26)
    (h1 : (2 ^ 62 : ℕ) * √(2 * Real.pi) ≤ 1.000000004 * M) (c n : ℕ) :
    law {d | mc_find (randint d c M) (2 ^ e / 2) 0 = n} ≤ ofReal 1.000000004 * gaussianReal 0 1 (cell n) := by
  have hM : 0 < M := Nat.cast_pos.1 (pos_of_mul_pos_right (h1.trans_lt' (by positivity)) (by norm_num))
  have h3 (d) := (find_spec (randint d c M) e 0).imp_right
    (· ⟨cdf_zero rfl rfl _, by simpa using (randint_lt d c hM).trans_le h2⟩)
  --> h3 : ∀ (d : Draw), mc_find (randint d c M) (2 ^ e / 2) 0 < 0 + 2 ^ e ∧ randint d c M ∈ Ico (mc_cdf (mc_find (randint d c M) (2 ^ e / 2) 0)) (mc_cdf (mc_find (randint d c M) (2 ^ e / 2) 0 + 1))
  obtain hn | hn := le_or_gt (0 + 2 ^ e) n
  --> hn : 0 + 2 ^ e ≤ n
  · exact (measure_mono_null (fun d hd => ((h3 d).1.trans_le hn).ne hd) measure_empty).trans_le zero_le
  --> hn : n < 0 + 2 ^ e
  replace hF := cdf_step hF (hn.trans_le (by grw [he] <;> simp))
  --> hF : ↑(mc_cdf (n + 1)) - ↑(mc_cdf n) ≤ 2 ^ 62 * ∫ (z : ℝ) in cell n, Real.exp (-z ^ 2 / 2)
  let s := Finset.Ico (mc_cdf n) (mc_cdf (n + 1)) ∩ .range M
  rw [gaussianReal_apply_eq_integral _ one_ne_zero, ← ENNReal.ofReal_mul (by norm_num), ← ofReal_measureReal]
  --> ⊢ ofReal (law.real …) ≤ ofReal (1.000000004 * ∫ (x : ℝ) in cell n, gaussianPDFReal 0 1 x)
  refine ENNReal.ofReal_le_ofReal ((measureReal_mono (fun d hd => ?_) (measure_ne_top _ _)).trans
    ((measureReal_biUnion_finset_le s fun v => {d | randint d c M = v}).trans ?_))
  --> d : Draw;  hd : d ∈ {d | mc_find (randint d c M) (2 ^ e / 2) 0 = n}
  --> ⊢ d ∈ ⋃ b ∈ s, {d | randint d c M = b}
  · simpa [s, ← hd.out, randint_lt d c hM] using (h3 d).2
  --> ⊢ ∑ p ∈ s, law.real {d | randint d c M = p} ≤ 1.000000004 * ∫ (x : ℝ) in cell n, gaussianPDFReal 0 1 x
  have h0 : 0 ≤ ∫ z in cell n, Real.exp (-z ^ 2 / 2) := by positivity
  have h4 : s.card ≤ 2 ^ 62 * ∫ z in cell n, Real.exp (-z ^ 2 / 2) := by
    grw [show s ⊆ _ from Finset.inter_subset_left, Nat.card_Ico]
    --> ⊢ ↑(mc_cdf (n + 1) - mc_cdf n) ≤ 2 ^ 62 * ∫ (z : ℝ) in cell n, Real.exp (-z ^ 2 / 2)
    obtain h | h := le_total (mc_cdf n) (mc_cdf (n + 1)) <;> simp [h, h0, hF]
  grw [Finset.sum_eq_card_nsmul fun v hv => law_randint c (Finset.mem_range.1 (Finset.mem_inter.1 hv).2), nsmul_eq_mul, h4]
  --> ⊢ (2 ^ 62 * ∫ (z : ℝ) in cell n, Real.exp (-z ^ 2 / 2)) * (1 / ↑M) ≤ …
  simp only [gaussianPDFReal, NNReal.coe_one, mul_one, sub_zero, integral_const_mul]
  --> ⊢ … ≤ 1.000000004 * ((√(2 * Real.pi))⁻¹ * ∫ (a : ℝ) in cell n, Real.exp (-a ^ 2 / 2))
  generalize ∫ z in cell n, Real.exp (-z ^ 2 / 2) = I at *
  --> I : ℝ;  hF : ↑(mc_cdf (n + 1)) - ↑(mc_cdf n) ≤ 2 ^ 62 * I;  h0 : 0 ≤ I;  h4 : ↑s.card ≤ 2 ^ 62 * I
  --> ⊢ 2 ^ 62 * I * (1 / ↑M) ≤ 1.000000004 * ((√(2 * Real.pi))⁻¹ * I)
  field_simp
  --> ⊢ 2 ^ 62 * I * √(2 * Real.pi) ≤ I * ↑M * 1.000000004
  push_cast at h1
  --> h1 : 4611686018427387904 * √(2 * Real.pi) ≤ 1.000000004 * ↑M
  linear_combination I * h1

theorem lintegral_table (hF : Facts_Mc_Gauss) {k t N : ℕ} (he : N ≤ 16777216) (hk : k ≤ 256) {F φ}
    (h : ∀ d (G : Fin k → Fin N → ℝ), (∀ (i : Fin k) (j : Fin N), G i j ∈ cell (mc_gauss d t i j)) → (F : Draw → ENNReal) d ≤ (φ : _ → ENNReal) G) :
    ∫⁻ d, F d ∂law ≤ ofReal (1.000000004 ^ (k * N)) * ∫⁻ G, φ G ∂rows k (Fin N) := by
  let M (d) (p : Fin k × Fin N) := mc_gauss d t p.1 p.2
  have hM : Measurable M := by unfold M mc_gauss; /-> ⊢ Measurable fun d p => mc_find (randint d (16777216 * (256 * (t % 1024) + ↑p.1 % 256) + ↑p.2 % 16777216) mc_mass) (mc_size / 2) 0 -/ fun_prop
  have h1 (p n) : law {d | M d p = n} ≤ _ := law_cell hF hF.2.1 (min_le_right ..) hF.2.2.1 _ _
  --> h1 : ∀ (p : Fin k × Fin N) (n : ℕ), law {d | M d p = n} ≤ ofReal 1.000000004 * (gaussianReal 0 1) (cell n)
  let box (m : Fin k × Fin N → ℕ) := univ.pi fun i => univ.pi fun j => cell (m (i, j))
  have hb (m) : MeasurableSet (box m) := .univ_pi fun _ => .univ_pi fun _ => measurableSet_Ioc
  have hi : iIndepFun (fun p d => M d p) law := (indep_uniform.comp (fun _ u => mc_find (⌊mc_mass * u⌋₊ % mc_mass) (mc_size / 2) 0)
    fun _ => (measurable_from_nat (f := … (left out)
      (g := fun p : Fin k × Fin N => 16777216 * (256 * (t % 1024) + p.1 % 256) + p.2 % 16777216) fun p q h => by
    --> p q : Fin k × Fin N
    --> h : (fun p => 16777216 * (256 * (t % 1024) + ↑p.1 % 256) + ↑p.2 % 16777216) p = (fun p => 16777216 * (256 * (t % 1024) + ↑p.1 % 256) + ↑p.2 % 16777216) q
    --> ⊢ p = q
    dsimp only at h
    --> h : … = 16777216 * (256 * (t % 1024) + ↑q.1 % 256) + ↑q.2 % 16777216
    exact Prod.ext (by omega) (by omega)
  refine (lintegral_mono fun d => le_iInf₂ fun G (hG : G ∈ box (M d)) => h d G fun i j => hG i trivial j trivial).trans ?_
  --> ⊢ ∫⁻ (a : Draw), ⨅ i ∈ box (M a), φ i ∂law ≤ …
  rw [← lintegral_map (f := fun m => ⨅ G ∈ box m, φ G) .of_discrete hM, lintegral_countable']
  --> ⊢ ∑' (a : Fin k × Fin N → ℕ), (⨅ G ∈ box a, φ G) * (Measure.map M law) {a} ≤ …
  grw [← setLIntegral_le_lintegral (⋃ m, box m), lintegral_iUnion hb, ← ENNReal.tsum_mul_left]
  --> ⊢ … ≤ ∑' (i : Fin k × Fin N → ℕ), ofReal (1.000000004 ^ (k * N)) * ∫⁻ (a : Fin k → Fin N → ℝ) in box i, φ a ∂rows k (Fin N)
  · refine ENNReal.tsum_le_tsum fun m => ?_
    --> m : Fin k × Fin N → ℕ
    --> ⊢ (⨅ G ∈ box m, φ G) * (Measure.map M law) {m} ≤ ofReal (1.000000004 ^ (k * N)) * ∫⁻ (a : Fin k → Fin N → ℝ) in box m, φ a ∂rows k (Fin N)
    grw [← iInf_mul_le_setLIntegral _ (hb m), mul_left_comm, Measure.map_apply hM .of_discrete,
      show M ⁻¹' {m} = ⋂ p, {d | M d p = m p} by ext; simp [funext_iff], hi.meas_iInter fun p => by exact ⟨{m p}, trivial, rfl⟩,
      Finset.prod_le_prod' fun p _ => h1 p (m p), ENNReal.ofReal_pow (by norm_num), Finset.prod_mul_distrib]
    --> ⊢ (⨅ G ∈ box m, φ G) * ((∏ x, ofReal 1.000000004) * ∏ x, (gaussianReal 0 1) (cell (m x))) ≤ (⨅ x ∈ box m, φ x) * (ofReal 1.000000004 ^ (k * N) * (rows k (Fin N)) (box m))
    simp [rows, box, Fintype.prod_prod_type]
  --> ⊢ Pairwise (Function.onFun Disjoint box)
  refine fun m m' hm => disjoint_left.2 fun G h1 h2 => hm (funext fun p => ?_)
  --> m m' : Fin k × Fin N → ℕ;  hm : m ≠ m';  G : Fin k → Fin N → ℝ;  h1 : G ∈ box m;  h2 : G ∈ box m'
  --> p : Fin k × Fin N  ⊢ m p = m' p
  exact val_mono.pairwise_disjoint_on_Ioc_succ.eq (not_disjoint_iff.2 ⟨_, h1 p.1 trivial p.2 trivial, h2 p.1 trivial p.2 trivial⟩)

theorem measurableSet_env (P : Env → Prop) : MeasurableSet {d | P (mc_gauss d)} := by
  obtain ⟨N, hN⟩ := exists_gt 4398046511104
  --> N : ℕ;  hN : 4398046511104 < N
  exact (show Measurable fun d (c : Fin N) => randint d c mc_mass by fun_prop) (.of_discrete
    (s := {v | P fun t i j => mc_find (v ⟨16777216 * (256 * (t % 1024) + i % 256) + j % 16777216, by omega⟩) (mc_size / 2) 0}))

/-- The probability of `P`, given that the tables before `t` are those of `g`. -/
def given (P : Env → Prop) (t : ℕ) (g : Env) : ℝ := prob fun h => P fun u => if u % 1024 < t then g u else h u

theorem law_piecewise (S : List ℕ × ℕ → Prop) [DecidablePred S] :
    MeasurePreserving (fun (d : Draw × Draw) c => if S c then d.1 c else d.2 c) (law.prod law) law := by
  refine (fun hm => ⟨hm, Measure.eq_infinitePi _ fun s t ht => ?_⟩) (measurable_pi_lambda _ fun c => .ite (.const (S c)) (by fun_prop) (by fun_prop))
  --> hm : Measurable fun c c_1 => if S c_1 then c.1 c_1 else c.2 c_1;  s : Finset (List ℕ × ℕ)
  --> t : List ℕ × ℕ → Set ↑unitInterval;  ht : ∀ (i : List ℕ × ℕ), MeasurableSet (t i)
  --> ⊢ (Measure.map (fun d c => if S c then d.1 c else d.2 c) (law.prod law)) ((↑s).pi t) = ∏ i ∈ s, ℙ (t i)
  rw [Measure.map_apply hm (.pi s.countable_toSet fun i _ => ht i), ← Finset.prod_filter_mul_prod_filter_not s S]
  --> ⊢ (law.prod law) ((fun c c_1 => if S c_1 then c.1 c_1 else c.2 c_1) ⁻¹' (↑s).pi t) = (∏ x ∈ s with S x, ℙ (t x)) * ∏ x ∈ s with ¬S x, ℙ (t x)
  simp only [← Measure.infinitePi_pi (fun _ => volume) fun i _ => ht i, ← Measure.prod_prod]
  congr 1; ext; /-> x✝ : Draw × Draw  ⊢ x✝ ∈ … ⁻¹' (↑s).pi t ↔ x✝ ∈ (↑({x ∈ s | S x})).pi t ×ˢ (↑({x ∈ s | ¬S x})).pi t -/ grind

theorem given_le_lintegral {P : Env → Prop} {t : ℕ} {g : Env} {F : (ℕ → ℕ → ℕ) → ENNReal} (ht : t < 1024)
    (h : ∀ g', P g' → (∀ u < t, g' u = g u) → ofReal (given P (t + 1) g') ≤ F (g' t)) :
    ofReal (given P t g) ≤ ∫⁻ d, F (mc_gauss d t) ∂law := by
  classical
  obtain ⟨f, hf⟩ : ∃ f : ℕ → ℕ, ∀ u i j, f (16777216 * (256 * u + i % 256) + j % 16777216) = u :=
    ⟨(· / 16777216 / 256), by simp [Nat.mul_add_div]⟩
  have h1 := law_piecewise (f ·.2 < t + 1)
  --> h1 : MeasurePreserving (fun d c => if f c.2 < t + 1 then d.1 c else d.2 c) (law.prod law) law
  have h0 := measurableSet_env fun h => P fun u => if u % 1024 < t then g u else h u
  --> h0 : MeasurableSet {d | P fun u => if u % 1024 < t then g u else mc_gauss d u}
  rw [given, prob, ofReal_measureReal, ← h1.measure_preimage h0.nullMeasurableSet, Measure.prod_apply (h1.1 h0)]
  --> ⊢ ∫⁻ (x : Draw), law (Prod.mk x ⁻¹' (fun d c => if f c.2 < t + 1 then d.1 c else d.2 c) ⁻¹' {d | P fun u => if u % 1024 < t then g u else mc_gauss d u}) ∂law ≤ …
  refine lintegral_mono fun d => ?_
  --> d : Draw  ⊢ law (Prod.mk d ⁻¹' …) ≤ F (mc_gauss d t)
  let G (h : Env) : Env := fun u => if u % 1024 < t + 1 then if u % 1024 < t then g u else mc_gauss d u else h u
  convert_to law {d' | P (G (mc_gauss d'))} ≤ _
  --> ⊢ … = law {d' | P (G (mc_gauss d'))}
  · refine congrArg _ (funext fun d' => congrArg P ?_)
    --> d' : Draw  ⊢ (fun u => if u % 1024 < t then g u else mc_gauss (… (d, d')) u) = G (mc_gauss d')
    ext u i j
    --> u i j : ℕ  ⊢ (if u % 1024 < t then g u else …) i j = G (mc_gauss d') u i j
    simp only [G]
    --> ⊢ (if u % 1024 < t then g u else mc_gauss (fun c => if f c.2 < t + 1 then d c else d' c) u) i j = (if u % 1024 < t + 1 then if u % 1024 < t then g u else mc_gauss d u else mc_gauss d' u) i j
    split_ifs <;> first | omega | simp only [mc_gauss, randint, uniform, *, ↓reduceIte]
  --> ⊢ law {d' | P (G (mc_gauss d'))} ≤ F (mc_gauss d t)
  obtain h2 | ⟨d', h2⟩ := eq_empty_or_nonempty {d' | P (G (mc_gauss d'))}
  --> h2 : {d' | P (G (mc_gauss d'))} = ∅
  · simp [h2]
  --> d' : Draw;  h2 : d' ∈ {d' | P (G (mc_gauss d'))}
  simpa +contextual [given, prob, G, Nat.mod_eq_of_lt ht] using h _ h2 fun u hu => (if_pos (by omega)).trans (if_pos (by omega))

/-- Independent blocks. Different fragments may use the same parts of the draw. -/
theorem lt_prod_prob {P : ℕ → Env → Prop} {n : ℕ} (h : (1 : ℝ) / 10 ^ 9 < law.real {d | ∀ b < n, P b (mc_gauss (part d b))}) :
    1e-9 < ∏ b ∈ Finset.range n, prob (P b) := by
  simp only [prob, Measure.real, ← ENNReal.toReal_prod]
  --> ⊢ 1e-9 < (∏ i ∈ Finset.range n, law {d | P i (mc_gauss d)}).toReal
  rw [← Finset.prod_congr rfl fun b _ => (law_part b).measure_preimage (measurableSet_env (P b)).nullMeasurableSet,
    ← indep_part.meas_biInter fun b _ => by exact ⟨_, measurableSet_env (P b), rfl⟩]
  --> ⊢ 1e-9 < (law (⋂ i ∈ Finset.range n, (fun x => part x i) ⁻¹' {d | P i (mc_gauss d)})).toReal
  exact lt_of_eq_of_lt (by norm_num) (h.trans_le (measureReal_mono fun d hd => by simpa using hd))

end
end Phi.Mc
end

section -- Mc.Quad
/-! Nonnegative quadratic forms, as plain functions. -/

namespace Phi.Mc
open Matrix Finset

variable {X Y ι : Type} [AddCommGroup X] [Module ℝ X] [AddCommGroup Y] [Module ℝ Y] {s : Finset ι} {N : ℕ} {a b c a' b' c' : ℝ}

/-- `√a ≤ √b + √c`. -/
def Tri (a b c : ℝ) : Prop := ∀ u > 0, ∀ v > 0, a ≤ (u + v) * (b / u + c / v)

theorem Tri.mono (h : Tri a b c) (hb : b ≤ b') (hc : c ≤ c') : Tri a b' c' := fun u hu v hv => by grw [h u hu v hv, hb, hc]

theorem Tri.symm (h : Tri a b c) : Tri a c b := fun u hu v hv => by linear_combination h v hv u hu

theorem Tri.add (h : Tri a b c) (h' : Tri a' b' c') : Tri (a + a') (b + b') (c + c') := fun u hu v hv => by
  --> ⊢ a + a' ≤ (u + v) * ((b + b') / u + (c + c') / v)
  linear_combination h u hu v hv + h' u hu v hv

theorem Tri.sum {a b c : ι → ℝ} (h : ∀ i ∈ s, Tri (a i) (b i) (c i)) : Tri (∑ i ∈ s, a i) (∑ i ∈ s, b i) (∑ i ∈ s, c i) := fun u hu v hv => by
  --> ⊢ ∑ i ∈ s, a i ≤ (u + v) * ((∑ i ∈ s, b i) / u + (∑ i ∈ s, c i) / v)
  rw [sum_div, sum_div, ← sum_add_distrib, Finset.mul_sum]; /-> ⊢ ∑ i ∈ s, a i ≤ ∑ i ∈ s, (u + v) * (b i / u + c i / v) -/ exact sum_le_sum (h · · u hu v hv)

theorem Tri.refl (h : 0 ≤ a) : Tri a a 0 := fun u hu v hv => by
  --> ⊢ a ≤ (u + v) * (a / u + 0 / v)
  rw [zero_div, add_zero, add_mul, mul_div_cancel₀ _ hu.ne']; /-> ⊢ a ≤ a + v * (a / u) -/ exact le_add_of_nonneg_right (by positivity)

def Bd (a b c : ℝ) : Prop := 0 ≤ b ∧ 0 ≤ c ∧ a ≤ b * c

theorem Bd.mono (h : Bd a b c) (h' : a' ≤ a) : Bd a' b c := ⟨h.1, h.2.1, h'.trans h.2.2⟩

theorem Bd.trans (h : Bd a b c) (h' : c ≤ c') : Bd a b c' := ⟨h.1, h.2.1.trans h', h.2.2.trans (mul_le_mul_of_nonneg_left h' h.1)⟩

theorem Bd.swap (h : Bd a b (b' * c)) (hb : 0 ≤ b') (hc : 0 ≤ c) : Bd a b' (b * c) := ⟨hb, mul_nonneg h.1 hc, mul_left_comm b b' c ▸ h.2.2⟩

theorem Bd.le (h : Bd a b c) (h' : b ≤ 1) : a ≤ c := h.2.2.trans (mul_le_of_le_one_left h.2.1 h')

theorem Bd.div (h0 : 0 ≤ a) (h : a ≤ c) (hb : 0 < b) : Bd a b (c / b) :=
  ⟨hb.le, div_nonneg (h0.trans h) hb.le, by rwa [mul_div_cancel₀ _ hb.ne']⟩

structure Quad (q : X → ℝ) : Prop where
  form : ∃ Q : QuadraticForm ℝ X, ⇑Q = q
  pos (x) : 0 ≤ q x

namespace Quad
variable {q r : X → ℝ} {x y : X}

theorem zero : Quad fun _ : X => 0 := ⟨⟨0, rfl⟩, fun _ => le_rfl⟩

theorem add : Quad q → Quad r → Quad fun x => q x + r x
  | ⟨⟨Q, e⟩, h⟩, ⟨⟨R, e'⟩, h'⟩ => ⟨⟨Q + R, e ▸ e' ▸ rfl⟩, fun x => add_nonneg (h x) (h' x)⟩

theorem mul (hc : 0 ≤ c) : Quad q → Quad (c * q ·)
  | ⟨⟨Q, e⟩, h⟩ => ⟨⟨c • Q, e ▸ rfl⟩, fun x => mul_nonneg hc (h x)⟩

theorem sum {q : ι → X → ℝ} (h : ∀ i, Quad (q i)) : Quad (∑ i ∈ s, q i ·) := by
  induction s using cons_induction with
  --> ⊢ Quad fun x => ∑ i ∈ ∅, q i x
  | empty => exact zero
  --> i : ι;  hi : i ∉ s;  ih : Quad fun x => ∑ i ∈ s, q i x  ⊢ Quad fun x => ∑ i ∈ cons i s hi, q i x
  | cons i s hi ih => simpa only [Finset.sum_cons] using (h i).add ih

theorem comp {f : Y → X} : Quad q → (∀ (c : ℝ) x y, f (c • x + y) = c • f x + f y) → Quad fun y => q (f y)
  | ⟨⟨Q, e⟩, h⟩, hf =>
    have : f 0 = 0 := by simpa using hf 1 0 0
    ⟨⟨Q.comp ⟨⟨f, by simpa using hf 1⟩, fun c x => by simpa [this] using hf c x 0⟩, by subst e; rfl⟩, fun _ => h _⟩

theorem vecMul [Fintype ι] {κ} {q : (κ → ℝ) → ℝ} (h : Quad q) (A : Matrix ι κ ℝ) : Quad fun v => q (v ᵥ* A) :=
  h.comp (by simp [add_vecMul, smul_vecMul])

theorem smul_eq (h : Quad q) : q (c • x) = c ^ 2 * q x := by obtain ⟨Q, rfl⟩ := h.1; /-> Q : QuadraticForm ℝ X;  h : Quad ⇑Q  ⊢ Q (c • x) = c ^ 2 * Q x -/ exact sq c ▸ Q.map_smul c x

theorem zero_eq (h : Quad q) : q 0 = 0 := by obtain ⟨Q, rfl⟩ := h.1; /-> Q : QuadraticForm ℝ X;  h : Quad ⇑Q  ⊢ Q 0 = 0 -/ exact Q.map_zero

theorem neg_eq (h : Quad q) : q (-x) = q x := by obtain ⟨Q, rfl⟩ := h.1; /-> Q : QuadraticForm ℝ X;  h : Quad ⇑Q  ⊢ Q (-x) = Q x -/ exact Q.map_neg x

theorem bilin (h : Quad q) : ∃ B : LinearMap.BilinForm ℝ X, (∀ x y, B x y = B y x) ∧ (fun x => B x x) = q := by
  obtain ⟨Q, rfl⟩ := h.1; /-> Q : QuadraticForm ℝ X;  h : Quad ⇑Q  ⊢ ∃ B, (∀ (x y : X), (B x) y = (B y) x) ∧ (fun x => (B x) x) = ⇑Q -/ exact ⟨Q.associated, (Q.associated_isSymm ℝ).eq, funext (Q.associated_eq_self_apply ℝ)⟩

theorem bd_add' (h : Quad q) (ha : 0 ≤ a) : Bd (q x + a) b c → Bd (q y) b' c' → Bd (q (x + y) + a) (b + b') (c + c')
  | ⟨hb, hc, h1⟩, ⟨hb', hc', h2⟩ => by
    --> ⊢ Bd (q (x + y) + a) (b + b') (c + c')
    obtain ⟨B, hB, rfl⟩ := h.bilin
    --> B : LinearMap.BilinForm ℝ X;  hB : ∀ (x y : X), (B x) y = (B y) x;  h : Quad fun x => (B x) x
    --> h1 : (fun x => (B x) x) x + a ≤ b * c;  h2 : (fun x => (B x) x) y ≤ b' * c'
    --> ⊢ Bd ((fun x => (B x) x) (x + y) + a) (b + b') (c + c')
    have := two_mul_le_add_of_sq_le_mul (r := B x y) (mul_nonneg hb hc') (mul_nonneg hb' hc) (by
      --> ⊢ (B x) y ^ 2 ≤ b * c' * (b' * c)
      linear_combination B.apply_mul_apply_le_of_forall_zero_le h.2 x y + B x y * hB x y +
        mul_le_mul (le_of_add_le_of_nonneg_left h1 ha) h2 (h.2 y) (mul_nonneg hb hc))
    --> this : 2 * (B x) y ≤ b * c' + b' * c
    exact ⟨add_nonneg hb hb', add_nonneg hc hc', by simp only [map_add, LinearMap.add_apply]; /-> ⊢ (B x) x + (B y) x + ((B x) y + (B y) y) + a ≤ (b + b') * (c + c') -/ linear_combination this + h1 + h2 + hB y x⟩

theorem bd_add (h : Quad q) : Bd (q x) b c → Bd (q y) b' c' → Bd (q (x + y)) (b + b') (c + c') := by
  simpa only [add_zero] using h.bd_add' le_rfl

theorem bd_sum (h : Quad q) {x : ι → X} {b c : ι → ℝ} (h' : ∀ i ∈ s, Bd (q (x i)) (b i) (c i)) :
    Bd (q (∑ i ∈ s, x i)) (∑ i ∈ s, b i) (∑ i ∈ s, c i) := by
  induction s using cons_induction with
  --> h' : ∀ i ∈ ∅, Bd (q (x i)) (b i) (c i)  ⊢ Bd (q (∑ i ∈ ∅, x i)) (∑ i ∈ ∅, b i) (∑ i ∈ ∅, c i)
  | empty => simp [Bd, h.zero_eq]
  --> i : ι;  hi : i ∉ s
  --> ih : (∀ i ∈ s, Bd (q (x i)) (b i) (c i)) → Bd (q (∑ i ∈ s, x i)) (∑ i ∈ s, b i) (∑ i ∈ s, c i)
  --> h' : ∀ i_1 ∈ cons i s hi, Bd (q (x i_1)) (b i_1) (c i_1)
  --> ⊢ Bd (q (∑ i ∈ cons i s hi, x i)) (∑ i ∈ cons i s hi, b i) (∑ i ∈ cons i s hi, c i)
  | cons i s hi ih => rw [forall_mem_cons] at h'; /-> h' : Bd (q (x i)) (b i) (c i) ∧ ∀ x_1 ∈ s, Bd (q (x x_1)) (b x_1) (c x_1) -/ simpa only [Finset.sum_cons] using h.bd_add h'.1 (ih h'.2)

theorem bd_smul (h : Quad q) (h' : Bd (q x) b c) : Bd (q (a • x)) (a ^ 2 * b) c :=
  ⟨mul_nonneg (sq_nonneg a) h'.1, h'.2.1, by grw [h.smul_eq, h'.2.2, mul_assoc]⟩

theorem tri (h : Quad q) (x y) : Tri (q x) (q y) (q (x - y)) := fun _ hu _ hv => by
  --> ⊢ q x ≤ (x✝¹ + x✝) * (q y / x✝¹ + q (x - y) / x✝)
  simpa using (h.bd_add (.div (h.2 y) le_rfl hu) (.div (h.2 (x - y)) le_rfl hv)).2.2

end Quad

/-- `q` is a nonnegative quadratic form of mean `M` in the first `N` entries of a Gaussian row. -/
def Mean (N : ℕ) (q : (ℕ → ℕ) → ℝ) (M : ℝ) : Prop :=
  ∃ Q : (Fin N → ℝ) → ℝ, Quad Q ∧ ∑ i, Q (Pi.single i 1) = M ∧ ∀ G, q G = Q fun i => val (G i)

namespace Mean
variable {q r : (ℕ → ℕ) → ℝ}

theorem add : Mean N q a → Mean N r b → Mean N (fun G => q G + r G) (a + b)
  | ⟨_, h, e, f⟩, ⟨_, h', e', f'⟩ => ⟨_, h.add h', by rw [sum_add_distrib, e, e'], fun G => congr($(f G) + $(f' G))⟩

theorem sum {q : ι → (ℕ → ℕ) → ℝ} {a : ι → ℝ} (h : ∀ i ∈ s, Mean N (q i) (a i)) : Mean N (∑ i ∈ s, q i ·) (∑ i ∈ s, a i) := by
  induction s using cons_induction with
  --> h : ∀ i ∈ ∅, Mean N (q i) (a i)  ⊢ Mean N (fun x => ∑ i ∈ ∅, q i x) (∑ i ∈ ∅, a i)
  | empty => exact ⟨_, .zero, sum_const_zero, fun _ => rfl⟩
  --> i : ι;  hi : i ∉ s
  --> ih : (∀ i ∈ s, Mean N (q i) (a i)) → Mean N (fun x => ∑ i ∈ s, q i x) (∑ i ∈ s, a i)
  --> h : ∀ i_1 ∈ cons i s hi, Mean N (q i_1) (a i_1)
  --> ⊢ Mean N (fun x => ∑ i ∈ cons i s hi, q i x) (∑ i ∈ cons i s hi, a i)
  | cons i s hi ih => rw [forall_mem_cons] at h; /-> h : Mean N (q i) (a i) ∧ ∀ x ∈ s, Mean N (q x) (a x) -/ simpa only [Finset.sum_cons] using h.1.add (ih h.2)

theorem pos : Mean N q a → 0 ≤ a ∧ ∀ G, 0 ≤ q G
  | ⟨_, h, e, f⟩ => ⟨e ▸ sum_nonneg fun _ _ => h.2 _, fun G => f G ▸ h.2 _⟩

theorem matrix (h : Mean N q a) : ∃ A : Matrix (Fin N) (Fin N) ℝ, A.PosSemidef ∧ trace A = a ∧
    ∀ G, q G = (fun i : Fin N => val (G i)) ⬝ᵥ A *ᵥ fun i => val (G i) := by
  obtain ⟨Q, h, rfl, e⟩ := h
  --> Q : (Fin N → ℝ) → ℝ;  h : Quad Q;  e : ∀ (G : ℕ → ℕ), q G = Q fun i => val (G ↑i)
  --> ⊢ ∃ A, A.PosSemidef ∧ A.trace = ∑ i, Q (Pi.single i 1) ∧ …
  obtain ⟨B, hB, rfl⟩ := h.bilin
  --> B : LinearMap.BilinForm ℝ (Fin N → ℝ);  hB : ∀ (x y : Fin N → ℝ), (B x) y = (B y) x
  --> h : Quad fun x => (B x) x;  e : ∀ (G : ℕ → ℕ), q G = (fun x => (B x) x) fun i => val (G ↑i)
  --> ⊢ ∃ A, A.PosSemidef ∧ A.trace = ∑ i, (fun x => (B x) x) (Pi.single i 1) ∧ …
  obtain ⟨A, rfl⟩ := toBilin'.surjective B
  --> A : Matrix (Fin N) (Fin N) ℝ;  hB : ∀ (x y : Fin N → ℝ), ((toBilin' A) x) y = ((toBilin' A) y) x
  --> h : Quad fun x => ((toBilin' A) x) x
  --> e : ∀ (G : ℕ → ℕ), q G = (fun x => ((toBilin' A) x) x) fun i => val (G ↑i)
  --> ⊢ ∃ A_1, A_1.PosSemidef ∧ A_1.trace = ∑ i, (fun x => ((toBilin' A) x) x) (Pi.single i 1) ∧ ∀ (G : ℕ → ℕ), q G = (fun i => val (G ↑i)) ⬝ᵥ A_1 *ᵥ fun i => val (G ↑i)
  exact ⟨A, .of_dotProduct_mulVec_nonneg (ext fun i j => by simpa using hB (Pi.single j 1) (Pi.single i 1))
    (by simpa [toBilin'_apply'] using h.2), by simp [trace], by simpa [toBilin'_apply'] using e⟩

end Mean

theorem Quad.mean {q : X → ℝ} (h : Quad q) {e : ι → ℕ} (he : Set.InjOn e s) (hN : ∀ i ∈ s, e i < N) (v : ι → X) :
    Mean N (fun G => q (∑ i ∈ s, val (G (e i)) • v i)) (∑ i ∈ s, q (v i)) := by
  classical
  let f (i : s) : Fin N := ⟨e i, hN i i.2⟩
  have hf : f.Injective := fun _ _ h => he.injective (Fin.mk.inj h)
  refine ⟨fun x => q (∑ i, x (f i) • v i), h.comp (by simp [add_smul, mul_smul, Finset.smul_sum, sum_add_distrib]), ?_,
    fun G => congrArg q (sum_coe_sort ..).symm⟩
  --> ⊢ ∑ i, (fun x => q (∑ i, x (f i) • v ↑i)) (Pi.single i 1) = ∑ i ∈ s, q (v i)
  rw [← sum_coe_sort s]
  --> ⊢ ∑ i, (fun x => q (∑ i, x (f i) • v ↑i)) (Pi.single i 1) = ∑ i, q (v ↑i)
  exact (Fintype.sum_of_injective f hf _ _ (fun c hc => by simp [show ∀ i, f i ≠ c from not_exists.1 hc, h.zero_eq])
    fun i => by simp [Pi.single_apply, hf.eq_iff]).symm

theorem Quad.mean₂ {q : X → ℝ} (h : Quad q) {K n} (k : ℕ → ℕ) (hk : ∀ a, k a ≤ K) (hN : K * n ≤ N) (v : ℕ → ℕ → X) :
    Mean N (fun G => q (∑ a ∈ range n, ∑ j ∈ range (k a), val (G (K * a + j)) • v a j)) (∑ a ∈ range n, ∑ j ∈ range (k a), q (v a j)) := by
  have h1 {a b j} (h : a < b) (hj : j < k a) : K * a + j < K * b := (Nat.add_lt_add_left (hj.trans_le (hk a)) _).trans_le (Nat.mul_le_mul_left K h)
  simp only [sum_sigma']
  --> ⊢ Mean N (fun G => q (∑ x ∈ (range n).sigma fun a => range (k a), val (G (K * x.fst + x.snd)) • v x.fst x.snd)) (∑ x ∈ (range n).sigma fun a => range (k a), q (v x.fst x.snd))
  refine h.mean (fun ⟨a, j⟩ h ⟨b, l⟩ h' e => ?_) (fun x h => ?_) _ <;> simp only [mem_coe, mem_sigma, mem_range] at *
  --> x : (_ : ℕ) × ℕ;  h : x.fst < n ∧ x.snd < k x.fst  ⊢ K * x.fst + x.snd < N
  · exact (h1 h.1 h.2).trans_le hN
  --> x✝¹ x✝ : (_ : ℕ) × ℕ;  a j b l : ℕ;  e : K * a + j = K * b + l;  h : a < n ∧ j < k a
  --> h' : b < n ∧ l < k b  ⊢ ⟨a, j⟩ = ⟨b, l⟩
  obtain h2 | rfl | h2 := lt_trichotomy a b
  --> h2 : a < b
  exacts [absurd (h1 h2 h.2) (by omega), by simpa using e, absurd (h1 h2 h'.2) (by omega)]

/-- A positive linear functional. -/
structure Lin [Fintype ι] (φ : Matrix ι ι ℝ → ℝ) : Prop where
  lin : IsLinearMap ℝ φ
  pos {H} : H.PosSemidef → 0 ≤ φ H

namespace Lin
variable [Fintype ι] {φ ψ : Matrix ι ι ℝ → ℝ}

theorem zero : Lin fun _ : Matrix ι ι ℝ => 0 := ⟨LinearMap.isLinear 0, fun _ => le_rfl⟩

theorem add (h : Lin φ) (h' : Lin ψ) : Lin fun H => φ H + ψ H := ⟨(h.1.mk' + h'.1.mk').isLinear, fun e => add_nonneg (h.2 e) (h'.2 e)⟩

theorem mul (hc : 0 ≤ c) (h : Lin φ) : Lin (c * φ ·) := ⟨(c • h.1.mk').isLinear, fun e => mul_nonneg hc (h.2 e)⟩

theorem div (hc : 0 < c) (h : Lin φ) : Lin (φ · / c) := by simpa only [div_eq_inv_mul] using h.mul (inv_pos.2 hc).le

theorem sum {κ} {s : Finset κ} {φ : κ → Matrix ι ι ℝ → ℝ} (h : ∀ i ∈ s, Lin (φ i)) : Lin (∑ i ∈ s, φ i ·) := by
  induction s using cons_induction with
  --> h : ∀ i ∈ ∅, Lin (φ i)  ⊢ Lin fun x => ∑ i ∈ ∅, φ i x
  | empty => exact zero
  --> i : κ;  hi : i ∉ s;  ih : (∀ i ∈ s, Lin (φ i)) → Lin fun x => ∑ i ∈ s, φ i x
  --> h : ∀ i_1 ∈ cons i s hi, Lin (φ i_1)  ⊢ Lin fun x => ∑ i ∈ cons i s hi, φ i x
  | cons i s hi ih => rw [forall_mem_cons] at h; /-> h : Lin (φ i) ∧ ∀ x ∈ s, Lin (φ x) -/ simpa only [Finset.sum_cons] using h.1.add (ih h.2)

theorem mean [DecidableEq ι] (h : Lin φ) {e : ι → ℕ} (he : e.Injective) (hN : ∀ i, e i < N) :
    Mean N (fun G => φ (vecMulVec (fun i => val (G (e i))) fun i => val (G (e i)))) (φ 1) := by
  have : Quad fun v => φ (vecMulVec v v) :=
    ⟨⟨LinearMap.BilinMap.toQuadraticMap ((vecMulVecBilin ℝ ℝ).compr₂ h.1.mk'), rfl⟩, fun v => h.2 (posSemidef_vecMulVec_self_star v)⟩
  convert this.mean (s := univ) he.injOn (fun i _ => hN i) (Pi.single · 1) using 1
  --> ⊢ … = fun G => φ (vecMulVec (∑ i, val (G (e i)) • Pi.single i 1) (∑ i, val (G (e i)) • Pi.single i 1))
  · simp only [← pi_eq_sum_univ']
  --> ⊢ φ 1 = ∑ i, φ (vecMulVec (Pi.single i 1) (Pi.single i 1))
  simp only [← single_eq_single_vecMulVec_single, ← sum_single_one]
  --> ⊢ φ (∑ i, single i i 1) = ∑ x, φ (single x x 1)
  exact map_sum h.1.mk' ..

end Lin

end Phi.Mc
end

section -- St.Defs
/-! Finite-dimensional data of a cMPS on the infinite line. See docs/CERT.md. -/

/-- Continuum data, such as `(Q, R)`. -/
abbrev Phi.Mpo.Ten (l r : Type) := Matrix l r ℝ × Matrix l r ℝ

namespace Phi.St
open Matrix Mpo
open scoped Kronecker MatrixOrder
noncomputable section

variable {D M N : Type}

def adj (A : Ten M D) : Ten D M := (A.1ᵀ, A.2ᵀ)

/-- Pending states `e` (index `M`), which turn into plain states `u` (index `D`). -/
def hat (B : Ten M M) (E : Ten M D) (A : Ten D D) : Ten (M ⊕ D) (M ⊕ D) :=
  (fromBlocks B.1 E.1 0 A.1, fromBlocks B.2 E.2 0 A.2)

def hatStart (S : Ten D M) (G : Ten D D) : Ten D (M ⊕ D) := (fromCols S.1 G.1, fromCols S.2 G.2)

variable [Fintype D] [Fintype M] [Fintype N]

def lind (B : Ten M M) (A : Ten D D) : Module.End ℝ (Matrix M D ℝ) where
  toFun X := B.1 * X + X * A.1ᵀ + B.2 * X * A.2ᵀ
  map_add' X Y := by simp only [Matrix.mul_add, Matrix.add_mul]; /-> ⊢ B.1 * X + B.1 * Y + (X * A.1ᵀ + Y * A.1ᵀ) + (B.2 * X * A.2ᵀ + B.2 * Y * A.2ᵀ) = B.1 * X + X * A.1ᵀ + B.2 * X * A.2ᵀ + (B.1 * Y + Y * A.1ᵀ + B.2 * Y * A.2ᵀ) -/ abel
  map_smul' c X := by simp

theorem lind_apply (B : Ten M M) (A : Ten D D) (X : Matrix M D ℝ) : lind B A X = B.1 * X + X * A.1ᵀ + B.2 * X * A.2ᵀ := rfl

/-- The inner product of `ψ_L F e` and `ψ_L G e`, if `ψ_L` and `e` have Gram matrices `l` and `Γ`. -/
def ip (l : Matrix D D ℝ) (Γ : Matrix N N ℝ) (F G : Matrix D N ℝ) : ℝ := trace (Fᵀ * l * G * Γ)

def gauged (A : Ten D D) (T : Ten N N) (S : Ten D N) (X : Matrix D N ℝ) : Ten D N :=
  (S.1 + X * T.1 - A.1 * X, S.2 + X * T.2 - A.2 * X)

structure Stationary (A : Ten D D) (l r : Matrix D D ℝ) : Prop where
  l_pos : l.PosDef
  r_pos : r.PosDef
  left : lind (adj A) (adj A) l = 0
  right : lind A A r = 0
  norm : trace (l * r) = 1

/-- A right supersolution with tilt `1 + μ` on each particle. The left ones are those of `adj A`. -/
structure IsSuper (A : Ten D D) (μ c : ℝ) (X : Matrix D D ℝ) : Prop where
  pos : X.PosDef
  le : lind A A X + μ • (A.2 * X * A.2ᵀ) ≤ c • X

structure IsGram (T : Ten (M ⊕ D) (M ⊕ D)) (r : Matrix D D ℝ) (Γ : Matrix (M ⊕ D) (M ⊕ D) ℝ) : Prop where
  pos : Γ.PosSemidef
  stat : lind T T Γ = 0
  done : Γ.toBlocks₂₂ = r

/-- The kernel `c0 δ(t) + ∑ c i * exp (-lam i * |t|)`. -/
structure Kern where
  n : ℕ
  c0 : ℝ
  (lam c : Fin n → ℝ)
  c0_pos : 0 < c0
  lam_ge : ∀ i, 1 / 2 ≤ lam i
  c_pos : ∀ i, 0 < c i

def Kern.symb (k : Kern) (u : ℝ) : ℝ := k.c0 + ∑ i, 2 * k.lam i * k.c i / (k.lam i ^ 2 + u)

/-- Expand the position of the first particle of `Z e` in the orthonormal functions `exp (t P) c`. The expanded part has
`k`-form at most `q`, and the rest has norm at most `ρ`. The functions are `θ`-small beyond `b`. -/
def Marked (l : Matrix D D ℝ) (T : Ten N N) (Γ : Matrix N N ℝ) (Z : Matrix D N ℝ) (k : Kern) (b θ q ρ : ℝ) : Prop :=
  ∃ (m : ℕ) (P : Matrix (Fin m) (Fin m) ℝ) (c : Fin m → ℝ) (y : Fin m → Matrix D N ℝ) (ζ : Fin k.n → Fin m → Matrix D N ℝ),
    P + Pᵀ + vecMulVec c c = 0 ∧
    (∃ (X : Matrix (Fin m) (Fin m) ℝ) (κ : ℝ), 0 < κ ∧ 1 ≤ X ∧ X ≤ (θ * Real.exp (κ * b)) ^ 2 • 1 ∧ P * X + X * Pᵀ + (2 * κ) • X ≤ 0) ∧
    (∀ a, ∑ a', P a a' • y a' + y a * T.1 + c a • Z = 0) ∧
    (∀ i a, k.lam i • ζ i a - ∑ a', P a a' • ζ i a' - ζ i a * T.1 = y a * T.2) ∧
    ∑ a, ip l Γ (k.c0 • (y a * T.2) + ∑ i, (2 * k.c i) • ζ i a) (y a * T.2) ≤ q ∧
    ip l Γ (Z - ∑ a, c a • y a) (Z - ∑ a, c a • y a) ≤ ρ ^ 2

variable [DecidableEq D] [DecidableEq M]

/-- What the left gauge condition fails by. -/
def gaugeRes (A : Ten D D) (l : Matrix D D ℝ) (Z : Ten D N) : Matrix D N ℝ := Z.1 + l⁻¹ * A.2ᵀ * l * Z.2

/-- The matrix of `lind B A`. -/
def gen (B : Ten M M) (A : Ten D D) : Matrix (M × D) (M × D) ℝ := B.1 ⊗ₖ 1 + 1 ⊗ₖ A.1 + B.2 ⊗ₖ A.2

def transfer (B : Ten M M) (A : Ten D D) (t : ℝ) : Matrix (M × D) (M × D) ℝ := NormedSpace.exp (t • gen B A)

/-- `exp (t • lind B A)` -/
def flow (B : Ten M M) (A : Ten D D) (t : ℝ) : Module.End ℝ (Matrix M D ℝ) where
  toFun X := of fun i j => ∑ p, transfer B A t (i, j) p * X p.1 p.2
  map_add' X Y := by ext; /-> i✝ : M;  j✝ : D  ⊢ of (fun i j => ∑ p, transfer B A t (i, j) p * (X + Y) p.1 p.2) i✝ j✝ = ((of fun i j => ∑ p, transfer B A t (i, j) p * X p.1 p.2) + of fun i j => ∑ p, transfer B A t (i, j) p * Y p.1 p.2) i✝ j✝ -/ simp [mul_add, Finset.sum_add_distrib]
  map_smul' c X := by ext; /-> i✝ : M;  j✝ : D  ⊢ of (fun i j => ∑ p, transfer B A t (i, j) p * (c • X) p.1 p.2) i✝ j✝ = ((RingHom.id ℝ) c • of fun i j => ∑ p, transfer B A t (i, j) p * X p.1 p.2) i✝ j✝ -/ simp [Finset.mul_sum, mul_left_comm]

/-- `‖Tr C M(b)‖² = (1 ± η) ‖ψ_L C u‖²` -/
def Mixing (A : Ten D D) (l r : Matrix D D ℝ) (b η : ℝ) : Prop :=
  ∀ C : Matrix D D ℝ, |trace (C ⊗ₖ C * transfer A A b) - ip l r C C| ≤ η * ip l r C C

/-! ### The concrete index set -/

/-- Parity and position in the block. The vacuum is `(0, 0)`. -/
abbrev Idx (d : ℕ) := Fin 2 × Fin d

/-- The matrix of parity `c` whose block with rows of parity `p` is `f p`. -/
def bm (d c : ℕ) (f : ℕ → ℕ → ℕ → ℝ) : Matrix (Idx d) (Idx d) ℝ :=
  of fun x y => if (y.1 : ℕ) = (x.1 + c) % 2 then f x.1 x.2 y.2 else 0

def mate (i : ℕ) : ℕ := i + 1 - 2 * (i % 2)

/-- 2 × 2 blocks, with diagonal `a` and off-diagonal `b`. -/
def pairs (a b : ℕ → ℕ → ℝ) (p i j : ℕ) : ℝ := (if j = i then a p i else 0) + if j = mate i then b p i else 0

end
end Phi.St
end

section -- St.Order
/-! The PSD order on real matrices, and the weighted inner product `ip`. -/

namespace Phi.St
open Matrix Filter Topology
open scoped Kronecker MatrixOrder

variable {D M N : Type} [Fintype D] [Fintype M] [Fintype N] {l l' : Matrix D D ℝ} {Γ Γ' : Matrix N N ℝ} {a b : ℝ}

open Lean.Parser.Tactic in
/-- Expands products and transposes of rectangular matrices, and cancels `Invertible` factors. -/
scoped macro "mat_simp" "[" ts:simpLemma,* "]" loc:(location)? : tactic =>
  `(tactic| simp only [Matrix.mul_add, Matrix.add_mul, Matrix.mul_sub, Matrix.sub_mul, Matrix.mul_smul, Matrix.smul_mul,
    Matrix.mul_neg, Matrix.neg_mul, Matrix.mul_assoc, Matrix.mul_one, Matrix.one_mul, Matrix.mul_zero, Matrix.zero_mul,
    transpose_add, transpose_sub, transpose_mul, transpose_smul, transpose_neg, transpose_one, transpose_zero,
    transpose_transpose, transpose_nonsing_inv, mul_inv_of_invertible, inv_mul_of_invertible,
    mul_inv_cancel_left_of_invertible, inv_mul_cancel_left_of_invertible, $ts,*] $[$loc]?)

theorem psd_symm (h : l.PosSemidef) : lᵀ = l := h.1

theorem le_iff_quad (h : lᵀ = l) (h' : l'ᵀ = l') : l ≤ l' ↔ ∀ v, v ⬝ᵥ l *ᵥ v ≤ v ⬝ᵥ l' *ᵥ v := by
  simp [le_iff, posSemidef_iff_dotProduct_mulVec, IsHermitian, h, h', sub_mulVec]

theorem quad_mono (h : l ≤ l') (v : D → ℝ) : v ⬝ᵥ l *ᵥ v ≤ v ⬝ᵥ l' *ᵥ v := by
  simpa [sub_mulVec] using (le_iff.1 h).dotProduct_mulVec_nonneg v

theorem psd_conj (h : l.PosSemidef) (F : Matrix M D ℝ) : (F * l * Fᵀ).PosSemidef := h.mul_mul_conjTranspose_same F

theorem conj_mono (h : l ≤ l') (F : Matrix M D ℝ) : F * l * Fᵀ ≤ F * l' * Fᵀ := by
  simpa only [le_iff, Matrix.mul_sub, Matrix.sub_mul] using psd_conj h F

theorem smul_mono (h : l ≤ l') (ha : 0 ≤ a) : a • l ≤ a • l' := by
  simpa only [le_iff, smul_sub] using PosSemidef.smul h ha

theorem smul_psd_mono (h : l.PosSemidef) (hab : a ≤ b) : a • l ≤ b • l := by
  simpa only [le_iff, sub_smul] using h.smul (sub_nonneg.2 hab)

theorem psd_of_le (h : l.PosSemidef) (h' : l ≤ l') : l'.PosSemidef := (h.nonneg.trans h').posSemidef

theorem posDef_of_le (h : l.PosDef) (h' : l ≤ l') : l'.PosDef := by simpa using h.add_posSemidef h'

/-- Use with `by module`, like `linear_combination`. -/
theorem le_of_sub_eq {X Y : Matrix D D ℝ} (h : l ≤ l') (e : Y - X = l' - l) : X ≤ Y := by rwa [le_iff, e]

theorem exists_sqrt (h : l.PosSemidef) : ∃ g : Matrix D D ℝ, gᵀ = g ∧ g * g = l := by
  classical exact ⟨CFC.sqrt l, psd_symm (CFC.sqrt_nonneg l).posSemidef, CFC.sqrt_mul_sqrt_self l h.nonneg⟩

theorem inv_anti [DecidableEq D] (h : l.PosDef) (h' : l ≤ l') : l'⁻¹ ≤ l⁻¹ := by
  have h1 := posDef_of_le h h'
  --> h1 : l'.PosDef
  have := h.isUnit.invertible
  --> this : Invertible l
  have := h1.isUnit.invertible
  --> this : Invertible l'
  refine le_of_sub_eq (add_le_add (psd_conj h.posSemidef (l⁻¹ - l'⁻¹)).nonneg (conj_mono h' l'⁻¹)) ?_
  --> ⊢ l⁻¹ - l'⁻¹ = (l⁻¹ - l'⁻¹) * l * (l⁻¹ - l'⁻¹)ᵀ + l'⁻¹ * l' * l'⁻¹ᵀ - (0 + l'⁻¹ * l * l'⁻¹ᵀ)
  mat_simp [psd_symm h.posSemidef, psd_symm h1.posSemidef]
  --> ⊢ l⁻¹ - l'⁻¹ = l⁻¹ - l'⁻¹ - (l'⁻¹ - l'⁻¹ * (l * l'⁻¹)) + l'⁻¹ - (0 + l'⁻¹ * (l * l'⁻¹))
  abel

theorem trace_mul_nonneg (h : l.PosSemidef) (h' : l'.PosSemidef) : 0 ≤ trace (l * l') := by
  obtain ⟨g, hg, rfl⟩ := exists_sqrt h
  --> g : Matrix D D ℝ;  hg : gᵀ = g;  h : (g * g).PosSemidef  ⊢ 0 ≤ (g * g * l').trace
  simpa only [hg, trace_mul_cycle g l'] using (psd_conj h' g).trace_nonneg

theorem trace_mul_mono {r : Matrix D D ℝ} (h : r.PosSemidef) (h' : l ≤ l') : trace (r * l) ≤ trace (r * l') := by
  simpa [mul_sub] using trace_mul_nonneg h h'

theorem isClosed_psd : IsClosed {l : Matrix D D ℝ | l.PosSemidef} := by
  simp only [posSemidef_iff_dotProduct_mulVec, Set.setOf_and, Set.setOf_forall]
  --> ⊢ IsClosed ({a | a.IsHermitian} ∩ ⋂ i, {x | 0 ≤ star i ⬝ᵥ x *ᵥ i})
  exact (isClosed_eq (by fun_prop) continuous_id).inter (isClosed_iInter fun _ => isClosed_le (by fun_prop) (by fun_prop))

theorem cross_le (h : l.PosSemidef) (ha : 0 < a) (F G : Matrix M D ℝ) :
    F * l * Gᵀ + G * l * Fᵀ ≤ a • (F * l * Fᵀ) + a⁻¹ • (G * l * Gᵀ) := by
  refine le_of_sub_eq ((psd_conj h (a • F - G)).smul (inv_pos.2 ha).le).nonneg ?_
  --> ⊢ a • (F * l * Fᵀ) + a⁻¹ • (G * l * Gᵀ) - (F * l * Gᵀ + G * l * Fᵀ) = a⁻¹ • ((a • F - G) * l * (a • F - G)ᵀ) - 0
  mat_simp []
  --> ⊢ a • (F * (l * Fᵀ)) + a⁻¹ • (G * (l * Gᵀ)) - (F * (l * Gᵀ) + G * (l * Fᵀ)) = a⁻¹ • (a • (a • (F * (l * Fᵀ)) - G * (l * Fᵀ)) - (a • (F * (l * Gᵀ)) - G * (l * Gᵀ))) - 0
  match_scalars <;> field

theorem kron_mono (hl : l.PosSemidef) (hΓ : Γ.PosSemidef) (h : l ≤ l') (h' : Γ ≤ Γ') : l ⊗ₖ Γ ≤ l' ⊗ₖ Γ' := by
  refine le_of_sub_eq ((hl.kronecker h').add (PosSemidef.kronecker h (psd_of_le hΓ h'))).nonneg ?_
  --> ⊢ … - kroneckerMap (fun x1 x2 => x1 * x2) l Γ = kroneckerMap (fun x1 x2 => x1 * x2) l (Γ' - Γ) + kroneckerMap (fun x1 x2 => x1 * x2) (l' - l) Γ' - 0
  ext
  --> i✝ j✝ : D × N  ⊢ (… - …) i✝ j✝ = (… - 0) i✝ j✝
  simp
  --> ⊢ l' i✝.1 j✝.1 * Γ' i✝.2 j✝.2 - l i✝.1 j✝.1 * Γ i✝.2 j✝.2 = l i✝.1 j✝.1 * (Γ' i✝.2 j✝.2 - Γ i✝.2 j✝.2) + (l' i✝.1 j✝.1 - l i✝.1 j✝.1) * Γ' i✝.2 j✝.2
  ring

/-- `X` is symmetric and `|X| ≤ ε l`. -/
def Within (ε : ℝ) (l X : Matrix D D ℝ) : Prop := X ≤ ε • l ∧ -X ≤ ε • l

namespace Within
variable {X Y : Matrix D D ℝ}

theorem symm (h : Within a l X) : Xᵀ = X := by
  have h1 := psd_symm h.1
  --> h1 : (a • l - X)ᵀ = a • l - X
  have h2 := psd_symm h.2
  --> h2 : (a • l - -X)ᵀ = a • l - -X
  mat_simp [] at h1 h2
  --> h1 : a • lᵀ - Xᵀ = a • l - X;  h2 : a • lᵀ - -Xᵀ = a • l - -X
  linear_combination (norm := module) (1 / 2 : ℝ) • (h2 - h1)

theorem self (h : l.PosSemidef) : Within 1 l l := by simpa [Within] using neg_le_self h.nonneg

theorem neg (h : Within a l X) : Within a l (-X) := ⟨h.2, by simpa using h.1⟩

theorem add (h : Within a l X) (h' : Within b l Y) : Within (a + b) l (X + Y) := by
  rw [Within, add_smul, neg_add]
  --> ⊢ X + Y ≤ a • l + b • l ∧ -X + -Y ≤ a • l + b • l
  exact ⟨add_le_add h.1 h'.1, add_le_add h.2 h'.2⟩

theorem smul (h : Within a l X) (b : ℝ) : Within (|b| * a) l (b • X) := by
  have h1 := smul_mono h.1 (abs_nonneg b)
  --> h1 : |b| • X ≤ |b| • a • l
  have h2 := smul_mono h.2 (abs_nonneg b)
  --> h2 : |b| • -X ≤ |b| • a • l
  rcases abs_choice b with e | e <;> simp_all only [Within, mul_smul, neg_smul, smul_neg, neg_neg, and_self]

theorem trans (h : Within a l X) (h' : a • l ≤ b • l') : Within b l' X := ⟨h.1.trans h', h.2.trans h'⟩

theorem mono (h : Within a l X) (hl : l.PosSemidef) (h' : a ≤ b) : Within b l X := h.trans (smul_psd_mono hl h')

theorem conj (h : Within a l X) (F : Matrix M D ℝ) : Within a (F * l * Fᵀ) (F * X * Fᵀ) :=
  ⟨by simpa using conj_mono h.1 F, by simpa using conj_mono h.2 F⟩

theorem abs_trace_le (h : Within a l X) (hY : Y.PosSemidef) : |trace (Y * X)| ≤ a * trace (Y * l) :=
  abs_le'.2 ⟨by simpa using trace_mul_mono hY h.1, by simpa using trace_mul_mono hY h.2⟩

theorem sub_iff : Within a l (X - l) ↔ (1 - a) • l ≤ X ∧ X ≤ (1 + a) • l := by
  constructor <;> exact fun h => ⟨le_of_sub_eq h.2 (by module), le_of_sub_eq h.1 (by module)⟩

end Within

/-- `simp only [← ipB_apply, map_add, map_smul, map_sum, LinearMap.add_apply, ..]` expands `ip`. -/
def ipB (l : Matrix D D ℝ) (Γ : Matrix N N ℝ) : LinearMap.BilinForm ℝ (Matrix D N ℝ) :=
  .mk₂ ℝ (ip l Γ) (by simp [ip, Matrix.add_mul]) (by simp [ip]) (by simp [ip, Matrix.add_mul, Matrix.mul_add]) (by simp [ip])

theorem ipB_apply (F G : Matrix D N ℝ) : ipB l Γ F G = ip l Γ F G := rfl

theorem ip_smul_smul (F G : Matrix D N ℝ) : ip (a • l) (b • Γ) F G = a * b * ip l Γ F G := by
  simp [ip]; /-> ⊢ b * (a * (Fᵀ * l * G * Γ).trace) = a * b * (Fᵀ * l * G * Γ).trace -/ ring

section
variable (F G H : Matrix D N ℝ)

theorem ip_add_left : ip l Γ (F + G) H = ip l Γ F H + ip l Γ G H := (ipB l Γ).add_left F G H

theorem ip_add_right : ip l Γ F (G + H) = ip l Γ F G + ip l Γ F H := (ipB l Γ).add_right F G H

theorem ip_sub_left : ip l Γ (F - G) H = ip l Γ F H - ip l Γ G H := (ipB l Γ).sub_left F G H

theorem ip_sub_right : ip l Γ F (G - H) = ip l Γ F G - ip l Γ F H := (ipB l Γ).sub_right F G H

theorem ip_smul_left : ip l Γ (a • F) G = a * ip l Γ F G := (ipB l Γ).smul_left a F G

theorem ip_smul_right : ip l Γ F (a • G) = a * ip l Γ F G := (ipB l Γ).smul_right a F G

theorem ip_add₁ : ip (l + l') Γ F G = ip l Γ F G + ip l' Γ F G := by mat_simp [ip, trace_add]

theorem ip_add₂ : ip l (Γ + Γ') F G = ip l Γ F G + ip l Γ' F G := by mat_simp [ip, trace_add]

theorem ip_sub₁ : ip (l - l') Γ F G = ip l Γ F G - ip l' Γ F G := by mat_simp [ip, trace_sub]

theorem ip_sub₂ : ip l (Γ - Γ') F G = ip l Γ F G - ip l Γ' F G := by mat_simp [ip, trace_sub]

theorem ip_smul₁ : ip (a • l) Γ F G = a * ip l Γ F G := by simp [ip]

theorem ip_smul₂ : ip l (a • Γ) F G = a * ip l Γ F G := by simp [ip]

theorem ip_flip : ip lᵀ Γᵀ G F = ip l Γ F G := by
  rw [ip, trace_mul_comm, ← trace_transpose]
  --> ⊢ (Γᵀ * (Gᵀ * lᵀ * F))ᵀ.trace = ip l Γ F G
  mat_simp [ip]

theorem ip_vecMulVec (u : D → ℝ) (v : N → ℝ) : ip l Γ (vecMulVec u v) G = u ⬝ᵥ l *ᵥ G *ᵥ Γ *ᵥ v := by
  simp only [ip, transpose_vecMulVec, vecMulVec_mul, trace_vecMulVec, dotProduct_comm v, dotProduct_mulVec]

theorem ip_vecMulVec_self (u : D → ℝ) (v : N → ℝ) :
    ip l Γ (vecMulVec u v) (vecMulVec u v) = u ⬝ᵥ l *ᵥ u * v ⬝ᵥ Γ *ᵥ v := by
  simp only [ip_vecMulVec, vecMulVec_mulVec, op_smul_eq_smul, mulVec_smul, dotProduct_smul, smul_eq_mul, mul_comm]

end

theorem ip_transpose (F G : Matrix D N ℝ) : ip Γ l Gᵀ Fᵀ = ip l Γ F G := by
  rw [ip, Matrix.mul_assoc, trace_mul_comm]
  --> ⊢ (Fᵀ * l * (Gᵀᵀ * Γ)).trace = ip l Γ F G
  mat_simp [ip]

theorem ip_comm (hl : lᵀ = l) (hΓ : Γᵀ = Γ) (F G : Matrix D N ℝ) : ip l Γ F G = ip l Γ G F := by
  rw [← ip_flip, hl, hΓ]

theorem ip_mul_left (K : Matrix D M ℝ) (F G : Matrix M N ℝ) : ip l Γ (K * F) (K * G) = ip (Kᵀ * l * K) Γ F G := by
  mat_simp [ip]

theorem ip_mul_right (K : Matrix M N ℝ) (F G : Matrix D M ℝ) : ip l Γ (F * K) (G * K) = ip l (K * Γ * Kᵀ) F G := by
  rw [← ip_transpose, transpose_mul, transpose_mul, ip_mul_left, ip_transpose, transpose_transpose]

theorem ip_diagonal [DecidableEq D] [DecidableEq N] (u : D → ℝ) (v : N → ℝ) (F : Matrix D N ℝ) :
    ip (diagonal u) (diagonal v) F F = ∑ i, ∑ j, u i * v j * F i j ^ 2 := by
  rw [Finset.sum_comm]
  --> ⊢ ip (diagonal u) (diagonal v) F F = ∑ y, ∑ x, u x * v y * F x y ^ 2
  simp only [ip, trace, diag, mul_diagonal, mul_apply (N := F), Finset.sum_mul, transpose_apply]
  --> ⊢ ∑ i, ∑ i_1, F i_1 i * u i_1 * F i_1 i * v i = ∑ y, ∑ x, u x * v y * F x y ^ 2
  congr! 2
  --> x✝¹ : N;  a✝¹ : x✝¹ ∈ Finset.univ;  x✝ : D;  a✝ : x✝ ∈ Finset.univ
  --> ⊢ F x✝ x✝¹ * u x✝ * F x✝ x✝¹ * v x✝¹ = u x✝ * v x✝¹ * F x✝ x✝¹ ^ 2
  ring

theorem ip_nonneg (hl : l.PosSemidef) (hΓ : Γ.PosSemidef) (F : Matrix D N ℝ) : 0 ≤ ip l Γ F F :=
  trace_mul_nonneg (psd_conj hl Fᵀ) hΓ

theorem ip_mono (hl : l.PosSemidef) (hΓ : Γ.PosSemidef) (h : l ≤ l') (h' : Γ ≤ Γ') (F : Matrix D N ℝ) :
    ip l Γ F F ≤ ip l' Γ' F F := by
  have h1 := ip_nonneg hl h' F
  --> h1 : 0 ≤ ip l (Γ' - Γ) F F
  have h2 := ip_nonneg h (psd_of_le hΓ h') F
  --> h2 : 0 ≤ ip (l' - l) Γ' F F
  rw [ip_sub₂] at h1
  --> h1 : 0 ≤ ip l Γ' F F - ip l Γ F F
  rw [ip_sub₁] at h2
  --> h2 : 0 ≤ ip l' Γ' F F - ip l Γ' F F
  linarith

theorem Within.ip_sq_le {X : Matrix D D ℝ} (h : Within a l X) (hΓ : Γ.PosSemidef) (F G : Matrix D N ℝ) :
    ip X Γ F G ^ 2 ≤ a ^ 2 * (ip l Γ F F * ip l Γ G G) := by
  have := discrim_le_zero (a := a * ip l Γ F F) (b := -2 * ip X Γ F G) (c := a * ip l Γ G G) fun t => by
    --> t : ℝ  ⊢ 0 ≤ a * ip l Γ F F * (t * t) + -2 * ip X Γ F G * t + a * ip l Γ G G
    have := add_nonneg (ip_nonneg h.1 hΓ (t • F + G)) (ip_nonneg h.2 hΓ (t • F - G))
    --> this : 0 ≤ ip (a • l - X) Γ (t • F + G) (t • F + G) + ip (a • l - -X) Γ (t • F - G) (t • F - G)
    simp only [sub_neg_eq_add, ip_add_left, ip_add_right, ip_sub_left, ip_sub_right, ip_smul_left, ip_smul_right, ip_add₁,
      ip_sub₁, ip_smul₁, ip_comm h.symm (psd_symm hΓ) G F] at this
    --> this : 0 ≤ t * (t * (a * ip l Γ F F - ip X Γ F F) + (a * ip l Γ G F - ip X Γ F G)) + (t * (a * ip l Γ F G - ip X Γ F G) + (a * ip l Γ G G - ip X Γ G G)) + (t * (t * (a * ip l Γ F F + ip X Γ F F) - (a * ip l Γ G F + ip X Γ F G)) - (t * (a * ip l Γ F G + ip X Γ F G) - (a * ip l Γ G G + ip X Γ G G)))
    linear_combination this / 2
  --> this : discrim (a * ip l Γ F F) (-2 * ip X Γ F G) (a * ip l Γ G G) ≤ 0
  rw [discrim] at this
  --> this : (-2 * ip X Γ F G) ^ 2 - 4 * (a * ip l Γ F F) * (a * ip l Γ G G) ≤ 0
  linear_combination this / 4

theorem ip_sq_le (hl : l.PosSemidef) (hΓ : Γ.PosSemidef) (F G : Matrix D N ℝ) :
    ip l Γ F G ^ 2 ≤ ip l Γ F F * ip l Γ G G := by
  simpa using (Within.self hl).ip_sq_le hΓ F G

theorem Within.dot_sq_le {X : Matrix D D ℝ} (h : Within a l X) (u v : D → ℝ) :
    (u ⬝ᵥ X *ᵥ v) ^ 2 ≤ a ^ 2 * (u ⬝ᵥ l *ᵥ u * v ⬝ᵥ l *ᵥ v) := by
  simpa [ip_vecMulVec, vecMulVec_mulVec, -vecMulVec_one] using h.ip_sq_le (N := Unit) .one (vecMulVec u 1) (vecMulVec v 1)

theorem dot_sq_le (h : l.PosSemidef) (u v : D → ℝ) : (u ⬝ᵥ l *ᵥ v) ^ 2 ≤ u ⬝ᵥ l *ᵥ u * v ⬝ᵥ l *ᵥ v := by
  simpa using (Within.self h).dot_sq_le u v

theorem dot_nonneg (h : l.PosSemidef) (v : D → ℝ) : 0 ≤ v ⬝ᵥ l *ᵥ v := h.dotProduct_mulVec_nonneg v

theorem mulVec_dot (F : Matrix D N ℝ) (u v) : F *ᵥ u ⬝ᵥ v = u ⬝ᵥ Fᵀ *ᵥ v := by rw [dotProduct_mulVec, vecMul_transpose]

theorem psd_outer (v : D → ℝ) : (vecMulVec v v).PosSemidef := posSemidef_vecMulVec_self_star v

theorem sqrt_ip_add_le (hl : l.PosSemidef) (hΓ : Γ.PosSemidef) (F G : Matrix D N ℝ) :
    √(ip l Γ (F + G) (F + G)) ≤ √(ip l Γ F F) + √(ip l Γ G G) := by
  have h := Real.le_sqrt_of_sq_le (ip_sq_le hl hΓ F G)
  --> h : ip l Γ F G ≤ √(ip l Γ F F * ip l Γ G G)
  have h0 := ip_nonneg hl hΓ
  --> h0 : ∀ (F : Matrix D N ℝ), 0 ≤ ip l Γ F F
  rw [Real.sqrt_mul (h0 _)] at h
  --> h : ip l Γ F G ≤ √(ip l Γ F F) * √(ip l Γ G G)
  rw [Real.sqrt_le_left (by positivity), add_sq, Real.sq_sqrt (h0 _), Real.sq_sqrt (h0 _), ip_add_left, ip_add_right,
    ip_add_right, ip_comm (psd_symm hl) (psd_symm hΓ) G F]
  --> ⊢ ip l Γ F F + ip l Γ F G + (ip l Γ F G + ip l Γ G G) ≤ ip l Γ F F + 2 * √(ip l Γ F F) * √(ip l Γ G G) + ip l Γ G G
  linear_combination 2 * h

variable [DecidableEq D] [DecidableEq N]

theorem trace_sq_le (hl : l.PosDef) (hΓ : Γ.PosDef) (F G : Matrix D N ℝ) :
    trace (Fᵀ * G) ^ 2 ≤ ip l⁻¹ Γ⁻¹ F F * ip l Γ G G := by
  have := hl.isUnit.invertible
  --> this : Invertible l
  have := hΓ.isUnit.invertible
  --> this : Invertible Γ
  have e (G) : ip l Γ (l⁻¹ * F * Γ⁻¹) G = trace (Fᵀ * G) := by
    rw [ip, trace_mul_comm]
    --> ⊢ (Γ * ((l⁻¹ * F * Γ⁻¹)ᵀ * l * G)).trace = (Fᵀ * G).trace
    mat_simp [psd_symm hl.posSemidef, psd_symm hΓ.posSemidef]
  have := ip_sq_le hl.posSemidef hΓ.posSemidef (l⁻¹ * F * Γ⁻¹) G
  --> this : ip l Γ (l⁻¹ * F * Γ⁻¹) G ^ 2 ≤ ip l Γ (l⁻¹ * F * Γ⁻¹) (l⁻¹ * F * Γ⁻¹) * ip l Γ G G
  rwa [e, e, ← Matrix.mul_assoc, ← Matrix.mul_assoc] at this

theorem dot_sq_le_inv (hl : l.PosDef) (u v : D → ℝ) : (u ⬝ᵥ v) ^ 2 ≤ u ⬝ᵥ l⁻¹ *ᵥ u * v ⬝ᵥ l *ᵥ v := by
  have := hl.isUnit.invertible
  --> this : Invertible l
  simpa [dotProduct_comm _ v] using dot_sq_le hl.inv.posSemidef u (l *ᵥ v)

theorem conj_le_ip_smul (hl : l.PosDef) (hΓ : Γ.PosSemidef) (F : Matrix D N ℝ) : F * Γ * Fᵀ ≤ ip l⁻¹ Γ F F • l := by
  have := hl.isUnit.invertible
  --> this : Invertible l
  have h0 := hl.posSemidef.smul (ip_nonneg hl.inv.posSemidef hΓ F)
  --> h0 : (ip l⁻¹ Γ F F • l).PosSemidef
  refine (le_iff_quad (psd_symm (psd_conj hΓ F)) (psd_symm h0)).2 fun v => ?_
  --> v : D → ℝ  ⊢ v ⬝ᵥ (F * Γ * Fᵀ) *ᵥ v ≤ v ⬝ᵥ (ip l⁻¹ Γ F F • l) *ᵥ v
  have h := ip_sq_le hl.inv.posSemidef hΓ (vecMulVec (l *ᵥ v) (Fᵀ *ᵥ v)) F
  --> h : ip l⁻¹ Γ (vecMulVec (l *ᵥ v) (Fᵀ *ᵥ v)) F ^ 2 ≤ ip l⁻¹ Γ (vecMulVec (l *ᵥ v) (Fᵀ *ᵥ v)) (vecMulVec (l *ᵥ v) (Fᵀ *ᵥ v)) * ip l⁻¹ Γ F F
  replace h0 := dot_nonneg h0 v
  --> h0 : 0 ≤ v ⬝ᵥ (ip l⁻¹ Γ F F • l) *ᵥ v
  rw [ip_vecMulVec_self, ip_vecMulVec] at h
  --> h : (l *ᵥ v ⬝ᵥ l⁻¹ *ᵥ F *ᵥ Γ *ᵥ Fᵀ *ᵥ v) ^ 2 ≤ l *ᵥ v ⬝ᵥ l⁻¹ *ᵥ l *ᵥ v * Fᵀ *ᵥ v ⬝ᵥ Γ *ᵥ Fᵀ *ᵥ v * ip l⁻¹ Γ F F
  mat_simp [mulVec_dot, mulVec_mulVec, psd_symm hl.posSemidef, smul_mulVec, dotProduct_smul, smul_eq_mul] at h h0 ⊢
  --> h : (v ⬝ᵥ (F * (Γ * Fᵀ)) *ᵥ v) ^ 2 ≤ v ⬝ᵥ l *ᵥ v * v ⬝ᵥ (F * (Γ * Fᵀ)) *ᵥ v * ip l⁻¹ Γ F F
  --> h0 : 0 ≤ ip l⁻¹ Γ F F * v ⬝ᵥ l *ᵥ v  ⊢ v ⬝ᵥ (F * (Γ * Fᵀ)) *ᵥ v ≤ ip l⁻¹ Γ F F * v ⬝ᵥ l *ᵥ v
  nlinarith only [h, h0]

theorem le_trace_smul (h : l.PosSemidef) (h' : l'.PosDef) : l ≤ trace (l'⁻¹ * l) • l' := by
  simpa [ip] using conj_le_ip_smul h' h 1

theorem within_of_conj_le {X : Matrix D D ℝ} (hl : l.PosDef) (hX : Xᵀ = X) (ha : 0 ≤ a) (h : X * l⁻¹ * X ≤ a ^ 2 • l) :
    Within a l X := by
  have hs := psd_symm (hl.posSemidef.smul ha)
  --> hs : (a • l)ᵀ = a • l
  rw [Within, le_iff_quad hX hs, le_iff_quad (by simpa) hs, ← forall_and]
  --> ⊢ ∀ (x : D → ℝ), x ⬝ᵥ X *ᵥ x ≤ x ⬝ᵥ (a • l) *ᵥ x ∧ x ⬝ᵥ -X *ᵥ x ≤ x ⬝ᵥ (a • l) *ᵥ x
  intro v
  --> v : D → ℝ  ⊢ v ⬝ᵥ X *ᵥ v ≤ v ⬝ᵥ (a • l) *ᵥ v ∧ v ⬝ᵥ -X *ᵥ v ≤ v ⬝ᵥ (a • l) *ᵥ v
  have h0 := dot_nonneg hl.posSemidef v
  --> h0 : 0 ≤ v ⬝ᵥ l *ᵥ v
  have h1 := dot_sq_le_inv hl (X *ᵥ v) v
  --> h1 : (X *ᵥ v ⬝ᵥ v) ^ 2 ≤ X *ᵥ v ⬝ᵥ l⁻¹ *ᵥ X *ᵥ v * v ⬝ᵥ l *ᵥ v
  have h2 := quad_mono h v
  --> h2 : v ⬝ᵥ (X * l⁻¹ * X) *ᵥ v ≤ v ⬝ᵥ (a ^ 2 • l) *ᵥ v
  mat_simp [mulVec_dot, mulVec_mulVec, hX, smul_mulVec, dotProduct_smul, smul_eq_mul, neg_mulVec, dotProduct_neg] at h1 h2 ⊢
  --> h1 : (v ⬝ᵥ X *ᵥ v) ^ 2 ≤ v ⬝ᵥ (X * (l⁻¹ * X)) *ᵥ v * v ⬝ᵥ l *ᵥ v
  --> h2 : v ⬝ᵥ (X * (l⁻¹ * X)) *ᵥ v ≤ a ^ 2 * v ⬝ᵥ l *ᵥ v
  --> ⊢ v ⬝ᵥ X *ᵥ v ≤ a * v ⬝ᵥ l *ᵥ v ∧ -(v ⬝ᵥ X *ᵥ v) ≤ a * v ⬝ᵥ l *ᵥ v
  exact abs_le'.1 (abs_le_of_sq_le_sq (by linear_combination h1 + v ⬝ᵥ l *ᵥ v * h2) (by positivity))

theorem within_of_ip {X : Matrix D D ℝ} (hl : l.PosDef) (hX : Xᵀ = X) (ha : 0 ≤ a) (h : ip l⁻¹ l⁻¹ X X ≤ a ^ 2) :
    Within a l X :=
  within_of_conj_le hl hX ha (by
    --> ⊢ X * l⁻¹ * X ≤ a ^ 2 • l
    simpa only [hX] using (conj_le_ip_smul hl hl.inv.posSemidef X).trans (smul_psd_mono hl.posSemidef h))

theorem exists_within {X : Matrix D D ℝ} (hl : l.PosDef) (hX : Xᵀ = X) : ∃ a > 0, Within a l X :=
  ⟨√(max 1 (ip l⁻¹ l⁻¹ X X)), by positivity, within_of_ip hl hX (by positivity) (by simp)⟩

theorem le_smul_of_ip {X : Matrix D D ℝ} (hl : l.PosDef) (hX : Xᵀ = X) (ha : 0 ≤ a) (h : ip l⁻¹ l⁻¹ X X ≤ a ^ 2) :
    X ≤ a • l := (within_of_ip hl hX ha h).1

theorem Within.conj_le {X : Matrix D D ℝ} (h : Within a l X) (hl : l.PosDef) : X * l⁻¹ * X ≤ a ^ 2 • l := by
  rcases le_or_gt a 0 with ha | ha
  --> ha : a ≤ 0
  · obtain rfl : X = 0 := le_antisymm_iff.2 (by simpa [Within] using h.mono hl.posSemidef ha)
    --> ⊢ 0 * l⁻¹ * 0 ≤ a ^ 2 • l
    simpa using (hl.posSemidef.smul (sq_nonneg a)).nonneg
  --> ha : 0 < a
  have := hl.isUnit.invertible
  --> this : Invertible l
  refine le_of_sub_eq (smul_mono (add_le_add (conj_mono h.1 (a • 1 + X * l⁻¹)) (conj_mono h.2 (a • 1 - X * l⁻¹)))
    (by positivity : 0 ≤ 1 / (2 * a))) ?_
  --> ⊢ a ^ 2 • l - X * l⁻¹ * X = (1 / (2 * a)) • ((a • 1 + X * l⁻¹) * a • l * (a • 1 + X * l⁻¹)ᵀ + (a • 1 - X * l⁻¹) * a • l * (a • 1 - X * l⁻¹)ᵀ) - (1 / (2 * a)) • ((a • 1 + X * l⁻¹) * X * (a • 1 + X * l⁻¹)ᵀ + (a • 1 - X * l⁻¹) * -X * (a • 1 - X * l⁻¹)ᵀ)
  mat_simp [psd_symm hl.posSemidef, h.symm]
  --> ⊢ a ^ 2 • l - X * (l⁻¹ * X) = (1 / (2 * a)) • (a • a • (a • l + X) + a • (a • X + X * (l⁻¹ * X)) + (a • a • (a • l - X) - a • (a • X - X * (l⁻¹ * X)))) - (1 / (2 * a)) • (a • (a • X + X * (l⁻¹ * X)) + (a • (X * (l⁻¹ * X)) + X * (l⁻¹ * (X * (l⁻¹ * X)))) + (a • -(a • X - X * (l⁻¹ * X)) - -(a • (X * (l⁻¹ * X)) - X * (l⁻¹ * (X * (l⁻¹ * X))))))
  match_scalars <;> field

theorem smul_inv (hl : l.PosDef) (ha : a ≠ 0) : (a • l)⁻¹ = a⁻¹ • l⁻¹ :=
  have := hl.isUnit.invertible
  inv_eq_left_inv (by simp [ha])

theorem inv_le_smul (hl : l.PosDef) (hl' : l'.PosDef) (ha : 0 < a) (h : l ≤ a • l') : l'⁻¹ ≤ a • l⁻¹ := by
  simpa [smul_inv hl' ha.ne', ha.ne'] using smul_mono (inv_anti hl h) ha.le

theorem Within.posDef (h : Within a l (l' - l)) (hl : l.PosDef) (ha : a < 1) : l'.PosDef :=
  posDef_of_le (hl.smul (sub_pos.2 ha)) (sub_iff.1 h).1

theorem Within.swap (h : Within a l (l' - l)) (h0 : 0 ≤ a) (ha : a < 1) : Within (a / (1 - a)) l' (l - l') := by
  have h1 := sub_pos.2 ha
  --> h1 : 0 < 1 - a
  have := smul_mono (sub_iff.1 h).1 (div_nonneg h0 h1.le)
  --> this : (a / (1 - a)) • (1 - a) • l ≤ (a / (1 - a)) • l'
  rw [smul_smul, div_mul_cancel₀ _ h1.ne'] at this
  --> this : a • l ≤ (a / (1 - a)) • l'
  simpa using h.neg.trans this

theorem Within.inv (h : Within a l (l' - l)) (hl : l.PosDef) (h0 : 0 ≤ a) (ha : a < 1) : Within a l'⁻¹ (l⁻¹ - l'⁻¹) := by
  have h1 := sub_pos.2 ha
  --> h1 : 0 < 1 - a
  refine sub_iff.2 ⟨?_, inv_le_smul (h.posDef hl ha) hl (by positivity) (sub_iff.1 h).2⟩
  --> ⊢ (1 - a) • l'⁻¹ ≤ l⁻¹
  simpa [smul_inv hl h1.ne', h1.ne'] using smul_mono (inv_anti (hl.smul h1) (sub_iff.1 h).1) h1.le

/-- `K` has norm at most `a`, from the norm `Γ` to the norm `l`. -/
def Maps (a : ℝ) (l : Matrix D D ℝ) (Γ : Matrix N N ℝ) (K : Matrix D N ℝ) : Prop := Kᵀ * l * K ≤ a ^ 2 • Γ

theorem Within.maps {X : Matrix D D ℝ} (h : Within a l X) (hl : l.PosDef) : Maps a l⁻¹ l X := by
  simpa only [Maps, h.symm] using h.conj_le hl

theorem Within.maps_inv {X : Matrix D D ℝ} (h : Within a l⁻¹ X) (hl : l.PosDef) : Maps a l l⁻¹ X := by
  have := hl.isUnit.invertible
  --> this : Invertible l
  simpa using h.maps hl.inv

omit [DecidableEq D] [DecidableEq N]

theorem Maps.mul {K : Matrix D N ℝ} {K' : Matrix N M ℝ} {m} (h : Maps a l Γ K) (h' : Maps b Γ m K') :
    Maps (a * b) l m (K * K') :=
  le_of_sub_eq (add_le_add (conj_mono h K'ᵀ) (smul_mono h' (sq_nonneg a))) (by mat_simp []; /-> ⊢ (a * b) ^ 2 • m - K'ᵀ * (Kᵀ * (l * (K * K'))) = a ^ 2 • (K'ᵀ * (Γ * K')) + a ^ 2 • b ^ 2 • m - (K'ᵀ * (Kᵀ * (l * (K * K'))) + a ^ 2 • (K'ᵀ * (Γ * K'))) -/ module)

theorem Maps.sqrt_ip_le {K : Matrix D M ℝ} {m} (h : Maps a l m K) (ha : 0 ≤ a) (hΓ : Γ.PosSemidef) (F : Matrix M N ℝ) :
    √(ip l Γ (K * F) (K * F)) ≤ a * √(ip m Γ F F) := by
  have := ip_nonneg h hΓ F
  --> this : 0 ≤ ip (a ^ 2 • m - Kᵀ * l * K) Γ F F
  rw [ip_sub₁, sub_nonneg, ← ip_mul_left, ip_smul₁] at this
  --> this : ip l Γ (K * F) (K * F) ≤ a ^ 2 * ip m Γ F F
  simpa [ha] using Real.sqrt_le_sqrt this

end Phi.St
end

section -- Mc.Step
/-! One sketch, backwards. -/

namespace Phi.Mc
open Matrix Numerics Chance MeasureTheory Finset
open ENNReal (ofReal)
noncomputable section

variable {k m n N t : ℕ} {φ ψ : ℝ → ℝ} {a c c' x y M : ℝ} {P : Env → Prop} {q : (ℕ → ℕ) → ℝ} {g : Env}

/-- If exact Gaussians multiply a trace by `blur w`, the rounded ones multiply it by at least `w`. -/
def blur (w : ℝ) := (1 + 1 / 8192) * (w + 1 / 8192)

/-- Only a part `θ` need be sketched. -/
def MeanLe (m : ℕ) (φ : ℝ → ℝ) (c : ℝ) : Prop := ∀ ⦃Ω⦄ [MeasurableSpace Ω] {ν : Measure Ω} [IsProbabilityMeasure ν] {Y W : Ω → ℝ} {θ},
  Chi m ν Y ∧ θ ∈ unitInterval ∧ (∀ ω, blur (W ω) = θ * Y ω + (1 - θ)) → Avg ν (fun ω => φ (W ω)) c

namespace Avg
variable {Ω : Type} [MeasurableSpace Ω] {ν : Measure Ω} {f f' : Ω → ℝ}

theorem const [IsProbabilityMeasure ν] (h : 0 ≤ c) : Avg ν (fun _ => c) c := ⟨_, integrable_const c, fun _ => h, le_rfl, by simp⟩

theorem add : Avg ν f c → Avg ν f' c' → Avg ν (fun ω => f ω + f' ω) (c + c')
  | ⟨_, i, p, l, e⟩, ⟨_, i', p', l', e'⟩ => ⟨_, i.add i', add_nonneg p p', add_le_add l l', (integral_add i i').trans_le (add_le_add e e')⟩

theorem mul (h : 0 ≤ x) : Avg ν f c → Avg ν (x * f ·) (x * c)
  | ⟨_, i, p, l, e⟩ => ⟨_, i.const_mul x, fun ω => mul_nonneg h (p ω), fun ω => mul_le_mul_of_nonneg_left (l ω) h, by grw [integral_const_mul, e]⟩

theorem mono : Avg ν f c → (∀ ω, f' ω ≤ f ω) → c ≤ c' → Avg ν f' c'
  | ⟨_, i, p, l, e⟩, h, h' => ⟨_, i, p, le_trans h l, e.trans h'⟩

theorem pos : Avg ν f c → 0 ≤ c | ⟨_, _, p, _, e⟩ => (integral_nonneg p).trans e

end Avg

def below (m : ℕ) (y : ℝ) := if y ≤ 1 then gam m (m * y) else 1

def hinge (m : ℕ) (y : ℝ) := (y * gam m (m * y) - gam (m + 1) (m * y)) / (1 + 1 / 8192)

theorem le_hinge (h : 0 ≤ x) : x - 1 ≤ x * gam m (m * x) - gam (m + 1) (m * x) := by
  suffices x * cum m (poi (m * x)) ≤ cum (m + 1) (poi (m * x)) by unfold gam; /-> this : x * (cum m) (poi (↑m * x)) ≤ (cum (m + 1)) (poi (↑m * x))  ⊢ x - 1 ≤ x * (1 - (cum m) (poi (↑m * x))) - (1 - (cum (m + 1)) (poi (↑m * x))) -/ linear_combination this
  simp only [cum, LinearMap.sum_apply, Finset.mul_sum, coeff_poi]
  --> ⊢ ∑ i ∈ range m, x * (Real.exp (-(↑m * x)) * ((↑m * x) ^ i / ↑i.factorial)) ≤ ∑ x_1 ∈ range (m + 1), Real.exp (-(↑m * x)) * ((↑m * x) ^ x_1 / ↑x_1.factorial)
  rw [sum_range_succ']
  --> ⊢ … ≤ ∑ k ∈ range m, Real.exp (-(↑m * x)) * ((↑m * x) ^ (k + 1) / ↑(k + 1).factorial) + Real.exp (-(↑m * x)) * ((↑m * x) ^ 0 / ↑(Nat.factorial 0))
  refine le_add_of_le_of_nonneg (sum_le_sum fun i hi => ?_) (by positivity)
  --> i : ℕ;  hi : i ∈ range m  ⊢ … ≤ Real.exp (-(↑m * x)) * ((↑m * x) ^ (i + 1) / ↑(i + 1).factorial)
  refine (le_mul_of_one_le_right (b := (m : ℝ) / (i + 1)) (by positivity) ((one_le_div (by positivity)).2 (mod_cast mem_range.1 hi))).trans_eq ?_
  --> ⊢ … * (↑m / (↑i + 1)) = …
  rw [pow_succ, Nat.factorial_succ]; push_cast; /-> ⊢ … = Real.exp (-(↑m * x)) * ((↑m * x) ^ i * (↑m * x) / ((↑i + 1) * ↑i.factorial)) -/ field_simp

namespace MeanLe

theorem const (h : 0 ≤ c) : MeanLe m (fun _ => c) c := fun _ _ _ _ _ _ _ _ => .const h

theorem add (h : MeanLe m φ c) (h' : MeanLe m ψ c') : MeanLe m (fun y => φ y + ψ y) (c + c') := fun _ _ _ _ _ _ _ e => (h e).add (h' e)

theorem mul (h : MeanLe m φ c) (h' : 0 ≤ x) : MeanLe m (x * φ ·) (x * c) := fun _ _ _ _ _ _ _ e => (h e).mul h'

theorem mono (h : MeanLe m φ c) (h' : ∀ w, ψ w ≤ φ w) : MeanLe m ψ c := fun _ _ _ _ _ _ _ e => (h e).mono (fun _ => h' _) le_rfl

theorem sum {φ : ℕ → ℝ → ℝ} {c : ℕ → ℝ} (h : ∀ i < n, MeanLe m (φ i) (c i)) : MeanLe m (∑ i ∈ range n, φ i ·) (∑ i ∈ range n, c i) := by
  induction n with
  --> h : ∀ i < 0, MeanLe m (φ i) (c i)  ⊢ MeanLe m (fun x => ∑ i ∈ range 0, φ i x) (∑ i ∈ range 0, c i)
  | zero => exact const le_rfl
  --> ih : (∀ i < n, MeanLe m (φ i) (c i)) → MeanLe m (fun x => ∑ i ∈ range n, φ i x) (∑ i ∈ range n, c i)
  --> h : ∀ i < n + 1, MeanLe m (φ i) (c i)
  --> ⊢ MeanLe m (fun x => ∑ i ∈ range (n + 1), φ i x) (∑ i ∈ range (n + 1), c i)
  | succ n ih => rw [Nat.forall_lt_succ_right] at h; /-> h : (∀ m_1 < n, MeanLe m (φ m_1) (c m_1)) ∧ MeanLe m (φ n) (c n) -/ simpa only [sum_range_succ] using (ih h.1).add h.2

theorem below (h : 0 ≤ x) : MeanLe m (fun w => if w < x then 1 else 0) (below m (blur x)) := by
  by_cases h1 : blur x ≤ 1
  swap; rw [Mc.below, if_neg h1]; /-> h1 : ¬blur x ≤ 1  ⊢ MeanLe m (fun w => if w < x then 1 else 0) 1 -/ exact (const zero_le_one).mono fun _ => ite_le_one le_rfl zero_le_one
  --> h1 : blur x ≤ 1
  refine fun _ _ _ _ Y W θ ⟨h2, h3, h4⟩ => (h2 (blur x) (by unfold blur; positivity) 0 (.inl ⟨rfl, h1⟩)).mono (fun ω => ?_) (by simp [Mc.below, h1])
  --> x✝⁴ : Type;  x✝³ : MeasurableSpace x✝⁴;  x✝² : Measure x✝⁴;  x✝¹ : IsProbabilityMeasure x✝²
  --> Y W : x✝⁴ → ℝ;  θ : ℝ
  --> x✝ : Chi m x✝² Y ∧ θ ∈ unitInterval ∧ ∀ (ω : x✝⁴), blur (W ω) = θ * Y ω + (1 - θ);  h2 : Chi m x✝² Y
  --> h3 : θ ∈ unitInterval;  h4 : ∀ (ω : x✝⁴), blur (W ω) = θ * Y ω + (1 - θ);  ω : x✝⁴
  --> ⊢ (fun w => if w < x then 1 else 0) (W ω) ≤ if Y ω < blur x then 1 - 0 * (Y ω / blur x) else 0
  by_cases h5 : Y ω < blur x <;> simp [h5, ite_le_one]
  --> h5 : ¬Y ω < blur x  ⊢ (if W ω < x then 1 else 0) ≤ 0
  refine (if_neg (not_lt.2 ?_)).le
  --> ⊢ x ≤ W ω
  linear_combination 8192 / 8193 * (mul_le_mul_of_nonneg_left (not_lt.1 h5) h3.1 + mul_le_mul_of_nonneg_left h1 (sub_nonneg.2 h3.2) - h4 ω +
    blur.eq_1 (W ω) - blur.eq_1 x)

theorem hinge (h : 0 ≤ x) : MeanLe m (fun w => max (x - w) 0) (hinge m (blur x)) := fun _ _ _ _ Y W θ ⟨h2, h3, h4⟩ => by
  --> ⊢ Avg x✝² (fun ω => (fun w => max (x - w) 0) (W ω)) (Mc.hinge m (blur x))
  have h0 : 0 < blur x := by unfold blur; /-> ⊢ 0 < (1 + 1 / 8192) * (x + 1 / 8192) -/ positivity
  replace h2 := ((h2 _ h0 1 (.inr rfl)).mul h0.le).mono (f' := fun ω => max (blur x - Y ω) 0)
    (fun ω => by split_ifs with h; simp [h.le, mul_sub, mul_div_cancel₀, h0.ne']; simpa using h) le_rfl
  --> h2 : Avg x✝² (fun ω => max (blur x - Y ω) 0) (blur x * (gam m (↑m * blur x) - 1 / blur x * gam (m + 1) (↑m * blur x)))
  rw [mul_sub, one_div, mul_inv_cancel_left₀ h0.ne'] at h2
  --> h2 : Avg x✝² (fun ω => max (blur x - Y ω) 0) (blur x * gam m (↑m * blur x) - gam (m + 1) (↑m * blur x))
  have h5 := sub_nonneg.2 h3.2
  --> h5 : 0 ≤ 1 - θ
  refine (((h2.mul h3.1).add (.mul h5 (.const h2.pos))).mul (x := 8192 / 8193) (by norm_num)).mono
    (fun ω => max_le ?_ (by have := h2.pos; have := h3.1; positivity)) (le_of_eq (by unfold Mc.hinge; /-> ⊢ 8192 / 8193 * (θ * (blur x * gam m (↑m * blur x) - gam (m + 1) (↑m * blur x)) + (1 - θ) * (blur x * gam m (↑m * blur x) - gam (m + 1) (↑m * blur x))) = (blur x * gam m (↑m * blur x) - gam (m + 1) (↑m * blur x)) / (1 + 1 / 8192) -/ ring))
  --> ω : x✝⁴
  --> ⊢ x - W ω ≤ 8192 / 8193 * (θ * max (blur x - Y ω) 0 + (1 - θ) * (blur x * gam m (↑m * blur x) - gam (m + 1) (↑m * blur x)))
  linear_combination 8192 / 8193 * (mul_le_mul_of_nonneg_left (le_max_left (blur x - Y ω) 0) h3.1 + (1 - θ) * le_hinge (m := m) h0.le - h4 ω +
    blur.eq_1 (W ω) - blur.eq_1 x)

end MeanLe

theorem near_row {A : Matrix (Fin N) (Fin N) ℝ} (hA : A.PosSemidef) (hN : N ≤ 262144) {z : Fin N → ℝ} {e : Fin N → ℕ} (h : ∀ j, z j ∈ cell (e j)) :
    z ⬝ᵥ A *ᵥ z ≤ (1 + 1 / 8192) * (val ∘ e ⬝ᵥ A *ᵥ val ∘ e + trace A / 8192) := by
  obtain ⟨v, rfl⟩ := add_left_surjective (val ∘ e) z
  --> v : Fin N → ℝ;  h : ∀ (j : Fin N), (fun x => val ∘ e + x) v j ∈ cell (e j)
  --> ⊢ (fun x => val ∘ e + x) v ⬝ᵥ A *ᵥ (fun x => val ∘ e + x) v ≤ …
  have h1 : v ⬝ᵥ v ≤ _ := sum_le_card_nsmul _ _ (1 / 2 ^ 22 * (1 / 2 ^ 22)) fun j _ => by
    --> j : Fin N;  x✝ : j ∈ univ  ⊢ v j * v j ≤ 1 / 2 ^ 22 * (1 / 2 ^ 22)
    have := h j
    --> this : (fun x => val ∘ e + x) v j ∈ cell (e j)
    simp [cell, val] at this
    --> this : 0 < v j ∧ (↑(e j) - 2 ^ 25) / 2 ^ 22 + v j ≤ (↑(e j) + 1 - 2 ^ 25) / 2 ^ 22
    exact mul_self_le_mul_self this.1.le (by linarith)
  --> h1 : v ⬝ᵥ v ≤ #univ • (1 / 2 ^ 22 * (1 / 2 ^ 22))
  have h2 := St.quad_mono (St.le_trace_smul hA .one) v
  --> h2 : v ⬝ᵥ A *ᵥ v ≤ v ⬝ᵥ ((1⁻¹ * A).trace • 1) *ᵥ v
  have h3 := St.dot_nonneg hA (val ∘ e - (8192 : ℝ) • v)
  --> h3 : 0 ≤ (val ∘ e - 8192 • v) ⬝ᵥ A *ᵥ (val ∘ e - 8192 • v)
  simp [mulVec_add, mulVec_sub, mulVec_smul, smul_mulVec] at h2 h3 ⊢
  --> h2 : v ⬝ᵥ A *ᵥ v ≤ A.trace * v ⬝ᵥ v
  --> h3 : 8192 * (val ∘ e ⬝ᵥ A *ᵥ v - 8192 * v ⬝ᵥ A *ᵥ v) ≤ val ∘ e ⬝ᵥ A *ᵥ val ∘ e - 8192 * v ⬝ᵥ A *ᵥ val ∘ e
  --> ⊢ val ∘ e ⬝ᵥ A *ᵥ val ∘ e + v ⬝ᵥ A *ᵥ val ∘ e + (val ∘ e ⬝ᵥ A *ᵥ v + v ⬝ᵥ A *ᵥ v) ≤ (1 + 8192⁻¹) * …
  grw [nsmul_eq_mul, card_fin, hN] at h1
  --> h1 : v ⬝ᵥ v ≤ ↑262144 * (1 / 2 ^ 22 * (1 / 2 ^ 22))
  have := hA.trace_nonneg
  --> this : 0 ≤ A.trace
  linear_combination h3 / 8192 + 8193 * (h2 + trace A * h1)

def Agree (t : ℕ) (g' g : Env) : Prop := ∀ u < t, g' u = g u

def Size (k N : ℕ) : Prop := k % 2 = 0 ∧ 0 < k ∧ k ≤ 256 ∧ 0 < N ∧ N ≤ 262144

theorem prob_le_one : prob P ≤ 1 := measureReal_le_one

theorem MeanLe.given (hφ : MeanLe (k / 2) φ c) (hF : Facts_Mc_Gauss) (hq : Mean N q M) (ha : 0 ≤ a) (hk : Size k N) (ht : t < 1024)
    (h : ∀ g', P g' → Agree t g' g → ∀ w, (∀ x ≥ 0, x ≤ a + M → w * x ≤ a + (∑ j ∈ range k, q (g' t j)) / k) → given P (t + 1) g' ≤ φ w) :
    given P t g ≤ 1.000000004 ^ (k * N) * c := by
  obtain ⟨A, hA, hM, h1⟩ := hq.matrix
  --> A : Matrix (Fin N) (Fin N) ℝ;  hA : A.PosSemidef;  hM : A.trace = M
  --> h1 : ∀ (G : ℕ → ℕ), q G = (fun i => val (G ↑i)) ⬝ᵥ A *ᵥ fun i => val (G ↑i)
  obtain ⟨hk, hk0, hk1, hN0, hN⟩ := hk
  --> hk : k % 2 = 0;  hk0 : 0 < k;  hk1 : k ≤ 256;  hN0 : 0 < N;  hN : N ≤ 262144
  obtain ⟨hM0, hq0⟩ := hq.pos
  --> hM0 : 0 ≤ M;  hq0 : ∀ (G : ℕ → ℕ), 0 ≤ q G
  obtain ⟨A', s, hA', h0, e⟩ : ∃ (A' : Matrix _ _ ℝ) (s : ℝ), A'.PosSemidef ∧ 0 < trace A' ∧ A = s • A' := by
    obtain h0 | h0 := hA.trace_nonneg.eq_or_lt'
    --> h0 : A.trace = 0
    exacts [⟨1, 0, .one, by simpa, by simpa using hA.trace_eq_zero_iff.1 h0⟩, ⟨A, 1, hA, h0, by simp⟩]
  --> A' : Matrix (Fin N) (Fin N) ℝ;  s : ℝ;  hA' : A'.PosSemidef;  h0 : 0 < A'.trace;  e : A = s • A'
  have h2 := chi_quad (m := k / 2) hA' h0 (by omega)
  --> h2 : Chi (k / 2) (rows (2 * (k / 2)) (Fin N)) fun G => (2 * ↑(k / 2) * A'.trace)⁻¹ * ∑ i, G i ⬝ᵥ A' *ᵥ G i
  rw [show 2 * (k / 2 : ℕ) = (k : ℝ) from mod_cast by omega, show 2 * (k / 2) = k by omega] at h2
  --> h2 : Chi (k / 2) (rows k (Fin N)) fun G => (↑k * A'.trace)⁻¹ * ∑ i, G i ⬝ᵥ A' *ᵥ G i
  have h3 (y) : blur (y / (1 + 1 / 8192) - 1 / 8192) = y := by unfold blur; /-> ⊢ (1 + 1 / 8192) * (y / (1 + 1 / 8192) - 1 / 8192 + 1 / 8192) = y -/ ring
  obtain ⟨F, i, p, l, h4⟩ := hφ (θ := M / (a + M)) ⟨h2, unitInterval.div_mem hM0 (by positivity) (by simpa), fun _ => h3 _⟩
  --> F : (Fin k → Fin N → ℝ) → ℝ;  i : Integrable F (rows k (Fin N));  p : 0 ≤ F
  --> l : (fun ω => φ ((M / (a + M) * ((↑k * A'.trace)⁻¹ * ∑ i, ω i ⬝ᵥ A' *ᵥ ω i) + (1 - M / (a + M))) / (1 + 1 / 8192) - 1 / 8192)) ≤ F
  --> h4 : ∫ (ω : Fin k → Fin N → ℝ), F ω ∂rows k (Fin N) ≤ c
  rw [← ENNReal.ofReal_le_ofReal_iff (mul_nonneg (by positivity) ((integral_nonneg p).trans h4)), ENNReal.ofReal_mul (by positivity)]
  --> ⊢ ofReal (Mc.given P t g) ≤ ofReal (1.000000004 ^ (k * N)) * ofReal c
  grw [← h4, ofReal_integral_eq_lintegral_ofReal i (.of_forall p)]
  --> ⊢ ofReal (Mc.given P t g) ≤ ofReal (1.000000004 ^ (k * N)) * ∫⁻ (x : Fin k → Fin N → ℝ), ofReal (F x) ∂rows k (Fin N)
  refine (given_le_lintegral (F := fun h => ⨆ (g') (_ : P g' ∧ Agree t g' g ∧ g' t = h), ofReal (Mc.given P (t + 1) g')) ht
    fun g' h1 h2 => le_iSup₂_of_le g' ⟨h1, h2, rfl⟩ le_rfl).trans (lintegral_table (t := t) hF (by omega) hk1 fun d G hG =>
      iSup₂_le fun g' ⟨h5, h6, h7⟩ => ENNReal.ofReal_le_ofReal ((h g' h5 h6 _ fun x hx hx' => ?_).trans (l G)))
  --> d : Draw;  G : Fin k → Fin N → ℝ;  hG : ∀ (i : Fin k) (j : Fin N), G i j ∈ cell (mc_gauss d t ↑i ↑j)
  --> g' : Env;  x✝ : P g' ∧ Agree t g' g ∧ g' t = mc_gauss d t;  h5 : P g';  h6 : Agree t g' g
  --> h7 : g' t = mc_gauss d t;  x : ℝ;  hx : x ≥ 0;  hx' : x ≤ a + M
  --> ⊢ ((M / (a + M) * ((↑k * A'.trace)⁻¹ * ∑ i, G i ⬝ᵥ A' *ᵥ G i) + (1 - M / (a + M))) / (1 + 1 / 8192) - 1 / 8192) * x ≤ a + (∑ j ∈ range k, q (g' t j)) / ↑k
  refine (fun w r (hr : 0 ≤ r) h => (le_total w 0).elim (fun h => (mul_nonpos_of_nonpos_of_nonneg h hx).trans hr)
    fun h' => (mul_le_mul_of_nonneg_left hx' h').trans h) _ _ (add_nonneg ha (div_nonneg (sum_nonneg fun _ _ => hq0 _) k.cast_nonneg)) ?_
  --> ⊢ ((M / (a + M) * ((↑k * A'.trace)⁻¹ * ∑ i, G i ⬝ᵥ A' *ᵥ G i) + (1 - M / (a + M))) / (1 + 1 / 8192) - 1 / 8192) * (a + M) ≤ a + (∑ j ∈ range k, q (g' t j)) / ↑k
  have h8 := sum_le_sum (s := univ) fun i _ => near_row hA hN (hG i)
  --> h8 : ∑ i, G i ⬝ᵥ A *ᵥ G i ≤ ∑ i, (1 + 1 / 8192) * (((val ∘ fun j => mc_gauss d t ↑i ↑j) ⬝ᵥ A *ᵥ val ∘ fun j => mc_gauss d t ↑i ↑j) + A.trace / 8192)
  simp only [Function.comp_def, ← h1, ← h7, ← Finset.mul_sum, sum_add_distrib, Fin.sum_const, nsmul_eq_mul] at h8
  --> h8 : ∑ i, G i ⬝ᵥ A *ᵥ G i ≤ (1 + 1 / 8192) * (∑ x, q (g' t ↑x) + ↑k * (A.trace / 8192))
  have h9 : M / (a + M) * (a + M) = M := div_mul_cancel_of_imp fun _ => by linarith
  generalize M / (a + M) = θ at *
  --> θ : ℝ
  --> l : (fun ω => φ ((θ * ((↑k * A'.trace)⁻¹ * ∑ i, ω i ⬝ᵥ A' *ᵥ ω i) + (1 - θ)) / (1 + 1 / 8192) - 1 / 8192)) ≤ F
  --> h9 : θ * (a + M) = M  ⊢ ((θ * … + (1 - θ)) / (1 + 1 / 8192) - 1 / 8192) * (a + M) ≤ …
  subst e hM
  --> hA : (s • A').PosSemidef
  --> h1 : ∀ (G : ℕ → ℕ), q G = (fun i => val (G ↑i)) ⬝ᵥ (s • A') *ᵥ fun i => val (G ↑i)
  --> h8 : ∑ i, G i ⬝ᵥ (s • A') *ᵥ G i ≤ (1 + 1 / 8192) * (∑ x, q (g' t ↑x) + ↑k * ((s • A').trace / 8192))
  --> hq : Mean N q (s • A').trace
  --> h : ∀ (g' : Env), P g' → Agree t g' g → ∀ (w : ℝ), (∀ x ≥ 0, x ≤ a + (s • A').trace → …) → Mc.given P (t + 1) g' ≤ φ w
  --> hM0 : 0 ≤ (s • A').trace;  hx' : x ≤ a + (s • A').trace
  --> h9 : θ * (a + (s • A').trace) = (s • A').trace  ⊢ … * (a + (s • A').trace) ≤ …
  simp only [trace_smul, smul_mulVec, dotProduct_smul, smul_eq_mul, ← Finset.mul_sum, sum_range] at h8 h9 ⊢
  --> h8 : s * ∑ i, G i ⬝ᵥ A' *ᵥ G i ≤ (1 + 1 / 8192) * (∑ x, q (g' t ↑x) + ↑k * (s * A'.trace / 8192))
  --> h9 : θ * (a + s * A'.trace) = s * A'.trace  ⊢ … * (a + s * A'.trace) ≤ a + (∑ i, q (g' t ↑i)) / ↑k
  generalize ∑ i, G i ⬝ᵥ _ = y at *
  --> y : ℝ;  h8 : s * y ≤ (1 + 1 / 8192) * (∑ x, q (g' t ↑x) + ↑k * (s * A'.trace / 8192))
  --> ⊢ ((θ * ((↑k * A'.trace)⁻¹ * y) + (1 - θ)) / (1 + 1 / 8192) - 1 / 8192) * (a + s * A'.trace) ≤ a + (∑ i, q (g' t ↑i)) / ↑k
  linear_combination (norm := (apply le_of_eq; field_simp; ring)) 8192 / 8193 * (h8 / (k : ℝ) + ((k * trace A')⁻¹ * y - 1) * h9) + (1 / 8193 + 1 / 8192) * ha

theorem given_le (ht : t ≤ n) (hn : n ≤ 1024) (hc : 0 ≤ c) (hg : P g) (h : ∀ g', P g' → Agree t g' g → given P n g' ≤ c) : given P t g ≤ c := by
  induction ht with
  --> hn : t ≤ 1024;  h : ∀ (g' : Env), P g' → Agree t g' g → given P t g' ≤ c
  | refl => exact h g hg fun _ _ => rfl
  | @step n ht ih =>
    --> ht : t.le n;  ih : n ≤ 1024 → (∀ (g' : Env), P g' → Agree t g' g → given P n g' ≤ c) → given P t g ≤ c
    --> hn : n.succ ≤ 1024;  h : ∀ (g' : Env), P g' → Agree t g' g → given P n.succ g' ≤ c
    refine ih (by omega) fun g₁ _ h1 => ?_
    --> g₁ : Env;  x✝ : P g₁;  h1 : Agree t g₁ g  ⊢ given P n g₁ ≤ c
    simpa [hc] using given_le_lintegral (g := g₁) (F := fun _ => ofReal c) hn fun g hg h2 =>
      ENNReal.ofReal_le_ofReal (h g hg fun u hu => (h2 u (hu.trans_le ht)).trans (h1 u hu))

theorem prob_le_of_given (ht : t ≤ 1024) (hc : 0 ≤ c) (h : ∀ g, P g → given P t g ≤ c) : prob P ≤ c := by
  by_cases! hg : ∃ g, P g
  --> hg : ∃ g, P g
  · simpa [given] using given_le zero_le ht hc hg.choose_spec fun g hg _ => h g hg
  --> hg : ∀ (g : Env), ¬P g
  · simpa [prob, hg]

theorem Mean.given (hq : Mean N q M) (hF : Facts_Mc_Gauss) (hk : Size k N) (ht : t < 1024) (hx : 0 ≤ x)
    (h : ∀ g', P g' → Agree t g' g → (∑ j ∈ range k, q (g' t j)) / k < x * M) : given P t g ≤ 1.000000004 ^ (k * N) * below (k / 2) (blur x) :=
  (MeanLe.below hx).given hF hq le_rfl hk ht fun g' h1 h2 w hw => by
    --> ⊢ Mc.given P (t + 1) g' ≤ if w < x then 1 else 0
    rw [if_pos (lt_of_mul_lt_mul_right ((h g' h1 h2).trans_le' (by simpa using hw M hq.pos.1)) hq.pos.1)]; /-> ⊢ Mc.given P (t + 1) g' ≤ 1 -/ exact prob_le_one

end
end Phi.Mc
end

section -- Sk.Defs
/-! The sum of squares that bounds the residual. Vectors are rows. See docs/SKETCH.md. -/

namespace Phi.Sk
open Matrix Mpo St Finset
open scoped MatrixOrder
noncomputable section

variable {D N : Type} [Fintype D] [DecidableEq D] [Fintype N] [DecidableEq N]

def absorb (T : Ten N N) (p : ℝ) : Matrix N N ℝ := (2 * p) • (p • 1 - T.1)⁻¹

def wave (T : Ten N N) (p : ℕ → ℝ) : ℕ → Matrix N N ℝ
  | 0 => 1
  | a + 1 => wave T p a * (1 - absorb T (p a))

def tap (T : Ten N N) (p : ℕ → ℝ) (a : ℕ) : Matrix N N ℝ := wave T p a * absorb T (p a) * T.2

/-- Filter `f < 2` has `m f` poles `p f`. Class `e < 2` has `size e` leaves `x`, with coefficients `Φ e x` and weights `w e x`. -/
structure Scheme where
  (m size : ℕ → ℕ)
  (p w : ℕ → ℕ → ℝ)
  Φ : ℕ → ℕ → ℕ → ℕ → ℝ

/-- `Z 0` is the leak and `Z 1` the gauge residual. `T` acts before the marked particle, and `T'` after it. -/
def Scheme.leaf (σ : Scheme) (T T' : Ten N N) (Z : Fin 2 → Matrix D N ℝ) (x : ℕ) : Fin 2 → Matrix D N ℝ
  | 0 => σ.Φ 0 x (σ.m 0) 0 • (Z 0 * wave T (σ.p 0) (σ.m 0)) +
    ∑ a ∈ range (σ.m 0), ∑ b ∈ range (σ.m 1), σ.Φ 0 x a b • (Z 0 * tap T (σ.p 0) a * tap T' (σ.p 1) b)
  | 1 => σ.Φ 1 x (σ.m 0) 0 • Z 1 + ∑ a ∈ range (σ.m 0), σ.Φ 1 x a 0 • (Z 0 * tap T (σ.p 0) a * wave T' (σ.p 1) (σ.m 1))

def Scheme.total (σ : Scheme) (T T' : Ten N N) (Z : Fin 2 → Matrix D N ℝ) (l : Matrix D D ℝ) (Γ : Fin 2 → Matrix N N ℝ) : ℝ :=
  ∑ e : Fin 2, ∑ x ∈ range (σ.size e), σ.w e x * ip l (Γ e) (σ.leaf T T' Z x e) (σ.leaf T T' Z x e)

/-- What Mj/ proves. -/
structure Scheme.Majorant (σ : Scheme) (k : Kern) (b θ c₀ c₁ : ℝ) : Prop where
  p_pos : ∀ f < 2, ∀ a < σ.m f, 0 < σ.p f a
  w_pos : ∀ e < 2, ∀ x < σ.size e, 0 < σ.w e x ∧ σ.w e x ≤ 1
  marked {D N : Type} [Fintype D] [DecidableEq D] [Fintype N] [DecidableEq N] {l Γ} {T : Ten N N} (Z : Fin 2 → Matrix D N ℝ) :
    l.PosSemidef → Γ.PosSemidef → lind T T Γ = 0 → (∀ p : ℝ, 0 < p → IsUnit (p • 1 - T.1)) →
    ∃ q ρ, 0 ≤ q ∧ 0 ≤ ρ ∧ Marked l T Γ (Z 0) k b θ q ρ ∧ q + c₀ * ρ ^ 2 + c₁ * ip l Γ (Z 1) (Z 1) ≤ σ.total T T Z l fun _ => Γ

/-- From here on, vectors have a parity `t`, which `(T t).2` flips. -/
def lin (T : Fin 2 → Ten N N) (Γ : Fin 2 → Matrix N N ℝ) (t : Fin 2) : Matrix N N ℝ :=
  (T t).1 * Γ t + Γ t * (T t).1ᵀ + (T t).2 * Γ (t + 1) * (T t).2ᵀ

/-- The norm `UUᵀ + Ξ 1` is equivalent to a norm `Γ` that no cell increases. -/
structure Frame (T : Fin 2 → Ten N N) (U : Fin 2 → Matrix N D ℝ) (O : Fin 2 → Matrix N (D ⊕ D) ℝ) (κ c : ℝ)
    (Ξ : Matrix (D ⊕ D) (D ⊕ D) ℝ →ₗ[ℝ] Fin 2 → Matrix N N ℝ) (Γ : Fin 2 → Matrix N N ℝ) : Prop where
  unit (t) {p : ℝ} : 0 < p → IsUnit (p • 1 - (T t).1)
  pos {H} (t) : H.PosSemidef → (Ξ H t).PosSemidef
  stat {H} (t) : H.PosSemidef → lin T (Ξ H) t + (2 * κ) • Ξ H t + O t * H * (O t)ᵀ = 0
  lin_le (t) : lin T Γ t ≤ 0
  ge (t) : U t * (U t)ᵀ + Ξ 1 t ≤ Γ t
  le (t) : Γ t ≤ c • (U t * (U t)ᵀ + Ξ 1 t)

/-- What Ch/ bounds. `Z p e` has parity `p + e`, and its rows have parity `p + 1`. -/
def Scheme.goal (σ : Scheme) (T : Fin 2 → Ten N N) (U : Fin 2 → Matrix N D ℝ) (Ξ : Fin 2 → Matrix N N ℝ)
    (Z : Fin 2 → Fin 2 → Matrix D N ℝ) (w : ℕ → Fin 2 → D → ℝ) (w' : ℝ) : ℝ :=
  ∑ p, σ.total (T p) (T (p + 1)) (Z p) (diagonal (w 0 (p + 1))) fun e =>
    U (p + e) * diagonal (w 1 (p + e)) * (U (p + e))ᵀ + w' • Ξ (p + e)

end
end Phi.Sk
end

section -- Fock.Basic
/-! The Fock inner product: bilinearity, positivity, adjointness, invariance, factorisation. -/

namespace Phi.Fock
open MvPolynomial
noncomputable section

variable {ι κ : Type}

/-- Induction by creation operators. -/
@[elab_as_elim]
theorem ind {P : Fock ι → Prop} (p : Fock ι) (one : P 1) (smul : ∀ (c : ℝ) p, P p → P (c • p))
    (add : ∀ p q, P p → P q → P (p + q)) (X_mul : ∀ i p, P p → P (X i * p)) : P p := by
  induction p using MvPolynomial.induction_on with
  --> a : ℝ  ⊢ P (C a)
  | C a => rw [C_eq_smul_one]; /-> ⊢ P (a • 1) -/ exact smul _ _ one
  --> p q : MvPolynomial ι ℝ;  hp : P p;  hq : P q  ⊢ P (p + q)
  | add p q hp hq => exact add _ _ hp hq
  --> p : MvPolynomial ι ℝ;  i : ι;  hp : P p  ⊢ P (p * X i)
  | mul_X p i hp => rw [mul_comm]; /-> ⊢ P (X i * p) -/ exact X_mul _ _ hp

theorem pderiv_X_eq [DecidableEq ι] (i j : ι) : pderiv i (X j : Fock ι) = if j = i then 1 else 0 := by
  rw [pderiv_X, Pi.single_apply]

theorem pderiv_X_mul [DecidableEq ι] (i j : ι) (p : Fock ι) :
    pderiv i (X j * p) = X j * pderiv i p + if j = i then p else 0 := by
  rw [pderiv_mul, pderiv_X_eq, ite_mul, one_mul, zero_mul, add_comm]

theorem pderiv_comm (i j : ι) (p : Fock ι) : pderiv i (pderiv j p) = pderiv j (pderiv i p) := by
  obtain rfl | h := eq_or_ne i j
  --> ⊢ (pderiv i) ((pderiv i) p) = (pderiv i) ((pderiv i) p)
  · rfl
  --> h : i ≠ j
  ext α
  --> α : ι →₀ ℕ  ⊢ coeff α ((pderiv i) ((pderiv j) p)) = coeff α ((pderiv j) ((pderiv i) p))
  simp only [coeff_pderiv, Finsupp.add_apply, Finsupp.single_eq_of_ne h, Finsupp.single_eq_of_ne h.symm, add_zero]
  --> ⊢ coeff ((α + fun₀ | i => 1) + fun₀ | j => 1) p * (↑(α j) + 1) * (↑(α i) + 1) = coeff ((α + fun₀ | j => 1) + fun₀ | i => 1) p * (↑(α i) + 1) * (↑(α j) + 1)
  rw [add_right_comm, mul_right_comm]

/-- `α!` -/
def fw (α : ι →₀ ℕ) : ℝ := α.prod fun _ k => (k.factorial : ℝ)

theorem fw_pos (α : ι →₀ ℕ) : 0 < fw α := Finset.prod_pos fun _ _ => Nat.cast_pos.2 (Nat.factorial_pos _)

@[simp] theorem fw_zero : fw (0 : ι →₀ ℕ) = 1 := by simp [fw]

@[simp] theorem fw_single (i : ι) (k : ℕ) : fw (Finsupp.single i k) = k.factorial := by simp [fw]

theorem fw_eq_prod [Fintype ι] (α : ι →₀ ℕ) : fw α = ∏ i, ((α i).factorial : ℝ) :=
  Finsupp.prod_fintype _ _ (by simp)

theorem fw_add_single (α : ι →₀ ℕ) (i : ι) : fw (α + Finsupp.single i 1) = (α i + 1) * fw α := by
  rw [fw, fw, ← Finsupp.mul_prod_erase' _ i _ (by simp), ← Finsupp.mul_prod_erase' α i _ (by simp)]
  --> ⊢ (↑((α + fun₀ | i => 1) i).factorial * (Finsupp.erase i (α + fun₀ | i => 1)).prod fun x k => ↑k.factorial) = (↑(α i) + 1) * (↑(α i).factorial * (Finsupp.erase i α).prod fun x k => ↑k.factorial)
  simp [Nat.factorial_succ, mul_assoc]

theorem fip_eq_sum {p : Fock ι} {s : Finset (ι →₀ ℕ)} (h : p.support ⊆ s) (q : Fock ι) :
    fip p q = ∑ α ∈ s, fw α * coeff α p * coeff α q :=
  Finset.sum_subset h fun α _ hα => by simp [notMem_support_iff.1 hα]

theorem fip_def (p q : Fock ι) : fip p q = ∑ α ∈ p.support, fw α * coeff α p * coeff α q := rfl

theorem fip_comm (p q : Fock ι) : fip p q = fip q p := by
  classical
  rw [fip_eq_sum (s := p.support ∪ q.support) Finset.subset_union_left,
    fip_eq_sum (s := p.support ∪ q.support) Finset.subset_union_right]
  --> ⊢ ∑ α ∈ support p ∪ support q, fw α * coeff α p * coeff α q = ∑ α ∈ support p ∪ support q, fw α * coeff α q * coeff α p
  exact Finset.sum_congr rfl fun _ _ => mul_right_comm ..

theorem fip_add_right (p q r : Fock ι) : fip p (q + r) = fip p q + fip p r := by
  simp only [fip_def, coeff_add, mul_add, Finset.sum_add_distrib]

theorem fip_add_left (p q r : Fock ι) : fip (p + q) r = fip p r + fip q r := by
  simp only [fip_comm _ r, fip_add_right]

theorem fip_smul_right (c : ℝ) (p q : Fock ι) : fip p (c • q) = c * fip p q := by
  simp only [fip_def, coeff_smul, smul_eq_mul, Finset.mul_sum, mul_left_comm _ c]

theorem fip_smul_left (c : ℝ) (p q : Fock ι) : fip (c • p) q = c * fip p q := by
  simp only [fip_comm _ q, fip_smul_right]

def fipL : Fock ι →ₗ[ℝ] Fock ι →ₗ[ℝ] ℝ := LinearMap.mk₂ ℝ fip fip_add_left fip_smul_left fip_add_right fip_smul_right

@[simp] theorem fipL_apply (p q : Fock ι) : fipL p q = fip p q := rfl

@[simp] theorem fip_zero_right (p : Fock ι) : fip p 0 = 0 := (fipL p).map_zero

@[simp] theorem fip_zero_left (p : Fock ι) : fip 0 p = 0 := by rw [fip_comm, fip_zero_right]

theorem fip_neg_right (p q : Fock ι) : fip p (-q) = -fip p q := (fipL p).map_neg q

theorem fip_neg_left (p q : Fock ι) : fip (-p) q = -fip p q := by simp only [fip_comm _ q, fip_neg_right]

theorem fip_sub_right (p q r : Fock ι) : fip p (q - r) = fip p q - fip p r := (fipL p).map_sub q r

theorem fip_sub_left (p q r : Fock ι) : fip (p - q) r = fip p r - fip q r := by
  simp only [fip_comm _ r, fip_sub_right]

theorem fip_sum_right {α : Type*} (s : Finset α) (p : Fock ι) (q : α → Fock ι) :
    fip p (∑ a ∈ s, q a) = ∑ a ∈ s, fip p (q a) := map_sum (fipL p) q s

theorem fip_sum_left {α : Type*} (s : Finset α) (p : α → Fock ι) (q : Fock ι) :
    fip (∑ a ∈ s, p a) q = ∑ a ∈ s, fip (p a) q := by simp only [fip_comm _ q, fip_sum_right]

theorem fip_monomial_left (α : ι →₀ ℕ) (a : ℝ) (q : Fock ι) : fip (monomial α a) q = fw α * a * coeff α q := by
  classical
  rw [fip_eq_sum support_monomial_subset]; /-> ⊢ ∑ α_1 ∈ {α}, fw α_1 * coeff α_1 ((monomial α) a) * coeff α_1 q = fw α * a * coeff α q -/ simp

theorem fip_one_left (q : Fock ι) : fip 1 q = coeff 0 q := by
  rw [one_def, fip_monomial_left]; /-> ⊢ fw 0 * 1 * coeff 0 q = coeff 0 q -/ simp

theorem fip_one_right (q : Fock ι) : fip q 1 = coeff 0 q := by rw [fip_comm, fip_one_left]

@[simp] theorem fip_one_one : fip (1 : Fock ι) 1 = 1 := by simp [fip_one_left]

theorem fip_self_pos {p : Fock ι} (h : p ≠ 0) : 0 < fip p p :=
  Finset.sum_pos (fun α hα => by
    --> ⊢ 0 < (α.prod fun x k => ↑k.factorial) * coeff α p * coeff α p
    rw [mul_assoc]; exact mul_pos (fw_pos α) (mul_self_pos.2 (mem_support_iff.1 hα))) (support_nonempty.2 h)

theorem fip_self_nonneg (p : Fock ι) : 0 ≤ fip p p := by
  obtain rfl | h := eq_or_ne p 0
  --> ⊢ 0 ≤ fip 0 0
  · simp
  --> h : p ≠ 0
  · exact (fip_self_pos h).le

theorem fip_self_eq_zero {p : Fock ι} : fip p p = 0 ↔ p = 0 :=
  ⟨fun h => by_contra fun h' => (fip_self_pos h').ne' h, fun h => by simp [h]⟩

theorem ext_fip {p q : Fock ι} (h : ∀ r, fip r p = fip r q) : p = q := by
  rw [← sub_eq_zero, ← fip_self_eq_zero, fip_sub_right, h, sub_self]

/-- Creation is adjoint to annihilation. -/
theorem fip_X_mul_left (i : ι) (p q : Fock ι) : fip (X i * p) q = fip p (pderiv i q) := by
  induction p using MvPolynomial.induction_on' with
  --> p r : MvPolynomial ι ℝ;  hp : fip (X i * p) q = fip p ((pderiv i) q)
  --> hr : fip (X i * r) q = fip r ((pderiv i) q)  ⊢ fip (X i * (p + r)) q = fip (p + r) ((pderiv i) q)
  | add p r hp hr => simp only [mul_add, fip_add_left, hp, hr]
  | monomial α a =>
    --> α : ι →₀ ℕ;  a : ℝ  ⊢ fip (X i * (monomial α) a) q = fip ((monomial α) a) ((pderiv i) q)
    rw [mul_comm, X, monomial_mul, fip_monomial_left, fip_monomial_left, coeff_pderiv, fw_add_single]; /-> ⊢ (↑(α i) + 1) * fw α * (a * 1) * coeff (α + fun₀ | i => 1) q = fw α * a * (coeff (α + fun₀ | i => 1) q * (↑(α i) + 1)) -/ ring

theorem fip_X_mul_right (i : ι) (p q : Fock ι) : fip p (X i * q) = fip (pderiv i p) q := by
  rw [fip_comm, fip_X_mul_left, fip_comm]

theorem fip_X_pow (i : ι) (a b : ℕ) : fip (X i ^ a) (X i ^ b) = if a = b then (a.factorial : ℝ) else 0 := by
  classical
  simp [X_pow_eq_monomial, fip_monomial_left, (Finsupp.single_injective i).eq_iff, eq_comm]

theorem prod_X_pow_eq [Fintype ι] (a : ι → ℕ) :
    (∏ i, X i ^ a i : Fock ι) = monomial (Finsupp.equivFunOnFinite.symm a) 1 := by
  simp [monomial_eq]

theorem fip_prod_X_pow [Fintype ι] (a b : ι → ℕ) :
    fip (∏ i, X i ^ a i) (∏ i, X i ^ b i) = if a = b then ∏ i, ((a i).factorial : ℝ) else 0 := by
  classical
  simp [prod_X_pow_eq, fip_monomial_left, fw_eq_prod, eq_comm]

theorem fip_rename {f : ι → κ} (hf : f.Injective) (p q : Fock ι) : fip (rename f p) (rename f q) = fip p q := by
  induction p using ind generalizing q with
  --> ⊢ fip ((rename f) 1) ((rename f) q) = fip 1 q
  | one => rw [map_one, fip_one_left, fip_one_left]; /-> ⊢ coeff 0 ((rename f) q) = coeff 0 q -/ exact constantCoeff_rename f q
  --> c : ℝ;  hp : ∀ (q : Fock ι), fip ((rename f) p) ((rename f) q) = fip p q
  --> ⊢ fip ((rename f) (c • p)) ((rename f) q) = fip (c • p) q
  | smul c p hp => simp only [map_smul, fip_smul_left, hp]
  --> r : Fock ι;  hp : ∀ (q : Fock ι), fip ((rename f) p) ((rename f) q) = fip p q
  --> hr : ∀ (q : Fock ι), fip ((rename f) r) ((rename f) q) = fip r q
  --> ⊢ fip ((rename f) (p + r)) ((rename f) q) = fip (p + r) q
  | add p r hp hr => simp only [map_add, fip_add_left, hp, hr]
  --> i : ι;  hp : ∀ (q : Fock ι), fip ((rename f) p) ((rename f) q) = fip p q
  --> ⊢ fip ((rename f) (X i * p)) ((rename f) q) = fip (X i * p) q
  | X_mul i p hp => rw [map_mul, rename_X, fip_X_mul_left, fip_X_mul_left, pderiv_rename hf, hp]

/-! ### Disjoint sets of variables -/

@[elab_as_elim]
theorem supported_ind {s : Set ι} {P : ∀ p : Fock ι, p ∈ supported ℝ s → Prop} (one : P 1 (one_mem _))
    (smul : ∀ (c : ℝ) p h, P p h → P (c • p) (Subalgebra.smul_mem _ h c))
    (add : ∀ p q hp hq, P p hp → P q hq → P (p + q) (add_mem hp hq))
    (X_mul : ∀ i p (hi : i ∈ s) h, P p h → P (X i * p) (mul_mem (X_mem_supported.2 hi) h))
    {p : Fock ι} (h : p ∈ supported ℝ s) : P p h := by
  suffices ∃ h, P p h from this.2
  rw [supported_eq_range_rename, AlgHom.mem_range] at h
  --> h : ∃ x, (rename Subtype.val) x = p
  obtain ⟨q, hq⟩ := h
  --> q : MvPolynomial { x // x ∈ s } ℝ;  hq : (rename Subtype.val) q = p
  rw [← hq]; clear hq
  --> ⊢ ∃ (h : (rename Subtype.val) q ∈ supported ℝ s), P ((rename Subtype.val) q) h
  induction q using ind with
  --> ⊢ ∃ (h : (rename Subtype.val) 1 ∈ supported ℝ s), P ((rename Subtype.val) 1) h
  | one => rw [map_one]; /-> ⊢ ∃ (h : 1 ∈ supported ℝ s), P 1 h -/ exact ⟨_, one⟩
  --> c : ℝ;  p : Fock { x // x ∈ s }
  --> hp : ∃ (h : (rename Subtype.val) p ∈ supported ℝ s), P ((rename Subtype.val) p) h
  --> ⊢ ∃ (h : (rename Subtype.val) (c • p) ∈ supported ℝ s), P ((rename Subtype.val) (c • p)) h
  | smul c p hp => rw [map_smul]; /-> ⊢ ∃ (h : c • (rename Subtype.val) p ∈ supported ℝ s), P (c • (rename Subtype.val) p) h -/ exact ⟨_, smul c _ _ hp.2⟩
  --> p r : Fock { x // x ∈ s }
  --> hp : ∃ (h : (rename Subtype.val) p ∈ supported ℝ s), P ((rename Subtype.val) p) h
  --> hr : ∃ (h : (rename Subtype.val) r ∈ supported ℝ s), P ((rename Subtype.val) r) h
  --> ⊢ ∃ (h : (rename Subtype.val) (p + r) ∈ supported ℝ s), P ((rename Subtype.val) (p + r)) h
  | add p r hp hr => rw [map_add]; /-> ⊢ ∃ (h : (rename Subtype.val) p + (rename Subtype.val) r ∈ supported ℝ s), P ((rename Subtype.val) p + (rename Subtype.val) r) h -/ exact ⟨_, add _ _ _ _ hp.2 hr.2⟩
  --> i : { x // x ∈ s };  p : Fock { x // x ∈ s }
  --> hp : ∃ (h : (rename Subtype.val) p ∈ supported ℝ s), P ((rename Subtype.val) p) h
  --> ⊢ ∃ (h : (rename Subtype.val) (X i * p) ∈ supported ℝ s), P ((rename Subtype.val) (X i * p)) h
  | X_mul i p hp => rw [map_mul, rename_X]; /-> ⊢ ∃ (h : X ↑i * (rename Subtype.val) p ∈ supported ℝ s), P (X ↑i * (rename Subtype.val) p) h -/ exact ⟨_, X_mul _ _ i.2 _ hp.2⟩

theorem pderiv_eq_zero_of_supported {s : Set ι} {p : Fock ι} (h : p ∈ supported ℝ s) {i : ι} (hi : i ∉ s) :
    pderiv i p = 0 :=
  pderiv_eq_zero_of_notMem_vars fun h' => hi (mem_supported.1 h h')

theorem pderiv_mem_supported {s : Set ι} {p : Fock ι} (h : p ∈ supported ℝ s) (i : ι) :
    pderiv i p ∈ supported ℝ s := by
  classical
  induction h using supported_ind with
  --> ⊢ (pderiv i) 1 ∈ supported ℝ s
  | one => rw [pderiv_one]; /-> ⊢ 0 ∈ supported ℝ s -/ exact zero_mem _
  --> c : ℝ;  hp : (pderiv i) p ∈ supported ℝ s  ⊢ (pderiv i) (c • p) ∈ supported ℝ s
  | smul c p _ hp => rw [Derivation.map_smul]; /-> ⊢ c • (pderiv i) p ∈ supported ℝ s -/ exact Subalgebra.smul_mem _ hp c
  --> r : Fock ι;  hq✝ : r ∈ supported ℝ s;  hp : (pderiv i) p ∈ supported ℝ s
  --> hr : (pderiv i) r ∈ supported ℝ s  ⊢ (pderiv i) (p + r) ∈ supported ℝ s
  | add p r _ _ hp hr => rw [map_add]; /-> ⊢ (pderiv i) p + (pderiv i) r ∈ supported ℝ s -/ exact add_mem hp hr
  | X_mul j p hj h hp =>
    --> j : ι;  hj : j ∈ s;  hp : (pderiv i) p ∈ supported ℝ s  ⊢ (pderiv i) (X j * p) ∈ supported ℝ s
    rw [pderiv_X_mul]
    --> ⊢ (X j * (pderiv i) p + if j = i then p else 0) ∈ supported ℝ s
    exact add_mem (mul_mem (X_mem_supported.2 hj) hp) (by split_ifs; /-> h✝ : j = i  ⊢ p ∈ supported ℝ s -/ exacts [h, zero_mem _])

theorem fip_mul_mul {s t : Set ι} (h : Disjoint s t) {p q p' q' : Fock ι} (hp : p ∈ supported ℝ s)
    (hq : q ∈ supported ℝ s) (hp' : p' ∈ supported ℝ t) (hq' : q' ∈ supported ℝ t) :
    fip (p * p') (q * q') = fip p q * fip p' q' := by
  induction hp using supported_ind generalizing q with
  --> c : ℝ;  hp : ∀ {q : Fock ι}, q ∈ supported ℝ s → fip (p * p') (q * q') = fip p q * fip p' q'
  --> ⊢ fip (c • p * p') (q * q') = fip (c • p) q * fip p' q'
  | smul c p _ hp => rw [smul_mul_assoc, fip_smul_left, fip_smul_left, hp hq, mul_assoc]
  --> r : Fock ι;  hq✝ : r ∈ supported ℝ s
  --> hp : ∀ {q : Fock ι}, q ∈ supported ℝ s → fip (p * p') (q * q') = fip p q * fip p' q'
  --> hr : ∀ {q : Fock ι}, q ∈ supported ℝ s → fip (r * p') (q * q') = fip r q * fip p' q'
  --> ⊢ fip ((p + r) * p') (q * q') = fip (p + r) q * fip p' q'
  | add p r _ _ hp hr => rw [add_mul, fip_add_left, fip_add_left, hp hq, hr hq, add_mul]
  | X_mul i p hi _ hp =>
    --> i : ι;  hi : i ∈ s
    --> hp : ∀ {q : Fock ι}, q ∈ supported ℝ s → fip (p * p') (q * q') = fip p q * fip p' q'
    --> ⊢ fip (X i * p * p') (q * q') = fip (X i * p) q * fip p' q'
    rw [mul_assoc, fip_X_mul_left, fip_X_mul_left, pderiv_mul,
      pderiv_eq_zero_of_supported hq' (Set.disjoint_left.1 h hi), mul_zero, add_zero, hp (pderiv_mem_supported hq i)]
  | one =>
    --> ⊢ fip (1 * p') (q * q') = fip 1 q * fip p' q'
    rw [one_mul]
    --> ⊢ fip p' (q * q') = fip 1 q * fip p' q'
    induction hp' using supported_ind generalizing q' with
    --> ⊢ fip 1 (q * q') = fip 1 q * fip 1 q'
    | one => simp only [fip_one_left]; /-> ⊢ coeff 0 (q * q') = coeff 0 q * coeff 0 q' -/ exact constantCoeff.map_mul q q'
    --> c : ℝ;  h✝ : p ∈ supported ℝ t
    --> hp : ∀ {q' : Fock ι}, q' ∈ supported ℝ t → fip p (q * q') = fip 1 q * fip p q'
    --> ⊢ fip (c • p) (q * q') = fip 1 q * fip (c • p) q'
    | smul c p _ hp => rw [fip_smul_left, fip_smul_left, hp hq', mul_left_comm]
    --> r : Fock ι;  hp✝ : p ∈ supported ℝ t;  hq✝ : r ∈ supported ℝ t
    --> hp : ∀ {q' : Fock ι}, q' ∈ supported ℝ t → fip p (q * q') = fip 1 q * fip p q'
    --> hr : ∀ {q' : Fock ι}, q' ∈ supported ℝ t → fip r (q * q') = fip 1 q * fip r q'
    --> ⊢ fip (p + r) (q * q') = fip 1 q * fip (p + r) q'
    | add p r _ _ hp hr => rw [fip_add_left, fip_add_left, hp hq', hr hq', mul_add]
    | X_mul i p hi _ hp =>
      --> i : ι;  hi : i ∈ t;  h✝ : p ∈ supported ℝ t
      --> hp : ∀ {q' : Fock ι}, q' ∈ supported ℝ t → fip p (q * q') = fip 1 q * fip p q'
      --> ⊢ fip (X i * p) (q * q') = fip 1 q * fip (X i * p) q'
      rw [fip_X_mul_left, fip_X_mul_left, pderiv_mul,
        pderiv_eq_zero_of_supported hq (Set.disjoint_right.1 h hi), zero_mul, zero_add, hp (pderiv_mem_supported hq' i)]

theorem fip_prod_prod {β : Type*} {S : β → Set ι} (hS : Pairwise fun a b => Disjoint (S a) (S b)) {p q : β → Fock ι}
    (hp : ∀ b, p b ∈ supported ℝ (S b)) (hq : ∀ b, q b ∈ supported ℝ (S b)) (s : Finset β) :
    fip (∏ b ∈ s, p b) (∏ b ∈ s, q b) = ∏ b ∈ s, fip (p b) (q b) := by
  induction s using Finset.cons_induction with
  --> ⊢ fip (∏ b ∈ ∅, p b) (∏ b ∈ ∅, q b) = ∏ b ∈ ∅, fip (p b) (q b)
  | empty => simp
  | cons a s ha ih =>
    --> a : β;  ha : a ∉ s;  ih : fip (∏ b ∈ s, p b) (∏ b ∈ s, q b) = ∏ b ∈ s, fip (p b) (q b)
    --> ⊢ fip (∏ b ∈ Finset.cons a s ha, p b) (∏ b ∈ Finset.cons a s ha, q b) = ∏ b ∈ Finset.cons a s ha, fip (p b) (q b)
    have key (r : β → Fock ι) (hr : ∀ b, r b ∈ supported ℝ (S b)) : ∏ b ∈ s, r b ∈ supported ℝ (S a)ᶜ :=
      prod_mem fun b hb => supported_mono (hS (ne_of_mem_of_not_mem hb ha)).subset_compl_right (hr b)
    simp only [Finset.prod_cons]
    --> ⊢ fip (p a * ∏ b ∈ s, p b) (q a * ∏ b ∈ s, q b) = fip (p a) (q a) * ∏ b ∈ s, fip (p b) (q b)
    rw [fip_mul_mul disjoint_compl_right (hp a) (hq a) (key p hp) (key q hq), ih]

@[instance_reducible] def core (ι : Type) : InnerProductSpace.Core ℝ (Fock ι) where
  inner := fip
  conj_inner_symm p q := fip_comm q p
  re_inner_nonneg := fip_self_nonneg
  add_left := fip_add_left
  smul_left p q c := fip_smul_left c p q
  definite _ := fip_self_eq_zero.1

end
end Phi.Fock

/-! `open scoped Phi.FockNorm` makes `Fock ι` a real inner product space. -/
namespace Phi.FockNorm

noncomputable scoped instance normedGroup {ι : Type} : NormedAddCommGroup (Fock ι) := (Fock.core ι).toNormedAddCommGroup

noncomputable scoped instance innerSpace {ι : Type} : InnerProductSpace ℝ (Fock ι) := .ofCore (Fock.core ι).toCore

end Phi.FockNorm

namespace Phi.Fock
open scoped FockNorm
variable {ι : Type}

theorem inner_eq_fip (p q : Fock ι) : inner ℝ p q = fip p q := rfl

theorem norm_eq_sqrt_fip (p : Fock ι) : ‖p‖ = √(fip p p) := rfl

theorem fip_self_eq_norm_sq (p : Fock ι) : fip p p = ‖p‖ ^ 2 := real_inner_self_eq_norm_sq p

theorem abs_fip_le (p q : Fock ι) : |fip p q| ≤ ‖p‖ * ‖q‖ := abs_real_inner_le_norm p q

theorem fip_le (p q : Fock ι) : fip p q ≤ ‖p‖ * ‖q‖ := real_inner_le_norm p q

theorem fip_sq_le (p q : Fock ι) : fip p q ^ 2 ≤ fip p p * fip q q := by
  rw [sq]; /-> ⊢ fip p q * fip p q ≤ fip p p * fip q q -/ exact real_inner_mul_inner_self_le p q

theorem two_mul_fip_le (p q : Fock ι) : 2 * fip p q ≤ fip p p + fip q q := by
  have := fip_self_nonneg (p - q)
  --> this : 0 ≤ fip (p - q) (p - q)
  simp only [fip_sub_left, fip_sub_right, fip_comm q p] at this
  --> this : 0 ≤ fip p p - fip p q - (fip p q - fip q q)
  linarith

theorem norm_rename {κ : Type} {f : ι → κ} (hf : f.Injective) (p : Fock ι) : ‖MvPolynomial.rename f p‖ = ‖p‖ := by
  rw [norm_eq_sqrt_fip, fip_rename hf, norm_eq_sqrt_fip]

end Phi.Fock
end

section -- Fock.Ops
/-! `cre`, `ann`, `dGamma`, the second quantisation `gamma`, and Gram forms. -/

namespace Phi.Fock
open MvPolynomial Matrix
noncomputable section

variable {ι κ ν : Type} [Fintype ι] [Fintype κ] [Fintype ν]

/-- One-particle states. -/
def lin : (ι → ℝ) →ₗ[ℝ] Fock ι := Fintype.linearCombination ℝ X

theorem lin_def (f : ι → ℝ) : lin f = ∑ i, f i • X i := rfl

@[simp] theorem lin_single [DecidableEq ι] (i : ι) (c : ℝ) : lin (Pi.single i c) = c • X i := by simp [lin]

theorem isHomogeneous_lin (f : ι → ℝ) : (lin f).IsHomogeneous 1 :=
  (homogeneousSubmodule ι ℝ 1).sum_mem fun i _ => Submodule.smul_mem _ _ (isHomogeneous_X ℝ i)

@[simp] theorem constantCoeff_lin (f : ι → ℝ) : constantCoeff (lin f) = 0 := by simp [lin_def]

@[simp] theorem eval_lin (x f : ι → ℝ) : eval x (lin f) = f ⬝ᵥ x := by simp [lin_def, dotProduct]

@[simp] theorem pderiv_lin (i : ι) (f : ι → ℝ) : pderiv i (lin f) = C (f i) := by
  classical
  simp [lin_def, Pi.single_apply, C_eq_smul_one]

theorem cre_apply (f : ι → ℝ) (p : Fock ι) : cre f p = lin f * p := by simp [cre, lin_def, Finset.sum_mul]

theorem cre_pow_apply (f : ι → ℝ) (k : ℕ) (p : Fock ι) : (cre f ^ k) p = lin f ^ k * p := by
  induction k with
  --> ⊢ (cre f ^ 0) p = lin f ^ 0 * p
  | zero => simp
  --> ih : (cre f ^ k) p = lin f ^ k * p  ⊢ (cre f ^ (k + 1)) p = lin f ^ (k + 1) * p
  | succ k ih => rw [pow_succ', Module.End.mul_apply, ih, cre_apply, pow_succ', mul_assoc]

theorem ann_apply (f : ι → ℝ) (p : Fock ι) : ann f p = ∑ i, f i • pderiv i p := by simp [ann]

@[simp] theorem ann_single [DecidableEq ι] (i : ι) (c : ℝ) (p : Fock ι) : ann (Pi.single i c) p = c • pderiv i p := by
  simp [ann_apply, Pi.single_apply]

theorem ann_mul (f : ι → ℝ) (p q : Fock ι) : ann f (p * q) = ann f p * q + p * ann f q := by
  simp only [ann_apply, pderiv_mul, smul_add, Finset.sum_add_distrib, Finset.sum_mul, Finset.mul_sum, smul_mul_assoc,
    mul_smul_comm]

@[simp] theorem ann_C (f : ι → ℝ) (c : ℝ) : ann f (C c) = 0 := by simp [ann_apply]

@[simp] theorem ann_one (f : ι → ℝ) : ann f 1 = 0 := ann_C f 1

@[simp] theorem ann_X (f : ι → ℝ) (i : ι) : ann f (X i) = C (f i) := by
  classical
  simp [ann_apply, Pi.single_apply, C_eq_smul_one]

@[simp] theorem ann_lin (f g : ι → ℝ) : ann f (lin g) = C (f ⬝ᵥ g) := by
  simp [ann_apply, dotProduct, smul_eq_C_mul]

theorem ann_X_mul (f : ι → ℝ) (i : ι) (p : Fock ι) : ann f (X i * p) = X i * ann f p + f i • p := by
  rw [ann_mul, ann_X, C_mul', add_comm]

theorem ann_lin_mul (f g : ι → ℝ) (p : Fock ι) : ann f (lin g * p) = lin g * ann f p + (f ⬝ᵥ g) • p := by
  rw [ann_mul, ann_lin, C_mul', add_comm]

theorem pderiv_ann (i : ι) (f : ι → ℝ) (p : Fock ι) : pderiv i (ann f p) = ann f (pderiv i p) := by
  simp only [ann_apply, map_sum, Derivation.map_smul, pderiv_comm i]

theorem ann_comm (f g : ι → ℝ) (p : Fock ι) : ann f (ann g p) = ann g (ann f p) := by
  simp only [ann_apply f, map_sum, map_smul, pderiv_ann]

theorem fip_lin_mul_left (f : ι → ℝ) (p q : Fock ι) : fip (lin f * p) q = fip p (ann f q) := by
  simp only [lin_def, ann_apply, Finset.sum_mul, smul_mul_assoc, fip_sum_left, fip_sum_right, fip_smul_left,
    fip_smul_right, fip_X_mul_left]

theorem fip_lin_mul_right (f : ι → ℝ) (p q : Fock ι) : fip p (lin f * q) = fip (ann f p) q := by
  rw [fip_comm, fip_lin_mul_left, fip_comm]

theorem fip_lin_lin (f g : ι → ℝ) : fip (lin f) (lin g) = f ⬝ᵥ g := by
  rw [← mul_one (lin f), fip_lin_mul_left, ann_lin, fip_one_left, coeff_zero_C]

theorem fip_lin_pow_mul_right (f : ι → ℝ) (k : ℕ) (p q : Fock ι) : fip p (lin f ^ k * q) = fip ((ann f ^ k) p) q := by
  induction k generalizing p with
  --> ⊢ fip p (lin f ^ 0 * q) = fip ((ann f ^ 0) p) q
  | zero => simp
  --> ih : ∀ (p : Fock ι), fip p (lin f ^ k * q) = fip ((ann f ^ k) p) q
  --> ⊢ fip p (lin f ^ (k + 1) * q) = fip ((ann f ^ (k + 1)) p) q
  | succ k ih => rw [pow_succ', mul_assoc, fip_lin_mul_right, ih, pow_succ, Module.End.mul_apply]

theorem wick4_apply (f : ι → ℝ) (p : Fock ι) :
    wick4 f p = ∑ k ∈ Finset.range 5, (Nat.choose 4 k : ℝ) • (lin f ^ k * (ann f ^ (4 - k)) p) := by
  simp only [wick4, LinearMap.sum_apply, LinearMap.smul_apply, Module.End.mul_apply, cre_pow_apply]

theorem fip_wick4_symm (f : ι → ℝ) (p q : Fock ι) : fip (wick4 f p) q = fip p (wick4 f q) := by
  rw [fip_comm]
  --> ⊢ fip q ((wick4 f) p) = fip p ((wick4 f) q)
  simp only [wick4_apply, fip_sum_right, fip_smul_right, fip_lin_pow_mul_right]
  --> ⊢ ∑ x ∈ Finset.range 5, ↑(Nat.choose 4 x) * fip ((ann f ^ x) q) ((ann f ^ (4 - x)) p) = ∑ x ∈ Finset.range 5, ↑(Nat.choose 4 x) * fip ((ann f ^ x) p) ((ann f ^ (4 - x)) q)
  rw [← Finset.sum_flip]
  --> ⊢ ∑ r ∈ Finset.range (4 + 1), ↑(Nat.choose 4 (4 - r)) * fip ((ann f ^ (4 - r)) q) ((ann f ^ (4 - (4 - r))) p) = …
  refine Finset.sum_congr rfl fun k hk => ?_
  --> k : ℕ;  hk : k ∈ Finset.range 5
  --> ⊢ ↑(Nat.choose 4 (4 - k)) * fip ((ann f ^ (4 - k)) q) ((ann f ^ (4 - (4 - k))) p) = ↑(Nat.choose 4 k) * fip ((ann f ^ k) p) ((ann f ^ (4 - k)) q)
  have hk := Finset.mem_range_succ_iff.1 hk
  --> hk : k ≤ 4
  rw [Nat.choose_symm hk, Nat.sub_sub_self hk, fip_comm]

/-! ### Gram forms -/

def gramF (w : Matrix ι ι ℝ) (u v : ι → Fock κ) : ℝ := ∑ i, ∑ j, w i j * fip (u i) (v j)

omit [Fintype κ] in
theorem gramF_comm (w : Matrix ι ι ℝ) (u v : ι → Fock κ) : gramF w u v = gramF wᵀ v u := by
  rw [gramF, Finset.sum_comm]; /-> ⊢ ∑ y, ∑ x, w x y * fip (u x) (v y) = gramF wᵀ v u -/ simp only [gramF, transpose_apply, fip_comm (u _)]

omit [Fintype κ] in
theorem gramF_eq (w : Matrix ι ι ℝ) (u v : ι → Fock κ) : gramF w u v = ∑ i, fip (u i) (∑ j, w i j • v j) := by
  simp only [gramF, fip_sum_right, fip_smul_right]

omit [Fintype κ] in
theorem gramF_mul (A : Matrix ι ν ℝ) (B : Matrix ν ι ℝ) (u v : ι → Fock κ) :
    gramF (A * B) u v = ∑ k, fip (∑ i, A i k • u i) (∑ j, B k j • v j) := by
  simp only [gramF, fip_sum_left]
  --> ⊢ ∑ i, ∑ j, (A * B) i j * fip (u i) (v j) = ∑ x, ∑ a, fip (A a x • u a) (∑ j, B x j • v j)
  simp only [fip_sum_right, fip_smul_left, fip_smul_right, mul_apply, Finset.sum_mul]
  --> ⊢ ∑ x, ∑ x_1, ∑ i, A x i * B i x_1 * fip (u x) (v x_1) = ∑ x, ∑ x_1, ∑ x_2, B x x_2 * (A x_1 x * fip (u x_1) (v x_2))
  rw [Finset.sum_comm_cycle]
  --> ⊢ ∑ z, ∑ x, ∑ y, A x z * B z y * fip (u x) (v y) = ∑ x, ∑ x_1, ∑ x_2, B x x_2 * (A x_1 x * fip (u x_1) (v x_2))
  simp only [mul_assoc, mul_left_comm (A _ _)]

omit [Fintype κ] in
open scoped MatrixOrder in
theorem gramF_nonneg {w : Matrix ι ι ℝ} (hw : w.PosSemidef) (u : ι → Fock κ) : 0 ≤ gramF w u u := by
  classical
  obtain ⟨B, rfl⟩ := CStarAlgebra.nonneg_iff_eq_star_mul_self.mp hw.nonneg
  --> B : Matrix ι ι ℝ;  hw : (star B * B).PosSemidef  ⊢ 0 ≤ gramF (star B * B) u u
  rw [gramF_mul]
  --> ⊢ 0 ≤ ∑ k, fip (∑ i, star B i k • u i) (∑ j, B k j • u j)
  exact Finset.sum_nonneg fun _ _ => fip_self_nonneg _

omit [Fintype κ] in
theorem gramF_mono {w w' : Matrix ι ι ℝ} (hw : (w' - w).PosSemidef) (u : ι → Fock κ) : gramF w u u ≤ gramF w' u u := by
  simpa only [gramF, Matrix.sub_apply, sub_mul, Finset.sum_sub_distrib, sub_nonneg] using gramF_nonneg hw u

omit [Fintype κ] in
theorem gramF_sq_le {w : Matrix ι ι ℝ} (hw : w.PosSemidef) (u v : ι → Fock κ) :
    gramF w u v ^ 2 ≤ gramF w u u * gramF w v v := by
  have hs : gramF w v u = gramF w u v := by rw [gramF_comm, show wᵀ = w from hw.1]
  have := discrim_le_zero (a := gramF w u u) (b := gramF w u v + gramF w v u) (c := gramF w v v) fun t => by
    --> t : ℝ  ⊢ 0 ≤ gramF w u u * (t * t) + (gramF w u v + gramF w v u) * t + gramF w v v
    refine (gramF_nonneg hw fun i => t • u i + v i).trans_eq ?_
    --> ⊢ (gramF w (fun i => t • u i + v i) fun i => t • u i + v i) = …
    simp only [gramF, ← Finset.sum_add_distrib, Finset.sum_mul, fip_add_left, fip_add_right, fip_smul_left, fip_smul_right]
    --> ⊢ ∑ x, ∑ x_1, w x x_1 * (t * (t * fip (u x) (u x_1) + fip (v x) (u x_1)) + (t * fip (u x) (v x_1) + fip (v x) (v x_1))) = ∑ x, ∑ x_1, (w x x_1 * fip (u x) (u x_1) * (t * t) + (w x x_1 * fip (u x) (v x_1) + w x x_1 * fip (v x) (u x_1)) * t + w x x_1 * fip (v x) (v x_1))
    exact Finset.sum_congr rfl fun _ _ => Finset.sum_congr rfl fun _ _ => by ring
  --> this : discrim (gramF w u u) (gramF w u v + gramF w v u) (gramF w v v) ≤ 0
  rw [discrim, hs] at this
  --> this : (gramF w u v + gramF w u v) ^ 2 - 4 * gramF w u u * gramF w v v ≤ 0
  linarith

omit [Fintype κ] in
/-- Cauchy-Schwarz between a form and its inverse. -/
theorem sum_fip_sq_le_gramF [DecidableEq ι] {w w' : Matrix ι ι ℝ} (hw : w.PosSemidef) (h : w * w' = 1)
    (u G : ι → Fock κ) : (∑ i, fip (u i) (G i)) ^ 2 ≤ gramF w u u * gramF w' G G := by
  have key (u : ι → Fock κ) : gramF w u (fun j => ∑ k, w' j k • G k) = ∑ i, fip (u i) (G i) := by
    rw [gramF_eq]
    --> ⊢ ∑ i, fip (u i) (∑ j, w i j • ∑ k, w' j k • G k) = ∑ i, fip (u i) (G i)
    congr! 2 with i
    --> i : ι;  a✝ : i ∈ Finset.univ  ⊢ ∑ j, w i j • ∑ k, w' j k • G k = G i
    simp only [Finset.smul_sum, smul_smul]
    --> ⊢ ∑ x, ∑ x_1, (w i x * w' x x_1) • G x_1 = G i
    rw [Finset.sum_comm]
    --> ⊢ ∑ y, ∑ x, (w i x * w' x y) • G y = G i
    simp [← Finset.sum_smul, ← mul_apply, h, one_apply]
  have := gramF_sq_le hw u fun j => ∑ k, w' j k • G k
  --> this : (gramF w u fun j => ∑ k, w' j k • G k) ^ 2 ≤ gramF w u u * gramF w (fun j => ∑ k, w' j k • G k) fun j => ∑ k, w' j k • G k
  rw [key, key] at this
  --> this : (∑ i, fip (u i) (G i)) ^ 2 ≤ gramF w u u * ∑ i, fip (∑ k, w' i k • G k) (G i)
  simpa only [gramF_eq w', fip_comm (G _)] using this

/-! ### `dGamma` -/

theorem dGamma_apply (w : Matrix ι ι ℝ) (p : Fock ι) : dGamma w p = ∑ i, X i * ann (w i) p := by
  simp [dGamma, ann_apply, Finset.mul_sum]

theorem dGamma_add (w w' : Matrix ι ι ℝ) : dGamma (w + w') = dGamma w + dGamma w' := by
  simp only [dGamma, Matrix.add_apply, add_smul, Finset.sum_add_distrib]

theorem dGamma_smul (c : ℝ) (w : Matrix ι ι ℝ) : dGamma (c • w) = c • dGamma w := by
  simp only [dGamma, Matrix.smul_apply, smul_eq_mul, Finset.smul_sum, smul_smul]

def dGammaL : Matrix ι ι ℝ →ₗ[ℝ] Module.End ℝ (Fock ι) := ⟨⟨dGamma, dGamma_add⟩, dGamma_smul⟩

@[simp] theorem dGamma_zero : dGamma (0 : Matrix ι ι ℝ) = 0 := dGammaL.map_zero

theorem dGamma_sub (w w' : Matrix ι ι ℝ) : dGamma (w - w') = dGamma w - dGamma w' := dGammaL.map_sub w w'

theorem dGamma_sum {α : Type*} (s : Finset α) (w : α → Matrix ι ι ℝ) :
    dGamma (∑ a ∈ s, w a) = ∑ a ∈ s, dGamma (w a) := map_sum dGammaL w s

theorem dGamma_mul (w : Matrix ι ι ℝ) (p q : Fock ι) : dGamma w (p * q) = dGamma w p * q + p * dGamma w q := by
  simp only [dGamma_apply, ann_mul, mul_add, Finset.sum_add_distrib, Finset.sum_mul, Finset.mul_sum, mul_assoc,
    mul_left_comm p]

@[simp] theorem dGamma_C (w : Matrix ι ι ℝ) (c : ℝ) : dGamma w (C c) = 0 := by simp [dGamma_apply]

@[simp] theorem dGamma_vac (w : Matrix ι ι ℝ) : dGamma w 1 = 0 := dGamma_C w 1

theorem dGamma_X (w : Matrix ι ι ℝ) (j : ι) : dGamma w (X j) = lin (wᵀ j) := by
  simp only [dGamma_apply, ann_X, lin_def, mul_comm (X _), C_mul', transpose_apply]

theorem dGamma_lin (w : Matrix ι ι ℝ) (f : ι → ℝ) : dGamma w (lin f) = lin (w *ᵥ f) := by
  simp only [dGamma_apply, ann_lin, mul_comm (X _), C_mul']; /-> ⊢ ∑ x, (w x ⬝ᵥ f) • X x = lin (w *ᵥ f) -/ rfl

theorem dGamma_diagonal_monomial [DecidableEq ι] (d : ι → ℝ) (α : ι →₀ ℕ) (c : ℝ) :
    dGamma (diagonal d) (monomial α c) = (∑ i, d i * α i) • monomial α c := by
  rw [dGamma_apply, Finset.sum_smul]
  --> ⊢ ∑ i, X i * (ann (diagonal d i)) ((monomial α) c) = ∑ i, (d i * ↑(α i)) • (monomial α) c
  refine Finset.sum_congr rfl fun i _ => ?_
  --> i : ι;  x✝ : i ∈ Finset.univ
  --> ⊢ X i * (ann (diagonal d i)) ((monomial α) c) = (d i * ↑(α i)) • (monomial α) c
  rw [show diagonal d i = Pi.single i (d i) from row_diagonal d i, ann_single, mul_smul_comm, X_mul_pderiv_monomial,
    ← smul_smul, Nat.cast_smul_eq_nsmul]

theorem fip_dGamma (w : Matrix ι ι ℝ) (p q : Fock ι) :
    fip p (dGamma w q) = gramF w (fun i => pderiv i p) fun j => pderiv j q := by
  simp only [dGamma_apply, ann_apply, fip_sum_right, fip_X_mul_right, fip_smul_right, gramF]

theorem fip_dGamma_left (w : Matrix ι ι ℝ) (p q : Fock ι) : fip (dGamma w p) q = fip p (dGamma wᵀ q) := by
  rw [fip_comm, fip_dGamma, fip_dGamma, gramF_comm]

theorem dGamma_nonneg {w : Matrix ι ι ℝ} (hw : w.PosSemidef) (p : Fock ι) : 0 ≤ fip p (dGamma w p) := by
  rw [fip_dGamma]; /-> ⊢ 0 ≤ gramF w (fun i => (pderiv i) p) fun j => (pderiv j) p -/ exact gramF_nonneg hw _

theorem dGamma_mono {w w' : Matrix ι ι ℝ} (hw : (w' - w).PosSemidef) (p : Fock ι) :
    fip p (dGamma w p) ≤ fip p (dGamma w' p) := by
  rw [fip_dGamma, fip_dGamma]; /-> ⊢ (gramF w (fun i => (pderiv i) p) fun j => (pderiv j) p) ≤ gramF w' (fun i => (pderiv i) p) fun j => (pderiv j) p -/ exact gramF_mono hw _

/-- The bound on `∑ X i * G i` in the `dΓ(w)⁻¹` norm. -/
theorem sum_fip_pderiv_sq_le [DecidableEq ι] {w w' : Matrix ι ι ℝ} (hw : w.PosSemidef) (h : w * w' = 1) (χ : Fock ι)
    (G : ι → Fock ι) : (∑ i, fip (pderiv i χ) (G i)) ^ 2 ≤ fip χ (dGamma w χ) * gramF w' G G := by
  rw [fip_dGamma]; /-> ⊢ (∑ i, fip ((pderiv i) χ) (G i)) ^ 2 ≤ (gramF w (fun i => (pderiv i) χ) fun j => (pderiv j) χ) * gramF w' G G -/ exact sum_fip_sq_le_gramF hw h _ G

/-! ### Linear substitutions -/

/-- Second quantisation `Γ(A)`. -/
def gamma (A : Matrix κ ι ℝ) : Fock ι →ₐ[ℝ] Fock κ := aeval fun i => lin (Aᵀ i)

omit [Fintype ι] in
@[simp] theorem gamma_X (A : Matrix κ ι ℝ) (i : ι) : gamma A (X i) = lin (Aᵀ i) := aeval_X _ _

theorem gamma_lin (A : Matrix κ ι ℝ) (f : ι → ℝ) : gamma A (lin f) = lin (A *ᵥ f) := by
  simp only [lin_def f, ← vecMul_transpose, vecMul_eq_sum, map_sum, map_smul, gamma_X]

omit [Fintype ι] in
theorem gamma_gamma (A : Matrix ν κ ℝ) (B : Matrix κ ι ℝ) (p : Fock ι) : gamma A (gamma B p) = gamma (A * B) p :=
  AlgHom.congr_fun (φ₁ := (gamma A).comp (gamma B)) (algHom_ext fun i => by simp only [AlgHom.comp_apply, gamma_X, gamma_lin]; rfl) p

@[simp] theorem gamma_id [DecidableEq ι] (p : Fock ι) : gamma (1 : Matrix ι ι ℝ) p = p :=
  AlgHom.congr_fun (φ₂ := .id ℝ _) (algHom_ext fun i => by simp [lin_def, one_apply]) p

omit [Fintype ι] in
theorem coeff_zero_gamma (A : Matrix κ ι ℝ) (p : Fock ι) : coeff 0 (gamma A p) = coeff 0 p := by
  change constantCoeff _ = constantCoeff _
  --> ⊢ constantCoeff ((gamma A) p) = constantCoeff p
  induction p using ind <;> simp [*]

theorem ann_gamma (A : Matrix κ ι ℝ) (f : κ → ℝ) (p : Fock ι) : ann f (gamma A p) = gamma A (ann (f ᵥ* A) p) := by
  induction p using ind with
  --> i : ι;  hp : (ann f) ((gamma A) p) = (gamma A) ((ann (f ᵥ* A)) p)
  --> ⊢ (ann f) ((gamma A) (X i * p)) = (gamma A) ((ann (f ᵥ* A)) (X i * p))
  | X_mul i p hp => simp only [map_mul, gamma_X, ann_lin_mul, ann_X_mul, map_add, map_smul, hp]; /-> ⊢ lin (Aᵀ i) * (gamma A) ((ann (f ᵥ* A)) p) + (f ⬝ᵥ Aᵀ i) • (gamma A) p = lin (Aᵀ i) * (gamma A) ((ann (f ᵥ* A)) p) + (f ᵥ* A) i • (gamma A) p -/ rfl
  | _ => simp [*]

theorem pderiv_gamma (A : Matrix κ ι ℝ) (k : κ) (p : Fock ι) : pderiv k (gamma A p) = gamma A (ann (A k) p) := by
  classical
  simpa [row] using ann_gamma A (Pi.single k 1) p

theorem fip_gamma_left (A : Matrix κ ι ℝ) (p : Fock ι) (q : Fock κ) : fip (gamma A p) q = fip p (gamma Aᵀ q) := by
  induction p using ind generalizing q with
  --> ⊢ fip ((gamma A) 1) q = fip 1 ((gamma Aᵀ) q)
  | one => rw [map_one, fip_one_left, fip_one_left, coeff_zero_gamma]
  --> c : ℝ;  hp : ∀ (q : Fock κ), fip ((gamma A) p) q = fip p ((gamma Aᵀ) q)
  --> ⊢ fip ((gamma A) (c • p)) q = fip (c • p) ((gamma Aᵀ) q)
  | smul c p hp => simp only [map_smul, fip_smul_left, hp]
  --> r : Fock ι;  hp : ∀ (q : Fock κ), fip ((gamma A) p) q = fip p ((gamma Aᵀ) q)
  --> hr : ∀ (q : Fock κ), fip ((gamma A) r) q = fip r ((gamma Aᵀ) q)
  --> ⊢ fip ((gamma A) (p + r)) q = fip (p + r) ((gamma Aᵀ) q)
  | add p r hp hr => simp only [map_add, fip_add_left, hp, hr]
  --> i : ι;  hp : ∀ (q : Fock κ), fip ((gamma A) p) q = fip p ((gamma Aᵀ) q)
  --> ⊢ fip ((gamma A) (X i * p)) q = fip (X i * p) ((gamma Aᵀ) q)
  | X_mul i p hp => rw [map_mul, gamma_X, fip_lin_mul_left, fip_X_mul_left, pderiv_gamma, hp]

theorem fip_gamma_gamma [DecidableEq ι] {A : Matrix κ ι ℝ} (h : Aᵀ * A = 1) (p q : Fock ι) :
    fip (gamma A p) (gamma A q) = fip p q := by
  rw [fip_gamma_left, gamma_gamma, h, gamma_id]

theorem dGamma_gamma {A : Matrix κ ι ℝ} {w : Matrix ι ι ℝ} {w' : Matrix κ κ ℝ} (h : w' * A = A * w) (p : Fock ι) :
    dGamma w' (gamma A p) = gamma A (dGamma w p) := by
  induction p using ind with
  | X_mul i p hp =>
    --> i : ι;  hp : (dGamma w') ((gamma A) p) = (gamma A) ((dGamma w) p)
    --> ⊢ (dGamma w') ((gamma A) (X i * p)) = (gamma A) ((dGamma w) (X i * p))
    have : w' *ᵥ Aᵀ i = A *ᵥ wᵀ i := congrArg (·ᵀ i) h
    simp only [map_mul, gamma_X, dGamma_mul, dGamma_X, dGamma_lin, gamma_lin, map_add, hp, this]
  | _ => simp [*]

theorem wick4_gamma [DecidableEq ι] {A : Matrix κ ι ℝ} (h : Aᵀ * A = 1) (f : ι → ℝ) (p : Fock ι) :
    wick4 (A *ᵥ f) (gamma A p) = gamma A (wick4 f p) := by
  have (k : ℕ) : (ann (A *ᵥ f) ^ k) (gamma A p) = gamma A ((ann f ^ k) p) := by
    induction k with
    --> ⊢ (ann (A *ᵥ f) ^ 0) ((gamma A) p) = (gamma A) ((ann f ^ 0) p)
    | zero => rfl
    --> ih : (ann (A *ᵥ f) ^ k) ((gamma A) p) = (gamma A) ((ann f ^ k) p)
    --> ⊢ (ann (A *ᵥ f) ^ (k + 1)) ((gamma A) p) = (gamma A) ((ann f ^ (k + 1)) p)
    | succ k ih => simp only [pow_succ', Module.End.mul_apply, ih, ann_gamma, vecMul_mulVec, h, vecMul_one]
  simp only [wick4_apply, map_sum, map_smul, map_mul, map_pow, gamma_lin, this]

end
end Phi.Fock
end

section -- Fock.Number
/-! Functions of the number operator. -/

namespace Phi.Fock
open MvPolynomial
noncomputable section

variable {ι κ : Type} (f g : ℕ → ℝ) (p q : Fock ι)

/-- `f(N)`; for instance `λ^N = funN (λ ^ ·)`. -/
def funN (f : ℕ → ℝ) : Module.End ℝ (Fock ι) := (basisMonomials ι ℝ).constr ℝ fun α => f α.degree • monomial α 1

theorem funN_monomial (α : ι →₀ ℕ) (c : ℝ) : funN f (monomial α c) = f α.degree • monomial α c := by
  have : monomial α c = c • basisMonomials ι ℝ α := by simp [smul_monomial]
  rw [this, map_smul, funN, Module.Basis.constr_basis, smul_comm, coe_basisMonomials]

@[simp] theorem coeff_funN (α : ι →₀ ℕ) : coeff α (funN f p) = f α.degree * coeff α p := by
  classical
  induction p using MvPolynomial.induction_on' with
  --> p r : MvPolynomial ι ℝ;  hp : coeff α ((funN f) p) = f (Finsupp.degree α) * coeff α p
  --> hr : coeff α ((funN f) r) = f (Finsupp.degree α) * coeff α r
  --> ⊢ coeff α ((funN f) (p + r)) = f (Finsupp.degree α) * coeff α (p + r)
  | add p r hp hr => simp only [map_add, coeff_add, hp, hr, mul_add]
  --> β : ι →₀ ℕ;  c : ℝ
  --> ⊢ coeff α ((funN f) ((monomial β) c)) = f (Finsupp.degree α) * coeff α ((monomial β) c)
  | monomial β c => by_cases h : β = α <;> simp [funN_monomial, h]

theorem funN_funN : funN f (funN g p) = funN (fun k => f k * g k) p := by ext; /-> m✝ : ι →₀ ℕ  ⊢ coeff m✝ ((funN f) ((funN g) p)) = coeff m✝ ((funN fun k => f k * g k) p) -/ simp [mul_assoc]

theorem funN_add : funN (fun k => f k + g k) p = funN f p + funN g p := by ext; /-> m✝ : ι →₀ ℕ  ⊢ coeff m✝ ((funN fun k => f k + g k) p) = coeff m✝ ((funN f) p + (funN g) p) -/ simp [add_mul]

theorem funN_sub : funN (fun k => f k - g k) p = funN f p - funN g p := by ext; /-> m✝ : ι →₀ ℕ  ⊢ coeff m✝ ((funN fun k => f k - g k) p) = coeff m✝ ((funN f) p - (funN g) p) -/ simp [sub_mul]

theorem funN_const_mul (c : ℝ) : funN (fun k => c * f k) p = c • funN f p := by ext; /-> m✝ : ι →₀ ℕ  ⊢ coeff m✝ ((funN fun k => c * f k) p) = coeff m✝ (c • (funN f) p) -/ simp [mul_assoc]

@[simp] theorem funN_const (c : ℝ) : funN (fun _ => c) p = c • p := by ext; /-> m✝ : ι →₀ ℕ  ⊢ coeff m✝ ((funN fun x => c) p) = coeff m✝ (c • p) -/ simp

variable {f g p} in
theorem funN_congr (h : ∀ α ∈ p.support, f α.degree = g α.degree) : funN f p = funN g p := by
  ext α
  --> α : ι →₀ ℕ  ⊢ coeff α ((funN f) p) = coeff α ((funN g) p)
  by_cases hα : coeff α p = 0 <;> simp [h, hα]

variable {p} in
theorem funN_of_isHomogeneous {k : ℕ} (h : p.IsHomogeneous k) : funN f p = f k • p := by
  rw [← funN_const]
  --> ⊢ (funN f) p = (funN fun x => f k) p
  exact funN_congr fun α hα => congrArg f (h.degree_eq_sum_deg_support hα).symm

@[simp] theorem funN_vac : funN f (1 : Fock ι) = f 0 • 1 := funN_of_isHomogeneous f (isHomogeneous_one _ _)

theorem homogeneousComponent_eq_funN (k : ℕ) : homogeneousComponent k p = funN (fun j => if j = k then 1 else 0) p := by
  ext; /-> m✝ : ι →₀ ℕ  ⊢ coeff m✝ ((homogeneousComponent k) p) = coeff m✝ ((funN fun j => if j = k then 1 else 0) p) -/ simp [coeff_homogeneousComponent]

variable {p} in
theorem degree_le_of_mem {α : ι →₀ ℕ} (h : α ∈ p.support) : α.degree ≤ p.totalDegree := le_totalDegree h

variable {p} in
theorem funN_eq_sum {K : ℕ} (h : p.totalDegree < K) :
    funN f p = ∑ k ∈ Finset.range K, f k • homogeneousComponent k p := by
  ext α
  --> α : ι →₀ ℕ  ⊢ coeff α ((funN f) p) = coeff α (∑ k ∈ Finset.range K, f k • (homogeneousComponent k) p)
  by_cases hα : coeff α p = 0
  --> hα : coeff α p = 0
  · simp [coeff_sum, coeff_homogeneousComponent, hα]
  --> hα : ¬coeff α p = 0
  · simp [coeff_sum, coeff_homogeneousComponent, (degree_le_of_mem (mem_support_iff.2 hα)).trans_lt h]

theorem support_funN : (funN f p).support ⊆ p.support := fun α => by simp

theorem totalDegree_funN : (funN f p).totalDegree ≤ p.totalDegree := totalDegree_le_of_support_subset (support_funN f p)

variable {f} in
theorem totalDegree_funN_le {K : ℕ} (h : ∀ k, K < k → f k = 0) : (funN f p).totalDegree ≤ K :=
  Finset.sup_le fun α hα => not_lt.1 fun h' => by simp [h α.degree h'] at hα

theorem pderiv_funN (i : ι) : pderiv i (funN f p) = funN (fun k => f (k + 1)) (pderiv i p) := by
  ext; /-> m✝ : ι →₀ ℕ  ⊢ coeff m✝ ((pderiv i) ((funN f) p)) = coeff m✝ ((funN fun k => f (k + 1)) ((pderiv i) p)) -/ simp [coeff_pderiv, mul_assoc]

theorem fip_funN_left : fip (funN f p) q = fip p (funN f q) := by
  rw [fip_eq_sum (support_funN f p), fip_def]
  --> ⊢ ∑ α ∈ support p, fw α * coeff α ((funN f) p) * coeff α q = ∑ α ∈ support p, fw α * coeff α p * coeff α ((funN f) q)
  exact Finset.sum_congr rfl fun _ _ => by simp only [coeff_funN]; /-> x✝¹ : ι →₀ ℕ;  x✝ : x✝¹ ∈ support p  ⊢ fw x✝¹ * (f (Finsupp.degree x✝¹) * coeff x✝¹ p) * coeff x✝¹ q = fw x✝¹ * coeff x✝¹ p * (f (Finsupp.degree x✝¹) * coeff x✝¹ q) -/ ring

theorem funN_X_mul (i : ι) : funN f (X i * p) = X i * funN (fun k => f (k + 1)) p :=
  ext_fip fun r => by simp only [← fip_funN_left, fip_X_mul_right, pderiv_funN]

variable {p} in
theorem funN_mul {a : ℕ} (h : p.IsHomogeneous a) : funN f (p * q) = p * funN (fun k => f (k + a)) q := by
  induction q using MvPolynomial.induction_on' with
  --> q r : MvPolynomial ι ℝ;  hq : (funN f) (p * q) = p * (funN fun k => f (k + a)) q
  --> hr : (funN f) (p * r) = p * (funN fun k => f (k + a)) r
  --> ⊢ (funN f) (p * (q + r)) = p * (funN fun k => f (k + a)) (q + r)
  | add q r hq hr => simp only [map_add, hq, hr, mul_add]
  | monomial β c =>
    --> β : ι →₀ ℕ;  c : ℝ  ⊢ (funN f) (p * (monomial β) c) = p * (funN fun k => f (k + a)) ((monomial β) c)
    rw [funN_of_isHomogeneous f (h.mul (isHomogeneous_monomial c rfl)), funN_monomial, mul_smul_comm, add_comm]

/-- A linear map that preserves degrees commutes with `f(N)`. -/
theorem funN_map (T : Fock ι →ₗ[ℝ] Fock κ) (h : ∀ k p, IsHomogeneous p k → (T p).IsHomogeneous k) :
    funN f (T p) = T (funN f p) := by
  induction p using MvPolynomial.induction_on' with
  --> q r : MvPolynomial ι ℝ;  hq : (funN f) (T q) = T ((funN f) q);  hr : (funN f) (T r) = T ((funN f) r)
  --> ⊢ (funN f) (T (q + r)) = T ((funN f) (q + r))
  | add q r hq hr => simp only [map_add, hq, hr]
  --> β : ι →₀ ℕ;  c : ℝ  ⊢ (funN f) (T ((monomial β) c)) = T ((funN f) ((monomial β) c))
  | monomial β c => rw [funN_of_isHomogeneous f (h _ _ (isHomogeneous_monomial c rfl)), funN_monomial, T.map_smul]

theorem funN_rename (e : ι → κ) : funN f (rename e p) = rename e (funN f p) :=
  funN_map f p (rename e).toLinearMap fun _ _ h => h.rename_isHomogeneous

theorem funN_gamma [Fintype κ] (A : Matrix κ ι ℝ) : funN f (gamma A p) = gamma A (funN f p) :=
  funN_map f p (gamma A).toLinearMap fun k _ h => one_mul k ▸ h.aeval _ fun _ => isHomogeneous_lin _

theorem funN_pow (c : ℝ) : funN (c ^ ·) p = aeval (fun i => c • X i) p := by
  induction p using ind with
  --> i : ι;  hp : (funN fun x => c ^ x) p = (aeval fun i => c • X i) p
  --> ⊢ (funN fun x => c ^ x) (X i * p) = (aeval fun i => c • X i) (X i * p)
  | X_mul i p hp => simp only [funN_X_mul, pow_succ', funN_const_mul, hp, map_mul, aeval_X, smul_mul_assoc, mul_smul_comm]
  | _ => simp only [map_add, map_smul, map_one, funN_vac, pow_zero, one_smul, *]

theorem gamma_smul [Fintype κ] (c : ℝ) (A : Matrix κ ι ℝ) : gamma (c • A) p = gamma A (funN (c ^ ·) p) := by
  simp only [funN_pow, comp_aeval_apply, map_smul, gamma_X]
  --> ⊢ (gamma (c • A)) p = (aeval fun i => c • lin (A.transpose i)) p
  simp only [← map_smul]; /-> ⊢ (gamma (c • A)) p = (aeval fun i => lin (c • A.transpose i)) p -/ rfl

theorem aeval_neg_X : aeval (fun i => -X i) p = funN ((-1) ^ ·) p := by simp [funN_pow]

/-- `⟨p, f(N) p⟩` -/
def nq (f : ℕ → ℝ) (p : Fock ι) : ℝ := fip p (funN f p)

theorem nq_eq : nq f p = ∑ α ∈ p.support, f α.degree * (fw α * coeff α p ^ 2) := by
  rw [nq, fip_def]
  --> ⊢ ∑ α ∈ support p, fw α * coeff α p * coeff α ((funN f) p) = …
  exact Finset.sum_congr rfl fun _ _ => by simp only [coeff_funN]; /-> x✝¹ : ι →₀ ℕ;  x✝ : x✝¹ ∈ support p  ⊢ fw x✝¹ * coeff x✝¹ p * (f (Finsupp.degree x✝¹) * coeff x✝¹ p) = f (Finsupp.degree x✝¹) * (fw x✝¹ * coeff x✝¹ p ^ 2) -/ ring

theorem nq_const (c : ℝ) : nq (fun _ => c) p = c * fip p p := by rw [nq, funN_const, fip_smul_right]

theorem nq_one : nq (fun _ => 1) p = fip p p := by rw [nq_const, one_mul]

theorem nq_add : nq (fun k => f k + g k) p = nq f p + nq g p := by simp only [nq, funN_add, fip_add_right]

theorem nq_sub : nq (fun k => f k - g k) p = nq f p - nq g p := by simp only [nq, funN_sub, fip_sub_right]

theorem nq_const_mul (c : ℝ) : nq (fun k => c * f k) p = c * nq f p := by
  simp only [nq, funN_const_mul, fip_smul_right]

theorem nq_smul (c : ℝ) : nq f (c • p) = c ^ 2 * nq f p := by
  simp only [nq, map_smul, fip_smul_left, fip_smul_right, sq, mul_assoc]

theorem nq_funN : nq f (funN g p) = nq (fun k => f k * g k ^ 2) p := by
  simp only [nq, fip_funN_left, funN_funN, sq, mul_left_comm (f _)]

theorem fip_funN_self : fip (funN g p) (funN g p) = nq (fun k => g k ^ 2) p := by
  simp only [nq, fip_funN_left, funN_funN, sq]

variable {f g p} in
theorem nq_mono' (h : ∀ α ∈ p.support, f α.degree ≤ g α.degree) : nq f p ≤ nq g p := by
  rw [nq_eq, nq_eq]
  --> ⊢ ∑ α ∈ support p, f (Finsupp.degree α) * (fw α * coeff α p ^ 2) ≤ ∑ α ∈ support p, g (Finsupp.degree α) * (fw α * coeff α p ^ 2)
  exact Finset.sum_le_sum fun α hα => mul_le_mul_of_nonneg_right (h α hα) (mul_nonneg (fw_pos α).le (sq_nonneg _))

variable {f g} in
theorem nq_mono (h : ∀ k, f k ≤ g k) : nq f p ≤ nq g p := nq_mono' fun _ _ => h _

variable {f p} in
theorem nq_le_of_totalDegree {c : ℝ} (h : ∀ k ≤ p.totalDegree, f k ≤ c) : nq f p ≤ c * fip p p :=
  nq_const p c ▸ nq_mono' fun _ hα => h _ (degree_le_of_mem hα)

variable {f} in
theorem nq_nonneg (h : ∀ k, 0 ≤ f k) : 0 ≤ nq f p := by simpa [nq_const] using nq_mono p h

variable {p} in
theorem nq_of_isHomogeneous {k : ℕ} (h : p.IsHomogeneous k) : nq f p = f k * fip p p := by
  rw [nq, funN_of_isHomogeneous f h, fip_smul_right]

variable {p q} in
theorem fip_of_isHomogeneous {a b : ℕ} (hp : p.IsHomogeneous a) (hq : q.IsHomogeneous b) (h : a ≠ b) : fip p q = 0 := by
  have := fip_funN_left (↑) p q
  --> this : fip ((funN Nat.cast) p) q = fip p ((funN Nat.cast) q)
  simpa [funN_of_isHomogeneous _ hp, funN_of_isHomogeneous _ hq, fip_smul_left, fip_smul_right, h] using this

variable {p} in
theorem nq_eq_sum {K : ℕ} (h : p.totalDegree < K) :
    nq f p = ∑ k ∈ Finset.range K, f k * fip (homogeneousComponent k p) (homogeneousComponent k p) := by
  rw [nq, funN_eq_sum f h]
  --> ⊢ fip p (∑ k ∈ Finset.range K, f k • (homogeneousComponent k) p) = …
  simp +contextual [fip_sum_right, fip_smul_right, homogeneousComponent_eq_funN, fip_funN_left, funN_funN]

variable [Fintype ι]

theorem ann_funN (v : ι → ℝ) : ann v (funN f p) = funN (fun k => f (k + 1)) (ann v p) := by
  simp only [ann_apply, map_sum, map_smul, pderiv_funN]

theorem funN_dGamma (w : Matrix ι ι ℝ) : funN f (dGamma w p) = dGamma w (funN f p) := by
  simp only [dGamma_apply, map_sum, funN_X_mul, ann_funN]

theorem sum_X_mul_pderiv : ∑ i, X i * pderiv i p = funN (↑) p := by
  induction p using MvPolynomial.induction_on' with
  --> q r : MvPolynomial ι ℝ;  hq : ∑ i, X i * (pderiv i) q = (funN Nat.cast) q
  --> hr : ∑ i, X i * (pderiv i) r = (funN Nat.cast) r
  --> ⊢ ∑ i, X i * (pderiv i) (q + r) = (funN Nat.cast) (q + r)
  | add q r hq hr => simp only [map_add, hq, hr, mul_add, Finset.sum_add_distrib]
  | monomial β c =>
    --> β : ι →₀ ℕ;  c : ℝ  ⊢ ∑ i, X i * (pderiv i) ((monomial β) c) = (funN Nat.cast) ((monomial β) c)
    simp only [X_mul_pderiv_monomial, funN_monomial, Nat.cast_smul_eq_nsmul, Finsupp.degree_eq_sum, Finset.sum_smul]

theorem dGamma_id [DecidableEq ι] : dGamma (1 : Matrix ι ι ℝ) = funN (↑) :=
  LinearMap.ext fun p => by simp [← sum_X_mul_pderiv, dGamma_apply, ann_apply, Matrix.one_apply]

theorem sum_nq_pderiv : ∑ i, nq f (pderiv i p) = nq (fun k => f (k - 1) * k) p := by
  rw [nq, ← funN_funN, ← sum_X_mul_pderiv]
  --> ⊢ ∑ i, nq f ((pderiv i) p) = fip p ((funN fun k => f (k - 1)) (∑ i, X i * (pderiv i) p))
  simp only [map_sum, funN_X_mul, fip_sum_right, fip_X_mul_right]; /-> ⊢ ∑ i, nq f ((pderiv i) p) = ∑ x, fip ((pderiv x) p) ((funN fun k => f (k + 1 - 1)) ((pderiv x) p)) -/ rfl

theorem sum_fip_pderiv : ∑ i, fip (pderiv i p) (pderiv i p) = nq (↑) p := by
  simpa [nq_one] using sum_nq_pderiv (fun _ => 1) p

variable {f} in
/-- `‖∑ a†ᵢ Gᵢ‖² ≤ ∑ ⟨Gᵢ, (N+1) Gᵢ⟩`, with a weight. -/
theorem nq_sum_X_mul_le (hf : ∀ k, 0 ≤ f k) (G : ι → Fock ι) :
    nq f (∑ i, X i * G i) ≤ ∑ i, nq (fun k => f (k + 1) * (k + 1)) (G i) := by
  generalize hF : ∑ i, X i * G i = F
  --> F : MvPolynomial ι ℝ;  hF : ∑ i, X i * G i = F
  --> ⊢ nq f F ≤ ∑ i, nq (fun k => f (k + 1) * (↑k + 1)) (G i)
  have h1 : nq f F = ∑ i, fip (pderiv i F) (funN (fun k => f (k + 1)) (G i)) := by
    simp only [← fip_X_mul_right, ← funN_X_mul, ← fip_sum_right, ← map_sum, hF, nq]
  have h2 : ∑ i, nq (fun k => f (k + 1) / (k + 1)) (pderiv i F) ≤ nq f F := by
    rw [sum_nq_pderiv]
    --> ⊢ nq (fun k => f (k - 1 + 1) / (↑(k - 1) + 1) * ↑k) F ≤ nq f F
    exact nq_mono _ fun k => by cases k <;> simp [hf, Nat.cast_add_one_ne_zero]
  have h3 (u v : Fock ι) : 2 * fip u (funN (fun k => f (k + 1)) v) ≤
      nq (fun k => f (k + 1) / (k + 1)) u + nq (fun k => f (k + 1) * (k + 1)) v := by
    have := nq_nonneg (f := fun k => f (k + 1) / (k + 1)) (u - funN (· + 1) v) fun k => by have := hf (k + 1); /-> k : ℕ;  this : 0 ≤ f (k + 1)  ⊢ 0 ≤ f (k + 1) / (↑k + 1) -/ positivity
    --> this : 0 ≤ nq (fun k => f (k + 1) / (↑k + 1)) (u - (funN fun x => ↑x + 1) v)
    have e (k : ℕ) : f (k + 1) / (k + 1) * (k + 1) = f (k + 1) := div_mul_cancel₀ _ (Nat.cast_add_one_ne_zero k)
    simp only [nq, map_sub, fip_sub_left, fip_sub_right, fip_funN_left, funN_funN, mul_comm (_ + 1 : ℝ), e] at this ⊢
    --> this : 0 ≤ fip u ((funN fun k => f (k + 1) / (↑k + 1)) u) - fip v ((funN fun k => f (k + 1)) u) - (fip u ((funN fun k => f (k + 1)) v) - fip v ((funN fun k => f (k + 1) * (↑k + 1)) v))
    --> ⊢ … ≤ fip u ((funN fun k => f (k + 1) / (↑k + 1)) u) + fip v ((funN fun k => f (k + 1) * (↑k + 1)) v)
    rw [← fip_funN_left _ v u, fip_comm _ u] at this
    --> this : 0 ≤ … - fip u ((funN fun k => f (k + 1)) v) - …
    linarith
  have := Finset.sum_le_sum (s := .univ) fun i _ => h3 (pderiv i F) (G i)
  --> this : ∑ i, 2 * fip ((pderiv i) F) ((funN fun k => f (k + 1)) (G i)) ≤ ∑ i, (nq (fun k => f (k + 1) / (↑k + 1)) ((pderiv i) F) + nq (fun k => f (k + 1) * (↑k + 1)) (G i))
  rw [← Finset.mul_sum, Finset.sum_add_distrib] at this
  --> this : 2 * ∑ i, … ≤ ∑ x, nq (fun k => f (k + 1) / (↑k + 1)) ((pderiv x) F) + ∑ x, nq (fun k => f (k + 1) * (↑k + 1)) (G x)
  linarith

variable {f p} in
/-- The sharp bound for multiplication by a homogeneous polynomial. -/
theorem nq_mul_le {a : ℕ} (hp : p.IsHomogeneous a) (hf : ∀ k, 0 ≤ f k) :
    nq f (p * q) ≤ fip p p * nq (fun k => f (k + a) * (k + a).choose a) q := by
  induction a generalizing p f with
  | zero =>
    --> hp : IsHomogeneous p 0  ⊢ nq f (p * q) ≤ fip p p * nq (fun k => f (k + 0) * ↑((k + 0).choose 0)) q
    rw [← totalDegree_zero_iff_isHomogeneous, totalDegree_eq_zero_iff_eq_C] at hp
    --> hp : p = C (coeff 0 p)
    rw [hp]
    --> ⊢ nq f (C (coeff 0 p) * q) ≤ fip (C (coeff 0 p)) (C (coeff 0 p)) * …
    simp [C_eq_smul_one, nq_smul, fip_smul_left, fip_smul_right, sq]
  | succ a ih =>
    --> ih : ∀ {f : ℕ → ℝ} {p : Fock ι}, IsHomogeneous p a → (∀ (k : ℕ), 0 ≤ f k) → nq f (p * q) ≤ fip p p * nq (fun k => f (k + a) * ↑((k + a).choose a)) q
    --> hp : IsHomogeneous p (a + 1)
    --> ⊢ nq f (p * q) ≤ fip p p * nq (fun k => f (k + (a + 1)) * ↑((k + (a + 1)).choose (a + 1))) q
    have h := (nq_sum_X_mul_le hf fun i => pderiv i p * q).trans
      (Finset.sum_le_sum fun i _ => ih hp.pderiv fun k => by have := hf (k + 1); /-> i : ι;  x✝ : i ∈ Finset.univ;  k : ℕ;  this : 0 ≤ f (k + 1)  ⊢ 0 ≤ f (k + 1) * (↑k + 1) -/ positivity)
    --> h : nq f (∑ i, X i * ((pderiv i) p * q)) ≤ ∑ i, fip ((pderiv i) p) ((pderiv i) p) * nq (fun k => f (k + a + 1) * (↑(k + a) + 1) * ↑((k + a).choose a)) q
    have e (k : ℕ) : f (k + a + 1) * ((k + a : ℕ) + 1) * (k + a).choose a =
        (a + 1 : ℕ) * (f (k + (a + 1)) * (k + (a + 1)).choose (a + 1)) := by
      rw [mul_assoc, mul_left_comm _ (f _)]; congr 1; norm_cast; rw [Nat.add_one_mul_choose_eq, mul_comm]; /-> ⊢ (a + 1) * (k + a + 1).choose (a + 1) = (a + 1) * (k + (a + 1)).choose (a + 1) -/ rfl
    simp only [e, nq_const_mul _ _ ((a + 1 : ℕ) : ℝ), ← mul_assoc (X _), ← Finset.sum_mul, sum_X_mul_pderiv, sum_fip_pderiv,
      funN_of_isHomogeneous _ hp, nq_of_isHomogeneous _ hp, smul_mul_assoc, nq_smul] at h
    --> h : ↑(a + 1) ^ 2 * nq f (p * q) ≤ ↑(a + 1) * fip p p * (↑(a + 1) * nq (fun k => f (k + (a + 1)) * ↑((k + (a + 1)).choose (a + 1))) q)
    exact le_of_mul_le_mul_left (h.trans_eq (by ring)) (by positivity)

end
end Phi.Fock
end

section -- Mpo.Word
/-! States of a segment of the lattice, as noncommutative polynomials in the letters `ket j` (a site with `j` particles).
The product is concatenation, so a matrix product state is just a power of a matrix, and positions never appear.
`emb x` lays a segment on the circle, starting at the site `x`. -/

namespace Phi.Mpo
open MvPolynomial Fock
open scoped RealInnerProductSpace
noncomputable section

abbrev Word := MonoidAlgebra ℝ (FreeMonoid ℕ)

def wordBasis : Module.Basis (List ℕ) ℝ Word := MonoidAlgebra.basis (FreeMonoid ℕ) ℝ

def word (w : List ℕ) : Word := wordBasis w

theorem word_eq (w : List ℕ) : word w = .single (.ofList w) 1 := MonoidAlgebra.basis_apply ℝ (FreeMonoid.ofList w)

theorem word_append (u w : List ℕ) : word (u ++ w) = word u * word w := by simp [word_eq]

@[simp] theorem word_nil : word [] = 1 := word_eq _

def ket (j : ℕ) : Word := word [j]

theorem word_cons (j : ℕ) (w : List ℕ) : word (j :: w) = ket j * word w := word_append [j] w

def wlift {M : Type} [AddCommMonoid M] [Module ℝ M] (f : List ℕ → M) : Word →ₗ[ℝ] M := wordBasis.constr ℝ f

@[simp] theorem wlift_word {M : Type} [AddCommMonoid M] [Module ℝ M] (f : List ℕ → M) (w : List ℕ) :
    wlift f (word w) = f w := wordBasis.constr_basis ..

@[elab_as_elim]
theorem word_ind {P : Word → Prop} (p : Word) (word : ∀ w, P (word w)) (smul : ∀ (c : ℝ) p, P p → P (c • p))
    (add : ∀ p q, P p → P q → P (p + q)) : P p :=
  MonoidAlgebra.induction_on p (fun w => by simpa [word_eq] using word w.toList) add smul

/-! ### Length -/

/-- A combination of words of length `k`. -/
inductive Len (k : ℕ) : Word → Prop
  | word (w : List ℕ) (h : w.length = k) : Len k (word w)
  | smul (c : ℝ) {p} : Len k p → Len k (c • p)
  | add {p q} : Len k p → Len k q → Len k (p + q)

variable {k l : ℕ} {p q : Word}

theorem Len.zero : Len k 0 := by simpa using (Len.word (k := k) (.replicate k 0) (by simp)).smul 0

theorem Len.one : Len 0 1 := word_nil ▸ .word [] rfl

theorem Len.ket (j : ℕ) : Len 1 (ket j) := .word _ rfl

theorem Len.neg (h : Len k p) : Len k (-p) := by simpa using h.smul (-1)

theorem Len.sub (h : Len k p) (h' : Len k q) : Len k (p - q) := sub_eq_add_neg p q ▸ h.add h'.neg

theorem Len.sum {α : Type*} {s : Finset α} {f : α → Word} (h : ∀ a ∈ s, Len k (f a)) : Len k (∑ a ∈ s, f a) :=
  Finset.sum_induction _ _ (fun _ _ => .add) .zero h

theorem Len.cast (h : Len k p) (e : k = l := by omega) : Len l p := e ▸ h

theorem Len.mul (h : Len k p) (h' : Len l q) : Len (k + l) (p * q) := by
  induction h with
  --> c : ℝ;  a✝ : Len k p✝;  h : Len (k + l) (p✝ * q)  ⊢ Len (k + l) (c • p✝ * q)
  | smul c _ h => rw [smul_mul_assoc]; /-> ⊢ Len (k + l) (c • (p✝ * q)) -/ exact h.smul c
  --> a✝¹ : Len k p✝;  a✝ : Len k q✝;  h : Len (k + l) (p✝ * q);  h' : Len (k + l) (q✝ * q)
  --> ⊢ Len (k + l) ((p✝ + q✝) * q)
  | add _ _ h h' => rw [add_mul]; /-> ⊢ Len (k + l) (p✝ * q + q✝ * q) -/ exact h.add h'
  --> u : List ℕ;  hu : u.length = k  ⊢ Len (k + l) (Mpo.word u * q)
  | word u hu => induction h' with
    --> c : ℝ;  a✝ : Len l p✝;  h : Len (k + l) (Mpo.word u * p✝)  ⊢ Len (k + l) (Mpo.word u * c • p✝)
    | smul c _ h => rw [mul_smul_comm]; /-> ⊢ Len (k + l) (c • (Mpo.word u * p✝)) -/ exact h.smul c
    --> a✝¹ : Len l p✝;  a✝ : Len l q✝;  h : Len (k + l) (Mpo.word u * p✝)
    --> h' : Len (k + l) (Mpo.word u * q✝)  ⊢ Len (k + l) (Mpo.word u * (p✝ + q✝))
    | add _ _ h h' => rw [mul_add]; /-> ⊢ Len (k + l) (Mpo.word u * p✝ + Mpo.word u * q✝) -/ exact h.add h'
    --> w : List ℕ;  hw : w.length = l  ⊢ Len (k + l) (Mpo.word u * Mpo.word w)
    | word w hw => rw [← word_append]; /-> ⊢ Len (k + l) (Mpo.word (u ++ w)) -/ exact .word _ (by simp [hu, hw])

/-! ### The inner product -/

def wordWt (w : List ℕ) : ℝ := (w.map fun j => (j.factorial : ℝ)).prod

theorem wordWt_pos (w : List ℕ) : 0 < wordWt w := List.prod_pos (by simp [Nat.factorial_pos])

def wip : Word →ₗ[ℝ] Word →ₗ[ℝ] ℝ := wlift fun w => wordWt w • wordBasis.coord w

theorem wip_word (u w : List ℕ) : wip (word u) (word w) = if u = w then wordWt u else 0 := by
  rw [wip, wlift_word]; /-> ⊢ (wordWt u • wordBasis.coord u) (word w) = if u = w then wordWt u else 0 -/ simp [word, Finsupp.single_apply, eq_comm]

theorem wip_pos (h : p ≠ 0) : 0 < wip p p := by
  rw [wip, wlift, Module.Basis.constr_apply, Finsupp.sum, LinearMap.sum_apply]
  --> ⊢ 0 < ∑ d ∈ (wordBasis.repr p).support, ((wordBasis.repr p) d • wordWt d • wordBasis.coord d) p
  refine Finset.sum_pos (fun w hw => ?_) (by simpa using h)
  --> w : List ℕ;  hw : w ∈ (wordBasis.repr p).support
  --> ⊢ 0 < ((wordBasis.repr p) w • wordWt w • wordBasis.coord w) p
  exact (mul_pos (wordWt_pos w) (mul_self_pos.2 (Finsupp.mem_support_iff.1 hw))).trans_eq (mul_left_comm ..)

@[instance_reducible] def wordCore : InnerProductSpace.Core ℝ Word where
  inner p q := wip p q
  conj_inner_symm p q := LinearMap.congr_fun₂ (f := wip.flip) (LinearMap.ext_basis wordBasis wordBasis fun u w =>
    (wip_word w u).trans <| .trans (by by_cases h : u = w <;> simp [h, eq_comm]) (wip_word u w).symm) p q
  re_inner_nonneg p := by
    --> ⊢ 0 ≤ RCLike.re ((wip p) p)
    obtain rfl | h := eq_or_ne p 0
    --> ⊢ 0 ≤ RCLike.re ((wip 0) 0)
    · simp
    --> h : p ≠ 0
    · exact (wip_pos h).le
  add_left := by simp
  smul_left := by simp
  definite p h := by_contra fun h' => (wip_pos h').ne' h

scoped instance wordNormed : NormedAddCommGroup Word := wordCore.toNormedAddCommGroup

scoped instance wordInner : InnerProductSpace ℝ Word := .ofCore wordCore.toCore

theorem inner_word (u w : List ℕ) : ⟪word u, word w⟫ = if u = w then wordWt u else 0 := wip_word u w

@[simp] theorem inner_ket (i j : ℕ) : ⟪ket i, ket j⟫ = if i = j then (i.factorial : ℝ) else 0 := by
  simp [ket, inner_word, wordWt]

@[simp] theorem norm_ket (i : ℕ) : ‖ket i‖ = √i.factorial := by rw [norm_eq_sqrt_real_inner, inner_ket, if_pos rfl]

@[simp] theorem norm_word_one : ‖(1 : Word)‖ = 1 := by
  rw [norm_eq_sqrt_real_inner, ← word_nil, inner_word]; /-> ⊢ √(if [] = [] then wordWt [] else 0) = 1 -/ simp [wordWt]

theorem inner_mul_mul (hp : Len k p) (hq : Len k q) (p' q' : Word) : ⟪p * p', q * q'⟫ = ⟪p, q⟫ * ⟪p', q'⟫ := by
  induction hp with
  --> c : ℝ;  a✝ : Len k p✝;  h : ⟪p✝ * p', q * q'⟫ = ⟪p✝, q⟫ * ⟪p', q'⟫
  --> ⊢ ⟪c • p✝ * p', q * q'⟫ = ⟪c • p✝, q⟫ * ⟪p', q'⟫
  | smul c _ h => simp only [smul_mul_assoc, real_inner_smul_left, h, mul_assoc]
  --> a✝¹ : Len k p✝;  a✝ : Len k q✝;  h : ⟪p✝ * p', q * q'⟫ = ⟪p✝, q⟫ * ⟪p', q'⟫
  --> h' : ⟪q✝ * p', q * q'⟫ = ⟪q✝, q⟫ * ⟪p', q'⟫  ⊢ ⟪(p✝ + q✝) * p', q * q'⟫ = ⟪p✝ + q✝, q⟫ * ⟪p', q'⟫
  | add _ _ h h' => simp only [add_mul, inner_add_left, h, h']
  | word u hu =>
  --> u : List ℕ;  hu : u.length = k  ⊢ ⟪word u * p', q * q'⟫ = ⟪word u, q⟫ * ⟪p', q'⟫
  induction hq with
  --> c : ℝ;  a✝ : Len k p✝;  h : ⟪word u * p', p✝ * q'⟫ = ⟪word u, p✝⟫ * ⟪p', q'⟫
  --> ⊢ ⟪word u * p', c • p✝ * q'⟫ = ⟪word u, c • p✝⟫ * ⟪p', q'⟫
  | smul c _ h => simp only [smul_mul_assoc, real_inner_smul_right, h, mul_assoc]
  --> a✝¹ : Len k p✝;  a✝ : Len k q✝;  h : ⟪word u * p', p✝ * q'⟫ = ⟪word u, p✝⟫ * ⟪p', q'⟫
  --> h' : ⟪word u * p', q✝ * q'⟫ = ⟪word u, q✝⟫ * ⟪p', q'⟫
  --> ⊢ ⟪word u * p', (p✝ + q✝) * q'⟫ = ⟪word u, p✝ + q✝⟫ * ⟪p', q'⟫
  | add _ _ h h' => simp only [add_mul, inner_add_right, h, h']
  | word w hw =>
  --> w : List ℕ;  hw : w.length = k  ⊢ ⟪word u * p', word w * q'⟫ = ⟪word u, word w⟫ * ⟪p', q'⟫
  induction p' using word_ind with
  --> c : ℝ;  h : ⟪word u * p✝, word w * q'⟫ = ⟪word u, word w⟫ * ⟪p✝, q'⟫
  --> ⊢ ⟪word u * c • p✝, word w * q'⟫ = ⟪word u, word w⟫ * ⟪c • p✝, q'⟫
  | smul c _ h => simp only [mul_smul_comm, real_inner_smul_left, h, mul_left_comm]
  --> h : ⟪word u * p✝, word w * q'⟫ = ⟪word u, word w⟫ * ⟪p✝, q'⟫
  --> h' : ⟪word u * q✝, word w * q'⟫ = ⟪word u, word w⟫ * ⟪q✝, q'⟫
  --> ⊢ ⟪word u * (p✝ + q✝), word w * q'⟫ = ⟪word u, word w⟫ * ⟪p✝ + q✝, q'⟫
  | add _ _ h h' => simp only [mul_add, inner_add_left, h, h']
  | word u' =>
  --> u' : List ℕ  ⊢ ⟪word u * word u', word w * q'⟫ = ⟪word u, word w⟫ * ⟪word u', q'⟫
  induction q' using word_ind with
  --> c : ℝ;  h : ⟪word u * word u', word w * p✝⟫ = ⟪word u, word w⟫ * ⟪word u', p✝⟫
  --> ⊢ ⟪word u * word u', word w * c • p✝⟫ = ⟪word u, word w⟫ * ⟪word u', c • p✝⟫
  | smul c _ h => simp only [mul_smul_comm, real_inner_smul_right, h, mul_left_comm]
  --> h : ⟪word u * word u', word w * p✝⟫ = ⟪word u, word w⟫ * ⟪word u', p✝⟫
  --> h' : ⟪word u * word u', word w * q✝⟫ = ⟪word u, word w⟫ * ⟪word u', q✝⟫
  --> ⊢ ⟪word u * word u', word w * (p✝ + q✝)⟫ = ⟪word u, word w⟫ * ⟪word u', p✝ + q✝⟫
  | add _ _ h h' => simp only [mul_add, inner_add_right, h, h']
  | word w' =>
    --> w' : List ℕ  ⊢ ⟪word u * word u', word w * word w'⟫ = ⟪word u, word w⟫ * ⟪word u', word w'⟫
    simp only [← word_append, inner_word, List.append_eq_append_iff_of_size_eq_left (hu.trans hw.symm),
      ite_zero_mul_ite_zero, wordWt, List.map_append, List.prod_append]

theorem Len.norm_mul (hp : Len k p) (q : Word) : ‖p * q‖ = ‖p‖ * ‖q‖ := by
  simp only [norm_eq_sqrt_real_inner, inner_mul_mul hp hp, Real.sqrt_mul real_inner_self_nonneg]

/-- `c ^ N` -/
def tilt (c : ℝ) : Word →ₐ[ℝ] Word := MonoidAlgebra.lift ℝ _ _ (FreeMonoid.lift fun j => c ^ j • ket j)

@[simp] theorem tilt_ket (c : ℝ) (j : ℕ) : tilt c (ket j) = c ^ j • ket j := by
  conv_lhs => rw [ket, word_eq]
  --> ⊢ (tilt c) (MonoidAlgebra.single (FreeMonoid.ofList [j]) 1) = c ^ j • ket j
  simp [tilt]

theorem tilt_word (c : ℝ) (w : List ℕ) : tilt c (word w) = c ^ w.sum • word w := by
  induction w <;> simp [word_cons, pow_add, smul_smul, mul_comm, *]

theorem Len.tilt (h : Len k p) (c : ℝ) : Len k (tilt c p) := by
  induction h with
  --> a✝ : Len k p✝;  h : Len k ((Mpo.tilt c✝) p✝)  ⊢ Len k ((Mpo.tilt c✝) (c • p✝))
  | smul c _ h => rw [map_smul]; /-> ⊢ Len k (c • (Mpo.tilt c✝) p✝) -/ exact h.smul c
  --> a✝¹ : Len k p✝;  a✝ : Len k q✝;  h : Len k ((Mpo.tilt c) p✝);  h' : Len k ((Mpo.tilt c) q✝)
  --> ⊢ Len k ((Mpo.tilt c) (p✝ + q✝))
  | add _ _ h h' => rw [map_add]; /-> ⊢ Len k ((Mpo.tilt c) p✝ + (Mpo.tilt c) q✝) -/ exact h.add h'
  --> u : List ℕ;  hu : u.length = k  ⊢ Len k ((Mpo.tilt c) (Mpo.word u))
  | word u hu => rw [tilt_word]; /-> ⊢ Len k (c ^ u.sum • Mpo.word u) -/ exact .smul _ (.word u hu)

/-! ### Segments on the circle -/

variable {n : ℕ} (x : ZMod n)

def embW : ZMod n → List ℕ → Fock (ZMod n)
  | _, [] => 1
  | x, j :: w => X x ^ j * embW (x + 1) w

def emb : Word →ₗ[ℝ] Fock (ZMod n) := wlift (embW x)

theorem emb_word (w : List ℕ) : emb x (word w) = embW x w := wlift_word ..

@[simp] theorem emb_one : emb x 1 = 1 := by rw [← word_nil, emb_word, embW]

theorem emb_ket_mul (j : ℕ) (p : Word) : emb x (ket j * p) = X x ^ j * emb (x + 1) p := by
  induction p using word_ind <;> simp only [← word_cons, emb_word, embW, mul_add, mul_smul_comm, map_add, map_smul, *]

@[simp] theorem emb_ket (j : ℕ) : emb x (ket j) = X x ^ j := by simpa using emb_ket_mul x j 1

theorem emb_mul (h : Len k p) (q : Word) : emb x (p * q) = emb x p * emb (x + k : ZMod n) q := by
  induction h with
  --> c : ℝ;  a✝ : Len k p✝;  h : (emb x) (p✝ * q) = (emb x) p✝ * (emb (x + ↑k)) q
  --> ⊢ (emb x) (c • p✝ * q) = (emb x) (c • p✝) * (emb (x + ↑k)) q
  | smul c _ h => simp only [smul_mul_assoc, map_smul, h]
  --> a✝¹ : Len k p✝;  a✝ : Len k q✝;  h : (emb x) (p✝ * q) = (emb x) p✝ * (emb (x + ↑k)) q
  --> h' : (emb x) (q✝ * q) = (emb x) q✝ * (emb (x + ↑k)) q
  --> ⊢ (emb x) ((p✝ + q✝) * q) = (emb x) (p✝ + q✝) * (emb (x + ↑k)) q
  | add _ _ h h' => simp only [add_mul, map_add, h, h']
  | word u hu =>
    --> u : List ℕ;  hu : u.length = k  ⊢ (emb x) (word u * q) = (emb x) (word u) * (emb (x + ↑k)) q
    subst hu
    --> ⊢ (emb x) (word u * q) = (emb x) (word u) * (emb (x + ↑u.length)) q
    induction u generalizing x <;> simp [word_cons, mul_assoc, emb_ket_mul, add_assoc, add_comm (1 : ZMod n), *]

theorem rename_emb (t : ZMod n) (p : Word) : rename (· + t) (emb x p) = emb (x + t) p := by
  induction p using word_ind with
  --> u : List ℕ  ⊢ (rename fun x => x + t) ((emb x) (word u)) = (emb (x + t)) (word u)
  | word u => induction u generalizing x <;> simp [word_cons, emb_ket_mul, add_right_comm x, *]
  | _ => simp only [map_add, map_smul, *]

theorem emb_tilt (c : ℝ) (p : Word) : emb x (tilt c p) = funN (c ^ ·) (emb x p) := by
  rw [funN_pow]
  --> ⊢ (emb x) ((tilt c) p) = (aeval fun i => c • X i) ((emb x) p)
  induction p using word_ind with
  --> u : List ℕ  ⊢ (emb x) ((tilt c) (word u)) = (aeval fun i => c • X i) ((emb x) (word u))
  | word u => induction u generalizing x <;> simp [word_cons, emb_ket_mul, smul_pow, *]
  | _ => simp only [map_add, map_smul, *]

theorem emb_mem_supported (h : Len k p) {s : Set (ZMod n)} (hs : ∀ i < k, x + i ∈ s) : emb x p ∈ supported ℝ s := by
  induction h with
  --> c : ℝ;  a✝ : Len k p✝;  h : (emb x) p✝ ∈ supported ℝ s  ⊢ (emb x) (c • p✝) ∈ supported ℝ s
  | smul c _ h => rw [map_smul]; /-> ⊢ c • (emb x) p✝ ∈ supported ℝ s -/ exact Subalgebra.smul_mem _ h c
  --> a✝¹ : Len k p✝;  a✝ : Len k q✝;  h : (emb x) p✝ ∈ supported ℝ s;  h' : (emb x) q✝ ∈ supported ℝ s
  --> ⊢ (emb x) (p✝ + q✝) ∈ supported ℝ s
  | add _ _ h h' => rw [map_add]; /-> ⊢ (emb x) p✝ + (emb x) q✝ ∈ supported ℝ s -/ exact add_mem h h'
  | word u hu =>
    --> u : List ℕ;  hu : u.length = k  ⊢ (emb x) (word u) ∈ supported ℝ s
    subst hu
    --> hs : ∀ i < u.length, x + ↑i ∈ s
    induction u generalizing x with
    --> hs : ∀ i < [].length, x + ↑i ∈ s  ⊢ (emb x) (word []) ∈ supported ℝ s
    | nil => simp
    | cons j u ih =>
      --> j : ℕ;  ih : ∀ (x : ZMod n), (∀ i < u.length, x + ↑i ∈ s) → (emb x) (word u) ∈ supported ℝ s
      --> hs : ∀ i < (j :: u).length, x + ↑i ∈ s  ⊢ (emb x) (word (j :: u)) ∈ supported ℝ s
      rw [word_cons, emb_ket_mul]
      --> ⊢ X x ^ j * (emb (x + 1)) (word u) ∈ supported ℝ s
      refine mul_mem (pow_mem (by simpa using hs 0) _) (ih _ fun i hi => ?_)
      --> i : ℕ;  hi : i < u.length  ⊢ x + 1 + ↑i ∈ s
      simpa [hi, ← add_assoc, add_right_comm x] using hs (i + 1)

theorem add_one_add_ne {i : ℕ} (h : i + 1 < n) : x + 1 + i ≠ x := by
  rw [add_assoc, add_ne_left, add_comm, ← Nat.cast_succ, Ne, ZMod.natCast_eq_zero_iff]
  --> ⊢ ¬n ∣ i.succ
  exact Nat.not_dvd_of_pos_of_lt i.succ_pos h

theorem emb_succ_mem (h : Len k p) (hk : k < n) : emb (x + 1) p ∈ supported ℝ {x}ᶜ :=
  emb_mem_supported _ h fun i hi => add_one_add_ne x (by omega)

theorem pderiv_emb_succ (h : Len k p) (hk : k < n) : pderiv x (emb (x + 1) p) = 0 :=
  pderiv_eq_zero_of_supported (emb_succ_mem x h hk) (by simp)

theorem fip_emb (hp : Len k p) (hq : Len k q) (hk : k ≤ n) : fip (emb x p) (emb x q) = ⟪p, q⟫ := by
  induction hp with
  --> c : ℝ;  a✝ : Len k p✝;  h : fip ((emb x) p✝) ((emb x) q) = ⟪p✝, q⟫
  --> ⊢ fip ((emb x) (c • p✝)) ((emb x) q) = ⟪c • p✝, q⟫
  | smul c _ h => simp only [map_smul, fip_smul_left, real_inner_smul_left, h]
  --> a✝¹ : Len k p✝;  a✝ : Len k q✝;  h : fip ((emb x) p✝) ((emb x) q) = ⟪p✝, q⟫
  --> h' : fip ((emb x) q✝) ((emb x) q) = ⟪q✝, q⟫  ⊢ fip ((emb x) (p✝ + q✝)) ((emb x) q) = ⟪p✝ + q✝, q⟫
  | add _ _ h h' => simp only [map_add, fip_add_left, inner_add_left, h, h']
  | word u hu =>
  --> u : List ℕ;  hu : u.length = k  ⊢ fip ((emb x) (word u)) ((emb x) q) = ⟪word u, q⟫
  induction hq with
  --> c : ℝ;  a✝ : Len k p✝;  h : fip ((emb x) (word u)) ((emb x) p✝) = ⟪word u, p✝⟫
  --> ⊢ fip ((emb x) (word u)) ((emb x) (c • p✝)) = ⟪word u, c • p✝⟫
  | smul c _ h => simp only [map_smul, fip_smul_right, real_inner_smul_right, h]
  --> a✝¹ : Len k p✝;  a✝ : Len k q✝;  h : fip ((emb x) (word u)) ((emb x) p✝) = ⟪word u, p✝⟫
  --> h' : fip ((emb x) (word u)) ((emb x) q✝) = ⟪word u, q✝⟫
  --> ⊢ fip ((emb x) (word u)) ((emb x) (p✝ + q✝)) = ⟪word u, p✝ + q✝⟫
  | add _ _ h h' => simp only [map_add, fip_add_right, inner_add_right, h, h']
  | word w hw =>
  --> w : List ℕ;  hw : w.length = k  ⊢ fip ((emb x) (word u)) ((emb x) (word w)) = ⟪word u, word w⟫
  induction k generalizing x u w with
  --> hk : 0 ≤ n;  hu : u.length = 0;  hw : w.length = 0
  | zero => simp [List.eq_nil_of_length_eq_zero hu, List.eq_nil_of_length_eq_zero hw]
  | succ k ih =>
    --> ih : ∀ (x : ZMod n), k ≤ n → ∀ (u : List ℕ), u.length = k → ∀ (w : List ℕ), w.length = k → fip ((emb x) (word u)) ((emb x) (word w)) = ⟪word u, word w⟫
    --> hk : k + 1 ≤ n;  hu : u.length = k + 1;  hw : w.length = k + 1
    obtain ⟨i, u, rfl⟩ := List.exists_cons_of_length_eq_add_one hu
    --> i : ℕ;  hu : (i :: u).length = k + 1
    --> ⊢ fip ((emb x) (word (i :: u))) ((emb x) (word w)) = ⟪word (i :: u), word w⟫
    obtain ⟨j, w, rfl⟩ := List.exists_cons_of_length_eq_add_one hw
    --> j : ℕ;  hw : (j :: w).length = k + 1
    --> ⊢ fip ((emb x) (word (i :: u))) ((emb x) (word (j :: w))) = ⟪word (i :: u), word (j :: w)⟫
    rw [List.length_cons, Nat.add_right_cancel_iff] at hu hw
    --> hu : u.length = k;  hw : w.length = k
    have hx (i : ℕ) : X x ^ i ∈ supported ℝ {x} := pow_mem (by simp) _
    rw [word_cons, word_cons, emb_ket_mul, emb_ket_mul, inner_mul_mul (.ket i) (.ket j), inner_ket,
      fip_mul_mul disjoint_compl_right (hx i) (hx j) (emb_succ_mem x (.word u hu) hk) (emb_succ_mem x (.word w hw) hk),
      fip_X_pow, ih _ (by omega) u hu w hw]

theorem emb_rotate (hp : Len k p) (hq : Len l q) (h : k + l = n) : emb (x + k : ZMod n) (q * p) = emb x (p * q) := by
  rw [emb_mul _ hp, emb_mul _ hq, add_assoc, ← Nat.cast_add, h, ZMod.natCast_self, add_zero, mul_comm]

/-- The sum over all starting points. -/
def cyc (n : ℕ) [NeZero n] : Word →ₗ[ℝ] Fock (ZMod n) := ∑ x, emb x

variable [NeZero n]

theorem cyc_apply (p : Word) : cyc n p = ∑ x, emb x p := LinearMap.sum_apply ..

theorem sum_emb_add (t : ZMod n) (p : Word) : ∑ x, emb (x + t) p = cyc n p :=
  (Fintype.sum_equiv (.addRight t) _ _ fun _ => rfl).trans (cyc_apply p).symm

theorem rename_cyc (t : ZMod n) (p : Word) : rename (· + t) (cyc n p) = cyc n p := by
  conv_lhs => simp only [cyc_apply, map_sum, rename_emb]
  --> ⊢ ∑ x, (emb (x + t)) p = (cyc n) p
  exact sum_emb_add t p

theorem cyc_mul_comm (hp : Len k p) (hq : Len l q) (h : k + l = n) : cyc n (p * q) = cyc n (q * p) := by
  simp only [cyc_apply (p * q), ← emb_rotate _ hp hq h, sum_emb_add]

theorem fip_cyc {χ : Fock (ZMod n)} (h : ∀ t : ZMod n, rename (· + t) χ = χ) (p : Word) :
    fip χ (cyc n p) = n * fip χ (emb 0 p) := by
  rw [cyc_apply, fip_sum_right, Finset.sum_eq_card_nsmul (b := fip χ (emb 0 p))]
  --> ⊢ Finset.univ.card • fip χ ((emb 0) p) = ↑n * fip χ ((emb 0) p)
  · simp
  --> ⊢ ∀ a ∈ Finset.univ, fip χ ((emb a) p) = fip χ ((emb 0) p)
  · intro x _
    --> x : ZMod n;  a✝ : x ∈ Finset.univ  ⊢ fip χ ((emb x) p) = fip χ ((emb 0) p)
    rw [← fip_rename (add_left_injective x) χ (emb 0 p), h, rename_emb, zero_add]

end
end Phi.Mpo
end

section -- Mpo.Defs
/-! Site tensors, cMPOs, the lattice trial state `mps` (ψ°) and `hmps` (h°). -/

namespace Phi.Mpo
open Matrix Filter
open scoped Kronecker RealInnerProductSpace
noncomputable section

variable {l r l' r' D M κ κ₁ κ₂ κ₃ : Type}

/-- `p ⊗ A`. Constant matrices are `tens 1 A`. -/
def tens (p : Word) : Matrix l r ℝ →ₗ[ℝ] Matrix l r Word := (LinearMap.toSpanSingleton ℝ Word p).mapMatrix

def MLen (k : ℕ) (P : Matrix l r Word) : Prop := ∀ i j, Len k (P i j)

/-- The transfer matrix `∑ w, P_w ⊗ P'_w`. -/
def tm (P : Matrix l r Word) (P' : Matrix l' r' Word) : Matrix (l × l') (r × r') ℝ :=
  of fun i j => ⟪P i.1 j.1, P' i.2 j.2⟫

/-- `a T₁ + √a z T₂` -/
def dten (a : ℝ) : Ten l r →ₗ[ℝ] Matrix l r Word := (a • tens (ket 0)).coprod (√a • tens (ket 1))

/-- `1 + a Q + √a z R` -/
def uten [DecidableEq D] (a : ℝ) (A : Ten D D) : Matrix D D Word := tens (ket 0) 1 + dten a A

/-- `w0 ∫ a†a + ∫_{x<y} (lp a† + lm a)(x) 𝒫exp ∫_x^y (-s + Wp a† + Wm a) (rp a† + rm a)(y)` -/
structure CMpo (κ : Type) where
  w0 : ℝ
  (s lp lm rp rm : κ → ℝ)
  (Wp Wm : Matrix κ κ ℝ)

def CMpo.sum (H : CMpo κ₁) (H' : CMpo κ₂) : CMpo (κ₁ ⊕ κ₂) :=
  ⟨H.w0 + H'.w0, Sum.elim H.s H'.s, Sum.elim H.lp H'.lp, Sum.elim H.lm H'.lm, Sum.elim H.rp H'.rp, Sum.elim H.rm H'.rm,
    fromBlocks H.Wp 0 0 H'.Wp, fromBlocks H.Wm 0 0 H'.Wm⟩

/-- A function of `ξ = a† + a`. -/
def xiMpo (s lv rv : κ → ℝ) (W : Matrix κ κ ℝ) : CMpo κ := ⟨0, s, lv, lv, rv, rv, W, W⟩

/-- The kernel `W₄ exp(-s₃t₃) W₃ exp(-s₂t₂) W₂ exp(-s₁t₁) W₁`. -/
def potMpo (s₁ : κ₁ → ℝ) (s₂ : κ₂ → ℝ) (s₃ : κ₃ → ℝ) (W₁ : κ₁ → ℝ) (W₂ : Matrix κ₂ κ₁ ℝ) (W₃ : Matrix κ₃ κ₂ ℝ)
    (W₄ : κ₃ → ℝ) : CMpo ((κ₁ ⊕ κ₂) ⊕ κ₃) :=
  xiMpo (Sum.elim (Sum.elim s₁ s₂) s₃) (Sum.elim 0 W₄) (Sum.elim (Sum.elim W₁ 0) 0)
    (fromBlocks (fromBlocks 0 0 W₂ 0) 0 (fromCols 0 W₃) 0)

/-- `dΓ(w0 + ∑ w k² / (k² + s²))` -/
def kinMpo [Fintype κ] (w0 : ℝ) (s w : κ → ℝ) : CMpo (κ ⊕ κ) where
  w0 := w0 + ∑ m, w m
  s := Sum.elim s s
  lp := Sum.elim (fun m => -w m / 2) 0
  lm := Sum.elim 0 fun m => -w m / 2
  rp := Sum.elim 0 s
  rm := Sum.elim s 0
  Wp := 0
  Wm := 0

def rowK (v : κ → ℝ) (A : Matrix l r ℝ) : Matrix l (κ × r) ℝ := of fun i j => v j.1 * A i j.2

def colK (v : κ → ℝ) (A : Matrix l r ℝ) : Matrix (κ × l) r ℝ := of fun i j => v i.1 * A i.2 j

variable [Fintype D] [DecidableEq D] [Fintype M] [DecidableEq M] [Fintype κ] [DecidableEq κ]

def CMpo.start (H : CMpo κ) (A : Ten D D) : Ten D (κ × D) := (rowK H.lm A.2, rowK H.lp 1)

def CMpo.mid (H : CMpo κ) (A : Ten D D) : Ten (κ × D) (κ × D) :=
  ((1 : Matrix κ κ ℝ) ⊗ₖ A.1 - diagonal H.s ⊗ₖ 1 + H.Wm ⊗ₖ A.2, (1 : Matrix κ κ ℝ) ⊗ₖ A.2 + H.Wp ⊗ₖ 1)

def CMpo.stop (H : CMpo κ) (A : Ten D D) : Ten (κ × D) D := (colK H.rm A.2, colK H.rp 1)

/-- ψ° -/
def mps (L : ℝ) (n : ℕ) (A : Ten D D) : Fock (ZMod n) := emb 0 (trace (uten (L / n) A ^ n))

def oneSite (L : ℝ) (n : ℕ) [NeZero n] (G A : Ten D D) : Fock (ZMod n) :=
  cyc n (trace (dten (L / n) G * uten (L / n) A ^ (n - 1)))

def twoSite (L : ℝ) (n K : ℕ) [NeZero n] (S : Ten D M) (B : Ten M M) (E : Ten M D) (A : Ten D D) : Fock (ZMod n) :=
  ∑ d ∈ Finset.range K, cyc n (trace (dten (L / n) S * uten (L / n) B ^ d * dten (L / n) E * uten (L / n) A ^ (n - 2 - d)))

/-- h°, for any cutoff with `60 ≤ L / n * K` and `K < n`. -/
def hmps (L : ℝ) (n K : ℕ) [NeZero n] (H : CMpo κ) (A : Ten D D) : Fock (ZMod n) :=
  oneSite L n (0, H.w0 • A.2) A + twoSite L n K (H.start A) (H.mid A) (H.stop A) A

/-- `Q` is even and `R` is odd. -/
def HasParity (A : Ten D D) : Prop := ∃ Z : Matrix D D ℝ, Z * Z = 1 ∧ Z * A.1 = A.1 * Z ∧ Z * A.2 = -(A.2 * Z)

/-- `‖c ^ N ψ°‖ ≤ B₁` and `‖Tr [Q, R] M(0, n)‖ ≤ B₂`. -/
structure Regular (L : ℝ) (A : Ten D D) (c B₁ B₂ : ℝ) : Prop where
  parity : HasParity A
  one_lt : 1 < c
  tilted : ∀ᶠ n : ℕ in atTop, ‖trace (uten (L / n) (A.1, c • A.2) ^ n)‖ ≤ B₁
  comm : ∀ᶠ n : ℕ in atTop, ‖trace (tens 1 (A.1 * A.2 - A.2 * A.1) * uten (L / n) A ^ n)‖ ≤ B₂

open scoped FockNorm in
/-- `(ψ°, h°)` is close to a pair `(ψ, ham ψ)`. -/
def Approx (L : ℝ) (H : CMpo κ) (A : Ten D D) (ε₁ ε₂ : ℝ) : Prop :=
  ∀ η > 0, ForLarge fun n _ => ∀ K : ℕ, 60 ≤ L / n * K → K < n → ∃ J, IsRoot L n J ∧ ∃ ψ, IsSym ψ ∧
    ‖ψ - mps L n A‖ ≤ η ∧ |fip ψ (ham L n disp J ψ) - fip (mps L n A) (hmps L n K H A)| ≤ ε₁ ^ 2 + ε₂ * ‖ψ‖ + η ∧
    ∀ χ, |fip χ (ham L n disp J ψ - hmps L n K H A)| ≤ ε₁ * √(fip χ (kin L n disp χ)) + ε₂ * ‖χ‖

end
end Phi.Mpo
end

section -- Sk.Net
/-! The concrete `T`, `Z`, `U`, `O`. A family `F` of parity `t` is a stack of columns, in which `F m` has rows of parity `t + par m`.
Side `k = 1` applies `T` to it, and side `0` applies `Tᵀ`. The argument `t` is always the parity of the result. -/

namespace Phi.Sk
open Matrix Mpo St Finset Numerics
open scoped MatrixOrder
noncomputable section

def mir : CMpo (Fin skK) :=
  ⟨skW0, (skS ·), (skW 0 (skK + 1) ·), (skW 1 (skK + 1) ·), (skW 0 · skK), (skW 1 · skK), of (skW 0 · ·), of (skW 1 · ·)⟩

def par (m : ℕ) : Fin 2 := ⟨skPar m, by unfold skPar; /-> ⊢ (if skSec m < 2 ∨ skSec m = 3 then 1 else 0) < 2 -/ split <;> omega⟩

abbrev Vec (d : ℕ) := Fin (skK + 1) × Fin d

variable {d : ℕ} {J : Type}

def mix (c k : ℕ) (F : ℕ → Matrix (Fin d) J ℝ) (m : ℕ) : Matrix (Fin d) J ℝ :=
  ∑ n ∈ range (skK + 2), (if k = 0 then skW c n m else skW c m n) • F n

def site (k : ℕ) (F : ℕ → Matrix (Fin d) J ℝ) (m : ℕ) : Matrix (Fin d) J ℝ := if k = 0 ∧ m = skK then F (skK + 1) else 0

def stack (F : ℕ → Matrix (Fin d) J ℝ) : Matrix (Vec d) J ℝ := of fun x => F x.1 x.2

def unit (m : ℕ) : Matrix (Fin d) (Vec d) ℝ := of fun i y => if m = y.1 ∧ i = y.2 then 1 else 0

/-- The pending part of a vector of parity `t`. -/
def pend (d : ℕ) (t : Fin 2) : Matrix (Vec d) (Fin skK × Idx d) ℝ :=
  of fun x y => if x = (y.1.castSucc, y.2.2) ∧ y.2.1 = t + par y.1 then 1 else 0

/-- Blocks by side and row parity. `X k m` is the environment of mode `m`. The columns of `Λ 0, .., Λ 3` index `Z`, `U` and the halves of `O`. -/
structure Net (d : ℕ) where
  (Q R Λ : ℕ → Fin 2 → Matrix (Fin d) (Fin d) ℝ)
  X : ℕ → ℕ → Fin 2 → Matrix (Fin d) (Fin d) ℝ
  E : ℝ

namespace Net
variable (o : Net d) (k : ℕ) (t : Fin 2) (F : ℕ → Matrix (Fin d) J ℝ) (η : Matrix (Fin d) J ℝ) (m : ℕ)

def r := o.X k (skK + 1 - k) t

def jump := o.R k (t + par m) * (F m + skW0 • site k F m) + mix 0 k F m

def drift := o.Q k (t + par m) * F m - skS m • F m - o.E • site k F m + o.R k (t + par m) * mix 1 k F m

def env := o.X k m (t + par m) * η

def leak := o.jump k t (o.env k (t + 1) η) - o.env k t ((o.r k t)⁻¹ * (o.R k t * (o.r k (t + 1) * η)))

def resid := o.drift k t (o.env k t η) + o.env k t ((o.Q k t)ᵀ * η) + o.jump k t (o.env k (t + 1) ((o.R k t)ᵀ * η))

def T : Ten (Vec d) (Vec d) := (stack (o.drift 1 t unit), stack (o.jump 1 t unit))

def Z : Fin 2 → Matrix (Fin d) (Vec d) ℝ
  | 0 => (stack (o.leak 0 t (o.Λ 0 (t + 1))))ᵀ
  | 1 => (stack (o.resid 0 (t + 1) (o.Λ 0 (t + 1))))ᵀ

/-- `U 1` is the main output. `U 0` is the gauge transformation, of which only the size matters. -/
def U := stack (o.env k t (o.Λ k t))

def O := fromCols (stack (o.leak 1 t (o.Λ 2 (t + 1)))) (stack (o.resid 1 t (o.Λ 3 t)))

end Net

/-- The crude bound on the Gram matrix that `O` generates. -/
def Crude [Fintype J] (A : Ten (Idx d) (Idx d)) (κ : ℝ) (O : Fin 2 → Matrix (Vec d) J ℝ) (h : Fin 2 → Vec d → ℝ) : Prop :=
  ∀ S, S.PosSemidef → lind (mir.mid A) (mir.mid A) S + (2 * κ) • S + ∑ t, (pend d t)ᵀ * (O t * (O t)ᵀ) * pend d t = 0 →
    ∀ t, pend d t * S * (pend d t)ᵀ ≤ diagonal (h t ^ 2)

theorem skSec_le (m) : skSec m ≤ 5 := by unfold skSec; /-> ⊢ (if m < coK 1 then 0 else if m < 2 * coK 1 then 1 else if m < 2 * coK 1 + coK 2 then 2 else if m < skK then 3 else if m = skK then 4 else 5) ≤ 5 -/ split_ifs <;> omega

theorem skSec_lt {m} (h : m < skK) : skSec m < 4 := by unfold skSec; /-> ⊢ (if m < coK 1 then 0 else if m < 2 * coK 1 then 1 else if m < 2 * coK 1 + coK 2 then 2 else if m < skK then 3 else if m = skK then 4 else 5) < 4 -/ split_ifs <;> omega

theorem skK_eq : skK = 2 * coK 1 + coK 2 + coK 3 := rfl

@[simp] theorem skSec_done : skSec skK = 4 := by have := skK_eq; unfold skSec; /-> this : skK = 2 * coK 1 + coK 2 + coK 3  ⊢ (if skK < coK 1 then 0 else if skK < 2 * coK 1 then 1 else if skK < 2 * coK 1 + coK 2 then 2 else if skK < skK then 3 else if skK = skK then 4 else 5) = 4 -/ split_ifs <;> omega

@[simp] theorem skSec_start : skSec (skK + 1) = 5 := by have := skK_eq; unfold skSec; /-> this : skK = 2 * coK 1 + coK 2 + coK 3  ⊢ (if skK + 1 < coK 1 then 0 else if skK + 1 < 2 * coK 1 then 1 else if skK + 1 < 2 * coK 1 + coK 2 then 2 else if skK + 1 < skK then 3 else if skK + 1 = skK then 4 else 5) = 5 -/ split_ifs <;> omega

theorem skW_eq_zero (c) {n m} (h : 10 * skSec n + skSec m ∉ [12, 23, 34, 51, 50, 4, 14]) : skW c n m = 0 := by
  simp only [List.mem_cons, not_or] at h
  --> h : ¬10 * skSec n + skSec m = 12 ∧ ¬10 * skSec n + skSec m = 23 ∧ ¬10 * skSec n + skSec m = 34 ∧ ¬10 * skSec n + skSec m = 51 ∧ ¬10 * skSec n + skSec m = 50 ∧ ¬10 * skSec n + skSec m = 4 ∧ ¬10 * skSec n + skSec m = 14 ∧ 10 * skSec n + skSec m ∉ []
  simp only [skW, h, if_false]

@[simp] theorem skW_start (c n) : skW c n (skK + 1) = 0 := skW_eq_zero c (by simp; /-> ⊢ ¬10 * skSec n = 7 ∧ ¬10 * skSec n = 18 ∧ ¬10 * skSec n = 29 ∧ ¬10 * skSec n = 46 ∧ ¬10 * skSec n = 45 ∧ ¬10 * skSec n = 9 -/ omega)

@[simp] theorem skW_done (c m) : skW c skK m = 0 := skW_eq_zero c (by have := skSec_le m; simp; /-> this : skSec m ≤ 5  ⊢ ¬40 + skSec m = 12 ∧ ¬40 + skSec m = 23 ∧ ¬40 + skSec m = 34 ∧ ¬40 + skSec m = 51 ∧ ¬40 + skSec m = 50 ∧ ¬40 + skSec m = 4 ∧ ¬40 + skSec m = 14 -/ omega)

@[simp] theorem skW_site (c) : skW c (skK + 1) skK = 0 := skW_eq_zero c (by simp)

theorem skW_par (c) {n m} (h : par n = par m) : skW c n m = 0 := skW_eq_zero c <| by
  --> ⊢ 10 * skSec n + skSec m ∉ [12, 23, 34, 51, 50, 4, 14]
  have := skSec_le m
  --> this : skSec m ≤ 5
  simp only [par, skPar, Fin.mk.injEq] at h
  --> h : (if skSec n < 2 ∨ skSec n = 3 then 1 else 0) = if skSec m < 2 ∨ skSec m = 3 then 1 else 0
  simp; /-> ⊢ ¬10 * skSec n + skSec m = 12 ∧ ¬10 * skSec n + skSec m = 23 ∧ ¬10 * skSec n + skSec m = 34 ∧ ¬10 * skSec n + skSec m = 51 ∧ ¬10 * skSec n + skSec m = 50 ∧ ¬10 * skSec n + skSec m = 4 ∧ ¬10 * skSec n + skSec m = 14 -/ split_ifs at h <;> omega

@[simp] theorem par_done : par skK = 0 := by simp [par, skPar]

@[simp] theorem par_start : par (skK + 1) = 0 := by simp [par, skPar]

theorem unit_mul {m} (h : m < skK + 1) (F : ℕ → Matrix (Fin d) J ℝ) : @unit d m * stack F = F m := by
  lift m to Fin (skK + 1) using h
  --> m : Fin (skK + 1)  ⊢ unit ↑m * stack F = F ↑m
  ext; /-> i✝ : Fin d;  j✝ : J  ⊢ (unit ↑m * stack F) i✝ j✝ = F (↑m) i✝ j✝ -/ simp [unit, mul_apply, Fintype.sum_prod_type, Fin.val_inj, ite_and, stack]

theorem mix_unit_mul (c m) (F : ℕ → Matrix (Fin d) J ℝ) : mix c 1 (@unit d) m * stack F = mix c 1 F m := by
  simp [mix, sum_range_succ _ (skK + 1), Matrix.sum_mul, sum_range (n := skK + 1), unit_mul (Fin.is_lt _)]

theorem stack_mul [Fintype J] {J'} (F : ℕ → Matrix (Fin d) J ℝ) (G : Matrix J J' ℝ) : stack F * G = stack (F · * G) := rfl

theorem stack_congr {F G : ℕ → Matrix (Fin d) J ℝ} (h : ∀ m < skK + 1, F m = G m) : stack F = stack G :=
  ext fun x _ => congrFun₂ (h _ x.1.2) _ _

theorem Net.T_mul (o : Net d) (t) (F : ℕ → Matrix (Fin d) J ℝ) :
    (o.T t).1 * stack F = stack (o.drift 1 t F) ∧ (o.T t).2 * stack F = stack (o.jump 1 t F) := by
  constructor <;> refine (stack_mul ..).trans (stack_congr fun m h => ?_) <;>
    simp [drift, jump, site, Matrix.add_mul, Matrix.sub_mul, Matrix.mul_assoc, mix_unit_mul, unit_mul h]

end
end Phi.Sk
end

section -- Fr.Defs
/-! The exact vectors that Fr/ tabulates. `G` is one row of a Gaussian table. -/

namespace Phi.Fr
open Matrix Sk
noncomputable section

variable {d : ℕ}

/-- The columns of table 2, and of the last table. -/
def pos₂ : Fin d ⊕ Fin d → ℕ := Sum.elim (↑) (d + ·)

def posA : Fin d ⊕ Vec d → ℕ := Sum.elim (↑) fun y => d * (y.1 + 1) + y.2

variable (o : Net d) (h : Fin 2 → Vec d → ℝ) (c : ℝ) (G : ℕ → ℕ) (t e : Fin 2)

def rowZ : Vec d → ℝ := (fun i : Fin d => Mc.val (G i)) ᵥ* o.Z t e

def colO : Vec d → ℝ := o.O t *ᵥ fun i => Mc.val (G (pos₂ i))

def audit : Fin 2 → Matrix (Vec d) (Fin d ⊕ Vec d) ℝ
  | 0 => fromCols (o.U 1 t) (c • diagonal (h t))
  | 1 => fromCols 0 (diagonal (h t))

def om : Vec d → ℝ := audit o h c t e *ᵥ fun i => Mc.val (G (posA i))

/-- A vector of parity `t` is probed by `probe t e 0`, `probe t e 1` and `probe t e 2`. -/
def probe : Fin 3 → Vec d → ℝ
  | 0 => om o h c G t e
  | 1 => (o.T t).1 *ᵥ om o h c G t e
  | 2 => (o.T t).2 *ᵥ om o h c G (t + 1) e

end
end Phi.Fr
end

section -- Ch.Defs
/-! One run, in exact arithmetic. Tables 0, 1, 2 and the audit are NOT divided by `√rows`. -/

namespace Phi.Ch
open Matrix Mpo St Sk Mc Finset Numerics
open scoped MatrixOrder
noncomputable section

variable {d : ℕ} {N E X : Type} [Fintype N] [Fintype E] [AddCommGroup X] [Module ℝ X] (g : Env)

/-- Row `j` of table `u`: `G0` is `row g 0`, and `g'` is `row g mc_steps`. -/
def row (u j : ℕ) (i : Fin d) : ℝ := val (g u j i)

def eta (l : ℕ) (c : Fin d ⊕ Fin d) : ℝ := val (g 2 l (Fr.pos₂ c))

def gram (d : ℕ) := ∑ l ∈ range (mc_rows 2), vecMulVec (@eta d g l) (@eta d g l)

/-- `S e j j' a b = coef g (σ.size e) (σ.Φ e · a b) j j'`. -/
def coef (n : ℕ) (F : ℕ → X) (j j' : ℕ) : X := ∑ x ∈ range n, val (g 1 j (mc_rows 0 * x + j')) • F x

def sketch (n : ℕ) (F : ℕ → Matrix (Fin d) E ℝ) (j : ℕ) : E → ℝ := ∑ j' ∈ range (mc_rows 0), row g 0 j' ᵥ* coef g n F j j'

/-- Row `j` of the next `V`, from the branches `y a j'` of stage `t` and from `W`. -/
def next (t : ℕ) (y : ℕ → ℕ → X) (W : ℕ → X) (j : ℕ) : X := (√(mc_rows (t + 3)))⁻¹ •
  (∑ a ∈ range (chM t), ∑ j' ∈ range (chR t), val (g (t + 3) j (256 * (a + 1) + j')) • y a j' +
    ∑ j' ∈ range (chR (t - 1)), val (g (t + 3) j j') • W j')

/-- The control variate of one parity: `G e x`, `Ĝ e x`, `M t a`, `Ô t a`. `Y t` bounds the form `Q_t(0, ·)`; it may be 1. -/
structure Model (d : ℕ) (E : Type) where
  G : ℕ → ℕ → Matrix (Fin d) (Fin d) ℝ
  G' : ℕ → ℕ → Matrix (Fin d) E ℝ
  M : ℕ → ℕ → Matrix E E ℝ
  O : ℕ → ℕ → Matrix E (Fin d ⊕ Fin d) ℝ
  Y : ℕ → Matrix E E ℝ

/-- What runs alongside `V` (`e = 0`) and `W` (`e = 1`). -/
def Model.hat (cv : Model d E) (g : Env) (size : ℕ → ℕ) : (t e j : ℕ) → E → ℝ
  | 0, e => sketch g (size e) (cv.G' e)
  | t + 1, 0 => next g t (fun a j => cv.hat g size t 0 j ᵥ* cv.M t a) (cv.hat g size t 1)
  | t + 1, _ + 1 => fun j => cv.hat g size t 0 j ᵥ* cv.M t (chM t)

def odds (w : ℝ) := w / (1 - w)

structure Model.Bound (cv : Model d E) (σ : Scheme) (p : Fin 2) (w : ℕ → Fin 2 → Fin d → ℝ) (w' b : ℝ) : Prop where
  w_mem : ∀ n < 2, ∀ t i, 0 ≤ w n t i ∧ w n t i < 1
  w'_mem : 0 ≤ w' ∧ w' < 1
  pos (t) : (cv.Y t).PosSemidef
  step : ∀ t < chN, ∑ a ∈ range (chM t), (cv.O t a * (cv.O t a)ᵀ + cv.M t a * cv.Y (t + 1) * (cv.M t a)ᵀ) +
    cv.M t (chM t) * cv.Y (t + 2) * (cv.M t (chM t))ᵀ ≤ cv.Y t
  le : ∑ e : Fin 2, ∑ x ∈ range (σ.size e), ∑ i, (∑ c, odds (σ.w e x * w 0 (p + 1) i * w 1 (p + e) c) * cv.G e x i c ^ 2 +
    odds (σ.w e x * w 0 (p + 1) i * w') * (cv.G' e x i ⬝ᵥ cv.Y e *ᵥ cv.G' e x i)) ≤ b

def Likely (P : ℕ → Env → Prop) : Prop := (1 : ℝ) / 10 ^ 9 < Chance.law.real {x | ∀ r < 2 * chB, P (r % 2) (mc_gauss (Chance.part x r))}

end
end Phi.Ch
end

section -- Ch.Total
/-! Backward induction over the tables. -/

namespace Phi.Ch
open Mc Numerics Finset

variable (P : Env → Prop) (p t : ℕ) (T T' : Env → ℝ)

/-- `T` is `T'`, up to an error that is fixed before table `t`, and that the last table measures. -/
def Audit : Prop := ∀ g, P g → ∃ q M, Mean (chCols mc_steps) q M ∧ Tri (T g) (T' g) M ∧
  ∀ g', P g' → Agree t g' g → (∑ j ∈ range (mc_rows mc_steps), q (g' mc_steps j)) / mc_rows mc_steps ≤ chEps p t

/-- `T'` comes from `T` by dropping what was tested, and sketching a part `M` with table `t`. -/
def Link : Prop := ∀ g, P g → ∃ q M a, Mean (chCols t) q M ∧ 0 ≤ a ∧ T g ≤ chTau p t + (a + M) ∧
  ∀ g', P g' → Agree t g' g → chF t * (a + (∑ j ∈ range (mc_rows t), q (g' t j)) / mc_rows t) ≤ T' g'

def seg (f : ℕ → ℝ) (j : ℕ) (l : unitInterval) := (1 - l) * f j + l * f (j + 1)

def Risk (y : ℕ → ℕ → ℕ → ℝ) : Prop := ∀ j < chGrid t, ∀ l g, P g → seg (y p t) j l ≤ T g → given P t g ≤ seg (chProb p t) j l

variable {P p t T T'}

theorem seg_le {f f' j l c} (h : ∀ i < 2, c * f (j + i) ≤ f' (j + i)) : c * seg f j l ≤ seg f' j l := by
  have h0 : c * f j ≤ f' j := h 0 two_pos
  unfold seg; /-> ⊢ c * ((1 - ↑l) * f j + ↑l * f (j + 1)) ≤ (1 - ↑l) * f' j + ↑l * f' (j + 1) -/ linear_combination mul_le_mul_of_nonneg_left h0 (sub_nonneg.2 l.2.2) + mul_le_mul_of_nonneg_left (h 1 .refl) l.2.1

theorem le_seg {f j l c} (h : ∀ i < 2, c ≤ f (j + i)) : c ≤ seg f j l := (seg_le (f := 1) (c := c) (by simpa using h)).trans' (by simp [seg])

/-- A polygon is below a sum of steps and hinges. -/
theorem le_polygon {p y s : ℕ → ℝ} {x a n} (hs : ∀ j, 0 ≤ s j) (h0 : x ≤ p 0) (h : ∀ j < n, ∀ l, seg y j l ≤ a → x ≤ seg p j l) :
    x ≤ p n + s n * max (y n - a) 0 + ∑ j ∈ range n,
      (max (p j - p (j + 1) - s j * (y (j + 1) - y j)) 0 * (if a < y (j + 1) then 1 else 0) + max (s j - s (j + 1)) 0 * max (y (j + 1) - a) 0) := by
  induction n with
  --> h : ∀ j < 0, ∀ (l : ↑unitInterval), seg y j l ≤ a → x ≤ seg p j l
  --> ⊢ x ≤ p 0 + s 0 * max (y 0 - a) 0 + ∑ j ∈ range 0, …
  | zero => simpa using le_add_of_le_of_nonneg h0 (mul_nonneg (hs 0) le_sup_right)
  | succ n ih =>
    --> ih : (∀ j < n, ∀ (l : ↑unitInterval), seg y j l ≤ a → x ≤ seg p j l) → x ≤ p n + s n * max (y n - a) 0 + ∑ j ∈ range n, ((max (p j - p (j + 1) - s j * (y (j + 1) - y j)) 0 * if a < y (j + 1) then 1 else 0) + max (s j - s (j + 1)) 0 * max (y (j + 1) - a) 0)
    --> h : ∀ j < n + 1, ∀ (l : ↑unitInterval), seg y j l ≤ a → x ≤ seg p j l
    --> ⊢ x ≤ p (n + 1) + s (n + 1) * max (y (n + 1) - a) 0 + ∑ j ∈ range (n + 1), …
    rw [Nat.forall_lt_succ_right] at h
    --> h : (∀ m < n, ∀ (l : ↑unitInterval), seg y m l ≤ a → x ≤ seg p m l) ∧ ∀ (l : ↑unitInterval), seg y n l ≤ a → x ≤ seg p n l
    have := hs (n + 1)
    --> this : 0 ≤ s (n + 1)
    obtain h1 | h1 := le_or_gt (y (n + 1)) a
    --> h1 : y (n + 1) ≤ a
    · rw [add_assoc]; /-> ⊢ x ≤ p (n + 1) + (s (n + 1) * max (y (n + 1) - a) 0 + …) -/ exact le_add_of_le_of_nonneg (by simpa [seg, h1] using h.2 1) (by positivity)
    --> h1 : a < y (n + 1)
    grw [sum_range_succ, if_pos h1, ← le_max_left (s n - _), max_eq_left (sub_pos.2 h1).le]
    --> ⊢ x ≤ p (n + 1) + s (n + 1) * (y (n + 1) - a) + (∑ x ∈ range n, ((max (p x - p (x + 1) - s x * (y (x + 1) - y x)) 0 * if a < y (x + 1) then 1 else 0) + max (s x - s (x + 1)) 0 * max (y (x + 1) - a) 0) + (max (p n - p (n + 1) - s n * (y (n + 1) - y n)) 0 * 1 + (s n - s (n + 1)) * (y (n + 1) - a)))
    have h3 := le_max_left (p n - p (n + 1) - s n * (y (n + 1) - y n)) 0
    --> h3 : p n - p (n + 1) - s n * (y (n + 1) - y n) ≤ max (p n - p (n + 1) - s n * (y (n + 1) - y n)) 0
    obtain h2 | h2 := lt_or_ge a (y n)
    --> h2 : a < y n
    · grw [ih h.1, max_eq_left (sub_pos.2 h2).le]; /-> ⊢ p n + s n * (y n - a) + ∑ j ∈ range n, ((max (p j - p (j + 1) - s j * (y (j + 1) - y j)) 0 * if a < y (j + 1) then 1 else 0) + max (s j - s (j + 1)) 0 * max (y (j + 1) - a) 0) ≤ … -/ linear_combination h3
    --> h2 : y n ≤ a
    obtain ⟨u, l, hu, hl, e, rfl⟩ := Icc_subset_segment ⟨h2, h1.le⟩
    --> u l : ℝ;  hu : 0 ≤ u;  hl : 0 ≤ l;  e : u + l = 1
    --> ih : (∀ j < n, ∀ (l_1 : ↑unitInterval), seg y j l_1 ≤ u • y n + l • y (n + 1) → x ≤ seg p j l_1) → x ≤ p n + s n * max (y n - (u • y n + l • y (n + 1))) 0 + ∑ j ∈ range n, ((… * if u • y n + l • y (n + 1) < y (j + 1) then 1 else 0) + max (s j - s (j + 1)) 0 * max (y (j + 1) - (u • y n + l • y (n + 1))) 0)
    --> h : (∀ m < n, ∀ (l_1 : ↑unitInterval), seg y m l_1 ≤ u • y n + l • y (n + 1) → x ≤ seg p m l_1) ∧ ∀ (l_1 : ↑unitInterval), seg y n l_1 ≤ u • y n + l • y (n + 1) → x ≤ seg p n l_1
    --> h1 : u • y n + l • y (n + 1) < y (n + 1);  h2 : y n ≤ u • y n + l • y (n + 1)
    --> ⊢ x ≤ p (n + 1) + s (n + 1) * (y (n + 1) - (u • y n + l • y (n + 1))) + (∑ x ∈ range n, ((… * if u • y n + l • y (n + 1) < y (x + 1) then 1 else 0) + max (s x - s (x + 1)) 0 * max (y (x + 1) - (u • y n + l • y (n + 1))) 0) + (… + (s n - s (n + 1)) * (y (n + 1) - (u • y n + l • y (n + 1)))))
    obtain rfl := eq_sub_of_add_eq e
    --> hu : 0 ≤ 1 - l;  e : 1 - l + l = 1
    --> ih : (∀ j < n, ∀ (l_1 : ↑unitInterval), seg y j l_1 ≤ (1 - l) • y n + l • y (n + 1) → x ≤ seg p j l_1) → x ≤ p n + s n * max (y n - ((1 - l) • y n + l • y (n + 1))) 0 + ∑ j ∈ range n, ((… * if (1 - l) • y n + l • y (n + 1) < y (j + 1) then 1 else 0) + max (s j - s (j + 1)) 0 * max (y (j + 1) - ((1 - l) • y n + l • y (n + 1))) 0)
    --> h : (∀ m < n, ∀ (l_1 : ↑unitInterval), seg y m l_1 ≤ (1 - l) • y n + l • y (n + 1) → x ≤ seg p m l_1) ∧ ∀ (l_1 : ↑unitInterval), seg y n l_1 ≤ (1 - l) • y n + l • y (n + 1) → x ≤ seg p n l_1
    --> h1 : (1 - l) • y n + l • y (n + 1) < y (n + 1);  h2 : y n ≤ (1 - l) • y n + l • y (n + 1)
    --> ⊢ x ≤ p (n + 1) + s (n + 1) * (y (n + 1) - ((1 - l) • y n + l • y (n + 1))) + (∑ x ∈ range n, ((… * if (1 - l) • y n + l • y (n + 1) < y (x + 1) then 1 else 0) + max (s x - s (x + 1)) 0 * max (y (x + 1) - ((1 - l) • y n + l • y (n + 1))) 0) + (… + (s n - s (n + 1)) * (y (n + 1) - ((1 - l) • y n + l • y (n + 1)))))
    grw [h.2 ⟨l, hl, sub_nonneg.1 hu⟩ le_rfl, ← sum_nonneg]
    --> ⊢ seg p n ⟨l, ⋯⟩ ≤ … + (0 + …)
    · dsimp [seg]; /-> ⊢ (1 - l) * p n + l * p (n + 1) ≤ p (n + 1) + s (n + 1) * (y (n + 1) - ((1 - l) * y n + l * y (n + 1))) + (0 + (… + (s n - s (n + 1)) * (y (n + 1) - ((1 - l) * y n + l * y (n + 1))))) -/ linear_combination (1 - l) * h3 + l * le_max_right (p n - p (n + 1) - s n * (y (n + 1) - y n)) 0
    --> ⊢ ∀ i ∈ range n, 0 ≤ (max (p i - p (i + 1) - s i * (y (i + 1) - y i)) 0 * if (1 - l) • y n + l • y (n + 1) < y (i + 1) then 1 else 0) + max (s i - s (i + 1)) 0 * max (y (i + 1) - ((1 - l) • y n + l • y (n + 1))) 0
    intros; /-> a✝ : i✝ ∈ range n  ⊢ 0 ≤ (max (p i✝ - p (i✝ + 1) - s i✝ * (y (i✝ + 1) - y i✝)) 0 * if (1 - l) • y n + l • y (n + 1) < y (i✝ + 1) then 1 else 0) + max (s i✝ - s (i✝ + 1)) 0 * max (y (i✝ + 1) - ((1 - l) • y n + l • y (n + 1))) 0 -/ positivity

theorem chMean_eq (m x) : chMean 0 m x = below m (blur x) ∧ chMean 1 m x = hinge m (blur x) := by
  simp [chMean, chGam, below, hinge, blur, gam, cum, coeff_poi, mul_sum]

variable (hG : Facts_Mc_Gauss) (hF : Facts_Ch_Plan) (hp : p < 2)
include hF

theorem size (ht : t ≤ chN + 3 := by omega) : Size (mc_rows t) (chCols t) := (hF.1.2.2 0 two_pos t (Nat.lt_succ_of_le ht)).1

theorem chF_mul (ht : t < 3) (x : ℝ) : chF t * (0 + x / mc_rows t) = x := by
  rw [chF, if_pos ht, zero_add, mul_div_cancel₀ _ (Nat.cast_ne_zero.2 (size hF).2.1.ne')]

include hp
theorem level_pos (ht : t ≤ mc_steps) (j) : 0 < chLevel p t j :=
  add_pos_of_nonneg_of_pos (hF.1.2.2 p hp t (Nat.lt_succ_of_le ht)).2.1.2.1 (Real.exp_pos _)

theorem cell {j} (hj : j < chGrid t) (ht : t < mc_steps + 1 := by omega) : type_of% ((hF.1.2.2 p hp t ht).2.2 j hj) := (hF.1.2.2 p hp t ht).2.2 j hj

theorem level_le {j l} (ht : t ≤ mc_steps) (hj : j < chGrid t) : chLevel p t j ≤ seg (chLevel p t) j l :=
  le_seg fun i hi => by unfold chLevel chX; /-> ⊢ chTau p t + Real.exp (↑(chCode 1 p t j) / 256 - 200) ≤ chTau p t + Real.exp (↑(chCode 1 p t (j + i)) / 256 - 200) -/ grw [((cell hF hp hj).2 i hi).1]

theorem risk_zero : Risk P p mc_steps 0 chLevel := fun j hj _ _ _ h => (((level_le hF hp le_rfl hj).trans h).not_gt (level_pos hF hp le_rfl j)).elim

include hG

theorem Audit.risk (h : Audit P p t T T') (ht : t ≤ mc_steps) (h' : Risk P p t T' chLevel) : Risk P p t T chY := by
  intro j hj l g hg hT
  --> j : ℕ;  hj : j < chGrid t;  l : ↑unitInterval;  g : Env;  hg : P g;  hT : seg (chY p t) j l ≤ T g
  --> ⊢ given P t g ≤ seg (chProb p t) j l
  obtain ⟨q, M, hq, h1, h2⟩ := h g hg
  --> q : (ℕ → ℕ) → ℝ;  M : ℝ;  hq : Mean (chCols mc_steps) q M;  h1 : Tri (T g) (T' g) M
  --> h2 : ∀ (g' : Env), P g' → Agree t g' g → (∑ j ∈ range (mc_rows mc_steps), q (g' mc_steps j)) / ↑(mc_rows mc_steps) ≤ chEps p t
  have hr : 0 < chSlack p t j := Real.exp_pos _
  have hL := level_pos hF hp ht j
  --> hL : 0 < chLevel p t j
  obtain h5 | h5 := le_or_gt M (chSlack p t j ^ 2 * chLevel p t j)
  --> h5 : M ≤ chSlack p t j ^ 2 * chLevel p t j
  · replace hT := (seg_le (c := (1 + chSlack p t j) ^ 2) (f := chLevel p t) fun i hi =>
      mul_le_mul_of_nonneg_right (by gcongr; interval_cases i <;> simp) (level_pos hF hp ht _).le).trans (hT.trans (h1 1 one_pos _ hr))
    --> hT : (1 + chSlack p t j) ^ 2 * seg (chLevel p t) j l ≤ (1 + chSlack p t j) * (T' g / 1 + M / chSlack p t j)
    grw [h5, level_le (l := l) hF hp ht hj, mul_div_right_comm, sq, sq, mul_self_div_self, mul_assoc, mul_le_mul_iff_right₀ (by positivity)] at hT
    --> hT : (1 + chSlack p t j) * seg (chLevel p t) j l ≤ T' g / 1 + chSlack p t j * seg (chLevel p t) j l
    exact h' j hj l g hg (by linear_combination hT)
  --> h5 : chSlack p t j ^ 2 * chLevel p t j < M
  refine le_seg fun i hi => given_le ht hF.1.1.le (Real.exp_nonneg _) hg fun g₁ _ e => le_trans ?_ ((cell hF hp hj).2 i hi).2.1
  --> i : ℕ;  hi : i < 2;  g₁ : Env;  x✝ : P g₁;  e : Agree t g₁ g
  --> ⊢ given P mc_steps g₁ ≤ chBelow mc_steps (chEps p t / (chSlack p t j ^ 2 * chLevel p t j))
  have hε := (hF.1.2.2 p hp t (by omega)).2.1.2.2.1
  --> hε : 0 < chEps p t
  rw [chBelow, (chMean_eq ..).1]
  --> ⊢ given P mc_steps g₁ ≤ chRatio mc_steps * below (mc_rows mc_steps / 2) (blur …)
  refine hq.given hG (size hF le_rfl) hF.1.1 (by positivity) fun g' hg' e' => (h2 g' hg' fun u hu => (e' u (by omega)).trans (e u hu)).trans_lt ?_
  --> g' : Env;  hg' : P g';  e' : Agree mc_steps g' g₁
  --> ⊢ chEps p t < chEps p t / (chSlack p t j ^ 2 * chLevel p t j) * M
  rw [mul_comm_div]
  --> ⊢ chEps p t < chEps p t * (M / (chSlack p t j ^ 2 * chLevel p t j))
  exact lt_mul_of_one_lt_right hε ((one_lt_div (by positivity)).2 h5)

theorem Link.risk (h : Link P p t T T') (ht : t < mc_steps) (h' : Risk P p (t + 1) T' chY) : Risk P p t T chLevel := by
  intro i hi l g hg hT
  --> i : ℕ;  hi : i < chGrid t;  l : ↑unitInterval;  g : Env;  hg : P g;  hT : seg (chLevel p t) i l ≤ T g
  --> ⊢ given P t g ≤ seg (chProb p t) i l
  obtain ⟨q, M, a, hq, ha, h1, h2⟩ := h g hg
  --> q : (ℕ → ℕ) → ℝ;  M a : ℝ;  hq : Mean (chCols t) q M;  ha : 0 ≤ a;  h1 : T g ≤ chTau p t + (a + M)
  --> h2 : ∀ (g' : Env), P g' → Agree t g' g → ↑(chF t) * (a + (∑ j ∈ range (mc_rows t), q (g' t j)) / ↑(mc_rows t)) ≤ T' g'
  have h3 := (cell hF hp hi).2
  --> h3 : ∀ i_1 < 2, chCode 1 p t i ≤ chCode 1 p t (i + i_1) ∧ chBelow mc_steps (chEps p t / (chSlack p t i ^ 2 * chLevel p t i)) ≤ chProb p t (i + i_1) ∧ (t = mc_steps ∨ chRatio t * chRisk p t (chCode 1 p t i) (chCode 1 p t (i + i_1)) (chPick p t i) ≤ chProb p t (i + i_1))
  refine le_trans ?_ (seg_le (f := fun k => chRisk p t _ (chCode 1 p t k) _) fun k hk => (h3 k hk).2.2.resolve_left ht.ne)
  --> ⊢ given P t g ≤ chRatio t * seg (fun k => chRisk p t (chCode 1 p t i) (chCode 1 p t k) (chPick p t i)) i l
  obtain ⟨x, hx⟩ : ∃ x, x = seg (chX ∘ chCode 1 p t) i l := ⟨_, rfl⟩
  have h5 := And.intro (level_le (l := l) hF hp ht.le hi) (hT.trans h1)
  --> h5 : chLevel p t i ≤ seg (chLevel p t) i l ∧ seg (chLevel p t) i l ≤ chTau p t + (a + M)
  simp only [show seg (chLevel p t) i l = chTau p t + x by simp [hx, seg, chLevel]; ring, chLevel, add_le_add_iff_left] at h5
  --> h5 : chX (chCode 1 p t i) ≤ x ∧ x ≤ a + M
  generalize chCode 1 p t = e, chPick p t i = c at hx h5
  --> e : ℕ → ℕ;  c : ℕ;  hx : x = seg (chX ∘ e) i l;  h5 : chX (e i) ≤ x ∧ x ≤ a + M
  --> ⊢ given P t g ≤ chRatio t * seg (fun k => chRisk p t (e i) (e k) c) i l
  let s (j) := min (chCell 2 p (t + 1) j) |chCap p t c|
  have hs (j) : 0 ≤ s j := le_min (ite_nonneg (abs_nonneg _) le_rfl) (abs_nonneg _)
  have ho (e) : 0 ≤ chF t * chX e := by unfold chX; /-> ⊢ 0 ≤ ↑(chF t) * Real.exp (↑e / 256 - 200) -/ positivity
  let z (j e) := Real.exp ((chCode 0 p (t + 1) (j + 1) + 3072 - e : ℕ) / 256 - 12)
  have key (k) : MeanLe (mc_rows t / 2) (fun w => chProb p (t + 1) (chGrid (t + 1)) + ∑ j ∈ range (chGrid (t + 1)),
      (chCoef 0 p t c j * (if w < z j (e i) then 1 else 0) + chCoef 1 p t c j * (chF t * chX k * max (z j k - w) 0))) (chRisk p t (e i) k c) := by
    simp only [chRisk, chLook, chMean_eq]
    --> ⊢ MeanLe (mc_rows t / 2) … (chProb p (t + 1) (chGrid (t + 1)) + ∑ x ∈ range (chGrid (t + 1)), (chCoef 0 p t c x * below (mc_rows t / 2) (blur (Real.exp (↑(chCode 0 p (t + 1) (x + 1) + 3072 - e i) / 256 - 12))) + chCoef 1 p t c x * (↑(chF t) * chX k * hinge (mc_rows t / 2) (blur (Real.exp (↑(chCode 0 p (t + 1) (x + 1) + 3072 - k) / 256 - 12))))))
    exact (MeanLe.const (Real.exp_nonneg _)).add (.sum fun j _ => ((MeanLe.below (Real.exp_nonneg _)).mul le_sup_right).add
      (((MeanLe.hinge (Real.exp_nonneg _)).mul (ho _)).mul le_sup_right))
  have hl := sub_nonneg.2 l.2.2
  --> hl : 0 ≤ 1 - ↑l
  refine (((key _).mul hl).add ((key _).mul l.2.1)).given hG hq ha (size hF ht.le) (ht.trans hF.1.1) fun g' hg' hu w hw => ?_
  --> g' : Env;  hg' : P g';  hu : Agree t g' g;  w : ℝ
  --> hw : ∀ x ≥ 0, x ≤ a + M → w * x ≤ a + (∑ j ∈ range (mc_rows t), q (g' t j)) / ↑(mc_rows t)  ⊢ (long)
  grw [le_polygon (a := chF t * x * w) (x := given P (t + 1) g') hs (prob_le_one.trans (hF.1.2.2 p hp (t + 1) (by omega)).2.1.1) fun j hj l h =>
    h' j hj l g' hg' (h.trans (by linear_combination h2 g' hg' hu + (chF t : ℝ) * hw x ((Real.exp_nonneg _).trans h5.1) h5.2)),
    show s (chGrid (t + 1)) = 0 by simp [s, chCell], zero_mul, add_zero, mul_add, mul_add, add_add_add_comm, mul_sum, mul_sum, ← sum_add_distrib]
  refine add_le_add (le_of_eq (by ring)) (sum_le_sum fun j hj => ?_)
  --> j : ℕ;  hj : j ∈ range (chGrid (t + 1))  ⊢ (long)
  rw [mem_range] at hj
  --> hj : j < chGrid (t + 1)  ⊢ (long)
  have h4 (e) : chY p (t + 1) (j + 1) ≤ chF t * chX e * z j e := by
    grw [(cell hF hp hj).1, mul_assoc, chX, chX, ← Real.exp_add]
    --> ⊢ ↑(chF (t + 1 - 1)) * Real.exp (↑(chCode 0 p (t + 1) (j + 1)) / 256 - 200) ≤ ↑(chF t) * Real.exp (↑e / 256 - 200 + (↑(chCode 0 p (t + 1) (j + 1) + 3072 - e) / 256 - 12))
    gcongr _ * Real.exp ?_
    --> ⊢ ↑(chCode 0 p (t + 1) (j + 1)) / 256 - 200 ≤ ↑e / 256 - 200 + …
    linear_combination (norm := (push_cast; linarith only)) (Nat.cast_le (α := ℝ)).2 (le_tsub_add (b := chCode 0 p (t + 1) (j + 1) + 3072) (a := e)) / 256
  rw [show ∀ a b u v : ℝ, (1 - l) * (a + b * u) + l * (a + b * v) = a + b * ((1 - l) * u + l * v) by intros; /-> ⊢ (1 - ↑l) * (a✝ + b✝ * u✝) + ↑l * (a✝ + b✝ * v✝) = a✝ + b✝ * ((1 - ↑l) * u✝ + ↑l * v✝) -/ ring]
  simp only [chCoef, chCell.eq_1 0, chCell.eq_1 1, hj, min_eq_left (Nat.add_one_le_of_lt hj), if_true, one_ne_zero, if_false]
  gcongr _ * ?_ + _ * ?_
  --> ⊢ (if ↑(chF t) * x * w < chY p (t + 1) (j + 1) then 1 else 0) ≤ if w < z j (e i) then 1 else 0
  · split
    --> h✝ : ↑(chF t) * x * w < chY p (t + 1) (j + 1)  ⊢ 1 ≤ if w < z j (e i) then 1 else 0
    exacts [(if_pos (lt_of_mul_lt_mul_left (lt_of_lt_of_le ‹_› (by grw [h4 (e i), h5.1])) (by grw [← h5.1, ← ho]))).ge, by positivity]
  --> ⊢ max (chY p (t + 1) (j + 1) - ↑(chF t) * x * w) 0 ≤ (1 - ↑l) * (↑(chF t) * chX (e i) * max (z j (e i) - w) 0) + ↑l * (↑(chF t) * chX (e (i + 1)) * max (z j (e (i + 1)) - w) 0)
  have h6 (e) := add_le_add (h4 e) (mul_le_mul_of_nonneg_left (le_max_left (z j e - w) 0) (ho e))
  --> h6 : ∀ (e : ℕ), chY p (t + 1) (j + 1) + ↑(chF t) * chX e * (z j e - w) ≤ ↑(chF t) * chX e * z j e + ↑(chF t) * chX e * max (z j e - w) 0
  have := l.2.1
  --> this : 0 ≤ ↑l
  refine max_le ?_ (by unfold chX; /-> ⊢ 0 ≤ (1 - ↑l) * (↑(chF t) * Real.exp (↑(e i) / 256 - 200) * max (z j (e i) - w) 0) + ↑l * (↑(chF t) * Real.exp (↑(e (i + 1)) / 256 - 200) * max (z j (e (i + 1)) - w) 0) -/ positivity)
  --> ⊢ chY p (t + 1) (j + 1) - ↑(chF t) * x * w ≤ …
  simp only [hx, seg, Function.comp]
  --> ⊢ chY p (t + 1) (j + 1) - ↑(chF t) * ((1 - ↑l) * chX (e i) + ↑l * chX (e (i + 1))) * w ≤ …
  linear_combination (1 - l.1) * h6 (e i) + l.1 * h6 (e (i + 1))

omit hp
variable {P : ℕ → Env → Prop}

omit hF hG in
theorem Likely.not_le (h : Likely P) {a b} (ha : prob (P 0) ≤ a) (hb : prob (P 1) ≤ b) : ¬(a * b) ^ chB ≤ 1e-9 := by
  have h0 (p) : 0 ≤ prob (P p) := MeasureTheory.measureReal_nonneg
  refine ((lt_prod_prob h).trans_le (le_trans (le_of_eq ?_) (pow_le_pow_left₀ (mul_nonneg (h0 0) (h0 1))
    (mul_le_mul ha hb (h0 1) ((h0 0).trans ha)) _))).not_ge
  --> ⊢ ∏ b ∈ range (2 * chB), prob (P (b % 2)) = (prob (P 0) * prob (P 1)) ^ chB
  induction chB with
  --> ⊢ ∏ b ∈ range (2 * 0), prob (P (b % 2)) = (prob (P 0) * prob (P 1)) ^ 0
  | zero => simp
  --> n : ℕ;  ih : ∏ b ∈ range (2 * n), prob (P (b % 2)) = (prob (P 0) * prob (P 1)) ^ n
  --> ⊢ ∏ b ∈ range (2 * (n + 1)), prob (P (b % 2)) = (prob (P 0) * prob (P 1)) ^ (n + 1)
  | succ n ih => simp [Nat.mul_succ, prod_range_succ, ih, pow_succ, mul_assoc]

theorem Likely.total (h : Likely P) {U : Fin 2 → ℝ} (h' : ∀ p : Fin 2, Risk (P p) p 0 (fun _ => U p) chY) : U 0 + U 1 ≤ chBound := by
  have (p : Fin 2) : ∃ i < chGrid 0 + 1, prob (P p) ≤ chProb p 0 (i - 1) ∧ (i < chGrid 0 → U p < chY p 0 i) := by
    obtain ⟨i, h1, h2⟩ := Nat.findX (p := fun i => i < chGrid 0 → U p < chY p 0 i) ⟨chGrid 0, by simp⟩
    --> i : ℕ;  h1 : i < chGrid 0 → U p < chY (↑p) 0 i;  h2 : ∀ m < i, ¬(m < chGrid 0 → U p < chY (↑p) 0 m)
    push Not at h2
    --> h2 : ∀ m < i, m < chGrid 0 ∧ chY (↑p) 0 m ≤ U p
    have hi := Nat.lt_succ_of_le (le_of_forall_lt fun j hj => (h2 j hj).1)
    --> hi : i < (chGrid 0).succ
    obtain ⟨-, ⟨h0, -⟩, -⟩ := hF.1.2.2 p p.2 0 (by omega)
    --> h0 : 1 ≤ chProb (↑p) 0 0
    refine ⟨i, hi, ?_, h1⟩
    --> ⊢ prob (P ↑p) ≤ chProb (↑p) 0 (i - 1)
    obtain _ | i := i
    --> h1 : 0 < chGrid 0 → U p < chY (↑p) 0 0;  h2 : ∀ m < 0, m < chGrid 0 ∧ chY (↑p) 0 m ≤ U p
    --> hi : 0 < (chGrid 0).succ  ⊢ prob (P ↑p) ≤ chProb (↑p) 0 (0 - 1)
    exacts [prob_le_one.trans h0, prob_le_of_given zero_le (Real.exp_nonneg _) fun g hg => by simpa [seg, (h2 i .refl).2] using h' p i (by omega) 0 g hg]
  choose i hi h1 h2 using this
  --> i : Fin 2 → ℕ;  hi : ∀ (p : Fin 2), i p < chGrid 0 + 1
  --> h1 : ∀ (p : Fin 2), prob (P ↑p) ≤ chProb (↑p) 0 (i p - 1)
  --> h2 : ∀ (p : Fin 2), i p < chGrid 0 → U p < chY (↑p) 0 (i p)
  have := (hF.2.1 _ (hi 0) _ (hi 1)).resolve_left (h.not_le (h1 0) (h1 1))
  --> this : max (i 0) (i 1) < chGrid 0 ∧ chY 0 0 (i 0) + chY 1 0 (i 1) ≤ chBound
  exact (add_lt_add (h2 0 (by omega)) (h2 1 (by omega))).le.trans this.2

theorem prob_le {q M x} (ht : t ≤ chN + 3) (hq : Mean (chCols t) q M) (hx : 0 ≤ x)
    (h : ∀ g, P p g → (∑ j ∈ range (mc_rows t), q (g t j)) / mc_rows t < x * M) : prob (P p) ≤ chBelow t x := by
  have h2 (g) := hq.given (g := g) hG (size hF) (ht.trans_lt hF.1.1) hx fun g hg _ => h g hg
  --> h2 : ∀ (g : Env), given (P p) t g ≤ 1.000000004 ^ (mc_rows t * chCols t) * below (mc_rows t / 2) (blur x)
  rw [chBelow, (chMean_eq ..).1]
  --> ⊢ prob (P p) ≤ chRatio t * below (mc_rows t / 2) (blur x)
  exact prob_le_of_given (ht.trans hF.1.1.le) (MeasureTheory.measureReal_nonneg.trans (h2 0)) fun g _ => h2 g

theorem Likely.le (h : Likely P) {q M b} (hq : Mean (chCols 2) q M) (h' : ∀ p < 2, ∀ g, P p g → ∑ j ∈ range (mc_rows 2), q (g 2 j) ≤ b) : M ≤ b := by
  by_contra! h1
  --> h1 : b < M  ⊢ False
  have (p) (hp : p < 2) : prob (P p) ≤ chBelow 2 (1 / mc_rows 2) := prob_le hG hF (by omega) hq (by positivity) fun g hg => by
    --> p : ℕ;  hp : p < 2;  g : Env;  hg : P p g
    --> ⊢ (∑ j ∈ range (mc_rows 2), q (g 2 j)) / ↑(mc_rows 2) < 1 / ↑(mc_rows 2) * M
    grw [h' p hp g hg, one_div_mul_eq_div]; /-> ⊢ b / ↑(mc_rows 2) < M / ↑(mc_rows 2) -/ exact div_lt_div_of_pos_right h1 (Nat.cast_pos.2 (size hF).2.1)
  exact h.not_le (this 0 two_pos) (this 1 .refl) (by rw [← sq, ← pow_mul]; /-> ⊢ chBelow 2 (1 / ↑(mc_rows 2)) ^ (2 * chB) ≤ 1e-9 -/ exact hF.1.2.1)

theorem Likely.mean_le (h : Likely P) (hp : p < 2) (ht : t ≤ mc_steps) {q M b} (hq : Mean (chCols t) q M)
    (h' : ∀ g, P p g → (∑ j ∈ range (mc_rows t), q (g t j)) / mc_rows t < chLow * b) : M ≤ b := by
  by_contra! h1
  --> h1 : b < M  ⊢ False
  obtain ⟨h0, h2⟩ := (hF.1.2.2 p hp t (by omega)).2.1.2.2.2
  --> h0 : 0 ≤ chLow;  h2 : chBelow t chLow ^ chB ≤ 1e-9
  have := prob_le hG hF ht hq h0 fun g hg => (h' g hg).trans_le (by gcongr)
  --> this : prob (P p) ≤ chBelow t chLow
  interval_cases p
  --> hp : 0 < 2;  h' : ∀ (g : Env), P 0 g → (∑ j ∈ range (mc_rows t), q (g t j)) / ↑(mc_rows t) < chLow * b
  --> this : prob (P 0) ≤ chBelow t chLow
  exacts [h.not_le this prob_le_one (by rwa [mul_one]), h.not_le prob_le_one this (by rwa [one_mul])]

end Phi.Ch
end

section -- Ch.Cell
/-! One cascade, exact and with defects. -/

namespace Phi.Ch
open Matrix Mpo St Sk Mc Finset
open scoped MatrixOrder
noncomputable section

variable {N M : Type} [Fintype N] [Fintype M] {A B Γ : Matrix N N ℝ} {v : N → ℝ} {c : ℝ} {a m : ℕ}

def qf (A : Matrix N N ℝ) (v : N → ℝ) : ℝ := v ⬝ᵥ A *ᵥ v

theorem qf_mul (F : Matrix M N ℝ) (v) : qf (F * A * Fᵀ) v = qf A (v ᵥ* F) := by
  simp only [qf, ← mulVec_mulVec, mulVec_transpose, dotProduct_mulVec]

theorem qf_add : qf (A + B) v = qf A v + qf B v := by simp only [qf, add_mulVec, dotProduct_add]

theorem qf_smul : qf (c • A) v = c * qf A v := by simp [qf, smul_mulVec]

theorem qf_zero : qf 0 v = 0 := by simp [qf]

theorem qf_sum {ι} {s : Finset ι} {A : ι → Matrix N N ℝ} : qf (∑ i ∈ s, A i) v = ∑ i ∈ s, qf (A i) v := by
  simp only [qf, sum_mulVec, dotProduct_sum]

theorem qf_outer (w : N → ℝ) : qf (vecMulVec w w) v = (v ⬝ᵥ w) ^ 2 := by simp [qf, vecMulVec_mulVec, sq, dotProduct_comm w]

theorem qf_mono (h : A ≤ B) (v) : qf A v ≤ qf B v := quad_mono h v

variable [DecidableEq N]

theorem qf_one : qf 1 v = ∑ i, v i ^ 2 := by simp [qf, dotProduct, sq]

theorem qf_self (F : Matrix M N ℝ) (v) : qf (F * Fᵀ) v = qf 1 (v ᵥ* F) := by rw [← qf_mul, Matrix.mul_one]

theorem quad_qf (h : A.PosSemidef) : Quad (qf A) :=
  ⟨⟨(toBilin' A).toQuadraticMap, funext fun _ => toBilin'_apply' ..⟩, dot_nonneg h⟩

def inp (T : Ten N N) (p : ℝ) (z : N → ℝ) : N → ℝ := (2 * p)⁻¹ • (p • z - z ᵥ* T.1)

section
variable (T : Ten N N) (p : ℕ → ℝ) (v : N → ℝ) (z : ℕ → N → ℝ)

/-- What enters cell `a`. -/
def feed : ℕ → N → ℝ
  | 0 => v
  | a + 1 => inp T (p a) (z a) - z a

def defect (a : ℕ) := feed T p v z a - inp T (p a) (z a)

def sol (a : ℕ) := v ᵥ* wave T p a ᵥ* absorb T (p a)

def Pole (p : ℝ) : Prop := 0 < p ∧ IsUnit (p • 1 - T.1)

structure Passive (m : ℕ) (Γ : Matrix N N ℝ) (r : (N → ℝ) → ℝ) : Prop where
  pole : ∀ a < m, Pole T (p a)
  pos : Quad (qf Γ)
  quad : Quad r
  le : ∀ z, qf (T.1 * Γ + Γ * T.1ᵀ) z + r z ≤ 0

end

variable {T : Ten N N} {p u : ℕ → ℝ} {z : ℕ → N → ℝ} {r n : (N → ℝ) → ℝ}

theorem inp_eq : inp T c v = v ᵥ* ((2 * c)⁻¹ • (c • 1 - T.1)) := by simp only [inp, vecMul_smul, vecMul_sub, vecMul_one]

theorem Pole.inv (h : Pole T c) (v) : inp T c (v ᵥ* absorb T c) = v ∧ inp T c v ᵥ* absorb T c = v := by
  have := h.2.invertible
  --> this : Invertible (c • 1 - T.1)
  have h := (mul_pos two_pos h.1).ne'
  --> h : 2 * c ≠ 0
  simp only [inp_eq, Matrix.smul_mul, Matrix.mul_smul, mul_inv_of_invertible, inv_mul_of_invertible, vecMul_vecMul, absorb, smul_inv_smul₀ h, inv_smul_smul₀ h, vecMul_one, and_self]

theorem Pole.cell (h : Pole T c) (Γ v) : qf Γ (v - v ᵥ* absorb T c) = qf Γ v + qf (T.1 * Γ + Γ * T.1ᵀ) (v ᵥ* absorb T c) / (2 * c) := by
  have e := (h.inv v).1
  --> e : inp T c (v ᵥ* absorb T c) = v
  have := h.1
  --> this : 0 < c
  generalize v ᵥ* absorb T c = z at e
  --> z : N → ℝ;  e : inp T c z = v  ⊢ qf Γ (v - z) = qf Γ v + qf (T.1 * Γ + Γ * T.1ᵀ) z / (2 * c)
  subst e
  --> ⊢ qf Γ (inp T c z - z) = qf Γ (inp T c z) + qf (T.1 * Γ + Γ * T.1ᵀ) z / (2 * c)
  simp only [qf, inp, add_mulVec, ← mulVec_mulVec, mulVec_transpose, dotProduct_add, dotProduct_mulVec z T.1, mulVec_sub, mulVec_smul,
    dotProduct_sub, sub_dotProduct, dotProduct_smul, smul_dotProduct, smul_eq_mul]
  field_simp; /-> ⊢ c * (c * z ⬝ᵥ Γ *ᵥ z - z ᵥ* T.1 ⬝ᵥ Γ *ᵥ z - 2 * c * z ⬝ᵥ Γ *ᵥ z) - (c * z ⬝ᵥ Γ *ᵥ z ᵥ* T.1 - z ᵥ* T.1 ⬝ᵥ Γ *ᵥ z ᵥ* T.1 - 2 * c * z ⬝ᵥ Γ *ᵥ z ᵥ* T.1) - 2 * c * (c * z ⬝ᵥ Γ *ᵥ z - z ᵥ* T.1 ⬝ᵥ Γ *ᵥ z - 2 * c * z ⬝ᵥ Γ *ᵥ z) = c * (c * z ⬝ᵥ Γ *ᵥ z - z ᵥ* T.1 ⬝ᵥ Γ *ᵥ z) - (c * z ⬝ᵥ Γ *ᵥ z ᵥ* T.1 - z ᵥ* T.1 ⬝ᵥ Γ *ᵥ z ᵥ* T.1) + 2 * c * (z ᵥ* T.1 ⬝ᵥ Γ *ᵥ z + z ⬝ᵥ Γ *ᵥ z ᵥ* T.1) -/ ring

theorem vecMul_wave : v ᵥ* wave T p (a + 1) = v ᵥ* wave T p a - sol T p v a := by rw [wave, ← vecMul_vecMul, vecMul_sub, vecMul_one, sol]

theorem energy (h : ∀ a < m, Pole T (p a)) (Γ v) :
    qf Γ (v ᵥ* wave T p m) = qf Γ v + ∑ a ∈ range m, qf (T.1 * Γ + Γ * T.1ᵀ) (sol T p v a) / (2 * p a) := by
  induction m with
  --> h : ∀ a < 0, Pole T (p a)
  --> ⊢ qf Γ (v ᵥ* wave T p 0) = qf Γ v + ∑ a ∈ range 0, qf (T.1 * Γ + Γ * T.1ᵀ) (sol T p v a) / (2 * p a)
  | zero => simp [wave]
  --> ih : (∀ a < m, Pole T (p a)) → qf Γ (v ᵥ* wave T p m) = qf Γ v + ∑ a ∈ range m, qf (T.1 * Γ + Γ * T.1ᵀ) (sol T p v a) / (2 * p a)
  --> h : ∀ a < m + 1, Pole T (p a)
  --> ⊢ qf Γ (v ᵥ* wave T p (m + 1)) = qf Γ v + ∑ a ∈ range (m + 1), qf (T.1 * Γ + Γ * T.1ᵀ) (sol T p v a) / (2 * p a)
  | succ m ih => rw [Nat.forall_lt_succ_right] at h; /-> h : (∀ m_1 < m, Pole T (p m_1)) ∧ Pole T (p m) -/ rw [vecMul_wave, sol, h.2.cell, ih h.1, sum_range_succ, add_assoc, sol]

theorem absorb_comm : Commute (absorb T c) (wave T p a) := by
  induction a with
  --> ⊢ Commute (absorb T c) (wave T p 0)
  | zero => exact .one_right _
  | succ a ih =>
    --> ih : Commute (absorb T c) (wave T p a)  ⊢ Commute (absorb T c) (wave T p (a + 1))
    refine ih.mul_right (.sub_right (.one_right _) (.smul_left (.smul_right ?_ _) _))
    --> ⊢ Commute (c • 1 - T.1)⁻¹ (p a • 1 - T.1)⁻¹
    rw [commute_iff_eq, ← Matrix.mul_inv_rev, ← Matrix.mul_inv_rev]
    --> ⊢ ((p a • 1 - T.1) * (c • 1 - T.1))⁻¹ = ((c • 1 - T.1) * (p a • 1 - T.1))⁻¹
    exact congrArg _ (Commute.sub_left (.smul_left (.one_left _) _) (.sub_right (.smul_right (.one_right _) _) rfl))

theorem horner (h : ∀ a < m, Pole T (p a)) (z : ℕ → N → ℝ) :
    ∑ b ∈ range m, z b = ∑ b ∈ range m, sol T p (inp T (p b) (z b) + ∑ a ∈ range m, if b < a then z a else 0) b := by
  have this (v a) : ∑ b ∈ range a, sol T p v b = v - v ᵥ* wave T p a := by
    induction a <;> simp [wave.eq_1, sum_range_succ, vecMul_wave, sub_add, *]
  have h1 (b) : sol T p (∑ a ∈ range m, if b < a then z a else 0) b = ∑ a ∈ range m, if b < a then sol T p (z a) b else 0 := by
    simp only [← sum_filter, sol, sum_vecMul]
  simp only [show ∀ v w b, sol T p (v + w) b = sol T p v b + sol T p w b by simp [sol, add_vecMul], h1, sum_add_distrib]
  --> ⊢ ∑ b ∈ range m, z b = ∑ x ∈ range m, sol T p (inp T (p x) (z x)) x + ∑ x ∈ range m, ∑ a ∈ range m, if x < a then sol T p (z a) x else 0
  rw [sum_comm, ← sum_add_distrib]
  --> ⊢ ∑ b ∈ range m, z b = ∑ x ∈ range m, (sol T p (inp T (p x) (z x)) x + ∑ x_1 ∈ range m, if x_1 < x then sol T p (z x) x_1 else 0)
  refine sum_congr rfl fun a ha => ?_
  --> a : ℕ;  ha : a ∈ range m
  --> ⊢ z a = sol T p (inp T (p a) (z a)) a + ∑ x ∈ range m, if x < a then sol T p (z a) x else 0
  rw [mem_range] at ha
  --> ha : a < m
  rw [← sum_filter, show {b ∈ range m | b < a} = range a by ext; simp; omega, this, sol, vecMul_vecMul, ← absorb_comm.eq, ← vecMul_vecMul,
    ((h a ha).inv _).2, add_sub_cancel]

namespace Passive
variable (h : Passive T p m Γ r)
include h

theorem nonneg (z : ℕ → N → ℝ) (a) (ha : a ∈ range m) : 0 ≤ r (z a) / (2 * p a) :=
  div_nonneg (h.quad.2 _) (mul_pos two_pos (h.pole a (mem_range.1 ha)).1).le

theorem cell (ha : a < m) (v) : qf Γ (v - v ᵥ* absorb T (p a)) + r (v ᵥ* absorb T (p a)) / (2 * p a) ≤ qf Γ v := by
  have := (h.pole a ha).1
  --> this : 0 < p a
  linear_combination (h.pole a ha).cell Γ v + h.le (v ᵥ* absorb T (p a)) / (2 * p a)

theorem pred : Passive T p (m - 1) Γ r := { h with pole a _ := h.pole a (by omega) }

theorem energy (v) : qf Γ (v ᵥ* wave T p m) + ∑ a ∈ range m, r (sol T p v a) / (2 * p a) ≤ qf Γ v := by
  induction m with
  --> h : Passive T p 0 Γ r  ⊢ qf Γ (v ᵥ* wave T p 0) + ∑ a ∈ range 0, r (sol T p v a) / (2 * p a) ≤ qf Γ v
  | zero => simp [wave]
  --> ih : Passive T p m Γ r → qf Γ (v ᵥ* wave T p m) + ∑ a ∈ range m, r (sol T p v a) / (2 * p a) ≤ qf Γ v
  --> h : Passive T p (m + 1) Γ r
  --> ⊢ qf Γ (v ᵥ* wave T p (m + 1)) + ∑ a ∈ range (m + 1), r (sol T p v a) / (2 * p a) ≤ qf Γ v
  | succ m ih => rw [vecMul_wave, sum_range_succ, sol]; /-> ⊢ qf Γ (v ᵥ* wave T p m - v ᵥ* wave T p m ᵥ* absorb T (p m)) + (∑ x ∈ range m, r (sol T p v x) / (2 * p x) + r (v ᵥ* wave T p m ᵥ* absorb T (p m)) / (2 * p m)) ≤ qf Γ v -/ linear_combination ih h.pred + h.cell m.lt_add_one (v ᵥ* wave T p m)

theorem wave_le (v) : qf Γ (v ᵥ* wave T p m) ≤ qf Γ v := le_of_add_le_of_nonneg_left (h.energy v) (sum_nonneg (h.nonneg _))

theorem sum_le (v) : ∑ a ∈ range m, r (sol T p v a) / (2 * p a) ≤ qf Γ v := le_of_add_le_of_nonneg_right (h.energy v) (h.pos.2 _)

theorem sol_le (ha : a < m) (v) : r (sol T p v a) ≤ 2 * p a * qf Γ v :=
  (div_le_iff₀' (mul_pos two_pos (h.pole a ha).1)).1 ((single_le_sum (h.nonneg _) (mem_range.2 ha)).trans (h.sum_le v))

theorem err (hn : ∀ v, qf Γ v ≤ n v) (hu : ∀ a, 0 < u a) (v z) :
    Bd (qf Γ (v ᵥ* wave T p m - feed T p v z m) + ∑ a ∈ range m, r (sol T p v a - z a) / (2 * p a))
      (∑ a ∈ range m, u a) (∑ a ∈ range m, n (defect T p v z a) / u a) := by
  induction m with
  --> h : Passive T p 0 Γ r
  --> ⊢ Bd (qf Γ (v ᵥ* wave T p 0 - feed T p v z 0) + ∑ a ∈ range 0, r (sol T p v a - z a) / (2 * p a)) (∑ a ∈ range 0, u a) (∑ a ∈ range 0, n (defect T p v z a) / u a)
  | zero => simp [wave, feed, Bd, qf]
  | succ m ih =>
    --> ih : Passive T p m Γ r → Bd (qf Γ (v ᵥ* wave T p m - feed T p v z m) + ∑ a ∈ range m, r (sol T p v a - z a) / (2 * p a)) (∑ a ∈ range m, u a) (∑ a ∈ range m, n (defect T p v z a) / u a)
    --> h : Passive T p (m + 1) Γ r
    --> ⊢ Bd (qf Γ (v ᵥ* wave T p (m + 1) - feed T p v z (m + 1)) + ∑ a ∈ range (m + 1), r (sol T p v a - z a) / (2 * p a)) (∑ a ∈ range (m + 1), u a) (∑ a ∈ range (m + 1), n (defect T p v z a) / u a)
    simp only [sum_range_succ]
    --> ⊢ Bd (… + (∑ a ∈ range m, r (sol T p v a - z a) / (2 * p a) + r (sol T p v m - z m) / (2 * p m))) (∑ a ∈ range m, u a + u m) (∑ a ∈ range m, n (defect T p v z a) / u a + n (defect T p v z m) / u m)
    refine (h.pos.bd_add' (sum_nonneg (h.pred.nonneg _)) (ih h.pred) (.div (h.pos.2 _) (hn _) (hu m))).mono ?_
    --> ⊢ … + … ≤ qf Γ (v ᵥ* wave T p m - feed T p v z m + defect T p v z m) + ∑ i ∈ range (m + 1 - 1), r (sol T p v i - z i) / (2 * p i)
    have := h.cell .refl (v ᵥ* wave T p m - inp T (p m) (z m))
    --> this : qf Γ (v ᵥ* wave T p m - inp T (p m) (z m) - (v ᵥ* wave T p m - inp T (p m) (z m)) ᵥ* absorb T (p m)) + r ((v ᵥ* wave T p m - inp T (p m) (z m)) ᵥ* absorb T (p m)) / (2 * p m) ≤ qf Γ (v ᵥ* wave T p m - inp T (p m) (z m))
    rw [sub_vecMul, ((h.pole m .refl).inv _).2, sub_sub_sub_comm] at this
    --> this : qf Γ (v ᵥ* wave T p m - v ᵥ* wave T p m ᵥ* absorb T (p m) - (inp T (p m) (z m) - z m)) + r (v ᵥ* wave T p m ᵥ* absorb T (p m) - z m) / (2 * p m) ≤ …
    rw [defect, sub_add_sub_cancel, vecMul_wave, ← add_assoc, add_right_comm]
    --> ⊢ qf Γ (v ᵥ* wave T p m - sol T p v m - feed T p v z (m + 1)) + r (sol T p v m - z m) / (2 * p m) + … ≤ qf Γ (v ᵥ* wave T p m - inp T (p m) (z m)) + …
    exact add_le_add this le_rfl
end Passive

end
end Phi.Ch
end

section -- Ch.Run
/-! The defects of the stored vectors, and what a run tests. -/

namespace Phi.Ch
open Matrix Mpo St Sk Mc Finset Numerics
open scoped MatrixOrder
noncomputable section

/-- One parity. `z g s a j` and `out g e j` are arbitrary, and `u s a` are the shares of the cells in the error budget. -/
structure Sys (d : ℕ) (E : Type) where
  o : Net d
  σ : Scheme
  cv : Model d E
  p : Fin 2
  Ξ : Matrix (Fin d ⊕ Fin d) (Fin d ⊕ Fin d) ℝ →ₗ[ℝ] Fin 2 → Matrix (Vec d) (Vec d) ℝ
  Γ : Fin 2 → Matrix (Vec d) (Vec d) ℝ
  c : ℝ
  h : Fin 2 → Vec d → ℝ
  u : ℕ → ℕ → ℝ
  z : Env → ℕ → ℕ → ℕ → Vec d → ℝ
  out : Env → ℕ → ℕ → Fin d → ℝ

namespace Sys
variable {d : ℕ} {E : Type} [Fintype E] (S : Sys d E) (g : Env) (A : Matrix (Fin d ⊕ Vec d) (Fin d ⊕ Vec d) ℝ) (e : Fin 2) (t j j' a b : ℕ)

def nrm (t : Fin 2) (v : Vec d → ℝ) := qf A (v ᵥ* Fr.audit S.o S.h 1 t e)

def mix := coef g (S.σ.size e) (S.σ.Φ e · a b) j j'

def Z := Fr.rowZ S.o (g 0 j) S.p e

def src := ∑ j' ∈ range (mc_rows 0), ∑ a ∈ range (S.σ.m 0), S.mix g e j j' a b • S.z g 0 a j' ᵥ* (S.o.T S.p).2

def direct := if e.1 = 0 then feed (S.o.T S.p) (S.σ.p 0) (S.Z g 0 j) (S.z g 0 · j) (S.σ.m 0) else S.Z g 1 j

def second := if e.1 = 0 then ∑ b ∈ range (S.σ.m 1), S.z g 1 b j ᵥ* (S.o.T (S.p + 1)).2
  else feed (S.o.T (S.p + 1)) (S.σ.p 1) (S.src g e j 0) (S.z g 2 · j) (S.σ.m 1)

def δ₀ := defect (S.o.T S.p) (S.σ.p 0) (S.Z g 0 j) (S.z g 0 · j) a

def δ₁ := if e.1 = 0 then
    S.src g e j b - (inp (S.o.T (S.p + 1)) (S.σ.p 1 b) (S.z g 1 b j) + ∑ a ∈ range (S.σ.m 1), if b < a then S.z g 1 a j else 0)
  else defect (S.o.T (S.p + 1)) (S.σ.p 1) (S.src g e j 0) (S.z g 2 · j) b

def δ₂ := ∑ j' ∈ range (mc_rows 0), S.mix g e j j' (S.σ.m 0) 0 • S.direct g e j' + S.second g e j - S.z g 3 e j

def δ₃ := S.z g 3 e j ᵥ* S.o.U 1 (S.p + e) - S.out g e j

def wt := if e.1 = 0 then 2 * S.σ.p 1 b else 1

def width := if e.1 = 0 then S.σ.m 1 else 1

def amp := ∑ j' ∈ range (mc_rows 0), ((S.mix g e j j' (S.σ.m 0) 0 * (1 - e.1 : ℕ)) ^ 2 +
  ∑ a ∈ range (S.σ.m 0), ∑ b ∈ range (S.width e), S.mix g e j j' a b ^ 2 * (S.wt e b * (2 * S.σ.p 0 a)))

def err₀ := ∑ j ∈ range (mc_rows 0), ∑ a ∈ range (S.σ.m 0), S.c * S.nrm A 0 S.p (S.δ₀ g j a) / S.u 0 a

def err₁ := ∑ b ∈ range (S.σ.m 1), S.wt e b * (S.c * S.nrm A 0 (S.p + 1) (S.δ₁ g e j b)) / S.u 1 b

def rowErr := S.amp g e j * S.err₀ g A + S.err₁ g A e j + S.c * S.nrm A 0 (S.p + e) (S.δ₂ g e j) / S.u 2 0 + qf A (Sum.elim (S.δ₃ g e j) 0) / S.u 2 1

def headErr := ∑ e, ∑ j ∈ range (mc_rows 1), S.rowErr g A e j

def par : Fin 2 := ⟨(S.p + t) % 2, by omega⟩

def T : Ten (Vec d) (Vec d) := ((S.o.T (S.par t)).1 + chKappa • 1, (S.o.T (S.par t)).2)

def branch (z : Vec d → ℝ) := (√(2 * chP t a))⁻¹ • z ᵥ* (S.o.T (S.par t)).2

def output (z : Vec d → ℝ) (w : E → ℝ) := (√(2 * chP t a))⁻¹ • z ᵥ* S.o.O (S.par t) - w ᵥ* S.cv.O t a

def V : (t e j : ℕ) → Vec d → ℝ
  | 0, e => S.z g 3 e
  | t + 1, 0 => next g t (fun a j => S.branch t a (S.z g (t + 4) a j)) (V t 1)
  | t + 1, _ + 1 => fun j => feed (S.T t) (chP t) (V t 0 j) (S.z g (t + 4) · j) (chM t)

def tailErr := ∑ j ∈ range (chR t), ∑ a ∈ range (chM t),
  S.nrm A 1 (S.par t) (defect (S.T t) (chP t) (S.V g t 0 j) (S.z g (t + 4) · j) a) / S.u (t + 3) a

def lastErr := ∑ e ∈ range 2, ∑ j ∈ range (chR (t - e)), S.nrm A 1 (S.par (t + e)) (S.V g t e j)

def headOut := ∑ e : Fin 2, ∑ j ∈ range (mc_rows 1), qf 1 (S.out g e j - sketch g (S.σ.size e) (S.cv.G e) j)

def tailOut := ∑ j ∈ range (chR t), ∑ a ∈ range (chM t), qf (gram g d) (S.output t a (S.z g (t + 4) a j) (S.cv.hat g S.σ.size t 0 j))

def ω (i : Fin d ⊕ Vec d) := val (g mc_steps j (Fr.posA i))

def Small (f : Matrix (Fin d ⊕ Vec d) (Fin d ⊕ Vec d) ℝ → ℝ) : Prop :=
  (∑ l ∈ range (mc_rows mc_steps), f (vecMulVec (ω g l) (ω g l))) / mc_rows mc_steps ≤ chEps S.p t

structure Pass : Prop where
  crude : ∀ t, S.Ξ (gram g d) t ≤ diagonal (S.h t ^ 2)
  head : S.headOut g ≤ chTau S.p 2 ∧ S.Small g 2 (S.headErr g)
  tail : ∀ t < chN, S.tailOut g t ≤ chTau S.p (t + 3) ∧ S.Small g (t + 3) (S.tailErr g · t)
  last : S.Small g mc_steps (S.lastErr g · chN)

structure Ok : Prop extends Frame S.o.T (S.o.U 1) S.o.O chKappa S.c S.Ξ S.Γ where
  c_pos : 0 ≤ S.c
  p_pos : ∀ f < 2, ∀ a < S.σ.m f, 0 < S.σ.p f a
  u_pos : ∀ s a, 0 < S.u s a
  u_le : ∑ a ∈ range (S.σ.m 0), S.u 0 a + ∑ a ∈ range (S.σ.m 1), S.u 1 a + S.u 2 0 + S.u 2 1 ≤ 1
  cols : d ≤ chCols 0 ∧ (∀ e < 2, mc_rows 0 * S.σ.size e ≤ chCols 1) ∧ 2 * d ≤ chCols 2 ∧ d * (skK + 2) ≤ chCols mc_steps
  tail : ∀ t < chN, 256 * (chM t + 1) ≤ chCols (t + 3) ∧ ∑ a ∈ range (chM t), S.u (t + 3) a ≤ 1 ∧ ∀ a < chM t, 0 < chP t a ∧ chKappa < chP t a
  z_dep : ∀ {g g' s}, (∀ u < (if s = 0 then 1 else max 2 (s - 1)), g' u = g u) → S.z g' s = S.z g s
  out_dep : ∀ {g g'}, (∀ u < 2, g' u = g u) → S.out g' = S.out g

end Sys
end
end Phi.Ch
end

section -- Ch.Tail
/-! The distance `Q` between the outputs of a vector and those of the model. -/

namespace Phi.Ch
open Matrix Mpo St Sk Mc Finset Numerics
open scoped MatrixOrder
noncomputable section

theorem tail_ind {C : ℕ → Prop} {n} (t) (base : ∀ t, ¬t < n → C t) (step : ∀ t < n, C (t + 1) → C (t + 2) → C t) : C t :=
  if h : t < n then step t h (tail_ind _ base step) (tail_ind _ base step) else base t h

theorem lin_qf {N} [Fintype N] (v : N → ℝ) : Lin (qf · v) := ⟨⟨fun _ _ => qf_add, fun _ _ => qf_smul⟩, (dot_nonneg · v)⟩

theorem lin_frame {M N} [Fintype M] [Fintype N] {Ξ : Matrix M M ℝ →ₗ[ℝ] Fin 2 → Matrix N N ℝ} {t} (h : ∀ {H}, H.PosSemidef → (Ξ H t).PosSemidef) (v) :
    Lin fun H => qf (Ξ H t) v := ⟨⟨by simp [qf_add], by simp [qf_smul]⟩, fun e => dot_nonneg (h e) v⟩

theorem qf_sqrt {N} [Fintype N] {c : ℝ} (h : 0 < c) (A) (v : N → ℝ) : qf A ((√(2 * c))⁻¹ • v) = qf A v / (2 * c) := by
  rw [qf, mulVec_smul, smul_dotProduct, dotProduct_smul, smul_smul, ← mul_inv, Real.mul_self_sqrt (by positivity)]
  --> ⊢ (2 * c)⁻¹ • (v ⬝ᵥ A *ᵥ v) = qf A v / (2 * c)
  exact inv_mul_eq_div ..

namespace Sys
variable {d t a : ℕ} {E : Type} [Fintype E] (S : Sys d E) (H : Matrix (Fin d ⊕ Fin d) (Fin d ⊕ Fin d) ℝ)

def stage (t) (Q₁ Q₂ : (Vec d → ℝ) × (E → ℝ) → ℝ) (x : (Vec d → ℝ) × (ℕ → Vec d → ℝ) × (E → ℝ)) :=
  ∑ a ∈ range (chM t), qf H (S.output t a (x.2.1 a) x.2.2) +
    (Q₂ (x.1, x.2.2 ᵥ* S.cv.M t (chM t)) + ∑ a ∈ range (chM t), Q₁ (S.branch t a (x.2.1 a), x.2.2 ᵥ* S.cv.M t a))

def Q (t : ℕ) (x : (Vec d → ℝ) × (E → ℝ)) : ℝ :=
  if t < chN then S.stage H t (Q (t + 1)) (Q (t + 2)) (x.1 ᵥ* wave (S.T t) (chP t) (chM t), sol (S.T t) (chP t) x.1, x.2)
  else qf (S.Ξ H (S.par t)) x.1
termination_by chN - t

def loss (t z) := qf H (z ᵥ* S.o.O (S.par t)) + qf (S.Ξ H (S.par (t + 1))) (z ᵥ* (S.o.T (S.par t)).2)

variable {S H}

theorem par_succ : S.par (t + 1) = S.par t + 1 := by ext; /-> ⊢ ↑(S.par (t + 1)) = ↑(S.par t + 1) -/ simp [par, Fin.val_add, add_assoc]

theorem par_two : S.par (t + 2) = S.par t := by simp [par, ← add_assoc]

theorem par_fin (e : Fin 2) : S.par e = S.p + e := rfl

theorem stage_left (h : S.Ok) (ht : t < chN) {Q₁ Q₂} (h1 : ∀ v, Q₁ (v, 0) = qf (S.Ξ H (S.par (t + 1))) v)
    (h2 : ∀ v, Q₂ (v, 0) = qf (S.Ξ H (S.par (t + 2))) v) (v z) :
    S.stage H t Q₁ Q₂ (v, z, 0) = qf (S.Ξ H (S.par t)) v + ∑ a ∈ range (chM t), S.loss H t (z a) / (2 * chP t a) := by
  rw [stage, add_left_comm, ← sum_add_distrib, zero_vecMul, h2, par_two]
  --> ⊢ qf (S.Ξ H (S.par t)) (v, z, 0).1 + ∑ x ∈ range (chM t), (qf H (S.output t x ((v, z, 0).2.1 x) (v, z, 0).2.2) + Q₁ (S.branch t x ((v, z, 0).2.1 x), (v, z, 0).2.2 ᵥ* S.cv.M t x)) = …
  refine congrArg _ (sum_congr rfl fun a ha => ?_)
  --> a : ℕ;  ha : a ∈ range (chM t)
  --> ⊢ qf H (S.output t a ((v, z, 0).2.1 a) (v, z, 0).2.2) + Q₁ (S.branch t a ((v, z, 0).2.1 a), (v, z, 0).2.2 ᵥ* S.cv.M t a) = S.loss H t (z a) / (2 * chP t a)
  simp only [output, branch, zero_vecMul, sub_zero, h1, loss, add_div, qf_sqrt ((h.tail t ht).2.2 a (mem_range.1 ha)).1]

namespace Ok
variable (h : S.Ok)
include h

theorem lin_Q (t) : ∀ x, Lin (S.Q · t x) := by
  induction t using @tail_ind _ chN with (intro x; unfold Q; simp only [ht, if_true, if_false])
  --> ht : ¬t < chN;  x : (Vec d → ℝ) × (E → ℝ)  ⊢ Lin fun x_1 => qf (S.Ξ x_1 (S.par t)) x.1
  | base t ht => exact lin_frame (h.pos _) _
  --> ht : t < chN;  h1 : ∀ (x : (Vec d → ℝ) × (E → ℝ)), Lin fun x_1 => S.Q x_1 (t + 1) x
  --> h2 : ∀ (x : (Vec d → ℝ) × (E → ℝ)), Lin fun x_1 => S.Q x_1 (t + 2) x;  x : (Vec d → ℝ) × (E → ℝ)
  --> ⊢ Lin fun x_1 => S.stage x_1 t (S.Q x_1 (t + 1)) (S.Q x_1 (t + 2)) (x.1 ᵥ* wave (S.T t) (chP t) (chM t), sol (S.T t) (chP t) x.1, x.2)
  | step t ht h1 h2 => exact .add (.sum fun _ _ => lin_qf _) ((h2 _).add (.sum fun _ _ => h1 _))

omit h in
theorem Q_right {w w' b} (hb : S.cv.Bound S.σ S.p w w' b) (t v) : S.Q 1 t (0, v) ≤ qf (S.cv.Y t) v := by
  induction t using @tail_ind _ chN generalizing v with rw [Q]
  --> ht : ¬t < chN
  --> ⊢ (if t < chN then S.stage 1 t (S.Q 1 (t + 1)) (S.Q 1 (t + 2)) ((0, v).1 ᵥ* wave (S.T t) (chP t) (chM t), sol (S.T t) (chP t) (0, v).1, (0, v).2) else qf (S.Ξ 1 (S.par t)) (0, v).1) ≤ qf (S.cv.Y t) v
  | base t ht => simpa [ht, qf] using dot_nonneg (hb.pos t) v
  | step t ht h1 h2 =>
    --> ht : t < chN;  h1 : ∀ (v : E → ℝ), S.Q 1 (t + 1) (0, v) ≤ qf (S.cv.Y (t + 1)) v
    --> h2 : ∀ (v : E → ℝ), S.Q 1 (t + 2) (0, v) ≤ qf (S.cv.Y (t + 2)) v
    --> ⊢ (if t < chN then S.stage 1 t (S.Q 1 (t + 1)) (S.Q 1 (t + 2)) ((0, v).1 ᵥ* wave (S.T t) (chP t) (chM t), sol (S.T t) (chP t) (0, v).1, (0, v).2) else qf (S.Ξ 1 (S.par t)) (0, v).1) ≤ qf (S.cv.Y t) v
    grw [← qf_mono (hb.step t ht)]
    --> ⊢ … ≤ qf (∑ a ∈ range (chM t), (S.cv.O t a * (S.cv.O t a)ᵀ + S.cv.M t a * S.cv.Y (t + 1) * (S.cv.M t a)ᵀ) + S.cv.M t (chM t) * S.cv.Y (t + 2) * (S.cv.M t (chM t))ᵀ) v
    simp only [if_pos ht, stage, output, branch, sol, zero_vecMul, smul_zero, zero_sub, (quad_qf .one).neg_eq, qf_add, qf_sum, qf_mul, qf_self,
      sum_add_distrib]
    --> ⊢ ∑ x ∈ range (chM t), qf 1 (v ᵥ* S.cv.O t x) + (S.Q 1 (t + 2) (0, v ᵥ* S.cv.M t (chM t)) + ∑ x ∈ range (chM t), S.Q 1 (t + 1) (0, v ᵥ* S.cv.M t x)) ≤ ∑ x ∈ range (chM t), qf 1 (v ᵥ* S.cv.O t x) + ∑ x ∈ range (chM t), qf (S.cv.Y (t + 1)) (v ᵥ* S.cv.M t x) + qf (S.cv.Y (t + 2)) (v ᵥ* S.cv.M t (chM t))
    grw [h2, sum_le_sum fun _ _ => h1 _, add_assoc, add_comm (qf ..)]

variable (hH : H.PosSemidef)
include hH

theorem loss_eq (t z) : qf ((S.T t).1 * S.Ξ H (S.par t) + S.Ξ H (S.par t) * (S.T t).1ᵀ) z = -S.loss H t z := by
  have := congr(qf $(h.stat (S.par t) hH) z)
  --> this : qf (lin S.o.T (S.Ξ H) (S.par t) + (2 * chKappa) • S.Ξ H (S.par t) + S.o.O (S.par t) * H * (S.o.O (S.par t))ᵀ) z = qf 0 z
  simp only [loss, lin, T, par_succ, add_mul, mul_add, transpose_add, transpose_smul, transpose_one, smul_one_mul, mul_smul_one, qf_add, qf_smul,
    qf_mul, qf_zero] at this ⊢
  --> this : qf ((S.o.T (S.par t)).1 * S.Ξ H (S.par t)) z + qf (S.Ξ H (S.par t) * (S.o.T (S.par t)).1ᵀ) z + qf (S.Ξ H (S.par t + 1)) (z ᵥ* (S.o.T (S.par t)).2) + 2 * chKappa * qf (S.Ξ H (S.par t)) z + qf H (z ᵥ* S.o.O (S.par t)) = 0
  --> ⊢ qf ((S.o.T (S.par t)).1 * S.Ξ H (S.par t)) z + chKappa * qf (S.Ξ H (S.par t)) z + (qf (S.Ξ H (S.par t) * (S.o.T (S.par t)).1ᵀ) z + chKappa * qf (S.Ξ H (S.par t)) z) = -(qf H (z ᵥ* S.o.O (S.par t)) + qf (S.Ξ H (S.par t + 1)) (z ᵥ* (S.o.T (S.par t)).2))
  linear_combination this

theorem passive (ht : t < chN) : Passive (S.T t) (chP t) (chM t) (S.Ξ H (S.par t)) (S.loss H t) where
  pole a ha := ((h.tail t ht).2.2 a ha).imp_right fun e => by
    --> ⊢ IsUnit (chP t a • 1 - (S.T t).1)
    simpa only [T, sub_add_eq_sub_sub_swap, sub_smul] using h.unit (S.par t) (sub_pos.2 e)
  pos := quad_qf (h.pos _ hH)
  quad := ((quad_qf hH).vecMul _).add ((quad_qf (h.pos _ hH)).vecMul _)
  le z := by rw [h.loss_eq hH, neg_add_cancel]

theorem Q_left (t v) : S.Q H t (v, 0) = qf (S.Ξ H (S.par t)) v := by
  induction t using @tail_ind _ chN generalizing v with rw [Q]
  --> ht : ¬t < chN
  --> ⊢ (if t < chN then S.stage H t (S.Q H (t + 1)) (S.Q H (t + 2)) ((v, 0).1 ᵥ* wave (S.T t) (chP t) (chM t), sol (S.T t) (chP t) (v, 0).1, (v, 0).2) else qf (S.Ξ H (S.par t)) (v, 0).1) = qf (S.Ξ H (S.par t)) v
  | base t ht => exact if_neg ht
  --> ht : t < chN;  h1 : ∀ (v : Vec d → ℝ), S.Q H (t + 1) (v, 0) = qf (S.Ξ H (S.par (t + 1))) v
  --> h2 : ∀ (v : Vec d → ℝ), S.Q H (t + 2) (v, 0) = qf (S.Ξ H (S.par (t + 2))) v
  --> ⊢ (if t < chN then S.stage H t (S.Q H (t + 1)) (S.Q H (t + 2)) ((v, 0).1 ᵥ* wave (S.T t) (chP t) (chM t), sol (S.T t) (chP t) (v, 0).1, (v, 0).2) else qf (S.Ξ H (S.par t)) (v, 0).1) = qf (S.Ξ H (S.par t)) v
  | step t ht h1 h2 => simp only [if_pos ht, stage_left h ht h1 h2, energy (h.passive hH ht).1, h.loss_eq hH, neg_div, sum_neg_distrib, neg_add_cancel_right]

omit h in
theorem quad_stage {Q₁ Q₂} (h1 : Quad Q₁) (h2 : Quad Q₂) : Quad (S.stage H t Q₁ Q₂) := by
  refine .add (.sum fun a => (quad_qf hH).comp ?_) ((h2.comp ?_).add (.sum fun a => h1.comp ?_)) <;> intro c x y <;>
    simp only [output, branch, Prod.fst_add, Prod.snd_add, Prod.smul_fst, Prod.smul_snd, Pi.add_apply, Pi.smul_apply, add_vecMul, smul_vecMul,
      Prod.smul_mk, Prod.mk_add_mk, smul_add, smul_sub, smul_comm _ c, add_sub_add_comm]

theorem quad (t) : Quad (S.Q H t) := by
  induction t using @tail_ind _ chN with (rw [funext (Q.eq_1 S H t)]; simp only [ht, if_true, if_false])
  --> ht : ¬t < chN  ⊢ Quad fun x => qf (S.Ξ H (S.par t)) x.1
  | base t ht => exact (quad_qf (h.pos _ hH)).comp fun _ _ _ => rfl
  --> ht : t < chN;  h1 : Quad (S.Q H (t + 1));  h2 : Quad (S.Q H (t + 2))
  --> ⊢ Quad fun x => S.stage H t (S.Q H (t + 1)) (S.Q H (t + 2)) (x.1 ᵥ* wave (S.T t) (chP t) (chM t), sol (S.T t) (chP t) x.1, x.2)
  | step t ht h1 h2 => exact (quad_stage hH h1 h2).comp (by simp [funext_iff, sol, add_vecMul, smul_vecMul])

theorem tri (ht : t < chN) (h1 : ∀ v, qf (S.Ξ H (S.par t)) v ≤ S.nrm 1 1 (S.par t) v) (v w z) :
    Tri (S.Q H t (v, w)) (S.stage H t (S.Q H (t + 1)) (S.Q H (t + 2)) (feed (S.T t) (chP t) v z (chM t), z, w))
      (∑ a ∈ range (chM t), S.nrm 1 1 (S.par t) (defect (S.T t) (chP t) v z a) / S.u (t + 3) a) := by
  rw [Q, if_pos ht]
  --> ⊢ Tri (S.stage H t (S.Q H (t + 1)) (S.Q H (t + 2)) ((v, w).1 ᵥ* wave (S.T t) (chP t) (chM t), sol (S.T t) (chP t) (v, w).1, (v, w).2)) … …
  refine ((quad_stage hH (h.quad hH _) (h.quad hH _)).tri _ _).mono le_rfl ?_
  --> ⊢ S.stage H t (S.Q H (t + 1)) (S.Q H (t + 2)) (… - …) ≤ ∑ a ∈ range (chM t), …
  rw [Prod.mk_sub_mk, Prod.mk_sub_mk, sub_self, stage_left h ht (h.Q_left hH _) (h.Q_left hH _)]
  --> ⊢ qf (S.Ξ H (S.par t)) (… - feed (S.T t) (chP t) v z (chM t)) + ∑ a ∈ range (chM t), S.loss H t ((sol (S.T t) (chP t) (v, w).1 - z) a) / (2 * chP t a) ≤ …
  exact ((h.passive hH ht).err h1 (h.u_pos _) v z).le (h.tail t ht).2.1

end Ok
end Sys
end
end Phi.Ch
end

section -- Ch.Api
namespace Phi.Ch
open Matrix Mpo St Sk Mc Finset Numerics
open scoped MatrixOrder

variable {d : ℕ} {N : Type} [Fintype N] {P : ℕ → Env → Prop}

theorem mean_gram {φ} (h : Lin φ) (hd : 2 * d ≤ chCols 2) : ∃ q, Mean (chCols 2) q (φ 1) ∧ ∀ g, ∑ j ∈ range (mc_rows 2), q (g 2 j) = φ (gram g d) :=
  ⟨_, h.mean (e := Fr.pos₂) (by rintro (i | i) (j | j) <;> simp [Fr.pos₂] <;> omega) (by rintro (i | i) <;> simp [Fr.pos₂] <;> omega),
    fun _ => (map_sum h.1.mk' ..).symm⟩

theorem mean_audit {φ} (h : Lin φ) {n} (hd : d * (skK + 2) ≤ n) :
    Mean n (fun G => φ (vecMulVec (fun i => val (G (@Fr.posA d i))) fun i => val (G (Fr.posA i)))) (φ 1) := by
  have h1 (i : Fin d ⊕ Vec d) : Fr.posA i = finProdFinEquiv (i.elim (0, ·) (Prod.map Fin.succ id)) := by cases i <;> simp [Fr.posA, add_comm]
  refine h.mean (fun i j => ?_) fun i => h1 i ▸ (Fin.is_lt _).trans_le ((mul_comm ..).trans_le hd)
  --> i j : Fin d ⊕ Vec d  ⊢ Fr.posA i = Fr.posA j → i = j
  rw [h1, h1, Fin.val_inj, Equiv.apply_eq_iff_eq]; /-> ⊢ ((fun x => (0, x)) ⊕ᵥ Prod.map Fin.succ id) i = ((fun x => (0, x)) ⊕ᵥ Prod.map Fin.succ id) j → i = j -/ cases i <;> cases j <;> simp [Prod.ext_iff, (Fin.succ_ne_zero _).symm]

theorem gram_eq (g) : letI η := of fun c (l : Fin (mc_rows 2)) => eta g l c; gram g d = η * ηᵀ := by
  ext; rw [gram, Matrix.sum_apply, sum_range]; /-> i✝ j✝ : Fin d ⊕ Fin d  ⊢ ∑ i, vecMulVec (eta g ↑i) (eta g ↑i) i✝ j✝ = ((of fun c l => eta g (↑l) c) * (of fun c l => eta g (↑l) c)ᵀ) i✝ j✝ -/ rfl

theorem gram_pos (g) : (gram g d).PosSemidef := posSemidef_sum _ fun _ _ => posSemidef_vecMulVec_self_star _

theorem le_of_gram (hF : Facts_Mc_Gauss) (hF' : Facts_Ch_Plan) (hP : Likely P) (hd : 2 * d ≤ chCols 2) {X : Matrix N N ℝ} (hX : Xᵀ = X) {t}
    {Ξ : Matrix (Fin d ⊕ Fin d) (Fin d ⊕ Fin d) ℝ →ₗ[ℝ] Fin 2 → Matrix N N ℝ} (hΞ : ∀ {H}, H.PosSemidef → (Ξ H t).PosSemidef)
    (h : ∀ p < 2, ∀ g, P p g → Ξ (gram g d) t ≤ X) : Ξ 1 t ≤ X :=
  (le_iff_quad (hΞ .one).1 hX).2 fun v =>
    let ⟨_, h1, h2⟩ := mean_gram (lin_frame hΞ v) hd
    hP.le hF hF' h1 fun p hp g hg => (h2 g).trans_le (qf_mono (h p hp g hg) v)

end Phi.Ch
end

section -- Ch.Head
/-! The error of the first two sweeps. -/

namespace Phi.Ch.Sys
open Matrix Mpo St Sk Mc Finset Numerics
open scoped MatrixOrder
noncomputable section

variable {d : ℕ} {E : Type} (S : Sys d E) (g : Env) (e : Fin 2) (j b : ℕ)

def leaf (x) := S.σ.leaf (S.o.T S.p) (S.o.T (S.p + 1)) (S.o.Z S.p) x e

def K := if e.1 = 0 then tap (S.o.T (S.p + 1)) (S.σ.p 1) b else wave (S.o.T (S.p + 1)) (S.σ.p 1) (S.σ.m 1)

def D := if e.1 = 0 then S.Z g 0 j ᵥ* wave (S.o.T S.p) (S.σ.p 0) (S.σ.m 0) else S.Z g 1 j

def Δ := ∑ j' ∈ range (mc_rows 0), (S.mix g e j j' (S.σ.m 0) 0 • (S.D g e j' - S.direct g e j') + ∑ a ∈ range (S.σ.m 0), ∑ b ∈ range (S.width e),
  S.mix g e j j' a b • (sol (S.o.T S.p) (S.σ.p 0) (S.Z g 0 j') a - S.z g 0 a j') ᵥ* (S.o.T S.p).2 ᵥ* S.K e b)

theorem sketch_sub : sketch g (S.σ.size e) (S.leaf e) j - S.z g 3 e j =
    S.Δ g e j + (∑ b ∈ range (S.width e), S.src g e j b ᵥ* S.K e b - S.second g e j) + S.δ₂ g e j := by
  have h1 (j x : ℕ) : row g 0 j ᵥ* S.leaf e x = S.σ.Φ e x (S.σ.m 0) 0 • S.D g e j + ∑ a ∈ range (S.σ.m 0), ∑ b ∈ range (S.width e),
      S.σ.Φ e x a b • sol (S.o.T S.p) (S.σ.p 0) (S.Z g 0 j) a ᵥ* (S.o.T S.p).2 ᵥ* S.K e b := by
    unfold row
    --> ⊢ (fun i => Mc.val (g 0 j ↑i)) ᵥ* S.leaf e x = …
    match e with | 0 | 1 => simp [leaf, Scheme.leaf, D, K, Z, Fr.rowZ, width, sol, tap, vecMul_add, vecMul_sum, vecMul_smul, Matrix.mul_assoc]
  simp only [sketch, coef, vecMul_sum, vecMul_smul, h1, Δ, δ₂, src, mix, sum_vecMul, smul_vecMul, sub_vecMul, smul_sub, sum_sub_distrib, sum_add_distrib,
    smul_add, Finset.smul_sum, sum_smul, smul_assoc, sum_comm (s := range (S.σ.size e)), sum_comm (s := range (S.width e)) (t := range (mc_rows 0)),
    sum_comm (s := range (S.width e)) (t := range (S.σ.m 0))]
  abel

variable {S}

theorem nrm_one (t v) : S.nrm 1 0 t v = qf (S.o.U 1 t * (S.o.U 1 t)ᵀ + diagonal (S.h t ^ 2)) v ∧ S.nrm 1 1 t v = qf (diagonal (S.h t ^ 2)) v := by
  simp only [nrm, ← qf_self]
  --> ⊢ qf (Fr.audit S.o S.h 1 t 0 * (Fr.audit S.o S.h 1 t 0)ᵀ) v = … ∧ qf (Fr.audit S.o S.h 1 t 1 * (Fr.audit S.o S.h 1 t 1)ᵀ) v = qf (diagonal (S.h t ^ 2)) v
  simp [Fr.audit, transpose_fromCols, fromCols_mul_fromRows, sq, Pi.mul_def]

namespace Ok
variable (h : S.Ok)
include h

theorem contract {f} (hf : f < 2) (t) : Passive (S.o.T t) (S.σ.p f) (S.σ.m f) (S.Γ t) fun z => qf (S.Γ (t + 1)) (z ᵥ* (S.o.T t).2) :=
  have this (t) := quad_qf (psd_of_le ((posSemidef_self_mul_conjTranspose _).add (h.pos t .one)) (h.ge t))
  ⟨fun a ha => ⟨h.p_pos f hf a ha, h.unit t (h.p_pos f hf a ha)⟩, this t, (this _).vecMul _, fun z => by
    --> ⊢ qf ((S.o.T t).1 * S.Γ t + S.Γ t * (S.o.T t).1ᵀ) z + qf (S.Γ (t + 1)) (z ᵥ* (S.o.T t).2) ≤ 0
    simpa only [lin, qf_add, qf_mul, qf_zero] using qf_mono (h.lin_le t) z⟩

theorem wt_pos {e b} (hb : e.1 = 0 → b ∈ range (S.σ.m 1)) : 0 < S.wt e b := by
  unfold wt; split
  --> h✝ : ↑e = 0  ⊢ 0 < 2 * S.σ.p 1 b
  exacts [mul_pos two_pos (h.p_pos 1 .refl b (mem_range.1 (hb ‹_›))), one_pos]

theorem wt_mul_pos {e a b} (ha : a ∈ range (S.σ.m 0)) (hb : b ∈ range (S.width e)) : 0 < S.wt e b * (2 * S.σ.p 0 a) :=
  mul_pos (h.wt_pos fun e => by rwa [width, if_pos e] at hb) (mul_pos two_pos (h.p_pos 0 two_pos a (mem_range.1 ha)))

theorem lin_err₀ : Lin (S.err₀ g) := .sum fun _ _ => .sum fun _ _ => .div (h.u_pos ..) (.mul h.c_pos (lin_qf _))

theorem amp_pos : 0 ≤ S.amp g e j := sum_nonneg fun _ _ => add_nonneg (sq_nonneg _) (sum_nonneg fun _ ha => sum_nonneg fun _ hb =>
  mul_nonneg (sq_nonneg _) (h.wt_mul_pos ha hb).le)

theorem lin_head : Lin (S.headErr g) := .sum fun e _ => .sum fun j _ =>
  ((((h.lin_err₀ g).mul (h.amp_pos ..)).add (.sum fun _ hb => .div (h.u_pos ..) (.mul (h.wt_pos fun _ => hb).le (.mul h.c_pos (lin_qf _))))).add
    (.div (h.u_pos ..) (.mul h.c_pos (lin_qf _)))).add (.div (h.u_pos ..) (lin_qf _))

theorem K_le (v) : ∑ b ∈ range (S.width e), qf (S.Γ (S.p + e)) (v ᵥ* S.K e b) / S.wt e b ≤ qf (S.Γ (S.p + 1)) v := by
  have := h.contract .refl (S.p + 1)
  --> this : Passive (S.o.T (S.p + 1)) (S.σ.p 1) (S.σ.m 1) (S.Γ (S.p + 1)) fun z => qf (S.Γ (S.p + 1 + 1)) (z ᵥ* (S.o.T (S.p + 1)).2)
  match e with
  --> ⊢ ∑ b ∈ range (S.width 0), qf (S.Γ (S.p + 0)) (v ᵥ* S.K 0 b) / S.wt 0 b ≤ qf (S.Γ (S.p + 1)) v
  | 0 => simpa [width, K, wt, sol, tap, add_assoc] using this.sum_le v
  --> ⊢ ∑ b ∈ range (S.width 1), qf (S.Γ (S.p + 1)) (v ᵥ* S.K 1 b) / S.wt 1 b ≤ qf (S.Γ (S.p + 1)) v
  | 1 => simpa [width, K, wt] using this.wave_le v

variable (hΓ : ∀ t v, qf (S.Γ t) v ≤ S.c * S.nrm 1 0 t v)
include hΓ

theorem first_le : Bd (qf (S.Γ (S.p + e)) (S.Δ g e j)) (S.amp g e j) ((∑ a ∈ range (S.σ.m 0), S.u 0 a) * S.err₀ g 1) := by
  have q := (h.contract two_pos (S.p + e)).pos
  --> q : Quad (qf (S.Γ (S.p + e)))
  rw [err₀, Finset.mul_sum]
  --> ⊢ Bd (qf (S.Γ (S.p + e)) (S.Δ g e j)) (S.amp g e j) (∑ i ∈ range (mc_rows 0), (∑ a ∈ range (S.σ.m 0), S.u 0 a) * ∑ a ∈ range (S.σ.m 0), S.c * S.nrm 1 0 S.p (S.δ₀ g i a) / S.u 0 a)
  refine q.bd_sum fun j' _ => ?_
  --> j' : ℕ;  x✝ : j' ∈ range (mc_rows 0)  ⊢ (long)
  have h1 := (h.contract two_pos S.p).err (hΓ _) (h.u_pos 0) (S.Z g 0 j') (S.z g 0 · j')
  rw [← mul_one (_ ^ 2 : ℝ), show S.D g e j' - S.direct g e j' = ((1 - e.1 : ℕ) : ℝ) • (S.D g e j' - S.direct g e j') by
    obtain ⟨_ | e, _⟩ := e <;> simp [D, direct], smul_smul]
  refine (q.bd_add (q.bd_smul (.div (q.2 _) le_rfl one_pos)) (q.bd_sum fun a ha => q.bd_sum fun b hb => q.bd_smul (.div (q.2 _) le_rfl
    (h.wt_mul_pos ha hb)))).trans
    (le_trans (add_le_add ?_ (sum_le_sum fun a ha => ?_)) h1.2.2)
  --> ⊢ qf (S.Γ (S.p + e)) (S.D g e j' - S.direct g e j') / 1 ≤ qf (S.Γ S.p) (S.Z g 0 j' ᵥ* wave (S.o.T S.p) (S.σ.p 0) (S.σ.m 0) - feed (S.o.T S.p) (S.σ.p 0) (S.Z g 0 j') (fun x => S.z g 0 x j') (S.σ.m 0))
  · match e with
    --> q : Quad (qf (S.Γ (S.p + 0)))  ⊢ qf (S.Γ (S.p + 0)) (S.D g 0 j' - S.direct g 0 j') / 1 ≤ …
    | 0 => simp [D, direct]
    --> q : Quad (qf (S.Γ (S.p + 1)))  ⊢ qf (S.Γ (S.p + 1)) (S.D g 1 j' - S.direct g 1 j') / 1 ≤ …
    | 1 => simpa [D, direct, q.zero_eq] using (h.contract two_pos _).pos.2 _
  --> a : ℕ;  ha : a ∈ range (S.σ.m 0)
  --> ⊢ ∑ i ∈ range (S.width e), qf (S.Γ (S.p + e)) ((sol (S.o.T S.p) (S.σ.p 0) (S.Z g 0 j') a - S.z g 0 a j') ᵥ* (S.o.T S.p).2 ᵥ* S.K e i) / (S.wt e i * (2 * S.σ.p 0 a)) ≤ qf (S.Γ (S.p + 1)) ((sol (S.o.T S.p) (S.σ.p 0) (S.Z g 0 j') a - S.z g 0 a j') ᵥ* (S.o.T S.p).2) / (2 * S.σ.p 0 a)
  simp only [← div_div _ (S.wt e _), ← sum_div]
  --> ⊢ (∑ i ∈ range (S.width e), … / S.wt e i) / (2 * S.σ.p 0 a) ≤ …
  exact div_le_div_of_nonneg_right (h.K_le ..) (mul_pos two_pos (h.p_pos 0 two_pos a (mem_range.1 ha))).le

theorem second_le : Bd (qf (S.Γ (S.p + e)) (∑ b ∈ range (S.width e), S.src g e j b ᵥ* S.K e b - S.second g e j))
    (∑ b ∈ range (S.σ.m 1), S.u 1 b) (S.err₁ g 1 e j) := by
  have h1 := h.contract .refl (S.p + 1)
  --> h1 : Passive (S.o.T (S.p + 1)) (S.σ.p 1) (S.σ.m 1) (S.Γ (S.p + 1)) fun z => qf (S.Γ (S.p + 1 + 1)) (z ᵥ* (S.o.T (S.p + 1)).2)
  match e with
  --> ⊢ Bd (qf (S.Γ (S.p + 1)) (∑ b ∈ range (S.width 1), S.src g 1 j b ᵥ* S.K 1 b - S.second g 1 j)) (∑ b ∈ range (S.σ.m 1), S.u 1 b) (S.err₁ g 1 1 j)
  | 1 => simpa [width, K, wt, second, err₁, δ₁] using
      (h1.err (hΓ _) (h.u_pos 1) (S.src g 1 j 0) (S.z g 2 · j)).mono (le_add_of_nonneg_right (sum_nonneg (h1.nonneg _)))
  | 0 =>
    --> ⊢ Bd (qf (S.Γ (S.p + 0)) (∑ b ∈ range (S.width 0), S.src g 0 j b ᵥ* S.K 0 b - S.second g 0 j)) (∑ b ∈ range (S.σ.m 1), S.u 1 b) (S.err₁ g 1 0 j)
    have q := (h.contract two_pos S.p).pos
    --> q : Quad (qf (S.Γ S.p))
    simp only [second, width, Fin.val_zero, if_true, add_zero]
    --> ⊢ Bd (qf (S.Γ S.p) (∑ x ∈ range (S.σ.m 1), S.src g 0 j x ᵥ* S.K 0 x - ∑ b ∈ range (S.σ.m 1), S.z g 1 b j ᵥ* (S.o.T (S.p + 1)).2)) (∑ b ∈ range (S.σ.m 1), S.u 1 b) (S.err₁ g 1 0 j)
    rw [← sum_vecMul, horner h1.1 (S.z g 1 · j), sum_vecMul, ← sum_sub_distrib]
    --> ⊢ Bd (qf (S.Γ S.p) (∑ x ∈ range (S.σ.m 1), (S.src g 0 j x ᵥ* S.K 0 x - sol (S.o.T (S.p + 1)) (S.σ.p 1) (inp (S.o.T (S.p + 1)) (S.σ.p 1 x) (S.z g 1 x j) + ∑ a ∈ range (S.σ.m 1), if x < a then S.z g 1 a j else 0) x ᵥ* (S.o.T (S.p + 1)).2))) (∑ b ∈ range (S.σ.m 1), S.u 1 b) (S.err₁ g 1 0 j)
    refine q.bd_sum fun b hb => .div (q.2 _) (le_trans ?_ (mul_le_mul_of_nonneg_left (hΓ ..) (h.wt_pos fun _ => hb).le)) (h.u_pos ..)
    --> b : ℕ;  hb : b ∈ range (S.σ.m 1)
    --> ⊢ qf (S.Γ S.p) (S.src g 0 j b ᵥ* S.K 0 b - sol (S.o.T (S.p + 1)) (S.σ.p 1) (inp (S.o.T (S.p + 1)) (S.σ.p 1 b) (S.z g 1 b j) + ∑ a ∈ range (S.σ.m 1), if b < a then S.z g 1 a j else 0) b ᵥ* (S.o.T (S.p + 1)).2) ≤ S.wt 0 b * qf (S.Γ (S.p + 1)) (S.δ₁ g 0 j b)
    simpa [K, wt, δ₁, sol, tap, add_assoc, sub_vecMul] using h1.sol_le (mem_range.1 hb) (S.δ₁ g 0 j b)

theorem head_tri [Fintype E] (y w) : letI v := sketch g (S.σ.size e) (S.leaf e) j
    Tri (qf 1 (v ᵥ* S.o.U 1 (S.p + e) - y) + S.Q 1 e (v, w)) (qf 1 (S.out g e j - y) + S.Q 1 e (S.z g 3 e j, w)) (S.rowErr g 1 e j) := by
  have hQ := h.quad .one e
  --> hQ : Quad (S.Q 1 ↑e)
  have q : Quad fun x : (Fin d → ℝ) × _ => qf 1 x.1 + S.Q 1 e x.2 := .add ((quad_qf .one).comp fun _ _ _ => rfl) (hQ.comp fun _ _ _ => rfl)
  --> q : Quad fun x => qf 1 x.1 + S.Q 1 (↑e) x.2
  have r := (h.contract two_pos (S.p + e)).pos
  --> r : Quad (qf (S.Γ (S.p + e)))
  have h1 := r.bd_add (r.bd_add ((h.first_le g e j hΓ).swap (sum_nonneg fun _ _ => (h.u_pos ..).le) ((h.lin_err₀ g).2 .one))
    (h.second_le g e j hΓ)) (.div (r.2 (S.δ₂ g e j)) (hΓ ..) (h.u_pos 2 0))
  --> h1 : Bd (qf (S.Γ (S.p + e)) (S.Δ g e j + (∑ b ∈ range (S.width e), S.src g e j b ᵥ* S.K e b - S.second g e j) + S.δ₂ g e j)) (∑ a ∈ range (S.σ.m 0), S.u 0 a + ∑ b ∈ range (S.σ.m 1), S.u 1 b + S.u 2 0) (S.amp g e j * S.err₀ g 1 + S.err₁ g 1 e j + S.c * S.nrm 1 0 (S.p + e) (S.δ₂ g e j) / S.u 2 0)
  rw [← sketch_sub] at h1
  --> h1 : Bd (qf (S.Γ (S.p + e)) (sketch g (S.σ.size ↑e) (S.leaf e) j - S.z g 3 (↑e) j)) … …
  generalize sketch g _ (S.leaf e) j = v at h1 ⊢
  --> v : Vec d → ℝ;  h1 : Bd (qf (S.Γ (S.p + e)) (v - S.z g 3 (↑e) j)) … …
  --> ⊢ Tri (qf 1 (v ᵥ* S.o.U 1 (S.p + e) - y) + S.Q 1 ↑e (v, w)) … (S.rowErr g 1 e j)
  refine (q.tri (_, _) (_, _)).mono le_rfl (((q.bd_add (x := ((v - S.z g 3 e j) ᵥ* S.o.U 1 (S.p + e), v - S.z g 3 e j, 0)) (y := (S.δ₃ g e j, 0, 0))
    (h1.mono ?_) (.div (q.2 _) ?_ (h.u_pos 2 1))).mono ?_).le h.u_le)
  --> ⊢ qf 1 ((v - S.z g 3 (↑e) j) ᵥ* S.o.U 1 (S.p + e), v - S.z g 3 (↑e) j, 0).1 + S.Q 1 ↑e ((v - S.z g 3 (↑e) j) ᵥ* S.o.U 1 (S.p + e), v - S.z g 3 (↑e) j, 0).2 ≤ qf (S.Γ (S.p + e)) (v - S.z g 3 (↑e) j)
  · exact (qf_mono (h.ge _) _).trans_eq' (by rw [qf_add, qf_self, h.Q_left .one, par_fin])
  --> ⊢ qf 1 (S.δ₃ g e j, 0, 0).1 + S.Q 1 ↑e (S.δ₃ g e j, 0, 0).2 ≤ qf 1 (S.δ₃ g e j ⊕ᵥ 0)
  · exact (add_le_of_nonpos_right hQ.zero_eq.le).trans (by simp [qf_one])
  --> ⊢ qf 1 ((v ᵥ* S.o.U 1 (S.p + e) - y, v, w) - (S.out g (↑e) j - y, S.z g 3 (↑e) j, w)).1 + S.Q 1 (↑e) ((v ᵥ* S.o.U 1 (S.p + e) - y, v, w) - (S.out g (↑e) j - y, S.z g 3 (↑e) j, w)).2 ≤ qf 1 (((v - S.z g 3 (↑e) j) ᵥ* S.o.U 1 (S.p + e), v - S.z g 3 (↑e) j, 0) + (S.δ₃ g e j, 0, 0)).1 + S.Q 1 (↑e) (((v - S.z g 3 (↑e) j) ᵥ* S.o.U 1 (S.p + e), v - S.z g 3 (↑e) j, 0) + (S.δ₃ g e j, 0, 0)).2
  · simp [δ₃, sub_vecMul]

end Ok
end
end Phi.Ch.Sys
end

section -- Ch.Chain
/-! The distance from the model, followed through all the tables. -/

namespace Phi.Ch.Sys
open Matrix Mpo St Sk Mc Finset Numerics
open scoped MatrixOrder
noncomputable section

variable {d t : ℕ} {E : Type} [Fintype E] (S : Sys d E) {g g' : Env}

def state (g t e j) := (S.V g t e j, S.cv.hat g S.σ.size t e j)

def mass (H g t) := ∑ e ∈ range 2, ∑ j ∈ range (chR (t - e)), S.Q H (t + e) (S.state g t e j)

def form (e : Fin 2) (x : (Fin d → ℝ) × (Vec d → ℝ) × (E → ℝ)) := qf 1 (x.2.1 ᵥ* S.o.U 1 (S.p + e) - x.1) + S.Q 1 e x.2

def vec (e : Fin 2) (x v) := (v ᵥ* S.cv.G e x, v ᵥ* S.leaf e x, v ᵥ* S.cv.G' e x)

def dist (v) := ∑ e : Fin 2, ∑ x ∈ range (S.σ.size e), S.form e (S.vec e x v)

theorem _root_.Phi.Mc.Tri.odds {a b c w} (h : Tri a b c) (hb : 0 ≤ b) (hw : 0 ≤ w ∧ w < 1) : w * a ≤ b + odds w * c := by
  obtain rfl | h0 := hw.1.eq_or_lt
  --> hw : 0 ≤ 0 ∧ 0 < 1  ⊢ 0 * a ≤ b + Ch.odds 0 * c
  · simpa [Ch.odds]
  --> h0 : 0 < w
  grw [h w h0 _ (sub_pos.2 hw.2), add_sub_cancel, one_mul, mul_add, mul_div_cancel₀ _ h0.ne', Ch.odds, mul_comm_div]

namespace Ok
variable {S} (h : S.Ok)
include h

theorem total_le {w w' b} (hb : S.cv.Bound S.σ S.p w w' b) (hw : ∀ e < 2, ∀ x < S.σ.size e, 0 < S.σ.w e x ∧ S.σ.w e x ≤ 1) :
    S.σ.total (S.o.T S.p) (S.o.T (S.p + 1)) (S.o.Z S.p) (diagonal (w 0 (S.p + 1)))
      (fun e => S.o.U 1 (S.p + e) * diagonal (w 1 (S.p + e)) * (S.o.U 1 (S.p + e))ᵀ + w' • S.Ξ 1 (S.p + e)) ≤ ∑ i, S.dist (Pi.single i 1) + b := by
  have h1 (u Γ) (F : Matrix (Fin d) (Vec d) ℝ) : ip (diagonal u) Γ F F = ∑ i, u i * qf Γ (F i) := by
    rw [ip, Matrix.mul_assoc, Matrix.mul_assoc, trace_mul_comm, Matrix.mul_assoc]
    --> ⊢ (diagonal u * (F * Γ * Fᵀ)).trace = ∑ i, u i * qf Γ (F i)
    simp only [qf, dotProduct_mulVec]; /-> ⊢ (diagonal u * (F * Γ * Fᵀ)).trace = ∑ x, u x * F x ᵥ* Γ ⬝ᵥ F x -/ exact sum_congr rfl fun _ _ => diagonal_mul ..
  grw [← hb.le]
  --> ⊢ … ≤ ∑ i, S.dist (Pi.single i 1) + ∑ e, ∑ x ∈ range (S.σ.size ↑e), ∑ i, (∑ c, odds (S.σ.w (↑e) x * w 0 (S.p + 1) i * w 1 (S.p + e) c) * S.cv.G (↑e) x i c ^ 2 + odds (S.σ.w (↑e) x * w 0 (S.p + 1) i * w') * S.cv.G' (↑e) x i ⬝ᵥ S.cv.Y ↑e *ᵥ S.cv.G' (↑e) x i)
  simp only [Scheme.total, dist, sum_comm (γ := Fin d) (α := Fin 2), sum_comm (γ := Fin d) (α := ℕ), ← sum_add_distrib, h1, Finset.mul_sum]
  refine sum_le_sum fun e _ => sum_le_sum fun x hx => sum_le_sum fun i _ => ?_
  --> e : Fin 2;  x✝¹ : e ∈ univ;  x : ℕ;  hx : x ∈ range (S.σ.size ↑e);  i : Fin d;  x✝ : i ∈ univ
  --> ⊢ S.σ.w (↑e) x * (w 0 (S.p + 1) i * qf (… + w' • S.Ξ 1 (S.p + e)) (S.σ.leaf (S.o.T S.p) (S.o.T (S.p + 1)) (S.o.Z S.p) x e i)) ≤ S.form e (S.vec e x (Pi.single i 1)) + …
  have h2 {a b : ℝ} (h : 0 ≤ a ∧ a ≤ 1) (h' : 0 ≤ b ∧ b < 1) := And.intro (mul_nonneg h.1 h'.1) (mul_lt_one_of_nonneg_of_lt_one_right h.2 h'.1 h'.2)
  --> h2 : ∀ {a b : ℝ}, 0 ≤ a ∧ a ≤ 1 → 0 ≤ b ∧ b < 1 → 0 ≤ a * b ∧ a * b < 1
  replace hw := (h2 ((hw e e.2 x (mem_range.1 hx)).imp_left le_of_lt) (hb.w_mem 0 two_pos (S.p + 1) i)).imp_right le_of_lt
  --> hw : 0 ≤ S.σ.w (↑e) x * w 0 (S.p + 1) i ∧ S.σ.w (↑e) x * w 0 (S.p + 1) i ≤ 1
  simp only [form, vec, single_one_vecMul, Matrix.row, qf_add, qf_smul, qf_mul, qf_one, leaf, ← par_fin e, ← h.Q_left .one, ← mul_assoc]
  generalize S.σ.leaf _ _ (S.o.Z _) x e i = v, S.cv.G' e x i = v', S.cv.G e x i = G, S.σ.w e x * _ = s at hw
  --> v : Vec d → ℝ;  v' : E → ℝ;  G : Fin d → ℝ;  s : ℝ;  hw : 0 ≤ s ∧ s ≤ 1
  --> ⊢ s * (qf (diagonal (w 1 (S.par ↑e))) (v ᵥ* S.o.U 1 (S.par ↑e)) + w' * S.Q 1 ↑e (v, 0)) ≤ ∑ i, (v ᵥ* S.o.U 1 (S.par ↑e) - G) i ^ 2 + S.Q 1 ↑e (v, v') + (∑ x, odds (s * w 1 (S.par ↑e) x) * G x ^ 2 + odds (s * w') * v' ⬝ᵥ S.cv.Y ↑e *ᵥ v')
  generalize v ᵥ* _ = F
  --> F : Fin d → ℝ
  --> ⊢ s * (qf (diagonal (w 1 (S.par ↑e))) F + w' * S.Q 1 ↑e (v, 0)) ≤ ∑ i, (F - G) i ^ 2 + S.Q 1 ↑e (v, v') + …
  have q := h.quad .one e
  --> q : Quad (S.Q 1 ↑e)
  have h3 := ((q.tri (v, 0) (v, v')).mono le_rfl (le_trans (by rw [← q.neg_eq]; simp) (Q_right hb e v'))).odds (q.2 _) (h2 hw hb.w'_mem)
  --> h3 : s * w' * S.Q 1 ↑e (v, 0) ≤ S.Q 1 ↑e (v, v') + odds (s * w') * qf (S.cv.Y ↑e) v'
  have h4 : s * qf (diagonal (w 1 (S.par e))) F ≤ ∑ c, (F - G) c ^ 2 + ∑ c, odds (s * w 1 (S.par e) c) * G c ^ 2 := by
    rw [qf, dotProduct, Finset.mul_sum, ← sum_add_distrib]
    --> ⊢ ∑ i, s * (F i * (diagonal (w 1 (S.par ↑e)) *ᵥ F) i) ≤ ∑ x, ((F - G) x ^ 2 + odds (s * w 1 (S.par ↑e) x) * G x ^ 2)
    refine sum_le_sum fun c _ => ?_
    --> c : Fin d;  x✝ : c ∈ univ
    --> ⊢ s * (F c * (diagonal (w 1 (S.par ↑e)) *ᵥ F) c) ≤ (F - G) c ^ 2 + odds (s * w 1 (S.par ↑e) c) * G c ^ 2
    rw [mulVec_diagonal, Pi.sub_apply]
    --> ⊢ s * (F c * (w 1 (S.par ↑e) c * F c)) ≤ (F c - G c) ^ 2 + odds (s * w 1 (S.par ↑e) c) * G c ^ 2
    linear_combination (Quad.tri (q := fun x : ℝ => x * x) ⟨⟨.sq, rfl⟩, mul_self_nonneg⟩ (F c) (F c - G c)).odds (mul_self_nonneg _)
      (h2 hw (hb.w_mem 1 .refl (S.par e) c))
  linear_combination h3 + h4 + odds (s * w') * qf.eq_1 (S.cv.Y e) v'

theorem z_eq (e : Agree t g' g) (s) (hs : s ≤ t + 1 ∧ 2 ≤ t := by omega) : S.z g' s = S.z g s := h.z_dep fun u hu => e u (by split at hu <;> omega)

theorem V_eq (e : Agree (t + 3) g' g) : S.V g' t = S.V g t ∧ S.cv.hat g' S.σ.size t = S.cv.hat g S.σ.size t := by
  induction t with
  --> e : Agree (0 + 3) g' g  ⊢ S.V g' 0 = S.V g 0 ∧ S.cv.hat g' S.σ.size 0 = S.cv.hat g S.σ.size 0
  | zero => exact ⟨h.z_eq e 3, funext fun _ => by simp only [Model.hat]; unfold sketch coef row; /-> ⊢ (fun j => ∑ j' ∈ range (mc_rows 0), (fun i => Mc.val (g' 0 j' ↑i)) ᵥ* ∑ x ∈ range (S.σ.size x✝), Mc.val (g' 1 j (mc_rows 0 * x + j')) • S.cv.G' x✝ x) = fun j => ∑ j' ∈ range (mc_rows 0), (fun i => Mc.val (g 0 j' ↑i)) ᵥ* ∑ x ∈ range (S.σ.size x✝), Mc.val (g 1 j (mc_rows 0 * x + j')) • S.cv.G' x✝ x -/ rw [e 0 (by simp), e 1 (by simp)]⟩
  | succ t ih =>
    --> ih : Agree (t + 3) g' g → S.V g' t = S.V g t ∧ S.cv.hat g' S.σ.size t = S.cv.hat g S.σ.size t
    --> e : Agree (t + 1 + 3) g' g
    --> ⊢ S.V g' (t + 1) = S.V g (t + 1) ∧ S.cv.hat g' S.σ.size (t + 1) = S.cv.hat g S.σ.size (t + 1)
    constructor <;> funext f j <;> cases f <;> simp only [V, Model.hat, next, ih (e · ·.step), h.z_eq e (t + 4), e (t + 3) .refl]

theorem quad_form (e) : Quad (S.form e) :=
  .add ((quad_qf .one).comp (by simp [add_vecMul, smul_vecMul, smul_sub, add_sub_add_comm])) ((h.quad .one e).comp fun _ _ _ => rfl)

theorem quad_dist : Quad S.dist := .sum fun e => .sum fun x => (h.quad_form e).comp (by simp [vec, add_vecMul, smul_vecMul])

theorem lin_mass (g t) : Lin (S.mass · g t) := .sum fun _ _ => .sum fun _ _ => h.lin_Q ..

variable (hG : Facts_Mc_Gauss) (hF : Facts_Ch_Plan)
include hG hF

theorem audit {T T'} (f : Env → _) (ht : t ≤ chN + 3) (hl : ∀ g, Lin (f g)) (hd : ∀ g g' A, Agree t g' g → f g' A = f g A)
    (hT : ∀ g, S.Pass g → Tri (T g) (T' g) (f g 1) ∧ S.Small g t (f g)) : Risk S.Pass S.p t T' chLevel → Risk S.Pass S.p t T chY :=
  Audit.risk hG hF S.p.2 (fun g hg => ⟨_, _, mean_audit (hl g) h.cols.2.2.2, (hT g hg).1, fun g' hg' e => funext (hd g g' · e) ▸ (hT g' hg').2⟩) ht

theorem risk_tail (ht : t ≤ chN) : Risk S.Pass S.p (t + 3) (fun g => S.mass (gram g d) g t) chY := by
  have h1 {g} (hg : S.Pass g) (t v) := (qf_mono (hg.crude t) v).trans (nrm_one t v).2.ge
  --> h1 : ∀ {g : Env}, S.Pass g → ∀ (t : Fin 2) (v : Vec d → ℝ), qf (S.Ξ (gram g d) t) v ≤ S.nrm 1 1 t v
  induction ht using Nat.decreasingInduction with
  | self =>
    --> ⊢ Risk S.Pass (↑S.p) (chN + 3) (fun g => S.mass (gram g d) g chN) chY
    refine h.audit hG hF (S.lastErr · · chN) le_rfl (fun _ => .sum fun _ _ => .sum fun _ _ => lin_qf _)
      (fun _ _ _ e => by simp only [lastErr, h.V_eq e]) (fun g hg => ⟨?_, hg.last⟩) (risk_zero hF S.p.2)
    --> g : Env;  hg : S.Pass g  ⊢ Tri (S.mass (gram g d) g chN) (0 g) (S.lastErr g 1 chN)
    exact (Tri.refl ((h.lin_mass ..).2 (gram_pos g))).symm.mono le_rfl
      (sum_le_sum fun _ _ => sum_le_sum fun _ _ => by rw [Q, if_neg (by omega)]; /-> x✝² : x✝³ ∈ range 2;  x✝ : x✝¹ ∈ range (chR (chN - x✝³))  ⊢ qf (S.Ξ (gram g d) (S.par (chN + x✝³))) (S.state g chN x✝³ x✝¹).1 ≤ S.nrm 1 1 (S.par (chN + x✝³)) (S.V g chN x✝³ x✝¹) -/ exact h1 hg ..)
  | of_succ t ht ih =>
  --> ht : t < chN;  ih : Risk S.Pass (↑S.p) (t + 1 + 3) (fun g => S.mass (gram g d) g (t + 1)) chY
  let v (g : Env) : ℕ → _
    | 0 => S.state g t 1
    | a + 1 => fun j => (S.branch t a (S.z g (t + 4) a j), S.cv.hat g S.σ.size t 0 j ᵥ* S.cv.M t a)
  let k : ℕ → _ | 0 => chR (t - 1) | _ + 1 => chR t
  have q (g) := h.quad (gram_pos g)
  --> q : ∀ (g : Env) (t : ℕ), Quad (S.Q (gram g d) t)
  refine h.audit hG hF (T' := fun g => S.tailOut g t + (∑ j ∈ range (chR t), S.Q (gram g d) (t + 2) (S.state g (t + 1) 1 j) +
      ∑ a ∈ range (chM t + 1), ∑ j ∈ range (k a), S.Q (gram g d) (t + 1) (v g a j)))
    (S.tailErr · · t) (by omega) (fun _ => .sum fun _ _ => .sum fun _ _ => .div (h.u_pos ..) (lin_qf _))
    (fun _ _ _ e => by simp only [tailErr, h.V_eq e, h.z_eq e (t + 4)]) (fun g hg => ⟨?_, (hg.tail t ht).2⟩)
    (Link.risk hG hF S.p.2 (fun g hg => ⟨_, _, _, (q g (t + 1)).mean₂ k ?_ (h.tail t ht).1 (v g), sum_nonneg fun _ _ => (q g _).2 _,
      add_le_add (hg.tail t ht).1 le_rfl, fun g' _ e => ?_⟩) (Nat.add_lt_add_right ht 3) ih)
  --> g : Env;  hg : S.Pass g
  --> ⊢ Tri (S.mass (gram g d) g t) (S.tailOut g t + (∑ j ∈ range (chR t), S.Q (gram g d) (t + 2) (S.state g (t + 1) 1 j) + ∑ a ∈ range (chM t + 1), ∑ j ∈ range (k a), S.Q (gram g d) (t + 1) (v g a j))) (S.tailErr g 1 t)
  · rw [mass, sum_range_succ, sum_range_one, sum_range_succ']
    --> ⊢ Tri (∑ j ∈ range (chR (t - 0)), S.Q (gram g d) (t + 0) (S.state g t 0 j) + ∑ j ∈ range (chR (t - 1)), S.Q (gram g d) (t + 1) (S.state g t 1 j)) (S.tailOut g t + (… + (∑ k_1 ∈ range (chM t), ∑ j ∈ range (k (k_1 + 1)), S.Q (gram g d) (t + 1) (v g (k_1 + 1) j) + ∑ j ∈ range (k 0), S.Q (gram g d) (t + 1) (v g 0 j)))) (S.tailErr g 1 t)
    simp only [k]
    --> ⊢ Tri … (S.tailOut g t + (… + (∑ x ∈ range (chM t), ∑ j ∈ range (chR t), S.Q (gram g d) (t + 1) (v g (x + 1) j) + ∑ j ∈ range (chR (t - 1)), S.Q (gram g d) (t + 1) (v g 0 j)))) (S.tailErr g 1 t)
    rw [sum_comm, ← add_assoc (Finset.sum ..), ← add_assoc, tailOut, ← sum_add_distrib, ← sum_add_distrib]
    --> ⊢ Tri … (∑ x ∈ range (chR t), (∑ a ∈ range (chM t), qf (gram g d) (S.output t a (S.z g (t + 4) a x) (S.cv.hat g S.σ.size t 0 x)) + (S.Q (gram g d) (t + 2) (S.state g (t + 1) 1 x) + ∑ x_1 ∈ range (chM t), S.Q (gram g d) (t + 1) (v g (x_1 + 1) x))) + …) (S.tailErr g 1 t)
    exact .add (.sum fun _ _ => h.tri (gram_pos g) ht (h1 hg _) _ _ _) (.refl (sum_nonneg fun _ _ => (q g _).2 _)) |> (Tri.mono · le_rfl (add_zero _).le)
  --> g : Env;  hg : S.Pass g  ⊢ ∀ (a : ℕ), k a ≤ 256
  · rintro (_ | _) <;> exact (size hF (by split <;> omega)).2.2.1
  --> g : Env;  hg : S.Pass g;  g' : Env;  x✝ : S.Pass g';  e : Agree (t + 3) g' g
  --> ⊢ ↑(chF (t + 3)) * (∑ i ∈ range (chR t), S.Q (gram g d) (t + 2) (S.state g (t + 1) 1 i) + (∑ j ∈ range (mc_rows (t + 3)), S.Q (gram g d) (t + 1) (∑ a ∈ range (chM t + 1), ∑ j_1 ∈ range (k a), Mc.val (g' (t + 3) j (256 * a + j_1)) • v g a j_1)) / ↑(mc_rows (t + 3))) ≤ S.mass (gram g' d) g' (t + 1)
  rw [chF, if_neg (by omega), Nat.cast_one, one_mul, mass, sum_range_succ, sum_range_one, add_comm, sum_div, show gram g' d = gram g d by
    unfold gram eta; /-> ⊢ (∑ l ∈ range (mc_rows 2), vecMulVec (fun c => Mc.val (g' 2 l (Fr.pos₂ c))) fun c => Mc.val (g' 2 l (Fr.pos₂ c))) = ∑ l ∈ range (mc_rows 2), vecMulVec (fun c => Mc.val (g 2 l (Fr.pos₂ c))) fun c => Mc.val (g 2 l (Fr.pos₂ c)) -/ rw [e 2 (by omega)]]
  --> ⊢ ∑ i ∈ range (mc_rows (t + 3)), S.Q (gram g d) (t + 1) (∑ a ∈ range (chM t + 1), ∑ j ∈ range (k a), Mc.val (g' (t + 3) i (256 * a + j)) • v g a j) / ↑(mc_rows (t + 3)) + … ≤ ∑ j ∈ range (chR (t + 1 - 0)), S.Q (gram g d) (t + 1 + 0) (S.state g' (t + 1) 0 j) + ∑ j ∈ range (chR (t + 1 - 1)), S.Q (gram g d) (t + 1 + 1) (S.state g' (t + 1) 1 j)
  simp only [state, V, Model.hat, h.V_eq e, h.z_eq e (t + 4)]
  refine add_le_add (sum_le_sum fun j _ => ?_) le_rfl
  --> j : ℕ;  x✝ : j ∈ range (mc_rows (t + 3))
  --> ⊢ S.Q (gram g d) (t + 1) (∑ a ∈ range (chM t + 1), ∑ j_1 ∈ range (k a), Mc.val (g' (t + 3) j (256 * a + j_1)) • v g a j_1) / ↑(mc_rows (t + 3)) ≤ S.Q (gram g d) (t + 1 + 0) (next g' t (fun a j => S.branch t a (S.z g (t + 4) a j)) (S.V g t 1) j, next g' t (fun a j => S.cv.hat g S.σ.size t 0 j ᵥ* S.cv.M t a) (S.cv.hat g S.σ.size t 1) j)
  rw [next, next, ← Prod.smul_mk, (q g _).smul_eq, inv_pow, Real.sq_sqrt (Nat.cast_nonneg _), inv_mul_eq_div]
  simp only [sum_range_succ', v, k, state, Prod.smul_mk, ← prod_mk_sum, Prod.mk_add_mk, mul_zero, zero_add, le_rfl]

theorem risk_head (hΞ : ∀ t, S.Ξ 1 t ≤ diagonal (S.h t ^ 2)) : Risk S.Pass S.p 2 (fun g => ∑ e : Fin 2, ∑ j ∈ range (mc_rows 1),
    S.form e (sketch g (S.σ.size e) (S.cv.G e) j, sketch g (S.σ.size e) (S.leaf e) j, sketch g (S.σ.size e) (S.cv.G' e) j)) chY := by
  have hΓ (t v) : qf (S.Γ t) v ≤ S.c * S.nrm 1 0 t v := by
    rw [(nrm_one ..).1, ← qf_smul]; /-> ⊢ qf (S.Γ t) v ≤ qf (S.c • (S.o.U 1 t * (S.o.U 1 t)ᵀ + diagonal (S.h t ^ 2))) v -/ exact qf_mono ((h.le t).trans (smul_mono (add_le_add le_rfl (hΞ t)) h.c_pos)) v
  refine h.audit hG hF (T' := fun g => S.headOut g + S.mass 1 g 0) S.headErr (by omega) (h.lin_head ·) (fun g g' A e => ?_)
    (fun g hg => ⟨?_, hg.head.2⟩) (Link.risk hG hF S.p.2 (fun g hg => ?_) (Nat.le_add_left ..) (h.risk_tail hG hF zero_le))
  --> g g' : Env;  A : Matrix (Fin d ⊕ Vec d) (Fin d ⊕ Vec d) ℝ;  e : Agree 2 g' g
  --> ⊢ S.headErr g' A = S.headErr g A
  · simp only [headErr, rowErr, err₀, err₁, amp, δ₀, δ₁, δ₂, δ₃, second, direct, src, Z, mix, coef, h.z_eq e 0, h.z_eq e 1, h.z_eq e 2, h.z_eq e 3,
      h.out_dep e, e 0 two_pos, e 1 .refl]
  --> g : Env;  hg : S.Pass g  ⊢ Tri (∑ e, …) (S.headOut g + S.mass 1 g 0) (S.headErr g 1)
  · rw [mass, sum_range, headOut]
    --> ⊢ Tri … (∑ e, ∑ j ∈ range (mc_rows 1), qf 1 (S.out g (↑e) j - sketch g (S.σ.size ↑e) (S.cv.G ↑e) j) + ∑ i, ∑ j ∈ range (chR (0 - ↑i)), S.Q 1 (0 + ↑i) (S.state g 0 (↑i) j)) (S.headErr g 1)
    simp only [← sum_add_distrib, zero_add, Nat.zero_sub, chR, if_true]
    --> ⊢ Tri … (∑ x, ∑ x_1 ∈ range (mc_rows 1), (qf 1 (S.out g (↑x) x_1 - sketch g (S.σ.size ↑x) (S.cv.G ↑x) x_1) + S.Q 1 (↑x) (S.state g 0 (↑x) x_1))) (S.headErr g 1)
    exact .sum fun e _ => .sum fun j _ => h.head_tri g e j hΓ _ _
  --> g : Env;  hg : S.Pass g
  --> ⊢ ∃ q M a, Mean (chCols 2) q M ∧ 0 ≤ a ∧ S.headOut g + S.mass 1 g 0 ≤ chTau (↑S.p) 2 + (a + M) ∧ ∀ (g' : Env), S.Pass g' → Agree 2 g' g → ↑(chF 2) * (a + (∑ j ∈ range (mc_rows 2), q (g' 2 j)) / ↑(mc_rows 2)) ≤ S.mass (gram g' d) g' 0
  obtain ⟨q, h1, h2⟩ := mean_gram (h.lin_mass g 0) h.cols.2.2.1
  --> q : (ℕ → ℕ) → ℝ;  h1 : Mean (chCols 2) q (S.mass 1 g 0)
  --> h2 : ∀ (g_1 : Env), ∑ j ∈ range (mc_rows 2), q (g_1 2 j) = S.mass (gram g_1 d) g 0
  refine ⟨q, _, 0, h1, le_rfl, add_le_add hg.head.1 (zero_add _).ge, fun g' _ e => ?_⟩
  --> g' : Env;  x✝ : S.Pass g';  e : Agree 2 g' g
  --> ⊢ ↑(chF 2) * (0 + (∑ j ∈ range (mc_rows 2), q (g' 2 j)) / ↑(mc_rows 2)) ≤ S.mass (gram g' d) g' 0
  simp only [chF_mul hF, h2, mass, state, V, Model.hat, sketch, coef, h.z_eq e 3, e 1 .refl, funext (row.eq_1 _ _ _), e 0 two_pos, le_rfl, Nat.lt_add_one]

theorem risk (hΞ : ∀ t, S.Ξ 1 t ≤ diagonal (S.h t ^ 2)) : Risk S.Pass S.p 0 (fun _ => ∑ i, S.dist (Pi.single i 1)) chY := by
  have h1 {t} {T T' : Env → ℝ} (ht : t < 2) (h1 : ∀ g, ∃ q, Mean (chCols t) q (T g) ∧ ∀ g', Agree t g' g → ∑ j ∈ range (mc_rows t), q (g' t j) = T' g')
      (h2 : Risk S.Pass S.p (t + 1) T' chY) : Risk S.Pass S.p t T chY := by
    choose q hq h1 using h1
    --> q : Env → (ℕ → ℕ) → ℝ;  hq : ∀ (g : Env), Mean (chCols t) (q g) (T g)
    --> h1 : ∀ (g g' : Env), Agree t g' g → ∑ j ∈ range (mc_rows t), q g (g' t j) = T' g'
    have ht' : t < chN + 3 := by omega
    obtain ⟨-, h3, h4, -⟩ := (hF.1.2.2 _ S.p.2 t ht'.step).2.1
    --> h3 : 0 ≤ chTau (↑S.p) t;  h4 : 0 < chEps (↑S.p) t
    exact h.audit hG hF (fun _ _ => 0) ht'.le (fun _ => .zero) (by simp) (fun g _ => ⟨.refl (hq g).pos.1, by simpa [Small] using h4.le⟩)
      (Link.risk hG hF S.p.2 (fun g _ => ⟨_, _, 0, hq g, le_rfl, by simpa, fun g' _ e => by rw [chF_mul hF ht.step, h1 g g' e]⟩) ht' h2)
  refine h1 (T' := fun g => ∑ j ∈ range (mc_rows 0), S.dist (row g 0 j)) two_pos
    (fun _ => ⟨_, h.quad_dist.mean Fin.val_injective.injOn (fun i _ => i.2.trans_le h.cols.1) _, fun _ _ => by simp only [← pi_eq_sum_univ']; /-> x✝² x✝¹ : Env;  x✝ : Agree 0 x✝¹ x✝²  ⊢ (∑ x ∈ range (mc_rows 0), S.dist fun i => Mc.val (x✝¹ 0 x ↑i)) = ∑ j ∈ range (mc_rows 0), S.dist (row x✝¹ 0 j) -/ rfl⟩)
    (h1 .refl (fun g => ?_) (h.risk_head hG hF hΞ))
  --> g : Env
  --> ⊢ ∃ q, Mean (chCols (0 + 1)) q (∑ j ∈ range (mc_rows 0), S.dist (row g 0 j)) ∧ ∀ (g' : Env), Agree (0 + 1) g' g → ∑ j ∈ range (mc_rows (0 + 1)), q (g' (0 + 1) j) = ∑ e, ∑ j ∈ range (mc_rows 1), S.form e (sketch g' (S.σ.size ↑e) (S.cv.G ↑e) j, sketch g' (S.σ.size ↑e) (S.leaf e) j, sketch g' (S.σ.size ↑e) (S.cv.G' ↑e) j)
  simp only [dist, sketch, coef, vecMul_sum, vecMul_smul, sum_comm (s := range (mc_rows 0)), prod_mk_sum]
  refine ⟨_, .sum fun e _ => (h.quad_form e).mean₂ _ (fun _ => le_rfl) (h.cols.2.1 e e.2) _, fun g' e => ?_⟩
  --> g' : Env;  e : Agree (0 + 1) g' g  ⊢ (long)
  unfold row
  rw [sum_comm, e 0 one_pos]; rfl

end Ok
end
end Phi.Ch.Sys
end

section -- Mj.Form
/-! The matrix inequalities, and the rotation by `Ψ`. -/

namespace Phi.Mj
open Finset Numerics
noncomputable section

variable {m n i k r : ℕ} {u v y : ℕ → ℝ} {M M' : ℕ → ℕ → ℝ} {t : ℝ}

scoped macro "sum_ring" : tactic => `(tactic| (
  try simp only [mul_add, add_mul, mul_sub, sub_mul, mul_neg, neg_mul, mul_sum, sum_mul, sum_add_distrib, sum_sub_distrib, sum_neg_distrib]
  try simp only [mul_comm, mul_left_comm, mul_assoc]
  try ring))

def dot (m : ℕ) (u v : ℕ → ℝ) := ∑ a ∈ range m, u a * v a

def quad (m : ℕ) (M : ℕ → ℕ → ℝ) (u v : ℕ → ℝ) := ∑ a ∈ range m, ∑ b ∈ range m, M a b * (u a * v b)

theorem sum_eq (h : ∀ a < m, u a = v a) : ∑ a ∈ range m, u a = ∑ a ∈ range m, v a := sum_congr rfl fun a ha => h a (mem_range.1 ha)

theorem sum_flat : ∑ r ∈ range (n * m), u r = ∑ i ∈ range n, ∑ a ∈ range m, u (i * m + a) := by
  induction n <;> simp [add_mul, sum_range_add, *]

theorem flat (h : k < m) : (i * m + k) / m = i ∧ (i * m + k) % m = k := (Nat.div_mod_unique (by omega)).2 ⟨by ring, h⟩

theorem dot_comm : dot m u v = dot m v u := by simp only [dot, mul_comm]

theorem dot_nonneg : 0 ≤ dot m u u := sum_nonneg fun _ _ => mul_self_nonneg _

theorem dot_dot : dot n (fun i => dot m (M · i) u) v = dot m u fun a => dot n (M a) v := by
  simp only [dot, sum_mul, mul_sum]; rw [sum_comm]; /-> ⊢ ∑ y ∈ range m, ∑ x ∈ range n, M y x * u y * v x = ∑ a ∈ range m, ∑ i ∈ range n, u a * (M a i * v i) -/ sum_ring

theorem quad_add : quad m (fun a b => M a b + M' a b) u v = quad m M u v + quad m M' u v := by simp only [quad, add_mul, sum_add_distrib]

theorem quad_sub : quad m (fun a b => M a b - M' a b) u v = quad m M u v - quad m M' u v := by simp only [quad, sub_mul, sum_sub_distrib]

theorem quad_smul : quad m (fun a b => t * M a b) u v = t * quad m M u v := by simp only [quad, mul_sum, mul_assoc]

theorem quad_one : quad m (fun a b => if a = b then 1 else 0) u v = dot m u v := sum_eq fun a h => by simp [h]

theorem quad_ite {p} [Decidable p] : quad m (fun a b => if p then M a b else 0) u v = if p then quad m M u v else 0 := by simp [quad]

theorem quad_sum : quad m (fun a b => ∑ x ∈ range n, M x a * M' x b) u v = dot n (fun x => dot m (M x) u) fun x => dot m (M' x) v := by
  simp only [quad, dot, sum_mul_sum]; simp only [sum_mul, sum_comm (s := range m) (t := range n)]; /-> ⊢ ∑ y ∈ range n, ∑ x ∈ range m, ∑ x_1 ∈ range m, M y x * M' y x_1 * (u x * v x_1) = ∑ a ∈ range n, ∑ i ∈ range m, ∑ j ∈ range m, M a i * u i * (M' a j * v j) -/ sum_ring

theorem quad_eq : quad m M u v = dot m (fun b => dot m (M · b) u) v := by rw [dot_dot]; /-> ⊢ quad m M u v = dot m u fun a => dot m (M a) v -/ simp only [quad, dot, mul_sum, mul_left_comm]

theorem mjX_comm : quad m (mjX i) u v = quad m (mjX i) v u := by rw [quad, sum_comm]; /-> ⊢ ∑ y ∈ range m, ∑ x ∈ range m, mjX i x y * (u x * v y) = quad m (mjX i) v u -/ simp only [quad, mjX, add_comm, mul_comm]

def Psi (k r : ℕ) : ℝ := mjPsi k r / 32768 - 1

theorem psi_le : mjPsi k r ≤ 65536 := (Nat.mod_lt _ (by omega)).le

theorem sum_mjMul {k r y : ℕ → ℕ} (h : ∀ x < n, y x ≤ 67108864) :
    (↑(∑ x ∈ range n, mjMul (mjPsi (k x) (r x)) (y x)) : ℝ) / 274877906944 - ↑(8 * n) = ∑ x ∈ range n, Psi (k x) (r x) * Mc.val (y x) := by
  rw [Nat.cast_sum, sum_eq (v := fun x => 274877906944 * (Psi (k x) (r x) * Mc.val (y x) + 8)), ← mul_sum]
  --> ⊢ (274877906944 * ∑ i ∈ range n, (Psi (k i) (r i) * Mc.val (y i) + 8)) / 274877906944 - ↑(8 * n) = …
  · simp [sum_add_distrib, mul_comm]
  --> ⊢ ∀ a < n, ↑(mjMul (mjPsi (k a) (r a)) (y a)) = 274877906944 * (Psi (k a) (r a) * Mc.val (y a) + 8)
  · intro x hx
    --> x : ℕ;  hx : x < n
    --> ⊢ ↑(mjMul (mjPsi (k x) (r x)) (y x)) = 274877906944 * (Psi (k x) (r x) * Mc.val (y x) + 8)
    push_cast [mjMul, Psi, Mc.val, Nat.cast_sub psi_le, Nat.cast_sub (h x hx)]; /-> ⊢ ↑(mjPsi (k x) (r x)) * ↑(y x) + (65536 - ↑(mjPsi (k x) (r x))) * (67108864 - ↑(y x)) = 274877906944 * ((↑(mjPsi (k x) (r x)) / 32768 - 1) * ((↑(y x) - 2 ^ 25) / 2 ^ 22) + 8) -/ ring

def om (e x : ℕ) : ℝ := mjOmega e x / 256

theorem p_pos (f a : ℕ) : 0 < mjP f a := by unfold mjP; /-> ⊢ 0 < ↑(max 1 (mjPole f a)) / 16777216 -/ positivity

theorem w_mem (e x : ℕ) : 0 < mjW e x ∧ mjW e x ≤ 1 := by
  unfold mjW mjOmega
  --> ⊢ 0 < (256 / ↑(256 + if x < mjCoded e then mjExtra e x else 0)) ^ 2 ∧ (256 / ↑(256 + if x < mjCoded e then mjExtra e x else 0)) ^ 2 ≤ 1
  exact ⟨by positivity, pow_le_one₀ (by positivity) (div_le_one_of_le₀ (mod_cast le_self_add) (by positivity))⟩

def mass (e : ℕ) (u : ℕ → ℝ) := ∑ x ∈ range (mjSize e), mjW e x * (u x * u x)

theorem mass_eq {e} (hn : mjSize e = mjCoded e + n) (hu : ∀ x < mjCoded e, y x = om e x * u x) (hv : ∀ x < n, y (mjCoded e + x) = v x) :
    mass e y = dot (mjCoded e) u u + dot n v v := by
  rw [mass, hn, sum_range_add]
  --> ⊢ ∑ x ∈ range (mjCoded e), mjW e x * (y x * y x) + ∑ x ∈ range n, mjW e (mjCoded e + x) * (y (mjCoded e + x) * y (mjCoded e + x)) = dot (mjCoded e) u u + dot n v v
  refine congr($(sum_eq fun x hx => ?_) + $(sum_eq fun x hx => by simp [hv x hx, mjW, mjOmega]))
  --> x : ℕ;  hx : x < mjCoded e  ⊢ mjW e x * (y x * y x) = u x * u x
  have : 0 < mjOmega e x := by simp [mjOmega]
  rw [hu x hx, om, mjW]; /-> ⊢ (256 / ↑(mjOmega e x)) ^ 2 * (↑(mjOmega e x) / 256 * u x * (↑(mjOmega e x) / 256 * u x)) = u x * u x -/ field

def mix (x r : ℕ) := if x < mjK then om 0 x * Psi x r else (if x - mjK = r then 1 else 0) - dot mjK (Psi · r) (Psi · (x - mjK))

def rot (y : ℕ → ℝ) (k : ℕ) := dot mjN (Psi k) y

def unrot (u : ℕ → ℝ) (r : ℕ) := dot mjK (Psi · r) u

theorem dot_unrot (u y) : dot mjN (unrot u) y = dot mjK u (rot y) := dot_dot

theorem mix_lt (h : k < mjK) : dot mjN (mix k) y = om 0 k * rot y k := by simp [dot, rot, mix, h, mul_sum, mul_assoc]

theorem mix_add (h : r < mjN) : dot mjN (mix (mjK + r)) y = y r - unrot (rot y) r := by
  rw [unrot, ← dot_unrot]; /-> ⊢ dot mjN (mix (mjK + r)) y = y r - dot mjN (unrot fun x => Psi x r) y -/ simp [dot, mix, unrot, sub_mul, h]

theorem dot_mix : dot (mjSize 0) u (fun x => dot mjN (mix x) y) =
    dot mjN (fun r => u (mjK + r) + unrot (fun k => om 0 k * u k - rot (u <| mjK + ·) k) r) y := by
  have h := dot_unrot (fun k => om 0 k * u k - rot (u <| mjK + ·) k) y
  --> h : dot mjN (unrot fun k => om 0 k * u k - rot (fun x => u (mjK + x)) k) y = dot mjK (fun k => om 0 k * u k - rot (fun x => u (mjK + x)) k) (rot y)
  have h' := dot_unrot (rot y) (u <| mjK + ·)
  --> h' : (dot mjN (unrot (rot y)) fun x => u (mjK + x)) = dot mjK (rot y) (rot fun x => u (mjK + x))
  rw [dot, show mjSize 0 = mjK + mjN from rfl, sum_range_add, sum_eq fun _ h => by rw [mix_lt h], sum_eq (m := mjN) fun _ h => by rw [mix_add h]]
  --> ⊢ ∑ a ∈ range mjK, u a * (om 0 a * rot y a) + ∑ a ∈ range mjN, u (mjK + a) * (y a - unrot (rot y) a) = …
  simp only [dot, mul_sub, sub_mul, add_mul, sum_sub_distrib, sum_add_distrib] at *
  --> h : ∑ a ∈ range mjN, unrot … a * y a = ∑ x ∈ range mjK, om 0 x * u x * rot y x - ∑ x ∈ range mjK, rot (fun x => u (mjK + x)) x * rot y x
  --> h' : ∑ x ∈ range mjN, unrot (rot y) x * u (mjK + x) = ∑ a ∈ range mjK, rot y a * rot (fun x => u (mjK + x)) a
  --> ⊢ … + (∑ x ∈ range mjN, u (mjK + x) * y x - ∑ x ∈ range mjN, u (mjK + x) * unrot (rot y) x) = ∑ x ∈ range mjN, u (mjK + x) * y x + ∑ x ∈ range mjN, unrot … x * y x
  linear_combination (norm := sum_ring) -h - h'

variable (h : Facts_Mj_Lmi)
include h

theorem lmi (t) (v : ℕ → ℕ → ℝ) (w) (ht : t < mjI + 4 := by omega) :
    0 ≤ ∑ i ∈ range (mjBlocks t), (∑ j ∈ range (mjBlocks t), quad (mjDim t) (mjInner t i j · ·) (v i) (v j) +
      2 * quad (mjDim t) (fun a b => mjCross t i a b (if a = b then 1 else 0)) (v i) w) +
      quad (mjDim t) (fun a b => mjLast t a b (if a = b then 1 else 0)) w w := by
  have := h.1.2.2.1
  --> this : mjI ≤ 44
  let x (i) := if i < mjBlocks t then v i else w
  have := (h.2.1 (t / 7) (by omega) (t % 7) (by omega)).resolve_left (by omega) fun r => x (r / mjDim t) (r % mjDim t)
  --> this : 0 ≤ ∑ i ∈ range ((mjBlocks (7 * (t / 7) + t % 7) + 1) * mjDim (7 * (t / 7) + t % 7)), ∑ j ∈ range ((mjBlocks (7 * (t / 7) + t % 7) + 1) * mjDim (7 * (t / 7) + t % 7)), x (i / mjDim t) (i % mjDim t) * (fun r s => mjLmi (7 * (t / 7) + t % 7) r s) i j * x (j / mjDim t) (j % mjDim t)
  simp only [Nat.div_add_mod, sum_flat] at this
  --> this : 0 ≤ ∑ i ∈ range (mjBlocks t + 1), ∑ a ∈ range (mjDim t), ∑ i_1 ∈ range (mjBlocks t + 1), ∑ a_1 ∈ range (mjDim t), x ((i * mjDim t + a) / mjDim t) ((i * mjDim t + a) % mjDim t) * mjLmi t (i * mjDim t + a) (i_1 * mjDim t + a_1) * x ((i_1 * mjDim t + a_1) / mjDim t) ((i_1 * mjDim t + a_1) % mjDim t)
  refine this.trans_eq ?_
  --> ⊢ ∑ i ∈ range (mjBlocks t + 1), ∑ a ∈ range (mjDim t), ∑ i_1 ∈ range (mjBlocks t + 1), ∑ a_1 ∈ range (mjDim t), x ((i * mjDim t + a) / mjDim t) ((i * mjDim t + a) % mjDim t) * mjLmi t (i * mjDim t + a) (i_1 * mjDim t + a_1) * x ((i_1 * mjDim t + a_1) / mjDim t) ((i_1 * mjDim t + a_1) % mjDim t) = …
  trans ∑ i ∈ range (mjBlocks t + 1), ∑ j ∈ range (mjBlocks t + 1), quad (mjDim t) (mjEntry t i j · ·) (x i) (x j)
  --> ⊢ … = ∑ i ∈ range (mjBlocks t + 1), ∑ j ∈ range (mjBlocks t + 1), quad (mjDim t) (fun x1 x2 => mjEntry t i j x1 x2) (x i) (x j)
  · refine sum_eq fun i _ => sum_comm.trans <| sum_eq fun j _ => sum_eq fun a ha => sum_eq fun b hb => ?_
    --> i : ℕ;  x✝¹ : i < mjBlocks t + 1;  j : ℕ;  x✝ : j < mjBlocks t + 1;  a : ℕ;  ha : a < mjDim t;  b : ℕ
    --> hb : b < mjDim t
    --> ⊢ … * mjLmi t (i * mjDim t + a) (j * mjDim t + b) * x ((j * mjDim t + b) / mjDim t) ((j * mjDim t + b) % mjDim t) = (fun x1 x2 => mjEntry t i j x1 x2) a b * (x i a * x j b)
    simp only [mjLmi, flat ha, flat hb]; /-> ⊢ x i a * mjEntry t i j a b * x j b = mjEntry t i j a b * (x i a * x j b) -/ ring
  --> ⊢ ∑ i ∈ range (mjBlocks t + 1), ∑ j ∈ range (mjBlocks t + 1), quad (mjDim t) (fun x1 x2 => mjEntry t i j x1 x2) (x i) (x j) = …
  simp only [sum_range_succ]
  simp [sum_range, x, mjEntry, quad_smul]
  --> ⊢ ∑ x, quad (mjDim t) (fun x1 x2 => 0) w (v ↑x) = 0
  simp [quad]

theorem kyp (ψ : ℕ → ℝ) (f : ℝ) : coC0 * (f * f) + ∑ i ∈ range mjI, 2 * coC i * (ψ i * f) ≤ (mjG mjI * f + dot mjI mjG ψ) ^ 2 +
    (quad mjI mjEdge ψ (fun j => f - coLam j * ψ j) + quad mjI mjEdge (fun j => f - coLam j * ψ j) ψ) := by
  have := lmi h 0 (fun i _ => ψ i) fun _ => f
  --> this : 0 ≤ ∑ i ∈ range (mjBlocks 0), ((∑ j ∈ range (mjBlocks 0), quad (mjDim 0) (fun x1 x2 => mjInner 0 i j x1 x2) (fun x => ψ i) fun x => ψ j) + 2 * quad (mjDim 0) (fun a b => mjCross 0 i a b (if a = b then 1 else 0)) (fun x => ψ i) fun x => f) + quad (mjDim 0) (fun a b => mjLast 0 a b (if a = b then 1 else 0)) (fun x => f) fun x => f
  have e (u) : quad mjI mjEdge u ψ = quad mjI mjEdge ψ u := (quad_sum.trans dot_comm).trans quad_sum.symm
  simp [mjBlocks, mjDim, quad, mjInner, mjCross, mjLast] at this
  --> this : 0 ≤ ∑ x ∈ range mjI, (∑ j ∈ range mjI, (mjG x * mjG j - 2 * mjEdge x j * coLam j) * (ψ x * ψ j) + 2 * ((mjG x * mjG mjI + ∑ j ∈ range mjI, mjEdge x j - coC x) * (ψ x * f))) + (mjG mjI ^ 2 - coC0) * (f * f)
  rw [sum_eq (v := fun i => mjG i * ψ i * (dot mjI mjG ψ + 2 * mjG mjI * f) + 2 * ∑ j ∈ range mjI, mjEdge i j * (ψ i * (f - coLam j * ψ j)) -
    2 * coC i * (ψ i * f)), sum_sub_distrib, sum_add_distrib, ← sum_mul, ← mul_sum, ← dot] at this
  --> this : 0 ≤ dot mjI mjG ψ * (dot mjI mjG ψ + 2 * mjG mjI * f) + 2 * ∑ i ∈ range mjI, ∑ j ∈ range mjI, mjEdge i j * (ψ i * (f - coLam j * ψ j)) - ∑ x ∈ range mjI, 2 * coC x * (ψ x * f) + (mjG mjI ^ 2 - coC0) * (f * f)
  · rw [e, quad]; /-> ⊢ … ≤ (mjG mjI * f + dot mjI mjG ψ) ^ 2 + (∑ a ∈ range mjI, ∑ b ∈ range mjI, mjEdge a b * (ψ a * (f - coLam b * ψ b)) + ∑ a ∈ range mjI, ∑ b ∈ range mjI, mjEdge a b * (ψ a * (f - coLam b * ψ b))) -/ linarith
  --> ⊢ ∀ a < mjI, ∑ j ∈ range mjI, (mjG a * mjG j - 2 * mjEdge a j * coLam j) * (ψ a * ψ j) + 2 * ((mjG a * mjG mjI + ∑ j ∈ range mjI, mjEdge a j - coC a) * (ψ a * f)) = mjG a * ψ a * (dot mjI mjG ψ + 2 * mjG mjI * f) + 2 * ∑ j ∈ range mjI, mjEdge a j * (ψ a * (f - coLam j * ψ j)) - 2 * coC a * (ψ a * f)
  intros; unfold dot; /-> a✝¹ : ℕ;  a✝ : a✝¹ < mjI  ⊢ ∑ j ∈ range mjI, (mjG a✝¹ * mjG j - 2 * mjEdge a✝¹ j * coLam j) * (ψ a✝¹ * ψ j) + 2 * ((mjG a✝¹ * mjG mjI + ∑ j ∈ range mjI, mjEdge a✝¹ j - coC a✝¹) * (ψ a✝¹ * f)) = mjG a✝¹ * ψ a✝¹ * (∑ a ∈ range mjI, mjG a * ψ a + 2 * mjG mjI * f) + 2 * ∑ j ∈ range mjI, mjEdge a✝¹ j * (ψ a✝¹ * (f - coLam j * ψ j)) - 2 * coC a✝¹ * (ψ a✝¹ * f) -/ sum_ring

theorem arrow (x : ℕ → ℕ → ℝ) (ρ) : coC0 * dot mjM0 ρ ρ + ∑ i ∈ range mjI, 2 * coC i * (dot mjM0 (x i) ρ -
    quad mjM0 (mjX i) (x i) fun a => coLam i * x i a - dot mjM0 (mjGen a) (x i) - ρ a) ≤
    dot (mjCoded 1) (fun k => dot mjM0 (mjRest k) ρ) fun k => dot mjM0 (mjRest k) ρ := by
  have := lmi h 1 x ρ
  --> this : 0 ≤ ∑ i ∈ range (mjBlocks 1), (∑ j ∈ range (mjBlocks 1), quad (mjDim 1) (fun x1 x2 => mjInner 1 i j x1 x2) (x i) (x j) + 2 * quad (mjDim 1) (fun a b => mjCross 1 i a b (if a = b then 1 else 0)) (x i) ρ) + quad (mjDim 1) (fun a b => mjLast 1 a b (if a = b then 1 else 0)) ρ ρ
  simp +decide only [mjBlocks, mjDim, mjInner, mjCross, mjLast, ↓reduceIte, quad_ite, quad_smul, quad_sub, quad_add, quad_one, quad_sum, sum_ite_eq] at this
  --> this : 0 ≤ ∑ x_1 ∈ range mjI, ((if x_1 ∈ range mjI then 2 * coC x_1 * (coLam x_1 * quad mjM0 (mjX x_1) (x x_1) (x x_1) - dot mjM0 (fun x_2 => dot mjM0 (fun a => mjX x_1 a x_2) (x x_1)) fun x_2 => dot mjM0 (mjGen x_2) (x x_1)) else 0) + 2 * (-coC x_1 * (dot mjM0 (x x_1) ρ + quad mjM0 (mjX x_1) (x x_1) ρ))) + ((dot (mjCoded 1) (fun x => dot mjM0 (mjRest x) ρ) fun x => dot mjM0 (mjRest x) ρ) - coC0 * dot mjM0 ρ ρ)
  rw [← sub_nonneg, ← sub_sub, sub_eq_neg_add, ← sum_neg_distrib]
  --> ⊢ 0 ≤ ∑ x_1 ∈ range mjI, -(2 * coC x_1 * (dot mjM0 (x x_1) ρ - quad mjM0 (mjX x_1) (x x_1) fun a => coLam x_1 * x x_1 a - dot mjM0 (mjGen a) (x x_1) - ρ a)) + ((dot (mjCoded 1) (fun k => dot mjM0 (mjRest k) ρ) fun k => dot mjM0 (mjRest k) ρ) - coC0 * dot mjM0 ρ ρ)
  convert this using 3 with i hi
  --> i : ℕ;  hi : i ∈ range mjI
  --> ⊢ -(2 * coC i * (dot mjM0 (x i) ρ - quad mjM0 (mjX i) (x i) fun a => coLam i * x i a - dot mjM0 (mjGen a) (x i) - ρ a)) = (if i ∈ range mjI then 2 * coC i * (coLam i * quad mjM0 (mjX i) (x i) (x i) - dot mjM0 (fun x_1 => dot mjM0 (fun a => mjX i a x_1) (x i)) fun x_1 => dot mjM0 (mjGen x_1) (x i)) else 0) + 2 * (-coC i * (dot mjM0 (x i) ρ + quad mjM0 (mjX i) (x i) ρ))
  simp only [if_pos hi, ← quad_eq]
  --> ⊢ … = 2 * coC i * (… - quad mjM0 (mjX i) (x i) …) + …
  unfold quad; /-> ⊢ -(2 * coC i * (dot mjM0 (x i) ρ - ∑ a ∈ range mjM0, ∑ b ∈ range mjM0, mjX i a b * (x i a * (fun a => …) b))) = 2 * coC i * (coLam i * ∑ a ∈ range mjM0, ∑ b ∈ range mjM0, mjX i a b * (x i a * x i b) - ∑ a ∈ range mjM0, ∑ b ∈ range mjM0, mjX i a b * (x i a * (fun x_1 => dot mjM0 (mjGen x_1) (x i)) b)) + 2 * (-coC i * (dot mjM0 (x i) ρ + ∑ a ∈ range mjM0, ∑ b ∈ range mjM0, mjX i a b * (x i a * ρ b))) -/ sum_ring

theorem young (hi : i < mjI) (v η) : 0 ≤ coC i * quad mjM0 (mjX i) v v + 2 * (coC i * dot mjM0 v η) +
    dot mjM0 (fun k => dot mjM0 (mjE i k) η) fun k => dot mjM0 (mjE i k) η := by
  simpa [mjBlocks, mjDim, mjInner, mjCross, mjLast, quad_smul, quad_one, quad_sum, -mul_ite] using lmi h (i + 4) (fun _ => v) η

theorem decay (v) : 0 ≤ quad mjM0 (fun a b => -(mjGen a b + mjKappa * if a = b then 1 else 0) * mjDecay b) v v := by
  simpa [mjBlocks, mjDim, mjLast] using lmi h 3 0 v

theorem le_mass (y) : dot mjN y y ≤ mass 0 fun x => dot mjN (mix x) y := by
  have := lmi h 2 0 (rot y)
  --> this : 0 ≤ ∑ i ∈ range (mjBlocks 2), (∑ j ∈ range (mjBlocks 2), quad (mjDim 2) (fun x1 x2 => mjInner 2 i j x1 x2) (0 i) (0 j) + 2 * quad (mjDim 2) (fun a b => mjCross 2 i a b (if a = b then 1 else 0)) (0 i) (rot y)) + quad (mjDim 2) (fun a b => mjLast 2 a b (if a = b then 1 else 0)) (rot y) (rot y)
  have e (k r) : Mc.val (1024 * mjPsi k r) = 8 * Psi k r := by push_cast [Mc.val, Psi]; /-> ⊢ (1024 * ↑(mjPsi k r) - 2 ^ 25) / 2 ^ 22 = 8 * (↑(mjPsi k r) / 32768 - 1) -/ ring
  simp +decide only [mjBlocks, mjDim, mjLast, ↓reduceIte, sum_range_zero, fun a b => @sum_mjMul mjN (fun _ => a) (·) (1024 * mjPsi b ·)
    fun _ _ => by grw [psi_le], e, mul_left_comm _ (8 : ℝ), ← mul_sum, quad_smul, quad_sub, quad_one, quad_sum, ← unrot.eq_1] at this
  --> this : 0 ≤ 0 + ((8 * dot mjN (fun x => unrot (rot y) x) fun x => unrot (rot y) x) - 8 * dot mjK (rot y) (rot y))
  rw [mass_eq (n := mjN) rfl (fun _ => mix_lt) fun _ => mix_add, ← mjK]
  --> ⊢ dot mjN y y ≤ (dot mjK (fun x => rot y x) fun x => rot y x) + dot mjN (fun x => y x - unrot (rot y) x) fun x => y x - unrot (rot y) x
  have e := dot_unrot (rot y) y
  --> e : dot mjN (unrot (rot y)) y = dot mjK (rot y) (rot y)
  have e' := dot_comm.trans e
  --> e' : dot mjN y (unrot (rot y)) = dot mjK (rot y) (rot y)
  simp only [dot, mul_sub, sub_mul, sum_sub_distrib] at *
  --> e : ∑ a ∈ range mjN, unrot (rot y) a * y a = ∑ a ∈ range mjK, rot y a * rot y a
  --> e' : ∑ a ∈ range mjN, y a * unrot (rot y) a = ∑ a ∈ range mjK, rot y a * rot y a
  --> this : 0 ≤ 0 + (8 * ∑ x ∈ range mjN, unrot (rot y) x * unrot (rot y) x - 8 * ∑ a ∈ range mjK, rot y a * rot y a)
  --> ⊢ ∑ a ∈ range mjN, y a * y a ≤ ∑ x ∈ range mjK, rot y x * rot y x + (∑ x ∈ range mjN, y x * y x - ∑ x ∈ range mjN, unrot (rot y) x * y x - (∑ x ∈ range mjN, y x * unrot (rot y) x - ∑ x ∈ range mjN, unrot (rot y) x * unrot (rot y) x))
  linarith

end
end Phi.Mj
end

section -- Mj.Filter
/-! A filter as an orthonormal cascade. -/

namespace Phi.Mj
open Finset Numerics Matrix Mpo St Sk
noncomputable section

def gen (c : ℕ → ℝ) (a b : ℕ) : ℝ := -(c a * c b) * (if b < a then 2 else if b = a then 1 else 0 : ℕ) / 2

theorem gen_add (c a b) : gen c a b + gen c b a = -(c a * c b) := by
  unfold gen; /-> ⊢ -(c a * c b) * ↑(if b < a then 2 else if b = a then 1 else 0) / 2 + -(c b * c a) * ↑(if a < b then 2 else if a = b then 1 else 0) / 2 = -(c a * c b) -/ split_ifs <;> first | omega | ring

theorem gen_sum {V} [AddCommGroup V] [Module ℝ V] {c : ℕ → ℝ} {u : ℕ → V} (v : ℕ → V) (h : ∀ a, v (a + 1) = v a - c a • u a) {a m} (ha : a < m) :
    ∑ b ∈ range m, gen c a b • u b = c a • (v a - v 0) - (c a ^ 2 / 2) • u a := by
  obtain ⟨k, rfl⟩ := Nat.exists_eq_add_of_le ha
  --> k : ℕ;  ha : a < a.succ + k
  --> ⊢ ∑ b ∈ range (a.succ + k), gen c a b • u b = c a • (v a - v 0) - (c a ^ 2 / 2) • u a
  rw [sum_range_add, sum_range_succ, ← sum_range_sub, smul_sum, sum_eq_zero (s := range k), add_zero, sub_eq_add_neg]
  --> ⊢ ∑ x ∈ range a, gen c a x • u x + gen c a a • u a = ∑ x ∈ range a, c a • (v (x + 1) - v x) + -((c a ^ 2 / 2) • u a)
  · refine congr($(sum_congr rfl fun b hb => ?_) + $(by simp [gen, sq, neg_div]))
    --> b : ℕ;  hb : b ∈ range a  ⊢ gen c a b • u b = c a • (v (b + 1) - v b)
    simp [gen, mem_range.1 hb, h, smul_smul, neg_div]
  --> ⊢ ∀ x ∈ range k, gen c a (a.succ + x) • u (a.succ + x) = 0
  · intro b _; rw [gen, if_neg, if_neg]; simp; /-> b : ℕ;  a✝ : b ∈ range k  ⊢ ¬a.succ + b = a -/ all_goals omega

theorem root_sq (f a) : mjRoot f a ^ 2 = 2 * mjP f a := Real.sq_sqrt (by linarith [p_pos f a])

@[simp] theorem root_ne (f a) : mjRoot f a ≠ 0 := (Real.sqrt_pos.2 (by linarith [p_pos f a])).ne'

variable {D N : Type} [Fintype D] [Fintype N]

theorem exists_coords {l : Matrix D D ℝ} {Γ : Matrix N N ℝ} (hl : l.PosSemidef) (hΓ : Γ.PosSemidef) :
    ∃ ℓ : N × D → Matrix D N ℝ →ₗ[ℝ] ℝ, ∀ x y, HasSum (fun k => ℓ k x * ℓ k y) (ip l Γ x y) := by
  obtain ⟨u, hu, rfl⟩ := exists_sqrt hl
  --> u : Matrix D D ℝ;  hu : uᵀ = u;  hl : (u * u).PosSemidef
  --> ⊢ ∃ ℓ, ∀ (x y : Matrix D N ℝ), HasSum (fun k => (ℓ k) x * (ℓ k) y) (ip (u * u) Γ x y)
  obtain ⟨v, hv, rfl⟩ := exists_sqrt hΓ
  --> v : Matrix N N ℝ;  hv : vᵀ = v;  hΓ : (v * v).PosSemidef
  --> ⊢ ∃ ℓ, ∀ (x y : Matrix D N ℝ), HasSum (fun k => (ℓ k) x * (ℓ k) y) (ip (u * u) (v * v) x y)
  refine ⟨fun k => ⟨⟨fun x => (u * x * v) k.2 k.1, by simp [Matrix.mul_add, Matrix.add_mul]⟩, by simp⟩, fun x y => ?_⟩
  --> x y : Matrix D N ℝ
  --> ⊢ HasSum (fun k => ((fun k => { toFun := fun x => (u * x * v) k.2 k.1, map_add' := ⋯, map_smul' := ⋯ }) k) x * ((fun k => { toFun := fun x => (u * x * v) k.2 k.1, map_add' := ⋯, map_smul' := ⋯ }) k) y) (ip (u * u) (v * v) x y)
  convert hasSum_fintype _
  --> ⊢ ip (u * u) (v * v) x y = ∑ b, (… b) x * (… b) y
  trans trace ((u * x * v)ᵀ * (u * y * v))
  --> ⊢ ip (u * u) (v * v) x y = ((u * x * v)ᵀ * (u * y * v)).trace
  · mat_simp [ip, hu, hv, trace_mul_comm v]
  --> ⊢ ((u * x * v)ᵀ * (u * y * v)).trace = …
  · rw [Fintype.sum_prod_type]; /-> ⊢ ((u * x * v)ᵀ * (u * y * v)).trace = ∑ x_1, ∑ y_1, (… (x_1, y_1)) x * (… (x_1, y_1)) y -/ rfl

variable [DecidableEq N] {T : Ten N N} {Γ : Matrix N N ℝ} {f a m : ℕ}

def state (T : Ten N N) (f a : ℕ) := mjRoot f a • (wave T (mjP f) a * (mjP f a • 1 - T.1)⁻¹)

theorem wave_absorb : wave T (mjP f) a * absorb T (mjP f a) = mjRoot f a • state T f a := by simp [absorb, state, smul_smul, ← sq, root_sq]

theorem wave_succ (a) : wave T (mjP f) (a + 1) = wave T (mjP f) a - mjRoot f a • state T f a := by rw [wave, mul_one_sub, wave_absorb]

theorem commute_res (p : ℝ) : Commute T.1 (p • 1 - T.1)⁻¹ :=
  Matrix.zpow_neg_one (p • 1 - T.1) ▸ Matrix.Commute.zpow_right (((Commute.one_right _).smul_right p).sub_right rfl) _

theorem commute_wave {p} : ∀ a, Commute T.1 (wave T p a)
  | 0 => .one_right _
  | a + 1 => (commute_wave a).mul_right ((Commute.one_right _).sub_right ((commute_res _).smul_right _))

variable (hT : ∀ p : ℝ, 0 < p → IsUnit (p • 1 - T.1))
include hT

theorem state_mul : state T f a * T.1 = (mjRoot f a ^ 2 / 2) • state T f a - mjRoot f a • wave T (mjP f) a := by
  have := (hT _ (p_pos f a)).invertible
  --> this : Invertible (mjP f a • 1 - T.1)
  have : state T f a * (mjP f a • 1 - T.1) = mjRoot f a • wave T (mjP f) a := by simp [state]
  simp [← this, mul_sub, root_sq]

theorem state_left (ha : a < m) : ∑ b ∈ range m, gen (mjRoot f) a b • state T f b + state T f a * T.1 + mjRoot f a • 1 = 0 := by
  rw [gen_sum _ wave_succ ha, state_mul hT, wave]; /-> ⊢ mjRoot f a • (wave T (mjP f) a - 1) - (mjRoot f a ^ 2 / 2) • state T f a + ((mjRoot f a ^ 2 / 2) • state T f a - mjRoot f a • wave T (mjP f) a) + mjRoot f a • 1 = 0 -/ module

theorem state_right (ha : a < m) : ∑ b ∈ range m, gen (mjRoot f) b a • state T f b = T.1 * state T f a + mjRoot f a • wave T (mjP f) m := by
  have e := sum_range_sub (wave T (mjP f)) m
  --> e : ∑ i ∈ range m, (wave T (mjP f) (i + 1) - wave T (mjP f) i) = wave T (mjP f) m - wave T (mjP f) 0
  have : T.1 * state T f a = state T f a * T.1 := ((commute_wave a).mul_right (commute_res _)).smul_right _
  simp only [wave_succ, wave.eq_1, sub_sub_cancel_left, eq_sub_of_add_eq' (gen_add _ a _), sub_smul, neg_smul, mul_smul, sum_sub_distrib, sum_neg_distrib, ← smul_sum] at e ⊢
  --> e : -∑ x ∈ range m, mjRoot f x • state T f x = wave T (mjP f) m - 1
  --> ⊢ -(mjRoot f a • ∑ x ∈ range m, mjRoot f x • state T f x) - ∑ x ∈ range m, gen (mjRoot f) a x • state T f x = …
  linear_combination (norm := module) mjRoot f a • e - this - state_left hT ha (f := f)

theorem isometry (h : lind T T Γ = 0) (f m) :
    ∑ b ∈ range m, state T f b * T.2 * Γ * (state T f b * T.2)ᵀ + wave T (mjP f) m * Γ * (wave T (mjP f) m)ᵀ = Γ := by
  induction m with
  --> ⊢ ∑ b ∈ range 0, state T f b * T.2 * Γ * (state T f b * T.2)ᵀ + wave T (mjP f) 0 * Γ * (wave T (mjP f) 0)ᵀ = Γ
  | zero => simp [wave]
  | succ m ih =>
    --> ih : ∑ b ∈ range m, state T f b * T.2 * Γ * (state T f b * T.2)ᵀ + wave T (mjP f) m * Γ * (wave T (mjP f) m)ᵀ = Γ
    --> ⊢ ∑ b ∈ range (m + 1), … + wave T (mjP f) (m + 1) * Γ * (wave T (mjP f) (m + 1))ᵀ = Γ
    have e := @state_mul N _ _ T f m hT
    --> e : state T f m * T.1 = (mjRoot f m ^ 2 / 2) • state T f m - mjRoot f m • wave T (mjP f) m
    rw [sum_range_succ, wave_succ]
    --> ⊢ ∑ x ∈ range m, state T f x * T.2 * Γ * (state T f x * T.2)ᵀ + state T f m * T.2 * Γ * (state T f m * T.2)ᵀ + (wave T (mjP f) m - mjRoot f m • state T f m) * Γ * (wave T (mjP f) m - mjRoot f m • state T f m)ᵀ = Γ
    generalize state T f m = y at e
    --> y : Matrix N N ℝ;  e : y * T.1 = (mjRoot f m ^ 2 / 2) • y - mjRoot f m • wave T (mjP f) m
    --> ⊢ … + y * T.2 * Γ * (y * T.2)ᵀ + (wave T (mjP f) m - mjRoot f m • y) * Γ * (wave T (mjP f) m - mjRoot f m • y)ᵀ = Γ
    linear_combination (norm := (mat_simp [lind_apply]; module)) ih + congr(y * $h * yᵀ - $e * Γ * yᵀ - y * Γ * $eᵀ)

end
end Phi.Mj
end

section -- Mj.Base
/-! The vector whose squared norm bounds class 0. Everything is a real number here. -/

namespace Phi.Mj
open Finset Numerics
noncomputable section

abbrev Grid := ℕ → ℕ → ℝ

variable {P Q u v f Y : Grid} {ψ z : ℕ → Grid} {t w : ℝ} {i j : ℕ}

def dot₂ (u v : Grid) := ∑ a ∈ range mjM0, dot mjM1 (u a) (v a)

def syl (t : ℝ) (P Q u : Grid) (a b : ℕ) := t * u a b - dot mjM0 (P a) (u · b) - dot mjM1 (Q b) (u a)

def Same (u v : Grid) := ∀ a < mjM0, ∀ b < mjM1, u a b = v a b

theorem Same.dot₂ (h : Same u v) (f) : dot₂ u f = dot₂ v f := sum_eq fun a ha => sum_eq fun b hb => by rw [h a ha b hb]

theorem dot₂_comm (u v) : dot₂ u v = dot₂ v u := sum_eq fun _ _ => dot_comm

def top (u : Grid) (b : ℕ) := dot mjM0 (mjRoot 0) (u · b)

def eta (u : Grid) (a : ℕ) := dot mjM1 (mjRoot 1) (u a)

def edge (t : ℝ) (u : Grid) (x y : ℕ → ℝ) (a b : ℕ) := t * u a b + mjRoot 0 a * x b + mjRoot 1 b * y a

theorem dot₂_edge {x y} : dot₂ (edge t u x y) v = t * dot₂ u v + dot mjM1 x (top v) + dot mjM0 y (eta v) := by
  simp only [dot₂, edge, dot, top, eta, mul_sum, sum_comm (s := range mjM1)]; /-> ⊢ ∑ a ∈ range mjM0, ∑ a_1 ∈ range mjM1, (t * u a a_1 + mjRoot 0 a * x a_1 + mjRoot 1 a_1 * y a) * v a a_1 = ∑ x ∈ range mjM0, ∑ i ∈ range mjM1, t * (u x i * v x i) + ∑ y ∈ range mjM0, ∑ x_1 ∈ range mjM1, x x_1 * (mjRoot 0 y * v y x_1) + ∑ a ∈ range mjM0, ∑ i ∈ range mjM1, y a * (mjRoot 1 i * v a i) -/ sum_ring

theorem dot₂_syl : dot₂ (syl t (flip P) (flip Q) u) v = dot₂ (syl t P Q v) u := by
  have h (b) := @dot_dot mjM0 mjM0 (u · b) (v · b) P
  --> h : ∀ (b : ℕ), (dot mjM0 (fun i => dot mjM0 (fun x => P x i) fun x => u x b) fun x => v x b) = dot mjM0 (fun x => u x b) fun a => dot mjM0 (P a) fun x => v x b
  have h' (a) := @dot_dot mjM1 mjM1 (u a) (v a) Q
  --> h' : ∀ (a : ℕ), dot mjM1 (fun i => dot mjM1 (fun x => Q x i) (u a)) (v a) = dot mjM1 (u a) fun a_1 => dot mjM1 (Q a_1) (v a)
  have := congr(∑ b ∈ range mjM1, $(h b))
  --> this : (∑ b ∈ range mjM1, dot mjM0 (fun i => dot mjM0 (fun x => P x i) fun x => u x b) fun x => v x b) = ∑ b ∈ range mjM1, dot mjM0 (fun x => u x b) fun a => dot mjM0 (P a) fun x => v x b
  simp only [dot, sum_comm (s := range mjM1)] at this h'
  --> this : ∑ y ∈ range mjM0, ∑ x ∈ range mjM1, (∑ x_1 ∈ range mjM0, P x_1 y * u x_1 x) * v y x = ∑ y ∈ range mjM0, ∑ x ∈ range mjM1, u y x * ∑ x_1 ∈ range mjM0, P y x_1 * v x_1 x
  --> h' : ∀ (a : ℕ), ∑ x ∈ range mjM1, (∑ x_1 ∈ range mjM1, Q x_1 x * u a x_1) * v a x = ∑ a_1 ∈ range mjM1, u a a_1 * ∑ a_2 ∈ range mjM1, Q a_1 a_2 * v a a_2
  simp only [dot₂, syl, flip, dot, sub_mul, sum_sub_distrib, this, h']; sum_ring

theorem dot₂_syl_add (hP : ∀ a b, P a b + P b a = -(mjRoot 0 a * mjRoot 0 b)) (hQ : ∀ a b, Q a b + Q b a = -(mjRoot 1 a * mjRoot 1 b)) (t s u v) :
    dot₂ (syl t P Q u) v + dot₂ (syl s P Q v) u = (t + s) * dot₂ u v + dot mjM1 (top u) (top v) + dot mjM0 (eta u) (eta v) := by
  rw [← dot₂_syl (t := s), ← dot₂_edge]
  --> ⊢ dot₂ (syl t P Q u) v + dot₂ (syl s (flip P) (flip Q) u) v = dot₂ (edge (t + s) u (top u) (eta u)) v
  simp only [dot₂, dot, ← sum_add_distrib, ← add_mul]
  --> ⊢ ∑ x ∈ range mjM0, ∑ x_1 ∈ range mjM1, (syl t P Q u x x_1 + syl s (flip P) (flip Q) u x x_1) * v x x_1 = ∑ a ∈ range mjM0, ∑ a_1 ∈ range mjM1, edge (t + s) u (top u) (eta u) a a_1 * v a a_1
  refine sum_eq fun a _ => sum_eq fun b _ => congr($(?_) * _)
  --> a : ℕ;  x✝¹ : a < mjM0;  b : ℕ;  x✝ : b < mjM1
  --> ⊢ syl t P Q u a b + syl s (flip P) (flip Q) u a b = edge (t + s) u (top u) (eta u) a b
  simp only [syl, edge, dot, flip, eq_sub_of_add_eq' (hP a _), eq_sub_of_add_eq' (hQ b _), top, eta]; /-> ⊢ t * u a b - ∑ x ∈ range mjM0, P a x * u x b - ∑ a_1 ∈ range mjM1, Q b a_1 * u a a_1 + (s * u a b - ∑ x ∈ range mjM0, (-(mjRoot 0 a * mjRoot 0 x) - P a x) * u x b - ∑ x ∈ range mjM1, (-(mjRoot 1 b * mjRoot 1 x) - Q b x) * u a x) = (t + s) * u a b + mjRoot 0 a * ∑ x ∈ range mjM0, mjRoot 0 x * u x b + mjRoot 1 b * ∑ a_1 ∈ range mjM1, mjRoot 1 a_1 * u a a_1 -/ sum_ring

theorem exists_syl (hP : ∀ a b, P a b + P b a = -(mjRoot 0 a * mjRoot 0 b)) (hQ : ∀ a b, Q a b + Q b a = -(mjRoot 1 a * mjRoot 1 b))
    (hD : Facts_Coarse_Data) (f : ℕ → Grid) : ∃ u : ℕ → Grid, ∀ i < mjI, Same (syl (coLam i) P Q (u i)) (f i) := by
  suffices ∀ i < mjI, ∃ u, Same (syl (coLam i) P Q u) (f i) by choose! u h using this; /-> u : ℕ → Grid;  h : ∀ i < mjI, Same (syl (coLam i) P Q (u i)) (f i) -/ exact ⟨u, h⟩
  intro i hi
  --> i : ℕ;  hi : i < mjI
  obtain ⟨E, hE⟩ : ∃ E : (Fin mjM0 × Fin mjM1 → ℝ) →ₗ[ℝ] ℕ × ℕ → ℝ, ∀ u (a : Fin _) (b : Fin _), E u (a, b) = u (a, b) :=
    ⟨Function.ExtendByZero.linearMap ℝ _, fun u a b => (Fin.val_injective.prodMap Fin.val_injective).extend_apply u 0 (a, b)⟩
  --> E : (Fin mjM0 × Fin mjM1 → ℝ) →ₗ[ℝ] ℕ × ℕ → ℝ
  --> hE : ∀ (u : Fin mjM0 × Fin mjM1 → ℝ) (a : Fin mjM0) (b : Fin mjM1), E u (↑a, ↑b) = u (a, b)
  let A : (ℕ × ℕ → ℝ) →ₗ[ℝ] Fin mjM0 × Fin mjM1 → ℝ := by
    refine IsLinearMap.mk' (fun u x => syl (coLam i) P Q u.curry x.1 x.2) ⟨?_, ?_⟩ <;> (intros; ext; dsimp [syl, dot]; sum_ring)
  suffices Function.Injective (A ∘ₗ E) from let ⟨u, h⟩ := LinearMap.surjective_of_injective this fun x => f i x.1 x.2
    ⟨_, fun a ha b hb => congrFun h (⟨a, ha⟩, ⟨b, hb⟩)⟩
  --> ⊢ Function.Injective ⇑(A ∘ₗ E)
  refine (injective_iff_map_eq_zero _).2 fun u h => dotProduct_self_eq_zero.1 (le_antisymm ?_ (dotProduct_self_star_nonneg u))
  --> u : Fin mjM0 × Fin mjM1 → ℝ;  h : (A ∘ₗ E) u = 0  ⊢ u ⬝ᵥ u ≤ 0
  let v := (E u).curry
  have e := dot₂_syl_add hP hQ (coLam i) (coLam i) v v
  --> e : dot₂ (syl (coLam i) P Q v) v + dot₂ (syl (coLam i) P Q v) v = (coLam i + coLam i) * dot₂ v v + dot mjM1 (top v) (top v) + dot mjM0 (eta v) (eta v)
  rw [Same.dot₂ (u := syl _ P Q v) (v := 0) fun a ha b hb => congrFun h (⟨a, ha⟩, ⟨b, hb⟩), show dot₂ 0 v = 0 by simp [dot₂, dot],
    show dot₂ v v = u ⬝ᵥ u by simp [dot₂, dot, v, sum_range, hE, dotProduct, Fintype.sum_prod_type]] at e
  --> e : 0 + 0 = (coLam i + coLam i) * u ⬝ᵥ u + dot mjM1 (top v) (top v) + dot mjM0 (eta v) (eta v)
  nlinarith only [e, (hD.2.2.1 i hi).1, @dot_nonneg mjM1 (top v), @dot_nonneg mjM0 (eta v)]

theorem flip_add (c a b) : flip (gen c) a b + flip (gen c) b a = -(c a * c b) := (add_comm ..).trans (gen_add c a b)

def fwd (i : ℕ) := syl (coLam i) mjGen (flip (gen (mjRoot 1)))

def Back (f : Grid) (ψ : ℕ → Grid) := ∀ i < mjI, Same (syl (coLam i) (flip mjGen) (gen (mjRoot 1)) (ψ i)) f

theorem exists_back (hD : Facts_Coarse_Data) (f) : ∃ ψ, Back f ψ := exists_syl (flip_add _) (gen_add _) hD _

theorem Back.dot₂_eq (h : Back f ψ) (hi : i < mjI) {x y} (hu : Same (fwd i u) (edge t v x y)) :
    dot₂ u f = t * dot₂ v (ψ i) + dot mjM1 x (top (ψ i)) + dot mjM0 y (eta (ψ i)) := by
  rw [← dot₂_edge, ← hu.dot₂, dot₂_comm, ← (h i hi).dot₂, fwd, ← dot₂_syl]; /-> ⊢ dot₂ (syl (coLam i) (flip (flip mjGen)) (flip (gen (mjRoot 1))) u) (ψ i) = dot₂ (syl (coLam i) mjGen (flip (gen (mjRoot 1))) u) (ψ i) -/ rfl

def app {V} (m : ℕ) (u v : ℕ → V) (a : ℕ) := if a < m then u a else v (a - m)

def base (f : Grid) (ψ : ℕ → Grid) (w : ℝ) : Grid :=
  app mjM0 (fun a => app mjM1 (fun b => mjG mjI * f a b + dot mjI mjG (ψ · a b)) <|
      app mjI (fun k => dot mjI (mjL k) fun i => eta (ψ i) a) fun i => dot mjM0 (mjE i a) (eta (ψ i)))
    fun k => app mjM1 (fun b => dot mjI (mjL k) fun i => top (ψ i) b) fun b => if k = 0 then if b = 0 then √(mjC 0) * w else 0 else 0

def ravel (u : Grid) (r : ℕ) := u (r / (mjM1 + mjI + mjI)) (r % (mjM1 + mjI + mjI))

theorem dot_ravel {y} : dot mjN y (ravel v) = ∑ a ∈ range (mjM0 + mjI), dot (mjM1 + mjI + mjI) (fun b => y (a * (mjM1 + mjI + mjI) + b)) (v a) :=
  sum_flat.trans <| sum_eq fun a _ => sum_eq fun b (hb : b < mjM1 + mjI + mjI) => congr(_ * v $((flat hb).1) $((flat hb).2))

def source (Y : Grid) (i : ℕ) := edge (mjG i) Y (fun b => dot mjI (mjL · i) fun k => Y (mjM0 + k) b)
  fun a => dot mjI (mjL · i) (fun k => Y a (mjM1 + k)) + dot mjM0 (mjE i · a) (Y · (mjM1 + mjI + i))

/-- A leaf of class 0 with coefficients `S`. -/
def leaf₀ (S f : Grid) (w : ℝ) := S mjM0 0 * w + dot₂ (fun a b => S a b * (mjRoot 0 a * mjRoot 1 b)) f

def Dual (y : ℕ → ℝ) (S : Grid) := ∀ f ψ w, Back f ψ → leaf₀ S f w = dot mjN y (ravel (base f ψ w))

def coef : ℕ → ℕ → Grid
  | 0, x => Classical.epsilon (Dual (mix x))
  | _ + 1, x => fun a _ => app (mjCoded 1) (fun x => if a < mjM0 then om 1 x * mjRest x a / mjRoot 0 a else 0) (fun _ => if a < mjM0 then 0 else √(mjC 1)) x

def leaf₁ (S : Grid) (ρ : ℕ → ℝ) (w : ℝ) := S mjM0 0 * w + dot mjM0 (fun a => S a 0 * mjRoot 0 a) ρ

variable (h : Facts_Mj_Lmi)
include h

theorem sum_base : ∑ a ∈ range (mjM0 + mjI), dot (mjM1 + mjI + mjI) (Y a) (base f ψ w a) =
    dot₂ Y (fun a b => mjG mjI * f a b + dot mjI mjG (ψ · a b)) +
    ∑ a ∈ range mjM0, dot mjI (fun k => Y a (mjM1 + k)) (fun k => dot mjI (mjL k) fun i => eta (ψ i) a) +
    ∑ i ∈ range mjI, dot mjM0 (Y · (mjM1 + mjI + i)) (fun a => dot mjM0 (mjE i a) (eta (ψ i))) +
    ∑ b ∈ range mjM1, dot mjI (fun k => Y (mjM0 + k) b) (fun k => dot mjI (mjL k) fun i => top (ψ i) b) + Y mjM0 mjM1 * (√(mjC 0) * w) := by
  have e {m n u v y} : dot (m + n) y (app m u v) = dot m y u + dot n (y <| m + ·) v := by simp only [dot, sum_range_add]; /-> ⊢ ∑ a ∈ range m, y a * app m u v a + ∑ x ∈ range n, y (m + x) * app m u v (m + x) = ∑ a ∈ range m, y a * u a + ∑ x ∈ range n, y (m + x) * v x -/ simp [app, sum_range]
  have c {m n} {u v : Grid} : ∑ a ∈ range m, dot n (u a) (v a) = ∑ b ∈ range n, dot m (u · b) (v · b) := sum_comm
  rw [sum_range_add, @c mjI mjM0, @c mjM1]
  --> ⊢ ∑ x ∈ range mjM0, dot (mjM1 + mjI + mjI) (Y x) (base f ψ w x) + ∑ x ∈ range mjI, dot (mjM1 + mjI + mjI) (Y (mjM0 + x)) (base f ψ w (mjM0 + x)) = ((… + ∑ b ∈ range mjM0, dot mjI (fun x => Y b (mjM1 + mjI + x)) fun x => dot mjM0 (mjE x b) (eta (ψ x))) + ∑ b ∈ range mjI, dot mjM1 (fun x => Y (mjM0 + b) x) fun x => dot mjI (mjL b) fun i => top (ψ i) x) + Y mjM0 mjM1 * (√(mjC 0) * w)
  simp [sum_range, base, app, add_assoc, e, sum_add_distrib]
  simp [dot₂, dot, sum_range (n := mjM0), h.1.2.1, ← Fin.ext_iff (b := ⟨0, h.1.2.1⟩)]

theorem dual_of {y : ℕ → ℝ} {S : Grid} (hY : ∀ a b, y (a * (mjM1 + mjI + mjI) + b) = Y a b) (hz : ∀ i < mjI, Same (fwd i (z i)) (source Y i))
    (h₀ : S mjM0 0 = √(mjC 0) * Y mjM0 mjM1) (hS : Same S fun a b => (mjG mjI * Y a b + ∑ i ∈ range mjI, z i a b) / (mjRoot 0 a * mjRoot 1 b)) :
    Dual y S := by
  intro f ψ w hψ
  --> f : Grid;  ψ : ℕ → Grid;  w : ℝ;  hψ : Back f ψ  ⊢ leaf₀ S f w = dot mjN y (ravel (base f ψ w))
  have e : dot₂ (fun a b => S a b * (mjRoot 0 a * mjRoot 1 b)) f = mjG mjI * dot₂ Y f + ∑ i ∈ range mjI, dot₂ (z i) f := by
    rw [Same.dot₂ fun a ha b hb => (eq_div_iff (by simp)).1 (hS a ha b hb)]
    --> ⊢ dot₂ (fun a b => mjG mjI * Y a b + ∑ i ∈ range mjI, z i a b) f = …
    simp only [dot₂, dot, sum_comm (s := range mjI)]; /-> ⊢ ∑ a ∈ range mjM0, ∑ x ∈ range mjM1, (mjG mjI * Y a x + ∑ i ∈ range mjI, z i a x) * f a x = mjG mjI * ∑ a ∈ range mjM0, ∑ a_1 ∈ range mjM1, Y a a_1 * f a a_1 + ∑ x ∈ range mjM0, ∑ y ∈ range mjM1, ∑ x_1 ∈ range mjI, z x_1 x y * f x y -/ sum_ring
  rw [dot_ravel, sum_base h, leaf₀, h₀, e, sum_eq fun i hi => hψ.dot₂_eq hi (hz i hi)]
  simp only [hY, ← dot_dot (M := mjL), ← dot_dot (M := mjE _)]
  simp only [dot₂, dot, add_mul, mul_sum, sum_add_distrib, sum_comm (s := range mjI) (t := range mjM0), sum_comm (s := range mjI) (t := range mjM1)]
  sum_ring

theorem dual_coef (hD : Facts_Coarse_Data) (x) : Dual (mix x) (coef 0 x) := by
  let Y (a b) := mix x (a * (mjM1 + mjI + mjI) + b)
  obtain ⟨z, hz⟩ := exists_syl (gen_add _) (flip_add _) hD (source Y)
  --> z : ℕ → Grid
  --> hz : ∀ i < mjI, Same (syl (coLam i) (gen (mjRoot 0)) (flip (gen (mjRoot 1))) (z i)) (source Y i)
  exact Classical.epsilon_spec ⟨fun a b => if a < mjM0 then _ else √(mjC 0) * Y mjM0 mjM1,
    dual_of h (fun _ _ => rfl) hz (if_neg (lt_irrefl _)) fun a ha b _ => if_pos ha⟩

theorem wiener_hopf (hψ : Back f ψ) : coC0 * dot₂ f f + ∑ i ∈ range mjI, 2 * coC i * dot₂ (ψ i) f ≤
    ∑ a ∈ range mjM0, ∑ b ∈ range mjM1, (mjG mjI * f a b + dot mjI mjG (ψ · a b)) ^ 2 +
    (∑ b ∈ range mjM1, quad mjI mjEdge (fun i => top (ψ i) b) (fun i => top (ψ i) b) +
      ∑ a ∈ range mjM0, quad mjI mjEdge (fun i => eta (ψ i) a) fun i => eta (ψ i) a) := by
  have := sum_le_sum (s := range mjM0) fun a _ => sum_le_sum (s := range mjM1) fun b _ => kyp h (ψ · a b) (f a b)
  --> this : ∑ i ∈ range mjM0, ∑ i_1 ∈ range mjM1, (coC0 * (f i i_1 * f i i_1) + ∑ i_2 ∈ range mjI, 2 * coC i_2 * (ψ i_2 i i_1 * f i i_1)) ≤ ∑ i ∈ range mjM0, ∑ i_1 ∈ range mjM1, ((mjG mjI * f i i_1 + dot mjI mjG fun x => ψ x i i_1) ^ 2 + ((quad mjI mjEdge (fun x => ψ x i i_1) fun j => f i i_1 - coLam j * ψ j i i_1) + quad mjI mjEdge (fun j => f i i_1 - coLam j * ψ j i i_1) fun x => ψ x i i_1))
  simp only [quad, sum_add_distrib, sum_comm (s := range mjM0) (t := range mjI), sum_comm (s := range mjM1) (t := range mjI)] at this ⊢
  --> ⊢ … ≤ … + (∑ x ∈ range mjI, ∑ y ∈ range mjI, ∑ x_1 ∈ range mjM1, mjEdge x y * (top (ψ x) x_1 * top (ψ y) x_1) + ∑ x ∈ range mjI, ∑ y ∈ range mjI, ∑ x_1 ∈ range mjM0, mjEdge x y * (eta (ψ x) x_1 * eta (ψ y) x_1))
  simp only [← mul_sum] at this ⊢
  --> ⊢ … ≤ … + (∑ x ∈ range mjI, ∑ x_1 ∈ range mjI, mjEdge x x_1 * ∑ i ∈ range mjM1, top (ψ x) i * top (ψ x_1) i + ∑ x ∈ range mjI, ∑ x_1 ∈ range mjI, mjEdge x x_1 * ∑ i ∈ range mjM0, eta (ψ x) i * eta (ψ x_1) i)
  refine this.trans_eq congr(_ + $(?_))
  --> ⊢ ∑ x ∈ range mjI, ∑ x_1 ∈ range mjI, mjEdge x x_1 * ∑ i ∈ range mjM0, ∑ i_1 ∈ range mjM1, ψ x i i_1 * (f i i_1 - coLam x_1 * ψ x_1 i i_1) + ∑ x ∈ range mjI, ∑ x_1 ∈ range mjI, mjEdge x x_1 * ∑ i ∈ range mjM0, ∑ i_1 ∈ range mjM1, (f i i_1 - coLam x * ψ x i i_1) * ψ x_1 i i_1 = … + …
  simp only [← sum_add_distrib (s := range mjI), ← mul_add]
  --> ⊢ ∑ x ∈ range mjI, ∑ x_1 ∈ range mjI, mjEdge x x_1 * (… + …) = ∑ x ∈ range mjI, ∑ x_1 ∈ range mjI, mjEdge x x_1 * (… + …)
  refine sum_eq fun i hi => sum_eq fun j hj => congr(_ * $(?_))
  --> i : ℕ;  hi : i < mjI;  j : ℕ;  hj : j < mjI
  --> ⊢ ∑ i_1 ∈ range mjM0, ∑ i_2 ∈ range mjM1, ψ i i_1 i_2 * (f i_1 i_2 - coLam j * ψ j i_1 i_2) + ∑ i_1 ∈ range mjM0, ∑ i_2 ∈ range mjM1, (f i_1 i_2 - coLam i * ψ i i_1 i_2) * ψ j i_1 i_2 = ∑ i_1 ∈ range mjM1, top (ψ i) i_1 * top (ψ j) i_1 + ∑ i_1 ∈ range mjM0, eta (ψ i) i_1 * eta (ψ j) i_1
  have e := dot₂_syl_add (P := flip mjGen) (flip_add _) (gen_add _) (coLam i) (coLam j) (ψ i) (ψ j)
  --> e : dot₂ (syl (coLam i) (flip mjGen) (gen (mjRoot 1)) (ψ i)) (ψ j) + dot₂ (syl (coLam j) (flip mjGen) (gen (mjRoot 1)) (ψ j)) (ψ i) = (coLam i + coLam j) * dot₂ (ψ i) (ψ j) + dot mjM1 (top (ψ i)) (top (ψ j)) + dot mjM0 (eta (ψ i)) (eta (ψ j))
  rw [(hψ i hi).dot₂, (hψ j hj).dot₂] at e
  --> e : dot₂ f (ψ j) + dot₂ f (ψ i) = …
  linear_combination (norm := (unfold dot₂ dot; sum_ring)) e

omit h in
theorem le_root (t w : ℝ) : t * (w * w) ≤ √t * w * (√t * w) := by
  rw [mul_mul_mul_comm, ← sq √t, Real.sq_sqrt', ← sq]; /-> ⊢ t * w ^ 2 ≤ max t 0 * w ^ 2 -/ grw [← le_max_left]

theorem class₀ (hD : Facts_Coarse_Data) (w) (hz : ∀ i < mjI, Same (fwd i (z i)) (edge 1 f 0 (-v i))) :
    max 0 (coC0 * dot₂ f f + ∑ i ∈ range mjI, (2 * coC i * dot₂ (z i) f - coC i * quad mjM0 (mjX i) (v i) (v i))) + mjC 0 * (w * w) ≤
      mass 0 fun x => leaf₀ (coef 0 x) f w := by
  obtain ⟨ψ, hψ⟩ := exists_back hD f
  --> ψ : ℕ → Grid;  hψ : Back f ψ
  simp only [dual_coef h hD _ f ψ w hψ]
  --> ⊢ … ≤ mass 0 fun x => dot mjN (mix x) (ravel (base f ψ w))
  have e (u) : dot mjN (ravel u) (ravel u) = ∑ a ∈ range (mjM0 + mjI), dot (mjM1 + mjI + mjI) (u a) (u a) :=
    dot_ravel.trans <| sum_eq fun a _ => sum_eq fun b hb => by simp only [ravel, flat hb]
  have h1 := wiener_hopf h hψ
  --> h1 : coC0 * dot₂ f f + ∑ i ∈ range mjI, 2 * coC i * dot₂ (ψ i) f ≤ ∑ a ∈ range mjM0, ∑ b ∈ range mjM1, (mjG mjI * f a b + dot mjI mjG fun x => ψ x a b) ^ 2 + ((∑ b ∈ range mjM1, quad mjI mjEdge (fun i => top (ψ i) b) fun i => top (ψ i) b) + ∑ a ∈ range mjM0, quad mjI mjEdge (fun i => eta (ψ i) a) fun i => eta (ψ i) a)
  have h2 : ∀ i ∈ range mjI, 2 * coC i * dot₂ (z i) f - coC i * quad mjM0 (mjX i) (v i) (v i) ≤
      2 * coC i * dot₂ (ψ i) f + ∑ k ∈ range mjM0, dot mjM0 (mjE i k) (eta (ψ i)) ^ 2 := fun i hi => by
    --> i : ℕ;  hi : i ∈ range mjI
    --> ⊢ 2 * coC i * dot₂ (z i) f - … ≤ 2 * coC i * dot₂ (ψ i) f + ∑ k ∈ range mjM0, dot mjM0 (mjE i k) (eta (ψ i)) ^ 2
    have := young h (mem_range.1 hi) (v i) (eta (ψ i))
    --> this : 0 ≤ coC i * quad mjM0 (mjX i) (v i) (v i) + 2 * (coC i * dot mjM0 (v i) (eta (ψ i))) + dot mjM0 (fun k => dot mjM0 (mjE i k) (eta (ψ i))) fun k => dot mjM0 (mjE i k) (eta (ψ i))
    rw [hψ.dot₂_eq (mem_range.1 hi) (hz i (mem_range.1 hi)), dot₂_comm]
    --> ⊢ 2 * coC i * (1 * dot₂ (ψ i) f + dot mjM1 0 (top (ψ i)) + dot mjM0 (-v i) (eta (ψ i))) - … ≤ …
    simp [dot, sq] at this ⊢; /-> this : 0 ≤ … + 2 * (coC i * ∑ a ∈ range mjM0, v i a * eta (ψ i) a) + ∑ a ∈ range mjM0, (∑ a_1 ∈ range mjM0, mjE i a a_1 * eta (ψ i) a_1) * ∑ a_1 ∈ range mjM0, mjE i a a_1 * eta (ψ i) a_1  ⊢ 2 * coC i * (dot₂ (ψ i) f + -∑ x ∈ range mjM0, v i x * eta (ψ i) x) ≤ 2 * coC i * dot₂ (ψ i) f + ∑ k ∈ range mjM0, (∑ a ∈ range mjM0, mjE i k a * eta (ψ i) a) * ∑ a ∈ range mjM0, mjE i k a * eta (ψ i) a + … -/ linarith only [this]
  grw [← le_mass h, e, sum_base h, le_root, sum_le_sum h2]
  unfold mjEdge at h1
  --> h1 : … ≤ … + ((∑ b ∈ range mjM1, quad mjI (fun i j => ∑ k ∈ range mjI, mjL k i * mjL k j) (fun i => top (ψ i) b) fun i => top (ψ i) b) + ∑ a ∈ range mjM0, quad mjI (fun i j => ∑ k ∈ range mjI, mjL k i * mjL k j) (fun i => eta (ψ i) a) fun i => eta (ψ i) a)
  --> ⊢ (long)
  simp only [quad_sum] at h1
  --> h1 : … ≤ … + ((∑ x ∈ range mjM1, dot mjI (fun x_1 => dot mjI (mjL x_1) fun i => top (ψ i) x) fun x_1 => dot mjI (mjL x_1) fun i => top (ψ i) x) + ∑ x ∈ range mjM0, dot mjI (fun x_1 => dot mjI (mjL x_1) fun i => eta (ψ i) x) fun x_1 => dot mjI (mjL x_1) fun i => eta (ψ i) x)
  --> ⊢ (long)
  simp [dot₂, dot, sum_range, base, app, ← sq, Nat.add_assoc, sum_add_distrib] at h1 ⊢
  --> h1 : coC0 * ∑ i, ∑ i_1, f ↑i ↑i_1 ^ 2 + ∑ i, 2 * coC ↑i * ∑ i_1, ∑ i_2, ψ ↑i ↑i_1 ↑i_2 * f ↑i_1 ↑i_2 ≤ ∑ i, ∑ i_1, (mjG mjI * f ↑i ↑i_1 + ∑ i_2, mjG ↑i_2 * ψ ↑i_2 ↑i ↑i_1) ^ 2 + (∑ i, ∑ i_1, (∑ i_2, mjL ↑i_1 ↑i_2 * top (ψ ↑i_2) ↑i) ^ 2 + ∑ i, ∑ i_1, (∑ i_2, mjL ↑i_1 ↑i_2 * eta (ψ ↑i_2) ↑i) ^ 2)
  --> ⊢ (long)
  exact ⟨by positivity, by linarith only [h1]⟩

theorem class₁ (x : Grid) (ρ w) : max 0 (coC0 * dot mjM0 ρ ρ + ∑ i ∈ range mjI, 2 * coC i * (dot mjM0 (x i) ρ -
    quad mjM0 (mjX i) (x i) fun a => coLam i * x i a - dot mjM0 (mjGen a) (x i) - ρ a)) + mjC 1 * (w * w) ≤ mass 1 fun x => leaf₁ (coef 1 x) ρ w := by
  rw [mass_eq (n := 1) (u := fun k => dot mjM0 (mjRest k) ρ) (v := fun _ => √(mjC 1) * w) rfl]
  --> ⊢ … ≤ (dot (mjCoded 1) (fun k => dot mjM0 (mjRest k) ρ) fun k => dot mjM0 (mjRest k) ρ) + dot 1 (fun x => √(mjC 1) * w) fun x => √(mjC 1) * w
  · exact add_le_add (max_le dot_nonneg (arrow h x ρ)) (by simp [dot, le_root])
  --> ⊢ ∀ x < mjCoded 1, leaf₁ (coef 1 x) ρ w = om 1 x * dot mjM0 (mjRest x) ρ
  all_goals intro x hx; simp [leaf₁, coef, app, hx, dot, sum_range, mul_sum, ← mul_assoc]

end
end Phi.Mj
end

section -- Mpo.Ten
/-! Algebra of matrices of words, and transfer matrices. -/

namespace Phi.Mpo
open Matrix Fock
open scoped Kronecker RealInnerProductSpace
noncomputable section

variable {l m r l' m' r' D : Type} {k k' n : ℕ} {p q : Word} (a : ℝ)

@[simp] theorem tens_apply (p : Word) (A : Matrix l r ℝ) (i j) : tens p A i j = A i j • p := rfl

theorem tens_mul_tens [Fintype m] (p q : Word) (A : Matrix l m ℝ) (B : Matrix m r ℝ) :
    tens p A * tens q B = tens (p * q) (A * B) := by
  ext1 i j; /-> i : l;  j : r  ⊢ ((tens p) A * (tens q) B) i j = (tens (p * q)) (A * B) i j -/ simp only [mul_apply, tens_apply, Finset.sum_smul, smul_mul_smul_comm]

@[simp] theorem tens_one_one [DecidableEq l] : tens 1 (1 : Matrix l l ℝ) = 1 := by ext1; /-> i✝ j✝ : l  ⊢ (tens 1) 1 i✝ j✝ = 1 i✝ j✝ -/ simp [one_apply]

theorem trace_tens [Fintype l] (p : Word) (A : Matrix l l ℝ) : trace (tens p A) = trace A • p := by
  simp [trace, Finset.sum_smul]

theorem trace_mul_const [Fintype l] [Fintype r] (P : Matrix l r Word) (A : Matrix r l ℝ) :
    trace (P * tens 1 A) = trace (tens 1 A * P) := by
  simpa [trace, mul_apply] using Finset.sum_comm

theorem dten_eq (T : Ten l r) : dten a T = tens (ket 0) (a • T.1) + tens (ket 1) (√a • T.2) := by simp [dten]

theorem uten_eq [DecidableEq D] (A : Ten D D) : uten a A = tens (ket 0) (1 + a • A.1) + tens (ket 1) (√a • A.2) := by
  rw [uten, dten_eq, map_add, add_assoc]

theorem const_mul_dten [Fintype m] (X : Matrix l m ℝ) (T : Ten m r) : tens 1 X * dten a T = dten a (X * T.1, X * T.2) := by
  simp [dten_eq, Matrix.mul_add, tens_mul_tens]

theorem dten_mul_const [Fintype m] (X : Matrix m r ℝ) (T : Ten l m) : dten a T * tens 1 X = dten a (T.1 * X, T.2 * X) := by
  simp [dten_eq, Matrix.add_mul, tens_mul_tens]

/-- Gauge transformations. -/
theorem uten_mul_sub [Fintype l] [DecidableEq l] [Fintype r] [DecidableEq r] (B : Ten l l) (A : Ten r r) (X : Matrix l r ℝ) :
    uten a B * tens 1 X - tens 1 X * uten a A = dten a (B.1 * X - X * A.1, B.2 * X - X * A.2) := by
  simp only [uten, Matrix.add_mul, Matrix.mul_add, const_mul_dten, dten_mul_const, tens_mul_tens, ← Prod.mk_sub_mk, map_sub]
  --> ⊢ (tens (ket 0 * 1)) (1 * X) + (dten a) (B.1 * X, B.2 * X) - ((tens (1 * ket 0)) (X * 1) + (dten a) (X * A.1, X * A.2)) = (dten a) (B.1 * X, B.2 * X) - (dten a) (X * A.1, X * A.2)
  simp

theorem map_tilt_dten (c : ℝ) (T : Ten l r) : (dten a T).map (tilt c) = dten a (T.1, c • T.2) := by
  ext1; /-> i✝ : l;  j✝ : r  ⊢ ((dten a) T).map (⇑(tilt c)) i✝ j✝ = (dten a) (T.1, c • T.2) i✝ j✝ -/ simp [dten_eq, smul_comm c]

theorem map_tilt_uten [DecidableEq D] (c : ℝ) (A : Ten D D) : (uten a A).map (tilt c) = uten a (A.1, c • A.2) := by
  ext1; /-> i✝ j✝ : D  ⊢ (uten a A).map (⇑(tilt c)) i✝ j✝ = uten a (A.1, c • A.2) i✝ j✝ -/ simp [uten_eq, smul_comm c]

theorem tilt_trace_pow [Fintype D] [DecidableEq D] (c : ℝ) (P : Matrix D D Word) (k : ℕ) :
    tilt c (trace (P ^ k)) = trace (P.map (tilt c) ^ k) :=
  (AddMonoidHom.map_trace _ _).trans (congrArg trace (map_pow (tilt c).mapMatrix P k))

namespace MLen
variable {P P' : Matrix l r Word}

theorem tens (h : Len k p) (A : Matrix l r ℝ) : MLen k (tens p A) := fun _ _ => h.smul _

theorem const (A : Matrix l r ℝ) : MLen 0 (Mpo.tens 1 A) := tens .one A

theorem zero : MLen k (0 : Matrix l r Word) := fun _ _ => .zero

theorem one [DecidableEq l] : MLen 0 (1 : Matrix l l Word) := tens_one_one (l := l) ▸ const 1

theorem add (h : MLen k P) (h' : MLen k P') : MLen k (P + P') := fun i j => (h i j).add (h' i j)

theorem sub (h : MLen k P) (h' : MLen k P') : MLen k (P - P') := fun i j => (h i j).sub (h' i j)

theorem neg (h : MLen k P) : MLen k (-P) := fun i j => (h i j).neg

theorem smul (c : ℝ) (h : MLen k P) : MLen k (c • P) := fun i j => (h i j).smul c

theorem sum {α : Type*} {s : Finset α} {f : α → Matrix l r Word} (h : ∀ a ∈ s, MLen k (f a)) : MLen k (∑ a ∈ s, f a) :=
  Finset.sum_induction _ _ (fun _ _ => add) zero h

theorem cast (h : MLen k P) (e : k = k' := by omega) : MLen k' P := e ▸ h

theorem mul [Fintype r] {Q : Matrix r m Word} (h : MLen k P) (h' : MLen k' Q) : MLen (k + k') (P * Q) :=
  fun i j => Len.sum fun x _ => (h i x).mul (h' x j)

theorem pow [Fintype D] [DecidableEq D] {P : Matrix D D Word} (h : MLen 1 P) (k : ℕ) : MLen k (P ^ k) := by
  induction k with
  --> ⊢ MLen 0 (P ^ 0)
  | zero => exact one
  --> ih : MLen k (P ^ k)  ⊢ MLen (k + 1) (P ^ (k + 1))
  | succ k ih => rw [pow_succ]; /-> ⊢ MLen (k + 1) (P ^ k * P) -/ exact ih.mul h

theorem trace [Fintype D] {P : Matrix D D Word} (h : MLen k P) : Len k P.trace := Len.sum fun i _ => h i i

theorem dten {a : ℝ} {T : Ten l r} : MLen 1 (dten a T) := dten_eq a T ▸ (tens (.ket 0) _).add (tens (.ket 1) _)

theorem uten [DecidableEq D] {a : ℝ} {A : Ten D D} : MLen 1 (uten a A) := (tens (.ket 0) _).add dten

end MLen

/-! ### Transfer matrices -/

section
variable (P Q : Matrix l r Word) (P' Q' : Matrix l' r' Word)

@[simp] theorem tm_apply (i j) : tm P P' i j = ⟪P i.1 j.1, P' i.2 j.2⟫ := rfl

theorem tm_add_left : tm (P + Q) P' = tm P P' + tm Q P' := by ext; /-> i✝ : l × l';  j✝ : r × r'  ⊢ tm (P + Q) P' i✝ j✝ = (tm P P' + tm Q P') i✝ j✝ -/ simp [inner_add_left]

theorem tm_add_right : tm P (P' + Q') = tm P P' + tm P Q' := by ext; /-> i✝ : l × l';  j✝ : r × r'  ⊢ tm P (P' + Q') i✝ j✝ = (tm P P' + tm P Q') i✝ j✝ -/ simp [inner_add_right]

theorem tm_sub_left : tm (P - Q) P' = tm P P' - tm Q P' := by ext; /-> i✝ : l × l';  j✝ : r × r'  ⊢ tm (P - Q) P' i✝ j✝ = (tm P P' - tm Q P') i✝ j✝ -/ simp [inner_sub_left]

theorem tm_sub_right : tm P (P' - Q') = tm P P' - tm P Q' := by ext; /-> i✝ : l × l';  j✝ : r × r'  ⊢ tm P (P' - Q') i✝ j✝ = (tm P P' - tm P Q') i✝ j✝ -/ simp [inner_sub_right]

theorem tm_smul_left (c : ℝ) : tm (c • P) P' = c • tm P P' := by ext; /-> i✝ : l × l';  j✝ : r × r'  ⊢ tm (c • P) P' i✝ j✝ = (c • tm P P') i✝ j✝ -/ simp [inner_smul_left]

theorem tm_smul_right (c : ℝ) : tm P (c • P') = c • tm P P' := by ext; /-> i✝ : l × l';  j✝ : r × r'  ⊢ tm P (c • P') i✝ j✝ = (c • tm P P') i✝ j✝ -/ simp [inner_smul_right]

theorem tm_tens (p q : Word) (A : Matrix l r ℝ) (B : Matrix l' r' ℝ) : tm (tens p A) (tens q B) = ⟪p, q⟫ • A ⊗ₖ B := by
  ext; simp [inner_smul_left, inner_smul_right]; /-> i✝ : l × l';  j✝ : r × r'  ⊢ B i✝.2 j✝.2 * (A i✝.1 j✝.1 * ⟪p, q⟫) = ⟪p, q⟫ * (A i✝.1 j✝.1 * B i✝.2 j✝.2) -/ ring

variable {P P'} in
theorem tm_mul_mul [Fintype r] [Fintype r'] (h : MLen k P) (h' : MLen k P') (Q : Matrix r m Word) (Q' : Matrix r' m' Word) :
    tm (P * Q) (P' * Q') = tm P P' * tm Q Q' := by
  ext
  --> i✝ : l × l';  j✝ : m × m'  ⊢ tm (P * Q) (P' * Q') i✝ j✝ = (tm P P' * tm Q Q') i✝ j✝
  simp only [tm_apply, mul_apply, sum_inner, Fintype.sum_prod_type]
  --> ⊢ ∑ i, ⟪P i✝.1 i * Q i j✝.1, ∑ j, P' i✝.2 j * Q' j j✝.2⟫ = ∑ x, ∑ x_1, ⟪P i✝.1 x, P' i✝.2 x_1⟫ * ⟪Q x j✝.1, Q' x_1 j✝.2⟫
  simp only [inner_sum, inner_mul_mul (h _ _) (h' _ _)]

end

@[simp] theorem tm_one_one [DecidableEq l] [DecidableEq r] : tm (1 : Matrix l l Word) (1 : Matrix r r Word) = 1 := by
  rw [← tens_one_one, ← tens_one_one, tm_tens]; /-> ⊢ ⟪1, 1⟫ • kroneckerMap (fun x1 x2 => x1 * x2) 1 1 = 1 -/ simp

theorem tm_pow_pow [Fintype l] [DecidableEq l] [Fintype r] [DecidableEq r] {P : Matrix l l Word} {P' : Matrix r r Word}
    (h : MLen 1 P) (h' : MLen 1 P') (k : ℕ) : tm (P ^ k) (P' ^ k) = tm P P' ^ k := by
  induction k <;> simp [pow_succ', tm_mul_mul h h', *]

theorem inner_trace [Fintype l] [Fintype r] (P : Matrix l l Word) (P' : Matrix r r Word) :
    ⟪trace P, trace P'⟫ = trace (tm P P') := by
  simp only [trace, diag, tm_apply, sum_inner, Fintype.sum_prod_type]
  --> ⊢ ∑ i, ⟪P i i, ∑ i, P' i i⟫ = ∑ x, ∑ x_1, ⟪P x x, P' x_1 x_1⟫
  simp only [inner_sum]

/-- With `dten_eq` and `uten_eq`, this gives all one-site transfer matrices. -/
theorem tm_site {a : ℝ} (ha : 0 ≤ a) (A B : Matrix l r ℝ) (A' B' : Matrix l' r' ℝ) :
    tm (tens (ket 0) A + tens (ket 1) (√a • B)) (tens (ket 0) A' + tens (ket 1) (√a • B')) = A ⊗ₖ A' + a • B ⊗ₖ B' := by
  simp only [tm_add_left, tm_add_right, tm_tens, inner_ket]
  --> ⊢ (if True then ↑(Nat.factorial 0) else 0) • … + (if 1 = 0 then ↑(Nat.factorial 1) else 0) • kroneckerMap (fun x1 x2 => x1 * x2) (√a • B) A' + ((if 0 = 1 then ↑(Nat.factorial 0) else 0) • kroneckerMap (fun x1 x2 => x1 * x2) A (√a • B') + (if True then ↑(Nat.factorial 1) else 0) • kroneckerMap (fun x1 x2 => x1 * x2) (√a • B) (√a • B')) = kroneckerMap (fun x1 x2 => x1 * x2) A A' + …
  simp [smul_kronecker, kronecker_smul, smul_smul, ha]

/-! ### Rotations -/

variable [Fintype l] [Fintype r] [Fintype D] [DecidableEq D] {P : Matrix l r Word} {Q : Matrix r l Word}

theorem emb_trace_rotate (x : ZMod n) (hP : MLen k P) (hQ : MLen k' Q) (h : k + k' = n) :
    emb (x + k : ZMod n) (trace (Q * P)) = emb x (trace (P * Q)) := by
  simp only [trace, diag, mul_apply, map_sum, emb_rotate x (hP _ _) (hQ _ _) h]
  --> ⊢ ∑ x_1, ∑ x_2, (emb x) (P x_2 x_1 * Q x_1 x_2) = ∑ x_1, ∑ x_2, (emb x) (P x_1 x_2 * Q x_2 x_1)
  exact Finset.sum_comm

theorem cyc_trace_comm [NeZero n] (hP : MLen k P) (hQ : MLen k' Q) (h : k + k' = n) :
    cyc n (trace (P * Q)) = cyc n (trace (Q * P)) := by
  simp only [cyc_apply (trace (P * Q)), ← emb_trace_rotate _ hP hQ h, sum_emb_add]

theorem emb_trace_pow [NeZero n] (x : ZMod n) {P : Matrix D D Word} (h : MLen 1 P) :
    emb x (trace (P ^ n)) = emb 0 (trace (P ^ n)) := by
  simpa [← pow_add, x.val_le] using emb_trace_rotate (0 : ZMod n) (h.pow x.val) (h.pow (n - x.val))

theorem rename_mps [NeZero n] (L : ℝ) (A : Ten D D) (t : ZMod n) : MvPolynomial.rename (· + t) (mps L n A) = mps L n A := by
  rw [mps, rename_emb, emb_trace_pow _ .uten]

theorem fip_mps_emb [NeZero n] (L : ℝ) (A : Ten D D) (x : ZMod n) (h : Len n p) :
    fip (mps L n A) (emb x p) = ⟪trace (uten (L / n) A ^ n), p⟫ := by
  rw [mps, ← emb_trace_pow x .uten, fip_emb x (MLen.uten.pow n).trace h le_rfl]

theorem fip_mps_cyc [NeZero n] (L : ℝ) (A : Ten D D) (h : Len n p) :
    fip (mps L n A) (cyc n p) = n * ⟪trace (uten (L / n) A ^ n), p⟫ := by
  rw [fip_cyc (rename_mps L A), fip_mps_emb L A 0 h]

open scoped FockNorm in
theorem norm_emb (x : ZMod n) (h : Len k p) (hk : k ≤ n) : ‖emb x p‖ = ‖p‖ := by
  rw [norm_eq_sqrt_fip, fip_emb x h h hk, norm_eq_sqrt_real_inner]

end
end Phi.Mpo
end

section -- Mpo.Op
/-! The operator of a cMPO on the lattice, and its exact action on a matrix product state. Here `b = √a`. -/

namespace Phi.Mpo
open MvPolynomial Finset Fock
open Matrix (trace of of_apply)
noncomputable section

variable {κ κ' D : Type} [Fintype κ] [Fintype κ'] {n k : ℕ} (x : ZMod n) (c m : ℝ) (H : CMpo κ) (b : ℝ)

/-- `c a†ₓ + m aₓ` -/
def xi : Module.End ℝ (Fock (ZMod n)) := c • LinearMap.mulLeft ℝ (X x) + m • (pderiv x).toLinearMap

theorem xi_apply (f : Fock (ZMod n)) : xi x c m f = c • (X x * f) + m • pderiv x f := rfl

@[simp] theorem xi_zero : xi x 0 0 = 0 := by simp [xi]

variable {x} in
theorem xi_mul {g : Fock (ZMod n)} (h : pderiv x g = 0) (f : Fock (ZMod n)) : xi x c m (g * f) = g * xi x c m f := by
  simp [xi_apply, h, mul_add, mul_left_comm]

def CMpo.tail : ℕ → ZMod n → κ → Module.End ℝ (Fock (ZMod n))
  | 0, x, α => b • xi x (H.rp α) (H.rm α)
  | d + 1, x, α => (1 - b ^ 2 * H.s α) • tail d (x + 1) α + ∑ β, b • (xi x (H.Wp α β) (H.Wm α β) * tail d (x + 1) β)

def CMpo.op (n K : ℕ) [NeZero n] : Module.End ℝ (Fock (ZMod n)) :=
  H.w0 • funN (↑) + ∑ x, ∑ α, b • (xi x (H.lp α) (H.lm α) * ∑ d ∈ range K, H.tail b d (x + 1) α)

theorem op_sum (H' : CMpo κ') (K : ℕ) [NeZero n] : (H.sum H').op b n K = H.op b n K + H'.op b n K := by
  have (d) (x : ZMod n) (α) : (H.sum H').tail b d x α = α.elim (H.tail b d x) (H'.tail b d x) := by
    induction d generalizing x α with
    --> ⊢ (H.sum H').tail b 0 x α = Sum.elim (H.tail b 0 x) (H'.tail b 0 x) α
    | zero => cases α <;> rfl
    --> ih : ∀ (x : ZMod n) (α : κ ⊕ κ'), (H.sum H').tail b d x α = Sum.elim (H.tail b d x) (H'.tail b d x) α
    --> ⊢ (H.sum H').tail b (d + 1) x α = Sum.elim (H.tail b (d + 1) x) (H'.tail b (d + 1) x) α
    | succ d ih => simp only [CMpo.tail, ih]; cases α <;> simp [CMpo.sum, CMpo.tail]
  simp only [CMpo.op, this, Fintype.sum_sum_type, sum_add_distrib]
  rw [add_add_add_comm, ← add_smul]; rfl

theorem sum_tail (K : ℕ) (α : κ) : ∑ d ∈ range K, H.tail b d x α = ∑ d ∈ range K, (1 - b ^ 2 * H.s α) ^ d •
    (b • xi (x + d : ZMod n) (H.rp α) (H.rm α) + ∑ β, b • (xi (x + d : ZMod n) (H.Wp α β) (H.Wm α β) *
      ∑ e ∈ range (K - (d + 1)), H.tail b e (x + d + 1 : ZMod n) β)) := by
  induction K generalizing x with
  --> ⊢ ∑ d ∈ range 0, H.tail b d x α = ∑ d ∈ range 0, (1 - b ^ 2 * H.s α) ^ d • (b • xi (x + ↑d) (H.rp α) (H.rm α) + ∑ β, b • (xi (x + ↑d) (H.Wp α β) (H.Wm α β) * ∑ e ∈ range (0 - (d + 1)), H.tail b e (x + ↑d + 1) β))
  | zero => rfl
  | succ K ih =>
    --> ih : ∀ (x : ZMod n), ∑ d ∈ range K, H.tail b d x α = ∑ d ∈ range K, (1 - b ^ 2 * H.s α) ^ d • (b • xi (x + ↑d) (H.rp α) (H.rm α) + ∑ β, b • (xi (x + ↑d) (H.Wp α β) (H.Wm α β) * ∑ e ∈ range (K - (d + 1)), H.tail b e (x + ↑d + 1) β))
    --> ⊢ ∑ d ∈ range (K + 1), H.tail b d x α = ∑ d ∈ range (K + 1), (1 - b ^ 2 * H.s α) ^ d • (b • xi (x + ↑d) (H.rp α) (H.rm α) + ∑ β, b • (xi (x + ↑d) (H.Wp α β) (H.Wm α β) * ∑ e ∈ range (K + 1 - (d + 1)), H.tail b e (x + ↑d + 1) β))
    simp only [sum_range_succ' _ K, CMpo.tail]
    rw [sum_add_distrib, ← smul_sum, ih, smul_sum, add_assoc, sum_comm]
    congr 1
    · simp only [smul_smul (_ - _), ← pow_succ', Nat.cast_succ, ← add_assoc, add_right_comm x 1, Nat.add_sub_add_right]
    --> ⊢ ∑ y, ∑ x_1 ∈ range K, b • (xi x (H.Wp α y) (H.Wm α y) * H.tail b x_1 (x + 1) y) + b • xi x (H.rp α) (H.rm α) = (1 - b ^ 2 * H.s α) ^ 0 • (b • xi (x + ↑0) (H.rp α) (H.rm α) + ∑ β, b • (xi (x + ↑0) (H.Wp α β) (H.Wm α β) * ∑ e ∈ range (K + 1 - (0 + 1)), H.tail b e (x + ↑0 + 1) β))
    · simp [add_comm (b • _), mul_sum, smul_sum]

variable {x} in
theorem tail_mul {d : ℕ} {g : Fock (ZMod n)} (h : ∀ i ≤ d, pderiv (x + i) g = 0) (α : κ) (f : Fock (ZMod n)) :
    H.tail b d x α (g * f) = g * H.tail b d x α f := by
  induction d generalizing x α with
  --> h : ∀ i ≤ 0, (pderiv (x + ↑i)) g = 0  ⊢ (H.tail b 0 x α) (g * f) = g * (H.tail b 0 x α) f
  | zero => simp [CMpo.tail, xi_mul _ _ (show pderiv x g = 0 by simpa using h)]
  | succ d ih =>
    --> ih : ∀ {x : ZMod n}, (∀ i ≤ d, (pderiv (x + ↑i)) g = 0) → ∀ (α : κ), (H.tail b d x α) (g * f) = g * (H.tail b d x α) f
    --> h : ∀ i ≤ d + 1, (pderiv (x + ↑i)) g = 0
    --> ⊢ (H.tail b (d + 1) x α) (g * f) = g * (H.tail b (d + 1) x α) f
    have := @ih (x + 1) fun i hi => by simpa [hi, ← add_assoc, add_right_comm x] using h (i + 1)
    --> this : ∀ (α : κ), (H.tail b d (x + 1) α) (g * f) = g * (H.tail b d (x + 1) α) f
    simp [CMpo.tail, xi_mul _ _ (show pderiv x g = 0 by simpa using h 0), this, mul_add, mul_sum]

/-- `c a† + m a` on one site. -/
def wxi : Word →ₗ[ℝ] Word := wlift fun w => c • ket (w.headI + 1) + (m * w.headI) • ket (w.headI - 1)

@[simp] theorem wxi_ket (j : ℕ) : wxi c m (ket j) = c • ket (j + 1) + (m * j) • ket (j - 1) := wlift_word ..

theorem len_wxi (p : Word) : Len 1 (wxi c m p) := by
  induction p using word_ind with
  --> w : List ℕ  ⊢ Len 1 ((wxi c m) (word w))
  | word w => rw [wxi, wlift_word]; /-> ⊢ Len 1 (c • ket (w.headI + 1) + (m * ↑w.headI) • ket (w.headI - 1)) -/ exact .add (.smul _ (.ket _)) (.smul _ (.ket _))
  --> h : Len 1 ((wxi c✝ m) p✝)  ⊢ Len 1 ((wxi c✝ m) (c • p✝))
  | smul c _ h => rw [map_smul]; /-> ⊢ Len 1 (c • (wxi c✝ m) p✝) -/ exact h.smul c
  --> h : Len 1 ((wxi c m) p✝);  h' : Len 1 ((wxi c m) q✝)  ⊢ Len 1 ((wxi c m) (p✝ + q✝))
  | add _ _ h h' => rw [map_add]; /-> ⊢ Len 1 ((wxi c m) p✝ + (wxi c m) q✝) -/ exact h.add h'

theorem xi_emb {p q : Word} (hp : Len 1 p) (hq : Len k q) (hk : k < n) :
    xi x c m (emb x p * emb (x + 1) q) = emb x (wxi c m p) * emb (x + 1) q := by
  rw [mul_comm, xi_mul _ _ (pderiv_emb_succ x hq hk), mul_comm]
  --> ⊢ (xi x c m) ((emb x) p) * (emb (x + 1)) q = (emb x) ((wxi c m) p) * (emb (x + 1)) q
  congr 1
  --> ⊢ (xi x c m) ((emb x) p) = (emb x) ((wxi c m) p)
  induction hp with
  | word w h =>
    --> w : List ℕ;  h : w.length = 1  ⊢ (xi x c m) ((emb x) (word w)) = (emb x) ((wxi c m) (word w))
    obtain ⟨j, rfl⟩ := List.length_eq_one_iff.1 h
    --> j : ℕ;  h : [j].length = 1  ⊢ (xi x c m) ((emb x) (word [j])) = (emb x) ((wxi c m) (word [j]))
    rw [← ket]
    --> ⊢ (xi x c m) ((emb x) (ket j)) = (emb x) ((wxi c m) (ket j))
    simp [xi_apply, pow_succ', ← smul_smul, Nat.cast_smul_eq_nsmul, -nsmul_eq_mul]
  | _ => simp only [map_add, map_smul, *]

variable [DecidableEq κ] [Fintype D] [DecidableEq D] (P : Matrix D D Word)

def actS : Matrix D (κ × D) Word := of fun i j => b • wxi (H.lp j.1) (H.lm j.1) (P i j.2)

def actM : Matrix (κ × D) (κ × D) Word := of fun i j =>
  (1 : Matrix κ κ ℝ) i.1 j.1 • (1 - b ^ 2 * H.s i.1) • P i.2 j.2 + b • wxi (H.Wp i.1 j.1) (H.Wm i.1 j.1) (P i.2 j.2)

def actE : Matrix (κ × D) D Word := of fun i j => b • wxi (H.rp i.1) (H.rm i.1) (P i.2 j)

def actD : Matrix D D Word := of fun i j => H.w0 • wxi 1 0 (wxi 0 1 (P i j))

variable {H b P}

theorem MLen.actS : MLen 1 (actS H b P) := fun _ _ => (len_wxi ..).smul _

theorem MLen.actE : MLen 1 (actE H b P) := fun _ _ => (len_wxi ..).smul _

theorem MLen.actD : MLen 1 (actD H P) := fun _ _ => (len_wxi ..).smul _

theorem MLen.actM (h : MLen 1 P) : MLen 1 (actM H b P) := fun _ _ => (((h ..).smul _).smul _).add ((len_wxi ..).smul _)

theorem emb_mul_apply {l m r : Type} [Fintype m] {P : Matrix l m Word} (h : MLen 1 P) (Q : Matrix m r Word) (i j) :
    emb x ((P * Q) i j) = ∑ k, emb x (P i k) * emb (x + 1) (Q k j) := by
  simp only [Matrix.mul_apply, map_sum, emb_mul x (h _ _), Nat.cast_one]

theorem tail_emb (hP : MLen 1 P) {Q : Matrix D D Word} (hQ : MLen k Q) {d : ℕ} (h : d + k < n) (α : κ) (i j : D) :
    H.tail b d x α (emb x ((P ^ d * (P * Q)) i j)) = emb x ((actM H b P ^ d * (actE H b P * Q)) (α, i) j) := by
  induction d generalizing x α i with
  | zero =>
    --> h : 0 + k < n
    --> ⊢ (H.tail b 0 x α) ((emb x) ((P ^ 0 * (P * Q)) i j)) = (emb x) ((actM H b P ^ 0 * (actE H b P * Q)) (α, i) j)
    simp only [pow_zero, Matrix.one_mul, emb_mul_apply x hP, emb_mul_apply x .actE]
    --> ⊢ (H.tail b 0 x α) (∑ k, (emb x) (P i k) * (emb (x + 1)) (Q k j)) = ∑ k, (emb x) (actE H b P (α, i) k) * (emb (x + 1)) (Q k j)
    simp [CMpo.tail, xi_emb _ _ _ (hP _ _) (hQ _ _) (by omega : k < n), actE]
  | succ d ih =>
    --> ih : ∀ (x : ZMod n), d + k < n → ∀ (α : κ) (i : D), (H.tail b d x α) ((emb x) ((P ^ d * (P * Q)) i j)) = (emb x) ((actM H b P ^ d * (actE H b P * Q)) (α, i) j)
    --> h : d + 1 + k < n
    --> ⊢ (H.tail b (d + 1) x α) ((emb x) ((P ^ (d + 1) * (P * Q)) i j)) = (emb x) ((actM H b P ^ (d + 1) * (actE H b P * Q)) (α, i) j)
    simp only [pow_succ', Matrix.mul_assoc, emb_mul_apply x hP, emb_mul_apply x hP.actM, map_sum, Fintype.sum_prod_type_right]
    --> ⊢ ∑ x_1, (H.tail b (d + 1) x α) ((emb x) (P i x_1) * (emb (x + 1)) ((P ^ d * (P * Q)) x_1 j)) = ∑ y, ∑ x_1, (emb x) (actM H b P (α, i) (x_1, y)) * (emb (x + 1)) ((actM H b P ^ d * (actE H b P * Q)) (x_1, y) j)
    refine sum_congr rfl fun l _ => ?_
    --> l : D;  x✝ : l ∈ univ
    --> ⊢ (H.tail b (d + 1) x α) ((emb x) (P i l) * (emb (x + 1)) ((P ^ d * (P * Q)) l j)) = ∑ x_1, (emb x) (actM H b P (α, i) (x_1, l)) * (emb (x + 1)) ((actM H b P ^ d * (actE H b P * Q)) (x_1, l) j)
    have h1 := tail_mul (x := x + 1) (d := d) H b fun e he => pderiv_eq_zero_of_supported
      (emb_mem_supported (s := {x}) x (hP i l) (by simp)) (add_one_add_ne x (by omega))
    --> h1 : ∀ (α : κ) (f : Fock (ZMod n)), (H.tail b d (x + 1) α) ((emb x) (P i l) * f) = (emb x) (P i l) * (H.tail b d (x + 1) α) f
    have h2 (c m β) := xi_emb x c m (hP i l) (((hP.actM (H := H) (b := b)).pow d).mul
      ((MLen.actE (H := H) (b := b) (P := P)).mul hQ) β j) (by omega)
    --> h2 : ∀ (c m : ℝ) (β : κ × D), (xi x c m) ((emb x) (P i l) * (emb (x + 1)) ((actM H b P ^ d * (actE H b P * Q)) β j)) = (emb x) ((wxi c m) (P i l)) * (emb (x + 1)) ((actM H b P ^ d * (actE H b P * Q)) β j)
    simp only [CMpo.tail, LinearMap.add_apply, LinearMap.smul_apply, LinearMap.sum_apply, Module.End.mul_apply, h1,
      ih _ (by omega), h2]
    --> ⊢ (1 - b ^ 2 * H.s α) • ((emb x) (P i l) * (emb (x + 1)) ((actM H b P ^ d * (actE H b P * Q)) (α, l) j)) + ∑ x_1, b • ((emb x) ((wxi (H.Wp α x_1) (H.Wm α x_1)) (P i l)) * …) = ∑ x_1, (emb x) (actM H b P (α, i) (x_1, l)) * (emb (x + 1)) ((actM H b P ^ d * (actE H b P * Q)) (x_1, l) j)
    generalize actM H b P ^ d * _ = T
    --> T : Matrix (κ × D) (κ × D) Word
    simp [actM, add_mul, sum_add_distrib, -ite_smul]
    simp [Matrix.one_apply]

theorem op_emb [NeZero n] (hP : MLen 1 P) {K : ℕ} (hK : K < n) :
    H.op b n K (emb 0 (trace (P ^ n))) = cyc n (trace (actD H P * P ^ (n - 1))) +
      ∑ d ∈ range K, cyc n (trace (actS H b P * actM H b P ^ d * actE H b P * P ^ (n - 2 - d))) := by
  simp only [CMpo.op, LinearMap.add_apply, LinearMap.smul_apply, LinearMap.sum_apply, Module.End.mul_apply,
    ← sum_X_mul_pderiv, cyc_apply, smul_sum]
  --> ⊢ ∑ x, H.w0 • (X x * (pderiv x) ((emb 0) (P ^ n).trace)) + ∑ x, ∑ x_1, b • (xi x (H.lp x_1) (H.lm x_1)) (∑ d ∈ range K, (H.tail b d (x + 1) x_1) ((emb 0) (P ^ n).trace)) = ∑ x, (emb x) (actD H P * P ^ (n - 1)).trace + ∑ x ∈ range K, ∑ x_1, (emb x_1) (actS H b P * actM H b P ^ x * actE H b P * P ^ (n - 2 - x)).trace
  rw [sum_comm (s := range K)]
  --> ⊢ … = … + ∑ y, ∑ x ∈ range K, (emb y) …
  congr 1 <;> refine sum_congr rfl fun x _ => ?_ <;> rw [← emb_trace_pow x hP, ← mul_pow_sub_one (NeZero.ne n)]
  --> x : ZMod n;  x✝ : x ∈ univ
  --> ⊢ H.w0 • (X x * (pderiv x) ((emb x) (P * P ^ (n - 1)).trace)) = (emb x) (actD H P * P ^ (n - 1)).trace
  · have (f : Fock (ZMod n)) : X x * pderiv x f = xi x 1 0 (xi x 0 1 f) := by simp [xi_apply]
    have hn : n - 1 < n := by omega
    simp only [this, trace, Matrix.diag, map_sum, emb_mul_apply x hP, emb_mul_apply x .actD,
      xi_emb x _ _ (hP _ _) (hP.pow _ _ _) hn, xi_emb x _ _ (len_wxi _ _ _) (hP.pow _ _ _) hn, mul_sum]
    --> ⊢ H.w0 • ∑ x_1, ∑ x_2, (emb x) ((wxi 1 0) ((wxi 0 1) (P x_1 x_2))) * (emb (x + 1)) ((P ^ (n - 1)) x_2 x_1) = ∑ x_1, ∑ k, (emb x) (actD H P x_1 k) * (emb (x + 1)) ((P ^ (n - 1)) k x_1)
    simp [actD, smul_sum]
  --> x : ZMod n;  x✝ : x ∈ univ
  --> ⊢ ∑ x_1, b • (xi x (H.lp x_1) (H.lm x_1)) (∑ d ∈ range K, (H.tail b d (x + 1) x_1) ((emb x) (P * P ^ (n - 1)).trace)) = ∑ x_1 ∈ range K, (emb x) (actS H b P * actM H b P ^ x_1 * actE H b P * P ^ (n - 2 - x_1)).trace
  · simp only [map_sum, smul_sum]
    --> ⊢ ∑ x_1, ∑ x_2 ∈ range K, b • (xi x (H.lp x_1) (H.lm x_1)) ((H.tail b x_2 (x + 1) x_1) ((emb x) (P * P ^ (n - 1)).trace)) = …
    rw [sum_comm]
    --> ⊢ ∑ y ∈ range K, ∑ x_1, b • (xi x (H.lp x_1) (H.lm x_1)) ((H.tail b y (x + 1) x_1) ((emb x) (P * P ^ (n - 1)).trace)) = …
    refine sum_congr rfl fun d hd => ?_
    --> d : ℕ;  hd : d ∈ range K
    --> ⊢ ∑ x_1, b • (xi x (H.lp x_1) (H.lm x_1)) ((H.tail b d (x + 1) x_1) ((emb x) (P * P ^ (n - 1)).trace)) = (emb x) (actS H b P * actM H b P ^ d * actE H b P * P ^ (n - 2 - d)).trace
    rw [mem_range] at hd
    --> hd : d < K
    have h2 (c m i l β) := xi_emb x c m (hP i l) (((hP.actM (H := H) (b := b)).pow d).mul
      ((MLen.actE (H := H) (b := b) (P := P)).mul (hP.pow (n - 2 - d))) β i) (by omega)
    --> h2 : ∀ (c m : ℝ) (i l : D) (β : κ × D), (xi x c m) ((emb x) (P i l) * (emb (x + 1)) ((actM H b P ^ d * (actE H b P * P ^ (n - 2 - d))) β i)) = (emb x) ((wxi c m) (P i l)) * (emb (x + 1)) ((actM H b P ^ d * (actE H b P * P ^ (n - 2 - d))) β i)
    have h1 (i l) := tail_mul (x := x + 1) (d := d) H b fun e he => pderiv_eq_zero_of_supported
      (emb_mem_supported (s := {x}) x (hP i l) (by simp)) (add_one_add_ne x (by omega))
    --> h1 : ∀ (i l : D) (α : κ) (f : Fock (ZMod n)), (H.tail b d (x + 1) α) ((emb x) (P i l) * f) = (emb x) (P i l) * (H.tail b d (x + 1) α) f
    rw [show n - 1 = d + (n - 2 - d + 1) by omega, pow_add, pow_succ']
    --> ⊢ ∑ x_1, b • (xi x (H.lp x_1) (H.lm x_1)) ((H.tail b d (x + 1) x_1) ((emb x) (P * (P ^ d * (P * P ^ (n - 2 - d)))).trace)) = …
    simp only [Matrix.mul_assoc, trace, Matrix.diag, map_sum, emb_mul_apply x hP, emb_mul_apply x .actS, h1,
      tail_emb (x + 1) hP (hP.pow (n - 2 - d)) (d := d) (by omega), h2, Fintype.sum_prod_type, smul_sum]
    --> ⊢ ∑ x_1, ∑ x_2, ∑ x_3, b • ((emb x) ((wxi (H.lp x_1) (H.lm x_1)) (P x_2 x_3)) * (emb (x + 1)) ((actM H b P ^ d * (actE H b P * P ^ (n - 2 - d))) (x_1, x_3) x_2)) = ∑ x_1, ∑ x_2, ∑ y, (emb x) (actS H b P x_1 (x_2, y)) * (emb (x + 1)) ((actM H b P ^ d * (actE H b P * P ^ (n - 2 - d))) (x_2, y) x_1)
    rw [sum_comm]
    --> ⊢ ∑ y, ∑ x_1, ∑ x_2, b • ((emb x) ((wxi (H.lp x_1) (H.lm x_1)) (P y x_2)) * (emb (x + 1)) (… (x_1, x_2) y)) = …
    simp [actS]

end
end Phi.Mpo
end

section -- Gauss.Interp
/-! Gaussian interpolation for local potentials. -/

namespace Phi.Gauss
open MeasureTheory ProbabilityTheory Filter Topology Real Matrix Set

/-- Continuous and polynomially bounded on the strip `[a, b] × ℝ`. -/
structure TameOn (a b : ℝ) (U : ℝ → ℝ → ℝ) : Prop where
  cont : ContinuousOn (fun p : ℝ × ℝ => U p.1 p.2) (Icc a b ×ˢ univ)
  bound : ∃ M : ℝ × ℝ → ℝ, Tame M ∧ ∀ t ∈ Icc a b, ∀ y, |U t y| ≤ M (t, y)

lemma Tame.tameOn {a b : ℝ} {U : ℝ → ℝ → ℝ} (h : Tame fun p : ℝ × ℝ => U p.1 p.2) : TameOn a b U :=
  ⟨h.cont.continuousOn, _, h.abs, fun _ _ _ => le_rfl⟩

lemma TameOn.clamp {a b : ℝ} {U : ℝ → ℝ → ℝ} (h : TameOn a b U) (hab : a ≤ b) :
    Tame fun p : ℝ × ℝ => U (max a (min b p.1)) p.2 := by
  obtain ⟨M, hM, hb⟩ := h.bound
  --> M : ℝ × ℝ → ℝ;  hM : Tame M;  hb : ∀ t ∈ Icc a b, ∀ (y : ℝ), |U t y| ≤ M (t, y)
  have hc : Tame fun p : ℝ × ℝ => (max a (min b p.1), p.2) := by fun_prop
  exact (hM.comp hc).of_le (h.cont.comp_continuous hc.cont (by simp [hab])) fun p => hb _ (by simp [hab]) _

lemma hasDerivAt_comp₂ {U Ut U1 : ℝ → ℝ → ℝ} {f g : ℝ → ℝ} {f' g' r : ℝ}
    (ht : Continuous fun p : ℝ × ℝ => Ut p.1 p.2) (h1 : Continuous fun p : ℝ × ℝ => U1 p.1 p.2)
    (hf : HasDerivAt f f' r) (hg : HasDerivAt g g' r)
    (h : ∀ᶠ t in 𝓝 (f r), ∀ y, HasDerivAt (U · y) (Ut t y) t ∧ HasDerivAt (U t) (U1 t y) y) :
    HasDerivAt (fun r => U (f r) (g r)) (f' * Ut (f r) (g r) + g' * U1 (f r) (g r)) r := by
  have e := h.prod_inl_nhds (g r)
  --> e : ∀ᶠ (x : ℝ × ℝ) in 𝓝 (f r, g r), ∀ (y : ℝ), HasDerivAt (fun x => U x y) (Ut x.1 y) x.1 ∧ HasDerivAt (U x.1) (U1 x.1 y) y
  have c := (ContinuousLinearMap.toSpanSingletonCLE (𝕜 := ℝ) (E := ℝ)).continuous
  --> c : Continuous ⇑ContinuousLinearMap.toSpanSingletonCLE
  have := hasStrictFDerivAt_uncurry_coprod (f := U) (f₁ := fun t y => .toSpanSingleton ℝ (Ut t y))
    (f₂ := fun t y => .toSpanSingleton ℝ (U1 t y)) (e.mono fun p h => (h p.2).1) (e.mono fun p h => (h p.2).2)
    (c.comp ht).continuousAt (c.comp h1).continuousAt
  --> this : HasStrictFDerivAt (↿U) (((↿fun t y => ContinuousLinearMap.toSpanSingleton ℝ (Ut t y)) (f r, g r)).coprod ((↿fun t y => ContinuousLinearMap.toSpanSingleton ℝ (U1 t y)) (f r, g r))) (f r, g r)
  exact (this.hasFDerivAt.comp_hasDerivAt r (hf.prodMk hg) :)

/-- `U t y` is a local potential for `t ∈ [a, b]`, with partial derivatives `Ut`, `U1`, `U2`. -/
structure IsFlow (a b : ℝ) (U Ut U1 U2 : ℝ → ℝ → ℝ) : Prop where
  lt : a < b
  tame : TameOn a b U
  tame_t : TameOn a b Ut
  tame_1 : TameOn a b U1
  tame_2 : TameOn a b U2
  lower : ∃ M, ∀ t ∈ Icc a b, ∀ y, M ≤ U t y
  deriv_t : ∀ t ∈ Ioo a b, ∀ y, HasDerivAt (U · y) (Ut t y) t
  deriv_1 : ∀ t ∈ Ioo a b, ∀ y, HasDerivAt (U t) (U1 t y) y
  deriv_2 : ∀ t ∈ Ioo a b, ∀ y, HasDerivAt (U1 t) (U2 t y) y

variable {ι : Type} [Fintype ι] [DecidableEq ι] {B P : Matrix ι ι ℝ} {a b : ℝ} {U Ut U1 U2 : ℝ → ℝ → ℝ}

lemma stein_local (hP : P.PosSemidef) {u ut u1 u2 : ℝ → ℝ} {κ : ℝ} (he : Tame fun φ : ι → ℝ => exp (-κ * ∑ x, u (φ x)))
    (ht : Tame ut) (h1 : Tame u1) (h2 : Tame u2) (hd : ∀ y, HasDerivAt u (u1 y) y ∧ HasDerivAt u1 (u2 y) y)
    (r : ℝ) (ψ : ι → ℝ) :
    ∫ ξ, exp (-κ * ∑ x, u (ψ x + r * ξ x)) *
      (-κ * ∑ x, (-2 * r * ut (ψ x + r * ξ x) + ξ x * u1 (ψ x + r * ξ x))) ∂gauss P =
    2 * r * κ * ∫ φ, exp (-κ * ∑ x, u (ψ x + φ x)) * (∑ x, (ut (ψ x + φ x) - P x x / 2 * u2 (ψ x + φ x)) +
      κ / 2 * ((fun x => u1 (ψ x + φ x)) ⬝ᵥ P *ᵥ fun x => u1 (ψ x + φ x))) ∂gauss (r ^ 2 • P) := by
  generalize hE : (fun φ : ι → ℝ => exp (-κ * ∑ x, u (φ x))) = e at he
  --> e : (ι → ℝ) → ℝ;  hE : (fun φ => rexp (-κ * ∑ x, u (φ x))) = e;  he : Tame e
  replace hE := congrFun hE
  --> hE : ∀ (a : ι → ℝ), rexp (-κ * ∑ x, u (a x)) = e a
  have key (x : ι) : ∫ ξ, ξ x * (e (fun y => ψ y + r * ξ y) * u1 (ψ x + r * ξ x)) - r * e (fun y => ψ y + r * ξ y) *
      (P x x * u2 (ψ x + r * ξ x) - κ * u1 (ψ x + r * ξ x) * ∑ y, P x y * u1 (ψ y + r * ξ y)) ∂gauss P = 0 := by
    rw [integral_sub (Tame.integrable (by fun_prop)) (Tame.integrable (by fun_prop)), sub_eq_zero]
    --> ⊢ ∫ (a : ι → ℝ), a x * ((e fun y => ψ y + r * a y) * u1 (ψ x + r * a x)) ∂gauss P = ∫ (a : ι → ℝ), (r * e fun y => ψ y + r * a y) * (P x x * u2 (ψ x + r * a x) - κ * u1 (ψ x + r * a x) * ∑ y, P x y * u1 (ψ y + r * a y)) ∂gauss P
    refine stein_eval hP x (by fun_prop) (by fun_prop) fun ξ => ?_
    --> ξ : ι → ℝ
    --> ⊢ HasDerivAt (fun t => (e fun y => ψ y + r * (fun y => ξ y + t * P x y) y) * u1 (ψ x + r * (fun y => ξ y + t * P x y) x)) ((r * e fun y => ψ y + r * ξ y) * (P x x * u2 (ψ x + r * ξ x) - κ * u1 (ψ x + r * ξ x) * ∑ y, P x y * u1 (ψ y + r * ξ y))) 0
    have l (y : ι) := (((hasDerivAt_mul_const (x := 0) (P x y)).const_add (ξ y)).const_mul r).const_add (ψ y)
    --> l : ∀ (y : ι), HasDerivAt (fun x_1 => ψ y + r * (ξ y + x_1 * P x y)) (r * P x y) 0
    simp only [← hE]
    --> ⊢ HasDerivAt (fun t => rexp (-κ * ∑ x_1, u (ψ x_1 + r * (ξ x_1 + t * P x x_1))) * u1 (ψ x + r * (ξ x + t * P x x))) (r * rexp (-κ * ∑ x, u (ψ x + r * ξ x)) * …) 0
    refine (((HasDerivAt.fun_sum fun y _ => (hd _).1.comp 0 (l y)).const_mul (-κ)).exp.fun_mul
      ((hd _).2.comp 0 (l x))).congr_deriv ?_
    --> ⊢ rexp (-κ * ∑ i, (u ∘ fun x_1 => ψ i + r * (ξ i + x_1 * P x i)) 0) * (-κ * ∑ i, u1 (ψ i + r * (ξ i + 0 * P x i)) * (r * P x i)) * (u1 ∘ fun x_1 => ψ x + r * (ξ x + x_1 * P x x)) 0 + rexp (-κ * ∑ i, (u ∘ fun x_1 => ψ i + r * (ξ i + x_1 * P x i)) 0) * (u2 (ψ x + r * (ξ x + 0 * P x x)) * (r * P x x)) = … * …
    simp only [Function.comp, zero_mul, add_zero, mul_comm (u1 _), mul_assoc r, ← Finset.mul_sum]
    --> ⊢ rexp (-κ * ∑ x, u (ψ x + r * ξ x)) * (-κ * (r * ∑ i, P x i * u1 (ψ i + r * ξ i))) * u1 (ψ x + r * ξ x) + rexp (-κ * ∑ x, u (ψ x + r * ξ x)) * (u2 (ψ x + r * ξ x) * (r * P x x)) = r * (rexp (-κ * ∑ x, u (ψ x + r * ξ x)) * …)
    ring
  simp only [hE]
  --> ⊢ ∫ (ξ : ι → ℝ), (e fun x => ψ x + r * ξ x) * … ∂gauss P = 2 * r * κ * ∫ (φ : ι → ℝ), (e fun x => ψ x + φ x) * … ∂gauss (r ^ 2 • P)
  rw [integral_gauss_smul hP r (Tame.cont (by fun_prop)).measurable, ← integral_const_mul, ← sub_eq_zero,
    ← integral_sub (Tame.integrable (by fun_prop)) (Tame.integrable (by fun_prop)),
    ← mul_zero (-κ), ← Fintype.sum_eq_zero _ key, ← integral_finsetSum _ fun _ _ => Tame.integrable (by fun_prop),
    ← integral_const_mul]
  congr with ξ
  --> ξ : ι → ℝ
  --> ⊢ … - 2 * r * κ * ((e fun x => ψ x + (r • ξ) x) * (∑ x, (ut (ψ x + (r • ξ) x) - P x x / 2 * u2 (ψ x + (r • ξ) x)) + κ / 2 * (fun x => u1 (ψ x + (r • ξ) x)) ⬝ᵥ P *ᵥ fun x => u1 (ψ x + (r • ξ) x))) = -κ * ∑ i, (ξ i * ((e fun y => ψ y + r * ξ y) * u1 (ψ i + r * ξ i)) - (r * e fun y => ψ y + r * ξ y) * (P i i * u2 (ψ i + r * ξ i) - κ * u1 (ψ i + r * ξ i) * ∑ y, P i y * u1 (ψ y + r * ξ y)))
  rw [dotProduct]
  --> ⊢ … - 2 * r * κ * ((e fun x => ψ x + (r • ξ) x) * (… + κ / 2 * ∑ i, u1 (ψ i + (r • ξ) i) * (P *ᵥ fun x => u1 (ψ x + (r • ξ) x)) i)) = …
  simp only [Finset.mul_sum, ← Finset.sum_add_distrib, ← Finset.sum_sub_distrib]
  --> ⊢ ∑ x, ((e fun x => ψ x + r * ξ x) * (-κ * …) - 2 * r * κ * ((e fun x => ψ x + (r • ξ) x) * (ut (ψ x + (r • ξ) x) - P x x / 2 * u2 (ψ x + (r • ξ) x) + κ / 2 * (u1 (ψ x + (r • ξ) x) * … x)))) = ∑ i, -κ * (ξ i * ((e fun x => ψ x + r * ξ x) * u1 (ψ i + r * ξ i)) - (r * e fun x => ψ x + r * ξ x) * (P i i * u2 (ψ i + r * ξ i) - ∑ i_1, κ * u1 (ψ i + r * ξ i) * (P i i_1 * u1 (ψ i_1 + r * ξ i_1))))
  congr with x
  --> x : ι
  --> ⊢ … - … = -κ * (ξ x * ((e fun x => ψ x + r * ξ x) * u1 (ψ x + r * ξ x)) - (r * e fun x => ψ x + r * ξ x) * (P x x * u2 (ψ x + r * ξ x) - ∑ i, κ * u1 (ψ x + r * ξ x) * (P x i * u1 (ψ i + r * ξ i))))
  simp only [mulVec, dotProduct, ← Finset.mul_sum, Pi.smul_apply, smul_eq_mul]
  --> ⊢ … - 2 * r * κ * ((e fun x => ψ x + r * ξ x) * (ut (ψ x + r * ξ x) - P x x / 2 * u2 (ψ x + r * ξ x) + κ / 2 * (u1 (ψ x + r * ξ x) * ∑ x_1, P x x_1 * u1 (ψ x_1 + r * ξ x_1)))) = -κ * (… - (r * e fun x => ψ x + r * ξ x) * (P x x * u2 (ψ x + r * ξ x) - κ * u1 (ψ x + r * ξ x) * ∑ i, P x i * u1 (ψ i + r * ξ i)))
  ring

lemma mean_value_aux (hab : a < b) (hB : B.PosSemidef) (hP : P.PosSemidef) {κ : ℝ}
    (he : Tame fun p : ℝ × (ι → ℝ) => exp (-κ * ∑ x, U p.1 (p.2 x))) (ht : Tame fun p : ℝ × ℝ => Ut p.1 p.2)
    (h1 : Tame fun p : ℝ × ℝ => U1 p.1 p.2) (h2 : Tame fun p : ℝ × ℝ => U2 p.1 p.2)
    (hd : ∀ t ∈ Ioo a b, ∀ y,
      HasDerivAt (U · y) (Ut t y) t ∧ HasDerivAt (U t) (U1 t y) y ∧ HasDerivAt (U1 t) (U2 t y) y) :
    ∃ t ∈ Ioo a b, ∫ φ, exp (-κ * ∑ x, U a (φ x)) ∂gauss (B + (b - a) • P) - ∫ φ, exp (-κ * ∑ x, U b (φ x)) ∂gauss B =
      (b - a) * κ * ∫ φ, exp (-κ * ∑ x, U t (φ x)) * (∑ x, (Ut t (φ x) - P x x / 2 * U2 t (φ x)) +
        κ / 2 * ((fun x => U1 t (φ x)) ⬝ᵥ P *ᵥ fun x => U1 t (φ x))) ∂gauss (B + (b - t) • P) := by
  have hab' := sub_pos.2 hab
  --> hab' : 0 < b - a
  let G (r : ℝ) (p : (ι → ℝ) × (ι → ℝ)) := exp (-κ * ∑ x, U (b - r ^ 2) (p.1 x + r * p.2 x))
  have hG : Tame fun q : ℝ × _ => G q.1 q.2 :=
    he.comp (f := fun q : ℝ × (ι → ℝ) × (ι → ℝ) => (b - q.1 ^ 2, q.2.1 + q.1 • q.2.2)) (by fun_prop)
  --> hG : Tame fun q => G q.1 q.2
  have he' (t : ℝ) : Tame fun φ : ι → ℝ => exp (-κ * ∑ x, U t (φ x)) := he.comp ((tame_const t).prodMk tame_id)
  have hZ (r : ℝ) : ∫ p, G r p ∂(gauss B).prod (gauss P) =
      ∫ φ, exp (-κ * ∑ x, U (b - r ^ 2) (φ x)) ∂gauss (B + r ^ 2 • P) := by
    rw [integral_prod _ (hG.comp ((tame_const r).prodMk tame_id)).integrable,
      integral_gauss_add hB (hP.smul (sq_nonneg r)) (he' _).integrable]
    --> ⊢ ∫ (x : ι → ℝ), ∫ (y : ι → ℝ), G (r, x, y).1 (r, x, y).2 ∂gauss P ∂gauss B = ∫ (ψ : ι → ℝ), ∫ (φ : ι → ℝ), rexp (-κ * ∑ x, U (b - r ^ 2) ((ψ + φ) x)) ∂gauss (r ^ 2 • P) ∂gauss B
    congr with ψ
    --> ψ : ι → ℝ  ⊢ ∫ (y : ι → ℝ), G (r, ψ, y).1 (r, ψ, y).2 ∂gauss P = …
    exact (integral_gauss_smul hP r ((he' (b - r ^ 2)).comp ((tame_const ψ).add tame_id)).cont.measurable).symm
  have hsq (r : ℝ) : HasDerivAt (fun r => b - r ^ 2) (-2 * r) r := by simpa using (hasDerivAt_pow 2 r).const_sub b
  have hm (r : ℝ) (hr : r ∈ Ioo 0 √(b - a)) : b - r ^ 2 ∈ Ioo a b :=
    ⟨by linarith [(lt_sqrt hr.1.le).1 hr.2], by linarith [pow_pos hr.1 2]⟩
  let H (t : ℝ) := ∫ φ, exp (-κ * ∑ x, U t (φ x)) * (∑ x, (Ut t (φ x) - P x x / 2 * U2 t (φ x)) +
    κ / 2 * ((fun x => U1 t (φ x)) ⬝ᵥ P *ᵥ fun x => U1 t (φ x))) ∂gauss (B + (b - t) • P)
  suffices hD : ∀ r ∈ Ioo 0 √(b - a),
      HasDerivAt (fun r => ∫ p, G r p ∂(gauss B).prod (gauss P)) (2 * r * κ * H (b - r ^ 2)) r by
    --> hD : ∀ r ∈ Ioo 0 √(b - a), HasDerivAt (fun r => ∫ (p : (ι → ℝ) × (ι → ℝ)), G r p ∂(gauss B).prod (gauss P)) (2 * r * κ * H (b - r ^ 2)) r
    obtain ⟨r, hr, e⟩ := exists_ratio_hasDerivAt_eq_ratio_slope _ _ (sqrt_pos.2 hab') hG.integral.cont.continuousOn hD
      _ _ (by fun_prop) fun r _ => hsq r
    --> r : ℝ;  hr : r ∈ Ioo 0 √(b - a)
    --> e : (b - √(b - a) ^ 2 - (b - 0 ^ 2)) * (2 * r * κ * H (b - r ^ 2)) = (∫ (x : (ι → ℝ) × (ι → ℝ)), G (√(b - a)) x ∂(gauss B).prod (gauss P) - ∫ (x : (ι → ℝ) × (ι → ℝ)), G 0 x ∂(gauss B).prod (gauss P)) * (-2 * r)
    refine ⟨_, hm r hr, mul_left_cancel₀ hr.1.ne' ?_⟩
    --> ⊢ r * (… - …) = r * ((b - a) * κ * ∫ (φ : ι → ℝ), rexp (-κ * ∑ x, U (b - r ^ 2) (φ x)) * (∑ x, (Ut (b - r ^ 2) (φ x) - P x x / 2 * U2 (b - r ^ 2) (φ x)) + κ / 2 * (fun x => U1 (b - r ^ 2) (φ x)) ⬝ᵥ P *ᵥ fun x => U1 (b - r ^ 2) (φ x)) ∂gauss (B + (b - (b - r ^ 2)) • P))
    simp only [hZ, sq_sqrt hab'.le, sub_sub_cancel, zero_pow two_ne_zero, zero_smul, add_zero, sub_zero] at e
    --> e : (a - b) * (2 * r * κ * H (b - r ^ 2)) = (∫ (φ : ι → ℝ), rexp (-κ * ∑ x, U a (φ x)) ∂gauss (B + (b - a) • P) - ∫ (φ : ι → ℝ), rexp (-κ * ∑ x, U b (φ x)) ∂gauss B) * (-2 * r)
    linear_combination e / 2
  intro r hr
  --> r : ℝ;  hr : r ∈ Ioo 0 √(b - a)
  have hG' := hG.mul (v := fun q => -κ * ∑ x, (-2 * q.1 * Ut (b - q.1 ^ 2) (q.2.1 x + q.1 * q.2.2 x) +
    q.2.2 x * U1 (b - q.1 ^ 2) (q.2.1 x + q.1 * q.2.2 x))) (by fun_prop)
  --> hG' : Tame fun x => G x.1 x.2 * (-κ * ∑ x_1, (-2 * x.1 * Ut (b - x.1 ^ 2) (x.2.1 x_1 + x.1 * x.2.2 x_1) + x.2.2 x_1 * U1 (b - x.1 ^ 2) (x.2.1 x_1 + x.1 * x.2.2 x_1)))
  refine (hG.hasDerivAt_integral (u' := fun r p => G r p * (-κ * ∑ x, (-2 * r * Ut (b - r ^ 2) (p.1 x + r * p.2 x) +
    p.2 x * U1 (b - r ^ 2) (p.1 x + r * p.2 x)))) hG' ?_).congr_deriv ?_
  --> ⊢ ∀ᶠ (s : ℝ) in 𝓝 r, ∀ (x : (ι → ℝ) × (ι → ℝ)), HasDerivAt (fun x_1 => G x_1 x) (G s x * (-κ * ∑ x_1, (-2 * s * Ut (b - s ^ 2) (x.1 x_1 + s * x.2 x_1) + x.2 x_1 * U1 (b - s ^ 2) (x.1 x_1 + s * x.2 x_1)))) s
  · filter_upwards [isOpen_Ioo.mem_nhds hr] with s hs p
    --> s : ℝ;  hs : s ∈ Ioo 0 √(b - a);  p : (ι → ℝ) × (ι → ℝ)
    --> ⊢ HasDerivAt (fun x => G x p) (G s p * (-κ * ∑ x, (-2 * s * Ut (b - s ^ 2) (p.1 x + s * p.2 x) + p.2 x * U1 (b - s ^ 2) (p.1 x + s * p.2 x)))) s
    exact ((HasDerivAt.fun_sum fun x _ => hasDerivAt_comp₂ ht.cont h1.cont (hsq s) ((hasDerivAt_mul_const _).const_add _)
      ((isOpen_Ioo.eventually_mem (hm s hs)).mono fun t h y => (hd t h y).imp_right And.left)).const_mul _).exp
  --> ⊢ ∫ (x : (ι → ℝ) × (ι → ℝ)), G r x * (-κ * ∑ x_1, (-2 * r * Ut (b - r ^ 2) (x.1 x_1 + r * x.2 x_1) + x.2 x_1 * U1 (b - r ^ 2) (x.1 x_1 + r * x.2 x_1))) ∂(gauss B).prod (gauss P) = 2 * r * κ * H (b - r ^ 2)
  refine (integral_prod _ (hG'.comp ((tame_const r).prodMk tame_id)).integrable).trans ?_
  --> ⊢ ∫ (x : ι → ℝ), ∫ (y : ι → ℝ), G (r, x, y).1 (r, x, y).2 * (-κ * ∑ x_1, (-2 * (r, x, y).1 * Ut (b - (r, x, y).1 ^ 2) ((r, x, y).2.1 x_1 + (r, x, y).1 * (r, x, y).2.2 x_1) + (r, x, y).2.2 x_1 * U1 (b - (r, x, y).1 ^ 2) ((r, x, y).2.1 x_1 + (r, x, y).1 * (r, x, y).2.2 x_1))) ∂gauss P ∂gauss B = 2 * r * κ * H (b - r ^ 2)
  simp only [H, sub_sub_cancel]
  --> ⊢ ∫ (x : ι → ℝ), ∫ (y : ι → ℝ), G r (x, y) * (-κ * ∑ x_1, (-2 * r * Ut (b - r ^ 2) (x x_1 + r * y x_1) + y x_1 * U1 (b - r ^ 2) (x x_1 + r * y x_1))) ∂gauss P ∂gauss B = 2 * r * κ * ∫ (φ : ι → ℝ), rexp (-κ * ∑ x, U (b - r ^ 2) (φ x)) * (∑ x, (Ut (b - r ^ 2) (φ x) - P x x / 2 * U2 (b - r ^ 2) (φ x)) + κ / 2 * (fun x => U1 (b - r ^ 2) (φ x)) ⬝ᵥ P *ᵥ fun x => U1 (b - r ^ 2) (φ x)) ∂gauss (B + r ^ 2 • P)
  rw [integral_gauss_add hB (hP.smul (sq_nonneg r)) ((he' _).mul (by fun_prop)).integrable, ← integral_const_mul]
  --> ⊢ … = ∫ (a : ι → ℝ), 2 * r * κ * ∫ (φ : ι → ℝ), rexp (-κ * ∑ x, U (b - r ^ 2) ((a + φ) x)) * (∑ x, (Ut (b - r ^ 2) ((a + φ) x) - P x x / 2 * U2 (b - r ^ 2) ((a + φ) x)) + κ / 2 * (fun x => U1 (b - r ^ 2) ((a + φ) x)) ⬝ᵥ P *ᵥ fun x => U1 (b - r ^ 2) ((a + φ) x)) ∂gauss (r ^ 2 • P) ∂gauss B
  congr with ψ
  --> ψ : ι → ℝ
  --> ⊢ ∫ (y : ι → ℝ), G r (ψ, y) * (-κ * ∑ x, (-2 * r * Ut (b - r ^ 2) (ψ x + r * y x) + y x * U1 (b - r ^ 2) (ψ x + r * y x))) ∂gauss P = 2 * r * κ * ∫ (φ : ι → ℝ), rexp (-κ * ∑ x, U (b - r ^ 2) ((ψ + φ) x)) * (∑ x, (Ut (b - r ^ 2) ((ψ + φ) x) - P x x / 2 * U2 (b - r ^ 2) ((ψ + φ) x)) + κ / 2 * (fun x => U1 (b - r ^ 2) ((ψ + φ) x)) ⬝ᵥ P *ᵥ fun x => U1 (b - r ^ 2) ((ψ + φ) x)) ∂gauss (r ^ 2 • P)
  exact stein_local hP (he' _) (by fun_prop) (by fun_prop) (by fun_prop) (fun y => (hd _ (hm r hr) y).2) r ψ

omit [DecidableEq ι] in
lemma IsFlow.tame_exp (h : IsFlow a b U Ut U1 U2) {κ : ℝ} (hκ : 0 ≤ κ) :
    Tame fun p : ℝ × (ι → ℝ) => exp (-κ * ∑ x, U (max a (min b p.1)) (p.2 x)) := by
  obtain ⟨M, hM⟩ := h.lower
  --> M : ℝ;  hM : ∀ t ∈ Icc a b, ∀ (y : ℝ), M ≤ U t y
  refine Gauss.tame_exp ((continuous_finsetSum _ fun x _ => ?_).const_mul _) (-κ * ∑ _x : ι, M) fun p => ?_
  --> x : ι;  x✝ : x ∈ Finset.univ  ⊢ Continuous fun p => U (max a (min b p.1)) (p.2 x)
  · exact (h.tame.clamp h.lt.le).cont.comp₂ continuous_fst (by fun_prop)
  --> p : ℝ × (ι → ℝ)  ⊢ -κ * ∑ x, U (max a (min b p.1)) (p.2 x) ≤ -κ * ∑ _x, M
  · simp only [neg_mul]; gcongr; /-> _x : ι;  a✝ : _x ∈ Finset.univ  ⊢ M ≤ U (max a (min b p.1)) (p.2 _x) -/ exact hM _ (by simp [h.lt.le]) _

/-- Mean value theorem for `t ↦ E_{B + (b - t) P} exp (-κ ∑ U t (φ x))`. -/
theorem IsFlow.mean_value (h : IsFlow a b U Ut U1 U2) (hB : B.PosSemidef) (hP : P.PosSemidef) {κ : ℝ} (hκ : 0 ≤ κ) :
    ∃ t ∈ Ioo a b, ∫ φ, exp (-κ * ∑ x, U a (φ x)) ∂gauss (B + (b - a) • P) - ∫ φ, exp (-κ * ∑ x, U b (φ x)) ∂gauss B =
      (b - a) * κ * ∫ φ, exp (-κ * ∑ x, U t (φ x)) * (∑ x, (Ut t (φ x) - P x x / 2 * U2 t (φ x)) +
        κ / 2 * ((fun x => U1 t (φ x)) ⬝ᵥ P *ᵥ fun x => U1 t (φ x))) ∂gauss (B + (b - t) • P) := by
  have hab := h.lt.le
  --> hab : a ≤ b
  have e {t : ℝ} (ht : t ∈ Ioo a b) : max a (min b t) = t := by simp [ht.1.le, ht.2.le]
  let c (U : ℝ → ℝ → ℝ) (t : ℝ) := U (max a (min b t))
  refine (mean_value_aux (U := c U) (Ut := c Ut) (U1 := c U1) (U2 := c U2) h.lt hB hP (h.tame_exp hκ)
    (h.tame_t.clamp hab) (h.tame_1.clamp hab) (h.tame_2.clamp hab) fun t ht y => ?_).imp fun t ht => ⟨ht.1, ?_⟩
  --> t : ℝ;  ht : t ∈ Ioo a b;  y : ℝ
  --> ⊢ HasDerivAt (fun x => c U x y) (c Ut t y) t ∧ HasDerivAt (c U t) (c U1 t y) y ∧ HasDerivAt (c U1 t) (c U2 t y) y
  · simp only [c, e ht]
    --> ⊢ HasDerivAt (fun x => U (max a (min b x)) y) (Ut t y) t ∧ HasDerivAt (U t) (U1 t y) y ∧ HasDerivAt (U1 t) (U2 t y) y
    exact ⟨(h.deriv_t t ht y).congr_of_eventuallyEq ((isOpen_Ioo.eventually_mem ht).mono fun s hs => by simp [e hs]),
      h.deriv_1 t ht y, h.deriv_2 t ht y⟩
  --> t : ℝ
  --> ht : t ∈ Ioo a b ∧ ∫ (φ : ι → ℝ), rexp (-κ * ∑ x, c U a (φ x)) ∂gauss (B + (b - a) • P) - ∫ (φ : ι → ℝ), rexp (-κ * ∑ x, c U b (φ x)) ∂gauss B = (b - a) * κ * ∫ (φ : ι → ℝ), rexp (-κ * ∑ x, c U t (φ x)) * (∑ x, (c Ut t (φ x) - P x x / 2 * c U2 t (φ x)) + κ / 2 * (fun x => c U1 t (φ x)) ⬝ᵥ P *ᵥ fun x => c U1 t (φ x)) ∂gauss (B + (b - t) • P)
  · simpa only [c, e ht.1, min_eq_right hab, max_eq_right hab, min_self, max_self] using ht.2

/-- Integrating out a shell `(b - a) • P`, where `P` has diagonal `d` and `κ P ≤ K`. -/
theorem IsFlow.compare (h : IsFlow a b U Ut U1 U2) (hB : B.PosSemidef) (hP : P.PosSemidef) {κ d K : ℝ} (hκ : 0 ≤ κ)
    (hd : ∀ x, P x x = d) (hK : ∀ v, κ * (v ⬝ᵥ P *ᵥ v) ≤ K * ∑ x, v x ^ 2)
    (hU : ∀ t ∈ Ioo a b, ∀ y, Ut t y ≤ d / 2 * U2 t y - K / 2 * U1 t y ^ 2) :
    ∫ φ, exp (-κ * ∑ x, U a (φ x)) ∂gauss (B + (b - a) • P) ≤ ∫ φ, exp (-κ * ∑ x, U b (φ x)) ∂gauss B := by
  obtain ⟨t, ht, e⟩ := h.mean_value hB hP hκ
  --> t : ℝ;  ht : t ∈ Ioo a b
  --> e : ∫ (φ : ι → ℝ), rexp (-κ * ∑ x, U a (φ x)) ∂gauss (B + (b - a) • P) - ∫ (φ : ι → ℝ), rexp (-κ * ∑ x, U b (φ x)) ∂gauss B = (b - a) * κ * ∫ (φ : ι → ℝ), rexp (-κ * ∑ x, U t (φ x)) * (∑ x, (Ut t (φ x) - P x x / 2 * U2 t (φ x)) + κ / 2 * (fun x => U1 t (φ x)) ⬝ᵥ P *ᵥ fun x => U1 t (φ x)) ∂gauss (B + (b - t) • P)
  rw [← sub_nonpos, e]
  --> ⊢ (b - a) * κ * ∫ (φ : ι → ℝ), rexp (-κ * ∑ x, U t (φ x)) * (∑ x, (Ut t (φ x) - P x x / 2 * U2 t (φ x)) + κ / 2 * (fun x => U1 t (φ x)) ⬝ᵥ P *ᵥ fun x => U1 t (φ x)) ∂gauss (B + (b - t) • P) ≤ 0
  refine mul_nonpos_of_nonneg_of_nonpos (mul_nonneg (sub_pos.2 h.lt).le hκ)
    (integral_nonpos fun φ => mul_nonpos_of_nonneg_of_nonpos (exp_nonneg _) ?_)
  --> φ : ι → ℝ
  --> ⊢ (∑ x, (Ut t (φ x) - P x x / 2 * U2 t (φ x)) + κ / 2 * (fun x => U1 t (φ x)) ⬝ᵥ P *ᵥ fun x => U1 t (φ x)) ≤ 0
  have : ∑ x, (Ut t (φ x) - P x x / 2 * U2 t (φ x)) ≤ -K / 2 * ∑ x, U1 t (φ x) ^ 2 := by
    rw [Finset.mul_sum]; gcongr with x; rw [hd]; /-> x : ι;  a✝ : x ∈ Finset.univ  ⊢ Ut t (φ x) - d / 2 * U2 t (φ x) ≤ -K / 2 * U1 t (φ x) ^ 2 -/ linarith [hU t ht (φ x)]
  linarith [hK fun x => U1 t (φ x)]

end Phi.Gauss
end

section -- Gauss.Fourier
/-! The Hartley basis diagonalises `circ` and `torusCov`. -/

namespace Phi.Gauss
open Real Matrix Finset
open scoped Kronecker
noncomputable section

section Spec
variable {ι : Type} [Fintype ι] [DecidableEq ι] {U : Matrix ι ι ℝ} {d e : ι → ℝ}

/-- The matrix whose eigenvectors are the columns of `U`, with eigenvalues `d`. -/
def spec (U : Matrix ι ι ℝ) (d : ι → ℝ) : Matrix ι ι ℝ := U * diagonal d * Uᵀ

lemma spec_apply (x y : ι) : spec U d x y = ∑ k, d k * (U x k * U y k) := by
  rw [spec, mul_apply]
  --> ⊢ ∑ j, (U * diagonal d) x j * Uᵀ j y = ∑ k, d k * (U x k * U y k)
  exact sum_congr rfl fun k _ => by simp; /-> k : ι;  x✝ : k ∈ univ  ⊢ U x k * d k * U y k = d k * (U x k * U y k) -/ ring

lemma spec_mul (hU : Uᵀ * U = 1) : spec U d * spec U e = spec U fun k => d k * e k := by
  simp only [spec, mul_assoc, ← diagonal_mul_diagonal]
  --> ⊢ U * (diagonal d * (Uᵀ * (U * (diagonal e * Uᵀ)))) = U * (diagonal d * (diagonal e * Uᵀ))
  rw [← mul_assoc Uᵀ, hU, one_mul]

lemma spec_const (hU : Uᵀ * U = 1) (c : ℝ) : spec U (fun _ => c) = c • 1 := by
  simp [spec, ← smul_one_eq_diagonal, mul_eq_one_comm.1 hU]

lemma det_spec (hU : Uᵀ * U = 1) : (spec U d).det = ∏ k, d k := by
  rw [spec, det_mul_comm, ← mul_assoc, hU, one_mul, det_diagonal]

lemma spec_posSemidef (h : ∀ k, 0 ≤ d k) : (spec U d).PosSemidef :=
  (PosSemidef.diagonal h).mul_mul_conjTranspose_same U

lemma spec_posDef (hU : Uᵀ * U = 1) (h : ∀ k, 0 < d k) : (spec U d).PosDef := by
  rw [(spec_posSemidef fun k => (h k).le).posDef_iff_isUnit, isUnit_iff_isUnit_det, det_spec hU]
  --> ⊢ IsUnit (∏ k, d k)
  exact (prod_pos fun k _ => h k).ne'.isUnit

lemma spec_inv (hU : Uᵀ * U = 1) (h : ∀ k, d k ≠ 0) : (spec U d)⁻¹ = spec U fun k => (d k)⁻¹ :=
  inv_eq_right_inv (by simp [spec_mul hU, h, spec_const hU])

lemma quad_spec (v : ι → ℝ) : v ⬝ᵥ spec U d *ᵥ v = ∑ k, d k * (Uᵀ *ᵥ v) k ^ 2 := by
  rw [spec, ← mulVec_mulVec, ← mulVec_mulVec, dotProduct_mulVec, ← mulVec_transpose]
  --> ⊢ Uᵀ *ᵥ v ⬝ᵥ diagonal d *ᵥ Uᵀ *ᵥ v = ∑ k, d k * (Uᵀ *ᵥ v) k ^ 2
  exact sum_congr rfl fun k _ => by rw [mulVec_diagonal]; /-> k : ι;  x✝ : k ∈ univ  ⊢ (Uᵀ *ᵥ v) k * (d k * (Uᵀ *ᵥ v) k) = d k * (Uᵀ *ᵥ v) k ^ 2 -/ ring

lemma quad_spec_le (hU : Uᵀ * U = 1) {K : ℝ} (h : ∀ k, d k ≤ K) (v : ι → ℝ) :
    v ⬝ᵥ spec U d *ᵥ v ≤ K * ∑ x, v x ^ 2 := by
  trans v ⬝ᵥ spec U (fun _ => K) *ᵥ v
  --> ⊢ v ⬝ᵥ spec U d *ᵥ v ≤ v ⬝ᵥ (spec U fun x => K) *ᵥ v
  · rw [quad_spec, quad_spec]; gcongr; /-> k : ι;  a✝ : k ∈ univ  ⊢ d k ≤ K -/ apply h
  --> ⊢ v ⬝ᵥ (spec U fun x => K) *ᵥ v ≤ K * ∑ x, v x ^ 2
  · simp [spec_const hU, smul_mulVec, sq, dotProduct, mul_sum, mul_left_comm]

end Spec

variable {n m : ℕ} [NeZero n] [NeZero m]

omit [NeZero n] in
lemma two_mul_zabs_le (k : ZMod n) : 2 * zabs k ≤ n := by unfold zabs; /-> ⊢ 2 * min k.val (n - k.val) ≤ n -/ omega

omit [NeZero n] in
@[simp] lemma zabs_zero : zabs (0 : ZMod n) = 0 := by simp [zabs]

@[simp] lemma zabs_neg (k : ZMod n) : zabs (-k) = zabs k := by
  have := k.val_lt
  --> this : k.val < n
  by_cases h : k = 0
  --> h : k = 0
  · simp [h]
  --> h : ¬k = 0
  · simp only [zabs, ZMod.neg_val, if_neg h]; /-> ⊢ min (n - k.val) (n - (n - k.val)) = min k.val (n - k.val) -/ omega

lemma zabs_natCast {i : ℕ} (h : 2 * i ≤ n) : zabs (i : ZMod n) = i := by
  have := NeZero.pos n
  --> this : 0 < n
  rw [zabs, ZMod.val_cast_of_lt] <;> omega

lemma cos_zabs (k : ZMod n) : cos (2 * π * zabs k / n) = cos (2 * π * k.val / n) := by
  rcases min_choice k.val (n - k.val) with h | h <;> rw [zabs, h]
  --> h : min k.val (n - k.val) = n - k.val  ⊢ cos (2 * π * ↑(n - k.val) / ↑n) = cos (2 * π * ↑k.val / ↑n)
  rw [Nat.cast_sub k.val_le, mul_sub, sub_div, mul_div_cancel_right₀ _ (NeZero.ne _), cos_two_pi_sub]

@[to_additive]
lemma prod_zmod_val {M : Type*} [CommMonoid M] (f : ℕ → M) : ∏ k : ZMod n, f k.val = ∏ i ∈ range n, f i := by
  obtain ⟨n, rfl⟩ := Nat.exists_eq_succ_of_ne_zero (NeZero.ne n)
  --> ⊢ ∏ k, f k.val = ∏ i ∈ range n.succ, f i
  exact (prod_range f).symm

lemma sum_zabs (f : ℕ → ℝ) :
    ∑ k : ZMod n, f (zabs k) = f 0 + ∑ i ∈ range (n / 2), f (i + 1) + ∑ i ∈ range ((n - 1) / 2), f (i + 1) := by
  have := NeZero.pos n
  --> this : 0 < n
  refine (sum_zmod_val fun i => f (min i (n - i))).trans ?_
  --> ⊢ ∑ i ∈ range n, f (min i (n - i)) = f 0 + ∑ i ∈ range (n / 2), f (i + 1) + ∑ i ∈ range ((n - 1) / 2), f (i + 1)
  rw [show range n = range (n / 2 + 1 + (n - 1) / 2) by congr 1; omega, sum_range_add, sum_range_succ',
    ← sum_range_reflect _ ((n - 1) / 2), add_comm (f 0), Nat.zero_min]
  --> ⊢ ∑ k ∈ range (n / 2), f (min (k + 1) (n - (k + 1))) + f 0 + ∑ j ∈ range ((n - 1) / 2), f (min (n / 2 + 1 + ((n - 1) / 2 - 1 - j)) (n - (n / 2 + 1 + ((n - 1) / 2 - 1 - j)))) = ∑ i ∈ range (n / 2), f (i + 1) + f 0 + …
  refine congrArg₂ (· + f 0 + ·) ?_ ?_ <;>
    exact sum_congr rfl fun i hi => congrArg f (by have := mem_range.1 hi; omega)

lemma sum_zabs_le {f : ℕ → ℝ} {B : ℝ} (h : ∀ N, 2 * N ≤ n → ∑ i ∈ range N, f (i + 1) ≤ B) :
    ∑ k : ZMod n, f (zabs k) ≤ f 0 + 2 * B := by
  rw [sum_zabs]; /-> ⊢ f 0 + ∑ i ∈ range (n / 2), f (i + 1) + ∑ i ∈ range ((n - 1) / 2), f (i + 1) ≤ f 0 + 2 * B -/ linarith [h (n / 2) (by omega), h ((n - 1) / 2) (by omega)]

lemma stdAddChar_mul (k x : ZMod n) :
    ZMod.stdAddChar (k * x) = Complex.exp ((2 * π * (k.val * x.val) / n : ℝ) * Complex.I) := by
  rw [show k * x = (k.val * x.val : ℕ) by simp, ZMod.stdAddChar_apply, ZMod.toCircle_natCast]
  --> ⊢ Complex.exp (2 * ↑π * Complex.I * ↑(k.val * x.val) / ↑n) = …
  push_cast; /-> ⊢ Complex.exp (2 * ↑π * Complex.I * (↑k.val * ↑x.val) / ↑n) = Complex.exp (2 * ↑π * (↑k.val * ↑x.val) / ↑n * Complex.I) -/ ring_nf

lemma cosK_eq_re (k x : ZMod n) : cosK k x = (ZMod.stdAddChar (k * x)).re := by
  rw [stdAddChar_mul, Complex.exp_ofReal_mul_I_re, cosK]

lemma sum_cosK (x : ZMod n) : ∑ k, cosK k x = if x = 0 then (n : ℝ) else 0 := by
  simp only [cosK_eq_re, ← Complex.re_sum, AddChar.sum_mulShift _ (ZMod.isPrimitive_stdAddChar n)]
  --> ⊢ (↑(if x = 0 then Fintype.card (ZMod n) else 0)).re = if x = 0 then ↑n else 0
  split_ifs <;> simp

lemma stdAddChar_sub (a b : ZMod n) :
    ZMod.stdAddChar (a - b) = ZMod.stdAddChar a * (starRingEnd ℂ) (ZMod.stdAddChar b) := by
  rw [sub_eq_add_neg, AddChar.map_add_eq_mul, AddChar.map_neg_eq_conj]

lemma cosK_mul (k x y : ZMod n) : cosK k x * cosK k y = (cosK k (y + x) + cosK k (y - x)) / 2 := by
  simp [cosK_eq_re, mul_add, mul_sub, stdAddChar_sub, AddChar.map_add_eq_mul, mul_comm]

def cas (θ : ℝ) : ℝ := cos θ + sin θ

def hartley (n : ℕ) : Matrix (ZMod n) (ZMod n) ℝ := Matrix.of fun k x => cas (2 * π * (k.val * x.val) / n) / √n

@[simp] lemma hartley_transpose (n : ℕ) : (hartley n)ᵀ = hartley n := by
  ext k x; /-> k x : ZMod n  ⊢ (hartley n)ᵀ k x = hartley n k x -/ simp [hartley, mul_comm]

lemma hartley_apply (x k : ZMod n) :
    hartley n x k = ((ZMod.stdAddChar (k * x)).re + (ZMod.stdAddChar (k * x)).im) / √n := by
  rw [mul_comm, stdAddChar_mul, Complex.exp_ofReal_mul_I_re, Complex.exp_ofReal_mul_I_im]; /-> ⊢ hartley n x k = (cos (2 * π * (↑x.val * ↑k.val) / ↑n) + sin (2 * π * (↑x.val * ↑k.val) / ↑n)) / √↑n -/ rfl

lemma hartley_mul (x y k : ZMod n) :
    hartley n x k * hartley n y k = (cosK k (x - y) + (ZMod.stdAddChar (k * (x + y))).im) / n := by
  rw [hartley_apply, hartley_apply, div_mul_div_comm, mul_self_sqrt n.cast_nonneg, cosK_eq_re]
  --> ⊢ ((ZMod.stdAddChar (k * x)).re + (ZMod.stdAddChar (k * x)).im) * ((ZMod.stdAddChar (k * y)).re + (ZMod.stdAddChar (k * y)).im) / ↑n = ((ZMod.stdAddChar (k * (x - y))).re + (ZMod.stdAddChar (k * (x + y))).im) / ↑n
  simp [mul_add, mul_sub, stdAddChar_sub, AddChar.map_add_eq_mul]; /-> ⊢ (… * (ZMod.stdAddChar (k * y)).re + ((ZMod.stdAddChar (k * x)).re + (ZMod.stdAddChar (k * x)).im) * (ZMod.stdAddChar (k * y)).im) / ↑n = ((ZMod.stdAddChar (k * x)).re * (ZMod.stdAddChar (k * y)).re + (ZMod.stdAddChar (k * x)).im * (ZMod.stdAddChar (k * y)).im + ((ZMod.stdAddChar (k * x)).re * (ZMod.stdAddChar (k * y)).im + (ZMod.stdAddChar (k * x)).im * (ZMod.stdAddChar (k * y)).re)) / ↑n -/ ring

lemma circ_apply (σ : ℕ → ℝ) (x y : ZMod n) : circ n σ x y = ∑ k, σ (zabs k) * (hartley n x k * hartley n y k) := by
  have h := Equiv.sum_comp (.neg (ZMod n)) fun k => σ (zabs k) * (ZMod.stdAddChar (k * (x + y))).im
  --> h : ∑ i, σ (zabs ((Equiv.neg (ZMod n)) i)) * (ZMod.stdAddChar ((Equiv.neg (ZMod n)) i * (x + y))).im = ∑ i, σ (zabs i) * (ZMod.stdAddChar (i * (x + y))).im
  simp only [Equiv.neg_apply, zabs_neg, neg_mul, AddChar.map_neg_eq_conj, Complex.conj_im, mul_neg,
    sum_neg_distrib, CharZero.neg_eq_self_iff] at h
  --> h : ∑ x_1, σ (zabs x_1) * (ZMod.stdAddChar (x_1 * (x + y))).im = 0
  simp only [hartley_mul, ← mul_div_assoc, ← sum_div, mul_add (σ _), sum_add_distrib, h, add_zero]; /-> ⊢ circ n σ x y = (∑ x_1, σ (zabs x_1) * cosK x_1 (x - y)) / ↑n -/ rfl

@[simp] lemma hartley_mul_self : hartley n * hartley n = 1 := by
  nth_rw 2 [← hartley_transpose]
  --> ⊢ hartley n * (hartley n)ᵀ = 1
  ext x y
  --> x y : ZMod n  ⊢ (hartley n * (hartley n)ᵀ) x y = 1 x y
  have := circ_apply (fun _ => 1) x y
  --> this : circ n (fun x => 1) x y = ∑ k, 1 * (hartley n x k * hartley n y k)
  simp only [one_mul, circ, sum_cosK, of_apply, sub_eq_zero] at this
  --> this : (if x = y then ↑n else 0) / ↑n = ∑ x_1, hartley n x x_1 * hartley n y x_1
  simp only [mul_apply, transpose_apply, ← this, Matrix.one_apply]
  --> ⊢ (if x = y then ↑n else 0) / ↑n = if x = y then 1 else 0
  split_ifs <;> simp [NeZero.ne n]

lemma hartley_orth : (hartley n)ᵀ * hartley n = 1 := by simp

lemma hartley2_orth : (hartley n ⊗ₖ hartley m)ᵀ * hartley n ⊗ₖ hartley m = 1 := by
  simp [← kroneckerMap_transpose, ← mul_kronecker_mul]

lemma khat2_eq_cos (L : ℝ) (n k : ℕ) : khat2 L n k = (n / L) ^ 2 * (2 - 2 * cos (2 * π * k / n)) := by
  rw [khat2, mul_pow, sin_sq, cos_sq]; /-> ⊢ (2 * ↑n / L) ^ 2 * (1 - (1 / 2 + cos (2 * (π * ↑k / ↑n)) / 2)) = … -/ ring_nf

section Circ
variable {σ τ : ℕ → ℝ}

lemma circ_eq_spec : circ n σ = spec (hartley n) fun k => σ (zabs k) := by
  ext; /-> i✝ j✝ : ZMod n  ⊢ circ n σ i✝ j✝ = spec (hartley n) (fun k => σ (zabs k)) i✝ j✝ -/ rw [circ_apply, spec_apply]

lemma circ_congr (h : ∀ k, 2 * k ≤ n → σ k = τ k) : circ n σ = circ n τ := by
  simp only [circ, h _ (two_mul_zabs_le _)]

lemma circ_add : circ n σ + circ n τ = circ n fun k => σ k + τ k := by
  ext; /-> i✝ j✝ : ZMod n  ⊢ (circ n σ + circ n τ) i✝ j✝ = circ n (fun k => σ k + τ k) i✝ j✝ -/ simp [circ, add_mul, sum_add_distrib, add_div]

lemma circ_sub : circ n σ - circ n τ = circ n fun k => σ k - τ k := by
  ext; /-> i✝ j✝ : ZMod n  ⊢ (circ n σ - circ n τ) i✝ j✝ = circ n (fun k => σ k - τ k) i✝ j✝ -/ simp [circ, sub_mul, sub_div]

lemma circ_smul (c : ℝ) : c • circ n σ = circ n fun k => c * σ k := by
  ext; /-> i✝ j✝ : ZMod n  ⊢ (c • circ n σ) i✝ j✝ = circ n (fun k => c * σ k) i✝ j✝ -/ simp [circ, mul_assoc, ← mul_sum, mul_div]

lemma circ_mul : circ n σ * circ n τ = circ n fun k => σ k * τ k := by
  simp only [circ_eq_spec, spec_mul hartley_orth]

@[simp] lemma circ_const (c : ℝ) : circ n (fun _ => c) = c • 1 := by
  rw [circ_eq_spec, spec_const hartley_orth]

@[simp] lemma circ_transpose : (circ n σ)ᵀ = circ n σ := by
  ext; /-> i✝ j✝ : ZMod n  ⊢ (circ n σ)ᵀ i✝ j✝ = circ n σ i✝ j✝ -/ simp [circ_apply, mul_comm]

lemma circ_shift (x y t : ZMod n) : circ n σ (x + t) (y + t) = circ n σ x y := by
  simp [circ]

lemma circ_apply_self (x : ZMod n) : circ n σ x x = (∑ k : ZMod n, σ (zabs k)) / n := by
  simp [circ, cosK]

lemma circ_posSemidef (h : ∀ k, 2 * k ≤ n → 0 ≤ σ k) : (circ n σ).PosSemidef := by
  rw [circ_eq_spec]; /-> ⊢ (spec (hartley n) fun k => σ (zabs k)).PosSemidef -/ exact spec_posSemidef fun k => h _ (two_mul_zabs_le k)

lemma circ_posDef (h : ∀ k, 2 * k ≤ n → 0 < σ k) : (circ n σ).PosDef := by
  rw [circ_eq_spec]; /-> ⊢ (spec (hartley n) fun k => σ (zabs k)).PosDef -/ exact spec_posDef hartley_orth fun k => h _ (two_mul_zabs_le k)

lemma circ_inv (h : ∀ k, 2 * k ≤ n → σ k ≠ 0) : (circ n σ)⁻¹ = circ n fun k => (σ k)⁻¹ := by
  simp only [circ_eq_spec]; /-> ⊢ (spec (hartley n) fun k => σ (zabs k))⁻¹ = spec (hartley n) fun k => (σ (zabs k))⁻¹ -/ exact spec_inv hartley_orth fun k => h _ (two_mul_zabs_le k)

lemma det_circ : (circ n σ).det = ∏ k : ZMod n, σ (zabs k) := by
  rw [circ_eq_spec, det_spec hartley_orth]

lemma quad_circ_le {K : ℝ} (h : ∀ k, 2 * k ≤ n → σ k ≤ K) (v : ZMod n → ℝ) :
    v ⬝ᵥ circ n σ *ᵥ v ≤ K * ∑ x, v x ^ 2 := by
  rw [circ_eq_spec]; /-> ⊢ v ⬝ᵥ (spec (hartley n) fun k => σ (zabs k)) *ᵥ v ≤ K * ∑ x, v x ^ 2 -/ exact quad_spec_le hartley_orth (fun k => h _ (two_mul_zabs_le k)) v

lemma commute_of_shift {A B : Matrix (ZMod n) (ZMod n) ℝ} (hA : ∀ x y t, A (x + t) (y + t) = A x y)
    (hB : ∀ x y t, B (x + t) (y + t) = B x y) : A * B = B * A := by
  ext x y
  --> x y : ZMod n  ⊢ (A * B) x y = (B * A) x y
  rw [mul_apply, mul_apply]
  --> ⊢ ∑ j, A x j * B j y = ∑ j, B x j * A j y
  refine Fintype.sum_equiv (Equiv.subLeft (x + y)) _ _ fun z => ?_
  --> z : ZMod n  ⊢ A x z * B z y = B x ((Equiv.subLeft (x + y)) z) * A ((Equiv.subLeft (x + y)) z) y
  rw [Equiv.subLeft_apply, ← hA x z (y - z), ← hB z y (x - z)]; /-> ⊢ A (x + (y - z)) (z + (y - z)) * B (z + (x - z)) (y + (x - z)) = B x (x + y - z) * A (x + y - z) y -/ ring_nf

lemma circ_cos_mulVec (v : ZMod n → ℝ) (x : ZMod n) :
    (circ n (fun k => cos (2 * π * k / n)) *ᵥ v) x = (v (x + 1) + v (x - 1)) / 2 := by
  have h (k : ZMod n) : cos (2 * π * zabs k / n) = cosK k 1 := by
    rw [cos_zabs, cosK_eq_re, mul_one, ZMod.stdAddChar_apply, ZMod.toCircle_apply, ← Complex.exp_ofReal_mul_I_re]
    --> ⊢ (Complex.exp (↑(2 * π * ↑k.val / ↑n) * Complex.I)).re = (Complex.exp (2 * ↑π * Complex.I * ↑k.val / ↑n)).re
    push_cast; /-> ⊢ (Complex.exp (2 * ↑π * ↑k.val / ↑n * Complex.I)).re = (Complex.exp (2 * ↑π * Complex.I * ↑k.val / ↑n)).re -/ ring_nf
  have h' (y : ZMod n) : x - y - 1 = 0 ↔ x - 1 = y := by rw [sub_right_comm, sub_eq_zero]
  simp only [mulVec, dotProduct, circ, of_apply, h, cosK_mul, ← sum_div, sum_add_distrib, sum_cosK,
    sub_add_eq_add_sub, h']
  --> ⊢ ∑ x_1, ((if x + 1 - x_1 = 0 then ↑n else 0) + if x - 1 = x_1 then ↑n else 0) / 2 / ↑n * v x_1 = (v (x + 1) + v (x - 1)) / 2
  simp only [sub_eq_zero, div_mul_eq_mul_div, add_mul, ite_mul, zero_mul, ← sum_div, sum_add_distrib, sum_ite_eq, mem_univ, if_true]
  --> ⊢ (↑n * v (x + 1) + ↑n * v (x - 1)) / 2 / ↑n = (v (x + 1) + v (x - 1)) / 2
  have := NeZero.pos n
  --> this : 0 < n
  field_simp

lemma circ_khat2_mulVec (L : ℝ) (v : ZMod n → ℝ) (x : ZMod n) :
    (circ n (khat2 L n) *ᵥ v) x = (n / L) ^ 2 * (2 * v x - v (x + 1) - v (x - 1)) := by
  rw [funext (khat2_eq_cos L n), ← circ_smul, ← circ_sub, ← circ_smul]
  --> ⊢ (((↑n / L) ^ 2 • ((circ n fun x => 2) - 2 • circ n fun x => cos (2 * π * ↑x / ↑n))) *ᵥ v) x = …
  simp only [smul_mulVec, sub_mulVec, Pi.smul_apply, Pi.sub_apply, circ_cos_mulVec, circ_const, one_mulVec, smul_eq_mul]
  --> ⊢ (↑n / L) ^ 2 * (2 * v x - 2 * ((v (x + 1) + v (x - 1)) / 2)) = …
  ring

lemma quad_circ_khat2 (L : ℝ) (v : ZMod n → ℝ) :
    v ⬝ᵥ circ n (khat2 L n) *ᵥ v = (n / L) ^ 2 * ∑ x, (v (x + 1) - v x) ^ 2 := by
  have h := Equiv.sum_comp (.addRight (1 : ZMod n)) fun x => (n / L) ^ 2 * (v x * (v x - v (x - 1)))
  --> h : ∑ i, (↑n / L) ^ 2 * (v ((Equiv.addRight 1) i) * (v ((Equiv.addRight 1) i) - v ((Equiv.addRight 1) i - 1))) = ∑ i, (↑n / L) ^ 2 * (v i * (v i - v (i - 1)))
  rw [← sub_eq_zero, ← sub_eq_zero.2 h.symm]
  --> ⊢ v ⬝ᵥ circ n (khat2 L n) *ᵥ v - … = ∑ i, (↑n / L) ^ 2 * (v i * (v i - v (i - 1))) - ∑ i, (↑n / L) ^ 2 * (v ((Equiv.addRight 1) i) * (v ((Equiv.addRight 1) i) - v ((Equiv.addRight 1) i - 1)))
  simp only [dotProduct, mul_sum, ← sum_sub_distrib, circ_khat2_mulVec]
  --> ⊢ ∑ x, (v x * ((↑n / L) ^ 2 * (2 * v x - v (x + 1) - v (x - 1))) - (↑n / L) ^ 2 * (v (x + 1) - v x) ^ 2) = ∑ x, ((↑n / L) ^ 2 * (v x * (v x - v (x - 1))) - (↑n / L) ^ 2 * (v ((Equiv.addRight 1) x) * (v ((Equiv.addRight 1) x) - v ((Equiv.addRight 1) x - 1))))
  exact sum_congr rfl fun x _ => by simp; /-> x : ZMod n;  x✝ : x ∈ univ  ⊢ … - … = … - (↑n / L) ^ 2 * (v (x + 1) * (v (x + 1) - v x)) -/ ring

end Circ

/-! `torusCov n m vol σ` has eigenvalues `n * m / vol * σ p`, so it is an algebra morphism for `vol = n * m`. -/

variable {vol : ℝ} {σ τ : ℕ → ℕ → ℝ}

lemma torusCov_apply (x y : ZMod n × ZMod m) :
    torusCov n m vol σ x y = n * m / vol * circ n (fun i => circ m (σ i) x.2 y.2) x.1 y.1 := by
  simp only [torusCov, circ, of_apply, Fintype.sum_prod_type, sum_div, sum_mul, mul_sum]
  --> ⊢ ∑ x_1, ∑ i, σ (zabs x_1) (zabs i) * cosK x_1 (x.1 - y.1) * cosK i (x.2 - y.2) / vol = ∑ x_1, ∑ i, ↑n * ↑m / vol * (σ (zabs x_1) (zabs i) * cosK i (x.2 - y.2) / ↑m * cosK x_1 (x.1 - y.1) / ↑n)
  have := NeZero.pos n
  --> this : 0 < n
  have := NeZero.pos m
  --> this : 0 < m
  exact sum_congr rfl fun _ _ => sum_congr rfl fun _ _ => by field_simp

lemma torusCov_eq_spec :
    torusCov n m vol σ = spec (hartley n ⊗ₖ hartley m) fun p => n * m / vol * σ (zabs p.1) (zabs p.2) := by
  ext x y
  --> x y : ZMod n × ZMod m  ⊢ torusCov n m vol σ x y = spec … (fun p => …) x y
  simp only [torusCov_apply, circ_apply, spec_apply, Fintype.sum_prod_type, sum_mul, mul_sum, kroneckerMap_apply]
  --> ⊢ ∑ x_1, ∑ i, ↑n * ↑m / vol * (σ (zabs x_1) (zabs i) * (hartley m x.2 i * hartley m y.2 i) * (hartley n x.1 x_1 * hartley n y.1 x_1)) = ∑ x_1, ∑ x_2, ↑n * ↑m / vol * σ (zabs x_1) (zabs x_2) * (hartley n x.1 x_1 * hartley m x.2 x_2 * (hartley n y.1 x_1 * hartley m y.2 x_2))
  exact sum_congr rfl fun _ _ => sum_congr rfl fun _ _ => by ring

lemma card_div_self : (n * m : ℝ) / (n * m) = 1 := div_self (NeZero.ne _)

lemma torusCov_kron (f g : ℕ → ℝ) : torusCov n m (n * m) (fun i j => f i * g j) = circ n f ⊗ₖ circ m g := by
  ext x y
  --> x y : ZMod n × ZMod m
  --> ⊢ torusCov n m (↑n * ↑m) (fun i j => f i * g j) x y = kroneckerMap (fun x1 x2 => x1 * x2) (circ n f) (circ m g) x y
  simp only [torusCov_apply, card_div_self, one_mul, ← circ_smul, Matrix.smul_apply, smul_eq_mul]
  --> ⊢ circ n (fun i => f i * circ m g x.2 y.2) x.1 y.1 = …
  simp only [mul_comm (f _), ← circ_smul]
  --> ⊢ (circ m g x.2 y.2 • circ n f) x.1 y.1 = kroneckerMap (fun x1 x2 => x1 * x2) (circ n f) (circ m g) x y
  exact mul_comm _ _

@[simp] lemma torusCov_apply_self (x : ZMod n × ZMod m) : torusCov n m vol σ x x = torusVar n m vol σ := by
  simp [torusCov, torusVar, cosK]

lemma torusCov_congr (h : ∀ i j, 2 * i ≤ n → 2 * j ≤ m → σ i j = τ i j) :
    torusCov n m vol σ = torusCov n m vol τ := by
  simp only [torusCov, h _ _ (two_mul_zabs_le _) (two_mul_zabs_le _)]

lemma torusVar_congr (h : ∀ i j, 2 * i ≤ n → 2 * j ≤ m → σ i j = τ i j) :
    torusVar n m vol σ = torusVar n m vol τ := by
  simp only [← torusCov_apply_self 0, torusCov_congr h]

lemma torusZ_congr {g : ℝ} (h : ∀ i j, 2 * i ≤ n → 2 * j ≤ m → σ i j = τ i j) :
    torusZ n m vol g σ = torusZ n m vol g τ := by
  simp only [torusZ, torusCov_congr h, torusVar_congr h]

lemma torusCov_add : torusCov n m vol σ + torusCov n m vol τ = torusCov n m vol fun i j => σ i j + τ i j := by
  ext; /-> i✝ j✝ : ZMod n × ZMod m  ⊢ (torusCov n m vol σ + torusCov n m vol τ) i✝ j✝ = torusCov n m vol (fun i j => σ i j + τ i j) i✝ j✝ -/ simp [torusCov, add_mul, sum_add_distrib, add_div]

lemma torusCov_smul (c : ℝ) : c • torusCov n m vol σ = torusCov n m vol fun i j => c * σ i j := by
  ext; /-> i✝ j✝ : ZMod n × ZMod m  ⊢ (c • torusCov n m vol σ) i✝ j✝ = torusCov n m vol (fun i j => c * σ i j) i✝ j✝ -/ simp [torusCov, mul_assoc, ← mul_sum, mul_div]

lemma torusVar_add : torusVar n m vol σ + torusVar n m vol τ = torusVar n m vol fun i j => σ i j + τ i j := by
  simp [torusVar, sum_add_distrib, add_div]

lemma torusVar_smul (c : ℝ) : c * torusVar n m vol σ = torusVar n m vol fun i j => c * σ i j := by
  simp [torusVar, ← mul_sum, mul_div]

lemma torusVar_mono (hvol : 0 < vol) (h : ∀ i j, 2 * i ≤ n → 2 * j ≤ m → σ i j ≤ τ i j) :
    torusVar n m vol σ ≤ torusVar n m vol τ := by
  unfold torusVar; gcongr; /-> p : ZMod n × ZMod m;  a✝ : p ∈ univ  ⊢ σ (zabs p.1) (zabs p.2) ≤ τ (zabs p.1) (zabs p.2) -/ exact h _ _ (two_mul_zabs_le _) (two_mul_zabs_le _)

lemma torusVar_nonneg (hvol : 0 < vol) (h : ∀ i j, 2 * i ≤ n → 2 * j ≤ m → 0 ≤ σ i j) :
    0 ≤ torusVar n m vol σ := by
  simpa [torusVar] using torusVar_mono hvol h

lemma torusCov_const (c : ℝ) : torusCov n m vol (fun _ _ => c) = (n * m / vol * c) • 1 := by
  rw [torusCov_eq_spec, spec_const hartley2_orth]

lemma torusCov_mul :
    torusCov n m (n * m) σ * torusCov n m vol τ = torusCov n m vol fun i j => σ i j * τ i j := by
  simp only [torusCov_eq_spec, spec_mul hartley2_orth, card_div_self, one_mul, mul_left_comm]

lemma torusCov_posSemidef (hvol : 0 < vol) (h : ∀ i j, 2 * i ≤ n → 2 * j ≤ m → 0 ≤ σ i j) :
    (torusCov n m vol σ).PosSemidef := by
  rw [torusCov_eq_spec]
  --> ⊢ (spec (kroneckerMap (fun x1 x2 => x1 * x2) (hartley n) (hartley m)) fun p => ↑n * ↑m / vol * σ (zabs p.1) (zabs p.2)).PosSemidef
  exact spec_posSemidef fun p => mul_nonneg (by positivity) (h _ _ (two_mul_zabs_le _) (two_mul_zabs_le _))

lemma torusCov_posDef (hvol : 0 < vol) (h : ∀ i j, 2 * i ≤ n → 2 * j ≤ m → 0 < σ i j) :
    (torusCov n m vol σ).PosDef := by
  have := NeZero.pos n
  --> this : 0 < n
  have := NeZero.pos m
  --> this : 0 < m
  rw [torusCov_eq_spec]
  --> ⊢ (spec (kroneckerMap (fun x1 x2 => x1 * x2) (hartley n) (hartley m)) fun p => ↑n * ↑m / vol * σ (zabs p.1) (zabs p.2)).PosDef
  exact spec_posDef hartley2_orth fun p => mul_pos (by positivity) (h _ _ (two_mul_zabs_le _) (two_mul_zabs_le _))

lemma torusCov_inv (hvol : 0 < vol) (h : ∀ i j, 2 * i ≤ n → 2 * j ≤ m → σ i j * τ i j = vol / (n * m)) :
    (torusCov n m (n * m) σ)⁻¹ = torusCov n m vol τ := by
  apply inv_eq_right_inv
  --> ⊢ torusCov n m (↑n * ↑m) σ * torusCov n m vol τ = 1
  rw [torusCov_mul, torusCov_congr h, torusCov_const, div_mul_div_cancel₀ hvol.ne', card_div_self, one_smul]

lemma det_torusCov : (torusCov n m (n * m) σ).det = ∏ k : ZMod n, ∏ j : ZMod m, σ (zabs k) (zabs j) := by
  simp only [torusCov_eq_spec, det_spec hartley2_orth, card_div_self, one_mul, Fintype.prod_prod_type]

lemma quad_torusCov_le (hvol : 0 < vol) {K : ℝ} (h : ∀ i j, 2 * i ≤ n → 2 * j ≤ m → σ i j ≤ K)
    (v : ZMod n × ZMod m → ℝ) : v ⬝ᵥ torusCov n m vol σ *ᵥ v ≤ n * m / vol * K * ∑ x, v x ^ 2 := by
  rw [torusCov_eq_spec]
  --> ⊢ v ⬝ᵥ (spec (kroneckerMap (fun x1 x2 => x1 * x2) (hartley n) (hartley m)) fun p => ↑n * ↑m / vol * σ (zabs p.1) (zabs p.2)) *ᵥ v ≤ ↑n * ↑m / vol * K * ∑ x, v x ^ 2
  refine quad_spec_le hartley2_orth (fun p => ?_) v
  --> p : ZMod n × ZMod m  ⊢ ↑n * ↑m / vol * σ (zabs p.1) (zabs p.2) ≤ ↑n * ↑m / vol * K
  gcongr; /-> ⊢ σ (zabs p.1) (zabs p.2) ≤ K -/ exact h _ _ (two_mul_zabs_le _) (two_mul_zabs_le _)

lemma quad_torusCov_fst (f : ℕ → ℝ) (φ : ZMod n × ZMod m → ℝ) :
    φ ⬝ᵥ torusCov n m (n * m) (fun i _ => f i) *ᵥ φ = ∑ t, (fun x => φ (x, t)) ⬝ᵥ circ n f *ᵥ fun x => φ (x, t) := by
  have := torusCov_kron (n := n) (m := m) f fun _ => 1
  --> this : (torusCov n m (↑n * ↑m) fun i j => f i * 1) = kroneckerMap (fun x1 x2 => x1 * x2) (circ n f) (circ m fun x => 1)
  simp only [mul_one] at this
  --> this : (torusCov n m (↑n * ↑m) fun i j => f i) = kroneckerMap (fun x1 x2 => x1 * x2) (circ n f) (circ m fun x => 1)
  simp [this, dotProduct, mulVec, Fintype.sum_prod_type_right, Matrix.one_apply]

lemma quad_torusCov_snd (f : ℕ → ℝ) (φ : ZMod n × ZMod m → ℝ) :
    φ ⬝ᵥ torusCov n m (n * m) (fun _ j => f j) *ᵥ φ = ∑ x, (fun t => φ (x, t)) ⬝ᵥ circ m f *ᵥ fun t => φ (x, t) := by
  have := torusCov_kron (n := n) (m := m) (fun _ => 1) f
  --> this : (torusCov n m (↑n * ↑m) fun i j => 1 * f j) = kroneckerMap (fun x1 x2 => x1 * x2) (circ n fun x => 1) (circ m f)
  simp only [one_mul] at this
  --> this : (torusCov n m (↑n * ↑m) fun i j => f j) = kroneckerMap (fun x1 x2 => x1 * x2) (circ n fun x => 1) (circ m f)
  simp [this, dotProduct, mulVec, Fintype.sum_prod_type, Matrix.one_apply]

/-- The nearest-neighbour action. -/
lemma quad_torusCov_khat2 (c L T : ℝ) (φ : ZMod n × ZMod m → ℝ) :
    φ ⬝ᵥ torusCov n m (n * m) (fun i j => c * (1 + khat2 L n i + khat2 T m j)) *ᵥ φ =
      c * ∑ x, ((n / L) ^ 2 * (φ (x + (1, 0)) - φ x) ^ 2 + (m / T) ^ 2 * (φ (x + (0, 1)) - φ x) ^ 2 + φ x ^ 2) := by
  rw [← torusCov_smul, ← torusCov_add, ← torusCov_add, torusCov_const]
  --> ⊢ φ ⬝ᵥ (c • (((↑n * ↑m / (↑n * ↑m) * 1) • 1 + torusCov n m (↑n * ↑m) fun i j => khat2 L n i) + torusCov n m (↑n * ↑m) fun i => khat2 T m)) *ᵥ φ = …
  simp only [smul_mulVec, add_mulVec, dotProduct_smul, dotProduct_add, quad_torusCov_fst, quad_torusCov_snd,
    quad_circ_khat2, card_div_self, one_mulVec, smul_eq_mul, sum_add_distrib, ← mul_sum]
  --> ⊢ c * (1 * 1 * φ ⬝ᵥ φ + (↑n / L) ^ 2 * ∑ i, ∑ x, (φ (x + 1, i) - φ (x, i)) ^ 2 + (↑m / T) ^ 2 * ∑ i, ∑ x, (φ (i, x + 1) - φ (i, x)) ^ 2) = c * ((↑n / L) ^ 2 * ∑ i, (φ (i + (1, 0)) - φ i) ^ 2 + (↑m / T) ^ 2 * ∑ i, (φ (i + (0, 1)) - φ i) ^ 2 + ∑ x, φ x ^ 2)
  rw [sum_comm]
  --> ⊢ c * (1 * 1 * φ ⬝ᵥ φ + (↑n / L) ^ 2 * ∑ y, ∑ x, (φ (y + 1, x) - φ (y, x)) ^ 2 + …) = …
  simp only [dotProduct, ← sq, Fintype.sum_prod_type, Prod.mk_add_mk, add_zero]
  --> ⊢ c * (1 ^ 2 * ∑ x, ∑ y, φ (x, y) ^ 2 + … + …) = c * ((↑n / L) ^ 2 * ∑ y, ∑ x, (φ (y + 1, x) - φ (y, x)) ^ 2 + (↑m / T) ^ 2 * ∑ x, ∑ x_1, (φ (x, x_1 + 1) - φ (x, x_1)) ^ 2 + ∑ x, ∑ y, φ (x, y) ^ 2)
  ring

end
end Phi.Gauss
end

section -- Gauss.WickZ
/-! Jensen, conditioning and Hölder inequalities for `gaussZ` and `torusZ`. -/

namespace Phi.Gauss
open MeasureTheory ProbabilityTheory Filter Topology Real Matrix

section
variable {Ω : Type*} [MeasurableSpace Ω] {μ : Measure Ω} [IsProbabilityMeasure μ] {F G : Ω → ℝ}

lemma exp_integral_le (hF : Integrable F μ) (h : Integrable (fun x => exp (F x)) μ) :
    exp (∫ x, F x ∂μ) ≤ ∫ x, exp (F x) ∂μ :=
  convexOn_exp.map_integral_le continuousOn_exp isClosed_univ (by simp) hF h

lemma log_integral_exp_le (hF : Integrable (fun x => exp (F x)) μ) (hG : Integrable (fun x => exp (G x)) μ)
    {a b : ℝ} (ha : 0 ≤ a) (hb : 0 ≤ b) (hab : a + b = 1) :
    log (∫ x, exp (a * F x + b * G x) ∂μ) ≤ a * log (∫ x, exp (F x) ∂μ) + b * log (∫ x, exp (G x) ∂μ) := by
  have eA := exp_log (integral_exp_pos hF)
  --> eA : rexp (log (∫ (x : Ω), rexp (F x) ∂μ)) = ∫ (x : Ω), rexp (F x) ∂μ
  have eB := exp_log (integral_exp_pos hG)
  --> eB : rexp (log (∫ (x : Ω), rexp (G x) ∂μ)) = ∫ (x : Ω), rexp (G x) ∂μ
  generalize log (∫ x, exp (F x) ∂μ) = A, log (∫ x, exp (G x) ∂μ) = B at *
  --> A B : ℝ;  eA : rexp A = ∫ (x : Ω), rexp (F x) ∂μ;  eB : rexp B = ∫ (x : Ω), rexp (G x) ∂μ
  --> ⊢ log (∫ (x : Ω), rexp (a * F x + b * G x) ∂μ) ≤ a * A + b * B
  have h (x : Ω) : exp (a * F x + b * G x) ≤ exp (a * A + b * B) * (a * (exp (F x) / exp A) + b * (exp (G x) / exp B)) := by
    have := convexOn_exp.2 (Set.mem_univ (F x - A)) (Set.mem_univ (G x - B)) ha hb hab
    --> this : rexp (a • (F x - A) + b • (G x - B)) ≤ a • rexp (F x - A) + b • rexp (G x - B)
    simp only [smul_eq_mul, exp_sub] at this
    --> this : rexp (a * (F x - A) + b * (G x - B)) ≤ a * (rexp (F x) / rexp A) + b * (rexp (G x) / rexp B)
    grw [← this, ← exp_add, exp_le_exp]; /-> ⊢ a * F x + b * G x ≤ a * A + b * B + (a * (F x - A) + b * (G x - B)) -/ linarith
  have hi : Integrable (fun x => exp (a * F x + b * G x)) μ := by
    have := aemeasurable_of_aemeasurable_exp hF.aemeasurable
    --> this : AEMeasurable F μ
    have := aemeasurable_of_aemeasurable_exp hG.aemeasurable
    --> this : AEMeasurable G μ
    exact .mono' (by fun_prop) (by fun_prop) (.of_forall fun x => (abs_exp _).trans_le (h x))
  rw [log_le_iff_le_exp (integral_exp_pos hi)]
  --> ⊢ ∫ (x : Ω), rexp (a * F x + b * G x) ∂μ ≤ rexp (a * A + b * B)
  refine (integral_mono hi (by fun_prop) h).trans ?_
  --> ⊢ ∫ (x : Ω), rexp (a * A + b * B) * (a * (rexp (F x) / rexp A) + b * (rexp (G x) / rexp B)) ∂μ ≤ rexp (a * A + b * B)
  rw [integral_const_mul, integral_add (by fun_prop) (by fun_prop)]
  --> ⊢ rexp (a * A + b * B) * (∫ (a_1 : Ω), a * (rexp (F a_1) / rexp A) ∂μ + ∫ (a : Ω), b * (rexp (G a) / rexp B) ∂μ) ≤ rexp (a * A + b * B)
  simp [integral_const_mul, integral_div, ← eA, ← eB, hab]

lemma integral_exp_neg_sq {s : ℝ} (hs : 0 < 1 + 2 * s) :
    ∫ t, exp (-s * t ^ 2) ∂gaussianReal 0 1 = exp (-(log (1 + 2 * s) / 2)) := by
  trans ∫ t, (√(2 * π))⁻¹ * exp (-((1 + 2 * s) / 2) * t ^ 2)
  --> ⊢ ∫ (t : ℝ), rexp (-s * t ^ 2) ∂gaussianReal 0 1 = ∫ (t : ℝ), (√(2 * π))⁻¹ * rexp (-((1 + 2 * s) / 2) * t ^ 2)
  · rw [integral_gaussianReal_eq_integral_smul one_ne_zero]
    --> ⊢ ∫ (x : ℝ), gaussianPDFReal 0 1 x • rexp (-s * x ^ 2) = …
    congr with t
    --> t : ℝ  ⊢ gaussianPDFReal 0 1 t • rexp (-s * t ^ 2) = (√(2 * π))⁻¹ * rexp (-((1 + 2 * s) / 2) * t ^ 2)
    rw [gaussianPDFReal, smul_eq_mul, mul_assoc, ← exp_add]; push_cast; /-> ⊢ (√(2 * π * 1))⁻¹ * rexp (-(t - 0) ^ 2 / (2 * 1) + -s * t ^ 2) = … -/ ring_nf
  --> ⊢ ∫ (t : ℝ), (√(2 * π))⁻¹ * rexp (-((1 + 2 * s) / 2) * t ^ 2) = rexp (-(log (1 + 2 * s) / 2))
  · rw [integral_const_mul, integral_gaussian, exp_neg, exp_half, exp_log hs, ← sqrt_inv, ← sqrt_inv,
      ← sqrt_mul (by positivity)]
    --> ⊢ √((2 * π)⁻¹ * (π / ((1 + 2 * s) / 2))) = √(1 + 2 * s)⁻¹
    congr 1; /-> ⊢ (2 * π)⁻¹ * (π / ((1 + 2 * s) / 2)) = (1 + 2 * s)⁻¹ -/ field_simp

lemma sub_log_le_sq {x : ℝ} (h : 0 ≤ x) : x - log (1 + 2 * x) / 2 ≤ x ^ 2 := by
  grw [← le_log_one_add_of_nonneg (by positivity)]
  --> ⊢ x - 2 * (2 * x) / (2 * x + 2) / 2 ≤ x ^ 2
  field_simp; /-> ⊢ x * (x + 1 - 1) ≤ x ^ 2 * (x + 1) -/ linarith [pow_nonneg h 3]

lemma sub_log_le_two_sq {x : ℝ} (h : 0 ≤ 1 + 4 * x) : x - log (1 + 2 * x) / 2 ≤ 2 * x ^ 2 := by
  rcases le_total 0 x with h0 | h0
  --> h0 : 0 ≤ x
  · linarith [sub_log_le_sq h0, sq_nonneg x]
  --> h0 : x ≤ 0
  suffices -(4 * x ^ 2 - 2 * x) ≤ log (1 + 2 * x) by linarith
  have h1 : 0 < 1 + 2 * x := by linarith
  grw [le_log_iff_exp_le h1, exp_neg, inv_le_iff_one_le_mul₀ (exp_pos _),
    ← quadratic_le_exp_of_nonneg (by linarith [sq_nonneg x])]
  --> ⊢ 1 ≤ (1 + 2 * x) * (1 + (4 * x ^ 2 - 2 * x) + (4 * x ^ 2 - 2 * x) ^ 2 / 2)
  have : 0 ≤ 1 + 2 * x - 4 * x ^ 2 + 8 * x ^ 3 := by nlinarith [mul_nonneg h (sq_nonneg x)]
  linarith [mul_nonneg this (sq_nonneg x)]

end

section
variable {ι : Type} [Fintype ι] [DecidableEq ι] {B C : Matrix ι ι ℝ} {κ c d : ℝ}

lemma gaussZ_pos (hκ : 0 ≤ κ) : 0 < gaussZ C κ c := by
  rw [gaussZ_eq]; /-> ⊢ 0 < ∫ (φ : ι → ℝ), rexp (-κ * ∑ x, Problem.wick c (φ x)) ∂gauss C -/ exact integral_exp_pos (tame_exp_wick hκ c).integrable

lemma gaussZ_le_exp (hκ : 0 ≤ κ) : gaussZ C κ c ≤ exp (6 * κ * Fintype.card ι * c ^ 2) := by
  simpa [gaussZ_eq] using integral_mono (μ := gauss C) (tame_exp_wick hκ c).integrable (integrable_const _)
    fun φ => exp_le_exp.2 (neg_mul_sum_wick_le hκ c φ)

/-- Conditioning. -/
lemma gaussZ_le_add (hB : B.PosSemidef) (hC : C.PosSemidef) (hκ : 0 ≤ κ) (hd : ∀ x, C x x = d) :
    gaussZ B κ c ≤ gaussZ (B + C) κ (c + d) := by
  have h := tame_exp_wick (ι := ι) hκ (c + d)
  --> h : Tame fun φ => rexp (-κ * ∑ x, Problem.wick (c + d) (φ x))
  rw [gaussZ_eq, gaussZ_eq, integral_gauss_add hB hC h.integrable]
  --> ⊢ ∫ (φ : ι → ℝ), rexp (-κ * ∑ x, Problem.wick c (φ x)) ∂gauss B ≤ ∫ (ψ : ι → ℝ), ∫ (φ : ι → ℝ), rexp (-κ * ∑ x, Problem.wick (c + d) ((ψ + φ) x)) ∂gauss C ∂gauss B
  refine integral_mono (tame_exp_wick hκ c).integrable
    (Tame.integral (by exact h.comp (tame_id.fst.add tame_id.snd))).integrable fun ψ => ?_
  --> ψ : ι → ℝ  ⊢ rexp (-κ * ∑ x, Problem.wick c (ψ x)) ≤ …
  refine le_of_eq_of_le ?_ (exp_integral_le (Tame.integrable (by fun_prop)) (h.comp (by fun_prop)).integrable)
  --> ⊢ … = rexp (∫ (x : ι → ℝ), -κ * ∑ x_1, Problem.wick (c + d) ((ψ + x) x_1) ∂gauss C)
  rw [integral_const_mul, integral_finsetSum _ fun _ _ => Tame.integrable (by fun_prop)]
  --> ⊢ … = rexp (-κ * ∑ i, ∫ (a : ι → ℝ), Problem.wick (c + d) ((ψ + a) i) ∂gauss C)
  simp [integral_wick_gauss hC, hd]

lemma exp_le_gaussZ (hC : C.PosSemidef) (hκ : 0 ≤ κ) (hd : ∀ x, C x x = d) :
    exp (-3 * κ * Fintype.card ι * (c - d) ^ 2) ≤ gaussZ C κ c := by
  convert gaussZ_le_add (c := c - d) .zero hC hκ hd using 1 <;> simp [gaussZ_eq, Problem.wick]
  --> ⊢ 3 * κ * ↑(Fintype.card ι) * (c - d) ^ 2 = κ * (↑(Fintype.card ι) * (3 * (c - d) ^ 2))
  ring

lemma convexOn_log_gaussZ : ConvexOn ℝ (Set.Ici 0) fun κ => log (gaussZ C κ c) := by
  refine ⟨convex_Ici 0, fun x hx y hy a b ha hb hab => ?_⟩
  --> x : ℝ;  hx : x ∈ Set.Ici 0;  y : ℝ;  hy : y ∈ Set.Ici 0;  a b : ℝ;  ha : 0 ≤ a;  hb : 0 ≤ b
  --> hab : a + b = 1
  --> ⊢ (fun κ => log (gaussZ C κ c)) (a • x + b • y) ≤ a • (fun κ => log (gaussZ C κ c)) x + b • (fun κ => log (gaussZ C κ c)) y
  simp only [gaussZ_eq, smul_eq_mul]
  --> ⊢ log (∫ (φ : ι → ℝ), rexp (-(a * x + b * y) * ∑ x, Problem.wick c (φ x)) ∂gauss C) ≤ a * log (∫ (φ : ι → ℝ), rexp (-x * ∑ x, Problem.wick c (φ x)) ∂gauss C) + b * log (∫ (φ : ι → ℝ), rexp (-y * ∑ x, Problem.wick c (φ x)) ∂gauss C)
  convert log_integral_exp_le (μ := gauss C) (tame_exp_wick hx c).integrable (tame_exp_wick hy c).integrable ha hb hab using 3
  --> ⊢ partialOrder.toLE = instLE
  · rfl
  --> ⊢ (fun φ => …) = fun x_1 => rexp (a * (-x * ∑ x, Problem.wick c (x_1 x)) + b * (-y * ∑ x, Problem.wick c (x_1 x)))
  ext; /-> x✝ : ι → ℝ  ⊢ rexp (-(a * x + b * y) * ∑ x, Problem.wick c (x✝ x)) = rexp (a * (-x * ∑ x, Problem.wick c (x✝ x)) + b * (-y * ∑ x, Problem.wick c (x✝ x))) -/ ring_nf

lemma log_gaussZ_le_mid (hκ : 0 ≤ κ) (c d : ℝ) : 2 * log (gaussZ C κ c) ≤
    log (gaussZ C κ (c + d)) + log (gaussZ C κ (c + -d)) + 6 * (κ * Fintype.card ι) * d ^ 2 := by
  have := log_integral_exp_le (μ := gauss C) (tame_exp_wick hκ (c + d)).integrable
    (tame_exp_wick hκ (c + -d)).integrable (by simp) (by simp) (add_halves 1)
  --> this : log (∫ (x : ι → ℝ), rexp (1 / 2 * (-κ * ∑ x_1, Problem.wick (c + d) (x x_1)) + 1 / 2 * (-κ * ∑ x_1, Problem.wick (c + -d) (x x_1))) ∂gauss C) ≤ 1 / 2 * log (∫ (x : ι → ℝ), rexp (-κ * ∑ x_1, Problem.wick (c + d) (x x_1)) ∂gauss C) + 1 / 2 * log (∫ (x : ι → ℝ), rexp (-κ * ∑ x_1, Problem.wick (c + -d) (x x_1)) ∂gauss C)
  have e (φ : ι → ℝ) : 1 / 2 * (-κ * ∑ x, Problem.wick (c + d) (φ x)) + 1 / 2 * (-κ * ∑ x, Problem.wick (c + -d) (φ x)) =
      -κ * ∑ x, Problem.wick c (φ x) + ∑ _x : ι, -3 * κ * d ^ 2 := by
    simp only [Finset.mul_sum, ← Finset.sum_add_distrib, Problem.wick]; congr with x; /-> x : ι  ⊢ 1 / 2 * (-κ * (φ x ^ 4 - 6 * (c + d) * φ x ^ 2 + 3 * (c + d) ^ 2)) + 1 / 2 * (-κ * (φ x ^ 4 - 6 * (c + -d) * φ x ^ 2 + 3 * (c + -d) ^ 2)) = -κ * (φ x ^ 4 - 6 * c * φ x ^ 2 + 3 * c ^ 2) + -3 * κ * d ^ 2 -/ ring
  simp only [e, exp_add, integral_mul_const, ← gaussZ_eq, log_mul (gaussZ_pos hκ).ne' (exp_ne_zero _)] at this
  --> this : log (gaussZ C κ c) + log (rexp (∑ _x, -3 * κ * d ^ 2)) ≤ 1 / 2 * log (gaussZ C κ (c + d)) + 1 / 2 * log (gaussZ C κ (c + -d))
  simp at this; /-> this : log (gaussZ C κ c) ≤ 2⁻¹ * log (gaussZ C κ (c + d)) + 2⁻¹ * log (gaussZ C κ (c + -d)) + ↑(Fintype.card ι) * (3 * κ * d ^ 2) -/ linarith

lemma integral_exp_neg_sum_sq {U : Matrix ι ι ℝ} (hU : Uᵀ * U = 1) {l : ι → ℝ} {β : ℝ} (hl : ∀ k, 0 ≤ l k)
    (h : ∀ k, 0 < 1 + 2 * (β * l k)) :
    ∫ φ, exp (-β * ∑ x, φ x ^ 2) ∂gauss (spec U l) = exp (∑ k, -(log (1 + 2 * (β * l k)) / 2)) := by
  have e : spec U l = (U * diagonal fun k => √(l k)) * 1 * (U * diagonal fun k => √(l k))ᵀ := by
    rw [mul_one, transpose_mul, ← mul_assoc, mul_assoc U]; /-> ⊢ spec U l = U * ((diagonal fun k => √(l k)) * (diagonal fun k => √(l k))ᵀ) * Uᵀ -/ simp [spec, hl]
  have n (v : ι → ℝ) : ∑ x, (U *ᵥ v) x ^ 2 = ∑ x, v x ^ 2 := by
    simp only [sq]; rw [← dotProduct, dotProduct_mulVec, vecMul_mulVec, hU, vecMul_one]; /-> ⊢ v ⬝ᵥ v = ∑ x, v x * v x -/ rfl
  rw [e, integral_gauss_conj .one _ (by fun_prop), gauss_one]
  --> ⊢ (∫ (φ : ι → ℝ), rexp (-β * ∑ x, ((U * diagonal fun k => √(l k)) *ᵥ φ) x ^ 2) ∂Measure.pi fun x => gaussianReal 0 1) = …
  simp only [← mulVec_mulVec, n, mulVec_diagonal, Finset.mul_sum, exp_sum, ← integral_exp_neg_sq (h _),
    ← integral_fintype_prod_eq_prod, mul_pow, sq_sqrt (hl _), neg_mul_eq_neg_mul, mul_assoc]

end

variable {n m : ℕ} [NeZero n] [NeZero m] {vol g g' c η : ℝ} {σ τ : ℕ → ℕ → ℝ}

lemma torusZ_pos (hvol : 0 < vol) (hg : 0 ≤ g) : 0 < torusZ n m vol g σ := gaussZ_pos (by positivity)

lemma torusZ_mono (hvol : 0 < vol) (hg : 0 ≤ g) (h : ∀ i j, 2 * i ≤ n → 2 * j ≤ m → 0 ≤ σ i j ∧ σ i j ≤ τ i j) :
    torusZ n m vol g σ ≤ torusZ n m vol g τ := by
  simpa [torusCov_add, torusVar_add, torusZ] using gaussZ_le_add (κ := g * vol / (n * m)) (c := torusVar n m vol σ)
    (torusCov_posSemidef hvol fun i j hi hj => (h i j hi hj).1)
    (torusCov_posSemidef hvol fun i j hi hj => sub_nonneg.2 (h i j hi hj).2) (by positivity) torusCov_apply_self

lemma log_torusZ_nonneg (hvol : 0 < vol) (hg : 0 ≤ g) (h : ∀ i j, 2 * i ≤ n → 2 * j ≤ m → 0 ≤ σ i j) :
    0 ≤ log (torusZ n m vol g σ) :=
  log_nonneg <| le_trans (by simp) (exp_le_gaussZ (torusCov_posSemidef hvol h) (by positivity) torusCov_apply_self)

lemma log_gaussZ_le_aux {d K : ℝ} (hvol : 0 < vol) (hg : 0 ≤ g) (hη : 0 < η) (hη1 : η < 1)
    (h : ∀ i j, 2 * i ≤ n → 2 * j ≤ m → 0 ≤ σ i j ∧ let x := 6 * g * d / η * σ i j
      0 < 1 + 2 * x ∧ x - log (1 + 2 * x) / 2 ≤ K * x ^ 2) :
    log (gaussZ (torusCov n m vol σ) (g * vol / (n * m)) (torusVar n m vol σ - d)) ≤
      (1 - η) * log (torusZ n m vol (g / (1 - η)) σ) +
        K * (6 * g * d) ^ 2 / η * ∑ p : ZMod n × ZMod m, σ (zabs p.1) (zabs p.2) ^ 2 := by
  have := NeZero.pos n
  --> this : 0 < n
  have := NeZero.pos m
  --> this : 0 < m
  have h1 := sub_pos.2 hη1
  --> h1 : 0 < 1 - η
  replace h (p : ZMod n × ZMod m) := h _ _ (two_mul_zabs_le p.1) (two_mul_zabs_le p.2)
  --> h : ∀ (p : ZMod n × ZMod m), 0 ≤ σ (zabs p.1) (zabs p.2) ∧ let x := 6 * g * d / η * σ (zabs p.1) (zabs p.2); …
  have e (s : ℝ) : 6 * g * d / η * vol / (n * m) * (n * m / vol * s) = 6 * g * d / η * s := by field_simp
  have hI := integral_exp_neg_sum_sq hartley2_orth (fun p => mul_nonneg (by positivity) (h p).1)
    fun p => (h p).2.1.trans_eq (congrArg (1 + 2 * ·) (e _).symm)
  --> hI : ∫ (φ : ZMod n × ZMod m → ℝ), rexp (-(6 * g * d / η * vol / (↑n * ↑m)) * ∑ x, φ x ^ 2) ∂gauss (spec (kroneckerMap (fun x1 x2 => x1 * x2) (hartley n) (hartley m)) fun p => ↑n * ↑m / vol * σ (zabs p.1) (zabs p.2)) = rexp (∑ k, -(log (1 + 2 * (6 * g * d / η * vol / (↑n * ↑m) * (↑n * ↑m / vol * σ (zabs k.1) (zabs k.2)))) / 2))
  simp only [← torusCov_eq_spec, e] at hI
  --> hI : ∫ (φ : ZMod n × ZMod m → ℝ), … ∂gauss (torusCov n m vol σ) = rexp (∑ x, -(log (1 + 2 * (6 * g * d / η * σ (zabs x.1) (zabs x.2))) / 2))
  have := log_integral_exp_le (μ := gauss (torusCov n m vol σ))
    (G := fun φ => -(6 * g * d / η * vol / (n * m)) * ∑ x, φ x ^ 2 + g * vol / η * (6 * d * torusVar n m vol σ - 3 * d ^ 2))
    (tame_exp_wick (κ := g / (1 - η) * vol / (n * m)) (by positivity) (torusVar n m vol σ)).integrable
    (.of_integral_ne_zero (by simp only [exp_add, integral_mul_const, hI]; positivity)) h1.le hη.le (by simp)
  refine le_of_eq_of_le ?_ (this.trans (add_le_add (by rw [torusZ, gaussZ_eq]) ?_))
  --> ⊢ … = log (∫ (x : ZMod n × ZMod m → ℝ), rexp ((1 - η) * (-(g / (1 - η) * vol / (↑n * ↑m)) * ∑ x_1, Problem.wick (torusVar n m vol σ) (x x_1)) + η * (-(6 * g * d / η * vol / (↑n * ↑m)) * ∑ x_1, x x_1 ^ 2 + g * vol / η * (6 * d * torusVar n m vol σ - 3 * d ^ 2))) ∂gauss (torusCov n m vol σ))
  · rw [gaussZ_eq]; congr with φ; congr 1
    --> φ : ZMod n × ZMod m → ℝ
    --> ⊢ -(g * vol / (↑n * ↑m)) * ∑ x, Problem.wick (torusVar n m vol σ - d) (φ x) = (1 - η) * (-(g / (1 - η) * vol / (↑n * ↑m)) * ∑ x, Problem.wick (torusVar n m vol σ) (φ x)) + η * (-(6 * g * d / η * vol / (↑n * ↑m)) * ∑ x, φ x ^ 2 + …)
    simp [Problem.wick, Finset.sum_add_distrib, ← Finset.mul_sum]
    --> ⊢ -(g * vol / (↑n * ↑m) * (∑ x, φ x ^ 4 - 6 * (torusVar n m vol σ - d) * ∑ i, φ i ^ 2 + ↑n * ↑m * (3 * (torusVar n m vol σ - d) ^ 2))) = -((1 - η) * (g / (1 - η) * vol / (↑n * ↑m) * (∑ x, φ x ^ 4 - 6 * torusVar n m vol σ * ∑ i, φ i ^ 2 + ↑n * ↑m * (3 * torusVar n m vol σ ^ 2)))) + η * (-(6 * g * d / η * vol / (↑n * ↑m) * ∑ i, φ i ^ 2) + …)
    field_simp; /-> ⊢ -(g * (∑ x, φ x ^ 4 - 6 * (torusVar n m vol σ - d) * ∑ x, φ x ^ 2 + ↑n * ↑m * (torusVar n m vol σ - d) ^ 2 * 3)) = g * (-(∑ x, φ x ^ 4 - 6 * torusVar n m vol σ * ∑ x, φ x ^ 2 + ↑n * ↑m * torusVar n m vol σ ^ 2 * 3) + d * (-(6 * ∑ x, φ x ^ 2) + ↑n * ↑m * (6 * torusVar n m vol σ - d * 3))) -/ ring
  --> ⊢ η * log (∫ (x : ZMod n × ZMod m → ℝ), rexp (-(6 * g * d / η * vol / (↑n * ↑m)) * ∑ x_1, x x_1 ^ 2 + g * vol / η * (6 * d * torusVar n m vol σ - 3 * d ^ 2)) ∂gauss (torusCov n m vol σ)) ≤ …
  simp only [exp_add, integral_mul_const, hI]
  --> ⊢ η * log (rexp (∑ x, -(log (1 + 2 * (6 * g * d / η * σ (zabs x.1) (zabs x.2))) / 2)) * rexp (g * vol / η * …)) ≤ …
  grw [← exp_add, log_exp, sub_le_self _ (by positivity : 0 ≤ 3 * d ^ 2)]
  --> ⊢ η * (∑ x, … + g * vol / η * (6 * d * torusVar n m vol σ)) ≤ …
  simp only [torusVar, Finset.sum_div, Finset.mul_sum, ← Finset.sum_add_distrib]
  --> ⊢ ∑ i, η * (-(log (1 + 2 * (6 * g * d / η * σ (zabs i.1) (zabs i.2))) / 2) + g * vol / η * (6 * d * (σ (zabs i.1) (zabs i.2) / vol))) ≤ ∑ i, K * (6 * g * d) ^ 2 / η * σ (zabs i.1) (zabs i.2) ^ 2
  refine Finset.sum_le_sum fun p _ => ?_
  --> p : ZMod n × ZMod m;  x✝ : p ∈ Finset.univ
  --> ⊢ η * (-(log (1 + 2 * (6 * g * d / η * σ (zabs p.1) (zabs p.2))) / 2) + g * vol / η * (6 * d * (σ (zabs p.1) (zabs p.2) / vol))) ≤ K * (6 * g * d) ^ 2 / η * σ (zabs p.1) (zabs p.2) ^ 2
  convert mul_le_mul_of_nonneg_left (h p).2.2 hη.le using 1 <;> field_simp
  --> ⊢ -(η * log ((η + 2 * 6 * g * d * σ (zabs p.1) (zabs p.2)) / η)) + 2 * 6 * g * d * σ (zabs p.1) (zabs p.2) = 2 * 6 * g * d * σ (zabs p.1) (zabs p.2) - η * log ((η + 2 * 6 * g * d * σ (zabs p.1) (zabs p.2)) / η)
  ring

/-- A wrong Wick constant `c` costs a slightly larger coupling. -/
lemma log_gaussZ_le_torusZ (hvol : 0 < vol) (hg : 0 ≤ g) (hη : 0 < η) (hη1 : η < 1)
    (h : ∀ i j, 2 * i ≤ n → 2 * j ≤ m → 0 ≤ σ i j ∧ 24 * g * (c - torusVar n m vol σ) * σ i j ≤ η) :
    log (gaussZ (torusCov n m vol σ) (g * vol / (n * m)) c) ≤ (1 - η) * log (torusZ n m vol (g / (1 - η)) σ) +
      72 * g ^ 2 / η * (∑ p : ZMod n × ZMod m, σ (zabs p.1) (zabs p.2) ^ 2) * (c - torusVar n m vol σ) ^ 2 := by
  convert log_gaussZ_le_aux (d := torusVar n m vol σ - c) (K := 2) hvol hg hη hη1
    (fun i j hi hj => (h i j hi hj).imp_right fun h => ?_) using 2
  --> ⊢ gaussZ (torusCov n m vol σ) (g * vol / (↑n * ↑m)) c = gaussZ (torusCov n m vol σ) (g * vol / (↑n * ↑m)) (torusVar n m vol σ - (torusVar n m vol σ - c))
  · simp
  --> ⊢ … = 2 * (6 * g * (torusVar n m vol σ - c)) ^ 2 / η * ∑ p, σ (zabs p.1) (zabs p.2) ^ 2
  · ring
  --> i j : ℕ;  hi : 2 * i ≤ n;  hj : 2 * j ≤ m;  h : 24 * g * (c - torusVar n m vol σ) * σ i j ≤ η
  --> ⊢ have x := 6 * g * (torusVar n m vol σ - c) / η * σ i j; 0 < 1 + 2 * x ∧ x - log (1 + 2 * x) / 2 ≤ 2 * x ^ 2
  have : 0 ≤ 1 + 4 * (6 * g * (torusVar n m vol σ - c) / η * σ i j) := by field_simp; /-> ⊢ 0 * η ≤ η + 4 * 6 * g * (torusVar n m vol σ - c) * σ i j -/ linarith
  exact ⟨by linarith, sub_log_le_two_sq this⟩

lemma log_gaussZ_sub_le_torusZ {d : ℝ} (hvol : 0 < vol) (hg : 0 ≤ g) (hd : 0 ≤ d) (hη : 0 < η) (hη1 : η < 1)
    (h : ∀ i j, 2 * i ≤ n → 2 * j ≤ m → 0 ≤ σ i j) :
    log (gaussZ (torusCov n m vol σ) (g * vol / (n * m)) (torusVar n m vol σ - d)) ≤
      (1 - η) * log (torusZ n m vol (g / (1 - η)) σ) +
        (6 * g * d) ^ 2 / η * ∑ p : ZMod n × ZMod m, σ (zabs p.1) (zabs p.2) ^ 2 := by
  refine (log_gaussZ_le_aux (K := 1) hvol hg hη hη1 fun i j hi hj => ?_).trans (by simp)
  --> i j : ℕ;  hi : 2 * i ≤ n;  hj : 2 * j ≤ m
  --> ⊢ 0 ≤ σ i j ∧ have x := 6 * g * d / η * σ i j; 0 < 1 + 2 * x ∧ x - log (1 + 2 * x) / 2 ≤ 1 * x ^ 2
  have := h i j hi hj
  --> this : 0 ≤ σ i j
  exact ⟨this, by positivity, (sub_log_le_sq (by positivity)).trans (by simp)⟩

/-- Continuity in the Wick constant `c`, given a bound at a larger coupling `g'`. -/
lemma abs_log_gaussZ_sub_le (hvol : 0 < vol) (hg : 0 < g) (hg' : g < g') (hη : 0 < η) (hη1 : η * g' ≤ g' - g)
    (h : ∀ i j, 2 * i ≤ n → 2 * j ≤ m → 0 ≤ σ i j ∧ 24 * g * |c - torusVar n m vol σ| * σ i j ≤ η) :
    |log (gaussZ (torusCov n m vol σ) (g * vol / (n * m)) c) - log (torusZ n m vol g σ)| ≤
      η * g / (g' - g) * log (torusZ n m vol g' σ) +
      (72 * g ^ 2 / η * (∑ p : ZMod n × ZMod m, σ (zabs p.1) (zabs p.2) ^ 2) + 6 * g * vol) *
        (c - torusVar n m vol σ) ^ 2 := by
  have h0 := sub_pos.2 hg'
  --> h0 : 0 < g' - g
  have h1 : 0 < 1 - η := by nlinarith
  have hp := log_torusZ_nonneg hvol hg.le fun i j hi hj => (h i j hi hj).1
  --> hp : 0 ≤ log (torusZ n m vol g σ)
  have hc : (1 - η) * log (torusZ n m vol (g / (1 - η)) σ) ≤
      (1 - η - η * g / (g' - g)) * log (torusZ n m vol g σ) + η * g / (g' - g) * log (torusZ n m vol g' σ) := by
    have := hg.trans hg'
    --> this : 0 < g'
    have := (convexOn_iff_div.1 (convexOn_log_gaussZ (C := torusCov n m vol σ) (c := torusVar n m vol σ))).2
      (by positivity : 0 ≤ g * vol / (n * m)) (by positivity : 0 ≤ g' * vol / (n * m))
      (by field_simp; linarith : 0 ≤ 1 - η - η * g / (g' - g)) (by positivity : 0 ≤ η * g / (g' - g)) (by linarith)
    simp only [sub_add_cancel, smul_eq_mul, div_mul_eq_mul_div _ (1 - η), ← add_div, le_div_iff₀' h1] at this
    --> this : (1 - η) * log (gaussZ (torusCov n m vol σ) (((1 - η - η * g / (g' - g)) * (g * vol / (↑n * ↑m)) + η * g / (g' - g) * (g' * vol / (↑n * ↑m))) / (1 - η)) (torusVar n m vol σ)) ≤ (1 - η - η * g / (g' - g)) * log (gaussZ (torusCov n m vol σ) (g * vol / (↑n * ↑m)) (torusVar n m vol σ)) + η * g / (g' - g) * log (gaussZ (torusCov n m vol σ) (g' * vol / (↑n * ↑m)) (torusVar n m vol σ))
    refine le_of_eq_of_le ?_ this
    --> ⊢ … = (1 - η) * log (gaussZ (torusCov n m vol σ) (((1 - η - η * g / (g' - g)) * (g * vol / (↑n * ↑m)) + η * g / (g' - g) * (g' * vol / (↑n * ↑m))) / (1 - η)) (torusVar n m vol σ))
    rw [torusZ]; congr 3; field_simp; /-> ⊢ (g' - g) / (↑n * ↑m) = ((1 - η) * (g' - g) - g * η + η * g') / (↑n * ↑m) -/ ring
  grw [sub_le_self _ (by positivity : 0 ≤ η * g / (g' - g)), mul_le_of_le_one_left hp (by linarith)] at hc
  --> hc : … ≤ log (torusZ n m vol g σ) + …
  obtain ⟨d, rfl⟩ := add_left_surjective (torusVar n m vol σ) c
  --> d : ℝ
  --> h : ∀ (i j : ℕ), 2 * i ≤ n → 2 * j ≤ m → 0 ≤ σ i j ∧ 24 * g * |(fun x => torusVar n m vol σ + x) d - torusVar n m vol σ| * σ i j ≤ η
  --> ⊢ |log (gaussZ (torusCov n m vol σ) (g * vol / (↑n * ↑m)) ((fun x => torusVar n m vol σ + x) d)) - log (torusZ n m vol g σ)| ≤ … + … * ((fun x => torusVar n m vol σ + x) d - torusVar n m vol σ) ^ 2
  have k (e : ℝ) (he : e ≤ |d|) := log_gaussZ_le_torusZ (c := torusVar n m vol σ + e) hvol hg.le hη (by linarith)
    fun i j hi hj => ⟨(h i j hi hj).1, le_trans (by have := (h i j hi hj).1; gcongr; simpa) (h i j hi hj).2⟩
  --> k : ∀ e ≤ |d|, log (gaussZ (torusCov n m vol σ) (g * vol / (↑n * ↑m)) (torusVar n m vol σ + e)) ≤ (1 - η) * log (torusZ n m vol (g / (1 - η)) σ) + (72 * g ^ 2 / η * ∑ p, σ (zabs p.1) (zabs p.2) ^ 2) * (torusVar n m vol σ + e - torusVar n m vol σ) ^ 2
  have hm := log_gaussZ_le_mid (C := torusCov n m vol σ) (κ := g * vol / (n * m)) (by positivity) (torusVar n m vol σ) d
  --> hm : 2 * log (gaussZ (torusCov n m vol σ) (g * vol / (↑n * ↑m)) (torusVar n m vol σ)) ≤ log (gaussZ (torusCov n m vol σ) (g * vol / (↑n * ↑m)) (torusVar n m vol σ + d)) + log (gaussZ (torusCov n m vol σ) (g * vol / (↑n * ↑m)) (torusVar n m vol σ + -d)) + 6 * (g * vol / (↑n * ↑m) * ↑(Fintype.card (ZMod n × ZMod m))) * d ^ 2
  rw [← torusZ, Fintype.card_prod, ZMod.card, ZMod.card, Nat.cast_mul, div_mul_cancel₀ _ (NeZero.ne _)] at hm
  --> hm : 2 * log (torusZ n m vol g σ) ≤ … + 6 * (g * vol) * d ^ 2
  simp only [add_sub_cancel_left, abs_le] at k ⊢
  --> k : ∀ e ≤ |d|, … ≤ … + … * e ^ 2
  --> ⊢ -(… + … * d ^ 2) ≤ log (gaussZ (torusCov n m vol σ) (g * vol / (↑n * ↑m)) (torusVar n m vol σ + d)) - log (torusZ n m vol g σ) ∧ log (gaussZ (torusCov n m vol σ) (g * vol / (↑n * ↑m)) (torusVar n m vol σ + d)) - log (torusZ n m vol g σ) ≤ η * g / (g' - g) * log (torusZ n m vol g' σ) + (72 * g ^ 2 / η * ∑ p, σ (zabs p.1) (zabs p.2) ^ 2 + 6 * g * vol) * d ^ 2
  exact ⟨by linarith only [k _ (neg_le_abs d), hm, hc],
    by linarith only [k _ (le_abs_self d), hc, (by positivity : 0 ≤ g * vol * d ^ 2)]⟩

end Phi.Gauss
end

section -- Lpa.Step
/-! Integrating out the part of the symbol between two levels, and counting modes. -/

namespace Phi.Lpa
open MeasureTheory Real Set Gauss
noncomputable section

/-- A subsolution of the viscous Hamilton-Jacobi equation leads from `U₀` to `U₁`. -/
def Flows (v τ : ℝ) (U₀ U₁ : ℝ → ℝ) : Prop :=
  ∃ U Ut U1 U2, IsFlow 0 1 U Ut U1 U2 ∧ U 0 = U₀ ∧ U 1 = U₁ ∧
    ∀ t ∈ Ioo (0 : ℝ) 1, ∀ y, Ut t y ≤ v / 2 * U2 t y - τ / 2 * U1 t y ^ 2

variable (n m : ℕ) [NeZero n] [NeZero m] (vol : ℝ) (σ : ℕ → ℕ → ℝ)

def locZ (U : ℝ → ℝ) : ℝ := ∫ φ, exp (-(vol / (n * m)) * ∑ x, U (φ x)) ∂gauss (torusCov n m vol σ)

def cutVar (t : ℝ) : ℝ := torusVar n m vol fun i j => max (σ i j - t) 0

/-- The part of `σ` above `t`, plus white noise that makes the variance `c`. -/
def rem (t c : ℝ) (i j : ℕ) : ℝ := max (σ i j - t) 0 + (c - cutVar n m vol σ t) * (vol / (n * m))

variable {n m vol σ} {σ' : ℕ → ℕ → ℝ} {g t t' c v τ A L T : ℝ} {U V : ℝ → ℝ}

lemma torusVar_const (hvol : 0 < vol) (c : ℝ) : torusVar n m vol (fun _ _ => c * (vol / (n * m))) = c := by
  have := NeZero.pos n
  --> this : 0 < n
  have := NeZero.pos m
  --> this : 0 < m
  simp [torusVar]
  --> ⊢ ↑n * ↑m * (c * (vol / (↑n * ↑m))) / vol = c
  field_simp

lemma torusVar_rem (hvol : 0 < vol) : torusVar n m vol (rem n m vol σ t c) = c := by
  unfold rem
  --> ⊢ (torusVar n m vol fun i j => max (σ i j - t) 0 + (c - cutVar n m vol σ t) * (vol / (↑n * ↑m))) = c
  rw [← torusVar_add, torusVar_const hvol, cutVar]
  --> ⊢ (torusVar n m vol fun i j => max (σ i j - t) 0) + (c - torusVar n m vol fun i j => max (σ i j - t) 0) = c
  ring

lemma torusVar_diff : torusVar n m vol σ - torusVar n m vol σ' = torusVar n m vol fun i j => σ i j - σ' i j := by
  simp [torusVar, sub_div]

lemma locZ_anti (hvol : 0 < vol) (hU : Continuous U) {M : ℝ} (hM : ∀ x, M ≤ U x) (h : ∀ x, U x ≤ V x) :
    locZ n m vol σ V ≤ locZ n m vol σ U := by
  have hκ : -(vol / (n * m)) ≤ 0 := neg_nonpos.2 (by positivity)
  refine integral_mono_of_nonneg (.of_forall fun _ => (exp_pos _).le) ?_ (.of_forall fun φ => exp_le_exp.2 ?_)
  --> ⊢ Integrable (fun φ => rexp (-(vol / (↑n * ↑m)) * ∑ x, U (φ x))) (gauss (torusCov n m vol σ))
  · exact (tame_exp (by fun_prop) _ fun φ : ZMod n × ZMod m → ℝ =>
      mul_le_mul_of_nonpos_left (Finset.sum_le_sum fun x _ => hM (φ x)) hκ).integrable
  --> φ : ZMod n × ZMod m → ℝ  ⊢ -(vol / (↑n * ↑m)) * ∑ x, V (φ x) ≤ -(vol / (↑n * ↑m)) * ∑ x, U (φ x)
  · exact mul_le_mul_of_nonpos_left (Finset.sum_le_sum fun x _ => h _) hκ

lemma locZ_const (M : ℝ) : locZ n m vol σ (fun _ => M) = exp (-M * vol) := by
  have := NeZero.pos n
  --> this : 0 < n
  have := NeZero.pos m
  --> this : 0 < m
  simp [locZ]
  --> ⊢ vol / (↑n * ↑m) * (↑n * ↑m * M) = M * vol
  field_simp

lemma locZ_zero : locZ n m vol (fun _ _ => 0) U = exp (-U 0 * vol) := by
  rw [← locZ_const (n := n) (m := m) (σ := fun _ _ => 0)]
  --> ⊢ locZ n m vol (fun x x_1 => 0) U = locZ n m vol (fun x x_1 => 0) fun x => U 0
  simp [locZ, torusCov_const]

lemma Flows.locZ_le (hvol : 0 < vol) (h : Flows (torusVar n m vol σ - torusVar n m vol σ') τ U V)
    (h0 : ∀ i j, 0 ≤ σ' i j) (hσ : ∀ i j, 0 ≤ σ i j - σ' i j ∧ σ i j - σ' i j ≤ τ) :
    locZ n m vol σ U ≤ locZ n m vol σ' V := by
  obtain ⟨U, Ut, U1, U2, h, rfl, rfl, hU⟩ := h
  --> U Ut U1 U2 : ℝ → ℝ → ℝ;  h : IsFlow 0 1 U Ut U1 U2
  --> hU : ∀ t ∈ Ioo 0 1, ∀ (y : ℝ), Ut t y ≤ (torusVar n m vol σ - torusVar n m vol σ') / 2 * U2 t y - τ / 2 * U1 t y ^ 2
  --> ⊢ locZ n m vol σ (U 0) ≤ locZ n m vol σ' (U 1)
  have := NeZero.pos n
  --> this : 0 < n
  have := NeZero.pos m
  --> this : 0 < m
  have hκ : 0 ≤ vol / (n * m) := by positivity
  have := h.compare (B := torusCov n m vol σ') (torusCov_posSemidef hvol fun i j _ _ => h0 i j)
    (torusCov_posSemidef hvol fun i j _ _ => (hσ i j).1) hκ
    (fun x => by simp [torusVar_diff]) (fun v => (mul_le_mul_of_nonneg_left
      (quad_torusCov_le hvol (fun i j _ _ => (hσ i j).2) v) hκ).trans_eq (by field_simp)) hU
  --> this : ∫ (φ : ZMod n × ZMod m → ℝ), rexp (-(vol / (↑n * ↑m)) * ∑ x, U 0 (φ x)) ∂gauss (torusCov n m vol σ' + (1 - 0) • torusCov n m vol fun i j => σ i j - σ' i j) ≤ ∫ (φ : ZMod n × ZMod m → ℝ), rexp (-(vol / (↑n * ↑m)) * ∑ x, U 1 (φ x)) ∂gauss (torusCov n m vol σ')
  simpa only [sub_zero, one_smul, torusCov_add, add_sub_cancel, locZ] using this

lemma cut_sub_cut (h : t ≤ t') (s : ℝ) : max (s - t) 0 - max (s - t') 0 = min (max (s - t) 0) (t' - t) := by
  grind

lemma cut_sub_mem (h : t ≤ t') (s : ℝ) : max (s - t) 0 - max (s - t') 0 ∈ Icc 0 (t' - t) := by
  simp [cut_sub_cut h, h]

lemma cutVar_nonneg (hvol : 0 < vol) : 0 ≤ cutVar n m vol σ t := torusVar_nonneg hvol (by simp)

lemma cutVar_anti (hvol : 0 < vol) (h : t ≤ t') : cutVar n m vol σ t' ≤ cutVar n m vol σ t :=
  torusVar_mono hvol fun i j _ _ => by gcongr

lemma le_rem (hvol : 0 < vol) (hc : cutVar n m vol σ t ≤ c) (i j : ℕ) : max (σ i j - t) 0 ≤ rem n m vol σ t c i j :=
  le_add_of_nonneg_right (mul_nonneg (sub_nonneg.2 hc) (by positivity))

lemma Flows.rem_le (hvol : 0 < vol) (h : Flows v τ U V) (ht : t ≤ t') (hc : cutVar n m vol σ t' ≤ c)
    (hv : cutVar n m vol σ t - cutVar n m vol σ t' ≤ v)
    (hτ : t' - t + (v - (cutVar n m vol σ t - cutVar n m vol σ t')) * (vol / (n * m)) ≤ τ) :
    locZ n m vol (rem n m vol σ t (c + v)) U ≤ locZ n m vol (rem n m vol σ t' c) V := by
  refine Flows.locZ_le (τ := τ) hvol (by simpa [torusVar_rem hvol] using h)
    (fun i j => (le_max_right _ _).trans (le_rem hvol hc i j)) fun i j => ?_
  --> i j : ℕ
  --> ⊢ 0 ≤ rem n m vol σ t (c + v) i j - rem n m vol σ t' c i j ∧ rem n m vol σ t (c + v) i j - rem n m vol σ t' c i j ≤ τ
  obtain ⟨h1, h2⟩ := cut_sub_mem ht (σ i j)
  --> h1 : 0 ≤ max (σ i j - t) 0 - max (σ i j - t') 0;  h2 : max (σ i j - t) 0 - max (σ i j - t') 0 ≤ t' - t
  have := mul_nonneg (sub_nonneg.2 hv) (by positivity : 0 ≤ vol / (n * m))
  --> this : 0 ≤ (v - (cutVar n m vol σ t - cutVar n m vol σ t')) * (vol / (↑n * ↑m))
  unfold rem
  --> ⊢ 0 ≤ max (σ i j - t) 0 + (c + v - cutVar n m vol σ t) * (vol / (↑n * ↑m)) - (max (σ i j - t') 0 + (c - cutVar n m vol σ t') * (vol / (↑n * ↑m))) ∧ max (σ i j - t) 0 + (c + v - cutVar n m vol σ t) * (vol / (↑n * ↑m)) - (max (σ i j - t') 0 + (c - cutVar n m vol σ t') * (vol / (↑n * ↑m))) ≤ τ
  constructor <;> linarith

lemma torusZ_le_rem (hvol : 0 < vol) (hg : 0 ≤ g) (hσ : ∀ i j, 0 ≤ σ i j) (hc : cutVar n m vol σ 0 ≤ c) :
    torusZ n m vol g σ ≤ locZ n m vol (rem n m vol σ 0 c) fun x => g * Problem.wick c x := by
  refine (torusZ_mono hvol hg fun i j _ _ => ⟨hσ i j, le_trans (by simp) (le_rem hvol hc i j)⟩).trans_eq ?_
  --> ⊢ torusZ n m vol g (rem n m vol σ 0 c) = locZ n m vol (rem n m vol σ 0 c) fun x => g * Problem.wick c x
  rw [torusZ, gaussZ_eq, torusVar_rem hvol, locZ]
  --> ⊢ ∫ (φ : ZMod n × ZMod m → ℝ), rexp (-(g * vol / (↑n * ↑m)) * ∑ x, Problem.wick c (φ x)) ∂gauss (torusCov n m vol (rem n m vol σ 0 c)) = ∫ (φ : ZMod n × ZMod m → ℝ), rexp (-(vol / (↑n * ↑m)) * ∑ x, g * Problem.wick c (φ x)) ∂gauss (torusCov n m vol (rem n m vol σ 0 c))
  congr! 3
  --> x✝ : ZMod n × ZMod m → ℝ
  --> ⊢ -(g * vol / (↑n * ↑m)) * ∑ x, Problem.wick c (x✝ x) = -(vol / (↑n * ↑m)) * ∑ x, g * Problem.wick c (x✝ x)
  rw [← Finset.mul_sum]
  --> ⊢ -(g * vol / (↑n * ↑m)) * ∑ x, Problem.wick c (x✝ x) = -(vol / (↑n * ↑m)) * (g * ∑ i, Problem.wick c (x✝ i))
  ring

lemma rem_eq_zero (h : ∀ i j, σ i j ≤ t) : cutVar n m vol σ t = 0 ∧ rem n m vol σ t 0 = fun _ _ => 0 := by
  unfold rem
  --> ⊢ cutVar n m vol σ t = 0 ∧ (fun i j => max (σ i j - t) 0 + (0 - cutVar n m vol σ t) * (vol / (↑n * ↑m))) = fun x x_1 => 0
  simp [cutVar, torusVar, h]

lemma sum_block (n : ℕ) [NeZero n] (a b : ℕ) :
    ∑ k : ZMod n, (if a ≤ zabs k ∧ zabs k < b then 1 else 0 : ℝ) ≤ (1 - a + 2 * (b - max a 1) : ℕ) := by
  refine (sum_zabs_le (f := fun i => if a ≤ i ∧ i < b then 1 else 0) (B := (b - max a 1 : ℕ)) fun N _ => ?_).trans ?_
  --> N : ℕ;  x✝ : 2 * N ≤ n
  --> ⊢ (∑ i ∈ Finset.range N, if a ≤ i + 1 ∧ i + 1 < b then 1 else 0) ≤ ↑(b - max a 1)
  · rw [Finset.sum_boole, ← Nat.card_Ico, Nat.cast_le]
    --> ⊢ {x ∈ Finset.range N | a ≤ x + 1 ∧ x + 1 < b}.card ≤ (Finset.Ico (max a 1) b).card
    exact Finset.card_le_card_of_injOn (· + 1) (fun i => by simp) (fun _ _ _ _ => by simp)
  --> ⊢ (if a ≤ 0 ∧ 0 < b then 1 else 0) + 2 * ↑(b - max a 1) ≤ ↑(1 - a + 2 * (b - max a 1))
  · norm_cast
    --> ⊢ (if a ≤ 0 ∧ 0 < b then 1 else 0) + 2 * (b - max a 1) ≤ 1 - a + 2 * (b - max a 1)
    split_ifs <;> omega

lemma sum_ball (n : ℕ) [NeZero n] (hL : 1 ≤ L) (ht : 0 < t) :
    ∑ k : ZMod n, (if t * (1 + mom2 L (zabs k)) ≤ A then 1 else 0 : ℝ) ≤ 2 * (L * √(A / t)) := by
  have hL0 : 0 < L := by linarith
  by_cases h : t ≤ A
  --> h : t ≤ A
  · have h1 : 1 ≤ L * √(A / t) := one_le_mul_of_one_le_of_one_le hL (one_le_sqrt.2 ((one_le_div ht).2 h))
    refine (Finset.sum_le_sum fun k _ => ?_).trans ((sum_block n 0 (⌊L * √(A / t) / 2⌋₊ + 1)).trans ?_)
    --> k : ZMod n;  x✝ : k ∈ Finset.univ
    --> ⊢ (if t * (1 + mom2 L (zabs k)) ≤ A then 1 else 0) ≤ if 0 ≤ zabs k ∧ zabs k < ⌊L * √(A / t) / 2⌋₊ + 1 then 1 else 0
    · by_cases h2 : t * (1 + mom2 L (zabs k)) ≤ A
      --> h2 : t * (1 + mom2 L (zabs k)) ≤ A
      · have h3 : 2 * π * zabs k / L ≤ √(A / t) := le_sqrt_of_sq_le ((le_div_iff₀ ht).2 (by unfold mom2 at h2; /-> h2 : t * (1 + (2 * π * ↑(zabs k) / L) ^ 2) ≤ A  ⊢ (2 * π * ↑(zabs k) / L) ^ 2 * t ≤ A -/ linarith))
        rw [div_le_iff₀' hL0] at h3
        --> h3 : 2 * π * ↑(zabs k) ≤ L * √(A / t)
        rw [if_pos h2, if_pos ⟨Nat.zero_le _, Nat.lt_succ_of_le (Nat.le_floor (by nlinarith [two_le_pi]))⟩]
      --> h2 : ¬t * (1 + mom2 L (zabs k)) ≤ A
      · rw [if_neg h2]; /-> ⊢ 0 ≤ if 0 ≤ zabs k ∧ zabs k < ⌊L * √(A / t) / 2⌋₊ + 1 then 1 else 0 -/ positivity
    --> ⊢ ↑(1 - 0 + 2 * (⌊L * √(A / t) / 2⌋₊ + 1 - max 0 1)) ≤ 2 * (L * √(A / t))
    · have := Nat.floor_le (by positivity : 0 ≤ L * √(A / t) / 2)
      --> this : ↑⌊L * √(A / t) / 2⌋₊ ≤ L * √(A / t) / 2
      simp only [Nat.zero_max, Nat.add_sub_cancel]
      --> ⊢ ↑(1 - 0 + 2 * ⌊L * √(A / t) / 2⌋₊) ≤ 2 * (L * √(A / t))
      push_cast
      --> ⊢ 1 + 2 * ↑⌊L * √(A / t) / 2⌋₊ ≤ 2 * (L * √(A / t))
      linarith
  --> h : ¬t ≤ A
  · rw [Finset.sum_eq_zero fun k _ => if_neg (by linarith [mul_nonneg (b := mom2 L (zabs k)) ht.le (sq_nonneg _)])]
    --> ⊢ 0 ≤ 2 * (L * √(A / t))
    positivity

lemma cutVar_half (hvol : 0 < vol) (hL : 1 ≤ L) (hT : 1 ≤ T) (hA : 0 ≤ A) (hσ : ∀ i j, σ i j ≤ A * freeSymb L T i j)
    (ht : 0 < t) : cutVar n m vol σ (t / 2) - cutVar n m vol σ t ≤ 4 * A * (L * T) / vol := by
  have hs := half_pos ht
  --> hs : 0 < t / 2
  rw [cutVar, cutVar, torusVar_diff, torusVar]
  --> ⊢ (∑ p, (max (σ (zabs p.1) (zabs p.2) - t / 2) 0 - max (σ (zabs p.1) (zabs p.2) - t) 0)) / vol ≤ 4 * A * (L * T) / vol
  gcongr
  --> ⊢ ∑ p, (max (σ (zabs p.1) (zabs p.2) - t / 2) 0 - max (σ (zabs p.1) (zabs p.2) - t) 0) ≤ 4 * A * (L * T)
  have h := mul_le_mul (sum_ball (A := A) n hL hs) (sum_ball (A := A) m hT hs) (by positivity) (by positivity)
  --> h : ((∑ k, if t / 2 * (1 + mom2 L (zabs k)) ≤ A then 1 else 0) * ∑ k, if t / 2 * (1 + mom2 T (zabs k)) ≤ A then 1 else 0) ≤ 2 * (L * √(A / (t / 2))) * (2 * (T * √(A / (t / 2))))
  refine le_trans ?_ ((mul_le_mul_of_nonneg_left h hs.le).trans_eq ?_)
  --> ⊢ … ≤ t / 2 * ((∑ k, if t / 2 * (1 + mom2 L (zabs k)) ≤ A then 1 else 0) * ∑ k, if t / 2 * (1 + mom2 T (zabs k)) ≤ A then 1 else 0)
  · rw [Finset.sum_mul_sum, ← Fintype.sum_prod_type', Finset.mul_sum]
    --> ⊢ … ≤ ∑ i, t / 2 * ((if t / 2 * (1 + mom2 L (zabs i.1)) ≤ A then 1 else 0) * if t / 2 * (1 + mom2 T (zabs i.2)) ≤ A then 1 else 0)
    refine Finset.sum_le_sum fun p _ => ?_
    --> p : ZMod n × ZMod m;  x✝ : p ∈ Finset.univ
    --> ⊢ … - max (σ (zabs p.1) (zabs p.2) - t) 0 ≤ t / 2 * ((if t / 2 * (1 + mom2 L (zabs p.1)) ≤ A then 1 else 0) * if t / 2 * (1 + mom2 T (zabs p.2)) ≤ A then 1 else 0)
    generalize zabs p.1 = i, zabs p.2 = j
    --> i j : ℕ
    --> ⊢ max (σ i j - t / 2) 0 - max (σ i j - t) 0 ≤ t / 2 * ((if t / 2 * (1 + mom2 L i) ≤ A then 1 else 0) * if t / 2 * (1 + mom2 T j) ≤ A then 1 else 0)
    rw [cut_sub_cut (half_le_self ht.le)]
    --> ⊢ min (max (σ i j - t / 2) 0) (t - t / 2) ≤ …
    rcases le_total (σ i j) (t / 2) with h | h
    --> h : σ i j ≤ t / 2
    · exact min_le_of_left_le ((max_le (sub_nonpos.2 h) le_rfl).trans (by positivity))
    --> h : t / 2 ≤ σ i j
    · have hi : 0 ≤ mom2 L i := sq_nonneg _
      have hj : 0 ≤ mom2 T j := sq_nonneg _
      have h := h.trans (hσ i j)
      --> h : t / 2 ≤ A * freeSymb L T i j
      rw [freeSymb, mul_one_div, le_div_iff₀ (by positivity)] at h
      --> h : t / 2 * (1 + mom2 L i + mom2 T j) ≤ A
      rw [if_pos (by linarith [mul_nonneg hs.le hj]), if_pos (by linarith [mul_nonneg hs.le hi])]
      --> ⊢ min (max (σ i j - t / 2) 0) (t - t / 2) ≤ t / 2 * (1 * 1)
      exact min_le_of_right_le (by linarith)
  --> ⊢ t / 2 * (2 * (L * √(A / (t / 2))) * (2 * (T * √(A / (t / 2))))) = 4 * A * (L * T)
  · have := sq_sqrt (div_nonneg hA hs.le)
    --> this : √(A / (t / 2)) ^ 2 = A / (t / 2)
    rw [eq_div_iff hs.ne'] at this
    --> this : √(A / (t / 2)) ^ 2 * (t / 2) = A
    linear_combination 4 * L * T * this

lemma tame_div {E : Type*} [NormedAddCommGroup E] {u v : E → ℝ} (hu : Tame u) (hv : Continuous v) (h : ∀ x, 1 ≤ v x) :
    Tame fun x => u x / v x :=
  hu.norm.of_le (hu.cont.div hv fun x => (one_pos.trans_le (h x)).ne') fun x => by
    --> ⊢ ‖u x / v x‖ ≤ ‖u x‖
    rw [norm_div]; /-> ⊢ ‖u x‖ / ‖v x‖ ≤ ‖u x‖ -/ exact div_le_self (norm_nonneg _) ((h x).trans (le_abs_self _))

end
end Phi.Lpa
end

section -- Lpa.Uv
/-! An explicit subsolution for the ultraviolet shells. -/

namespace Phi.Lpa
open Real Set Gauss Filter Topology

/-- `g (wick c x - e Y³ / (1 + e Y))` with `Y = x² + b`. -/
noncomputable def uvPot (g c b e x : ℝ) : ℝ :=
  g * (3 * c ^ 2 - b ^ 2 - (6 * c + 2 * b) * x ^ 2 + (x ^ 2 + b) ^ 2 * (1 + e * (x ^ 2 + b))⁻¹)

variable {g c b e v τ t A : ℝ}

lemma uvPot_le (hg : 0 ≤ g) (hb : 0 ≤ b) (he : 0 ≤ e) (x : ℝ) : uvPot g c b e x ≤ g * Problem.wick c x := by
  refine mul_le_mul_of_nonneg_left ?_ hg
  --> ⊢ 3 * c ^ 2 - b ^ 2 - (6 * c + 2 * b) * x ^ 2 + (x ^ 2 + b) ^ 2 * (1 + e * (x ^ 2 + b))⁻¹ ≤ Problem.wick c x
  have : (x ^ 2 + b) ^ 2 * (1 + e * (x ^ 2 + b))⁻¹ ≤ (x ^ 2 + b) ^ 2 :=
    div_le_self (sq_nonneg _) (le_add_of_nonneg_right (by positivity))
  unfold Problem.wick
  --> ⊢ … ≤ x ^ 4 - 6 * c * x ^ 2 + 3 * c ^ 2
  linarith

lemma le_uvPot (hg : 0 ≤ g) (hb : 0 ≤ b) (hc : c ≤ b) (he : 0 ≤ e) (heb : e * b ≤ 1 / 8) (x : ℝ) :
    -(57 * g * b ^ 2) ≤ uvPot g c b e x := by
  have h : 16 * b * (x ^ 2 + b) - 64 * b ^ 2 * (1 + e * (x ^ 2 + b)) ≤ (x ^ 2 + b) ^ 2 * (1 + e * (x ^ 2 + b))⁻¹ := by
    rw [le_mul_inv_iff₀ (by positivity)]
    --> ⊢ (16 * b * (x ^ 2 + b) - 64 * b ^ 2 * (1 + e * (x ^ 2 + b))) * (1 + e * (x ^ 2 + b)) ≤ (x ^ 2 + b) ^ 2
    linarith [sq_nonneg (x ^ 2 + b - 8 * b * (1 + e * (x ^ 2 + b)))]
  unfold uvPot
  --> ⊢ -(57 * g * b ^ 2) ≤ g * (3 * c ^ 2 - b ^ 2 - (6 * c + 2 * b) * x ^ 2 + (x ^ 2 + b) ^ 2 * (1 + e * (x ^ 2 + b))⁻¹)
  linear_combination g * h + 64 * g * b * (x ^ 2 + b) * heb + 6 * g * x ^ 2 * hc + 3 * g * sq_nonneg c

lemma uv_ineq {y z ε : ℝ} (hy : 0 ≤ y) (hz : 0 ≤ z) (hc : 0 ≤ c) (hcb : c ≤ b) (he : 0 ≤ e) (heb : e * b ≤ 1 / 8)
    (hε : e ≤ ε) (hv : 0 ≤ v) (hvb : 100 * v ≤ b) (hτ : 0 ≤ τ) (hτε : 600 * τ ≤ ε) (h : (1 + e * (y + b)) * z = 1) :
    v * (8 * y + 4 * b - 2 * (y + b) * z * (1 + z) - 4 * y * z ^ 3) +
      2 * (τ * y * ((y + b) * z * (1 + z) - (6 * c + 2 * b)) ^ 2) ≤ ε / 2 * (y + b) ^ 3 * z ^ 2 := by
  have hb := hc.trans hcb
  --> hb : 0 ≤ b
  have hε0 := he.trans hε
  --> hε0 : 0 ≤ ε
  have hz1 : z ≤ 1 := by linarith [(by positivity : 0 ≤ e * (y + b) * z)]
  have hr : 8 * b ≤ 9 * ((y + b) * z) := by linear_combination -8 * b * h + 8 * (y + b) * z * heb + 8 * z * hy
  have h1 : ((y + b) * z * (1 + z) - (6 * c + 2 * b)) ^ 2 ≤ (9 * ((y + b) * z)) ^ 2 := by
    have h0 : 0 ≤ (y + b) * z := by positivity
    apply sq_le_sq' <;> linarith [mul_le_of_le_one_right h0 hz1, mul_nonneg h0 hz]
  have h2 : τ * y * ((y + b) * z * (1 + z) - (6 * c + 2 * b)) ^ 2 ≤ ε / 600 * (y + b) * (9 * ((y + b) * z)) ^ 2 := by
    gcongr ?_ * ?_ * ?_ <;> linarith
  have h3 : v * (e * ((y + b) * z)) * (2 * (y + b) * (2 + z) + 4 * y * (1 + z + z ^ 2)) ≤
      9 / 800 * ((y + b) * z) * (ε * ((y + b) * z)) * (2 * (y + b) * (2 + 1) + 4 * (y + b) * (1 + 1 + 1 ^ 2)) := by
    gcongr <;> linarith
  have h4 : 0 ≤ ε * (y + b) ^ 3 * z ^ 2 := by positivity
  linear_combination 2 * h2 + h3 + 11 / 400 * h4 - v * (2 * (y + b) * (2 + z) + 4 * y * (1 + z + z ^ 2)) * h

lemma tameOn_inv {D : ℝ → ℝ → ℝ} (hD : Continuous fun p : ℝ × ℝ => D p.1 p.2)
    (h : ∀ s ∈ Icc (0 : ℝ) 1, ∀ x, 1 ≤ D s x) (F : ℝ → ℝ → ℝ → ℝ)
    (hF : Tame fun p : (ℝ × ℝ) × ℝ => F p.1.1 p.1.2 p.2) : TameOn 0 1 fun s x => F s x (D s x)⁻¹ := by
  have := hF.comp (tame_id.prodMk (tame_div (tame_const 1) (continuous_const.max hD) fun _ => le_max_left 1 _))
  --> this : Tame fun x => F (x, 1 / max 1 (D x.1 x.2)).1.1 (x, 1 / max 1 (D x.1 x.2)).1.2 (x, 1 / max 1 (D x.1 x.2)).2
  exact ⟨this.cont.continuousOn.congr fun p hp => by simp [h _ hp.1], _, this.abs, fun s hs x => by simp [h _ hs]⟩

lemma uv_flows {ε : ℝ} (hg : 0 ≤ g) (hc : 0 ≤ c) (hcb : c ≤ b) (hε : 0 ≤ ε) (heb : ε * b ≤ 1 / 10) (hv : 0 ≤ v)
    (hvb : 100 * v ≤ b) (hτ : 0 ≤ τ) (hτε : 600 * g * τ ≤ ε) :
    Flows v τ (uvPot g (c + v) (b + v) (ε / 2)) (uvPot g c b ε) := by
  have hb := hc.trans hcb
  --> hb : 0 ≤ b
  let w (s : ℝ) := (1 - s) * v
  let e (s : ℝ) := (1 + s) * (ε / 2)
  let Y (s x : ℝ) := x ^ 2 + (b + w s)
  let D (s x : ℝ) := 1 + e s * Y s x
  let p (s x z : ℝ) := Y s x * z * (1 + z) - (6 * (c + w s) + 2 * (b + w s))
  let F (s x z : ℝ) := g * (3 * (c + w s) ^ 2 - (b + w s) ^ 2 - (6 * (c + w s) + 2 * (b + w s)) * x ^ 2 + Y s x ^ 2 * z)
  let Ft (s x z : ℝ) := g * (v * (8 * x ^ 2 - 12 * (c + w s) - p s x z) - ε / 2 * Y s x ^ 3 * z ^ 2)
  let F1 (s x z : ℝ) := 2 * g * x * p s x z
  let F2 (s x z : ℝ) := 2 * g * p s x z + 8 * g * x ^ 2 * z ^ 3
  have hw {s} (hs : s ∈ Icc (0 : ℝ) 1) : 0 ≤ w s ∧ w s ≤ v ∧ 0 ≤ e s ∧ e s ≤ ε ∧ e s * (b + w s) ≤ 1 / 8 := by
    obtain ⟨h0, h1⟩ := hs
    --> h0 : 0 ≤ s;  h1 : s ≤ 1
    have h2 : 0 ≤ w s := mul_nonneg (sub_nonneg.2 h1) hv
    have h3 : w s ≤ v := mul_le_of_le_one_left hv (by linarith)
    have h4 : e s ≤ ε := by simp only [e]; /-> ⊢ (1 + s) * (ε / 2) ≤ ε -/ linear_combination ε / 2 * h1
    refine ⟨h2, h3, by positivity, h4, ?_⟩
    --> ⊢ e s * (b + w s) ≤ 1 / 8
    grw [h4, h3]
    --> ⊢ ε * (b + v) ≤ 1 / 8
    linarith [mul_le_mul_of_nonneg_left hvb hε]
  have hD (s) (hs : s ∈ Icc (0 : ℝ) 1) (x) : 1 ≤ D s x := by
    obtain ⟨h1, -, h2, -⟩ := hw hs
    --> h1 : 0 ≤ w s;  h2 : 0 ≤ e s
    exact le_add_of_nonneg_right (mul_nonneg h2 (add_nonneg (sq_nonneg x) (add_nonneg hb h1)))
  have hD0 {s} (hs : s ∈ Ioo (0 : ℝ) 1) (x) : 0 < D s x := one_pos.trans_le (hD s (Ioo_subset_Icc_self hs) x)
  have tame := tameOn_inv (by fun_prop) hD
  --> tame : ∀ (F : ℝ → ℝ → ℝ → ℝ), (Tame fun p => F p.1.1 p.1.2 p.2) → TameOn 0 1 fun s x => F s x (D s x)⁻¹
  have dsq (x : ℝ) : HasDerivAt (fun x : ℝ => x ^ 2) (2 * x) x := by simpa using hasDerivAt_pow 2 x
  have dY (s x) : HasDerivAt (Y s) (2 * x) x := (dsq x).add_const _
  have dz {s} (hs : s ∈ Ioo (0 : ℝ) 1) (x) : HasDerivAt (fun x => (D s x)⁻¹) (-(e s * (2 * x)) / D s x ^ 2) x :=
    (((dY s x).const_mul _).const_add 1).inv (hD0 hs x).ne'
  refine ⟨_, _, _, _, ⟨one_pos, tame F (by fun_prop), tame Ft (by fun_prop), tame F1 (by fun_prop),
    tame F2 (by fun_prop), ⟨-(57 * g * (b + v) ^ 2), fun s hs x => ?_⟩, fun s hs x => ?_, fun s hs x => ?_,
    fun s hs x => ?_⟩, ?_, ?_, fun s hs x => ?_⟩
  --> s : ℝ;  hs : s ∈ Icc 0 1;  x : ℝ  ⊢ -(57 * g * (b + v) ^ 2) ≤ F s x (D s x)⁻¹
  · obtain ⟨h1, h2, h3, -, h4⟩ := hw hs
    --> h1 : 0 ≤ w s;  h2 : w s ≤ v;  h3 : 0 ≤ e s;  h4 : e s * (b + w s) ≤ 1 / 8
    refine le_trans ?_ (le_uvPot (c := c + w s) hg (add_nonneg hb h1) (by linarith) h3 h4 x)
    --> ⊢ -(57 * g * (b + v) ^ 2) ≤ -(57 * g * (b + w s) ^ 2)
    gcongr
  --> s : ℝ;  hs : s ∈ Ioo 0 1;  x : ℝ  ⊢ HasDerivAt (fun x_1 => F x_1 x (D x_1 x)⁻¹) (Ft s x (D s x)⁻¹) s
  · have dw : HasDerivAt w (-1 * v) s := ((hasDerivAt_id s).const_sub 1).mul_const v
    have de : HasDerivAt e (1 * (ε / 2)) s := ((hasDerivAt_id s).const_add 1).mul_const _
    have dc := dw.const_add c
    --> dc : HasDerivAt (fun x => c + w x) (-1 * v) s
    have db := dw.const_add b
    --> db : HasDerivAt (fun x => b + w x) (-1 * v) s
    have dY : HasDerivAt (Y · x) _ s := db.const_add _
    --> dY : HasDerivAt (fun x_1 => Y x_1 x) (-1 * v) s
    have h0 := hD0 hs x
    --> h0 : 0 < D s x
    have dD : HasDerivAt (D · x) _ s := (de.mul dY).const_add 1
    --> dD : HasDerivAt (fun x_1 => D x_1 x) (1 * (ε / 2) * Y s x + e s * (-1 * v)) s
    refine (((((dc.fun_pow 2).const_mul 3).sub (db.fun_pow 2)).sub (((dc.const_mul 6).add (db.const_mul 2)).mul_const _)).add
      ((dY.fun_pow 2).mul (dD.fun_inv h0.ne'))).const_mul g |>.congr_deriv ?_
    --> ⊢ g * (3 * (↑2 * (c + w s) ^ (2 - 1) * (-1 * v)) - ↑2 * (b + w s) ^ (2 - 1) * (-1 * v) - (6 * (-1 * v) + 2 * (-1 * v)) * x ^ 2 + (↑2 * Y s x ^ (2 - 1) * (-1 * v) * (D s x)⁻¹ + Y s x ^ 2 * (-(1 * (ε / 2) * Y s x + e s * (-1 * v)) / D s x ^ 2))) = Ft s x (D s x)⁻¹
    simp only [Ft, p]
    --> ⊢ … = g * (v * (8 * x ^ 2 - 12 * (c + w s) - (Y s x * (D s x)⁻¹ * (1 + (D s x)⁻¹) - (6 * (c + w s) + 2 * (b + w s)))) - ε / 2 * Y s x ^ 3 * (D s x)⁻¹ ^ 2)
    field_simp
    --> ⊢ g * (v * 2 * (↑2 * (-(3 * (c + w s) ^ (2 - 1)) - -(b + w s) ^ (2 - 1)) - (-6 + -2) * x ^ 2) * D s x ^ 2 + (-(↑2 * v * 2 * Y s x ^ (2 - 1) * D s x) + -(Y s x ^ 2 * (Y s x * ε + -(v * 2 * e s))))) = g * (v * 2 * (D s x ^ 2 * (x ^ 2 * 8 - (c + w s) * 12) - (Y s x * (D s x + 1) - D s x ^ 2 * ((c + w s) * 6 + (b + w s) * 2))) - Y s x ^ 3 * ε)
    rw [show x ^ 2 = Y s x - (b + w s) from (add_sub_cancel_right _ _).symm]
    --> ⊢ g * (v * 2 * (… - (-6 + -2) * (Y s x - (b + w s))) * D s x ^ 2 + …) = g * (v * 2 * (D s x ^ 2 * ((Y s x - (b + w s)) * 8 - (c + w s) * 12) - …) - Y s x ^ 3 * ε)
    simp only [D]
    --> ⊢ g * (… * (1 + e s * Y s x) ^ 2 + (-(↑2 * v * 2 * Y s x ^ (2 - 1) * (1 + e s * Y s x)) + …)) = g * (v * 2 * ((1 + e s * Y s x) ^ 2 * … - (Y s x * (1 + e s * Y s x + 1) - (1 + e s * Y s x) ^ 2 * ((c + w s) * 6 + (b + w s) * 2))) - Y s x ^ 3 * ε)
    generalize c + w s = c', b + w s = b', Y s x = y, e s = e'
    --> c' b' y e' : ℝ
    --> ⊢ g * (v * 2 * (↑2 * (-(3 * c' ^ (2 - 1)) - -b' ^ (2 - 1)) - (-6 + -2) * (y - b')) * (1 + e' * y) ^ 2 + (-(↑2 * v * 2 * y ^ (2 - 1) * (1 + e' * y)) + -(y ^ 2 * (y * ε + -(v * 2 * e'))))) = g * (v * 2 * ((1 + e' * y) ^ 2 * ((y - b') * 8 - c' * 12) - (y * (1 + e' * y + 1) - (1 + e' * y) ^ 2 * (c' * 6 + b' * 2))) - y ^ 3 * ε)
    ring
  --> s : ℝ;  hs : s ∈ Ioo 0 1;  x : ℝ  ⊢ HasDerivAt (fun x => F s x (D s x)⁻¹) (F1 s x (D s x)⁻¹) x
  · have h0 := hD0 hs x
    --> h0 : 0 < D s x
    refine ((((dsq x).const_mul _).const_sub _).add (((dY s x).fun_pow 2).mul (dz hs x))).const_mul g |>.congr_deriv ?_
    --> ⊢ g * (-((6 * (c + w s) + 2 * (b + w s)) * (2 * x)) + (↑2 * Y s x ^ (2 - 1) * (2 * x) * (D s x)⁻¹ + Y s x ^ 2 * (-(e s * (2 * x)) / D s x ^ 2))) = F1 s x (D s x)⁻¹
    simp only [F1, p]
    --> ⊢ … = 2 * g * x * (Y s x * (D s x)⁻¹ * (1 + (D s x)⁻¹) - (6 * (c + w s) + 2 * (b + w s)))
    field_simp
    --> ⊢ g * x * (-((6 * (c + w s) + 2 * (b + w s)) * D s x ^ 2) + (↑2 * Y s x ^ (2 - 1) * D s x + -(Y s x ^ 2 * e s))) = g * x * (Y s x * (D s x + 1) - (6 * (c + w s) + 2 * (b + w s)) * D s x ^ 2)
    simp only [D]
    --> ⊢ g * x * (-((6 * (c + w s) + 2 * (b + w s)) * (1 + e s * Y s x) ^ 2) + (↑2 * Y s x ^ (2 - 1) * (1 + e s * Y s x) + -(Y s x ^ 2 * e s))) = g * x * (Y s x * (1 + e s * Y s x + 1) - (6 * (c + w s) + 2 * (b + w s)) * (1 + e s * Y s x) ^ 2)
    generalize 6 * (c + w s) + 2 * (b + w s) = q, Y s x = y, e s = e'
    --> q y e' : ℝ
    --> ⊢ g * x * (-(q * (1 + e' * y) ^ 2) + (↑2 * y ^ (2 - 1) * (1 + e' * y) + -(y ^ 2 * e'))) = g * x * (y * (1 + e' * y + 1) - q * (1 + e' * y) ^ 2)
    ring
  --> s : ℝ;  hs : s ∈ Ioo 0 1;  x : ℝ  ⊢ HasDerivAt (fun x => F1 s x (D s x)⁻¹) (F2 s x (D s x)⁻¹) x
  · have h0 := hD0 hs x
    --> h0 : 0 < D s x
    refine ((hasDerivAt_id' x).const_mul (2 * g)).mul
      ((((dY s x).fun_mul (dz hs x)).fun_mul ((dz hs x).const_add 1)).sub_const _) |>.congr_deriv ?_
    --> ⊢ 2 * g * 1 * (Y s x * (D s x)⁻¹ * (1 + (D s x)⁻¹) - (6 * (c + w s) + 2 * (b + w s))) + 2 * g * x * ((2 * x * (D s x)⁻¹ + Y s x * (-(e s * (2 * x)) / D s x ^ 2)) * (1 + (D s x)⁻¹) + Y s x * (D s x)⁻¹ * (-(e s * (2 * x)) / D s x ^ 2)) = F2 s x (D s x)⁻¹
    simp only [F2, p]
    --> ⊢ … = 2 * g * (Y s x * (D s x)⁻¹ * (1 + (D s x)⁻¹) - (6 * (c + w s) + 2 * (b + w s))) + 8 * g * x ^ 2 * (D s x)⁻¹ ^ 3
    field_simp
    --> ⊢ 2 * g * (D s x * (Y s x * (D s x + 1) - D s x ^ 2 * (6 * (c + w s) + 2 * (b + w s))) + 2 * x ^ 2 * ((D s x + 1) * (D s x + -(Y s x * e s)) + -(Y s x * e s))) = g * (2 * D s x * (Y s x * (D s x + 1) - D s x ^ 2 * (6 * (c + w s) + 2 * (b + w s))) + x ^ 2 * 8)
    simp only [D]
    --> ⊢ 2 * g * ((1 + e s * Y s x) * (Y s x * (1 + e s * Y s x + 1) - (1 + e s * Y s x) ^ 2 * (6 * (c + w s) + 2 * (b + w s))) + 2 * x ^ 2 * ((1 + e s * Y s x + 1) * (1 + e s * Y s x + -(Y s x * e s)) + -(Y s x * e s))) = g * (2 * (1 + e s * Y s x) * (Y s x * (1 + e s * Y s x + 1) - (1 + e s * Y s x) ^ 2 * (6 * (c + w s) + 2 * (b + w s))) + x ^ 2 * 8)
    generalize 6 * (c + w s) + 2 * (b + w s) = q, Y s x = y, e s = e'
    --> q y e' : ℝ
    --> ⊢ 2 * g * ((1 + e' * y) * (y * (1 + e' * y + 1) - (1 + e' * y) ^ 2 * q) + 2 * x ^ 2 * ((1 + e' * y + 1) * (1 + e' * y + -(y * e')) + -(y * e'))) = g * (2 * (1 + e' * y) * (y * (1 + e' * y + 1) - (1 + e' * y) ^ 2 * q) + x ^ 2 * 8)
    ring
  --> ⊢ (fun x => F 0 x (D 0 x)⁻¹) = uvPot g (c + v) (b + v) (ε / 2)
  · ext x; simp only [F, D, Y, e, w, uvPot]; /-> x : ℝ  ⊢ g * (3 * (c + (1 - 0) * v) ^ 2 - (b + (1 - 0) * v) ^ 2 - (6 * (c + (1 - 0) * v) + 2 * (b + (1 - 0) * v)) * x ^ 2 + (x ^ 2 + (b + (1 - 0) * v)) ^ 2 * (1 + (1 + 0) * (ε / 2) * (x ^ 2 + (b + (1 - 0) * v)))⁻¹) = g * (3 * (c + v) ^ 2 - (b + v) ^ 2 - (6 * (c + v) + 2 * (b + v)) * x ^ 2 + (x ^ 2 + (b + v)) ^ 2 * (1 + ε / 2 * (x ^ 2 + (b + v)))⁻¹) -/ ring
  --> ⊢ (fun x => F 1 x (D 1 x)⁻¹) = uvPot g c b ε
  · ext x; simp only [F, D, Y, e, w, uvPot]; /-> x : ℝ  ⊢ g * (3 * (c + (1 - 1) * v) ^ 2 - (b + (1 - 1) * v) ^ 2 - (6 * (c + (1 - 1) * v) + 2 * (b + (1 - 1) * v)) * x ^ 2 + (x ^ 2 + (b + (1 - 1) * v)) ^ 2 * (1 + (1 + 1) * (ε / 2) * (x ^ 2 + (b + (1 - 1) * v)))⁻¹) = g * (3 * c ^ 2 - b ^ 2 - (6 * c + 2 * b) * x ^ 2 + (x ^ 2 + b) ^ 2 * (1 + ε * (x ^ 2 + b))⁻¹) -/ ring
  --> s : ℝ;  hs : s ∈ Ioo 0 1;  x : ℝ
  --> ⊢ Ft s x (D s x)⁻¹ ≤ v / 2 * F2 s x (D s x)⁻¹ - τ / 2 * F1 s x (D s x)⁻¹ ^ 2
  · obtain ⟨h1, h2, h3, h4, h5⟩ := hw (Ioo_subset_Icc_self hs)
    --> h1 : 0 ≤ w s;  h2 : w s ≤ v;  h3 : 0 ≤ e s;  h4 : e s ≤ ε;  h5 : e s * (b + w s) ≤ 1 / 8
    have h0 := hD0 hs x
    --> h0 : 0 < D s x
    have := uv_ineq (sq_nonneg x) (inv_pos.2 h0).le (add_nonneg hc h1) (by linarith) h3 h5 h4 hv (by linarith)
      (mul_nonneg hg hτ) (by linarith) (mul_inv_cancel₀ h0.ne')
    --> this : v * (8 * x ^ 2 + 4 * (b + w s) - 2 * (x ^ 2 + (b + w s)) * (D s x)⁻¹ * (1 + (D s x)⁻¹) - 4 * x ^ 2 * (D s x)⁻¹ ^ 3) + 2 * (g * τ * x ^ 2 * ((x ^ 2 + (b + w s)) * (D s x)⁻¹ * (1 + (D s x)⁻¹) - (6 * (c + w s) + 2 * (b + w s))) ^ 2) ≤ ε / 2 * (x ^ 2 + (b + w s)) ^ 3 * (D s x)⁻¹ ^ 2
    simp only [Ft, F1, F2, p, Y]
    generalize (D s x)⁻¹ = z, c + w s = c', b + w s = b' at this
    --> z c' b' : ℝ
    --> this : v * (8 * x ^ 2 + 4 * b' - 2 * (x ^ 2 + b') * z * (1 + z) - 4 * x ^ 2 * z ^ 3) + 2 * (g * τ * x ^ 2 * ((x ^ 2 + b') * z * (1 + z) - (6 * c' + 2 * b')) ^ 2) ≤ ε / 2 * (x ^ 2 + b') ^ 3 * z ^ 2
    --> ⊢ g * (v * (8 * x ^ 2 - 12 * c' - ((x ^ 2 + b') * z * (1 + z) - (6 * c' + 2 * b'))) - ε / 2 * (x ^ 2 + b') ^ 3 * z ^ 2) ≤ v / 2 * (2 * g * ((x ^ 2 + b') * z * (1 + z) - (6 * c' + 2 * b')) + 8 * g * x ^ 2 * z ^ 3) - τ / 2 * (2 * g * x * ((x ^ 2 + b') * z * (1 + z) - (6 * c' + 2 * b'))) ^ 2
    generalize x ^ 2 + b' = y at this
    --> y : ℝ
    --> this : v * (8 * x ^ 2 + 4 * b' - 2 * y * z * (1 + z) - 4 * x ^ 2 * z ^ 3) + 2 * (g * τ * x ^ 2 * (y * z * (1 + z) - (6 * c' + 2 * b')) ^ 2) ≤ ε / 2 * y ^ 3 * z ^ 2
    --> ⊢ g * (v * (8 * x ^ 2 - 12 * c' - (y * z * (1 + z) - (6 * c' + 2 * b'))) - ε / 2 * y ^ 3 * z ^ 2) ≤ v / 2 * (2 * g * (y * z * (1 + z) - (6 * c' + 2 * b')) + 8 * g * x ^ 2 * z ^ 3) - τ / 2 * (2 * g * x * (y * z * (1 + z) - (6 * c' + 2 * b'))) ^ 2
    linear_combination g * this

variable {n m : ℕ} [NeZero n] [NeZero m] {vol : ℝ} {σ : ℕ → ℕ → ℝ}

theorem uv_bound (hvol : 0 < vol) (hg : 0 ≤ g) (hA : 0 < A) (hσ : ∀ i j, 0 ≤ σ i j)
    (h : ∀ t, 0 < t → cutVar n m vol σ (t / 2) - cutVar n m vol σ t ≤ A) (ht : 0 < t) (hc : cutVar n m vol σ t ≤ c)
    (hb : c + 100 * A ≤ b) (hte : 600 * g * t ≤ e) (heb : e * b ≤ 1 / 10) :
    torusZ n m vol g σ ≤ locZ n m vol (rem n m vol σ t c) (uvPot g c b e) := by
  have hκ : 0 < A * (vol / (n * m)) := by have := NeZero.pos n; have := NeZero.pos m; /-> this✝ : 0 < n;  this : 0 < m -/ positivity
  obtain ⟨K, hK⟩ := pow_unbounded_of_one_lt (t / (A * (vol / (n * m)))) one_lt_two
  --> K : ℕ;  hK : t / (A * (vol / (↑n * ↑m))) < 2 ^ K
  rw [div_lt_iff₀ hκ] at hK
  --> hK : t < 2 ^ K * (A * (vol / (↑n * ↑m)))
  induction K using Nat.strong_induction_on generalizing t c b e with | _ K ih
  --> ih : ∀ m_1 < K, ∀ {c b e t : ℝ}, 0 < t → cutVar n m vol σ t ≤ c → c + 100 * A ≤ b → 600 * g * t ≤ e → e * b ≤ 1 / 10 → t < 2 ^ m_1 * (A * (vol / (↑n * ↑m))) → torusZ n m vol g σ ≤ locZ n m vol (rem n m vol σ t c) (uvPot g c b e)
  have hc0 := (cutVar_nonneg hvol).trans hc
  --> hc0 : 0 ≤ c
  have he : 0 ≤ e := le_trans (by positivity) hte
  suffices ∃ s, 0 ≤ s ∧ s ≤ t ∧ let v := cutVar n m vol σ s - cutVar n m vol σ t
      v ≤ A ∧ torusZ n m vol g σ ≤ locZ n m vol (rem n m vol σ s (c + v)) (uvPot g (c + v) (b + v) (e / 2)) by
    --> this : ∃ s, 0 ≤ s ∧ s ≤ t ∧ let v := cutVar n m vol σ s - cutVar n m vol σ t; v ≤ A ∧ torusZ n m vol g σ ≤ locZ n m vol (rem n m vol σ s (c + v)) (uvPot g (c + v) (b + v) (e / 2))
    obtain ⟨s, h0, h1, h2, h3⟩ := this
    --> s : ℝ;  h0 : 0 ≤ s;  h1 : s ≤ t;  h2 : cutVar n m vol σ s - cutVar n m vol σ t ≤ A
    --> h3 : torusZ n m vol g σ ≤ locZ n m vol (rem n m vol σ s (c + (cutVar n m vol σ s - cutVar n m vol σ t))) (uvPot g (c + (cutVar n m vol σ s - cutVar n m vol σ t)) (b + (cutVar n m vol σ s - cutVar n m vol σ t)) (e / 2))
    exact h3.trans ((uv_flows hg hc0 (by linarith) he heb (sub_nonneg.2 (cutVar_anti hvol h1)) (by linarith) ht.le
      hte).rem_le hvol h1 hc le_rfl (by simpa))
  rcases K with _ | K
  --> ih : ∀ m_1 < 0, …;  hK : t < 2 ^ 0 * (A * (vol / (↑n * ↑m)))
  · have hb0 : 0 ≤ b + (cutVar n m vol σ 0 - cutVar n m vol σ t) :=
      add_nonneg (by linarith) (sub_nonneg.2 (cutVar_anti hvol ht.le))
    refine ⟨0, le_rfl, ht.le, ?_⟩
    --> ⊢ let v := cutVar n m vol σ 0 - cutVar n m vol σ t; v ≤ A ∧ torusZ n m vol g σ ≤ locZ n m vol (rem n m vol σ 0 (c + v)) (uvPot g (c + v) (b + v) (e / 2))
    have hv : cutVar n m vol σ 0 - cutVar n m vol σ t ≤ A := by
      rw [cutVar, cutVar, torusVar_diff, ← torusVar_const (n := n) (m := m) hvol A]
      --> ⊢ (torusVar n m vol fun i j => max (σ i j - 0) 0 - max (σ i j - t) 0) ≤ torusVar n m vol fun x x_1 => A * (vol / (↑n * ↑m))
      exact torusVar_mono hvol fun i j _ _ => (cut_sub_mem ht.le _).2.trans (by linarith)
    refine ⟨hv, (torusZ_le_rem hvol hg hσ (by linarith)).trans (locZ_anti hvol ?_
      (le_uvPot hg hb0 (by linarith) (by positivity) (by nlinarith)) (uvPot_le hg hb0 (by positivity)))⟩
    --> ⊢ Continuous (uvPot g (c + (cutVar n m vol σ 0 - cutVar n m vol σ t)) (b + (cutVar n m vol σ 0 - cutVar n m vol σ t)) (e / 2))
    unfold uvPot
    --> ⊢ Continuous fun x => g * (3 * … ^ 2 - … ^ 2 - (6 * (c + (cutVar n m vol σ 0 - cutVar n m vol σ t)) + 2 * (b + (cutVar n m vol σ 0 - cutVar n m vol σ t))) * x ^ 2 + (x ^ 2 + (b + (cutVar n m vol σ 0 - cutVar n m vol σ t))) ^ 2 * (1 + e / 2 * (x ^ 2 + (b + (cutVar n m vol σ 0 - cutVar n m vol σ t))))⁻¹)
    fun_prop (disch := intro; /-> ⊢ 1 + e / 2 * (x✝ ^ 2 + (b + (cutVar n m vol σ 0 - cutVar n m vol σ t))) ≠ 0 -/ positivity)
  --> ih : ∀ m_1 < K + 1, …;  hK : t < 2 ^ (K + 1) * (A * (vol / (↑n * ↑m)))
  · have hv := h t ht
    --> hv : cutVar n m vol σ (t / 2) - cutVar n m vol σ t ≤ A
    exact ⟨t / 2, by positivity, by linarith, hv, ih K K.lt_succ_self (by positivity) (by linarith) (by linarith)
      (by linarith) (by nlinarith) (by rw [pow_succ] at hK; /-> hK : t < 2 ^ K * 2 * (A * (vol / (↑n * ↑m)))  ⊢ t / 2 < 2 ^ K * (A * (vol / (↑n * ↑m))) -/ linarith)⟩

theorem nelson_aux (hg : 0 ≤ g) (A : ℝ) {C : ℝ} (hC : 0 < C) :
    ∃ B : ℝ, ∀ L T vol : ℝ, 1 ≤ L → 1 ≤ T → 0 < vol → L * T / vol ≤ C → ∀ (n m : ℕ) [NeZero n] [NeZero m]
      (σ : ℕ → ℕ → ℝ), (∀ i j, 2 * i ≤ n → 2 * j ≤ m → 0 ≤ σ i j ∧ σ i j ≤ A * freeSymb L T i j) →
      torusZ n m vol g σ ≤ exp (B * vol) := by
  obtain ⟨A', hA, hAA⟩ : ∃ A', 0 < A' ∧ A ≤ A' := ⟨max 1 A, by simp, by simp⟩
  set a := 4 * A' * C
  have ha : 0 < a := by positivity
  obtain ⟨k, hk⟩ := (((tendsto_pow_const_div_const_pow_of_one_lt 1 one_lt_two).add
    ((tendsto_pow_const_div_const_pow_of_one_lt 0 one_lt_two).const_mul 100)).const_mul
      (600 * g * A' * a) |>.eventually_le_const (u := 1 / 10) (by simp)).exists
  --> k : ℕ;  hk : 600 * g * A' * a * (↑k ^ 1 / 2 ^ k + 100 * (↑k ^ 0 / 2 ^ k)) ≤ 1 / 10
  replace hk : 600 * g * (A' / 2 ^ k) * (k * a + 100 * a) ≤ 1 / 10 := le_of_eq_of_le (by ring) hk
  refine ⟨- -(57 * g * (k * a + 100 * a) ^ 2), fun L T vol hL hT hvol hLT n m _ _ σ₀ h₀ => ?_⟩
  --> L T vol : ℝ;  hL : 1 ≤ L;  hT : 1 ≤ T;  hvol : 0 < vol;  hLT : L * T / vol ≤ C;  n m : ℕ
  --> x✝¹ : NeZero n;  x✝ : NeZero m;  σ₀ : ℕ → ℕ → ℝ
  --> h₀ : ∀ (i j : ℕ), 2 * i ≤ n → 2 * j ≤ m → 0 ≤ σ₀ i j ∧ σ₀ i j ≤ A * freeSymb L T i j
  --> ⊢ torusZ n m vol g σ₀ ≤ rexp (- -(57 * g * (↑k * a + 100 * a) ^ 2) * vol)
  have hf (i j) : 0 ≤ freeSymb L T i j := by unfold freeSymb mom2; /-> ⊢ 0 ≤ 1 / (1 + (2 * π * ↑i / L) ^ 2 + (2 * π * ↑j / T) ^ 2) -/ positivity
  obtain ⟨σ, h0, h1, h2⟩ : ∃ σ : ℕ → ℕ → ℝ, (∀ i j, 0 ≤ σ i j) ∧ (∀ i j, σ i j ≤ A' * freeSymb L T i j) ∧
      ∀ i j, 2 * i ≤ n → 2 * j ≤ m → σ₀ i j = σ i j := by
    refine ⟨fun i j => max 0 (min (σ₀ i j) (A' * freeSymb L T i j)), by simp, by simp [hA, hf], fun i j hi hj => ?_⟩
    --> i j : ℕ;  hi : 2 * i ≤ n;  hj : 2 * j ≤ m
    --> ⊢ σ₀ i j = (fun i j => max 0 (min (σ₀ i j) (A' * freeSymb L T i j))) i j
    obtain ⟨h1, h2⟩ := h₀ i j hi hj
    --> h1 : 0 ≤ σ₀ i j;  h2 : σ₀ i j ≤ A * freeSymb L T i j
    simp [h1, h2.trans (mul_le_mul_of_nonneg_right hAA (hf i j))]
  have half (t) (ht : 0 < t) : cutVar n m vol σ (t / 2) - cutVar n m vol σ t ≤ a := by
    grw [cutVar_half hvol hL hT hA.le h1 ht, mul_div_assoc, hLT]
  have hc (k : ℕ) : cutVar n m vol σ (A' / 2 ^ k) ≤ k * a := by
    induction k with
    | zero =>
      --> hk : 600 * g * (A' / 2 ^ k) * (↑k * a + 100 * a) ≤ 1 / 10  ⊢ cutVar n m vol σ (A' / 2 ^ 0) ≤ ↑0 * a
      simpa using (rem_eq_zero (n := n) (m := m) (vol := vol) fun i j => (h1 i j).trans (mul_le_of_le_one_right hA.le
        (div_le_self zero_le_one (by unfold mom2; rw [add_assoc]; exact le_add_of_nonneg_right (by positivity))))).1.le
    | succ k ih =>
      --> ih : cutVar n m vol σ (A' / 2 ^ k) ≤ ↑k * a  ⊢ cutVar n m vol σ (A' / 2 ^ (k + 1)) ≤ ↑(k + 1) * a
      rw [pow_succ, ← div_div]
      --> ⊢ cutVar n m vol σ (A' / 2 ^ k / 2) ≤ ↑(k + 1) * a
      push_cast
      --> ⊢ cutVar n m vol σ (A' / 2 ^ k / 2) ≤ (↑k + 1) * a
      linarith [half (A' / 2 ^ k) (by positivity)]
  rw [torusZ_congr h2, ← locZ_const (n := n) (m := m)]
  --> ⊢ torusZ n m vol g σ ≤ locZ n m vol ?m.713 fun x => -(57 * g * (↑k * a + 100 * a) ^ 2)
  exact (uv_bound hvol hg ha h0 half (by positivity) (hc k) le_rfl le_rfl hk).trans
    (locZ_anti hvol continuous_const (fun _ => le_rfl) (le_uvPot hg (by positivity) (by linarith) (by positivity)
      (by linarith)))

end Phi.Lpa
end

section -- Lpa.Poly
/-! Rational potentials, their quadratic interpolation in time, and positivity of polynomials. -/

namespace Phi.Lpa
open Finset Gauss Polynomial
noncomputable section

structure Pot (M : ℝ) (U U1 U2 : ℝ → ℝ) : Prop where
  tame : Tame U
  tame1 : Tame U1
  tame2 : Tame U2
  lower : ∀ x, -M ≤ U x
  d1 : ∀ x, HasDerivAt U (U1 x) x
  d2 : ∀ x, HasDerivAt U1 (U2 x) x

variable {M v τ : ℝ}

lemma bezier {U U1 U2 V V1 V2 W W1 W2 : ℝ → ℝ} (hU : Pot M U U1 U2) (hV : Pot M V V1 V2) (hW : Pot M W W1 W2)
    (hτ : 0 ≤ τ) (h0 : ∀ x, V x - U x ≤ v / 2 / 2 * U2 x - τ / 2 / 2 * U1 x ^ 2)
    (h1 : ∀ x, W x - U x ≤ v / 2 * V2 x - τ / 2 * V1 x ^ 2)
    (h2 : ∀ x, W x - V x ≤ v / 2 / 2 * W2 x - τ / 2 / 2 * W1 x ^ 2) : Flows v τ U W := by
  let B (U V W : ℝ → ℝ) (s x : ℝ) := (1 - s) ^ 2 * U x + 2 * s * (1 - s) * V x + s ^ 2 * W x
  obtain ⟨_, _, _, lU, dU, dU1⟩ := hU
  --> tame✝ : Tame U;  tame1✝ : Tame U1;  tame2✝ : Tame U2;  lU : ∀ (x : ℝ), -M ≤ U x
  --> dU : ∀ (x : ℝ), HasDerivAt U (U1 x) x;  dU1 : ∀ (x : ℝ), HasDerivAt U1 (U2 x) x
  obtain ⟨_, _, _, lV, dV, dV1⟩ := hV
  --> tame✝ : Tame V;  tame1✝ : Tame V1;  tame2✝ : Tame V2;  lV : ∀ (x : ℝ), -M ≤ V x
  --> dV : ∀ (x : ℝ), HasDerivAt V (V1 x) x;  dV1 : ∀ (x : ℝ), HasDerivAt V1 (V2 x) x
  obtain ⟨_, _, _, lW, dW, dW1⟩ := hW
  --> tame✝ : Tame W;  tame1✝ : Tame W1;  tame2✝ : Tame W2;  lW : ∀ (x : ℝ), -M ≤ W x
  --> dW : ∀ (x : ℝ), HasDerivAt W (W1 x) x;  dW1 : ∀ (x : ℝ), HasDerivAt W1 (W2 x) x
  refine ⟨B U V W, fun s x => 2 * (1 - s) * (V x - U x) + 2 * s * (W x - V x), B U1 V1 W1, B U2 V2 W2,
    ⟨one_pos, Tame.tameOn (by fun_prop), Tame.tameOn (by fun_prop), Tame.tameOn (by fun_prop),
      Tame.tameOn (by fun_prop), ⟨-M, fun s ⟨hs, hs1⟩ x => ?_⟩, fun s _ x => ?_,
      fun s _ x => (((dU x).const_mul _).add ((dV x).const_mul _)).add ((dW x).const_mul _),
      fun s _ x => (((dU1 x).const_mul _).add ((dV1 x).const_mul _)).add ((dW1 x).const_mul _)⟩,
    by simp [B], by simp [B], fun s ⟨hs, hs1⟩ x => ?_⟩
  --> s : ℝ;  x✝ : s ∈ Set.Icc 0 1;  x : ℝ;  hs : 0 ≤ s;  hs1 : s ≤ 1  ⊢ -M ≤ B U V W s x
  · have := sub_nonneg.2 hs1
    --> this : 0 ≤ 1 - s
    simp only [B]
    --> ⊢ -M ≤ (1 - s) ^ 2 * U x + 2 * s * (1 - s) * V x + s ^ 2 * W x
    linear_combination (1 - s) ^ 2 * lU x + 2 * s * (1 - s) * lV x + s ^ 2 * lW x
  --> s : ℝ;  x✝ : s ∈ Set.Ioo 0 1;  x : ℝ
  --> ⊢ HasDerivAt (fun x_1 => B U V W x_1 x) (2 * (1 - s) * (V x - U x) + 2 * s * (W x - V x)) s
  · have d := hasDerivAt_id' s
    --> d : HasDerivAt (fun x => x) 1 s
    exact ((((d.const_sub 1).fun_pow 2).mul_const _).add (((d.const_mul 2).mul (d.const_sub 1)).mul_const _)).add
      ((d.fun_pow 2).mul_const _) |>.congr_deriv (by ring)
  --> s : ℝ;  x✝ : s ∈ Set.Ioo 0 1;  x : ℝ;  hs : 0 < s;  hs1 : s < 1
  --> ⊢ (fun s x => 2 * (1 - s) * (V x - U x) + 2 * s * (W x - V x)) s x ≤ v / 2 * B U2 V2 W2 s x - τ / 2 * B U1 V1 W1 s x ^ 2
  · have := sub_pos.2 hs1
    --> this : 0 < 1 - s
    have h : 0 ≤ τ / 2 * (s * (1 - s)) * (2 * (1 - s) ^ 2 * (U1 x - V1 x) ^ 2 + s * (1 - s) * (U1 x - W1 x) ^ 2 +
      2 * s ^ 2 * (V1 x - W1 x) ^ 2) := by positivity
    simp only [B]
    --> ⊢ … ≤ v / 2 * ((1 - s) ^ 2 * U2 x + 2 * s * (1 - s) * V2 x + s ^ 2 * W2 x) - τ / 2 * ((1 - s) ^ 2 * U1 x + 2 * s * (1 - s) * V1 x + s ^ 2 * W1 x) ^ 2
    linear_combination 2 * (1 - s) ^ 2 * h0 x + 2 * s * (1 - s) * h1 x + 2 * s ^ 2 * h2 x + h

def ratPot (N Q : ℝ[X]) (x : ℝ) : ℝ := N.eval (x ^ 2) / Q.eval (x ^ 2)

def wr (N Q : ℝ[X]) : ℝ[X] := derivative N * Q - derivative Q * N

def ratPot1 (N Q : ℝ[X]) (x : ℝ) : ℝ := 2 * x * ratPot (wr N Q) (Q * Q) x

def ratPot2 (N Q : ℝ[X]) (x : ℝ) : ℝ := 2 * ratPot (wr N Q) (Q * Q) x + 2 * x * ratPot1 (wr N Q) (Q * Q) x

def IsDenom (Q : ℝ[X]) : Prop := ∀ x : ℝ, 1 ≤ Q.eval (x ^ 2)

variable {N Q Na Qa Nb Qb p q : ℝ[X]}

lemma IsDenom.sq (h : IsDenom Q) : IsDenom (Q * Q) := fun x => by
  --> ⊢ 1 ≤ eval (x ^ 2) (Q * Q)
  simpa using one_le_mul_of_one_le_of_one_le (h x) (h x)

lemma IsDenom.pos (h : IsDenom Q) (x : ℝ) : 0 < Q.eval (x ^ 2) := one_pos.trans_le (h x)

lemma IsDenom.tame (h : IsDenom Q) : Tame (ratPot N Q) :=
  tame_div (by simp only [eval_eq_sum_range]; fun_prop) (by fun_prop) h

lemma IsDenom.tame1 (h : IsDenom Q) : Tame (ratPot1 N Q) := .mul (by fun_prop) h.sq.tame

lemma IsDenom.deriv (h : IsDenom Q) (x : ℝ) : HasDerivAt (ratPot N Q) (ratPot1 N Q x) x := by
  refine (((N.hasDerivAt _).div (Q.hasDerivAt _) (h.pos x).ne').comp (h := (· ^ 2)) x
    (hasDerivAt_pow 2 x)).congr_deriv ?_
  --> ⊢ (eval (x ^ 2) (derivative N) * eval (x ^ 2) Q - eval (x ^ 2) N * eval (x ^ 2) (derivative Q)) / eval (x ^ 2) Q ^ 2 * (↑2 * x ^ (2 - 1)) = ratPot1 N Q x
  simp only [ratPot1, ratPot, wr, eval_mul, eval_sub]
  --> ⊢ … = 2 * x * ((eval (x ^ 2) (derivative N) * eval (x ^ 2) Q - eval (x ^ 2) (derivative Q) * eval (x ^ 2) N) / (eval (x ^ 2) Q * eval (x ^ 2) Q))
  ring

lemma IsDenom.pot (h : IsDenom Q) (hM : ∀ x : ℝ, 0 ≤ N.eval (x ^ 2) + M * Q.eval (x ^ 2)) :
    Pot M (ratPot N Q) (ratPot1 N Q) (ratPot2 N Q) :=
  ⟨h.tame, h.tame1, .add (.mul (by fun_prop) h.sq.tame) (.mul (by fun_prop) h.sq.tame1),
    fun x => (le_div_iff₀ (h.pos x)).2 (by linarith [hM x]), h.deriv,
    fun x => (hasDerivAt_const_mul 2).mul (h.sq.deriv x)⟩

lemma coeff_le_eval (h : ∀ i, 0 ≤ p.coeff i) {y : ℝ} (hy : 0 ≤ y) : p.coeff 0 ≤ p.eval y := by
  rw [eval_eq_sum_range, sum_range_succ']
  --> ⊢ p.coeff 0 ≤ ∑ k ∈ range p.natDegree, p.coeff (k + 1) * y ^ (k + 1) + p.coeff 0 * y ^ 0
  simpa using sum_nonneg fun i _ => mul_nonneg (h _) (pow_nonneg hy _)

def resid (Na Qa Nb Qb A S : ℝ[X]) (v τ : ℝ) : ℝ[X] :=
  (C v * (A * S) - C (-2) * (X * (C v * wr A S - C τ * (A * A)))) * (Qa * Qb) - (Nb * Qa - Na * Qb) * (S * S)

lemma resid_spec (ha : IsDenom Qa) (hb : IsDenom Qb) (hc : IsDenom Q) {x : ℝ}
    (h : 0 ≤ (resid Na Qa Nb Qb (wr N Q) (Q * Q) v τ).eval (x ^ 2)) :
    ratPot Nb Qb x - ratPot Na Qa x ≤ v / 2 * ratPot2 N Q x - τ / 2 * ratPot1 N Q x ^ 2 := by
  have ha := ha.pos x
  --> ha : 0 < eval (x ^ 2) Qa
  have hb := hb.pos x
  --> hb : 0 < eval (x ^ 2) Qb
  have hc := hc.sq.pos x
  --> hc : 0 < eval (x ^ 2) (Q * Q)
  simp only [ratPot2, ratPot1, ratPot]
  --> ⊢ eval (x ^ 2) Nb / eval (x ^ 2) Qb - eval (x ^ 2) Na / eval (x ^ 2) Qa ≤ v / 2 * (2 * (eval (x ^ 2) (wr N Q) / eval (x ^ 2) (Q * Q)) + 2 * x * (2 * x * (eval (x ^ 2) (wr (wr N Q) (Q * Q)) / eval (x ^ 2) (Q * Q * (Q * Q))))) - τ / 2 * (2 * x * (eval (x ^ 2) (wr N Q) / eval (x ^ 2) (Q * Q))) ^ 2
  generalize wr N Q = A, Q * Q = S at *
  --> A S : ℝ[X];  h : 0 ≤ eval (x ^ 2) (resid Na Qa Nb Qb A S v τ);  hc : 0 < eval (x ^ 2) S
  --> ⊢ … ≤ v / 2 * (2 * (eval (x ^ 2) A / eval (x ^ 2) S) + 2 * x * (2 * x * (eval (x ^ 2) (wr A S) / eval (x ^ 2) (S * S)))) - τ / 2 * (2 * x * (eval (x ^ 2) A / eval (x ^ 2) S)) ^ 2
  simp only [resid, eval_sub, eval_mul, eval_C, eval_X] at h ⊢
  --> h : 0 ≤ (v * (eval (x ^ 2) A * eval (x ^ 2) S) - -2 * (x ^ 2 * (v * eval (x ^ 2) (wr A S) - τ * (eval (x ^ 2) A * eval (x ^ 2) A)))) * (eval (x ^ 2) Qa * eval (x ^ 2) Qb) - (eval (x ^ 2) Nb * eval (x ^ 2) Qa - eval (x ^ 2) Na * eval (x ^ 2) Qb) * (eval (x ^ 2) S * eval (x ^ 2) S)
  --> ⊢ … ≤ v / 2 * (… + 2 * x * (2 * x * (eval (x ^ 2) (wr A S) / (eval (x ^ 2) S * eval (x ^ 2) S)))) - …
  field_simp
  --> ⊢ (eval (x ^ 2) Nb * eval (x ^ 2) Qa - eval (x ^ 2) Qb * eval (x ^ 2) Na) * eval (x ^ 2) S ^ 2 ≤ eval (x ^ 2) Qb * eval (x ^ 2) Qa * (v * (eval (x ^ 2) A * eval (x ^ 2) S + x ^ 2 * 2 * eval (x ^ 2) (wr A S)) - x ^ 2 * 2 * eval (x ^ 2) A ^ 2 * τ)
  linarith

/-- `c` lists the coefficients of `p`, whose degree is at most `d`. -/
structure Rep (c : ℕ → ℝ) (d : ℕ) (p : ℝ[X]) : Prop where
  deg : p.natDegree ≤ d
  coeff : ∀ i, p.coeff i = c i

variable {a b : ℕ → ℝ} {d e : ℕ}

def ofSeq (d : ℕ) (a : ℕ → ℝ) : ℝ[X] := ∑ i ∈ range (d + 1), monomial i (a i)

lemma rep_ofSeq (h : ∀ i, d < i → a i = 0) : Rep a d (ofSeq d a) := by
  have this (i) : (ofSeq d a).coeff i = a i := by simp +contextual [ofSeq, coeff_monomial, h]
  exact ⟨natDegree_le_iff_coeff_eq_zero.2 (by simpa only [this]), this⟩

lemma Rep.mul (hp : Rep a d p) (hq : Rep b e q) :
    Rep (fun i => ∑ j ∈ range (i + 1), a j * b (i - j)) (d + e) (p * q) :=
  ⟨natDegree_mul_le_of_le hp.1 hq.1, by simp [coeff_mul, Nat.sum_antidiagonal_eq_sum_range_succ_mk, hp.2, hq.2]⟩

lemma Rep.sub (hp : Rep a d p) (hq : Rep b e q) : Rep (fun i => a i - b i) (max d e) (p - q) :=
  ⟨natDegree_sub_le_of_le hp.1 hq.1, by simp [hp.2, hq.2]⟩

lemma Rep.smul (hp : Rep a d p) (v : ℝ) : Rep (fun i => v * a i) d (C v * p) :=
  ⟨(natDegree_C_mul_le _ _).trans hp.1, by simp [hp.2]⟩

lemma Rep.mulX (hp : Rep a d p) : Rep (fun i => if i = 0 then 0 else a (i - 1)) (1 + d) (X * p) :=
  ⟨natDegree_mul_le_of_le natDegree_X_le hp.1, by rintro (_ | i) <;> simp [hp.2]⟩

lemma Rep.deriv (hp : Rep a d p) : Rep (fun i => a (i + 1) * (i + 1 : ℕ)) d (derivative p) :=
  ⟨(natDegree_derivative_le _).trans (by have := hp.1; omega), by simp [coeff_derivative, hp.2]⟩

lemma Rep.taylor (hp : Rep a d p) (x : ℝ) :
    Rep (fun i => ∑ j ∈ range (d - i + 1), (j + i).choose i * a (j + i) * x ^ j) d (taylor x p) := by
  refine ⟨by simpa using hp.1, fun i => ?_⟩
  --> i : ℕ
  --> ⊢ ((Polynomial.taylor x) p).coeff i = ∑ j ∈ range (d - i + 1), ↑((j + i).choose i) * a (j + i) * x ^ j
  rw [taylor_coeff, eval_eq_sum_range' (n := d - i + 1) ((natDegree_hasseDeriv_le _ _).trans_lt (by have := hp.1; /-> this : p.natDegree ≤ d  ⊢ p.natDegree - i < d - i + 1 -/ omega))]
  --> ⊢ ∑ i_1 ∈ range (d - i + 1), ((hasseDeriv i) p).coeff i_1 * x ^ i_1 = …
  simp [hasseDeriv_coeff, hp.2]

lemma nonneg_of_cells {x : ℕ → ℝ} {T : ℕ → ℕ → ℝ} {K : ℕ} (hT : ∀ l, Rep (T l) d (taylor (x l) p)) (hx : x 0 = 0)
    (h : ∀ l < K, 0 ≤ T l 0 + ∑ i ∈ range d, min (T l (i + 1)) 0 * (x (l + 1) - x l) ^ (i + 1))
    (hK : ∀ i < d + 1, 0 ≤ T K i) {y : ℝ} (hy : 0 ≤ y) : 0 ≤ p.eval y := by
  have he (l) : p.eval y = ∑ i ∈ range (d + 1), T l i * (y - x l) ^ i := by
    rw [← taylor_eval_sub (x l), eval_eq_sum_range' (Nat.lt_succ_of_le (hT l).1)]
    --> ⊢ ∑ i ∈ range d.succ, ((taylor (x l)) p).coeff i * (y - x l) ^ i = ∑ i ∈ range (d + 1), T l i * (y - x l) ^ i
    simp only [(hT l).2]
  by_contra hn
  --> hn : ¬0 ≤ eval y p  ⊢ False
  suffices ∀ l ≤ K, 0 ≤ y - x l from
    hn (he K ▸ sum_nonneg fun i hi => mul_nonneg (hK i (mem_range.1 hi)) (pow_nonneg (this K le_rfl) _))
  --> ⊢ ∀ l ≤ K, 0 ≤ y - x l
  intro l hl
  --> l : ℕ;  hl : l ≤ K
  induction l with
  --> hl : 0 ≤ K  ⊢ 0 ≤ y - x 0
  | zero => simpa [hx]
  | succ l ih =>
    --> ih : l ≤ K → 0 ≤ y - x l;  hl : l + 1 ≤ K  ⊢ 0 ≤ y - x (l + 1)
    have h0 := ih (by omega)
    --> h0 : 0 ≤ y - x l
    contrapose! hn
    --> hn : y - x (l + 1) < 0  ⊢ 0 ≤ eval y p
    rw [he l, sum_range_succ', add_comm, pow_zero, mul_one]
    --> ⊢ 0 ≤ T l 0 + ∑ k ∈ range d, T l (k + 1) * (y - x l) ^ (k + 1)
    refine (h l hl).trans (add_le_add le_rfl (sum_le_sum fun i _ => ?_))
    --> i : ℕ;  x✝ : i ∈ range d
    --> ⊢ min (T l (i + 1)) 0 * (x (l + 1) - x l) ^ (i + 1) ≤ T l (i + 1) * (y - x l) ^ (i + 1)
    exact (mul_le_mul_of_nonpos_left (pow_le_pow_left₀ h0 (by linarith) _) (min_le_right _ _)).trans
      (mul_le_mul_of_nonneg_right (min_le_left _ _) (pow_nonneg h0 _))

end
end Phi.Lpa
end

section -- Lpa.Var
/-! `lpa_var` bounds the variance of each shell. -/

namespace Phi.Lpa
open Real Finset Gauss Numerics Filter

variable {a w t t' x R T T₀ : ℝ}

lemma continuous_cut (hw : 0 < w) : Continuous (lpa_cut a w t) := by
  unfold lpa_cut
  --> ⊢ Continuous fun x => max (a / (x ^ 2 + w ^ 2) - t) 0
  fun_prop (disch := intro; /-> ⊢ x✝ ^ 2 + w ^ 2 ≠ 0 -/ positivity)

lemma integral_cut (hw : 0 < w) (ht : 0 < t) (hx : 0 ≤ x) :
    ∀ᶠ R in atTop, ∫ y in x..R, lpa_cut a w t y = lpa_tail a w t x := by
  unfold lpa_tail
  --> ⊢ ∀ᶠ (R : ℝ) in atTop, ∫ (y : ℝ) in x..R, lpa_cut a w t y = have r := max x √(a / t - w ^ 2); a / w * (arctan (r / w) - arctan (x / w)) - t * (r - x)
  extract_lets r
  --> r : ℝ  ⊢ ∀ᶠ (R : ℝ) in atTop, ∫ (y : ℝ) in x..R, lpa_cut a w t y = …
  filter_upwards [eventually_ge_atTop r] with R hR
  --> R : ℝ;  hR : r ≤ R
  have hxr : x ≤ r := le_max_left _ _
  have key {y} (hy : x < y) : y ≤ r ↔ 0 ≤ a / (y ^ 2 + w ^ 2) - t := by
    rw [le_max_iff, or_iff_right hy.not_ge, le_sqrt' (hx.trans_lt hy), le_sub_iff_add_le, sub_nonneg,
      le_div_comm₀ (by positivity) ht]
  have hi := (continuous_cut (a := a) (t := t) hw).intervalIntegrable (μ := MeasureTheory.volume)
  --> hi : ∀ (a_1 b : ℝ), IntervalIntegrable (lpa_cut a w t) MeasureTheory.volume a_1 b
  rw [← intervalIntegral.integral_add_adjacent_intervals (hi x r) (hi r R),
    intervalIntegral.integral_zero_ae (a := r) (.of_forall fun y hy => ?_),
    intervalIntegral.integral_eq_sub_of_hasDerivAt_of_le (f := fun y => a / w * arctan (y / w) - t * y) hxr
      (by fun_prop) (fun y hy => ?_) (hi x r)]
  --> ⊢ a / w * arctan (r / w) - t * r - (a / w * arctan (x / w) - t * x) + 0 = …
  · ring
  --> y : ℝ;  hy : y ∈ Set.Ioo x r
  --> ⊢ HasDerivAt (fun y => a / w * arctan (y / w) - t * y) (lpa_cut a w t y) y
  · refine ((((hasDerivAt_id' y).div_const w).arctan.const_mul _).sub (hasDerivAt_const_mul t)).congr_deriv ?_
    --> ⊢ a / w * (1 / (1 + (y / w) ^ 2) * (1 / w)) - t = lpa_cut a w t y
    rw [lpa_cut, max_eq_left ((key hy.1).1 hy.2.le)]
    --> ⊢ a / w * (1 / (1 + (y / w) ^ 2) * (1 / w)) - t = a / (y ^ 2 + w ^ 2) - t
    field_simp
    --> ⊢ (a - (w ^ 2 + y ^ 2) * t) * (y ^ 2 + w ^ 2) = (w ^ 2 + y ^ 2) * (a - t * (y ^ 2 + w ^ 2))
    ring
  --> y : ℝ;  hy : y ∈ Set.uIoc r R  ⊢ lpa_cut a w t y = 0
  · rw [Set.uIoc_of_le hR] at hy
    --> hy : y ∈ Set.Ioc r R
    exact max_eq_right (le_of_not_ge ((key (hxr.trans_lt hy.1)).not.1 hy.1.not_ge))

lemma sum_le_of_anti {F : ℝ → ℝ} {h I : ℝ} {J : ℕ} (hF : AntitoneOn F (Set.Ici 0)) (h0 : ∀ x, 0 ≤ F x) (hh : 0 < h)
    (hI : ∀ᶠ R in atTop, ∫ y in h * J..R, F y = I) (N : ℕ) :
    ∑ j ∈ range N, F (h * (j + 1 : ℕ)) ≤ ∑ j ∈ range J, F (h * (j + 1 : ℕ)) + h⁻¹ * I := by
  obtain ⟨M, rfl, hM⟩ := (((tendsto_natCast_atTop_atTop.const_mul_atTop hh).eventually hI).and
    (eventually_ge_atTop (N + J))).exists
  --> M : ℕ;  hM : N + J ≤ M
  --> hI : ∀ᶠ (R : ℝ) in atTop, ∫ (y : ℝ) in h * ↑J..R, F y = ∫ (y : ℝ) in h * ↑J..h * ↑M, F y
  --> ⊢ ∑ j ∈ range N, F (h * ↑(j + 1)) ≤ ∑ j ∈ range J, F (h * ↑(j + 1)) + h⁻¹ * ∫ (y : ℝ) in h * ↑J..h * ↑M, F y
  have hJ : J ≤ M := by omega
  refine (sum_le_sum_of_subset_of_nonneg (range_mono (by omega : N ≤ M)) fun _ _ _ => h0 _).trans ?_
  --> ⊢ ∑ i ∈ range M, F (h * ↑(i + 1)) ≤ ∑ j ∈ range J, F (h * ↑(j + 1)) + h⁻¹ * ∫ (y : ℝ) in h * ↑J..h * ↑M, F y
  rw [← sum_range_add_sum_Ico _ hJ, add_le_add_iff_left]
  --> ⊢ ∑ k ∈ Ico J M, F (h * ↑(k + 1)) ≤ h⁻¹ * ∫ (y : ℝ) in h * ↑J..h * ↑M, F y
  refine (AntitoneOn.sum_le_integral_Ico (f := fun y => F (h * y)) hJ fun x hx y _ hxy => ?_).trans_eq
    (intervalIntegral.integral_comp_mul_left F hh.ne')
  --> x : ℝ;  hx : x ∈ Set.Icc ↑J ↑M;  y : ℝ;  x✝ : y ∈ Set.Icc ↑J ↑M;  hxy : x ≤ y
  --> ⊢ (fun y => F (h * y)) y ≤ (fun y => F (h * y)) x
  have h1 := mul_nonneg hh.le (J.cast_nonneg.trans hx.1)
  --> h1 : 0 ≤ h * x
  have h2 := mul_le_mul_of_nonneg_left hxy hh.le
  --> h2 : h * x ≤ h * y
  exact hF h1 (h1.trans h2) h2

lemma row_bound (m : ℕ) [NeZero m] {J : ℕ} {s : ℕ → ℝ} (ha : 0 ≤ a) (hw : 0 < w) (ht : 0 < t) (htt : t ≤ t')
    (hT₀ : 0 < T₀) (hT : T₀ ≤ T) (hJ : J = 0 ∨ T = T₀) (hs : ∀ j, s j ≤ a / (mom2 T j + w ^ 2)) :
    (∑ k : ZMod m, (max (s (zabs k) - t) 0 - max (s (zabs k) - t') 0)) / T ≤
      lpa_row a w t T₀ J - lpa_row a w t' T₀ J := by
  have hT0 := hT₀.trans_le hT
  --> hT0 : 0 < T
  let F (x) := lpa_cut a w t x - lpa_cut a w t' x
  have h0 (x) : 0 ≤ F x := (cut_sub_mem htt _).1
  have hF : AntitoneOn F (Set.Ici 0) := fun x (hx : 0 ≤ x) y _ hxy => by
    --> x : ℝ;  hx : 0 ≤ x;  y : ℝ;  x✝ : y ∈ Set.Ici 0;  hxy : x ≤ y  ⊢ F y ≤ F x
    simp only [F, lpa_cut, cut_sub_cut htt]
    --> ⊢ min (max (a / (y ^ 2 + w ^ 2) - t) 0) (t' - t) ≤ min (max (a / (x ^ 2 + w ^ 2) - t) 0) (t' - t)
    gcongr
  have hx : 0 ≤ 2 * π / T * J := by positivity
  have h1 := sum_le_of_anti (J := J) hF h0 (by positivity : 0 < 2 * π / T)
    (((integral_cut hw ht hx).and (integral_cut hw (ht.trans_le htt) hx)).mono fun R h =>
      (intervalIntegral.integral_sub ((continuous_cut hw).intervalIntegrable _ _)
        ((continuous_cut hw).intervalIntegrable _ _)).trans (congrArg₂ _ h.1 h.2))
  --> h1 : ∀ (N : ℕ), ∑ j ∈ range N, F (2 * π / T * ↑(j + 1)) ≤ ∑ j ∈ range J, F (2 * π / T * ↑(j + 1)) + (2 * π / T)⁻¹ * (lpa_tail a w t (2 * π / T * ↑J) - lpa_tail a w t' (2 * π / T * ↑J))
  have h2 := sum_zabs_le (n := m) (f := fun j => F (2 * π / T * j)) fun N _ => h1 N
  --> h2 : ∑ k, F (2 * π / T * ↑(zabs k)) ≤ F (2 * π / T * ↑0) + 2 * (∑ j ∈ range J, F (2 * π / T * ↑(j + 1)) + (2 * π / T)⁻¹ * (lpa_tail a w t (2 * π / T * ↑J) - lpa_tail a w t' (2 * π / T * ↑J)))
  refine (div_le_div_of_nonneg_right (le_trans ?_ h2) hT0.le).trans ?_
  --> ⊢ ∑ k, (max (s (zabs k) - t) 0 - max (s (zabs k) - t') 0) ≤ ∑ k, F (2 * π / T * ↑(zabs k))
  · simp only [F, lpa_cut, cut_sub_cut htt, div_mul_eq_mul_div]
    --> ⊢ ∑ x, min (max (s (zabs x) - t) 0) (t' - t) ≤ ∑ x, min (max (a / ((2 * π * ↑(zabs x) / T) ^ 2 + w ^ 2) - t) 0) (t' - t)
    gcongr
    --> x : ZMod m;  a✝ : x ∈ univ  ⊢ s (zabs x) ≤ a / ((2 * π * ↑(zabs x) / T) ^ 2 + w ^ 2)
    exact hs _
  --> ⊢ (F (2 * π / T * ↑0) + 2 * (∑ j ∈ range J, F (2 * π / T * ↑(j + 1)) + (2 * π / T)⁻¹ * (lpa_tail a w t (2 * π / T * ↑J) - lpa_tail a w t' (2 * π / T * ↑J)))) / T ≤ …
  · have h3 := div_le_div_of_nonneg_left (h0 0) hT₀ hT
    --> h3 : F 0 / T ≤ F 0 / T₀
    have h4 : T * T⁻¹ = 1 := mul_inv_cancel₀ hT0.ne'
    simp only [F, lpa_row, div_mul_eq_mul_div, sum_sub_distrib, Nat.cast_zero, mul_zero, inv_div] at h3 ⊢
    --> h3 : (lpa_cut a w t 0 - lpa_cut a w t' 0) / T ≤ (lpa_cut a w t 0 - lpa_cut a w t' 0) / T₀  ⊢ (long)
    rcases hJ with rfl | rfl
    --> hx : 0 ≤ 2 * π / T * ↑0
    --> h1 : ∀ (N : ℕ), … ≤ ∑ j ∈ range 0, F (2 * π / T * ↑(j + 1)) + (2 * π / T)⁻¹ * (lpa_tail a w t (2 * π / T * ↑0) - lpa_tail a w t' (2 * π / T * ↑0))
    --> h2 : ∑ k, F (2 * π / T * ↑(zabs k)) ≤ F (2 * π / T * ↑0) + 2 * (∑ j ∈ range 0, F (2 * π / T * ↑(j + 1)) + (2 * π / T)⁻¹ * (lpa_tail a w t (2 * π / T * ↑0) - lpa_tail a w t' (2 * π / T * ↑0)))
    --> ⊢ (long)
    · simp only [sum_range_zero, Nat.cast_zero, mul_zero, zero_div]
      --> ⊢ (lpa_cut a w t 0 - lpa_cut a w t' 0 + 2 * (0 - 0 + T * (lpa_tail a w t 0 - lpa_tail a w t' 0) / (2 * π))) / T ≤ (lpa_cut a w t 0 + 0) / T₀ + lpa_tail a w t 0 / π - ((lpa_cut a w t' 0 + 0) / T₀ + lpa_tail a w t' 0 / π)
      linear_combination h3 + (lpa_tail a w t 0 - lpa_tail a w t' 0) / π * h4
    --> hT₀ : 0 < T;  hT : T ≤ T
    --> h3 : (lpa_cut a w t 0 - lpa_cut a w t' 0) / T ≤ (lpa_cut a w t 0 - lpa_cut a w t' 0) / T  ⊢ (long)
    · exact le_of_eq (by field)

lemma clamp_mem (x : ℝ) : lpa_clamp x ∈ Set.Icc (1 / 1000) 1 := by norm_num [lpa_clamp]

lemma clamp_pos (x : ℝ) : 0 < lpa_clamp x := lt_of_lt_of_le (by norm_num) (clamp_mem x).1

lemma om2_pos (mo b : ℕ) : 0 < lpa_om2 mo b := by unfold lpa_om2; /-> ⊢ 0 < 1 + (2 * π * ↑(lpa_I mo b) / lpa_len mo) ^ 2 -/ positivity

lemma alpha_pos (mo b : ℕ) : 0 < lpa_alpha mo b := ite_pos one_pos (clamp_pos _)

lemma w_pos (mo b : ℕ) : 0 < lpa_w mo b := mul_pos (ite_pos one_pos (clamp_pos _)) (sqrt_pos.2 (om2_pos _ _))

/-- The symbol `σ` on the torus `lpa_len mo × T` is covered by the certificate `mo`. -/
structure Fits (mo : ℕ) (T : ℝ) (σ : ℕ → ℕ → ℝ) : Prop where
  len : 1 ≤ lpa_len mo
  time : if mo = 0 then T = 5 else 1000000000 ≤ T
  nonneg : ∀ i j, 0 ≤ σ i j
  le : ∀ i j, σ i j ≤ 1000 * freeSymb (lpa_len mo) T i j
  block : ∀ b i, lpa_I mo b ≤ i ∧ i < lpa_I mo (b + 1) → ∀ j, σ i j ≤ lpa_alpha mo b / (mom2 T j + lpa_w mo b ^ 2)

variable {mo k : ℕ} {σ : ℕ → ℕ → ℝ}

lemma Fits.one_le (h : Fits mo T σ) : 1 ≤ T := by
  have := h.time
  --> this : if mo = 0 then T = 5 else 1000000000 ≤ T
  split_ifs at this <;> linarith

lemma Fits.cover (h : Fits mo T σ) (hI : lpa_I mo 0 = 0) {B : ℕ} (ht : 1000 / lpa_om2 mo B ≤ t) (i : ℕ) :
    (∀ j, σ i j ≤ t) ∨ ∃ b < B, lpa_I mo b ≤ i ∧ i < lpa_I mo (b + 1) := by
  refine or_iff_not_imp_right.2 fun hn j => (h.le i j).trans (le_trans ?_ ht)
  --> hn : ¬∃ b < B, lpa_I mo b ≤ i ∧ i < lpa_I mo (b + 1);  j : ℕ
  --> ⊢ 1000 * freeSymb (lpa_len mo) T i j ≤ 1000 / lpa_om2 mo B
  push Not at hn
  --> hn : ∀ b < B, lpa_I mo b ≤ i → lpa_I mo (b + 1) ≤ i
  have hB (b) (hb : b ≤ B) : lpa_I mo b ≤ i := by
    induction b with
    --> hb : 0 ≤ B  ⊢ lpa_I mo 0 ≤ i
    | zero => omega
    --> ih : b ≤ B → lpa_I mo b ≤ i;  hb : b + 1 ≤ B  ⊢ lpa_I mo (b + 1) ≤ i
    | succ b ih => exact hn b hb (ih (by omega))
  have := h.len
  --> this : 1 ≤ lpa_len mo
  rw [freeSymb, mul_one_div]
  --> ⊢ 1000 / (1 + mom2 (lpa_len mo) i + mom2 T j) ≤ 1000 / lpa_om2 mo B
  refine div_le_div_of_nonneg_left (by norm_num) (om2_pos _ _) (le_add_of_le_of_nonneg ?_ (sq_nonneg _))
  --> ⊢ lpa_om2 mo B ≤ 1 + mom2 (lpa_len mo) i
  grw [lpa_om2, mom2, hB B le_rfl]

lemma Fits.var_le (h : Fits mo T σ) (hI : lpa_I mo 0 = 0) (ht : 1000 / lpa_om2 mo (lpa_blocks mo) ≤ lpa_t mo k)
    (htt : lpa_t mo k ≤ lpa_t mo (k + 1)) (n m : ℕ) [NeZero n] [NeZero m] :
    cutVar n m (lpa_len mo * T) σ (lpa_t mo k) - cutVar n m (lpa_len mo * T) σ (lpa_t mo (k + 1)) ≤
      lpa_var mo k - lpa_var mo (k + 1) := by
  have hL := h.len
  --> hL : 1 ≤ lpa_len mo
  have ht0 := (div_pos (by norm_num) (om2_pos _ _)).trans_le ht
  --> ht0 : 0 < lpa_t mo k
  rw [cutVar, cutVar, torusVar_diff, torusVar, lpa_var, lpa_var, ← sub_div, div_mul_eq_div_div_swap,
    ← sum_sub_distrib, Fintype.sum_prod_type, sum_div]
  gcongr
  simp only [← mul_sub]
  let r (b k) := lpa_row (lpa_alpha mo b) (lpa_w mo b) (lpa_t mo k) (if mo = 0 then 5 else 1000000000)
    (if mo = 0 then 8 else 0)
  have hT := h.time
  --> hT : if mo = 0 then T = 5 else 1000000000 ≤ T  ⊢ (long)
  have row (b s hs) : _ ≤ r b k - r b (k + 1) := row_bound (T := T) (s := s) m (alpha_pos mo b).le (w_pos mo b) ht0 htt
    (by positivity) (by split_ifs at hT ⊢; exacts [hT.ge, hT]) (by split_ifs at hT ⊢ <;> simp [hT]) hs
  --> row : ∀ (b : ℕ) (s : ℕ → ℝ), (∀ (j : ℕ), s j ≤ lpa_alpha mo b / (mom2 T j + lpa_w mo b ^ 2)) → (∑ k_1, (max (s (zabs k_1) - lpa_t mo k) 0 - max (s (zabs k_1) - lpa_t mo (k + 1)) 0)) / T ≤ r b k - r b (k + 1)
  --> ⊢ (long)
  have r0 (b) : 0 ≤ r b k - r b (k + 1) := (row b _ fun _ => le_rfl).trans'
    (div_nonneg (sum_nonneg fun _ _ => (cut_sub_mem htt _).1) (zero_le_one.trans h.one_le))
  refine le_trans ?_ (sum_le_sum fun b _ => mul_le_mul_of_nonneg_right (sum_block n _ _) (r0 b))
  simp only [sum_mul]
  rw [sum_comm]
  refine sum_le_sum fun i _ => ?_
  --> i : ZMod n;  x✝ : i ∈ univ  ⊢ (long)
  have r1 (b) (_ : b ∈ range (lpa_blocks mo)) :=
    mul_nonneg (ite_nonneg (p := lpa_I mo b ≤ zabs i ∧ zabs i < lpa_I mo (b + 1)) zero_le_one le_rfl) (r0 b)
  --> r1 : ∀ b ∈ range (lpa_blocks mo), 0 ≤ (if lpa_I mo b ≤ zabs i ∧ zabs i < lpa_I mo (b + 1) then 1 else 0) * (r b k - r b (k + 1))
  --> ⊢ (long)
  rcases h.cover hI ht (zabs i) with h1 | ⟨b, hb, h1⟩
  --> h1 : ∀ (j : ℕ), σ (zabs i) j ≤ lpa_t mo k  ⊢ (long)
  · exact le_of_eq_of_le (by simp [h1, fun j => (h1 j).trans htt]) (sum_nonneg r1)
  --> b : ℕ;  hb : b < lpa_blocks mo;  h1 : lpa_I mo b ≤ zabs i ∧ zabs i < lpa_I mo (b + 1)  ⊢ (long)
  · refine le_trans ?_ (single_le_sum r1 (mem_range.2 hb))
    --> ⊢ (∑ x, (max (σ (zabs i) (zabs x) - lpa_t mo k) 0 - max (σ (zabs i) (zabs x) - lpa_t mo (k + 1)) 0)) / T ≤ (if lpa_I mo b ≤ zabs i ∧ zabs i < lpa_I mo (b + 1) then 1 else 0) * (r b k - r b (k + 1))
    rw [if_pos h1, one_mul]
    --> ⊢ … ≤ r b k - r b (k + 1)
    exact row b _ (h.block b _ h1)

end Phi.Lpa
end

section -- Lpa.Cert
/-! The numerical certificate bounds the partition function. -/

namespace Phi.Lpa
open Finset Gauss Numerics Filter Polynomial Topology
noncomputable section

def node (mo r k : ℕ) : ℝ[X] := ofSeq lpa_d (lpa_co mo r k)

def nodePot (mo k : ℕ) : ℝ → ℝ := ratPot (node mo 0 k) (node mo 1 k)

lemma rep_node (mo r k : ℕ) : Rep (lpa_co mo r k) lpa_d (node mo r k) := rep_ofSeq fun _ h => if_pos h

variable {mo a b c q k : ℕ} {v τ T M : ℝ} {σ : ℕ → ℕ → ℝ}

lemma check_spec (h : lpa_check mo a b c v τ q = 1) (x : ℝ) :
    0 ≤ (resid (node mo 0 a) (node mo 1 a) (node mo 0 b) (node mo 1 b) (wr (node mo 0 c) (node mo 1 c))
      (node mo 1 c * node mo 1 c) v τ).eval (x ^ 2) := by
  have N := rep_node mo 0
  --> N : ∀ (k : ℕ), Rep (lpa_co mo 0 k) lpa_d (node mo 0 k)
  have Q := rep_node mo 1
  --> Q : ∀ (k : ℕ), Rep (lpa_co mo 1 k) lpa_d (node mo 1 k)
  have A := ((N c).deriv.mul (Q c)).sub ((Q c).deriv.mul (N c))
  --> A : Rep (fun i => ∑ j ∈ range (i + 1), lpa_co mo 0 c (j + 1) * ↑(j + 1) * lpa_co mo 1 c (i - j) - ∑ j ∈ range (i + 1), lpa_co mo 1 c (j + 1) * ↑(j + 1) * lpa_co mo 0 c (i - j)) (max (lpa_d + lpa_d) (lpa_d + lpa_d)) (derivative (node mo 0 c) * node mo 1 c - derivative (node mo 1 c) * node mo 0 c)
  have S := (Q c).mul (Q c)
  --> S : Rep (fun i => ∑ j ∈ range (i + 1), lpa_co mo 1 c j * lpa_co mo 1 c (i - j)) (lpa_d + lpa_d) (node mo 1 c * node mo 1 c)
  have H := (((A.deriv.mul S).sub (S.deriv.mul A)).smul v).sub ((A.mul A).smul τ)
  have G := ((A.mul S).smul v).sub (H.mulX.smul (-2))
  have R := (G.mul ((Q a).mul (Q b))).sub ((((N b).mul (Q a)).sub ((N a).mul (Q b))).mul (S.mul S))
  have h := (Ne.ite_eq_left_iff one_ne_zero).1 h
  exact nonneg_of_cells (fun l => Rep.taylor (d := lpa_D) ⟨R.1.trans (by decide), R.2⟩
    ((Real.exp ((∑ j ∈ range l, 2 ^ lpa_step mo q j : ℕ) / 65536) - 1) / 100)) (by simp) h.1 h.2 (sq_nonneg x)

lemma node_ok (h : 1 ≤ lpa_co mo 1 k 0 ∧
      ∀ i < lpa_d + 1, 0 ≤ lpa_co mo 1 k i ∧ 0 ≤ lpa_co mo 0 k i + M * lpa_co mo 1 k i) :
    IsDenom (node mo 1 k) ∧
      Pot M (nodePot mo k) (ratPot1 (node mo 0 k) (node mo 1 k)) (ratPot2 (node mo 0 k) (node mo 1 k)) := by
  have h1 (i) : 0 ≤ lpa_co mo 1 k i ∧ 0 ≤ lpa_co mo 0 k i + M * lpa_co mo 1 k i := by
    by_cases hi : lpa_d < i
    --> hi : lpa_d < i
    · simp [lpa_co, hi]
    --> hi : ¬lpa_d < i
    · exact h.2 i (by omega)
  simp only [← (rep_node _ _ _).2] at h h1
  --> h : 1 ≤ (node mo 1 k).coeff 0 ∧ ∀ i < lpa_d + 1, 0 ≤ (node mo 1 k).coeff i ∧ 0 ≤ (node mo 0 k).coeff i + M * (node mo 1 k).coeff i
  --> h1 : ∀ (i : ℕ), 0 ≤ (node mo 1 k).coeff i ∧ 0 ≤ (node mo 0 k).coeff i + M * (node mo 1 k).coeff i
  have hQ : IsDenom (node mo 1 k) := fun x => h.1.trans (coeff_le_eval (fun i => (h1 i).1) (sq_nonneg x))
  have h2 (i) : 0 ≤ (node mo 0 k + C M * node mo 1 k).coeff i := by simpa using (h1 i).2
  exact ⟨hQ, hQ.pot fun x => by simpa using (h2 0).trans (coeff_le_eval h2 (sq_nonneg x))⟩

lemma nodePot_zero {c : ℝ} (hc : lpa_var mo 0 - lpa_var mo lpa_K = c) (h : 0 ≤ c) :
    nodePot mo 0 = uvPot (lpa_g mo) c (c + 400000) lpa_eps := by
  ext x
  --> x : ℝ  ⊢ nodePot mo 0 x = uvPot (lpa_g mo) c (c + 400000) lpa_eps x
  have he : 0 < lpa_eps := by norm_num [lpa_eps]
  simp [nodePot, ratPot, node, ofSeq, lpa_d, sum_range_succ, lpa_co, lpa_uv, lpa_quad, hc, uvPot]
  field_simp
  ring

theorem Fits.bound (h : Fits mo T σ) (hF : Facts_Lpa_Num) (hmo : mo < 2) :
    ∀ᶠ n : ℕ in atTop, Real.log (torusZ (n + 1) (n + 1) (lpa_len mo * T) (lpa_g mo) σ) ≤
      (if mo = 0 then 0.0035 else lpa_u) * (lpa_len mo * T) := by
  obtain ⟨hI, ht, hte, heb, hK, hco, hfirst, hk, hu⟩ := hF.2.1 mo hmo
  have hL := h.len
  have hT := h.one_le
  have hg : 0 ≤ lpa_g mo := by unfold lpa_g; positivity
  have hvol : 0 < lpa_len mo * T := by positivity
  have htk (k) (h : k ≤ lpa_K) : 1000 / lpa_om2 mo (lpa_blocks mo) ≤ lpa_t mo k := by
    induction k with
    | zero => exact ht
    | succ k ih => exact (ih (Nat.le_of_succ_le h)).trans (hk k h).1
  have top (i j) : σ i j ≤ lpa_t mo lpa_K := by
    rcases h.cover hI (htk _ le_rfl) i with h1 | ⟨b, hb, h1⟩
    · exact h1 j
    · exact (h.block b i h1 j).trans ((div_le_div_of_nonneg_left (alpha_pos _ _).le (pow_pos (w_pos _ _) 2)
        (le_add_of_nonneg_left (sq_nonneg _))).trans (hK b hb))
  have hn := (tendsto_natCast_atTop_atTop (R := ℝ)).comp (tendsto_add_atTop_nat 1)
  have hκ := (hn.atTop_mul_atTop₀ hn).const_div_atTop (lpa_len mo * T)
  filter_upwards [(Set.finite_Iio lpa_K).eventually_all.2 fun k h =>
    ((hκ.const_mul (lpa_var mo k - lpa_var mo (k + 1))).const_add (lpa_t mo (k + 1) - lpa_t mo k)).eventually_le_const
      (u := lpa_tau mo k) (by simpa using (hk k h).2.1)] with n hn
  have key (k) (h0 : k ≤ lpa_K) :
      cutVar (n + 1) (n + 1) (lpa_len mo * T) σ (lpa_t mo k) ≤ lpa_var mo k - lpa_var mo lpa_K ∧
      locZ (n + 1) (n + 1) (lpa_len mo * T)
        (rem (n + 1) (n + 1) (lpa_len mo * T) σ (lpa_t mo k) (lpa_var mo k - lpa_var mo lpa_K))
        (nodePot mo (2 * k + 1)) ≤ Real.exp (-nodePot mo (2 * lpa_K + 1) 0 * (lpa_len mo * T)) := by
    induction h0 using Nat.decreasingInduction with
    | self => simp only [sub_self, rem_eq_zero top, locZ_zero, le_refl, and_self]
    | of_succ k h0 ih =>
      obtain ⟨h1, h2, c1, c2, c3⟩ := hk k h0
      have hv := h.var_le hI (htk k h0.le) h1 (n + 1) (n + 1)
      obtain ⟨d1, p1⟩ := node_ok (hco (2 * k + 1) (by omega))
      obtain ⟨d2, p2⟩ := node_ok (hco (2 * k + 2) (by omega))
      obtain ⟨d3, p3⟩ := node_ok (hco (2 * k + 3) (by omega))
      have := bezier p1 p2 p3 ((sub_nonneg.2 h1).trans h2.le) (fun x => resid_spec d1 d2 d1 (check_spec c1 x))
        (fun x => resid_spec d1 d3 d2 (check_spec c2 x)) (fun x => resid_spec d2 d3 d3 (check_spec c3 x))
      have := this.rem_le hvol h1 ih.1 hv (le_trans (add_le_add le_rfl (mul_le_mul_of_nonneg_right
        (sub_le_self _ (sub_nonneg.2 (cutVar_anti hvol h1))) (by positivity))) (hn k h0))
      rw [sub_add_sub_cancel'] at this
      exact ⟨by linarith only [hv, ih.1], this.trans ih.2⟩
  obtain ⟨hc, hZ⟩ := key 0 (Nat.zero_le _)
  obtain ⟨d0, -⟩ := node_ok (hco 0 (by omega))
  obtain ⟨d1, p1⟩ := node_ok (hco 1 (by omega))
  have h1 := uv_bound (A := 4000) hvol hg (by norm_num) h.nonneg
    (fun t ht => (cutVar_half hvol hL hT (by norm_num) h.le ht).trans_eq (by field))
    ((div_pos (by norm_num) (om2_pos _ _)).trans_le ht) hc (by norm_num) hte heb
  rw [← nodePot_zero rfl ((cutVar_nonneg hvol).trans hc)] at h1
  rw [Real.log_le_iff_le_exp (torusZ_pos hvol hg)]
  refine (h1.trans (locZ_anti hvol p1.tame.cont p1.lower fun x => ?_)).trans (hZ.trans ?_)
  · simpa [nodePot] using resid_spec d0 d1 d1 (check_spec hfirst x)
  · gcongr
    simpa [nodePot, ratPot, ← coeff_zero_eq_eval_zero, (rep_node _ _ _).2] using hu

lemma fits_small : Fits 0 5 (freeSymb 10 5) := by
  have h0 (i j) : 0 ≤ freeSymb 10 5 i j := by unfold freeSymb mom2; /-> ⊢ 0 ≤ 1 / (1 + (2 * Real.pi * ↑i / 10) ^ 2 + (2 * Real.pi * ↑j / 5) ^ 2) -/ positivity
  refine ⟨by simp [lpa_len], rfl, h0, fun i j => le_mul_of_one_le_left (h0 i j) (by norm_num), fun b i h j => ?_⟩
  --> b i : ℕ;  h : lpa_I 0 b ≤ i ∧ i < lpa_I 0 (b + 1);  j : ℕ
  --> ⊢ freeSymb 10 5 i j ≤ lpa_alpha 0 b / (mom2 5 j + lpa_w 0 b ^ 2)
  simp only [lpa_alpha, lpa_w, if_true, one_mul, Real.sq_sqrt (om2_pos _ _).le]
  --> ⊢ freeSymb 10 5 i j ≤ 1 / (mom2 5 j + lpa_om2 0 b)
  simp only [freeSymb, lpa_om2, lpa_len, if_true, mom2]
  --> ⊢ 1 / (1 + (2 * Real.pi * ↑i / 10) ^ 2 + (2 * Real.pi * ↑j / 5) ^ 2) ≤ 1 / ((2 * Real.pi * ↑j / 5) ^ 2 + (1 + (2 * Real.pi * ↑(lpa_I 0 b) / 10) ^ 2))
  grw [add_comm, h.1]

lemma thetaLo_le {x y z : ℝ} (hx : x ≤ z) (hy : z ≤ y) :
    lpa_thetaLo x y ≤ lpa_theta z ∧ lpa_theta z ≤ lpa_thetaHi x y := by
  have h (j) : lpa_ramp j z ∈ Set.uIcc (lpa_ramp j x) (lpa_ramp j y) := by
    unfold lpa_ramp
    --> ⊢ lpa_slope j * (min (max z (lpa_knot j)) (lpa_knot (j + 1)) - lpa_knot j) ∈ Set.uIcc (lpa_slope j * (min (max x (lpa_knot j)) (lpa_knot (j + 1)) - lpa_knot j)) (lpa_slope j * (min (max y (lpa_knot j)) (lpa_knot (j + 1)) - lpa_knot j))
    rw [← Set.image_const_mul_uIcc]
    --> ⊢ … ∈ (fun x => lpa_slope j * x) '' Set.uIcc … …
    exact Set.mem_image_of_mem _ (Set.mem_uIcc_of_le (by gcongr) (by gcongr))
  unfold lpa_thetaLo lpa_theta lpa_thetaHi lpa_clamp
  --> ⊢ min 1 (max 1e-3 (lpa_theta0 + ∑ j ∈ range 16, min (lpa_ramp j x) (lpa_ramp j y))) ≤ min 1 (max 1e-3 (lpa_theta0 + ∑ j ∈ range 16, lpa_ramp j z)) ∧ min 1 (max 1e-3 (lpa_theta0 + ∑ j ∈ range 16, lpa_ramp j z)) ≤ min 1 (max 1e-3 (lpa_theta0 + ∑ j ∈ range 16, max (lpa_ramp j x) (lpa_ramp j y)))
  constructor <;> gcongr
  --> j : ℕ;  a✝ : j ∈ range 16  ⊢ min (lpa_ramp j x) (lpa_ramp j y) ≤ lpa_ramp j z
  exacts [(h _).1, (h _).2]

lemma fits_soft (hL : 1 ≤ lpa_L) (hT : 1000000000 ≤ T) :
    Fits 1 T (softSymb lpa_L T fun u => lpa_theta (Real.log (1 + u)) * disp u) := by
  have hm (L i) : 0 ≤ mom2 L i := sq_nonneg _
  have hd (i) : 0 < disp (mom2 lpa_L i) := by unfold disp mom2; /-> ⊢ 0 < √(1 + (2 * Real.pi * ↑i / ↑lpa_L) ^ 2) -/ positivity
  unfold softSymb
  --> ⊢ Fits 1 T fun i j => (fun u => …) (mom2 (↑lpa_L) i) / disp (mom2 (↑lpa_L) i) / (mom2 T j + (fun u => lpa_theta (Real.log (1 + u)) * disp u) (mom2 (↑lpa_L) i) ^ 2)
  simp only [mul_div_cancel_right₀ _ (hd _).ne']
  --> ⊢ Fits 1 T fun i j => lpa_theta (Real.log (1 + mom2 (↑lpa_L) i)) / (mom2 T j + (lpa_theta (Real.log (1 + mom2 (↑lpa_L) i)) * disp (mom2 (↑lpa_L) i)) ^ 2)
  refine ⟨by simpa [lpa_len], hT, fun i j => div_nonneg (clamp_pos _).le (add_nonneg (hm _ _) (sq_nonneg _)),
    fun i j => ?_, fun b i h j => ?_⟩
  --> i j : ℕ  ⊢ … ≤ 1000 * freeSymb (lpa_len 1) T i j
  · obtain ⟨h1, h2⟩ : lpa_theta (Real.log (1 + mom2 lpa_L i)) ∈ _ := clamp_mem _
    --> h1 : 1 / 1000 ≤ lpa_theta (Real.log (1 + mom2 (↑lpa_L) i))
    --> h2 : lpa_theta (Real.log (1 + mom2 (↑lpa_L) i)) ≤ 1
    have hi := hm lpa_L i
    --> hi : 0 ≤ mom2 (↑lpa_L) i
    have hj := hm T j
    --> hj : 0 ≤ mom2 T j
    generalize lpa_theta _ = θ at *
    --> θ : ℝ;  h1 : 1 / 1000 ≤ θ;  h2 : θ ≤ 1
    --> ⊢ θ / (mom2 T j + (θ * disp (mom2 (↑lpa_L) i)) ^ 2) ≤ 1000 * freeSymb (lpa_len 1) T i j
    rw [lpa_len, if_neg one_ne_zero, freeSymb, mul_one_div, mul_pow, disp, Real.sq_sqrt (by positivity),
      div_le_div_iff₀ (by positivity) (by positivity)]
    --> ⊢ θ * (1 + mom2 (↑lpa_L) i + mom2 T j) ≤ 1000 * (mom2 T j + θ ^ 2 * (1 + mom2 (↑lpa_L) i))
    linear_combination 1000 * θ * (1 + mom2 lpa_L i) * h1 + mom2 T j * h2 + 999 * hj
  --> b i : ℕ;  h : lpa_I 1 b ≤ i ∧ i < lpa_I 1 (b + 1);  j : ℕ
  --> ⊢ … ≤ lpa_alpha 1 b / (mom2 T j + lpa_w 1 b ^ 2)
  · have h1 : lpa_om2 1 b ≤ 1 + mom2 lpa_L i := by grw [lpa_om2, mom2, lpa_len, if_neg one_ne_zero, h.1]
    have h2 : 1 + mom2 lpa_L i ≤ 1 + mom2 lpa_L (lpa_I 1 (b + 1) - 1) := by unfold mom2; gcongr; /-> ⊢ i ≤ lpa_I 1 (b + 1) - 1 -/ omega
    obtain ⟨h3, h4⟩ := thetaLo_le (Real.log_le_log (om2_pos _ _) h1) (Real.log_le_log ((om2_pos _ _).trans_le h1) h2)
    --> h3 : lpa_thetaLo (Real.log (lpa_om2 1 b)) (Real.log (1 + mom2 (↑lpa_L) (lpa_I 1 (b + 1) - 1))) ≤ lpa_theta (Real.log (1 + mom2 (↑lpa_L) i))
    --> h4 : lpa_theta (Real.log (1 + mom2 (↑lpa_L) i)) ≤ lpa_thetaHi (Real.log (lpa_om2 1 b)) (Real.log (1 + mom2 (↑lpa_L) (lpa_I 1 (b + 1) - 1)))
    exact div_le_div₀ (alpha_pos _ _).le h4 (add_pos_of_nonneg_of_pos (hm _ _) (pow_pos (w_pos _ _) _))
      (add_le_add le_rfl (pow_le_pow_left₀ (w_pos _ _).le
        (mul_le_mul h3 (Real.sqrt_le_sqrt h1) (Real.sqrt_nonneg _) (clamp_pos _).le) _))

end
end Phi.Lpa
end

section -- Lpa.Api
namespace Phi
open Real Filter Numerics

abbrev LpaFacts : Prop := Facts_Lpa_Num

theorem lpa_small (h : LpaFacts) :
    ∀ᶠ n : ℕ in atTop, log (torusZ (n + 1) (n + 1) 50 0.26 (freeSymb 10 5)) ≤ 0.0035 * 50 := by
  have := Lpa.fits_small.bound h two_pos
  --> this : ∀ᶠ (n : ℕ) in atTop, log (torusZ (n + 1) (n + 1) (lpa_len 0 * 5) (lpa_g 0) (freeSymb 10 5)) ≤ (if 0 = 0 then 35e-4 else lpa_u) * (lpa_len 0 * 5)
  rwa [show lpa_len 0 * 5 = 50 by norm_num [lpa_len]] at this

/-- `lpa_theta` is piecewise linear. It, `lpa_L` and `lpa_u` are data, which other fragments can read. -/
noncomputable def softW (u : ℝ) : ℝ := lpa_theta (log (1 + u)) * disp u

theorem isSoft_softW : IsSoft softW := by
  refine ⟨?_, fun u _ => ?_, fun u _ => mul_le_of_le_one_left (sqrt_nonneg _) (Lpa.clamp_mem _).2⟩
  --> ⊢ ContinuousOn softW (Set.Ici 0)
  · unfold softW disp lpa_theta lpa_clamp lpa_ramp
    --> ⊢ ContinuousOn (fun u => min 1 (max 1e-3 (lpa_theta0 + ∑ j ∈ Finset.range 16, lpa_slope j * (min (max (log (1 + u)) (lpa_knot j)) (lpa_knot (j + 1)) - lpa_knot j))) * √(1 + u)) (Set.Ici 0)
    fun_prop (disch := intro x (_ : 0 ≤ x); /-> i : ℕ;  x : ℝ;  a✝ : 0 ≤ x  ⊢ 1 + x ≠ 0 -/ positivity)
  --> u : ℝ;  x✝ : 0 ≤ u  ⊢ disp u / 1000 ≤ softW u
  · exact le_of_eq_of_le (one_div_mul_eq_div _ _).symm (mul_le_mul_of_nonneg_right (Lpa.clamp_mem _).1 (sqrt_nonneg _))

theorem softW_le {a u b : ℝ} (h0 : 0 ≤ a) (ha : a ≤ u) (hb : u ≤ b) :
    softW u ≤ lpa_thetaHi (log (1 + a)) (log (1 + b)) * disp u :=
  mul_le_mul_of_nonneg_right (Lpa.thetaLo_le (by gcongr) (by gcongr; linarith)).2 (sqrt_nonneg _)

theorem lpa_soft (h : LpaFacts) : SoftBound lpa_L softW lpa_u :=
  (tendsto_natCast_atTop_atTop.eventually_ge_atTop _).mono fun _ hT => (Lpa.fits_soft h.1 hT).bound h one_lt_two

end Phi
end

section -- Fock.Wick
/-! `wmul P = :P(a† + a):`, and the `N`-estimates for it. -/

namespace Phi.Fock
open MvPolynomial
noncomputable section

variable {ι : Type} [Fintype ι] (p q r : Fock ι)

/-- The `k`-fold contraction. -/
def contr : ℕ → Fock ι →ₗ[ℝ] Fock ι →ₗ[ℝ] Fock ι
  | 0 => LinearMap.mul ℝ _
  | k + 1 => ((k : ℝ) + 1)⁻¹ • ∑ i, (contr k).compl₁₂ (pderiv i).toLinearMap (pderiv i).toLinearMap

theorem contr_zero : contr 0 p q = p * q := rfl

theorem contr_succ (k : ℕ) : ((k : ℝ) + 1) • contr (k + 1) p q = ∑ i, contr k (pderiv i p) (pderiv i q) := by
  simp [contr, Nat.cast_add_one_ne_zero]

theorem contr_comm (k : ℕ) : contr k p q = contr k q p := by
  induction k generalizing p q with
  --> ⊢ ((contr 0) p) q = ((contr 0) q) p
  | zero => exact mul_comm p q
  --> ih : ∀ (p q : Fock ι), ((contr k) p) q = ((contr k) q) p
  --> ⊢ ((contr (k + 1)) p) q = ((contr (k + 1)) q) p
  | succ k ih => rw [← smul_right_inj (Nat.cast_add_one_ne_zero (R := ℝ) k)]; /-> ⊢ (↑k + 1) • ((contr (k + 1)) p) q = (↑k + 1) • ((contr (k + 1)) q) p -/ simp only [contr_succ, ih (pderiv _ p)]

theorem contr_X_mul (k : ℕ) (i : ι) :
    contr (k + 1) (X i * p) q = X i * contr (k + 1) p q + contr k p (pderiv i q) := by
  classical
  induction k using Nat.strong_induction_on generalizing p q with | _ k ih
  --> ih : ∀ m < k, ∀ (p q : Fock ι), ((contr (m + 1)) (X i * p)) q = X i * ((contr (m + 1)) p) q + ((contr m) p) ((pderiv i) q)
  have : ∑ j, contr k (X i * pderiv j p) (pderiv j q) =
      X i * ∑ j, contr k (pderiv j p) (pderiv j q) + (k : ℝ) • contr k p (pderiv i q) := by
    obtain _ | k := k
    --> ih : ∀ m < 0, ∀ (p q : Fock ι), ((contr (m + 1)) (X i * p)) q = X i * ((contr (m + 1)) p) q + ((contr m) p) ((pderiv i) q)
    --> ⊢ ∑ j, ((contr 0) (X i * (pderiv j) p)) ((pderiv j) q) = X i * ∑ j, ((contr 0) ((pderiv j) p)) ((pderiv j) q) + ↑0 • ((contr 0) p) ((pderiv i) q)
    · simp [contr_zero, Finset.mul_sum, mul_assoc]
    --> ih : ∀ m < k + 1, …
    --> ⊢ ∑ j, ((contr (k + 1)) (X i * (pderiv j) p)) ((pderiv j) q) = X i * ∑ j, ((contr (k + 1)) ((pderiv j) p)) ((pderiv j) q) + ↑(k + 1) • ((contr (k + 1)) p) ((pderiv i) q)
    · simp only [ih k k.lt_succ_self, Nat.cast_succ, contr_succ, Finset.mul_sum, Finset.sum_add_distrib, pderiv_comm i]
  rw [← smul_right_inj (Nat.cast_add_one_ne_zero (R := ℝ) k), smul_add, ← mul_smul_comm, contr_succ, contr_succ, add_smul,
    ← add_assoc, ← this]
  --> ⊢ ∑ i_1, ((contr k) ((pderiv i_1) (X i * p))) ((pderiv i_1) q) = ∑ j, ((contr k) (X i * (pderiv j) p)) ((pderiv j) q) + 1 • ((contr k) p) ((pderiv i) q)
  simp only [pderiv_X_mul, map_add, LinearMap.add_apply, Finset.sum_add_distrib, one_smul, add_right_inj]
  --> ⊢ ∑ x, ((contr k) (if i = x then p else 0)) ((pderiv x) q) = ((contr k) p) ((pderiv i) q)
  rw [Finset.sum_eq_single i] <;> simp +contextual [eq_comm]

variable {p} in
theorem contr_eq_zero {a k : ℕ} (hp : p.IsHomogeneous a) (h : a < k) : contr k p q = 0 := by
  induction k generalizing a p q with
  --> h : a < 0  ⊢ ((contr 0) p) q = 0
  | zero => omega
  | succ k ih =>
    --> ih : ∀ {p : Fock ι} (q : Fock ι) {a : ℕ}, IsHomogeneous p a → a < k → ((contr k) p) q = 0
    --> h : a < k + 1  ⊢ ((contr (k + 1)) p) q = 0
    rw [← smul_eq_zero_iff_right (Nat.cast_add_one_ne_zero (R := ℝ) k), contr_succ]
    --> ⊢ ∑ i, ((contr k) ((pderiv i) p)) ((pderiv i) q) = 0
    obtain _ | a := a
    --> hp : IsHomogeneous p 0;  h : 0 < k + 1
    · rw [← totalDegree_zero_iff_isHomogeneous, totalDegree_eq_zero_iff_eq_C] at hp
      --> hp : p = C (coeff 0 p)
      rw [hp]; /-> ⊢ ∑ i, ((contr k) ((pderiv i) (C (coeff 0 p)))) ((pderiv i) q) = 0 -/ simp
    --> hp : IsHomogeneous p (a + 1);  h : a + 1 < k + 1
    · exact Finset.sum_eq_zero fun i _ => ih _ hp.pderiv (by omega)

/-- The Wick-ordered operator `:p(a† + a):`. It is multiplication in `Q`-space. -/
def wmul : Fock ι →ₗ[ℝ] Module.End ℝ (Fock ι) :=
  (basisMonomials ι ℝ).constr ℝ fun α => ∑ k ∈ Finset.range (α.degree + 1), contr k (monomial α 1)

theorem wmul_monomial {α : ι →₀ ℕ} (c : ℝ) {K : ℕ} (h : α.degree < K) :
    wmul (monomial α c) q = ∑ k ∈ Finset.range K, contr k (monomial α c) q := by
  rw [← Finset.sum_subset (Finset.range_mono h) fun k _ hk =>
    contr_eq_zero q (isHomogeneous_monomial c rfl) (by simpa using hk)]
  --> ⊢ (wmul ((monomial α) c)) q = ∑ x ∈ Finset.range (Finsupp.degree α).succ, ((contr x) ((monomial α) c)) q
  have : monomial α c = c • basisMonomials ι ℝ α := by simp [smul_monomial]
  rw [this, map_smul, wmul, Module.Basis.constr_basis]
  --> ⊢ (c • ∑ k ∈ Finset.range (Finsupp.degree α + 1), (contr k) ((monomial α) 1)) q = ∑ x ∈ …, ((contr x) (c • (basisMonomials ι ℝ) α)) q
  simp [Finset.smul_sum]

variable {p} in
theorem wmul_eq_sum {K : ℕ} (h : p.totalDegree < K) : wmul p q = ∑ k ∈ Finset.range K, contr k p q := by
  rw [p.as_sum]
  --> ⊢ (wmul (∑ v ∈ support p, (monomial v) (coeff v p))) q = ∑ k ∈ Finset.range K, ((contr k) (∑ v ∈ support p, (monomial v) (coeff v p))) q
  simp only [map_sum, LinearMap.sum_apply]
  --> ⊢ ∑ d ∈ support p, (wmul ((monomial d) (coeff d p))) q = ∑ x ∈ Finset.range K, ∑ d ∈ support p, ((contr x) ((monomial d) (coeff d p))) q
  rw [Finset.sum_comm]
  --> ⊢ … = ∑ y ∈ support p, ∑ x ∈ Finset.range K, ((contr x) ((monomial y) (coeff y p))) q
  exact Finset.sum_congr rfl fun α hα => wmul_monomial q _ ((degree_le_of_mem hα).trans_lt h)

theorem wmul_comm : wmul p q = wmul q p := by
  rw [wmul_eq_sum (K := p.totalDegree + q.totalDegree + 1) q (by omega),
    wmul_eq_sum (K := p.totalDegree + q.totalDegree + 1) p (by omega)]
  --> ⊢ ∑ k ∈ Finset.range (totalDegree p + totalDegree q + 1), ((contr k) p) q = ∑ k ∈ Finset.range (totalDegree p + totalDegree q + 1), ((contr k) q) p
  simp only [contr_comm p]

@[simp] theorem wmul_one_left : wmul 1 q = q := by simp [wmul_eq_sum (K := 1), contr_zero]

@[simp] theorem wmul_one_right : wmul q 1 = q := by rw [wmul_comm, wmul_one_left]

/-- With `wmul_one_left`, this characterises `wmul`. -/
theorem wmul_X_mul (i : ι) : wmul (X i * p) q = X i * wmul p q + wmul p (pderiv i q) := by
  set K := p.totalDegree + (X i * p).totalDegree + 1
  rw [wmul_eq_sum (K := K + 1) q (by omega), wmul_eq_sum (K := K + 1) q (by omega), wmul_eq_sum (K := K) _ (by omega)]
  --> ⊢ ∑ k ∈ Finset.range (K + 1), ((contr k) (X i * p)) q = X i * ∑ k ∈ Finset.range (K + 1), ((contr k) p) q + ∑ k ∈ Finset.range K, ((contr k) p) ((pderiv i) q)
  simp only [Finset.sum_range_succ' _ K, contr_X_mul, contr_zero, mul_add, Finset.mul_sum, Finset.sum_add_distrib]
  --> ⊢ ∑ x ∈ Finset.range K, X i * ((contr (x + 1)) p) q + ∑ x ∈ Finset.range K, ((contr x) p) ((pderiv i) q) + X i * p * q = ∑ i_1 ∈ Finset.range K, X i * ((contr (i_1 + 1)) p) q + X i * (p * q) + ∑ x ∈ Finset.range K, ((contr x) p) ((pderiv i) q)
  ring

theorem wmul_X (i : ι) : wmul (X i) q = X i * q + pderiv i q := by simpa using wmul_X_mul 1 q i

theorem wmul_lin_mul (f : ι → ℝ) : wmul (lin f * p) q = lin f * wmul p q + wmul p (ann f q) := by
  simp [lin_def, ann_apply, Finset.sum_mul, wmul_X_mul, Finset.sum_add_distrib]

theorem wmul_lin (f : ι → ℝ) : wmul (lin f) q = lin f * q + ann f q := by simpa using wmul_lin_mul 1 q f

theorem pderiv_wmul (i : ι) : pderiv i (wmul p q) = wmul (pderiv i p) q + wmul p (pderiv i q) := by
  classical
  induction p using ind generalizing q with
  --> ⊢ (pderiv i) ((wmul 1) q) = (wmul ((pderiv i) 1)) q + (wmul 1) ((pderiv i) q)
  | one => simp
  --> c : ℝ
  --> hp : ∀ (q : Fock ι), (pderiv i) ((wmul p) q) = (wmul ((pderiv i) p)) q + (wmul p) ((pderiv i) q)
  --> ⊢ (pderiv i) ((wmul (c • p)) q) = (wmul ((pderiv i) (c • p))) q + (wmul (c • p)) ((pderiv i) q)
  | smul c p hp => simp [hp]
  --> r : Fock ι
  --> hp : ∀ (q : Fock ι), (pderiv i) ((wmul p) q) = (wmul ((pderiv i) p)) q + (wmul p) ((pderiv i) q)
  --> hr : ∀ (q : Fock ι), (pderiv i) ((wmul r) q) = (wmul ((pderiv i) r)) q + (wmul r) ((pderiv i) q)
  --> ⊢ (pderiv i) ((wmul (p + r)) q) = (wmul ((pderiv i) (p + r))) q + (wmul (p + r)) ((pderiv i) q)
  | add p r hp hr => simp only [map_add, LinearMap.add_apply, hp, hr]; /-> ⊢ (wmul ((pderiv i) p)) q + (wmul p) ((pderiv i) q) + ((wmul ((pderiv i) r)) q + (wmul r) ((pderiv i) q)) = (wmul ((pderiv i) p)) q + (wmul ((pderiv i) r)) q + ((wmul p) ((pderiv i) q) + (wmul r) ((pderiv i) q)) -/ ring
  | X_mul j p hp =>
    --> j : ι
    --> hp : ∀ (q : Fock ι), (pderiv i) ((wmul p) q) = (wmul ((pderiv i) p)) q + (wmul p) ((pderiv i) q)
    --> ⊢ (pderiv i) ((wmul (X j * p)) q) = (wmul ((pderiv i) (X j * p))) q + (wmul (X j * p)) ((pderiv i) q)
    simp only [wmul_X_mul, pderiv_X_mul, map_add, LinearMap.add_apply, hp, pderiv_comm i j]
    --> ⊢ (X j * ((wmul ((pderiv i) p)) q + (wmul p) ((pderiv i) q)) + if j = i then (wmul p) q else 0) + ((wmul ((pderiv i) p)) ((pderiv j) q) + (wmul p) ((pderiv j) ((pderiv i) q))) = X j * (wmul ((pderiv i) p)) q + (wmul ((pderiv i) p)) ((pderiv j) q) + (wmul (if j = i then p else 0)) q + (X j * (wmul p) ((pderiv i) q) + (wmul p) ((pderiv j) ((pderiv i) q)))
    split_ifs
    --> h✝ : j = i  ⊢ … + (wmul p) q + … = … + (wmul p) q + …
    · ring
    --> h✝ : ¬j = i  ⊢ … + 0 + … = … + (wmul 0) q + …
    · rw [map_zero, LinearMap.zero_apply]; /-> ⊢ X j * ((wmul ((pderiv i) p)) q + (wmul p) ((pderiv i) q)) + 0 + ((wmul ((pderiv i) p)) ((pderiv j) q) + (wmul p) ((pderiv j) ((pderiv i) q))) = X j * (wmul ((pderiv i) p)) q + (wmul ((pderiv i) p)) ((pderiv j) q) + 0 + (X j * (wmul p) ((pderiv i) q) + (wmul p) ((pderiv j) ((pderiv i) q))) -/ ring

/-- `:ξᵢ p: = ξᵢ :p: - :∂ᵢp:` -/
theorem wmul_X_mul' (i : ι) : wmul (X i * p) q = wmul (X i) (wmul p q) - wmul (pderiv i p) q := by
  rw [wmul_X_mul, wmul_X, pderiv_wmul]; /-> ⊢ X i * (wmul p) q + (wmul p) ((pderiv i) q) = X i * (wmul p) q + ((wmul ((pderiv i) p)) q + (wmul p) ((pderiv i) q)) - (wmul ((pderiv i) p)) q -/ ring

theorem fip_wmul_symm : fip (wmul p q) r = fip q (wmul p r) := by
  induction p using ind generalizing q r with
  --> i : ι;  hp : ∀ (q r : Fock ι), fip ((wmul p) q) r = fip q ((wmul p) r)
  --> ⊢ fip ((wmul (X i * p)) q) r = fip q ((wmul (X i * p)) r)
  | X_mul i p hp => simp only [wmul_X_mul, fip_add_left, fip_add_right, fip_X_mul_left, fip_X_mul_right, hp, add_comm]
  | _ => simp [fip_add_left, fip_add_right, fip_smul_left, fip_smul_right, *]

theorem wick4_eq_wmul (f : ι → ℝ) : wick4 f = wmul (lin f ^ 4) := by
  refine LinearMap.ext fun q => ?_
  --> q : Fock ι  ⊢ (wick4 f) q = (wmul (lin f ^ 4)) q
  rw [show lin f ^ 4 = lin f * (lin f * (lin f * lin f)) by ring]
  --> ⊢ (wick4 f) q = (wmul (lin f * (lin f * (lin f * lin f)))) q
  simp only [wmul_lin_mul, wmul_lin]
  simp [wick4_apply, Finset.sum_range_succ, Nat.choose, pow_succ, smul_eq_C_mul, map_ofNat]
  ring

/-! ### Estimates -/

open scoped FockNorm

variable {p}

theorem norm_contr_sq_le {a k : ℕ} (hp : p.IsHomogeneous (a + k)) :
    ‖contr k p q‖ ^ 2 ≤ (a + k).choose k * fip p p * nq (fun n => n.choose k * (n - k + a).choose a) q := by
  induction k generalizing p q with
  --> hp : IsHomogeneous p (a + 0)
  --> ⊢ ‖((contr 0) p) q‖ ^ 2 ≤ ↑((a + 0).choose 0) * fip p p * nq (fun n => ↑(n.choose 0) * ↑((n - 0 + a).choose a)) q
  | zero => simpa [contr_zero, nq_one, ← fip_self_eq_norm_sq] using nq_mul_le (f := fun _ => 1) q hp fun _ => zero_le_one
  | succ k ih =>
    --> ih : ∀ {p : Fock ι} (q : Fock ι), IsHomogeneous p (a + k) → ‖((contr k) p) q‖ ^ 2 ≤ ↑((a + k).choose k) * fip p p * nq (fun n => ↑(n.choose k) * ↑((n - k + a).choose a)) q
    --> hp : IsHomogeneous p (a + (k + 1))
    --> ⊢ ‖((contr (k + 1)) p) q‖ ^ 2 ≤ ↑((a + (k + 1)).choose (k + 1)) * fip p p * nq (fun n => ↑(n.choose (k + 1)) * ↑((n - (k + 1) + a).choose a)) q
    have h := (pow_le_pow_left₀ (norm_nonneg _) (norm_sum_le .univ fun i => contr k (pderiv i p) (pderiv i q)) 2).trans
      (Finset.sum_sq_le_sum_mul_sum_of_sq_le_mul _ (fun i _ => mul_nonneg (Nat.cast_nonneg _) (fip_self_nonneg _))
        (fun i _ => nq_nonneg _ fun _ => by positivity) fun i _ => ih (pderiv i q) hp.pderiv)
    --> h : ‖∑ i, ((contr k) ((pderiv i) p)) ((pderiv i) q)‖ ^ 2 ≤ (∑ i, ↑((a + k).choose k) * fip ((pderiv i) p) ((pderiv i) p)) * ∑ i, nq (fun n => ↑(n.choose k) * ↑((n - k + a).choose a)) ((pderiv i) q)
    have e (n : ℕ) : ((n - 1).choose k * (n - 1 - k + a).choose a * n : ℝ) =
        (k + 1) * (n.choose (k + 1) * (n - (k + 1) + a).choose a) := by
      obtain _ | n := n
      --> ⊢ ↑((0 - 1).choose k) * ↑((0 - 1 - k + a).choose a) * ↑0 = (↑k + 1) * (↑(Nat.choose 0 (k + 1)) * ↑((0 - (k + 1) + a).choose a))
      · simp
      --> ⊢ ↑((n + 1 - 1).choose k) * ↑((n + 1 - 1 - k + a).choose a) * ↑(n + 1) = (↑k + 1) * (↑((n + 1).choose (k + 1)) * ↑((n + 1 - (k + 1) + a).choose a))
      · norm_cast; rw [← mul_assoc, mul_comm (k + 1), ← Nat.add_one_mul_choose_eq]; simp; /-> ⊢ n.choose k * (n - k + a).choose a * (n + 1) = (n + 1) * n.choose k * (n - k + a).choose a -/ ring
    have e' : ((a + (k + 1) : ℕ) * (a + k).choose k : ℝ) = (a + (k + 1)).choose (k + 1) * (k + 1) :=
      mod_cast Nat.add_one_mul_choose_eq _ _
    simp only [← contr_succ, norm_smul, mul_pow, Real.norm_eq_abs, sq_abs, ← Finset.mul_sum, sum_fip_pderiv, sum_nq_pderiv,
      nq_of_isHomogeneous _ hp, e, nq_const_mul _ _ (k + 1 : ℝ), ← mul_assoc _ _ (fip p p), mul_comm _ ((a + (k + 1) : ℕ) : ℝ),
      e'] at h
    --> h : (↑k + 1) ^ 2 * ‖((contr (k + 1)) p) q‖ ^ 2 ≤ ↑((a + (k + 1)).choose (k + 1)) * (↑k + 1) * fip p p * ((↑k + 1) * nq (fun k_1 => ↑(k_1.choose (k + 1)) * ↑((k_1 - (k + 1) + a).choose a)) q)
    exact le_of_mul_le_mul_left (h.trans_eq (by ring)) (by positivity)

theorem choose_mul_choose_le (a k n : ℕ) :
    (n.choose k * (n - k + a).choose a : ℝ) ≤ (a + k).choose k / (a + k).factorial * (n + (a - k) : ℕ) ^ (a + k) := by
  obtain h | h := lt_or_ge n k
  --> h : n < k
  · rw [Nat.choose_eq_zero_of_lt h, Nat.cast_zero, zero_mul]; /-> ⊢ 0 ≤ ↑((a + k).choose k) / ↑(a + k).factorial * ↑(n + (a - k)) ^ (a + k) -/ positivity
  --> h : k ≤ n
  calc _ ≤ ((n + (a - k)).choose k * (n + (a - k)).choose a : ℝ) := by gcongr ((Nat.choose ?_ _ : ℕ) : ℝ) * (Nat.choose ?_ _ : ℕ) <;> omega
    _ ≤ _ := mul_le_mul (Nat.choose_le_pow_div _ _) (Nat.choose_le_pow_div _ _) (by positivity) (by positivity)
    _ = _ := by rw [add_comm a, Nat.cast_add_choose, pow_add]; /-> ⊢ … = ↑(k + a).factorial / (↑k.factorial * ↑a.factorial) / ↑(k + a).factorial * (↑(n + (a - k)) ^ k * ↑(n + (a - k)) ^ a) -/ field_simp

/-- The sharp `N`-estimate, for any weight `f`. -/
theorem norm_wmul_le_of {d : ℕ} (hp : p.IsHomogeneous d) {c f : ℕ → ℝ} (hc : ∀ m, 0 ≤ c m)
    (h : ∀ n m : ℕ, ((n + m : ℕ) : ℝ) ^ d / d.factorial ≤ c m ^ 2 * f n) :
    ‖wmul p q‖ ≤ (∑ k ∈ Finset.range (d + 1), d.choose k * c (d - k - k)) * ‖p‖ * √(nq f q) := by
  rw [wmul_eq_sum q (Nat.lt_succ_of_le hp.totalDegree_le), Finset.sum_mul, Finset.sum_mul]
  --> ⊢ ‖∑ k ∈ Finset.range d.succ, ((contr k) p) q‖ ≤ ∑ i ∈ Finset.range (d + 1), ↑(d.choose i) * c (d - i - i) * ‖p‖ * √(nq f q)
  refine norm_sum_le_of_le _ fun k hk => ?_
  --> k : ℕ;  hk : k ∈ Finset.range d.succ
  --> ⊢ ‖((contr k) p) q‖ ≤ ↑(d.choose k) * c (d - k - k) * ‖p‖ * √(nq f q)
  obtain ⟨a, rfl⟩ := Nat.exists_eq_add_of_le' (Finset.mem_range_succ_iff.1 hk)
  --> a : ℕ;  hp : IsHomogeneous p (a + k)
  --> h : ∀ (n m : ℕ), ↑(n + m) ^ (a + k) / ↑(a + k).factorial ≤ c m ^ 2 * f n
  --> hk : k ∈ Finset.range (a + k).succ
  --> ⊢ ‖((contr k) p) q‖ ≤ ↑((a + k).choose k) * c (a + k - k - k) * ‖p‖ * √(nq f q)
  have := hc (a - k)
  --> this : 0 ≤ c (a - k)
  have h1 : nq (fun n => n.choose k * (n - k + a).choose a) q ≤ (a + k).choose k * (c (a - k) ^ 2 * nq f q) := by
    simp only [← nq_const_mul]
    --> ⊢ … ≤ nq (fun k_1 => ↑((a + k).choose k) * (c (a - k) ^ 2 * f k_1)) q
    refine nq_mono _ fun n => (choose_mul_choose_le a k n).trans ?_
    --> n : ℕ
    --> ⊢ ↑((a + k).choose k) / ↑(a + k).factorial * ↑(n + (a - k)) ^ (a + k) ≤ ↑((a + k).choose k) * (c (a - k) ^ 2 * f n)
    rw [div_mul_eq_mul_div, mul_div_assoc]; gcongr; /-> ⊢ ↑(n + (a - k)) ^ (a + k) / ↑(a + k).factorial ≤ c (a - k) ^ 2 * f n -/ apply h
  rw [Nat.add_sub_cancel, ← Real.sqrt_sq (x := _ * ‖p‖) (by positivity), ← Real.sqrt_mul (sq_nonneg _)]
  --> ⊢ ‖((contr k) p) q‖ ≤ √((↑((a + k).choose k) * c (a - k) * ‖p‖) ^ 2 * nq f q)
  refine Real.le_sqrt_of_sq_le ((norm_contr_sq_le q hp).trans ?_)
  --> ⊢ ↑((a + k).choose k) * fip p p * nq (fun n => ↑(n.choose k) * ↑((n - k + a).choose a)) q ≤ … * nq f q
  rw [fip_self_eq_norm_sq]
  --> ⊢ ↑((a + k).choose k) * ‖p‖ ^ 2 * … ≤ …
  exact (mul_le_mul_of_nonneg_left h1 (by positivity)).trans_eq (by ring)

theorem norm_wmul_le_poly (hp : p.IsHomogeneous 4) : ‖wmul p q‖ ≤ 18 * ‖p‖ * √(nq (fun n => (n + 1) ^ 4) q) := by
  refine (norm_wmul_le_of q hp (c := fun m => (m + 1) ^ 2 / 4) (f := fun n => (n + 1) ^ 4) (fun _ => by positivity)
    fun n m => ?_).trans_eq (by norm_num [Finset.sum_range_succ, Nat.choose])
  --> n m : ℕ  ⊢ ↑(n + m) ^ 4 / ↑(Nat.factorial 4) ≤ ((↑m + 1) ^ 2 / 4) ^ 2 * (↑n + 1) ^ 4
  calc _ ≤ (((m + 1) * (n + 1) : ℕ) : ℝ) ^ 4 / 16 := by gcongr (((?_ : ℕ) : ℝ)) ^ 4 / ?_; nlinarith; /-> ⊢ 16 ≤ ↑(Nat.factorial 4) -/ norm_num [Nat.factorial]
    _ = _ := by push_cast; /-> ⊢ ((↑m + 1) * (↑n + 1)) ^ 4 / 16 = ((↑m + 1) ^ 2 / 4) ^ 2 * (↑n + 1) ^ 4 -/ ring

/-- With `ρ = λ²`, the last factor is `‖λ^N q‖`. The constant is 117 at `ρ = 1.3`, 53 at 1.5, 22 at 2. -/
theorem norm_wmul_le_exp (hp : p.IsHomogeneous 4) {ρ : ℝ} (hρ : 1 < ρ) :
    ‖wmul p q‖ ≤ 0.45 * (ρ ^ 2 + 4 * ρ + 11) / Real.log ρ ^ 2 * ‖p‖ * √(nq (ρ ^ ·) q) := by
  have hs := Real.log_pos hρ
  --> hs : 0 < Real.log ρ
  refine (norm_wmul_le_of q hp (c := fun m => 0.45 * √ρ ^ m / Real.log ρ ^ 2) (f := (ρ ^ ·)) (fun _ => by positivity)
    fun n m => ?_).trans_eq ?_
  --> n m : ℕ  ⊢ ↑(n + m) ^ 4 / ↑(Nat.factorial 4) ≤ (0.45 * √ρ ^ m / Real.log ρ ^ 2) ^ 2 * ρ ^ n
  · have h1 : (2.7 * ((n + m : ℕ) * Real.log ρ / 4)) ^ 4 ≤ Real.exp ((n + m : ℕ) * Real.log ρ / 4) ^ 4 := by
      gcongr
      --> ⊢ 2.7 * (↑(n + m) * Real.log ρ / 4) ≤ Real.exp (↑(n + m) * Real.log ρ / 4)
      exact le_trans (by gcongr; linarith [Real.exp_one_gt_d9]) Real.exp_one_mul_le_exp
    rw [← Real.exp_nat_mul, Nat.cast_ofNat, mul_div_cancel₀ _ four_ne_zero, Real.exp_nat_mul, Real.exp_log (by positivity),
      pow_add] at h1
    --> h1 : (2.7 * (↑(n + m) * Real.log ρ / 4)) ^ 4 ≤ ρ ^ n * ρ ^ m
    rw [div_pow, mul_pow, pow_right_comm, Real.sq_sqrt (by positivity), div_mul_eq_mul_div, le_div_iff₀ (by positivity),
      show ((4 : ℕ).factorial : ℝ) = 24 from rfl]
    --> ⊢ ↑(n + m) ^ 4 / 24 * (Real.log ρ ^ 2) ^ 2 ≤ 0.45 ^ 2 * ρ ^ m * ρ ^ n
    linarith [show 0 ≤ ρ ^ n * ρ ^ m by positivity]
  --> ⊢ (∑ k ∈ Finset.range (4 + 1), ↑(Nat.choose 4 k) * (0.45 * √ρ ^ (4 - k - k) / Real.log ρ ^ 2)) * ‖p‖ * √(nq (fun x => ρ ^ x) q) = …
  · congr 2
    --> ⊢ ∑ k ∈ Finset.range (4 + 1), … = …
    norm_num [Finset.sum_range_succ, Nat.choose, show √ρ ^ 4 = (√ρ ^ 2) ^ 2 by ring, Real.sq_sqrt (zero_le_one.trans hρ.le)]
    --> ⊢ 9 / 20 * ρ ^ 2 / Real.log ρ ^ 2 + 4 * (9 / 20 * ρ / Real.log ρ ^ 2) + 6 * (9 / 20 / Real.log ρ ^ 2) + 4 * (9 / 20 / Real.log ρ ^ 2) + 9 / 20 / Real.log ρ ^ 2 = 9 / 20 * (ρ ^ 2 + 4 * ρ + 11) / Real.log ρ ^ 2
    ring

end
end Phi.Fock
end

section -- Fock.Feshbach
/-! The Hamiltonian is symmetric; symmetric states; the Feshbach/Temple step. -/

namespace Phi.Fock
open MvPolynomial Gauss
open scoped FockNorm
noncomputable section

variable {n : ℕ} {p q ψ : Fock (ZMod n)}

/-- The symmetric states. -/
def symAlg (n : ℕ) : Subalgebra ℝ (Fock (ZMod n)) where
  carrier := {χ | IsSym χ}
  mul_mem' h h' := ⟨fun t => by rw [map_mul, h.1, h'.1], by rw [map_mul, h.2, h'.2]⟩
  add_mem' h h' := ⟨fun t => by rw [map_add, h.1, h'.1], by rw [map_add, h.2, h'.2]⟩
  algebraMap_mem' c := ⟨by simp, by simp⟩

theorem mem_symAlg : p ∈ symAlg n ↔ IsSym p := .rfl

theorem isSym_funN (h : IsSym p) (f : ℕ → ℝ) : IsSym (funN f p) where
  shift t := by rw [← funN_rename, h.1]
  even := by
    --> ⊢ (aeval fun i => -X i) ((funN f) p) = (funN f) p
    conv_rhs => rw [← h.2]
    --> ⊢ (aeval fun i => -X i) ((funN f) p) = (funN f) ((aeval fun i => -X i) p)
    simp only [aeval_neg_X, funN_funN, mul_comm]

theorem even_degree (h : IsSym p) {α : ZMod n →₀ ℕ} (hα : α ∈ p.support) : Even α.degree := by
  have := congrArg (coeff α) h.2
  --> this : coeff α ((aeval fun i => -X i) p) = coeff α p
  rwa [aeval_neg_X, coeff_funN, mul_eq_right₀ (mem_support_iff.1 hα), neg_one_pow_eq_one_iff_even (by norm_num)] at this

theorem two_mul_le_nq (h : IsSym p) (h0 : coeff 0 p = 0) : 2 * fip p p ≤ nq (↑) p := by
  rw [← nq_const]
  --> ⊢ nq (fun x => 2) p ≤ nq Nat.cast p
  refine nq_mono' fun α hα => ?_
  --> α : ZMod n →₀ ℕ;  hα : α ∈ support p  ⊢ 2 ≤ ↑(Finsupp.degree α)
  obtain ⟨k, hk⟩ := even_degree h hα
  --> k : ℕ;  hk : Finsupp.degree α = k + k
  have : α.degree ≠ 0 := fun h => mem_support_iff.1 hα (α.degree_eq_zero_iff.1 h ▸ h0)
  norm_cast; /-> ⊢ 2 ≤ Finsupp.degree α -/ omega

theorem feshbach {K : Module.End ℝ (Fock (ZMod n))} (hK : ∀ p q, fip (K p) q = fip p (K q)) (hψ : IsSym ψ) (h0 : ψ ≠ 0)
    {Q : Fock (ZMod n) → ℝ} {Δ e a₁ a₂ δ : ℝ} (hΔ : 0 < Δ) (hδ0 : 0 ≤ δ) (hs : a₁ ^ 2 / 4 + a₂ < Δ)
    (hδ : e + a₁ ^ 2 + (a₂ + δ) ^ 2 / Δ ≤ δ) (he : -e * ‖ψ‖ ^ 2 ≤ fip ψ (K ψ))
    (hgap : ∀ χ, IsSym χ → coeff 0 χ = 0 → Q χ ^ 2 + Δ * ‖χ‖ ^ 2 ≤ fip χ (K χ))
    (hres : ∀ χ, IsSym χ → coeff 0 χ = 0 → |fip χ (K ψ)| ≤ (a₁ * Q χ + a₂ * ‖χ‖) * ‖ψ‖) (hp : IsSym p) :
    -δ * fip p p ≤ fip p (K p) := by
  have hc : coeff 0 ψ ≠ 0 := fun h => by
    --> h : coeff 0 ψ = 0  ⊢ False
    have := mul_lt_mul_of_pos_right hs (pow_pos (norm_pos_iff.2 h0) 2)
    --> this : (a₁ ^ 2 / 4 + a₂) * ‖ψ‖ ^ 2 < Δ * ‖ψ‖ ^ 2
    linarith [hgap ψ hψ h, le_of_abs_le (hres ψ hψ h), sq_nonneg (Q ψ - a₁ / 2 * ‖ψ‖)]
  by_cases hp0 : coeff 0 p = 0
  --> hp0 : coeff 0 p = 0
  · refine le_trans ?_ (hgap p hp hp0)
    --> ⊢ -δ * fip p p ≤ Q p ^ 2 + Δ * ‖p‖ ^ 2
    rw [fip_self_eq_norm_sq, neg_mul, neg_le_iff_add_nonneg]; /-> ⊢ 0 ≤ Q p ^ 2 + Δ * ‖p‖ ^ 2 + δ * ‖p‖ ^ 2 -/ positivity
  --> hp0 : ¬coeff 0 p = 0
  obtain ⟨t, χ, hχ, hχ0, rfl⟩ : ∃ (t : ℝ) (χ : _), IsSym χ ∧ coeff 0 χ = 0 ∧ p = t • (ψ + χ) :=
    ⟨coeff 0 p / coeff 0 ψ, (coeff 0 ψ / coeff 0 p) • p - ψ, (symAlg n).sub_mem ((symAlg n).smul_mem hp _) hψ,
      by simp [hp0], by simp [smul_smul, hp0, hc]⟩
  --> t : ℝ;  χ : Fock (ZMod n);  hχ : IsSym χ;  hχ0 : coeff 0 χ = 0;  hp : IsSym (t • (ψ + χ))
  --> hp0 : ¬coeff 0 (t • (ψ + χ)) = 0
  --> ⊢ -δ * fip (t • (ψ + χ)) (t • (ψ + χ)) ≤ fip (t • (ψ + χ)) (K (t • (ψ + χ)))
  have : 0 ≤ fip ψ (K ψ) + 2 * fip χ (K ψ) + fip χ (K χ) + δ * (‖ψ‖ ^ 2 + 2 * fip χ ψ + ‖χ‖ ^ 2) := by
    obtain ⟨b, rfl⟩ : ∃ b, a₂ = Δ * b - δ := ⟨(a₂ + δ) / Δ, by field_simp; /-> ⊢ a₂ = a₂ + δ - δ -/ ring⟩
    rw [show (Δ * b - δ + δ) ^ 2 / Δ = Δ * b ^ 2 by field_simp; ring] at hδ
    --> hδ : e + a₁ ^ 2 + Δ * b ^ 2 ≤ δ
    linarith [hgap χ hχ hχ0, neg_le_of_abs_le (hres χ hχ hχ0), sq_nonneg (Q χ - a₁ * ‖ψ‖),
      mul_le_mul_of_nonneg_left (neg_le_of_abs_le (abs_fip_le χ ψ)) hδ0, mul_nonneg hδ0 (sq_nonneg ‖χ‖),
      mul_le_mul_of_nonneg_right hδ (sq_nonneg ‖ψ‖), mul_nonneg hΔ.le (sq_nonneg (‖χ‖ - b * ‖ψ‖))]
  simp only [map_smul, map_add, fip_smul_left, fip_smul_right, fip_add_left, fip_add_right]
  --> ⊢ -δ * (t * (t * (fip ψ ψ + fip χ ψ) + t * (fip ψ χ + fip χ χ))) ≤ t * (t * (fip ψ (K ψ) + fip χ (K ψ)) + t * (fip ψ (K χ) + fip χ (K χ)))
  rw [← hK ψ χ, fip_comm (K ψ), fip_comm ψ χ, fip_self_eq_norm_sq, fip_self_eq_norm_sq]
  --> ⊢ -δ * (t * (t * (‖ψ‖ ^ 2 + fip χ ψ) + t * (fip χ ψ + ‖χ‖ ^ 2))) ≤ t * (t * (fip ψ (K ψ) + fip χ (K ψ)) + t * (fip χ (K ψ) + fip χ (K χ)))
  linarith [mul_nonneg (sq_nonneg t) this]

variable [NeZero n] (L : ℝ) (W : ℝ → ℝ) (J : Matrix (ZMod n) (ZMod n) ℝ) (p q)

def potPoly : Fock (ZMod n) := (n / (4 * L)) • ∑ x, lin (J x) ^ 4

theorem isHomogeneous_potPoly : (potPoly L J).IsHomogeneous 4 :=
  (homogeneousSubmodule _ ℝ 4).smul_mem _ (sum_mem fun x _ => (isHomogeneous_lin (J x)).pow 4)

theorem pot_eq_wmul : pot L n J = wmul (potPoly L J) := by simp only [pot, potPoly, map_smul, map_sum, wick4_eq_wmul]

theorem fip_pot_symm : fip (pot L n J p) q = fip p (pot L n J q) := by rw [pot_eq_wmul, fip_wmul_symm]

theorem fip_kin_symm : fip (kin L n W p) q = fip p (kin L n W q) := by rw [kin, fip_dGamma_left, circ_transpose]

theorem fip_ham_symm : fip (ham L n W J p) q = fip p (ham L n W J q) := by
  simp only [ham, LinearMap.add_apply, fip_add_left, fip_add_right, fip_pot_symm, fip_kin_symm]

theorem kin_add (W' : ℝ → ℝ) : kin L n (fun u => W u + W' u) = kin L n W + kin L n W' := by
  simp only [kin, ← dGamma_add, circ_add]

theorem kin_const_mul (c : ℝ) : kin L n (fun u => c * W u) = c • kin L n W := by
  simp only [kin, ← dGamma_smul, circ_smul]

theorem kin_const (c : ℝ) : kin L n (fun _ => c) = c • funN (↑) := by rw [kin, circ_const, dGamma_smul, dGamma_id]

variable {W} in
theorem kin_mono {W' : ℝ → ℝ} (h : ∀ u, 0 ≤ u → W u ≤ W' u) : fip p (kin L n W p) ≤ fip p (kin L n W' p) :=
  dGamma_mono (by rw [circ_sub]; exact circ_posSemidef fun k _ => sub_nonneg.2 (h _ (sq_nonneg _))) p

variable {W} in
theorem kin_nonneg (h : ∀ u, 0 ≤ u → 0 ≤ W u) : 0 ≤ fip p (kin L n W p) :=
  dGamma_nonneg (circ_posSemidef fun _ _ => h _ (sq_nonneg _)) p

/-- For all large `n` there is a symmetric state with energy at least `E * L - e`, whose residual is at most
`a₁` in the `dΓ(w)⁻¹` norm plus `a₂` in the plain norm. -/
def HasResidual (L E : ℝ) (w : ℝ → ℝ) (e a₁ a₂ : ℝ) : Prop :=
  ForLarge fun n _ => ∃ J, IsRoot L n J ∧ ∃ ψ, IsSym ψ ∧ ψ ≠ 0 ∧ (E * L - e) * fip ψ ψ ≤ fip ψ (ham L n disp J ψ) ∧
    ∀ χ, IsSym χ → coeff 0 χ = 0 →
      |fip χ (ham L n disp J ψ) - E * L * fip χ ψ| ≤ (a₁ * √(fip χ (kin L n w χ)) + a₂ * √(fip χ χ)) * √(fip ψ ψ)

theorem hasFloor_of_residual {L E Es μ Δ e a₁ a₂ δ : ℝ} {W w : ℝ → ℝ} (hL : 0 < L) (hW : SoftFloor L W Es)
    (hr : HasResidual L E w e a₁ a₂) (hw : ∀ u, 0 ≤ u → 0 ≤ w u ∧ W u + w u + μ ≤ disp u) (hμ : 0 ≤ μ) (hΔ : 0 < Δ)
    (hΔ' : Δ ≤ 2 * μ + (Es - E) * L) (hδ0 : 0 ≤ δ) (hs : a₁ ^ 2 / 4 + a₂ < Δ) (hδ : e + a₁ ^ 2 + (a₂ + δ) ^ 2 / Δ ≤ δ) :
    HasFloor L (E - δ / L) := by
  obtain ⟨n₀, hW⟩ := hW
  --> n₀ : ℕ
  --> hW : ∀ (n : ℕ) [inst : NeZero n], n₀ ≤ n → (fun n x => ∀ (J : Matrix (ZMod n) (ZMod n) ℝ), IsRoot L n J → ∀ (χ : Fock (ZMod n)), Es * L * fip χ χ ≤ fip χ ((ham L n W J) χ)) n inst
  obtain ⟨n₁, hr⟩ := hr
  --> n₁ : ℕ
  --> hr : ∀ (n : ℕ) [inst : NeZero n], n₁ ≤ n → (fun n x => ∃ J, IsRoot L n J ∧ ∃ ψ, IsSym ψ ∧ ψ ≠ 0 ∧ (E * L - e) * fip ψ ψ ≤ fip ψ ((ham L n disp J) ψ) ∧ ∀ (χ : Fock (ZMod n)), IsSym χ → coeff 0 χ = 0 → |fip χ ((ham L n disp J) ψ) - E * L * fip χ ψ| ≤ (a₁ * √(fip χ ((kin L n w) χ)) + a₂ * √(fip χ χ)) * √(fip ψ ψ)) n inst
  refine ⟨n₀ + n₁, fun n _ hn => ?_⟩
  --> n : ℕ;  x✝ : NeZero n;  hn : n₀ + n₁ ≤ n
  --> ⊢ (fun n x => ∃ J, IsRoot L n J ∧ ∀ (χ : Fock (ZMod n)), IsSym χ → (E - δ / L) * L * fip χ χ ≤ fip χ ((ham L n disp J) χ)) n x✝
  obtain ⟨J, hJ, ψ, hψ, h0, he, hr⟩ := hr n (by omega)
  --> J : Matrix (ZMod n) (ZMod n) ℝ;  hJ : IsRoot L n J;  ψ : Fock (ZMod n);  hψ : IsSym ψ;  h0 : ψ ≠ 0
  --> he : (E * L - e) * fip ψ ψ ≤ fip ψ ((ham L n disp J) ψ)
  --> hr : ∀ (χ : Fock (ZMod n)), IsSym χ → coeff 0 χ = 0 → |fip χ ((ham L n disp J) ψ) - E * L * fip χ ψ| ≤ (a₁ * √(fip χ ((kin L n w) χ)) + a₂ * √(fip χ χ)) * √(fip ψ ψ)
  --> ⊢ ∃ J, IsRoot L n J ∧ ∀ (χ : Fock (ZMod n)), IsSym χ → (E - δ / L) * L * fip χ χ ≤ fip χ ((ham L n disp J) χ)
  refine ⟨J, hJ, fun p hp => ?_⟩
  --> p : Fock (ZMod n);  hp : IsSym p  ⊢ (E - δ / L) * L * fip p p ≤ fip p ((ham L n disp J) p)
  obtain ⟨K, hK⟩ : ∃ K : Module.End ℝ _, ∀ p q, fip p (K q) = fip p (ham L n disp J q) - E * L * fip p q :=
    ⟨ham L n disp J - (E * L) • 1, by simp [fip_sub_right, fip_smul_right]⟩
  --> K : Module.End ℝ (Fock (ZMod n))
  --> hK : ∀ (p q : Fock (ZMod n)), fip p (K q) = fip p ((ham L n disp J) q) - E * L * fip p q
  have := feshbach (K := K) (Q := fun χ => √(fip χ (kin L n w χ)))
    (fun p q => by rw [fip_comm, hK, hK, ← fip_ham_symm, fip_comm, fip_comm q]) hψ h0 hΔ hδ0 hs hδ
    (by rw [hK, ← fip_self_eq_norm_sq]; linarith) (fun χ hχ hχ0 => ?_) (by simpa only [hK, norm_eq_sqrt_fip] using hr) hp
  --> this : -δ * fip p p ≤ fip p (K p)
  · rw [hK] at this
    --> this : -δ * fip p p ≤ fip p ((ham L n disp J) p) - E * L * fip p p
    rw [sub_mul, div_mul_cancel₀ _ hL.ne']; /-> ⊢ (E * L - δ) * fip p p ≤ fip p ((ham L n disp J) p) -/ linarith
  --> χ : Fock (ZMod n);  hχ : IsSym χ;  hχ0 : coeff 0 χ = 0
  --> ⊢ √(fip χ ((kin L n w) χ)) ^ 2 + Δ * ‖χ‖ ^ 2 ≤ fip χ (K χ)
  · have h1 := kin_mono (W := fun u => W u + w u + μ) (W' := disp) χ L fun u hu => (hw u hu).2
    --> h1 : fip χ ((kin L n fun u => W u + w u + μ) χ) ≤ fip χ ((kin L n disp) χ)
    have h2 := hW n (by omega) J hJ χ
    --> h2 : Es * L * fip χ χ ≤ fip χ ((ham L n W J) χ)
    have h3 := mul_le_mul_of_nonneg_left (two_mul_le_nq hχ hχ0) hμ
    --> h3 : μ * (2 * fip χ χ) ≤ μ * nq Nat.cast χ
    rw [hK, Real.sq_sqrt (kin_nonneg χ L fun u hu => (hw u hu).1)]
    --> ⊢ fip χ ((kin L n w) χ) + Δ * ‖χ‖ ^ 2 ≤ fip χ ((ham L n disp J) χ) - E * L * fip χ χ
    simp only [kin_add, kin_const, ham, LinearMap.add_apply, LinearMap.smul_apply, fip_add_right, fip_smul_right, nq] at h1 h2 h3 ⊢
    --> h3 : μ * (2 * fip χ χ) ≤ μ * fip χ ((funN Nat.cast) χ)
    --> h1 : fip χ ((kin L n W) χ) + fip χ ((kin L n w) χ) + μ * fip χ ((funN Nat.cast) χ) ≤ fip χ ((kin L n disp) χ)
    --> h2 : Es * L * fip χ χ ≤ fip χ ((kin L n W) χ) + fip χ ((pot L n J) χ)
    --> ⊢ fip χ ((kin L n w) χ) + Δ * ‖χ‖ ^ 2 ≤ fip χ ((kin L n disp) χ) + fip χ ((pot L n J) χ) - E * L * fip χ χ
    rw [← fip_self_eq_norm_sq]
    --> ⊢ fip χ ((kin L n w) χ) + Δ * fip χ χ ≤ fip χ ((kin L n disp) χ) + fip χ ((pot L n J) χ) - E * L * fip χ χ
    linarith [mul_le_mul_of_nonneg_right hΔ' (fip_self_nonneg χ)]

end
end Phi.Fock
end

section -- Ker.Defs
/-! The fine cMPO. Its numbers are defined in `Ker/Data.py`; don't unfold them. -/

namespace Phi
open MvPolynomial Finset Numerics
noncomputable section

/-- `W4 (1 - a s3)^d3 W3 (1 - a s2)^d2 W2 (1 - a s1)^d1 W1` -/
def mpoCoef (a : ℝ) (d3 d2 d1 : ℕ) : ℝ :=
  ∑ i ∈ range kerM, kerW4 i * ((1 - a * kerS 3 i) ^ d3 *
    ∑ j ∈ range kerM, kerW3 i j * ((1 - a * kerS 2 j) ^ d2 *
      ∑ k ∈ range kerM, kerW2 j k * ((1 - a * kerS 1 k) ^ d1 * kerW1 k)))

/-- Four legs, the leftmost at `x`, with `d3`, `d2`, `d1` empty sites between them. -/
def legs {n : ℕ} (x : ZMod n) (d3 d2 d1 : ℕ) : Fock (ZMod n) :=
  X x * (X (x + 1 + d3) * (X (x + 1 + d3 + 1 + d2) * X (x + 1 + d3 + 1 + d2 + 1 + d1)))

def mpoPoly (a : ℝ) (n K : ℕ) [NeZero n] : Fock (ZMod n) :=
  a ^ 2 • ∑ x : ZMod n, ∑ d3 ∈ range K, ∑ d2 ∈ range K, ∑ d1 ∈ range K,
    (if d3 + d2 + d1 + 4 ≤ K then mpoCoef a d3 d2 d1 else 0) • legs x d3 d2 d1

def dispM (u : ℝ) : ℝ := kinW0 + ∑ m ∈ range kinM, kinW m * (u / (u + kinS m ^ 2))

end
end Phi
end

section -- Coarse.Defs
namespace Phi
open Numerics Matrix Mpo
noncomputable section

/-- Two more levels of `ξ = a† + a` to the left of the modes of `H`. -/
def Mpo.CMpo.stack {κ₁ κ₂ κ₃ : Type} (H : CMpo κ₁) (s₂ : κ₂ → ℝ) (s₃ : κ₃ → ℝ) (W₂ : Matrix κ₂ κ₁ ℝ) (W₃ : Matrix κ₃ κ₂ ℝ)
    (W₄ : κ₃ → ℝ) : CMpo ((κ₁ ⊕ κ₂) ⊕ κ₃) :=
  { potMpo H.s s₂ s₃ 0 W₂ W₃ W₄ with
    w0 := H.w0
    lp := Sum.elim (Sum.elim H.lp 0) W₄
    lm := Sum.elim (Sum.elim H.lm 0) W₄
    rp := Sum.elim (Sum.elim H.rp 0) 0
    rm := Sum.elim (Sum.elim H.rm 0) 0 }

abbrev CoIdx := ((Fin (coK 1) ⊕ Fin (coK 1)) ⊕ Fin (coK 2)) ⊕ Fin (coK 3)

def coKinMpo : CMpo (Fin (coK 1) ⊕ Fin (coK 1)) := kinMpo coKin0 (coS 1 ·) (coKin ·)

/-- Four sectors: `a`-modes, `a†`-modes (their sum is level 1), level 2, level 3. -/
def coMpo : CMpo CoIdx :=
  coKinMpo.stack (coS 2 ·) (coS 3 ·) (fromCols (of (coW2 · ·)) (of (coW2 · ·))) (of (coW3 · ·)) (coW4 ·)

def coPotMpo : CMpo ((Fin (coK 1) ⊕ Fin (coK 2)) ⊕ Fin (coK 3)) :=
  potMpo (coS 1 ·) (coS 2 ·) (coS 3 ·) (coS 1 ·) (of (coW2 · ·)) (of (coW3 · ·)) (coW4 ·)

/-- The five-sector form is the same operator. -/
theorem op_coMpo (b : ℝ) (n K : ℕ) [NeZero n] : coMpo.op b n K = (coPotMpo.sum coKinMpo).op b n K := by
  have h (d) (x : ZMod n) : (∀ m, coPotMpo.tail b d x (.inl (.inl m)) = coKinMpo.tail b d x (.inl m) + coKinMpo.tail b d x (.inr m)) ∧
      (∀ m, coMpo.tail b d x (.inl (.inl m)) = coKinMpo.tail b d x m) ∧
      (∀ m, coMpo.tail b d x (.inl (.inr m)) = coPotMpo.tail b d x (.inl (.inr m))) ∧
      ∀ m, coMpo.tail b d x (.inr m) = coPotMpo.tail b d x (.inr m) := by
    induction d generalizing x with
    | zero => simp [CMpo.tail, coMpo, CMpo.stack, coPotMpo, coKinMpo, potMpo, xiMpo, kinMpo, xi, add_comm]
    | succ d ih =>
      simp only [CMpo.tail, Fintype.sum_sum_type, ih]
      generalize coPotMpo.tail b d (x + 1) = P, coKinMpo.tail b d (x + 1) = Q
      --> P : (Fin (coK 1) ⊕ Fin (coK 2)) ⊕ Fin (coK 3) → Module.End ℝ (Fock (ZMod n))
      --> Q : Fin (coK 1) ⊕ Fin (coK 1) → Module.End ℝ (Fock (ZMod n))  ⊢ (long)
      simp [coMpo, CMpo.stack, coPotMpo, coKinMpo, potMpo, xiMpo, kinMpo, mul_add, Finset.sum_add_distrib]
  rw [op_sum]
  --> ⊢ coMpo.op b n K = coPotMpo.op b n K + coKinMpo.op b n K
  simp only [CMpo.op, Fintype.sum_sum_type, h]
  generalize coPotMpo.tail (n := n) b = P
  --> P : ℕ → ZMod n → (Fin (coK 1) ⊕ Fin (coK 2)) ⊕ Fin (coK 3) → Module.End ℝ (Fock (ZMod n))  ⊢ (long)
  simp [coMpo, CMpo.stack, coPotMpo, potMpo, xiMpo, Finset.sum_add_distrib]
  abel

theorem one_lt_coS (h : Facts_Coarse_Data) {j m : ℕ} (hm : m < coK (j + 1)) (hj : j < 3 := by omega) : 1 < coS (j + 1) m := h.1 j hj m hm

theorem coKin_pos (h : Facts_Coarse_Data) {m : ℕ} (hm : m < coK 1) : 0 < coKin m := h.2.1 m hm

theorem coMu_pos (h : Facts_Coarse_Data) : 0 < coMu := h.2.2.2.2.1

theorem coDelta_pos (h : Facts_Coarse_Data) : 0 < coDelta := h.2.2.2.2.2.1

def coKern (h : Facts_Coarse_Data) : St.Kern :=
  ⟨coPoles, coC0, (coLam ·), (coC ·), h.2.2.2.1, fun p => le_trans (by norm_num) (h.2.2.1 p p.2).1, fun p => (h.2.2.1 p p.2).2⟩

/-- The weight `w` of `HasResidual`. -/
def coWeight (u : ℝ) : ℝ := disp u - softW u - coMu

def coMoment (u : ℝ) : ℝ := coMom0 0 + ∑ m ∈ Finset.range kinM, coMom 0 m * (u / (u + kinS m ^ 2))

end
end Phi
end

section -- Mj.Api
namespace Phi.Mj
open Finset Numerics Matrix Mpo St Sk
open scoped MatrixOrder

noncomputable def scheme : Sk.Scheme := ⟨mjM, mjSize, mjP, mjW, coef⟩

theorem exists_decay (h : Facts_Mj_Lmi) : let P : Matrix (Fin mjM0) (Fin mjM0) ℝ := of (mjGen · ·)
    ∃ X κ, 0 < κ ∧ 1 ≤ X ∧ X ≤ (mjTheta * Real.exp (κ * mjB)) ^ 2 • 1 ∧ P * X + X * Pᵀ + (2 * κ) • X ≤ 0 := by
  obtain ⟨-, -, -, hκ, hx⟩ := h.1
  --> hκ : 0 < mjKappa
  --> hx : ∀ a < mjM0, 1 ≤ mjDecay a ∧ mjDecay a ≤ (mjTheta * Real.exp (mjKappa * mjB)) ^ 2
  refine ⟨diagonal (mjDecay ·), _, hκ, ?_, ?_, (le_iff_quad (by simp [add_comm]) rfl).2 fun v => ?_⟩
  --> ⊢ 1 ≤ diagonal fun x => mjDecay ↑x
  · rw [le_iff, ← diagonal_one, diagonal_sub]; /-> ⊢ (diagonal fun i => mjDecay ↑i - 1).PosSemidef -/ exact .diagonal fun a => sub_nonneg.2 (hx a a.2).1
  --> ⊢ (diagonal fun x => mjDecay ↑x) ≤ (mjTheta * Real.exp (mjKappa * mjB)) ^ 2 • 1
  · rw [le_iff, smul_one_eq_diagonal, diagonal_sub]; /-> ⊢ (diagonal fun i => (mjTheta * Real.exp (mjKappa * mjB)) ^ 2 - mjDecay ↑i).PosSemidef -/ exact .diagonal fun a => sub_nonneg.2 (hx a a.2).2
  --> v : Fin mjM0 → ℝ
  --> ⊢ v ⬝ᵥ (((of fun x1 x2 => mjGen ↑x1 ↑x2) * diagonal fun x => mjDecay ↑x) + (diagonal fun x => mjDecay ↑x) * (of fun x1 x2 => mjGen ↑x1 ↑x2)ᵀ + (2 * mjKappa) • diagonal fun x => mjDecay ↑x) *ᵥ v ≤ v ⬝ᵥ 0 *ᵥ v
  have := decay h (Function.extend Fin.val v 0)
  --> this : 0 ≤ quad mjM0 (fun a b => -(mjGen a b + mjKappa * if a = b then 1 else 0) * mjDecay b) (Function.extend Fin.val v 0) (Function.extend Fin.val v 0)
  have e (M : Matrix _ _ ℝ) : v ⬝ᵥ Mᵀ *ᵥ v = v ⬝ᵥ M *ᵥ v := by rw [← mulVec_dot, dotProduct_comm]
  replace : 0 ≤ v ⬝ᵥ (-(of (fun a b : Fin mjM0 => mjGen a b) + mjKappa • (1 : Matrix _ _ ℝ)) * diagonal fun a : Fin mjM0 => mjDecay a) *ᵥ v := by
    simp only [quad, sum_range, Fin.val_injective.extend_apply, mul_left_comm _ (v _) (v _), Fin.val_inj] at this
    --> this : 0 ≤ ∑ x, ∑ x_1, v x * (-(mjGen ↑x ↑x_1 + mjKappa * if x = x_1 then 1 else 0) * mjDecay ↑x_1 * v x_1)
    simp only [dotProduct, mulVec, mul_diagonal, Finset.mul_sum]; /-> ⊢ 0 ≤ ∑ x, ∑ i, v x * ((-((of fun a b => mjGen ↑a ↑b) + mjKappa • 1)) x i * mjDecay ↑i * v i) -/ exact this
  --> this : 0 ≤ v ⬝ᵥ (-((of fun a b => mjGen ↑a ↑b) + mjKappa • 1) * diagonal fun a => mjDecay ↑a) *ᵥ v
  rw [add_mulVec, add_mulVec, dotProduct_add, dotProduct_add, ← e (diagonal _ * _)]
  --> ⊢ v ⬝ᵥ … *ᵥ v + v ⬝ᵥ ((diagonal fun x => mjDecay ↑x) * (of fun x1 x2 => mjGen ↑x1 ↑x2)ᵀ)ᵀ *ᵥ v + v ⬝ᵥ ((2 * mjKappa) • diagonal fun x => mjDecay ↑x) *ᵥ v ≤ v ⬝ᵥ 0 *ᵥ v
  mat_simp [diagonal_transpose, neg_mulVec, add_mulVec, smul_mulVec, zero_mulVec, dotProduct_neg, dotProduct_add, dotProduct_smul, dotProduct_zero, smul_eq_mul] at this ⊢
  --> this : 0 ≤ -(v ⬝ᵥ ((of fun a b => mjGen ↑a ↑b) * diagonal fun a => mjDecay ↑a) *ᵥ v + mjKappa * v ⬝ᵥ (diagonal fun a => mjDecay ↑a) *ᵥ v)
  --> ⊢ … + v ⬝ᵥ ((of fun x1 x2 => mjGen ↑x1 ↑x2) * diagonal fun x => mjDecay ↑x) *ᵥ v + 2 * mjKappa * v ⬝ᵥ (diagonal fun x => mjDecay ↑x) *ᵥ v ≤ 0
  linarith only [this]

theorem cell_spec (hD : Facts_Coarse_Data) (g p j l i) (hi : i < mjI) : Same (fwd i fun a b => mjCell g p j l i a (mjM1 - 1 - b) 2) (source (mjY g p j l) i) := by
  intro a ha b hb
  --> a : ℕ;  ha : a < mjM0;  b : ℕ;  hb : b < mjM1
  --> ⊢ fwd i (fun a b => mjCell g p j l i a (mjM1 - 1 - b) 2) a b = source (mjY g p j l) i a b
  have e := mjCell_eq g p j l i
  generalize mjCell g p j l i = z at e
  --> z : ℕ → ℕ → ℕ → ℝ  ⊢ fwd i (fun a b => z a (mjM1 - 1 - b) 2) a b = source (mjY g p j l) i a b
  have h0 := gen_sum (c := mjRoot 0) (u := (z · (mjM1 - 1 - b) 2)) (z · (mjM1 - 1 - b) 0) (fun _ => e ..) ha
  --> h0 : ∑ b_1 ∈ range mjM0, gen (mjRoot 0) a b_1 • z b_1 (mjM1 - 1 - b) 2 = mjRoot 0 a • (z a (mjM1 - 1 - b) 0 - z 0 (mjM1 - 1 - b) 0) - (mjRoot 0 a ^ 2 / 2) • z a (mjM1 - 1 - b) 2
  have h1 := gen_sum (c := (mjRoot 1 <| mjM1 - 1 - ·)) (u := (z a · 2)) (z a · 1) (fun _ => by rw [Nat.sub_right_comm, e]; rfl)
    (show mjM1 - 1 - b < mjM1 by omega)
  --> h1 : ∑ b_1 ∈ range mjM1, gen (fun x => mjRoot 1 (mjM1 - 1 - x)) (mjM1 - 1 - b) b_1 • z a b_1 2 = mjRoot 1 (mjM1 - 1 - (mjM1 - 1 - b)) • (z a (mjM1 - 1 - b) 1 - z a 0 1) - (mjRoot 1 (mjM1 - 1 - (mjM1 - 1 - b)) ^ 2 / 2) • z a (mjM1 - 1 - b) 2
  have h2 := (eq_div_iff (by linarith only [(hD.2.2.1 i hi).1, p_pos 0 a, p_pos 1 (mjM1 - 1 - (mjM1 - 1 - b))])).1 (e a (mjM1 - 1 - b) 2)
  --> h2 : z a (mjM1 - 1 - b) 2 * (coLam i + mjP 0 a + mjP 1 (mjM1 - 1 - (mjM1 - 1 - b))) = mjG i * mjY g p j l a (mjM1 - 1 - (mjM1 - 1 - b)) + mjRoot 0 a * z a (mjM1 - 1 - b) 0 + mjRoot 1 (mjM1 - 1 - (mjM1 - 1 - b)) * z a (mjM1 - 1 - b) 1
  have r {b} (hb : b < mjM1) : mjM1 - 1 - (mjM1 - 1 - b) = b := by omega
  rw [← sum_range_reflect, sum_eq (v := fun x => gen (mjRoot 1) x b * z a (mjM1 - 1 - x) 2) fun x hx => by
    --> h1 : ∑ j ∈ range mjM1, gen (fun x => mjRoot 1 (mjM1 - 1 - x)) (mjM1 - 1 - b) (mjM1 - 1 - j) • z a (mjM1 - 1 - j) 2 = …
    --> x : ℕ;  hx : x < mjM1
    --> ⊢ gen (fun x => mjRoot 1 (mjM1 - 1 - x)) (mjM1 - 1 - b) (mjM1 - 1 - x) • z a (mjM1 - 1 - x) 2 = gen (mjRoot 1) x b * z a (mjM1 - 1 - x) 2
    simp only [gen, r hx, r hb, mul_comm (mjRoot 1 x), smul_eq_mul, show mjM1 - 1 - x < mjM1 - 1 - b ↔ b < x by omega, show mjM1 - 1 - x = mjM1 - 1 - b ↔ b = x by omega]] at h1
  --> h1 : ∑ a_1 ∈ range mjM1, gen (mjRoot 1) a_1 b * z a (mjM1 - 1 - a_1) 2 = …
  simp +decide only [e 0 _ 0, e _ 0 1, ↓reduceIte, r hb, root_sq, smul_eq_mul] at h0 h1 h2
  --> h0 : ∑ x ∈ range mjM0, gen (mjRoot 0) a x * z x (mjM1 - 1 - b) 2 = mjRoot 0 a * (z a (mjM1 - 1 - b) 0 - ∑ x ∈ range mjI, mjL x i * mjY g p j l (mjM0 + x) b) - 2 * mjP 0 a / 2 * z a (mjM1 - 1 - b) 2
  --> h1 : … = mjRoot 1 b * (z a (mjM1 - 1 - b) 1 - (∑ u ∈ range mjI, mjL u i * mjY g p j l a (mjM1 + u) + ∑ u ∈ range mjM0, mjE i u a * mjY g p j l u (mjM1 + mjI + i))) - 2 * mjP 1 b / 2 * z a (mjM1 - 1 - b) 2
  --> h2 : z a (mjM1 - 1 - b) 2 * (coLam i + mjP 0 a + mjP 1 b) = mjG i * mjY g p j l a b + mjRoot 0 a * z a (mjM1 - 1 - b) 0 + mjRoot 1 b * z a (mjM1 - 1 - b) 1
  simp only [fwd, syl, source, edge, dot, flip, show mjGen = gen (mjRoot 0) from rfl]
  --> ⊢ coLam i * z a (mjM1 - 1 - b) 2 - ∑ x ∈ range mjM0, gen (mjRoot 0) a x * z x (mjM1 - 1 - b) 2 - ∑ a_1 ∈ range mjM1, gen (mjRoot 1) a_1 b * z a (mjM1 - 1 - a_1) 2 = mjG i * mjY g p j l a b + mjRoot 0 a * ∑ x ∈ range mjI, mjL x i * mjY g p j l (mjM0 + x) b + mjRoot 1 b * (∑ x ∈ range mjI, mjL x i * mjY g p j l a (mjM1 + x) + ∑ x ∈ range mjM0, mjE i x a * mjY g p j l x (mjM1 + mjI + i))
  linear_combination h2 - h0 - h1

theorem Y_eq {g p j l} (hR : Run_Mj_Num g p) (hj : j < mjR1) (hl : l < mjR0) (a b) : letI u (x) := Mc.val (mjRand g p j l x)
    letI r := a * (mjM1 + mjI + mjI) + b
    u (mjK + r) + unrot (fun k => om 0 k * u k - rot (u <| mjK + ·) k) r = mjY g p j l a b := by
  replace hR := hR.1 j hj l hl
  --> hR : ∀ x < mjK + mjN, mjRand g p j l x ≤ 67108864 ∧ (mjK ≤ x ∨ 0 < mjT g p j l x ∧ mjT g p j l x < 4503599627370496)
  refine congr(_ + $(?_))
  --> ⊢ … = 1024 * (fun d => ↑(∑ k ∈ range mjK, mjMul (mjPsi k (a * (mjM1 + mjI + mjI) + b)) (mjT g p j l k / d % 67108864)) / 274877906944 - ↑(8 * mjK)) 67108864 + (fun d => ↑(∑ k ∈ range mjK, mjMul (mjPsi k (a * (mjM1 + mjI + mjI) + b)) (mjT g p j l k / d % 67108864)) / 274877906944 - ↑(8 * mjK)) 1 / 65536
  dsimp only
  --> ⊢ unrot (fun k => om 0 k * Mc.val (mjRand g p j l k) - rot (fun x => Mc.val (mjRand g p j l (mjK + x))) k) (a * (mjM1 + mjI + mjI) + b) = 1024 * (↑(∑ k ∈ range mjK, mjMul … (mjT g p j l k / 67108864 % 67108864)) / 274877906944 - ↑(8 * mjK)) + (↑(∑ k ∈ range mjK, mjMul … (mjT g p j l k / 1 % 67108864)) / 274877906944 - ↑(8 * mjK)) / 65536
  iterate 2 rw [sum_mjMul fun _ _ => (Nat.mod_lt _ (by decide)).le]
  --> ⊢ … = 1024 * ∑ x ∈ range mjK, Psi x (a * (mjM1 + mjI + mjI) + b) * Mc.val (mjT g p j l x / 67108864 % 67108864) + (∑ x ∈ range mjK, Psi x (a * (mjM1 + mjI + mjI) + b) * Mc.val (mjT g p j l x / 1 % 67108864)) / 65536
  simp only [Finset.mul_sum, sum_div, ← sum_add_distrib]
  --> ⊢ … = ∑ x ∈ range mjK, (1024 * (Psi x (a * (mjM1 + mjI + mjI) + b) * …) + … / 65536)
  refine sum_eq fun k hk => ?_
  --> k : ℕ;  hk : k < mjK
  --> ⊢ (fun x => Psi x (a * (mjM1 + mjI + mjI) + b)) k * … k = 1024 * (Psi k (a * (mjM1 + mjI + mjI) + b) * Mc.val (mjT g p j l k / 67108864 % 67108864)) + Psi k (a * (mjM1 + mjI + mjI) + b) * Mc.val (mjT g p j l k / 1 % 67108864) / 65536
  obtain ⟨h0, h1⟩ := (hR k (by omega)).2.resolve_left hk.not_ge
  --> h0 : 0 < mjT g p j l k;  h1 : mjT g p j l k < 4503599627370496
  have e : (mjT g p j l k : ℝ) = _ := Nat.cast_sub (Nat.lt_of_sub_pos h0).le
  --> e : ↑(mjT g p j l k) = ↑(2251799847239680 + 2199023255552 * mjN + 256 * mjOmega 0 k * mjRand g p j l k) - ↑(8589934592 * mjOmega 0 k + ∑ r ∈ range mjN, mjMul (mjPsi k r) (mjRand g p j l (mjK + r)))
  simp only [rot, dot]
  --> ⊢ Psi k (a * (mjM1 + mjI + mjI) + b) * (om 0 k * Mc.val (mjRand g p j l k) - ∑ x ∈ range mjN, Psi k x * Mc.val (mjRand g p j l (mjK + x))) = …
  rw [← sum_mjMul fun r hr => (hR (mjK + r) (by omega)).1]
  --> ⊢ Psi k (a * (mjM1 + mjI + mjI) + b) * (om 0 k * Mc.val (mjRand g p j l k) - (↑(∑ x ∈ range mjN, mjMul (mjPsi k x) (mjRand g p j l (mjK + x))) / 274877906944 - ↑(8 * mjN))) = …
  rw [show mjT g p j l k = mjT g p j l k / 67108864 % 67108864 * 67108864 + mjT g p j l k / 1 % 67108864 by omega] at e
  --> e : ↑(mjT g p j l k / 67108864 % 67108864 * 67108864 + mjT g p j l k / 1 % 67108864) = …
  push_cast [om, Mc.val] at e ⊢
  --> e : ↑(mjT g p j l k / 67108864 % 67108864) * 67108864 + ↑(mjT g p j l k / 1 % 67108864) = 2251799847239680 + 2199023255552 * ↑mjN + 256 * ↑(mjOmega 0 k) * ↑(mjRand g p j l k) - (8589934592 * ↑(mjOmega 0 k) + ∑ x ∈ range mjN, ↑(mjMul (mjPsi k x) (mjRand g p j l (mjK + x))))
  --> ⊢ Psi k (a * (mjM1 + mjI + mjI) + b) * (↑(mjOmega 0 k) / 256 * ((↑(mjRand g p j l k) - 2 ^ 25) / 2 ^ 22) - ((∑ x ∈ range mjN, ↑(mjMul (mjPsi k x) (mjRand g p j l (mjK + x)))) / 274877906944 - 8 * ↑mjN)) = 1024 * (Psi k (a * (mjM1 + mjI + mjI) + b) * ((↑… - 2 ^ 25) / 2 ^ 22)) + Psi k (a * (mjM1 + mjI + mjI) + b) * ((↑(mjT g p j l k / 1 % 67108864) - 2 ^ 25) / 2 ^ 22) / 65536
  linear_combination -e * Psi k (a * (mjM1 + mjI + mjI) + b) / 2 ^ 38

variable (hD : Facts_Coarse_Data) (h : Facts_Mj_Lmi)
include hD h

/-- These are the entries that `Scheme.leaf` uses. -/
theorem S_eq {g p e j l a b} (hR : Run_Mj_Num g p) (he : e < 2) (hj : j < mc_rows 1)
    (hl : l < mc_rows 0) (hab : a ≤ mjM 0 ∧ b = 0 ∨ e = 0 ∧ a < mjM 0 ∧ b < mjM 1) :
    mjS g p e j l a b = Ch.coef g (mjSize e) (coef e · a b) j l := by
  change a ≤ mjM0 ∧ _ ∨ _ ∧ a < mjM0 ∧ b < mjM1 at hab
  --> hab : a ≤ mjM0 ∧ b = 0 ∨ e = 0 ∧ a < mjM0 ∧ b < mjM1
  show _ = dot _ (fun x => Mc.val (mjRand g p j l x)) _
  --> ⊢ mjS g p e j l a b = dot (mjSize e) (fun x => Mc.val (mjRand g p j l x)) fun x => coef e x a b
  obtain rfl | rfl : e = 0 ∨ e = 1 := by omega
  --> ⊢ mjS g p 0 j l a b = dot (mjSize 0) (fun x => Mc.val (mjRand g p j l x)) fun x => coef 0 x a b
  · have this (f w) : leaf₀ (mjS g p 0 j l) f w = dot (mjSize 0) (fun x => Mc.val (mjRand g p j l x)) fun x => leaf₀ (coef 0 x) f w := by
      obtain ⟨ψ, hψ⟩ := exists_back hD f
      --> ψ : ℕ → Grid;  hψ : Back f ψ
      simp only [dual_coef h hD _ f ψ w hψ, dot_mix]
      --> ⊢ leaf₀ (mjS g p 0 j l) f w = dot mjN (fun r => Mc.val (mjRand g p j l (mjK + r)) + unrot (fun k => om 0 k * Mc.val (mjRand g p j l k) - rot (fun x => Mc.val (mjRand g p j l (mjK + x))) k) r) (ravel (base f ψ w))
      exact dual_of h (Y_eq hR hj hl) (cell_spec hD g p j l) (by simp [mjS]) (fun a ha b _ => if_pos ⟨rfl, ha⟩) f ψ w hψ
    obtain ⟨rfl, rfl⟩ | ⟨ha, hb⟩ : a = mjM0 ∧ b = 0 ∨ a < mjM0 ∧ b < mjM1 := by have := h.1.1; /-> this : 0 < mjM1 -/ omega
    --> ⊢ mjS g p 0 j l mjM0 0 = dot (mjSize 0) (fun x => Mc.val (mjRand g p j l x)) fun x => coef 0 x mjM0 0
    · simpa [leaf₀, dot₂, dot] using this 0 1
    · simpa [leaf₀, dot₂, dot, ha, hb, -_root_.mul_inv_rev] using
        this (fun x y => if y = b then if x = a then (mjRoot 0 a * mjRoot 1 b)⁻¹ else 0 else 0) 0
  --> ⊢ mjS g p 1 j l a b = dot (mjSize 1) (fun x => Mc.val (mjRand g p j l x)) fun x => coef 1 x a b
  · simp [mjS, dot, mjSize, sum_range_succ, coef, show b = 0 by omega, show arGauss = Mc.val from rfl]
    split_ifs <;> simp [app, sum_range, om, div_eq_mul_inv] <;> sum_ring

theorem majorant : scheme.Majorant (coKern hD) mjB mjTheta (mjC 0) (mjC 1) := by
  refine ⟨fun f _ a _ => p_pos f a, fun e _ x _ => w_mem e x, ?_⟩
  intro D N _ _ _ _ l Γ T Z hl hΓ hL hT
  --> D N : Type;  l : Matrix D D ℝ;  Γ : Matrix N N ℝ;  T : Ten N N;  Z : Fin 2 → Matrix D N ℝ
  --> hl : l.PosSemidef;  hΓ : Γ.PosSemidef;  hL : (lind T T) Γ = 0
  --> hT : ∀ (p : ℝ), 0 < p → IsUnit (p • 1 - T.1)
  --> ⊢ ∃ q ρ, 0 ≤ q ∧ 0 ≤ ρ ∧ Marked l T Γ (Z 0) (coKern hD) mjB mjTheta q ρ ∧ q + mjC 0 * ρ ^ 2 + mjC 1 * ip l Γ (Z 1) (Z 1) ≤ scheme.total T T Z l fun x => Γ
  obtain ⟨ℓ, hℓ⟩ := exists_coords hl hΓ
  --> ℓ : N × D → Matrix D N ℝ →ₗ[ℝ] ℝ
  --> hℓ : ∀ (x y : Matrix D N ℝ), HasSum (fun k => (ℓ k) x * (ℓ k) y) (ip l Γ x y)
  let γ (a) := Z 0 * state T 0 a * T.2
  let W := wave T (mjP 1) mjM1
  let τ (b) := state T 1 b * T.2
  have : ∀ i < mjI, ∃ ζ : ℕ → Matrix D N ℝ, ∀ a < mjM0, coLam i • ζ a - ∑ b ∈ range mjM0, mjGen a b • ζ b - ζ a * T.1 = γ a := by
    intro i hi
    --> i : ℕ;  hi : i < mjI
    let z (a) (v : Matrix D N ℝ) := (γ a + mjRoot 0 a • v) * ((coLam i + mjP 0 a) • 1 - T.1)⁻¹
    let v : ℕ → Matrix D N ℝ := Nat.rec 0 fun a v => v - mjRoot 0 a • z a v
    refine ⟨fun a => z a (v a), fun a ha => ?_⟩
    --> a : ℕ;  ha : a < mjM0
    --> ⊢ coLam i • (fun a => z a (v a)) a - ∑ b ∈ range mjM0, mjGen a b • (fun a => z a (v a)) b - (fun a => z a (v a)) a * T.1 = γ a
    have := (hT (coLam i + mjP 0 a) (by linarith only [(hD.2.2.1 i hi).1, p_pos 0 a])).invertible
    --> this : Invertible ((coLam i + mjP 0 a) • 1 - T.1)
    have e : z a (v a) * ((coLam i + mjP 0 a) • (1 : Matrix N N ℝ) - T.1) = _ := inv_mul_cancel_right_of_invertible ..
    --> e : z a (v a) * ((coLam i + mjP 0 a) • 1 - T.1) = γ a + mjRoot 0 a • v a
    erw [gen_sum v (fun _ => rfl) ha, show v 0 = 0 from rfl, root_sq]
    --> ⊢ coLam i • (fun a => z a (v a)) a - (mjRoot 0 a • (v a - 0) - (2 * mjP 0 a / 2) • z a (Nat.rec 0 (fun a v => v - mjRoot 0 a • z a v) a)) - (fun a => z a (v a)) a * T.1 = γ a
    linear_combination (norm := (mat_simp []; module)) e
  choose! ζ hζ using this
  --> ζ : ℕ → ℕ → Matrix D N ℝ
  --> hζ : ∀ i < mjI, ∀ a < mjM0, coLam i • ζ i a - ∑ b ∈ range mjM0, mjGen a b • ζ i b - ζ i a * T.1 = γ a
  have h0 (k) := class₀ h hD (f := fun a b => ℓ k (γ a * τ b)) (z := fun i a b => ℓ k (ζ i a * τ b))
    (v := fun i a => ℓ k (ζ i a * W * T.2)) (ℓ k (Z 0 * wave T (mjP 0) mjM0)) fun i hi a ha b hb => by
      --> k : N × D;  i : ℕ;  hi : i < mjI;  a : ℕ;  ha : a < mjM0;  b : ℕ;  hb : b < mjM1
      --> ⊢ fwd i (fun a b => (ℓ k) (ζ i a * τ b)) a b = edge 1 (fun a b => (ℓ k) (γ a * τ b)) 0 (-fun a => (ℓ k) (ζ i a * W * T.2)) a b
      linear_combination (norm := skip) congr(ℓ k ($(hζ i hi a ha) * τ b) - ℓ k (ζ i a * $(state_right (f := 1) hT hb) * T.2))
      --> ⊢ … + ((ℓ k) (γ a * τ b) - (ℓ k) (ζ i a * (T.1 * state T 1 b + mjRoot 1 b • wave T (mjP 1) mjM1) * T.2)) - (… + ((ℓ k) ((coLam i • ζ i a - ∑ b ∈ range mjM0, mjGen a b • ζ i b - ζ i a * T.1) * τ b) - (ℓ k) ((ζ i a * ∑ b_1 ∈ range mjM1, gen (mjRoot 1) b_1 b • state T 1 b_1) * T.2))) = 0
      mat_simp [fwd, syl, edge, dot, flip, τ, W, Matrix.sum_mul, Matrix.mul_sum, map_add, map_sub, map_sum, map_smul, smul_eq_mul, Pi.neg_apply, Pi.zero_apply]
      ring
  have h1 (k) := class₁ h (fun i a => ℓ k (ζ i a * W)) (fun a => ℓ k (γ a * W)) (ℓ k (Z 1))
  have ρ := Real.sq_sqrt (ip_nonneg hl hΓ (Z 0 * wave T (mjP 0) mjM0))
  --> ρ : √(ip l Γ (Z 0 * wave T (mjP 0) mjM0) (Z 0 * wave T (mjP 0) mjM0)) ^ 2 = ip l Γ (Z 0 * wave T (mjP 0) mjM0) (Z 0 * wave T (mjP 0) mjM0)
  have e (e : Fin 2) := hasSum_sum (s := range (mjSize e)) fun x _ => (hℓ (scheme.leaf T T Z x e) (scheme.leaf T T Z x e)).mul_left (mjW e x)
  --> e : ∀ (e : Fin 2), HasSum (fun b => ∑ i ∈ range (mjSize ↑e), mjW (↑e) i * ((ℓ b) (scheme.leaf T T Z i e) * (ℓ b) (scheme.leaf T T Z i e))) (∑ i ∈ range (mjSize ↑e), mjW (↑e) i * ip l Γ (scheme.leaf T T Z i e) (scheme.leaf T T Z i e))
  have key {q q' u u' v v' : N × D → ℝ} {s s' t t' m} (h0 : ∀ k, max 0 (q k) + u k ≤ v k) (h1 : ∀ k, max 0 (q' k) + u' k ≤ v' k) (hu : HasSum u s)
      (hu' : HasSum u' s') (hv : HasSum v t) (hv' : HasSum v' t') (hq : HasSum (fun k => q k + q' k) m) : 0 ≤ t - s + (t' - s') ∧ m ≤ t - s + (t' - s') := by
    have := (hv.sub hu).add (hv'.sub hu')
    --> this : HasSum (fun b => v b - u b + (v' b - u' b)) (t - s + (t' - s'))
    simp only [← le_sub_iff_add_le, max_le_iff] at h0 h1
    --> h0 : ∀ (k : N × D), 0 ≤ v k - u k ∧ q k ≤ v k - u k
    --> h1 : ∀ (k : N × D), 0 ≤ v' k - u' k ∧ q' k ≤ v' k - u' k
    exact ⟨this.nonneg fun k => add_nonneg (h0 k).1 (h1 k).1, hasSum_le (fun k => add_le_add (h0 k).2 (h1 k).2) hq this⟩
  refine (key (m := ∑ a : Fin mjM0, ip l Γ (coC0 • γ a + ∑ i : Fin mjI, (2 * coC i) • ζ i a) (γ a)) h0 h1
    ((hℓ _ _).mul_left _) ((hℓ _ _).mul_left _) ((e 0).congr_fun fun k => ?_) ((e 1).congr_fun fun k => ?_) ?_).elim fun H H' =>
    ⟨_, _, H, Real.sqrt_nonneg _, ⟨mjM0, _, (mjRoot 0 ·), (Z 0 * state T 0 ·), (ζ · ·), ?_, exists_decay h, fun a => ?_, fun i a => ?_, H', le_of_eq_of_le ?_ ρ.ge⟩, ?_⟩
  rotate_left 3
  --> H : 0 ≤ ∑ i ∈ range (mjSize ↑0), mjW (↑0) i * ip l Γ (scheme.leaf T T Z i 0) (scheme.leaf T T Z i 0) - mjC 0 * ip l Γ (Z 0 * wave T (mjP 0) mjM0) (Z 0 * wave T (mjP 0) mjM0) + (∑ i ∈ range (mjSize ↑1), mjW (↑1) i * ip l Γ (scheme.leaf T T Z i 1) (scheme.leaf T T Z i 1) - mjC 1 * ip l Γ (Z 1) (Z 1))
  --> ⊢ ((of fun x1 x2 => mjGen ↑x1 ↑x2) + (of fun x1 x2 => mjGen ↑x1 ↑x2)ᵀ + vecMulVec (fun x => mjRoot 0 ↑x) fun x => mjRoot 0 ↑x) = 0
  · ext a b; /-> a b : Fin mjM0  ⊢ … a b = 0 a b -/ exact add_eq_zero_iff_eq_neg.2 (gen_add ..)
  --> H : 0 ≤ ∑ i ∈ range (mjSize ↑0), mjW (↑0) i * ip l Γ (scheme.leaf T T Z i 0) (scheme.leaf T T Z i 0) - mjC 0 * ip l Γ (Z 0 * wave T (mjP 0) mjM0) (Z 0 * wave T (mjP 0) mjM0) + (∑ i ∈ range (mjSize ↑1), mjW (↑1) i * ip l Γ (scheme.leaf T T Z i 1) (scheme.leaf T T Z i 1) - mjC 1 * ip l Γ (Z 1) (Z 1))
  --> a : Fin mjM0
  --> ⊢ ∑ a', of (fun x1 x2 => mjGen ↑x1 ↑x2) a a' • (fun x => Z 0 * state T 0 ↑x) a' + (fun x => Z 0 * state T 0 ↑x) a * T.1 + (fun x => mjRoot 0 ↑x) a • Z 0 = 0
  · simpa [sum_range, Matrix.mul_add, Matrix.mul_sum, Matrix.mul_assoc] using! congr(Z 0 * $(state_left (f := 0) hT a.2))
  --> H : 0 ≤ ∑ i ∈ range (mjSize ↑0), mjW (↑0) i * ip l Γ (scheme.leaf T T Z i 0) (scheme.leaf T T Z i 0) - mjC 0 * ip l Γ (Z 0 * wave T (mjP 0) mjM0) (Z 0 * wave T (mjP 0) mjM0) + (∑ i ∈ range (mjSize ↑1), mjW (↑1) i * ip l Γ (scheme.leaf T T Z i 1) (scheme.leaf T T Z i 1) - mjC 1 * ip l Γ (Z 1) (Z 1))
  --> i : Fin (coKern hD).n;  a : Fin mjM0
  --> ⊢ (coKern hD).lam i • (fun x1 x2 => ζ ↑x1 ↑x2) i a - ∑ a', of (fun x1 x2 => mjGen ↑x1 ↑x2) a a' • (fun x1 x2 => ζ ↑x1 ↑x2) i a' - (fun x1 x2 => ζ ↑x1 ↑x2) i a * T.1 = (fun x => Z 0 * state T 0 ↑x) a * T.2
  · simp only [sum_range] at hζ; /-> hζ : ∀ i < mjI, ∀ a < mjM0, coLam i • ζ i a - ∑ i_1, mjGen a ↑i_1 • ζ i ↑i_1 - ζ i a * T.1 = γ a -/ exact hζ i i.2 a a.2
  --> H : 0 ≤ ∑ i ∈ range (mjSize ↑0), mjW (↑0) i * ip l Γ (scheme.leaf T T Z i 0) (scheme.leaf T T Z i 0) - mjC 0 * ip l Γ (Z 0 * wave T (mjP 0) mjM0) (Z 0 * wave T (mjP 0) mjM0) + (∑ i ∈ range (mjSize ↑1), mjW (↑1) i * ip l Γ (scheme.leaf T T Z i 1) (scheme.leaf T T Z i 1) - mjC 1 * ip l Γ (Z 1) (Z 1))
  --> ⊢ ip l Γ (Z 0 - ∑ a, (fun x => mjRoot 0 ↑x) a • (fun x => Z 0 * state T 0 ↑x) a) (Z 0 - ∑ a, (fun x => mjRoot 0 ↑x) a • (fun x => Z 0 * state T 0 ↑x) a) = ip l Γ (Z 0 * wave T (mjP 0) mjM0) (Z 0 * wave T (mjP 0) mjM0)
  · simp [eq_sum_range_sub (wave T (mjP 0)) mjM0, wave_succ, wave.eq_1, sum_range, Matrix.mul_add, Matrix.mul_sum, sub_eq_add_neg]
  --> H : 0 ≤ ∑ i ∈ range (mjSize ↑0), mjW (↑0) i * ip l Γ (scheme.leaf T T Z i 0) (scheme.leaf T T Z i 0) - mjC 0 * ip l Γ (Z 0 * wave T (mjP 0) mjM0) (Z 0 * wave T (mjP 0) mjM0) + (∑ i ∈ range (mjSize ↑1), mjW (↑1) i * ip l Γ (scheme.leaf T T Z i 1) (scheme.leaf T T Z i 1) - mjC 1 * ip l Γ (Z 1) (Z 1))
  --> ⊢ (long)
  · rw [ρ, Scheme.total, Fin.sum_univ_two]; exact le_of_eq (by simp only [scheme]; ring)
  --> k : N × D
  --> ⊢ (mass 0 fun x => leaf₀ (coef 0 x) (fun a b => (ℓ k) (γ a * τ b)) ((ℓ k) (Z 0 * wave T (mjP 0) mjM0))) = ∑ i ∈ range (mjSize ↑0), mjW (↑0) i * ((ℓ k) (scheme.leaf T T Z i 0) * (ℓ k) (scheme.leaf T T Z i 0))
  iterate 2
    refine sum_eq fun x _ => congrArg _ (congrArg (fun t : ℝ => t * t) ?_)
    mat_simp [Scheme.leaf, scheme, tap, wave_absorb, map_add, map_sum, map_smul, smul_eq_mul, leaf₀, leaf₁, dot₂, dot, γ, τ, W, mjM0, mjM1]
    ac_rfl
  have iso (x y : Matrix D N ℝ) := (hasSum_sum (s := range mjM1) fun b _ => hℓ (x * τ b) (y * τ b)).add (hℓ (x * W) (y * W))
  --> iso : ∀ (x y : Matrix D N ℝ), HasSum (fun b => ∑ i ∈ range mjM1, (ℓ b) (x * τ i) * (ℓ b) (y * τ i) + (ℓ b) (x * W) * (ℓ b) (y * W)) (∑ i ∈ range mjM1, ip l Γ (x * τ i) (y * τ i) + ip l Γ (x * W) (y * W))
  --> ⊢ (long)
  have iso' (x y : Matrix D N ℝ) : ∑ b ∈ range mjM1, ip l Γ (x * τ b) (y * τ b) + ip l Γ (x * W) (y * W) = ip l Γ x y := by
    rw [← congr(ip l $(isometry hT hL 1 mjM1) x y)]
    --> ⊢ … = ip l (∑ b ∈ range mjM1, state T 1 b * T.2 * Γ * (state T 1 b * T.2)ᵀ + wave T (mjP 1) mjM1 * Γ * (wave T (mjP 1) mjM1)ᵀ) x y
    simp only [ip_mul_right, ip_add₂]; /-> ⊢ ∑ x_1 ∈ range mjM1, ip l (τ x_1 * Γ * (τ x_1)ᵀ) x y + ip l (W * Γ * Wᵀ) x y = ip l (∑ b ∈ range mjM1, …) x y + ip l (wave T (mjP 1) mjM1 * Γ * (wave T (mjP 1) mjM1)ᵀ) x y -/ simp only [ip, Matrix.mul_sum, trace_sum, τ, W]
  have null (x y : Matrix D N ℝ) := ((hℓ (x * T.1) y).add (hℓ x (y * T.1))).add (hℓ (x * T.2) (y * T.2))
  --> null : ∀ (x y : Matrix D N ℝ), HasSum (fun b => (ℓ b) (x * T.1) * (ℓ b) y + (ℓ b) x * (ℓ b) (y * T.1) + (ℓ b) (x * T.2) * (ℓ b) (y * T.2)) (ip l Γ (x * T.1) y + ip l Γ x (y * T.1) + ip l Γ (x * T.2) (y * T.2))
  --> ⊢ (long)
  have null' (x y : Matrix D N ℝ) : ip l Γ (x * T.1) y + ip l Γ x (y * T.1) + ip l Γ (x * T.2) (y * T.2) = 0 := by
    linear_combination (norm := (mat_simp [ip, lind_apply, trace_add, trace_zero, trace_mul_comm T.1ᵀ, trace_mul_comm T.2ᵀ]; ring)) congr(ip l $hL x y)
  simp only [iso', null'] at iso null
  --> iso : ∀ (x y : Matrix D N ℝ), HasSum … (ip l Γ x y);  null : ∀ (x y : Matrix D N ℝ), HasSum … 0
  --> ⊢ (long)
  have := ((hasSum_sum (s := range mjM0) fun a _ => iso (γ a) (γ a)).mul_left coC0).add <| hasSum_sum (s := range mjI) fun i _ =>
    ((hasSum_sum (s := range mjM0) fun a _ => iso (ζ i a) (γ a)).mul_left (2 * coC i)).sub <| .mul_left (coC i) <|
      hasSum_sum (s := range mjM0) fun a _ => hasSum_sum (s := range mjM0) fun b _ => (null (ζ i a * W) (ζ i b * W)).mul_left (mjX i a b)
  refine (congrArg (HasSum _ ·) ?_).mpr (this.congr_fun fun k => ?_)
  swap
  --> k : N × D  ⊢ (long)
  · rw [add_add_add_comm, ← sum_add_distrib, ← mul_add]
    refine congr(_ * $sum_add_distrib.symm + $(sum_eq fun i hi => ?_))
    --> i : ℕ;  hi : i < mjI  ⊢ (long)
    have e (x) : quad mjM0 (mjX i) x (fun a => coLam i * ℓ k (ζ i a * W) - dot mjM0 (mjGen a) (fun a => ℓ k (ζ i a * W)) - ℓ k (γ a * W)) =
        quad mjM0 (mjX i) x fun a => ℓ k (ζ i a * W * T.1) := sum_eq fun _ _ => sum_eq fun a ha => by
      --> x : ℕ → ℝ;  x✝ : x✝¹ < mjM0;  a : ℕ;  ha : a < mjM0
      --> ⊢ mjX i x✝¹ a * (x x✝¹ * (fun a => (coLam i * (ℓ k) (ζ i a * W) - dot mjM0 (mjGen a) fun a => (ℓ k) (ζ i a * W)) - (ℓ k) (γ a * W)) a) = mjX i x✝¹ a * (x x✝¹ * (fun a => (ℓ k) (ζ i a * W * T.1)) a)
      mat_simp [← hζ i hi a ha, dot, W, (commute_wave _).eq, Matrix.sum_mul, map_sub, map_sum, map_smul, smul_eq_mul, sub_sub_cancel]
    rw [e]
    linear_combination (norm := (simp only [quad, dot₂, dot, mul_add, sum_add_distrib]; ring))
      coC i * @mjX_comm mjM0 i (fun a => ℓ k (ζ i a * W * T.1)) fun a => ℓ k (ζ i a * W)
  --> ⊢ ∑ a, ip l Γ (coC0 • γ ↑a + ∑ i, (2 * coC ↑i) • ζ ↑i ↑a) (γ ↑a) = coC0 * ∑ i ∈ range mjM0, ip l Γ (γ i) (γ i) + ∑ i ∈ range mjI, (2 * coC i * ∑ i_1 ∈ range mjM0, ip l Γ (ζ i i_1) (γ i_1) - coC i * ∑ i_1 ∈ range mjM0, ∑ i_2 ∈ range mjM0, mjX i i_1 i_2 * 0)
  · simp [← ipB_apply, sum_range, sum_add_distrib, Finset.mul_sum]
    --> ⊢ ∑ x, ∑ x_1, 2 * coC ↑x_1 * ((ipB l Γ) (ζ ↑x_1 ↑x)) (γ ↑x) = ∑ i, ∑ i_1, 2 * coC ↑i * ((ipB l Γ) (ζ ↑i ↑i_1)) (γ ↑i_1)
    exact sum_comm

end Phi.Mj
end

section -- St.Block
/-! Algebra of `bm`, and bounds on `d × d` blocks from their entries. -/

namespace Phi.St
open Matrix Finset
open scoped MatrixOrder
noncomputable section

def dv (d : ℕ) (u : ℕ → ℕ → ℝ) (x : Idx d) : ℝ := u x.1 x.2

section
variable {d c c' i : ℕ} {f g : ℕ → ℕ → ℕ → ℝ} {u v : ℕ → ℕ → ℝ} {a : ℝ}

theorem sum_idx (u : ℕ → ℕ → ℝ) : ∑ x : Idx d, u x.1 x.2 = ∑ p ∈ range 2, ∑ i ∈ range d, u p i := by
  simp only [Fintype.sum_prod_type, sum_range]

theorem bm_congr (h : ∀ p < 2, ∀ i < d, ∀ j < d, f p i j = g p i j) : bm d c f = bm d c g := by
  ext x y; /-> x y : Idx d  ⊢ bm d c f x y = bm d c g x y -/ simp only [bm, of_apply, h _ x.1.2 _ x.2.2 _ y.2.2]

theorem bm_add : bm d c f + bm d c g = bm d c fun p i j => f p i j + g p i j := by ext; /-> i✝ j✝ : Idx d  ⊢ (bm d c f + bm d c g) i✝ j✝ = bm d c (fun p i j => f p i j + g p i j) i✝ j✝ -/ simp [bm, ite_add_ite]

theorem bm_sub : bm d c f - bm d c g = bm d c fun p i j => f p i j - g p i j := by ext; /-> i✝ j✝ : Idx d  ⊢ (bm d c f - bm d c g) i✝ j✝ = bm d c (fun p i j => f p i j - g p i j) i✝ j✝ -/ simp [bm, ite_sub_ite]

theorem smul_bm : a • bm d c f = bm d c fun p i j => a * f p i j := by ext; /-> i✝ j✝ : Idx d  ⊢ (a • bm d c f) i✝ j✝ = bm d c (fun p i j => a * f p i j) i✝ j✝ -/ simp [bm]

theorem diagonal_dv : diagonal (dv d u) = bm d 0 fun p i j => if i = j then u p i else 0 := by
  ext x y
  --> x y : Idx d  ⊢ diagonal (dv d u) x y = bm d 0 (fun p i j => if i = j then u p i else 0) x y
  simp only [bm, dv, diagonal_apply, of_apply, ← ite_and, Prod.ext_iff, Fin.ext_iff]
  --> ⊢ (if ↑x.1 = ↑y.1 ∧ ↑x.2 = ↑y.2 then u ↑x.1 ↑x.2 else 0) = if ↑y.1 = (↑x.1 + 0) % 2 ∧ ↑x.2 = ↑y.2 then u ↑x.1 ↑x.2 else 0
  exact if_congr (by omega) rfl rfl

theorem one_eq_bm : 1 = bm d 0 fun _ i j => if i = j then 1 else 0 := diagonal_dv (u := 1)

theorem sum_bm_mul (x : Idx d) (u : ℕ → ℕ → ℝ) :
    ∑ y, bm d c f x y * u y.1 y.2 = ∑ k ∈ range d, f x.1 x.2 k * u ((x.1 + c) % 2) k :=
  (sum_idx fun q k => (if q = (x.1 + c) % 2 then f x.1 x.2 k else 0) * u q k).trans (by simp [Nat.mod_lt, -Order.lt_two_iff])

theorem bm_mul : bm d c f * bm d c' g = bm d ((c + c') % 2) fun p i j => ∑ k ∈ range d, f p i k * g ((p + c) % 2) k j := by
  ext x y
  --> x y : Idx d  ⊢ (bm d c f * bm d c' g) x y = bm d ((c + c') % 2) (fun p i j => …) x y
  exact (sum_bm_mul x fun q k => if y.1 = (q + c') % 2 then g q k y.2 else 0).trans (by simp [bm, add_assoc])

theorem bm_transpose : (bm d c f)ᵀ = bm d c fun p i j => f ((p + c) % 2) j i := by
  ext x y
  --> x y : Idx d  ⊢ (bm d c f)ᵀ x y = bm d c (fun p i j => f ((p + c) % 2) j i) x y
  exact ite_congr (propext (by omega)) (fun h => by rw [h]) fun _ => rfl

theorem bm_symm (h : ∀ p i j, f p i j = f p j i) : (bm d 0 f)ᵀ = bm d 0 f :=
  bm_transpose.trans (bm_congr fun p hp i _ j _ => by rw [add_zero, Nat.mod_eq_of_lt hp, h])

theorem bm_diag (x : Idx d) : bm d 0 f x x = f x.1 x.2 x.2 := if_pos (by omega)

theorem trace_bm : trace (bm d 0 f) = ∑ p ∈ range 2, ∑ i ∈ range d, f p i i := by
  simp only [trace, Matrix.diag, bm_diag, ← sum_idx]

theorem ip_bm : ip (diagonal (dv d u)) (diagonal (dv d v)) (bm d c f) (bm d c f) =
    ∑ p ∈ range 2, ∑ i ∈ range d, ∑ j ∈ range d, u p i * v ((p + c) % 2) j * f p i j ^ 2 := by
  rw [ip_diagonal, ← sum_idx]
  --> ⊢ ∑ i, ∑ j, dv d u i * dv d v j * bm d c f i j ^ 2 = ∑ x, ∑ j ∈ range d, u ↑x.1 ↑x.2 * v ((↑x.1 + c) % 2) j * f (↑x.1) (↑x.2) j ^ 2
  exact sum_congr rfl fun x _ => (sum_idx fun q j => u x.1 x.2 * v q j * (if q = (x.1 + c) % 2 then f x.1 x.2 j else 0) ^ 2).trans
    (by simp [Nat.mod_lt, -Order.lt_two_iff])

theorem mate_lt (hd : d % 2 = 0) (hi : i < d) : mate i < d := by unfold mate; /-> ⊢ i + 1 - 2 * (i % 2) < d -/ omega

theorem sum_pairs_mul (hd : d % 2 = 0) (hi : i < d) (p) (x : ℕ → ℝ) :
    ∑ k ∈ range d, pairs u v p i k * x k = u p i * x i + v p i * x (mate i) := by
  simp [pairs, add_mul, sum_add_distrib, hi, mate_lt hd hi]

theorem pairs_mul (hd : d % 2 = 0) :
    bm d 0 (pairs u v) * bm d c f = bm d (c % 2) fun p i j => u p i * f p i j + v p i * f p (mate i) j := by
  rw [bm_mul, zero_add]
  --> ⊢ (bm d (c % 2) fun p i j => ∑ k ∈ range d, pairs u v p i k * f ((p + 0) % 2) k j) = …
  exact bm_congr fun p hp i hi j _ => by rw [sum_pairs_mul hd hi, add_zero, Nat.mod_eq_of_lt hp]

theorem pairs_transpose {w : ℕ → ℕ → ℝ} (h : ∀ p < 2, ∀ i < d, w p i = v p (mate i)) :
    (bm d 0 (pairs u v))ᵀ = bm d 0 (pairs u w) :=
  bm_transpose.trans <| bm_congr fun p hp i hi j _ => by
    --> ⊢ pairs u v ((p + 0) % 2) j i = pairs u w p i j
    simp only [pairs, add_zero, Nat.mod_eq_of_lt hp, h p hp i hi, mate]
    --> ⊢ ((if i = j then u p j else 0) + if i = j + 1 - 2 * (j % 2) then v p j else 0) = (if j = i then u p i else 0) + if j = i + 1 - 2 * (i % 2) then v p (i + 1 - 2 * (i % 2)) else 0
    congr 1 <;> exact ite_congr (propext (by omega)) (fun h => by rw [h]) fun _ => rfl

end

variable {d : ℕ} {x y z f : ℕ → ℕ → ℝ} {u v g : ℕ → ℝ} {a c : ℝ} {es : List ((ℕ → ℝ) × (ℕ → ℝ))}

def fro (d : ℕ) (x : ℕ → ℕ → ℝ) : ℝ := √(∑ i ∈ range d, ∑ j ∈ range d, x i j ^ 2)

theorem fro_le_add (h : ∀ i < d, ∀ j < d, |x i j| ≤ |y i j| + |z i j|) : fro d x ≤ fro d y + fro d z := by
  have := norm_add_le (WithLp.toLp 2 fun p : Fin d × Fin d => |y p.1 p.2|) (.toLp 2 fun p => |z p.1 p.2|)
  --> this : ‖(WithLp.toLp 2 fun p => |y ↑p.1 ↑p.2|) + WithLp.toLp 2 fun p => |z ↑p.1 ↑p.2|‖ ≤ ‖WithLp.toLp 2 fun p => |y ↑p.1 ↑p.2|‖ + ‖WithLp.toLp 2 fun p => |z ↑p.1 ↑p.2|‖
  simp only [EuclideanSpace.norm_eq, Fintype.sum_prod_type, Real.norm_eq_abs, sq_abs, fro, sum_range] at this ⊢
  --> this : √(∑ x, ∑ y_1, (… + …).ofLp (x, y_1) ^ 2) ≤ √(∑ x, ∑ x_1, y ↑x ↑x_1 ^ 2) + √(∑ x, ∑ x_1, z ↑x ↑x_1 ^ 2)
  --> ⊢ √(∑ i, ∑ i_1, x ↑i ↑i_1 ^ 2) ≤ √(∑ i, ∑ i_1, y ↑i ↑i_1 ^ 2) + √(∑ i, ∑ i_1, z ↑i ↑i_1 ^ 2)
  exact this.trans' (Real.sqrt_le_sqrt (sum_le_sum fun i _ => sum_le_sum fun j _ => sq_le_sq.2 ((h i i.2 j j.2).trans (le_abs_self _))))

def blk (d : ℕ) (x : ℕ → ℕ → ℝ) : Matrix (Fin d) (Fin d) ℝ := of fun i j => x i j

def opn (d : ℕ) (x : ℕ → ℕ → ℝ) : ℝ := ‖toEuclideanCLM (𝕜 := ℝ) (blk d x)‖

theorem opn_le_fro : opn d x ≤ fro d x := by
  refine ContinuousLinearMap.opNorm_le_bound _ (Real.sqrt_nonneg _) fun v => ?_
  --> v : EuclideanSpace ℝ (Fin d)  ⊢ ‖(toEuclideanCLM (blk d x)) v‖ ≤ fro d x * ‖v‖
  simp only [EuclideanSpace.norm_eq, Real.norm_eq_abs, sq_abs, fro, sum_range]
  --> ⊢ √(∑ x_1, ((toEuclideanCLM (blk d x)) v).ofLp x_1 ^ 2) ≤ √(∑ i, ∑ i_1, x ↑i ↑i_1 ^ 2) * √(∑ x, v.ofLp x ^ 2)
  rw [← Real.sqrt_mul (by positivity), Finset.sum_mul]
  --> ⊢ √(∑ x_1, ((toEuclideanCLM (blk d x)) v).ofLp x_1 ^ 2) ≤ √(∑ i, (∑ i_1, x ↑i ↑i_1 ^ 2) * ∑ x, v.ofLp x ^ 2)
  exact Real.sqrt_le_sqrt (sum_le_sum fun i _ => sum_mul_sq_le_sq_mul_sq univ (blk d x i) v)

theorem opn_le_add (h : ∀ i j, x i j = y i j - z i j) : opn d x ≤ opn d y + opn d z := by
  rw [opn, show blk d x = blk d y - blk d z from Matrix.ext fun i j => h i j, map_sub]
  --> ⊢ ‖toEuclideanCLM (blk d y) - toEuclideanCLM (blk d z)‖ ≤ opn d y + opn d z
  exact norm_sub_le _ _

theorem opn_cheb (h : opn d (fun i j => ∑ k ∈ range d, x i k * x j k - if i = j then c else 0) ≤ a) : opn d x ≤ √(a + |c|) := by
  have e : blk d x * star (blk d x) = blk d (fun i j => ∑ k ∈ range d, x i k * x j k - if i = j then c else 0) + c • 1 := by
    ext; /-> i✝ j✝ : Fin d  ⊢ (blk d x * star (blk d x)) i✝ j✝ = (… + c • 1) i✝ j✝ -/ simp [blk, mul_apply, sum_range, one_apply, Fin.ext_iff]
  refine Real.le_sqrt_of_sq_le ?_
  --> ⊢ opn d x ^ 2 ≤ a + |c|
  rw [opn, sq, ← CStarRing.norm_self_mul_star, ← map_star, ← map_mul, e, map_add, map_smul, map_one]
  --> ⊢ ‖toEuclideanCLM (blk d fun i j => ∑ k ∈ range d, x i k * x j k - if i = j then c else 0) + c • 1‖ ≤ a + |c|
  exact norm_add_le_of_le h ((ContinuousLinearMap.opNorm_smul_le c 1).trans (mul_le_of_le_one_right (abs_nonneg c) ContinuousLinearMap.norm_id_le))

theorem abs_quad_le_opn (v : Fin d → ℝ) : |∑ i : Fin d, (∑ j : Fin d, x i j * v j) * v i| ≤ opn d x * ∑ i, v i ^ 2 := by
  refine (abs_real_inner_le_norm (.toLp 2 v) (toEuclideanCLM (𝕜 := ℝ) (blk d x) (.toLp 2 v))).trans ?_
  --> ⊢ ‖WithLp.toLp 2 v‖ * ‖(toEuclideanCLM (blk d x)) (WithLp.toLp 2 v)‖ ≤ opn d x * ∑ i, v i ^ 2
  grw [ContinuousLinearMap.le_opNorm, mul_left_comm, ← sq, EuclideanSpace.real_norm_sq_eq]
  --> ⊢ ‖toEuclideanCLM (blk d x)‖ * ∑ i, (WithLp.toLp 2 v).ofLp i ^ 2 ≤ opn d x * ∑ i, v i ^ 2
  rfl

theorem within_bm {f : ℕ → ℕ → ℕ → ℝ} {X} (e : X = bm d 0 f) (hX : Xᵀ = X) (hy : ∀ p < 2, ∀ i < d, 0 < y p i)
    (h : ∀ p < 2, opn d (fun i j => f p i j * y p i * y p j) ≤ u p) : Within 1 (diagonal (dv d fun p i => u p / y p i ^ 2)) X := by
  suffices ∀ v, |v ⬝ᵥ X *ᵥ v| ≤ v ⬝ᵥ diagonal (dv d fun p i => u p / y p i ^ 2) *ᵥ v by
    --> this : ∀ (v : Idx d → ℝ), |v ⬝ᵥ X *ᵥ v| ≤ v ⬝ᵥ diagonal (dv d fun p i => u p / y p i ^ 2) *ᵥ v
    rw [Within, one_smul, le_iff_quad hX (by simp), le_iff_quad (by simpa) (by simp), ← forall_and]
    --> ⊢ ∀ (x : Idx d → ℝ), x ⬝ᵥ X *ᵥ x ≤ x ⬝ᵥ diagonal (dv d fun p i => u p / y p i ^ 2) *ᵥ x ∧ x ⬝ᵥ -X *ᵥ x ≤ x ⬝ᵥ diagonal (dv d fun p i => u p / y p i ^ 2) *ᵥ x
    simpa only [abs_le', neg_mulVec, dotProduct_neg] using this
  intro v
  --> v : Idx d → ℝ
  simp only [dotProduct, Fintype.sum_prod_type, mulVec_diagonal, dv]
  --> ⊢ |∑ x, ∑ y, v (x, y) * (X *ᵥ v) (x, y)| ≤ ∑ x, ∑ x_1, v (x, x_1) * (u ↑x / y ↑x ↑x_1 ^ 2 * v (x, x_1))
  refine norm_sum_le_of_le (E := ℝ) _ fun p _ => ?_
  --> p : Fin 2;  x✝ : p ∈ univ
  --> ⊢ ‖∑ y, v (p, y) * (X *ᵥ v) (p, y)‖ ≤ ∑ x, v (p, x) * (u ↑p / y ↑p ↑x ^ 2 * v (p, x))
  have h0 (i : Fin d) := (hy p p.2 i i.2).ne'
  --> h0 : ∀ (i : Fin d), y ↑p ↑i ≠ 0
  refine le_of_eq_of_le ?_ ((abs_quad_le_opn fun i => v (p, i) / y p i).trans ((mul_le_mul_of_nonneg_right (h p p.2) (by positivity)).trans_eq ?_))
  --> ⊢ ‖∑ y, v (p, y) * (X *ᵥ v) (p, y)‖ = |∑ i, (∑ j, f ↑p ↑i ↑j * y ↑p ↑i * y ↑p ↑j * (v (p, j) / y ↑p ↑j)) * (v (p, i) / y ↑p ↑i)|
  · simp only [e, bm, mulVec, dotProduct, Fintype.sum_prod_type_right, of_apply, add_zero, Nat.mod_eq_of_lt p.2, Fin.val_inj, ite_mul,
      zero_mul, Fintype.sum_ite_eq', Finset.mul_sum, Finset.sum_mul]
    --> ⊢ ‖∑ x, ∑ i, v (p, x) * (f ↑p ↑x ↑i * v (p, i))‖ = |∑ x, ∑ i, f ↑p ↑x ↑i * y ↑p ↑x * y ↑p ↑i * (v (p, i) / y ↑p ↑i) * (v (p, x) / y ↑p ↑x)|
    exact congrArg abs (sum_congr rfl fun i _ => sum_congr rfl fun j _ => by field [h0])
  --> ⊢ u ↑p * ∑ i, (v (p, i) / y ↑p ↑i) ^ 2 = ∑ x, v (p, x) * (u ↑p / y ↑p ↑x ^ 2 * v (p, x))
  · rw [Finset.mul_sum]
    --> ⊢ ∑ i, u ↑p * (v (p, i) / y ↑p ↑i) ^ 2 = ∑ x, v (p, x) * (u ↑p / y ↑p ↑x ^ 2 * v (p, x))
    exact sum_congr rfl fun i _ => by ring

/-- Entrywise, `|x - y|` is at most the sum of the outer products `es`. See gen/st/mat.py. -/
structure Ap (d : ℕ) (x y : ℕ → ℕ → ℝ) (es : List ((ℕ → ℝ) × (ℕ → ℝ))) : Prop where
  le : ∀ i < d, ∀ j < d, |x i j - y i j| ≤ (es.map fun e => e.1 i * e.2 j).sum

def errs (d : ℕ) (es : List ((ℕ → ℝ) × (ℕ → ℝ))) : ℝ :=
  (es.map fun e => √(∑ i ∈ range d, e.1 i ^ 2) * √(∑ i ∈ range d, e.2 i ^ 2)).sum

theorem fro_le_errs : fro d (fun i j => (es.map fun e => e.1 i * e.2 j).sum) ≤ errs d es := by
  induction es with
  --> ⊢ (fro d fun i j => (List.map (fun e => e.1 i * e.2 j) []).sum) ≤ errs d []
  | nil => simp [fro, errs]
  | cons e es ih =>
    --> e : (ℕ → ℝ) × (ℕ → ℝ);  ih : (fro d fun i j => (List.map (fun e => e.1 i * e.2 j) es).sum) ≤ errs d es
    --> ⊢ (fro d fun i j => (List.map (fun e => e.1 i * e.2 j) (e :: es)).sum) ≤ errs d (e :: es)
    refine (fro_le_add fun _ _ _ _ => abs_add_le _ _).trans (add_le_add ?_ ih)
    --> ⊢ (fro d fun i j => (fun e => e.1 i * e.2 j) e) ≤ (fun e => √(∑ i ∈ range d, e.1 i ^ 2) * √(∑ i ∈ range d, e.2 i ^ 2)) e
    simp only [fro, mul_pow, ← sum_mul_sum]
    --> ⊢ √((∑ i ∈ range d, e.1 i ^ 2) * ∑ j ∈ range d, e.2 j ^ 2) ≤ …
    rw [Real.sqrt_mul (by positivity)]

namespace Ap

theorem refl : Ap d x x [] := ⟨by simp⟩

variable (h : Ap d x y es)
include h

theorem swap : Ap d (fun i j => x j i) (fun i j => y j i) (es.map Prod.swap) :=
  ⟨fun i hi j hj => by simpa [Function.comp_def, mul_comm] using h.le j hj i hi⟩

theorem add : Ap d (fun i j => x i j + z i j) (fun i j => y i j + z i j) es := ⟨by simpa using h.le⟩

theorem scale : Ap d (fun i j => x i j * g i) (fun i j => y i j * g i) (es.map fun e => (fun i => e.1 i * |g i|, e.2)) :=
  ⟨fun i hi j hj => by
    --> ⊢ |x i j * g i - y i j * g i| ≤ (List.map (fun e => e.1 i * e.2 j) (List.map (fun e => (fun i => e.1 i * |g i|, e.2)) es)).sum
    grw [← sub_mul, abs_mul, h.le i hi j hj]
    --> ⊢ (List.map (fun e => e.1 i * e.2 j) es).sum * |g i| ≤ …
    simp [Function.comp_def, ← List.sum_map_mul_right, mul_right_comm]⟩

theorem dot : Ap d (fun i j => ∑ k ∈ range d, f i k * x j k) (fun i j => ∑ k ∈ range d, f i k * y j k)
    (es.map fun e => (fun i => ∑ k ∈ range d, |f i k| * e.2 k, e.1)) := by
  refine ⟨fun i hi j hj => ?_⟩
  --> i : ℕ;  hi : i < d;  j : ℕ;  hj : j < d
  --> ⊢ |∑ k ∈ range d, f i k * x j k - ∑ k ∈ range d, f i k * y j k| ≤ (List.map (fun e => e.1 i * e.2 j) …).sum
  simp only [← sum_sub_distrib, ← mul_sub]
  --> ⊢ |∑ x_1 ∈ range d, f i x_1 * (x j x_1 - y j x_1)| ≤ …
  refine (norm_sum_le_of_le (E := ℝ) _ fun k hk => norm_mul_le_of_le le_rfl (h.le j hj k (mem_range.1 hk))).trans_eq ?_
  --> ⊢ ∑ b ∈ range d, ‖f i b‖ * (List.map (fun e => e.1 j * e.2 b) es).sum = …
  simp only [List.map_map, ← Fin.sum_univ_fun_getElem es, Function.comp, Finset.mul_sum, Finset.sum_mul]
  --> ⊢ ∑ x ∈ range d, ∑ i_1, ‖f i x‖ * (es[↑i_1].1 j * es[↑i_1].2 x) = ∑ x, ∑ i_1 ∈ range d, |f i i_1| * es[↑x].2 i_1 * es[↑x].1 j
  exact sum_comm.trans (by simp only [Real.norm_eq_abs, mul_comm, mul_left_comm])

theorem round (hz : ∀ i j, i < d → j < d → |z i j - x i j| ≤ c * (u i * v j)) : Ap d z y ((fun i => c * u i, v) :: es) :=
  ⟨fun i hi j hj => (abs_sub_le _ _ _).trans (add_le_add ((hz i j hi hj).trans (mul_assoc _ _ _).ge) (h.le i hi j hj))⟩

theorem exact (hz : ∀ i j, i < d → j < d → z i j = x i j) : Ap d z y es := ⟨fun i hi j hj => hz i j hi hj ▸ h.le i hi j hj⟩

theorem fro_sub : fro d (x - y) ≤ errs d es :=
  (Real.sqrt_le_sqrt (sum_le_sum fun i hi => sum_le_sum fun j hj =>
    sq_le_sq.2 ((h.le i (mem_range.1 hi) j (mem_range.1 hj)).trans (le_abs_self _)))).trans fro_le_errs

theorem fro_le (ha : fro d x + errs d es ≤ a) : fro d y ≤ a := ha.trans' <|
  (fro_le_add fun i _ j _ => by simpa using abs_sub (x i j) (x i j - y i j)).trans (add_le_add le_rfl h.fro_sub)

theorem opn_le (ha : opn d x ≤ a) : opn d y ≤ a + errs d es :=
  (opn_le_add (by simp)).trans (add_le_add ha (opn_le_fro.trans h.fro_sub))

end Ap

end
end Phi.St
end

section -- Cv.Basis
namespace Phi.Cv
open Matrix St Numerics
open scoped MatrixOrder
noncomputable section

attribute [local irreducible] stD cvJ cvJT cvJJ

def weight (n : ℕ) (p : Fin 2) (i : Fin stD) : ℝ := if n < 2 then cvW n p i else cvTail (n - 2)

theorem cvOm_ge (n p i) : 4097 ≤ cvOm n p i := le_min le_self_add (by simp)

theorem cvW_mem (n p i) : 0.001 ≤ cvW n p i ∧ cvW n p i < 1 := by
  have h1 := cvOm_ge n p i
  --> h1 : 4097 ≤ cvOm n p i
  have h2 : cvOm n p i ≤ 4096000 := min_le_right ..
  rify at h1 h2
  --> h1 : 4097 ≤ ↑(cvOm n p i);  h2 : ↑(cvOm n p i) ≤ 4096000
  exact ⟨(le_div_iff₀ (by positivity)).2 (by linarith), (div_lt_one (by positivity)).2 (by linarith)⟩

variable (h : Facts_Cv_Data) {n : ℕ}
include h

theorem weight_mem (hn : n < 4) (p i) : 0.001 ≤ weight n p i ∧ weight n p i < 1 := by unfold weight; /-> ⊢ (1e-3 ≤ if n < 2 then cvW n ↑p ↑i else cvTail (n - 2)) ∧ (if n < 2 then cvW n ↑p ↑i else cvTail (n - 2)) < 1 -/ split <;> exact cvW_mem ..

theorem basis_near (hn : n < 4) (p : Fin 2) :
    Within 0.0002 1 (blk stD (cvJ n p) * diagonal (weight n p) * (blk stD (cvJ n p))ᵀ - (1.0002 : ℝ) • 1) := by
  obtain ⟨A, e⟩ : ∃ A, A = blk stD (cvJ n p) * diagonal fun i : Fin stD => cvRoot n p i := ⟨_, rfl⟩
  have (i : Fin stD) : cvRoot n p i * cvRoot n p i = weight n p i := Real.mul_self_sqrt ((weight_mem h hn p i).1.trans' (by norm_num))
  rw [show _ * _ * _ᵀ = A * Aᵀ by simp [e, mul_assoc, ← mul_assoc (diagonal _), this]]
  --> ⊢ Within 2e-4 1 (A * Aᵀ - 1.0002 • 1)
  refine within_of_ip .one (by simp) (by norm_num) ((h.1 n hn p p.2).trans_eq' ?_)
  --> ⊢ ∑ i ∈ Finset.range stD, ∑ c ∈ Finset.range stD, (cvRoot n (↑p) i * cvJJ n (↑p) i c * cvRoot n (↑p) c - if i = c then 1.0002 else 0) ^ 2 = ip 1⁻¹ 1⁻¹ (A * Aᵀ - 1.0002 • 1) (A * Aᵀ - 1.0002 • 1)
  trans ip 1 1 (Aᵀ * A - (1.0002 : ℝ) • 1) (Aᵀ * A - (1.0002 : ℝ) • 1)
  --> ⊢ … = ip 1 1 (Aᵀ * A - 1.0002 • 1) (Aᵀ * A - 1.0002 • 1)
  · refine .trans ?_ (ip_diagonal 1 1 _).symm
    --> ⊢ … = ∑ i, ∑ j, 1 i * 1 j * (Aᵀ * A - 1.0002 • 1) i j ^ 2
    simp [mul_apply (M := Aᵀ), Finset.sum_range, cvJJ_spec (cdOk h), cvJT_spec (cdOk h), hn, Finset.mul_sum, Finset.sum_mul, -Order.lt_two_iff]
    --> ⊢ ∑ x, ∑ x_1, (∑ i, cvRoot n ↑p ↑x * (cvJ n ↑p ↑i ↑x * cvJ n ↑p ↑i ↑x_1) * cvRoot n ↑p ↑x_1 - if ↑x = ↑x_1 then 1.0002 else 0) ^ 2 = ∑ x, ∑ x_1, (∑ j, A j x * A j x_1 - 1.0002 * 1 x x_1) ^ 2
    simp [e, blk, one_apply, Fin.val_inj, mul_comm, mul_left_comm, mul_assoc]
  --> ⊢ ip 1 1 (Aᵀ * A - 1.0002 • 1) (Aᵀ * A - 1.0002 • 1) = ip 1⁻¹ 1⁻¹ (A * Aᵀ - 1.0002 • 1) (A * Aᵀ - 1.0002 • 1)
  · simp [ip, mul_sub, sub_mul, mul_assoc, trace_mul_comm A]

theorem one_le_basis (hn : n < 4) (p : Fin 2) : 1 ≤ blk stD (cvJ n p) * diagonal (weight n p) * (blk stD (cvJ n p))ᵀ :=
  le_of_sub_eq (basis_near h hn p).2 (by module)

theorem basis_le (hn : n < 4) (p : Fin 2) : blk stD (cvJ n p) * diagonal (weight n p) * (blk stD (cvJ n p))ᵀ ≤ (1.02 : ℝ) • 1 :=
  le_of_sub_eq ((basis_near h hn p).mono (b := 0.0198) .one (by norm_num)).1 (by module)

end
end Phi.Cv
end

section -- Cv.Api
namespace Phi.Cv
open Matrix St Sk Ch Numerics Finset
open scoped MatrixOrder
noncomputable section

attribute [local irreducible] stD chN cvE cvDim cvCount cvRow cvAt cvNum cvUnit cvScale cvMix cvTop cvMul cvEnt cvOm mjOmega cvOff cvKey

variable {σ : Scheme} {g : Mc.Env} {p e t u a b j l f i k m n : ℕ} {F : ℕ → ℝ}

def cell (p t u k r c : ℕ) : ℝ := cvEnt (cvRow p t u k + r) c - 4194304

def leaf (p e x i c : ℕ) : ℝ := if x < cvCount p e 3 then cvUnit p e c * cell p e 3 x c i else 0

def core (n p t u a : ℕ) : Matrix (Fin cvE) (Fin n) ℝ := of fun r c => if c < cvWide t u then if r < cvDim t then
  ∑ k ∈ range (cvCount p t u), cvMix p t u a k * (cvScale p t r * cell p t u k r c) else 0 else 0

@[irreducible] def model (p : ℕ) : Model stD (Fin cvE) :=
  ⟨fun e x => of (leaf p e x · ·), fun e x => of fun i c => leaf p e x i (stD + c), (core _ p · 2), fun t a => fromCols (core _ p t 0 a) (core _ p t 1 a), 1⟩

def pad (v : Fin n → ℝ) (r : ℕ) : ℝ := if h : r < n then v ⟨r, h⟩ else 0

def act (p t u k : ℕ) (v : Fin cvE → ℝ) (c : ℕ) : ℝ := ∑ r ∈ range (cvDim t), cvScale p t r * pad v r * cell p t u k r c

def Fits (σ : Scheme) : Prop := σ.size = mjSize ∧ σ.w = mjW

@[simp] theorem pad_val (v : Fin n → ℝ) (r : Fin n) : pad v r = v r := dif_pos r.2

theorem sum_min (h : ∀ i < m, ¬i < n → F i = 0) : ∑ i ∈ range (min n m), F i = ∑ i ∈ range m, F i :=
  sum_subset (range_mono (min_le_right ..)) fun i a b => h i (mem_range.1 a) (by rw [mem_range] at a b; /-> a : i < m;  b : ¬i < min n m  ⊢ ¬i < n -/ omega)

theorem sum_if_lt (h : m ≤ n) : ∑ i ∈ range n, (if i < m then F i else 0) = ∑ i ∈ range m, F i := by
  rw [← sum_min (n := m) fun _ _ h => if_neg h, min_eq_left h, sum_ite_of_true fun _ => mem_range.1]

theorem cvEnt_le : cvEnt f i ≤ 8388608 := by unfold cvEnt; /-> ⊢ (if i < cvLen f then cvNum (cvAt f + i) % 8388608 else 4194304) ≤ 8388608 -/ split <;> omega

theorem cvMul_eq (ha : a ≤ 8388608) (hb : b ≤ 67108864) : (cvMul a b : ℝ) = (a - 4194304) * (b - 33554432) + 140737488355328 := by
  rw [cvMul, Nat.cast_sub (by linarith [mul_add_mul_le_mul_add_mul ha hb, (a * b).zero_le])]; push_cast; /-> ⊢ ↑a * ↑b + 281474976710656 - (↑a * 8 + ↑b) * 4194304 = (↑a - 4194304) * (↑b - 33554432) + 140737488355328 -/ ring

theorem sum_cvMul {a b : ℕ → ℕ} (h0 : ∀ i < m, ¬i < n → F i = 0) (h : ∀ i < n, i < m → a i ≤ 8388608 ∧ b i ≤ 67108864 ∧ (a i - 4194304) * (b i - 33554432) = F i) :
    (if min n m = 0 then 0 else (∑ i ∈ range (min n m), cvMul (a i) (b i) : ℕ) - (min n m * 140737488355328 : ℕ) : ℝ) = ∑ i ∈ range m, F i := by
  rw [← sum_min h0, Nat.cast_sum, sum_congr rfl (g := (F · + 140737488355328)) (by simp +contextual [cvMul_eq, h])]
  --> ⊢ (if min n m = 0 then 0 else ∑ x ∈ range (min n m), (F x + 140737488355328) - ↑(min n m * 140737488355328)) = ∑ i ∈ range (min n m), F i
  generalize min n m = k
  --> k : ℕ
  --> ⊢ (if k = 0 then 0 else ∑ x ∈ range k, (F x + 140737488355328) - ↑(k * 140737488355328)) = ∑ i ∈ range k, F i
  simp +contextual [sum_add_distrib]

theorem cvPair_eq : cvPair m f l = ∑ c ∈ range m, 8 * ((cvEnt f c - 4194304) * (cvEnt l c - 4194304) : ℝ) + m * 140737488355328 := by
  rw [← sum_cvMul (n := min (cvLen f) (cvLen l)) (a := fun c => cvNum (cvAt f + c) % 8388608) (b := fun c => cvNum (cvAt l + c) % 8388608 * 8)
    (fun c _ h => by rcases not_and_or.1 (lt_min_iff.not.1 h) with h | h <;> simp [cvEnt, h])
    fun c h _ => ⟨by omega, by omega, by rw [lt_min_iff] at h; simp only [cvEnt, h, if_true]; push_cast; /-> c : ℕ;  h : c < cvLen f ∧ c < cvLen l;  x✝ : c < m  ⊢ (↑(cvNum (cvAt f + c) % 8388608) - 4194304) * (↑(cvNum (cvAt l + c) % 8388608) * 8 - 33554432) = 8 * ((↑(cvNum (cvAt f + c) % 8388608) - 4194304) * (↑(cvNum (cvAt l + c) % 8388608) - 4194304)) -/ ring⟩,
    ite_eq_right_iff.2 fun h => by rw [h]; simp, cvPair, Nat.cast_add, Nat.cast_mul, Nat.cast_sub (min_le_right ..)]
  --> ⊢ ↑(∑ c ∈ range (min (min (cvLen f) (cvLen l)) m), cvMul (cvNum (cvAt f + c) % 8388608) (cvNum (cvAt l + c) % 8388608 * 8)) + (↑m - ↑(min (min (cvLen f) (cvLen l)) m)) * ↑140737488355328 = ↑(∑ i ∈ range (min (min (cvLen f) (cvLen l)) m), cvMul (cvNum (cvAt f + i) % 8388608) (cvNum (cvAt l + i) % 8388608 * 8)) - ↑(min (min (cvLen f) (cvLen l)) m * 140737488355328) + ↑m * 140737488355328
  push_cast; /-> ⊢ ∑ x ∈ …, ↑(cvMul (cvNum (cvAt f + x) % 8388608) (cvNum (cvAt l + x) % 8388608 * 8)) + (↑m - min (min ↑(cvLen f) ↑(cvLen l)) ↑m) * 140737488355328 = ∑ x ∈ …, ↑(cvMul (cvNum (cvAt f + x) % 8388608) (cvNum (cvAt l + x) % 8388608 * 8)) - min (min ↑(cvLen f) ↑(cvLen l)) ↑m * 140737488355328 + ↑m * 140737488355328 -/ ring

theorem cvPairs_eq {r s} : cvPairs p t u r s = ∑ k ∈ range (cvCount p t u), ∑ c ∈ range (cvWide t u), 8 * (cell p t u k r c * cell p t u k s c) := by
  simp [cvPairs, cvPair_eq, sum_add_distrib, cell]

theorem cvTimes_eq (x) : cvTimes x n = x * (n - 4194304) := by
  unfold cvTimes; split_ifs with a b
  --> a : n = 4194304  ⊢ 0 = x * (↑n - 4194304)
  exacts [by simp [a], by rw [cvSmall, Nat.cast_sub b.1]; ring, by ring]

theorem sum_last : ∑ r ∈ range (cvLast f i n), cvTimes (F r) (cvEnt (f + r) i) = ∑ r ∈ range n, F r * (cvEnt (f + r) i - 4194304) := by
  simp only [cvTimes_eq]
  --> ⊢ ∑ x ∈ range (cvLast f i n), F x * (↑(cvEnt (f + x) i) - 4194304) = ∑ x ∈ range n, F x * (↑(cvEnt (f + x) i) - 4194304)
  induction n with
  --> ⊢ ∑ x ∈ range (cvLast f i 0), … = ∑ x ∈ range 0, …
  | zero => rw [cvLast]; /-> ⊢ ∑ x ∈ range (if 0 = 0 then 0 else if cvEnt (f + (0 - 1)) i = 4194304 then cvLast f i (0 - 1) else 0), … = … -/ rfl
  --> ih : ∑ x ∈ range (cvLast f i n), F x * (↑(cvEnt (f + x) i) - 4194304) = ∑ x ∈ range n, F x * (↑(cvEnt (f + x) i) - 4194304)
  --> ⊢ ∑ x ∈ range (cvLast f i (n + 1)), … = ∑ x ∈ range (n + 1), …
  | succ n ih => rw [cvLast, if_neg n.succ_ne_zero, Nat.add_sub_cancel]; /-> ⊢ ∑ x ∈ range (if cvEnt (f + n) i = 4194304 then cvLast f i n else n + 1), … = … -/ split_ifs with h <;> simp [sum_range_succ, ih, h]

theorem psd_sub {τ} {B : ℕ → ℕ → ℝ} (h : psd n fun r s => (if r = s then τ else 0) - B r s) (x : ℕ → ℝ) :
    ∑ r ∈ range n, ∑ s ∈ range n, x r * B r s * x s ≤ τ * ∑ r ∈ range n, x r ^ 2 := by
  simpa [mul_sub, sub_mul, sum_if_lt, mul_sum, sq, mul_assoc, mul_left_comm] using h x

theorem sum_half {B : ℕ → ℕ → ℝ} (h : ∀ r s, B r s = B s r) : ∑ r ∈ range n, ∑ s ∈ range n,
    F r * (if r < s then 0 else (if r = s then 1 else 2) * B r s) * F s = ∑ r ∈ range n, ∑ s ∈ range n, F r * B r s * F s := by
  rw [← mul_right_inj' two_ne_zero, two_mul, two_mul]
  --> ⊢ … + ∑ r ∈ range n, ∑ s ∈ range n, (F r * if r < s then 0 else (if r = s then 1 else 2) * B r s) * F s = … + ∑ r ∈ range n, ∑ s ∈ range n, F r * B r s * F s
  nth_rw 1 [sum_comm]; symm; nth_rw 1 [sum_comm]
  --> ⊢ ∑ y ∈ range n, ∑ x ∈ range n, F x * B x y * F y + … = ∑ y ∈ range n, ∑ x ∈ range n, (F x * if x < y then 0 else (if x = y then 1 else 2) * B x y) * F y + ∑ r ∈ range n, ∑ s ∈ range n, (F r * if r < s then 0 else (if r = s then 1 else 2) * B r s) * F s
  simp only [← sum_add_distrib]
  --> ⊢ ∑ x ∈ range n, ∑ x_1 ∈ range n, (F x_1 * B x_1 x * F x + F x * B x x_1 * F x_1) = ∑ x ∈ range n, ∑ x_1 ∈ range n, ((F x_1 * if x_1 < x then 0 else (if x_1 = x then 1 else 2) * B x_1 x) * F x + (F x * if x < x_1 then 0 else (if x = x_1 then 1 else 2) * B x x_1) * F x_1)
  refine sum_congr rfl fun r _ => sum_congr rfl fun s _ => ?_
  --> r : ℕ;  x✝¹ : r ∈ range n;  s : ℕ;  x✝ : s ∈ range n
  --> ⊢ F s * B s r * F r + F r * B r s * F s = (F s * if s < r then 0 else (if s = r then 1 else 2) * B s r) * F r + (F r * if r < s then 0 else (if r = s then 1 else 2) * B r s) * F s
  rw [h s]; /-> ⊢ F s * B r s * F r + F r * B r s * F s = (F s * if s < r then 0 else (if s = r then 1 else 2) * B r s) * F r + … -/ split_ifs <;> first | omega | ring

theorem odds_le {o N : ℕ} (ho : 256 ≤ o) (ha : 4097 ≤ a) (hm : 4097 ≤ m) :
    odds ((256 / o) ^ 2 * (4096 / a) * (4096 / m)) * (16 * N) ≤ (N * 65536 / (a * (o ^ 2 * m) / 268435456 - 4096) + 1 : ℕ) := by
  have h1 : 4097 * (256 ^ 2 * 4097) ≤ a * (o ^ 2 * m) := by gcongr
  rw [show (256 / o : ℝ) ^ 2 * (4096 / a) * (4096 / m) = 2 ^ 40 / (a * (o ^ 2 * m) : ℕ) by push_cast; /-> ⊢ (256 / ↑o) ^ 2 * (4096 / ↑a) * (4096 / ↑m) = 2 ^ 40 / (↑a * (↑o ^ 2 * ↑m)) -/ ring]
  --> ⊢ odds (2 ^ 40 / ↑(a * (o ^ 2 * m))) * (16 * ↑N) ≤ ↑(N * 65536 / (a * (o ^ 2 * m) / 268435456 - 4096) + 1)
  generalize a * _ = P at *
  --> P : ℕ;  h1 : 4097 * (256 ^ 2 * 4097) ≤ P
  --> ⊢ odds (2 ^ 40 / ↑P) * (16 * ↑N) ≤ ↑(N * 65536 / (P / 268435456 - 4096) + 1)
  have h2 := (Nat.lt_mul_div_succ (N * 65536) (b := P / 268435456 - 4096) (by omega)).le
  --> h2 : N * 65536 ≤ (P / 268435456 - 4096) * (N * 65536 / (P / 268435456 - 4096) + 1)
  have h3 : (P / 268435456 - 4096) * 268435456 + 4096 * 268435456 ≤ P := by
    rw [← add_mul, Nat.sub_add_cancel (by omega)]; /-> ⊢ P / 268435456 * 268435456 ≤ P -/ apply Nat.div_mul_le_self
  generalize _ - 4096 = D at *
  --> D : ℕ;  h2 : N * 65536 ≤ D * (N * 65536 / D + 1);  h3 : D * 268435456 + 4096 * 268435456 ≤ P
  --> ⊢ odds (2 ^ 40 / ↑P) * (16 * ↑N) ≤ ↑(N * 65536 / D + 1)
  generalize _ + 1 = q at h2 ⊢
  --> q : ℕ;  h2 : N * 65536 ≤ D * q  ⊢ odds (2 ^ 40 / ↑P) * (16 * ↑N) ≤ ↑q
  rify at h1 h2 h3
  --> h1 : 4097 * (256 ^ 2 * 4097) ≤ ↑P;  h2 : ↑N * 65536 ≤ ↑D * ↑q
  --> h3 : ↑D * 268435456 + 4096 * 268435456 ≤ ↑P
  rw [odds, one_sub_div (by positivity), div_div_div_cancel_right₀ (by positivity), div_mul_eq_mul_div, div_le_iff₀ (by linarith only [h1])]
  --> ⊢ 2 ^ 40 * (16 * ↑N) ≤ ↑q * (↑P - 2 ^ 40)
  linear_combination 2 ^ 28 * h2 + (q : ℝ) * h3

theorem cost_le {x c q} (hm : 4097 ≤ m) :
    (∑ i ∈ range stD, odds (mjW e x * cvW 0 q i * (4096 / m)) * (128 * cell p e 3 x c i ^ 2) : ℝ) ≤ cvCost (cvRow p e 3 x + c) q (mjOmega e x ^ 2 * m) := by
  rw [cvCost, Nat.cast_sum, ← sum_min (n := cvLen (cvRow p e 3 x + c)) fun i _ h => by simp [cell, cvEnt, h]]
  --> ⊢ ∑ i ∈ range (min (cvLen (cvRow p e 3 x + c)) stD), … ≤ ∑ x_1 ∈ range (min (cvLen (cvRow p e 3 x + c)) stD), ↑((cvMul (cvEnt (cvRow p e 3 x + c) x_1) (8 * cvEnt (cvRow p e 3 x + c) x_1) - 140737488355328) * 65536 / (cvOm 0 q x_1 * (mjOmega e x ^ 2 * m) / 268435456 - 4096) + 1)
  refine sum_le_sum fun i _ => (odds_le (by simp [mjOmega]) (cvOm_ge ..) hm).trans_eq' (congrArg _ ?_)
  --> i : ℕ;  x✝ : i ∈ range (min (cvLen (cvRow p e 3 x + c)) stD)
  --> ⊢ 16 * ↑(cvMul (cvEnt (cvRow p e 3 x + c) i) (8 * cvEnt (cvRow p e 3 x + c) i) - 140737488355328) = 128 * cell p e 3 x c i ^ 2
  have : cvMul _ _ = 8 * cell p e 3 x c i ^ 2 + 140737488355328 :=
    have := @cvEnt_le (cvRow p e 3 x + c) i
    (cvMul_eq this (Nat.mul_le_mul_left 8 this)).trans (by simp [cell]; /-> this : cvEnt (cvRow p e 3 x + c) i ≤ 8388608  ⊢ (↑(cvEnt (cvRow p e 3 x + c) i) - 4194304) * (8 * ↑(cvEnt (cvRow p e 3 x + c) i) - 33554432) = 8 * (↑(cvEnt (cvRow p e 3 x + c) i) - 4194304) ^ 2 -/ ring)
  --> this : ↑(cvMul (cvEnt (cvRow p e 3 x + c) i) (8 * cvEnt (cvRow p e 3 x + c) i)) = 8 * cell p e 3 x c i ^ 2 + 140737488355328
  rw [Nat.cast_sub (by rify; rw [this, le_add_iff_nonneg_left]; positivity), this]; /-> ⊢ 16 * (8 * cell p e 3 x c i ^ 2 + 140737488355328 - ↑140737488355328) = 128 * cell p e 3 x c i ^ 2 -/ ring

section
variable (hR : Run_Cv_Num g p)
include hR

theorem cvDot_eq {o} (hl : l < mjR0 + mc_rows 2) (ho : o ≤ stD) :
    cvFix g p f (cvDot g p f l o) = ∑ i ∈ range stD, (cvEnt f i - 4194304) * Mc.val (cvG g p l (o + i)) * 4194304 := by
  rw [cvDot]
  --> ⊢ cvFix g p f (∑ i ∈ range (min (cvLen f) stD), cvMul (cvNum (cvAt f + i) % 8388608) (cvG g p l (o + i))) = …
  refine (cvFix.eq_1 ..).trans (sum_cvMul (fun i _ h => ?_) fun i h _ => ?_)
  --> i : ℕ;  x✝ : i < stD;  h : ¬i < cvLen f
  --> ⊢ (↑(cvEnt f i) - 4194304) * Mc.val (cvG g p l (o + i)) * 4194304 = 0
  · simp [cvEnt, h]
  --> i : ℕ;  h : i < cvLen f;  x✝ : i < stD
  --> ⊢ cvNum (cvAt f + i) % 8388608 ≤ 8388608 ∧ cvG g p l (o + i) ≤ 67108864 ∧ (↑(cvNum (cvAt f + i) % 8388608) - 4194304) * (↑(cvG g p l (o + i)) - 33554432) = …
  · exact ⟨by omega, hR.1 l hl _ (by omega), by rw [cvEnt, if_pos h, Mc.val]; /-> ⊢ … = (↑(cvNum (cvAt f + i) % 8388608) - 4194304) * ((↑(cvG g p l (o + i)) - 2 ^ 25) / 2 ^ 22) * 4194304 -/ ring⟩

theorem cvOut_eq {J} (φ : J → ℕ) (c) (hn : cvCount p e 3 ≤ n) : cvOut g p e j (φ c) = sketch g n (fun x => of fun (i : Fin stD) c => leaf p e x i (φ c)) j c := by
  simp only [sketch, Finset.sum_apply, vecMul, dotProduct, coef, Matrix.sum_apply, Matrix.smul_apply, of_apply, leaf, smul_ite_zero, sum_if_lt hn, mul_sum,
    sum_comm (t := range (cvCount ..)), cvOut, sum_div]
  --> ⊢ ∑ x ∈ range (cvCount p e 3), ∑ i ∈ range (if cvLen (cvRow p e 3 x + φ c) = 0 then 0 else mjR0), cvUnit p e (φ c) * ((↑(mjRand g p j i x) - 33554432) * cvFix g p (cvRow p e 3 x + φ c) (cvHead g p e x (φ c) i)) / 17592186044416 = ∑ y ∈ range (cvCount p e 3), ∑ x ∈ range (mc_rows 0), ∑ x_1, Ch.row g 0 x x_1 * Mc.val (g 1 j (mc_rows 0 * y + x)) • (cvUnit p e (φ c) * cell p e 3 y (φ c) ↑x_1)
  refine sum_congr rfl fun x hx => ?_
  --> x : ℕ;  hx : x ∈ range (cvCount p e 3)
  --> ⊢ … = ∑ x_1 ∈ range (mc_rows 0), ∑ x_2, Ch.row g 0 x_1 x_2 * Mc.val (g 1 j (mc_rows 0 * x + x_1)) • (cvUnit p e (φ c) * cell p e 3 x (φ c) ↑x_2)
  split_ifs with h
  --> h : cvLen (cvRow p e 3 x + φ c) = 0
  --> ⊢ ∑ x_1 ∈ range 0, cvUnit p e (φ c) * ((↑(mjRand g p j x_1 x) - 33554432) * cvFix g p (cvRow p e 3 x + φ c) (cvHead g p e x (φ c) x_1)) / 17592186044416 = …
  · simp [cell, cvEnt, h]
  --> h : ¬cvLen (cvRow p e 3 x + φ c) = 0
  --> ⊢ ∑ x_1 ∈ range mjR0, cvUnit p e (φ c) * ((↑(mjRand g p j x_1 x) - 33554432) * cvFix g p (cvRow p e 3 x + φ c) (cvHead g p e x (φ c) x_1)) / 17592186044416 = …
  refine sum_congr rfl fun l hl => ?_
  --> l : ℕ;  hl : l ∈ range (mc_rows 0)
  --> ⊢ cvUnit p e (φ c) * ((↑(mjRand g p j l x) - 33554432) * cvFix g p (cvRow p e 3 x + φ c) (cvHead g p e x (φ c) l)) / 17592186044416 = ∑ x_1, Ch.row g 0 l x_1 * Mc.val (g 1 j (mc_rows 0 * x + l)) • (cvUnit p e (φ c) * cell p e 3 x (φ c) ↑x_1)
  rw [mem_range] at hl
  --> hl : l < mc_rows 0
  rw [cvHead, if_pos (mem_range.1 hx), cvDot_eq hR (hl.trans_le le_self_add) stD.zero_le, sum_range, mul_sum, mul_sum, sum_div]
  --> ⊢ ∑ i, cvUnit p e (φ c) * ((↑(mjRand g p j l x) - 33554432) * ((↑(cvEnt (cvRow p e 3 x + φ c) ↑i) - 4194304) * Mc.val (cvG g p l (0 + ↑i)) * 4194304)) / 17592186044416 = …
  exact sum_congr rfl fun i _ => by simp [cvG, mjR0, hl, Ch.row, mjRand, Mc.val, cell]; /-> i : Fin stD;  x✝ : i ∈ univ  ⊢ cvUnit p e (φ c) * ((↑(g 1 j (mc_rows 0 * x + l)) - 33554432) * (… * ((↑(g 0 l ↑i) - 2 ^ 25) / 2 ^ 22) * 4194304)) / 17592186044416 = (↑(g 0 l ↑i) - 2 ^ 25) / 2 ^ 22 * ((↑(g 1 j (mc_rows 0 * x + l)) - 2 ^ 25) / 2 ^ 22 * (cvUnit p e (φ c) * (↑(cvEnt (cvRow p e 3 x + φ c) ↑i) - 4194304))) -/ ring

end

variable (h : Facts_Cv_Num) {v : Fin cvE → ℝ}
include h

theorem cvDim_le (ht : t ≤ chN) : cvDim t ≤ cvE := by
  induction t with
  --> ht : 0 ≤ chN  ⊢ cvDim 0 ≤ cvE
  | zero => rw [cvE]
  --> ih : t ≤ chN → cvDim t ≤ cvE;  ht : t + 1 ≤ chN  ⊢ cvDim (t + 1) ≤ cvE
  | succ t ih => exact (h.1.1 t ht).trans (ih (by omega))

theorem vecMul_core (ht : t < chN) (c : Fin n) :
    (v ᵥ* core n p t u a) c = if c < cvWide t u then ∑ k ∈ range (cvCount p t u), cvMix p t u a k * act p t u k v c else 0 := by
  simp only [vecMul, dotProduct, core, of_apply, mul_ite, mul_zero, sum_ite_irrel, sum_const_zero, act, mul_sum, sum_comm (t := range (cvDim t))]
  --> ⊢ (if ↑c < cvWide t u then ∑ x, if ↑x < cvDim t then ∑ i ∈ range (cvCount p t u), v x * (cvMix p t u a i * (cvScale p t ↑x * cell p t u i ↑x ↑c)) else 0 else 0) = if ↑c < cvWide t u then ∑ y ∈ range (cvDim t), ∑ x ∈ range (cvCount p t u), cvMix p t u a x * (cvScale p t y * pad v y * cell p t u x y ↑c) else 0
  rw [← sum_if_lt (cvDim_le h ht.le), sum_range]
  --> ⊢ … = if ↑c < cvWide t u then ∑ i, if ↑i < cvDim t then ∑ x ∈ range (cvCount p t u), cvMix p t u a x * (cvScale p t ↑i * pad v ↑i * cell p t u x ↑i ↑c) else 0 else 0
  simp only [pad_val, mul_assoc, mul_left_comm]

theorem lmi (hp : p < 2) (ht : t < chN) (hu : u < 4) : psd (if u < 3 then cvCount p t u else cvDim t) fun r s => cvLmi p t u r s := by
  obtain ⟨v, w, hv, hw, rfl⟩ : ∃ v w, v < 2 ∧ w < (if v = 0 then min 7 chN else chN - 7) ∧ 7 * v + w = t :=
    ⟨min 1 (t / 7), t - 7 * min 1 (t / 7), by omega, by split <;> omega, by omega⟩
  --> ⊢ psd (if u < 3 then cvCount p (7 * v + w) u else cvDim (7 * v + w)) fun r s => cvLmi p (7 * v + w) u r s
  exact h.2.1 p hp v hv w hw u hu

theorem core_le (hp : p < 2) (ht : t < chN) (v u n) (hu : u < 3) (hn : cvWide t u ≤ n) :
    ∑ a ∈ range (chM t + u / 2), v ⬝ᵥ (core n p t u a * (core n p t u a)ᵀ) *ᵥ v ≤
      ∑ c ∈ range (cvWide t u), cvTop p t u * ∑ k ∈ range (cvCount p t u), act p t u k v c ^ 2 := by
  have := lmi h hp ht hu.step
  --> this : psd (if u < 3 then cvCount p t u else cvDim t) fun r s => cvLmi p t u r s
  simp only [cvLmi, hu, if_true] at this
  --> this : psd (cvCount p t u) fun r s => (if r = s then cvTop p t u else 0) - ∑ a ∈ range (chM t + u / 2), cvMix p t u a r * cvMix p t u a s
  refine (sum_le_sum fun c _ => psd_sub this _).trans_eq' ?_
  --> ⊢ ∑ i ∈ range (cvWide t u), ∑ r ∈ range (cvCount p t u), ∑ s ∈ range (cvCount p t u), (act p t u r v i * ∑ a ∈ range (chM t + u / 2), cvMix p t u a r * cvMix p t u a s) * act p t u s v i = …
  simp only [← mulVec_mulVec, dotProduct_mulVec, mulVec_transpose]
  --> ⊢ … = ∑ x ∈ range (chM t + u / 2), v ᵥ* core n p t u x ⬝ᵥ v ᵥ* core n p t u x
  simp only [dotProduct, vecMul_core h ht, ite_zero_mul_ite_zero, and_self, sum_mul_sum]
  --> ⊢ … = ∑ x ∈ range (chM t + u / 2), ∑ x_1, if ↑x_1 < cvWide t u then ∑ i ∈ range (cvCount p t u), ∑ j ∈ range (cvCount p t u), cvMix p t u x i * act p t u i v ↑x_1 * (cvMix p t u x j * act p t u j v ↑x_1) else 0
  rw [← sum_if_lt hn, sum_range]
  --> ⊢ (∑ i, if ↑i < cvWide t u then ∑ r ∈ range (cvCount p t u), ∑ s ∈ range (cvCount p t u), (act p t u r v ↑i * …) * act p t u s v ↑i else 0) = …
  simp only [mul_sum, sum_mul, sum_comm (s := range (chM t + _)), sum_ite_irrel, sum_const_zero, mul_assoc, mul_left_comm]

theorem act_le (hp : p < 2) (ht : t < chN) (v) :
    ∑ u ∈ range 3, ∑ c ∈ range (cvWide t u), cvTop p t u * ∑ k ∈ range (cvCount p t u), act p t u k v c ^ 2 ≤ v ⬝ᵥ v := by
  have := lmi h hp ht (lt_add_one 3)
  --> this : psd (if 3 < 3 then cvCount p t 3 else cvDim t) fun r s => cvLmi p t 3 r s
  simp only [cvLmi, lt_irrefl, if_false] at this
  --> this : psd (cvDim t) fun r s => (if r = s then 1 else 0) - if r < s then 0 else (if r = s then 1 else 2) * cvGram p t r s
  refine ((psd_sub this (pad v)).trans_eq' ?_).trans ?_
  --> ⊢ ∑ r ∈ range (cvDim t), ∑ s ∈ range (cvDim t), (pad v r * if r < s then 0 else (if r = s then 1 else 2) * cvGram p t r s) * pad v s = …
  · rw [sum_half (B := cvGram p t) fun r s => by simp only [cvGram, cvPairs_eq, mul_comm (cell p t _ _ r _), mul_comm (cvScale p t r)]]
    --> ⊢ ∑ r ∈ range (cvDim t), ∑ s ∈ range (cvDim t), pad v r * cvGram p t r s * pad v s = …
    simp only [cvGram, cvPairs_eq, act, sq, sum_mul_sum]
    simp only [mul_sum, sum_mul, sum_div, sum_comm (t := range 3)]
    refine sum_congr rfl fun u _ => ?_
    --> u : ℕ;  x✝ : u ∈ range 3  ⊢ (long)
    simp only [sum_comm (t := range (cvWide t u)), sum_comm (s := range (cvDim t)) (t := range (cvCount p t u))]
    iterate 4 refine sum_congr rfl fun _ _ => ?_
    --> x✝⁶ : x✝⁷ ∈ range (cvWide t u);  x✝⁴ : x✝⁵ ∈ range (cvCount p t u);  x✝² : x✝³ ∈ range (cvDim t)
    --> x✝ : x✝¹ ∈ range (cvDim t)
    --> ⊢ pad v x✝³ * (cvScale p t x✝³ * cvScale p t x✝¹ * (cvTop p t u * (8 * (cell p t u x✝⁵ x✝³ x✝⁷ * cell p t u x✝⁵ x✝¹ x✝⁷))) / 8) * pad v x✝¹ = cvTop p t u * (cvScale p t x✝³ * pad v x✝³ * cell p t u x✝⁵ x✝³ x✝⁷ * (cvScale p t x✝¹ * pad v x✝¹ * cell p t u x✝⁵ x✝¹ x✝⁷))
    ring
  --> ⊢ 1 * ∑ r ∈ range (cvDim t), pad v r ^ 2 ≤ v ⬝ᵥ v
  · grw [sum_le_sum_of_subset_of_nonneg (range_mono (cvDim_le h ht.le)) fun _ _ _ => sq_nonneg _]
    --> ⊢ 1 * ∑ i ∈ range cvE, pad v i ^ 2 ≤ v ⬝ᵥ v
    simp [sum_range, dotProduct, sq]

theorem bound (hσ : Fits σ) (p : Fin 2) : (model p).Bound σ p weight (cvTail 0) (cvBound p) := by
  have w (n p i) : 0 ≤ cvW n p i ∧ _ := (cvW_mem n p i).imp_left (le_trans (by norm_num))
  --> w : ∀ (n p i : ℕ), 0 ≤ cvW n p i ∧ cvW n p i < 1
  rw [model]
  --> ⊢ { G := fun e x => of fun x1 x2 => leaf (↑p) e x ↑x1 ↑x2, G' := fun e x => of fun i c => leaf (↑p) e x (↑i) (stD + ↑c), M := fun x => core cvE (↑p) x 2, O := fun t a => (core stD (↑p) t 0 a).fromCols (core stD (↑p) t 1 a), Y := 1 }.Bound σ p weight (cvTail 0) (cvBound ↑p)
  refine ⟨fun n hn t i => by rw [weight, if_pos hn]; apply w, w .., fun _ => .one, fun t ht => ?_, ?_⟩
  --> t : ℕ;  ht : t < chN  ⊢ (long)
  · refine (le_iff_quad (by simp [transpose_sum]) transpose_one).2 fun v => ?_
    --> v : Fin cvE → ℝ  ⊢ (long)
    have C := core_le h p.2 ht v
    --> C : ∀ (u n : ℕ), u < 3 → cvWide t u ≤ n → ∑ a ∈ range (chM t + u / 2), v ⬝ᵥ (core n (↑p) t u a * (core n (↑p) t u a)ᵀ) *ᵥ v ≤ ∑ c ∈ range (cvWide t u), cvTop (↑p) t u * ∑ k ∈ range (cvCount (↑p) t u), act (↑p) t u k v c ^ 2
    --> ⊢ (long)
    have := act_le h p.2 ht v
    --> this : ∑ u ∈ range 3, ∑ c ∈ range (cvWide t u), cvTop (↑p) t u * ∑ k ∈ range (cvCount (↑p) t u), act (↑p) t u k v c ^ 2 ≤ v ⬝ᵥ v
    --> ⊢ (long)
    grw [sum_range_succ, sum_range_succ, sum_range_one, ← C 0 stD three_pos le_rfl, ← C 1 stD (by simp) le_rfl, ← C 2 cvE (by simp) (cvDim_le h ht)] at this
    --> this : ∑ a ∈ range (chM t + 0 / 2), v ⬝ᵥ (core stD (↑p) t 0 a * (core stD (↑p) t 0 a)ᵀ) *ᵥ v + ∑ a ∈ range (chM t + 1 / 2), v ⬝ᵥ (core stD (↑p) t 1 a * (core stD (↑p) t 1 a)ᵀ) *ᵥ v + ∑ a ∈ range (chM t + 2 / 2), v ⬝ᵥ (core cvE (↑p) t 2 a * (core cvE (↑p) t 2 a)ᵀ) *ᵥ v ≤ v ⬝ᵥ v
    --> ⊢ (long)
    simpa [transpose_fromCols, fromCols_mul_fromRows, add_mulVec, sum_mulVec, dotProduct_sum, sum_add_distrib, sum_range_succ, add_assoc] using this
  rw [cvBound, sum_range, hσ.1, hσ.2]
  refine sum_le_sum fun e _ => ?_
  --> e : Fin 2;  x✝ : e ∈ univ  ⊢ (long)
  have key (c) : ∑ x ∈ range (mjSize e), ∑ i ∈ range stD, odds (mjW e x * cvW 0 ((p + 1) % 2) i *
      (4096 / (if c < stD then cvOm 1 ((p + e) % 2) c else cvOm 2 0 0 : ℕ))) * leaf p e x i c ^ 2 ≤ cvPart p e c := by
    rw [cvPart, Nat.cast_sum]
    --> ⊢ … ≤ cvUnit (↑p) (↑e) c ^ 2 * ((∑ x ∈ range (cvCount (↑p) (↑e) 3), ↑(cvCost (cvRow (↑p) (↑e) 3 x + c) ((↑p + 1) % 2) (mjOmega (↑e) x ^ 2 * if c < stD then cvOm 1 ((↑p + ↑e) % 2) c else cvOm 2 0 0))) / 128)
    generalize hm : ite (c < stD) (cvOm ..) _ = m
    --> m : ℕ;  hm : (if c < stD then cvOm 1 ((↑p + ↑e) % 2) c else cvOm 2 0 0) = m
    --> ⊢ ∑ x ∈ range (mjSize ↑e), ∑ i ∈ range stD, odds (mjW (↑e) x * cvW 0 ((↑p + 1) % 2) i * (4096 / ↑m)) * leaf (↑p) (↑e) x i c ^ 2 ≤ cvUnit (↑p) (↑e) c ^ 2 * ((∑ x ∈ range (cvCount (↑p) (↑e) 3), ↑(cvCost (cvRow (↑p) (↑e) 3 x + c) ((↑p + 1) % 2) (mjOmega (↑e) x ^ 2 * m))) / 128)
    grw [← sum_le_sum fun x _ => cost_le (m := m) (by subst m; /-> x : ℕ;  x✝ : x ∈ range (cvCount (↑p) (↑e) 3)  ⊢ 4097 ≤ if c < stD then cvOm 1 ((↑p + ↑e) % 2) c else cvOm 2 0 0 -/ split <;> apply cvOm_ge)]
    --> ⊢ … ≤ cvUnit (↑p) (↑e) c ^ 2 * ((∑ i ∈ range (cvCount (↑p) (↑e) 3), ∑ i_1 ∈ range stD, odds (mjW (↑e) i * cvW 0 ((↑p + 1) % 2) i_1 * (4096 / ↑m)) * (128 * cell (↑p) (↑e) 3 i c i_1 ^ 2)) / 128)
    simp only [leaf, ite_pow, zero_pow two_ne_zero, mul_ite, mul_zero, sum_ite_irrel, sum_const_zero, sum_if_lt (h.1.2 p p.2 e e.2), sum_div, mul_sum]
    --> ⊢ ∑ i ∈ range (cvCount (↑p) (↑e) 3), ∑ x ∈ range stD, odds (mjW (↑e) i * cvW 0 ((↑p + 1) % 2) x * (4096 / ↑m)) * (cvUnit (↑p) (↑e) c * cell (↑p) (↑e) 3 i c x) ^ 2 ≤ ∑ x ∈ range (cvCount (↑p) (↑e) 3), ∑ i ∈ range stD, cvUnit (↑p) (↑e) c ^ 2 * (… * (128 * cell (↑p) (↑e) 3 x c i ^ 2) / 128)
    exact sum_le_sum fun _ _ => sum_le_sum fun _ _ => le_of_eq (by ring)
  refine (sum_le_sum fun c _ => key c).trans_eq' ?_
  simp only [sum_comm (s := range (stD + cvE))]
  simp only [sum_range_add]
  simp [sum_range, weight, cvTail, cvW, Fin.val_add, dotProduct, mul_sum, sq]

theorem out_eq (hσ : Fits σ) (hR : Run_Cv_Num g p) (hp : p < 2) (he : e < 2) (hj : j < mc_rows 1) (c : Fin stD) :
    cvOut g p e j c = sketch g (σ.size e) ((model p).G e) j c := by
  rw [model, hσ.1]; /-> ⊢ cvOut g p e j ↑c = sketch g (mjSize e) ({ G := fun e x => of fun x1 x2 => leaf p e x ↑x1 ↑x2, G' := fun e x => of fun i c => leaf p e x (↑i) (stD + ↑c), M := fun x => core cvE p x 2, O := fun t a => (core stD p t 0 a).fromCols (core stD p t 1 a), Y := 1 }.G e) j c -/ exact cvOut_eq hR Fin.val c (h.1.2 p hp e he)

theorem cvV_slice {c} (hp : p < 2) (ht : t < chN) (H : ∀ r < cvDim t, cvV g p (cvOff t 0 + r) j = cvScale p t r * pad v r) (hk : k < cvCount p t 2)
    (hj : j < chR t) (hc : c < cvDim t) : cvV g p (cvOff t (k + 2) + c) j = act p t 2 k v c := by
  obtain ⟨-, a, _, b, e⟩ := h.2.2.1 t ht p hp (k + 2) (by omega) c hc
  --> a : k + 2 = 0 ∨ cvOff t 0 + cvDim t ≤ cvOff t (k + 2);  left✝ : 0 < cvOff t (k + 2)
  --> b : cvKey 0 (cvOff t (k + 2) + c) = t;  e : cvKey 1 (cvOff t (k + 2) + c) = k + 2
  rw [cvV_eq]; simp only [b, e, Nat.add_sub_cancel, Nat.add_sub_cancel_left]
  rw [if_neg (by rw [if_neg (by omega)]; omega), if_pos (by omega), cvDepth, if_pos hk, sum_last]
  --> ⊢ ∑ r ∈ range (cvDim t), cvV g p (min (cvOff t 0 + r) (cvOff t (k + 2) + c - 1)) j * (↑(cvEnt (cvRow p t 2 k + r) c) - 4194304) = act p t 2 k v c
  exact sum_congr rfl fun r hr => by rw [mem_range] at hr; /-> r : ℕ;  hr : r < cvDim t  ⊢ … = cvScale p t r * pad v r * cell p t 2 k r c -/ rw [min_eq_left (by omega), H r hr, cell]

theorem cvV_hat (hR : Run_Cv_Num g p) (hp : p < 2) (ht : t < chN) (n) (hn : n < 2) (hj : j < chR (t - n)) (c) (hc : c < cvDim t) :
    cvV g p (cvOff t n + c) j = (if n = 0 then cvScale p t c else 1) * pad ((model p).hat g mjSize t n j) c := by
  induction t generalizing n j c
  --> ht : 0 < chN;  hj : j < chR (0 - n);  hc : c < cvDim 0
  --> ⊢ cvV g p (cvOff 0 n + c) j = (if n = 0 then cvScale p 0 c else 1) * pad ((model p).hat g mjSize 0 n j) c
  all_goals
    obtain ⟨-, -, _, b, e⟩ := h.2.2.1 _ ht p hp n (by omega) c hc
    rw [cvV_eq]; dsimp only
    rw [b, e, Nat.add_sub_cancel_left, if_neg (by rw [if_pos hn]; omega), if_neg (by omega), pad, dif_pos (hc.trans_le (cvDim_le h ht.le))]; refine congrArg _ ?_
  --> left✝ : 0 < cvOff 0 n;  b : cvKey 0 (cvOff 0 n + c) = 0;  e : cvKey 1 (cvOff 0 n + c) = n  ⊢ (long)
  · rw [model, if_pos rfl]; /-> ⊢ cvOut g p n j (stD + c) = { G := fun e x => of fun x1 x2 => leaf p e x ↑x1 ↑x2, G' := fun e x => of fun i c => leaf p e x (↑i) (stD + ↑c), M := fun x => core cvE p x 2, O := fun t a => (core stD p t 0 a).fromCols (core stD p t 1 a), Y := 1 }.hat g mjSize 0 n j ⟨c, ⋯⟩ -/ exact cvOut_eq hR (fun c : Fin cvE => stD + c) ⟨c, _⟩ (h.1.2 p hp n hn)
  --> a✝ : ∀ {j : ℕ}, n✝ < chN → ∀ n < 2, j < chR (n✝ - n) → ∀ c < cvDim n✝, cvV g p (cvOff n✝ n + c) j = (if n = 0 then cvScale p n✝ c else 1) * pad ((model p).hat g mjSize n✝ n j) c
  --> ht : n✝ + 1 < chN;  hj : j < chR (n✝ + 1 - n);  hc : c < cvDim (n✝ + 1);  left✝ : 0 < cvOff (n✝ + 1) n
  --> b : cvKey 0 (cvOff (n✝ + 1) n + c) = n✝ + 1;  e : cvKey 1 (cvOff (n✝ + 1) n + c) = n  ⊢ (long)
  rename_i t ih _
  --> ih : ∀ {j : ℕ}, t < chN → ∀ n < 2, j < chR (t - n) → ∀ c < cvDim t, cvV g p (cvOff t n + c) j = (if n = 0 then cvScale p t c else 1) * pad ((model p).hat g mjSize t n j) c
  --> ht : t + 1 < chN;  hj : j < chR (t + 1 - n);  hc : c < cvDim (t + 1);  left✝ : 0 < cvOff (t + 1) n
  --> b : cvKey 0 (cvOff (t + 1) n + c) = t + 1;  e : cvKey 1 (cvOff (t + 1) n + c) = n  ⊢ (long)
  have ht' := Nat.lt_of_succ_lt ht
  --> ht' : t < chN  ⊢ (long)
  have hc' := hc.trans_le (h.1.1 t ht')
  --> hc' : c < cvDim t  ⊢ (long)
  have E {k} (hk : k < cvCount p t 2 + 2) : min (cvOff t k + c) (cvOff (t + 1) n + c - 1) = cvOff t k + c := by
    have := (h.2.2.1 t ht' p hp k hk c hc').1
    --> this : cvOff t k + cvDim t ≤ min (cvOff (t + 1) 0) (cvOff (t + 1) 1)
    interval_cases n <;> omega
  have P (k : Fin _) {j} (hj) := (congrArg (cvV g p · j) (E (Nat.add_lt_add_right k.2 2))).trans (cvV_slice h hp ht' (ih (j := j) ht' 0 two_pos hj) k.2 hj hc')
  --> P : ∀ (k : Fin (cvCount p t 2)) {j : ℕ}, j < chR (t - 0) → cvV g p (min (cvOff t (↑k + 2) + c) (cvOff (t + 1) n + c - 1)) j = act p t 2 (↑k) ((model p).hat g mjSize t 0 j) c
  --> ⊢ (long)
  have W (j : Fin _) := (congrArg (cvV g p · j) (E (k := 1) (by omega))).trans (ih ht' 1 one_lt_two j.2 c hc')
  --> W : ∀ (j : Fin (chR (t - 1))), cvV g p (min (cvOff t 1 + c) (cvOff (t + 1) n + c - 1)) ↑j = (if 1 = 0 then cvScale p t c else 1) * pad ((model p).hat g mjSize t 1 ↑j) c
  --> ⊢ (long)
  have M (a) : (model p).M t a = core _ p t 2 a := by rw [model]
  --> M : ∀ (a : ℕ), (model p).M t a = core cvE p t 2 a  ⊢ (long)
  interval_cases n
  --> hn : 0 < 2;  hj : j < chR (t + 1 - 0);  left✝ : 0 < cvOff (t + 1) 0
  --> b : cvKey 0 (cvOff (t + 1) 0 + c) = t + 1;  e : cvKey 1 (cvOff (t + 1) 0 + c) = 0
  --> E : ∀ {k : ℕ}, k < cvCount p t 2 + 2 → min (cvOff t k + c) (cvOff (t + 1) 0 + c - 1) = cvOff t k + c
  --> P : ∀ (k : Fin (cvCount p t 2)) {j : ℕ}, j < chR (t - 0) → cvV g p (min (cvOff t (↑k + 2) + c) (cvOff (t + 1) 0 + c - 1)) j = …
  --> W : ∀ (j : Fin (chR (t - 1))), cvV g p (min (cvOff t 1 + c) (cvOff (t + 1) 0 + c - 1)) ↑j = …
  --> ⊢ (long)
  · rw [if_neg t.succ_ne_zero, if_neg zero_ne_one, div_eq_inv_mul, sum_range_succ, Nat.add_sub_cancel]
    refine congrArg _ (congrArg₂ (· + ·) ?_ ?_)
    --> ⊢ ∑ x ∈ range (cvCount p t 2), ∑ l ∈ range (chR (if x < cvCount p t 2 then t else t + 1 - 2)), cvDraw g p t x j l * cvV g p (min (cvOff t (if x < cvCount p t 2 then x + 2 else 1) + c) (cvOff (t + 1) 0 + c - 1)) l = (∑ a ∈ range (chM t), ∑ j' ∈ range (chR t), Mc.val (g (t + 3) j (256 * (a + 1) + j')) • (fun a j => (model p).hat g mjSize t 0 j ᵥ* (model p).M t a) a j') ⟨c, ⋯⟩
    · rw [sum_congr rfl fun _ h => by rw [if_pos (mem_range.1 h)]]
      --> ⊢ ∑ x ∈ range (cvCount p t 2), ∑ l ∈ range (chR t), … = …
      simp [M, cvDraw, cvDice, vecMul_core h ht', cvWide, hc, sum_range, P, show j < chR (t + 1) from hj, mul_sum, sum_mul, mul_assoc, sum_comm (γ := Fin (cvCount p t 2))]
      --> ⊢ ∑ x, ∑ y, ∑ x_1, arGauss (g (t + 3) j (256 * (↑y + 1) + ↑x)) * (cvMix p t 2 ↑y ↑x_1 * act p t 2 (↑x_1) ((model p).hat g mjSize t 0 ↑x) c) = ∑ i, ∑ x, ∑ i_1, Mc.val (g (t + 3) j (256 * (↑i + 1) + ↑x)) * (cvMix p t 2 ↑i ↑i_1 * act p t 2 (↑i_1) ((model p).hat g mjSize t 0 ↑x) c)
      exact sum_comm
    --> ⊢ ∑ l ∈ range (chR (if cvCount p t 2 < cvCount p t 2 then t else t + 1 - 2)), cvDraw g p t (cvCount p t 2) j l * cvV g p (min (cvOff t (if cvCount p t 2 < cvCount p t 2 then cvCount p t 2 + 2 else 1) + c) (cvOff (t + 1) 0 + c - 1)) l = (∑ j' ∈ range (chR (t - 1)), Mc.val (g (t + 3) j j') • (model p).hat g mjSize t 1 j') ⟨c, ⋯⟩
    · rw [if_neg (lt_irrefl _)]
      --> ⊢ ∑ l ∈ range (chR (t + 1 - 2)), … = …
      simp [sum_range, W, cvDraw, pad, hc.trans_le (cvDim_le h ht.le)]; /-> ⊢ ∑ x, arGauss (g (t + 3) j ↑x) * (model p).hat g mjSize t 1 ↑x ⟨c, ⋯⟩ = ∑ i, Mc.val (g (t + 3) j ↑i) * (model p).hat g mjSize t 1 ↑i ⟨c, ⋯⟩ -/ rfl
  --> hn : 1 < 2;  hj : j < chR (t + 1 - 1);  left✝ : 0 < cvOff (t + 1) 1
  --> b : cvKey 0 (cvOff (t + 1) 1 + c) = t + 1;  e : cvKey 1 (cvOff (t + 1) 1 + c) = 1
  --> E : ∀ {k : ℕ}, k < cvCount p t 2 + 2 → min (cvOff t k + c) (cvOff (t + 1) 1 + c - 1) = cvOff t k + c
  --> P : ∀ (k : Fin (cvCount p t 2)) {j : ℕ}, j < chR (t - 0) → cvV g p (min (cvOff t (↑k + 2) + c) (cvOff (t + 1) 1 + c - 1)) j = …
  --> W : ∀ (j : Fin (chR (t - 1))), cvV g p (min (cvOff t 1 + c) (cvOff (t + 1) 1 + c - 1)) ↑j = …
  --> ⊢ (long)
  · simp [Model.hat, M, vecMul_core h ht', cvWide, hc, sum_range, P _ hj]

theorem hat_eq (hσ : Fits σ) (hR : Run_Cv_Num g p) (hp : p < 2) (ht : t < chN) (ha : a < chM t) (hj : j < chR t) (hl : l < mc_rows 2) :
    cvHat g p t a j l = (model p).hat g σ.size t 0 j ᵥ* (model p).O t a ⬝ᵥ eta g l := by
  have H := cvV_hat h hR hp ht 0 two_pos hj
  --> H : ∀ c < cvDim t, cvV g p (cvOff t 0 + c) j = (if 0 = 0 then cvScale p t c else 1) * pad ((model p).hat g mjSize t 0 j) c
  rw [hσ.1]
  --> ⊢ cvHat g p t a j l = (model p).hat g mjSize t 0 j ᵥ* (model p).O t a ⬝ᵥ eta g l
  generalize (model p).hat g mjSize t 0 j = v at H
  --> v : Fin cvE → ℝ
  --> H : ∀ c < cvDim t, cvV g p (cvOff t 0 + c) j = (if 0 = 0 then cvScale p t c else 1) * pad v c
  --> ⊢ cvHat g p t a j l = v ᵥ* (model p).O t a ⬝ᵥ eta g l
  have Q (u) (hu : u < 2) : ∑ k ∈ range (cvCount p t u), cvMix p t u a k * cvQ g p t u k j l =
      ∑ c : Fin stD, (v ᵥ* core stD p t u a) c * Mc.val (g 2 l (u * stD + c)) := by
    simp only [vecMul_core h ht, cvWide, hu, if_true, Fin.is_lt, sum_mul, act, mul_sum, sum_comm (γ := Fin stD)]
    --> ⊢ … = ∑ x ∈ range (cvCount p t u), ∑ y ∈ range (cvDim t), ∑ x_1, cvMix p t u a x * (cvScale p t y * pad v y * cell p t u x y ↑x_1) * Mc.val (g 2 l (u * stD + ↑x_1))
    refine sum_congr rfl fun k hk => ?_
    --> k : ℕ;  hk : k ∈ range (cvCount p t u)
    --> ⊢ cvMix p t u a k * cvQ g p t u k j l = ∑ y ∈ range (cvDim t), ∑ x, cvMix p t u a k * (cvScale p t y * pad v y * cell p t u k y ↑x) * Mc.val (g 2 l (u * stD + ↑x))
    rw [cvQ, if_pos ⟨mem_range.1 hk, hj⟩, sum_div, mul_sum]
    --> ⊢ ∑ i ∈ range (cvDim t), cvMix p t u a k * ((if 0 < cvLen (cvRow p t u k + i) then cvV g p (cvOff t 0 + i) j * cvFix g p (cvRow p t u k + i) (cvEta g p t u k i l) else 0) / 4194304) = …
    refine sum_congr rfl fun r hr => ?_
    --> r : ℕ;  hr : r ∈ range (cvDim t)
    --> ⊢ cvMix p t u a k * ((if 0 < cvLen (cvRow p t u k + r) then cvV g p (cvOff t 0 + r) j * cvFix g p (cvRow p t u k + r) (cvEta g p t u k r l) else 0) / 4194304) = ∑ x, cvMix p t u a k * (cvScale p t r * pad v r * cell p t u k r ↑x) * Mc.val (g 2 l (u * stD + ↑x))
    simp only [cell]
    --> ⊢ … = ∑ x, cvMix p t u a k * (cvScale p t r * pad v r * (↑(cvEnt (cvRow p t u k + r) ↑x) - 4194304)) * Mc.val (g 2 l (u * stD + ↑x))
    split_ifs with e
    --> e : 0 < cvLen (cvRow p t u k + r)  ⊢ cvMix p t u a k * (… / 4194304) = …
    · rw [H r (mem_range.1 hr), cvEta, if_pos (And.intro (mem_range.1 hr) (mem_range.1 hk)), cvDot_eq hR (by omega) (mul_le_of_le_one_left' (by omega)), sum_range, mul_sum, sum_div, mul_sum]
      --> ⊢ ∑ i, cvMix p t u a k * ((if 0 = 0 then cvScale p t r else 1) * pad v r * ((↑(cvEnt (cvRow p t u k + r) ↑i) - 4194304) * Mc.val (cvG g p (mjR0 + l) (u * stD + ↑i)) * 4194304) / 4194304) = …
      exact sum_congr rfl fun c _ => by simp [cvG]; /-> c : Fin stD;  x✝ : c ∈ univ  ⊢ cvMix p t u a k * (cvScale p t r * pad v r * ((↑(cvEnt (cvRow p t u k + r) ↑c) - 4194304) * Mc.val (g 2 l (u * stD + ↑c)) * 4194304) / 4194304) = cvMix p t u a k * (cvScale p t r * pad v r * (↑(cvEnt (cvRow p t u k + r) ↑c) - 4194304)) * Mc.val (g 2 l (u * stD + ↑c)) -/ ring
    --> e : ¬0 < cvLen (cvRow p t u k + r)  ⊢ cvMix p t u a k * (0 / 4194304) = …
    · simp [cvEnt, Nat.eq_zero_of_not_pos e]
  simp [cvHat, sum_range_succ, Q, model, dotProduct, eta, Fr.pos₂]

end
end Phi.Cv
end

section -- Coarse.Loc
/-! `N`-estimates for a cubic polynomial that is localised near the origin, acting on a translation-invariant state. -/

namespace Phi.Coarse
open Real Finset Fock MvPolynomial
noncomputable section

variable {n : ℕ} [NeZero n] {f g c : ℕ → ℝ} {a t ε L Q Q' B : ℝ} {u v : Fock (ZMod n)}

lemma fold_le (ht : 0 < t) (I : Finset ℤ) (F : ZMod n → ℝ) (hF : ∀ x, 0 ≤ F x) :
    ∑ x ∈ I, exp (-t * |(x : ℝ)|) * F x ≤ (1 + 2 / (exp (t * n) - 1)) * ∑ x, F x := by
  rw [← sum_fiberwise I (fun x => (x : ZMod n)), mul_sum]
  --> ⊢ ∑ j, ∑ i ∈ I with ↑i = j, rexp (-t * |↑i|) * F ↑i ≤ ∑ i, (1 + 2 / (rexp (t * ↑n) - 1)) * F i
  gcongr with y
  --> y : ZMod n;  a✝ : y ∈ univ
  --> ⊢ ∑ i ∈ I with ↑i = y, rexp (-t * |↑i|) * F ↑i ≤ (1 + 2 / (rexp (t * ↑n) - 1)) * F y
  have e (x) (hx : x ∈ I.filter fun x : ℤ => x = y) : y.val + n * (x / n) = x := by
    rw [← (mem_filter.1 hx).2, ZMod.val_intCast, Int.emod_add_mul_ediv]
  refine le_of_eq_of_le (b := (∑ j ∈ (I.filter fun x : ℤ => x = y).image (· / (n : ℤ)), exp (-t * |((y.val + n * j : ℤ) : ℝ)|)) * F y) ?_ ?_
  --> ⊢ … = (∑ j ∈ image (fun x => x / ↑n) ({x ∈ I | ↑x = y}), rexp (-t * |↑(↑y.val + ↑n * j)|)) * F y
  · rw [sum_image fun (x : ℤ) hx z hz (h : x / n = z / n) => by rw [← e x hx, h, e z hz], sum_mul]
    --> ⊢ … = ∑ i ∈ I with ↑i = y, rexp (-t * |↑(↑y.val + ↑n * (i / ↑n))|) * F y
    exact sum_congr rfl fun x hx => by rw [(mem_filter.1 hx).2, e x hx]
  --> ⊢ (∑ j ∈ image (fun x => x / ↑n) ({x ∈ I | ↑x = y}), rexp (-t * |↑(↑y.val + ↑n * j)|)) * F y ≤ (1 + 2 / (rexp (t * ↑n) - 1)) * F y
  have hy : (y.val : ℝ) < n := mod_cast y.val_lt
  generalize y.val = m at hy
  --> m : ℕ;  hy : ↑m < ↑n
  --> ⊢ (∑ j ∈ …, rexp (-t * |↑(↑m + ↑n * j)|)) * F y ≤ (1 + 2 / (rexp (t * ↑n) - 1)) * F y
  have hn := NeZero.pos n
  --> hn : 0 < n
  have h1 : 1 < exp (t * n) := one_lt_exp_iff.2 (by positivity)
  have geo := hasSum_geometric_of_lt_one (by positivity) (inv_lt_one_of_one_lt₀ h1)
  --> geo : HasSum (fun n_1 => (rexp (t * ↑n))⁻¹ ^ n_1) (1 - (rexp (t * ↑n))⁻¹)⁻¹
  refine mul_le_mul_of_nonneg_right ((sum_le_hasSum _ (fun _ _ => exp_nonneg _) (.of_nat_of_neg_add_one
    ((geo.mul_left (exp (t * m))⁻¹).congr_fun fun j => ?_) ((geo.mul_left (exp (t * m - t * n))).congr_fun fun j => ?_))).trans ?_) (hF y)
  --> j : ℕ  ⊢ rexp (-t * |↑(↑m + ↑n * ↑j)|) = (rexp (t * ↑m))⁻¹ * (rexp (t * ↑n))⁻¹ ^ j
  · rw [abs_of_nonneg (by positivity), ← exp_neg, ← exp_neg, ← exp_nat_mul, ← exp_add]; push_cast; /-> ⊢ rexp (-t * (↑m + ↑n * ↑j)) = rexp (-(t * ↑m) + ↑j * -(t * ↑n)) -/ ring_nf
  --> j : ℕ  ⊢ rexp (-t * |↑(↑m + ↑n * -(↑j + 1))|) = rexp (t * ↑m - t * ↑n) * (rexp (t * ↑n))⁻¹ ^ j
  · push_cast; rw [abs_of_neg (by linarith [show (0 : ℝ) ≤ n * j by positivity]), ← exp_neg, ← exp_nat_mul, ← exp_add]; /-> ⊢ rexp (-t * -(↑m + ↑n * -(↑j + 1))) = rexp (t * ↑m - t * ↑n + ↑j * -(t * ↑n)) -/ ring_nf
  --> ⊢ (rexp (t * ↑m))⁻¹ * (1 - (rexp (t * ↑n))⁻¹)⁻¹ + rexp (t * ↑m - t * ↑n) * (1 - (rexp (t * ↑n))⁻¹)⁻¹ ≤ 1 + 2 / (rexp (t * ↑n) - 1)
  have h2 := mul_nonneg (sub_nonneg.2 (one_le_exp (x := t * m) (by positivity))) (sub_nonneg.2 (show exp (t * m) ≤ exp (t * n) by gcongr))
  --> h2 : 0 ≤ (rexp (t * ↑m) - 1) * (rexp (t * ↑n) - rexp (t * ↑m))
  have := sub_pos.2 h1
  --> this : 0 < rexp (t * ↑n) - 1
  rw [exp_sub]; field_simp; /-> ⊢ rexp (t * ↑n) + rexp (t * ↑m) ^ 2 ≤ rexp (t * ↑m) * (rexp (t * ↑n) - 1 + 2) -/ linarith only [h2]

lemma fold_circle (ha : 0 < a) (hL : 160 ≤ a * n) (I : Finset ℤ) (F : ZMod n → ℝ) (hF : ∀ x, 0 ≤ F x) :
    ∑ x ∈ I, exp (-(a / 40) * |(x : ℝ)|) * F x ≤ 1.04 * ∑ x, F x := by
  have : 51 ≤ exp (a / 40 * n) := by
    grw [← show ((4 : ℕ) : ℝ) ≤ a / 40 * n by push_cast; linarith, ← exp_one_pow, ← exp_one_gt_d9]; /-> ⊢ 51 ≤ 2.7182818283 ^ 4 -/ norm_num
  have h := sum_nonneg (s := univ) fun x _ => hF x
  --> h : 0 ≤ ∑ i, F i
  grw [fold_le (by positivity) I F hF, ← this] <;> norm_num

def BoxLe (a ε : ℝ) (T : ZMod n → ZMod n → ZMod n → ℝ) (B : ℝ) : Prop := ∀ I : Finset ℤ,
  ∑ x ∈ I, exp (-(a * ε) * |(x : ℝ)|) * ∑ y ∈ I, exp (-(a / 40) * |(y : ℝ)|) * ∑ z ∈ I, exp (-(a / 40) * |(z : ℝ)|) * T x y z ^ 2 ≤ B

variable {T : ZMod n → ZMod n → ZMod n → ℝ}

lemma fold_two (ha : 0 < a) (hL : 160 ≤ a * n) (I : Finset ℤ) (T : ZMod n → ZMod n → ℝ) :
    ∑ y ∈ I, exp (-(a / 40) * |(y : ℝ)|) * ∑ z ∈ I, exp (-(a / 40) * |(z : ℝ)|) * T y z ^ 2 ≤ 1.04 ^ 2 * ∑ y, ∑ z, T y z ^ 2 := by
  grw [sq 1.04, mul_assoc, mul_sum, ← fold_circle ha hL I _ fun _ => by positivity]
  --> ⊢ … ≤ ∑ x ∈ I, rexp (-(a / 40) * |↑x|) * (1.04 * ∑ z, T (↑x) z ^ 2)
  gcongr 2; /-> y : ℤ;  a✝ : y ∈ I  ⊢ ∑ z ∈ I, rexp (-(a / 40) * |↑z|) * T ↑y ↑z ^ 2 ≤ 1.04 * ∑ z, T (↑y) z ^ 2 -/ exact fold_circle ha hL I (T _ · ^ 2) fun _ => sq_nonneg _

lemma boxLe_sum (ha : 0 < a) (hL : 160 ≤ a * n) (h : ∑ x, ∑ y, ∑ z, T x y z ^ 2 ≤ B) : BoxLe a 40⁻¹ T (1.04 ^ 3 * B) := fun I => by
  --> ⊢ ∑ x ∈ I, rexp (-(a * 40⁻¹) * |↑x|) * ∑ y ∈ I, rexp (-(a / 40) * |↑y|) * ∑ z ∈ I, rexp (-(a / 40) * |↑z|) * T ↑x ↑y ↑z ^ 2 ≤ 1.04 ^ 3 * B
  grw [← h, pow_succ' 1.04, mul_assoc, mul_sum, ← fold_circle ha hL I _ fun _ => by positivity]
  --> ⊢ … ≤ ∑ x ∈ I, rexp (-(a / 40) * |↑x|) * (1.04 ^ 2 * ∑ y, ∑ z, T (↑x) y z ^ 2)
  exact sum_le_sum fun _ _ => mul_le_mul_of_nonneg_left (fold_two ha hL ..) (exp_nonneg _)

lemma boxLe_sup (ha : 0 < a) (hL : 160 ≤ a * n) (hε : 0 < ε) (h1 : a * ε ≤ 0.001) (h : ∀ x, ∑ y, ∑ z, T x y z ^ 2 ≤ B / n) :
    BoxLe a ε T (2.001 * 1.04 ^ 2 / (ε * (a * n)) * B) := fun I => by
  --> ⊢ ∑ x ∈ I, rexp (-(a * ε) * |↑x|) * ∑ y ∈ I, rexp (-(a / 40) * |↑y|) * ∑ z ∈ I, rexp (-(a / 40) * |↑z|) * T ↑x ↑y ↑z ^ 2 ≤ 2.001 * 1.04 ^ 2 / (ε * (a * ↑n)) * B
  have h0 : 0 ≤ B / n := le_trans (by positivity) (h 0)
  refine le_trans (by gcongr 2; grw [fold_two ha hL, h]) ((fold_le (n := 1) (mul_pos ha hε) I (fun _ => 1.04 ^ 2 * (B / n))
    fun _ => by positivity).trans ?_)
  --> ⊢ (1 + 2 / (rexp (a * ε * ↑1) - 1)) * ∑ x, 1.04 ^ 2 * (B / ↑n) ≤ 2.001 * 1.04 ^ 2 / (ε * (a * ↑n)) * B
  grw [← le_sub_iff_add_le.2 (add_one_le_exp _), (one_le_div (by positivity)).2 h1]
  --> ⊢ (1e-3 / (a * ε) + 2 / (a * ε * ↑1)) * ∑ x, 1.04 ^ 2 * (B / ↑n) ≤ 2.001 * 1.04 ^ 2 / (ε * (a * ↑n)) * B
  simp; field_simp; /-> ⊢ (1e-3 + 2) * B / ↑n ≤ B * 2.001 / ↑n -/ exact le_of_eq (by ring)

variable {α : Type} {S : Finset α} {pos : α → Fin 3 → ℤ} {w rad : α → ℝ}

structure Sorted (a : ℝ) (w rad : α → ℝ) (pos : α → Fin 3 → ℤ) : Prop where
  inj : w.support.InjOn pos
  mono : ∀ x, w x ≠ 0 → StrictMono (pos x) ∧ ∀ i, a * |(pos x i : ℝ)| ≤ rad x

omit [NeZero n] in
lemma Sorted.cauchy (h : Sorted a w rad pos) (hε : 0 ≤ ε) (hQ : ∀ S, ∑ x ∈ S, exp ((ε + 0.05) * rad x) * w x ^ 2 ≤ Q) (hT : BoxLe a ε T B)
    (S) (i j k : Fin 3) (hτ : ![i, j, k].Bijective := by decide) :
    ∑ x ∈ S, ∑ σ : Equiv.Perm (Fin 3), |w x * T (pos x (σ i)) (pos x (σ j)) (pos x (σ k))| ≤ √(6 * Q * B) := by
  rw [← sum_filter_of_ne (p := (w · ≠ 0)) fun _ _ => mt (by simp +contextual), ← sum_product']
  --> ⊢ ∑ x ∈ {x ∈ S | w x ≠ 0} ×ˢ univ, |w x.1 * T ↑(pos x.1 (x.2 i)) ↑(pos x.1 (x.2 j)) ↑(pos x.1 (x.2 k))| ≤ √(6 * Q * B)
  set S' := S.filter (w · ≠ 0) ×ˢ (univ : Finset (Equiv.Perm (Fin 3)))
  --> ⊢ ∑ x ∈ S', |w x.1 * T ↑(pos x.1 (x.2 i)) ↑(pos x.1 (x.2 j)) ↑(pos x.1 (x.2 k))| ≤ √(6 * Q * B)
  let e (x : α × Equiv.Perm (Fin 3)) := (pos x.1 (x.2 i), pos x.1 (x.2 j), pos x.1 (x.2 k))
  have he : Set.InjOn e S' := by
    intro ⟨x, σ⟩ hx ⟨y, τ⟩ hy H
    --> x : α;  σ : Equiv.Perm (Fin 3);  hx : (x, σ) ∈ ↑S';  y : α;  τ : Equiv.Perm (Fin 3)
    --> hy : (y, τ) ∈ ↑S';  H : e (x, σ) = e (y, τ)  ⊢ (x, σ) = (y, τ)
    simp [S'] at hx hy
    --> hx : x ∈ S ∧ ¬w x = 0;  hy : y ∈ S ∧ ¬w y = 0
    replace H : pos x ∘ σ = pos y ∘ τ := funext <| hτ.2.forall.2 (by simpa [Fin.forall_fin_succ, e] using H)
    obtain rfl := h.1 hx.2 hy.2 (((h.2 x hx.2).1.range_inj (h.2 y hy.2).1).1 (by simpa using congrArg Set.range H))
    --> hy : x ∈ S ∧ ¬w x = 0;  H : pos x ∘ ⇑σ = pos x ∘ ⇑τ  ⊢ (x, σ) = (x, τ)
    exact congrArg _ (DFunLike.coe_injective ((h.2 x hx.2).1.injective.comp_left H))
  let F (x : ℤ × ℤ × ℤ) :=
    exp (-(a * ε) * |(x.1 : ℝ)|) * (exp (-(a / 40) * |(x.2.1 : ℝ)|) * (exp (-(a / 40) * |(x.2.2 : ℝ)|) * T x.1 x.2.1 x.2.2 ^ 2))
  have hF (x) : 0 ≤ F x := by positivity
  refine le_sqrt_of_sq_le ((sum_sq_le_sum_mul_sum_of_sq_le_mul (f := fun x => exp ((ε + 0.05) * rad x.1) * w x.1 ^ 2) S'
    (fun _ _ => by positivity) (fun x _ => hF (e x)) fun x hx => ?_).trans (mul_le_mul_of_nonneg ?_ ?_ (by positivity) (hT ∅)))
  --> x : α × Equiv.Perm (Fin 3);  hx : x ∈ S'  ⊢ … ^ 2 ≤ rexp ((ε + 5e-2) * rad x.1) * w x.1 ^ 2 * F (e x)
  · have := (h.2 _ (mem_filter.1 (mem_product.1 hx).1).2).2
    --> this : ∀ (i : Fin 3), a * |↑(pos x.1 i)| ≤ rad x.1
    simp only [F, e, ← mul_assoc (exp _) (exp _), ← exp_add]
    --> ⊢ … ≤ … * (rexp (-(a * ε) * |↑(pos x.1 (x.2 i))| + (-(a / 40) * |↑(pos x.1 (x.2 j))| + -(a / 40) * |↑(pos x.1 (x.2 k))|)) * T ↑(pos x.1 (x.2 i)) ↑(pos x.1 (x.2 j)) ↑(pos x.1 (x.2 k)) ^ 2)
    rw [sq_abs, mul_pow, mul_mul_mul_comm, ← exp_add]
    --> ⊢ w x.1 ^ 2 * … ≤ rexp ((ε + 5e-2) * rad x.1 + (-(a * ε) * |↑(pos x.1 (x.2 i))| + (-(a / 40) * |↑(pos x.1 (x.2 j))| + -(a / 40) * |↑(pos x.1 (x.2 k))|))) * (w x.1 ^ 2 * T ↑(pos x.1 (x.2 i)) ↑(pos x.1 (x.2 j)) ↑(pos x.1 (x.2 k)) ^ 2)
    exact le_mul_of_one_le_left (by positivity) (one_le_exp (by linear_combination ε * this (x.2 i) + (this (x.2 j) + this (x.2 k)) / 40))
  --> ⊢ ∑ i ∈ S', rexp ((ε + 5e-2) * rad i.1) * w i.1 ^ 2 ≤ 6 * Q
  · simpa [S', sum_product, Fintype.card_perm, Nat.factorial, ← mul_sum] using hQ _
  --> ⊢ ∑ i ∈ S', F (e i) ≤ B
  rw [← sum_image he]
  --> ⊢ ∑ x ∈ image e S', F x ≤ B
  generalize S'.image e = S
  --> S : Finset (ℤ × ℤ × ℤ)  ⊢ ∑ x ∈ S, F x ≤ B
  grw [← hT (S.biUnion fun x => {x.1, x.2.1, x.2.2})]
  --> ⊢ ∑ x ∈ S, F x ≤ ∑ x ∈ S.biUnion fun x => {x.1, x.2.1, x.2.2}, rexp (-(a * ε) * |↑x|) * ∑ y ∈ S.biUnion fun x => {x.1, x.2.1, x.2.2}, rexp (-(a / 40) * |↑y|) * ∑ z ∈ S.biUnion fun x => {x.1, x.2.1, x.2.2}, rexp (-(a / 40) * |↑z|) * T ↑x ↑y ↑z ^ 2
  simp only [mul_sum, ← sum_product']
  --> ⊢ ∑ x ∈ S, F x ≤ ∑ x ∈ (S.biUnion fun x => {x.1, x.2.1, x.2.2}) ×ˢ (S.biUnion fun x => {x.1, x.2.1, x.2.2}) ×ˢ …, rexp (-(a * ε) * |↑x.1|) * (rexp (-(a / 40) * |↑x.2.1|) * (rexp (-(a / 40) * |↑x.2.2|) * T ↑x.1 ↑x.2.1 ↑x.2.2 ^ 2))
  refine sum_le_sum_of_subset_of_nonneg (fun x hx => ?_) fun x _ _ => hF x
  --> x : ℤ × ℤ × ℤ;  hx : x ∈ S
  --> ⊢ x ∈ (S.biUnion fun x => {x.1, x.2.1, x.2.2}) ×ˢ (S.biUnion fun x => {x.1, x.2.1, x.2.2}) ×ˢ S.biUnion fun x => {x.1, x.2.1, x.2.2}
  simp only [mem_product, mem_biUnion]
  --> ⊢ (∃ a ∈ S, x.1 ∈ {a.1, a.2.1, a.2.2}) ∧ (∃ a ∈ S, x.2.1 ∈ {a.1, a.2.1, a.2.2}) ∧ ∃ a ∈ S, x.2.2 ∈ {a.1, a.2.1, a.2.2}
  exact ⟨⟨x, hx, by simp⟩, ⟨x, hx, by simp⟩, x, hx, by simp⟩

def rise (N k : ℕ) : ℝ := ∏ i ∈ range k, ((N : ℝ) + (i + 1 : ℕ))

def down (f : ℕ → ℝ) (k : ℕ) : Fock (ZMod n) → ℝ := nq fun N => f (N + k) / rise N k

def Inv (v : Fock (ZMod n)) : Prop := ∀ t : ZMod n, rename (· + t) v = v

lemma rise_pos (N k) : 0 < rise N k := prod_pos fun _ _ => by positivity

omit [NeZero n] in
lemma down_nonneg (hf : ∀ N, 0 < f N) (k) (u : Fock (ZMod n)) : 0 ≤ down f k u := nq_nonneg _ fun _ => (div_pos (hf _) (rise_pos ..)).le

lemma sum_down (hf : ∀ N, 0 < f N) (k) : ∑ x, down f (k + 1) (pderiv x u) ≤ down f k u := by
  refine (sum_nq_pderiv ..).trans_le (nq_mono _ ?_)
  --> ⊢ ∀ (k_1 : ℕ), f (k_1 - 1 + (k + 1)) / rise (k_1 - 1) (k + 1) * ↑k_1 ≤ f (k_1 + k) / rise k_1 k
  rintro (_ | N)
  --> ⊢ f (0 - 1 + (k + 1)) / rise (0 - 1) (k + 1) * ↑0 ≤ f (0 + k) / rise 0 k
  · simpa using (div_pos (hf _) (rise_pos ..)).le
  --> N : ℕ
  --> ⊢ f (N + 1 - 1 + (k + 1)) / rise (N + 1 - 1) (k + 1) * ↑(N + 1) ≤ f (N + 1 + k) / rise (N + 1) k
  rw [rise, prod_range_succ', ← div_div]
  --> ⊢ (f (N + 1 - 1 + (k + 1)) / ∏ k ∈ range k, (↑(N + 1 - 1) + ↑(k + 1 + 1))) / (↑(N + 1 - 1) + ↑(0 + 1)) * ↑(N + 1) ≤ f (N + 1 + k) / rise (N + 1) k
  simp [rise, add_assoc, add_comm 1, add_comm (1 : ℝ), N.cast_add_one_ne_zero, one_add_one_eq_two]

lemma Inv.down_le (h : Inv v) (hf : ∀ N, 0 < f N) (x) : down f 1 (pderiv x v) ≤ down f 0 v / n := by
  grw [← sum_down hf 0, sum_eq_card_nsmul (b := down f 1 (pderiv x v)) fun y _ => ?_]
  --> ⊢ down f 1 ((pderiv x) v) ≤ #univ • down f 1 ((pderiv x) v) / ↑n
  · simp [NeZero.ne]
  --> y : ZMod n;  x✝ : y ∈ univ  ⊢ down f (0 + 1) ((pderiv y) v) = down f 1 ((pderiv x) v)
  have i := add_left_injective (y - x)
  --> i : Function.Injective fun x_1 => x_1 + (y - x)
  rw [down, nq, nq, ← fip_rename i (pderiv x v), ← funN_rename, ← pderiv_rename i, h, add_sub_cancel]

structure Adm (f g c : ℕ → ℝ) : Prop where
  left : ∀ N, 0 < f N
  right : ∀ N, 0 < g N
  le : ∀ k < 4, ∀ N, rise N (3 - k) * rise N k / (f (N + (3 - k)) * g (N + k)) ≤ c k

lemma Adm.c_pos (h : Adm f g c) (k) (hk : k < 4 := by decide) : 0 < c k :=
  (div_pos (mul_pos (rise_pos ..) (rise_pos ..)) (mul_pos (h.1 _) (h.2 _))).trans_le (h.3 k hk 0)

omit [NeZero n] in
lemma Adm.fip_sq (h : Adm f g c) (k) (hk : k < 4 := by decide) : fip u v ^ 2 ≤ c k * down f (3 - k) u * down g k v := by
  have p (N) := div_pos (h.2 (N + k)) (rise_pos N k)
  --> p : ∀ (N : ℕ), 0 < g (N + k) / rise N k
  have := fip_sq_le (funN (fun N => (√(g (N + k) / rise N k))⁻¹) u) (funN (fun N => √(g (N + k) / rise N k)) v)
  --> this : fip ((funN fun N => (√(g (N + k) / rise N k))⁻¹) u) ((funN fun N => √(g (N + k) / rise N k)) v) ^ 2 ≤ fip ((funN fun N => (√(g (N + k) / rise N k))⁻¹) u) ((funN fun N => (√(g (N + k) / rise N k))⁻¹) u) * fip ((funN fun N => √(g (N + k) / rise N k)) v) ((funN fun N => √(g (N + k) / rise N k)) v)
  rw [fip_funN_self, fip_funN_self, fip_funN_left, funN_funN] at this
  --> this : fip u ((funN fun k_1 => (√(g (k_1 + k) / rise k_1 k))⁻¹ * √(g (k_1 + k) / rise k_1 k)) v) ^ 2 ≤ nq (fun k_1 => (√(g (k_1 + k) / rise k_1 k))⁻¹ ^ 2) u * nq (fun k_1 => √(g (k_1 + k) / rise k_1 k) ^ 2) v
  simp only [inv_pow, sq_sqrt (p _).le, inv_mul_cancel₀ (sqrt_pos.2 (p _)).ne', funN_const, one_smul] at this
  --> this : fip u v ^ 2 ≤ nq (fun k_1 => (g (k_1 + k) / rise k_1 k)⁻¹) u * nq (fun k_1 => g (k_1 + k) / rise k_1 k) v
  rw [down, ← nq_const_mul]
  --> ⊢ fip u v ^ 2 ≤ nq (fun k_1 => c k * (f (k_1 + (3 - k)) / rise k_1 (3 - k))) u * down g k v
  refine this.trans (mul_le_mul_of_nonneg_right (nq_mono _ fun N => ?_) (down_nonneg h.2 ..))
  --> N : ℕ  ⊢ (g (N + k) / rise N k)⁻¹ ≤ c k * (f (N + (3 - k)) / rise N (3 - k))
  have := h.1 (N + (3 - k)); have := rise_pos N (3 - k)
  --> this✝ : 0 < f (N + (3 - k));  this : 0 < rise N (3 - k)
  grw [← h.3 k hk N]; /-> ⊢ (g (N + k) / rise N k)⁻¹ ≤ rise N (3 - k) * rise N k / (f (N + (3 - k)) * g (N + k)) * (f (N + (3 - k)) / rise N (3 - k)) -/ exact le_of_eq (by field_simp)

lemma Adm.sums (h : Adm f g c) (hv : Inv v) (u) : letI B := down f 0 u * down g 0 v
    ∑ x, ∑ y, ∑ z, fip (pderiv z (pderiv y (pderiv x u))) v ^ 2 ≤ c 0 * B ∧
    (∀ x, ∑ y, ∑ z, fip (pderiv z (pderiv y u)) (pderiv x v) ^ 2 ≤ c 1 * B / n) ∧
    (∀ x, ∑ y, ∑ z, fip (pderiv y u) (pderiv z (pderiv x v)) ^ 2 ≤ c 2 * B / n) ∧
    ∀ x, ∑ y, ∑ z, fip u (pderiv z (pderiv y (pderiv x v))) ^ 2 ≤ c 3 * B / n := by
  have l {k i} (hk : k < 4) {u v : Fock (ZMod n)} {F : ZMod n → ℝ} {j} (H : ∀ x, F x ≤ c k * down f (i + 1) (pderiv x u) * down g j v) :
      ∑ x, F x ≤ c k * down f i u * down g j v := by
    have := h.c_pos k hk; have := down_nonneg h.2 j v
    --> this✝ : 0 < c k;  this : 0 ≤ down g j v
    grw [sum_le_sum fun x _ => H x, ← sum_mul, ← mul_sum, sum_down h.1]
  have r {k i} (hk : k < 4) {u v : Fock (ZMod n)} {F : ZMod n → ℝ} {j} (H : ∀ x, F x ≤ c k * down f i u * down g (j + 1) (pderiv x v)) :
      ∑ x, F x ≤ c k * down f i u * down g j v := by
    have := h.c_pos k hk; have := down_nonneg h.1 i u
    --> this✝ : 0 < c k;  this : 0 ≤ down f i u
    grw [sum_le_sum fun x _ => H x, ← mul_sum, sum_down h.2]
  have e (k) (hk : k < 4) (x) : c k * down f 0 u * down g 1 (pderiv x v) ≤ c k * (down f 0 u * down g 0 v) / n := by
    have := h.c_pos k hk; have := down_nonneg h.1 0 u
    --> this✝ : 0 < c k;  this : 0 ≤ down f 0 u
    grw [hv.down_le h.2, mul_div, mul_assoc]
  refine ⟨le_of_le_of_eq ?_ (mul_assoc ..), fun x => le_trans ?_ (e _ (by decide) x), fun x => le_trans ?_ (e _ (by decide) x),
    fun x => le_trans ?_ (e _ (by decide) x)⟩
  --> ⊢ ∑ x, ∑ y, ∑ z, fip ((pderiv z) ((pderiv y) ((pderiv x) u))) v ^ 2 ≤ c 0 * down f 0 u * down g 0 v
  exacts [l (by decide) fun _ => l (by decide) fun _ => l (by decide) fun _ => h.fip_sq 0, l (by decide) fun _ => l (by decide) fun _ => h.fip_sq 1,
    l (by decide) fun _ => r (by decide) fun _ => h.fip_sq 2, r (by decide) fun _ => r (by decide) fun _ => h.fip_sq 3]

def locC (A B : ℝ) (c : ℕ → ℝ) : ℝ := √A * √(c 0) + √B * (3 * √(c 1) + 3 * √(c 2) + √(c 3))

def Loc (A B : ℝ) (G : Fock (ZMod n)) (Q : ℝ) : Prop :=
  ∀ f g c u v, Adm f g c → Inv v → fip u (wmul G v) ≤ √Q * √(nq f u) * (locC A B c * √(nq g v))

def WSum (F : α → Fock (ZMod n)) (G : Fock (ZMod n)) : Prop := ∀ φ : Fock (ZMod n) →ₗ[ℝ] ℝ, HasSum (fun x => φ (F x)) (φ G)

theorem Sorted.exists_loc {A : ℝ} (h : Sorted a w rad pos) (ha : 0 < a) (hL : 160 ≤ a * n) (hε : 0 < ε) (h1 : a * ε ≤ 0.001) (h0 : 0 ≤ Q)
    (hA : 0 ≤ A) (hQ : ∀ S, ∑ x ∈ S, exp ((40⁻¹ + 0.05) * rad x) * w x ^ 2 ≤ A / 2 * (1.01 * Q))
    (hQ' : ∀ S, ∑ x ∈ S, exp ((ε + 0.05) * rad x) * w x ^ 2 ≤ 1.01 * Q) :
    ∃ G, WSum (fun x => w x • ∏ i, X (pos x i : ZMod n)) G ∧ Loc (0.095 * A) (0.37 / (ε * (a * n))) G Q := by
  have k0 {T B} (hT S i j k τ) := h.cauchy (by norm_num) hQ (boxLe_sum (T := T) (B := B) ha hL hT) S i j k τ
  --> k0 : ∀ {T : ZMod n → ZMod n → ZMod n → ℝ} {B : ℝ}, ∑ x, ∑ y, ∑ z, T x y z ^ 2 ≤ B → ∀ (S : Finset α) (i j k : Fin 3), Function.Bijective ![i, j, k] → ∑ x ∈ S, ∑ σ, |w x * T ↑(pos x (σ i)) ↑(pos x (σ j)) ↑(pos x (σ k))| ≤ √(6 * (A / 2 * (1.01 * Q)) * (1.04 ^ 3 * B))
  have k1 {T B} (hT S i j k τ) := h.cauchy hε.le hQ' (boxLe_sup (T := T) (B := B) ha hL hε h1 hT) S i j k τ
  --> k1 : ∀ {T : ZMod n → ZMod n → ZMod n → ℝ} {B : ℝ}, (∀ (x : ZMod n), ∑ y, ∑ z, T x y z ^ 2 ≤ B / ↑n) → ∀ (S : Finset α) (i j k : Fin 3), Function.Bijective ![i, j, k] → ∑ x ∈ S, ∑ σ, |w x * T ↑(pos x (σ i)) ↑(pos x (σ j)) ↑(pos x (σ k))| ≤ √(6 * (1.01 * Q) * (2.001 * 1.04 ^ 2 / (ε * (a * ↑n)) * B))
  have hw : Summable w := .of_abs <| summable_of_sum_le (fun _ => abs_nonneg _) fun S => (k0 (T := 1) le_rfl S 0 1 2 (by decide)).trans' <|
    sum_le_sum fun x _ => le_trans (by simp) (single_le_sum (fun _ _ => abs_nonneg _) (mem_univ 1))
  have hG : WSum (fun x => w x • ∏ i, X (pos x i : ZMod n))
      (∑ y : Fin 3 → ZMod n, (∑' x, {x | (fun i => (pos x i : ZMod n)) = y}.indicator w x) • ∏ i, X (y i)) := fun φ => by
    --> φ : Fock (ZMod n) →ₗ[ℝ] ℝ
    --> ⊢ HasSum (fun x => φ ((fun x => w x • ∏ i, X ↑(pos x i)) x)) (φ (∑ y, (∑' (x : α), {x | (fun i => ↑(pos x i)) = y}.indicator w x) • ∏ i, X (y i)))
    simp only [map_sum, map_smul]
    --> ⊢ HasSum (fun x => w x • φ (∏ i, X ↑(pos x i))) (∑ x, (∑' (x_1 : α), {x_2 | (fun i => ↑(pos x_2 i)) = x}.indicator w x_1) • φ (∏ i, X (x i)))
    exact (hasSum_sum fun y _ => (hw.indicator _).hasSum.smul_const _).congr_fun (by simp [Set.indicator_apply])
  refine ⟨_, hG, fun f g c u v hc hv => ?_⟩
  --> f g c : ℕ → ℝ;  u v : Fock (ZMod n);  hc : Adm f g c;  hv : Inv v
  --> ⊢ fip u ((wmul (∑ y, (∑' (x : α), {x | (fun i => ↑(pos x i)) = y}.indicator w x) • ∏ i, X (y i))) v) ≤ √Q * √(nq f u) * (locC (95e-3 * A) (0.37 / (ε * (a * ↑n))) c * √(nq g v))
  refine hasSum_le_of_sum_le (hG ⟨⟨fun G => fip u (wmul G v), by simp [fip_add_right]⟩, by simp [fip_smul_right]⟩) fun S => ?_
  --> S : Finset α
  --> ⊢ ∑ i ∈ S, { toFun := fun G => fip u ((wmul G) v), map_add' := ⋯, map_smul' := ⋯ } ((fun x => w x • ∏ i, X ↑(pos x i)) i) ≤ …
  obtain ⟨c0, c1, c2, c3⟩ := hc.sums hv u
  --> c0 : ∑ x, ∑ y, ∑ z, fip ((pderiv z) ((pderiv y) ((pderiv x) u))) v ^ 2 ≤ c 0 * (down f 0 u * down g 0 v)
  --> c1 : ∀ (x : ZMod n), ∑ y, ∑ z, fip ((pderiv z) ((pderiv y) u)) ((pderiv x) v) ^ 2 ≤ c 1 * (down f 0 u * down g 0 v) / ↑n
  --> c2 : ∀ (x : ZMod n), ∑ y, ∑ z, fip ((pderiv y) u) ((pderiv z) ((pderiv x) v)) ^ 2 ≤ c 2 * (down f 0 u * down g 0 v) / ↑n
  --> c3 : ∀ (x : ZMod n), ∑ y, ∑ z, fip u ((pderiv z) ((pderiv y) ((pderiv x) v))) ^ 2 ≤ c 3 * (down f 0 u * down g 0 v) / ↑n
  have := add_le_add (add_le_add (k0 c0 S 0 1 2 (by decide)) (k1 c3 S 0 1 2 (by decide))) (add_le_add
    (add_le_add_three (k1 c1 S 0 1 2 (by decide)) (k1 c1 S 1 0 2 (by decide)) (k1 c1 S 2 0 1 (by decide)))
    (add_le_add_three (k1 c2 S 0 1 2 (by decide)) (k1 c2 S 1 0 2 (by decide)) (k1 c2 S 0 2 1 (by decide))))
  simp only [← sum_add_distrib] at this
  refine le_of_mul_le_mul_left (a := 6) (le_trans ?_ (this.trans ?_)) (by norm_num)
  · rw [mul_sum]
    refine sum_le_sum fun x _ => le_trans (by simp [Fintype.card_perm, Nat.factorial, fip_smul_right])
      (card_nsmul_le_sum _ _ (w x * fip u (wmul (∏ i, X (pos x i : ZMod n)) v)) fun σ _ => ?_)
    --> x : α;  x✝¹ : x ∈ S;  σ : Equiv.Perm (Fin 3);  x✝ : σ ∈ univ  ⊢ (long)
    rw [← Equiv.prod_comp σ]
    simp only [Fin.prod_univ_three, mul_assoc, wmul_X_mul, wmul_X, fip_add_right, fip_X_mul_right]
    repeat grw [← le_abs_self]
    linarith only
  have e {x y z : ℝ} (k) (hz : 0 ≤ z) (h : x * y ≤ 6 ^ 2 * (Q * z)) (hk : k < 4) :
      √(x * (y * (c k * (down f 0 u * down g 0 v)))) ≤ 6 * (√Q * √z) * (√(c k) * (√(nq f u) * √(nq g v))) := by
    have := hc.c_pos k hk; have := down_nonneg hc.1 0 u; have := down_nonneg hc.2 0 v
    --> this✝¹ : 0 < c k;  this✝ : 0 ≤ down f 0 u;  this : 0 ≤ down g 0 v
    grw [← mul_assoc, h]
    --> ⊢ √(6 ^ 2 * (Q * z) * (c k * (down f 0 u * down g 0 v))) ≤ 6 * (√Q * √z) * (√(c k) * (√(nq f u) * √(nq g v)))
    simp (disch := positivity) only [sqrt_mul, sqrt_sq]
    --> ⊢ 6 * (√Q * √z) * (√(c k) * (√(down f 0 u) * √(down g 0 v))) ≤ …
    simp [down, rise]
  have hn := NeZero.pos n
  --> hn : 0 < n  ⊢ (long)
  have e1 (k) := e (x := 6 * (1.01 * Q)) (y := 2.001 * 1.04 ^ 2 / (ε * (a * n))) (z := 0.37 / (ε * (a * n))) k (by positivity)
    (by field_simp; /-> k : ℕ  ⊢ 1.01 * Q * 2.001 * 1.04 ^ 2 ≤ 6 * Q * 0.37 -/ linarith only [h0])
  --> e1 : ∀ k < 4, √(6 * (1.01 * Q) * (2.001 * 1.04 ^ 2 / (ε * (a * ↑n)) * (c k * (down f 0 u * down g 0 v)))) ≤ 6 * (√Q * √(0.37 / (ε * (a * ↑n)))) * (√(c k) * (√(nq f u) * √(nq g v)))
  --> ⊢ (long)
  grw [e1 1 (by decide), e1 2 (by decide), e1 3 (by decide), e (z := 0.095 * A) 0 (by positivity) (by linarith only [mul_nonneg h0 hA]) (by decide), locC]
  linarith only

end
end Phi.Coarse
end

section -- Mpo.Kin
/-! `dΓ` of circulants, and the symbol of a truncated geometric kernel. -/

namespace Phi.Mpo
open MvPolynomial Finset Fock Gauss Real

variable {n : ℕ} [NeZero n] (p q : Fock (ZMod n))

theorem circ_sum {α : Type} (s : Finset α) (σ : α → ℕ → ℝ) : ∑ a ∈ s, circ n (σ a) = circ n fun k => ∑ a ∈ s, σ a k := by
  induction s using Finset.cons_induction <;> simp [circ_add, *]

theorem circ_cos_apply (t : ℕ) (x y : ZMod n) :
    2 * circ n (fun k => cos (t * (2 * π * k / n))) x y = (if x + t = y then 1 else 0) + if y + t = x then 1 else 0 := by
  have h (k : ZMod n) : cos (t * (2 * π * zabs k / n)) = cosK k t := by
    rw [← Int.cast_natCast t, ← Polynomial.Chebyshev.T_real_cos, cos_zabs, Polynomial.Chebyshev.T_real_cos, cosK_eq_re,
      show k * t = ((k.val * t : ℤ) : ZMod n) by simp, ZMod.stdAddChar_coe, ← Complex.exp_ofReal_mul_I_re]
    --> ⊢ (Complex.exp (↑(↑↑t * (2 * π * ↑k.val / ↑n)) * Complex.I)).re = (Complex.exp (2 * ↑π * Complex.I * ↑(↑k.val * ↑t) / ↑n)).re
    push_cast; /-> ⊢ (Complex.exp (↑t * (2 * ↑π * ↑k.val / ↑n) * Complex.I)).re = (Complex.exp (2 * ↑π * Complex.I * (↑k.val * ↑t) / ↑n)).re -/ ring_nf
  have h' : x - y - t = 0 ↔ y + t = x := by rw [sub_sub, sub_eq_zero, eq_comm]
  simp only [circ, Matrix.of_apply, h, cosK_mul, ← sum_div, sum_add_distrib, sum_cosK, sub_add_eq_add_sub, h']
  --> ⊢ 2 * (((if x + ↑t - y = 0 then ↑n else 0) + if y + ↑t = x then ↑n else 0) / 2 / ↑n) = …
  have := NeZero.pos n
  --> this : 0 < n
  field_simp
  --> ⊢ … = ↑n * ((if x + ↑t = y then 1 else 0) + if y + ↑t = x then 1 else 0)
  simp [sub_eq_zero, mul_add]

theorem dGamma_circ_cos (t : ℕ) : (2 : ℝ) • dGamma (circ n fun k => cos (t * (2 * π * k / n))) p =
    ∑ x, (X x * pderiv (x + t : ZMod n) p + X (x + t : ZMod n) * pderiv x p) := by
  rw [← LinearMap.smul_apply, ← dGamma_smul]
  --> ⊢ (dGamma (2 • circ n …)) p = …
  simp only [dGamma, Matrix.smul_apply, smul_eq_mul, circ_cos_apply, add_smul, sum_add_distrib]
  --> ⊢ (∑ x, ∑ x_1, (if x + ↑t = x_1 then 1 else 0) • (LinearMap.mulLeft ℝ (X x) * ↑(pderiv x_1)) + ∑ x, ∑ x_1, (if x_1 + ↑t = x then 1 else 0) • (LinearMap.mulLeft ℝ (X x) * ↑(pderiv x_1))) p = ∑ x, X x * (pderiv (x + ↑t)) p + ∑ x, X (x + ↑t) * (pderiv x) p
  nth_rw 2 [sum_comm]
  --> ⊢ (… + ∑ y, ∑ x, (if y + ↑t = x then 1 else 0) • (LinearMap.mulLeft ℝ (X x) * ↑(pderiv y))) p = …
  simp

theorem fip_dGamma_khat2 (L : ℝ) (h : ∀ t : ZMod n, rename (· + t) p = p) : fip p (dGamma (circ n (khat2 L n)) p) =
    (n / L) ^ 2 * n * fip (pderiv 1 p - pderiv 0 p) (pderiv 1 p - pderiv 0 p) := by
  have h1 (x t : ZMod n) : fip (pderiv x p) (pderiv (x + t) p) = fip (pderiv 0 p) (pderiv t p) := by
    have := add_left_injective x
    --> this : Function.Injective fun x_1 => x_1 + x
    rw [← fip_rename this (pderiv 0 p), ← pderiv_rename this, ← pderiv_rename this, h, zero_add, add_comm]
  have h0 := (h1 · 0)
  --> h0 : ∀ (x : ZMod n), fip ((pderiv x) p) ((pderiv (x + 0)) p) = fip ((pderiv 0) p) ((pderiv 0) p)
  have h2 := congrArg (fip p) (dGamma_circ_cos p 1)
  --> h2 : fip p (2 • (dGamma (circ n fun k => cos (↑1 * (2 * π * ↑k / ↑n)))) p) = fip p (∑ x, (X x * (pderiv (x + ↑1)) p + X (x + ↑1) * (pderiv x) p))
  simp only [Nat.cast_one, one_mul, fip_sum_right, fip_add_right, fip_X_mul_right, fip_comm (pderiv (_ + 1) p), h1,
    add_zero] at h2 h0
  --> h2 : fip p (2 • (dGamma (circ n fun k => cos (2 * π * ↑k / ↑n))) p) = ∑ x, (fip ((pderiv 0) p) ((pderiv 1) p) + fip ((pderiv 0) p) ((pderiv 1) p))
  --> h0 : ∀ (x : ZMod n), fip ((pderiv x) p) ((pderiv x) p) = fip ((pderiv 0) p) ((pderiv 0) p)
  rw [funext (khat2_eq_cos L n), ← circ_smul, ← circ_sub, ← circ_smul]
  --> ⊢ fip p ((dGamma ((↑n / L) ^ 2 • ((circ n fun x => 2) - 2 • circ n fun x => cos (2 * π * ↑x / ↑n)))) p) = …
  simp only [circ_const, dGamma_smul, dGamma_sub, dGamma_id, LinearMap.smul_apply, LinearMap.sub_apply]
  --> ⊢ fip p ((↑n / L) ^ 2 • (2 • (funN Nat.cast) p - 2 • (dGamma (circ n fun x => cos (2 * π * ↑x / ↑n))) p)) = …
  rw [fip_smul_right, fip_sub_right, h2, fip_smul_right, ← nq, ← sum_fip_pderiv, sum_congr rfl fun x _ => h0 x]
  --> ⊢ (↑n / L) ^ 2 * (2 * ∑ x, fip ((pderiv 0) p) ((pderiv 0) p) - ∑ x, (fip ((pderiv 0) p) ((pderiv 1) p) + fip ((pderiv 0) p) ((pderiv 1) p))) = …
  simp [fip_sub_left, fip_sub_right, h0 1, fip_comm (pderiv 1 p) (pderiv 0 p)]
  --> ⊢ (↑n / L) ^ 2 * (2 * (↑n * fip ((pderiv 0) p) ((pderiv 0) p)) - (↑n * fip ((pderiv 0) p) ((pderiv 1) p) + ↑n * fip ((pderiv 0) p) ((pderiv 1) p))) = (↑n / L) ^ 2 * ↑n * (fip ((pderiv 0) p) ((pderiv 0) p) - fip ((pderiv 0) p) ((pderiv 1) p) - (fip ((pderiv 0) p) ((pderiv 1) p) - fip ((pderiv 0) p) ((pderiv 0) p)))
  ring

theorem fip_dGamma_circ (σ : ℕ → ℝ) :
    fip p (dGamma (circ n σ) q) = ∑ k : ZMod n, σ (zabs k) * fip (ann (hartley n · k) p) (ann (hartley n · k) q) := by
  rw [fip_dGamma, circ_eq_spec, spec, Matrix.mul_assoc, gramF_mul]
  --> ⊢ ∑ k, fip (∑ i, hartley n i k • (pderiv i) p) (∑ j, ((Matrix.diagonal fun k => σ (zabs k)) * (hartley n).transpose) k j • (pderiv j) q) = …
  simp only [Matrix.diagonal_mul, Matrix.transpose_apply, ← smul_smul, ← smul_sum, fip_smul_right, ann_apply]

theorem abs_fip_dGamma_circ_le {σ f g : ℕ → ℝ} (hf : ∀ k, |σ k| ≤ f k) (hg : ∀ k, |σ k| ≤ g k) :
    |fip p (dGamma (circ n σ) q)| ≤ √(fip p (dGamma (circ n f) p)) * √(fip q (dGamma (circ n g) q)) := by
  have hf' (k) := (abs_nonneg _).trans (hf k)
  --> hf' : ∀ (k : ℕ), 0 ≤ f k
  rw [← sqrt_mul (dGamma_nonneg (circ_posSemidef fun k _ => hf' k) p)]
  --> ⊢ |fip p ((dGamma (circ n σ)) q)| ≤ √(fip p ((dGamma (circ n f)) p) * fip q ((dGamma (circ n g)) q))
  simp only [fip_dGamma_circ]
  --> ⊢ |∑ k, σ (zabs k) * fip ((ann fun x => hartley n x k) p) ((ann fun x => hartley n x k) q)| ≤ √((∑ k, f (zabs k) * fip ((ann fun x => hartley n x k) p) ((ann fun x => hartley n x k) p)) * ∑ k, g (zabs k) * fip ((ann fun x => hartley n x k) q) ((ann fun x => hartley n x k) q))
  refine abs_le_sqrt (sum_sq_le_sum_mul_sum_of_sq_le_mul _ (fun k _ => mul_nonneg (hf' _) (fip_self_nonneg _))
    (fun k _ => mul_nonneg ((abs_nonneg _).trans (hg _)) (fip_self_nonneg _)) fun k _ => ?_)
  --> k : ZMod n;  x✝ : k ∈ univ  ⊢ (σ (zabs k) * …) ^ 2 ≤ … * (g (zabs k) * …)
  rw [mul_pow, mul_mul_mul_comm, ← sq_abs, sq]
  --> ⊢ |σ (zabs k)| * |σ (zabs k)| * … ^ 2 ≤ f (zabs k) * g (zabs k) * (… * …)
  exact mul_le_mul_of_nonneg (mul_le_mul (hf _) (hg _) (abs_nonneg _) (hf' _)) (fip_sq_le ..) (by positivity)
    (mul_nonneg (fip_self_nonneg _) (fip_self_nonneg _))

theorem geom_cos_sum (q θ : ℝ) (K : ℕ) : (∑ d ∈ range K, q ^ d * cos ((d + 1 : ℕ) * θ)) * (1 - 2 * q * cos θ + q ^ 2) =
    cos θ - q - q ^ K * (cos (K * θ) * (cos θ - q) - sin (K * θ) * sin θ) := by
  induction K with
  --> ⊢ (∑ d ∈ range 0, q ^ d * cos (↑(d + 1) * θ)) * (1 - 2 * q * cos θ + q ^ 2) = cos θ - q - q ^ 0 * (cos (↑0 * θ) * (cos θ - q) - sin (↑0 * θ) * sin θ)
  | zero => simp
  | succ K ih =>
    --> ih : (∑ d ∈ range K, q ^ d * cos (↑(d + 1) * θ)) * (1 - 2 * q * cos θ + q ^ 2) = cos θ - q - q ^ K * (cos (↑K * θ) * (cos θ - q) - sin (↑K * θ) * sin θ)
    --> ⊢ (∑ d ∈ range (K + 1), q ^ d * cos (↑(d + 1) * θ)) * (1 - 2 * q * cos θ + q ^ 2) = cos θ - q - q ^ (K + 1) * (cos (↑(K + 1) * θ) * (cos θ - q) - sin (↑(K + 1) * θ) * sin θ)
    rw [sum_range_succ, add_mul, ih, Nat.cast_succ, add_one_mul, cos_add, sin_add]
    --> ⊢ cos θ - q - q ^ K * (cos (↑K * θ) * (cos θ - q) - sin (↑K * θ) * sin θ) + q ^ K * (cos (↑K * θ) * cos θ - sin (↑K * θ) * sin θ) * (1 - 2 * q * cos θ + q ^ 2) = cos θ - q - q ^ (K + 1) * ((cos (↑K * θ) * cos θ - sin (↑K * θ) * sin θ) * (cos θ - q) - (sin (↑K * θ) * cos θ + cos (↑K * θ) * sin θ) * sin θ)
    linear_combination -q ^ (K + 1) * cos (K * θ) * sin_sq_add_cos_sq θ

theorem abs_geom_cos_sub_le {x : ℝ} (h0 : 0 < x) (h1 : x ≤ 1 / 2) (θ : ℝ) (K : ℕ) :
    |x * ∑ d ∈ range K, (1 - x) ^ d * cos ((d + 1 : ℕ) * θ) - x ^ 2 / (x ^ 2 + (2 - 2 * cos θ))| ≤ x + (1 - x) ^ K := by
  have h := geom_cos_sum (1 - x) θ K
  --> h : (∑ d ∈ range K, (1 - x) ^ d * cos (↑(d + 1) * θ)) * (1 - 2 * (1 - x) * cos θ + (1 - x) ^ 2) = cos θ - (1 - x) - (1 - x) ^ K * (cos (↑K * θ) * (cos θ - (1 - x)) - sin (↑K * θ) * sin θ)
  obtain ⟨u, hu, hc⟩ : ∃ u, 0 ≤ u ∧ cos θ = 1 - u / 2 := ⟨2 - 2 * cos θ, by linarith [cos_le_one θ], by ring⟩
  have ht : (cos (K * θ) * (cos θ - (1 - x)) - sin (K * θ) * sin θ) ^ 2 ≤ x ^ 2 + (1 - x) * u :=
    calc _ ≤ (sin (K * θ) ^ 2 + cos (K * θ) ^ 2) * ((cos θ - (1 - x)) ^ 2 + sin θ ^ 2) := by
          linarith [sq_nonneg (sin (K * θ) * (cos θ - (1 - x)) + cos (K * θ) * sin θ)]
      _ = _ := by rw [sin_sq, sin_sq, hc]; /-> ⊢ (1 - cos (↑K * θ) ^ 2 + cos (↑K * θ) ^ 2) * ((1 - u / 2 - (1 - x)) ^ 2 + (1 - (1 - u / 2) ^ 2)) = x ^ 2 + (1 - x) * u -/ ring
  have hq : 0 < 1 - x := by linarith
  have hD : 0 < x ^ 2 + (1 - x) * u := by positivity
  generalize cos (K * θ) * _ - _ = t at h ht
  --> t : ℝ;  h : … = cos θ - (1 - x) - (1 - x) ^ K * t;  ht : t ^ 2 ≤ x ^ 2 + (1 - x) * u
  generalize ∑ d ∈ range K, (1 - x) ^ d * _ = S at h ⊢
  --> S : ℝ;  h : S * (1 - 2 * (1 - x) * cos θ + (1 - x) ^ 2) = cos θ - (1 - x) - (1 - x) ^ K * t
  --> ⊢ |x * S - x ^ 2 / (x ^ 2 + (2 - 2 * cos θ))| ≤ x + (1 - x) ^ K
  obtain rfl : S = (x - u / 2 - (1 - x) ^ K * t) / (x ^ 2 + (1 - x) * u) := by
    rw [eq_div_iff hD.ne']; rw [hc] at h; /-> h : S * (1 - 2 * (1 - x) * (1 - u / 2) + (1 - x) ^ 2) = 1 - u / 2 - (1 - x) - (1 - x) ^ K * t  ⊢ S * (x ^ 2 + (1 - x) * u) = x - u / 2 - (1 - x) ^ K * t -/ linarith
  --> ⊢ |x * ((x - u / 2 - (1 - x) ^ K * t) / (x ^ 2 + (1 - x) * u)) - x ^ 2 / (x ^ 2 + (2 - 2 * cos θ))| ≤ x + (1 - x) ^ K
  calc _ = |x * (u * (x ^ 2 - u) / (2 * (x ^ 2 + (1 - x) * u) * (x ^ 2 + u))) -
        (1 - x) ^ K * (x * t / (x ^ 2 + (1 - x) * u))| := by
        rw [show 2 - 2 * cos θ = u by linarith]; congr 1
        --> ⊢ … - x ^ 2 / (x ^ 2 + u) = …
        generalize hd : x ^ 2 + (1 - x) * u = d at hD
        --> d : ℝ;  hd : x ^ 2 + (1 - x) * u = d;  hD : 0 < d
        --> ⊢ x * ((x - u / 2 - (1 - x) ^ K * t) / d) - x ^ 2 / (x ^ 2 + u) = x * (u * (x ^ 2 - u) / (2 * d * (x ^ 2 + u))) - (1 - x) ^ K * (x * t / d)
        field_simp; subst hd; /-> hD : 0 < x ^ 2 + (1 - x) * u  ⊢ (x * 2 - u - 2 * (1 - x) ^ K * t) * (x ^ 2 + u) - x * 2 * (x ^ 2 + (1 - x) * u) = u * (x ^ 2 - u) - 2 * (1 - x) ^ K * t * (x ^ 2 + u) -/ ring
    _ ≤ _ := by
      refine (abs_sub _ _).trans (add_le_add ?_ ?_) <;> rw [abs_mul, abs_of_pos (by positivity)] <;>
        refine mul_le_of_le_one_right (by positivity) ?_ <;>
        rw [abs_div, div_le_one (by positivity)] <;> refine (abs_le.2 ?_).trans (le_abs_self _)
      --> ⊢ -… ≤ u * (x ^ 2 - u) ∧ u * (x ^ 2 - u) ≤ 2 * (x ^ 2 + (1 - x) * u) * (x ^ 2 + u)
      · have : 0 ≤ 1 / 2 - x := by linarith
        constructor <;> linarith [show 0 ≤ (1 / 2 - x) * u * (x ^ 2 + u) by positivity, sq_nonneg u, sq_nonneg (x ^ 2),
          mul_nonneg hu (sq_nonneg x)]
      --> ⊢ -(x ^ 2 + (1 - x) * u) ≤ x * t ∧ x * t ≤ x ^ 2 + (1 - x) * u
      · constructor <;> linarith [sq_nonneg (x - t), sq_nonneg (x + t), mul_nonneg hu hq.le]

/-- The lattice version of `k² / (k² + s²)`. -/
noncomputable def geomSymb (a s : ℝ) (n K k : ℕ) : ℝ :=
  1 - a * s * ∑ d ∈ range K, (1 - a * s) ^ d * cos ((d + 1 : ℕ) * (2 * π * k / n))

theorem abs_geomSymb_sub_le {L s : ℝ} (hL : 0 < L) (hs : 1 ≤ s) (h1 : L / n * s ≤ 1 / 2) {K : ℕ} (hK : 60 ≤ L / n * K)
    (k : ℕ) : |geomSymb (L / n) s n K k - khat2 L n k / (khat2 L n k + s ^ 2)| ≤ L / n * s + 2e-26 * (1 / (1 + s ^ 2)) := by
  have := NeZero.pos n
  --> this : 0 < n
  have hu : 0 ≤ khat2 L n k := sq_nonneg _
  refine le_of_eq_of_le ?_ ((abs_geom_cos_sub_le (by positivity) h1 (2 * π * k / n) K).trans (add_le_add le_rfl ?_))
  --> ⊢ … = |L / ↑n * s * ∑ d ∈ range K, (1 - L / ↑n * s) ^ d * cos (↑(d + 1) * (2 * π * ↑k / ↑n)) - (L / ↑n * s) ^ 2 / ((L / ↑n * s) ^ 2 + (2 - 2 * cos (2 * π * ↑k / ↑n)))|
  · rw [show 2 - 2 * cos (2 * π * k / n) = (L / n) ^ 2 * khat2 L n k by rw [khat2_eq_cos]; field_simp, abs_sub_comm, geomSymb]
    --> ⊢ |khat2 L n k / (khat2 L n k + s ^ 2) - (1 - …)| = |L / ↑n * s * ∑ d ∈ range K, (1 - L / ↑n * s) ^ d * cos (↑(d + 1) * (2 * π * ↑k / ↑n)) - (L / ↑n * s) ^ 2 / ((L / ↑n * s) ^ 2 + (L / ↑n) ^ 2 * khat2 L n k)|
    congr 1
    --> ⊢ khat2 L n k / (khat2 L n k + s ^ 2) - (1 - L / ↑n * s * ∑ d ∈ range K, (1 - L / ↑n * s) ^ d * cos (↑(d + 1) * (2 * π * ↑k / ↑n))) = L / ↑n * s * ∑ d ∈ range K, (1 - L / ↑n * s) ^ d * cos (↑(d + 1) * (2 * π * ↑k / ↑n)) - (L / ↑n * s) ^ 2 / ((L / ↑n * s) ^ 2 + (L / ↑n) ^ 2 * khat2 L n k)
    generalize ∑ d ∈ range K, (1 - L / n * s) ^ d * _ = S
    --> S : ℝ  ⊢ khat2 L n k / (khat2 L n k + s ^ 2) - (1 - L / ↑n * s * S) = L / ↑n * s * S - …
    field_simp; /-> ⊢ (khat2 L n k * ↑n - (khat2 L n k + s ^ 2) * (↑n - s * L * S)) * (s ^ 2 + khat2 L n k) = s * (khat2 L n k + s ^ 2) * (L * S * (s ^ 2 + khat2 L n k) - s * ↑n) -/ ring
  --> ⊢ (1 - L / ↑n * s) ^ K ≤ 2e-26 * (1 / (1 + s ^ 2))
  · have h2 : (1 - L / n * s) ^ K ≤ exp (K * -(L / n * s)) := by
      rw [exp_nat_mul]; /-> ⊢ (1 - L / ↑n * s) ^ K ≤ rexp (-(L / ↑n * s)) ^ K -/ exact pow_le_pow_left₀ (by linarith) (one_sub_le_exp_neg _) _
    have h3 : 2.718 ^ 60 * s ^ 2 ≤ exp (K * (L / n * s)) :=
      calc _ ≤ exp 1 ^ 60 * exp (s - 1) ^ 2 := by gcongr <;> linarith [exp_one_gt_d9, add_one_le_exp (s - 1)]
        _ ≤ _ := by rw [← exp_nat_mul, ← exp_nat_mul, ← exp_add, exp_le_exp]; push_cast; /-> ⊢ 60 * 1 + 2 * (s - 1) ≤ ↑K * (L / ↑n * s) -/ nlinarith only [hs, hK]
    refine h2.trans ?_
    --> ⊢ rexp (↑K * -(L / ↑n * s)) ≤ 2e-26 * (1 / (1 + s ^ 2))
    rw [mul_neg, exp_neg, mul_one_div, ← one_div, div_le_div_iff₀ (exp_pos _) (by positivity)]
    --> ⊢ 1 * (1 + s ^ 2) ≤ 2e-26 * rexp (↑K * (L / ↑n * s))
    linarith [one_le_pow₀ (n := 2) hs]

end Phi.Mpo
end

section -- Coarse.Filter
/-! Splitting the marked leg among the poles of a `Kern`. -/

namespace Phi.Coarse
open Real Finset Fock MvPolynomial Gauss Mpo
noncomputable section

variable {n : ℕ} [NeZero n] {f g c σ σ' : ℕ → ℝ} {a A B Q Q₀ Q' lam x : ℝ} {u v G G' H : Fock (ZMod n)}

lemma Inv.fip_wmul (hv : Inv v) (t : ZMod n) (u G) : fip (rename (· + t) u) (wmul (rename (· + t) G) v) = fip u (wmul G v) := by
  have i := add_left_injective t
  --> i : Function.Injective fun x => x + t
  have (v : Fock (ZMod n)) : rename (· + t) (wmul G v) = wmul (rename (· + t) G) (rename (· + t) v) := by
    induction G using ind generalizing v <;> simp [wmul_X_mul, pderiv_rename i, *]
  rw [← fip_rename i u, this, hv]

/-- `⟨u, f(N - 1) dΓ(σ) u⟩` -/
def occ (f : ℕ → ℝ) (u : Fock (ZMod n)) (σ : ℕ → ℝ) : ℝ := ∑ k, σ (zabs k) * nq f (ann (hartley n · k) u)

lemma occ_eq : occ f u σ = fip u (dGamma (circ n σ) (funN (fun N => f (N - 1)) u)) := by
  simp only [fip_dGamma_circ, ann_funN]; /-> ⊢ occ f u σ = ∑ x, σ (zabs x) * fip ((ann fun x_1 => hartley n x_1 x) u) ((funN fun k => f (k + 1 - 1)) ((ann fun x_1 => hartley n x_1 x) u)) -/ rfl

lemma occ_mono (hf : ∀ N, 0 < f N) (h : ∀ k, σ k ≤ x * σ' k) : occ f u σ ≤ x * occ f u σ' := by
  simp only [occ, mul_sum, ← mul_assoc]
  --> ⊢ ∑ k, σ (zabs k) * nq f ((ann fun x => hartley n x k) u) ≤ ∑ x_1, x * σ' (zabs x_1) * nq f ((ann fun x => hartley n x x_1) u)
  exact sum_le_sum fun _ _ => mul_le_mul_of_nonneg_right (h _) (nq_nonneg _ (hf · |>.le))

lemma occ_nonneg (hf : ∀ N, 0 < f N) (h : ∀ k, 0 ≤ σ k) : 0 ≤ occ f u σ := sum_nonneg fun _ _ => mul_nonneg (h _) (nq_nonneg _ (hf · |>.le))

def wave (u : Fock (ZMod n)) (σ : ℕ → ℝ) : Fock (ZMod n) := ann (circ n σ 0) u

lemma Inv.rename_wave (hu : Inv u) (t) : rename (· + t) (wave u σ) = ann (circ n σ t) u := by
  simp only [wave, ann_apply, map_sum, map_smul, ← pderiv_rename (add_left_injective t), hu t]
  --> ⊢ ∑ x, circ n σ 0 x • (pderiv (x + t)) u = ∑ i, circ n σ t i • (pderiv i) u
  exact Fintype.sum_equiv (.addRight t) _ _ fun x => by simp [← circ_shift 0 x t]

lemma Inv.fip_wave (hu : Inv u) : fip (wave u σ) (funN f (wave u σ')) = occ f u (fun k => σ k * σ' k) / n := by
  rw [occ_eq, ← circ_mul, ← circ_transpose (σ := σ), fip_dGamma, gramF_mul, sum_eq_card_nsmul (b := fip (wave u σ) (funN f (wave u σ'))) fun t _ => ?_]
  --> ⊢ fip (wave u σ) ((funN f) (wave u σ')) = #univ • fip (wave u σ) ((funN f) (wave u σ')) / ↑n
  · simp [NeZero.ne]
  --> t : ZMod n;  x✝ : t ∈ univ
  --> ⊢ fip (∑ i, (circ n σ).transpose i t • (pderiv i) u) (∑ j, circ n σ' t j • (pderiv j) ((funN fun N => f (N - 1)) u)) = …
  rw [← fip_rename (add_left_injective t) (wave u σ), ← funN_rename, hu.rename_wave, hu.rename_wave, ← ann_apply, ← ann_apply, ann_funN]
  --> ⊢ fip ((ann fun i => (circ n σ).transpose i t) u) ((funN fun k => f (k + 1 - 1)) ((ann (circ n σ' t)) u)) = fip ((ann (circ n σ t)) u) ((funN f) ((ann (circ n σ' t)) u))
  rfl

lemma Inv.nq_diff (hu : Inv u) (r : ℝ) : nq f (wave u σ - r • rename (· + -1) (wave u σ)) =
    occ f u (fun k => (1 + r ^ 2 - 2 * r * cos (2 * π * k / n)) * σ k ^ 2) / n := by
  have h1 : (2 : ℝ) • wave u (fun k => cos ((1 : ℕ) * (2 * π * k / n)) * σ k) = rename (· + 1) (wave u σ) + rename (· + -1) (wave u σ) := by
    simp only [hu.rename_wave]
    --> ⊢ (2 • wave u fun k => cos (↑1 * (2 * π * ↑k / ↑n)) * σ k) = (ann (circ n σ 1)) u + (ann (circ n σ (-1))) u
    simp only [wave, ← circ_mul, ann_apply, Matrix.mul_apply, smul_sum, smul_smul, mul_sum, ← mul_assoc, circ_cos_apply]
    --> ⊢ ∑ x, (∑ x_1, ((if 0 + ↑1 = x_1 then 1 else 0) + if x_1 + ↑1 = 0 then 1 else 0) * circ n σ x_1 x) • (pderiv x) u = ∑ i, circ n σ 1 i • (pderiv i) u + ∑ i, circ n σ (-1) i • (pderiv i) u
    simp [add_mul, sum_add_distrib, add_smul, add_eq_zero_iff_eq_neg]
  have h2 := fip_rename (add_left_injective 1) (rename (· + -1) (wave u σ)) (funN f (wave u σ))
  --> h2 : fip ((rename fun x => x + 1) ((rename fun x => x + -1) (wave u σ))) ((rename fun x => x + 1) ((funN f) (wave u σ))) = fip ((rename fun x => x + -1) (wave u σ)) ((funN f) (wave u σ))
  rw [← funN_rename, rename_rename, show ((· + 1) ∘ (· + -1) : ZMod n → _) = id by ext; simp, rename_id_apply] at h2
  --> h2 : fip (wave u σ) ((funN f) ((rename fun x => x + 1) (wave u σ))) = …
  replace h1 := congr(fip (wave u σ) (funN f $h1))
  --> h1 : fip (wave u σ) ((funN f) …) = fip (wave u σ) ((funN f) ((rename fun x => x + 1) (wave u σ) + (rename fun x => x + -1) (wave u σ)))
  simp only [nq, map_sub, map_smul, map_add, fip_sub_left, fip_sub_right, fip_smul_left, fip_smul_right, fip_add_right, ← h2,
    hu.fip_wave, Nat.cast_one, one_mul] at h1 ⊢
  --> h1 : 2 * ((occ f u fun k => σ k * (cos (2 * π * ↑k / ↑n) * σ k)) / ↑n) = fip (wave u σ) ((funN f) ((rename fun x => x + 1) (wave u σ))) + fip (wave u σ) ((funN f) ((rename fun x => x + -1) (wave u σ)))
  --> ⊢ (occ f u fun k => σ k * σ k) / ↑n - r * fip (wave u σ) ((funN f) ((rename fun x => x + 1) (wave u σ))) - r * (fip (wave u σ) ((funN f) ((rename fun x => x + -1) (wave u σ))) - r * fip ((rename fun x => x + -1) (wave u σ)) ((funN f) ((rename fun x => x + -1) (wave u σ)))) = …
  rw [eq_sub_of_add_eq h1.symm, funN_rename, fip_rename (add_left_injective _), hu.fip_wave]
  --> ⊢ (occ f u fun k => σ k * σ k) / ↑n - r * (2 * ((occ f u fun k => σ k * (cos (2 * π * ↑k / ↑n) * σ k)) / ↑n) - fip (wave u σ) ((rename fun x => x + -1) ((funN f) (wave u σ)))) - r * (fip (wave u σ) ((rename fun x => x + -1) ((funN f) (wave u σ))) - r * ((occ f u fun k => σ k * σ k) / ↑n)) = …
  trans ((1 + r ^ 2) * occ f u (fun k => σ k * σ k) - 2 * r * occ f u fun k => σ k * (cos (2 * π * k / n) * σ k)) / n
  --> ⊢ … = (((1 + r ^ 2) * occ f u fun k => σ k * σ k) - 2 * r * occ f u fun k => σ k * (cos (2 * π * ↑k / ↑n) * σ k)) / ↑n
  · ring
  --> ⊢ (((1 + r ^ 2) * occ f u fun k => σ k * σ k) - 2 * r * occ f u …) / ↑n = …
  simp only [occ, mul_sum, ← sum_sub_distrib]
  --> ⊢ (∑ x, ((1 + r ^ 2) * (σ (zabs x) * σ (zabs x) * nq f ((ann fun x_1 => hartley n x_1 x) u)) - 2 * r * (σ (zabs x) * (cos (2 * π * ↑(zabs x) / ↑n) * σ (zabs x)) * nq f ((ann fun x_1 => hartley n x_1 x) u)))) / ↑n = (∑ x, (1 + r ^ 2 - 2 * r * cos (2 * π * ↑(zabs x) / ↑n)) * σ (zabs x) ^ 2 * nq f ((ann fun x_1 => hartley n x_1 x) u)) / ↑n
  congr! 2; /-> x✝ : ZMod n;  a✝ : x✝ ∈ univ  ⊢ (1 + r ^ 2) * (σ (zabs x✝) * σ (zabs x✝) * nq f ((ann fun x => hartley n x x✝) u)) - 2 * r * (σ (zabs x✝) * (cos (2 * π * ↑(zabs x✝) / ↑n) * σ (zabs x✝)) * nq f ((ann fun x => hartley n x x✝) u)) = (1 + r ^ 2 - 2 * r * cos (2 * π * ↑(zabs x✝) / ↑n)) * σ (zabs x✝) ^ 2 * nq f ((ann fun x => hartley n x x✝) u) -/ ring

lemma Loc.le_of (h : Loc A B G Q) (hc : Adm f g c) (hv : Inv v) {y} (hx : 0 ≤ x) (H : nq f u ≤ x * y / n) :
    fip u (wmul G v) ≤ √(x * Q) * √(y / n) * (locC A B c * √(nq g v)) := by
  grw [h f g c u v hc hv, locC, H, mul_div_assoc, sqrt_mul hx, sqrt_mul hx]
  --> ⊢ √Q * (√x * √(y / ↑n)) * ((√A * √(c 0) + √B * (3 * √(c 1) + 3 * √(c 2) + √(c 3))) * √(nq g v)) ≤ √x * √Q * √(y / ↑n) * ((√A * √(c 0) + √B * (3 * √(c 1) + 3 * √(c 2) + √(c 3))) * √(nq g v))
  linarith only

lemma Loc.le_wave (h : Loc A B G Q) (hc : Adm f g c) (hu : Inv u) (hv : Inv v) (hx : 0 ≤ x) (H : ∀ k, σ k * σ k ≤ x * σ' k) :
    fip (wave u σ) (wmul G v) ≤ √(x * Q) * √(occ f u σ' / n) * (locC A B c * √(nq g v)) :=
  h.le_of hc hv hx (by grw [nq, hu.fip_wave, occ_mono hc.1 H])

lemma Loc.le_pole (h : Loc A B H Q) (e : H - (1 - a * lam) • rename (· + 1) H = a • G) (ha : 0 < a) (hl : 0 < lam)
    (hc : Adm f g c) (hu : Inv u) (hv : Inv v) (hx : 0 ≤ x) (hσ : ∀ k, (lam ^ 2 + khat2 (a * n) n k) * σ k ^ 2 = x * σ' k) :
    fip (wave u σ) (wmul G v) ≤ √(x * Q) * √(occ f u σ' / n) * (locC A B c * √(nq g v)) := by
  refine le_of_eq_of_le ?_ (h.le_of (u := a⁻¹ • (wave u σ - (1 - a * lam) • rename (· + -1) (wave u σ))) hc hv hx ?_)
  --> ⊢ fip (wave u σ) ((wmul G) v) = fip (a⁻¹ • (wave u σ - (1 - a * lam) • (rename fun x => x + -1) (wave u σ))) ((wmul H) v)
  · rw [← (inv_smul_eq_iff₀ ha.ne').2 e, fip_smul_left, fip_sub_left, fip_smul_left, ← hv.fip_wmul 1 (rename _ _), rename_rename,
      show ((· + 1) ∘ (· + -1) : ZMod n → _) = id by ext; /-> x✝ : ZMod n  ⊢ ((fun x => x + 1) ∘ fun x => x + -1) x✝ = id x✝ -/ simp]
    --> ⊢ fip (wave u σ) ((wmul (a⁻¹ • (H - (1 - a * lam) • (rename fun x => x + 1) H))) v) = a⁻¹ * (fip (wave u σ) ((wmul H) v) - (1 - a * lam) * fip ((rename id) (wave u σ)) ((wmul ((rename fun x => x + 1) H)) v))
    simp [fip_smul_right, fip_sub_right]
  --> ⊢ nq f (a⁻¹ • (wave u σ - (1 - a * lam) • (rename fun x => x + -1) (wave u σ))) ≤ x * occ f u σ' / ↑n
  rw [nq_smul, hu.nq_diff, inv_pow, inv_mul_le_iff₀ (by positivity), mul_div, ← mul_assoc]
  --> ⊢ (occ f u fun k => (1 + (1 - a * lam) ^ 2 - 2 * (1 - a * lam) * cos (2 * π * ↑k / ↑n)) * σ k ^ 2) / ↑n ≤ a ^ 2 * x * occ f u σ' / ↑n
  gcongr
  --> ⊢ … ≤ a ^ 2 * x * occ f u σ'
  refine occ_mono hc.1 fun k => ?_
  --> k : ℕ
  --> ⊢ (1 + (1 - a * lam) ^ 2 - 2 * (1 - a * lam) * cos (2 * π * ↑k / ↑n)) * σ k ^ 2 ≤ a ^ 2 * x * σ' k
  have h2 : 0 ≤ khat2 (a * n) n k := sq_nonneg _
  have h3 : a ^ 2 * khat2 (a * n) n k = 2 - 2 * cos (2 * π * k / n) := by
    have := NeZero.pos n
    --> this : 0 < n
    rw [khat2_eq_cos]; /-> ⊢ a ^ 2 * ((↑n / (a * ↑n)) ^ 2 * (2 - 2 * cos (2 * π * ↑k / ↑n))) = 2 - 2 * cos (2 * π * ↑k / ↑n) -/ field_simp
  linear_combination σ k ^ 2 * (a ^ 3 * lam * h2 - (1 - a * lam) * h3) + a ^ 2 * hσ k

variable {k : St.Kern} {q : Fin k.n → ℝ}

lemma lam_pos (k : St.Kern) (i) : 0 < k.lam i ∧ 0 < k.c i := ⟨one_half_pos.trans_le (k.lam_ge i), k.c_pos i⟩

lemma c0_le_symb (k : St.Kern) (hx : 0 ≤ x) : k.c0 ≤ k.symb x :=
  le_add_of_nonneg_right <| sum_nonneg fun i _ => by have ⟨_, _⟩ := lam_pos k i; /-> left✝ : 0 < k.lam i;  right✝ : 0 < k.c i  ⊢ 0 ≤ 2 * k.lam i * k.c i / (k.lam i ^ 2 + x) -/ positivity

lemma symb_pos (k : St.Kern) (hx : 0 ≤ x) : 0 < k.symb x := k.c0_pos.trans_le (c0_le_symb k hx)

lemma symb_anti (k : St.Kern) {y} (hx : 0 ≤ x) (h : x ≤ y) : k.symb y ≤ k.symb x :=
  add_le_add le_rfl <| sum_le_sum fun i _ => by have ⟨_, _⟩ := lam_pos k i; /-> left✝ : 0 < k.lam i;  right✝ : 0 < k.c i  ⊢ 2 * k.lam i * k.c i / (k.lam i ^ 2 + y) ≤ 2 * k.lam i * k.c i / (k.lam i ^ 2 + x) -/ gcongr

def spread : Module.End ℝ (Fock (ZMod n)) := ∑ x, (rename (· + x)).toLinearMap

theorem Loc.marked (h : Loc A B G Q₀) (h' : Loc A B G' Q') (ha : 0 < a) (h0 : 0 ≤ Q₀) (hq : ∀ p, 0 ≤ q p)
    (hH : ∀ p, ∃ H, Loc A B H (q p) ∧ H - (1 - a * k.lam p) • rename (· + 1) H = a • G) (hc : Adm f g c) (hu : Inv u) (hv : Inv v) :
    fip (pderiv 0 u) (wmul (G - G') v) ≤ (√(k.c0 * Q₀ + ∑ p, 2 * k.lam p * k.c p * q p) + √(k.symb 0 * Q')) *
      √(occ f u (fun j => (k.symb (khat2 (a * n) n j))⁻¹) / n) * (locC A B c * √(nq g v)) := by
  set σ := fun j => (k.symb (khat2 (a * n) n j))⁻¹
  --> ⊢ … ≤ … * √(occ f u σ / ↑n) * (locC A B c * √(nq g v))
  have hk (j) : 0 ≤ khat2 (a * n) n j := sq_nonneg _
  have hσ (j) : 0 < σ j := inv_pos.2 (symb_pos k (hk j))
  have e (x : ℝ) : wave u (fun _ => x) = x • pderiv 0 u := by simp [wave, ann_apply, Matrix.one_apply]
  --> e : ∀ (x : ℝ), (wave u fun x_1 => x) = x • (pderiv 0) u
  rw [map_sub, LinearMap.sub_apply, fip_sub_right, add_mul, add_mul, sub_eq_add_neg]
  --> ⊢ fip ((pderiv 0) u) ((wmul G) v) + -fip ((pderiv 0) u) ((wmul G') v) ≤ … * √(occ f u σ / ↑n) * (locC A B c * √(nq g v)) + √(k.symb 0 * Q') * √(occ f u σ / ↑n) * (locC A B c * √(nq g v))
  refine add_le_add ?_ (le_of_eq_of_le (by rw [e, fip_smul_left, neg_one_mul]) (h'.le_wave (σ := fun _ => -1) hc hu hv (symb_pos k le_rfl).le
    fun j => (le_mul_inv_iff₀ (symb_pos k (hk j))).2 (by simpa using symb_anti k le_rfl (hk j))))
  --> ⊢ fip ((pderiv 0) u) ((wmul G) v) ≤ …
  let x (p : Option (Fin k.n)) := p.elim k.c0 fun p => 2 * k.lam p * k.c p
  let τ (p j) := x p / p.elim 1 (k.lam · ^ 2 + khat2 (a * n) n j) * σ j
  have hx (p) : 0 ≤ x p := p.rec k.c0_pos.le fun p => by have ⟨_, _⟩ := lam_pos k p; dsimp [x]; /-> p✝ : Option (Fin k.n);  p : Fin k.n;  left✝ : 0 < k.lam p;  right✝ : 0 < k.c p  ⊢ 0 ≤ 2 * k.lam p * k.c p -/ positivity
  have hτ (j) : ∑ p, τ p j = 1 := .trans (by simp [τ, x, ← sum_mul, σ, St.Kern.symb]) (mul_inv_cancel₀ (symb_pos k (hk j)).ne')
  have H (p) : fip (wave u (τ p)) (wmul G v) ≤ √(x p * p.elim Q₀ q) * √(occ f u (fun j => τ p j * σ j) / n) * (locC A B c * √(nq g v)) := by
    obtain _ | p := p
    --> ⊢ fip (wave u (τ none)) ((wmul G) v) ≤ √(x none * none.elim Q₀ q) * √((occ f u fun j => τ none j * σ j) / ↑n) * (locC A B c * √(nq g v))
    · exact h.le_wave hc hu hv (hx _) fun j => by simp [τ]; /-> j : ℕ  ⊢ x none * σ j * (x none * σ j) ≤ x none * (x none * σ j * σ j) -/ linarith only
    --> p : Fin k.n
    --> ⊢ fip (wave u (τ (some p))) ((wmul G) v) ≤ √(x (some p) * (some p).elim Q₀ q) * √((occ f u fun j => τ (some p) j * σ j) / ↑n) * (locC A B c * √(nq g v))
    have ⟨H, h, e⟩ := hH p
    --> H : Fock (ZMod n);  h : Loc A B H (q p)
    --> e : H - (1 - a * k.lam p) • (rename fun x => x + 1) H = a • G
    have := (lam_pos k p).1
    --> this : 0 < k.lam p
    exact h.le_pole e ha this hc hu hv (hx _) fun j => by have := hk j; dsimp [τ]; /-> j : ℕ;  this : 0 ≤ khat2 (a * ↑n) n j  ⊢ (k.lam p ^ 2 + khat2 (a * ↑n) n j) * (x (some p) / (k.lam p ^ 2 + khat2 (a * ↑n) n j) * σ j) ^ 2 = x (some p) * (x (some p) / (k.lam p ^ 2 + khat2 (a * ↑n) n j) * σ j * σ j) -/ field_simp
  refine le_of_eq_of_le ?_ ((sum_le_sum (s := univ) fun p _ => H p).trans ?_)
  --> ⊢ fip ((pderiv 0) u) ((wmul G) v) = ∑ i, fip (wave u (τ i)) ((wmul G) v)
  · rw [← fip_sum_left, ← one_smul ℝ (pderiv 0 u), ← e, ← funext hτ]
    --> ⊢ fip (wave u fun x => ∑ p, τ p x) ((wmul G) v) = fip (∑ a, wave u (τ a)) ((wmul G) v)
    simp only [wave, ← circ_sum, ann_apply, Matrix.sum_apply, sum_smul]
    --> ⊢ fip (∑ x, ∑ i, circ n (τ i) 0 x • (pderiv x) u) ((wmul G) v) = fip (∑ a, ∑ i, circ n (τ a) 0 i • (pderiv i) u) ((wmul G) v)
    rw [sum_comm]
  --> ⊢ ∑ i, √(x i * i.elim Q₀ q) * √((occ f u fun j => τ i j * σ j) / ↑n) * (locC A B c * √(nq g v)) ≤ …
  grw [← sum_mul, locC, sum_sqrt_mul_sqrt_le, ← sum_div]
  --> ⊢ √(∑ i, x i * i.elim Q₀ q) * √((∑ i, occ f u fun j => τ i j * σ j) / ↑n) * ((√A * √(c 0) + √B * (3 * √(c 1) + 3 * √(c 2) + √(c 3))) * √(nq g v)) ≤ … * ((√A * √(c 0) + √B * (3 * √(c 1) + 3 * √(c 2) + √(c 3))) * √(nq g v))
  · simp only [occ, sum_comm (γ := Option _), ← sum_mul, hτ]
    --> ⊢ √(∑ i, x i * i.elim Q₀ q) * √((∑ x, 1 * σ (zabs x) * nq f ((ann fun x_1 => hartley n x_1 x) u)) / ↑n) * … ≤ … * √((∑ k, σ (zabs k) * nq f ((ann fun x => hartley n x k) u)) / ↑n) * …
    simp [x]
  --> ⊢ ∀ (i : Option (Fin k.n)), 0 ≤ x i * i.elim Q₀ q
  · exact fun p => mul_nonneg (hx p) (p.rec h0 hq)
  --> ⊢ ∀ (i : Option (Fin k.n)), 0 ≤ (occ f u fun j => τ i j * σ j) / ↑n
  refine fun p => div_nonneg (occ_nonneg hc.1 fun j => ?_) n.cast_nonneg
  --> p : Option (Fin k.n);  j : ℕ  ⊢ 0 ≤ τ p j * σ j
  have := hx p; have := hk j; have := hσ j
  --> this✝¹ : 0 ≤ x p;  this✝ : 0 ≤ khat2 (a * ↑n) n j;  this : 0 < σ j
  cases p <;> dsimp [τ] <;> positivity

/-- The bounds for a marked creation (`k 0`) and annihilation (`k 1`) operator. -/
def Small (A B L : ℝ) (k : Fin 2 → St.Kern) (P : Fock (ZMod n)) (ε : Fin 2 → ℝ) : Prop :=
  ∀ f g c f' g' c' u v, Adm f g c → Adm f' g' c' → Inv u → Inv v → fip u (wmul P v) ≤
    √L * ε 0 * locC A B c * √(nq g v) * √(occ f u fun j => ((k 0).symb (khat2 L n j))⁻¹) +
    √L * ε 1 * locC A B c' * √(occ f' v fun j => ((k 1).symb (khat2 L n j))⁻¹) * √(nq g' u)

theorem Loc.small {k : Fin 2 → St.Kern} {q : ∀ t, Fin (k t).n → ℝ} (h : Loc A B G Q₀) (h' : Loc A B G' Q') (ha : 0 < a) (h0 : 0 ≤ Q₀)
    (hq : ∀ t p, 0 ≤ q t p) (hH : ∀ t p, ∃ H, Loc A B H (q t p) ∧ H - (1 - a * (k t).lam p) • rename (· + 1) H = a • G) :
    Small A B (a * n) k (√a • spread (X 0 * (G - G'))) fun t => √((k t).c0 * Q₀ + ∑ p, 2 * (k t).lam p * (k t).c p * q t p) + √((k t).symb 0 * Q') := by
  intro f g c f' g' c' u v hc hc' hu hv
  --> f g c f' g' c' : ℕ → ℝ;  u v : Fock (ZMod n);  hc : Adm f g c;  hc' : Adm f' g' c';  hu : Inv u
  --> hv : Inv v
  --> ⊢ fip u ((wmul (√a • spread (X 0 * (G - G')))) v) ≤ √(a * ↑n) * (fun t => …) 0 * locC A B c * √(nq g v) * √(occ f u fun j => ((k 0).symb (khat2 (a * ↑n) n j))⁻¹) + √(a * ↑n) * (fun t => √((k t).c0 * Q₀ + ∑ p, 2 * (k t).lam p * (k t).c p * q t p) + √((k t).symb 0 * Q')) 1 * locC A B c' * √(occ f' v fun j => ((k 1).symb (khat2 (a * ↑n) n j))⁻¹) * √(nq g' u)
  simp only [spread, map_smul, LinearMap.sum_apply, map_sum, LinearMap.smul_apply, fip_smul_right, fip_sum_right]
  --> ⊢ √a * ∑ a, fip u ((wmul ((rename fun x => x + a).toLinearMap (X 0 * (G - G')))) v) ≤ √(a * ↑n) * (√((k 0).c0 * Q₀ + ∑ p, 2 * (k 0).lam p * (k 0).c p * q 0 p) + √((k 0).symb 0 * Q')) * locC A B c * √(nq g v) * … + √(a * ↑n) * (√((k 1).c0 * Q₀ + ∑ p, 2 * (k 1).lam p * (k 1).c p * q 1 p) + √((k 1).symb 0 * Q')) * locC A B c' * … * √(nq g' u)
  grw [sum_eq_card_nsmul fun t _ => hu t ▸ hv.fip_wmul t u (X 0 * (G - G')), wmul_X_mul, fip_add_right, fip_X_mul_right, fip_comm u,
    fip_wmul_symm, h.marked h' ha h0 (hq 0) (hH 0) hc hu hv, h.marked h' ha h0 (hq 1) (hH 1) hc' hv hu, sqrt_mul ha.le, ← div_sqrt (x := n)]
  simp only [sqrt_div' _ n.cast_nonneg, card_univ, ZMod.card]
  exact le_of_eq (by ring)

end
end Phi.Coarse
end

section -- Ker.Binom
/-! The coefficients of `(1 - q) ^ (-1/2)`, and the Schur test for convolution by them. -/

namespace Phi.Ker
open Real Finset
noncomputable section

def cb : ℕ → ℝ
  | 0 => 1
  | k + 1 => cb k * ((2 * k + 1) / (2 * k + 2))

lemma cb_pos (k : ℕ) : 0 < cb k := by
  induction k <;> rw [cb] <;> positivity

lemma cb_anti : Antitone cb :=
  antitone_nat_of_succ_le fun k => mul_le_of_le_one_right (cb_pos k).le (div_le_one_of_le₀ (by linarith) (by positivity))

lemma cb_le_one (k : ℕ) : cb k ≤ 1 := cb_anti k.zero_le

lemma succ_mul_cb (k : ℕ) : (k + 1) * cb (k + 1) = (k + 1 / 2) * cb k := by rw [cb]; /-> ⊢ (↑k + 1) * (cb k * ((2 * ↑k + 1) / (2 * ↑k + 2))) = (↑k + 1 / 2) * cb k -/ field_simp

lemma wallis_eq (k : ℕ) : Wallis.W k = 1 / ((2 * k + 1) * cb k ^ 2) := by
  induction k with
  --> ⊢ Wallis.W 0 = 1 / ((2 * ↑0 + 1) * cb 0 ^ 2)
  | zero => simp [Wallis.W, cb]
  --> ih : Wallis.W k = 1 / ((2 * ↑k + 1) * cb k ^ 2)
  --> ⊢ Wallis.W (k + 1) = 1 / ((2 * ↑(k + 1) + 1) * cb (k + 1) ^ 2)
  | succ k ih => have := cb_pos k; rw [Wallis.W_succ, ih, cb]; push_cast; field_simp; /-> this : 0 < cb k  ⊢ 2 * (↑k + 1) + 1 = 2 * ↑k + 3 -/ ring

lemma cb_sq_le (k : ℕ) : (k + 1) * cb (k + 1) ^ 2 ≤ 1 / π := by
  have := cb_pos k
  --> this : 0 < cb k
  have h := Wallis.le_W k
  --> h : (2 * ↑k + 1) / (2 * ↑k + 2) * (π / 2) ≤ Wallis.W k
  rw [wallis_eq] at h
  --> h : (2 * ↑k + 1) / (2 * ↑k + 2) * (π / 2) ≤ 1 / ((2 * ↑k + 1) * cb k ^ 2)
  rw [le_div_iff₀ (by positivity)] at h ⊢
  --> h : (2 * ↑k + 1) / (2 * ↑k + 2) * (π / 2) * ((2 * ↑k + 1) * cb k ^ 2) ≤ 1
  --> ⊢ (↑k + 1) * cb (k + 1) ^ 2 * π ≤ 1
  exact le_of_eq_of_le (by rw [cb]; field_simp) h

lemma cb_sq_le' (k : ℕ) : cb k ^ 2 ≤ (k + 1 : ℝ)⁻¹ := by
  obtain _ | k := k
  --> ⊢ cb 0 ^ 2 ≤ (↑0 + 1)⁻¹
  · simp [cb]
  --> ⊢ cb (k + 1) ^ 2 ≤ (↑(k + 1) + 1)⁻¹
  have := (cb_sq_le k).trans (one_div_le_one_div_of_le two_pos two_le_pi)
  --> this : (↑k + 1) * cb (k + 1) ^ 2 ≤ 1 / 2
  rw [← one_div, le_div_iff₀ (by positivity)]
  --> ⊢ cb (k + 1) ^ 2 * (↑(k + 1) + 1) ≤ 1
  push_cast
  --> ⊢ cb (k + 1) ^ 2 * (↑k + 1 + 1) ≤ 1
  linarith [mul_nonneg k.cast_nonneg (sq_nonneg (cb (k + 1)))]

lemma cb_conv (k : ℕ) : ∑ p ∈ antidiagonal k, cb p.1 * cb p.2 = 1 := by
  have h (k : ℕ) : k * ∑ p ∈ antidiagonal k, cb p.1 * cb p.2 = 2 * ∑ p ∈ antidiagonal k, p.1 * cb p.1 * cb p.2 := by
    rw [two_mul]
    --> ⊢ … = … + ∑ p ∈ HasAntidiagonal.antidiagonal k, ↑p.1 * cb p.1 * cb p.2
    nth_rw 2 [← Nat.sum_antidiagonal_swap]
    --> ⊢ … = ∑ p ∈ HasAntidiagonal.antidiagonal k, ↑p.swap.1 * cb p.swap.1 * cb p.swap.2 + …
    rw [mul_sum, ← sum_add_distrib]
    --> ⊢ ∑ i ∈ HasAntidiagonal.antidiagonal k, ↑k * (cb i.1 * cb i.2) = ∑ x ∈ HasAntidiagonal.antidiagonal k, (↑x.swap.1 * cb x.swap.1 * cb x.swap.2 + ↑x.1 * cb x.1 * cb x.2)
    refine sum_congr rfl fun p hp => ?_
    --> p : ℕ × ℕ;  hp : p ∈ HasAntidiagonal.antidiagonal k
    --> ⊢ ↑k * (cb p.1 * cb p.2) = ↑p.swap.1 * cb p.swap.1 * cb p.swap.2 + ↑p.1 * cb p.1 * cb p.2
    rw [← mem_antidiagonal.1 hp]; simp; /-> ⊢ (↑p.1 + ↑p.2) * (cb p.1 * cb p.2) = ↑p.2 * cb p.2 * cb p.1 + ↑p.1 * cb p.1 * cb p.2 -/ ring
  induction k with
  --> ⊢ ∑ p ∈ HasAntidiagonal.antidiagonal 0, cb p.1 * cb p.2 = 1
  | zero => simp [cb]
  | succ k ih =>
    --> ih : ∑ p ∈ HasAntidiagonal.antidiagonal k, cb p.1 * cb p.2 = 1
    --> ⊢ ∑ p ∈ HasAntidiagonal.antidiagonal (k + 1), cb p.1 * cb p.2 = 1
    have h0 := h k
    --> h0 : ↑k * ∑ p ∈ HasAntidiagonal.antidiagonal k, cb p.1 * cb p.2 = 2 * ∑ p ∈ HasAntidiagonal.antidiagonal k, ↑p.1 * cb p.1 * cb p.2
    have h1 := h (k + 1)
    --> h1 : ↑(k + 1) * ∑ p ∈ HasAntidiagonal.antidiagonal (k + 1), cb p.1 * cb p.2 = 2 * ∑ p ∈ HasAntidiagonal.antidiagonal (k + 1), ↑p.1 * cb p.1 * cb p.2
    nth_rw 2 [Nat.sum_antidiagonal_succ] at h1
    --> h1 : … = 2 * (↑(0, k + 1).1 * cb (0, k + 1).1 * cb (0, k + 1).2 + ∑ p ∈ HasAntidiagonal.antidiagonal k, ↑(p.1 + 1, p.2).1 * cb (p.1 + 1, p.2).1 * cb (p.1 + 1, p.2).2)
    simp only [Nat.cast_succ, succ_mul_cb] at h1
    --> h1 : (↑k + 1) * … = 2 * (↑0 * cb 0 * cb (k + 1) + ∑ x ∈ HasAntidiagonal.antidiagonal k, (↑x.1 + 1 / 2) * cb x.1 * cb x.2)
    simp only [add_mul, sum_add_distrib, mul_assoc (1 / 2 : ℝ), ← mul_sum, ih, Nat.cast_zero] at h0 h1
    --> h0 : ↑k * 1 = 2 * ∑ p ∈ HasAntidiagonal.antidiagonal k, ↑p.1 * cb p.1 * cb p.2
    --> h1 : ↑k * … + 1 * ∑ p ∈ HasAntidiagonal.antidiagonal (k + 1), cb p.1 * cb p.2 = 2 * (0 * cb 0 * cb (k + 1) + (∑ x ∈ HasAntidiagonal.antidiagonal k, ↑x.1 * cb x.1 * cb x.2 + 1 / 2 * 1))
    exact mul_left_cancel₀ (Nat.cast_add_one_ne_zero k) (by linarith)

variable {q : ℝ}

lemma hasSum_cb (h0 : 0 ≤ q) (h1 : q < 1) : HasSum (fun k => cb k * q ^ k) (√(1 - q))⁻¹ := by
  have hp (k) : 0 ≤ cb k * q ^ k := by have := cb_pos k; /-> this : 0 < cb k -/ positivity
  have hs : Summable fun k => cb k * q ^ k := (summable_geometric_of_lt_one h0 h1).of_nonneg_of_le hp
    fun k => mul_le_of_le_one_left (by positivity) (cb_le_one k)
  rw [hs.hasSum_iff, ← sqrt_mul_self (tsum_nonneg hp), tsum_mul_tsum_eq_tsum_sum_antidiagonal_of_summable_norm hs.norm hs.norm,
    ← sqrt_inv, ← tsum_geometric_of_lt_one h0 h1]
  --> ⊢ √(∑' (n : ℕ), ∑ kl ∈ HasAntidiagonal.antidiagonal n, cb kl.1 * q ^ kl.1 * (cb kl.2 * q ^ kl.2)) = √(∑' (n : ℕ), q ^ n)
  congr! 3 with k
  --> k : ℕ  ⊢ ∑ kl ∈ HasAntidiagonal.antidiagonal k, cb kl.1 * q ^ kl.1 * (cb kl.2 * q ^ kl.2) = q ^ k
  rw [← one_mul (q ^ k), ← cb_conv k, sum_mul]
  --> ⊢ … = ∑ i ∈ HasAntidiagonal.antidiagonal k, cb i.1 * cb i.2 * q ^ k
  exact sum_congr rfl fun p hp => by rw [← mem_antidiagonal.1 hp]; /-> p : ℕ × ℕ;  hp : p ∈ HasAntidiagonal.antidiagonal k  ⊢ cb p.1 * q ^ p.1 * (cb p.2 * q ^ p.2) = cb p.1 * cb p.2 * q ^ (p.1 + p.2) -/ ring

lemma hasSum_cb' (h0 : 0 ≤ q) (h1 : q < 1) :
    HasSum (fun k : ℕ => (k + 1) * cb (k + 1) * q ^ k) ((√(1 - q))⁻¹ / (2 * (1 - q))) := by
  obtain ⟨D, hD⟩ : Summable fun k : ℕ => k * cb k * q ^ k :=
    (hasSum_coe_mul_geometric_of_norm_lt_one ((norm_of_nonneg h0).trans_lt h1)).summable.of_nonneg_of_le
      (fun k => by have := cb_pos k; positivity) fun k => by grw [cb_le_one, mul_one]
  have h : HasSum (fun k : ℕ => (k + 1) * cb (k + 1) * q ^ k) _ :=
    (hD.add ((hasSum_cb h0 h1).div_const 2)).congr_fun fun k => by rw [succ_mul_cb]; /-> k : ℕ  ⊢ (↑k + 1 / 2) * cb k * q ^ k = ↑k * cb k * q ^ k + cb k * q ^ k / 2 -/ ring
  --> h : HasSum (fun k => (↑k + 1) * cb (k + 1) * q ^ k) (D + (√(1 - q))⁻¹ / 2)
  have e := hD.unique (HasSum.zero_add ((h.mul_right q).congr_fun fun k => by push_cast; /-> k : ℕ  ⊢ (↑k + 1) * cb (k + 1) * q ^ (k + 1) = (↑k + 1) * cb (k + 1) * q ^ k * q -/ ring))
  --> e : D = ↑0 * cb 0 * q ^ 0 + (D + (√(1 - q))⁻¹ / 2) * q
  convert! h using 1
  --> ⊢ (√(1 - q))⁻¹ / (2 * (1 - q)) = D + (√(1 - q))⁻¹ / 2
  rw [div_eq_iff (by linarith)]
  --> ⊢ (√(1 - q))⁻¹ = (D + (√(1 - q))⁻¹ / 2) * (2 * (1 - q))
  push_cast at e
  --> e : D = 0 * cb 0 * q ^ 0 + (D + (√(1 - q))⁻¹ / 2) * q
  linarith

lemma conv_le {w : ℕ → ℕ → ℝ} {g : ℕ → ℝ} (hw : ∀ i j, 0 ≤ w i j) (hg : ∀ k, 0 ≤ g k) (N N' : ℕ) :
    ∑ y ∈ range N, ∑ d ∈ range N', w y d * g (y + d) ≤ ∑ k ∈ range (N + N'), (∑ p ∈ antidiagonal k, w p.1 p.2) * g k := by
  rw [← sum_product', ← sum_fiberwise_of_maps_to (t := range (N + N')) (g := fun p : ℕ × ℕ => p.1 + p.2) (by simp; /-> ⊢ ∀ (a b : ℕ), a < N → b < N' → a + b < N + N' -/ omega)]
  --> ⊢ ∑ j ∈ range (N + N'), ∑ i ∈ range N ×ˢ range N' with i.1 + i.2 = j, w i.1 i.2 * g (i.1 + i.2) ≤ …
  gcongr with k
  --> k : ℕ;  a✝ : k ∈ range (N + N')
  --> ⊢ ∑ i ∈ range N ×ˢ range N' with i.1 + i.2 = k, w i.1 i.2 * g (i.1 + i.2) ≤ …
  rw [sum_congr rfl fun p hp => by rw [(mem_filter.1 hp).2], sum_mul]
  --> ⊢ ∑ p ∈ range N ×ˢ range N' with p.1 + p.2 = k, w p.1 p.2 * g k ≤ ∑ i ∈ HasAntidiagonal.antidiagonal k, w i.1 i.2 * g k
  exact sum_le_sum_of_subset_of_nonneg (fun p hp => mem_antidiagonal.2 (mem_filter.1 hp).2)
    fun _ _ _ => mul_nonneg (hw _ _) (hg _)

lemma sum_cb_div_le (N d : ℕ) : ∑ y ∈ range N, cb y / (y + d + 1) ≤ π * cb d := by
  have h : (2 * d + 1) * cb d * ∑ y ∈ range N, cb y / (y + d + 1) ≤ 2 := by
    induction d with
    | zero =>
      --> ⊢ (2 * ↑0 + 1) * cb 0 * ∑ y ∈ range N, cb y / (↑y + ↑0 + 1) ≤ 2
      rw [mul_sum, sum_congr rfl (g := fun y => 2 * cb y - 2 * cb (y + 1)), sum_range_sub', cb]
      --> ⊢ 2 * 1 - 2 * cb N ≤ 2
      · linarith [cb_pos N]
      --> ⊢ ∀ x ∈ range N, (2 * ↑0 + 1) * cb 0 * (cb x / (↑x + ↑0 + 1)) = 2 * cb x - 2 * cb (x + 1)
      · intro y _; simp only [cb]; push_cast; field_simp; /-> y : ℕ;  a✝ : y ∈ range N  ⊢ (2 * 0 + 1) * cb y * (↑y + 1) = cb y * (↑y + 0 + 1) * (2 * (↑y + 1) - (2 * ↑y + 1)) -/ ring
    | succ d ih =>
      --> ih : (2 * ↑d + 1) * cb d * ∑ y ∈ range N, cb y / (↑y + ↑d + 1) ≤ 2
      --> ⊢ (2 * ↑(d + 1) + 1) * cb (d + 1) * ∑ y ∈ range N, cb y / (↑y + ↑(d + 1) + 1) ≤ 2
      let t (y : ℕ) := cb (d + 1) * (2 * y * cb y / (y + d + 1))
      refine le_trans ?_ ih
      --> ⊢ … ≤ (2 * ↑d + 1) * cb d * ∑ y ∈ range N, cb y / (↑y + ↑d + 1)
      rw [← sub_nonneg, mul_sum, mul_sum, ← sum_sub_distrib, sum_congr rfl (g := fun y => t (y + 1) - t y), sum_range_sub]
      --> ⊢ 0 ≤ t N - t 0
      · have := cb_pos N; have := cb_pos (d + 1); simp [t]; /-> this✝ : 0 < cb N;  this : 0 < cb (d + 1)  ⊢ 0 ≤ cb (d + 1) * (2 * ↑N * cb N / (↑N + ↑d + 1)) -/ positivity
      --> ⊢ ∀ x ∈ range N, (2 * ↑d + 1) * cb d * (cb x / (↑x + ↑d + 1)) - (2 * ↑(d + 1) + 1) * cb (d + 1) * (cb x / (↑x + ↑(d + 1) + 1)) = t (x + 1) - t x
      · intro y _; simp only [t, cb]; push_cast; field_simp; /-> y : ℕ;  a✝ : y ∈ range N  ⊢ cb d * cb y * (2 * (↑d + 1) * (↑y + (↑d + 1) + 1) - (↑y + ↑d + 1) * (2 * (↑d + 1) + 1)) * (↑y + 1 + ↑d + 1) = cb d * cb y * (↑y + (↑d + 1) + 1) * ((↑y + ↑d + 1) * (2 * ↑y + 1) - 2 * ↑y * (↑y + 1 + ↑d + 1)) -/ ring
  have := cb_pos d
  --> this : 0 < cb d
  have h1 := Wallis.W_le d
  --> h1 : Wallis.W d ≤ π / 2
  rw [wallis_eq, div_le_iff₀ (by positivity)] at h1
  --> h1 : 1 ≤ π / 2 * ((2 * ↑d + 1) * cb d ^ 2)
  exact le_of_mul_le_mul_left (h.trans (by linarith)) (by positivity)

lemma schur_cb {c : ℕ → ℝ} {C : ℝ} (hC : 0 ≤ C) (hc : ∀ y, c y ^ 2 ≤ C * cb y ^ 2) (g : ℕ → ℝ) (N N' : ℕ) :
    ∑ d ∈ range N', (∑ y ∈ range N, c y * g (y + d)) ^ 2 ≤ ∑ k ∈ range (N + N'), π * C * (k + 1) * g k ^ 2 := by
  have h := conv_le (w := fun i j => cb i * cb j) (g := fun k => π * C * (k + 1) * g k ^ 2)
    (fun i j => (mul_pos (cb_pos i) (cb_pos j)).le) (fun k => by positivity) N N'
  --> h : ∑ y ∈ range N, ∑ d ∈ range N', cb y * cb d * (π * C * (↑(y + d) + 1) * g (y + d) ^ 2) ≤ ∑ k ∈ range (N + N'), (∑ p ∈ HasAntidiagonal.antidiagonal k, cb p.1 * cb p.2) * (π * C * (↑k + 1) * g k ^ 2)
  simp only [cb_conv, one_mul] at h
  --> h : … ≤ ∑ x ∈ range (N + N'), π * C * (↑x + 1) * g x ^ 2
  rw [sum_comm] at h
  --> h : ∑ y ∈ range N', ∑ x ∈ range N, cb x * cb y * (π * C * (↑(x + y) + 1) * g (x + y) ^ 2) ≤ …
  refine le_trans (sum_le_sum fun d _ => ?_) h
  --> d : ℕ;  x✝ : d ∈ range N'
  --> ⊢ (∑ y ∈ range N, c y * g (y + d)) ^ 2 ≤ ∑ x ∈ range N, cb x * cb d * (π * C * (↑(x + d) + 1) * g (x + d) ^ 2)
  have hg (y) (_ : y ∈ range N) : 0 ≤ C * cb y * (y + d + 1) * g (y + d) ^ 2 := by have := cb_pos y; /-> this : 0 < cb y -/ positivity
  refine (sum_sq_le_sum_mul_sum_of_sq_le_mul _ (f := fun y => cb y / (y + d + 1))
    (fun y _ => by have := cb_pos y; positivity) hg fun y _ => ?_).trans ?_
  --> y : ℕ;  x✝ : y ∈ range N
  --> ⊢ (c y * g (y + d)) ^ 2 ≤ cb y / (↑y + ↑d + 1) * (C * cb y * (↑y + ↑d + 1) * g (y + d) ^ 2)
  · grw [mul_pow, hc]; /-> ⊢ C * cb y ^ 2 * g (y + d) ^ 2 ≤ cb y / (↑y + ↑d + 1) * (C * cb y * (↑y + ↑d + 1) * g (y + d) ^ 2) -/ exact le_of_eq (by field_simp)
  --> ⊢ (∑ i ∈ range N, cb i / (↑i + ↑d + 1)) * ∑ i ∈ range N, C * cb i * (↑i + ↑d + 1) * g (i + d) ^ 2 ≤ …
  · refine (mul_le_mul_of_nonneg_right (sum_cb_div_le N d) (sum_nonneg hg)).trans_eq ?_
    --> ⊢ π * cb d * … = …
    rw [mul_sum]
    --> ⊢ ∑ i ∈ range N, π * cb d * (C * cb i * (↑i + ↑d + 1) * g (i + d) ^ 2) = …
    exact sum_congr rfl fun _ _ => by push_cast; /-> x✝ : x✝¹ ∈ range N  ⊢ π * cb d * (C * cb x✝¹ * (↑x✝¹ + ↑d + 1) * g (x✝¹ + d) ^ 2) = cb x✝¹ * cb d * (π * C * (↑x✝¹ + ↑d + 1) * g (x✝¹ + d) ^ 2) -/ ring

/-! ### The causal square root of the covariance on the infinite lattice is `a * kern a` -/

def rho (a : ℝ) : ℝ := √(1 + a ^ 2 / 4) - a / 2

def kern (a : ℝ) (k : ℕ) : ℝ := √(rho a / (2 * a)) * (cb k * (rho a ^ 2) ^ k)

variable {a : ℝ}

lemma rho_pos (a : ℝ) : 0 < rho a := sub_pos.2 (lt_sqrt_of_sq_lt (by linarith))

lemma rho_sq (a : ℝ) : rho a ^ 2 = 1 - a * rho a := by
  unfold rho; /-> ⊢ (√(1 + a ^ 2 / 4) - a / 2) ^ 2 = 1 - a * (√(1 + a ^ 2 / 4) - a / 2) -/ linear_combination sq_sqrt (x := 1 + a ^ 2 / 4) (by positivity)

lemma rho_sq_lt (ha : 0 < a) : rho a ^ 2 < 1 := by linarith [rho_sq a, mul_pos ha (rho_pos a)]

lemma rho_le (ha : 0 < a) : rho a ≤ 1 := le_of_sq_le_sq (by linarith [rho_sq_lt ha]) zero_le_one

lemma kern_nonneg (a : ℝ) (k : ℕ) : 0 ≤ kern a k := by have := cb_pos k; unfold kern; /-> this : 0 < cb k  ⊢ 0 ≤ √(rho a / (2 * a)) * (cb k * (rho a ^ 2) ^ k) -/ positivity

lemma kern_sq_le (ha : 0 < a) (k : ℕ) : (a * kern a k) ^ 2 ≤ a / 2 * cb k ^ 2 * (rho a ^ 2 * rho a ^ 2) ^ k := by
  have := rho_pos a
  --> this : 0 < rho a
  grw [kern, mul_pow, mul_pow, sq_sqrt (by positivity), div_le_div_of_nonneg_right (rho_le ha) (by positivity)]
  --> ⊢ a ^ 2 * (1 / (2 * a) * (cb k * (rho a ^ 2) ^ k) ^ 2) ≤ a / 2 * cb k ^ 2 * (rho a ^ 2 * rho a ^ 2) ^ k
  exact le_of_eq (by field_simp; /-> ⊢ cb k ^ 2 * ((rho a ^ 2) ^ k) ^ 2 = cb k ^ 2 * (rho a ^ 4) ^ k -/ ring)

lemma kern_sq_le' (ha : 0 < a) (k : ℕ) : (a * kern a k) ^ 2 ≤ a / 2 * cb k ^ 2 := by
  grw [kern_sq_le ha, rho_sq_lt ha, rho_sq_lt ha]; /-> ⊢ a / 2 * cb k ^ 2 * (1 * 1) ^ k ≤ a / 2 * cb k ^ 2 -/ simp

lemma mul_kern_sq_le (ha : 0 < a) (k : ℕ) :
    a ^ 2 * (k + 1) * kern a (k + 1) ^ 2 ≤ a / (2 * π) * (rho a ^ 2 * rho a ^ 2) ^ (k + 1) := by
  have h1 := mul_le_mul_of_nonneg_left (kern_sq_le ha (k + 1)) k.cast_add_one_pos.le
  --> h1 : (↑k + 1) * (a * kern a (k + 1)) ^ 2 ≤ (↑k + 1) * (a / 2 * cb (k + 1) ^ 2 * (rho a ^ 2 * rho a ^ 2) ^ (k + 1))
  have h2 := mul_le_mul_of_nonneg_left (cb_sq_le k) (a := a / 2 * (rho a ^ 2 * rho a ^ 2) ^ (k + 1)) (by positivity)
  --> h2 : a / 2 * (rho a ^ 2 * rho a ^ 2) ^ (k + 1) * ((↑k + 1) * cb (k + 1) ^ 2) ≤ a / 2 * (rho a ^ 2 * rho a ^ 2) ^ (k + 1) * (1 / π)
  linear_combination h1 + h2

end
end Phi.Ker
end

section -- Ker.Limit
/-! Continuum limits of lattice sums. -/

namespace Phi.Ker
open Real Finset Filter Topology
noncomputable section

abbrev To (F : ℝ → ℝ) (x : ℝ) : Prop := Tendsto F (𝓝[>] 0) (𝓝 x)

/-- `q a = 1 - a s + o(a)` -/
def Rate (q : ℝ → ℝ) (s : ℝ) : Prop := ∃ t, To t s ∧ ∀ a, q a = 1 - a * t a

def Lim (u : ℝ → ℕ → ℝ) (x : ℝ) : Prop := ∃ F, To F x ∧ ∀ᶠ a in 𝓝[>] 0, HasSum (u a) (F a)

variable {q q' F : ℝ → ℝ} {s s' x y : ℝ} {u v : ℝ → ℕ → ℝ}

lemma to_id : To (fun a => a) 0 := tendsto_id.mono_left nhdsWithin_le_nhds

lemma to_rho : To rho 1 := (Continuous.tendsto' (by unfold rho; fun_prop) 0 1 (by simp [rho])).mono_left nhdsWithin_le_nhds

lemma ev_pos : ∀ᶠ a : ℝ in 𝓝[>] 0, 0 < a := self_mem_nhdsWithin

lemma rate_lin (s : ℝ) : Rate (fun a => 1 - a * s) s := ⟨_, tendsto_const_nhds, fun _ => rfl⟩

lemma rate_rho : Rate (fun a => rho a ^ 2) 1 := ⟨_, to_rho, rho_sq⟩

lemma Rate.mul (h : Rate q s) (h' : Rate q' s') : Rate (fun a => q a * q' a) (s + s') := by
  obtain ⟨t, h, e⟩ := h
  --> t : ℝ → ℝ;  h : To t s;  e : ∀ (a : ℝ), q a = 1 - a * t a
  obtain ⟨t', h', e'⟩ := h'
  --> t' : ℝ → ℝ;  h' : To t' s';  e' : ∀ (a : ℝ), q' a = 1 - a * t' a
  exact ⟨fun a => t a + t' a - a * t a * t' a, by simpa using (h.add h').sub ((to_id.mul h).mul h'),
    fun a => by simp only [e, e']; /-> a : ℝ  ⊢ (1 - a * t a) * (1 - a * t' a) = 1 - a * (t a + t' a - a * t a * t' a) -/ ring⟩

lemma Rate.to_one (h : Rate q s) : To q 1 := by
  obtain ⟨t, h, e⟩ := h
  --> t : ℝ → ℝ;  h : To t s;  e : ∀ (a : ℝ), q a = 1 - a * t a
  simpa [← e] using (to_id.mul h).const_sub 1

lemma Lim.congr (h : Lim u x) (e : ∀ a k, v a k = u a k) (e' : y = x) : Lim v y := by rwa [funext₂ e, e']

lemma Lim.add (h : Lim u x) (h' : Lim v y) : Lim (fun a k => u a k + v a k) (x + y) := by
  obtain ⟨_, h, e⟩ := h
  --> w✝ : ℝ → ℝ;  h : To w✝ x;  e : ∀ᶠ (a : ℝ) in 𝓝[>] 0, HasSum (u a) (w✝ a)
  obtain ⟨_, h', e'⟩ := h'
  --> h : To w✝¹ x;  e : ∀ᶠ (a : ℝ) in 𝓝[>] 0, HasSum (u a) (w✝¹ a);  h' : To w✝ y
  --> e' : ∀ᶠ (a : ℝ) in 𝓝[>] 0, HasSum (v a) (w✝ a)
  exact ⟨_, h.add h', (e.and e').mono fun _ e => e.1.add e.2⟩

lemma Lim.mul (h : Lim u x) (hF : To F y) : Lim (fun a k => F a * u a k) (y * x) := by
  obtain ⟨_, h, e⟩ := h
  --> h : To w✝ x;  e : ∀ᶠ (a : ℝ) in 𝓝[>] 0, HasSum (u a) (w✝ a)
  exact ⟨_, hF.mul h, e.mono fun _ e => e.mul_left _⟩

lemma Lim.sum {M : ℕ} {u : ℕ → ℝ → ℕ → ℝ} {x : ℕ → ℝ} (h : ∀ m < M, Lim (u m) (x m)) :
    Lim (fun a k => ∑ m ∈ range M, u m a k) (∑ m ∈ range M, x m) := by
  simp only [← mem_range] at h
  --> h : ∀ m ∈ range M, Lim (u m) (x m)
  choose! F h e using h
  --> F : ℕ → ℝ → ℝ;  h : ∀ m ∈ range M, To (F m) (x m)
  --> e : ∀ m ∈ range M, ∀ᶠ (a : ℝ) in 𝓝[>] 0, HasSum (u m a) (F m a)
  exact ⟨_, tendsto_finset_sum _ h, ((eventually_all_finset _).2 e).mono fun _ e => hasSum_sum e⟩

lemma Rate.lim (h : Rate q s) (hs : 0 < s) (u : ℝ → ℝ → ℕ → ℝ) (F : ℝ → ℝ) (hF : ContinuousAt F s)
    (H : ∀ a > 0, ∀ t > 0, ∀ q ≥ 0, q < 1 → 1 - q = a * t → HasSum (u a q) (F t)) : Lim (fun a => u a (q a)) (F s) := by
  have h1 := h.to_one
  --> h1 : To q 1
  obtain ⟨t, h, e⟩ := h
  --> t : ℝ → ℝ;  h : To t s;  e : ∀ (a : ℝ), q a = 1 - a * t a
  refine ⟨_, hF.tendsto.comp h, ?_⟩
  --> ⊢ ∀ᶠ (a : ℝ) in 𝓝[>] 0, HasSum ((fun a => u a (q a)) a) ((F ∘ t) a)
  filter_upwards [ev_pos, h.eventually_const_lt hs, h1.eventually_const_le one_pos] with a ha ht hq
  --> a : ℝ;  ha : 0 < a;  ht : 0 < t a;  hq : 0 ≤ q a  ⊢ HasSum (u a (q a)) ((F ∘ t) a)
  exact H a ha _ ht _ hq (by linarith [e a, mul_pos ha ht]) (by linarith [e a])

lemma Rate.lim_pow (h : Rate q s) (hs : 0 < s) : Lim (fun a k => a * q a ^ k) s⁻¹ :=
  h.lim hs (fun a q k => a * q ^ k) (·⁻¹) (by fun_prop (disch := positivity)) fun a ha t ht q h0 h1 e => by
    --> ⊢ HasSum (fun k => a * q ^ k) t⁻¹
    convert! (hasSum_geometric_of_lt_one h0 h1).mul_left a using 1
    --> ⊢ t⁻¹ = a * (1 - q)⁻¹
    rw [e]; /-> ⊢ t⁻¹ = a * (a * t)⁻¹ -/ field_simp

lemma Rate.lim_mul_pow (h : Rate q s) (hs : 0 < s) : Lim (fun a k => a ^ 2 * ((k + 1) * q a ^ k)) (s ^ 2)⁻¹ :=
  h.lim hs (fun a q k => a ^ 2 * ((k + 1) * q ^ k)) (fun s => (s ^ 2)⁻¹) (by fun_prop (disch := positivity))
    fun a ha t ht q h0 h1 e => by
    --> ⊢ HasSum (fun k => a ^ 2 * ((↑k + 1) * q ^ k)) (t ^ 2)⁻¹
    convert! (hasSum_choose_mul_geometric_of_norm_lt_one 1 ((norm_of_nonneg h0).trans_lt h1)).mul_left (a ^ 2) using 1
    --> ⊢ (fun k => a ^ 2 * ((↑k + 1) * q ^ k)) = fun i => a ^ 2 * (↑((i + 1).choose 1) * q ^ i)
    · simp
    --> ⊢ (t ^ 2)⁻¹ = a ^ 2 * (1 / (1 - q) ^ (1 + 1))
    · rw [e]; field_simp; /-> ⊢ (t * a) ^ (1 + 1) = t ^ 2 * a ^ 2 -/ ring

lemma Rate.lim_kern (h : Rate q s) (hs : 0 ≤ s) : Lim (fun a k => a * kern a k * q a ^ k) (√(2 * (1 + s)))⁻¹ := by
  have := (rate_rho.mul h).lim (by positivity) (fun a q k => a / √(2 * a) * (cb k * q ^ k)) (fun s => (√(2 * s))⁻¹)
    (by fun_prop (disch := positivity)) fun a ha t ht q h0 h1 e => by
    --> h : Rate q✝ s;  a : ℝ;  ha : a > 0;  t : ℝ;  ht : t > 0;  q : ℝ;  h0 : q ≥ 0;  h1 : q < 1
    --> e : 1 - q = a * t  ⊢ HasSum (fun k => a / √(2 * a) * (cb k * q ^ k)) (√(2 * t))⁻¹
    convert! (hasSum_cb h0 h1).mul_left _ using 1
    --> ⊢ (√(2 * t))⁻¹ = a / √(2 * a) * (√(1 - q))⁻¹
    simp only [e, sqrt_mul ha.le, sqrt_mul zero_le_two]
    --> ⊢ (√2 * √t)⁻¹ = a / (√2 * √a) * (√a * √t)⁻¹
    field_simp; /-> ⊢ √a ^ 2 = a -/ exact sq_sqrt ha.le
  --> this : Lim (fun a k => a / √(2 * a) * (cb k * (rho a ^ 2 * q a) ^ k)) (√(2 * (1 + s)))⁻¹
  refine (this.mul to_rho.sqrt).congr (fun a k => ?_) (by rw [sqrt_one, one_mul])
  --> a : ℝ;  k : ℕ  ⊢ a * kern a k * q a ^ k = √(rho a) * (a / √(2 * a) * (cb k * (rho a ^ 2 * q a) ^ k))
  rw [kern, sqrt_div (rho_pos a).le]; /-> ⊢ a * (√(rho a) / √(2 * a) * (cb k * (rho a ^ 2) ^ k)) * q a ^ k = … -/ ring

lemma Rate.lim_mul_kern (h : Rate q s) (hs : 0 ≤ s) :
    Lim (fun a k => a ^ 2 * (k + 1) * kern a (k + 1) * q a ^ k) (2 * (1 + s) * √(2 * (1 + s)))⁻¹ := by
  have := (rate_rho.mul h).lim (by positivity) (fun a q k => a ^ 2 / √(2 * a) * ((k + 1) * cb (k + 1) * q ^ k))
    (fun s => (2 * s * √(2 * s))⁻¹) (by fun_prop (disch := positivity)) fun a ha t ht q h0 h1 e => by
    --> h : Rate q✝ s;  a : ℝ;  ha : a > 0;  t : ℝ;  ht : t > 0;  q : ℝ;  h0 : q ≥ 0;  h1 : q < 1
    --> e : 1 - q = a * t
    --> ⊢ HasSum (fun k => a ^ 2 / √(2 * a) * ((↑k + 1) * cb (k + 1) * q ^ k)) (2 * t * √(2 * t))⁻¹
    convert! (hasSum_cb' h0 h1).mul_left _ using 1
    --> ⊢ (2 * t * √(2 * t))⁻¹ = a ^ 2 / √(2 * a) * ((√(1 - q))⁻¹ / (2 * (1 - q)))
    simp only [e, sqrt_mul ha.le, sqrt_mul zero_le_two]
    --> ⊢ (2 * t * (√2 * √t))⁻¹ = a ^ 2 / (√2 * √a) * ((√a * √t)⁻¹ / (2 * (a * t)))
    field_simp; exact sq_sqrt ha.le
  --> this : Lim (fun a k => a ^ 2 / √(2 * a) * ((↑k + 1) * cb (k + 1) * (rho a ^ 2 * q a) ^ k)) (2 * (1 + s) * √(2 * (1 + s)))⁻¹
  refine ((this.mul to_rho.sqrt).mul rate_rho.to_one).congr (fun a k => ?_) (by rw [sqrt_one, one_mul, one_mul])
  --> a : ℝ;  k : ℕ
  --> ⊢ … = rho a ^ 2 * (√(rho a) * (a ^ 2 / √(2 * a) * ((↑k + 1) * cb (k + 1) * (rho a ^ 2 * q a) ^ k)))
  rw [kern, sqrt_div (rho_pos a).le]; /-> ⊢ a ^ 2 * (↑k + 1) * (√(rho a) / √(2 * a) * (cb (k + 1) * (rho a ^ 2) ^ (k + 1))) * q a ^ k = … -/ ring

def bil (M M' : ℕ) (G : ℕ → ℕ → ℝ) (c c' : ℕ → ℝ) : ℝ := ∑ m ∈ range M, ∑ m' ∈ range M', G m m' * (c m * c' m')

variable {M M' K : ℕ} {G W : ℕ → ℕ → ℝ} {c c' : ℕ → ℝ}

lemma bil_comm : bil M M' G c c' = bil M' M (fun m m' => G m' m) c' c := by
  rw [bil, sum_comm]; /-> ⊢ ∑ y ∈ range M', ∑ x ∈ range M, G x y * (c x * c' y) = bil M' M (fun m m' => G m' m) c' c -/ simp only [bil, mul_comm]

lemma bil_left : bil M M' G (fun m => ∑ k ∈ range K, c k * W k m) c' =
    bil K M' (fun k m' => ∑ m ∈ range M, W k m * G m m') c c' := by
  simp only [bil, sum_mul, mul_sum]
  --> ⊢ ∑ x ∈ range M, ∑ x_1 ∈ range M', ∑ i ∈ range K, G x x_1 * (c i * W i x * c' x_1) = ∑ x ∈ range K, ∑ x_1 ∈ range M', ∑ i ∈ range M, W x i * G i x_1 * (c x * c' x_1)
  rw [sum_comm_cycle]
  --> ⊢ ∑ z ∈ range K, ∑ x ∈ range M, ∑ y ∈ range M', G x y * (c z * W z x * c' y) = …
  refine sum_congr rfl fun _ _ => sum_comm.trans (sum_congr rfl fun _ _ => sum_congr rfl fun _ _ => by ring)

lemma bil_right : bil M M' G c (fun m => ∑ k ∈ range K, c' k * W k m) =
    bil M K (fun m k => ∑ m' ∈ range M', W k m' * G m m') c c' := by
  rw [bil_comm, bil_left, bil_comm]

lemma bil_sub (h : ∀ m m', G m m' = G m' m) (f : ℝ) : bil M M G (fun m => f * c m - c' m) (fun m => f * c m - c' m) =
    f ^ 2 * bil M M G c c - 2 * f * bil M M G c' c + bil M M G c' c' := by
  have e : bil M M G c c' = bil M M G c' c := by rw [bil_comm]; /-> ⊢ bil M M (fun m m' => G m' m) c' c = bil M M G c' c -/ simp only [h]
  trans f ^ 2 * bil M M G c c - f * bil M M G c c' - f * bil M M G c' c + bil M M G c' c'
  --> ⊢ … = f ^ 2 * bil M M G c c - f * bil M M G c c' - f * bil M M G c' c + bil M M G c' c'
  · simp only [bil, mul_sum, ← sum_sub_distrib, ← sum_add_distrib]
    --> ⊢ ∑ x ∈ range M, ∑ x_1 ∈ range M, G x x_1 * ((f * c x - c' x) * (f * c x_1 - c' x_1)) = ∑ x ∈ range M, ∑ x_1 ∈ range M, (f ^ 2 * (G x x_1 * (c x * c x_1)) - f * (G x x_1 * (c x * c' x_1)) - f * (G x x_1 * (c' x * c x_1)) + G x x_1 * (c' x * c' x_1))
    exact sum_congr rfl fun _ _ => sum_congr rfl fun _ _ => by ring
  --> ⊢ f ^ 2 * bil M M G c c - f * bil M M G c c' - f * bil M M G c' c + bil M M G c' c' = …
  · rw [e]; /-> ⊢ f ^ 2 * bil M M G c c - f * bil M M G c' c - f * bil M M G c' c + bil M M G c' c' = … -/ ring

lemma to_sum {F : ℕ → ℝ → ℝ} {x : ℕ → ℝ} (h : ∀ m < M, To (F m) (x m)) :
    To (fun a => ∑ m ∈ range M, F m a) (∑ m ∈ range M, x m) := tendsto_finset_sum _ fun m hm => h m (mem_range.1 hm)

lemma lim_bil {Ga : ℝ → ℕ → ℕ → ℝ} (hG : ∀ m < M, ∀ m' < M', To (Ga · m m') (G m m')) (w : ℝ → ℕ → ℝ)
    (c c' : ℝ → ℕ → ℕ → ℝ) (x : ℕ → ℕ → ℝ) (h : ∀ m < M, ∀ m' < M', Lim (fun a k => w a k * (c a k m * c' a k m')) (x m m')⁻¹) :
    Lim (fun a k => w a k * bil M M' (Ga a) (c a k) (c' a k)) (∑ m ∈ range M, ∑ m' ∈ range M', G m m' / x m m') := by
  simp only [bil, mul_sum, mul_left_comm _ (Ga _ _ _)]
  --> ⊢ Lim (fun a k => ∑ x ∈ range M, ∑ x_1 ∈ range M', Ga a x x_1 * (w a k * (c a k x * c' a k x_1))) …
  exact .sum fun m hm => .sum fun m' hm' => (h m hm m' hm').mul (hG m hm m' hm')

end
end Phi.Ker
end

section -- Coarse.Gram
/-! Functions of the configuration of a half-line, given as the list of gaps, and the continuum limits of their Gram matrices. -/

namespace Phi.Coarse
open Real Finset Filter Topology Ker Matrix
noncomputable section

/-- Prepend an empty site. `0 :: l` prepends a particle. -/
def skip : List ℕ → List ℕ
  | [] => []
  | d :: l => (d + 1) :: l

@[simp] lemma length_skip (l) : (skip l).length = l.length := by cases l <;> rfl

@[simps apply] def site : List ℕ ⊕ List ℕ ≃ List ℕ where
  toFun := Sum.elim skip (0 :: ·)
  invFun | [] => .inl [] | 0 :: l => .inr l | (d + 1) :: l => .inl (d :: l)
  left_inv := by rintro ((_ | _) | _) <;> rfl
  right_inv := by rintro (_ | ⟨_ | _, _⟩) <;> rfl

lemma summable_site {f g : List ℕ → ℝ} {q : ℝ} (hq : |q| < 1) (h : ∀ l, f (skip l) = q * f l + g l) (hg : Summable g)
    (h1 : Summable fun l => f (0 :: l)) : Summable f := by
  let B (N : ℕ) : Finset (List ℕ) := N.rec {[]} fun _ S => (S.disjSum S).map site
  have hB (N l) : l ∈ B N ↔ l.sum + l.length ≤ N := by
    induction N generalizing l with
    --> ⊢ l ∈ B 0 ↔ l.sum + l.length ≤ 0
    | zero => simp +contextual [B]
    | succ N ih =>
      --> ih : ∀ (l : List ℕ), l ∈ B N ↔ l.sum + l.length ≤ N  ⊢ l ∈ B (N + 1) ↔ l.sum + l.length ≤ N + 1
      change l ∈ ((B N).disjSum (B N)).map _ ↔ _
      --> ⊢ l ∈ Finset.map site.toEmbedding ((B N).disjSum (B N)) ↔ l.sum + l.length ≤ N + 1
      obtain _ | ⟨_ | _, _⟩ := l <;> simp [site, ih] <;> omega
  refine .of_abs (summable_of_sum_le (c := (∑' l, |g l| + ∑' l, |f (0 :: l)|) / (1 - |q|)) (fun _ => abs_nonneg _) fun S => ?_)
  --> S : Finset (List ℕ)
  --> ⊢ ∑ x ∈ S, |f x| ≤ (∑' (l : List ℕ), |g l| + ∑' (l : List ℕ), |f (0 :: l)|) / (1 - |q|)
  obtain ⟨N, hN⟩ : ∃ N, S ⊆ B N := ⟨_, fun l hl => (hB ..).2 (le_sup (f := fun l => l.sum + l.length) hl)⟩
  have h2 : ∑ l ∈ B N, |f l| ≤ ∑ l ∈ ((B N).disjSum (B N)).map site, |f l| :=
    sum_le_sum_of_subset_of_nonneg (fun l hl => (hB (N + 1) l).2 ((hB ..).1 hl).step) (by simp)
  simp only [sum_map, sum_disjSum, Equiv.coe_toEmbedding, site_apply, Sum.elim_inl, Sum.elim_inr, h] at h2
  --> h2 : ∑ l ∈ B N, |f l| ≤ ∑ x ∈ B N, |q * f x + g x| + ∑ x ∈ B N, |f (0 :: x)|
  grw [sum_le_sum fun _ _ => (abs_add_le _ _).trans_eq (by rw [abs_mul]), sum_add_distrib, ← Finset.mul_sum] at h2
  --> h2 : ∑ l ∈ B N, |f l| ≤ |q| * ∑ i ∈ B N, |f i| + ∑ x ∈ B N, |g x| + ∑ x ∈ B N, |f (0 :: x)|
  grw [hN, le_div_iff₀ (sub_pos.2 hq), ← hg.abs.sum_le_tsum (B N) (by simp), ← h1.abs.sum_le_tsum (B N) (by simp)]
  --> ⊢ (∑ x ∈ B N, |f x|) * (1 - |q|) ≤ ∑ i ∈ B N, |g i| + ∑ i ∈ B N, |f (0 :: i)|
  linarith only [h2]

variable {α β : Type} {u v : ℝ → α → ℝ} {x y : ℝ}

def Sums (u : ℝ → α → ℝ) (x : ℝ) : Prop := ∃ F, To F x ∧ ∀ᶠ a in 𝓝[>] 0, HasSum (u a) (F a)

namespace Sums

lemma congr (h : Sums u x) (e : ∀ a k, v a k = u a k) (e' : y = x) : Sums v y := by rwa [funext₂ e, e']

@[simp] lemma zero : Sums (fun _ (_ : α) => 0) 0 := ⟨_, tendsto_const_nhds, .of_forall fun _ => hasSum_zero⟩

lemma add : Sums u x → Sums v y → Sums (fun a k => u a k + v a k) (x + y)
  | ⟨_, h, e⟩, ⟨_, h', e'⟩ => ⟨_, h.add h', (e.and e').mono fun _ e => e.1.add e.2⟩

lemma mul {F} : Sums u x → To F y → Sums (fun a k => F a * u a k) (y * x)
  | ⟨_, h, e⟩, h' => ⟨_, h'.mul h, e.mono fun _ e => e.mul_left _⟩

lemma prod {v : ℝ → β → ℝ} : Sums u x → Sums v y → Sums (fun a (k : α × β) => u a k.1 * v a k.2) (x * y)
  | ⟨_, h, e⟩, ⟨_, h', e'⟩ => ⟨_, h.mul h', (e.and e').mono fun _ e =>
    (e.1.mul e.2 (summable_mul_of_summable_norm e.1.summable.norm e.2.summable.norm) :)⟩

lemma sum (S : Finset β) {u : β → ℝ → α → ℝ} {x : β → ℝ} (h : ∀ m ∈ S, Sums (u m) (x m)) :
    Sums (fun a k => ∑ m ∈ S, u m a k) (∑ m ∈ S, x m) := by
  choose! F h e using h
  --> F : β → ℝ → ℝ;  h : ∀ m ∈ S, To (F m) (x m)
  --> e : ∀ m ∈ S, ∀ᶠ (a : ℝ) in 𝓝[>] 0, HasSum (u m a) (F m a)
  exact ⟨_, tendsto_finset_sum _ h, ((eventually_all_finset _).2 e).mono fun _ e => hasSum_sum e⟩

lemma solve {P g h : ℝ → List ℕ → ℝ} {q s} (hq : Rate q s) (hs : 0 < s) (hg : Sums g x) (hh : Sums h y)
    (e : ∀ᶠ a in 𝓝[>] 0, ∀ l, P a (skip l) = q a * P a l + a * g a l ∧ P a (0 :: l) = a * h a l) : Sums P ((x + y) / s) := by
  have ⟨t, ht, et⟩ := hq
  --> t : ℝ → ℝ;  ht : To t s;  et : ∀ (a : ℝ), q a = 1 - a * t a
  obtain ⟨⟨G, hG, hg⟩, H, hH, hh⟩ := And.intro hg hh
  --> G : ℝ → ℝ;  hG : To G x;  hg : ∀ᶠ (a : ℝ) in 𝓝[>] 0, HasSum (g a) (G a);  H : ℝ → ℝ;  hH : To H y
  --> hh : ∀ᶠ (a : ℝ) in 𝓝[>] 0, HasSum (h a) (H a)
  refine ⟨_, (hG.add hH).div ht hs.ne', ?_⟩
  --> ⊢ ∀ᶠ (a : ℝ) in 𝓝[>] 0, HasSum (P a) (((fun x => G x + H x) / t) a)
  filter_upwards [ev_pos, ht.eventually_const_lt hs, hq.to_one.eventually_const_le one_pos, hg, hh, e] with a ha ht hq hg hh e
  --> a : ℝ;  ha : 0 < a;  ht : 0 < t a;  hq : 0 ≤ q a;  hg : HasSum (g a) (G a);  hh : HasSum (h a) (H a)
  --> e : ∀ (l : List ℕ), P a (skip l) = q a * P a l + a * g a l ∧ P a (0 :: l) = a * h a l
  have h1 := (hh.mul_left a).congr_fun (e · |>.2)
  --> h1 : HasSum (fun x => P a (0 :: x)) (a * H a)
  obtain ⟨S, hS⟩ := summable_site (by rw [abs_of_nonneg hq, et]; simpa [ha]) (e · |>.1) (hg.mul_left a).summable h1.summable
  --> S : ℝ;  hS : HasSum (P a) S
  have := (site.hasSum_iff.2 hS).unique (.sum (((hS.mul_left _).add (hg.mul_left a)).congr_fun (e · |>.1)) h1)
  --> this : S = q a * S + a * G a + a * H a
  convert hS
  --> ⊢ ((fun x => G x + H x) / t) a = S
  exact (div_eq_iff ht.ne').2 (mul_left_cancel₀ ha.ne' (by linear_combination -this - S * et a))

end Sums

lemma rate_exp (c : ℝ) : Rate (fun a => exp (a * c)) (-c) := by
  have h : HasDerivAt (fun a => exp (a * c)) c 0 := by simpa using (hasDerivAt_mul_const (x := 0) c).exp
  refine ⟨fun a => -dslope (fun a => exp (a * c)) 0 a, ?_, fun a => ?_⟩
  --> ⊢ To (fun a => -dslope (fun a => rexp (a * c)) 0 a) (-c)
  · simpa only [dslope_same, h.deriv] using ((continuousAt_dslope_same.2 h.differentiableAt).mono_left nhdsWithin_le_nhds).neg
  --> a : ℝ  ⊢ (fun a => rexp (a * c)) a = 1 - a * (fun a => -dslope (fun a => rexp (a * c)) 0 a) a
  · have := sub_smul_dslope (fun a => exp (a * c)) 0 a
    --> this : (a - 0) • dslope (fun a => rexp (a * c)) 0 a = rexp (a * c) - rexp (0 * c)
    simp_all

/-- The gap that has `k` particles beyond it has weight `κ k`. -/
def wsum (κ : ℕ → ℝ) : List ℕ → ℝ
  | [] => 0
  | d :: l => κ (l.length + 1) * d + wsum κ l

variable {ι : Type} {κ κ' : ℕ → ℝ} {k : ℕ} {a lam lam' : ℝ} {s s' : ℕ → ι → ℝ} {W W' A B C : ℕ → Matrix ι ι ℝ}
  {F F' g g' : ℝ → List ℕ → ι → ℝ} {X X₁ X₂ X₃ : Matrix ι ι ℝ} {o : ℕ}

lemma wsum_skip (h : κ 0 = 0) (l) : wsum κ (skip l) = wsum κ l + κ l.length := by
  cases l <;> simp [skip, wsum, h]; /-> head✝ : ℕ  ⊢ κ (tail✝.length + 1) * (↑head✝ + 1) + wsum κ tail✝ = κ (tail✝.length + 1) * ↑head✝ + wsum κ tail✝ + κ (tail✝.length + 1) -/ ring

def Ip (κ : ℕ → ℝ) (o k : ℕ) (F F' : ℝ → List ℕ → ι → ℝ) (X : Matrix ι ι ℝ) : Prop :=
  ∀ i j, Sums (fun a l => if l.length + o = k then exp (a * wsum κ l) ^ 2 * F a l i * F' a l j else 0) (X i j)

lemma Ip.symm (h : Ip κ o k F F' X) : Ip κ o k F' F Xᵀ := fun i j => (h j i).congr (fun _ _ => by rw [mul_right_comm]) rfl

lemma Ip.zero : Ip κ o k 0 F 0 := by simp [Ip]

def cauchy (σ σ' : ι → ℝ) (X : Matrix ι ι ℝ) : Matrix ι ι ℝ := of fun i j => X i j / (σ i + σ' j)

variable [Fintype ι]

def act (W : ℕ → Matrix ι ι ℝ) (F : ℝ → List ℕ → ι → ℝ) (a : ℝ) (l : List ℕ) : ι → ℝ := W l.length *ᵥ F a l

lemma Ip.right (h : Ip κ 0 k F F' X) (W) : Ip κ 0 k F (act W F') (X * (W k)ᵀ) := fun i j =>
  (Sums.sum univ fun m _ => (h i m).mul (tendsto_const_nhds (x := W k j m))).congr
    (by simp +contextual [act, mulVec, dotProduct, Finset.mul_sum, mul_left_comm]) (by simp [mul_apply, mul_comm])

lemma Ip.both (h : Ip κ 0 k F F' X) (W W') : Ip κ 0 k (act W F) (act W' F') (W k * (X * (W' k)ᵀ)) := by
  simpa using ((h.right W').symm.right W).symm

def IsRun (lam : ℝ) (s : ℕ → ι → ℝ) (W : ℕ → Matrix ι ι ℝ) (g F : ℝ → List ℕ → ι → ℝ) : Prop := ∀ᶠ a in 𝓝[>] 0, ∀ l i,
  F a (skip l) i = (1 - a * lam) * (1 - a * s l.length i) * F a l i + a * g a l i ∧ F a (0 :: l) i = (1 - a * lam) * √a * act W F a l i

lemma IsRun.ip (h : IsRun lam s W g F) (h' : IsRun lam' s' W' g' F') (hκ : κ 0 = 0)
    (hs : ∀ i j, 0 < lam + s k i - κ k + (lam' + s' k j - κ k)) (h₁ : Ip κ 0 k g F' X₁) (h₂ : Ip κ 0 k F g' X₂) (h₃ : Ip κ 0 k g g' X₃)
    (h₄ : Ip κ 1 k (act W F) (act W' F') X) : Ip κ 0 k F F' (cauchy (lam + s k · - κ k) (lam' + s' k · - κ k) (X₁ + X₂ + X)) := fun i j => by
  --> ⊢ Sums (fun a l => if l.length + 0 = k then rexp (a * wsum κ l) ^ 2 * F a l i * F' a l j else 0) (cauchy (fun x => lam + s k x - κ k) (fun x => lam' + s' k x - κ k) (X₁ + X₂ + X) i j)
  have r := rate_exp (κ k)
  --> r : Rate (fun a => rexp (a * κ k)) (-κ k)
  have q (l s) := ((rate_lin l).mul (rate_lin s)).mul r
  --> q : ∀ (l s : ℝ), Rate (fun a => (1 - a * l) * (1 - a * s) * rexp (a * κ k)) (l + s + -κ k)
  refine (Sums.solve ((q _ _).mul (q _ _)) (hs i j) ((((h₁ i j).mul (q lam' (s' k j)).to_one).add ((h₂ i j).mul (q lam (s k i)).to_one)
    |>.add ((h₃ i j).mul (to_id.mul r.to_one))).mul r.to_one) ((h₄ i j).mul ((rate_lin lam).mul (rate_lin lam')).to_one) ?_).congr
    (fun _ _ => rfl) (by simp [cauchy, sub_eq_add_neg])
  filter_upwards [h, h', ev_pos] with a h h' ha l
  --> a : ℝ
  --> h : ∀ (l : List ℕ) (i : ι), F a (skip l) i = (1 - a * lam) * (1 - a * s l.length i) * F a l i + a * g a l i ∧ F a (0 :: l) i = (1 - a * lam) * √a * act W F a l i
  --> h' : ∀ (l : List ℕ) (i : ι), F' a (skip l) i = (1 - a * lam') * (1 - a * s' l.length i) * F' a l i + a * g' a l i ∧ F' a (0 :: l) i = (1 - a * lam') * √a * act W' F' a l i
  --> ha : 0 < a;  l : List ℕ  ⊢ (long)
  simp only [h, h', length_skip, wsum_skip hκ, List.length_cons, add_zero, wsum, mul_add a, exp_add]
  constructor <;> split_ifs with h <;> try ring1
  --> h : l.length = k  ⊢ (long)
  · rw [h]; ring
  --> h : l.length + 1 = k
  --> ⊢ (rexp (a * (κ (l.length + 1) * ↑0)) * rexp (a * wsum κ l)) ^ 2 * ((1 - a * lam) * √a * act W F a l i) * ((1 - a * lam') * √a * act W' F' a l j) = a * ((1 - a * lam) * (1 - a * lam') * (rexp (a * wsum κ l) ^ 2 * act W F a l i * act W' F' a l j))
  · ring_nf; rw [sq_sqrt ha.le, Real.exp_zero]; ring

def chain (σ σ' : ℕ → ι → ℝ) (W W' B : ℕ → Matrix ι ι ℝ) : ℕ → Matrix ι ι ℝ
  | 0 => cauchy (σ 0) (σ' 0) (B 0 + 0)
  | k + 1 => cauchy (σ (k + 1)) (σ' (k + 1)) (B (k + 1) + W k * (chain σ σ' W W' B k * (W' k)ᵀ))

lemma IsRun.chain (h : IsRun lam s W g F) (h' : IsRun lam' s' W' g' F') (hκ : κ 0 = 0)
    (H : ∀ k < 4, Ip κ 0 k g F' (A k) ∧ Ip κ 0 k F g' (B k) ∧ Ip κ 0 k g g' (C k) ∧ ∀ i j, 0 < lam + s k i - κ k + (lam' + s' k j - κ k))
    (hk : k < 4) : Ip κ 0 k F F' (chain (fun k i => lam + s k i - κ k) (fun k i => lam' + s' k i - κ k) W W' (A + B) k) := by
  induction k <;> obtain ⟨h1, h2, h3, h4⟩ := H _ hk <;> refine h.ip h' hκ h4 h1 h2 h3 ?_
  --> hk : 0 < 4;  h1 : Ip κ 0 0 g F' (A 0);  h2 : Ip κ 0 0 F g' (B 0);  h3 : Ip κ 0 0 g g' (C 0)
  --> h4 : ∀ (i j : ι), 0 < lam + s 0 i - κ 0 + (lam' + s' 0 j - κ 0)  ⊢ Ip κ 1 0 (act W F) (act W' F') 0
  · simp [Ip]
  --> a✝ : n✝ < 4 → Ip κ 0 n✝ F F' (Coarse.chain (fun k i => lam + s k i - κ k) (fun k i => lam' + s' k i - κ k) W W' (A + B) n✝)
  --> hk : n✝ + 1 < 4;  h1 : Ip κ 0 (n✝ + 1) g F' (A (n✝ + 1));  h2 : Ip κ 0 (n✝ + 1) F g' (B (n✝ + 1))
  --> h3 : Ip κ 0 (n✝ + 1) g g' (C (n✝ + 1))
  --> h4 : ∀ (i j : ι), 0 < lam + s (n✝ + 1) i - κ (n✝ + 1) + (lam' + s' (n✝ + 1) j - κ (n✝ + 1))
  --> ⊢ Ip κ 1 (n✝ + 1) (act W F) (act W' F') (W n✝ * (Coarse.chain (fun k i => lam + s k i - κ k) (fun k i => lam' + s' k i - κ k) W W' (A + B) n✝ * (W' n✝)ᵀ))
  · rename_i ih; /-> ih : n✝ < 4 → Ip κ 0 n✝ F F' (Coarse.chain (fun k i => lam + s k i - κ k) (fun k i => lam' + s' k i - κ k) W W' (A + B) n✝) -/ simpa [Ip] using (ih (by omega)).both W W'

def run (a lam : ℝ) (s : ℕ → ι → ℝ) (W : ℕ → Matrix ι ι ℝ) (g : List ℕ → ι → ℝ) (v : ι → ℝ) : List ℕ → ι → ℝ
  | [] => v
  | d :: l => fun i => d.rec ((1 - a * lam) * √a * (W l.length *ᵥ run a lam s W g v l) i)
    fun d x => (1 - a * lam) * (1 - a * s (l.length + 1) i) * x + a * g (d :: l) i

/-- The two sides of a bond. -/
abbrev Cfg := List ℕ × List ℕ

def glue (F F' : List ℕ → ι → ℝ) (c : Cfg) : ℝ := if c.1.length + c.2.length = 3 then F c.1 ⬝ᵥ F' c.2 else 0

def Sq (κ' κ : ℕ → ℝ) (F F' : ℝ → List ℕ → ι → ℝ) : ℝ → Prop :=
  Sums fun a c => exp (a * (wsum κ' c.1 + wsum κ c.2)) ^ 2 * glue (F a) (F' a) c ^ 2

lemma sq_of_ip (h : ∀ k < 4, Ip κ' 0 k F F (A k)) (h' : ∀ k < 4, Ip κ 0 k F' F' (B k)) :
    Sq κ' κ F F' (∑ k ∈ range 4, trace (A (3 - k) * B k)) := by
  refine (Sums.sum _ fun k hk => .sum univ fun i _ => .sum univ fun j _ => (h _ (by omega) i j).prod (h' k (mem_range.1 hk) j i)).congr
    (fun a c => ?_) rfl
  --> a : ℝ;  c : List ℕ × List ℕ
  --> ⊢ rexp (a * (wsum κ' c.1 + wsum κ c.2)) ^ 2 * glue (F a) (F' a) c ^ 2 = ∑ m ∈ range 4, ∑ m_1, ∑ m_2, (if c.1.length + 0 = 3 - m then rexp (a * wsum κ' c.1) ^ 2 * F a c.1 m_1 * F a c.1 m_2 else 0) * if c.2.length + 0 = m then rexp (a * wsum κ c.2) ^ 2 * F' a c.2 m_2 * F' a c.2 m_1 else 0
  simp only [glue, mul_ite, ite_mul, zero_mul, mul_zero, sum_ite_irrel, sum_const_zero, sum_ite_eq, mem_range]
  --> ⊢ … * (if c.1.length + c.2.length = 3 then F a c.1 ⬝ᵥ F' a c.2 else 0) ^ 2 = if c.2.length + 0 < 4 then if c.1.length + 0 = 3 - (c.2.length + 0) then ∑ x, ∑ x_1, rexp (a * wsum κ' c.1) ^ 2 * F a c.1 x * F a c.1 x_1 * (rexp (a * wsum κ c.2) ^ 2 * F' a c.2 x_1 * F' a c.2 x) else 0 else 0
  split_ifs <;> first | omega | ring1 | skip
  --> h✝² : c.1.length + c.2.length = 3;  h✝¹ : c.2.length + 0 < 4
  --> h✝ : c.1.length + 0 = 3 - (c.2.length + 0)  ⊢ … * (F a c.1 ⬝ᵥ F' a c.2) ^ 2 = …
  rw [sq (_ ⬝ᵥ _), dotProduct, sum_mul_sum]
  --> ⊢ … * ∑ i, ∑ j, F a c.1 i * F' a c.2 i * (F a c.1 j * F' a c.2 j) = …
  simp only [Finset.mul_sum, mul_add, exp_add]
  --> ⊢ ∑ x, ∑ i, (rexp (a * wsum κ' c.1) * rexp (a * wsum κ c.2)) ^ 2 * (F a c.1 x * F' a c.2 x * (F a c.1 i * F' a c.2 i)) = …
  exact sum_congr rfl fun _ _ => sum_congr rfl fun _ _ => by ring

/-- Two cMPOs with the same rates `s k` in the levels `k ≤ 4`. Leg `k` maps level `k` to `k + 1`. Both boundary vectors are `v`. -/
structure Pair (ι : Type) where
  s : ℕ → ι → ℝ
  (L R : ℕ → Matrix ι ι ℝ)
  v : ι → ℝ
  s0 : s 0 = 0
  s4 : s 4 = 0
  one_le : ∀ k, 0 < k ∧ k < 4 → ∀ i, 1 ≤ s k i

structure IsShift (κ : ℕ → ℝ) : Prop where
  zero : κ 0 = 0
  le : ∀ k, κ k ≤ 0.9

namespace Pair
variable (P : Pair ι)

def mirror : Pair ι :=
  ⟨fun k => P.s (4 - k), fun k => (P.R (3 - k))ᵀ, fun k => (P.L (3 - k))ᵀ, P.v, P.s4, P.s0, fun _ _ => P.one_le _ (by omega)⟩

def U (k : ℕ) : Matrix ι ι ℝ := P.L k - P.R k

def right (a : ℝ) : List ℕ → ι → ℝ
  | [] => P.v
  | d :: l => fun i => √a * ((1 - a * P.s (l.length + 1) i) ^ d * (P.R l.length *ᵥ right a l) i)

/-- The marked leg is somewhere on the half-line, with weight `exp (-lam * distance)`. -/
def filt (lam a : ℝ) : List ℕ → ι → ℝ := run a lam (fun k => P.s (k + 1)) (fun k => P.L (k + 1)) (act P.U P.right a)
  fun i => act P.U P.right a [] i / (lam + P.s 1 i * (1 - a * lam))

lemma isRun_right : IsRun 0 P.s P.R 0 P.right := .of_forall fun a l i =>
  ⟨by cases l <;> simp [skip, right, P.s0]; ring, by simp [right, act]⟩

lemma s_nonneg (hk : k ≤ 4) (i) : 0 ≤ P.s k i := by
  interval_cases k <;> first | exact zero_le_one.trans (P.one_le _ (by decide) i) | simp [P.s0, P.s4]

lemma isRun_filt (h : 0 < lam) : IsRun lam (fun k => P.s (k + 1)) (fun k => P.L (k + 1)) (act P.U P.right) (P.filt lam) := by
  filter_upwards [eventually_all.2 fun i => (((rate_lin lam).to_one.const_mul (P.s 1 i)).const_add lam).eventually_ne
    (b₂ := 0) (by linarith [P.s_nonneg (k := 1) (by decide) i])] with a ha l i
  --> a : ℝ;  ha : ∀ (i : ι), lam + P.s 1 i * (1 - a * lam) ≠ 0;  l : List ℕ;  i : ι
  --> ⊢ P.filt lam a (skip l) i = (1 - a * lam) * (1 - a * P.s (l.length + 1) i) * P.filt lam a l i + a * act P.U P.right a l i ∧ P.filt lam a (0 :: l) i = (1 - a * lam) * √a * act (fun k => P.L (k + 1)) (P.filt lam) a l i
  refine ⟨?_, rfl⟩
  --> ⊢ P.filt lam a (skip l) i = (1 - a * lam) * (1 - a * P.s (l.length + 1) i) * P.filt lam a l i + a * act P.U P.right a l i
  cases l
  --> ⊢ P.filt lam a (skip []) i = (1 - a * lam) * (1 - a * P.s ([].length + 1) i) * P.filt lam a [] i + a * act P.U P.right a [] i
  · linear_combination (norm := (simp only [skip, filt, run, List.length_nil]; ring1)) a * div_mul_cancel₀ (act P.U P.right a [] i) (ha i)
  --> head✝ : ℕ
  --> ⊢ P.filt lam a (skip (head✝ :: tail✝)) i = (1 - a * lam) * (1 - a * P.s ((head✝ :: tail✝).length + 1) i) * P.filt lam a (head✝ :: tail✝) i + a * act P.U P.right a (head✝ :: tail✝) i
  · rfl

def gram (κ : ℕ → ℝ) : ℕ → Matrix ι ι ℝ
  | 0 => vecMulVec P.v P.v
  | k + 1 => cauchy (0 + P.s (k + 1) · - κ (k + 1)) (0 + P.s (k + 1) · - κ (k + 1)) (P.R k * (gram κ k * (P.R k)ᵀ))

@[simp] lemma gram_symm : (P.gram κ k)ᵀ = P.gram κ k := by
  induction k with
  --> ⊢ (P.gram κ 0)ᵀ = P.gram κ 0
  | zero => simp [gram]
  --> ih : (P.gram κ k)ᵀ = P.gram κ k  ⊢ (P.gram κ (k + 1))ᵀ = P.gram κ (k + 1)
  | succ k ih => ext; /-> i✝ j✝ : ι  ⊢ (P.gram κ (k + 1))ᵀ i✝ j✝ = P.gram κ (k + 1) i✝ j✝ -/ exact congrArg₂ (· / ·) (IsSymm.apply (A := P.R k * (P.gram κ k * (P.R k)ᵀ)) (by simp [IsSymm, ih, mul_assoc]) _ _) (add_comm ..)

lemma ip_gram (hκ : IsShift κ) (k) (hk : k < 4) : Ip κ 0 k P.right P.right (P.gram κ k) := by
  induction k with
  --> hk : 0 < 4  ⊢ Ip κ 0 0 P.right P.right (P.gram κ 0)
  | zero => exact fun i j => ⟨_, tendsto_const_nhds, .of_forall fun a =>
      (hasSum_ite_eq [] _).congr_fun (by simp +contextual [wsum, right, gram, vecMulVec])⟩
  | succ k ih =>
    --> ih : k < 4 → Ip κ 0 k P.right P.right (P.gram κ k);  hk : k + 1 < 4
    --> ⊢ Ip κ 0 (k + 1) P.right P.right (P.gram κ (k + 1))
    simpa [gram] using P.isRun_right.ip (k := k + 1) (X := P.R k * (P.gram κ k * (P.R k)ᵀ)) P.isRun_right hκ.1
      (fun i j => by linarith [hκ.2 (k + 1), P.one_le _ ⟨k.succ_pos, hk⟩ i, P.one_le _ ⟨k.succ_pos, hk⟩ j]) .zero Ip.zero.symm .zero
      (by simpa [Ip] using (ih (by omega)).both P.R P.R)

def cross (κ : ℕ → ℝ) (lam : ℝ) : ℕ → Matrix ι ι ℝ :=
  chain (fun k i => 0 + P.s k i - κ k) (fun k i => lam + P.s (k + 1) i - κ k) P.R (fun k => P.L (k + 1)) fun k => P.gram κ k * (P.U k)ᵀ

def form (κ' : ℕ → ℝ) (X : ℕ → Matrix ι ι ℝ) : ℝ := ∑ k ∈ range 4, trace (P.mirror.gram κ' (3 - k) * (P.U k * X k))

theorem sq_mark (hκ' : IsShift κ') (hκ : IsShift κ) :
    Sq κ' κ P.mirror.right (act P.U P.right) (P.form κ' fun k => P.gram κ k * (P.U k)ᵀ) :=
  sq_of_ip (P.mirror.ip_gram hκ') fun k hk => (P.ip_gram hκ k hk).both _ _

theorem sq_filt (hκ' : IsShift κ') (hκ : IsShift κ) (hl : 0.99 ≤ lam) (hl' : lam' ≠ 0) (e : ∀ k < 4, lam' = lam - κ k + κ' (3 - k)) :
    Sq κ' κ P.mirror.right (P.filt lam) (P.form κ' (P.cross κ lam) / lam') := by
  have r := P.isRun_filt (lam := lam) (by linarith)
  --> r : IsRun lam (fun k => P.s (k + 1)) (fun k => P.L (k + 1)) (act P.U P.right) (P.filt lam)
  have p (k) (hk : k < 4) (i) : 0 < lam + P.s (k + 1) i - κ k := by linarith [P.s_nonneg hk i, hκ.2 k]
  have hX (k) (hk : k < 4) : Ip κ 0 k (P.filt lam) (act P.U P.right) (P.U k * P.cross κ lam k)ᵀ := by
    rw [transpose_mul, cross, ← zero_add fun k => _ * (P.U k)ᵀ]
    --> ⊢ Ip κ 0 k (P.filt lam) (act P.U P.right) ((chain (fun k i => 0 + P.s k i - κ k) (fun k i => lam + P.s (k + 1) i - κ k) P.R (fun k => P.L (k + 1)) (0 + fun k => P.gram κ k * (P.U k)ᵀ) k)ᵀ * (P.U k)ᵀ)
    refine (P.isRun_right.chain r hκ.1 (fun k hk => ⟨.zero, (P.ip_gram hκ k hk).right _, .zero,
      fun i j => add_pos_of_nonneg_of_pos ?_ (p k hk j)⟩) hk).symm.right _
    --> hk✝ : k✝ < 4;  i j : ι  ⊢ 0 ≤ 0 + P.s k i - κ k
    obtain rfl | h := k.eq_zero_or_pos
    --> hk : 0 < 4  ⊢ 0 ≤ 0 + P.s 0 i - κ 0
    · simp [P.s0, hκ.1]
    --> h : k > 0
    · linarith [P.one_le k ⟨h, hk⟩ i, hκ.2 k]
  refine Sums.congr (sq_of_ip (P.mirror.ip_gram hκ') fun k => r.chain r hκ.1 fun k hk =>
    ⟨(hX k hk).symm, hX k hk, (P.ip_gram hκ k hk).both _ _, fun i j => add_pos (p k hk i) (p k hk j)⟩) (fun _ _ => rfl) ?_
  --> ⊢ P.form κ' (P.cross κ lam) / lam' = ∑ k ∈ range 4, (P.mirror.gram κ' (3 - k) * chain (fun k i => lam + P.s (k + 1) i - κ k) (fun k i => lam + P.s (k + 1) i - κ k) (fun k => P.L (k + 1)) (fun k => P.L (k + 1)) ((fun k => (P.U k * P.cross κ lam k)ᵀᵀ) + fun k => (P.U k * P.cross κ lam k)ᵀ) k).trace
  set Γ := fun k => P.mirror.gram κ' (3 - k)
  have key (k) (hk : k < 4) (V Z Y : Matrix ι ι ℝ) (hY : Y = cauchy (lam + P.s (k + 1) · - κ k) (lam + P.s (k + 1) · - κ k) (V + Vᵀ + Z)) :
      2 * lam' * trace (Γ k * Y) + (if k = 3 then 0 else trace (Γ (k + 1) * (P.L (k + 1) * (Y * (P.L (k + 1))ᵀ)))) =
        2 * trace (Γ k * V) + trace (Γ k * Z) := by
    trans trace (((2 * lam') • Γ k + if k = 3 then 0 else (P.L (k + 1))ᵀ * (Γ (k + 1) * P.L (k + 1))) * Y)
    --> ⊢ … = (((2 * lam') • Γ k + if k = 3 then 0 else (P.L (k + 1))ᵀ * (Γ (k + 1) * P.L (k + 1))) * Y).trace
    · split <;> simp [add_mul, mul_assoc, trace_mul_comm _ᵀ]
    --> ⊢ (((2 * lam') • Γ k + if k = 3 then 0 else (P.L (k + 1))ᵀ * (Γ (k + 1) * P.L (k + 1))) * Y).trace = …
    trans trace (Γ k * (V + Vᵀ + Z))
    swap
    --> ⊢ (Γ k * (V + Vᵀ + Z)).trace = 2 * (Γ k * V).trace + (Γ k * Z).trace
    · simp only [mul_add, trace_add, ← trace_transpose (_ * Vᵀ)]; /-> ⊢ (Γ k * V).trace + (Γ k * Vᵀ)ᵀ.trace + (Γ k * Z).trace = 2 * (Γ k * V).trace + (Γ k * Z).trace -/ simp [Γ, trace_mul_comm V, two_mul]
    --> ⊢ … = (Γ k * (V + Vᵀ + Z)).trace
    refine sum_congr rfl fun i _ => sum_congr rfl fun j _ => ?_
    --> i : ι;  x✝¹ : i ∈ univ;  j : ι;  x✝ : j ∈ univ
    --> ⊢ (fun j => … i j) j * (fun j => Y j i) j = (fun j => Γ k i j) j * (fun j => (V + Vᵀ + Z) j i) j
    have := add_pos (p k hk j) (p k hk i)
    --> this : 0 < lam + P.s (k + 1) j - κ k + (lam + P.s (k + 1) i - κ k)
    change (_ : Matrix ι ι ℝ) i j * Y j i = Γ k i j * (V + Vᵀ + Z) j i
    --> ⊢ … * Y j i = Γ k i j * (V + Vᵀ + Z) j i
    rw [show Y j i = _ / _ from congrFun₂ hY j i, mul_div_assoc', div_eq_iff this.ne', mul_right_comm (Γ k i j), e k hk]
    --> ⊢ ((2 * (lam - κ k + κ' (3 - k))) • Γ k + …) i j * (V + Vᵀ + Z) j i = Γ k i j * (lam + P.s (k + 1) j - κ k + (lam + P.s (k + 1) i - κ k)) * (V + Vᵀ + Z) j i
    congr 1
    --> ⊢ ((2 * (lam - κ k + κ' (3 - k))) • Γ k + if k = 3 then 0 else (P.L (k + 1))ᵀ * (Γ (k + 1) * P.L (k + 1))) i j = Γ k i j * (lam + P.s (k + 1) j - κ k + (lam + P.s (k + 1) i - κ k))
    obtain rfl | h := eq_or_ne k 3
    --> hk : 3 < 4
    --> hY : Y = cauchy (fun x => lam + P.s (3 + 1) x - κ 3) (fun x => lam + P.s (3 + 1) x - κ 3) (V + Vᵀ + Z)
    --> this : 0 < lam + P.s (3 + 1) j - κ 3 + (lam + P.s (3 + 1) i - κ 3)
    --> ⊢ ((2 * (lam - κ 3 + κ' (3 - 3))) • Γ 3 + if 3 = 3 then 0 else (P.L (3 + 1))ᵀ * (Γ (3 + 1) * P.L (3 + 1))) i j = Γ 3 i j * (lam + P.s (3 + 1) j - κ 3 + (lam + P.s (3 + 1) i - κ 3))
    · simp [P.s4, hκ'.1]; /-> ⊢ 2 * (lam - κ 3) * Γ 3 i j = Γ 3 i j * (lam - κ 3 + (lam - κ 3)) -/ ring
    --> h : k ≠ 3
    have h1 := P.one_le (k + 1) (by omega)
    --> h1 : ∀ (i : ι), 1 ≤ P.s (k + 1) i
    have : Γ k = cauchy (0 + P.s (k + 1) · - κ' (3 - k)) (0 + P.s (k + 1) · - κ' (3 - k)) ((P.L (k + 1))ᵀ * (Γ (k + 1) * P.L (k + 1))) := by
      interval_cases k <;> first | omega | rfl
    rw [if_neg h, Matrix.add_apply, ← (eq_div_iff (by linarith [h1 i, h1 j, hκ'.2 (3 - k)])).1 (congrFun₂ this i j)]
    --> ⊢ ((2 * (lam - κ k + κ' (3 - k))) • Γ k) i j + Γ k i j * ((fun x => 0 + P.s (k + 1) x - κ' (3 - k)) i + (fun x => 0 + P.s (k + 1) x - κ' (3 - k)) j) = …
    simp; /-> ⊢ 2 * (lam - κ k + κ' (3 - k)) * Γ k i j + Γ k i j * (P.s (k + 1) i - κ' (3 - k) + (P.s (k + 1) j - κ' (3 - k))) = … -/ ring
  generalize hY : chain (ι := ι) _ _ _ _ _ = Y
  --> Y : ℕ → Matrix ι ι ℝ
  --> hY : chain (fun k i => lam + P.s (k + 1) i - κ k) (fun k i => lam + P.s (k + 1) i - κ k) (fun k => P.L (k + 1)) (fun k => P.L (k + 1)) ((fun k => (P.U k * P.cross κ lam k)ᵀᵀ) + fun k => (P.U k * P.cross κ lam k)ᵀ) = Y
  --> ⊢ P.form κ' (P.cross κ lam) / lam' = ∑ k ∈ range 4, (P.mirror.gram κ' (3 - k) * Y k).trace
  have h0 := key 0 (by decide) (P.U 0 * P.cross κ lam 0) 0 (Y 0) (by rw [← hY]; /-> ⊢ chain (fun k i => lam + P.s (k + 1) i - κ k) (fun k i => lam + P.s (k + 1) i - κ k) (fun k => P.L (k + 1)) (fun k => P.L (k + 1)) ((fun k => (P.U k * P.cross κ lam k)ᵀᵀ) + fun k => (P.U k * P.cross κ lam k)ᵀ) 0 = cauchy (fun x => lam + P.s (0 + 1) x - κ 0) (fun x => lam + P.s (0 + 1) x - κ 0) (P.U 0 * P.cross κ lam 0 + (P.U 0 * P.cross κ lam 0)ᵀ + 0) -/ rfl)
  --> h0 : (2 * lam' * (Γ 0 * Y 0).trace + if 0 = 3 then 0 else (Γ (0 + 1) * (P.L (0 + 1) * (Y 0 * (P.L (0 + 1))ᵀ))).trace) = 2 * (Γ 0 * (P.U 0 * P.cross κ lam 0)).trace + (Γ 0 * 0).trace
  have h (k hk) := key (k + 1) hk (P.U (k + 1) * P.cross κ lam (k + 1)) (P.L (k + 1) * (Y k * (P.L (k + 1))ᵀ)) (Y (k + 1)) (by rw [← hY]; /-> k : ℕ;  hk : k + 1 < 4  ⊢ (long) -/ rfl)
  --> h : ∀ (k : ℕ), k + 1 < 4 → (2 * lam' * (Γ (k + 1) * Y (k + 1)).trace + if k + 1 = 3 then 0 else (Γ (k + 1 + 1) * (P.L (k + 1 + 1) * (Y (k + 1) * (P.L (k + 1 + 1))ᵀ))).trace) = 2 * (Γ (k + 1) * (P.U (k + 1) * P.cross κ lam (k + 1))).trace + (Γ (k + 1) * (P.L (k + 1) * (Y k * (P.L (k + 1))ᵀ))).trace
  rw [div_eq_iff hl']
  --> ⊢ P.form κ' (P.cross κ lam) = (∑ k ∈ range 4, (P.mirror.gram κ' (3 - k) * Y k).trace) * lam'
  linear_combination (norm := (simp [form, sum_range_succ, Γ]; ring1)) -(h0 + h 0 (by decide) + h 1 (by decide) + h 2 (by decide)) / 2

end Pair
end
end Phi.Coarse
end

section -- Ker.Error
/-! Propagation of the error of a sum of exponentials through the legs of the vertex.
The norm has the weight `a (k + 1)`, the distance of the leftmost leg from the vertex. -/

namespace Phi.Ker
open Real Finset Filter Topology
noncomputable section

variable {ι : Type} {a B B' : ℝ} {j M K : ℕ} {e e' : ℕ → ι → ℝ} {p : ℝ → ℕ → ι → ℝ} {G : ℕ → ℕ → ℝ} {s s' : ℕ → ℝ}

def SqLe (a : ℝ) (j : ℕ) (f : ι → ℝ) (B : ℝ) : Prop := ∀ S : Finset ι, a ^ j * ∑ i ∈ S, f i ^ 2 ≤ B

def WLe (a : ℝ) (j : ℕ) (e : ℕ → ι → ℝ) (B : ℝ) : Prop :=
  ∀ (N : ℕ) (S : Finset ι), ∑ k ∈ range N, a ^ 2 * (k + 1) * (a ^ j * ∑ i ∈ S, e k i ^ 2) ≤ B

lemma sum_sq_comb (ha : 0 < a) {f f' g : ι → ℝ} {c c' : ℝ} (h : ∀ i, g i ^ 2 ≤ c * f i ^ 2 + c' * f' i ^ 2) (S : Finset ι) :
    a ^ j * ∑ i ∈ S, g i ^ 2 ≤ c * (a ^ j * ∑ i ∈ S, f i ^ 2) + c' * (a ^ j * ∑ i ∈ S, f' i ^ 2) := by
  grw [sum_le_sum fun i _ => h i, sum_add_distrib, ← mul_sum, ← mul_sum]; /-> ⊢ a ^ j * (c * ∑ i ∈ S, f i ^ 2 + c' * ∑ i ∈ S, f' i ^ 2) ≤ … -/ linarith

lemma SqLe.comb {f f' g : ι → ℝ} (h : SqLe a j f B) (h' : SqLe a j f' B') (ha : 0 < a) (c c' : ℝ) {C : ℝ}
    (hc : 0 ≤ c ∧ 0 ≤ c') (hC : c * B + c' * B' ≤ C) (H : ∀ i, g i ^ 2 ≤ c * f i ^ 2 + c' * f' i ^ 2) : SqLe a j g C := fun S => by
  --> ⊢ a ^ j * ∑ i ∈ S, g i ^ 2 ≤ C
  obtain ⟨_, _⟩ := hc
  --> left✝ : 0 ≤ c;  right✝ : 0 ≤ c'
  grw [sum_sq_comb ha H, h S, h' S, hC]

lemma exists_box (S : Finset (ℕ × ι)) : ∃ (N : ℕ) (T : Finset ι), ∀ f : ℕ × ι → ℝ,
    ∑ x ∈ S, f x ^ 2 ≤ ∑ d ∈ range N, ∑ i ∈ T, f (d, i) ^ 2 := by
  classical
  obtain ⟨N, h⟩ := (S.image Prod.fst).exists_nat_subset_range
  --> N : ℕ;  h : image Prod.fst S ⊆ range N
  exact ⟨N, _, fun f => (sum_le_sum_of_subset_of_nonneg (subset_product.trans (product_subset_product_left h))
    fun _ _ _ => sq_nonneg _).trans_eq (sum_product ..)⟩

lemma WLe.hardy (h : WLe a j e B) (ha : 0 < a) :
    WLe a (j + 1) (fun k (x : ℕ × ι) => kern a (k + 1) * e (k + 1 + x.1) x.2) (B / 6) := fun N S => by
  --> ⊢ ∑ k ∈ range N, a ^ 2 * (↑k + 1) * (a ^ (j + 1) * ∑ i ∈ S, (fun k x => kern a (k + 1) * e (k + 1 + x.1) x.2) k i ^ 2) ≤ B / 6
  obtain ⟨N', T, hT⟩ := exists_box S
  --> N' : ℕ;  T : Finset ι
  --> hT : ∀ (f : ℕ × ι → ℝ), ∑ x ∈ S, f x ^ 2 ≤ ∑ d ∈ range N', ∑ i ∈ T, f (d, i) ^ 2
  have hc := conv_le (w := fun _ _ => a ^ 2) (g := fun k => a ^ j * ∑ i ∈ T, e k i ^ 2) (fun _ _ => sq_nonneg a)
    (fun _ => by positivity) (N + 1) N'
  --> hc : ∑ y ∈ range (N + 1), ∑ d ∈ range N', a ^ 2 * (a ^ j * ∑ i ∈ T, e (y + d) i ^ 2) ≤ ∑ k ∈ range (N + 1 + N'), (∑ p ∈ HasAntidiagonal.antidiagonal k, a ^ 2) * (a ^ j * ∑ i ∈ T, e k i ^ 2)
  simp only [sum_const, Nat.card_antidiagonal, nsmul_eq_mul', Nat.cast_succ] at hc
  --> hc : … ≤ ∑ x ∈ range (N + 1 + N'), a ^ 2 * (↑x + 1) * (a ^ j * ∑ i ∈ T, e x i ^ 2)
  grw [← hc.trans (h _ T), sum_range_succ', ← le_add_of_nonneg_right (by positivity), sum_div]
  --> ⊢ … ≤ ∑ i ∈ range N, (∑ d ∈ range N', a ^ 2 * (a ^ j * ∑ i_1 ∈ T, e (i + 1 + d) i_1 ^ 2)) / 6
  gcongr with k
  --> k : ℕ;  a✝ : k ∈ range N  ⊢ … ≤ (∑ d ∈ range N', a ^ 2 * (a ^ j * ∑ i ∈ T, e (k + 1 + d) i ^ 2)) / 6
  have hk : a ^ 2 * (k + 1) * kern a (k + 1) ^ 2 ≤ a / 6 := by
    grw [mul_kern_sq_le ha, rho_sq_lt ha, rho_sq_lt ha, ← pi_gt_three]; /-> ⊢ a / (2 * 3) * (1 * 1) ^ (k + 1) ≤ a / 6 -/ norm_num
  grw [hT]
  --> ⊢ a ^ 2 * (↑k + 1) * (a ^ (j + 1) * ∑ d ∈ range N', ∑ i ∈ T, … k (d, i) ^ 2) ≤ …
  simp only [mul_pow, ← mul_sum]
  --> ⊢ a ^ 2 * (↑k + 1) * (a ^ (j + 1) * (kern a (k + 1) ^ 2 * ∑ i ∈ range N', ∑ i_1 ∈ T, e (k + 1 + i) i_1 ^ 2)) ≤ a ^ 2 * (a ^ j * ∑ i ∈ range N', ∑ i_1 ∈ T, e (k + 1 + i) i_1 ^ 2) / 6
  linear_combination (a ^ (j + 1) * ∑ d ∈ range N', ∑ i ∈ T, e (k + 1 + d) i ^ 2) * hk

lemma WLe.schur (h : WLe a j e B) (ha : 0 < a) (N : ℕ) :
    SqLe a (j + 1) (fun x : ℕ × ι => ∑ y ∈ range N, a * kern a y * e (y + x.1) x.2) (π / 2 * B) := fun S => by
  --> ⊢ a ^ (j + 1) * ∑ i ∈ S, (fun x => ∑ y ∈ range N, a * kern a y * e (y + x.1) x.2) i ^ 2 ≤ π / 2 * B
  obtain ⟨N', T, hT⟩ := exists_box S
  --> N' : ℕ;  T : Finset ι
  --> hT : ∀ (f : ℕ × ι → ℝ), ∑ x ∈ S, f x ^ 2 ≤ ∑ d ∈ range N', ∑ i ∈ T, f (d, i) ^ 2
  grw [hT, sum_comm, sum_le_sum fun i _ => schur_cb (by positivity) (kern_sq_le' ha) (e · i) N N', sum_comm, ← h (N + N') T]
  --> ⊢ a ^ (j + 1) * ∑ y ∈ range (N + N'), ∑ x ∈ T, π * (a / 2) * (↑y + 1) * e y x ^ 2 ≤ π / 2 * ∑ k ∈ range (N + N'), a ^ 2 * (↑k + 1) * (a ^ j * ∑ i ∈ T, e k i ^ 2)
  simp only [mul_sum]
  --> ⊢ ∑ x ∈ range (N + N'), ∑ i ∈ T, a ^ (j + 1) * (π * (a / 2) * (↑x + 1) * e x i ^ 2) ≤ ∑ x ∈ range (N + N'), ∑ i ∈ T, π / 2 * (a ^ 2 * (↑x + 1) * (a ^ j * e x i ^ 2))
  exact le_of_eq (sum_congr rfl fun _ _ => sum_congr rfl fun _ _ => by ring)

/-- Add a leg on the left, at distance `y` from the vertex. -/
def leg (f : ℕ → ℝ) (P : ℕ → ι → ℝ) (y : ℕ) (x : ℕ × ι) : ℝ := f y * P (y + x.1 + 1) x.2

def mulW (M : ℕ) (W : ℕ → ℕ → ℝ) (p : ℕ → ι → ℝ) (k : ℕ) (i : ι) : ℝ := ∑ m ∈ range M, W k m * p m i

def decay (a : ℝ) (s : ℕ → ℝ) (k m : ℕ) : ℝ := (1 - a * s m) ^ k

def gap (a : ℝ) (s : ℕ → ℝ) (U : ℕ → ι → ℝ) (m : ℕ) (x : ℕ × ι) : ℝ := decay a s x.1 m * U m x.2

lemma mulW_gap (U : ℕ → ι → ℝ) (k : ℕ) (x : ℕ × ι) :
    mulW M (decay a s) (gap a s U) k x = mulW M (decay a s) U (k + x.1) x.2 := by
  simp only [mulW, gap, decay, pow_add, mul_assoc]

lemma WLe.step {P U : ℕ → ι → ℝ} {V : ℕ → ℕ × ι → ℝ} (h : WLe a j (fun k i => P (k + 1) i - mulW M (decay a s) U k i) B)
    (h' : WLe a (j + 1) (fun k x => kern a (k + 1) * mulW M (decay a s) (gap a s U) (k + 1) x - V k x) B') (ha : 0 < a) :
    WLe a (j + 1) (fun k x => leg (kern a) P (k + 1) x - V k x) (B + 1.2 * B') := fun N S => by
  --> ⊢ ∑ k ∈ range N, a ^ 2 * (↑k + 1) * (a ^ (j + 1) * ∑ i ∈ S, (fun k x => leg (kern a) P (k + 1) x - V k x) k i ^ 2) ≤ B + 1.2 * B'
  grw [show B = 6 * (B / 6) by ring, ← h.hardy ha N S, ← h' N S, mul_sum, mul_sum, ← sum_add_distrib]
  --> ⊢ … ≤ ∑ x ∈ range N, (6 * (a ^ 2 * (↑x + 1) * (a ^ (j + 1) * ∑ i ∈ S, (fun k x => kern a (k + 1) * (P (k + 1 + x.1 + 1) x.2 - mulW M (decay a s) U (k + 1 + x.1) x.2)) x i ^ 2)) + 1.2 * (a ^ 2 * (↑x + 1) * (a ^ (j + 1) * ∑ i ∈ S, (fun k x => kern a (k + 1) * mulW M (decay a s) (gap a s U) (k + 1) x - V k x) x i ^ 2)))
  gcongr with k
  --> k : ℕ;  a✝ : k ∈ range N
  --> ⊢ … ≤ 6 * (a ^ 2 * (↑k + 1) * (a ^ (j + 1) * ∑ i ∈ S, … k i ^ 2)) + 1.2 * (a ^ 2 * (↑k + 1) * (a ^ (j + 1) * ∑ i ∈ S, … k i ^ 2))
  rw [mul_left_comm 6, mul_left_comm 1.2, ← mul_add]
  --> ⊢ … ≤ a ^ 2 * (↑k + 1) * (6 * … + 1.2 * …)
  refine mul_le_mul_of_nonneg_left (sum_sq_comb ha (fun x => ?_) S) (by positivity)
  --> x : ℕ × ι  ⊢ … k x ^ 2 ≤ 6 * … k x ^ 2 + 1.2 * … k x ^ 2
  have (f P Q V : ℝ) : (f * P - V) ^ 2 ≤ 6 * (f * (P - Q)) ^ 2 + 1.2 * (f * Q - V) ^ 2 := by
    linarith only [sq_nonneg (5 * f * (P - Q) - (f * Q - V))]
  simp only [mulW_gap]
  --> ⊢ (leg (kern a) P (k + 1) x - V k x) ^ 2 ≤ 6 * (kern a (k + 1) * …) ^ 2 + 1.2 * (kern a (k + 1) * mulW M (decay a s) U (k + 1 + x.1) x.2 - V k x) ^ 2
  apply this

/-- In the limit, `G` bounds the Gram matrix of the functions `p a m`. -/
def GramLe (j M : ℕ) (p : ℝ → ℕ → ι → ℝ) (G : ℕ → ℕ → ℝ) : Prop :=
  ∃ Ga : ℝ → ℕ → ℕ → ℝ, (∀ m < M, ∀ m' < M, To (Ga · m m') (G m m')) ∧ (∀ a m m', Ga a m m' = Ga a m' m) ∧
    ∀ᶠ a in 𝓝[>] 0, ∀ c : ℕ → ℝ, SqLe a j (fun i => ∑ m ∈ range M, c m * p a m i) (bil M M (Ga a) c c)

def sand (M : ℕ) (W G : ℕ → ℕ → ℝ) (k k' : ℕ) : ℝ := ∑ m ∈ range M, W k' m * mulW M W G k m

lemma sand_comm (h : ∀ m m', G m m' = G m' m) (W : ℕ → ℕ → ℝ) (k k' : ℕ) : sand M W G k k' = sand M W G k' k := by
  simp only [sand, mulW, mul_sum]
  --> ⊢ ∑ m ∈ range M, ∑ i ∈ range M, W k' m * (W k i * G i m) = ∑ m ∈ range M, ∑ i ∈ range M, W k m * (W k' i * G i m)
  exact sum_comm.trans (sum_congr rfl fun _ _ => sum_congr rfl fun _ _ => by rw [h, mul_left_comm])

lemma sum_mulW (W : ℕ → ℕ → ℝ) (U : ℕ → ι → ℝ) (c : ℕ → ℝ) (i : ι) :
    ∑ k ∈ range K, c k * mulW M W U k i = ∑ m ∈ range M, (∑ k ∈ range K, c k * W k m) * U m i := by
  simp only [mulW, mul_sum, sum_mul, mul_assoc]; /-> ⊢ ∑ k ∈ range K, ∑ i_1 ∈ range M, c k * (W k i_1 * U i_1 i) = ∑ x ∈ range M, ∑ x_1 ∈ range K, c x_1 * (W x_1 x * U x i) -/ exact sum_comm

lemma to_mulW {Ga : ℝ → ℕ → ℕ → ℝ} (h : ∀ m < M, ∀ m' < M, To (Ga · m m') (G m m')) (W : ℕ → ℕ → ℝ) (k : ℕ) :
    (∀ m < M, To (fun a => mulW M W (Ga a) k m) (mulW M W G k m)) ∧ ∀ k', To (fun a => sand M W (Ga a) k k') (sand M W G k k') :=
  have h1 (m') (hm' : m' < M) := to_sum fun m hm => (h m hm m' hm').const_mul (W k m)
  ⟨h1, fun _ => to_sum fun m hm => (h1 m hm).const_mul _⟩

lemma gramLe_zero : GramLe 0 1 (fun _ _ (_ : Unit) => 1) fun _ _ => 1 :=
  ⟨fun _ _ _ => 1, fun _ _ _ _ => tendsto_const_nhds, fun _ _ _ => rfl, .of_forall fun a c S => by
    --> ⊢ a ^ 0 * ∑ i ∈ S, (fun i => ∑ m ∈ range 1, c m * (fun x x_1 x_2 => 1) a m i) i ^ 2 ≤ bil 1 1 ((fun x x_1 x_2 => 1) a) c c
    rw [pow_zero, one_mul]
    --> ⊢ ∑ i ∈ S, (fun i => ∑ m ∈ range 1, c m * (fun x x_1 x_2 => 1) a m i) i ^ 2 ≤ bil 1 1 ((fun x x_1 x_2 => 1) a) c c
    exact (sum_le_univ_sum_of_nonneg fun _ => sq_nonneg _).trans (by simp [bil, sq])⟩

lemma rate_pair (s s' : ℕ → ℝ) (m m' : ℕ) : Rate (fun a => (1 - a * s m) * (1 - a * s' m')) (s m + s' m') :=
  (rate_lin _).mul (rate_lin _)

lemma GramLe.step (h : GramLe j M p G) (W : ℕ → ℕ → ℝ) (hs : ∀ k < K, 0 < s k) :
    GramLe (j + 1) K (fun a => gap a s (mulW M W (p a))) fun k k' => sand M W G k k' / (s k + s k') := by
  obtain ⟨Ga, ht, hc, h⟩ := h
  --> Ga : ℝ → ℕ → ℕ → ℝ;  ht : ∀ m < M, ∀ m' < M, To (fun x => Ga x m m') (G m m')
  --> hc : ∀ (a : ℝ) (m m' : ℕ), Ga a m m' = Ga a m' m
  --> h : ∀ᶠ (a : ℝ) in 𝓝[>] 0, ∀ (c : ℕ → ℝ), SqLe a j (fun i => ∑ m ∈ range M, c m * p a m i) (bil M M (Ga a) c c)
  have hl (k) (hk : k < K) (k') (hk' : k' < K) := (rate_pair s s k k').lim_pow (add_pos (hs k hk) (hs k' hk'))
  --> hl : ∀ k < K, ∀ k' < K, Lim (fun a k_1 => a * ((1 - a * s k) * (1 - a * s k')) ^ k_1) (s k + s k')⁻¹
  choose! F hF hS using hl
  --> F : ℕ → ℕ → ℝ → ℝ;  hF : ∀ k < K, ∀ k' < K, To (F k k') (s k + s k')⁻¹
  --> hS : ∀ k < K, ∀ k' < K, ∀ᶠ (a : ℝ) in 𝓝[>] 0, HasSum ((fun a k_1 => a * ((1 - a * s k) * (1 - a * s k')) ^ k_1) a) (F k k' a)
  simp only [mul_pow] at hS
  --> hS : ∀ k < K, ∀ k' < K, ∀ᶠ (a : ℝ) in 𝓝[>] 0, HasSum (fun k_1 => a * ((1 - a * s k) ^ k_1 * (1 - a * s k') ^ k_1)) (F k k' a)
  refine ⟨fun a k k' => sand M W (Ga a) k k' * ∑' d, a * (decay a s d k * decay a s d k'),
    fun k hk k' hk' => ((to_mulW ht W k).2 k').mul ((hF k hk k' hk').congr' ((hS k hk k' hk').mono fun _ h => h.tsum_eq.symm)),
    fun a k k' => by simp only [sand_comm (hc a) W k, mul_comm (decay a s _ k)], ?_⟩
  --> ⊢ ∀ᶠ (a : ℝ) in 𝓝[>] 0, ∀ (c : ℕ → ℝ), SqLe a (j + 1) (fun i => ∑ m ∈ range K, c m * (fun a => gap a s (mulW M W (p a))) a m i) (bil K K ((fun a k k' => sand M W (Ga a) k k' * ∑' (d : ℕ), a * (decay a s d k * decay a s d k')) a) c c)
  simp only [← mem_range, ← eventually_all_finset] at hS
  --> hS : ∀ᶠ (x : ℝ) in 𝓝[>] 0, ∀ i ∈ range K, ∀ i_1 ∈ range K, HasSum (fun k => x * ((1 - x * s i) ^ k * (1 - x * s i_1) ^ k)) (F i i_1 x)
  filter_upwards [h, hS, ev_pos] with a h hS ha c S
  --> a : ℝ;  h : ∀ (c : ℕ → ℝ), SqLe a j (fun i => ∑ m ∈ range M, c m * p a m i) (bil M M (Ga a) c c)
  --> hS : ∀ i ∈ range K, ∀ i_1 ∈ range K, HasSum (fun k => a * ((1 - a * s i) ^ k * (1 - a * s i_1) ^ k)) (F i i_1 a)
  --> ha : 0 < a;  c : ℕ → ℝ;  S : Finset (ℕ × ι)
  --> ⊢ a ^ (j + 1) * ∑ i ∈ S, (fun i => ∑ m ∈ range K, c m * gap a s (mulW M W (p a)) m i) i ^ 2 ≤ bil K K (fun k k' => …) c c
  obtain ⟨N, T, hT⟩ := exists_box S
  --> N : ℕ;  T : Finset ι;  hT : ∀ (f : ℕ × ι → ℝ), ∑ x ∈ S, f x ^ 2 ≤ ∑ d ∈ range N, ∑ i ∈ T, f (d, i) ^ 2
  have key (d : ℕ) : a ^ (j + 1) * ∑ i ∈ T, (∑ k ∈ range K, c k * gap a s (mulW M W (p a)) k (d, i)) ^ 2 ≤
      bil K K (fun k k' => sand M W (Ga a) k k' * (a * (decay a s d k * decay a s d k'))) c c := by
    simp only [gap, ← mul_assoc (c _), sum_mulW]
    --> ⊢ a ^ (j + 1) * ∑ x ∈ T, (∑ m ∈ range M, (∑ k ∈ range K, c k * decay a s d k * W k m) * p a m x) ^ 2 ≤ …
    grw [pow_succ', mul_assoc, h _ T, bil_left, bil_right]
    --> ⊢ (a * bil K K (fun m k => ∑ m' ∈ range M, W k m' * ∑ m_1 ∈ range M, W m m_1 * Ga a m_1 m') (fun k => c k * decay a s d k) fun k => c k * decay a s d k) ≤ …
    simp only [bil, mul_sum _ _ a, sand, mulW]
    --> ⊢ ∑ x ∈ range K, ∑ i ∈ range K, a * ((∑ m' ∈ range M, W i m' * ∑ m ∈ range M, W x m * Ga a m m') * (c x * decay a s d x * (c i * decay a s d i))) ≤ ∑ m ∈ range K, ∑ m' ∈ range K, (∑ m_1 ∈ range M, W m' m_1 * ∑ m_2 ∈ range M, W m m_2 * Ga a m_2 m_1) * (a * (decay a s d m * decay a s d m')) * (c m * c m')
    exact le_of_eq (sum_congr rfl fun _ _ => sum_congr rfl fun _ _ => by ring)
  grw [hT, mul_sum, sum_le_sum fun d _ => key d]
  --> ⊢ ∑ i ∈ range N, bil K K (fun k k' => sand M W (Ga a) k k' * (a * (decay a s i k * decay a s i k'))) c c ≤ …
  exact sum_le_hasSum _ (fun d _ => le_trans (by positivity) (key d))
    (hasSum_sum fun k hk => hasSum_sum fun k' hk' => ((hS k hk k' hk').summable.hasSum.mul_left _).mul_right _)

def newErr (M K : ℕ) (s s' : ℕ → ℝ) (G T H : ℕ → ℕ → ℝ) : ℝ :=
  (2 * π)⁻¹ * ∑ m ∈ range M, ∑ m' ∈ range M, G m m' / (2 + (s m + s m')) +
    -2 * ∑ k ∈ range K, ∑ m ∈ range M, T k m / (2 * (1 + (s' k + s m)) * √(2 * (1 + (s' k + s m)))) +
    ∑ k ∈ range K, ∑ k' ∈ range K, H k k' / (s' k + s' k') ^ 2

lemma GramLe.new (h : GramLe j M p G) (W : ℕ → ℕ → ℝ) (hs : ∀ m < M, 0 ≤ s m) (hs' : ∀ k < K, 0 < s' k) :
    ∀ᶠ a in 𝓝[>] 0, WLe a j
      (fun k i => kern a (k + 1) * mulW M (decay a s) (p a) (k + 1) i - mulW K (decay a s') (mulW M W (p a)) k i)
      (newErr M K s s' G (mulW M W G) (sand M W G) + 1e-60) := by
  obtain ⟨Ga, ht, hc, h⟩ := h
  --> Ga : ℝ → ℕ → ℕ → ℝ;  ht : ∀ m < M, ∀ m' < M, To (fun x => Ga x m m') (G m m')
  --> hc : ∀ (a : ℝ) (m m' : ℕ), Ga a m m' = Ga a m' m
  --> h : ∀ᶠ (a : ℝ) in 𝓝[>] 0, ∀ (c : ℕ → ℝ), SqLe a j (fun i => ∑ m ∈ range M, c m * p a m i) (bil M M (Ga a) c c)
  have hA := lim_bil ht (fun a k => a * (rho a ^ 2 * rho a ^ 2) ^ (k + 1)) (fun a k => decay a s (k + 1))
    (fun a k => decay a s (k + 1)) (fun m m' => 2 + (s m + s m')) fun m hm m' hm' => by
    --> m : ℕ;  hm : m < M;  m' : ℕ;  hm' : m' < M
    --> ⊢ Lim (fun a k => a * (rho a ^ 2 * rho a ^ 2) ^ (k + 1) * (decay a s (k + 1) m * decay a s (k + 1) m')) (2 + (s m + s m'))⁻¹
    have hr := (rate_rho.mul rate_rho).mul (rate_pair s s m m')
    --> hr : Rate (fun a => rho a ^ 2 * rho a ^ 2 * ((1 - a * s m) * (1 - a * s m'))) (1 + 1 + (s m + s m'))
    exact ((hr.lim_pow (by linarith [hs m hm, hs m' hm'])).mul hr.to_one).congr
      (fun a k => by simp only [decay, mul_pow]; ring) (by norm_num)
  --> hA : Lim (fun a k => a * (rho a ^ 2 * rho a ^ 2) ^ (k + 1) * bil M M (Ga a) (decay a s (k + 1)) (decay a s (k + 1))) (∑ m ∈ range M, ∑ m' ∈ range M, G m m' / (2 + (s m + s m')))
  have hB := lim_bil (fun k (_ : k < K) => (to_mulW ht W k).1) (fun a k => a ^ 2 * (k + 1) * kern a (k + 1)) (decay · s')
    (fun a k => decay a s (k + 1)) (fun k m => 2 * (1 + (s' k + s m)) * √(2 * (1 + (s' k + s m)))) fun k hk m hm =>
    (((rate_pair s' s k m).lim_mul_kern (add_nonneg (hs' k hk).le (hs m hm))).mul (rate_lin (s m)).to_one).congr
      (fun a k => by simp only [decay, mul_pow]; ring) (one_mul _).symm
  --> hB : Lim (fun a k => a ^ 2 * (↑k + 1) * kern a (k + 1) * bil K M (mulW M W (Ga a)) (decay a s' k) (decay a s (k + 1))) (∑ m ∈ range K, ∑ m' ∈ range M, mulW M W G m m' / (2 * (1 + (s' m + s m')) * √(2 * (1 + (s' m + s m')))))
  have hC := lim_bil (fun k (_ : k < K) k' (_ : k' < K) => (to_mulW ht W k).2 k') (fun a k => a ^ 2 * (k + 1)) (decay · s')
    (decay · s') (fun k k' => (s' k + s' k') ^ 2) fun k hk k' hk' =>
    ((rate_pair s' s' k k').lim_mul_pow (add_pos (hs' k hk) (hs' k' hk'))).congr
      (fun a k => by simp only [decay, mul_pow, mul_assoc]) rfl
  --> hC : Lim (fun a k => a ^ 2 * (↑k + 1) * bil K K (sand M W (Ga a)) (decay a s' k) (decay a s' k)) (∑ m ∈ range K, ∑ m' ∈ range K, sand M W G m m' / (s' m + s' m') ^ 2)
  obtain ⟨F, hF, hS⟩ := ((hA.mul (y := (2 * π)⁻¹) tendsto_const_nhds).add (hB.mul (y := -2) tendsto_const_nhds)).add hC
  --> F : ℝ → ℝ
  --> hF : To F ((2 * π)⁻¹ * ∑ m ∈ range M, ∑ m' ∈ range M, G m m' / (2 + (s m + s m')) + -2 * ∑ m ∈ range K, ∑ m' ∈ range M, mulW M W G m m' / (2 * (1 + (s' m + s m')) * √(2 * (1 + (s' m + s m')))) + ∑ m ∈ range K, ∑ m' ∈ range K, sand M W G m m' / (s' m + s' m') ^ 2)
  --> hS : ∀ᶠ (a : ℝ) in 𝓝[>] 0, HasSum ((fun a k => (2 * π)⁻¹ * (a * (rho a ^ 2 * rho a ^ 2) ^ (k + 1) * bil M M (Ga a) (decay a s (k + 1)) (decay a s (k + 1))) + -2 * (a ^ 2 * (↑k + 1) * kern a (k + 1) * bil K M (mulW M W (Ga a)) (decay a s' k) (decay a s (k + 1))) + a ^ 2 * (↑k + 1) * bil K K (sand M W (Ga a)) (decay a s' k) (decay a s' k)) a) (F a)
  filter_upwards [h, hS, ev_pos, hF.eventually_le_const (lt_add_of_pos_right _ (by norm_num : (0 : ℝ) < 1e-60))]
    with a h hS ha hF N S
  --> a : ℝ;  h : ∀ (c : ℕ → ℝ), SqLe a j (fun i => ∑ m ∈ range M, c m * p a m i) (bil M M (Ga a) c c)
  --> hS : HasSum (fun k => …) (F a);  ha : 0 < a;  hF : F a ≤ … + … + 1e-60;  N : ℕ;  S : Finset ι
  --> ⊢ ∑ k ∈ range N, a ^ 2 * (↑k + 1) * (a ^ j * ∑ i ∈ S, … k i ^ 2) ≤ … + 1e-60
  have key {f g : ℕ → ℝ} (hg : HasSum g (F a)) (h0 : ∀ k, 0 ≤ f k) (h : ∀ k, f k ≤ g k) : ∑ k ∈ range N, f k ≤ F a :=
    (sum_le_sum fun k _ => h k).trans (sum_le_hasSum _ (fun k _ => (h0 k).trans (h k)) hg)
  refine (key hS (fun k => by positivity) fun k => ?_).trans hF
  --> k : ℕ
  --> ⊢ … ≤ (2 * π)⁻¹ * (a * (rho a ^ 2 * rho a ^ 2) ^ (k + 1) * bil M M (Ga a) (decay a s (k + 1)) (decay a s (k + 1))) + -2 * (a ^ 2 * (↑k + 1) * kern a (k + 1) * bil K M (mulW M W (Ga a)) (decay a s' k) (decay a s (k + 1))) + a ^ 2 * (↑k + 1) * bil K K (sand M W (Ga a)) (decay a s' k) (decay a s' k)
  have h1 := h (fun m => kern a (k + 1) * decay a s (k + 1) m - ∑ l ∈ range K, decay a s' k l * W l m) S
  --> h1 : a ^ j * ∑ i ∈ S, (fun i => ∑ m ∈ range M, (kern a (k + 1) * decay a s (k + 1) m - ∑ l ∈ range K, decay a s' k l * W l m) * p a m i) i ^ 2 ≤ bil M M (Ga a) (fun m => kern a (k + 1) * decay a s (k + 1) m - ∑ l ∈ range K, decay a s' k l * W l m) fun m => kern a (k + 1) * decay a s (k + 1) m - ∑ l ∈ range K, decay a s' k l * W l m
  have h2 := h (decay a s (k + 1)) ∅
  --> h2 : a ^ j * ∑ i ∈ ∅, (fun i => ∑ m ∈ range M, decay a s (k + 1) m * p a m i) i ^ 2 ≤ bil M M (Ga a) (decay a s (k + 1)) (decay a s (k + 1))
  rw [sum_empty, mul_zero] at h2
  --> h2 : 0 ≤ bil M M (Ga a) (decay a s (k + 1)) (decay a s (k + 1))
  simp only [sub_mul, sum_sub_distrib, mul_assoc, ← mul_sum, ← sum_mulW, bil_sub (hc a), bil_left] at h1
  --> h1 : a ^ j * ∑ x ∈ S, (kern a (k + 1) * ∑ i ∈ range M, decay a s (k + 1) i * p a i x - ∑ k_1 ∈ range K, decay a s' k k_1 * mulW M W (p a) k_1 x) ^ 2 ≤ kern a (k + 1) ^ 2 * bil M M (Ga a) (decay a s (k + 1)) (decay a s (k + 1)) - 2 * (kern a (k + 1) * bil K M (fun k m' => ∑ m ∈ range M, W k m * Ga a m m') (decay a s' k) (decay a s (k + 1))) + bil K M (fun k m' => ∑ m ∈ range M, W k m * Ga a m m') (decay a s' k) fun m => …
  rw [bil_right] at h1
  --> h1 : … ≤ … + bil K K (fun m k => ∑ m' ∈ range M, W k m' * ∑ m_1 ∈ range M, W m m_1 * Ga a m_1 m') (decay a s' k) (decay a s' k)
  have h3 := mul_le_mul_of_nonneg_left h1 (a := a ^ 2 * (k + 1)) (by positivity)
  simp only [mulW] at h3 ⊢
  --> ⊢ a ^ 2 * (↑k + 1) * (a ^ j * ∑ i ∈ S, (kern a (k + 1) * ∑ m ∈ range M, decay a s (k + 1) m * p a m i - ∑ m ∈ range K, decay a s' k m * ∑ m_1 ∈ range M, W m m_1 * p a m_1 i) ^ 2) ≤ …
  unfold sand mulW
  --> ⊢ … ≤ … + -2 * (a ^ 2 * (↑k + 1) * kern a (k + 1) * bil K M (fun k i => ∑ m ∈ range M, W k m * Ga a m i) (decay a s' k) (decay a s (k + 1))) + a ^ 2 * (↑k + 1) * bil K K (fun k k' => ∑ m ∈ range M, W k' m * ∑ m_1 ∈ range M, W k m_1 * Ga a m_1 m) (decay a s' k) (decay a s' k)
  linear_combination h3 + mul_le_mul_of_nonneg_right (mul_kern_sq_le ha k) h2

lemma GramLe.last (h : GramLe j M p G) (hs : ∀ m < M, 0 ≤ s m) : ∀ᶠ a in 𝓝[>] 0, ∀ᶠ N in atTop, SqLe a j
    (fun i => ∑ y ∈ range N, a * kern a y * mulW M (decay a s) (p a) y i - ∑ m ∈ range M, (√(2 * (1 + s m)))⁻¹ * p a m i)
    1e-60 := by
  obtain ⟨Ga, ht, -, h⟩ := h
  --> Ga : ℝ → ℕ → ℕ → ℝ;  ht : ∀ m < M, ∀ m' < M, To (fun x => Ga x m m') (G m m')
  --> h : ∀ᶠ (a : ℝ) in 𝓝[>] 0, ∀ (c : ℕ → ℝ), SqLe a j (fun i => ∑ m ∈ range M, c m * p a m i) (bil M M (Ga a) c c)
  have hl (m) (hm : m < M) := (rate_lin _).lim_kern (hs m hm)
  --> hl : ∀ m < M, Lim (fun a k => a * kern a k * (1 - a * s m) ^ k) (√(2 * (1 + s m)))⁻¹
  choose! F hF hS using hl
  --> F : ℕ → ℝ → ℝ;  hF : ∀ m < M, To (F m) (√(2 * (1 + s m)))⁻¹
  --> hS : ∀ m < M, ∀ᶠ (a : ℝ) in 𝓝[>] 0, HasSum ((fun a k => a * kern a k * (1 - a * s m) ^ k) a) (F m a)
  have h1 := to_sum fun m hm => to_sum fun m' hm' => (ht m hm m' hm').mul
    ((tendsto_sub_nhds_zero_iff.2 (hF m hm)).mul (tendsto_sub_nhds_zero_iff.2 (hF m' hm')))
  --> h1 : To (fun a => ∑ m ∈ range M, ∑ m_1 ∈ range M, Ga a m m_1 * ((F m a - (√(2 * (1 + s m)))⁻¹) * (F m_1 a - (√(2 * (1 + s m_1)))⁻¹))) (∑ m ∈ range M, ∑ m_1 ∈ range M, G m m_1 * (0 * 0))
  simp only [← mem_range, ← eventually_all_finset] at hS
  --> hS : ∀ᶠ (x : ℝ) in 𝓝[>] 0, ∀ i ∈ range M, HasSum (fun k => x * kern x k * (1 - x * s i) ^ k) (F i x)
  filter_upwards [h, hS, h1.eventually_lt_const (u := 1e-60) (by norm_num)] with a h hS h1
  --> a : ℝ;  h : ∀ (c : ℕ → ℝ), SqLe a j (fun i => ∑ m ∈ range M, c m * p a m i) (bil M M (Ga a) c c)
  --> hS : ∀ i ∈ range M, HasSum (fun k => a * kern a k * (1 - a * s i) ^ k) (F i a);  h1 : … < 1e-60
  filter_upwards [Tendsto.eventually_le_const h1 (tendsto_finset_sum _ fun m hm => tendsto_finset_sum _ fun m' hm' =>
    (((hS m hm).tendsto_sum_nat.sub_const _).mul ((hS m' hm').tendsto_sum_nat.sub_const _)).const_mul _)] with N hN S
  --> N : ℕ
  --> hN : ∑ c ∈ range M, ∑ c_1 ∈ range M, Ga a c c_1 * ((∑ i ∈ range N, a * kern a i * (1 - a * s c) ^ i - (√(2 * (1 + s c)))⁻¹) * (∑ i ∈ range N, a * kern a i * (1 - a * s c_1) ^ i - (√(2 * (1 + s c_1)))⁻¹)) ≤ 1e-60
  --> S : Finset ι  ⊢ a ^ j * ∑ i ∈ S, … i ^ 2 ≤ 1e-60
  simp only [sum_mulW, ← sum_sub_distrib, ← sub_mul]
  --> ⊢ a ^ j * ∑ x ∈ S, (∑ x_1 ∈ range M, (∑ k ∈ range N, a * kern a k * decay a s k x_1 - (√(2 * (1 + s x_1)))⁻¹) * p a x_1 x) ^ 2 ≤ 1e-60
  exact (h _ S).trans hN

/-- The product of the four legs, of which the last is `g`. -/
def four (f g : ℕ → ℝ) : ℕ → ℕ × ℕ × ℕ × Unit → ℝ := leg f (leg f (leg f fun y _ => g y))

lemma coef_close {s₁ s₂ s₃ : ℕ → ℝ} (W₁ W₂ W₃ G₁ G₂ : ℕ → ℕ → ℝ) (h₁ : ∀ m < M, 0 < s₁ m) (h₂ : ∀ m < M, 0 < s₂ m)
    (h₃ : ∀ m < M, 0 < s₃ m) (e₁ : G₁ = fun k k' => sand 1 W₁ (fun _ _ => 1) k k' / (s₁ k + s₁ k'))
    (e₂ : G₂ = fun k k' => sand M W₂ G₁ k k' / (s₂ k + s₂ k')) (h0 : 0 ≤ B)
    (hB : newErr 1 M (fun _ => 0) s₁ (fun _ _ => 1) (mulW 1 W₁ fun _ _ => 1) (sand 1 W₁ fun _ _ => 1) +
      newErr M M s₁ s₂ G₁ (mulW M W₂ G₁) (sand M W₂ G₁) + newErr M M s₂ s₃ G₂ (mulW M W₃ G₂) (sand M W₃ G₂) ≤ B) :
    ∀ᶠ a in 𝓝[>] 0, ∀ᶠ N in atTop, SqLe a 3 (fun x => ∑ y ∈ range N, a * four (kern a) (kern a) y x -
      ∑ m ∈ range M, (√(2 * (1 + s₃ m)))⁻¹ * gap a s₃ (mulW M W₃ (gap a s₂ (mulW M W₂ (gap a s₁ (mulW 1 W₁ fun _ _ => 1))))) m x)
      (2 * B + 1e-58) := by
  have g₁ := e₁ ▸ gramLe_zero.step W₁ h₁
  --> g₁ : GramLe (0 + 1) M (fun a => gap a s₁ (mulW 1 W₁ fun x x_1 => 1)) G₁
  have g₂ := e₂ ▸ g₁.step W₂ h₂
  --> g₂ : GramLe (0 + 1 + 1) M (fun a => gap a s₂ (mulW M W₂ (gap a s₁ (mulW 1 W₁ fun x x_1 => 1)))) G₂
  filter_upwards [ev_pos, gramLe_zero.new W₁ (fun _ _ => le_rfl) h₁, g₁.new W₂ (fun m hm => (h₁ m hm).le) h₂,
    g₂.new W₃ (fun m hm => (h₂ m hm).le) h₃, (g₂.step W₃ h₃).last fun m hm => (h₃ m hm).le] with a ha n₁ n₂ n₃ n₄
  --> a : ℝ;  ha : 0 < a
  --> n₁ : WLe a 0 (fun k i => kern a (k + 1) * mulW 1 (decay a fun x => 0) (fun x x_1 => 1) (k + 1) i - mulW M (decay a s₁) (mulW 1 W₁ fun x x_1 => 1) k i) (newErr 1 M (fun x => 0) s₁ (fun x x_1 => 1) (mulW 1 W₁ fun x x_1 => 1) (sand 1 W₁ fun x x_1 => 1) + 1e-60)
  --> n₂ : WLe a (0 + 1) (fun k i => kern a (k + 1) * mulW M (decay a s₁) (gap a s₁ (mulW 1 W₁ fun x x_1 => 1)) (k + 1) i - mulW M (decay a s₂) (mulW M W₂ (gap a s₁ (mulW 1 W₁ fun x x_1 => 1))) k i) (newErr M M s₁ s₂ G₁ (mulW M W₂ G₁) (sand M W₂ G₁) + 1e-60)
  --> n₃ : WLe a (0 + 1 + 1) (fun k i => kern a (k + 1) * mulW M (decay a s₂) (gap a s₂ (mulW M W₂ (gap a s₁ (mulW 1 W₁ fun x x_1 => 1)))) (k + 1) i - mulW M (decay a s₃) (mulW M W₃ (gap a s₂ (mulW M W₂ (gap a s₁ (mulW 1 W₁ fun x x_1 => 1))))) k i) (newErr M M s₂ s₃ G₂ (mulW M W₃ G₂) (sand M W₃ G₂) + 1e-60)
  --> n₄ : ∀ᶠ (N : ℕ) in atTop, SqLe a (0 + 1 + 1 + 1) (fun i => ∑ y ∈ range N, a * kern a y * mulW M (decay a s₃) (gap a s₃ (mulW M W₃ (gap a s₂ (mulW M W₂ (gap a s₁ (mulW 1 W₁ fun x x_1 => 1)))))) y i - ∑ m ∈ range M, (√(2 * (1 + s₃ m)))⁻¹ * gap a s₃ (mulW M W₃ (gap a s₂ (mulW M W₂ (gap a s₁ (mulW 1 W₁ fun x x_1 => 1))))) m i) 1e-60
  have e (k) (i : Unit) : mulW 1 (decay a fun _ => 0) (fun _ _ => 1) k i = 1 := by simp [mulW, decay]
  --> e : ∀ (k : ℕ) (i : Unit), mulW 1 (decay a fun x => 0) (fun x x_1 => 1) k i = 1
  simp only [e, mul_one] at n₁
  --> n₁ : WLe a 0 (fun k i => kern a (k + 1) - …) …
  refine n₄.mono fun N n₄ => (((n₁.step (P := fun y _ => kern a y) n₂ ha).step n₃ ha).schur ha N).comb n₄ ha 1.05 21
    (by norm_num) ?_ fun x => ?_
  --> N : ℕ
  --> n₄ : SqLe a (0 + 1 + 1 + 1) (fun i => ∑ y ∈ range N, a * kern a y * mulW M (decay a s₃) (gap a s₃ (mulW M W₃ (gap a s₂ (mulW M W₂ (gap a s₁ (mulW 1 W₁ fun x x_1 => 1)))))) y i - ∑ m ∈ range M, (√(2 * (1 + s₃ m)))⁻¹ * gap a s₃ (mulW M W₃ (gap a s₂ (mulW M W₂ (gap a s₁ (mulW 1 W₁ fun x x_1 => 1))))) m i) 1e-60
  --> ⊢ 1.05 * (π / 2 * (newErr 1 M (fun x => 0) s₁ (fun x x_1 => 1) (mulW 1 W₁ fun x x_1 => 1) (sand 1 W₁ fun x x_1 => 1) + 1e-60 + 1.2 * (newErr M M s₁ s₂ G₁ (mulW M W₂ G₁) (sand M W₂ G₁) + 1e-60) + 1.2 * (newErr M M s₂ s₃ G₂ (mulW M W₃ G₂) (sand M W₃ G₂) + 1e-60))) + 21 * 1e-60 ≤ 2 * B + 1e-58
  · have key (x y z : ℝ) (h : x + y + z ≤ B) (hx : 0 ≤ x + 1e-60) :
        1.05 * (π / 2 * (x + 1e-60 + 1.2 * (y + 1e-60) + 1.2 * (z + 1e-60))) + 21 * 1e-60 ≤ 2 * B + 1e-58 := by
      grw [show x + 1e-60 + 1.2 * (y + 1e-60) + 1.2 * (z + 1e-60) ≤ 1.2 * (B + 3e-60) by linarith only [h, hx], pi_lt_d2]
      --> ⊢ 1.05 * (3.15 / 2 * (1.2 * (B + 3e-60))) + 21 * 1e-60 ≤ 2 * B + 1e-58
      linarith only [h0]
    exact key _ _ _ hB (n₁ 0 ∅)
  --> N : ℕ
  --> n₄ : SqLe a (0 + 1 + 1 + 1) (fun i => ∑ y ∈ range N, a * kern a y * mulW M (decay a s₃) (gap a s₃ (mulW M W₃ (gap a s₂ (mulW M W₂ (gap a s₁ (mulW 1 W₁ fun x x_1 => 1)))))) y i - ∑ m ∈ range M, (√(2 * (1 + s₃ m)))⁻¹ * gap a s₃ (mulW M W₃ (gap a s₂ (mulW M W₂ (gap a s₁ (mulW 1 W₁ fun x x_1 => 1))))) m i) 1e-60
  --> x : ℕ × ℕ × ℕ × Unit  ⊢ (long)
  · have key (x y z : ℝ) : (x - z) ^ 2 ≤ 1.05 * (x - y) ^ 2 + 21 * (y - z) ^ 2 := by
      linarith only [sq_nonneg (x - y - 20 * (y - z))]
    simp only [mul_sub, sum_sub_distrib, mulW_gap, mul_assoc]
    apply key

end
end Phi.Ker
end

section -- Ker.Poly
/-! Norms of quartic polynomials; the terms of `φ⁴` with coinciding legs are small. -/

namespace Phi.Ker
open Real Finset MvPolynomial Fock Gauss
open scoped FockNorm

variable {n d d' : ℕ} [NeZero n] {p q : Fock (ZMod n)} {b b' : ℝ}

def Bd (d : ℕ) (p : Fock (ZMod n)) (b : ℝ) : Prop := p.IsHomogeneous d ∧ ‖p‖ ≤ √d.factorial * b

lemma Bd.mono (h : Bd d p b) (hb : b ≤ b') : Bd d p b' := ⟨h.1, by grw [h.2, hb]⟩

lemma bd_X (x : ZMod n) : Bd 1 (X x) 1 := ⟨isHomogeneous_X _ _, by simpa [norm_eq_sqrt_fip] using (fip_X_pow x 1 1).le⟩

lemma Bd.smul (h : Bd d p b) (c : ℝ) : Bd d (c • p) (|c| * b) :=
  ⟨(homogeneousSubmodule _ ℝ d).smul_mem c h.1, by grw [norm_smul, h.2, mul_left_comm, norm_eq_abs]⟩

lemma Bd.add (h : Bd d p b) (h' : Bd d q b') : Bd d (p + q) (b + b') := ⟨h.1.add h'.1, by grw [norm_add_le, h.2, h'.2, mul_add]⟩

lemma Bd.sum {p : ℕ → Fock (ZMod n)} {b : ℕ → ℝ} (h : ∀ i, Bd d (p i) (b i)) (s : Finset ℕ) : Bd d (∑ i ∈ s, p i) (∑ i ∈ s, b i) :=
  ⟨.sum _ _ _ fun i _ => (h i).1, mul_sum s b _ ▸ norm_sum_le_of_le _ fun i _ => (h i).2⟩

lemma Bd.mul (h : Bd d p b) (h' : Bd d' q b') : Bd (d + d') (p * q) (b * b') := by
  have := nq_mul_le (f := fun _ => 1) q h.1 fun _ => zero_le_one
  --> this : nq (fun x => 1) (p * q) ≤ fip p p * nq (fun k => 1 * ↑((k + d).choose d)) q
  rw [nq_one, nq_of_isHomogeneous _ h'.1] at this
  --> this : fip (p * q) (p * q) ≤ fip p p * (1 * ↑((d' + d).choose d) * fip q q)
  have h0 := (norm_nonneg _).trans h.2
  --> h0 : 0 ≤ √↑d.factorial * b
  refine ⟨h.1.mul h'.1, (sqrt_le_sqrt this).trans ?_⟩
  --> ⊢ √(fip p p * (1 * ↑((d' + d).choose d) * fip q q)) ≤ √↑(d + d').factorial * (b * b')
  grw [sqrt_mul (fip_self_nonneg _), sqrt_mul' _ (fip_self_nonneg _), ← norm_eq_sqrt_fip, ← norm_eq_sqrt_fip, h.2, h'.2,
    add_comm d, ← Nat.add_choose_mul_factorial_mul_factorial]
  --> ⊢ √↑d.factorial * b * (√(1 * ↑((d' + d).choose d)) * (√↑d'.factorial * b')) ≤ √↑((d' + d).choose d * d'.factorial * d.factorial) * (b * b')
  simp only [Nat.cast_mul, sqrt_mul' _ (Nat.cast_nonneg _), one_mul]
  --> ⊢ √↑d.factorial * b * (√↑((d' + d).choose d) * (√↑d'.factorial * b')) ≤ √↑((d' + d).choose d) * √↑d'.factorial * √↑d.factorial * (b * b')
  linarith only []

lemma Bd.sum_X {p : ZMod n → Fock (ZMod n)} {b : ZMod n → ℝ} (h : ∀ i, Bd d (p i) √(b i)) (x : ZMod n) (h0 : ∀ i, 0 ≤ b i) :
    Bd (d + 1) (∑ i, X (x + i) * p i) √(∑ i, b i) := by
  refine ⟨.sum _ _ _ fun i _ => add_comm 1 d ▸ (isHomogeneous_X _ _).mul (h i).1, ?_⟩
  --> ⊢ ‖∑ i, X (x + i) * p i‖ ≤ √↑(d + 1).factorial * √(∑ i, b i)
  have := nq_sum_X_mul_le (f := fun _ => 1) (fun _ => zero_le_one) fun i => p (i - x)
  --> this : nq (fun x => 1) (∑ i, X i * p (i - x)) ≤ ∑ i, nq (fun k => 1 * (↑k + 1)) (p (i - x))
  rw [← sqrt_mul (Nat.cast_nonneg _), ← Equiv.sum_comp (.subRight x), ← Equiv.sum_comp (.subRight x) b]
  --> ⊢ ‖∑ i, X (x + (Equiv.subRight x) i) * p ((Equiv.subRight x) i)‖ ≤ √(↑(d + 1).factorial * ∑ i, b ((Equiv.subRight x) i))
  simp only [nq_one, Equiv.subRight_apply, add_sub_cancel, mul_sum] at this ⊢
  --> this : fip (∑ i, X i * p (i - x)) (∑ i, X i * p (i - x)) ≤ ∑ i, nq (fun k => 1 * (↑k + 1)) (p (i - x))
  --> ⊢ ‖∑ x_1, X x_1 * p (x_1 - x)‖ ≤ √(∑ i, ↑(d + 1).factorial * b (i - x))
  refine sqrt_le_sqrt (this.trans (sum_le_sum fun i _ => ?_))
  --> i : ZMod n;  x✝ : i ∈ univ  ⊢ nq (fun k => 1 * (↑k + 1)) (p (i - x)) ≤ ↑(d + 1).factorial * b (i - x)
  grw [nq_of_isHomogeneous _ (h _).1, fip_self_eq_norm_sq, (h _).2]
  --> ⊢ 1 * (↑d + 1) * (√↑d.factorial * √(b (i - x))) ^ 2 ≤ ↑(d + 1).factorial * b (i - x)
  simp [mul_pow, h0, Nat.factorial_succ, mul_assoc]

lemma Bd.range_X {p : ℕ → Fock (ZMod n)} {b : ℕ → ℝ} (h : ∀ i, Bd d (p i) √(b i)) (x : ZMod n) (h0 : ∀ i, 0 ≤ b i) :
    Bd (d + 1) (∑ i ∈ range n, X (x + i) * p i) √(∑ i ∈ range n, b i) := by
  simp only [← sum_zmod_val, ZMod.natCast_zmod_val]
  --> ⊢ Bd (d + 1) (∑ x_1, X (x + x_1) * p x_1.val) √(∑ k, b k.val)
  exact .sum_X (fun _ => h _) x fun _ => h0 _

noncomputable def legSum (n : ℕ) [NeZero n] (u : ℕ × ℕ × ℕ × Unit → ℝ) : Fock (ZMod n) :=
  ∑ x : ZMod n, ∑ d ∈ range n ×ˢ range n ×ˢ range n ×ˢ {()}, u d • legs x d.1 d.2.1 d.2.2.1

lemma norm_legSum {a B : ℝ} {u : ℕ × ℕ × ℕ × Unit → ℝ} (ha : 0 < a) (h : SqLe a 3 u B) :
    a ^ 2 * ‖legSum n u‖ ≤ √(24 * B * (a * n)) := by
  have h1 (c : ℝ) : Bd 0 (c • 1 : Fock (ZMod n)) √(c ^ 2) :=
    (Bd.smul (b := 1) ⟨isHomogeneous_one _ _, by simp [norm_eq_sqrt_fip]⟩ c).mono (by rw [sqrt_sq_eq_abs, mul_one])
  have := (Bd.sum_X (fun x : ZMod n => .range_X (fun i : ℕ => .range_X (fun j : ℕ => .range_X (fun k => h1 (u (i, j, k, ())))
    (x + 1 + i + 1 + j + 1) fun _ => by positivity) (x + 1 + i + 1) fun _ => by positivity) (x + 1) fun _ => by positivity)
    0 fun _ => by positivity).2
  --> this : ‖∑ i, X (0 + i) * ∑ i_1 ∈ range n, X (i + 1 + ↑i_1) * ∑ i_2 ∈ range n, X (i + 1 + ↑i_1 + 1 + ↑i_2) * ∑ i_3 ∈ range n, X (i + 1 + ↑i_1 + 1 + ↑i_2 + 1 + ↑i_3) * u (i_1, i_2, i_3, ()) • 1‖ ≤ √↑(0 + 1 + 1 + 1 + 1).factorial * √(∑ i, ∑ i ∈ range n, ∑ i_1 ∈ range n, ∑ i_2 ∈ range n, u (i, i_1, i_2, ()) ^ 2)
  simp only [mul_sum, mul_smul_comm, mul_one, zero_add] at this
  --> this : ‖∑ x, ∑ x_1 ∈ range n, ∑ x_2 ∈ range n, ∑ x_3 ∈ range n, u (x_1, x_2, x_3, ()) • (X x * (X (x + 1 + ↑x_1) * (X (x + 1 + ↑x_1 + 1 + ↑x_2) * X (x + 1 + ↑x_1 + 1 + ↑x_2 + 1 + ↑x_3))))‖ ≤ √↑(1 + 1 + 1 + 1).factorial * …
  grw [← h (range n ×ˢ range n ×ˢ range n ×ˢ {()})]
  --> ⊢ a ^ 2 * ‖legSum n u‖ ≤ √(24 * (a ^ 3 * ∑ i ∈ range n ×ˢ range n ×ˢ range n ×ˢ {()}, u i ^ 2) * (a * ↑n))
  simp only [legSum, legs, sum_product, sum_singleton]
  --> ⊢ a ^ 2 * ‖∑ x, ∑ x_1 ∈ range n, ∑ x_2 ∈ range n, ∑ x_3 ∈ range n, u (x_1, x_2, x_3, ()) • (X x * (X (x + 1 + ↑x_1) * (X (x + 1 + ↑x_1 + 1 + ↑x_2) * X (x + 1 + ↑x_1 + 1 + ↑x_2 + 1 + ↑x_3))))‖ ≤ √(24 * (a ^ 3 * ∑ x ∈ range n, ∑ x_1 ∈ range n, ∑ x_2 ∈ range n, u (x, x_1, x_2, ()) ^ 2) * (a * ↑n))
  grw [this, ← sqrt_mul (Nat.cast_nonneg _), ← sqrt_sq (sq_nonneg a), ← sqrt_mul (sq_nonneg _)]
  --> ⊢ √((a ^ 2) ^ 2 * (↑(1 + 1 + 1 + 1).factorial * ∑ i, ∑ i ∈ range n, ∑ i_1 ∈ range n, ∑ i_2 ∈ range n, u (i, i_1, i_2, ()) ^ 2)) ≤ …
  refine sqrt_le_sqrt (le_of_eq ?_)
  --> ⊢ (a ^ 2) ^ 2 * … = … * (a * ↑n)
  simp [Nat.factorial]; /-> ⊢ (a ^ 2) ^ 2 * (24 * (↑n * …)) = 24 * (a ^ 3 * ∑ i ∈ range n, ∑ i_1 ∈ range n, ∑ i_2 ∈ range n, u (i, i_1, i_2, ()) ^ 2) * (a * ↑n) -/ ring

omit [NeZero n] in
lemma newton {R : Type} [CommRing R] [Algebra ℝ R] {z : ℕ → R} (hz : ∀ k ≥ n, z k = 0) {φ : R} (hφ : φ = ∑ k ∈ range n, z k) :
    φ ^ 4 - (24 : ℝ) • ∑ y ∈ range n, z y * ∑ i ∈ range n, z (y + 1 + i) * ∑ j ∈ range n, z (y + 1 + i + 1 + j) *
      ∑ k ∈ range n, z (y + 1 + i + 1 + j + 1 + k) = ∑ k ∈ range n, z k * (z k *
      ((6 : ℝ) • (φ * φ + z k * z k) + (-3 : ℝ) • ∑ i ∈ range n, z i * z i + (-8 : ℝ) • (z k * φ))) := by
  let S (F : ℕ → R) (k : ℕ) := ∑ d ∈ range n, z (k + d) * F (k + d)
  have hS (F k) : S F k = z k * F k + S F (k + 1) := by
    simpa [S, sum_range_succ, hz, add_comm, add_left_comm] using sum_range_succ' (fun d => z (k + d) * F (k + d)) n
  have h0 (F) : S F n = 0 := by simp [S, hz]
  obtain ⟨E₁, e₁⟩ : ∃ E : ℕ → R, ∀ k, E k = S 1 (k + 1) := ⟨_, fun _ => rfl⟩
  obtain ⟨E₂, e₂⟩ : ∃ E : ℕ → R, ∀ k, E k = S E₁ (k + 1) := ⟨_, fun _ => rfl⟩
  obtain ⟨E₃, e₃⟩ : ∃ E : ℕ → R, ∀ k, E k = S E₂ (k + 1) := ⟨_, fun _ => rfl⟩
  have key (k) (hk : k ≤ n) : 2 * S E₁ k = S 1 k ^ 2 - S z k ∧ 6 * S E₂ k = S 1 k ^ 3 - 3 * S 1 k * S z k + 2 * S (z * z) k ∧
      24 * S E₃ k = S 1 k ^ 4 - (6 * S 1 k ^ 2 - 3 * S z k) * S z k + 8 * S 1 k * S (z * z) k - 6 * S (z * z * z) k := by
    induction hk using Nat.decreasingInduction with
    --> ⊢ 2 * S E₁ n = S 1 n ^ 2 - S z n ∧ 6 * S E₂ n = S 1 n ^ 3 - 3 * S 1 n * S z n + 2 * S (z * z) n ∧ 24 * S E₃ n = S 1 n ^ 4 - (6 * S 1 n ^ 2 - 3 * S z n) * S z n + 8 * S 1 n * S (z * z) n - 6 * S (z * z * z) n
    | self => simp [h0]
    | of_succ k _ ih =>
      --> h✝ : k < n
      --> ih : 2 * S E₁ (k + 1) = S 1 (k + 1) ^ 2 - S z (k + 1) ∧ 6 * S E₂ (k + 1) = S 1 (k + 1) ^ 3 - 3 * S 1 (k + 1) * S z (k + 1) + 2 * S (z * z) (k + 1) ∧ 24 * S E₃ (k + 1) = S 1 (k + 1) ^ 4 - (6 * S 1 (k + 1) ^ 2 - 3 * S z (k + 1)) * S z (k + 1) + 8 * S 1 (k + 1) * S (z * z) (k + 1) - 6 * S (z * z * z) (k + 1)
      simp only [hS _ k, e₁, e₂, e₃, Pi.one_apply, Pi.mul_apply]
      exact ⟨by linear_combination ih.1, by linear_combination ih.2.1 + 3 * z k * ih.1, by linear_combination ih.2.2 + 4 * z k * ih.2.1⟩
  have := (key 0 n.zero_le).2.2
  --> this : 24 * S E₃ 0 = S 1 0 ^ 4 - (6 * S 1 0 ^ 2 - 3 * S z 0) * S z 0 + 8 * S 1 0 * S (z * z) 0 - 6 * S (z * z * z) 0
  simp only [S, e₁, e₂, e₃, Pi.one_apply, Pi.mul_apply, mul_one, zero_add, ← hφ] at this
  --> this : 24 * ∑ x ∈ range n, z x * ∑ x_1 ∈ range n, z (x + 1 + x_1) * ∑ x_2 ∈ range n, z (x + 1 + x_1 + 1 + x_2) * ∑ x_3 ∈ range n, z (x + 1 + x_1 + 1 + x_2 + 1 + x_3) = φ ^ 4 - (6 * φ ^ 2 - 3 * ∑ x ∈ range n, z x * z x) * ∑ x ∈ range n, z x * z x + 8 * φ * ∑ x ∈ range n, z x * (z x * z x) - 6 * ∑ x ∈ range n, z x * (z x * z x * z x)
  simp only [Algebra.smul_def, map_neg, map_ofNat, this]
  --> ⊢ φ ^ 4 - (φ ^ 4 - (6 * φ ^ 2 - 3 * ∑ x ∈ range n, z x * z x) * ∑ x ∈ range n, z x * z x + 8 * φ * ∑ x ∈ range n, z x * (z x * z x) - 6 * ∑ x ∈ range n, z x * (z x * z x * z x)) = ∑ x ∈ range n, z x * (z x * (6 * (φ * φ + z x * z x) + -3 * ∑ x ∈ range n, z x * z x + -8 * (z x * φ)))
  trans ∑ k ∈ range n, ((6 * φ ^ 2 - 3 * ∑ i ∈ range n, z i * z i) * (z k * z k) - 8 * φ * (z k * (z k * z k)) + 6 * (z k * (z k * z k * z k)))
  --> ⊢ … = ∑ k ∈ range n, ((6 * φ ^ 2 - 3 * ∑ i ∈ range n, z i * z i) * (z k * z k) - 8 * φ * (z k * (z k * z k)) + 6 * (z k * (z k * z k * z k)))
  · simp only [sum_add_distrib, sum_sub_distrib, ← mul_sum]; /-> ⊢ … = (6 * φ ^ 2 - 3 * ∑ x ∈ range n, z x * z x) * ∑ x ∈ range n, z x * z x - 8 * φ * ∑ x ∈ range n, z x * (z x * z x) + 6 * ∑ x ∈ range n, z x * (z x * z x * z x) -/ ring
  --> ⊢ ∑ k ∈ range n, ((6 * φ ^ 2 - 3 * ∑ i ∈ range n, z i * z i) * (z k * z k) - 8 * φ * (z k * (z k * z k)) + 6 * (z k * (z k * z k * z k))) = …
  · exact sum_congr rfl fun _ _ => by ring

lemma norm_diagonal {g : ℕ → ℝ} (hg : ∀ k ≥ n, g k = 0) {Λ : ℝ} (hΛ : ∑ k ∈ range n, g k ^ 2 ≤ Λ) :
    ‖∑ x : ZMod n, (∑ k ∈ range n, g k • X (x + k)) ^ 4 - (24 : ℝ) • legSum n fun d => ∑ y ∈ range n, four g g y d‖ ≤
      √24 * (23 * Λ ^ 2 * √n) := by
  have h0 : 0 ≤ Λ := le_trans (by positivity) hΛ
  let z (x : ZMod n) (k : ℕ) : Fock (ZMod n) := g k • X (x + k)
  have e : legSum n (fun d => ∑ y ∈ range n, four g g y d) = ∑ x, ∑ y ∈ range n, z x y * ∑ i ∈ range n, z x (y + 1 + i) *
      ∑ j ∈ range n, z x (y + 1 + i + 1 + j) * ∑ k ∈ range n, z x (y + 1 + i + 1 + j + 1 + k) := by
    simp only [legSum, sum_smul]
    --> ⊢ ∑ x, ∑ x_1 ∈ range n ×ˢ range n ×ˢ range n ×ˢ {()}, ∑ i ∈ range n, four g g i x_1 • legs x x_1.1 x_1.2.1 x_1.2.2.1 = …
    refine sum_comm_cycle.trans (.trans (sum_congr rfl fun y _ => ?_) sum_comm)
    --> y : ℕ;  x✝ : y ∈ range n
    --> ⊢ ∑ x, ∑ y_1 ∈ …, four g g y y_1 • legs x y_1.1 y_1.2.1 y_1.2.2.1 = ∑ y_1, z y_1 y * ∑ i ∈ range n, z y_1 (y + 1 + i) * ∑ j ∈ range n, z y_1 (y + 1 + i + 1 + j) * ∑ k ∈ range n, z y_1 (y + 1 + i + 1 + j + 1 + k)
    rw [← Equiv.sum_comp (.addRight (y : ZMod n))]
    --> ⊢ ∑ i, ∑ y_1 ∈ …, four g g y y_1 • legs ((Equiv.addRight ↑y) i) y_1.1 y_1.2.1 y_1.2.2.1 = …
    have (ι) (P : ℕ → ι → ℝ) (y x) : leg g P y x = g y * P (y + 1 + x.1) x.2 := by rw [leg, add_right_comm]
    simp only [sum_product, sum_singleton, mul_sum, z, smul_mul_smul_comm, four, this, legs, Nat.cast_add, Nat.cast_one,
      ← add_assoc, Equiv.coe_addRight]
  rw [e, smul_sum, ← sum_sub_distrib, sum_congr rfl fun x _ => newton (z := z x) (fun k hk => by simp [z, hg k hk]) rfl, sum_comm]
  --> ⊢ ‖∑ y ∈ range n, ∑ x, z x y * (z x y * (6 • ((∑ k ∈ range n, z x k) * ∑ k ∈ range n, z x k + z x y * z x y) + -3 • ∑ i ∈ range n, z x i * z x i + -8 • (z x y * ∑ k ∈ range n, z x k)))‖ ≤ √24 * (23 * Λ ^ 2 * √↑n)
  have hφ (x) : Bd 1 (∑ k ∈ range n, z x k) √Λ := by
    have := Bd.range_X (fun k => (Bd.smul (b := 1) ⟨isHomogeneous_one _ _, by simp [norm_eq_sqrt_fip]⟩ (g k)).mono
      (b' := √(g k ^ 2)) (by rw [sqrt_sq_eq_abs, mul_one])) x fun _ => sq_nonneg _
    --> this : Bd (0 + 1) (∑ i ∈ range n, X (x + ↑i) * g i • 1) √(∑ i ∈ range n, g i ^ 2)
    simpa only [mul_smul_comm, mul_one] using this.mono (sqrt_le_sqrt hΛ)
  have hz (x k) : Bd 1 (z x k) √Λ := ((bd_X _).smul _).mono <| by
    --> x : ZMod n;  k : ℕ  ⊢ |g k| * 1 ≤ √Λ
    obtain hk | hk := lt_or_ge k n
    --> hk : k < n
    · exact (mul_one _).trans_le (abs_le_sqrt ((single_le_sum (fun k _ => sq_nonneg (g k)) (mem_range.2 hk)).trans hΛ))
    --> hk : n ≤ k
    · simp [hg k hk]
  have h2 (x) : Bd 2 (∑ k ∈ range n, z x k * z x k) Λ :=
    (Bd.sum (fun k => ((bd_X _).smul (g k)).mul ((bd_X _).smul (g k))) _).mono (by simpa [sq] using hΛ)
  have key {R : ℕ → ZMod n → Fock (ZMod n)} (h : ∀ k x, Bd 2 (R k x) (23 * Λ)) (k : ℕ) :
      Bd 4 (∑ x, z x k * (z x k * R k x)) (g k ^ 2 * (23 * Λ * √n)) := by
    have := (Bd.sum_X (fun x : ZMod n => ((bd_X (n := n) (x + k)).mul (h k x)).mono (b' := √((23 * Λ) ^ 2)) (by simp [h0])) k
      fun _ => sq_nonneg _).smul (g k ^ 2)
    --> this : Bd (1 + 2 + 1) (g k ^ 2 • ∑ i, X (↑k + i) * (X (i + ↑k) * R k i)) (|g k ^ 2| * √(∑ i, (23 * Λ) ^ 2))
    convert! this using 1
    --> ⊢ ∑ x, z x k * (z x k * R k x) = g k ^ 2 • ∑ i, X (↑k + i) * (X (i + ↑k) * R k i)
    · simp [z, smul_sum, sq, mul_smul, add_comm]
    --> ⊢ g k ^ 2 * (23 * Λ * √↑n) = |g k ^ 2| * √(∑ i, (23 * Λ) ^ 2)
    · simp [h0, mul_comm]
  refine (Bd.sum (key fun k x => ?_) _).2.trans ?_
  --> k : ℕ;  x : ZMod n
  --> ⊢ Bd 2 (6 • (… + z x k * z x k) + -3 • ∑ i ∈ range n, z x i * z x i + -8 • (z x k * ∑ k ∈ range n, z x k)) (23 * Λ)
  · refine (((((hφ x).mul (hφ x)).add ((hz x k).mul (hz x k))).smul 6).add ((h2 x).smul (-3))).add
      (((hz x k).mul (hφ x)).smul (-8)) |>.mono ?_
    --> ⊢ |6| * (√Λ * √Λ + √Λ * √Λ) + |(-3)| * Λ + |(-8)| * (√Λ * √Λ) ≤ 23 * Λ
    norm_num [h0]; /-> ⊢ 6 * (Λ + Λ) + 3 * Λ + 8 * Λ ≤ 23 * Λ -/ linarith only []
  --> ⊢ √↑(Nat.factorial 4) * ∑ i ∈ range n, g i ^ 2 * (23 * Λ * √↑n) ≤ √24 * (23 * Λ ^ 2 * √↑n)
  · grw [← sum_mul, hΛ]; norm_num [Nat.factorial]; /-> ⊢ Λ * (23 * Λ * √↑n) ≤ 23 * Λ ^ 2 * √↑n -/ linarith only []

end Phi.Ker
end

section -- Ker.Root
/-! The causal square root of the covariance on the circle. -/

namespace Phi.Ker
open Real Finset Matrix Gauss
open scoped MatrixOrder
noncomputable section

variable {n : ℕ} [NeZero n] {a : ℝ}

def shiftM (k : ZMod n) : Matrix (ZMod n) (ZMod n) ℝ := .of fun x y => if y = x + k then 1 else 0

lemma shiftM_mul (k l : ZMod n) : shiftM k * shiftM l = shiftM (k + l) := by
  ext x y; simp only [mul_apply, shiftM, of_apply, ite_mul, zero_mul, sum_ite_eq', add_assoc]; /-> x y : ZMod n  ⊢ (if x + k ∈ univ then 1 * if y = x + (k + l) then 1 else 0 else 0) = if y = x + (k + l) then 1 else 0 -/ simp

lemma shiftM_zero : shiftM (0 : ZMod n) = 1 := by ext x y; /-> x y : ZMod n  ⊢ shiftM 0 x y = 1 x y -/ simp [shiftM, one_apply, eq_comm]

lemma shiftM_transpose (k : ZMod n) : (shiftM k)ᵀ = shiftM (-k) := by
  ext x y; /-> x y : ZMod n  ⊢ (shiftM k)ᵀ x y = shiftM (-k) x y -/ simp [shiftM, eq_add_neg_iff_add_eq, eq_comm (a := x)]

lemma summable_shiftM {ι : Type} {c : ι → ℝ} (h : Summable c) (e : ι → ZMod n) : Summable fun i => c i • shiftM (e i) :=
  Pi.summable.2 fun x => Pi.summable.2 fun y => h.norm.of_norm_bounded fun i => by
    --> ⊢ ‖(c i • shiftM (e i)) x y‖ ≤ ‖c i‖
    change ‖c i * ite _ 1 0‖ ≤ _; /-> ⊢ ‖c i * if y = x + e i then 1 else 0‖ ≤ ‖c i‖ -/ split_ifs <;> simp

lemma hasSum_shiftM_sq {c : ℕ → ℝ} (h : Summable c) :
    HasSum (fun k => (∑ p ∈ antidiagonal k, c p.1 * c p.2) • shiftM (k : ZMod n)) ((∑' k, c k • shiftM (k : ZMod n)) ^ 2) := by
  have h1 := summable_shiftM h (Nat.cast : ℕ → ZMod n)
  --> h1 : Summable fun i => c i • shiftM ↑i
  have h2 : Summable fun p : ℕ × ℕ => c p.1 • shiftM (p.1 : ZMod n) * c p.2 • shiftM (p.2 : ZMod n) := by
    simp only [smul_mul_smul_comm, shiftM_mul]
    --> ⊢ Summable fun p => (c p.1 * c p.2) • shiftM (↑p.1 + ↑p.2)
    exact summable_shiftM (summable_mul_of_summable_norm h.norm h.norm) _
  rw [sq, h1.tsum_mul_tsum_eq_tsum_sum_antidiagonal h1 h2]
  --> ⊢ HasSum … (∑' (n_1 : ℕ), ∑ kl ∈ HasAntidiagonal.antidiagonal n_1, c kl.1 • shiftM ↑kl.1 * c kl.2 • shiftM ↑kl.2)
  refine (summable_sum_mul_antidiagonal_of_summable_mul (f := fun k => c k • shiftM (k : ZMod n))
    (g := fun k => c k • shiftM (k : ZMod n)) h2).hasSum.congr_fun fun k => ?_
  --> k : ℕ  ⊢ … = ∑ kl ∈ HasAntidiagonal.antidiagonal k, …
  rw [sum_smul]
  --> ⊢ ∑ i ∈ HasAntidiagonal.antidiagonal k, (c i.1 * c i.2) • shiftM ↑k = …
  exact sum_congr rfl fun p hp => by rw [smul_mul_smul_comm, shiftM_mul, ← Nat.cast_add, mem_antidiagonal.1 hp]

lemma summable_kern (ha : 0 < a) : Summable (kern a) := (hasSum_cb (sq_nonneg _) (rho_sq_lt ha)).summable.mul_left _

def rootM (a : ℝ) (n : ℕ) : Matrix (ZMod n) (ZMod n) ℝ := ∑' k, kern a k • shiftM (k : ZMod n)

lemma rootM_sq (ha : 0 < a) : rootM a n ^ 2 * (1 - rho a ^ 2 • shiftM 1) = (rho a / (2 * a)) • 1 := by
  have h := hasSum_shiftM_sq (n := n) (summable_kern ha)
  --> h : HasSum (fun k => (∑ p ∈ HasAntidiagonal.antidiagonal k, kern a p.1 * kern a p.2) • shiftM ↑k) ((∑' (k : ℕ), kern a k • shiftM ↑k) ^ 2)
  have e (k) : ∑ p ∈ antidiagonal k, kern a p.1 * kern a p.2 = rho a / (2 * a) * (rho a ^ 2) ^ k * 1 := by
    have := rho_pos a
    --> this : 0 < rho a
    rw [← cb_conv k, mul_sum, ← sq_sqrt (x := rho a / (2 * a)) (by positivity)]
    --> ⊢ … = ∑ i ∈ HasAntidiagonal.antidiagonal k, √(rho a / (2 * a)) ^ 2 * (rho a ^ 2) ^ k * (cb i.1 * cb i.2)
    exact sum_congr rfl fun p hp => by rw [← mem_antidiagonal.1 hp, kern, kern]; /-> p : ℕ × ℕ;  hp : p ∈ HasAntidiagonal.antidiagonal k  ⊢ √(rho a / (2 * a)) * (cb p.1 * (rho a ^ 2) ^ p.1) * (√(rho a / (2 * a)) * (cb p.2 * (rho a ^ 2) ^ p.2)) = √(rho a / (2 * a)) ^ 2 * (rho a ^ 2) ^ (p.1 + p.2) * (cb p.1 * cb p.2) -/ ring
  simp only [e] at h
  --> h : HasSum (fun k => (rho a / (2 * a) * (rho a ^ 2) ^ k * 1) • shiftM ↑k) ((∑' (k : ℕ), kern a k • shiftM ↑k) ^ 2)
  rw [mul_sub, mul_one, sub_eq_iff_eq_add]
  --> ⊢ rootM a n ^ 2 = (rho a / (2 * a)) • 1 + rootM a n ^ 2 * rho a ^ 2 • shiftM 1
  refine (h.unique (.zero_add ((h.mul_right (rho a ^ 2 • shiftM 1)).congr_fun fun k => ?_))).trans (by simp [shiftM_zero, rootM])
  --> k : ℕ
  --> ⊢ (rho a / (2 * a) * (rho a ^ 2) ^ (k + 1) * 1) • shiftM ↑(k + 1) = (rho a / (2 * a) * (rho a ^ 2) ^ k * 1) • shiftM ↑k * rho a ^ 2 • shiftM 1
  rw [smul_mul_smul_comm, shiftM_mul, Nat.cast_succ]
  --> ⊢ … • shiftM (↑k + 1) = (rho a / (2 * a) * (rho a ^ 2) ^ k * 1 * rho a ^ 2) • shiftM (↑k + 1)
  congr 1; /-> ⊢ rho a / (2 * a) * (rho a ^ 2) ^ (k + 1) * 1 = rho a / (2 * a) * (rho a ^ 2) ^ k * 1 * rho a ^ 2 -/ ring

lemma hasSum_rootM (ha : 0 < a) (x y : ZMod n) : HasSum (fun k : ℕ => if y - x = k then kern a k else 0) (rootM a n x y) :=
  (Pi.hasSum.1 (Pi.hasSum.1 (summable_shiftM (summable_kern ha) Nat.cast).hasSum x) y).congr_fun fun k => by
    --> ⊢ (if y - x = ↑k then kern a k else 0) = (kern a k • shiftM ↑k) x y
    simp [shiftM, sub_eq_iff_eq_add']

lemma rootM_shift (ha : 0 < a) (x y t : ZMod n) : rootM a n (x + t) (y + t) = rootM a n x y :=
  (hasSum_rootM ha _ _).unique (by simpa only [add_sub_add_right_eq_sub] using hasSum_rootM ha x y)

lemma shiftM_factor (ha : 0 < a) : (1 - rho a ^ 2 • shiftM 1) * (1 - rho a ^ 2 • shiftM (1 : ZMod n))ᵀ =
    (a * rho a) ^ 2 • circ n fun k => 1 + khat2 (a * n) n k := by
  have hs (k : ZMod n) (v) (x) : (shiftM k *ᵥ v) x = v (x + k) := by simp [mulVec, dotProduct, shiftM]
  have := NeZero.pos n
  --> this : 0 < n
  refine ext_iff_mulVec.2 fun v => funext fun x => ?_
  --> v : ZMod n → ℝ;  x : ZMod n
  --> ⊢ (((1 - rho a ^ 2 • shiftM 1) * (1 - rho a ^ 2 • shiftM 1)ᵀ) *ᵥ v) x = (((a * rho a) ^ 2 • …) *ᵥ v) x
  simp only [← circ_add, circ_const, transpose_sub, transpose_one, transpose_smul, shiftM_transpose, ← mulVec_mulVec, sub_mulVec,
    add_mulVec, smul_mulVec, one_mulVec, Pi.sub_apply, Pi.add_apply, Pi.smul_apply, smul_eq_mul, hs, circ_khat2_mulVec,
    ← sub_eq_add_neg, add_sub_cancel_right]
  --> ⊢ v x - rho a ^ 2 * v (x - 1) - rho a ^ 2 * (v (x + 1) - rho a ^ 2 * v x) = (a * rho a) ^ 2 * (1 * v x + (↑n / (a * ↑n)) ^ 2 * (2 * v x - v (x + 1) - v (x - 1)))
  field_simp
  --> ⊢ v x - rho a ^ 2 * v (x - 1) - rho a ^ 2 * (v (x + 1) - v x * rho a ^ 2) = rho a ^ 2 * (v x * a ^ 2 + (v x * 2 - v (x + 1) - v (x - 1)))
  linear_combination (rho a ^ 2 - 1 - a * rho a) * v x * rho_sq a

lemma isRoot_rootM (ha : 0 < a) : IsRoot (a * n) n (a • rootM a n) := by
  have hs := rootM_shift (n := n) ha
  --> hs : ∀ (x y t : ZMod n), rootM a n (x + t) (y + t) = rootM a n x y
  refine ⟨fun x y t => by simp only [Matrix.smul_apply, hs], ?_⟩
  --> ⊢ a • rootM a n * (a • rootM a n)ᵀ = circ n fun k => 1 / (2 * disp (khat2 (a * ↑n) n k))
  have h := congrArg (fun A => A * Aᵀ) (rootM_sq (n := n) ha)
  --> h : rootM a n ^ 2 * (1 - rho a ^ 2 • shiftM 1) * (rootM a n ^ 2 * (1 - rho a ^ 2 • shiftM 1))ᵀ = (rho a / (2 * a)) • 1 * ((rho a / (2 * a)) • 1)ᵀ
  generalize rootM a n = J at *
  --> J : Matrix (ZMod n) (ZMod n) ℝ;  hs : ∀ (x y t : ZMod n), J (x + t) (y + t) = J x y
  --> h : J ^ 2 * (1 - rho a ^ 2 • shiftM 1) * (J ^ 2 * (1 - rho a ^ 2 • shiftM 1))ᵀ = …
  --> ⊢ a • J * (a • J)ᵀ = circ n fun k => 1 / (2 * disp (khat2 (a * ↑n) n k))
  have hr := rho_pos a
  --> hr : 0 < rho a
  have hp (k) : 0 < 1 + khat2 (a * n) n k := by unfold khat2; /-> ⊢ 0 < 1 + (2 * ↑n / (a * ↑n) * sin (π * ↑k / ↑n)) ^ 2 -/ positivity
  have c1 : Commute J Jᵀ := commute_of_shift hs fun _ _ _ => hs ..
  have c2 (σ) : Commute (circ n σ) Jᵀ := commute_of_shift circ_shift fun _ _ _ => hs ..
  rw [transpose_mul, ← mul_assoc, mul_assoc (J ^ 2), shiftM_factor ha, circ_smul, transpose_pow, ((c2 _).pow_right 2).right_comm,
    ← c1.mul_pow] at h
  --> h : ((J * Jᵀ) ^ 2 * circ n fun k => (a * rho a) ^ 2 * (1 + khat2 (a * ↑n) n k)) = …
  rw [← CFC.sq_eq_sq_iff _ _ (by exact (posSemidef_self_mul_conjTranspose (a • J)).nonneg)
    (circ_posSemidef fun k _ => by unfold disp; positivity).nonneg]
  --> ⊢ (a • J * (a • J)ᵀ) ^ 2 = (circ n fun k => 1 / (2 * disp (khat2 (a * ↑n) n k))) ^ 2
  replace h := congrArg (· * circ n fun k => a ^ 4 / ((a * rho a) ^ 2 * (1 + khat2 (a * n) n k))) h
  --> h : (… * circ n fun k => a ^ 4 / ((a * rho a) ^ 2 * (1 + khat2 (a * ↑n) n k))) = … * circ n fun k => a ^ 4 / ((a * rho a) ^ 2 * (1 + khat2 (a * ↑n) n k))
  rw [mul_assoc, circ_mul, circ_congr fun k _ => mul_div_cancel₀ _ (by have := hp k; positivity), circ_const] at h
  --> h : (J * Jᵀ) ^ 2 * a ^ 4 • 1 = …
  simp only [transpose_smul, transpose_one, Matrix.mul_smul, Matrix.smul_mul, mul_one, one_mul, circ_smul, smul_smul] at h ⊢
  --> h : a ^ 4 • (J * Jᵀ) ^ 2 = circ n fun k => rho a / (2 * a) * (rho a / (2 * a)) * (a ^ 4 / …)
  --> ⊢ ((a * a) • (J * Jᵀ)) ^ 2 = (circ n fun k => 1 / (2 * disp (khat2 (a * ↑n) n k))) ^ 2
  rw [_root_.smul_pow, show (a * a) ^ 2 = a ^ 4 by ring, h, sq (circ _ _), circ_mul]
  --> ⊢ (circ n fun k => rho a / (2 * a) * (rho a / (2 * a)) * (a ^ 4 / ((a * rho a) ^ 2 * (1 + khat2 (a * ↑n) n k)))) = circ n fun k => 1 / (2 * disp (khat2 (a * ↑n) n k)) * (1 / (2 * disp (khat2 (a * ↑n) n k)))
  refine circ_congr fun k _ => ?_
  --> k : ℕ;  x✝ : 2 * k ≤ n
  --> ⊢ rho a / (2 * a) * (rho a / (2 * a)) * (a ^ 4 / ((a * rho a) ^ 2 * (1 + khat2 (a * ↑n) n k))) = 1 / (2 * disp (khat2 (a * ↑n) n k)) * (1 / (2 * disp (khat2 (a * ↑n) n k)))
  rw [← sq (1 / _), div_pow, mul_pow 2, disp, sq_sqrt (hp k).le]
  --> ⊢ … = 1 ^ 2 / (2 ^ 2 * (1 + khat2 (a * ↑n) n k))
  field_simp

/-- The periodisation of `kern a`. -/
def per (a : ℝ) (n k : ℕ) : ℝ := if k < n then rootM a n 0 k else 0

lemma lin_rootM (ha : 0 < a) (x : ZMod n) :
    Fock.lin ((a • rootM a n) x) = a • ∑ k ∈ range n, per a n k • MvPolynomial.X (x + k) := by
  rw [← sum_zmod_val, smul_sum, Fock.lin_def, ← Equiv.sum_comp (.addLeft x)]
  --> ⊢ ∑ i, (a • rootM a n) x ((Equiv.addLeft x) i) • MvPolynomial.X ((Equiv.addLeft x) i) = ∑ x_1, a • per a n x_1.val • MvPolynomial.X (x + ↑x_1.val)
  refine sum_congr rfl fun k _ => ?_
  --> k : ZMod n;  x✝ : k ∈ univ
  --> ⊢ (a • rootM a n) x ((Equiv.addLeft x) k) • MvPolynomial.X ((Equiv.addLeft x) k) = a • per a n k.val • MvPolynomial.X (x + ↑k.val)
  simp [per, k.val_lt, ← rootM_shift ha 0 k x, add_comm, mul_smul]

lemma per_bounds (ha : 0 < a) {k : ℕ} (hk : k < n) : kern a k ≤ per a n k ∧ per a n k ≤ (1 - (rho a ^ 2) ^ n)⁻¹ * kern a k := by
  have h := hasSum_rootM (n := n) ha 0 k
  --> h : HasSum (fun k_1 => if ↑k - 0 = ↑k_1 then kern a k_1 else 0) (rootM a n 0 ↑k)
  rw [per, if_pos hk]
  --> ⊢ kern a k ≤ rootM a n 0 ↑k ∧ rootM a n 0 ↑k ≤ (1 - (rho a ^ 2) ^ n)⁻¹ * kern a k
  rw [sub_zero] at h
  --> h : HasSum (fun k_1 => if ↑k = ↑k_1 then kern a k_1 else 0) (rootM a n 0 ↑k)
  refine ⟨by simpa using le_hasSum h k fun j _ => by have := kern_nonneg a j; positivity, ?_⟩
  --> ⊢ rootM a n 0 ↑k ≤ (1 - (rho a ^ 2) ^ n)⁻¹ * kern a k
  have hi : Function.Injective (k + n * ·) := fun _ _ h => by simpa [NeZero.ne n] using h
  refine hasSum_le (fun w => ?_) ((hi.hasSum_iff fun j hj => if_neg fun e => hj ⟨j / n, ?_⟩).2 h)
    ((hasSum_geometric_of_lt_one (by positivity) (pow_lt_one₀ (sq_nonneg _) (rho_sq_lt ha) (NeZero.ne n))).mul_right _)
  --> w : ℕ
  --> ⊢ ((fun j => if ↑k = ↑j then kern a j else 0) ∘ fun x => k + n * x) w ≤ ((rho a ^ 2) ^ n) ^ w * kern a k
  · grw [Function.comp_apply, if_pos (by simp), kern, kern, cb_anti (k.le_add_right _)]
    --> ⊢ √(rho a / (2 * a)) * (cb k * (rho a ^ 2) ^ (k + n * w)) ≤ ((rho a ^ 2) ^ n) ^ w * (√(rho a / (2 * a)) * (cb k * (rho a ^ 2) ^ k))
    exact le_of_eq (by ring)
  --> j : ℕ;  hj : j ∉ Set.range fun x => k + n * x;  e : ↑k = ↑j  ⊢ (fun x => k + n * x) (j / n) = j
  · rw [← Nat.mod_eq_of_lt hk, (ZMod.natCast_eq_natCast_iff' ..).1 e]
    --> ⊢ (fun x => j % n + n * x) (j / n) = j
    exact Nat.mod_add_div ..

end
end Phi.Ker
end

section -- Ker.Close
/-! `potPoly` is close to `mpoPoly`. -/

namespace Phi.Ker
open Real Finset Fock Filter Topology Numerics
open scoped FockNorm

variable {a B : ℝ} {n K N : ℕ} [NeZero n] {v : ℕ → ℕ → ℕ → ℝ}

lemma le_rate (h : Facts_Ker_Num) (j : ℕ) {m : ℕ} (hm : m < kerM) : j ≤ kerS j m :=
  le_add_of_nonneg_right (h.1 _ (j.mod_lt two_pos) m hm)

lemma sand_max {G : ℕ → ℕ → ℝ} (h : ∀ m m', G m m' = G m' m) (M : ℕ) (W : ℕ → ℕ → ℝ) (k l : ℕ) :
    sand M W G (max k l) (min k l) = sand M W G k l := by
  obtain hk | hk := le_total k l <;> simp [hk, sand_comm h W k]

lemma mpoCoef_close (h : Facts_Ker_Num) : ∀ᶠ a in 𝓝[>] 0, ∀ᶠ N in atTop,
    SqLe a 3 (fun x => ∑ y ∈ range N, a * four (kern a) (kern a) y x - mpoCoef a x.1 x.2.1 x.2.2.1 / 6) (2 * 4.4e-45 + 1e-58) := by
  have hs (j) (m) (hm : m < kerM) : 0 < kerS (j + 1) m := lt_of_lt_of_le (by positivity) (le_rate h _ hm)
  have g1 : (fun k l => kerG1 l k) = fun k l => sand 1 (fun k _ => kerW1 k) (fun _ _ => 1) k l / (kerS 1 k + kerS 1 l) := by
    simp [kerG1, kerH1, sand, mulW]
  --> g1 : (fun k l => kerG1 l k) = fun k l => sand 1 (fun k x => kerW1 k) (fun x x_1 => 1) k l / (kerS 1 k + kerS 1 l)
  have h2 (k l) : kerH2 k l = sand kerM kerW2 (fun k l => kerG1 l k) k l := by
    rw [← sand_max (by simp [kerG1, kerH1, mul_comm, add_comm]), kerH2, kerLow2, if_pos min_le_max]; /-> ⊢ ∑ m ∈ range kerM, kerW2 (min k l) m * kerT2 (max k l) m = sand kerM kerW2 (fun k l => kerG1 l k) (max k l) (min k l) -/ rfl
  have h3 (k l) : kerH3 k l = sand kerM kerW3 (fun k l => kerG2 l k) k l := by
    rw [← sand_max (by simp [kerG2, kerH2, max_comm, min_comm, add_comm]), kerH3, kerLow3, if_pos min_le_max]; /-> ⊢ ∑ m ∈ range kerM, kerW3 (min k l) m * kerT3 (max k l) m = sand kerM kerW3 (fun k l => kerG2 l k) (max k l) (min k l) -/ rfl
  have := coef_close (B := 4.4e-45) _ kerW2 kerW3 _ (fun k l => kerG2 l k) (hs 0) (hs 1) (hs 2) g1 (by simp only [kerG2, h2])
    (by norm_num) (le_of_eq_of_le (congrArg₂ _ (congrArg₂ _ ?_ ?_) ?_) h.2.1)
  --> this : ∀ᶠ (a : ℝ) in 𝓝[>] 0, ∀ᶠ (N : ℕ) in atTop, SqLe a 3 (fun x => ∑ y ∈ range N, a * four (kern a) (kern a) y x - ∑ m ∈ range kerM, (√(2 * (1 + kerS (2 + 1) m)))⁻¹ * gap a (kerS (2 + 1)) (mulW kerM kerW3 (gap a (kerS (1 + 1)) (mulW kerM kerW2 (gap a (kerS (0 + 1)) (mulW 1 (fun k x => kerW1 k) fun x x_1 => 1))))) m x) (2 * 44e-46 + 1e-58)
  · refine this.mono fun a h => h.mono fun N h => ?_
    --> a : ℝ
    --> h✝ : ∀ᶠ (N : ℕ) in atTop, SqLe a 3 (fun x => ∑ y ∈ range N, a * four (kern a) (kern a) y x - ∑ m ∈ range kerM, (√(2 * (1 + kerS (2 + 1) m)))⁻¹ * gap a (kerS (2 + 1)) (mulW kerM kerW3 (gap a (kerS (1 + 1)) (mulW kerM kerW2 (gap a (kerS (0 + 1)) (mulW 1 (fun k x => kerW1 k) fun x x_1 => 1))))) m x) (2 * 44e-46 + 1e-58)
    --> N : ℕ
    --> h : SqLe a 3 (fun x => ∑ y ∈ range N, a * four (kern a) (kern a) y x - ∑ m ∈ range kerM, (√(2 * (1 + kerS (2 + 1) m)))⁻¹ * gap a (kerS (2 + 1)) (mulW kerM kerW3 (gap a (kerS (1 + 1)) (mulW kerM kerW2 (gap a (kerS (0 + 1)) (mulW 1 (fun k x => kerW1 k) fun x x_1 => 1))))) m x) (2 * 44e-46 + 1e-58)
    convert h using 3
    --> x✝ : ℕ × ℕ × ℕ × Unit
    --> ⊢ mpoCoef a x✝.1 x✝.2.1 x✝.2.2.1 / 6 = ∑ m ∈ range kerM, (√(2 * (1 + kerS (2 + 1) m)))⁻¹ * gap a (kerS (2 + 1)) (mulW kerM kerW3 (gap a (kerS (1 + 1)) (mulW kerM kerW2 (gap a (kerS (0 + 1)) (mulW 1 (fun k x => kerW1 k) fun x x_1 => 1))))) m x✝
    simp only [mpoCoef, sum_div, kerW4, gap, mulW, decay, sum_range_one, mul_one]
    exact sum_congr rfl fun _ _ => by ring
  --> ⊢ newErr 1 kerM (fun x => 0) (kerS (0 + 1)) (fun x x_1 => 1) (mulW 1 (fun k x => kerW1 k) fun x x_1 => 1) (sand 1 (fun k x => kerW1 k) fun x x_1 => 1) = kerE1
  · simp [newErr, kerE1, kerH1, kerPow, sand, mulW]
  --> ⊢ newErr kerM kerM (kerS (0 + 1)) (kerS (1 + 1)) (fun k l => kerG1 l k) (mulW kerM kerW2 fun k l => kerG1 l k) (sand kerM kerW2 fun k l => kerG1 l k) = kerE2
  · simp only [newErr, kerE2, h2, kerPow, kerT2, mulW, one_div]
  --> ⊢ newErr kerM kerM (kerS (1 + 1)) (kerS (2 + 1)) (fun k l => kerG2 l k) (mulW kerM kerW3 fun k l => kerG2 l k) (sand kerM kerW3 fun k l => kerG2 l k) = kerE3
  · simp only [newErr, kerE3, h3, kerPow, kerT3, mulW, one_div]

lemma wLe_tail (ha : 0 < a) (hρ : 0.999 ≤ rho a) (hr : (rho a ^ 2) ^ K ≤ 1e-26) :
    WLe a 0 (fun k (_ : Unit) => kern a (k + 1) * if k + 1 < K then 5e-26 else 2) 5e-52 := fun N S => by
  --> ⊢ ∑ k ∈ range N, a ^ 2 * (↑k + 1) * (a ^ 0 * ∑ i ∈ S, (fun k x => kern a (k + 1) * if k + 1 < K then 5e-26 else 2) k i ^ 2) ≤ 5e-52
  have h1 : rho a ^ 2 * rho a ^ 2 ≤ 1 - a * 0.999 := by nth_grw 1 [rho_sq_lt ha]; /-> ⊢ 1 * rho a ^ 2 ≤ 1 - a * 0.999 -/ grw [hρ, one_mul, rho_sq]
  have h2 : (rho a ^ 2 * rho a ^ 2) ^ K ≤ 1e-52 := by grw [mul_pow, hr, hr]; /-> ⊢ 1e-26 * 1e-26 ≤ 1e-52 -/ norm_num
  have h0 : 0 ≤ rho a ^ 2 * rho a ^ 2 := by positivity
  have hk := mul_kern_sq_le ha
  --> hk : ∀ (k : ℕ), a ^ 2 * (↑k + 1) * kern a (k + 1) ^ 2 ≤ a / (2 * π) * (rho a ^ 2 * rho a ^ 2) ^ (k + 1)
  generalize rho a ^ 2 * rho a ^ 2 = r at *
  --> r : ℝ;  h1 : r ≤ 1 - a * 0.999;  h2 : r ^ K ≤ 1e-52;  h0 : 0 ≤ r
  --> hk : ∀ (k : ℕ), a ^ 2 * (↑k + 1) * kern a (k + 1) ^ 2 ≤ a / (2 * π) * r ^ (k + 1)
  have hg (K) : ∑ k ∈ Ico K (N + 1), r ^ k ≤ r ^ K / (a * 0.999) :=
    (geom_sum_Ico_le_of_lt_one h0 (by linarith only [h1, ha])).trans (by gcongr; /-> hr : (rho a ^ 2) ^ K✝ ≤ 1e-26;  h2 : r ^ K✝ ≤ 1e-52  ⊢ a * 0.999 ≤ 1 - r -/ linarith only [h1])
  calc _ ≤ ∑ k ∈ range (N + 1), a / 6 * (25e-52 * r ^ k + 4 * if K ≤ k then r ^ k else 0) := by
        grw [sum_range_succ', ← le_add_of_nonneg_right (a := ∑ _ ∈ _, _) (by positivity)]
        --> ⊢ … ≤ ∑ x ∈ range N, a / 6 * (25e-52 * r ^ (x + 1) + 4 * if K ≤ x + 1 then r ^ (x + 1) else 0)
        refine sum_le_sum fun k _ => ?_
        --> k : ℕ;  x✝ : k ∈ range N
        --> ⊢ … ≤ a / 6 * (25e-52 * r ^ (k + 1) + 4 * if K ≤ k + 1 then r ^ (k + 1) else 0)
        grw [pow_zero, one_mul, sum_le_univ_sum_of_nonneg fun _ => sq_nonneg _, Fintype.sum_unique, mul_pow, ← mul_assoc, hk,
          ← pi_gt_three]
        --> ⊢ a / (2 * 3) * r ^ (k + 1) * (if k + 1 < K then 5e-26 else 2) ^ 2 ≤ …
        split_ifs <;> first | omega | linarith only [mul_nonneg ha.le (pow_nonneg h0 (k + 1))]
    _ ≤ _ := by
        simp only [← mul_sum, sum_add_distrib, ← sum_filter, range_eq_Ico, Ico_filter_le, zero_max]
        --> ⊢ a / 6 * (25e-52 * ∑ i ∈ Ico 0 (N + 1), r ^ i + 4 * ∑ i ∈ Ico K (N + 1), r ^ i) ≤ 5e-52
        grw [hg, hg, h2]
        --> ⊢ a / 6 * (25e-52 * (r ^ 0 / (a * 0.999)) + 4 * (1e-52 / (a * 0.999))) ≤ 5e-52
        field_simp; /-> ⊢ 25e-52 + 4 * 1e-52 ≤ 6 * 0.999 * 5e-52 -/ norm_num

lemma per_le (ha : 0 < a) (hr : (rho a ^ 2) ^ K ≤ 1e-26) (hK : K ≤ n) (k : ℕ) :
    0 ≤ per a n k ∧ per a n k ≤ (1 + 1.1e-26) * kern a k := by
  have h0 := kern_nonneg a k
  --> h0 : 0 ≤ kern a k
  by_cases hk : k < n
  --> hk : k < n
  · obtain ⟨h1, h2⟩ := per_bounds ha hk
    --> h1 : kern a k ≤ per a n k;  h2 : per a n k ≤ (1 - (rho a ^ 2) ^ n)⁻¹ * kern a k
    have := (pow_le_pow_of_le_one (sq_nonneg _) (rho_sq_lt ha).le hK).trans hr
    --> this : (rho a ^ 2) ^ n ≤ 1e-26
    refine ⟨h0.trans h1, h2.trans (mul_le_mul_of_nonneg_right (inv_le_of_inv_le₀ (by norm_num) ?_) h0)⟩
    --> ⊢ (1 + 11e-27)⁻¹ ≤ 1 - (rho a ^ 2) ^ n
    grw [this]; /-> ⊢ (1 + 11e-27)⁻¹ ≤ 1 - 1e-26 -/ norm_num
  --> hk : ¬k < n
  · rw [per, if_neg hk]; /-> ⊢ 0 ≤ 0 ∧ 0 ≤ (1 + 11e-27) * kern a k -/ exact ⟨le_rfl, by positivity⟩

lemma sqLe_tail (ha : 0 < a) (hρ : 0.999 ≤ rho a) (hr : (rho a ^ 2) ^ K ≤ 1e-26) (hK : K ≤ n) (N : ℕ) :
    SqLe a 3 (fun x => ∑ y ∈ range N, a * (four (per a n) (per a n) y x -
      if x.1 + x.2.1 + x.2.2.1 + 4 ≤ K then four (kern a) (kern a) y x else 0)) 3e-53 := fun S => by
  --> ⊢ a ^ 3 * ∑ i ∈ S, (fun x => ∑ y ∈ range N, a * (four (per a n) (per a n) y x - if x.1 + x.2.1 + x.2.2.1 + 4 ≤ K then four (kern a) (kern a) y x else 0)) i ^ 2 ≤ 3e-53
  refine le_trans ?_ (((((wLe_tail ha hρ hr).hardy ha).hardy ha).schur ha N S).trans (by linarith only [pi_le_four]))
  --> ⊢ … ≤ a ^ (0 + 1 + 1 + 1) * ∑ i ∈ S, (fun x => ∑ y ∈ range N, a * kern a y * (kern a (y + x.1 + 1) * (kern a (y + x.1 + 1 + x.2.1 + 1) * (kern a (y + x.1 + 1 + x.2.1 + 1 + x.2.2.1 + 1) * if y + x.1 + 1 + x.2.1 + 1 + x.2.2.1 + 1 < K then 5e-26 else 2)))) i ^ 2
  refine mul_le_mul_of_nonneg_left (sum_le_sum fun ⟨i, j, k, _⟩ _ => sq_le_sq.2 ((abs_sum_le_sum_abs _ _).trans
    (le_trans (sum_le_sum fun y _ => ?_) (le_abs_self _)))) (by positivity)
  --> x✝² : ℕ × ℕ × ℕ × Unit;  i j k : ℕ;  snd✝ : Unit;  x✝¹ : (i, j, k, snd✝) ∈ S;  y : ℕ
  --> x✝ : y ∈ range N  ⊢ (long)
  have f0 := kern_nonneg a
  --> f0 : ∀ (k : ℕ), 0 ≤ kern a k  ⊢ (long)
  obtain ⟨g0, g1⟩ := forall_and.1 (per_le ha hr hK)
  --> g0 : ∀ (x : ℕ), 0 ≤ per a n x;  g1 : ∀ (x : ℕ), per a n x ≤ (1 + 11e-27) * kern a x  ⊢ (long)
  have g2 (k) (hk : k < n) := (per_bounds ha hk).1
  --> g2 : ∀ k < n, kern a k ≤ per a n k  ⊢ (long)
  generalize kern a = f, per a n = g at *
  --> f g : ℕ → ℝ;  f0 : ∀ (k : ℕ), 0 ≤ f k;  g0 : ∀ (x : ℕ), 0 ≤ g x
  --> g1 : ∀ (x : ℕ), g x ≤ (1 + 11e-27) * f x;  g2 : ∀ k < n, f k ≤ g k  ⊢ (long)
  have mono {f g : ℕ → ℝ} (f0 : ∀ k, 0 ≤ f k) (h : ∀ l ≤ y + i + j + k + 3, f l ≤ g l) : four f f y (i, j, k, ()) ≤ four g g y (i, j, k, ()) := by
    simp only [four, leg]
    --> ⊢ f y * (f (y + i + 1) * (f (y + i + 1 + j + 1) * f (y + i + 1 + j + 1 + k + 1))) ≤ g y * (g (y + i + 1) * (g (y + i + 1 + j + 1) * g (y + i + 1 + j + 1 + k + 1)))
    repeat' first | exact h _ (by omega) | apply mul_le_mul_of_nonneg | apply mul_nonneg | apply f0 | exact (f0 _).trans (h _ (by omega))
  have h0 := mono (fun _ => le_refl 0) fun l _ => g0 l
  --> h0 : four (fun x => 0) (fun x => 0) y (i, j, k, ()) ≤ four g g y (i, j, k, ())  ⊢ (long)
  have h1 := mono g0 fun l _ => g1 l
  --> h1 : four g g y (i, j, k, ()) ≤ four (fun l => (1 + 11e-27) * f l) (fun l => (1 + 11e-27) * f l) y (i, j, k, ())
  --> ⊢ (long)
  have h2 (h : y + i + j + k + 3 < K) := mono f0 fun l hl => g2 l (by omega)
  --> h2 : y + i + j + k + 3 < K → four f f y (i, j, k, ()) ≤ four g g y (i, j, k, ())  ⊢ (long)
  rw [abs_mul, abs_of_pos ha, mul_assoc]
  refine mul_le_mul_of_nonneg_left (abs_le.2 ?_) ha.le
  simp only [four, leg] at h0 h1 h2 ⊢
  --> h0 : 0 * (0 * (0 * 0)) ≤ g y * (g (y + i + 1) * (g (y + i + 1 + j + 1) * g (y + i + 1 + j + 1 + k + 1)))
  --> h1 : g y * (g (y + i + 1) * (g (y + i + 1 + j + 1) * g (y + i + 1 + j + 1 + k + 1))) ≤ (1 + 11e-27) * f y * ((1 + 11e-27) * f (y + i + 1) * ((1 + 11e-27) * f (y + i + 1 + j + 1) * ((1 + 11e-27) * f (y + i + 1 + j + 1 + k + 1))))
  --> h2 : y + i + j + k + 3 < K → f y * (f (y + i + 1) * (f (y + i + 1 + j + 1) * f (y + i + 1 + j + 1 + k + 1))) ≤ g y * (g (y + i + 1) * (g (y + i + 1 + j + 1) * g (y + i + 1 + j + 1 + k + 1)))
  --> ⊢ (long)
  by_cases h : y + i + 1 + j + 1 + k + 1 < K
  --> h : y + i + 1 + j + 1 + k + 1 < K  ⊢ (long)
  · rw [if_pos h, if_pos (by omega)]
    constructor <;> linarith only [h0, h1, h2 (by omega)]
  --> h : ¬y + i + 1 + j + 1 + k + 1 < K  ⊢ (long)
  · split_ifs <;> constructor <;> linarith only [h0, h1]

noncomputable def polyOf (a : ℝ) (n K : ℕ) [NeZero n] (v : ℕ → ℕ → ℕ → ℝ) : Fock (ZMod n) :=
  a ^ 2 • ∑ x : ZMod n, ∑ i ∈ range K, ∑ j ∈ range K, ∑ k ∈ range K, (if i + j + k + 4 ≤ K then v i j k else 0) • legs x i j k

lemma mpoPoly_eq (hK : K ≤ n) : polyOf a n K v =
    a ^ 2 • legSum n fun x => if x.1 + x.2.1 + x.2.2.1 + 4 ≤ K then v x.1 x.2.1 x.2.2.1 else 0 := by
  have h := range_mono hK
  --> h : range K ⊆ range n
  rw [legSum, ← sum_congr rfl fun x _ => sum_subset (product_subset_product h (product_subset_product h
    (product_subset_product_left h))) fun ⟨i, j, k, _⟩ _ hd => by rw [if_neg (by simp at hd ⊢; omega), zero_smul]]
  --> ⊢ polyOf a n K v = a ^ 2 • ∑ x, ∑ x_1 ∈ range K ×ˢ range K ×ˢ range K ×ˢ {()}, (if x_1.1 + x_1.2.1 + x_1.2.2.1 + 4 ≤ K then v x_1.1 x_1.2.1 x_1.2.2.1 else 0) • legs x x_1.1 x_1.2.1 x_1.2.2.1
  simp only [sum_product, sum_singleton, polyOf]

lemma norm_pot_sub_le (ha : 0 < a) (hρ : 0.999 ≤ rho a) (hK0 : 60 ≤ a * K) (hK : K ≤ n) (hN : n ≤ N) (hB : 0 ≤ B)
    (h : SqLe a 3 (fun x => ∑ y ∈ range N, a * four (kern a) (kern a) y x - v x.1 x.2.1 x.2.2.1 / 6) (2 * B + 1e-58)) :
    ‖potPoly (a * n) (a • rootM a n) - polyOf a n K v‖ ≤ (29 * (√a * (1 + log n) ^ 2) + 6 * √(24 * (2.1 * B + 1e-51))) * √(a * n) := by
  have hr : (rho a ^ 2) ^ K ≤ 1e-26 := by
    have h1 : rho a ^ 2 ≤ exp (-(a * 0.999)) := by grw [← one_sub_le_exp_neg, hρ, rho_sq]
    have h2 : K * -(a * 0.999) ≤ -((60 : ℕ) + -0.06) := by push_cast; /-> ⊢ ↑K * -(a * 0.999) ≤ -(60 + -6e-2) -/ linarith only [hK0]
    have h3 : 0.94 ≤ exp (-0.06) := by linarith only [add_one_le_exp (-0.06)]
    grw [h1, ← exp_nat_mul, h2, exp_neg, exp_add, ← exp_one_pow, ← exp_one_gt_d9, ← h3]
    --> ⊢ (2.7182818283 ^ 60 * 0.94)⁻¹ ≤ 1e-26
    norm_num
  have hg (k) (hk : k ≥ n) : per a n k = 0 := if_neg hk.not_gt
  have h1 := norm_diagonal hg (Λ := (1 + log n) / a) <| by
    --> ⊢ ∑ k ∈ range n, per a n k ^ 2 ≤ (1 + log ↑n) / a
    grw [← harmonic_le_one_add_log, harmonic]
    --> ⊢ ∑ k ∈ range n, per a n k ^ 2 ≤ ↑(∑ i ∈ range n, (↑(i + 1))⁻¹) / a
    push_cast
    --> ⊢ ∑ k ∈ range n, per a n k ^ 2 ≤ (∑ x ∈ range n, (↑x + 1)⁻¹) / a
    rw [sum_div]
    --> ⊢ ∑ k ∈ range n, per a n k ^ 2 ≤ ∑ i ∈ range n, (↑i + 1)⁻¹ / a
    gcongr with k
    --> k : ℕ;  a✝ : k ∈ range n  ⊢ per a n k ^ 2 ≤ (↑k + 1)⁻¹ / a
    obtain ⟨h0, h1⟩ := per_le ha hr hK k
    --> h0 : 0 ≤ per a n k;  h1 : per a n k ≤ (1 + 11e-27) * kern a k
    grw [h1, ← cb_sq_le', le_div_iff₀ ha]
    --> ⊢ ((1 + 11e-27) * kern a k) ^ 2 * a ≤ cb k ^ 2
    exact le_of_mul_le_mul_left (by linarith only [kern_sq_le' ha k, sq_nonneg (a * kern a k)]) ha
  --> h1 : ‖∑ x, (∑ k ∈ range n, per a n k • MvPolynomial.X (x + ↑k)) ^ 4 - 24 • legSum n fun d => ∑ y ∈ range n, four (per a n) (per a n) y d‖ ≤ √24 * (23 * ((1 + log ↑n) / a) ^ 2 * √↑n)
  have h2 := norm_legSum (n := n) (B := 2.1 * B + 1e-51) (u := fun x => a * ∑ y ∈ range n, four (per a n) (per a n) y x -
      6⁻¹ * if x.1 + x.2.1 + x.2.2.1 + 4 ≤ K then v x.1 x.2.1 x.2.2.1 else 0) ha <|
    h.comb (sqLe_tail ha hρ hr hK N) ha 1.05 21 (by norm_num) (by linarith only) fun x => by
      --> x : ℕ × ℕ × ℕ × Unit
      --> ⊢ (a * ∑ y ∈ range n, four (per a n) (per a n) y x - 6⁻¹ * if x.1 + x.2.1 + x.2.2.1 + 4 ≤ K then v x.1 x.2.1 x.2.2.1 else 0) ^ 2 ≤ 1.05 * (∑ y ∈ range N, a * four (kern a) (kern a) y x - v x.1 x.2.1 x.2.2.1 / 6) ^ 2 + 21 * (∑ y ∈ range N, a * (four (per a n) (per a n) y x - if x.1 + x.2.1 + x.2.2.1 + 4 ≤ K then four (kern a) (kern a) y x else 0)) ^ 2
      rw [sum_subset (range_mono hN) fun y _ hy => by rw [four, leg, hg y (by simpa using hy), zero_mul]]
      --> ⊢ (a * ∑ x_1 ∈ range N, four (per a n) (per a n) x_1 x - …) ^ 2 ≤ …
      simp only [← mul_sum, sum_sub_distrib, sum_ite_irrel, sum_const_zero]
      --> ⊢ … ≤ 1.05 * (a * ∑ i ∈ range N, four (kern a) (kern a) i x - v x.1 x.2.1 x.2.2.1 / 6) ^ 2 + 21 * (a * (∑ x_1 ∈ range N, four (per a n) (per a n) x_1 x - if x.1 + x.2.1 + x.2.2.1 + 4 ≤ K then ∑ i ∈ range N, four (kern a) (kern a) i x else 0)) ^ 2
      generalize ∑ y ∈ range N, four (per a n) _ y x = G, ∑ y ∈ range N, four (kern a) _ y x = F, v _ _ _ = v
      --> h : SqLe a 3 (fun x => ∑ y ∈ range N, a * four (kern a) (kern a) y x - v✝ x.1 x.2.1 x.2.2.1 / 6) (2 * B + 1e-58)
      --> G F v : ℝ
      --> ⊢ (a * G - 6⁻¹ * if x.1 + x.2.1 + x.2.2.1 + 4 ≤ K then v else 0) ^ 2 ≤ 1.05 * (a * F - v / 6) ^ 2 + 21 * (a * (G - if x.1 + x.2.1 + x.2.2.1 + 4 ≤ K then F else 0)) ^ 2
      split_ifs
      --> h✝ : x.1 + x.2.1 + x.2.2.1 + 4 ≤ K
      --> ⊢ (a * G - 6⁻¹ * v) ^ 2 ≤ 1.05 * (a * F - v / 6) ^ 2 + 21 * (a * (G - F)) ^ 2
      · linarith only [sq_nonneg (a * F - v / 6 - 20 * a * (G - F))]
      --> h✝ : ¬x.1 + x.2.1 + x.2.2.1 + 4 ≤ K
      --> ⊢ (a * G - 6⁻¹ * 0) ^ 2 ≤ 1.05 * (a * F - v / 6) ^ 2 + 21 * (a * (G - 0)) ^ 2
      · linarith only [sq_nonneg (a * F - v / 6), sq_nonneg (a * G)]
  --> h2 : a ^ 2 * ‖legSum n fun x => a * ∑ y ∈ range n, four (per a n) (per a n) y x - 6⁻¹ * if x.1 + x.2.1 + x.2.2.1 + 4 ≤ K then v x.1 x.2.1 x.2.2.1 else 0‖ ≤ √(24 * (2.1 * B + 1e-51) * (a * ↑n))
  have e (u v : _ → ℝ) : legSum n (fun x => a * u x - 6⁻¹ * v x) = a • legSum n u - (6⁻¹ : ℝ) • legSum n v := by
    simp only [legSum, sub_smul, sum_sub_distrib, mul_smul, smul_sum]
  have hn := NeZero.pos n
  --> hn : 0 < n
  have key (P U V : Fock (ZMod n)) : ‖(n / (4 * (a * n))) • a ^ 4 • P - a ^ 2 • V‖ ≤
      a ^ 3 / 4 * ‖P - (24 : ℝ) • U‖ + 6 * (a ^ 2 * ‖a • U - (6⁻¹ : ℝ) • V‖) := by
    rw [smul_smul, show n / (4 * (a * n)) * a ^ 4 = a ^ 3 / 4 by field_simp]
    --> ⊢ ‖(a ^ 3 / 4) • P - a ^ 2 • V‖ ≤ a ^ 3 / 4 * ‖P - 24 • U‖ + 6 * (a ^ 2 * ‖a • U - 6⁻¹ • V‖)
    simp (disch := positivity) only [← norm_smul_of_nonneg]
    --> ⊢ ‖(a ^ 3 / 4) • P - a ^ 2 • V‖ ≤ ‖(a ^ 3 / 4) • (P - 24 • U)‖ + ‖6 • a ^ 2 • (a • U - 6⁻¹ • V)‖
    exact le_of_eq_of_le (congrArg _ (by module)) (norm_add_le _ _)
  rw [e] at h2
  --> h2 : a ^ 2 * ‖(a • legSum n fun x => …) - 6⁻¹ • legSum n fun x => …‖ ≤ …
  simp only [potPoly, lin_rootM ha, smul_pow, ← smul_sum, mpoPoly_eq hK]
  --> ⊢ ‖(↑n / (4 * (a * ↑n))) • a ^ 4 • ∑ x, (∑ k ∈ range n, per a n k • MvPolynomial.X (x + ↑k)) ^ 4 - a ^ 2 • legSum n fun x => if x.1 + x.2.1 + x.2.2.1 + 4 ≤ K then v x.1 x.2.1 x.2.2.1 else 0‖ ≤ …
  have s1 : √24 ≤ 5 := sqrt_le_iff.2 (by norm_num)
  grw [key _ (legSum n fun d => ∑ y ∈ range n, four (per a n) (per a n) y d), h1, h2, s1, sqrt_mul (by positivity), add_mul]
  --> ⊢ a ^ 3 / 4 * (5 * (23 * ((1 + log ↑n) / a) ^ 2 * √↑n)) + 6 * (√(24 * (2.1 * B + 1e-51)) * √(a * ↑n)) ≤ 29 * (√a * (1 + log ↑n) ^ 2) * √(a * ↑n) + 6 * √(24 * (2.1 * B + 1e-51)) * √(a * ↑n)
  refine add_le_add ?_ (by linarith only [])
  --> ⊢ a ^ 3 / 4 * (5 * (23 * ((1 + log ↑n) / a) ^ 2 * √↑n)) ≤ 29 * (√a * (1 + log ↑n) ^ 2) * √(a * ↑n)
  rw [sqrt_mul ha.le]
  --> ⊢ a ^ 3 / 4 * (5 * (23 * ((1 + log ↑n) / a) ^ 2 * √↑n)) ≤ 29 * (√a * (1 + log ↑n) ^ 2) * (√a * √↑n)
  field_simp
  --> ⊢ a * 5 * 23 ≤ 4 * 29 * √a ^ 2
  rw [sq_sqrt ha.le]
  --> ⊢ a * 5 * 23 ≤ 4 * 29 * a
  linarith only [ha]

lemma tendsto_diagonal (L : ℝ) : Tendsto (fun n : ℕ => √(L / n) * (1 + log n) ^ 2) atTop (𝓝 0) := by
  have h (k : ℕ) := (tendsto_pow_log_div_mul_add_atTop 1 0 k one_ne_zero).comp
    (tendsto_natCast_atTop_atTop.const_mul_atTop (exp_pos 1))
  --> h : ∀ (k : ℕ), Tendsto ((fun x => log x ^ k / (1 * x + 0)) ∘ fun x => rexp 1 * ↑x) atTop (𝓝 0)
  have := ((h 4).const_mul (L * exp 1)).sqrt
  --> this : Tendsto (fun x => √(L * rexp 1 * ((fun x => log x ^ 4 / (1 * x + 0)) ∘ fun x => rexp 1 * ↑x) x)) atTop (𝓝 √(L * rexp 1 * 0))
  rw [mul_zero, sqrt_zero] at this
  --> this : Tendsto (fun x => √(L * rexp 1 * ((fun x => log x ^ 4 / (1 * x + 0)) ∘ fun x => rexp 1 * ↑x) x)) atTop (𝓝 0)
  refine this.congr' ((eventually_gt_atTop 0).mono fun n hn => ?_)
  --> n : ℕ;  hn : 0 < n
  --> ⊢ √(L * rexp 1 * ((fun x => log x ^ 4 / (1 * x + 0)) ∘ fun x => rexp 1 * ↑x) n) = … n
  dsimp only [Function.comp_apply]
  --> ⊢ √(L * rexp 1 * (log (rexp 1 * ↑n) ^ 4 / (1 * (rexp 1 * ↑n) + 0))) = √(L / ↑n) * (1 + log ↑n) ^ 2
  rw [log_mul (by positivity) (by positivity), log_exp, ← sqrt_sq (sq_nonneg (1 + log n)), ← sqrt_mul' _ (sq_nonneg _), add_zero]
  --> ⊢ √(L * rexp 1 * ((1 + log ↑n) ^ 4 / (1 * (rexp 1 * ↑n)))) = √(L / ↑n * ((1 + log ↑n) ^ 2) ^ 2)
  congr 1; /-> ⊢ L * rexp 1 * ((1 + log ↑n) ^ 4 / (1 * (rexp 1 * ↑n))) = L / ↑n * ((1 + log ↑n) ^ 2) ^ 2 -/ field_simp

lemma tendsto_spacing {L : ℝ} (hL : 0 < L) : Tendsto (fun n : ℕ => L / n) atTop (𝓝[>] 0) := tendsto_nhdsWithin_iff.2
  ⟨tendsto_const_div_atTop_nhds_zero_nat L, (eventually_gt_atTop 0).mono fun n hn => Set.mem_Ioi.2 (by positivity)⟩

lemma norm_pot_sub_polyOf {L ε : ℝ} {v : ℝ → ℕ → ℕ → ℕ → ℝ} (hL : 0 < L) (hB : 0 ≤ B) (hε : √(24 * (2.1 * B + 1e-51)) < ε / 6)
    (h : ∀ᶠ a in 𝓝[>] 0, ∀ᶠ N in atTop,
      SqLe a 3 (fun x => ∑ y ∈ range N, a * four (kern a) (kern a) y x - v a x.1 x.2.1 x.2.2.1 / 6) (2 * B + 1e-58)) :
    ForLarge fun n _ => ∀ K : ℕ, 60 ≤ L / n * K → K ≤ n →
      ‖potPoly L ((L / n) • rootM (L / n) n) - polyOf (L / n) n K (v (L / n))‖ ≤ ε * √L := by
  obtain ⟨n₀, H⟩ := eventually_atTop.1 (((tendsto_spacing hL).eventually (ev_pos.and (h.and (to_rho.eventually_const_le
    (u := 0.999) (by norm_num))))).and ((tendsto_diagonal L).eventually_le_const (div_pos (b := 5) (sub_pos.2 hε) (by norm_num))))
  --> n₀ : ℕ
  --> H : ∀ (b : ℕ), n₀ ≤ b → (0 < L / ↑b ∧ (∀ᶠ (N : ℕ) in atTop, SqLe (L / ↑b) 3 (fun x => ∑ y ∈ range N, L / ↑b * four (kern (L / ↑b)) (kern (L / ↑b)) y x - v (L / ↑b) x.1 x.2.1 x.2.2.1 / 6) (2 * B + 1e-58)) ∧ 0.999 ≤ rho (L / ↑b)) ∧ √(L / ↑b) * (1 + log ↑b) ^ 2 ≤ (ε / 6 - √(24 * (2.1 * B + 1e-51))) / 5
  refine ⟨n₀, fun n _ hn K h0 hK => ?_⟩
  --> n : ℕ;  x✝ : NeZero n;  hn : n₀ ≤ n;  K : ℕ;  h0 : 60 ≤ L / ↑n * ↑K;  hK : K ≤ n
  obtain ⟨⟨ha, h1, hρ⟩, h2⟩ := H n hn
  --> h2 : √(L / ↑n) * (1 + log ↑n) ^ 2 ≤ (ε / 6 - √(24 * (2.1 * B + 1e-51))) / 5;  ha : 0 < L / ↑n
  --> h1 : ∀ᶠ (N : ℕ) in atTop, SqLe (L / ↑n) 3 (fun x => ∑ y ∈ range N, L / ↑n * four (kern (L / ↑n)) (kern (L / ↑n)) y x - v (L / ↑n) x.1 x.2.1 x.2.2.1 / 6) (2 * B + 1e-58)
  --> hρ : 0.999 ≤ rho (L / ↑n)
  obtain ⟨N, h1, hN⟩ := (h1.and (eventually_ge_atTop n)).exists
  --> N : ℕ
  --> h1 : SqLe (L / ↑n) 3 (fun x => ∑ y ∈ range N, L / ↑n * four (kern (L / ↑n)) (kern (L / ↑n)) y x - v (L / ↑n) x.1 x.2.1 x.2.2.1 / 6) (2 * B + 1e-58)
  --> hN : n ≤ N
  have e := div_mul_cancel₀ L (NeZero.ne (n : ℝ))
  --> e : L / ↑n * ↑n = L
  generalize L / n = a at *
  --> a : ℝ;  h0 : 60 ≤ a * ↑K;  h2 : √a * (1 + log ↑n) ^ 2 ≤ (ε / 6 - √(24 * (2.1 * B + 1e-51))) / 5
  --> ha : 0 < a
  --> h1✝ : ∀ᶠ (N : ℕ) in atTop, SqLe a 3 (fun x => ∑ y ∈ range N, a * four (kern a) (kern a) y x - v a x.1 x.2.1 x.2.2.1 / 6) (2 * B + 1e-58)
  --> hρ : 0.999 ≤ rho a
  --> h1 : SqLe a 3 (fun x => ∑ y ∈ range N, a * four (kern a) (kern a) y x - v a x.1 x.2.1 x.2.2.1 / 6) (2 * B + 1e-58)
  --> e : a * ↑n = L  ⊢ ‖potPoly L (a • rootM a n) - polyOf a n K (v a)‖ ≤ ε * √L
  subst e
  --> hL : 0 < a * ↑n
  --> H : ∀ (b : ℕ), n₀ ≤ b → (0 < a * ↑n / ↑b ∧ (∀ᶠ (N : ℕ) in atTop, SqLe (a * ↑n / ↑b) 3 (fun x => ∑ y ∈ range N, a * ↑n / ↑b * four (kern (a * ↑n / ↑b)) (kern (a * ↑n / ↑b)) y x - v (a * ↑n / ↑b) x.1 x.2.1 x.2.2.1 / 6) (2 * B + 1e-58)) ∧ 0.999 ≤ rho (a * ↑n / ↑b)) ∧ √(a * ↑n / ↑b) * (1 + log ↑b) ^ 2 ≤ …
  --> ⊢ ‖potPoly (a * ↑n) (a • rootM a n) - polyOf a n K (v a)‖ ≤ ε * √(a * ↑n)
  exact (norm_pot_sub_le ha hρ h0 hK hN hB h1).trans (mul_le_mul_of_nonneg_right (by linarith only [h2, hε]) (sqrt_nonneg _))

end Phi.Ker
end

section -- Coarse.Mark
/-! The difference of two cMPOs is a sum over marked legs (Duhamel), and hence `Small`. -/

namespace Phi.Coarse
open Real Finset Fock Ker Matrix Filter Topology
open MvPolynomial (X rename)
noncomputable section

variable {n K : ℕ} {a κ Q Q' A A' B B' ℓ lam : ℝ} {w w' : Cfg → ℝ} {G G' H : Fock (ZMod n)} {ι : Type} [Fintype ι]

/-- Particles from the site `z` on, in the direction `e`. -/
def ray (e : ZMod n) : ZMod n → List ℕ → Fock (ZMod n)
  | _, [] => 1
  | z, d :: l => X (z + e * d) * ray e (z + e * d + e) l

lemma ray_skip (e z : ZMod n) (l) : ray e z (skip l) = ray e (z + e) l := by cases l <;> simp [skip, ray]; /-> ⊢ X (z + e * (↑head✝ + 1)) * ray e (z + e * (↑head✝ + 1) + e) tail✝ = X (z + e + e * ↑head✝) * ray e (z + e + e * ↑head✝ + e) tail✝ -/ ring_nf

lemma rename_ray (e z t : ZMod n) (l) : rename (· + t) (ray e z l) = ray e (z + t) l := by
  induction l generalizing z <;> simp [ray, add_right_comm _ t, *]

def mono (o : ℕ) (c : Cfg) : Fock (ZMod n) := ray (-1) (-1) c.1 * ray 1 (o : ZMod n) c.2

def cfg : (ℕ × ℕ × ℕ) × Fin 4 → Cfg
  | ((x, y, z), k) => ![([z, y, x], []), ([y, x], [z]), ([x], [y, z]), ([], [x, y, z])] k

lemma cfg_inj : cfg.Injective := by
  intro ⟨⟨_, _, _⟩, k⟩ ⟨⟨_, _, _⟩, k'⟩
  --> fst✝³ fst✝² snd✝¹ : ℕ;  k : Fin 4;  fst✝¹ fst✝ snd✝ : ℕ;  k' : Fin 4
  --> ⊢ cfg ((fst✝³, fst✝², snd✝¹), k) = cfg ((fst✝¹, fst✝, snd✝), k') → ((fst✝³, fst✝², snd✝¹), k) = ((fst✝¹, fst✝, snd✝), k')
  revert k k'
  --> ⊢ ∀ (k k' : Fin 4), …
  simp +contextual [Fin.forall_fin_succ, cfg]

def Valid (w : Cfg → ℝ) : Prop := ∀ c, w c ≠ 0 → ∃ x, cfg x = c

lemma valid_glue (F F' : List ℕ → ι → ℝ) : Valid (glue F F') := fun ⟨l, r⟩ h => by
  --> ⊢ ∃ x, cfg x = (l, r)
  replace h := (ite_ne_right_iff.1 h).1
  --> h : (l, r).1.length + (l, r).2.length = 3
  obtain ⟨x, y, z, h⟩ := (l.reverse ++ r).length_eq_three.1 (by simpa)
  --> x y z : ℕ;  h : l.reverse ++ r = [x, y, z]
  obtain ⟨l, rfl⟩ := List.reverse_surjective l
  --> h✝ : (l.reverse, r).1.length + (l.reverse, r).2.length = 3;  h : l.reverse.reverse ++ r = [x, y, z]
  --> ⊢ ∃ x, cfg x = (l.reverse, r)
  obtain _ | ⟨_, _ | ⟨_, _ | _⟩⟩ := l <;> simp at h <;> simp [Fin.exists_fin_succ, cfg, h]

def posOf (o : ℕ) : Cfg → Fin 3 → ℤ
  | ([], [x, y, z]) => ![o + x, o + x + 1 + y, o + x + 1 + y + 1 + z]
  | ([x], [y, z]) => ![-1 - x, o + y, o + y + 1 + z]
  | ([y, x], [z]) => ![-1 - y - 1 - x, -1 - y, o + z]
  | ([z, y, x], []) => ![-1 - z - 1 - y - 1 - x, -1 - z - 1 - y, -1 - z]
  | _ => 0

def radius (c : Cfg) : ℕ := max c.1.sum c.2.sum + 3

lemma Valid.sorted (h : Valid w) (ha : 0 < a) {o} (ho : o ≤ 1) : Sorted a w (a * radius ·) (posOf o) := by
  refine ⟨fun c hc c' hc' => ?_, fun c hc => ?_⟩ <;> obtain ⟨⟨⟨x, y, z⟩, k⟩, rfl⟩ := h c hc <;> clear hc
  --> c' : Cfg;  hc' : c' ∈ Function.support w;  k : Fin 4;  x y z : ℕ
  --> ⊢ posOf o (cfg ((x, y, z), k)) = posOf o c' → cfg ((x, y, z), k) = c'
  · obtain ⟨⟨⟨x', y', z'⟩, k'⟩, rfl⟩ := h c' hc'
    --> k' : Fin 4;  x' y' z' : ℕ;  hc' : cfg ((x', y', z'), k') ∈ Function.support w
    --> ⊢ posOf o (cfg ((x, y, z), k)) = posOf o (cfg ((x', y', z'), k')) → cfg ((x, y, z), k) = cfg ((x', y', z'), k')
    clear hc'
    fin_cases k <;> fin_cases k' <;> simp [cfg, posOf] <;> omega
  --> k : Fin 4;  x y z : ℕ
  --> ⊢ StrictMono (posOf o (cfg ((x, y, z), k))) ∧ ∀ (i : Fin 3), a * |↑(posOf o (cfg ((x, y, z), k)) i)| ≤ a * ↑(radius (cfg ((x, y, z), k)))
  · simp only [mul_le_mul_iff_right₀ ha]; norm_cast
    --> ⊢ … ∧ ∀ (i : Fin 3), |posOf o (cfg ((x, y, z), k)) i| ≤ ↑(radius (cfg ((x, y, z), k)))
    fin_cases k <;> simp [cfg, posOf, Fin.forall_fin_succ, radius, abs_le] <;> omega

def shift (κ : ℝ) (c k : ℕ) : ℝ := if k = 0 then 0 else if c % 2 = 0 then κ else if k = 3 then -κ else 0

def expo (κ : ℝ) (i : ℕ) (c : Cfg) : ℝ := wsum (shift κ (i + 1)) c.1 + wsum (shift κ i) c.2

lemma le_expo (hκ : 0 ≤ κ) (x) : 0 ≤ expo κ 0 (cfg x) + expo κ 1 (cfg x) ∧
    (κ * (radius (cfg x) - 3) = expo κ 0 (cfg x) ∨ κ * (radius (cfg x) - 3) = expo κ 1 (cfg x)) := by
  obtain ⟨⟨x, y, z⟩, k⟩ := x
  --> k : Fin 4;  x y z : ℕ
  --> ⊢ 0 ≤ expo κ 0 (cfg ((x, y, z), k)) + expo κ 1 (cfg ((x, y, z), k)) ∧ (κ * (↑(radius (cfg ((x, y, z), k))) - 3) = expo κ 0 (cfg ((x, y, z), k)) ∨ κ * (↑(radius (cfg ((x, y, z), k))) - 3) = expo κ 1 (cfg ((x, y, z), k)))
  fin_cases k <;> simp [cfg, expo, wsum, shift, radius] <;> refine ⟨by ring_nf; positivity, ?_⟩ <;> grind

structure Wt (a κ : ℝ) (w : Cfg → ℝ) (Q : ℝ) : Prop where
  valid : Valid w
  pos : 0 < Q
  le : ∀ t, 0 ≤ t → t ≤ 2 * κ → ∀ S, ∑ c ∈ S, exp (t * (a * radius c)) * w c ^ 2 ≤ (1 + t / 2 / κ) / 2 * (1.01 * Q)

lemma wt_of_sq {F F' : ℝ → List ℕ → ι → ℝ} {q : ℕ → ℝ} (hκ : 0.2 ≤ κ ∧ κ ≤ 0.51) (h : ∀ i < 2, Sq (shift κ (i + 1)) (shift κ i) F F' (q i))
    (hq : 0 < q 0 + q 1) : ∀ᶠ a in 𝓝[>] 0, Wt a κ (glue (F a) (F' a)) (q 0 + q 1) := by
  obtain ⟨Q, hQ, h⟩ := Sums.add (h 0 two_pos) (h 1 one_lt_two)
  --> Q : ℝ → ℝ;  hQ : To Q (q 0 + q 1)
  --> h : ∀ᶠ (a : ℝ) in 𝓝[>] 0, HasSum ((fun a k => rexp (a * (wsum (shift κ (0 + 1)) k.1 + wsum (shift κ 0) k.2)) ^ 2 * glue (F a) (F' a) k ^ 2 + rexp (a * (wsum (shift κ (1 + 1)) k.1 + wsum (shift κ 1) k.2)) ^ 2 * glue (F a) (F' a) k ^ 2) a) (Q a)
  filter_upwards [h, ev_pos, hQ.eventually_le_const (u := 1.004 * (q 0 + q 1)) (by linarith),
    (rate_exp (6 * κ)).to_one.eventually_le_const (u := 1.004) (by norm_num)] with a h ha hQ h1
  --> a : ℝ;  h : HasSum (fun k => …) (Q a);  ha : 0 < a;  hQ : Q a ≤ 1.004 * (q 0 + q 1)
  --> h1 : rexp (a * (6 * κ)) ≤ 1.004
  refine ⟨valid_glue _ _, hq, fun t h0 ht S => ?_⟩
  --> t : ℝ;  h0 : 0 ≤ t;  ht : t ≤ 2 * κ;  S : Finset Cfg
  --> ⊢ ∑ c ∈ S, rexp (t * (a * ↑(radius c))) * glue (F a) (F' a) c ^ 2 ≤ (1 + t / 2 / κ) / 2 * (1.01 * (q 0 + q 1))
  have hκ : 0 < κ := by linarith
  obtain ⟨θ, rfl⟩ : ∃ θ, t = θ * κ * 2 := ⟨t / 2 / κ, by field_simp⟩
  --> ⊢ ∑ c ∈ S, rexp (θ * κ * 2 * (a * ↑(radius c))) * glue (F a) (F' a) c ^ 2 ≤ (1 + θ * κ * 2 / 2 / κ) / 2 * (1.01 * (q 0 + q 1))
  replace h0 : 0 ≤ θ := by simpa [hκ] using h0
  replace ht : θ ≤ 1 := le_of_mul_le_mul_left (by linarith) hκ
  rw [mul_div_cancel_right₀ _ two_ne_zero, mul_div_cancel_right₀ _ hκ.ne']
  --> ⊢ ∑ c ∈ S, rexp (θ * κ * 2 * (a * ↑(radius c))) * glue (F a) (F' a) c ^ 2 ≤ (1 + θ) / 2 * (1.01 * (q 0 + q 1))
  refine le_trans (sum_le_sum fun c _ => ?_) ((sum_le_hasSum S (fun _ _ => by positivity)
    ((h.mul_left 1.004).mul_left ((1 + θ) / 2))).trans (by gcongr _ * ?_; /-> ⊢ 1.004 * Q a ≤ 1.01 * (q 0 + q 1) -/ linarith))
  --> c : Cfg;  x✝ : c ∈ S
  --> ⊢ … ≤ (1 + θ) / 2 * (1.004 * (rexp (a * (wsum (shift κ (0 + 1)) c.1 + wsum (shift κ 0) c.2)) ^ 2 * glue (F a) (F' a) c ^ 2 + rexp (a * (wsum (shift κ (1 + 1)) c.1 + wsum (shift κ 1) c.2)) ^ 2 * glue (F a) (F' a) c ^ 2))
  obtain hc | hc := eq_or_ne (glue (F a) (F' a) c) 0
  --> hc : glue (F a) (F' a) c = 0
  · simp [hc]
  --> hc : glue (F a) (F' a) c ≠ 0
  obtain ⟨x, rfl⟩ := valid_glue _ _ c hc
  --> x : (ℕ × ℕ × ℕ) × Fin 4;  x✝ : cfg x ∈ S;  hc : glue (F a) (F' a) (cfg x) ≠ 0
  --> ⊢ rexp (θ * κ * 2 * (a * ↑(radius (cfg x)))) * glue (F a) (F' a) (cfg x) ^ 2 ≤ (1 + θ) / 2 * (1.004 * (rexp (a * (wsum (shift κ (0 + 1)) (cfg x).1 + wsum (shift κ 0) (cfg x).2)) ^ 2 * glue (F a) (F' a) (cfg x) ^ 2 + rexp (a * (wsum (shift κ (1 + 1)) (cfg x).1 + wsum (shift κ 1) (cfg x).2)) ^ 2 * glue (F a) (F' a) (cfg x) ^ 2))
  have key {r x y : ℝ} (h : 0 ≤ x + y) (e : κ * (r - 3) = x) : exp (θ * κ * 2 * (a * r)) ≤ (1 + θ) / 2 * 1.004 * (exp (a * x) ^ 2 + exp (a * y) ^ 2) := by
    have := convexOn_exp.2 (Set.mem_univ (a * x + a * x)) (Set.mem_univ (a * y + a * y))
      (show 0 ≤ (1 + θ) / 2 by positivity) (show 0 ≤ (1 - θ) / 2 by linarith only [ht]) (by ring)
    --> this : rexp (((1 + θ) / 2) • (a * x + a * x) + ((1 - θ) / 2) • (a * y + a * y)) ≤ ((1 + θ) / 2) • rexp (a * x + a * x) + ((1 - θ) / 2) • rexp (a * y + a * y)
    refine le_trans ?_ ((mul_le_mul h1 this (exp_nonneg _) (by norm_num)).trans ?_)
    --> ⊢ rexp (θ * κ * 2 * (a * r)) ≤ rexp (a * (6 * κ)) * rexp (((1 + θ) / 2) • (a * x + a * x) + ((1 - θ) / 2) • (a * y + a * y))
    · rw [← exp_add, exp_le_exp, smul_eq_mul, smul_eq_mul]
      --> ⊢ θ * κ * 2 * (a * r) ≤ a * (6 * κ) + ((1 + θ) / 2 * (a * x + a * x) + (1 - θ) / 2 * (a * y + a * y))
      linear_combination a * (2 * θ * e + 6 * κ * ht + mul_le_mul_of_nonneg_left ht h)
    --> ⊢ 1.004 * (((1 + θ) / 2) • rexp (a * x + a * x) + ((1 - θ) / 2) • rexp (a * y + a * y)) ≤ …
    · simp only [exp_add, smul_eq_mul]; /-> ⊢ 1.004 * ((1 + θ) / 2 * (rexp (a * x) * rexp (a * x)) + (1 - θ) / 2 * (rexp (a * y) * rexp (a * y))) ≤ … -/ linarith only [mul_nonneg h0 (sq_nonneg (exp (a * y)))]
  rw [← add_mul, ← mul_assoc (_ / _), ← mul_assoc (_ / _ * _)]
  --> ⊢ … ≤ (1 + θ) / 2 * 1.004 * (… + …) * glue (F a) (F' a) (cfg x) ^ 2
  gcongr
  --> ⊢ rexp (θ * κ * 2 * (a * ↑(radius (cfg x)))) ≤ (1 + θ) / 2 * 1.004 * (rexp (a * (wsum (shift κ (0 + 1)) (cfg x).1 + wsum (shift κ 0) (cfg x).2)) ^ 2 + rexp (a * (wsum (shift κ (1 + 1)) (cfg x).1 + wsum (shift κ 1) (cfg x).2)) ^ 2)
  obtain ⟨h, e | e⟩ := le_expo hκ.le x
  --> h : 0 ≤ expo κ 0 (cfg x) + expo κ 1 (cfg x);  e : κ * (↑(radius (cfg x)) - 3) = expo κ 0 (cfg x)
  exacts [key h e, add_comm (exp _ ^ 2) _ ▸ key (h.trans_eq (add_comm ..)) e]

variable [NeZero n]

lemma Loc.mono (h : Loc A B G Q) (h0 : 0 ≤ Q) (h0' : 0 ≤ Q') (hA : Q * A ≤ Q' * A') (hB : Q * B ≤ Q' * B') : Loc A' B' G Q' := by
  intro f g c u v hc hv
  --> f g c : ℕ → ℝ;  u v : Fock (ZMod n);  hc : Adm f g c;  hv : Inv v
  --> ⊢ fip u ((wmul G) v) ≤ √Q' * √(nq f u) * (locC A' B' c * √(nq g v))
  replace hA := sqrt_le_sqrt hA
  --> hA : √(Q * A) ≤ √(Q' * A')
  replace hB := sqrt_le_sqrt hB
  --> hB : √(Q * B) ≤ √(Q' * B')
  rw [sqrt_mul h0, sqrt_mul h0'] at hA hB
  --> hA : √Q * √A ≤ √Q' * √A';  hB : √Q * √B ≤ √Q' * √B'
  grw [h f g c u v hc hv, locC, locC]
  --> ⊢ √Q * √(nq f u) * ((√A * √(c 0) + √B * (3 * √(c 1) + 3 * √(c 2) + √(c 3))) * √(nq g v)) ≤ √Q' * √(nq f u) * ((√A' * √(c 0) + √B' * (3 * √(c 1) + 3 * √(c 2) + √(c 3))) * √(nq g v))
  linear_combination √(nq f u) * √(nq g v) * (√(c 0) * hA + (3 * √(c 1) + 3 * √(c 2) + √(c 3)) * hB)

def Rep (o : ℕ) (w : Cfg → ℝ) (G : Fock (ZMod n)) : Prop := WSum (fun c => w c • mono o c) G

omit [NeZero n] in
lemma Valid.rep {o} (h : Valid w) (H : WSum (fun c => w c • ∏ i, X (posOf o c i : ZMod n)) G) : Rep o w G := by
  refine fun φ => (H φ).congr_fun fun c => congrArg φ ?_
  --> φ : Fock (ZMod n) →ₗ[ℝ] ℝ;  c : Cfg
  --> ⊢ (fun c => w c • mono o c) c = (fun c => w c • ∏ i, X ↑(posOf o c i)) c
  obtain hc | hc := eq_or_ne (w c) 0
  --> hc : w c = 0
  · simp [hc]
  --> hc : w c ≠ 0
  obtain ⟨⟨⟨x, y, z⟩, k⟩, rfl⟩ := h c hc
  --> k : Fin 4;  x y z : ℕ;  hc : w (cfg ((x, y, z), k)) ≠ 0
  --> ⊢ (fun c => w c • mono o c) (cfg ((x, y, z), k)) = (fun c => w c • ∏ i, X ↑(posOf o c i)) (cfg ((x, y, z), k))
  fin_cases k <;> simp [cfg, posOf, mono, ray, Fin.prod_univ_three, mul_comm, mul_left_comm, mul_assoc, sub_eq_add_neg]

abbrev LocK (κ L : ℝ) : Fock (ZMod n) → ℝ → Prop := Loc (0.095 * (1 + 0.0375 / κ)) (0.37 / ((2 * κ - 0.05) * L))

section
variable (h : Wt a κ w Q) (hκ : 0.2 ≤ κ ∧ κ ≤ 0.51) (ha : 0 < a) (h1 : a ≤ 0.001) (hL : 160 ≤ a * n)
include h hκ ha h1 hL

lemma Wt.loc {o} (ho : o ≤ 1) : ∃ G : Fock (ZMod n), Rep o w G ∧ LocK κ (a * n) G Q := by
  have : 0 < κ := by linarith
  obtain ⟨G, e, H⟩ := (h.1.sorted ha ho).exists_loc (ε := 2 * κ - 0.05) ha hL (by linarith) (by grw [hκ.2]; linarith) h.2.le
    (by positivity) (h.3 _ (by norm_num) (by linarith)) fun S => (h.3 _ (by linarith) (by simp) S).trans (by simp [this.ne'])
  --> G : Fock (ZMod n);  e : WSum (fun x => w x • ∏ i, X ↑(posOf o x i)) G
  --> H : Loc (95e-3 * (1 + (40⁻¹ + 5e-2) / 2 / κ)) (0.37 / ((2 * κ - 5e-2) * (a * ↑n))) G Q
  exact ⟨G, h.1.rep e, H.mono h.2.le h.2.le (by norm_num) le_rfl⟩

lemma Wt.tail (hK : ℓ ≤ a * K) : ∃ G : Fock (ZMod n), Rep 1 (fun c => if K + 1 < c.1.sum + c.2.sum + 4 then w c else 0) G ∧
    LocK κ (a * n) G (40 * exp ((0.0375 - κ) * ℓ) * Q) := by
  set w' := fun c : Cfg => if K + 1 < c.1.sum + c.2.sum + 4 then w c else 0
  --> ⊢ ∃ G, Rep 1 w' G ∧ LocK κ (a * ↑n) G (40 * rexp ((375e-4 - κ) * ℓ) * Q)
  have hv : Valid w' := fun c hc => h.1 c (ite_ne_right_iff.1 hc).2
  have h0 : 0 < κ := by linarith
  have := h.2
  --> this : 0 < Q
  have H (S) : ∑ c ∈ S, exp ((40⁻¹ + 0.05) * (a * radius c)) * w' c ^ 2 ≤ 1.01 * (exp ((0.0375 - κ) * ℓ) * Q) := by
    grw [mul_left_comm, ← (h.3 _ (by positivity) le_rfl S).trans (c := 1.01 * Q) (by simp [h0.ne']), Finset.mul_sum]
    --> ⊢ … ≤ ∑ i ∈ S, rexp ((375e-4 - κ) * ℓ) * (rexp (2 * κ * (a * ↑(radius i))) * w i ^ 2)
    refine sum_le_sum fun c _ => ?_
    --> c : Cfg;  x✝ : c ∈ S  ⊢ … ≤ rexp ((375e-4 - κ) * ℓ) * (rexp (2 * κ * (a * ↑(radius c))) * w c ^ 2)
    unfold w'; split
    swap
    --> h✝ : ¬K + 1 < c.1.sum + c.2.sum + 4
    --> ⊢ rexp ((40⁻¹ + 5e-2) * (a * ↑(radius c))) * 0 ^ 2 ≤ rexp ((375e-4 - κ) * ℓ) * (rexp (2 * κ * (a * ↑(radius c))) * w c ^ 2)
    · simp; /-> ⊢ 0 ≤ rexp ((375e-4 - κ) * ℓ) * (rexp (2 * κ * (a * ↑(radius c))) * w c ^ 2) -/ positivity
    --> h✝ : K + 1 < c.1.sum + c.2.sum + 4  ⊢ … * w c ^ 2 ≤ …
    rw [← mul_assoc (exp _), ← exp_add]
    --> ⊢ … ≤ rexp ((375e-4 - κ) * ℓ + 2 * κ * (a * ↑(radius c))) * w c ^ 2
    gcongr exp ?_ * _
    --> ⊢ (40⁻¹ + 5e-2) * (a * ↑(radius c)) ≤ (375e-4 - κ) * ℓ + 2 * κ * (a * ↑(radius c))
    grw [show K ≤ 2 * radius c by unfold radius; omega] at hK
    --> hK : ℓ ≤ a * ↑(2 * radius c)
    push_cast at hK; /-> hK : ℓ ≤ a * (2 * ↑(radius c)) -/ nlinarith only [hK, hκ.1]
  obtain ⟨G, e, H⟩ := (hv.sorted ha le_rfl).exists_loc ha hL (by norm_num) (by linarith) (by positivity) zero_le_two (by simpa) H
  --> G : Fock (ZMod n);  e : WSum (fun x => w' x • ∏ i, X ↑(posOf 1 x i)) G
  --> H : Loc (95e-3 * 2) (0.37 / (40⁻¹ * (a * ↑n))) G (rexp ((375e-4 - κ) * ℓ) * Q)
  refine ⟨G, hv.rep e, H.mono (by positivity) (by positivity) ?_ ?_⟩ <;> have := exp_pos ((0.0375 - κ) * ℓ) <;> generalize exp _ = x at this ⊢
  --> x : ℝ;  this : 0 < x  ⊢ x * Q * (95e-3 * 2) ≤ 40 * x * Q * (95e-3 * (1 + 375e-4 / κ))
  · field_simp; /-> ⊢ 2 * κ ≤ 40 * (κ + 375e-4) -/ linarith only [h0]
  --> x : ℝ;  this : 0 < x
  --> ⊢ x * Q * (0.37 / (40⁻¹ * (a * ↑n))) ≤ 40 * x * Q * (0.37 / ((2 * κ - 5e-2) * (a * ↑n)))
  · have := NeZero.pos n
    --> this : 0 < n
    grw [hκ.2]
    --> ⊢ x * Q * (0.37 / (40⁻¹ * (a * ↑n))) ≤ 40 * x * Q * (0.37 / ((2 * 0.51 - 5e-2) * (a * ↑n)))
    · field_simp; /-> ⊢ 2 * 0.51 - 5e-2 ≤ 1 -/ norm_num
    --> ⊢ 0 < (2 * κ - 5e-2) * (a * ↑n)
    exact mul_pos (by linarith) (by positivity)

end

omit [NeZero n] in
lemma eq_of_dual (h : ∀ φ : Fock (ZMod n) →ₗ[ℝ] ℝ, φ G = φ H) : G = H := MvPolynomial.ext _ _ fun α => h (MvPolynomial.lcoeff ℝ α)

namespace Pair
variable (P : Pair ι)

lemma glue_filt (hl : 0 < lam) : ∀ᶠ a in 𝓝[>] 0, ∀ l r, letI w := glue (P.mirror.right a) (P.filt lam a)
    w (l, skip r) = (1 - a * lam) * w (skip l, r) + a * glue (P.mirror.right a) (act P.U P.right a) (l, r) ∧
    w (l, 0 :: r) = (1 - a * lam) * w (0 :: l, r) := by
  filter_upwards [P.isRun_filt hl, P.mirror.isRun_right] with a h h' l r
  --> a : ℝ
  --> h : ∀ (l : List ℕ) (i : ι), P.filt lam a (skip l) i = (1 - a * lam) * (1 - a * P.s (l.length + 1) i) * P.filt lam a l i + a * act P.U P.right a l i ∧ P.filt lam a (0 :: l) i = (1 - a * lam) * √a * act (fun k => P.L (k + 1)) (P.filt lam) a l i
  --> h' : ∀ (l : List ℕ) (i : ι), P.mirror.right a (skip l) i = (1 - a * 0) * (1 - a * P.mirror.s l.length i) * P.mirror.right a l i + a * 0 a l i ∧ P.mirror.right a (0 :: l) i = (1 - a * 0) * √a * act P.mirror.R P.mirror.right a l i
  --> l r : List ℕ
  simp only [glue, dotProduct, h, h', length_skip, List.length_cons, add_assoc, add_comm 1]
  generalize P.mirror.right = F
  --> F : ℝ → List ℕ → ι → ℝ  ⊢ (long)
  constructor <;> split_ifs <;> try ring1
  --> h✝ : l.length + r.length = 3
  --> ⊢ ∑ x, F a l x * ((1 - a * lam) * (1 - a * P.s (r.length + 1) x) * P.filt lam a r x + a * act P.U P.right a r x) = (1 - a * lam) * ∑ x, ((1 - a * 0) * (1 - a * P.mirror.s l.length x) * F a l x + a * 0 a l x) * P.filt lam a r x + a * ∑ x, F a l x * act P.U P.right a r x
  · simp [mirror, show 4 - l.length = r.length + 1 by omega, Finset.mul_sum, ← sum_add_distrib]
    --> ⊢ … = ∑ x, ((1 - a * lam) * ((1 - a * P.s (r.length + 1) x) * F a l x * P.filt lam a r x) + a * (F a l x * act P.U P.right a r x))
    congr! 1; /-> x✝ : ι;  a✝ : x✝ ∈ univ  ⊢ F a l x✝ * ((1 - a * lam) * (1 - a * P.s (r.length + 1) x✝) * P.filt lam a r x✝ + a * act P.U P.right a r x✝) = (1 - a * lam) * ((1 - a * P.s (r.length + 1) x✝) * F a l x✝ * P.filt lam a r x✝) + a * (F a l x✝ * act P.U P.right a r x✝) -/ ring
  --> h✝ : l.length + (r.length + 1) = 3
  --> ⊢ ∑ x, F a l x * ((1 - a * lam) * √a * act (fun k => P.L (k + 1)) (P.filt lam) a r x) = (1 - a * lam) * ∑ x, (1 - a * 0) * √a * act P.mirror.R F a l x * P.filt lam a r x
  · simp [mirror, show 3 - l.length = r.length + 1 by omega, Finset.mul_sum, Finset.sum_mul, act, mulVec, dotProduct]
    --> ⊢ ∑ x, ∑ i, F a l x * ((1 - a * lam) * √a * (P.L (r.length + 1) x i * P.filt lam a r i)) = ∑ x, ∑ i, (1 - a * lam) * (√a * (P.L (r.length + 1) i x * F a l i) * P.filt lam a r x)
    rw [sum_comm]; congr! 2; /-> x✝¹ : ι;  a✝¹ : x✝¹ ∈ univ;  x✝ : ι;  a✝ : x✝ ∈ univ  ⊢ F a l x✝ * ((1 - a * lam) * √a * (P.L (r.length + 1) x✝ x✝¹ * P.filt lam a r x✝¹)) = (1 - a * lam) * (√a * (P.L (r.length + 1) x✝ x✝¹ * F a l x✝) * P.filt lam a r x✝¹) -/ ring

def coef (W : ℕ → Matrix ι ι ℝ) (a : ℝ) (x y z : ℕ) : ℝ := letI D (k d : ℕ) (v : ι → ℝ) (i) := (1 - a * P.s k i) ^ d * v i
  P.v ⬝ᵥ W 3 *ᵥ D 3 x (W 2 *ᵥ D 2 y (W 1 *ᵥ D 1 z (W 0 *ᵥ P.v)))

lemma duhamel (a x y z) : ∑ k, glue (P.mirror.right a) (act P.U P.right a) (cfg ((x, y, z), k)) =
    √a ^ 3 * (P.coef P.L a x y z - P.coef P.R a x y z) := by
  classical
  have e (s v : ι → ℝ) (d : ℕ) : (fun i => (1 - a * s i) ^ d * v i) = diagonal (fun i => (1 - a * s i) ^ d) *ᵥ v := by ext; /-> x✝ : ι  ⊢ (1 - a * s x✝) ^ d * v x✝ = ((diagonal fun i => (1 - a * s i) ^ d) *ᵥ v) x✝ -/ rw [mulVec_diagonal]
  have r (P : Pair ι) (d l) : P.right a (d :: l) = _ := congrArg (√a • ·) (e ..)
  --> r : ∀ (P : Pair ι) (d : ℕ) (l : List ℕ), P.right a (d :: l) = √a • (diagonal fun i => (1 - a * P.s (l.length + 1) i) ^ d) *ᵥ P.R l.length *ᵥ P.right a l
  have t (A : Matrix ι ι ℝ) (u v) : A *ᵥ u ⬝ᵥ v = u ⬝ᵥ Aᵀ *ᵥ v := by rw [dotProduct_mulVec, vecMul_transpose]
  simp [Fin.sum_univ_four, cfg, glue, act, coef, e, r, t, right.eq_1, U, sub_mulVec, mulVec_sub, mulVec_smul, -mulVec_mulVec]
  simp only [mirror, transpose_transpose]
  ring

end Pair

omit [NeZero n] in
lemma Rep.filter {ρ : ℝ} (h : Rep 0 w H) (h' : Rep 1 w' G)
    (e : ∀ l r, w (l, skip r) = ρ * w (skip l, r) + a * w' (l, r) ∧ w (l, 0 :: r) = ρ * w (0 :: l, r)) :
    H - ρ • rename (· + 1) H = a • G := eq_of_dual fun φ => by
  --> ⊢ φ (H - ρ • (rename fun x => x + 1) H) = φ (a • G)
  have h1 := ((Equiv.prodSumDistrib ..).symm.trans (.prodCongr (.refl _) site)).hasSum_iff.2 (h φ)
  --> h1 : HasSum ((fun x => φ ((fun c => w c • mono 0 c) x)) ∘ ⇑((Equiv.prodSumDistrib (List ℕ) (List ℕ) (List ℕ)).symm.trans ((Equiv.refl (List ℕ)).prodCongr site))) (φ H)
  have h2 := ((Equiv.sumProdDistrib ..).symm.trans (.prodCongr site (.refl _))).hasSum_iff.2 (h (φ ∘ₗ (rename (· + 1)).toLinearMap))
  --> h2 : HasSum ((fun x => (φ ∘ₗ (rename fun x => x + 1).toLinearMap) ((fun c => w c • mono 0 c) x)) ∘ ⇑((Equiv.sumProdDistrib (List ℕ) (List ℕ) (List ℕ)).symm.trans (site.prodCongr (Equiv.refl (List ℕ))))) ((φ ∘ₗ (rename fun x => x + 1).toLinearMap) H)
  simpa using (h1.sub (h2.mul_left ρ)).unique (.sum (((h' φ).mul_left a).congr_fun fun c => by simp [mono, e, ray_skip, rename_ray]; /-> c : Cfg  ⊢ (ρ * w (skip c.1, c.2) + a * w' c) * φ (ray (-1) (-1) c.1 * ray 1 1 c.2) - ρ * (w (skip c.1, c.2) * φ (ray (-1) (-1) c.1 * ray 1 1 c.2)) = a * (w' c * φ (ray (-1) (-1) c.1 * ray 1 1 c.2)) -/ ring)
    (hasSum_zero.congr_fun fun c => by simp [mono, e, ray, rename_ray, mul_assoc, mul_left_comm (X _)]))

lemma spread_mono (x y z k) : spread (X 0 * mono 1 (cfg ((x, y, z), k))) = ∑ t : ZMod n, legs t x y z := by
  rw [spread, LinearMap.sum_apply, ← Equiv.sum_comp (.addRight (![3 + x + y + z, 2 + x + y, 1 + x, 0] k : ZMod n))]
  --> ⊢ ∑ i, (rename fun x_1 => x_1 + (Equiv.addRight ↑(![3 + x + y + z, 2 + x + y, 1 + x, 0] k)) i).toLinearMap (X 0 * mono 1 (cfg ((x, y, z), k))) = ∑ t, legs t x y z
  congr! 1
  --> x✝ : ZMod n;  a✝ : x✝ ∈ univ
  --> ⊢ (rename fun x_1 => x_1 + … x✝).toLinearMap (X 0 * mono 1 (cfg ((x, y, z), k))) = legs x✝ x y z
  fin_cases k <;> simp [cfg, mono, ray, legs] <;> ring_nf

lemma Rep.duhamel {v v'} (ha : 0 < a) (hw : Valid w) (h : Rep 1 w G) (h' : Rep 1 (fun c => if K < c.1.sum + c.2.sum + 4 then w c else 0) G')
    (e : ∀ x y z, ∑ k, w (cfg ((x, y, z), k)) = √a ^ 3 * (v x y z - v' x y z)) :
    polyOf a n K v - polyOf a n K v' = √a • spread (X 0 * (G - G')) := by
  have s (x y z k) : (cfg ((x, y, z), k)).1.sum + (cfg ((x, y, z), k)).2.sum = x + y + z := by fin_cases k <;> simp [cfg] <;> omega
  rw [show G - G' = ∑ c ∈ ((range K ×ˢ range K ×ˢ range K) ×ˢ univ).map ⟨cfg, cfg_inj⟩, (if c.1.sum + c.2.sum + 4 ≤ K then w c else 0) • mono 1 c
    from eq_of_dual fun φ => ?_]
  --> ⊢ polyOf a n K v - polyOf a n K v' = √a • spread (X 0 * ∑ c ∈ Finset.map { toFun := cfg, inj' := cfg_inj } ((range K ×ˢ range K ×ˢ range K) ×ˢ univ), (if c.1.sum + c.2.sum + 4 ≤ K then w c else 0) • mono 1 c)
  · simp only [polyOf, sum_map, sum_product, Finset.mul_sum, map_sum, mul_smul_comm, map_smul, Function.Embedding.coeFn_mk, spread_mono, s,
      ← sum_smul, sum_ite_irrel, e, sum_const_zero]
    --> ⊢ a ^ 2 • ∑ x, ∑ i ∈ range K, ∑ j ∈ range K, ∑ k ∈ range K, (if i + j + k + 4 ≤ K then v i j k else 0) • legs x i j k - a ^ 2 • ∑ x, ∑ i ∈ range K, ∑ j ∈ range K, ∑ k ∈ range K, (if i + j + k + 4 ≤ K then v' i j k else 0) • legs x i j k = √a • ∑ x ∈ range K, ∑ x_1 ∈ range K, ∑ x_2 ∈ range K, (∑ i, if x + x_1 + x_2 + 4 ≤ K then w (cfg ((x, x_1, x_2), i)) else 0) • ∑ t, legs t x x_1 x_2
    simp only [Finset.smul_sum, ← sum_sub_distrib, sum_comm (γ := ZMod n)]
    --> ⊢ ∑ x ∈ range K, ∑ x_1 ∈ range K, ∑ x_2 ∈ range K, ∑ x_3, (a ^ 2 • (if x + x_1 + x_2 + 4 ≤ K then v x x_1 x_2 else 0) • legs x_3 x x_1 x_2 - a ^ 2 • (if x + x_1 + x_2 + 4 ≤ K then v' x x_1 x_2 else 0) • legs x_3 x x_1 x_2) = ∑ x ∈ range K, ∑ x_1 ∈ range K, ∑ x_2 ∈ range K, ∑ x_3, √a • … • legs x_3 x x_1 x_2
    congr! 4
    --> a✝³ : x✝³ ∈ range K;  a✝² : x✝² ∈ range K;  a✝¹ : x✝¹ ∈ range K;  x✝ : ZMod n;  a✝ : x✝ ∈ univ
    --> ⊢ a ^ 2 • (if x✝³ + x✝² + x✝¹ + 4 ≤ K then v x✝³ x✝² x✝¹ else 0) • legs x✝ x✝³ x✝² x✝¹ - a ^ 2 • (if x✝³ + x✝² + x✝¹ + 4 ≤ K then v' x✝³ x✝² x✝¹ else 0) • legs x✝ x✝³ x✝² x✝¹ = √a • (∑ i, if x✝³ + x✝² + x✝¹ + 4 ≤ K then w (cfg ((x✝³, x✝², x✝¹), i)) else 0) • legs x✝ x✝³ x✝² x✝¹
    split <;> simp only [e, sum_const_zero] <;> rw [← sq_sqrt ha.le, sqrt_sq (sqrt_nonneg a)] <;> module
  --> φ : Fock (ZMod n) →ₗ[ℝ] ℝ
  --> ⊢ φ (G - G') = φ (∑ c ∈ Finset.map { toFun := cfg, inj' := cfg_inj } ((range K ×ˢ range K ×ˢ range K) ×ˢ univ), (if c.1.sum + c.2.sum + 4 ≤ K then w c else 0) • mono 1 c)
  rw [map_sub, map_sum]
  --> ⊢ φ G - φ G' = ∑ x ∈ …, φ ((if x.1.sum + x.2.sum + 4 ≤ K then w x else 0) • mono 1 x)
  refine (((h φ).sub (h' φ)).congr_fun fun c => ?_).unique (hasSum_sum_of_ne_finset_zero fun c hc => ?_)
  --> c : Cfg
  --> ⊢ φ ((if c.1.sum + c.2.sum + 4 ≤ K then w c else 0) • mono 1 c) = φ ((fun c => w c • mono 1 c) c) - φ ((fun c => (fun c => if K < c.1.sum + c.2.sum + 4 then w c else 0) c • mono 1 c) c)
  · dsimp only; /-> ⊢ … = φ (w c • mono 1 c) - φ ((if K < c.1.sum + c.2.sum + 4 then w c else 0) • mono 1 c) -/ split_ifs <;> first | omega | simp
  --> c : Cfg
  --> hc : c ∉ Finset.map { toFun := cfg, inj' := cfg_inj } ((range K ×ˢ range K ×ˢ range K) ×ˢ univ)
  --> ⊢ φ ((if c.1.sum + c.2.sum + 4 ≤ K then w c else 0) • mono 1 c) = 0
  obtain h | h := eq_or_ne (w c) 0
  --> h : w c = 0
  · simp [h]
  --> h : w c ≠ 0
  obtain ⟨⟨⟨x, y, z⟩, k⟩, rfl⟩ := hw c h
  --> k : Fin 4;  x y z : ℕ
  --> hc : cfg ((x, y, z), k) ∉ Finset.map { toFun := cfg, inj' := cfg_inj } ((range K ×ˢ range K ×ˢ range K) ×ˢ univ)
  --> h : w (cfg ((x, y, z), k)) ≠ 0
  --> ⊢ φ ((if (cfg ((x, y, z), k)).1.sum + (cfg ((x, y, z), k)).2.sum + 4 ≤ K then w (cfg ((x, y, z), k)) else 0) • mono 1 (cfg ((x, y, z), k))) = 0
  simp [cfg_inj.eq_iff] at hc
  --> hc : x < K → y < K → K ≤ z
  rw [s, if_neg (by omega), zero_smul, map_zero]

namespace Pair
variable (P : Pair ι)

def plain (κ : ℝ) (i : ℕ) : ℝ := P.form (shift κ (i + 1)) fun k => P.gram (shift κ i) k * (P.U k)ᵀ

def pole (κ lam : ℝ) (i : ℕ) : ℝ := P.form (shift κ (i + 1)) (P.cross (shift κ i) lam) / (lam + (2 * i - 1) * κ)

theorem small (k : Fin 2 → St.Kern) {q : ∀ t, Fin (k t).n → ℝ} (hκ : 0.2 ≤ κ ∧ κ ≤ 0.51) (e : Q = P.plain κ 0 + P.plain κ 1) (hQ : 0 < Q)
    (e' : ∀ t p, q t p = P.pole κ ((k t).lam p) 0 + P.pole κ ((k t).lam p) 1) (hq : ∀ t p, 0.99 ≤ (k t).lam p ∧ 0 < q t p) (ℓ : ℝ) :
    ∀ᶠ a : ℝ in 𝓝[>] 0, ∀ (n K : ℕ) [NeZero n], 160 ≤ a * n → ℓ ≤ a * K →
      Small (0.095 * (1 + 0.0375 / κ)) (0.37 / ((2 * κ - 0.05) * (a * n))) (a * n) k (polyOf a n (K + 1) (P.coef P.L a) - polyOf a n (K + 1) (P.coef P.R a))
        fun t => √((k t).c0 * Q + ∑ p, 2 * (k t).lam p * (k t).c p * q t p) + √((k t).symb 0 * (40 * exp ((0.0375 - κ) * ℓ) * Q)) := by
  have s (i) : IsShift (shift κ i) := ⟨rfl, fun k => by unfold shift; /-> q : (t : Fin 2) → Fin (k✝ t).n → ℝ;  e' : ∀ (t : Fin 2) (p : Fin (k✝ t).n), q t p = P.pole κ ((k✝ t).lam p) 0 + P.pole κ ((k✝ t).lam p) 1;  hq : ∀ (t : Fin 2) (p : Fin (k✝ t).n), 0.99 ≤ (k✝ t).lam p ∧ 0 < q t p;  i k : ℕ  ⊢ (if k = 0 then 0 else if i % 2 = 0 then κ else if k = 3 then -κ else 0) ≤ 0.9 -/ split_ifs <;> linarith⟩
  have h (t p) := wt_of_sq (q := P.pole κ ((k t).lam p)) hκ (fun i hi => P.sq_filt (s _) (s _) (hq t p).1
    (by linarith [(hq t p).1, mul_nonneg i.cast_nonneg (show 0 ≤ κ by linarith)]) fun k hk => by
      --> q : (t : Fin 2) → Fin (k✝ t).n → ℝ
      --> e' : ∀ (t : Fin 2) (p : Fin (k✝ t).n), q t p = P.pole κ ((k✝ t).lam p) 0 + P.pole κ ((k✝ t).lam p) 1
      --> hq : ∀ (t : Fin 2) (p : Fin (k✝ t).n), 0.99 ≤ (k✝ t).lam p ∧ 0 < q t p;  t : Fin 2;  p : Fin (k✝ t).n
      --> i : ℕ;  hi : i < 2;  k : ℕ;  hk : k < 4
      --> ⊢ (k✝ t).lam p + (2 * ↑i - 1) * κ = (k✝ t).lam p - shift κ i k + shift κ (i + 1) (3 - k)
      interval_cases i <;> interval_cases k <;> norm_num [shift, sub_eq_add_neg]) (e' t p ▸ (hq t p).2)
  --> h : ∀ (t : Fin 2) (p : Fin (k t).n), ∀ᶠ (a : ℝ) in 𝓝[>] 0, Wt a κ (glue (P.mirror.right a) (P.filt ((k t).lam p) a)) (P.pole κ ((k t).lam p) 0 + P.pole κ ((k t).lam p) 1)
  filter_upwards [wt_of_sq (q := P.plain κ) hκ (fun i _ => P.sq_mark (s _) (s _)) (e ▸ hQ), eventually_all.2 fun t => eventually_all.2 (h t),
    eventually_all.2 fun t => eventually_all.2 fun p => P.glue_filt (lam_pos (k t) p).1, ev_pos, to_id.eventually_le_const (u := 0.001) (by norm_num)]
    with a h0 h hf ha h1 n K _ hL hK
  --> a : ℝ;  h0 : Wt a κ (glue (P.mirror.right a) (act P.U P.right a)) (P.plain κ 0 + P.plain κ 1)
  --> h : ∀ (i : Fin 2) (i_1 : Fin (k i).n), Wt a κ (glue (P.mirror.right a) (P.filt ((k i).lam i_1) a)) (P.pole κ ((k i).lam i_1) 0 + P.pole κ ((k i).lam i_1) 1)
  --> hf : ∀ (i : Fin 2) (i_1 : Fin (k i).n) (l r : List ℕ), glue (P.mirror.right a) (P.filt ((k i).lam i_1) a) (l, skip r) = (1 - a * (k i).lam i_1) * glue (P.mirror.right a) (P.filt ((k i).lam i_1) a) (skip l, r) + a * glue (P.mirror.right a) (act P.U P.right a) (l, r) ∧ glue (P.mirror.right a) (P.filt ((k i).lam i_1) a) (l, 0 :: r) = (1 - a * (k i).lam i_1) * glue (P.mirror.right a) (P.filt ((k i).lam i_1) a) (0 :: l, r)
  --> ha : 0 < a;  h1 : a ≤ 1e-3;  n K : ℕ;  hL : 160 ≤ a * ↑n;  hK : ℓ ≤ a * ↑K
  obtain ⟨G, r, hG⟩ := (e ▸ h0).loc hκ ha h1 hL le_rfl
  --> G : Fock (ZMod n);  r : Rep 1 (glue (P.mirror.right a) (act P.U P.right a)) G
  --> hG : LocK κ (a * ↑n) G Q
  obtain ⟨G', r', hG'⟩ := (e ▸ h0).tail hκ ha h1 hL hK
  --> G' : Fock (ZMod n)
  --> r' : Rep 1 (fun c => if K + 1 < c.1.sum + c.2.sum + 4 then glue (P.mirror.right a) (act P.U P.right a) c else 0) G'
  --> hG' : LocK κ (a * ↑n) G' (40 * rexp ((375e-4 - κ) * ℓ) * Q)
  rw [r.duhamel ha h0.1 r' (P.duhamel a)]
  --> ⊢ Small (95e-3 * (1 + 375e-4 / κ)) … (a * ↑n) k (√a • spread (X 0 * (G - G'))) …
  exact hG.small hG' ha hQ.le (hq · · |>.2.le) fun t p => ((h t p).loc hκ ha h1 hL zero_le_one).imp fun H h => ⟨e' t p ▸ h.2, h.1.filter r (hf t p)⟩

end Pair
end
end Phi.Coarse
end

section -- Mpo.FineDefs
namespace Phi.Mpo
open Numerics

/-- Potential levels 1, 2, 3 (level `j` has `j` legs to its right), and the kinetic sectors `a† a` and `a a†`. -/
abbrev FineIdx := ((Fin kerM ⊕ Fin kerM) ⊕ Fin kerM) ⊕ (Fin kinM ⊕ Fin kinM)

noncomputable def fineMpo : CMpo FineIdx :=
  (potMpo (fun m : Fin kerM => kerS 1 m) (fun m : Fin kerM => kerS 2 m) (fun m : Fin kerM => kerS 3 m) (fun m => kerW1 m)
    (.of fun i j => kerW2 i j) (.of fun i j => kerW3 i j) fun m => kerW4 m).sum
  (kinMpo kinW0 (fun m : Fin kinM => kinS m) fun m => kinW m)

end Phi.Mpo
end

section -- Ker.Kinetic
/-! The rational approximation of the dispersion relation. -/

namespace Phi.Ker
open Real Finset Numerics

lemma kinB_eq (k : ℕ) : kinB k = cb k := by
  induction k with
  --> ⊢ kinB 0 = cb 0
  | zero => rfl
  --> ih : kinB k = cb k  ⊢ kinB (k + 1) = cb (k + 1)
  | succ k ih => rw [cb, ← ih, kinB, prod_range_succ, kinB]

lemma abs_series_le {c : ℕ → ℝ} {x S B : ℝ} (h : HasSum (fun k => c k * x ^ k) S) (h0 : 0 ≤ x) (h1 : x ≤ 0.1)
    (hc : ∀ k, |c k| ≤ B) (N : ℕ) : |S| ≤ ∑ k ∈ range N, |c k| * 0.1 ^ k + B * 0.1 ^ N / 0.9 := by
  have hk (k) : |c k * x ^ k| ≤ |c k| * 0.1 ^ k := by grw [abs_mul, abs_pow, abs_of_nonneg h0, h1]
  have := ((hasSum_nat_add_iff' N).2 h).norm_le_of_bounded
    ((hasSum_geometric_of_lt_one (r := 0.1) (by norm_num) (by norm_num)).mul_left (B * 0.1 ^ N))
    fun k => (hk _).trans (by grw [hc, add_comm, pow_add, mul_assoc])
  --> this : ‖S - ∑ i ∈ range N, c i * x ^ i‖ ≤ B * 0.1 ^ N * (1 - 0.1)⁻¹
  grw [← sum_le_sum fun k _ => hk k, ← abs_sum_le_sum_abs, ← sub_le_iff_le_add', abs_sub_abs_le_abs_sub]
  --> ⊢ |S - ∑ i ∈ range N, c i * x ^ i| ≤ B * 0.1 ^ N / 0.9
  exact this.trans_eq (by ring)

lemma le_kinErr (h : ∀ m < kinM, 1 < kinS m ∧ 0 < kinC m) {U u : ℝ} (hu : 0 ≤ u) (h1 : 0.9 * U ≤ 1 + u) (h2 : 1 + u ≤ U) (N : ℕ) :
    |(disp u)⁻¹ - ∑ m ∈ range kinM, kinC m / (u + kinS m ^ 2)| ≤ kinErr U N := by
  have hU : 0 < U := by linarith
  obtain ⟨x, e⟩ : ∃ x, 1 + u = U * (1 - x) := ⟨1 - (1 + u) / U, by field_simp; /-> ⊢ 1 + u = U - (U - (1 + u)) -/ ring⟩
  have x0 : 0 ≤ x := le_of_mul_le_mul_left (by linarith) hU
  have x1 : x ≤ 0.1 := le_of_mul_le_mul_left (by linarith) hU
  simp only [← mem_range] at h
  --> h : ∀ m ∈ range kinM, 1 < kinS m ∧ 0 < kinC m
  have hs (m) (hm : m ∈ range kinM) : 0 < kinS m ^ 2 - 1 := sub_pos.2 (one_lt_pow₀ (h m hm).1 two_ne_zero)
  let r (m : ℕ) := U / (U + (kinS m ^ 2 - 1))
  have r0 (m) (hm : m ∈ range kinM) : 0 ≤ r m := by have := hs m hm; /-> this : 0 < kinS m ^ 2 - 1 -/ positivity
  have r1 (m) (hm : m ∈ range kinM) : r m ≤ 1 := by apply div_le_one_of_le₀ <;> linarith only [hs m hm, hU]
  refine abs_series_le (c := fun k => kinB k / √U - (∑ m ∈ range kinM, kinC m * r m ^ (k + 1)) / U) ?_ x0 x1 (fun k => ?_) N
  --> ⊢ HasSum (fun k => (kinB k / √U - (∑ m ∈ range kinM, kinC m * r m ^ (k + 1)) / U) * x ^ k) ((disp u)⁻¹ - …)
  · simp only [sub_mul, sum_div, sum_mul, kinB_eq]
    --> ⊢ HasSum (fun k => cb k / √U * x ^ k - ∑ i ∈ range kinM, kinC i * r i ^ (k + 1) / U * x ^ k) …
    refine .sub ?_ (hasSum_sum fun m hm => ?_)
    --> ⊢ HasSum (fun k => cb k / √U * x ^ k) (disp u)⁻¹
    · rw [disp, e, sqrt_mul hU.le, mul_inv]
      --> ⊢ HasSum (fun k => cb k / √U * x ^ k) ((√U)⁻¹ * (√(1 - x))⁻¹)
      exact ((hasSum_cb x0 (by linarith)).mul_left _).congr_fun fun k => by ring
    --> m : ℕ;  hm : m ∈ range kinM
    --> ⊢ HasSum (fun k => kinC m * r m ^ (k + 1) / U * x ^ k) (kinC m / (u + kinS m ^ 2))
    · convert! (hasSum_geometric_of_lt_one (mul_nonneg (r0 m hm) x0) (by grw [r1 m hm]; linarith)).mul_left (kinC m * r m / U)
        using 1
      --> ⊢ (fun k => kinC m * r m ^ (k + 1) / U * x ^ k) = fun i => kinC m * r m / U * (r m * x) ^ i
      · ext k; /-> k : ℕ  ⊢ kinC m * r m ^ (k + 1) / U * x ^ k = kinC m * r m / U * (r m * x) ^ k -/ ring
      --> ⊢ kinC m / (u + kinS m ^ 2) = kinC m * r m / U * (1 - r m * x)⁻¹
      · have := hs m hm
        --> this : 0 < kinS m ^ 2 - 1
        rw [show u + kinS m ^ 2 = (U + (kinS m ^ 2 - 1)) * (1 - r m * x) by unfold r; field_simp; /-> ⊢ u + kinS m ^ 2 = U + (kinS m ^ 2 - 1) - U * x -/ linarith only [e]]
        --> ⊢ kinC m / ((U + (kinS m ^ 2 - 1)) * (1 - r m * x)) = kinC m * r m / U * (1 - r m * x)⁻¹
        generalize 1 - r m * x = y
        --> y : ℝ  ⊢ kinC m / ((U + (kinS m ^ 2 - 1)) * y) = kinC m * r m / U * y⁻¹
        unfold r; /-> ⊢ kinC m / ((U + (kinS m ^ 2 - 1)) * y) = kinC m * (U / (U + (kinS m ^ 2 - 1))) / U * y⁻¹ -/ field_simp
  --> k : ℕ
  --> ⊢ |kinB k / √U - (∑ m ∈ range kinM, kinC m * r m ^ (k + 1)) / U| ≤ 1 / √U + (∑ m ∈ range kinM, kinC m * (fun m => U / (U + (kinS m ^ 2 - 1))) m) / U
  · grw [abs_sub, abs_div, abs_div, abs_of_pos hU, abs_of_nonneg (sqrt_nonneg _), kinB_eq, abs_of_pos (cb_pos k), cb_le_one,
      abs_sum_le_sum_abs]
    --> ⊢ 1 / √U + (∑ i ∈ range kinM, |kinC i * r i ^ (k + 1)|) / U ≤ …
    gcongr with m hm
    --> m : ℕ;  hm : m ∈ range kinM
    --> ⊢ |kinC m * r m ^ (k + 1)| ≤ kinC m * (fun m => U / (U + (kinS m ^ 2 - 1))) m
    rw [abs_of_nonneg (mul_nonneg (h m hm).2.le (pow_nonneg (r0 m hm) _))]
    --> ⊢ kinC m * r m ^ (k + 1) ≤ kinC m * (fun m => U / (U + (kinS m ^ 2 - 1))) m
    exact mul_le_mul_of_nonneg_left (pow_le_of_le_one (r0 m hm) (r1 m hm) k.succ_ne_zero) (h m hm).2.le

lemma dispM_close (h : Facts_Ker_Num) {u : ℝ} (hu : 0 ≤ u) : |disp u - dispM u| ≤ 1e-24 * (1 + u) ∧ dispM u ≤ 1.9 * disp u := by
  obtain ⟨-, -, hp, hE, hV, hC, -⟩ := h
  --> hp : ∀ m < kinM, 1 < kinS m ∧ 0 < kinC m
  --> hE : ∀ i < 1160, kinErr (1.1 ^ (i + 1)) (27 - i / 49) ≤ 1e-24
  --> hV : 1000000000000000000000000 ^ 2 ≤ 1.1 ^ 1160
  --> hC : ∑ m ∈ range kinM, kinC m ≤ 1000000000000000000000000
  have e : dispM u = (1 + u) * ∑ m ∈ range kinM, kinC m / (u + kinS m ^ 2) := by
    rw [dispM, kinW0, ← sum_add_distrib, mul_sum]
    --> ⊢ ∑ x ∈ range kinM, (kinC x / kinS x ^ 2 + kinW x * (u / (u + kinS x ^ 2))) = ∑ i ∈ range kinM, (1 + u) * (kinC i / (u + kinS i ^ 2))
    refine sum_congr rfl fun m hm => ?_
    --> m : ℕ;  hm : m ∈ range kinM
    --> ⊢ kinC m / kinS m ^ 2 + kinW m * (u / (u + kinS m ^ 2)) = (1 + u) * (kinC m / (u + kinS m ^ 2))
    have := (hp m (mem_range.1 hm)).1
    --> this : 1 < kinS m
    rw [kinW]; field_simp; /-> ⊢ kinC m * (u + kinS m ^ 2 + (kinS m ^ 2 - 1) * u) = kinC m * kinS m ^ 2 * (1 + u) -/ ring
  have d2 : disp u ^ 2 = 1 + u := sq_sqrt (by positivity)
  have d0 : 0 < disp u := sqrt_pos.2 (by positivity)
  have hM : 0 ≤ dispM u ∧ dispM u ≤ ∑ m ∈ range kinM, kinC m := by
    rw [e, mul_sum]
    --> ⊢ 0 ≤ ∑ i ∈ range kinM, (1 + u) * (kinC i / (u + kinS i ^ 2)) ∧ ∑ i ∈ range kinM, (1 + u) * (kinC i / (u + kinS i ^ 2)) ≤ ∑ m ∈ range kinM, kinC m
    refine ⟨sum_nonneg fun m hm => ?_, sum_le_sum fun m hm => ?_⟩ <;> obtain ⟨h1, h2⟩ := hp m (mem_range.1 hm)
    --> m : ℕ;  hm : m ∈ range kinM;  h1 : 1 < kinS m;  h2 : 0 < kinC m
    --> ⊢ 0 ≤ (1 + u) * (kinC m / (u + kinS m ^ 2))
    · positivity
    --> m : ℕ;  hm : m ∈ range kinM;  h1 : 1 < kinS m;  h2 : 0 < kinC m
    --> ⊢ (1 + u) * (kinC m / (u + kinS m ^ 2)) ≤ kinC m
    · grw [← h1, one_pow, add_comm, mul_div_cancel₀ _ (by positivity)]
  obtain hd | hd := lt_or_ge (disp u) 1000000000000000000000000
  --> hd : disp u < 1000000000000000000000000
  · obtain ⟨i, h1, h2⟩ := exists_nat_pow_near (x := 1 + u) (y := 1.1) (by linarith only [hu]) (by norm_num)
    --> i : ℕ;  h1 : 1.1 ^ i ≤ 1 + u;  h2 : 1 + u < 1.1 ^ (i + 1)
    have hi := (pow_lt_pow_iff_right₀ (by norm_num)).1 (h1.trans_lt (d2 ▸ (pow_lt_pow_left₀ hd d0.le two_ne_zero).trans_le hV))
    --> hi : i < 1160
    have : |disp u - dispM u| ≤ (1 + u) * 1e-24 := by
      grw [← hE i hi, ← le_kinErr hp hu (by rw [pow_succ]; linarith only [h1, hu]) h2.le]
      --> ⊢ |disp u - dispM u| ≤ (1 + u) * |(disp u)⁻¹ - ∑ m ∈ range kinM, kinC m / (u + kinS m ^ 2)|
      conv_rhs => rw [← abs_of_pos (a := 1 + u) (by positivity), ← abs_mul, mul_sub, ← e, ← d2, sq, mul_self_mul_inv]
    refine ⟨by linarith only [this], ?_⟩
    --> ⊢ dispM u ≤ 1.9 * disp u
    obtain h | h := le_total (disp u) 0.9e24
    --> h : disp u ≤ 9e23
    · linarith only [neg_le_of_abs_le this, d2, mul_le_mul_of_nonneg_left h d0.le]
    --> h : 9e23 ≤ disp u
    · linarith only [hM.2, hC, h]
  --> hd : 1000000000000000000000000 ≤ disp u
  · have h1 := mul_le_mul_of_nonneg_left hd d0.le
    --> h1 : disp u * 1000000000000000000000000 ≤ disp u * disp u
    refine ⟨abs_le.2 ⟨?_, ?_⟩, ?_⟩ <;> linarith only [hM.1, hM.2, hC, h1, d2, hd]

end Phi.Ker
end

section -- Ker.Api
namespace Phi
open Numerics Filter Topology Ker
open scoped FockNorm

theorem le_kerS (h : Facts_Ker_Num) (j : ℕ) {m : ℕ} (hm : m < kerM) : j ≤ kerS j m := le_rate h j hm

theorem one_lt_kinS (h : Facts_Ker_Num) {m : ℕ} (hm : m < kinM) : 1 < kinS m := (h.2.2.1 m hm).1

theorem kinW_pos (h : Facts_Ker_Num) {m : ℕ} (hm : m < kinM) : 0 < kinW m :=
  mul_pos (h.2.2.1 m hm).2 (sub_pos.2 ((one_div _).trans_lt (inv_lt_one_of_one_lt₀ (one_lt_pow₀ (one_lt_kinS h hm) two_ne_zero))))

theorem abs_disp_sub_dispM (h : Facts_Ker_Num) {u : ℝ} (hu : 0 ≤ u) : |disp u - dispM u| ≤ 1e-24 * (1 + u) :=
  (dispM_close h hu).1

theorem dispM_le (h : Facts_Ker_Num) {u : ℝ} (hu : 0 ≤ u) : dispM u ≤ 1.9 * disp u := (dispM_close h hu).2

theorem isRoot_causal {L : ℝ} (hL : 0 < L) (n : ℕ) [NeZero n] : IsRoot L n ((L / n) • rootM (L / n) n) := by
  have := NeZero.pos n
  --> this : 0 < n
  simpa only [div_mul_cancel₀ L (NeZero.ne (n : ℝ))] using isRoot_rootM (n := n) (a := L / n) (by positivity)

theorem norm_potPoly_causal (h : Facts_Ker_Num) {L : ℝ} (hL : 0 < L) : ForLarge fun n _ => ∀ K : ℕ, 60 ≤ L / n * K → K ≤ n →
    ‖Fock.potPoly L ((L / n) • rootM (L / n) n) - mpoPoly (L / n) n K‖ ≤ 3e-21 * √L :=
  norm_pot_sub_polyOf hL (by norm_num) ((Real.sqrt_lt' (by norm_num)).2 (by norm_num)) (mpoCoef_close h)

theorem norm_potPoly_sub_mpoPoly (h : Facts_Ker_Num) {L : ℝ} (hL : 60 ≤ L) :
    ForLarge fun n _ => ∃ J, IsRoot L n J ∧
      ∀ K : ℕ, 60 ≤ L / n * K → K ≤ n → ‖Fock.potPoly L J - mpoPoly (L / n) n K‖ ≤ 3e-21 * √L :=
  (norm_potPoly_causal h (by positivity)).imp fun _ h n _ hn => ⟨_, isRoot_causal (by positivity) n, h n hn⟩

end Phi
end

section -- Mpo.Fine
/-! The operator of the fine cMPO is `ham`, up to tiny errors. -/

namespace Phi.Mpo
open MvPolynomial Finset Fock Gauss Real Numerics Filter Topology
open scoped FockNorm

variable {κ κ₁ κ₂ κ₃ : Type} [Fintype κ] [Fintype κ₁] [Fintype κ₂] [Fintype κ₃] {n : ℕ} [NeZero n] (b : ℝ)

theorem sum_univ_range {M : Type} [AddCommMonoid M] (K : ℕ) (f : κ → ℕ → M) :
    ∑ a, ∑ d ∈ range K, f a d = ∑ d ∈ range K, ∑ a, f a d := sum_comm

theorem op_kinMpo (w0 : ℝ) (s w : κ → ℝ) {K : ℕ} (hK : K < n) :
    (kinMpo w0 s w).op b n K = dGamma (circ n fun k => w0 + ∑ m, w m * geomSymb (b ^ 2) (s m) n K k) := by
  simp only [CMpo.op, sum_tail _ _ _ K, geomSymb, ← circ_add, ← circ_sum, ← circ_sub, ← circ_smul, circ_const, dGamma_add,
    dGamma_sum, dGamma_sub, dGamma_smul, dGamma_id, Fintype.sum_sum_type]
  simp [kinMpo, smul_sub, add_smul, sum_smul, add_assoc]
  rw [sub_eq_add_neg, add_right_inj, ← sum_neg_distrib]
  --> ⊢ ∑ x, (∑ x_1, b • (xi x (-w x_1 / 2) 0 * ∑ x_2 ∈ range K, (1 - b ^ 2 * s x_1) ^ x_2 • b • xi (x + (1 + ↑x_2)) 0 (s x_1)) + ∑ x_1, b • (xi x 0 (-w x_1 / 2) * ∑ x_2 ∈ range K, (1 - b ^ 2 * s x_1) ^ x_2 • b • xi (x + (1 + ↑x_2)) (s x_1) 0)) = ∑ x, -(w x • (b ^ 2 * s x) • ∑ x_1 ∈ range K, (1 - b ^ 2 * s x) ^ x_1 • dGamma (circ n fun k => cos ((↑x_1 + 1) * (2 * π * ↑k / ↑n))))
  simp only [← sum_add_distrib]
  --> ⊢ ∑ x, ∑ x_1, (… + …) = …
  rw [sum_comm]
  --> ⊢ ∑ y, ∑ x, (b • (xi x (-w y / 2) 0 * ∑ x_1 ∈ range K, (1 - b ^ 2 * s y) ^ x_1 • b • xi (x + (1 + ↑x_1)) 0 (s y)) + b • (xi x 0 (-w y / 2) * ∑ x_1 ∈ range K, (1 - b ^ 2 * s y) ^ x_1 • b • xi (x + (1 + ↑x_1)) (s y) 0)) = …
  refine sum_congr rfl fun m _ => LinearMap.ext fun p => ?_
  --> m : κ;  x✝ : m ∈ univ;  p : Fock (ZMod n)
  --> ⊢ (∑ x, (b • (xi x (-w m / 2) 0 * ∑ x_1 ∈ range K, (1 - b ^ 2 * s m) ^ x_1 • b • xi (x + (1 + ↑x_1)) 0 (s m)) + b • (xi x 0 (-w m / 2) * ∑ x_1 ∈ range K, (1 - b ^ 2 * s m) ^ x_1 • b • xi (x + (1 + ↑x_1)) (s m) 0))) p = (-(w m • (b ^ 2 * s m) • ∑ x ∈ range K, (1 - b ^ 2 * s m) ^ x • dGamma (circ n fun k => cos ((↑x + 1) * (2 * π * ↑k / ↑n))))) p
  simp only [mul_sum, smul_sum, ← sum_add_distrib, sum_univ_range, ← sum_neg_distrib, LinearMap.sum_apply]
  --> ⊢ ∑ x ∈ range K, ∑ d, (b • (xi d (-w m / 2) 0 * (1 - b ^ 2 * s m) ^ x • b • xi (d + (1 + ↑x)) 0 (s m)) + b • (xi d 0 (-w m / 2) * (1 - b ^ 2 * s m) ^ x • b • xi (d + (1 + ↑x)) (s m) 0)) p = ∑ d ∈ range K, (-(w m • (b ^ 2 * s m) • (1 - b ^ 2 * s m) ^ d • dGamma (circ n fun k => cos ((↑d + 1) * (2 * π * ↑k / ↑n))))) p
  refine sum_congr rfl fun d hd => ?_
  --> d : ℕ;  hd : d ∈ range K
  --> ⊢ ∑ d_1, (b • (xi d_1 (-w m / 2) 0 * (1 - b ^ 2 * s m) ^ d • b • xi (d_1 + (1 + ↑d)) 0 (s m)) + b • (xi d_1 0 (-w m / 2) * (1 - b ^ 2 * s m) ^ d • b • xi (d_1 + (1 + ↑d)) (s m) 0)) p = …
  have h := dGamma_circ_cos p (d + 1)
  --> h : 2 • (dGamma (circ n fun k => cos (↑(d + 1) * (2 * π * ↑k / ↑n)))) p = ∑ x, (X x * (pderiv (x + ↑(d + 1))) p + X (x + ↑(d + 1)) * (pderiv x) p)
  rw [← eq_inv_smul_iff₀ two_ne_zero, Nat.cast_succ] at h
  --> h : (dGamma (circ n fun k => cos ((↑d + 1) * (2 * π * ↑k / ↑n)))) p = 2⁻¹ • …
  simp only [LinearMap.neg_apply, LinearMap.smul_apply, h, smul_sum, ← sum_neg_distrib]
  --> ⊢ … = ∑ x, -(w m • (b ^ 2 * s m) • (1 - b ^ 2 * s m) ^ d • 2⁻¹ • (X x * (pderiv (x + ↑(d + 1))) p + X (x + ↑(d + 1)) * (pderiv x) p))
  refine sum_congr rfl fun x _ => ?_
  --> x : ZMod n;  x✝ : x ∈ univ
  --> ⊢ (b • (xi x (-w m / 2) 0 * (1 - b ^ 2 * s m) ^ d • b • xi (x + (1 + ↑d)) 0 (s m)) + b • (xi x 0 (-w m / 2) * (1 - b ^ 2 * s m) ^ d • b • xi (x + (1 + ↑d)) (s m) 0)) p = …
  have := add_one_add_ne x (i := d) (by rw [mem_range] at hd; /-> hd : d < K  ⊢ d + 1 < n -/ omega)
  --> this : x + 1 + ↑d ≠ x
  simp [xi_apply, this, ← add_assoc, add_right_comm x d]
  --> ⊢ b • (1 - b ^ 2 * s m) ^ d • b • s m • (-w m / 2) • (X x * (pderiv (x + 1 + ↑d)) p) + b • (1 - b ^ 2 * s m) ^ d • b • s m • (-w m / 2) • (X (x + 1 + ↑d) * (pderiv x) p) = -(w m • (b ^ 2 * s m) • (1 - b ^ 2 * s m) ^ d • 2⁻¹ • (X (x + 1 + ↑d) * (pderiv x) p)) + -(w m • (b ^ 2 * s m) • (1 - b ^ 2 * s m) ^ d • 2⁻¹ • (X x * (pderiv (x + 1 + ↑d)) p))
  module

theorem xi_self (x : ZMod n) (c : ℝ) : xi x c c = c • wmul (X x) :=
  LinearMap.ext fun p => by rw [xi_apply, LinearMap.smul_apply, wmul_X, smul_add]

theorem wmul_emb_leg (x : ZMod n) (d : ℕ) {k : ℕ} {p : Word} (h : Len k p) (hk : d + k < n) :
    ∃ q, Len (1 + (d + k)) q ∧ emb x q = X x * emb (x + 1 + d : ZMod n) p ∧
      wmul (emb x q) = wmul (X x) * wmul (emb (x + 1 + d : ZMod n) p) := by
  have h0 : Len d (word (.replicate d 0)) := .word _ (by simp)
  have h1 (x : ZMod n) : emb x (word (.replicate d 0)) = 1 := by
    clear h0 hk
    induction d generalizing x <;> simp [List.replicate_succ, word_cons, emb_ket_mul, *]
  have h2 := pderiv_emb_succ x (h0.mul h) hk
  --> h2 : (pderiv x) ((emb (x + 1)) (word (List.replicate d 0) * p)) = 0
  refine ⟨_, (Len.ket 1).mul (h0.mul h), ?_⟩
  --> ⊢ (emb x) (ket 1 * (word (List.replicate d 0) * p)) = X x * (emb (x + 1 + ↑d)) p ∧ wmul ((emb x) (ket 1 * (word (List.replicate d 0) * p))) = …
  simp only [emb_ket_mul, emb_mul _ h0, h1, one_mul, pow_one, true_and] at h2 ⊢
  --> h2 : (pderiv x) ((emb (x + 1 + ↑d)) p) = 0
  --> ⊢ wmul (X x * (emb (x + 1 + ↑d)) p) = wmul (X x) * wmul ((emb (x + 1 + ↑d)) p)
  exact LinearMap.ext fun p => by simp [wmul_X_mul', h2]

theorem wmul_legs (x : ZMod n) {d3 d2 d1 : ℕ} (h : d3 + d2 + d1 + 4 ≤ n) : wmul (legs x d3 d2 d1) =
    wmul (X x) * (wmul (X (x + 1 + d3)) * (wmul (X (x + 1 + d3 + 1 + d2)) * wmul (X (x + 1 + d3 + 1 + d2 + 1 + d1)))) := by
  obtain ⟨p, hp, h1, h2⟩ := wmul_emb_leg (x + 1 + d3 + 1 + d2 : ZMod n) d1 (.ket 1) (by omega)
  --> p : Word;  hp : Len (1 + (d1 + 1)) p
  --> h1 : (emb (x + 1 + ↑d3 + 1 + ↑d2)) p = X (x + 1 + ↑d3 + 1 + ↑d2) * (emb (x + 1 + ↑d3 + 1 + ↑d2 + 1 + ↑d1)) (ket 1)
  --> h2 : wmul ((emb (x + 1 + ↑d3 + 1 + ↑d2)) p) = wmul (X (x + 1 + ↑d3 + 1 + ↑d2)) * wmul ((emb (x + 1 + ↑d3 + 1 + ↑d2 + 1 + ↑d1)) (ket 1))
  obtain ⟨q, hq, h3, h4⟩ := wmul_emb_leg (x + 1 + d3 : ZMod n) d2 hp (by omega)
  --> q : Word;  hq : Len (1 + (d2 + (1 + (d1 + 1)))) q
  --> h3 : (emb (x + 1 + ↑d3)) q = X (x + 1 + ↑d3) * (emb (x + 1 + ↑d3 + 1 + ↑d2)) p
  --> h4 : wmul ((emb (x + 1 + ↑d3)) q) = wmul (X (x + 1 + ↑d3)) * wmul ((emb (x + 1 + ↑d3 + 1 + ↑d2)) p)
  obtain ⟨r, -, h5, h6⟩ := wmul_emb_leg x d3 hq (by omega)
  --> r : Word;  h5 : (emb x) r = X x * (emb (x + 1 + ↑d3)) q
  --> h6 : wmul ((emb x) r) = wmul (X x) * wmul ((emb (x + 1 + ↑d3)) q)
  rwa [h4, h2, h5, h3, h1, emb_ket, pow_one] at h6

theorem op_potMpo (s₁ : κ₁ → ℝ) (s₂ : κ₂ → ℝ) (s₃ : κ₃ → ℝ) (W₁ W₂ W₃ W₄) {K : ℕ} (hK : K < n) :
    (potMpo s₁ s₂ s₃ W₁ W₂ W₃ W₄).op b n K = wmul ((b ^ 2) ^ 2 • ∑ x : ZMod n, ∑ d3 ∈ range (K + 1), ∑ d2 ∈ range (K + 1),
      ∑ d1 ∈ range (K + 1), (if d3 + d2 + d1 + 4 ≤ K + 1 then ∑ i, W₄ i * ((1 - b ^ 2 * s₃ i) ^ d3 *
        ∑ j, W₃ i j * ((1 - b ^ 2 * s₂ j) ^ d2 * ∑ k, W₂ j k * ((1 - b ^ 2 * s₁ k) ^ d1 * W₁ k))) else 0) •
      legs x d3 d2 d1) := by
  obtain ⟨U, hU⟩ : ∃ U : ℕ → ZMod n → (κ₁ ⊕ κ₂) ⊕ κ₃ → Module.End ℝ (Fock (ZMod n)),
      ∀ K x α, ∑ d ∈ range K, (potMpo s₁ s₂ s₃ W₁ W₂ W₃ W₄).tail b d x α = U K x α :=
    ⟨_, fun _ _ _ => rfl⟩
  have h (K) (x : ZMod n) := sum_tail x (potMpo s₁ s₂ s₃ W₁ W₂ W₃ W₄) b K
  simp only [CMpo.op, hU] at h ⊢
  --> h : ∀ (K : ℕ) (x : ZMod n) (α : (κ₁ ⊕ κ₂) ⊕ κ₃), U K x α = ∑ x_1 ∈ range K, (1 - b ^ 2 * (potMpo s₁ s₂ s₃ W₁ W₂ W₃ W₄).s α) ^ x_1 • (b • xi (x + ↑x_1) ((potMpo s₁ s₂ s₃ W₁ W₂ W₃ W₄).rp α) ((potMpo s₁ s₂ s₃ W₁ W₂ W₃ W₄).rm α) + ∑ x_2, b • (xi (x + ↑x_1) ((potMpo s₁ s₂ s₃ W₁ W₂ W₃ W₄).Wp α x_2) ((potMpo s₁ s₂ s₃ W₁ W₂ W₃ W₄).Wm α x_2) * U (K - (x_1 + 1)) (x + ↑x_1 + 1) x_2))
  --> ⊢ (potMpo s₁ s₂ s₃ W₁ W₂ W₃ W₄).w0 • funN Nat.cast + ∑ x, ∑ x_1, b • (xi x ((potMpo s₁ s₂ s₃ W₁ W₂ W₃ W₄).lp x_1) ((potMpo s₁ s₂ s₃ W₁ W₂ W₃ W₄).lm x_1) * U K (x + 1) x_1) = …
  have h1 (K x k) := h K x (.inl (.inl k))
  have h2 (K x k) := h K x (.inl (.inr k))
  have h3 (K x k) := h K x (.inr k)
  --> h3 : ∀ (K : ℕ) (x : ZMod n) (k : κ₃), U K x (Sum.inr k) = ∑ x_1 ∈ range K, (1 - b ^ 2 * (potMpo s₁ s₂ s₃ W₁ W₂ W₃ W₄).s (Sum.inr k)) ^ x_1 • (b • xi (x + ↑x_1) ((potMpo s₁ s₂ s₃ W₁ W₂ W₃ W₄).rp (Sum.inr k)) ((potMpo s₁ s₂ s₃ W₁ W₂ W₃ W₄).rm (Sum.inr k)) + ∑ x_2, b • (xi (x + ↑x_1) ((potMpo s₁ s₂ s₃ W₁ W₂ W₃ W₄).Wp (Sum.inr k) x_2) ((potMpo s₁ s₂ s₃ W₁ W₂ W₃ W₄).Wm (Sum.inr k) x_2) * U (K - (x_1 + 1)) (x + ↑x_1 + 1) x_2))
  simp [potMpo, xiMpo, xi_self] at h1 h2 h3
  --> h1 : ∀ (K : ℕ) (x : ZMod n) (k : κ₁), U K x (Sum.inl (Sum.inl k)) = ∑ x_1 ∈ range K, (1 - b ^ 2 * s₁ k) ^ x_1 • b • W₁ k • wmul (X (x + ↑x_1))
  --> h2 : ∀ (K : ℕ) (x : ZMod n) (k : κ₂), U K x (Sum.inl (Sum.inr k)) = ∑ x_1 ∈ range K, (1 - b ^ 2 * s₂ k) ^ x_1 • ∑ a₁, b • W₂ k a₁ • (wmul (X (x + ↑x_1)) * U (K - (x_1 + 1)) (x + ↑x_1 + 1) (Sum.inl (Sum.inl a₁)))
  --> h3 : ∀ (K : ℕ) (x : ZMod n) (k : κ₃), U K x (Sum.inr k) = ∑ x_1 ∈ range K, (1 - b ^ 2 * s₃ k) ^ x_1 • ∑ a₂, b • W₃ k a₂ • (wmul (X (x + ↑x_1)) * U (K - (x_1 + 1)) (x + ↑x_1 + 1) (Sum.inl (Sum.inr a₂)))
  conv_lhs => simp [potMpo, xiMpo, xi_self]
  --> ⊢ ∑ x, ∑ a₂, b • W₄ a₂ • (wmul (X x) * U K (x + 1) (Sum.inr a₂)) = …
  simp only [h1, h2, h3, mul_sum, smul_sum, sum_univ_range, mul_smul_comm, smul_smul, map_sum, map_smul]
  have sub {A : ℕ} {f g : ℕ → Module.End ℝ (Fock (ZMod n))} (h : A ≤ K + 1) (h0 : ∀ d, A ≤ d → g d = 0)
      (h1 : ∀ d < A, f d = g d) : ∑ d ∈ range A, f d = ∑ d ∈ range (K + 1), g d :=
    sum_subset_zero_on_sdiff (range_mono h) (by simp +contextual [h0]) (by simpa using h1)
  iterate 3
    refine sub (by omega) (fun _ _ => ?_) fun _ _ => ?_
    · repeat refine sum_eq_zero fun _ _ => ?_
      rw [if_neg (by omega), mul_zero, zero_smul]
  --> x✝⁴ : x✝⁵ < K;  x✝² : x✝³ < K - (x✝⁵ + 1);  x✝ : x✝¹ < K - (x✝⁵ + 1) - (x✝³ + 1)  ⊢ (long)
  refine sum_congr rfl fun x _ => ?_
  --> x✝⁵ : x✝⁶ < K;  x✝³ : x✝⁴ < K - (x✝⁶ + 1);  x✝¹ : x✝² < K - (x✝⁶ + 1) - (x✝⁴ + 1);  x : ZMod n
  --> x✝ : x ∈ univ  ⊢ (long)
  rw [if_pos (by omega), wmul_legs x (by omega)]
  simp only [← sum_smul, mul_sum]
  congr 1
  --> ⊢ ∑ i, ∑ i_1, ∑ i_2, b * (W₄ i * ((1 - b ^ 2 * s₃ i) ^ x✝⁶ * (b * (W₃ i i_1 * ((1 - b ^ 2 * s₂ i_1) ^ x✝⁴ * (b * (W₂ i_1 i_2 * ((1 - b ^ 2 * s₁ i_2) ^ x✝² * (b * W₁ i_2))))))))) = ∑ x, ∑ x_1, ∑ i, (b ^ 2) ^ 2 * (W₄ x * ((1 - b ^ 2 * s₃ x) ^ x✝⁶ * (W₃ x x_1 * ((1 - b ^ 2 * s₂ x_1) ^ x✝⁴ * (W₂ x_1 i * ((1 - b ^ 2 * s₁ i) ^ x✝² * W₁ i))))))
  exact sum_congr rfl fun _ _ => sum_congr rfl fun _ _ => sum_congr rfl fun _ _ => by ring

theorem op_fineMpo {K : ℕ} (hK : K < n) : fineMpo.op b n K = wmul (mpoPoly (b ^ 2) n (K + 1)) +
    dGamma (circ n fun k => kinW0 + ∑ m ∈ range kinM, kinW m * geomSymb (b ^ 2) (kinS m) n K k) := by
  rw [fineMpo, op_sum, op_kinMpo _ _ _ _ hK, op_potMpo _ _ _ _ _ _ _ _ hK]
  simp only [mpoPoly, mpoCoef, sum_range (n := kerM), sum_range (n := kinM), Matrix.of_apply]

def Represents (H : CMpo κ) (L εV εK : ℝ) : Prop :=
  ForLarge fun n _ => ∃ J, IsRoot L n J ∧ ∀ (K : ℕ) (b : ℝ), 60 ≤ L / n * K → K < n → L / n = b ^ 2 →
    ∃ (P : Fock (ZMod n)) (σ : ℕ → ℝ), ham L n disp J = H.op b n K + wmul P + dGamma (circ n σ) ∧ P.IsHomogeneous 4 ∧
      ‖P‖ ≤ εV ∧ ∀ k, |σ k| ≤ disp (khat2 L n k) ∧ |σ k| ≤ εK * (1 + khat2 L n k)

theorem isHomogeneous_mpoPoly (a : ℝ) (K : ℕ) : (mpoPoly a n K).IsHomogeneous 4 :=
  (homogeneousSubmodule _ ℝ 4).smul_mem _ <| sum_mem fun _ _ => sum_mem fun _ _ => sum_mem fun _ _ => sum_mem fun _ _ =>
    Submodule.smul_mem _ _ <| (isHomogeneous_X ..).mul <| (isHomogeneous_X ..).mul <|
      (isHomogeneous_X ..).mul (isHomogeneous_X ..)

theorem represents_fine {L εV εK : ℝ} (hL : 0 < L) (hε : εK ≤ 1 / 2) (hs : ∀ m < kinM, 1 < kinS m ∧ 0 < kinW m)
    (hd : ∀ u, 0 ≤ u → |disp u - dispM u| ≤ εK * (1 + u) ∧ dispM u ≤ 1.9 * disp u)
    (hV : ForLarge fun n _ => ∃ J, IsRoot L n J ∧
      ∀ K : ℕ, 60 ≤ L / n * K → K ≤ n → ‖potPoly L J - mpoPoly (L / n) n K‖ ≤ εV) :
    Represents fineMpo L εV (εK + 1e-25) := by
  obtain ⟨n₀, hV⟩ := hV
  --> n₀ : ℕ;  hV : ∀ (n : ℕ) [inst : NeZero n], n₀ ≤ n → (fun n x => …) n inst
  have ev (c) {ε : ℝ} (h : 0 < ε) : ∀ᶠ n : ℕ in atTop, L / n * c ≤ ε :=
    ((tendsto_const_div_atTop_nhds_zero_nat L).mul_const c).eventually_le_const (by simpa)
  obtain ⟨n₁, h1⟩ := eventually_atTop.1 <| ((range kinM).eventually_all.2 fun m _ => ev (kinS m) one_half_pos).and
    (ev (∑ m ∈ range kinM, kinW m * kinS m) (ε := 1e-27) (by norm_num))
  --> n₁ : ℕ
  --> h1 : ∀ (b : ℕ), n₁ ≤ b → (∀ i ∈ range kinM, L / ↑b * kinS i ≤ 1 / 2) ∧ L / ↑b * ∑ m ∈ range kinM, kinW m * kinS m ≤ 1e-27
  refine ⟨n₀ + n₁, fun n _ hn => ?_⟩
  --> n : ℕ;  x✝ : NeZero n;  hn : n₀ + n₁ ≤ n
  --> ⊢ (fun n x => ∃ J, IsRoot L n J ∧ ∀ (K : ℕ) (b : ℝ), 60 ≤ L / ↑n * ↑K → K < n → L / ↑n = b ^ 2 → ∃ P σ, ham L n disp J = fineMpo.op b n K + wmul P + dGamma (circ n σ) ∧ IsHomogeneous P 4 ∧ ‖P‖ ≤ εV ∧ ∀ (k : ℕ), |σ k| ≤ disp (khat2 L n k) ∧ |σ k| ≤ (εK + 1e-25) * (1 + khat2 L n k)) n x✝
  obtain ⟨J, hJ, hV⟩ := hV n (by omega)
  --> J : Matrix (ZMod n) (ZMod n) ℝ;  hJ : IsRoot L n J
  --> hV : ∀ (K : ℕ), 60 ≤ L / ↑n * ↑K → K ≤ n → ‖potPoly L J - mpoPoly (L / ↑n) n K‖ ≤ εV
  --> ⊢ ∃ J, IsRoot L n J ∧ ∀ (K : ℕ) (b : ℝ), 60 ≤ L / ↑n * ↑K → K < n → L / ↑n = b ^ 2 → ∃ P σ, ham L n disp J = fineMpo.op b n K + wmul P + dGamma (circ n σ) ∧ IsHomogeneous P 4 ∧ ‖P‖ ≤ εV ∧ ∀ (k : ℕ), |σ k| ≤ disp (khat2 L n k) ∧ |σ k| ≤ (εK + 1e-25) * (1 + khat2 L n k)
  obtain ⟨h1, h2⟩ := h1 n (by omega)
  --> h1 : ∀ i ∈ range kinM, L / ↑n * kinS i ≤ 1 / 2
  --> h2 : L / ↑n * ∑ m ∈ range kinM, kinW m * kinS m ≤ 1e-27
  refine ⟨J, hJ, fun K b hK hn hb => ⟨potPoly L J - mpoPoly (L / n) n (K + 1), fun k => disp (khat2 L n k) -
    (kinW0 + ∑ m ∈ range kinM, kinW m * geomSymb (L / n) (kinS m) n K k), ?_,
    (isHomogeneous_potPoly L J).sub (isHomogeneous_mpoPoly ..), hV _ (hK.trans (by gcongr; omega)) hn, fun k => ?_⟩⟩
  --> K : ℕ;  b : ℝ;  hK : 60 ≤ L / ↑n * ↑K;  hn : K < n;  hb : L / ↑n = b ^ 2
  --> ⊢ ham L n disp J = fineMpo.op b n K + wmul (potPoly L J - mpoPoly (L / ↑n) n (K + 1)) + dGamma (circ n fun k => disp (khat2 L n k) - (kinW0 + ∑ m ∈ range kinM, kinW m * geomSymb (L / ↑n) (kinS m) n K k))
  · rw [op_fineMpo _ hn, ← hb, ← circ_sub, dGamma_sub, map_sub, ham, kin, pot_eq_wmul]; /-> ⊢ dGamma (circ n fun k => disp (khat2 L n k)) + wmul (potPoly L J) = wmul (mpoPoly (L / ↑n) n (K + 1)) + dGamma (circ n fun k => kinW0 + …) + (wmul (potPoly L J) - wmul (mpoPoly (L / ↑n) n (K + 1))) + (dGamma (circ n fun k => disp (khat2 L n k)) - dGamma (circ n fun k => kinW0 + ∑ m ∈ range kinM, kinW m * geomSymb (L / ↑n) (kinS m) n K k)) -/ abel
  --> K : ℕ;  b : ℝ;  hK : 60 ≤ L / ↑n * ↑K;  hn : K < n;  hb : L / ↑n = b ^ 2;  k : ℕ
  --> ⊢ |(fun k => disp (khat2 L n k) - (kinW0 + ∑ m ∈ range kinM, kinW m * geomSymb (L / ↑n) (kinS m) n K k)) k| ≤ disp (khat2 L n k) ∧ |(fun k => disp (khat2 L n k) - (kinW0 + ∑ m ∈ range kinM, kinW m * geomSymb (L / ↑n) (kinS m) n K k)) k| ≤ (εK + 1e-25) * (1 + khat2 L n k)
  have h0 : 1 - kinW0 ≤ εK := by simpa [dispM, disp] using (abs_le.1 (hd 0 le_rfl).1).2
  have h3 : ∑ m ∈ range kinM, kinW m * (1 / (1 + kinS m ^ 2)) ≤ 4 := by
    have h1 := (abs_le.1 (hd 1 zero_le_one).1).1
    --> h1 : -(εK * (1 + 1)) ≤ disp 1 - dispM 1
    have : √(1 + 1) ≤ 2 := sqrt_le_iff.2 (by norm_num)
    rw [dispM, disp] at h1
    --> h1 : -(εK * (1 + 1)) ≤ √(1 + 1) - (kinW0 + ∑ m ∈ range kinM, kinW m * (1 / (1 + kinS m ^ 2)))
    generalize ∑ m ∈ range kinM, kinW m * (1 / (1 + kinS m ^ 2)) = S at h1 ⊢
    --> S : ℝ;  h1 : -(εK * (1 + 1)) ≤ √(1 + 1) - (kinW0 + S)  ⊢ S ≤ 4
    linarith only [h0, h1, this, hε]
  have h4 : |kinW0 + ∑ m ∈ range kinM, kinW m * geomSymb (L / n) (kinS m) n K k - dispM (khat2 L n k)| ≤
      L / n * ∑ m ∈ range kinM, kinW m * kinS m + 2e-26 * ∑ m ∈ range kinM, kinW m * (1 / (1 + kinS m ^ 2)) := by
    rw [dispM, add_sub_add_left_eq_sub, ← sum_sub_distrib, mul_sum, mul_sum, ← sum_add_distrib]
    --> ⊢ |∑ x ∈ range kinM, (kinW x * geomSymb (L / ↑n) (kinS x) n K k - kinW x * (khat2 L n k / (khat2 L n k + kinS x ^ 2)))| ≤ ∑ x ∈ range kinM, (L / ↑n * (kinW x * kinS x) + 2e-26 * (kinW x * (1 / (1 + kinS x ^ 2))))
    refine (abs_sum_le_sum_abs _ _).trans (sum_le_sum fun m hm => ?_)
    --> m : ℕ;  hm : m ∈ range kinM
    --> ⊢ |kinW m * geomSymb (L / ↑n) (kinS m) n K k - kinW m * (khat2 L n k / (khat2 L n k + kinS m ^ 2))| ≤ L / ↑n * (kinW m * kinS m) + 2e-26 * (kinW m * (1 / (1 + kinS m ^ 2)))
    obtain ⟨hs, hw⟩ := hs m (mem_range.1 hm)
    --> hs : 1 < kinS m;  hw : 0 < kinW m
    rw [← mul_sub, abs_mul, abs_of_pos hw]
    --> ⊢ kinW m * |geomSymb (L / ↑n) (kinS m) n K k - khat2 L n k / (khat2 L n k + kinS m ^ 2)| ≤ …
    linarith [mul_le_mul_of_nonneg_left (abs_geomSymb_sub_le hL hs.le (h1 m hm) hK k) hw.le]
  have hu : 0 ≤ khat2 L n k := sq_nonneg _
  have : 1 ≤ disp (khat2 L n k) := one_le_sqrt.2 (by linarith)
  obtain ⟨h5, h6⟩ := hd _ hu
  --> h5 : |disp (khat2 L n k) - dispM (khat2 L n k)| ≤ εK * (1 + khat2 L n k)
  --> h6 : dispM (khat2 L n k) ≤ 1.9 * disp (khat2 L n k)
  have : kinW0 ≤ dispM (khat2 L n k) :=
    le_add_of_nonneg_right (sum_nonneg fun m hm => mul_nonneg (hs m (mem_range.1 hm)).2.le (by positivity))
  grw [h2, h3] at h4
  --> h4 : … ≤ 1e-27 + 2e-26 * 4
  simp only [abs_le] at h4 h5 ⊢
  --> h4 : -(1e-27 + 2e-26 * 4) ≤ … ∧ kinW0 + ∑ m ∈ range kinM, kinW m * geomSymb (L / ↑n) (kinS m) n K k - dispM (khat2 L n k) ≤ 1e-27 + 2e-26 * 4
  --> h5 : -(εK * (1 + khat2 L n k)) ≤ … ∧ disp (khat2 L n k) - dispM (khat2 L n k) ≤ εK * (1 + khat2 L n k)
  --> ⊢ (-disp (khat2 L n k) ≤ … ∧ … ≤ disp (khat2 L n k)) ∧ -((εK + 1e-25) * (1 + khat2 L n k)) ≤ disp (khat2 L n k) - (kinW0 + ∑ m ∈ range kinM, kinW m * geomSymb (L / ↑n) (kinS m) n K k) ∧ disp (khat2 L n k) - (kinW0 + ∑ m ∈ range kinM, kinW m * geomSymb (L / ↑n) (kinS m) n K k) ≤ (εK + 1e-25) * (1 + khat2 L n k)
  clear h2 h3 hK hb hn
  --> hn : n₀ + n₁ ≤ n
  refine ⟨⟨?_, ?_⟩, ?_, ?_⟩ <;> linarith

end Phi.Mpo
end

section -- Coarse.Glue
/-! The tables of `Med.py` and `Num.py` are the matrices of `Gram.lean`. -/

namespace Phi.Coarse
open Real Finset Numerics Ker Matrix Filter Topology
noncomputable section

variable (hD : Facts_Coarse_Data) (hM : Facts_Coarse_Med) {t k : ℕ} {ρ : ℝ}

lemma le_medS (h : Facts_Coarse_Med) (j : ℕ) {m : ℕ} (hm : m < medM) : j ≤ medS j m :=
  le_add_of_nonneg_right (h.1 _ (j.mod_lt two_pos) m hm)

def mat (f : ℕ → ℕ → ℝ) : Matrix (Fin cmN) (Fin cmN) ℝ := of (f · ·)

def pair : Pair (Fin cmN) := ⟨(cmS · ·), fun k => mat (cmW 4 k), fun k => mat (cmW 0 k), fun i => if i.1 = 0 then 1 else 0, rfl, rfl,
  fun (k + 1) hk i => by
    --> ⊢ 1 ≤ cmS (k + 1) ↑i
    rw [cmS, if_neg (by omega)]
    --> ⊢ 1 ≤ if ↑i < coK (k + 1) then coS (k + 1) ↑i else if ↑i < cmK then 1 else medS (k + 1) (↑i - cmK)
    split_ifs with h
    --> h : ↑i < coK (k + 1)  ⊢ 1 ≤ coS (k + 1) ↑i
    exacts [(one_lt_coS hD h).le, le_rfl, le_trans (by simp) (le_medS hM _ (by have : i < cmK + medM := i.2; /-> h : ¬↑i < coK (k + 1);  h✝ : ¬↑i < cmK  ⊢ ↑i - cmK < medM -/ omega))]⟩

lemma mul_mat (h : Facts_Coarse_Num) (t k f) (ht : t < 5 ∧ k < 4 := by omega) :
    mat f * (mat (cmW t k))ᵀ = mat fun j i => ∑ m ∈ range (cmLen t k i), cmW t k i m * f j m := ext fun j i => by
  --> ⊢ (mat f * (mat (cmW t k))ᵀ) j i = mat (fun j i => ∑ m ∈ range (cmLen t k i), cmW t k i m * f j m) j i
  refine .symm ((sum_subset (range_mono (min_le_left ..)) fun m hm hl => ?_).trans ((sum_range _).trans (sum_congr rfl fun _ _ => mul_comm ..)))
  --> m : ℕ;  hm : m ∈ range cmN
  --> hl : m ∉ range (min cmN (if k = 0 then 1 else if k = 3 ∧ 0 < ↑i ∨ t = 0 ∧ k = 1 ∧ cmK ≤ ↑i ∨ t = 4 ∧ k < 3 ∧ ↑i < cmK then 0 else if t = 0 ∨ t = 2 ∧ k < 3 ∧ ↑i < cmK then cmK else cmN))
  --> ⊢ cmW t k (↑i) m * f (↑j) m = 0
  rw [(h.2.1 t ht.1 k ht.2 i i.2 m (mem_range.1 hm)).resolve_left (mem_range.not.1 hl), zero_mul]

lemma mat_mul (h : Facts_Coarse_Num) (t k f) (ht : t < 5 ∧ k < 4 := by omega) :
    mat (cmW t k) * mat f = mat fun i j => ∑ m ∈ range (cmLen t k i), cmW t k i m * f m j :=
  transpose_injective ((transpose_mul ..).trans (mul_mat h t k (flip f)))

lemma gram_eq (h : Facts_Coarse_Num) (P : Pair (Fin cmN)) (c t) (hk : k < 4) (ht : t < 2 := by decide)
    (hv : P.v = fun i => if i.1 = 0 then 1 else 0 := by rfl) (hR : P.R = fun k => mat (cmW t k) := by rfl)
    (hs : ∀ k i, P.s k i - shift coKappa (c + t) k = cmRate c t k i := by intros; rfl) : P.gram (shift coKappa (c + t)) k = mat (cmG c t k) := by
  induction k with
  --> hk : 0 < 4  ⊢ P.gram (shift coKappa (c + t)) 0 = mat (cmG c t 0)
  | zero => ext; /-> i✝ j✝ : Fin cmN  ⊢ P.gram (shift coKappa (c + t)) 0 i✝ j✝ = mat (cmG c t 0) i✝ j✝ -/ simp [Pair.gram, vecMulVec, hv, mat, cmG, cmG0, ← ite_and, and_comm]
  | succ k ih =>
    --> ih : k < 4 → P.gram (shift coKappa (c + t)) k = mat (cmG c t k);  hk : k + 1 < 4
    --> ⊢ P.gram (shift coKappa (c + t)) (k + 1) = mat (cmG c t (k + 1))
    simp only [Pair.gram, ih (by omega), hR, mul_mat h t k, mat_mul h t k, zero_add, hs]
    --> ⊢ cauchy (fun x => cmRate c t (k + 1) ↑x) (fun x => cmRate c t (k + 1) ↑x) (mat fun i j => ∑ m ∈ range (cmLen t k i), cmW t k i m * ∑ m_1 ∈ range (cmLen t k j), cmW t k j m_1 * cmG c t k m m_1) = mat (cmG c t (k + 1))
    obtain _ | _ | _ | _ := k <;> first | omega | rfl

lemma gram_mul (h : Facts_Coarse_Num) (c) (hk : k < 4) :
    (pair hD hM).gram (shift coKappa c) k * ((pair hD hM).U k)ᵀ = mat (flip (cmUG c 0 k)) :=
  congr($(gram_eq h (pair hD hM) c 0 hk) * _).trans (mul_mat h 2 k _)

lemma form_eq (h : Facts_Coarse_Num) (c) {X} {Y : ℕ → ℕ → ℕ → ℝ} (H : ∀ k < 4, X k = mat (Y k)) : (pair hD hM).form (shift coKappa (c + 1)) X =
    ∑ k ∈ range 4, ∑ i ∈ range cmN, ∑ j ∈ range cmN, cmUG c 1 (3 - k) i j * Y k i j := sum_congr rfl fun k hk => by
  --> ⊢ ((pair hD hM).mirror.gram (shift coKappa (c + 1)) (3 - k) * ((pair hD hM).U k * X k)).trace = ∑ i ∈ range cmN, ∑ j ∈ range cmN, cmUG c 1 (3 - k) i j * Y k i j
  rw [mem_range] at hk
  --> hk : k < 4
  rw [H k hk, gram_eq h _ c 1 (by omega), ← mul_assoc, show (pair hD hM).U k = (mat (cmW 3 (3 - k)))ᵀ by interval_cases k <;> rfl,
    mul_mat h _ _ _, sum_comm]
  --> ⊢ ((mat fun j i => ∑ m ∈ range (cmLen 3 (3 - k) i), cmW 3 (3 - k) i m * cmG c 1 (3 - k) j m) * mat (Y k)).trace = ∑ y ∈ range cmN, ∑ x ∈ range cmN, cmUG c 1 (3 - k) x y * Y k x y
  simp only [sum_range (n := cmN)]; /-> ⊢ … = ∑ i, ∑ i_1, cmUG c 1 (3 - k) ↑i_1 ↑i * Y k ↑i_1 ↑i -/ rfl

lemma form_cross (h : Facts_Coarse_Num) (c lam) :
    (pair hD hM).form (shift coKappa (c + 1)) ((pair hD hM).cross (shift coKappa c) lam) = cmForm c lam := by
  refine form_eq hD hM h c fun k hk => ?_
  --> k : ℕ;  hk : k < 4  ⊢ (long)
  simp only [Pair.cross, zero_add]
  induction k <;> rw [chain, gram_mul hD hM h c hk]
  --> hk : 0 < 4  ⊢ (long)
  · rfl
  --> hk : n✝ + 1 < 4  ⊢ (long)
  rename_i k ih
  --> hk : k + 1 < 4  ⊢ (long)
  have e (f) : (pair hD hM).R k * (mat f * ((pair hD hM).L (k + 1))ᵀ) = mat fun i j => if cmLen 4 (k + 1) j = 0 then 0 else
      ∑ m ∈ range (cmLen 0 k i), cmW 0 k i m * ∑ l ∈ range (cmLen 4 (k + 1) j), cmW 4 (k + 1) j l * f m l := by
    simp only [pair, mul_mat h 4 (k + 1), mat_mul h 0 k]
    --> ⊢ (mat fun i j => ∑ m ∈ range (cmLen 0 k i), cmW 0 k i m * ∑ m_1 ∈ range (cmLen 4 (k + 1) j), cmW 4 (k + 1) j m_1 * f m m_1) = …
    congr! 3; /-> ⊢ ∑ m ∈ range (cmLen 0 k x✝¹), cmW 0 k x✝¹ m * ∑ m_1 ∈ range (cmLen 4 (k + 1) x✝), cmW 4 (k + 1) x✝ m_1 * f m m_1 = if cmLen 4 (k + 1) x✝ = 0 then 0 else ∑ m ∈ range (cmLen 0 k x✝¹), cmW 0 k x✝¹ m * ∑ l ∈ range (cmLen 4 (k + 1) x✝), cmW 4 (k + 1) x✝ l * f m l -/ simp +contextual
  rw [ih (by omega), e]
  obtain _ | _ | _ | _ := k <;> first | omega | rfl

lemma coef_eq (h : Facts_Coarse_Num) (W : ℕ → ℕ → ℕ → ℝ) (a x y z) : (pair hD hM).coef (fun k => mat (W k)) a x y z =
    ∑ i ∈ range cmN, W 3 0 i * ((1 - a * cmS 3 i) ^ x * ∑ j ∈ range cmN, W 2 i j * ((1 - a * cmS 2 j) ^ y *
      ∑ k ∈ range cmN, W 1 j k * ((1 - a * cmS 1 k) ^ z * W 0 k 0))) := by
  have : NeZero cmN := .of_pos (Nat.add_pos_left h.1.1 _)
  simp [Pair.coef, pair, mat, mulVec, dotProduct, sum_range]

lemma le_cmK : coK 1 ≤ cmK ∧ coK 2 ≤ cmK ∧ coK 3 ≤ cmK := by simp [cmK]

lemma op_coPotMpo (h : Facts_Coarse_Num) (b) {n K} [NeZero n] (hK : K < n) :
    coPotMpo.op b n K = Fock.wmul (polyOf (b ^ 2) n (K + 1) ((pair hD hM).coef (pair hD hM).R (b ^ 2))) := by
  rw [coPotMpo, Mpo.op_potMpo _ _ _ _ _ _ _ _ hK, polyOf]
  congr! 8
  --> x✝³ : ZMod n;  a✝⁴ : x✝³ ∈ univ;  a✝³ : x✝² ∈ range (K + 1);  a✝² : x✝¹ ∈ range (K + 1)
  --> a✝¹ : x✝ ∈ range (K + 1);  a✝ : x✝² + x✝¹ + x✝ + 4 ≤ K + 1
  --> ⊢ ∑ i, coW4 ↑i * ((1 - b ^ 2 * coS 3 ↑i) ^ x✝² * ∑ j, of (fun x1 x2 => coW3 ↑x1 ↑x2) i j * ((1 - b ^ 2 * coS 2 ↑j) ^ x✝¹ * ∑ k, of (fun x1 x2 => coW2 ↑x1 ↑x2) j k * ((1 - b ^ 2 * coS 1 ↑k) ^ x✝ * coS 1 ↑k))) = (pair hD hM).coef (pair hD hM).R (b ^ 2) x✝² x✝¹ x✝
  have e (k) (hk : k ≤ cmK) (f : ℕ → ℝ) : (∑ i ∈ range cmN, if i < k then f i else 0) = ∑ i : Fin k, f i := by
    rw [← sum_range, ← sum_filter, cmN]; congr; ext; simp; /-> ⊢ a✝ < k → a✝ < cmK + medM -/ omega
  exact .symm ((coef_eq hD hM h ..).trans (by
    --> ⊢ ∑ i ∈ range cmN, cmW 0 3 0 i * ((1 - b ^ 2 * cmS 3 i) ^ x✝² * ∑ j ∈ range cmN, cmW 0 2 i j * ((1 - b ^ 2 * cmS 2 j) ^ x✝¹ * ∑ k ∈ range cmN, cmW 0 1 j k * ((1 - b ^ 2 * cmS 1 k) ^ x✝ * cmW 0 0 k 0))) = …
    simp only [cmW, cmR, reduceIte, Nat.reduceEqDiff, ↓ite_zero_mul, ↓e, le_cmK]; /-> ⊢ ∑ i, coW4 ↑i * ((1 - b ^ 2 * cmS 3 ↑i) ^ x✝² * ∑ i_1, (if ↑i < coK (2 + 1) then coW3 ↑i ↑i_1 else if ↑i < cmK ∨ False then 0 else 3 / 4 * cmB 2 (↑i - cmK) ↑i_1) * ((1 - b ^ 2 * cmS 2 ↑i_1) ^ x✝¹ * ∑ i, (if ↑i_1 < coK (1 + 1) then coW2 ↑i_1 ↑i else if ↑i_1 < cmK ∨ True then 0 else 3 / 4 * cmB 1 (↑i_1 - cmK) ↑i) * ((1 - b ^ 2 * cmS 1 ↑i) ^ x✝ * if ↑i < coK 1 then coS 1 ↑i else 0))) = … -/ simp [cmS, e, le_cmK]))

lemma coef_med (h : Facts_Coarse_Num) (a x y z) : (pair hD hM).coef (pair hD hM).L a x y z =
    ∑ i ∈ range medM, medW4 i * ((1 - a * medS 3 i) ^ x * ∑ j ∈ range medM, medW3 i j * ((1 - a * medS 2 j) ^ y *
      ∑ k ∈ range medM, medW2 j k * ((1 - a * medS 1 k) ^ z * medW1 k))) := by
  refine (coef_eq hD hM h ..).trans ?_
  --> ⊢ ∑ i ∈ range cmN, cmW 4 3 0 i * ((1 - a * cmS 3 i) ^ x * ∑ j ∈ range cmN, cmW 4 2 i j * ((1 - a * cmS 2 j) ^ y * ∑ k ∈ range cmN, cmW 4 1 j k * ((1 - a * cmS 1 k) ^ z * cmW 4 0 k 0))) = …
  have e (k i) (hk : k ≤ cmK) : ¬ cmK + i < k := by omega
  simp only [cmN, sum_range_add]
  simp [sum_range, cmW, cmL, cmS, cmMed, e, le_cmK]

lemma med_close (h : Facts_Coarse_Num) : ∀ᶠ a in 𝓝[>] 0, ∀ᶠ N in atTop,
    SqLe a 3 (fun x => ∑ y ∈ range N, a * four (kern a) (kern a) y x - (pair hD hM).coef (pair hD hM).L a x.1 x.2.1 x.2.2.1 / 6) (2 * medErr + 1e-58) := by
  have hs (j) (m) (hm : m < medM) : 0 < medS (j + 1) m := lt_of_lt_of_le (by positivity) (le_medS hM _ hm)
  have g1 : (fun k l => medG1 l k) = fun k l => sand 1 (fun k _ => medW1 k) (fun _ _ => 1) k l / (medS 1 k + medS 1 l) := by
    simp [medG1, medH1, sand, mulW]
  --> g1 : (fun k l => medG1 l k) = fun k l => sand 1 (fun k x => medW1 k) (fun x x_1 => 1) k l / (medS 1 k + medS 1 l)
  have h2 (k l) : medH2 k l = sand medM medW2 (fun k l => medG1 l k) k l := by
    rw [← sand_max (by simp [medG1, medH1, mul_comm, add_comm]), medH2, medLow2, if_pos min_le_max]; /-> ⊢ ∑ m ∈ range medM, medW2 (min k l) m * medT2 (max k l) m = sand medM medW2 (fun k l => medG1 l k) (max k l) (min k l) -/ rfl
  have h3 (k l) : medH3 k l = sand medM medW3 (fun k l => medG2 l k) k l := by
    rw [← sand_max (by simp [medG2, medH2, max_comm, min_comm, add_comm]), medH3, medLow3, if_pos min_le_max]; /-> ⊢ ∑ m ∈ range medM, medW3 (min k l) m * medT3 (max k l) m = sand medM medW3 (fun k l => medG2 l k) (max k l) (min k l) -/ rfl
  have := coef_close (B := medErr) _ medW2 medW3 _ (fun k l => medG2 l k) (hs 0) (hs 1) (hs 2) g1 (by simp only [medG2, h2])
    (abs_nonneg _) (le_of_eq_of_le (congrArg₂ _ (congrArg₂ _ ?_ ?_) ?_) (le_abs_self _))
  --> this : ∀ᶠ (a : ℝ) in 𝓝[>] 0, ∀ᶠ (N : ℕ) in atTop, SqLe a 3 (fun x => ∑ y ∈ range N, a * four (kern a) (kern a) y x - ∑ m ∈ range medM, (√(2 * (1 + medS (2 + 1) m)))⁻¹ * gap a (medS (2 + 1)) (mulW medM medW3 (gap a (medS (1 + 1)) (mulW medM medW2 (gap a (medS (0 + 1)) (mulW 1 (fun k x => medW1 k) fun x x_1 => 1))))) m x) (2 * medErr + 1e-58)
  · refine this.mono fun a h => h.mono fun N h => ?_
    --> a : ℝ
    --> h✝ : ∀ᶠ (N : ℕ) in atTop, SqLe a 3 (fun x => ∑ y ∈ range N, a * four (kern a) (kern a) y x - ∑ m ∈ range medM, (√(2 * (1 + medS (2 + 1) m)))⁻¹ * gap a (medS (2 + 1)) (mulW medM medW3 (gap a (medS (1 + 1)) (mulW medM medW2 (gap a (medS (0 + 1)) (mulW 1 (fun k x => medW1 k) fun x x_1 => 1))))) m x) (2 * medErr + 1e-58)
    --> N : ℕ
    --> h : SqLe a 3 (fun x => ∑ y ∈ range N, a * four (kern a) (kern a) y x - ∑ m ∈ range medM, (√(2 * (1 + medS (2 + 1) m)))⁻¹ * gap a (medS (2 + 1)) (mulW medM medW3 (gap a (medS (1 + 1)) (mulW medM medW2 (gap a (medS (0 + 1)) (mulW 1 (fun k x => medW1 k) fun x x_1 => 1))))) m x) (2 * medErr + 1e-58)
    convert h using 3
    --> x✝ : ℕ × ℕ × ℕ × Unit
    --> ⊢ (pair hD hM).coef (pair hD hM).L a x✝.1 x✝.2.1 x✝.2.2.1 / 6 = ∑ m ∈ range medM, (√(2 * (1 + medS (2 + 1) m)))⁻¹ * gap a (medS (2 + 1)) (mulW medM medW3 (gap a (medS (1 + 1)) (mulW medM medW2 (gap a (medS (0 + 1)) (mulW 1 (fun k x => medW1 k) fun x x_1 => 1))))) m x✝
    simp only [coef_med hD hM ‹_›, sum_div, medW4, gap, mulW, decay, sum_range_one, mul_one]
    exact sum_congr rfl fun _ _ => by ring
  --> ⊢ newErr 1 medM (fun x => 0) (medS (0 + 1)) (fun x x_1 => 1) (mulW 1 (fun k x => medW1 k) fun x x_1 => 1) (sand 1 (fun k x => medW1 k) fun x x_1 => 1) = medE1
  · simp [newErr, medE1, medH1, medPow, sand, mulW]
  --> ⊢ newErr medM medM (medS (0 + 1)) (medS (1 + 1)) (fun k l => medG1 l k) (mulW medM medW2 fun k l => medG1 l k) (sand medM medW2 fun k l => medG1 l k) = medE2
  · simp only [newErr, medE2, h2, medPow, medT2, mulW, one_div]
  --> ⊢ newErr medM medM (medS (1 + 1)) (medS (2 + 1)) (fun k l => medG2 l k) (mulW medM medW3 fun k l => medG2 l k) (sand medM medW3 fun k l => medG2 l k) = medE3
  · simp only [newErr, medE3, h3, medPow, medT3, mulW, one_div]

lemma le_coSup (M) : 1 ≤ coSup t ρ k M ∧
    ∀ N ≤ M, rise N (3 - k) * rise N k / (coWt t ρ (N + (3 - k)) * coWt (t + 1) ρ (N + k)) ≤ coSup t ρ k M := by
  induction M <;> rw [coSup] <;> simp_all [show coRise = rise from rfl, Nat.le_add_one_iff, or_imp]

def kern (t : Fin 2) : St.Kern := { coKern hD with
  c0 := cmC0 (2 * t)
  c := (cmC (2 * t) ·)
  c0_pos := by have := hD.2.2.2.1; unfold cmC0; /-> this : 0 < coC0  ⊢ 0 < if 2 * ↑t = 0 then coC0 else 1e-17 -/ positivity
  c_pos p := by have ⟨_, _⟩ : 0 < coLam p ∧ 0 < coC p := lam_pos (coKern hD) p; unfold cmC; positivity }

lemma soft_le {g u : ℝ} (hg : 0 < g) (hu : 0 ≤ u) : 1e-17 * g ≤ cmSoft g ∧ ((kern hD 1).symb u)⁻¹ * cmSoft g ≤ u + g := by
  have p (p : Fin coPoles) : 0 < coLam p ∧ 0 < cmC 2 p := lam_pos (kern hD 1) p
  rw [inv_mul_le_iff₀ (symb_pos _ hu), St.Kern.symb, add_mul, sum_mul, cmSoft, sum_range]
  --> ⊢ 1e-17 * g ≤ cmC0 2 * g + ∑ i, 2 * coLam ↑i * cmC 2 ↑i * min 1 (g / coLam ↑i ^ 2) ∧ cmC0 2 * g + ∑ i, 2 * coLam ↑i * cmC 2 ↑i * min 1 (g / coLam ↑i ^ 2) ≤ (kern hD 1).c0 * (u + g) + ∑ i, 2 * (kern hD 1).lam i * (kern hD 1).c i / ((kern hD 1).lam i ^ 2 + u) * (u + g)
  refine ⟨le_add_of_nonneg_right (sum_nonneg fun i _ => ?_), add_le_add (mul_le_mul_of_nonneg_left (le_add_of_nonneg_left hu) (kern hD 1).c0_pos.le)
    (sum_le_sum fun i _ => show _ ≤ 2 * coLam i * cmC 2 i / (coLam i ^ 2 + u) * _ from ?_)⟩ <;> have ⟨_, _⟩ := p i
  --> i : Fin coPoles;  x✝ : i ∈ univ;  left✝ : 0 < coLam ↑i;  right✝ : 0 < cmC 2 ↑i
  --> ⊢ 0 ≤ 2 * coLam ↑i * cmC 2 ↑i * min 1 (g / coLam ↑i ^ 2)
  · positivity
  --> i : Fin coPoles;  x✝ : i ∈ univ;  left✝ : 0 < coLam ↑i;  right✝ : 0 < cmC 2 ↑i
  --> ⊢ 2 * coLam ↑i * cmC 2 ↑i * min 1 (g / coLam ↑i ^ 2) ≤ 2 * coLam ↑i * cmC 2 ↑i / (coLam ↑i ^ 2 + u) * (u + g)
  rw [div_mul_eq_mul_div, le_div_iff₀ (by positivity), mul_assoc, mul_add, add_comm]
  --> ⊢ 2 * coLam ↑i * cmC 2 ↑i * (min 1 (g / coLam ↑i ^ 2) * u + min 1 (g / coLam ↑i ^ 2) * coLam ↑i ^ 2) ≤ 2 * coLam ↑i * cmC 2 ↑i * (u + g)
  gcongr
  --> ⊢ min 1 (g / coLam ↑i ^ 2) * u ≤ u
  exacts [mul_le_of_le_one_left hu inf_le_left, (le_div_iff₀ (by positivity)).1 inf_le_right]

include hD in
lemma adm (hρ : 1.5 ≤ ρ) (ht : t = 0 ∨ t = 2) : Adm (coWt t ρ) (coWt (t + 1) ρ) (coSup t ρ · 220) := by
  have := coMu_pos hD; have := coDelta_pos hD
  --> this✝ : 0 < coMu;  this : 0 < coDelta
  have h1 : 1 < ρ := by linarith
  have p (t N) : 0 < coWt t ρ N := by
    have := sub_pos.2 h1; have := sub_nonneg.2 (one_le_pow₀ (n := N) h1.le); have := sub_pos.2 (one_lt_pow₀ h1 N.add_one_ne_zero)
    --> this✝¹ : 0 < ρ - 1;  this✝ : 0 ≤ ρ ^ N - 1;  this : 0 < ρ ^ (N + 1) - 1
    have := (soft_le hD (g := 8 * (ρ ^ (N + 1) - 1) / (N + 1 : ℕ)) (by positivity) le_rfl).1.trans_lt' (c := 0) (by positivity)
    --> this : 0 < cmSoft (8 * (ρ ^ (N + 1) - 1) / ↑(N + 1))
    unfold coWt; /-> ⊢ 0 < if t = 0 then 1 else if t = 1 then ρ ^ N - 1 + (ρ - 1) ^ 2 / 2 else if t = 2 then cmSoft (8 * (ρ ^ (N + 1) - 1) / ↑(N + 1)) else if N < 2 then 1000 else 1 + coMu / coDelta * ↑(N - 2) -/ positivity
  refine ⟨p _, p _, fun k hk N => (le_or_gt N 220).elim ((le_coSup _).2 N) fun hN =>
    (div_le_one_of_le₀ ?_ (mul_pos (p ..) (p ..)).le).trans (le_coSup _).1⟩
  --> k : ℕ;  hk : k < 4;  N : ℕ;  hN : 220 < N
  --> ⊢ rise N (3 - k) * rise N k ≤ coWt t ρ (N + (3 - k)) * coWt (t + 1) ρ (N + k)
  have h2 (M) (hM : N ≤ M) : 1e17 * (N + 4) ^ 4 ≤ ρ ^ M - 1 := by
    grw [← pow_le_pow_right₀ h1.le hM, ← hρ]
    --> ⊢ 1e17 * (↑N + 4) ^ 4 ≤ 1.5 ^ N - 1
    refine Nat.le_induction (by norm_num) (fun N hN ih => ?_) N hN
    --> hN✝ : 220 < N✝;  hM : N✝ ≤ M;  hN : Nat.succ 220 ≤ N;  ih : 1e17 * (↑N + 4) ^ 4 ≤ 1.5 ^ N - 1
    --> ⊢ 1e17 * (↑(N + 1) + 4) ^ 4 ≤ 1.5 ^ (N + 1) - 1
    grw [show ((N + 1 : ℕ) + 4 : ℝ) ≤ 1.01 * (N + 4) by rify at hN ⊢; linarith only [hN], mul_pow, pow_succ _ N]
    --> ⊢ 1e17 * (1.01 ^ 4 * (↑N + 4) ^ 4) ≤ 1.5 ^ N * 1.5 - 1
    linarith only [ih, show (0 : ℝ) < 1.5 ^ N by positivity]
  have h3 (k) (hk : k < 4) : rise N k ≤ (N + 4) ^ k := by
    rw [pow_eq_prod_const, rise]; gcongr with i hi; norm_cast; rw [mem_range] at hi; /-> i : ℕ;  hi : i < k  ⊢ i + 1 ≤ 4 -/ omega
  grw [mul_le_mul (h3 (3 - k) (by omega)) (h3 k hk) (rise_pos ..).le (by positivity), ← pow_add, Nat.sub_add_cancel (by omega)]
  --> ⊢ (↑N + 4) ^ 3 ≤ coWt t ρ (N + (3 - k)) * coWt (t + 1) ρ (N + k)
  obtain rfl | rfl := ht <;> simp [coWt, show ¬ N + k < 2 by omega]
  --> ⊢ (↑N + 4) ^ 3 ≤ ρ ^ (N + k) - 1 + (ρ - 1) ^ 2 / 2
  · grw [← h2 _ (by omega), ← sq_nonneg, ← sub_nonneg]; ring_nf; /-> ⊢ 0 ≤ 25599999999999999936 + ↑N * 25599999999999999952 + ↑N ^ 2 * 9599999999999999988 + ↑N ^ 3 * 1599999999999999999 + ↑N ^ 4 * 100000000000000000 -/ positivity
  --> ⊢ (↑N + 4) ^ 3 ≤ cmSoft (8 * (ρ ^ (N + (3 - k) + 1) - 1) / (↑N + ↑(3 - k) + 1)) * (1 + coMu / coDelta * ↑(N + k - 2))
  have := sub_pos.2 (one_lt_pow₀ h1 (N + (3 - k)).add_one_ne_zero)
  --> this : 0 < ρ ^ (N + (3 - k) + 1) - 1
  grw [← (soft_le hD (by positivity) le_rfl).1, ← le_add_of_nonneg_right (a := (1 : ℝ)) (by positivity), ← h2 _ (by omega), Nat.sub_le 3 k,
    mul_one, mul_div, le_div_iff₀ (by positivity), ← sub_nonneg]
  --> ⊢ 0 ≤ 1e-17 * (8 * (1e17 * (↑N + 4) ^ 4)) - (↑N + 4) ^ 3 * (↑N + ↑3 + 1)
  ring_nf; /-> ⊢ 0 ≤ 1792 + ↑N * 1792 + ↑N ^ 2 * 672 + ↑N ^ 3 * 112 + ↑N ^ 4 * 7 -/ positivity

lemma small (h : Facts_Coarse_Num) (ℓ : ℝ) : ∀ᶠ a : ℝ in 𝓝[>] 0, ∀ (n K : ℕ) [NeZero n], 160 ≤ a * n → ℓ ≤ a * K →
    Small (0.095 * (1 + 0.0375 / coKappa)) (0.37 / ((2 * coKappa - 0.05) * (a * n))) (a * n) (kern hD)
      (polyOf a n (K + 1) ((pair hD hM).coef (pair hD hM).L a) - polyOf a n (K + 1) ((pair hD hM).coef (pair hD hM).R a))
      fun t => √(cmC0 (2 * t) * cmQ0 + ∑ p ∈ range coPoles, 2 * coLam p * cmC (2 * t) p * (cmPole p 0 + cmPole p 1)) +
        √((cmC0 (2 * t) + ∑ p ∈ range coPoles, 2 * coLam p * cmC (2 * t) p / (coLam p ^ 2 + 0)) * (40 * exp ((0.0375 - coKappa) * ℓ) * cmQ0)) := by
  have e (c) : (pair hD hM).plain coKappa c = cmPlain c := form_eq hD hM h c fun _ => gram_mul hD hM h c
  simp only [sum_range]
  --> ⊢ ∀ᶠ (a : ℝ) in 𝓝[>] 0, ∀ (n K : ℕ) [inst : NeZero n], 160 ≤ a * ↑n → ℓ ≤ a * ↑K → Small (95e-3 * (1 + 375e-4 / coKappa)) … (a * ↑n) (kern hD) … fun t => √(cmC0 (2 * ↑t) * cmQ0 + ∑ i, 2 * coLam ↑i * cmC (2 * ↑t) ↑i * (cmPole (↑i) 0 + cmPole (↑i) 1)) + √((cmC0 (2 * ↑t) + ∑ i, 2 * coLam ↑i * cmC (2 * ↑t) ↑i / (coLam ↑i ^ 2 + 0)) * …)
  exact (pair hD hM).small (kern hD) ⟨h.1.2.1, h.1.2.2.1⟩ (by rw [e, e, cmQ0]) h.2.2.1
    (fun _ p => by simp only [Pair.pole, form_cross hD hM h]; rfl) (fun _ p => ⟨(hD.2.2.1 p p.2).1, h.2.2.2.1 p p.2⟩) ℓ

end
end Phi.Coarse
end

section -- Coarse.Kin
/-! The interval checks: the `Kern`, and the kinetic error. -/

namespace Phi.Coarse
open Real Finset Numerics Ker

variable {u U x r B : ℝ} {t : ℕ}

lemma cover {N : ℕ} (h : B * r ^ N ≤ 1) (hu : 0 ≤ u) (h0 : 0 < r := by norm_num) (h1 : r < 1 := by norm_num) :
    B ≤ 1 + u ∨ ∃ i < N, 1 / r ^ (i + 1) * r ≤ 1 + u ∧ 1 + u ≤ 1 / r ^ (i + 1) := by
  obtain ⟨i, h2, h3⟩ := exists_nat_pow_near (le_add_of_nonneg_right hu) ((one_lt_inv₀ h0).2 h1)
  --> i : ℕ;  h2 : r⁻¹ ^ i ≤ 1 + u;  h3 : 1 + u < r⁻¹ ^ (i + 1)
  refine (le_or_gt N i).imp (fun hi => ?_) fun hi => ⟨i, hi, h2.trans_eq' (by rw [inv_pow, pow_succ]; field_simp), by simpa using h3.le⟩
  --> hi : N ≤ i  ⊢ B ≤ 1 + u
  grw [← h2, inv_pow, pow_le_pow_of_le_one h0.le h1.le hi, ← one_div, le_div_iff₀ (by positivity), h]

lemma low_le (h : U * r ≤ 1 + u ∧ 1 + u ≤ U) (hu : 0 ≤ u) (x) (e : 1 - x = r := by norm_num) : coLow U x ≤ coWeight u := by
  have h1 := max_le (le_add_of_nonneg_right hu) h.1
  --> h1 : max 1 (U * r) ≤ 1 + u
  grw [coLow, coWeight, softW, ← one_sub_mul, disp, e, ← (Lpa.thetaLo_le (log_le_log (by positivity) h1) (log_le_log (by positivity) h.2)).2, h1]
  --> ⊢ 0 ≤ 1 - lpa_theta (log (1 + u))
  exact sub_nonneg.2 (Lpa.clamp_mem _).2

lemma weight_top (h : Facts_Coarse_Num) (hu : 1000000000000000000000000000000 ≤ 1 + u) : 1e15 ≤ disp u ∧ disp u / 2 ≤ coWeight u := by
  obtain ⟨h1, h2, h3, -⟩ := h.2.2.2.2.2.2.2.2.1
  --> h1 : ∀ j < 17, lpa_knot j ≤ 60;  h2 : lpa_theta 60 ≤ 0.4;  h3 : coMu ≤ 10
  have h4 : 1e15 ≤ disp u := le_sqrt_of_sq_le (by linarith)
  have h5 : 60 ≤ log (1 + u) := by
    grw [le_log_iff_exp_le (by positivity), ← hu, ← Nat.cast_ofNat, ← exp_one_pow, exp_one_lt_three]; /-> ⊢ 3 ^ 60 ≤ 1000000000000000000000000000000 -/ norm_num
  have : lpa_theta (log (1 + u)) = lpa_theta 60 := congrArg lpa_clamp <| sum_congr rfl fun j hj => by
    --> j : ℕ;  hj : j ∈ range 16  ⊢ lpa_ramp j (log (1 + u)) = lpa_ramp j 60
    have := h1 (j + 1) (Nat.succ_lt_succ (mem_range.1 hj))
    --> this : lpa_knot (j + 1) ≤ 60
    simp [lpa_ramp, this, this.trans h5]
  grw [coWeight, softW, this, h2]
  --> ⊢ 1e15 ≤ disp u ∧ disp u / 2 ≤ disp u - 0.4 * disp u - coMu
  exact ⟨h4, by linarith⟩

lemma symb_eq (hD : Facts_Coarse_Data) : coSymb = (coKern hD).symb := funext fun _ => congrArg (coC0 + ·) (sum_range _)

lemma one_le_weight (hD : Facts_Coarse_Data) (h : Facts_Coarse_Num) (hu : 0 ≤ u) : 1 ≤ coWeight u * (coKern hD).symb u := by
  have := symb_pos (coKern hD) hu
  --> this : 0 < (coKern hD).symb u
  have key {U r x} (H : U * r ≤ 1 + u ∧ 1 + u ≤ U) (h1 : 1 ≤ coLow U x * coSymb (U - 1)) (e : 1 - x = r) : 1 ≤ coWeight u * (coKern hD).symb u := by
    have h2 := le_sub_iff_add_le'.2 H.2
    --> h2 : u ≤ U - 1
    rw [symb_eq hD] at h1
    --> h1 : 1 ≤ coLow U x * (coKern hD).symb (U - 1)
    have := pos_of_mul_pos_left (one_pos.trans_le h1) (symb_pos _ (hu.trans h2)).le
    --> this : 0 < coLow U x
    grw [← low_le H hu x e, ← symb_anti _ hu h2, ← h1]
  obtain H' | ⟨i, hi, H⟩ := cover h.2.2.2.2.2.2.2.1.1 hu
  on_goal 2 => exact key H (h.2.2.2.2.1.1 i hi) (by norm_num)
  --> H' : 10000000 ≤ 1 + u
  obtain H | ⟨i, hi, H⟩ := cover h.2.2.2.2.2.2.2.1.2 hu
  --> H : 10000000000000000000000000000000000000000000000 ≤ 1 + u
  · replace H := weight_top h (H.trans' (by norm_num))
    --> H : 1e15 ≤ disp u ∧ disp u / 2 ≤ coWeight u
    grw [← H.2, ← H.1, ← h.2.2.2.2.2.2.2.2.1.2.2.2.trans (c0_le_symb (coKern hD) hu)]; /-> ⊢ 1 ≤ 1e15 / 2 * 2e-15 -/ norm_num
  --> i : ℕ;  hi : i < 3500;  H : 1 / 0.97 ^ (i + 1) * 0.97 ≤ 1 + u ∧ 1 + u ≤ 1 / 0.97 ^ (i + 1)
  exact key H ((h.2.2.2.2.1.2 i hi).resolve_left (H'.trans H.2).not_gt) (by norm_num)

lemma root_eq (k) : coRoot k = cb k / (1 - 2 * k) := congrArg (· / _) (kinB_eq k)

lemma hasSum_root (h0 : 0 ≤ x) (h1 : x < 1) : HasSum (fun k => coRoot k * x ^ k) √(1 - x) := by
  rw [← hasSum_nat_add_iff' 1]
  --> ⊢ HasSum (fun n => coRoot (n + 1) * x ^ (n + 1)) (√(1 - x) - ∑ i ∈ range 1, coRoot i * x ^ i)
  convert! ((hasSum_nat_add_iff' 1).2 (hasSum_cb h0 h1)).sub ((hasSum_cb h0 h1).mul_left x) using 1
  --> ⊢ (fun n => coRoot (n + 1) * x ^ (n + 1)) = fun b => cb (b + 1) * x ^ (b + 1) - x * (cb b * x ^ b)
  · ext k
    --> k : ℕ  ⊢ coRoot (k + 1) * x ^ (k + 1) = cb (k + 1) * x ^ (k + 1) - x * (cb k * x ^ k)
    rw [root_eq, cb, Nat.cast_succ, show 1 - 2 * (k + 1 : ℝ) = -(2 * k + 1) by ring]
    --> ⊢ cb k * ((2 * ↑k + 1) / (2 * ↑k + 2)) / -(2 * ↑k + 1) * x ^ (k + 1) = cb k * ((2 * ↑k + 1) / (2 * ↑k + 2)) * x ^ (k + 1) - x * (cb k * x ^ k)
    field_simp; /-> ⊢ -(cb k * x ^ (k + 1)) = cb k * ((2 * ↑k + 1) * x ^ (k + 1) - 2 * (↑k + 1) * x * x ^ k) -/ ring
  --> ⊢ √(1 - x) - ∑ i ∈ range 1, coRoot i * x ^ i = (√(1 - x))⁻¹ - ∑ i ∈ range 1, cb i * x ^ i - x * (√(1 - x))⁻¹
  · simp [root_eq]; /-> ⊢ √(1 - x) - cb 0 = (√(1 - x))⁻¹ - cb 0 - x * (√(1 - x))⁻¹ -/ linear_combination -div_sqrt (x := 1 - x)

lemma abs_fun_sub_le (hs : ∀ m ∈ range (coTermN t), 0 < coTermS t m - 1) (hu : 0 ≤ u) (h : U * 0.97 ≤ 1 + u ∧ 1 + u ≤ U) :
    |coFun t u - coFun t (U - 1)| ≤ coVar t U := by
  have hU : 0 < U := by linarith
  obtain ⟨x, rfl⟩ : ∃ x, u = U * (1 - x) - 1 := ⟨1 - (1 + u) / U, by field_simp; /-> ⊢ u = U - (U - (1 + u)) - 1 -/ ring⟩
  --> ⊢ |coFun t (U * (1 - x) - 1) - coFun t (U - 1)| ≤ coVar t U
  have x0 : 0 ≤ x := le_of_mul_le_mul_left (by linarith) hU
  have x1 : x ≤ 0.03 := le_of_mul_le_mul_left (by linarith) hU
  unfold coVar; extract_lets r c
  --> r c : ℕ → ℝ
  --> ⊢ … ≤ ∑ k ∈ range 8, |↑(1 - t) * √U * coRoot (k + 1) - ∑ m ∈ range (coTermN t), c m * r m ^ (k + 1)| * 3e-2 ^ (k + 1) + (↑(1 - t) * √U + ∑ m ∈ range (coTermN t), |c m| * r m ^ 9) * 3e-2 ^ 9 / 0.97
  have r0 (m) (hm : m ∈ range (coTermN t)) : 0 ≤ r m := by have := hs m hm; /-> this : 0 < coTermS t m - 1 -/ positivity
  have r1 (m) (hm : m ∈ range (coTermN t)) : r m ≤ 1 := div_le_one_of_le₀ (le_add_of_nonneg_right (hs m hm).le) (add_pos hU (hs m hm)).le
  let co (k) := (1 - t : ℕ) * √U * coRoot k - ∑ m ∈ range (coTermN t), c m * r m ^ k
  obtain ⟨C, H⟩ : ∃ C, ∀ x ≥ 0, x < 1 → HasSum (fun k => co k * x ^ k) (coFun t (U * (1 - x) - 1) - C) := by
    refine ⟨(if t = 0 then -coKin0 else coMom0 0) + ∑ m ∈ range (coTermN t), coTermW t m, fun x x0 x1 => ?_⟩
    --> hu : 0 ≤ U * (1 - x✝) - 1;  h : U * 0.97 ≤ 1 + (U * (1 - x✝) - 1) ∧ 1 + (U * (1 - x✝) - 1) ≤ U
    --> x0✝ : 0 ≤ x✝;  x1✝ : x✝ ≤ 3e-2;  x0 : x ≥ 0;  x1 : x < 1
    --> ⊢ HasSum (fun k => co k * x ^ k) (coFun t (U * (1 - x) - 1) - ((if t = 0 then -coKin0 else coMom0 0) + ∑ m ∈ range (coTermN t), coTermW t m))
    have h1 (m hm) := mul_lt_one_of_nonneg_of_lt_one_right (r1 m hm) x0 x1
    --> h1 : ∀ m ∈ range (coTermN t), r m * x < 1
    convert! ((hasSum_root x0 x1).mul_left ((1 - t : ℕ) * √U)).sub (hasSum_sum fun m hm =>
      (hasSum_geometric_of_lt_one (mul_nonneg (r0 m hm) x0) (h1 m hm)).mul_left (c m)) using 1
    --> ⊢ (fun k => co k * x ^ k) = fun b => ↑(1 - t) * √U * (coRoot b * x ^ b) - ∑ i ∈ range (coTermN t), c i * (r i * x) ^ b
    · simp only [co, sub_mul, sum_mul, mul_pow, mul_assoc]
    --> ⊢ coFun t (U * (1 - x) - 1) - … = ↑(1 - t) * √U * √(1 - x) - ∑ i ∈ range (coTermN t), c i * (1 - r i * x)⁻¹
    rw [coFun, sum_congr rfl (g := fun m => coTermW t m - c m * (1 - r m * x)⁻¹) fun m hm => ?_, sum_sub_distrib, add_sub_cancel, sqrt_mul hU.le]
    --> ⊢ (↑(1 - t) * (√U * √(1 - x)) + if t = 0 then -coKin0 else coMom0 0) + (∑ x ∈ range (coTermN t), coTermW t x - ∑ x_1 ∈ range (coTermN t), c x_1 * (1 - r x_1 * x)⁻¹) - … = …
    · ring
    --> m : ℕ;  hm : m ∈ range (coTermN t)
    --> ⊢ coTermW t m * ((U * (1 - x) - 1) / (U * (1 - x) - 1 + coTermS t m)) = coTermW t m - c m * (1 - r m * x)⁻¹
    have := hs m hm; have := sub_pos.2 (h1 m hm)
    --> this✝ : 0 < coTermS t m - 1;  this : 0 < 1 - r m * x
    rw [show U * (1 - x) - 1 = (U + (coTermS t m - 1)) * (1 - r m * x) - coTermS t m by unfold r; field_simp; ring, sub_add_cancel]
    --> ⊢ coTermW t m * (((U + (coTermS t m - 1)) * (1 - r m * x) - coTermS t m) / ((U + (coTermS t m - 1)) * (1 - r m * x))) = coTermW t m - c m * (1 - r m * x)⁻¹
    generalize 1 - r m * x = y at this
    --> y : ℝ;  this : 0 < y
    --> ⊢ coTermW t m * (((U + (coTermS t m - 1)) * y - coTermS t m) / ((U + (coTermS t m - 1)) * y)) = coTermW t m - c m * y⁻¹
    unfold c r; /-> ⊢ … = coTermW t m - coTermW t m * coTermS t m * (U / (U + (coTermS t m - 1))) / U * y⁻¹ -/ field_simp
  have h0 := (H 0 le_rfl one_pos).unique (hasSum_single 0 (by simp +contextual))
  --> h0 : coFun t (U * (1 - 0) - 1) - C = co 0 * 0 ^ 0
  rw [sub_zero, pow_zero, mul_one, mul_one] at h0
  --> h0 : coFun t (U - 1) - C = co 0
  have hk (k) : |co k * x ^ k| ≤ |co k| * 0.03 ^ k := by grw [abs_mul, abs_pow, abs_of_nonneg x0, x1]
  have hc (k) : |co (k + 9)| ≤ (1 - t : ℕ) * √U + ∑ m ∈ range (coTermN t), |c m| * r m ^ 9 := by
    unfold co
    --> ⊢ |↑(1 - t) * √U * coRoot (k + 9) - ∑ m ∈ range (coTermN t), c m * r m ^ (k + 9)| ≤ …
    grw [abs_sub, abs_mul, abs_of_nonneg (by positivity), root_eq, abs_div, abs_of_pos (cb_pos _), cb_le_one, abs_sum_le_sum_abs,
      ← show (1 : ℝ) ≤ |1 - 2 * ((k + 9 : ℕ) : ℝ)| by grw [← neg_le_abs, ← k.zero_le]; norm_num, div_one, mul_one]
    --> ⊢ ↑(1 - t) * √U + ∑ i ∈ range (coTermN t), |c i * r i ^ (k + 9)| ≤ …
    gcongr with m hm
    --> m : ℕ;  hm : m ∈ range (coTermN t)  ⊢ |c m * r m ^ (k + 9)| ≤ |c m| * r m ^ 9
    grw [abs_mul, abs_pow, abs_of_nonneg (r0 m hm), pow_le_pow_of_le_one (r0 m hm) (r1 m hm) (Nat.le_add_left 9 k)]
  have h1 := ((hasSum_nat_add_iff' 9).2 (H x x0 (by linarith))).norm_le_of_bounded
    ((hasSum_geometric_of_lt_one (r := 0.03) (by norm_num) (by norm_num)).mul_left (_ * 0.03 ^ 9))
    fun k => (hk _).trans (by grw [hc, add_comm k, pow_add, ← mul_assoc])
  --> h1 : ‖coFun t (U * (1 - x) - 1) - C - ∑ i ∈ range 9, co i * x ^ i‖ ≤ (↑(1 - t) * √U + ∑ m ∈ range (coTermN t), |c m| * r m ^ 9) * 3e-2 ^ 9 * (1 - 3e-2)⁻¹
  rw [sum_range_succ', ← h0, norm_eq_abs] at h1
  --> h1 : |coFun t (U * (1 - x) - 1) - C - (∑ k ∈ range 8, co (k + 1) * x ^ (k + 1) + (coFun t (U - 1) - C) * x ^ 0)| ≤ …
  change _ ≤ ∑ k ∈ range 8, |co (k + 1)| * _ + _ * (0.97 : ℝ)⁻¹
  --> ⊢ … ≤ ∑ k ∈ range 8, |co (k + 1)| * 3e-2 ^ (k + 1) + … * 0.97⁻¹
  grw [← sum_le_sum fun k _ => hk (k + 1), ← abs_sum_le_sum_abs, show (0.97 : ℝ) = 1 - 0.03 by norm_num, ← h1, ← abs_add_le]
  --> ⊢ … ≤ |∑ i ∈ range 8, co (i + 1) * x ^ (i + 1) + (coFun t (U * (1 - x) - 1) - C - (∑ k ∈ range 8, co (k + 1) * x ^ (k + 1) + (coFun t (U - 1) - C) * x ^ 0))|
  exact le_of_eq (congrArg _ (by ring))

lemma kin_close (hD : Facts_Coarse_Data) (h : Facts_Coarse_Num) (hu : 0 ≤ u) (hx : |x - coFun 0 u| ≤ 1e-15) :
    x ^ 2 ≤ coWeight u * (coMoment u + coEta * (1 + u)) := by
  obtain ⟨h1, h2, ⟨-, h3⟩, -, ⟨h4, -, h5, h6⟩, -⟩ := h.2.2.2.2.2
  --> h1 : ∀ j < coMomN, coMomIdx j < kinM ∧ 1 < kinS (coMomIdx j)
  --> h2 : ∀ i < 3500, 0 < coLow (1 / 0.97 ^ (i + 1)) 3e-2 ∧ 0 ≤ coSlack (1 / 0.97 ^ (i + 1))
  --> h3 : 10000000000000000000000000000000000000000000000 * 0.97 ^ 3500 ≤ 1;  h4 : 1e-22 ≤ coEta
  --> h5 : |coKin0| + ∑ m ∈ range (coTermN 0), |coTermW 0 m| ≤ 10000000000000000000000
  --> h6 : |coMom0 0| + ∑ m ∈ range (coTermN 1), |coTermW 1 m| ≤ 500000000000000000000000
  have hs (t m) (hm : m ∈ range (coTermN t)) : 0 < coTermS t m - 1 := sub_pos.2 <| one_lt_pow₀ (by
    --> t m : ℕ;  hm : m ∈ range (coTermN t)  ⊢ 1 < if t = 0 then coS 1 m else kinS (coMomIdx m)
    rw [mem_range, coTermN] at hm; split_ifs at hm ⊢; exacts [one_lt_coS hD hm, (h1 m hm).2]) two_ne_zero
  rw [← sq_abs, show coMoment u = coFun 1 u by
    simp [coMoment, coFun, coMom, sum_mul, coTermN, coTermW, coTermS]
    --> ⊢ (∑ m ∈ range kinM, ∑ x ∈ range coMomN, if coMomIdx x = m then coMomW x * (u / (u + kinS m ^ 2)) else 0) = ∑ x ∈ range coMomN, coMomW x * (u / (u + kinS (coMomIdx x) ^ 2))
    rw [sum_comm]; /-> ⊢ (∑ y ∈ range coMomN, ∑ x ∈ range kinM, if coMomIdx y = x then coMomW y * (u / (u + kinS x ^ 2)) else 0) = … -/ exact sum_congr rfl (by simp +contextual [(h1 _ · |>.1)])]
  --> ⊢ |x| ^ 2 ≤ coWeight u * (coFun 1 u + coEta * (1 + u))
  obtain H | ⟨i, hi, H⟩ := cover h3 hu <;> clear h3
  --> H : 10000000000000000000000000000000000000000000000 ≤ 1 + u
  · have b (t) : |∑ m ∈ range (coTermN t), coTermW t m * (u / (u + coTermS t m))| ≤ ∑ m ∈ range (coTermN t), |coTermW t m| := by
      refine (abs_sum_le_sum_abs ..).trans (sum_le_sum fun m hm => ?_)
      --> m : ℕ;  hm : m ∈ range (coTermN t)  ⊢ |coTermW t m * (u / (u + coTermS t m))| ≤ |coTermW t m|
      have : 0 < coTermS t m := by linarith only [hs t m hm]
      grw [abs_mul, abs_of_nonneg (a := u / _) (by positivity), div_le_one_of_le₀ (by linarith only [this]) (by positivity), mul_one]
    have h7 : 1e23 ≤ √(1 + u) := le_sqrt_of_sq_le (by linarith only [H])
    have h8 := (weight_top h (u := u) (by linarith only [H])).2
    --> h8 : disp u / 2 ≤ coWeight u
    have b0 := abs_le.1 (b 0)
    --> b0 : -∑ m ∈ range (coTermN 0), |coTermW 0 m| ≤ ∑ m ∈ range (coTermN 0), coTermW 0 m * (u / (u + coTermS 0 m)) ∧ ∑ m ∈ range (coTermN 0), coTermW 0 m * (u / (u + coTermS 0 m)) ≤ ∑ m ∈ range (coTermN 0), |coTermW 0 m|
    simp [abs_le, coFun] at hx
    --> hx : √(1 + u) + -coKin0 + ∑ m ∈ range (coTermN 0), coTermW 0 m * (u / (u + coTermS 0 m)) ≤ x + 1e-15 ∧ x ≤ 1e-15 + (√(1 + u) + -coKin0 + ∑ m ∈ range (coTermN 0), coTermW 0 m * (u / (u + coTermS 0 m)))
    refine le_trans ?_ (mul_le_mul_of_nonneg' h8 (c := 3 * √(1 + u)) ?_ (by positivity) (le_trans (by unfold disp; positivity) h8))
    --> ⊢ |x| ^ 2 ≤ disp u / 2 * (3 * √(1 + u))
    · grw [show |x| ≤ 1.2 * √(1 + u) by rw [abs_le]; constructor <;> linarith only [hx, b0, h5, h7, le_abs_self coKin0, neg_abs_le coKin0], disp]
      --> ⊢ (1.2 * √(1 + u)) ^ 2 ≤ √(1 + u) / 2 * (3 * √(1 + u))
      linarith only [sq_nonneg √(1 + u)]
    --> ⊢ 3 * √(1 + u) ≤ coFun 1 u + coEta * (1 + u)
    grw [← h4]; simp [coFun]
    --> ⊢ 3 * √(1 + u) ≤ coMom0 0 + ∑ m ∈ range (coTermN 1), coTermW 1 m * (u / (u + coTermS 1 m)) + 1e-22 * (1 + u)
    linarith only [neg_le_of_abs_le (b 1), h6, h7, neg_abs_le (coMom0 0), mul_le_mul_of_nonneg_left h7 (sqrt_nonneg (1 + u)), sq_sqrt (add_nonneg zero_le_one hu)]
  --> i : ℕ;  hi : i < 3500;  H : 1 / 0.97 ^ (i + 1) * 0.97 ≤ 1 + u ∧ 1 + u ≤ 1 / 0.97 ^ (i + 1)
  obtain ⟨h7, h8⟩ := h2 i hi
  --> h7 : 0 < coLow (1 / 0.97 ^ (i + 1)) 3e-2;  h8 : 0 ≤ coSlack (1 / 0.97 ^ (i + 1))
  generalize 1 / (0.97 : ℝ) ^ (i + 1) = U at *
  --> U : ℝ;  H : U * 0.97 ≤ 1 + u ∧ 1 + u ≤ U;  h7 : 0 < coLow U 3e-2;  h8 : 0 ≤ coSlack U
  have h9 := low_le H hu 0.03
  --> h9 : coLow U 3e-2 ≤ coWeight u
  grw [← div_le_iff₀' (h7.trans_le h9), ← h9, ← H.1, show |x| ≤ |coFun 0 (U - 1)| + coVar 0 U + 1e-15 by
    grw [← abs_fun_sub_le (hs 0) hu H, ← hx, ← abs_add_three]; /-> ⊢ |x| ≤ |coFun 0 (U - 1) + (coFun 0 u - coFun 0 (U - 1)) + (x - coFun 0 u)| -/ simp]
  --> ⊢ (|coFun 0 (U - 1)| + coVar 0 U + 1e-15) ^ 2 / coLow U 3e-2 ≤ coFun 1 u + coEta * (U * 0.97)
  rw [coSlack] at h8
  --> h8 : 0 ≤ coEta * 0.97 * U + coFun 1 (U - 1) - coVar 1 U - (|coFun 0 (U - 1)| + coVar 0 U + 1e-15) ^ 2 / coLow U 3e-2
  linarith only [h8, neg_le_of_abs_le (abs_fun_sub_le (hs 1) hu H)]

lemma ev_kin (hD : Facts_Coarse_Data) (h : Facts_Coarse_Num) {L : ℝ} (hL : 0 < L) : ∀ᶠ n : ℕ in .atTop, ∀ K k : ℕ, 60 ≤ L / n * K →
    (disp (khat2 L n k) - (coKin0 + ∑ m : Fin (coK 1), coKin m * Mpo.geomSymb (L / n) (coS 1 m) n K k)) ^ 2 ≤
      coWeight (khat2 L n k) * (coMoment (khat2 L n k) + coEta * (1 + khat2 L n k)) := by
  have ev (c) {ε : ℝ} (h : 0 < ε) : ∀ᶠ n : ℕ in .atTop, L / n * c ≤ ε :=
    ((tendsto_const_div_atTop_nhds_zero_nat L).mul_const c).eventually_le_const (by simpa)
  filter_upwards [(range (coK 1)).eventually_all.2 fun m _ => ev (coS 1 m) one_half_pos, Filter.eventually_ne_atTop 0,
    ev (∑ m ∈ range (coK 1), coKin m * coS 1 m) (ε := 1e-16) (by norm_num)] with n h1 hn h2 K k hK
  --> n : ℕ;  h1 : ∀ i ∈ range (coK 1), L / ↑n * coS 1 i ≤ 1 / 2;  hn : n ≠ 0
  --> h2 : L / ↑n * ∑ m ∈ range (coK 1), coKin m * coS 1 m ≤ 1e-16;  K k : ℕ;  hK : 60 ≤ L / ↑n * ↑K
  have : NeZero n := ⟨hn⟩
  refine kin_close (u := khat2 L n k) hD h (sq_nonneg _) (le_trans ?_ ((add_le_add h2
    (mul_le_mul_of_nonneg_left (a := 2e-26) h.2.2.2.2.2.2.2.2.2.1.2.1 (by norm_num))).trans (by norm_num)))
  --> ⊢ |disp (khat2 L n k) - … - coFun 0 (khat2 L n k)| ≤ L / ↑n * ∑ m ∈ range (coK 1), coKin m * coS 1 m + 2e-26 * ∑ m ∈ range (coK 1), coKin m * (1 / (1 + coS 1 m ^ 2))
  rw [mul_sum, mul_sum, ← sum_add_distrib]
  --> ⊢ … ≤ ∑ x ∈ range (coK 1), (L / ↑n * (coKin x * coS 1 x) + 2e-26 * (coKin x * (1 / (1 + coS 1 x ^ 2))))
  refine le_of_eq_of_le (congrArg _ ?_) ((abs_sum_le_sum_abs (fun m => coKin m *
    (khat2 L n k / (khat2 L n k + coS 1 m ^ 2) - Mpo.geomSymb (L / n) (coS 1 m) n K k)) _).trans (sum_le_sum fun m hm => ?_))
  --> ⊢ … = ∑ i ∈ range (coK 1), coKin i * (khat2 L n k / (khat2 L n k + coS 1 i ^ 2) - Mpo.geomSymb (L / ↑n) (coS 1 i) n K k)
  · simp [coFun, coTermN, coTermW, coTermS, disp, mul_sub]; simp only [sum_range]; /-> ⊢ √(1 + khat2 L n k) - … - (√(1 + khat2 L n k) + -coKin0 + -∑ i, coKin ↑i * (khat2 L n k / (khat2 L n k + coS 1 ↑i ^ 2))) = ∑ i, coKin ↑i * (khat2 L n k / (khat2 L n k + coS 1 ↑i ^ 2)) - ∑ i, coKin ↑i * Mpo.geomSymb (L / ↑n) (coS 1 ↑i) n K k -/ ring
  --> m : ℕ;  hm : m ∈ range (coK 1)
  --> ⊢ |coKin m * (khat2 L n k / (khat2 L n k + coS 1 m ^ 2) - Mpo.geomSymb (L / ↑n) (coS 1 m) n K k)| ≤ L / ↑n * (coKin m * coS 1 m) + 2e-26 * (coKin m * (1 / (1 + coS 1 m ^ 2)))
  have hw := coKin_pos hD (mem_range.1 hm)
  --> hw : 0 < coKin m
  grw [abs_mul, abs_of_pos hw, abs_sub_comm, Mpo.abs_geomSymb_sub_le hL (one_lt_coS hD (mem_range.1 hm)).le (h1 m hm) hK k]
  --> ⊢ coKin m * (L / ↑n * coS (0 + 1) m + 2e-26 * (1 / (1 + coS (0 + 1) m ^ 2))) ≤ …
  linarith only

end Phi.Coarse
end

section -- Coarse.Api
namespace Phi
open Numerics Fock Coarse Real Filter
open scoped FockNorm

open MvPolynomial in
lemma Ker.isHomogeneous_polyOf (a n K v) [NeZero n] : (polyOf a n K v).IsHomogeneous 4 :=
  (homogeneousSubmodule _ ℝ 4).smul_mem _ <| sum_mem fun _ _ => sum_mem fun _ _ => sum_mem fun _ _ => sum_mem fun _ _ =>
    Submodule.smul_mem _ _ <| (isHomogeneous_X ..).mul <| (isHomogeneous_X ..).mul <| (isHomogeneous_X ..).mul (isHomogeneous_X ..)

lemma Coarse.abs_dGamma_le {n} [NeZero n] {σ f g : ℕ → ℝ} (p q) (hf : ∀ k, 0 < f k) (h : ∀ k, σ k ^ 2 ≤ f k * g k) :
    |fip p (dGamma (circ n σ) q)| ≤ √(fip p (dGamma (circ n f) p)) * √(fip q (dGamma (circ n g) q)) := by
  rw [← sqrt_mul (dGamma_nonneg (Gauss.circ_posSemidef fun k _ => (hf k).le) p)]
  --> ⊢ |fip p ((dGamma (circ n σ)) q)| ≤ √(fip p ((dGamma (circ n f)) p) * fip q ((dGamma (circ n g)) q))
  simp only [Mpo.fip_dGamma_circ]
  --> ⊢ |∑ k, σ (zabs k) * fip ((ann fun x => Gauss.hartley n x k) p) ((ann fun x => Gauss.hartley n x k) q)| ≤ √((∑ k, f (zabs k) * fip ((ann fun x => Gauss.hartley n x k) p) ((ann fun x => Gauss.hartley n x k) p)) * ∑ k, g (zabs k) * fip ((ann fun x => Gauss.hartley n x k) q) ((ann fun x => Gauss.hartley n x k) q))
  have h0 (k) := (sq_nonneg _).trans (h k)
  --> h0 : ∀ (k : ℕ), 0 ≤ f k * g k
  refine abs_le_sqrt (Finset.sum_sq_le_sum_mul_sum_of_sq_le_mul _ (fun k _ => mul_nonneg (hf _).le (fip_self_nonneg _))
    (fun k _ => mul_nonneg (nonneg_of_mul_nonneg_right (h0 _) (hf _)) (fip_self_nonneg _)) fun k _ => ?_)
  --> k : ZMod n;  x✝ : k ∈ Finset.univ  ⊢ (σ (zabs k) * …) ^ 2 ≤ … * (g (zabs k) * …)
  rw [mul_pow, mul_mul_mul_comm]
  --> ⊢ σ (zabs k) ^ 2 * … ^ 2 ≤ f (zabs k) * g (zabs k) * (… * …)
  exact mul_le_mul (h _) (fip_sq_le ..) (sq_nonneg _) (h0 _)

lemma Coarse.occ_le_add {n} [NeZero n] {σ σ' f g : ℕ → ℝ} (u) (h : ∀ k N, σ k * f N ≤ σ' k + g N) :
    occ f u σ ≤ fip u (dGamma (circ n σ') u) + nq (fun N => N * g (N - 1)) u := by
  rw [show nq _ u = occ g u fun _ => 1 by rw [occ_eq, Gauss.circ_const, one_smul, dGamma_id, funN_funN, nq], Mpo.fip_dGamma_circ]
  --> ⊢ occ f u σ ≤ ∑ k, σ' (zabs k) * fip ((ann fun x => Gauss.hartley n x k) u) ((ann fun x => Gauss.hartley n x k) u) + occ g u fun x => 1
  refine (Finset.sum_le_sum fun k _ => ?_).trans_eq Finset.sum_add_distrib
  --> k : ZMod n;  x✝ : k ∈ Finset.univ
  --> ⊢ σ (zabs k) * nq f … ≤ σ' (zabs k) * fip … ((ann fun x => Gauss.hartley n x k) u) + (fun x => 1) (zabs k) * nq g ((ann fun x => Gauss.hartley n x k) u)
  grw [← nq_const_mul, nq_mono _ (h _), nq_add, nq_const, one_mul]

theorem one_le_coWeight_mul (hD : Facts_Coarse_Data) (h : Facts_Coarse_Num) {u : ℝ} (hu : 0 ≤ u) :
    1 ≤ coWeight u * (coKern hD).symb u := one_le_weight hD h hu

theorem coWeight_pos (hD : Facts_Coarse_Data) (h : Facts_Coarse_Num) {u : ℝ} (hu : 0 ≤ u) : 0 < coWeight u :=
  pos_of_mul_pos_left (one_pos.trans_le (one_le_weight hD h hu)) (Coarse.symb_pos _ hu).le

/-- The coarse cMPO is close to `ham`. For `J`, see `isRoot_causal` and `norm_potPoly_causal`. -/
theorem coarse_close (hD : Facts_Coarse_Data) (hM : Facts_Coarse_Med) (h : Facts_Coarse_Num) {L ℓ ρ T G M : ℝ} (hL : L = lpa_L)
    (hℓ : 60 ≤ ℓ) (h₁ : 1.5 ≤ ρ) (h₂ : ρ ≤ 2) :
    ForLarge fun n _ => ∀ (K : ℕ) (b : ℝ) (ψ χ : Fock (ZMod n)), ℓ ≤ L / n * K → K < n → L / n = b ^ 2 →
      IsSym ψ → 0.9999 ≤ ‖ψ‖ ^ 2 → nq (ρ ^ ·) ψ ≤ T → fip ψ (kin L n id ψ) ≤ G → fip ψ (kin L n coMoment ψ) ≤ M →
      IsSym χ → MvPolynomial.coeff 0 χ = 0 →
      |fip χ (ham L n disp ((L / n) • Ker.rootM (L / n) n) ψ - coMpo.op b n K ψ)| ≤
        coEps1 ℓ ρ T G M * √(fip χ (kin L n coWeight χ)) + coEps2 ℓ ρ T G * √(nq (fun k => 1 + coMu / coDelta * (k - 2)) χ) := by
  have L1 : 160 ≤ L := by rw [hL]; /-> ⊢ 160 ≤ ↑lpa_L -/ exact_mod_cast h.1.2.2.2
  have L0 : 0 < L := by positivity
  have ⟨n₀, hV⟩ := Ker.norm_pot_sub_polyOf (B := medErr) (ε := 6.01 * √(24 * (2.1 * medErr + 1e-51))) L0 (abs_nonneg _)
    (by linarith only [show 0 < √(24 * (2.1 * medErr + 1e-51)) by unfold medErr; positivity]) (med_close hD hM h)
  --> n₀ : ℕ
  --> hV : ∀ (n : ℕ) [inst : NeZero n], n₀ ≤ n → (fun n x => ∀ (K : ℕ), 60 ≤ L / ↑n * ↑K → K ≤ n → ‖potPoly L ((L / ↑n) • Ker.rootM (L / ↑n) n) - Ker.polyOf (L / ↑n) n K ((pair hD hM).coef (pair hD hM).L (L / ↑n))‖ ≤ 6.01 * √(24 * (2.1 * medErr + 1e-51)) * √L) n inst
  have ⟨n₁, H⟩ := eventually_atTop.1 (((Ker.tendsto_spacing L0).eventually (small hD hM h ℓ)).and (ev_kin hD h L0))
  --> n₁ : ℕ
  refine ⟨n₀ + n₁, fun n _ hn K b ψ χ hK hK' hb hψ h1 hT hG hm hχ h0 => ?_⟩
  --> n : ℕ;  x✝ : NeZero n;  hn : n₀ + n₁ ≤ n;  K : ℕ;  b : ℝ;  ψ χ : Fock (ZMod n);  hK : ℓ ≤ L / ↑n * ↑K
  --> hK' : K < n;  hb : L / ↑n = b ^ 2;  hψ : IsSym ψ;  h1 : 0.9999 ≤ ‖ψ‖ ^ 2
  --> hT : nq (fun x => ρ ^ x) ψ ≤ T;  hG : fip ψ ((kin L n id) ψ) ≤ G
  --> hm : fip ψ ((kin L n coMoment) ψ) ≤ M;  hχ : IsSym χ;  h0 : MvPolynomial.coeff 0 χ = 0
  obtain ⟨hS, hk⟩ := H n (by omega)
  --> hk : ∀ (K k : ℕ), 60 ≤ L / ↑n * ↑K → (disp (khat2 L n k) - (coKin0 + ∑ m, coKin ↑m * Mpo.geomSymb (L / ↑n) (coS 1 ↑m) n K k)) ^ 2 ≤ coWeight (khat2 L n k) * (coMoment (khat2 L n k) + coEta * (1 + khat2 L n k))
  have e := div_mul_cancel₀ L (NeZero.ne (n : ℝ))
  --> e : L / ↑n * ↑n = L
  specialize hV n (by omega) (K + 1) (by grw [hℓ, hK, ← K.le_add_right 1]) hK'
  --> hV : ‖… - Ker.polyOf (L / ↑n) n (K + 1) …‖ ≤ …
  replace hS (u hu) := hS n K (by rwa [e]) hK _ _ _ _ _ _ u ψ (adm hD h₁ (.inl rfl)) (adm hD h₁ (.inr rfl)) hu hψ.1
  have u0 (k) : 0 ≤ khat2 L n k := sq_nonneg _
  replace hk := abs_dGamma_le χ ψ (fun k => coWeight_pos hD h (u0 k)) (hk K · (hℓ.trans hK))
  --> hk : |fip χ ((dGamma (circ n fun x => disp (khat2 L n x) - (coKin0 + ∑ m, coKin ↑m * Mpo.geomSymb (L / ↑n) (coS 1 ↑m) n K x))) ψ)| ≤ √(fip χ ((dGamma (circ n fun k => coWeight (khat2 L n k))) χ)) * √(fip ψ ((dGamma (circ n fun x => coMoment (khat2 L n x) + coEta * (1 + khat2 L n x))) ψ))
  clear H
  rw [e, show Coarse.kern hD 0 = coKern hD from rfl] at hS
  replace hS := abs_le'.2 ⟨hS χ hχ.1, by
    simpa only [occ, nq, map_neg, fip_neg_left, fip_neg_right, neg_neg] using hS (-χ) fun t => by rw [map_neg, hχ.1]⟩
  have ρ1 : 1 < ρ := lt_of_lt_of_le (by norm_num) h₁
  have t1 (c) (hc : 0 ≤ c) : nq (ρ ^ · - c) ψ ≤ T - 0.9999 * c := by grw [nq_sub, nq_const, fip_self_eq_norm_sq, hT, h1, mul_comm]
  have t2 := mul_one (0.9999 : ℝ) ▸ t1 1 zero_le_one
  --> t2 : nq (fun x => ρ ^ x - 1) ψ ≤ T - 0.9999
  have g : fip ψ (dGamma (circ n (1 + khat2 L n ·)) ψ) ≤ (T - 0.9999) / (ρ - 1) + G := by
    rw [← Gauss.circ_add, dGamma_add, LinearMap.add_apply, fip_add_right, Gauss.circ_const, one_smul, dGamma_id]
    --> ⊢ fip ψ ((funN Nat.cast) ψ) + fip ψ ((dGamma (circ n (khat2 L n))) ψ) ≤ (T - 0.9999) / (ρ - 1) + G
    refine add_le_add ((le_div_iff₀' (sub_pos.2 ρ1)).2 ?_) hG
    --> ⊢ (ρ - 1) * fip ψ ((funN Nat.cast) ψ) ≤ T - 0.9999
    exact (nq_const_mul ..).ge.trans ((nq_mono _ fun N => by linarith only [one_add_mul_sub_le_pow (a := ρ) (by linarith only [ρ1]) N]).trans t2)
  have m : fip ψ (dGamma (circ n fun k => coMoment (khat2 L n k) + coEta * (1 + khat2 L n k)) ψ) ≤ M + coEta * ((T - 0.9999) / (ρ - 1) + G) := by
    rw [← Gauss.circ_add, ← Gauss.circ_smul, dGamma_add, dGamma_smul, LinearMap.add_apply, LinearMap.smul_apply, fip_add_right, fip_smul_right]
    --> ⊢ fip ψ ((dGamma (circ n fun k => coMoment (khat2 L n k))) ψ) + coEta * fip ψ ((dGamma (circ n fun k => 1 + khat2 L n k)) ψ) ≤ …
    exact add_le_add hm (mul_le_mul_of_nonneg_left g (le_trans (by norm_num) h.2.2.2.2.2.2.2.2.2.1.1))
  have s (k) := (inv_le_iff_one_le_mul₀ (Coarse.symb_pos _ (u0 k))).2 (one_le_weight hD h (u0 k))
  --> s : ∀ (k : ℕ), ((coKern hD).symb (khat2 L n k))⁻¹ ≤ coWeight (khat2 L n k)
  have o1 := occ_mono (u := χ) (adm hD h₁ (.inl rfl)).1 fun k => (s k).trans (one_mul _).ge
  --> o1 : (occ (coWt 0 ρ) χ fun k => ((coKern hD).symb (khat2 L n k))⁻¹) ≤ 1 * occ (coWt 0 ρ) χ fun k => coWeight (khat2 L n k)
  rw [one_mul, occ_eq (σ := fun _ => coWeight _), show funN _ χ = χ by simp [coWt, funN_const]] at o1
  --> o1 : … ≤ fip χ ((dGamma (circ n fun x => coWeight (khat2 L n x))) χ)
  have μ := coMu_pos hD; have := coDelta_pos hD
  --> μ : 0 < coMu;  this : 0 < coDelta
  have o2 := occ_le_add (f := coWt 2 ρ) ψ fun k N => (soft_le hD (g := 8 * (ρ ^ (N + 1) - 1) / (N + 1 : ℕ))
    (by have := sub_pos.2 (one_lt_pow₀ ρ1 N.add_one_ne_zero); positivity) (u0 k)).2
  --> o2 : (occ (coWt 2 ρ) ψ fun k => ((kern hD 1).symb (khat2 L n k))⁻¹) ≤ fip ψ ((dGamma (circ n (khat2 L n))) ψ) + nq (fun N => ↑N * (8 * (ρ ^ (N - 1 + 1) - 1) / ↑(N - 1 + 1))) ψ
  grw [nq_mono (g := fun N => 8 * (ρ ^ N - 1)) ψ (by rintro (_ | N) <;> simp [mul_div_cancel₀, Nat.cast_add_one_ne_zero]), nq_const_mul, t2] at o2
  --> o2 : … ≤ … + 8 * (T - 0.9999)
  replace o2 := o2.trans (add_le_add hG le_rfl)
  --> o2 : (occ (coWt 2 ρ) ψ fun k => ((kern hD 1).symb (khat2 L n k))⁻¹) ≤ G + 8 * (T - 0.9999)
  have n1 : nq (coWt (0 + 1) ρ) ψ ≤ _ := (nq_mono _ fun _ => (sub_add ..).le).trans
    (t1 (1 - (ρ - 1) ^ 2 / 2) (by nlinarith only [h₁, h₂]))
  --> n1 : nq (coWt (0 + 1) ρ) ψ ≤ T - 0.9999 * (1 - (ρ - 1) ^ 2 / 2)
  have n2 : nq (coWt (2 + 1) ρ) χ = nq (fun k => 1 + coMu / coDelta * (k - 2)) χ := by
    rw [nq_eq, nq_eq]
    --> ⊢ ∑ α ∈ MvPolynomial.support χ, coWt (2 + 1) ρ (Finsupp.degree α) * (fw α * MvPolynomial.coeff α χ ^ 2) = ∑ α ∈ MvPolynomial.support χ, (1 + coMu / coDelta * (↑(Finsupp.degree α) - 2)) * (fw α * MvPolynomial.coeff α χ ^ 2)
    congr! 2 with α hα
    --> α : ZMod n →₀ ℕ;  hα : α ∈ MvPolynomial.support χ
    --> ⊢ coWt (2 + 1) ρ (Finsupp.degree α) = 1 + coMu / coDelta * (↑(Finsupp.degree α) - 2)
    have : 2 ≤ α.degree := Nat.one_lt_of_ne_zero_of_even (fun e => by simp [α.degree_eq_zero_iff.1 e, h0] at hα) (even_degree hχ hα)
    simp [coWt, this, this.not_gt]
  have n3 : ‖χ‖ ≤ √(nq (coWt (2 + 1) ρ) χ) := sqrt_le_sqrt <| (nq_one χ).ge.trans <| nq_mono _ fun N => by
    --> N : ℕ  ⊢ 1 ≤ coWt (2 + 1) ρ N
    change _ ≤ ite (N < 2) _ _; split; /-> h✝ : N < 2  ⊢ 1 ≤ 1000 -/ exacts [by norm_num, le_add_of_nonneg_right (by positivity)]
  have split (A B : Module.End ℝ (Fock (ZMod n))) (P Q R) : |fip χ ((A + wmul P) ψ - (wmul R + B) ψ)| ≤
      |fip χ ((A - B) ψ)| + |fip χ (wmul (Q - R) ψ)| + ‖χ‖ * ‖wmul (P - Q) ψ‖ := by
    grw [← abs_fip_le, ← abs_add_three]
    --> ⊢ … ≤ |fip χ ((A - B) ψ) + fip χ ((wmul (Q - R)) ψ) + fip χ ((wmul (P - Q)) ψ)|
    exact le_of_eq (congrArg _ (by simp [fip_sub_right, fip_add_right]; /-> ⊢ fip χ (A ψ) + fip χ ((wmul P) ψ) - (fip χ ((wmul R) ψ) + fip χ (B ψ)) = fip χ (A ψ) - fip χ (B ψ) + (fip χ ((wmul Q) ψ) - fip χ ((wmul R) ψ)) + (fip χ ((wmul P) ψ) - fip χ ((wmul Q) ψ)) -/ ring))
  rw [op_coMpo, Mpo.op_sum, op_coPotMpo hD hM h b hK', coKinMpo, Mpo.op_kinMpo _ _ _ _ hK', ← hb, ham, pot_eq_wmul, kin, kin]
  --> ⊢ |fip χ ((dGamma (circ n fun k => disp (khat2 L n k)) + wmul (potPoly L ((L / ↑n) • Ker.rootM (L / ↑n) n))) ψ - (wmul (Ker.polyOf (L / ↑n) n (K + 1) ((pair hD hM).coef (pair hD hM).R (L / ↑n))) + dGamma (circ n fun k => coKin0 + ∑ m, coKin ↑m * Mpo.geomSymb (L / ↑n) (coS 1 ↑m) n K k)) ψ)| ≤ coEps1 ℓ ρ T G M * √(fip χ ((dGamma (circ n fun k => coWeight (khat2 L n k))) χ)) + …
  grw [split _ _ _ (Ker.polyOf (L / n) n (K + 1) ((pair hD hM).coef (pair hD hM).L (L / n))), ← dGamma_sub, Gauss.circ_sub, hk, hS, locC, locC,
    norm_wmul_le_exp _ (by exact (isHomogeneous_potPoly ..).sub (Ker.isHomogeneous_polyOf ..)) ρ1, hV, o1, o2, m, hT, n1, n3, n2]
  simp only [coEps1, coEps2, coPot, ← hL]
  have e (a b c d h i j : ℝ) : a * b + (c * a + d * h) + h * (i * j) ≤ (c + b) * a + (d + i * j) * h := by linarith only
  exact e ..

end Phi
end

section -- St.Flow
/-! The semigroup `flow`: algebra, derivative, lattice limit, complete positivity, comparison. -/

namespace Phi.St
open Matrix Mpo Filter Topology
open scoped Kronecker MatrixOrder

variable {D M D' M' α : Type} [Fintype D] [Fintype M] [Fintype D'] [Fintype M'] {A : Ten D D} {B : Ten M M} {E : Ten M D}
  {A' : Ten D' D'} {B' : Ten M' M'} {s t c : ℝ}

@[simp] theorem adj_adj (E : Ten M D) : adj (adj E) = E := rfl

theorem lind_transpose (X : Matrix M D ℝ) : (lind B A X)ᵀ = lind A B Xᵀ := by
  mat_simp [lind_apply]; /-> ⊢ Xᵀ * B.1ᵀ + A.1 * Xᵀ + A.2 * (Xᵀ * B.2ᵀ) = A.1 * Xᵀ + Xᵀ * B.1ᵀ + A.2 * (Xᵀ * B.2ᵀ) -/ abel

theorem trace_lind (Y X : Matrix M D ℝ) : trace (Yᵀ * lind B A X) = trace ((lind (adj B) (adj A) Y)ᵀ * X) := by
  mat_simp [lind_apply, adj, trace_add, trace_mul_comm A.1ᵀ, trace_mul_comm A.2ᵀ]

theorem lind_hat_left (X : Matrix M D' ℝ) (Y : Matrix D D' ℝ) :
    lind (hat B E A) A' (fromRows X Y) = fromRows (lind B A' X + (E.1 * Y + E.2 * Y * A'.2ᵀ)) (lind A A' Y) := by
  simp only [lind_apply, hat, fromBlocks_mul_fromRows, fromRows_mul, Matrix.add_mul, Matrix.zero_mul, zero_add]
  --> ⊢ (B.1 * X + E.1 * Y).fromRows (A.1 * Y) + (X * A'.1ᵀ).fromRows (Y * A'.1ᵀ) + (B.2 * X * A'.2ᵀ + E.2 * Y * A'.2ᵀ).fromRows (A.2 * Y * A'.2ᵀ) = (B.1 * X + X * A'.1ᵀ + B.2 * X * A'.2ᵀ + (E.1 * Y + E.2 * Y * A'.2ᵀ)).fromRows (A.1 * Y + Y * A'.1ᵀ + A.2 * Y * A'.2ᵀ)
  ext (i | i) j <;> simp only [Matrix.add_apply, fromRows_apply_inl, fromRows_apply_inr]
  --> i : M;  j : D'
  --> ⊢ (B.1 * X) i j + (E.1 * Y) i j + (X * A'.1ᵀ) i j + ((B.2 * X * A'.2ᵀ) i j + (E.2 * Y * A'.2ᵀ) i j) = (B.1 * X) i j + (X * A'.1ᵀ) i j + (B.2 * X * A'.2ᵀ) i j + ((E.1 * Y) i j + (E.2 * Y * A'.2ᵀ) i j)
  ring

theorem lind_hat (X : Matrix M M ℝ) (Y : Matrix M D ℝ) (Z : Matrix D M ℝ) (W : Matrix D D ℝ) :
    lind (hat B E A) (hat B E A) (fromBlocks X Y Z W) =
      fromBlocks (lind B B X + (E.1 * Z + E.2 * Z * B.2ᵀ) + (Y * E.1ᵀ + B.2 * Y * E.2ᵀ) + E.2 * W * E.2ᵀ)
        (lind B A Y + (E.1 * W + E.2 * W * A.2ᵀ)) (lind A B Z + (W * E.1ᵀ + A.2 * W * E.2ᵀ)) (lind A A W) := by
  mat_simp [lind_apply, hat, fromBlocks_multiply, fromBlocks_transpose, fromBlocks_add]
  congr 1 <;> abel

/-- Entrywise derivative. -/
def MDeriv (X : ℝ → Matrix M D ℝ) (X' : Matrix M D ℝ) (t : ℝ) : Prop := ∀ i j, HasDerivAt (X · i j) (X' i j) t

namespace MDeriv
variable {X Y : ℝ → Matrix M D ℝ} {X' Y' : Matrix M D ℝ} {f : ℝ → ℝ}

theorem const (X : Matrix M D ℝ) : MDeriv (fun _ => X) 0 t := fun _ _ => hasDerivAt_const _ _

theorem add (h : MDeriv X X' t) (h' : MDeriv Y Y' t) : MDeriv (fun s => X s + Y s) (X' + Y') t :=
  fun i j => (h i j).add (h' i j)

theorem smul (hf : HasDerivAt f c t) (h : MDeriv X X' t) : MDeriv (fun s => f s • X s) (c • X t + f t • X') t :=
  fun i j => hf.mul (h i j)

theorem comp (h : MDeriv X X' (f t)) (hf : HasDerivAt f c t) : MDeriv (fun s => X (f s)) (c • X') t :=
  fun i j => (h i j).scomp t hf

theorem transpose (h : MDeriv X X' t) : MDeriv (fun s => (X s)ᵀ) X'ᵀ t := fun i j => h j i

theorem mul {Y : ℝ → Matrix D D' ℝ} {Y'} (h : MDeriv X X' t) (h' : MDeriv Y Y' t) :
    MDeriv (fun s => X s * Y s) (X' * Y t + X t * Y') t :=
  fun i j => (HasDerivAt.fun_sum fun k _ => (h i k).mul (h' k j)).congr_deriv Finset.sum_add_distrib

theorem trace {X : ℝ → Matrix D D ℝ} {X'} (h : MDeriv X X' t) : HasDerivAt (fun s => (X s).trace) X'.trace t :=
  .fun_sum fun i _ => h i i

theorem map (h : MDeriv X X' t) (φ : Matrix M D ℝ →ₗ[ℝ] ℝ) : HasDerivAt (fun s => φ (X s)) (φ X') t := by
  classical
  have e (X : Matrix M D ℝ) : φ X = ∑ i, ∑ j, X i j • φ (single i j 1) := by
    simp only [← map_smul, ← map_sum]
    --> ⊢ φ X = φ (∑ x, ∑ x_1, X x x_1 • single x x_1 1)
    simp [← matrix_eq_sum_single]
  simp only [e X', e (X _)]
  --> ⊢ HasDerivAt (fun s => ∑ i, ∑ j, X s i j • φ (single i j 1)) (∑ i, ∑ j, X' i j • φ (single i j 1)) t
  exact .fun_sum fun i _ => .fun_sum fun j _ => (h i j).mul_const _

theorem linear (h : MDeriv X X' t) (Φ : Matrix M D ℝ →ₗ[ℝ] Matrix M' D' ℝ) : MDeriv (fun s => Φ (X s)) (Φ X') t :=
  fun i j => h.map (entryLinearMap ℝ ℝ i j ∘ₗ Φ)

theorem antitone {X X' : ℝ → Matrix D D ℝ} (h : ∀ s, MDeriv X (X' s) s) (h0 : ∀ s ∈ Set.Icc 0 t, X' s ≤ 0) (ht : 0 ≤ t) :
    X t ≤ X 0 := by
  have key (φ : Matrix D D ℝ →ₗ[ℝ] ℝ) (hφ : ∀ P, P.PosSemidef → 0 ≤ φ P) : 0 ≤ φ (X 0 - X t) := by
    rw [map_sub, sub_nonneg]
    --> ⊢ φ (X t) ≤ φ (X 0)
    exact antitoneOn_of_hasDerivWithinAt_nonpos (convex_Icc 0 t) (HasDerivAt.continuousOn fun s _ => (h s).map φ)
      (fun s _ => ((h s).map φ).hasDerivWithinAt) (fun s hs => by simpa using hφ _ (h0 s (interior_subset hs)))
      ⟨le_rfl, ht⟩ ⟨ht, le_rfl⟩ ht
  have hs (i j) := sub_nonneg.1 <|
    key (entryLinearMap ℝ ℝ i j - entryLinearMap ℝ ℝ j i) fun P hP => sub_nonneg.2 (hP.1.apply i j).le
  --> hs : ∀ (i j : D), (entryLinearMap ℝ ℝ j i) (X 0 - X t) ≤ (entryLinearMap ℝ ℝ i j) (X 0 - X t)
  exact .of_dotProduct_mulVec_nonneg (.ext fun i j => (hs i j).antisymm (hs j i)) fun v =>
    key ⟨⟨fun P => v ⬝ᵥ P *ᵥ v, by simp [add_mulVec]⟩, by simp [smul_mulVec]⟩ fun P hP => dot_nonneg hP v

end MDeriv

theorem sum_kron_mul (K : Matrix M' M ℝ) (K' : Matrix D' D ℝ) (X : Matrix M D ℝ) (i j) :
    ∑ p, (K ⊗ₖ K') (i, j) p * X p.1 p.2 = (K * X * K'ᵀ) i j := by
  simp [mul_apply, Fintype.sum_prod_type_right, Finset.sum_mul, mul_right_comm _ (K' _ _)]

section
variable {𝔸 : Type} [NormedRing 𝔸]

theorem norm_pow_sub_pow_le {x y : 𝔸} (hx : ‖x - 1‖ ≤ c) (hy : ‖y - 1‖ ≤ c) (k : ℕ) :
    ‖x ^ k - y ^ k‖ ≤ k * (Real.exp c ^ k * ‖x - y‖) := by
  have h1 (z : 𝔸) : ‖z * x‖ ≤ Real.exp c * ‖z‖ := by
    grw [show z * x = z * (x - 1) + z by noncomm_ring, norm_add_le, norm_mul_le, hx, ← Real.add_one_le_exp]
    --> ⊢ ‖z‖ * c + ‖z‖ ≤ (c + 1) * ‖z‖
    linarith
  have h2 (k : ℕ) (z : 𝔸) : ‖y ^ k * z‖ ≤ Real.exp c ^ k * ‖z‖ := by
    induction k generalizing z with
    --> ⊢ ‖y ^ 0 * z‖ ≤ Real.exp c ^ 0 * ‖z‖
    | zero => simp
    | succ k ih =>
      --> ih : ∀ (z : 𝔸), ‖y ^ k * z‖ ≤ Real.exp c ^ k * ‖z‖  ⊢ ‖y ^ (k + 1) * z‖ ≤ Real.exp c ^ (k + 1) * ‖z‖
      grw [pow_succ, mul_assoc, ih, show y * z = (y - 1) * z + z by noncomm_ring, norm_add_le, norm_mul_le, hy,
        ← add_one_mul, Real.add_one_le_exp, pow_succ, mul_assoc]
  induction k with
  --> ⊢ ‖x ^ 0 - y ^ 0‖ ≤ ↑0 * (Real.exp c ^ 0 * ‖x - y‖)
  | zero => simp
  | succ k ih =>
    --> ih : ‖x ^ k - y ^ k‖ ≤ ↑k * (Real.exp c ^ k * ‖x - y‖)
    --> ⊢ ‖x ^ (k + 1) - y ^ (k + 1)‖ ≤ ↑(k + 1) * (Real.exp c ^ (k + 1) * ‖x - y‖)
    grw [show x ^ (k + 1) - y ^ (k + 1) = (x ^ k - y ^ k) * x + y ^ k * (x - y) by noncomm_ring, norm_add_le, h1, h2, ih]
    --> ⊢ Real.exp c * (↑k * (Real.exp c ^ k * ‖x - y‖)) + Real.exp c ^ k * ‖x - y‖ ≤ …
    push_cast
    --> ⊢ … ≤ (↑k + 1) * (Real.exp c ^ (k + 1) * ‖x - y‖)
    linear_combination Real.exp c ^ k * ‖x - y‖ * Real.one_le_exp ((norm_nonneg _).trans hx)

theorem tendsto_euler [NormedAlgebra ℝ 𝔸] [NormedAlgebra ℚ 𝔸] [CompleteSpace 𝔸] {l : Filter α} {a : α → ℝ} {k : α → ℕ}
    {G : α → 𝔸} {G₀ : 𝔸} (ha : Tendsto a l (𝓝 0)) (hk : Tendsto (fun x => a x * k x) l (𝓝 t)) (hG : Tendsto G l (𝓝 G₀)) :
    Tendsto (fun x => (1 + a x • G x) ^ k x) l (𝓝 (NormedSpace.exp (t • G₀))) := by
  have hd := hasDerivAt_exp_smul_const G₀ (0 : ℝ)
  --> hd : HasDerivAt (fun u => NormedSpace.exp (u • G₀)) (NormedSpace.exp (0 • G₀) * G₀) 0
  obtain ⟨H, hH, e⟩ : ∃ H : α → 𝔸, Tendsto H l (𝓝 G₀) ∧ ∀ x, a x • H x = NormedSpace.exp (a x • G₀) - 1 :=
    ⟨dslope (fun u : ℝ => NormedSpace.exp (u • G₀)) 0 ∘ a,
      by simpa [hd.deriv] using (continuousAt_dslope_same.2 hd.differentiableAt).tendsto.comp ha,
      fun x => by simpa using sub_smul_dslope (fun u : ℝ => NormedSpace.exp (u • G₀)) 0 (a x)⟩
  have := (hk.abs.mul (hk.abs.mul (hG.norm.max hH.norm)).rexp).mul (hH.sub hG).norm
  --> this : Tendsto (fun x => |a x * ↑(k x)| * Real.exp (|a x * ↑(k x)| * max ‖G x‖ ‖H x‖) * ‖H x - G x‖) l (𝓝 (|t| * Real.exp (|t| * max ‖G₀‖ ‖G₀‖) * ‖G₀ - G₀‖))
  rw [sub_self, norm_zero, mul_zero] at this
  --> this : Tendsto (fun x => |a x * ↑(k x)| * Real.exp (|a x * ↑(k x)| * max ‖G x‖ ‖H x‖) * ‖H x - G x‖) l (𝓝 0)
  refine (hk.smul_const G₀).exp.congr_dist (squeeze_zero (fun _ => dist_nonneg) (fun x => ?_) this)
  --> x : α
  --> ⊢ dist (NormedSpace.exp ((a x * ↑(k x)) • G₀)) ((1 + a x • G x) ^ k x) ≤ |a x * ↑(k x)| * Real.exp (|a x * ↑(k x)| * max ‖G x‖ ‖H x‖) * ‖H x - G x‖
  rw [mul_comm, mul_smul, Nat.cast_smul_eq_nsmul, NormedSpace.exp_nsmul, ← add_eq_of_eq_sub' (e x), dist_eq_norm]
  --> ⊢ ‖(1 + a x • H x) ^ k x - (1 + a x • G x) ^ k x‖ ≤ |↑(k x) * a x| * Real.exp (|↑(k x) * a x| * max ‖G x‖ ‖H x‖) * ‖H x - G x‖
  refine (norm_pow_sub_pow_le (c := |a x| * max ‖G x‖ ‖H x‖) ?_ ?_ _).trans_eq ?_
  --> ⊢ ‖1 + a x • H x - 1‖ ≤ |a x| * max ‖G x‖ ‖H x‖
  · simp [norm_smul, mul_max_of_nonneg]
  --> ⊢ ‖1 + a x • G x - 1‖ ≤ |a x| * max ‖G x‖ ‖H x‖
  · simp [norm_smul, mul_max_of_nonneg]
  --> ⊢ ↑(k x) * (Real.exp (|a x| * max ‖G x‖ ‖H x‖) ^ k x * ‖1 + a x • H x - (1 + a x • G x)‖) = …
  · simp [← smul_sub, norm_smul, ← Real.exp_nat_mul]
    --> ⊢ ↑(k x) * (Real.exp (↑(k x) * (|a x| * max ‖G x‖ ‖H x‖)) * (|a x| * ‖H x - G x‖)) = ↑(k x) * |a x| * Real.exp (↑(k x) * |a x| * max ‖G x‖ ‖H x‖) * ‖H x - G x‖
    ring_nf

end

variable [DecidableEq D] [DecidableEq M] [DecidableEq D'] [DecidableEq M']

theorem lind_eq_gen (X : Matrix M D ℝ) (i j) : lind B A X i j = ∑ p, gen B A (i, j) p * X p.1 p.2 := by
  mat_simp [gen, Matrix.add_apply, add_mul, Finset.sum_add_distrib, sum_kron_mul, lind_apply]

theorem flow_apply (X : Matrix M D ℝ) (i j) : flow B A t X i j = ∑ p, transfer B A t (i, j) p * X p.1 p.2 := rfl

theorem transfer_apply (p q : M × D) : transfer B A t p q = flow B A t (single q.1 q.2 1) p.1 p.2 := by
  simp [flow_apply, single_apply, ← Prod.ext_iff]

@[simp] theorem transfer_zero : transfer B A 0 = 1 := by simp [transfer]

theorem transfer_add : transfer B A (s + t) = transfer B A s * transfer B A t := by
  rw [transfer, add_smul]
  --> ⊢ NormedSpace.exp (s • gen B A + t • gen B A) = transfer B A s * transfer B A t
  exact Matrix.exp_add_of_commute _ _ (((Commute.refl _).smul_left s).smul_right t)

theorem transfer_adj : transfer (adj B) (adj A) t = (transfer B A t)ᵀ := by
  simp [transfer, ← exp_transpose, gen, adj, ← kroneckerMap_transpose]

theorem mderiv_exp (G : Matrix D D ℝ) : MDeriv (fun t => NormedSpace.exp (t • G)) (NormedSpace.exp (t • G) * G) t :=
  open scoped Norms.Operator in fun i j =>
    (entryLinearMap ℝ ℝ i j).toContinuousLinearMap.hasFDerivAt.comp_hasDerivAt t (hasDerivAt_exp_smul_const G t)

@[fun_prop] theorem continuous_transfer : Continuous (transfer B A) :=
  continuous_matrix fun i j => continuous_iff_continuousAt.2 fun _ => (mderiv_exp _ i j).continuousAt

theorem tendsto_one_add_smul_pow {l : Filter α} {a : α → ℝ} {k : α → ℕ} {G : α → Matrix D D ℝ} {G₀ : Matrix D D ℝ}
    (ha : Tendsto a l (𝓝 0)) (hk : Tendsto (fun x => a x * k x) l (𝓝 t)) (hG : Tendsto G l (𝓝 G₀)) :
    Tendsto (fun x => (1 + a x • G x) ^ k x) l (𝓝 (NormedSpace.exp (t • G₀))) :=
  open scoped Norms.Operator in tendsto_euler ha hk hG

theorem tendsto_transfer {l : Filter α} {a : α → ℝ} {k : α → ℕ} (ha : Tendsto a l (𝓝 0))
    (hk : Tendsto (fun x => a x * k x) l (𝓝 t)) :
    Tendsto (fun x => ((1 + a x • B.1) ⊗ₖ (1 + a x • A.1) + a x • B.2 ⊗ₖ A.2) ^ k x) l (𝓝 (transfer B A t)) := by
  unfold transfer
  --> ⊢ Tendsto … l (𝓝 (NormedSpace.exp (t • gen B A)))
  convert tendsto_one_add_smul_pow (G := fun x => gen B A + a x • B.1 ⊗ₖ A.1) (G₀ := gen B A) ha hk
    (by simpa using (ha.smul_const (B.1 ⊗ₖ A.1)).const_add (gen B A)) using 3
  --> x✝ : α
  --> ⊢ kroneckerMap (fun x1 x2 => x1 * x2) (1 + a x✝ • B.1) (1 + a x✝ • A.1) + a x✝ • … = 1 + a x✝ • (gen B A + a x✝ • kroneckerMap (fun x1 x2 => x1 * x2) B.1 A.1)
  simp only [gen, add_kronecker, kronecker_add, smul_kronecker, kronecker_smul, one_kronecker_one]
  --> ⊢ 1 + a x✝ • kroneckerMap (fun x1 x2 => x1 * x2) B.1 1 + a x✝ • (kroneckerMap (fun x1 x2 => x1 * x2) 1 A.1 + …) + a x✝ • kroneckerMap (fun x1 x2 => x1 * x2) B.2 A.2 = 1 + a x✝ • (kroneckerMap (fun x1 x2 => x1 * x2) B.1 1 + kroneckerMap (fun x1 x2 => x1 * x2) 1 A.1 + kroneckerMap (fun x1 x2 => x1 * x2) B.2 A.2 + a x✝ • kroneckerMap (fun x1 x2 => x1 * x2) B.1 A.1)
  module

@[simp] theorem flow_zero (X : Matrix M D ℝ) : flow B A 0 X = X := by
  ext; /-> i✝ : M;  j✝ : D  ⊢ (flow B A 0) X i✝ j✝ = X i✝ j✝ -/ simp [flow_apply, one_apply]

theorem flow_add (X : Matrix M D ℝ) : flow B A (s + t) X = flow B A s (flow B A t X) := by
  ext
  --> i✝ : M;  j✝ : D  ⊢ (flow B A (s + t)) X i✝ j✝ = (flow B A s) ((flow B A t) X) i✝ j✝
  rw [flow_apply, transfer_add]
  --> ⊢ ∑ p, (transfer B A s * transfer B A t) (i✝, j✝) p * X p.1 p.2 = (flow B A s) ((flow B A t) X) i✝ j✝
  exact (congrFun (mulVec_mulVec _ _ _) _).symm

theorem trace_flow (Y X : Matrix M D ℝ) : trace (Yᵀ * flow B A t X) = trace ((flow (adj B) (adj A) t Y)ᵀ * X) := by
  simp only [trace, diag, mul_apply, transpose_apply, flow_apply, transfer_adj, ← Fintype.sum_prod_type_right']
  --> ⊢ ∑ x, Y x.1 x.2 * ∑ p, transfer B A t (x.1, x.2) p * X p.1 p.2 = ∑ x, (∑ x_1, transfer B A t x_1 (x.1, x.2) * Y x_1.1 x_1.2) * X x.1 x.2
  simp only [Finset.mul_sum, Finset.sum_mul, mul_assoc, mul_left_comm (Y _ _)]
  --> ⊢ ∑ x, ∑ x_1, transfer B A t (x.1, x.2) x_1 * (Y x.1 x.2 * X x_1.1 x_1.2) = ∑ x, ∑ x_1, transfer B A t x_1 (x.1, x.2) * (Y x_1.1 x_1.2 * X x.1 x.2)
  exact Finset.sum_comm

theorem MDeriv.flow {X : ℝ → Matrix M D ℝ} {X'} (h : MDeriv X X' t) :
    MDeriv (fun s => flow B A s (X s)) (flow B A t (lind B A (X t) + X')) t := fun i j => by
  --> ⊢ HasDerivAt (fun x => (fun s => (St.flow B A s) (X s)) x i j) ((St.flow B A t) ((lind B A) (X t) + X') i j) t
  refine (HasDerivAt.fun_sum fun p _ => (mderiv_exp _ _ p).mul (h p.1 p.2)).congr_deriv ?_
  --> ⊢ ∑ i_1, ((NormedSpace.exp (t • gen B A) * gen B A) (i, j) i_1 * X t i_1.1 i_1.2 + (fun t => NormedSpace.exp (t • gen B A)) t (i, j) i_1 * X' i_1.1 i_1.2) = (St.flow B A t) ((lind B A) (X t) + X') i j
  simp only [flow_apply, Matrix.add_apply, mul_add, Finset.sum_add_distrib, lind_eq_gen]
  --> ⊢ ∑ x, … (i, j) x * X t x.1 x.2 + ∑ x, NormedSpace.exp (t • gen B A) (i, j) x * X' x.1 x.2 = ∑ x, transfer B A t (i, j) x * ∑ p, gen B A (x.1, x.2) p * X t p.1 p.2 + ∑ x, transfer B A t (i, j) x * X' x.1 x.2
  exact congrArg₂ _ (congrFun (mulVec_mulVec _ _ _) _).symm rfl

theorem flow_lind (X : Matrix M D ℝ) : flow B A t (lind B A X) = lind B A (flow B A t X) := by
  ext i j
  --> i : M;  j : D  ⊢ (flow B A t) ((lind B A) X) i j = (lind B A) ((flow B A t) X) i j
  have : Commute (transfer B A t) (gen B A) := ((Commute.refl _).smul_left t).exp_left
  have := congr(($this.eq *ᵥ fun p => X p.1 p.2) (i, j))
  --> this : ((transfer B A t * gen B A) *ᵥ fun p => X p.1 p.2) (i, j) = ((gen B A * transfer B A t) *ᵥ fun p => X p.1 p.2) (i, j)
  simp only [← mulVec_mulVec, flow_apply, lind_eq_gen] at this ⊢
  --> this : (transfer B A t *ᵥ gen B A *ᵥ fun p => X p.1 p.2) (i, j) = (gen B A *ᵥ transfer B A t *ᵥ fun p => X p.1 p.2) (i, j)
  --> ⊢ ∑ x, transfer B A t (i, j) x * ∑ p, gen B A (x.1, x.2) p * X p.1 p.2 = ∑ p, gen B A (i, j) p * ∑ p_1, transfer B A t (p.1, p.2) p_1 * X p_1.1 p_1.2
  exact this

theorem mderiv_flow (X : Matrix M D ℝ) : MDeriv (flow B A · X) (lind B A (flow B A t X)) t := by
  simpa [flow_lind] using (MDeriv.const (t := t) X).flow (B := B) (A := A)

theorem eq_flow {X : ℝ → Matrix M D ℝ} (h : ∀ s, MDeriv X (lind B A (X s)) s) (t : ℝ) : X t = flow B A t (X 0) := by
  ext i j
  --> i : M;  j : D  ⊢ X t i j = (flow B A t) (X 0) i j
  have d (s) := ((h _).comp ((hasDerivAt_id' s).const_sub t)).flow (B := B) (A := A) i j
  --> d : ∀ (s : ℝ), HasDerivAt (fun x => (fun s => (flow B A s) (X (t - s))) x i j) ((flow B A s) ((lind B A) (X (t - s)) + -1 • (lind B A) (X (t - s))) i j) s
  simpa using is_const_of_deriv_eq_zero (fun s => (d s).differentiableAt) (fun s => (d s).deriv.trans (by simp)) 0 t

theorem flow_eigen {X : Matrix M D ℝ} (h : lind B A X = c • X) : flow B A t X = Real.exp (c * t) • X := by
  rw [eq_flow (B := B) (A := A) (X := fun t => Real.exp (c * t) • X) fun s => by
    --> s : ℝ  ⊢ MDeriv (fun t => Real.exp (c * t) • X) ((lind B A) (Real.exp (c * s) • X)) s
    simpa [h, smul_smul] using MDeriv.smul (t := s) (hasDerivAt_const_mul c).exp (.const X)]
  --> ⊢ (flow B A t) X = (flow B A t) (Real.exp (c * 0) • X)
  simp

theorem flow_fixed {X : Matrix M D ℝ} (h : lind B A X = 0) : flow B A t X = X := by
  simp [flow_eigen (h.trans (zero_smul ℝ X).symm)]

theorem map_flow (Φ : Matrix M D ℝ → Matrix M' D' ℝ) (hΦ : IsLinearMap ℝ Φ) (h : ∀ X, Φ (lind B A X) = lind B' A' (Φ X))
    (X : Matrix M D ℝ) : Φ (flow B A t X) = flow B' A' t (Φ X) := by
  exact (eq_flow (X := fun t => Φ (flow B A t X)) (fun s => by rw [← h]; exact (mderiv_flow X).linear hΦ.mk') t).trans
    (by rw [flow_zero])

theorem flow_transpose (X : Matrix M D ℝ) : (flow B A t X)ᵀ = flow A B t Xᵀ :=
  map_flow _ ⟨transpose_add, transpose_smul⟩ lind_transpose X

/-- Gauge transformations, and inclusions and projections of blocks. -/
def Hom (F : Matrix M' M ℝ) (B : Ten M M) (B' : Ten M' M') : Prop := F * B.1 = B'.1 * F ∧ F * B.2 = B'.2 * F

theorem hom_one : Hom 1 A A := by simp [Hom]

theorem hom_inl : Hom (fromRows 1 0) B (hat B E A) := by simp [Hom, hat, fromBlocks_mul_fromRows]

theorem hom_snd : Hom (fromCols 0 1) (hat B E A) A := by simp [Hom, hat, fromCols_mul_fromBlocks]

theorem Hom.lind {F G} (hF : Hom F B B') (hG : Hom G A A') (X : Matrix M D ℝ) :
    F * lind B A X * Gᵀ = lind B' A' (F * X * Gᵀ) := by
  have : F * St.lind B A X * Gᵀ = F * B.1 * X * Gᵀ + F * X * (G * A.1)ᵀ + F * B.2 * X * (G * A.2)ᵀ := by mat_simp [lind_apply]
  rw [this, hF.1, hF.2, hG.1, hG.2]
  --> ⊢ B'.1 * F * X * Gᵀ + F * X * (A'.1 * G)ᵀ + B'.2 * F * X * (A'.2 * G)ᵀ = (St.lind B' A') (F * X * Gᵀ)
  mat_simp [lind_apply]

theorem Hom.flow {F G} (hF : Hom F B B') (hG : Hom G A A') (X : Matrix M D ℝ) :
    F * flow B A t X * Gᵀ = flow B' A' t (F * X * Gᵀ) :=
  map_flow (fun X => F * X * Gᵀ) ⟨fun _ _ => by mat_simp [], fun _ _ => by mat_simp []⟩ (hF.lind hG) X

theorem flow_hat₁₁ (X : Matrix M M ℝ) :
    flow (hat B E A) (hat B E A) t (fromBlocks X 0 0 0) = fromBlocks (flow B B t X) 0 0 0 :=
  (map_flow (fun X => fromBlocks X 0 0 0) ⟨by simp [fromBlocks_add], by simp [fromBlocks_smul]⟩ (by simp [lind_hat]) X).symm

theorem flow_hat₂₂ (X) : (flow (hat B E A) (hat B E A) t X).toBlocks₂₂ = flow A A t X.toBlocks₂₂ :=
  map_flow toBlocks₂₂ ⟨fun _ _ => rfl, fun _ _ => rfl⟩ (fun X => by rw [← fromBlocks_toBlocks X, lind_hat]; rfl) X

theorem flow_of_kraus [Fintype α] {K : α → Matrix M M ℝ} {K' : α → Matrix D D ℝ} (h : transfer B A t = ∑ w, K w ⊗ₖ K' w)
    (X : Matrix M D ℝ) : flow B A t X = ∑ w, K w * X * (K' w)ᵀ := by
  ext
  --> i✝ : M;  j✝ : D  ⊢ (flow B A t) X i✝ j✝ = (∑ w, K w * X * (K' w)ᵀ) i✝ j✝
  simp only [flow_apply, h, Matrix.sum_apply, ← sum_kron_mul, Finset.sum_mul]
  --> ⊢ ∑ x, ∑ i, kroneckerMap (fun x1 x2 => x1 * x2) (K i) (K' i) (i✝, j✝) x * X x.1 x.2 = ∑ x, ∑ p, kroneckerMap (fun x1 x2 => x1 * x2) (K x) (K' x) (i✝, j✝) p * X p.1 p.2
  exact Finset.sum_comm

def IsCP (T : Matrix (D × D) (D × D) ℝ) : Prop := (of fun p q : D × D => T (p.1, q.1) (p.2, q.2)).PosSemidef

theorem isCP_sum [Fintype α] (K : α → Matrix D D ℝ) : IsCP (∑ w, K w ⊗ₖ K w) := by
  simp only [IsCP, Matrix.sum_apply]
  --> ⊢ (of fun p q => ∑ c, kroneckerMap (fun x1 x2 => x1 * x2) (K c) (K c) (p.1, q.1) (p.2, q.2)).PosSemidef
  exact posSemidef_self_mul_conjTranspose (of fun (p : D × D) w => K w p.1 p.2)

theorem IsCP.kraus {T : Matrix (D × D) (D × D) ℝ} (h : IsCP T) : ∃ K : D × D → Matrix D D ℝ, T = ∑ w, K w ⊗ₖ K w := by
  obtain ⟨g, hg, e⟩ := exists_sqrt h
  --> g : Matrix (D × D) (D × D) ℝ;  hg : gᵀ = g;  e : g * g = of fun p q => T (p.1, q.1) (p.2, q.2)
  nth_rw 1 [← hg] at e
  --> e : gᵀ * g = of fun p q => T (p.1, q.1) (p.2, q.2)
  refine ⟨fun w => of fun i j => g w (i, j), ext fun p q => ?_⟩
  --> p q : D × D
  --> ⊢ T p q = (∑ w, kroneckerMap (fun x1 x2 => x1 * x2) ((fun w => of fun i j => g w (i, j)) w) ((fun w => of fun i j => g w (i, j)) w)) p q
  rw [Matrix.sum_apply]
  --> ⊢ T p q = ∑ c, kroneckerMap (fun x1 x2 => x1 * x2) ((fun w => of fun i j => g w (i, j)) c) ((fun w => of fun i j => g w (i, j)) c) p q
  exact (congrFun₂ e (p.1, q.1) (p.2, q.2)).symm

theorem IsCP.pow {T : Matrix (D × D) (D × D) ℝ} (h : IsCP T) (k : ℕ) : IsCP (T ^ k) := by
  induction k with
  --> ⊢ IsCP (T ^ 0)
  | zero => simpa using isCP_sum (D := D) fun _ : Unit => 1
  | succ k ih =>
    --> ih : IsCP (T ^ k)  ⊢ IsCP (T ^ (k + 1))
    obtain ⟨K, e⟩ := ih.kraus
    --> K : D × D → Matrix D D ℝ;  e : T ^ k = ∑ w, kroneckerMap (fun x1 x2 => x1 * x2) (K w) (K w)
    obtain ⟨K', rfl⟩ := h.kraus
    --> K' : D × D → Matrix D D ℝ;  h : IsCP (∑ w, kroneckerMap (fun x1 x2 => x1 * x2) (K' w) (K' w))
    --> ih : IsCP ((∑ w, kroneckerMap (fun x1 x2 => x1 * x2) (K' w) (K' w)) ^ k)
    --> e : (∑ w, kroneckerMap (fun x1 x2 => x1 * x2) (K' w) (K' w)) ^ k = …
    --> ⊢ IsCP ((∑ w, kroneckerMap (fun x1 x2 => x1 * x2) (K' w) (K' w)) ^ (k + 1))
    simp only [pow_succ, e, Finset.sum_mul_sum, ← mul_kronecker_mul, ← Fintype.sum_prod_type', isCP_sum]

theorem exists_kraus (A : Ten D D) (ht : 0 ≤ t) : ∃ K : D × D → Matrix D D ℝ, transfer A A t = ∑ w, K w ⊗ₖ K w := by
  have h := tendsto_transfer (B := A) (A := A) (t := t) (k := id) (tendsto_const_div_atTop_nhds_zero_nat t)
    (tendsto_nhds_of_eventually_eq ((eventually_ne_atTop 0).mono fun n hn => by simp [hn]))
  --> h : Tendsto (fun x => (kroneckerMap (fun x1 x2 => x1 * x2) (1 + (t / ↑x) • A.1) (1 + (t / ↑x) • A.1) + (t / ↑x) • kroneckerMap (fun x1 x2 => x1 * x2) A.2 A.2) ^ id x) atTop (𝓝 (transfer A A t))
  have hc : IsClosed {T : Matrix (D × D) (D × D) ℝ | IsCP T} :=
    isClosed_psd.preimage (continuous_matrix fun _ _ => continuous_id.matrix_elem _ _)
  refine IsCP.kraus (hc.mem_of_tendsto h (.of_forall fun n => IsCP.pow ?_ _))
  --> n : ℕ
  --> ⊢ IsCP (kroneckerMap (fun x1 x2 => x1 * x2) (1 + (t / ↑n) • A.1) (1 + (t / ↑n) • A.1) + (t / ↑n) • kroneckerMap (fun x1 x2 => x1 * x2) A.2 A.2)
  simpa [smul_kronecker, kronecker_smul, smul_smul, div_nonneg ht, -Real.sqrt_div'] using
    isCP_sum ![1 + (t / n) • A.1, √(t / n) • A.2]

theorem flow_psd {X : Matrix D D ℝ} (h : X.PosSemidef) (ht : 0 ≤ t) : (flow A A t X).PosSemidef := by
  obtain ⟨K, e⟩ := exists_kraus A ht
  --> K : D × D → Matrix D D ℝ;  e : transfer A A t = ∑ w, kroneckerMap (fun x1 x2 => x1 * x2) (K w) (K w)
  exact flow_of_kraus e X ▸ posSemidef_sum _ fun _ _ => psd_conj h _

theorem flow_mono {X Y : Matrix D D ℝ} (h : X ≤ Y) (ht : 0 ≤ t) : flow A A t X ≤ flow A A t Y := by
  simpa only [le_iff, map_sub] using flow_psd (A := A) h ht

theorem flow_le_of_deriv {X X' : ℝ → Matrix D D ℝ} (hX : ∀ s, MDeriv X (X' s) s)
    (h : ∀ s ∈ Set.Icc 0 t, lind A A (X s) ≤ X' s) (ht : 0 ≤ t) : flow A A t (X 0) ≤ X t := by
  simpa using MDeriv.antitone (fun s => ((hX _).comp ((hasDerivAt_id' s).const_sub t)).flow (B := A) (A := A))
    (fun s hs => by simpa using flow_mono (A := A) (h (t - s) ⟨sub_nonneg.2 hs.2, sub_le_self _ hs.1⟩) hs.1) ht

theorem flow_le {X : Matrix D D ℝ} (h : lind A A X ≤ c • X) (ht : 0 ≤ t) : flow A A t X ≤ Real.exp (c * t) • X := by
  simpa using flow_le_of_deriv (A := A) (fun s => .smul (hasDerivAt_const_mul c).exp (.const X))
    (fun s _ => by simpa [smul_smul] using smul_mono h (Real.exp_pos (c * s)).le) ht

theorem flow_le_add {X F : Matrix D D ℝ} (h : lind A A X ≤ c • (F - X)) (hF : lind A A F ≤ 0) (hc : 0 ≤ c) (ht : 0 ≤ t) :
    flow A A t X ≤ F + Real.exp (-c * t) • (X - F) := by
  simpa using flow_le_of_deriv (A := A) (fun s => .add (.const F) (.smul (hasDerivAt_const_mul (-c)).exp (.const (X - F))))
    (fun s hs => le_of_sub_eq (add_le_add (smul_mono h (Real.exp_pos (-c * s)).le)
      (smul_mono hF (a := 1 - Real.exp (-c * s)) (by simpa using mul_nonneg hc hs.1)))
      (by simp only [map_add, map_smul, map_sub]; module)) ht

theorem Within.flow {X N : Matrix D D ℝ} (h : Within c N X) (ht : 0 ≤ t) : Within c (flow A A t N) (flow A A t X) :=
  ⟨by simpa using flow_mono (A := A) h.1 ht, by simpa using flow_mono (A := A) h.2 ht⟩

theorem le_exp_of_deriv {f f' : ℝ → ℝ} (hf : ∀ s, HasDerivAt f (f' s) s) (h : ∀ s, f' s ≤ c * f s) (ht : 0 ≤ t) :
    f t ≤ Real.exp (c * t) * f 0 := by
  have := antitone_of_hasDerivAt_nonpos (fun s => (hasDerivAt_const_mul (-c)).exp.fun_mul (hf s))
    (fun s => by dsimp; linear_combination Real.exp (-c * s) * h s) ht
  --> this : (fun i => Real.exp (-c * i) * f i) t ≤ (fun i => Real.exp (-c * i) * f i) 0
  simpa [Real.exp_neg, inv_mul_le_iff₀ (Real.exp_pos _)] using this

theorem MDeriv.ip {X Y : ℝ → Matrix M D ℝ} {X' Y'} (h : MDeriv X X' t) (h' : MDeriv Y Y' t) (l Γ) :
    HasDerivAt (fun s => ip l Γ (X s) (Y s)) (ip l Γ X' (Y t) + ip l Γ (X t) Y') t :=
  (((h.transpose.mul (.const l)).mul h').mul (.const Γ)).trace.congr_deriv (by simp [St.ip, Matrix.add_mul])

end Phi.St
end

section -- St.Api
/-! Supersolutions: maximum principle, the Hilbert norm `ip N⁻¹ N'`, resolvent bounds, Gram matrices. -/

namespace Phi.St
open Matrix Mpo Filter Topology
open scoped Kronecker MatrixOrder

variable {D M : Type} [Fintype D] [Fintype M] [DecidableEq D] [DecidableEq M] {A : Ten D D} {B : Ten M M} {E : Ten M D}
  {N : Matrix M M ℝ} {N' l r : Matrix D D ℝ} {t c c' μ μ' : ℝ}

theorem Stationary.adj (h : Stationary A l r) : Stationary (adj A) r l :=
  ⟨h.r_pos, h.l_pos, h.right, h.left, (trace_mul_comm _ _).trans h.norm⟩

theorem Stationary.isSuper (h : Stationary A l r) : IsSuper A 0 0 r := ⟨h.r_pos, by simp [h.right]⟩

theorem IsSuper.mono (h : IsSuper B μ c N) (hμ : μ' ≤ μ) (hc : c ≤ c') : IsSuper B μ' c' N :=
  ⟨h.pos, (add_le_add le_rfl (smul_psd_mono (psd_conj h.pos.posSemidef _) hμ)).trans
    (h.le.trans (smul_psd_mono h.pos.posSemidef hc))⟩

theorem IsSuper.lind_le (h : IsSuper B 0 c N) : lind B B N ≤ c • N := by simpa using h.le

/-- The maximum principle. -/
theorem IsSuper.le_of_lind_le (h : IsSuper B 0 c N) (hc : c < 0) {X Y : Matrix M M ℝ} (hX : Xᵀ = X) (hY : Yᵀ = Y)
    (hXY : lind B B Y ≤ lind B B X) : X ≤ Y := by
  obtain ⟨a, ha, h1, -⟩ := exists_within (X := X - Y) h.pos (by simp [hX, hY])
  --> a : ℝ;  ha : a > 0;  h1 : X - Y ≤ a • N
  have lim := ((Real.tendsto_exp_atBot.comp (tendsto_id.const_mul_atTop_of_neg hc)).smul_const (a • N)).add_const (Y - X)
  --> lim : Tendsto (fun x => (Real.exp ∘ fun x => c * id x) x • a • N + (Y - X)) atTop (𝓝 (0 • a • N + (Y - X)))
  rw [zero_smul, zero_add] at lim
  --> lim : Tendsto (fun x => (Real.exp ∘ fun x => c * id x) x • a • N + (Y - X)) atTop (𝓝 (Y - X))
  refine isClosed_psd.mem_of_tendsto lim ((eventually_ge_atTop 0).mono fun t ht => LE.le.posSemidef ?_)
  --> t : ℝ;  ht : 0 ≤ t  ⊢ 0 ≤ (Real.exp ∘ fun x => c * id x) t • a • N + (Y - X)
  refine le_of_sub_eq (add_le_add_three (flow_mono (A := B) h1 ht) (smul_mono (flow_le h.lind_le ht) ha.le)
    (flow_le (A := B) (X := Y - X) (c := 0) (by simpa) ht)) ?_
  --> ⊢ … - 0 = (flow B B t) (a • N) + a • Real.exp (c * t) • N + Real.exp (0 * t) • (Y - X) - ((flow B B t) (X - Y) + a • (flow B B t) N + (flow B B t) (Y - X))
  simp only [map_sub, map_smul, zero_mul, Real.exp_zero, Function.comp, id]
  --> ⊢ Real.exp (c * t) • a • N + (Y - X) - 0 = a • (flow B B t) N + a • Real.exp (c * t) • N + 1 • (Y - X) - ((flow B B t) X - (flow B B t) Y + a • (flow B B t) N + ((flow B B t) Y - (flow B B t) X))
  module

theorem ip_lind_le (hN : N.PosDef) (hN' : N'.PosSemidef) (X : Matrix M D ℝ) :
    2 * ip N⁻¹ N' X (lind B A X) ≤ ip (N⁻¹ * lind B B N * N⁻¹) N' X X + ip N⁻¹ (lind (adj A) (adj A) N') X X := by
  have := hN.isUnit.invertible
  --> this : Invertible N
  have s := psd_symm hN.posSemidef
  --> s : Nᵀ = N
  have s' := psd_symm hN'
  --> s' : N'ᵀ = N'
  have h := ip_nonneg hN.inv.posSemidef hN' (N * B.2ᵀ * N⁻¹ * X - X * A.2ᵀ)
  --> h : 0 ≤ ip N⁻¹ N' (N * B.2ᵀ * N⁻¹ * X - X * A.2ᵀ) (N * B.2ᵀ * N⁻¹ * X - X * A.2ᵀ)
  have e := ip_comm (psd_symm hN.inv.posSemidef) s' X (lind B A X)
  --> e : ip N⁻¹ N' X ((lind B A) X) = ip N⁻¹ N' ((lind B A) X) X
  mat_simp [ip, lind_apply, adj, s, trace_add, trace_sub, trace_mul_comm A.1, trace_mul_comm A.2] at h e ⊢
  --> h : 0 ≤ (Xᵀ * (N⁻¹ * (B.2 * (N * (B.2ᵀ * (N⁻¹ * (X * N'))))))).trace - (Xᵀ * (B.2ᵀ * (N⁻¹ * (X * (N' * A.2))))).trace - ((Xᵀ * (N⁻¹ * (B.2 * (X * (A.2ᵀ * N'))))).trace - (Xᵀ * (N⁻¹ * (X * (A.2ᵀ * (N' * A.2))))).trace)
  --> e : (Xᵀ * (N⁻¹ * (B.1 * (X * N')))).trace + (Xᵀ * (N⁻¹ * (X * (A.1ᵀ * N')))).trace + (Xᵀ * (N⁻¹ * (B.2 * (X * (A.2ᵀ * N'))))).trace = (Xᵀ * (B.1ᵀ * (N⁻¹ * (X * N')))).trace + (Xᵀ * (N⁻¹ * (X * (N' * A.1)))).trace + (Xᵀ * (B.2ᵀ * (N⁻¹ * (X * (N' * A.2))))).trace
  --> ⊢ 2 * ((Xᵀ * (N⁻¹ * (B.1 * (X * N')))).trace + (Xᵀ * (N⁻¹ * (X * (A.1ᵀ * N')))).trace + (Xᵀ * (N⁻¹ * (B.2 * (X * (A.2ᵀ * N'))))).trace) ≤ (Xᵀ * (N⁻¹ * (B.1 * (X * N')))).trace + (Xᵀ * (B.1ᵀ * (N⁻¹ * (X * N')))).trace + (Xᵀ * (N⁻¹ * (B.2 * (N * (B.2ᵀ * (N⁻¹ * (X * N'))))))).trace + ((Xᵀ * (N⁻¹ * (X * (A.1ᵀ * N')))).trace + (Xᵀ * (N⁻¹ * (X * (N' * A.1)))).trace + (Xᵀ * (N⁻¹ * (X * (A.2ᵀ * (N' * A.2))))).trace)
  linear_combination h + e

theorem IsSuper.ip_lind_le (h : IsSuper B 0 c N) (h' : IsSuper (adj A) 0 c' N') (X : Matrix M D ℝ) :
    2 * ip N⁻¹ N' X (lind B A X) ≤ (c + c') * ip N⁻¹ N' X X := by
  have := h.pos.isUnit.invertible
  --> this : Invertible N
  have h1 := ip_nonneg (conj_mono h.lind_le N⁻¹) h'.pos.posSemidef X
  --> h1 : 0 ≤ ip (N⁻¹ * c • N * N⁻¹ᵀ - N⁻¹ * (lind B B) N * N⁻¹ᵀ) N' X X
  have h2 := ip_nonneg h.pos.inv.posSemidef h'.lind_le X
  --> h2 : 0 ≤ ip N⁻¹ (c' • N' - (lind (adj A) (adj A)) N') X X
  rw [psd_symm h.pos.inv.posSemidef, Matrix.mul_smul, inv_mul_of_invertible, smul_one_mul, ip_sub₁, ip_smul₁] at h1
  --> h1 : 0 ≤ c * ip N⁻¹ N' X X - ip (N⁻¹ * (lind B B) N * N⁻¹) N' X X
  rw [ip_sub₂, ip_smul₂] at h2
  --> h2 : 0 ≤ c' * ip N⁻¹ N' X X - ip N⁻¹ ((lind (adj A) (adj A)) N') X X
  linear_combination St.ip_lind_le (B := B) (A := A) h.pos h'.pos.posSemidef X + h1 + h2

theorem IsSuper.ip_flow_le (h : IsSuper B 0 c N) (h' : IsSuper (adj A) 0 c' N') (ht : 0 ≤ t) (X : Matrix M D ℝ) :
    ip N⁻¹ N' (flow B A t X) (flow B A t X) ≤ Real.exp ((c + c') * t) * ip N⁻¹ N' X X := by
  refine (le_exp_of_deriv (c := c + c') (fun s => (mderiv_flow X).ip (mderiv_flow X) _ _) (fun s => ?_) ht).trans_eq (by simp)
  --> s : ℝ
  --> ⊢ ip N⁻¹ N' ((lind B A) ((flow B A s) X)) ((flow B A s) X) + ip N⁻¹ N' ((flow B A s) X) ((lind B A) ((flow B A s) X)) ≤ (c + c') * ip N⁻¹ N' ((flow B A s) X) ((flow B A s) X)
  rw [ip_comm (psd_symm h.pos.inv.posSemidef) (psd_symm h'.pos.posSemidef), ← two_mul]
  --> ⊢ 2 * ip N⁻¹ N' ((flow B A s) X) ((lind B A) ((flow B A s) X)) ≤ (c + c') * ip N⁻¹ N' ((flow B A s) X) ((flow B A s) X)
  exact h.ip_lind_le h' _

theorem eq_zero_of_ip (hN : N.PosDef) (hN' : N'.PosDef) {X : Matrix M D ℝ} (h : ip N N' X X ≤ 0) : X = 0 :=
  trace_conjTranspose_mul_self_eq_zero_iff.1 <| (sq_nonpos_iff _).1 <| (trace_sq_le hN hN' X X).trans
    (mul_nonpos_of_nonneg_of_nonpos (ip_nonneg hN.inv.posSemidef hN'.inv.posSemidef X) h)

theorem IsSuper.bijective (h : IsSuper B 0 c N) (h' : IsSuper (adj A) 0 c' N') (hc : c + c' < 0) :
    Function.Bijective (lind B A) := by
  suffices Function.Injective (lind B A) from ⟨this, LinearMap.injective_iff_surjective.1 this⟩
  refine (injective_iff_map_eq_zero _).2 fun X hX => eq_zero_of_ip h.pos.inv h'.pos (nonpos_of_mul_nonneg_right ?_ hc)
  --> X : Matrix M D ℝ;  hX : (lind B A) X = 0  ⊢ 0 ≤ (c + c') * ip N⁻¹ N' X X
  simpa [hX, ip] using h.ip_lind_le h' X

/-- `|⟨Y, 𝒜⁻¹ ρ⟩| ≤ 2 ‖Y‖ ‖ρ‖`. Use `ip_mono` and `inv_anti` to pass to diagonal weights. -/
theorem resolvent_bound {F : Matrix M M ℝ} (hN : N.PosDef) (hF : F.PosDef) (h : lind B B N + c' • N + F ≤ 0)
    (h' : IsSuper (adj A) 0 c' N') (Y X : Matrix M D ℝ) :
    trace (Yᵀ * X) ^ 2 ≤ 4 * (ip (N * F⁻¹ * N) N'⁻¹ Y Y * ip F⁻¹ N' (lind B A X) (lind B A X)) := by
  have := hN.isUnit.invertible
  --> this : Invertible N
  have := hF.isUnit.invertible
  --> this : Invertible F
  have s := psd_symm hN.posSemidef
  --> s : Nᵀ = N
  have p' := h'.pos.posSemidef
  --> p' : N'.PosSemidef
  have hG : (N⁻¹ * F * N⁻¹ᵀ).PosDef := hN.inv.isUnit.posDef_star_right_conjugate_iff.2 hF
  have h0 := ip_nonneg hG.inv.posSemidef p'.inv Y
  --> h0 : 0 ≤ ip (N⁻¹ * F * N⁻¹ᵀ)⁻¹ N'⁻¹ Y Y
  have h1 := ip_nonneg (conj_mono h N⁻¹) p' X
  --> h1 : 0 ≤ ip (N⁻¹ * 0 * N⁻¹ᵀ - N⁻¹ * ((lind B B) N + c' • N + F) * N⁻¹ᵀ) N' X X
  have h2 := ip_nonneg hN.inv.posSemidef h'.lind_le X
  --> h2 : 0 ≤ ip N⁻¹ (c' • N' - (lind (adj A) (adj A)) N') X X
  have h3 := ip_lind_le (B := B) (A := A) hN p' X
  --> h3 : 2 * ip N⁻¹ N' X ((lind B A) X) ≤ ip (N⁻¹ * (lind B B) N * N⁻¹) N' X X + ip N⁻¹ ((lind (adj A) (adj A)) N') X X
  have h4 := trace_sq_le hG h'.pos Y X
  --> h4 : (Yᵀ * X).trace ^ 2 ≤ ip (N⁻¹ * F * N⁻¹ᵀ)⁻¹ N'⁻¹ Y Y * ip (N⁻¹ * F * N⁻¹ᵀ) N' X X
  have h5 := ip_sq_le hF.inv.posSemidef p' (F * N⁻¹ * X) (lind B A X)
  --> h5 : ip F⁻¹ N' (F * N⁻¹ * X) ((lind B A) X) ^ 2 ≤ ip F⁻¹ N' (F * N⁻¹ * X) (F * N⁻¹ * X) * ip F⁻¹ N' ((lind B A) X) ((lind B A) X)
  have h6 := ip_nonneg hG.posSemidef p' X
  --> h6 : 0 ≤ ip (N⁻¹ * F * N⁻¹ᵀ) N' X X
  have h7 := ip_nonneg hF.inv.posSemidef p' (lind B A X)
  --> h7 : 0 ≤ ip F⁻¹ N' ((lind B A) X) ((lind B A) X)
  have key {x y z : ℝ} (h : z ^ 2 ≤ x * y) (hx : 0 ≤ x) (hy : 0 ≤ y) (hz : x ≤ -2 * z) : x ≤ 4 * y := by
    nlinarith only [h, hy, mul_self_le_mul_self hx hz]
  mat_simp [ip, s, psd_symm hF.posSemidef, Matrix.mul_inv_rev, inv_inv_of_invertible, trace_add, trace_sub, trace_smul,
    trace_zero, smul_eq_mul] at h0 h1 h2 h3 h4 h5 h6 h7 ⊢
  --> h0 : 0 ≤ (Yᵀ * (N * (F⁻¹ * (N * (Y * N'⁻¹))))).trace
  --> h1 : 0 ≤ 0 - ((Xᵀ * (N⁻¹ * ((lind B B) N * (N⁻¹ * (X * N'))))).trace + c' * (Xᵀ * (N⁻¹ * (X * N'))).trace + (Xᵀ * (N⁻¹ * (F * (N⁻¹ * (X * N'))))).trace)
  --> h2 : 0 ≤ c' * (Xᵀ * (N⁻¹ * (X * N'))).trace - (Xᵀ * (N⁻¹ * (X * (lind (adj A) (adj A)) N'))).trace
  --> h3 : 2 * (Xᵀ * (N⁻¹ * ((lind B A) X * N'))).trace ≤ (Xᵀ * (N⁻¹ * ((lind B B) N * (N⁻¹ * (X * N'))))).trace + (Xᵀ * (N⁻¹ * (X * (lind (adj A) (adj A)) N'))).trace
  --> h4 : (Yᵀ * X).trace ^ 2 ≤ (Yᵀ * (N * (F⁻¹ * (N * (Y * N'⁻¹))))).trace * (Xᵀ * (N⁻¹ * (F * (N⁻¹ * (X * N'))))).trace
  --> h5 : (Xᵀ * (N⁻¹ * ((lind B A) X * N'))).trace ^ 2 ≤ (Xᵀ * (N⁻¹ * (F * (N⁻¹ * (X * N'))))).trace * (((lind B A) X)ᵀ * (F⁻¹ * ((lind B A) X * N'))).trace
  --> h6 : 0 ≤ (Xᵀ * (N⁻¹ * (F * (N⁻¹ * (X * N'))))).trace
  --> h7 : 0 ≤ (((lind B A) X)ᵀ * (F⁻¹ * ((lind B A) X * N'))).trace
  --> ⊢ (Yᵀ * X).trace ^ 2 ≤ 4 * ((Yᵀ * (N * (F⁻¹ * (N * (Y * N'⁻¹))))).trace * (((lind B A) X)ᵀ * (F⁻¹ * ((lind B A) X * N'))).trace)
  linear_combination h4 + mul_le_mul_of_nonneg_left (key h5 h6 h7 (by linear_combination h1 + h2 + h3)) h0

theorem lind_hat_leak (hr : rᵀ = r) (hA : lind A A r = 0) {X : Matrix M D ℝ} (S : Matrix M M ℝ)
    (hX : lind B A (X * r) + (E.1 * r + E.2 * r * A.2ᵀ) = 0) :
    lind (hat B E A) (hat B E A) (fromBlocks (S + X * r * Xᵀ) (X * r) (r * Xᵀ) r) =
      fromBlocks (lind B B S + (E.2 + B.2 * X - X * A.2) * r * (E.2 + B.2 * X - X * A.2)ᵀ) 0 0 0 := by
  have h0 := congr($hXᵀ)
  --> h0 : ((lind B A) (X * r) + (E.1 * r + E.2 * r * A.2ᵀ))ᵀ = 0ᵀ
  have h1 := congr($hX * Xᵀ + X * $h0 - X * $hA * Xᵀ)
  --> h1 : ((lind B A) (X * r) + (E.1 * r + E.2 * r * A.2ᵀ)) * Xᵀ + X * ((lind B A) (X * r) + (E.1 * r + E.2 * r * A.2ᵀ))ᵀ - X * (lind A A) r * Xᵀ = 0 * Xᵀ + X * 0ᵀ - X * 0 * Xᵀ
  rw [lind_hat, hX, hA]
  --> ⊢ fromBlocks ((lind B B) (S + X * r * Xᵀ) + (E.1 * (r * Xᵀ) + E.2 * (r * Xᵀ) * B.2ᵀ) + (X * r * E.1ᵀ + B.2 * (X * r) * E.2ᵀ) + E.2 * r * E.2ᵀ) 0 ((lind A B) (r * Xᵀ) + (r * E.1ᵀ + A.2 * r * E.2ᵀ)) 0 = …
  congr 1 <;> mat_simp [lind_apply, hr] at h0 h1 ⊢
  --> h0 : r * (Xᵀ * B.1ᵀ) + A.1 * (r * Xᵀ) + A.2 * (r * (Xᵀ * B.2ᵀ)) + (r * E.1ᵀ + A.2 * (r * E.2ᵀ)) = 0
  --> h1 : B.1 * (X * (r * Xᵀ)) + X * (r * (A.1ᵀ * Xᵀ)) + B.2 * (X * (r * (A.2ᵀ * Xᵀ))) + (E.1 * (r * Xᵀ) + E.2 * (r * (A.2ᵀ * Xᵀ))) + (X * (r * (Xᵀ * B.1ᵀ)) + X * (A.1 * (r * Xᵀ)) + X * (A.2 * (r * (Xᵀ * B.2ᵀ))) + (X * (r * E.1ᵀ) + X * (A.2 * (r * E.2ᵀ)))) - (X * (A.1 * (r * Xᵀ)) + X * (r * (A.1ᵀ * Xᵀ)) + X * (A.2 * (r * (A.2ᵀ * Xᵀ)))) = 0 + 0 - 0
  --> ⊢ (long)
  · linear_combination (norm := abel) h1
  --> h0 : r * (Xᵀ * B.1ᵀ) + A.1 * (r * Xᵀ) + A.2 * (r * (Xᵀ * B.2ᵀ)) + (r * E.1ᵀ + A.2 * (r * E.2ᵀ)) = 0
  --> h1 : B.1 * (X * (r * Xᵀ)) + X * (r * (A.1ᵀ * Xᵀ)) + B.2 * (X * (r * (A.2ᵀ * Xᵀ))) + (E.1 * (r * Xᵀ) + E.2 * (r * (A.2ᵀ * Xᵀ))) + (X * (r * (Xᵀ * B.1ᵀ)) + X * (A.1 * (r * Xᵀ)) + X * (A.2 * (r * (Xᵀ * B.2ᵀ))) + (X * (r * E.1ᵀ) + X * (A.2 * (r * E.2ᵀ)))) - (X * (A.1 * (r * Xᵀ)) + X * (r * (A.1ᵀ * Xᵀ)) + X * (A.2 * (r * (A.2ᵀ * Xᵀ)))) = 0 + 0 - 0
  --> ⊢ A.1 * (r * Xᵀ) + r * (Xᵀ * B.1ᵀ) + A.2 * (r * (Xᵀ * B.2ᵀ)) + (r * E.1ᵀ + A.2 * (r * E.2ᵀ)) = 0
  · linear_combination (norm := abel) h0

/-- `Γ` in terms of the right environment `X * r` and the Gram matrix `S` of the leak. -/
theorem isGram_of_leak (hr : r.PosDef) (hA : lind A A r = 0) {X : Matrix M D ℝ} {S : Matrix M M ℝ} (hS : S.PosSemidef)
    (hX : lind B A (X * r) + (E.1 * r + E.2 * r * A.2ᵀ) = 0)
    (h : lind B B S + (E.2 + B.2 * X - X * A.2) * r * (E.2 + B.2 * X - X * A.2)ᵀ = 0) :
    IsGram (hat B E A) r (fromBlocks (S + X * r * Xᵀ) (X * r) (r * Xᵀ) r) := by
  refine ⟨?_, by rw [lind_hat_leak (psd_symm hr.posSemidef) hA S hX, h, fromBlocks_zero], rfl⟩
  --> ⊢ (fromBlocks (S + X * r * Xᵀ) (X * r) (r * Xᵀ) r).PosSemidef
  convert (psd_conj hS (fromRows 1 0)).add (psd_conj hr.posSemidef (fromRows X (1 : Matrix D D ℝ)))
  --> ⊢ fromBlocks (S + X * r * Xᵀ) (X * r) (r * Xᵀ) r = fromRows 1 0 * S * (fromRows 1 0)ᵀ + X.fromRows 1 * r * (X.fromRows 1)ᵀ
  rw [fromRows_mul _ _ S, fromRows_mul _ _ r, transpose_fromRows, transpose_fromRows, fromRows_mul_fromCols,
    fromRows_mul_fromCols, fromBlocks_add]
  --> ⊢ … = fromBlocks (1 * S * 1ᵀ + X * r * Xᵀ) (1 * S * 0ᵀ + X * r * 1ᵀ) (0 * S * 1ᵀ + 1 * r * Xᵀ) (0 * S * 0ᵀ + 1 * r * 1ᵀ)
  simp

/-- The Fredholm alternative on symmetric matrices. -/
theorem exists_symm_solve (T : Module.End ℝ (Matrix M M ℝ)) (hT : ∀ X, (T X)ᵀ = T Xᵀ) (h : ∀ X, Xᵀ = X → T X = 0 → X = 0)
    {F : Matrix M M ℝ} (hF : Fᵀ = F) : ∃ X, Xᵀ = X ∧ T X = F := by
  let V := selfAdjoint.submodule ℝ (Matrix M M ℝ)
  let T' : V →ₗ[ℝ] V := T.restrict fun X (hX : Xᵀ = X) => (hT X).trans (congrArg T hX)
  obtain ⟨X, hX⟩ := T'.injective_iff_surjective.1
    ((injective_iff_map_eq_zero _).2 fun X hX => Subtype.ext (h X X.2 (congrArg Subtype.val hX))) ⟨F, hF⟩
  --> X : ↥V;  hX : T' X = ⟨F, hF⟩
  exact ⟨X, X.2, congrArg Subtype.val hX⟩

theorem IsSuper.exists_solve (h : IsSuper B 0 c N) (hc : c < 0) {F : Matrix M M ℝ} (hF : F.PosSemidef) :
    ∃ S : Matrix M M ℝ, S.PosSemidef ∧ lind B B S + F = 0 := by
  obtain ⟨S, h1, h2⟩ := exists_symm_solve (F := -F) (lind B B) lind_transpose (fun X hX e =>
    (h.le_of_lind_le hc hX transpose_zero (by simp [e])).antisymm (h.le_of_lind_le hc transpose_zero hX (by simp [e])))
    (by simpa using psd_symm hF)
  --> S : Matrix M M ℝ;  h1 : Sᵀ = S;  h2 : (lind B B) S = -F
  exact ⟨S, (h.le_of_lind_le hc transpose_zero h1 (by simpa [h2] using hF.nonneg)).posSemidef, by simp [h2]⟩

theorem IsSuper.exists_leak (h : IsSuper B 0 c N) (hc : c < 0) (hA : Stationary A l r) (E : Ten M D) :
    ∃ (X : Matrix M D ℝ) (S : Matrix M M ℝ), S.PosSemidef ∧ lind B A (X * r) + (E.1 * r + E.2 * r * A.2ᵀ) = 0 ∧
      lind B B S + (E.2 + B.2 * X - X * A.2) * r * (E.2 + B.2 * X - X * A.2)ᵀ = 0 := by
  have := hA.r_pos.isUnit.invertible
  --> this : Invertible r
  obtain ⟨X, hX⟩ := (h.bijective hA.adj.isSuper (by simpa)).2 (-(E.1 * r + E.2 * r * A.2ᵀ))
  --> X : Matrix M D ℝ;  hX : (lind B A) X = -(E.1 * r + E.2 * r * A.2ᵀ)
  obtain ⟨S, h1, h2⟩ := h.exists_solve hc (psd_conj hA.r_pos.posSemidef (E.2 + B.2 * (X * r⁻¹) - X * r⁻¹ * A.2))
  --> S : Matrix M M ℝ;  h1 : S.PosSemidef
  --> h2 : (lind B B) S + (E.2 + B.2 * (X * r⁻¹) - X * r⁻¹ * A.2) * r * (E.2 + B.2 * (X * r⁻¹) - X * r⁻¹ * A.2)ᵀ = 0
  exact ⟨_, S, h1, by rw [inv_mul_cancel_right_of_invertible, hX, neg_add_cancel], h2⟩

theorem IsSuper.exists_gram (h : IsSuper B 0 c N) (hc : c < 0) (hA : Stationary A l r) (E : Ten M D) :
    ∃ Γ, IsGram (hat B E A) r Γ :=
  have ⟨_, _, h1, h2, h3⟩ := h.exists_leak hc hA E
  ⟨_, isGram_of_leak hA.r_pos hA.right h1 h2 h3⟩

theorem Stationary.maps (hA : Stationary A l r) : Maps √(-2 * trace A.1) l⁻¹ l⁻¹ A.2ᵀ := by
  have := hA.l_pos.isUnit.invertible
  --> this : Invertible l
  have hl := hA.l_pos.inv
  --> hl : l⁻¹.PosDef
  refine (conj_le_ip_smul hl hl.posSemidef A.2).trans (smul_psd_mono hl.posSemidef ?_)
  --> ⊢ ip l⁻¹⁻¹ l⁻¹ A.2 A.2 ≤ √(-2 * A.1.trace) ^ 2
  have e := congr(trace ($hA.left * l⁻¹))
  --> e : ((lind (St.adj A) (St.adj A)) l * l⁻¹).trace = (0 * l⁻¹).trace
  mat_simp [ip, lind_apply, St.adj, trace_add, trace_zero, trace_mul_comm l, inv_inv_of_invertible, Real.sq_sqrt',
    trace_transpose] at e ⊢
  --> e : A.1.trace + A.1.trace + (A.2ᵀ * (l * (A.2 * l⁻¹))).trace = 0
  --> ⊢ (A.2ᵀ * (l * (A.2 * l⁻¹))).trace ≤ max (-2 * A.1.trace) 0
  exact le_max_of_le_left (by linear_combination e)

theorem Stationary.gaugeRes_sub (hA : Stationary A l r) {l₀ : Matrix D D ℝ} {ε : ℝ} (h : Within ε l (l₀ - l)) (h0 : 0 ≤ ε)
    (h1 : ε ≤ 0.01) (hN : N.PosSemidef) (Z : Ten D M) :
    √(ip l N (gaugeRes A l Z - gaugeRes A l₀ Z) (gaugeRes A l Z - gaugeRes A l₀ Z)) ≤
      2.1 * ε * √(-2 * trace A.1) * √(ip l N Z.2 Z.2) := by
  have hl := hA.l_pos
  --> hl : l.PosDef
  have hε : ε < 1 := by linarith
  have m1 := ((Within.self hl.inv.posSemidef).maps_inv hl |>.mul hA.maps).mul (h.neg.maps hl)
  --> m1 : Maps (1 * √(-2 * A.1.trace) * ε) l l (l⁻¹ * A.2ᵀ * -(l₀ - l))
  have m2 := (((h.inv hl h0 hε).swap h0 hε).mono (b := 1.02 * ε) hl.inv.posSemidef
    ((div_le_iff₀ (sub_pos.2 hε)).2 (by nlinarith)) |>.neg.maps_inv hl |>.mul hA.maps).mul
    ((h.add (.self hl.posSemidef)).mono (b := 1.1 / 1.02) hl.posSemidef (by linarith) |>.maps hl)
  --> m2 : Maps (1.02 * ε * √(-2 * A.1.trace) * (1.1 / 1.02)) l l (-(l₀⁻¹ - l⁻¹) * A.2ᵀ * (l₀ - l + l))
  refine le_of_eq_of_le ?_ (((sqrt_ip_add_le hl.posSemidef hN _ _).trans
    (add_le_add (m1.sqrt_ip_le (by positivity) hN Z.2) (m2.sqrt_ip_le (by positivity) hN Z.2))).trans_eq (by ring))
  --> ⊢ … = √(ip l N (l⁻¹ * A.2ᵀ * -(l₀ - l) * Z.2 + -(l₀⁻¹ - l⁻¹) * A.2ᵀ * (l₀ - l + l) * Z.2) (l⁻¹ * A.2ᵀ * -(l₀ - l) * Z.2 + -(l₀⁻¹ - l⁻¹) * A.2ᵀ * (l₀ - l + l) * Z.2))
  congr 2 <;> (mat_simp [gaugeRes]; abel)

end Phi.St
end

section -- St.Gap
/-! The spectral gap, and exact stationary data from approximate ones. -/

namespace Phi.St
open Matrix Mpo Filter Topology
open scoped MatrixOrder

variable {D M : Type} [Fintype D] [DecidableEq D] [Fintype M] [DecidableEq M] {A : Ten D D}
  {N N' l r l₀ r₀ X Y : Matrix D D ℝ} {t c c' κ γ ε η x b K P : ℝ}

noncomputable def ipn (l : Matrix D D ℝ) (Γ : Matrix M M ℝ) (F : Matrix D M ℝ) : ℝ := √(ip l Γ F F)

section
variable {Γ : Matrix M M ℝ} {F G : Matrix D M ℝ}

theorem ipn_nonneg : 0 ≤ ipn l Γ F := Real.sqrt_nonneg _

theorem ipn_smul : ipn l Γ (c • F) = |c| * ipn l Γ F := by
  simp only [ipn, ip_smul_left, ip_smul_right, ← mul_assoc, Real.sqrt_mul (mul_self_nonneg c), Real.sqrt_mul_self_eq_abs]

theorem ipn_neg : ipn l Γ (-F) = ipn l Γ F := by simpa using ipn_smul (l := l) (Γ := Γ) (F := F) (c := -1)

theorem abs_trace_le_ipn (hl : l.PosDef) (hΓ : Γ.PosDef) (F : Matrix M D ℝ) (G : Matrix D M ℝ) :
    |trace (F * G)| ≤ ipn Γ⁻¹ l F * ipn l⁻¹ Γ G := by
  have := hl.isUnit.invertible
  --> this : Invertible l
  rw [ipn, ipn, ← Real.sqrt_mul (ip_nonneg hΓ.inv.posSemidef hl.posSemidef _)]
  --> ⊢ |(F * G).trace| ≤ √(ip Γ⁻¹ l F F * ip l⁻¹ Γ G G)
  exact Real.abs_le_sqrt (by simpa [ip_transpose] using trace_sq_le hl.inv hΓ Fᵀ G)

variable (hl : l.PosSemidef) (hΓ : Γ.PosSemidef)
include hl hΓ

theorem ipn_sq : ipn l Γ F ^ 2 = ip l Γ F F := Real.sq_sqrt (ip_nonneg hl hΓ F)

theorem ipn_add_le : ipn l Γ (F + G) ≤ ipn l Γ F + ipn l Γ G := sqrt_ip_add_le hl hΓ F G

theorem abs_ip_le : |ip l Γ F G| ≤ ipn l Γ F * ipn l Γ G :=
  (Real.abs_le_sqrt (ip_sq_le hl hΓ F G)).trans_eq (Real.sqrt_mul (ip_nonneg hl hΓ F) _)

theorem ip_add_self (h : ip l Γ F G = 0) (x : ℝ) : ip l Γ (G + x • F) (G + x • F) = ip l Γ G G + x ^ 2 * ip l Γ F F := by
  simp only [ip_add_left, ip_add_right, ip_smul_left, ip_smul_right, ip_comm (psd_symm hl) (psd_symm hΓ) G F, h]
  --> ⊢ ip l Γ G G + x * 0 + x * (0 + x * ip l Γ F F) = ip l Γ G G + x ^ 2 * ip l Γ F F
  ring

theorem ip_bessel (h : ip l Γ F G = 0) (hF : 0 < ip l Γ F F) {H} (hH : ip l Γ H H ≤ 1) :
    ip l Γ H G ^ 2 ≤ (1 - ip l Γ H F ^ 2 / ip l Γ F F) * ip l Γ G G := by
  have := ip_sq_le hl hΓ (H - (ip l Γ H F / ip l Γ F F) • F) G
  --> this : ip l Γ (H - (ip l Γ H F / ip l Γ F F) • F) G ^ 2 ≤ ip l Γ (H - (ip l Γ H F / ip l Γ F F) • F) (H - (ip l Γ H F / ip l Γ F F) • F) * ip l Γ G G
  have h0 := ip_nonneg hl hΓ G
  --> h0 : 0 ≤ ip l Γ G G
  simp only [ip_sub_left, ip_sub_right, ip_smul_left, ip_smul_right, ip_comm (psd_symm hl) (psd_symm hΓ) F H, h,
    div_mul_cancel₀ _ hF.ne'] at this
  --> this : (ip l Γ H G - ip l Γ H F / ip l Γ F F * 0) ^ 2 ≤ (ip l Γ H H - ip l Γ H F / ip l Γ F F * ip l Γ H F - ip l Γ H F / ip l Γ F F * (ip l Γ H F - ip l Γ H F)) * ip l Γ G G
  linear_combination this + ip l Γ G G * hH

end

def shift (A : Ten D D) (x : ℝ) : Ten D D := (A.1 - x • 1, A.2)

theorem lind_shift : lind (shift A x) (shift A x) X = lind A A X - (2 * x) • X := by
  mat_simp [lind_apply, shift]; /-> ⊢ A.1 * X - x • X + (X * A.1ᵀ - x • X) + A.2 * (X * A.2ᵀ) = A.1 * X + X * A.1ᵀ + A.2 * (X * A.2ᵀ) - (2 * x) • X -/ module

theorem adj_shift : adj (shift A x) = shift (adj A) x := by simp [adj, shift]

theorem trace_mul_lind (Y X : Matrix D D ℝ) : trace (Y * lind A A X) = trace (lind (adj A) (adj A) Y * X) := by
  simpa [lind_transpose] using trace_lind (B := A) (A := A) Yᵀ X

theorem trace_mul_flow (Y X : Matrix D D ℝ) : trace (Y * flow A A t X) = trace (flow (adj A) (adj A) t Y * X) := by
  simpa [flow_transpose] using trace_flow (B := A) (A := A) (t := t) Yᵀ X

theorem IsSuper.shift (h : IsSuper A 0 c N) (x : ℝ) : IsSuper (shift A x) 0 (c - 2 * x) N :=
  ⟨h.pos, le_of_sub_eq h.lind_le (by rw [lind_shift]; /-> ⊢ (c - 2 * x) • N - ((lind A A) N - (2 * x) • N + 0 • ((St.shift A x).2 * N * (St.shift A x).2ᵀ)) = c • N - (lind A A) N -/ module)⟩

theorem exists_better (h : ∀ c > 0, ∃ N, IsSuper A 0 c N) (hX : Xᵀ = X) (e : lind A A X = -1) :
    ∃ c < 0, ∃ N, IsSuper A 0 c N := by
  obtain ⟨a, ha, h1, h2⟩ := exists_within .one hX
  --> a : ℝ;  ha : a > 0;  h1 : X ≤ a • 1;  h2 : -X ≤ a • 1
  obtain ⟨b, hb, h3, -⟩ := exists_within (X := lind A A 1) .one (by simp [lind_transpose])
  --> b : ℝ;  hb : b > 0;  h3 : (lind A A) 1 ≤ b • 1
  obtain ⟨N, hN⟩ := h (a⁻¹ / 2) (by positivity)
  --> N : Matrix D D ℝ;  hN : IsSuper A 0 (a⁻¹ / 2) N
  have h0 : 0 ≤ X := (hN.shift (a⁻¹ / 2)).le_of_lind_le (by linarith [inv_pos.2 ha]) transpose_zero hX
    (le_of_sub_eq (smul_mono h2 (inv_pos.2 ha).le) (by rw [map_zero, lind_shift, e]; /-> ⊢ 0 - (-1 - (2 * (a⁻¹ / 2)) • X) = a⁻¹ • a • 1 - a⁻¹ • -X -/ match_scalars <;> field))
  refine ⟨-(b / (2 * b * a + 1)), neg_neg_of_pos (by positivity), 1 + (2 * b) • X,
    PosDef.one.add_posSemidef (h0.posSemidef.smul (by positivity)),
    le_of_sub_eq (add_le_add h3 (smul_mono h1 (a := 2 * b * b / (2 * b * a + 1)) (by positivity))) ?_⟩
  --> ⊢ -(b / (2 * b * a + 1)) • (1 + (2 * b) • X) - ((lind A A) (1 + (2 * b) • X) + 0 • (A.2 * (1 + (2 * b) • X) * A.2ᵀ)) = b • 1 + (2 * b * b / (2 * b * a + 1)) • a • 1 - ((lind A A) 1 + (2 * b * b / (2 * b * a + 1)) • X)
  rw [map_add, map_smul, e]
  --> ⊢ … - ((lind A A) 1 + (2 * b) • -1 + …) = …
  match_scalars <;> field

/-- Perron-Frobenius. -/
theorem exists_perron [Nonempty D] (hl : l.PosDef) (h : c' • l ≤ lind (adj A) (adj A) l) :
    ∃ x, c' ≤ 2 * x ∧ (∀ c N, IsSuper A 0 c N → 2 * x ≤ c) ∧ ∃ r, rᵀ = r ∧ lind (shift A x) (shift A x) r = 0 ∧ r ≠ 0 := by
  let S := {c | ∃ N, IsSuper A 0 c N}
  obtain ⟨b, -, h3, -⟩ := exists_within (X := lind A A 1) .one (by simp [lind_transpose])
  --> b : ℝ;  h3 : (lind A A) 1 ≤ b • 1
  have h0 : S.Nonempty := ⟨b, 1, .one, by simpa⟩
  have h1 : c' ∈ lowerBounds S := fun c ⟨N, hN⟩ => by
    --> c : ℝ;  x✝ : c ∈ S;  N : Matrix D D ℝ;  hN : IsSuper A 0 c N  ⊢ c' ≤ c
    obtain ⟨a, ha, h1, -⟩ := exists_within hN.pos transpose_one
    --> a : ℝ;  ha : a > 0;  h1 : 1 ≤ a • N
    have h2 := trace_mul_mono hl.posSemidef h1
    --> h2 : (l * 1).trace ≤ (l * a • N).trace
    have h3 := trace_mul_mono hl.posSemidef hN.lind_le
    --> h3 : (l * (lind A A) N).trace ≤ (l * c • N).trace
    have h4 := trace_mul_mono hN.pos.posSemidef h
    --> h4 : (N * c' • l).trace ≤ (N * (lind (adj A) (adj A)) l).trace
    mat_simp [trace_smul, trace_mul_comm N, trace_mul_lind l, smul_eq_mul] at h2 h3 h4
    --> h2 : l.trace ≤ a * (l * N).trace;  h3 : ((lind (adj A) (adj A)) l * N).trace ≤ c * (l * N).trace
    --> h4 : c' * (l * N).trace ≤ ((lind (adj A) (adj A)) l * N).trace
    exact le_of_mul_le_mul_right (h4.trans h3) (pos_of_mul_pos_right (hl.trace_pos.trans_le h2) ha.le)
  have h2 (c N) (h : IsSuper A 0 c N) : sInf S ≤ c := csInf_le ⟨_, h1⟩ ⟨N, h⟩
  refine ⟨sInf S / 2, by linarith [le_csInf h0 h1], fun c N h => by linarith [h2 c N h], ?_⟩
  --> ⊢ ∃ r, rᵀ = r ∧ (lind (shift A (sInf S / 2)) (shift A (sInf S / 2))) r = 0 ∧ r ≠ 0
  by_contra! hn
  --> hn : ∀ (r : Matrix D D ℝ), rᵀ = r → (lind (shift A (sInf S / 2)) (shift A (sInf S / 2))) r = 0 → r = 0
  --> ⊢ False
  obtain ⟨X, hX, e⟩ := exists_symm_solve (F := -1) _ lind_transpose hn (by simp)
  --> X : Matrix D D ℝ;  hX : Xᵀ = X;  e : (lind (shift A (sInf S / 2)) (shift A (sInf S / 2))) X = -1
  obtain ⟨c, hc, N, hN⟩ := exists_better (fun c hc => by
    --> c : ℝ;  hc : c > 0  ⊢ ∃ N, IsSuper (shift A (sInf S / 2)) 0 c N
    obtain ⟨s, ⟨N, hN⟩, hs⟩ := Real.lt_sInf_add_pos h0 hc
    --> s : ℝ;  hs : s < sInf S + c;  N : Matrix D D ℝ;  hN : IsSuper A 0 s N
    exact ⟨N, (hN.shift _).mono le_rfl (by linarith)⟩) hX e
  --> c : ℝ;  hc : c < 0;  N : Matrix D D ℝ;  hN : IsSuper (shift A (sInf S / 2)) 0 c N
  linarith [h2 (sInf S + c) N ⟨hN.pos, le_of_sub_eq hN.lind_le (by rw [lind_shift]; /-> ⊢ (sInf S + c) • N - ((lind A A) N + 0 • (A.2 * N * A.2ᵀ)) = c • N - ((lind A A) N - (2 * (sInf S / 2)) • N) -/ module)⟩]

theorem exists_left (h : ∃ r, rᵀ = r ∧ lind A A r = 0 ∧ r ≠ 0) : ∃ l, lᵀ = l ∧ lind (adj A) (adj A) l = 0 ∧ l ≠ 0 := by
  contrapose! h
  --> h : ∀ (l : Matrix D D ℝ), lᵀ = l → (lind (adj A) (adj A)) l = 0 → l = 0
  --> ⊢ ∀ (r : Matrix D D ℝ), rᵀ = r → (lind A A) r = 0 → r = 0
  intro r hr e
  --> r : Matrix D D ℝ;  hr : rᵀ = r;  e : (lind A A) r = 0
  obtain ⟨X, -, hX⟩ := exists_symm_solve (F := rᵀ) _ lind_transpose h hr.symm
  --> X : Matrix D D ℝ;  hX : (lind (adj A) (adj A)) X = rᵀ
  exact trace_conjTranspose_mul_self_eq_zero_iff.1 (by simp [← hX, ← trace_mul_lind, e])

/-- `N` decays at rate `2κ`, except in one direction. -/
structure IsGap (A : Ten D D) (κ c : ℝ) (N : Matrix D D ℝ) : Prop where
  pos : N.PosDef
  nonneg : 0 ≤ 2 * κ + c
  le : ∃ w, w ⬝ᵥ N *ᵥ w = 1 ∧ lind A A N + (2 * κ) • N ≤ (2 * κ + c) • (N * vecMulVec w w * N)

theorem outer_le (hN : N.PosDef) {w} (h : w ⬝ᵥ N *ᵥ w = 1) : vecMulVec w w ≤ N⁻¹ ∧ N * vecMulVec w w * N ≤ N := by
  have := hN.isUnit.invertible
  --> this : Invertible N
  have h1 := le_trace_smul (psd_outer w) hN.inv
  --> h1 : vecMulVec w w ≤ (N⁻¹⁻¹ * vecMulVec w w).trace • N⁻¹
  rw [inv_inv_of_invertible, mul_vecMulVec, trace_vecMulVec, dotProduct_comm, h, one_smul] at h1
  --> h1 : vecMulVec w w ≤ N⁻¹
  exact ⟨h1, by simpa [psd_symm hN.posSemidef] using conj_mono h1 N⟩

theorem IsGap.isSuper (h : IsGap A κ c N) : IsSuper A 0 c N :=
  have ⟨_, h1, h2⟩ := h.le
  ⟨h.pos, le_of_sub_eq (h2.trans (smul_mono (outer_le h.pos h1).2 h.nonneg)) (by module)⟩

theorem IsGap.rank_one (h : IsGap A κ c N) (h' : IsGap (adj A) κ c N') : ∃ G, ip N⁻¹ N' G G = 1 ∧
    ∀ X, 2 * ip N⁻¹ N' X (lind A A X) ≤ (c - 2 * κ) * ip N⁻¹ N' X X + (2 * κ + c) * ip N⁻¹ N' G X ^ 2 := by
  obtain ⟨hN, h0, w, hw, h⟩ := h
  --> hN : N.PosDef;  h0 : 0 ≤ 2 * κ + c;  w : D → ℝ;  hw : w ⬝ᵥ N *ᵥ w = 1
  --> h : (lind A A) N + (2 * κ) • N ≤ (2 * κ + c) • (N * vecMulVec w w * N)
  obtain ⟨hN', -, v, hv, h'⟩ := h'
  --> hN' : N'.PosDef;  v : D → ℝ;  hv : v ⬝ᵥ N' *ᵥ v = 1
  --> h' : (lind (adj A) (adj A)) N' + (2 * κ) • N' ≤ (2 * κ + c) • (N' * vecMulVec v v * N')
  have := hN.isUnit.invertible
  --> this : Invertible N
  have e (u) : N *ᵥ w ⬝ᵥ N⁻¹ *ᵥ u = w ⬝ᵥ u := by simp [mulVec_dot, psd_symm hN.posSemidef]
  refine ⟨vecMulVec (N *ᵥ w) v, by rw [ip_vecMulVec_self, e, hw, hv, one_mul], fun X => ?_⟩
  --> X : Matrix D D ℝ
  --> ⊢ 2 * ip N⁻¹ N' X ((lind A A) X) ≤ (c - 2 * κ) * ip N⁻¹ N' X X + (2 * κ + c) * ip N⁻¹ N' (vecMulVec (N *ᵥ w) v) X ^ 2
  have h1 := ip_nonneg (conj_mono h N⁻¹) hN'.posSemidef X
  --> h1 : 0 ≤ ip (N⁻¹ * (2 * κ + c) • (N * vecMulVec w w * N) * N⁻¹ᵀ - N⁻¹ * ((lind A A) N + (2 * κ) • N) * N⁻¹ᵀ) N' X X
  have h2 := ip_nonneg hN.inv.posSemidef h' X
  --> h2 : 0 ≤ ip N⁻¹ ((2 * κ + c) • (N' * vecMulVec v v * N') - ((lind (adj A) (adj A)) N' + (2 * κ) • N')) X X
  have h3 := ip_lind_le (B := A) (A := A) hN hN'.posSemidef X
  --> h3 : 2 * ip N⁻¹ N' X ((lind A A) X) ≤ ip (N⁻¹ * (lind A A) N * N⁻¹) N' X X + ip N⁻¹ ((lind (adj A) (adj A)) N') X X
  have h4 := ip_nonneg (outer_le hN hw).1 (outer_le hN' hv).2 X
  --> h4 : 0 ≤ ip (N⁻¹ - vecMulVec w w) (N' - N' * vecMulVec v v * N') X X
  have h5 : ip (vecMulVec w w) (N' * vecMulVec v v * N'ᵀ) X X = (w ⬝ᵥ X *ᵥ N' *ᵥ v) ^ 2 := by
    rw [mul_vecMulVec, vecMulVec_mul, vecMul_transpose, ip, mul_vecMulVec, trace_vecMulVec]
    --> ⊢ (Xᵀ * vecMulVec w w * X) *ᵥ N' *ᵥ v ⬝ᵥ N' *ᵥ v = (w ⬝ᵥ X *ᵥ N' *ᵥ v) ^ 2
    simp only [← mulVec_mulVec, mulVec_dot, vecMulVec_mulVec, op_smul_eq_smul, smul_dotProduct, transpose_transpose, sq, smul_eq_mul]
  rw [ip_vecMulVec, e, ← h5]
  --> ⊢ 2 * ip N⁻¹ N' X ((lind A A) X) ≤ (c - 2 * κ) * ip N⁻¹ N' X X + (2 * κ + c) * ip (vecMulVec w w) (N' * vecMulVec v v * N'ᵀ) X X
  mat_simp [psd_symm hN.posSemidef, psd_symm hN'.posSemidef, ip_sub₁, ip_sub₂, ip_add₁, ip_add₂, ip_smul₁, ip_smul₂] at h1 h2 h3 h4 ⊢
  --> h1 : 0 ≤ (2 * κ + c) * ip (vecMulVec w w) N' X X - (ip (N⁻¹ * ((lind A A) N * N⁻¹)) N' X X + 2 * κ * ip N⁻¹ N' X X)
  --> h2 : 0 ≤ (2 * κ + c) * ip N⁻¹ (N' * (vecMulVec v v * N')) X X - (ip N⁻¹ ((lind (adj A) (adj A)) N') X X + 2 * κ * ip N⁻¹ N' X X)
  --> h3 : 2 * ip N⁻¹ N' X ((lind A A) X) ≤ ip (N⁻¹ * ((lind A A) N * N⁻¹)) N' X X + …
  --> h4 : 0 ≤ ip N⁻¹ N' X X - ip (vecMulVec w w) N' X X - (ip N⁻¹ (N' * (vecMulVec v v * N')) X X - ip (vecMulVec w w) (N' * (vecMulVec v v * N')) X X)
  --> ⊢ 2 * ip N⁻¹ N' X ((lind A A) X) ≤ (c - 2 * κ) * ip N⁻¹ N' X X + (2 * κ + c) * ip (vecMulVec w w) (N' * (vecMulVec v v * N')) X X
  linear_combination h1 + h2 + h3 + (2 * κ + c) * h4

/-- `lind A A` kills `r`, and is at most `-γ` orthogonally to it. -/
structure Coercive (A : Ten D D) (N N' : Matrix D D ℝ) (γ : ℝ) (r : Matrix D D ℝ) : Prop where
  pos : N.PosDef
  pos' : N'.PosDef
  ne : 0 < ip N⁻¹ N' r r
  null : lind A A r = 0
  le : ∀ X, ip N⁻¹ N' r X = 0 → ip N⁻¹ N' X (lind A A X) ≤ -γ * ip N⁻¹ N' X X

theorem IsGap.coercive (h : IsGap A κ c N) (h' : IsGap (adj A) κ c N') (hr : r ≠ 0)
    (e : lind (shift A x) (shift A x) r = 0) (hγ : γ ≤ κ - 3 / 2 * c + 4 * x) : Coercive (shift A x) N N' γ r := by
  have h0 := lt_of_not_ge (mt (eq_zero_of_ip h.pos.inv h'.pos) hr)
  --> h0 : 0 < ip N⁻¹ N' r r
  refine ⟨h.pos, h'.pos, h0, e, fun X hX => ?_⟩
  --> X : Matrix D D ℝ;  hX : ip N⁻¹ N' r X = 0
  --> ⊢ ip N⁻¹ N' X ((lind (shift A x) (shift A x)) X) ≤ -γ * ip N⁻¹ N' X X
  obtain ⟨G, hG, h1⟩ := h.rank_one h'
  --> G : Matrix D D ℝ;  hG : ip N⁻¹ N' G G = 1
  --> h1 : ∀ (X : Matrix D D ℝ), 2 * ip N⁻¹ N' X ((lind A A) X) ≤ (c - 2 * κ) * ip N⁻¹ N' X X + (2 * κ + c) * ip N⁻¹ N' G X ^ 2
  have h2 := h1 r
  --> h2 : 2 * ip N⁻¹ N' r ((lind A A) r) ≤ (c - 2 * κ) * ip N⁻¹ N' r r + (2 * κ + c) * ip N⁻¹ N' G r ^ 2
  have h3 := ip_bessel h.pos.inv.posSemidef h'.pos.posSemidef hX h0 hG.le
  --> h3 : ip N⁻¹ N' G X ^ 2 ≤ (1 - ip N⁻¹ N' G r ^ 2 / ip N⁻¹ N' r r) * ip N⁻¹ N' X X
  have h4 := ip_nonneg h.pos.inv.posSemidef h'.pos.posSemidef X
  --> h4 : 0 ≤ ip N⁻¹ N' X X
  have := h.nonneg
  --> this : 0 ≤ 2 * κ + c
  rw [lind_shift, sub_eq_zero] at e
  --> e : (lind A A) r = (2 * x) • r
  rw [e, ip_smul_right] at h2
  --> h2 : 2 * (2 * x * ip N⁻¹ N' r r) ≤ (c - 2 * κ) * ip N⁻¹ N' r r + (2 * κ + c) * ip N⁻¹ N' G r ^ 2
  have h5 : 4 * x - c + 2 * κ ≤ (2 * κ + c) * ip N⁻¹ N' G r ^ 2 / ip N⁻¹ N' r r := (le_div_iff₀ h0).2 (by linear_combination h2)
  rw [lind_shift, ip_sub_right, ip_smul_right]
  --> ⊢ ip N⁻¹ N' X ((lind A A) X) - 2 * x * ip N⁻¹ N' X X ≤ -γ * ip N⁻¹ N' X X
  linear_combination h1 X / 2 + (2 * κ + c) / 2 * h3 + ip N⁻¹ N' X X * (h5 / 2 + hγ)

structure Decay (A : Ten D D) (N N' l r : Matrix D D ℝ) (γ P : ℝ) : Prop where
  pos : N.PosDef
  pos' : N'.PosDef
  nonneg : 0 ≤ P
  le : ∀ t ≥ 0, ∀ X, ipn N⁻¹ N' (flow A A t X - trace (l * X) • r) ≤ P * Real.exp (-γ * t) * ipn N⁻¹ N' X

noncomputable def perp (N N' r : Matrix D D ℝ) : Module.End ℝ (Matrix D D ℝ) :=
  1 - ((ip N⁻¹ N' r r)⁻¹ • ipB N⁻¹ N' r).smulRight r

theorem perp_apply : perp N N' r X = X - ((ip N⁻¹ N' r r)⁻¹ * ip N⁻¹ N' r X) • r := rfl

theorem exists_perp (N N' r X : Matrix D D ℝ) : ∃ x : ℝ, perp N N' r X + x • r = X := ⟨_, sub_add_cancel _ _⟩

namespace Coercive
variable (h : Coercive A N N' γ r)
include h

theorem orth (X) : ip N⁻¹ N' r (perp N N' r X) = 0 := by
  rw [perp_apply, ip_sub_right, ip_smul_right]
  --> ⊢ ip N⁻¹ N' r X - (ip N⁻¹ N' r r)⁻¹ * ip N⁻¹ N' r X * ip N⁻¹ N' r r = 0
  field [h.ne.ne']

theorem lind_perp (X) : lind A A (perp N N' r X) = lind A A X := by simp [perp_apply, h.null]

theorem perp_le (e : perp N N' r X + x • r = X) :
    ipn N⁻¹ N' (perp N N' r X) ≤ ipn N⁻¹ N' X ∧ ipn N⁻¹ N' (x • r) ≤ ipn N⁻¹ N' X := by
  have := ip_add_self h.pos.inv.posSemidef h.pos'.posSemidef (h.orth X) x
  --> this : ip N⁻¹ N' ((perp N N' r) X + x • r) ((perp N N' r) X + x • r) = ip N⁻¹ N' ((perp N N' r) X) ((perp N N' r) X) + x ^ 2 * ip N⁻¹ N' r r
  rw [e] at this
  --> this : ip N⁻¹ N' X X = ip N⁻¹ N' ((perp N N' r) X) ((perp N N' r) X) + x ^ 2 * ip N⁻¹ N' r r
  refine ⟨Real.sqrt_le_sqrt (by linear_combination -this + x ^ 2 * h.ne.le), Real.sqrt_le_sqrt ?_⟩
  --> ⊢ ip N⁻¹ N' (x • r) (x • r) ≤ ip N⁻¹ N' X X
  rw [ip_smul_left, ip_smul_right]
  --> ⊢ x * (x * ip N⁻¹ N' r r) ≤ ip N⁻¹ N' X X
  linear_combination -this + ip_nonneg h.pos.inv.posSemidef h.pos'.posSemidef (perp N N' r X)

theorem perp_flow (ht : 0 ≤ t) (X) :
    ipn N⁻¹ N' (perp N N' r (flow A A t X)) ≤ Real.exp (-γ * t) * ipn N⁻¹ N' (perp N N' r X) := by
  have d (s) := (mderiv_flow (B := A) (A := A) (t := s) X).linear (perp N N' r)
  --> d : ∀ (s : ℝ), MDeriv (fun s => (perp N N' r) ((flow A A s) X)) ((perp N N' r) ((lind A A) ((flow A A s) X))) s
  refine (Real.sqrt_le_sqrt (le_exp_of_deriv (c := -2 * γ) (fun s => (d s).ip (d s) _ _) (fun s => ?_) ht)).trans_eq ?_
  --> s : ℝ
  --> ⊢ ip N⁻¹ N' ((perp N N' r) ((lind A A) ((flow A A s) X))) ((perp N N' r) ((flow A A s) X)) + ip N⁻¹ N' ((perp N N' r) ((flow A A s) X)) ((perp N N' r) ((lind A A) ((flow A A s) X))) ≤ -2 * γ * ip N⁻¹ N' ((perp N N' r) ((flow A A s) X)) ((perp N N' r) ((flow A A s) X))
  · have := h.le _ (h.orth (flow A A s X))
    --> this : ip N⁻¹ N' ((perp N N' r) ((flow A A s) X)) ((lind A A) ((perp N N' r) ((flow A A s) X))) ≤ -γ * ip N⁻¹ N' ((perp N N' r) ((flow A A s) X)) ((perp N N' r) ((flow A A s) X))
    have e := ip_comm (psd_symm h.pos.inv.posSemidef) (psd_symm h.pos'.posSemidef) (perp N N' r (flow A A s X))
    --> e : ∀ (G : Matrix D D ℝ), ip N⁻¹ N' ((perp N N' r) ((flow A A s) X)) G = ip N⁻¹ N' G ((perp N N' r) ((flow A A s) X))
    rw [h.lind_perp, e] at this
    --> this : ip N⁻¹ N' ((lind A A) ((flow A A s) X)) ((perp N N' r) ((flow A A s) X)) ≤ …
    rw [e, perp_apply, ip_sub_left, ip_smul_left, h.orth]
    --> ⊢ ip N⁻¹ N' ((lind A A) ((flow A A s) X)) ((perp N N' r) ((flow A A s) X)) - (ip N⁻¹ N' r r)⁻¹ * ip N⁻¹ N' r ((lind A A) ((flow A A s) X)) * 0 + (ip N⁻¹ N' ((lind A A) ((flow A A s) X)) ((perp N N' r) ((flow A A s) X)) - (ip N⁻¹ N' r r)⁻¹ * ip N⁻¹ N' r ((lind A A) ((flow A A s) X)) * 0) ≤ …
    linear_combination 2 * this
  --> ⊢ √(Real.exp (-2 * γ * t) * ip N⁻¹ N' ((perp N N' r) ((flow A A 0) X)) ((perp N N' r) ((flow A A 0) X))) = …
  · rw [Real.sqrt_mul (Real.exp_nonneg _), ← Real.exp_half, flow_zero, ipn]
    --> ⊢ Real.exp (-2 * γ * t / 2) * √(ip N⁻¹ N' ((perp N N' r) X) ((perp N N' r) X)) = Real.exp (-γ * t) * √(ip N⁻¹ N' ((perp N N' r) X) ((perp N N' r) X))
    congr 2
    --> ⊢ -2 * γ * t / 2 = -γ * t
    ring

theorem perp_res (hx : -γ < x) (hη : 0 ≤ η) (hρ : ipn N⁻¹ N' (lind A A X - x • X) ≤ (γ + x) * η) :
    ipn N⁻¹ N' (perp N N' r X) ≤ η := by
  obtain ⟨y, e⟩ := exists_perp N N' r X
  --> y : ℝ;  e : (perp N N' r) X + y • r = X
  have h0 := h.orth X
  --> h0 : ip N⁻¹ N' r ((perp N N' r) X) = 0
  generalize perp N N' r X = Y at e h0
  --> Y : Matrix D D ℝ;  e : Y + y • r = X;  h0 : ip N⁻¹ N' r Y = 0  ⊢ ipn N⁻¹ N' Y ≤ η
  have p := h.pos.inv.posSemidef
  --> p : N⁻¹.PosSemidef
  have p' := h.pos'.posSemidef
  --> p' : N'.PosSemidef
  have h1 := h.le Y h0
  --> h1 : ip N⁻¹ N' Y ((lind A A) Y) ≤ -γ * ip N⁻¹ N' Y Y
  have h2 := neg_le_of_abs_le ((abs_ip_le (F := Y) p p').trans (mul_le_mul_of_nonneg_left hρ ipn_nonneg))
  --> h2 : -(ipn N⁻¹ N' Y * ((γ + x) * η)) ≤ ip N⁻¹ N' Y ((lind A A) X - x • X)
  simp only [← e, map_add, map_smul, h.null, smul_zero, add_zero, ip_sub_right, ip_add_right, ip_smul_right,
    ip_comm (psd_symm p) (psd_symm p') Y r, h0, ← ipn_sq p p'] at h1 h2
  --> h1 : ip N⁻¹ N' Y ((lind A A) Y) ≤ -γ * ipn N⁻¹ N' Y ^ 2
  --> h2 : -(ipn N⁻¹ N' Y * ((γ + x) * η)) ≤ ip N⁻¹ N' Y ((lind A A) Y) - x * (ipn N⁻¹ N' Y ^ 2 + y * 0)
  by_contra! hn
  --> hn : η < ipn N⁻¹ N' Y  ⊢ False
  linarith only [h1, h2, mul_pos (mul_pos (sub_pos.2 hx) (sub_pos.2 hn)) (hη.trans_lt hn)]

theorem decay (hl : lind (adj A) (adj A) l = 0) (h1 : trace (l * r) = 1) (hP : ipn N'⁻¹ N l ≤ P) (hP' : ipn N⁻¹ N' r ≤ P) :
    Decay A N N' l r γ √(1 + P ^ 4) := by
  refine ⟨h.pos, h.pos', Real.sqrt_nonneg _, fun t ht X => ?_⟩
  --> t : ℝ;  ht : t ≥ 0;  X : Matrix D D ℝ
  --> ⊢ ipn N⁻¹ N' ((flow A A t) X - (l * X).trace • r) ≤ √(1 + P ^ 4) * Real.exp (-γ * t) * ipn N⁻¹ N' X
  have p := h.pos.inv.posSemidef
  --> p : N⁻¹.PosSemidef
  have p' := h.pos'.posSemidef
  --> p' : N'.PosSemidef
  obtain ⟨y, e⟩ := exists_perp N N' r (flow A A t X)
  --> y : ℝ;  e : (perp N N' r) ((flow A A t) X) + y • r = (flow A A t) X
  grw [mul_assoc, ← (h.perp_le (exists_perp N N' r X).choose_spec).1, ← h.perp_flow ht]
  --> ⊢ ipn N⁻¹ N' ((flow A A t) X - (l * X).trace • r) ≤ √(1 + P ^ 4) * ipn N⁻¹ N' ((perp N N' r) ((flow A A t) X))
  have h0 := h.orth (flow A A t X)
  --> h0 : ip N⁻¹ N' r ((perp N N' r) ((flow A A t) X)) = 0
  generalize perp N N' r _ = Y at e h0
  --> Y : Matrix D D ℝ;  e : Y + y • r = (flow A A t) X;  h0 : ip N⁻¹ N' r Y = 0
  --> ⊢ ipn N⁻¹ N' ((flow A A t) X - (l * X).trace • r) ≤ √(1 + P ^ 4) * ipn N⁻¹ N' Y
  have : flow A A t X - trace (l * X) • r = Y + (-trace (l * Y)) • r := by
    nth_rw 1 [← flow_fixed (t := t) hl]
    --> ⊢ (flow A A t) X - ((flow (adj A) (adj A) t) l * X).trace • r = Y + -(l * Y).trace • r
    mat_simp [← trace_mul_flow, ← e, trace_add, trace_smul, h1, smul_eq_mul]
    --> ⊢ Y + y • r - ((l * Y).trace + y * 1) • r = Y + -(l * Y).trace • r
    module
  rw [this, ipn, ipn, ip_add_self p p' h0, ← Real.sqrt_mul (by positivity), neg_sq, ← sq_abs, ← ipn_sq p p', ← ipn_sq p p']
  --> ⊢ √(ipn N⁻¹ N' Y ^ 2 + |(l * Y).trace| ^ 2 * ipn N⁻¹ N' r ^ 2) ≤ √((1 + P ^ 4) * ipn N⁻¹ N' Y ^ 2)
  have := (abs_trace_le_ipn h.pos h.pos' l Y).trans (mul_le_mul_of_nonneg_right hP ipn_nonneg)
  --> this : |(l * Y).trace| ≤ P * ipn N⁻¹ N' Y
  grw [this, pow_le_pow_left₀ ipn_nonneg hP']
  --> ⊢ √(ipn N⁻¹ N' Y ^ 2 + (P * ipn N⁻¹ N' Y) ^ 2 * P ^ 2) ≤ √((1 + P ^ 4) * ipn N⁻¹ N' Y ^ 2)
  exact Real.sqrt_le_sqrt (le_of_eq (by ring))

end Coercive

/-- `r₀` is an approximate fixed point, with error `η` in the Hilbert norm and residual `ε` relative to itself. -/
structure IsNear (A : Ten D D) (N N' : Matrix D D ℝ) (γ P K ε η : ℝ) (r₀ : Matrix D D ℝ) : Prop where
  pos : r₀.PosDef
  norm : ipn N⁻¹ N' r₀ ≤ P
  res : ipn N⁻¹ N' (lind A A r₀) ≤ (γ - ε) * η
  rel : Within ε r₀ (lind A A r₀)
  le : N ≤ K • r₀
  le' : r₀⁻¹ ≤ K • N'

structure NearConsts (γ P K ε η b : ℝ) : Prop where
  ε_pos : 0 < ε
  ε_lt : ε < γ
  γ_le : γ ≤ 1
  η_pos : 0 < η
  P_ge : 1 ≤ P
  K_pos : 0 < K
  b_ge : 20 ≤ b
  εb : ε * b ≤ 0.001
  small : P * ((1 + 2.2 * P ^ 2) * η) ≤ ε / 10
  tail : K * (√(1 + (1.01 * P) ^ 4) * Real.exp (-γ * b) * ((1 + 2.2 * P ^ 2) * η)) ≤ ε

theorem inv_near (h : |x - 1| ≤ ε) (hε : ε ≤ 0.005) : x ≠ 0 ∧ |x⁻¹| ≤ 1.01 ∧ |x⁻¹ - 1| ≤ 1.01 * ε := by
  have := neg_le_of_abs_le h
  --> this : -ε ≤ x - 1
  have h0 : 0 < x := by linarith
  have h1 : |x⁻¹| ≤ 1.01 := by rw [abs_inv, abs_of_pos h0, inv_le_iff_one_le_mul₀ h0]; /-> ⊢ 1 ≤ 1.01 * x -/ linarith
  refine ⟨h0.ne', h1, ?_⟩
  --> ⊢ |x⁻¹ - 1| ≤ 1.01 * ε
  grw [show x⁻¹ - 1 = x⁻¹ * -(x - 1) by field, abs_mul, abs_neg, h1, h]

theorem Within.flow_sub (h : Within ε r₀ (lind A A r₀)) (h0 : r₀.PosSemidef) (ht : 0 ≤ t) :
    Within (Real.exp (ε * t) - 1) r₀ (St.flow A A t r₀ - r₀) := by
  refine ⟨le_of_sub_eq (flow_le h.1 ht) (by module), le_of_sub_eq (add_le_add (smul_psd_mono h0
    (add_le_add (Real.add_one_le_exp (ε * t)) (Real.add_one_le_exp (-ε * t))))
    (flow_le (A := A) (X := -r₀) (c := -ε) (by simpa using h.2) ht)) ?_⟩
  --> ⊢ (Real.exp (ε * t) - 1) • r₀ - -((St.flow A A t) r₀ - r₀) = (Real.exp (ε * t) + Real.exp (-ε * t)) • r₀ + Real.exp (-ε * t) • -r₀ - ((ε * t + 1 + (-ε * t + 1)) • r₀ + (St.flow A A t) (-r₀))
  rw [map_neg]
  --> ⊢ … = … - ((ε * t + 1 + (-ε * t + 1)) • r₀ + -(St.flow A A t) r₀)
  module

theorem IsNear.within (h : IsNear A N N' γ P K ε η r₀) (hc : NearConsts γ P K ε η b) (hx : |x| ≤ P * η)
    (hC : Coercive (shift A x) N N' γ r) (hl : lind (shift (adj A) x) (shift (adj A) x) l = 0) (hr : rᵀ = r)
    (h1 : trace (l * r) = 1) (hP : ipn N'⁻¹ N l ≤ 1.01 * P) (hP' : ipn N⁻¹ N' r ≤ 1.01 * P)
    (hη : ipn N⁻¹ N' (r₀ - r) ≤ (1 + 2.2 * P ^ 2) * η) : r.PosDef ∧ Within (1.2 * (ε * b)) r (r₀ - r) := by
  obtain ⟨ε0, -, -, η0, P1, K0, b1, εb, small, tail⟩ := hc
  --> ε0 : 0 < ε;  η0 : 0 < η;  P1 : 1 ≤ P;  K0 : 0 < K;  b1 : 20 ≤ b;  εb : ε * b ≤ 1e-3
  --> small : P * ((1 + 2.2 * P ^ 2) * η) ≤ ε / 10
  --> tail : K * (√(1 + (1.01 * P) ^ 4) * Real.exp (-γ * b) * ((1 + 2.2 * P ^ 2) * η)) ≤ ε
  have p := h.pos.posSemidef
  --> p : r₀.PosSemidef
  have b0 : 0 ≤ b := by linarith
  have εb1 := mul_le_mul_of_nonneg_left b1 ε0.le
  --> εb1 : ε * 20 ≤ ε * b
  have hx1 : 32 * |x| ≤ ε := by grw [← one_le_pow₀ P1] at small; /-> small : P * ((1 + 2.2 * 1) * η) ≤ ε / 10 -/ linarith
  have w1 : Within (1.07 * ε) r₀ (lind (shift A x) (shift A x) r₀) := by
    rw [lind_shift, sub_eq_add_neg]
    --> ⊢ Within (1.07 * ε) r₀ ((lind A A) r₀ + -((2 * x) • r₀))
    exact (h.rel.add ((Within.self p).smul _).neg).mono p (by rw [abs_mul, abs_two]; /-> ⊢ ε + 2 * |x| * 1 ≤ 1.07 * ε -/ linarith)
  replace w1 := (w1.flow_sub p b0).mono (b := 1.08 * (ε * b)) p (by
    --> ⊢ Real.exp (1.07 * ε * b) - 1 ≤ 1.08 * (ε * b)
    have := le_of_abs_le (Real.abs_exp_sub_one_sub_id_le (x := 1.07 * ε * b) (abs_le.2 ⟨by linarith, by linarith⟩))
    --> this : Real.exp (1.07 * ε * b) - 1 - 1.07 * ε * b ≤ (1.07 * ε * b) ^ 2
    nlinarith only [this, εb, mul_nonneg ε0.le b0])
  --> w1 : Within (1.08 * (ε * b)) r₀ ((flow (shift A x) (shift A x) b) r₀ - r₀)
  have h2 := (hC.decay (adj_shift (A := A) ▸ hl) h1 hP hP').le b b0 (r₀ - r)
  --> h2 : ipn N⁻¹ N' ((flow (shift A x) (shift A x) b) (r₀ - r) - (l * (r₀ - r)).trace • r) ≤ √(1 + (1.01 * P) ^ 4) * Real.exp (-γ * b) * ipn N⁻¹ N' (r₀ - r)
  have hy := (abs_trace_le_ipn hC.pos hC.pos' l (r₀ - r)).trans (mul_le_mul hP hη ipn_nonneg (by positivity))
  --> hy : |(l * (r₀ - r)).trace| ≤ 1.01 * P * ((1 + 2.2 * P ^ 2) * η)
  generalize trace (l * (r₀ - r)) = y at h2 hy
  --> y : ℝ;  h2 : ipn N⁻¹ N' (… - y • r) ≤ …;  hy : |y| ≤ 1.01 * P * ((1 + 2.2 * P ^ 2) * η)
  grw [hη, map_sub, flow_fixed hC.null] at h2
  --> h2 : ipn N⁻¹ N' ((flow (shift A x) (shift A x) b) r₀ - r - y • r) ≤ … * ((1 + 2.2 * P ^ 2) * η)
  grw [← h2] at tail
  --> tail : K * ipn N⁻¹ N' ((flow (shift A x) (shift A x) b) r₀ - r - y • r) ≤ ε
  have w2 : Within ε r₀ (flow (shift A x) (shift A x) b r₀ - r - y • r) := by
    refine within_of_ip h.pos (by mat_simp [flow_transpose, hr, psd_symm p]) ε0.le ?_
    --> ⊢ ip r₀⁻¹ r₀⁻¹ … ((flow (shift A x) (shift A x) b) r₀ - r - y • r) ≤ ε ^ 2
    grw [ip_mono p.inv p.inv (inv_le_smul hC.pos h.pos K0 h.le) h.le', ip_smul_smul,
      ← ipn_sq hC.pos.inv.posSemidef hC.pos'.posSemidef, ← sq, ← mul_pow]
    --> ⊢ (K * ipn N⁻¹ N' ((flow (shift A x) (shift A x) b) r₀ - r - y • r)) ^ 2 ≤ ε ^ 2
    exact pow_le_pow_left₀ (mul_nonneg K0.le ipn_nonneg) tail 2
  obtain ⟨y0, y1, y2⟩ := inv_near (x := 1 + y) (ε := ε * b / 100) (by rw [add_sub_cancel_left]; linarith) (by linarith)
  --> y0 : 1 + y ≠ 0;  y1 : |(1 + y)⁻¹| ≤ 1.01;  y2 : |(1 + y)⁻¹ - 1| ≤ 1.01 * (ε * b / 100)
  have w3 : Within (1.19 * (ε * b)) r₀ (r - r₀) := by
    convert (((w1.add w2.neg).smul (1 + y)⁻¹).add ((Within.self p).smul ((1 + y)⁻¹ - 1))).mono p
      (b := 1.19 * (ε * b)) (by grw [y1, y2]; linarith) using 1
    --> ⊢ r - r₀ = (1 + y)⁻¹ • ((flow (shift A x) (shift A x) b) r₀ - r₀ + -((flow (shift A x) (shift A x) b) r₀ - r - y • r)) + ((1 + y)⁻¹ - 1) • r₀
    match_scalars <;> field
  have ε1 : 1.19 * (ε * b) < 1 := by linarith
  have hr := w3.posDef h.pos ε1
  --> hr : r.PosDef
  exact ⟨hr, (w3.swap (by positivity) ε1).mono hr.posSemidef
    ((div_le_iff₀ (sub_pos.2 ε1)).2 (by nlinarith only [εb, mul_nonneg ε0.le b0]))⟩

theorem IsNear.proj (h : IsNear A N N' γ P K ε η r₀) (hc : NearConsts γ P K ε η b) (hx : |2 * x| ≤ ε)
    (hN : IsGap A κ c N) (hN' : IsGap (adj A) κ c N') (hγ : γ ≤ κ - 3 / 2 * c + 4 * x)
    (hr : ∃ r, rᵀ = r ∧ lind (shift A x) (shift A x) r = 0 ∧ r ≠ 0) :
    ∃ r, rᵀ = r ∧ lind (shift A x) (shift A x) r = 0 ∧ ipn N⁻¹ N' r ≤ P ∧ ipn N⁻¹ N' (r₀ - r) ≤ η := by
  obtain ⟨r, h1, h2, h3⟩ := hr
  --> r : Matrix D D ℝ;  h1 : rᵀ = r;  h2 : (lind (shift A x) (shift A x)) r = 0;  h3 : r ≠ 0
  have hC := hN.coercive hN' h3 h2 hγ
  --> hC : Coercive (shift A x) N N' γ r
  obtain ⟨y, e⟩ := exists_perp N N' r r₀
  --> y : ℝ;  e : (perp N N' r) r₀ + y • r = r₀
  refine ⟨y • r, by simp [h1], by simp [h2], (hC.perp_le e).2.trans h.norm, ?_⟩
  --> ⊢ ipn N⁻¹ N' (r₀ - y • r) ≤ η
  have := le_of_abs_le hx
  --> this : 2 * x ≤ ε
  have η0 := hc.η_pos
  --> η0 : 0 < η
  rw [← eq_sub_of_add_eq e]
  --> ⊢ ipn N⁻¹ N' ((perp N N' r) r₀) ≤ η
  refine hC.perp_res (x := -(2 * x)) (by linarith [hc.ε_lt]) η0.le ?_
  --> ⊢ ipn N⁻¹ N' ((lind (shift A x) (shift A x)) r₀ - -(2 * x) • r₀) ≤ (γ + -(2 * x)) * η
  rw [lind_shift, neg_smul, sub_neg_eq_add, sub_add_cancel]
  --> ⊢ ipn N⁻¹ N' ((lind A A) r₀) ≤ (γ + -(2 * x)) * η
  linear_combination h.res + η * this

theorem exists_stationary (hN : IsGap A κ c N) (hN' : IsGap (adj A) κ c N') (hr : IsNear A N N' γ P K ε η r₀)
    (hl : IsNear (adj A) N' N γ P K ε η l₀) (hc : NearConsts γ P K ε η b) (hγ : γ ≤ κ - 3 / 2 * c - 2 * ε)
    (hν : |trace (l₀ * r₀) - 1| ≤ P * η / 10) :
    ∃ x l r, |x| ≤ P * η ∧ Stationary (shift A x) l r ∧ Decay (shift A x) N N' l r γ √(1 + (1.01 * P) ^ 4) ∧
      (Within (1.2 * (ε * b)) r (r₀ - r) ∧ ipn N⁻¹ N' (r₀ - r) ≤ (1 + 2.2 * P ^ 2) * η) ∧
      Within (1.2 * (ε * b)) l (l₀ - l) ∧ ipn N'⁻¹ N (l₀ - l) ≤ (1 + 2.2 * P ^ 2) * η := by
  have : Nonempty D := by
    by_contra!
    --> this : IsEmpty D  ⊢ False
    simpa using hN.le
  obtain ⟨x, x1, x2, ex⟩ := exists_perron (A := A) (c' := -ε) hl.pos (le_of_sub_eq hl.rel.2 (by module))
  --> x : ℝ;  x1 : -ε ≤ 2 * x;  x2 : ∀ (c : ℝ) (N : Matrix D D ℝ), IsSuper A 0 c N → 2 * x ≤ c
  --> ex : ∃ r, rᵀ = r ∧ (lind (shift A x) (shift A x)) r = 0 ∧ r ≠ 0
  have hx := abs_le.2 ⟨x1, x2 ε r₀ ⟨hr.pos, by simpa using hr.rel.1⟩⟩
  --> hx : |2 * x| ≤ ε
  replace hγ : γ ≤ κ - 3 / 2 * c + 4 * x := by linarith
  obtain ⟨r, sr, nr, Pr, ηr⟩ := hr.proj hc hx hN hN' hγ ex
  --> r : Matrix D D ℝ;  sr : rᵀ = r;  nr : (lind (shift A x) (shift A x)) r = 0;  Pr : ipn N⁻¹ N' r ≤ P
  --> ηr : ipn N⁻¹ N' (r₀ - r) ≤ η
  obtain ⟨l, sl, nl, Pl, ηl⟩ := hl.proj hc hx hN' hN hγ (adj_shift (A := A) ▸ exists_left ex)
  --> l : Matrix D D ℝ;  sl : lᵀ = l;  nl : (lind (shift (adj A) x) (shift (adj A) x)) l = 0
  --> Pl : ipn N'⁻¹ N l ≤ P;  ηl : ipn N'⁻¹ N (l₀ - l) ≤ η
  have η0 := hc.η_pos
  --> η0 : 0 < η
  have P1 := hc.P_ge
  --> P1 : 1 ≤ P
  have Pη0 : 0 < P * η := by positivity
  have Pη : P * η ≤ 0.001 := by
    have := hc.small
    --> this : P * ((1 + 2.2 * P ^ 2) * η) ≤ ε / 10
    grw [← one_le_pow₀ P1] at this
    --> this : P * ((1 + 2.2 * 1) * η) ≤ ε / 10
    linarith [hc.εb, mul_le_mul_of_nonneg_left hc.b_ge hc.ε_pos.le]
  have tr {X Y a b} (h : ipn N'⁻¹ N X ≤ a) (h' : ipn N⁻¹ N' Y ≤ b) : |trace (X * Y)| ≤ a * b :=
    (abs_trace_le_ipn hN.pos hN'.pos X Y).trans (mul_le_mul h h' ipn_nonneg (ipn_nonneg.trans h))
  have t1 := tr ηl hr.norm
  --> t1 : |((l₀ - l) * r₀).trace| ≤ η * P
  have t2 := tr Pl ηr
  --> t2 : |(l * (r₀ - r)).trace| ≤ P * η
  have t3 := tr Pl (hr.res.trans (mul_le_of_le_one_left η0.le (by linarith [hc.γ_le, hc.ε_pos])))
  --> t3 : |(l * (lind A A) r₀).trace| ≤ P * η
  mat_simp [trace_sub, abs_le] at t1 t2 hν
  --> t1 : -(η * P) ≤ (l₀ * r₀).trace - (l * r₀).trace ∧ (l₀ * r₀).trace - (l * r₀).trace ≤ η * P
  --> t2 : -(P * η) ≤ (l * r₀).trace - (l * r).trace ∧ (l * r₀).trace - (l * r).trace ≤ P * η
  --> hν : -(P * η / 10) ≤ (l₀ * r₀).trace - 1 ∧ (l₀ * r₀).trace - 1 ≤ P * η / 10
  rw [trace_mul_lind, sub_eq_zero.1 (lind_shift.symm.trans nl), Matrix.smul_mul, trace_smul, smul_eq_mul, abs_mul, abs_mul,
    abs_two] at t3
  --> t3 : 2 * |x| * |(l * r₀).trace| ≤ P * η
  replace hx : |x| ≤ P * η := by
    grw [← le_abs_self (trace _), ← show 1 / 2 ≤ trace (l * r₀) by linarith] at t3
    --> t3 : 2 * |x| * (1 / 2) ≤ P * η
    linarith
  obtain ⟨y0, y1, y2⟩ := inv_near (x := trace (l * r)) (ε := 2.1 * (P * η)) (abs_le.2 ⟨by linarith, by linarith⟩) (by linarith)
  --> y0 : (l * r).trace ≠ 0;  y1 : |(l * r).trace⁻¹| ≤ 1.01
  --> y2 : |(l * r).trace⁻¹ - 1| ≤ 1.01 * (2.1 * (P * η))
  set y := (trace (l * r))⁻¹
  have h1 : trace (l * y • r) = 1 := by simp [y, y0]
  replace nr : lind (shift A x) (shift A x) (y • r) = 0 := by simp [nr]
  have Cr := hN.coercive hN' (fun h => by simp [h] at h1) nr hγ
  --> Cr : Coercive (shift A x) N N' γ (y • r)
  have Cl := hN'.coercive hN (fun h => by simp [h] at h1) nl hγ
  --> Cl : Coercive (shift (adj A) x) N' N γ l
  replace ηr : ipn N⁻¹ N' (r₀ - y • r) ≤ (1 + 2.2 * P ^ 2) * η := by
    grw [show r₀ - y • r = r₀ - r + -((y - 1) • r) by module, ipn_add_le hN.pos.inv.posSemidef hN'.pos.posSemidef,
      ipn_neg, ipn_smul, Pr, y2, ηr]
    --> ⊢ η + 1.01 * (2.1 * (P * η)) * P ≤ (1 + 2.2 * P ^ 2) * η
    linarith only [(by positivity : 0 < P ^ 2 * η)]
  replace ηl : _ ≤ (1 + 2.2 * P ^ 2) * η := ηl.trans (by linarith only [(by positivity : 0 < P ^ 2 * η)])
  --> ηl : ipn N'⁻¹ N (l₀ - l) ≤ (1 + 2.2 * P ^ 2) * η
  replace Pr : ipn N⁻¹ N' (y • r) ≤ 1.01 * P := by grw [ipn_smul, Pr, y1]
  replace Pl : _ ≤ 1.01 * P := Pl.trans (by linarith only [P1])
  --> Pl : ipn N'⁻¹ N l ≤ 1.01 * P
  obtain ⟨pr, wr⟩ := hr.within hc hx Cr nl (by simp [sr]) h1 Pl Pr ηr
  --> pr : (y • r).PosDef;  wr : Within (1.2 * (ε * b)) (y • r) (r₀ - y • r)
  obtain ⟨pl, wl⟩ := hl.within hc hx Cl nr sl ((trace_mul_comm _ _).trans h1) Pr Pl ηl
  --> pl : l.PosDef;  wl : Within (1.2 * (ε * b)) l (l₀ - l)
  rw [← adj_shift] at nl
  --> nl : (lind (adj (shift A x)) (adj (shift A x))) l = 0
  exact ⟨x, l, y • r, hx, ⟨pl, pr, nl, nr, h1⟩, Cr.decay nl h1 Pl Pr, ⟨wr, ηr⟩, wl, ηl⟩

end Phi.St
end

section -- St.Mixing
/-! Traces around the circle: mixing, the tilted norm, `Regular`. -/

namespace Phi.St
open Matrix Mpo Filter Topology
open scoped MatrixOrder Kronecker

variable {D : Type} [Fintype D] [DecidableEq D] {A : Ten D D} {N N' l r X : Matrix D D ℝ} {s t c c' κ γ ε η x b β K P μ : ℝ}

theorem transfer_vec (X : Matrix D D ℝ) : transfer A A t *ᵥ vec X = vec (flow A A t X) := by
  rw [← transpose_transpose (flow A A t X), flow_transpose]
  --> ⊢ transfer A A t *ᵥ X.vec = ((flow A A t) Xᵀ)ᵀ.vec
  rfl

theorem trace_kron_proj (C : Matrix D D ℝ) : trace (C ⊗ₖ C * vecMulVec (vec r) (vec lᵀ)) = ip l r C C := by
  rw [mul_vecMulVec, trace_vecMulVec, dotProduct_comm]
  --> ⊢ lᵀ.vec ⬝ᵥ kroneckerMap (fun x1 x2 => x1 * x2) C C *ᵥ r.vec = ip l r C C
  mat_simp [kronecker_mulVec_vec, vec_dotProduct_vec, ip, trace_mul_comm Cᵀ]

theorem trace_sq_le_of_dot {Δ H H' : Matrix D D ℝ} (hH : H.PosSemidef) (hH' : H'.PosSemidef)
    (h : ∀ y x, (y ⬝ᵥ Δ *ᵥ x) ^ 2 ≤ y ⬝ᵥ H' *ᵥ y * x ⬝ᵥ H *ᵥ x) (U V : Matrix D D ℝ) :
    trace (V * Δ * Uᵀ) ^ 2 ≤ trace (V * H' * Vᵀ) * trace (U * H * Uᵀ) :=
  Finset.sum_sq_le_sum_mul_sum_of_sq_le_mul _ (fun _ _ => (psd_conj hH' V).diag_nonneg)
    (fun _ _ => (psd_conj hH U).diag_nonneg) fun i _ => by simp only [mul_assoc]; /-> ⊢ (V * (Δ * Uᵀ)).diag i ^ 2 ≤ (V * (H' * Vᵀ)).diag i * (U * (H * Uᵀ)).diag i -/ exact h (V i) (U i)

section
variable (hN : N.PosDef) (hN' : N'.PosDef) (h : ∀ X, ipn N⁻¹ N' (flow A A t X - trace (l * X) • r) ≤ ε * ipn N⁻¹ N' X)
include hN hN' h

theorem trace_factor_le (U V : Matrix (D × D) (D × D) ℝ) :
    trace (Uᵀ * V * (transfer A A t - vecMulVec (vec r) (vec lᵀ))) ^ 2 ≤
      trace (Vᵀ * V * N'⁻¹ ⊗ₖ N) * (ε ^ 2 * trace (Uᵀ * U * N' ⊗ₖ N⁻¹)) := by
  have p := hN.posSemidef
  --> p : N.PosSemidef
  have p' := hN'.posSemidef
  --> p' : N'.PosSemidef
  have := hN.isUnit.invertible
  --> this : Invertible N
  rw [← smul_eq_mul (ε ^ 2), ← trace_smul, ← Matrix.mul_smul, ← trace_mul_cycle V, ← trace_mul_cycle V, ← trace_mul_cycle U]
  --> ⊢ (V * … * Uᵀ).trace ^ 2 ≤ (V * … * Vᵀ).trace * (U * ε ^ 2 • … * Uᵀ).trace
  refine trace_sq_le_of_dot ((p'.kronecker p.inv).smul (sq_nonneg ε)) (p'.inv.kronecker p)
    (vec_bijective.2.forall₂.2 fun Y X => ?_) U V
  --> Y X : Matrix D D ℝ  ⊢ (Y.vec ⬝ᵥ … *ᵥ X.vec) ^ 2 ≤ Y.vec ⬝ᵥ … *ᵥ Y.vec * X.vec ⬝ᵥ (ε ^ 2 • …) *ᵥ X.vec
  have h1 := pow_le_pow_left₀ ipn_nonneg (h X) 2
  --> h1 : ipn N⁻¹ N' ((flow A A t) X - (l * X).trace • r) ^ 2 ≤ (ε * ipn N⁻¹ N' X) ^ 2
  simp only [mul_pow, ipn_sq p.inv p'] at h1
  --> h1 : ip N⁻¹ N' ((flow A A t) X - (l * X).trace • r) ((flow A A t) X - (l * X).trace • r) ≤ ε ^ 2 * ip N⁻¹ N' X X
  have h2 := (trace_sq_le hN.inv hN' Y _).trans (mul_le_mul_of_nonneg_left h1 (ip_nonneg p.inv.inv p'.inv _))
  --> h2 : (Yᵀ * ((flow A A t) X - (l * X).trace • r)).trace ^ 2 ≤ ip N⁻¹⁻¹ N'⁻¹ Y Y * (ε ^ 2 * ip N⁻¹ N' X X)
  mat_simp [sub_mulVec, transfer_vec, vecMulVec_mulVec, op_smul_eq_smul, smul_mulVec, kronecker_mulVec_vec, dotProduct_sub,
    dotProduct_smul, vec_dotProduct_vec, ip, inv_inv_of_invertible, psd_symm p, psd_symm p', trace_sub, trace_smul] at h2 ⊢
  --> h2 : ((Yᵀ * (flow A A t) X).trace - (l * X).trace • (Yᵀ * r).trace) ^ 2 ≤ (Yᵀ * (N * (Y * N'⁻¹))).trace * (ε ^ 2 * (Xᵀ * (N⁻¹ * (X * N'))).trace)
  --> ⊢ ((Yᵀ * (flow A A t) X).trace - (l * X).trace • (Yᵀ * r).trace) ^ 2 ≤ (Yᵀ * (N * (Y * N'⁻¹))).trace * ε ^ 2 • (Xᵀ * (N⁻¹ * (X * N'))).trace
  exact h2

theorem abs_trace_kron_le (hε : 0 ≤ ε) (C : Matrix D D ℝ) :
    |trace (C ⊗ₖ C * transfer A A t) - ip l r C C| ≤ ε * trace (N⁻¹ * N'⁻¹) * ip N' N C C := by
  have p := hN.posSemidef
  --> p : N.PosSemidef
  have p' := hN'.posSemidef
  --> p' : N'.PosSemidef
  have := hN.isUnit.invertible
  --> this : Invertible N
  have := hN'.isUnit.invertible
  --> this : Invertible N'
  obtain ⟨g, s, e⟩ := exists_sqrt p.inv
  --> g : Matrix D D ℝ;  s : gᵀ = g;  e : g * g = N⁻¹
  obtain ⟨g', s', e'⟩ := exists_sqrt p'.inv
  --> g' : Matrix D D ℝ;  s' : g'ᵀ = g';  e' : g' * g' = N'⁻¹
  have h1 := trace_factor_le hN hN' h ((g * N * Cᵀ) ⊗ₖ g') (g ⊗ₖ (g' * N' * C))
  refine abs_le_of_sq_le_sq ?_ (mul_nonneg (mul_nonneg hε (trace_mul_nonneg p.inv p'.inv)) (ip_nonneg p' p C))
  --> ⊢ (… - ip l r C C) ^ 2 ≤ (ε * (N⁻¹ * N'⁻¹).trace * ip N' N C C) ^ 2
  have e1 (X) : g * (g * X) = N⁻¹ * X := e ▸ (mul_assoc _ _ X).symm
  have e2 (X) : g' * (g' * X) = N'⁻¹ * X := e' ▸ (mul_assoc _ _ X).symm
  mat_simp [← kroneckerMap_transpose, ← mul_kronecker_mul, s, s', e, e', e1, e2, psd_symm p, psd_symm p', trace_kronecker,
    trace_sub, trace_kron_proj, trace_mul_comm C, trace_mul_comm N, trace_mul_comm N'⁻¹, ip] at h1 ⊢
  --> h1 : ((kroneckerMap (fun x1 x2 => x1 * x2) C C * transfer A A t).trace - (Cᵀ * (l * (C * r))).trace) ^ 2 ≤ (N⁻¹ * N'⁻¹).trace * (Cᵀ * (N' * (C * N))).trace * (ε ^ 2 * ((Cᵀ * (N' * (C * N))).trace * (N⁻¹ * N'⁻¹).trace))
  --> ⊢ (… - (Cᵀ * (l * (C * r))).trace) ^ 2 ≤ (ε * (N⁻¹ * N'⁻¹).trace * (Cᵀ * (N' * (C * N))).trace) ^ 2
  exact h1.trans_eq (by ring)

theorem abs_trace_transfer_le (hε : 0 ≤ ε) : |trace (transfer A A t) - trace (l * r)| ≤ ε * Fintype.card D ^ 2 := by
  have p := hN.posSemidef
  --> p : N.PosSemidef
  have p' := hN'.posSemidef
  --> p' : N'.PosSemidef
  have hH := hN'.kronecker hN.inv
  --> hH : (kroneckerMap (fun x1 x2 => x1 * x2) N' N⁻¹).PosDef
  have := hN.isUnit.invertible
  --> this : Invertible N
  have := hH.isUnit.invertible
  --> this : Invertible (kroneckerMap (fun x1 x2 => x1 * x2) N' N⁻¹)
  obtain ⟨g, s, e⟩ := exists_sqrt hH.posSemidef
  --> g : Matrix (D × D) (D × D) ℝ;  s : gᵀ = g;  e : g * g = kroneckerMap (fun x1 x2 => x1 * x2) N' N⁻¹
  have h1 := trace_factor_le hN hN' h (g * (N' ⊗ₖ N⁻¹)⁻¹) g
  --> h1 : ((g * (kroneckerMap (fun x1 x2 => x1 * x2) N' N⁻¹)⁻¹)ᵀ * g * (transfer A A t - vecMulVec r.vec lᵀ.vec)).trace ^ 2 ≤ (gᵀ * g * kroneckerMap (fun x1 x2 => x1 * x2) N'⁻¹ N).trace * (ε ^ 2 * ((g * (kroneckerMap (fun x1 x2 => x1 * x2) N' N⁻¹)⁻¹)ᵀ * (g * (kroneckerMap (fun x1 x2 => x1 * x2) N' N⁻¹)⁻¹) * kroneckerMap (fun x1 x2 => x1 * x2) N' N⁻¹).trace)
  rw [show N'⁻¹ ⊗ₖ N = (N' ⊗ₖ N⁻¹)⁻¹ by simp [inv_kronecker], ← mul_assoc,
    show (g * (N' ⊗ₖ N⁻¹)⁻¹)ᵀ * g = 1 by mat_simp [s, e, psd_symm hH.posSemidef]] at h1
  --> h1 : (1 * …).trace ^ 2 ≤ (gᵀ * g * …).trace * ε ^ 2 * (…ᵀ * (g * (kroneckerMap (fun x1 x2 => x1 * x2) N' N⁻¹)⁻¹) * …).trace
  mat_simp [s, e, trace_one, trace_sub, trace_vecMulVec, dotProduct_comm (vec r), vec_dotProduct_vec lᵀ, Fintype.card_prod,
    Nat.cast_mul, psd_symm hH.posSemidef] at h1
  --> h1 : ((transfer A A t).trace - (l * r).trace) ^ 2 ≤ ↑(Fintype.card D) * ↑(Fintype.card D) * ε ^ 2 * (↑(Fintype.card D) * ↑(Fintype.card D))
  exact abs_le_of_sq_le_sq (h1.trans_eq (by ring)) (by positivity)

end

theorem IsSuper.trace_kron_le (h : IsSuper A 0 c N) (h' : IsSuper (adj A) 0 c N') (ht : 0 ≤ t) (C : Matrix D D ℝ) :
    trace (C ⊗ₖ C * transfer A A t) ≤ Real.exp (c * t) * trace (N⁻¹ * N'⁻¹) * ip N' N C C := by
  refine le_trans (by simp [ip, le_abs_self]) (abs_trace_kron_le (A := A) (t := t) (l := 0) (r := 0) h.pos h'.pos
    (fun X => ?_) (Real.exp_nonneg _) C)
  --> X : Matrix D D ℝ  ⊢ ipn N⁻¹ N' ((flow A A t) X - (0 * X).trace • 0) ≤ Real.exp (c * t) * ipn N⁻¹ N' X
  simpa [ipn, add_mul, Real.exp_add, mul_self_nonneg, Real.exp_nonneg] using Real.sqrt_le_sqrt (h.ip_flow_le h' ht X)

/-- `N` relaxes at rate `2κ` to below `β r`. -/
structure Relaxes (A : Ten D D) (κ β K : ℝ) (r N : Matrix D D ℝ) : Prop where
  lind : lind A A N ≤ (2 * κ) • (β • r - N)
  le : N ≤ K • r

theorem Relaxes.flow_le (h : Relaxes A κ β K r N) (hA : Stationary A l r) (hκ : 0 ≤ κ) (hβ : 0 ≤ β) (ht : 0 ≤ t)
    (hK : Real.exp (-(2 * κ) * t) * K ≤ β) : flow A A t N ≤ (2 * β) • r := by
  have e := Real.exp_nonneg (-(2 * κ) * t)
  --> e : 0 ≤ Real.exp (-(2 * κ) * t)
  exact le_of_sub_eq (add_le_add_three (flow_le_add h.lind (by simp [hA.right]) (by positivity) ht) (smul_mono h.le e)
    (smul_psd_mono hA.r_pos.posSemidef (add_le_add hK (mul_nonneg e hβ)))) (by module)

theorem Decay.mixing (h : Decay A N N' l r γ P) (hA : Stationary A l r) (hs : 0 ≤ s) (hr : flow A A s N ≤ β • r)
    (hl : flow (adj A) (adj A) s N' ≤ β • l) (hb : 2 * s ≤ b) :
    Mixing A l r b (P * Real.exp (-γ * (b - 2 * s)) * trace (N⁻¹ * N'⁻¹) * (β * β)) := fun C => by
  --> ⊢ |(kroneckerMap (fun x1 x2 => x1 * x2) C C * transfer A A b).trace - ip l r C C| ≤ P * Real.exp (-γ * (b - 2 * s)) * (N⁻¹ * N'⁻¹).trace * (β * β) * ip l r C C
  obtain ⟨K, e⟩ := exists_kraus A hs
  --> K : D × D → Matrix D D ℝ;  e : transfer A A s = ∑ w, kroneckerMap (fun x1 x2 => x1 * x2) (K w) (K w)
  have e' : transfer (adj A) (adj A) s = ∑ w, (K w)ᵀ ⊗ₖ (K w)ᵀ := by rw [transfer_adj, e, transpose_sum]; /-> ⊢ ∑ i, (kroneckerMap (fun x1 x2 => x1 * x2) (K i) (K i))ᵀ = … -/ rfl
  have h1 (a b) : ∑ v, ∑ w, ip a b (K w * C * K v) (K w * C * K v) = ip (flow (adj A) (adj A) s a) (flow A A s b) C C := by
    simp only [ip_mul_right (K _)]
    --> ⊢ ∑ x, ∑ x_1, ip a (K x * b * (K x)ᵀ) (K x_1 * C) (K x_1 * C) = …
    simp only [ip_mul_left]
    --> ⊢ ∑ x, ∑ x_1, ip ((K x_1)ᵀ * a * K x_1) (K x * b * (K x)ᵀ) C C = …
    simp only [flow_of_kraus e, flow_of_kraus e', ip, Finset.mul_sum, Finset.sum_mul, trace_sum, transpose_transpose]
  have h2 : trace (C ⊗ₖ C * transfer A A b) = ∑ v, ∑ w, trace ((K w * C * K v) ⊗ₖ (K w * C * K v) * transfer A A (b - 2 * s)) := by
    conv_lhs => rw [show b = s + (b - 2 * s) + s by ring, transfer_add, transfer_add, trace_mul_cycle']
    --> ⊢ (transfer A A s * (… * (transfer A A s * transfer A A (b - 2 * s)))).trace = …
    simp only [e, Finset.mul_sum, Finset.sum_mul, trace_sum, mul_kronecker_mul, mul_assoc]
  have h0 := mul_nonneg h.nonneg (Real.exp_nonneg (-γ * (b - 2 * s)))
  --> h0 : 0 ≤ P * Real.exp (-γ * (b - 2 * s))
  have h3 := h1 l r
  --> h3 : ∑ v, ∑ w, ip l r (K w * C * K v) (K w * C * K v) = ip ((flow (adj A) (adj A) s) l) ((flow A A s) r) C C
  rw [flow_fixed hA.left, flow_fixed hA.right] at h3
  --> h3 : ∑ v, ∑ w, ip l r (K w * C * K v) (K w * C * K v) = ip l r C C
  rw [mul_assoc, ← ip_smul_smul, h2, ← h3]
  --> ⊢ |∑ v, ∑ w, (kroneckerMap (fun x1 x2 => x1 * x2) (K w * C * K v) (K w * C * K v) * transfer A A (b - 2 * s)).trace - ∑ v, ∑ w, ip l r (K w * C * K v) (K w * C * K v)| ≤ … * ip (β • l) (β • r) C C
  simp only [← Finset.sum_sub_distrib]
  --> ⊢ |∑ x, ∑ x_1, ((kroneckerMap (fun x1 x2 => x1 * x2) (K x_1 * C * K x) (K x_1 * C * K x) * transfer A A (b - 2 * s)).trace - ip l r (K x_1 * C * K x) (K x_1 * C * K x))| ≤ …
  refine (norm_sum_le_of_le (E := ℝ) _ fun v _ => norm_sum_le_of_le _ fun w _ =>
    abs_trace_kron_le h.pos h.pos' (h.le _ (sub_nonneg.2 hb)) h0 _).trans ?_
  --> ⊢ ∑ b_1, ∑ b_2, … * ip N' N (K b_2 * C * K b_1) (K b_2 * C * K b_1) ≤ P * Real.exp (-γ * (b - 2 * s)) * (N⁻¹ * N'⁻¹).trace * ip (β • l) (β • r) C C
  simp only [← Finset.mul_sum, h1]
  --> ⊢ … * ip ((flow (adj A) (adj A) s) N') ((flow A A s) N) C C ≤ …
  exact mul_le_mul_of_nonneg_left (ip_mono (flow_psd h.pos'.posSemidef hs) (flow_psd h.pos.posSemidef hs) hl hr C)
    (mul_nonneg h0 (trace_mul_nonneg h.pos.posSemidef.inv h.pos'.posSemidef.inv))

theorem Mixing.mono (h : Mixing A l r b η) (hA : Stationary A l r) (hη : η ≤ ε) : Mixing A l r b ε := fun C =>
  (h C).trans (mul_le_mul_of_nonneg_right hη (ip_nonneg hA.1.posSemidef hA.2.posSemidef C))

theorem Decay.unique (h : Decay A N N' l r γ P) (hγ : 0 < γ) (hX : lind A A X = 0) : X = trace (l * X) • r := by
  have lim := ((Real.tendsto_exp_atBot.comp (tendsto_id.const_mul_atTop_of_neg (neg_neg_of_pos hγ))).const_mul P).mul_const
    (ipn N⁻¹ N' X)
  --> lim : Tendsto (fun x => P * (Real.exp ∘ fun x => -γ * id x) x * ipn N⁻¹ N' X) atTop (𝓝 (P * 0 * ipn N⁻¹ N' X))
  rw [mul_zero, zero_mul] at lim
  --> lim : Tendsto (fun x => P * (Real.exp ∘ fun x => -γ * id x) x * ipn N⁻¹ N' X) atTop (𝓝 0)
  refine sub_eq_zero.1 (eq_zero_of_ip h.pos.inv h.pos' (Real.sqrt_eq_zero'.1 (ipn_nonneg.antisymm' ?_)))
  --> ⊢ ipn N⁻¹ N' (X - (l * X).trace • r) ≤ 0
  exact ge_of_tendsto lim ((eventually_ge_atTop 0).mono fun t ht => by simpa [flow_fixed hX] using h.le t ht X)

theorem flow_shift (X : Matrix D D ℝ) : Real.exp (2 * x * t) • flow (shift A x) (shift A x) t X = flow A A t X := by
  refine (eq_flow (B := A) (A := A) (X := fun t => Real.exp (2 * x * t) • flow (shift A x) (shift A x) t X)
    (fun s => ?_) t).trans (by simp)
  --> s : ℝ
  --> ⊢ MDeriv (fun t => …) ((lind A A) (Real.exp (2 * x * s) • (flow (shift A x) (shift A x) s) X)) s
  convert MDeriv.smul (t := s) (hasDerivAt_const_mul (2 * x)).exp (mderiv_flow X) using 1
  --> ⊢ (lind A A) … = (Real.exp (2 * x * s) * (2 * x)) • (flow (shift A x) (shift A x) s) X + Real.exp (2 * x * s) • (lind (shift A x) (shift A x)) ((flow (shift A x) (shift A x) s) X)
  rw [lind_shift, map_smul]
  --> ⊢ Real.exp (2 * x * s) • (lind A A) … = (Real.exp (2 * x * s) * (2 * x)) • (flow (shift A x) (shift A x) s) X + Real.exp (2 * x * s) • ((lind A A) ((flow (shift A x) (shift A x) s) X) - (2 * x) • (flow (shift A x) (shift A x) s) X)
  module

theorem IsGap.trace_le (h : IsGap A κ c N) (h' : IsGap (adj A) κ c N') (hl : l.PosDef) (h0 : 0 ≤ lind (adj A) (adj A) l)
    (ht : 0 ≤ t) : trace (transfer A A t) ≤ Real.exp (c * t) * (1 + Real.exp (-(κ - 3 / 2 * c) * t) * Fintype.card D ^ 2) := by
  have : Nonempty D := by
    by_contra!
    --> this : IsEmpty D  ⊢ False
    simpa using h.le
  obtain ⟨x, x0, x1, r, -, e, hr⟩ := exists_perron (A := A) (c' := 0) hl (by simpa)
  --> x : ℝ;  x0 : 0 ≤ 2 * x;  x1 : ∀ (c : ℝ) (N : Matrix D D ℝ), IsSuper A 0 c N → 2 * x ≤ c
  --> r : Matrix D D ℝ;  e : (lind (shift A x) (shift A x)) r = 0;  hr : r ≠ 0
  have hC := h.coercive (γ := κ - 3 / 2 * c) h' hr e (by linarith)
  --> hC : Coercive (shift A x) N N' (κ - 3 / 2 * c) r
  obtain ⟨l, hl⟩ : ∃ l : Matrix D D ℝ, ∀ X, trace (l * X) = (ip N⁻¹ N' r r)⁻¹ * ip N⁻¹ N' r (flow (shift A x) (shift A x) t X) :=
    ⟨_, fun X => (trace_mul_flow (A := shift A x) (t := t) ((ip N⁻¹ N' r r)⁻¹ • (N' * rᵀ * N⁻¹)) X).symm.trans
      (by mat_simp [ip, trace_smul, trace_mul_comm N', smul_eq_mul])⟩
  have h1 := le_of_abs_le <| abs_trace_transfer_le (A := shift A x) (t := t) (l := l) (r := r) h.pos h'.pos
    (fun X => by grw [hl, ← perp_apply, hC.perp_flow ht, (hC.perp_le (exists_perp N N' r X).choose_spec).1]) (Real.exp_nonneg _)
  --> h1 : (transfer (shift A x) (shift A x) t).trace - (l * r).trace ≤ Real.exp (-(κ - 3 / 2 * c) * t) * ↑(Fintype.card D) ^ 2
  rw [hl, flow_fixed e, inv_mul_cancel₀ hC.ne.ne', sub_le_iff_le_add'] at h1
  --> h1 : (transfer (shift A x) (shift A x) t).trace ≤ 1 + Real.exp (-(κ - 3 / 2 * c) * t) * ↑(Fintype.card D) ^ 2
  refine le_of_eq_of_le ?_ ((mul_le_mul_of_nonneg_left h1 (Real.exp_nonneg (2 * x * t))).trans (by grw [x1 _ _ h.isSuper]))
  --> ⊢ (transfer A A t).trace = Real.exp (2 * x * t) * (transfer (shift A x) (shift A x) t).trace
  simp only [trace, diag, transfer_apply, Finset.mul_sum, ← flow_shift (A := A) (x := x)]
  --> ⊢ ∑ i, (Real.exp (2 * x * t) • (flow (shift A x) (shift A x) t) (single i.1 i.2 1)) i.1 i.2 = ∑ i, Real.exp (2 * x * t) * (flow (shift A x) (shift A x) t) (single i.1 i.2 1) i.1 i.2
  rfl

theorem lind_tilt (c : ℝ) : lind (A.1, c • A.2) (A.1, c • A.2) X = lind A A X + (c ^ 2 - 1) • (A.2 * X * A.2ᵀ) := by
  mat_simp [lind_apply]; /-> ⊢ A.1 * X + X * A.1ᵀ + c • c • (A.2 * (X * A.2ᵀ)) = A.1 * X + X * A.1ᵀ + A.2 * (X * A.2ᵀ) + (c ^ 2 - 1) • (A.2 * (X * A.2ᵀ)) -/ module

theorem Stationary.tilt_nonneg (h : Stationary A l r) (hc : 1 ≤ c) :
    0 ≤ lind (St.adj (A.1, c • A.2)) (St.adj (A.1, c • A.2)) l := by
  refine le_of_le_of_eq ?_ (lind_tilt (A := St.adj A) c).symm
  --> ⊢ 0 ≤ (lind (St.adj A) (St.adj A)) l + (c ^ 2 - 1) • ((St.adj A).2 * l * (St.adj A).2ᵀ)
  rw [h.left, zero_add]
  --> ⊢ 0 ≤ (c ^ 2 - 1) • ((St.adj A).2 * l * (St.adj A).2ᵀ)
  exact ((psd_conj h.1.posSemidef _).smul (sub_nonneg.2 (one_le_pow₀ hc))).nonneg

theorem eventually_norm_trace_le {L B : ℝ} {C : Matrix D D ℝ} (hL : 0 ≤ L) (hB : 0 ≤ B)
    (h : trace (C ⊗ₖ C * transfer A A L) < B ^ 2) : ∀ᶠ n : ℕ in atTop, ‖trace (tens 1 C * uten (L / n) A ^ n)‖ ≤ B := by
  have lim := tendsto_transfer (B := A) (A := A) (t := L) (k := id) (tendsto_const_div_atTop_nhds_zero_nat L)
    (tendsto_nhds_of_eventually_eq ((eventually_ne_atTop 0).mono fun n hn => by simp [hn]))
  --> lim : Tendsto (fun x => (kroneckerMap (fun x1 x2 => x1 * x2) (1 + (L / ↑x) • A.1) (1 + (L / ↑x) • A.1) + (L / ↑x) • kroneckerMap (fun x1 x2 => x1 * x2) A.2 A.2) ^ id x) atTop (𝓝 (transfer A A L))
  filter_upwards [((continuous_id.matrix_trace.tendsto _).comp (lim.const_mul _)).eventually_le_const h] with n hn
  --> n : ℕ
  --> hn : ((fun x => (id x).trace) ∘ fun x => kroneckerMap (fun x1 x2 => x1 * x2) C C * (kroneckerMap (fun x1 x2 => x1 * x2) (1 + (L / ↑x) • A.1) (1 + (L / ↑x) • A.1) + (L / ↑x) • kroneckerMap (fun x1 x2 => x1 * x2) A.2 A.2) ^ id x) n ≤ B ^ 2
  refine le_of_sq_le_sq ?_ hB
  --> ⊢ ‖((tens 1) C * uten (L / ↑n) A ^ n).trace‖ ^ 2 ≤ B ^ 2
  rwa [← real_inner_self_eq_norm_sq, inner_trace, tm_mul_mul (.const C) (.const C), tm_pow_pow .uten .uten, uten_eq,
    tm_site (by positivity), tm_tens, show inner ℝ (1 : Word) 1 = 1 by simp, one_smul]

theorem regular_of_trace {L B₁ B₂ : ℝ} (hp : HasParity A) (hc : 1 < c) (hL : 0 ≤ L) (h₁ : 0 ≤ B₁) (h₂ : 0 ≤ B₂)
    (ht : trace (transfer (A.1, c • A.2) (A.1, c • A.2) L) < B₁ ^ 2) (hm : Mixing A l r L η)
    (hC : (η + 1) * ip l r (A.1 * A.2 - A.2 * A.1) (A.1 * A.2 - A.2 * A.1) < B₂ ^ 2) : Regular L A c B₁ B₂ :=
  ⟨hp, hc, by simpa using eventually_norm_trace_le (A := (A.1, c • A.2)) (C := 1) hL h₁ (by simpa),
    eventually_norm_trace_le hL h₂ (by linear_combination hC + le_of_abs_le (hm (A.1 * A.2 - A.2 * A.1)))⟩

end Phi.St
end

section -- St.Weight
/-! What the certificate says about one supersolution (`Weight`) and one fixed point (`White`, `Fix`). -/

namespace Phi.St
open Matrix Mpo
open scoped MatrixOrder

variable {D : Type} [Fintype D] [DecidableEq D] {A : Ten D D} {N N' l r l₀ r₀ Λ X : Matrix D D ℝ} {u v f lo hi f' lo' hi' : D → ℝ}
  {o : D} {a s t c κ δ ε ρ x β β₀ K μ ν : ℝ}

theorem inv_diagonal_pos (h : ∀ i, 0 < u i) : (diagonal u)⁻¹ = diagonal fun i => 1 / u i :=
  inv_eq_left_inv (by simp [(h _).ne'])

theorem le_smul_diagonal (hX : X.PosSemidef) (hu : ∀ i, X i i ≤ u i) (hv : ∀ i, 0 < v i) :
    X ≤ (∑ i, u i * (1 / v i)) • diagonal v :=
  (le_trace_smul hX (.diagonal hv)).trans <| smul_psd_mono (PosDef.diagonal hv).posSemidef <| Finset.sum_le_sum fun i _ => by
    --> ⊢ ((diagonal v)⁻¹ * X).diag i ≤ u i * (1 / v i)
    have := hv i
    --> this : 0 < v i
    grw [inv_diagonal_pos hv, diag, diagonal_mul, mul_comm, hu]

theorem le_card_smul_diagonal (hX : X.PosDef) (hu : ∀ i, X i i = u i) : X ≤ (Fintype.card D : ℝ) • diagonal u := by
  have h0 (i) : 0 < u i := hu i ▸ hX.diag_pos
  simpa [(h0 _).ne'] using le_smul_diagonal hX.posSemidef (fun i => (hu i).le) h0

theorem diagonal_le_smul (hX : X.PosDef) (hu : ∀ i, X⁻¹ i i ≤ u i) (hv : ∀ i, 0 ≤ v i) : diagonal v ≤ (∑ i, u i * v i) • X :=
  (le_trace_smul (.diagonal hv) hX).trans <| smul_psd_mono hX.posSemidef <| Finset.sum_le_sum fun i _ =>
    (mul_diagonal _ _ _ _).trans_le (mul_le_mul_of_nonneg_right (hu i) (hv i))

theorem Within.abs_apply_le (h : Within a l X) (i j) : |X i j| ≤ √(a * l i i) * √(a * l j j) := by
  have h0 : 0 ≤ a * l i i := by simpa using (PosSemidef.add h.1 h.2).diag_nonneg (i := i)
  rw [← Real.sqrt_mul h0]
  --> ⊢ |X i j| ≤ √(a * l i i * (a * l j j))
  exact Real.abs_le_sqrt (by simpa [sq, mul_assoc, mul_left_comm] using h.dot_sq_le (Pi.single i 1) (Pi.single j 1))

theorem IsSuper.maps (h : IsSuper A 0 c N) (ha : c * Fintype.card D - 2 * trace A.1 ≤ a) :
    Maps √a N N A.2ᵀ ∧ Maps √a N⁻¹ N⁻¹ A.2 := by
  have := h.pos.isUnit.invertible
  --> this : Invertible N
  have p := h.pos.posSemidef
  --> p : N.PosSemidef
  have h1 : ip N⁻¹ N A.2 A.2 ≤ √a ^ 2 := by
    have e := trace_mul_mono p.inv h.lind_le
    --> e : (N⁻¹ * (lind A A) N).trace ≤ (N⁻¹ * c • N).trace
    rw [ip, mul_assoc, mul_assoc, trace_mul_comm]
    --> ⊢ (N⁻¹ * (A.2 * N) * A.2ᵀ).trace ≤ √a ^ 2
    mat_simp [lind_apply, trace_add, trace_smul, trace_one, trace_mul_comm N⁻¹, Real.sq_sqrt', trace_transpose, smul_eq_mul] at e ⊢
    --> e : A.1.trace + A.1.trace + (A.2 * (N * (A.2ᵀ * N⁻¹))).trace ≤ c * ↑(Fintype.card D)
    --> ⊢ (A.2 * (N * (A.2ᵀ * N⁻¹))).trace ≤ max a 0
    exact le_max_of_le_left (by linear_combination e + ha)
  refine ⟨(conj_le_ip_smul h.pos p A.2).trans (smul_psd_mono p h1), (conj_le_ip_smul h.pos.inv p.inv A.2ᵀ).trans (smul_psd_mono p.inv ?_)⟩
  --> ⊢ ip N⁻¹⁻¹ N⁻¹ A.2ᵀ A.2ᵀ ≤ √a ^ 2
  rwa [ip_transpose, inv_inv_of_invertible]

/-- `Λ` is nearly `r₀ ^ (-1/2)`. -/
structure White (δ : ℝ) (Λ r₀ : Matrix D D ℝ) : Prop where
  nonneg : 0 ≤ δ
  lt_one : δ < 1
  within : Within δ 1 (Λ * r₀ * Λᵀ - 1)

namespace White
variable (h : White δ Λ r₀)
include h

theorem isUnit : IsUnit Λ := isUnit_of_mul_isUnit_left (isUnit_of_mul_isUnit_left (h.within.posDef .one h.lt_one).isUnit)

theorem unconj (hX : Within a 1 (Λ * X * Λᵀ)) : Within a (Λᵀ * Λ)⁻¹ X := by
  have := h.isUnit.invertible
  --> this : Invertible Λ
  simpa [mul_assoc, transpose_nonsing_inv, Matrix.mul_inv_rev] using hX.conj Λ⁻¹

theorem sub : Within δ (Λᵀ * Λ)⁻¹ (r₀ - (Λᵀ * Λ)⁻¹) := by
  have := h.isUnit.invertible
  --> this : Invertible Λ
  exact h.unconj (by simpa [mul_sub, sub_mul, mul_assoc, Matrix.mul_inv_rev] using h.within)

theorem gram_pos : (Λᵀ * Λ).PosDef := .conjTranspose_mul_self Λ (mulVec_injective_of_isUnit h.isUnit)

theorem pos : r₀.PosDef := h.sub.posDef h.gram_pos.inv h.lt_one

theorem inv : Within δ r₀⁻¹ (Λᵀ * Λ - r₀⁻¹) := by
  have := h.gram_pos.isUnit.invertible
  --> this : Invertible (Λᵀ * Λ)
  simpa using h.sub.inv h.gram_pos.inv h.nonneg h.lt_one

theorem inv_le : r₀⁻¹ ≤ (1 - δ)⁻¹ • (Λᵀ * Λ) := by
  have h0 := sub_pos.2 h.lt_one
  --> h0 : 0 < 1 - δ
  simpa [h0.ne'] using smul_mono (Within.sub_iff.1 h.inv).1 (inv_pos.2 h0).le

theorem inv_apply_le (i) : r₀⁻¹ i i ≤ (Λᵀ * Λ) i i / (1 - δ) :=
  (sub_nonneg.1 (PosSemidef.diag_nonneg h.inv_le)).trans_eq (inv_mul_eq_div _ _)

theorem within_of (hX : Within a 1 (Λ * X * Λᵀ)) (hε : 0 ≤ ε) (ha : a ≤ ε * (1 - δ)) : Within ε r₀ X :=
  (h.unconj (hX.mono .one ha)).trans ((mul_smul _ _ _).trans_le (smul_mono (Within.sub_iff.1 h.sub).1 hε))

end White

/-- `r₀` has relative residual `ε` and relative error `ρ`. -/
structure Fix (A : Ten D D) (ε ρ : ℝ) (r r₀ : Matrix D D ℝ) : Prop where
  pos : r.PosDef
  nonneg : 0 ≤ ρ
  small : ρ ≤ 0.0012
  res : Within ε r₀ (lind A A r₀)
  near : Within ρ r (r₀ - r)

namespace Fix
variable (h : Fix A ε ρ r r₀)
include h

theorem pos₀ : r₀.PosDef := h.near.posDef h.pos (by linarith [h.small])

theorem near₀ : Within (1.002 * ρ) r₀ (r - r₀) :=
  have := h.small
  (h.near.swap h.nonneg (by linarith)).mono h.pos₀.posSemidef ((div_le_iff₀ (by linarith)).2 (by nlinarith [h.nonneg]))

theorem le : r ≤ (1.002 : ℝ) • r₀ := (Within.sub_iff.1 h.near₀).2.trans (smul_psd_mono h.pos₀.posSemidef (by linarith [h.small]))

theorem ge : r₀ ≤ (1.002 : ℝ) • r := (Within.sub_iff.1 h.near).2.trans (smul_psd_mono h.pos.posSemidef (by linarith [h.small]))

theorem le_diagonal (hu : ∀ i, r₀ i i ≤ u i) (hv : ∀ i, 0 < v i) : r ≤ (1.002 * ∑ i, u i * (1 / v i)) • diagonal v :=
  h.le.trans ((smul_mono (le_smul_diagonal h.pos₀.posSemidef hu hv) (by norm_num)).trans_eq (smul_smul _ _ _))

end Fix

theorem IsNear.fix {γ P η b : ℝ} (h : IsNear A N N' γ P K ε η r₀) (hc : NearConsts γ P K ε η b) (hx : |x| ≤ P * η) (hr : r.PosDef)
    (hρ : Within (1.2 * (ε * b)) r (r₀ - r)) : |x| ≤ ε / 20 ∧ Fix (shift A x) (1.1 * ε) (1.2 * (ε * b)) r r₀ := by
  obtain ⟨h1, -, -, h2, h3, -, h4, h5, h6, -⟩ := hc
  --> h1 : 0 < ε;  h2 : 0 < η;  h3 : 1 ≤ P;  h4 : 20 ≤ b;  h5 : ε * b ≤ 1e-3
  --> h6 : P * ((1 + 2.2 * P ^ 2) * η) ≤ ε / 10
  have h7 : |x| ≤ ε / 20 := by nlinarith [one_le_pow₀ h3 (n := 2), abs_nonneg x]
  refine ⟨h7, hr, by positivity, by linarith, ?_, hρ⟩
  --> ⊢ Within (1.1 * ε) r₀ ((lind (shift A x) (shift A x)) r₀)
  rw [lind_shift, sub_eq_add_neg]
  --> ⊢ Within (1.1 * ε) r₀ ((lind A A) r₀ + -((2 * x) • r₀))
  exact (h.rel.add ((Within.self h.pos.posSemidef).smul _).neg).mono h.pos.posSemidef (by rw [abs_mul, abs_two]; /-> ⊢ ε + 2 * |x| * 1 ≤ 1.1 * ε -/ linarith)

/-- `N` is a supersolution with tilt `1 + μ` and slack `f`. It decays at rate `2κ`, except in the vacuum `o`. -/
structure Weight (A : Ten D D) (o : D) (μ κ c : ℝ) (f lo hi : D → ℝ) (N : Matrix D D ℝ) : Prop where
  μ_nonneg : 0 ≤ μ
  κ_pos : 0 < κ
  c_pos : 0 < c
  f_pos : ∀ i, 0 < f i
  lo_pos : ∀ i, 0 < lo i
  lo_le : diagonal lo ≤ N
  le_hi : N ≤ diagonal hi
  gap : lind A A N + μ • (A.2 * N * A.2ᵀ) + diagonal f + (2 * κ) • N ≤ ((2 * κ + c) / N o o) • vecMulVec (N o) (N o)

theorem Weight.of_within {m : D → ℝ} (h1 : 0 ≤ μ) (h2 : 0 < κ) (h3 : 0 < c) (h4 : ∀ i, 0 < f i - u i) (h5 : ∀ i, 0 < m i - v i)
    (hs : 2 * κ ≤ s + 2 * x) (ht : t * N o o ≤ 2 * κ + c) (hN : Within 1 (diagonal v) (N - diagonal m))
    (hE : Within 1 (diagonal u) (lind A A N + μ • (A.2 * N * A.2ᵀ) + diagonal f + s • N - t • vecMulVec (N o) (N o))) :
    Weight (shift A x) o μ κ c (fun i => f i - u i) (fun i => m i - v i) (fun i => m i + v i) N := by
  have h6 : diagonal (fun i => m i - v i) ≤ N := le_of_sub_eq hN.2 (by rw [← diagonal_sub]; /-> ⊢ N - (diagonal m - diagonal v) = 1 • diagonal v - -(N - diagonal m) -/ module)
  have p := posDef_of_le (.diagonal h5) h6
  --> p : N.PosDef
  refine ⟨h1, h2, h3, h4, h5, h6, le_of_sub_eq hN.1 (by rw [← diagonal_add]; module), le_of_sub_eq
    (add_le_add_three hE.1 (smul_psd_mono p.posSemidef hs) (smul_psd_mono (psd_outer (N o)) ((le_div_iff₀ p.diag_pos).2 ht))) ?_⟩
  --> ⊢ ((2 * κ + c) / N o o) • vecMulVec (N o) (N o) - (((lind (shift A x) (shift A x)) N + μ • ((shift A x).2 * N * (shift A x).2ᵀ) + diagonal fun i => f i - u i) + (2 * κ) • N) = 1 • diagonal u + (s + 2 * x) • N + ((2 * κ + c) / N o o) • vecMulVec (N o) (N o) - ((lind A A) N + μ • (A.2 * N * A.2ᵀ) + diagonal f + s • N - t • vecMulVec (N o) (N o) + (2 * κ) • N + t • vecMulVec (N o) (N o))
  rw [← diagonal_sub, lind_shift, shift]
  --> ⊢ … - ((lind A A) N - (2 * x) • N + μ • ((A.1 - x • 1, A.2).2 * N * (A.1 - x • 1, A.2).2ᵀ) + (diagonal f - diagonal u) + (2 * κ) • N) = …
  module

namespace Weight
variable (h : Weight A o μ κ c f lo hi N)
include h

theorem pos : N.PosDef := posDef_of_le (.diagonal h.lo_pos) h.lo_le

theorem hi_pos : ∀ i, 0 < hi i := posDef_diagonal_iff.1 (posDef_of_le h.pos h.le_hi)

theorem inv_le : N⁻¹ ≤ diagonal fun i => 1 / lo i := inv_diagonal_pos h.lo_pos ▸ inv_anti (.diagonal h.lo_pos) h.lo_le

theorem exists_unit : 0 ≤ 2 * κ + c ∧ ∃ w, w ⬝ᵥ N *ᵥ w = 1 ∧
    lind A A N + μ • (A.2 * N * A.2ᵀ) + diagonal f + (2 * κ) • N ≤ (2 * κ + c) • (N * vecMulVec w w * N) := by
  have h0 := h.pos.diag_pos (i := o)
  --> h0 : 0 < N o o
  have e := Real.mul_self_sqrt (inv_pos.2 h0).le
  --> e : √(N o o)⁻¹ * √(N o o)⁻¹ = (N o o)⁻¹
  generalize √(N o o)⁻¹ = y at e
  --> y : ℝ;  e : y * y = (N o o)⁻¹
  refine ⟨by linarith [h.κ_pos, h.c_pos], Pi.single o y, by simp [← mul_assoc, e, h0.ne'], h.gap.trans_eq ?_⟩
  --> ⊢ ((2 * κ + c) / N o o) • vecMulVec (N o) (N o) = (2 * κ + c) • (N * vecMulVec (Pi.single o y) (Pi.single o y) * N)
  simp [mul_vecMulVec, vecMulVec_mul, smul_smul, e, div_eq_mul_inv, col, row, psd_symm h.pos.posSemidef]

theorem le : lind A A N + μ • (A.2 * N * A.2ᵀ) + diagonal f ≤ c • N :=
  have ⟨h0, _, h1, h2⟩ := h.exists_unit
  le_of_sub_eq (h2.trans (smul_mono (outer_le h.pos h1).2 h0)) (by module)

theorem isSuper : IsSuper A μ c N := ⟨h.pos, (le_add_of_nonneg_right (PosDef.diagonal h.f_pos).posSemidef.nonneg).trans h.le⟩

theorem isGap_tilt (hν : ν ^ 2 - 1 ≤ μ) : IsGap (A.1, ν • A.2) κ c N :=
  have ⟨h0, w, h1, h2⟩ := h.exists_unit
  ⟨h.pos, h0, w, h1, le_of_sub_eq (add_le_add_three h2 (PosDef.diagonal h.f_pos).posSemidef.nonneg
    (smul_psd_mono (psd_conj h.pos.posSemidef A.2) hν)) (by rw [lind_tilt]; /-> ⊢ (2 * κ + c) • (N * vecMulVec w w * N) - ((lind A A) N + (ν ^ 2 - 1) • (A.2 * N * A.2ᵀ) + (2 * κ) • N) = (2 * κ + c) • (N * vecMulVec w w * N) + diagonal f + μ • (A.2 * N * A.2ᵀ) - ((lind A A) N + μ • (A.2 * N * A.2ᵀ) + diagonal f + (2 * κ) • N + 0 + (ν ^ 2 - 1) • (A.2 * N * A.2ᵀ)) -/ module)⟩

theorem isGap : IsGap A κ c N := by simpa using h.isGap_tilt (ν := 1) (by simpa using h.μ_nonneg)

theorem trace_le (h' : Weight (adj A) o μ κ c f' lo' hi' N') (hA : Stationary A l r) (h1 : 1 ≤ ν) (hν : ν ^ 2 - 1 ≤ μ) (ht : 0 ≤ t) :
    trace (transfer (A.1, ν • A.2) (A.1, ν • A.2) t) ≤ Real.exp (c * t) * (1 + Real.exp (-(κ - 3 / 2 * c) * t) * Fintype.card D ^ 2) :=
  (h.isGap_tilt hν).trace_le (h'.isGap_tilt hν) hA.l_pos (hA.tilt_nonneg h1) ht

theorem ip_le {B} (h' : Weight B o μ κ c f' lo' hi' N') : ip N⁻¹ N' X X ≤ ip (diagonal fun i => 1 / lo i) (diagonal hi') X X :=
  ip_mono h.pos.inv.posSemidef h'.pos.posSemidef h.inv_le h'.le_hi X

theorem trace_inv_le {B} (h' : Weight B o μ κ c f' lo' hi' N') : trace (N⁻¹ * N'⁻¹) ≤ ∑ i, 1 / lo i * (1 / lo' i) := by
  grw [trace_mul_mono h.pos.inv.posSemidef h'.inv_le, trace_mul_comm,
    trace_mul_mono (psd_of_le h'.pos.inv.posSemidef h'.inv_le) h.inv_le, trace_mul_comm, diagonal_mul_diagonal, trace_diagonal]

theorem le_smul (hX : X.PosDef) (hu : ∀ i, X⁻¹ i i ≤ u i) (hK : ∑ i, u i * hi i ≤ K) : N ≤ K • X :=
  h.le_hi.trans ((diagonal_le_smul hX hu fun i => (h.hi_pos i).le).trans (smul_psd_mono hX.posSemidef hK))

theorem smul_ge (hX : X.PosSemidef) (hu : ∀ i, X i i ≤ u i) (hK : ∑ i, u i * (1 / lo i) ≤ K) (h0 : 0 ≤ K) : X ≤ K • N :=
  (le_smul_diagonal hX hu h.lo_pos).trans ((smul_psd_mono (PosDef.diagonal h.lo_pos).posSemidef hK).trans (smul_mono h.lo_le h0))

theorem relaxes (hr : Fix A ε ρ r r₀) (hu : ∀ i, r₀⁻¹ i i ≤ u i) (hK : ∑ i, u i * hi i ≤ K) (h0 : 0 ≤ K) (h1 : 0 ≤ β₀)
    (h2 : (2 * κ + c) / N o o * ∑ i, N o i ^ 2 / (f i + if i = o then β₀ else 0) ≤ 1) (h3 : β₀ * u o * 1.002 ≤ 2 * κ * β) :
    Relaxes A κ β (K * 1.002) r N := by
  have h4 (i) : 0 ≤ if i = o then β₀ else 0 := by positivity
  have h5 (i) := add_pos_of_pos_of_nonneg (h.f_pos i) (h4 i)
  --> h5 : ∀ (i : D), 0 < f i + if i = o then β₀ else 0
  have h6 := smul_mono (le_smul_diagonal (psd_outer (N o)) (fun i => (sq _).ge) h5) (div_nonneg h.exists_unit.1 (h.pos.diag_pos (i := o)).le)
  --> h6 : ((2 * κ + c) / N o o) • vecMulVec (N o) (N o) ≤ ((2 * κ + c) / N o o) • (∑ i, N o i ^ 2 * (1 / (f i + if i = o then β₀ else 0))) • diagonal fun i => f i + if i = o then β₀ else 0
  have h7 := diagonal_le_smul hr.pos₀ hu h4
  --> h7 : (diagonal fun i => if i = o then β₀ else 0) ≤ (∑ i, u i * if i = o then β₀ else 0) • r₀
  simp only [mul_one_div, smul_smul, mul_ite, mul_zero, Fintype.sum_ite_eq'] at h6 h7
  --> h6 : … ≤ ((2 * κ + c) / N o o * ∑ x, N o x ^ 2 / (f x + if x = o then β₀ else 0)) • …
  --> h7 : (diagonal fun i => if i = o then β₀ else 0) ≤ (u o * β₀) • r₀
  refine ⟨le_of_sub_eq (add_le_add_three ((h.gap.trans h6).trans (smul_psd_mono (PosDef.diagonal h5).posSemidef h2))
    ((psd_conj h.pos.posSemidef A.2).smul h.μ_nonneg).nonneg (add_le_add_three h7 (smul_psd_mono hr.pos.posSemidef h3)
      (smul_mono hr.ge (mul_nonneg h1 (hr.pos₀.inv.diag_pos.le.trans (hu o)))))) (by rw [← diagonal_add]; /-> ⊢ (2 * κ) • (β • r - N) - (lind A A) N = 1 • (diagonal f + diagonal fun i => if i = o then β₀ else 0) + μ • (A.2 * N * A.2ᵀ) + ((u o * β₀) • r₀ + (2 * κ * β) • r + (β₀ * u o) • 1.002 • r) - ((lind A A) N + μ • (A.2 * N * A.2ᵀ) + diagonal f + (2 * κ) • N + 0 + ((diagonal fun i => if i = o then β₀ else 0) + (β₀ * u o * 1.002) • r + (β₀ * u o) • r₀)) -/ module),
    (h.le_smul hr.pos₀ hu hK).trans ((smul_mono hr.ge h0).trans_eq (smul_smul _ _ _))⟩

end Weight

theorem Decay.mixing_of_relaxes {γ P b η : ℝ} (h : Decay A N N' l r γ P) (hA : Stationary A l r) (hr : Relaxes A κ β K r N)
    (hl : Relaxes (adj A) κ β K l N') (hκ : 0 ≤ κ) (hβ : 0 ≤ β) (hs : 0 ≤ s) (hb : 2 * s ≤ b) (hK : Real.exp (-(2 * κ) * s) * K ≤ β)
    (ha : trace (N⁻¹ * N'⁻¹) ≤ a) (hη : P * Real.exp (-γ * (b - 2 * s)) * a * (2 * β * (2 * β)) ≤ η) (ht : b ≤ t) :
    Mixing A l r t (η * Real.exp (-γ * (t - b))) := by
  refine (h.mixing hA hs (hr.flow_le hA hκ hβ hs hK) (hl.flow_le hA.adj hκ hβ hs hK) (hb.trans ht)).mono hA ?_
  --> ⊢ P * Real.exp (-γ * (t - 2 * s)) * (N⁻¹ * N'⁻¹).trace * (2 * β * (2 * β)) ≤ η * Real.exp (-γ * (t - b))
  have := h.nonneg
  --> this : 0 ≤ P
  grw [ha, ← hη, ← sub_add_sub_cancel t b, mul_add, Real.exp_add]
  --> ⊢ P * (Real.exp (-γ * (t - b)) * Real.exp (-γ * (b - 2 * s))) * a * (2 * β * (2 * β)) ≤ P * Real.exp (-γ * (b - 2 * s)) * a * (2 * β * (2 * β)) * Real.exp (-γ * (t - b))
  exact le_of_eq (by ring)

end Phi.St
end

section -- Ring.Euler
/-! Calculus for Euler schemes. `u a t` is the value after `t` steps of size `a`. Limits are taken along ultrafilters
(`Pt`) with `a → 0` and `a t → s`, so that they exist for all bounded `u`, and imply uniform statements. -/

namespace Phi.Ring
open Matrix St Filter Topology
noncomputable section

structure Pt where
  U : Ultrafilter (ℝ × ℕ)
  s : ℝ
  pos : Tendsto (·.1) U.1 (𝓝[>] 0)
  lim : Tendsto (fun z : ℝ × ℕ => z.1 * z.2) U.1 (𝓝 s)

variable {E F G : Type} {L b : ℝ} {Q : ℝ → ℕ → Prop}

abbrev Pt.Lim [TopologicalSpace E] (p : Pt) (u : ℝ → ℕ → E) (x : E) : Prop := Tendsto (fun z => u z.1 z.2) p.U.1 (𝓝 x)

theorem Pt.zero (p : Pt) : Tendsto (·.1) p.U.1 (𝓝 0) := p.pos.mono_right nhdsWithin_le_nhds

theorem ev_pos : ∀ᶠ a : ℝ in 𝓝[>] 0, 0 < a := self_mem_nhdsWithin

theorem ev_lt (f g : ℝ → ℝ) (h : f 0 < g 0) (hf : ContinuousAt f 0 := by fun_prop) (hg : ContinuousAt g 0 := by fun_prop) :
    ∀ᶠ a in 𝓝[>] 0, f a < g a := nhdsWithin_le_nhds (hf.eventually_lt hg h)

theorem Pt.ev_pos (p : Pt) : ∀ᶠ z in p.U.1, 0 < z.1 := p.pos.eventually Ring.ev_pos

theorem Pt.nonneg (p : Pt) : 0 ≤ p.s := ge_of_tendsto p.lim (p.ev_pos.mono fun _ _ => by positivity)

def strip (L : ℝ) : Filter (ℝ × ℕ) := comap Prod.fst (𝓝[>] 0) ⊓ 𝓟 {z | z.1 * z.2 ≤ L}

theorem exists_pt {U : Ultrafilter (ℝ × ℕ)} (h : U ≤ strip L) : ∃ p : Pt, p.U = U := by
  rw [strip, le_inf_iff, ← tendsto_iff_comap, le_principal_iff] at h
  --> h : Tendsto Prod.fst (↑U) (𝓝[>] 0) ∧ {z | z.1 * ↑z.2 ≤ L} ∈ ↑U
  obtain ⟨s, -, hs⟩ := (isCompact_Icc (a := 0) (b := L)).ultrafilter_le_nhds' (U.map fun z => z.1 * z.2) <|
    ((h.1.eventually ev_pos).and h.2).mono fun z hz => ⟨mul_nonneg hz.1.le z.2.cast_nonneg, hz.2⟩
  --> s : ℝ;  hs : ↑(Ultrafilter.map (fun z => z.1 * ↑z.2) U) ≤ 𝓝 s
  exact ⟨⟨U, s, h.1, hs⟩, rfl⟩

theorem of_strip (h : ∀ᶠ z in strip L, Q z.1 z.2) : ∀ᶠ a in 𝓝[>] 0, ∀ t : ℕ, a * t ≤ L → Q a t :=
  (eventually_comap.1 (eventually_inf_principal.1 h)).mono fun a h t => h (a, t) rfl

theorem uniform (L : ℝ) (h : ∀ p : Pt, ∀ᶠ z in p.U.1, Q z.1 z.2) : ∀ᶠ a in 𝓝[>] 0, ∀ t : ℕ, a * t ≤ L → Q a t :=
  of_strip <| mem_iff_ultrafilter.2 fun U hU => by obtain ⟨p, rfl⟩ := exists_pt hU; /-> p : Pt;  hU : ↑p.U ≤ strip L  ⊢ {x | (fun z => Q z.1 z.2) x} ∈ p.U -/ exact h p

theorem uniform_ge (h : ∀ p : Pt, b ≤ p.s → ∀ᶠ z in p.U.1, Q z.1 z.2) :
    ∀ᶠ a in 𝓝[>] 0, ∀ t : ℕ, a * t ≤ L → b ≤ a * t → Q a t :=
  uniform L fun p => Ultrafilter.eventually_imp.2 fun hb => h p (ge_of_tendsto p.lim hb)

theorem uniform_bound {u : ℝ → ℕ → ℝ} {x : Pt → ℝ} (h : ∀ p : Pt, p.Lim u (x p)) (L : ℝ) :
    ∃ C ≥ 0, ∀ᶠ a in 𝓝[>] 0, ∀ t : ℕ, a * t ≤ L → u a t ≤ C := by
  have : Disjoint (strip L) (comap (fun z => u z.1 z.2) atTop) := disjoint_iff.2 <| not_neBot.1 fun hb => by
    --> hb : (strip L ⊓ comap (fun z => u z.1 z.2) atTop).NeBot  ⊢ False
    obtain ⟨U, hU⟩ := exists_ultrafilter_iff.2 hb
    --> U : Ultrafilter (ℝ × ℕ);  hU : ↑U ≤ strip L ⊓ comap (fun z => u z.1 z.2) atTop
    obtain ⟨p, rfl⟩ := exists_pt (hU.trans inf_le_left)
    --> p : Pt;  hU : ↑p.U ≤ strip L ⊓ comap (fun z => u z.1 z.2) atTop
    exact not_tendsto_atTop_of_tendsto_nhds (h p) (tendsto_iff_comap.2 (hU.trans inf_le_right))
  obtain ⟨C, h0, hC⟩ := ((atTop_basis' 0).comap _).disjoint_iff_right.1 this
  --> C : ℝ;  h0 : 0 ≤ C;  hC : ((fun z => u z.1 z.2) ⁻¹' Set.Ici C)ᶜ ∈ strip L
  exact ⟨C, h0, of_strip (mem_of_superset hC fun z hz => le_of_not_ge (α := ℝ) hz)⟩

theorem Pt.before (p : Pt) (h : ∀ᶠ a in 𝓝[>] 0, ∀ t : ℕ, a * t ≤ p.s + 1 → Q a t → Q a (t + 1)) (h0 : ∀ a, Q a 0) :
    ∀ᶠ z in p.U.1, Q z.1 z.2 := by
  filter_upwards [p.pos.eventually h, p.ev_pos, p.lim.eventually_le_const (lt_add_one _)] with ⟨a, t⟩ h ha ht
  --> a : ℝ;  t : ℕ;  h : ∀ (t_1 : ℕ), (a, t).1 * ↑t_1 ≤ p.s + 1 → Q (a, t).1 t_1 → Q (a, t).1 (t_1 + 1)
  --> ha : 0 < (a, t).1;  ht : (a, t).1 * ↑(a, t).2 ≤ p.s + 1  ⊢ Q (a, t).1 (a, t).2
  dsimp only at *
  --> h : ∀ (t : ℕ), a * ↑t ≤ p.s + 1 → Q a t → Q a (t + 1);  ha : 0 < a;  ht : a * ↑t ≤ p.s + 1  ⊢ Q a t
  induction t with
  --> ht : a * ↑0 ≤ p.s + 1  ⊢ Q a 0
  | zero => exact h0 a
  --> ih : a * ↑t ≤ p.s + 1 → Q a t;  ht : a * ↑(t + 1) ≤ p.s + 1  ⊢ Q a (t + 1)
  | succ t ih => have : a * t ≤ p.s + 1 := by push_cast at ht; /-> ht : a * (↑t + 1) ≤ p.s + 1 -/ linarith
                 exact h t this (ih this)

theorem gronwall [NormedAddCommGroup E] [ProperSpace E] {u : ℝ → ℕ → E} {u₀ : E} {c : ℝ → ℕ → ℝ} {x : Pt → ℝ} {C : ℝ}
    (hc : ∀ p : Pt, p.Lim c (x p)) (hC : 0 ≤ C) (h0 : ∀ a, u a 0 = u₀)
    (h : ∀ᶠ a in 𝓝[>] 0, ∀ t, ‖u a (t + 1)‖ ≤ ‖u a t‖ + a * (C * ‖u a t‖ + c a t)) : ∃ y : Pt → E, ∀ p : Pt, p.Lim u (y p) := by
  refine Classical.skolem.1 fun p : Pt => ?_
  --> p : Pt  ⊢ ∃ y, p.Lim u y
  obtain ⟨B, hB, h1⟩ := uniform_bound hc (p.s + 1)
  --> B : ℝ;  hB : B ≥ 0;  h1 : ∀ᶠ (a : ℝ) in 𝓝[>] 0, ∀ (t : ℕ), a * ↑t ≤ p.s + 1 → c a t ≤ B
  have h2 := p.before (Q := fun a t => ‖u a t‖ + 1 ≤ Real.exp (a * t * (C + B)) * (‖u₀‖ + 1)) ?_ (by simp [h0])
  --> h2 : ∀ᶠ (z : ℝ × ℕ) in ↑p.U, ‖u z.1 z.2‖ + 1 ≤ Real.exp (z.1 * ↑z.2 * (C + B)) * (‖u₀‖ + 1)
  · refine ((isCompact_closedBall 0 (Real.exp (p.s * (C + B)) * (‖u₀‖ + 1) + 1)).ultrafilter_le_nhds'
      (p.U.map fun z => u z.1 z.2) (Ultrafilter.mem_map.2 ?_)).imp fun _ h => h.2
    --> ⊢ (fun z => u z.1 z.2) ⁻¹' Metric.closedBall 0 (Real.exp (p.s * (C + B)) * (‖u₀‖ + 1) + 1) ∈ p.U
    filter_upwards [h2, ((p.lim.mul_const (C + B)).rexp.mul_const (‖u₀‖ + 1)).eventually_le_const (lt_add_one _)] with z h3 h4
    --> z : ℝ × ℕ;  h3 : ‖u z.1 z.2‖ + 1 ≤ Real.exp (z.1 * ↑z.2 * (C + B)) * (‖u₀‖ + 1)
    --> h4 : Real.exp (z.1 * ↑z.2 * (C + B)) * (‖u₀‖ + 1) ≤ Real.exp (p.s * (C + B)) * (‖u₀‖ + 1) + 1
    --> ⊢ z ∈ (fun z => u z.1 z.2) ⁻¹' Metric.closedBall 0 (Real.exp (p.s * (C + B)) * (‖u₀‖ + 1) + 1)
    exact mem_closedBall_zero_iff.2 (by linarith)
  --> ⊢ ∀ᶠ (a : ℝ) in 𝓝[>] 0, ∀ (t : ℕ), a * ↑t ≤ p.s + 1 → ‖u a t‖ + 1 ≤ Real.exp (a * ↑t * (C + B)) * (‖u₀‖ + 1) → ‖u a (t + 1)‖ + 1 ≤ Real.exp (a * ↑(t + 1) * (C + B)) * (‖u₀‖ + 1)
  filter_upwards [h, h1, ev_pos] with a h h1 ha t ht ih
  --> a : ℝ;  h : ∀ (t : ℕ), ‖u a (t + 1)‖ ≤ ‖u a t‖ + a * (C * ‖u a t‖ + c a t)
  --> h1 : ∀ (t : ℕ), a * ↑t ≤ p.s + 1 → c a t ≤ B;  ha : 0 < a;  t : ℕ;  ht : a * ↑t ≤ p.s + 1
  --> ih : ‖u a t‖ + 1 ≤ Real.exp (a * ↑t * (C + B)) * (‖u₀‖ + 1)
  grw [Nat.cast_succ, mul_add_one a, add_mul, Real.exp_add, mul_right_comm (Real.exp _), ← ih, ← Real.add_one_le_exp, h, h1 t ht]
  --> ⊢ ‖u a t‖ + a * (C * ‖u a t‖ + B) + 1 ≤ (‖u a t‖ + 1) * (a * (C + B) + 1)
  linarith [show 0 ≤ a * (C + B * ‖u a t‖) by positivity]

variable [AddCommGroup E] [Module ℝ E] [TopologicalSpace E] [IsTopologicalAddGroup E] [ContinuousSMul ℝ E]
  [AddCommGroup F] [Module ℝ F] [TopologicalSpace F] [AddCommGroup G] [Module ℝ G] [TopologicalSpace G] [IsTopologicalAddGroup G]

/-- `u` has the limit `x`, and its difference quotient the limit `x'`. -/
structure Euler (u : ℝ → ℕ → E) (x x' : Pt → E) : Prop where
  val : ∀ p : Pt, p.Lim u (x p)
  der : ∀ p : Pt, p.Lim (fun a t => a⁻¹ • (u a (t + 1) - u a t)) (x' p)

variable {D N M : Type} [Fintype D] [Fintype N] [Fintype M]

theorem tendsto_mmul {α : Type} {f : Filter α} {u : α → Matrix D N ℝ} {v : α → Matrix N M ℝ} {x y} (h : Tendsto u f (𝓝 x))
    (h' : Tendsto v f (𝓝 y)) : Tendsto (fun z => u z * v z) f (𝓝 (x * y)) :=
  (((continuous_fst.matrix_mul continuous_snd).tendsto (x, y)).comp (h.prodMk_nhds h') :)

theorem tendsto_ip {α : Type} {f : Filter α} {u v : α → Matrix D N ℝ} {x y} (l Γ) (h : Tendsto u f (𝓝 x))
    (h' : Tendsto v f (𝓝 y)) : Tendsto (fun z => ip l Γ (u z) (v z)) f (𝓝 (ip l Γ x y)) :=
  ((Continuous.tendsto (f := fun z : _ × _ => ip l Γ z.1 z.2) (by unfold ip; fun_prop) (x, y)).comp (h.prodMk_nhds h') :)

namespace Euler
section
variable {u v : ℝ → ℕ → E} {x x' y y' : Pt → E}

theorem of_step (hu : ∀ p : Pt, p.Lim u (x p)) {v : ℝ × ℕ → E} (hv : ∀ p : Pt, Tendsto v p.U (𝓝 (x' p)))
    (h : ∀ a > 0, ∀ t, u a (t + 1) = u a t + a • v (a, t)) : Euler u x x' :=
  ⟨hu, fun p => (hv p).congr' (p.ev_pos.mono fun z hz => by simp [h _ hz, hz.ne'])⟩

theorem congr (h : Euler u x x') (e : ∀ p, x' p = y' p) : Euler u x y' := funext e ▸ h

theorem const (x : E) : Euler (fun _ _ => x) (fun _ => x) fun _ => 0 := ⟨fun _ => tendsto_const_nhds, by simp [Pt.Lim, tendsto_const_nhds]⟩

theorem add (h : Euler u x x') (h' : Euler v y y') : Euler (fun a t => u a t + v a t) (fun p => x p + y p) fun p => x' p + y' p :=
  ⟨fun p => (h.1 p).add (h'.1 p), fun p => ((h.2 p).add (h'.2 p)).congr fun _ => by module⟩

theorem sub (h : Euler u x x') (h' : Euler v y y') : Euler (fun a t => u a t - v a t) (fun p => x p - y p) fun p => x' p - y' p :=
  ⟨fun p => (h.1 p).sub (h'.1 p), fun p => ((h.2 p).sub (h'.2 p)).congr fun _ => by module⟩

theorem smul (h : Euler u x x') (c : ℝ) : Euler (fun a t => c • u a t) (fun p => c • x p) fun p => c • x' p :=
  ⟨fun p => (h.1 p).const_smul c, fun p => ((h.2 p).const_smul c).congr fun _ => by module⟩

theorem bilin {u : ℝ → ℕ → F} {x x'} (h : Euler u x x') (h' : Euler v y y') (φ : F → E → G)
    (hc : ∀ {f : Filter (ℝ × ℕ)} {u v x y}, Tendsto u f (𝓝 x) → Tendsto v f (𝓝 y) → Tendsto (fun z => φ (u z) (v z)) f (𝓝 (φ x y)))
    (hφ : ∀ (c : ℝ) x x' y y', φ (c • (x' - x)) y' + φ x (c • (y' - y)) = c • (φ x' y' - φ x y)) :
    Euler (fun a t => φ (u a t) (v a t)) (fun p => φ (x p) (y p)) fun p => φ (x' p) (y p) + φ (x p) (y' p) := by
  refine ⟨fun p => hc (h.1 p) (h'.1 p), fun p => ((hc (h.2 p) ?_).add (hc (h.1 p) (h'.2 p))).congr fun _ => hφ ..⟩
  --> p : Pt  ⊢ Tendsto (fun x => v x.1 (x.2 + 1)) (↑p.U) (𝓝 (y p))
  have := (h'.1 p).add (p.zero.smul (h'.2 p))
  --> this : Tendsto (fun x => v x.1 x.2 + x.1 • (fun a t => a⁻¹ • (v a (t + 1) - v a t)) x.1 x.2) (↑p.U) (𝓝 (y p + 0 • y' p))
  rw [zero_smul, add_zero] at this
  --> this : Tendsto (fun x => v x.1 x.2 + x.1 • (fun a t => a⁻¹ • (v a (t + 1) - v a t)) x.1 x.2) (↑p.U) (𝓝 (y p))
  exact this.congr' (p.ev_pos.mono fun z hz => by simp [hz.ne'])

end

section
variable {u : ℝ → ℕ → ℝ} {x x' : Pt → ℝ}

theorem le (h : Euler u x x') (u₀ : ℝ) (h0 : ∀ a, u a 0 ≤ u₀) (h' : ∀ p, x' p ≤ 0) (p : Pt) : x p ≤ u₀ := by
  refine ge_of_tendsto (x := 𝓝[>] 0) (f := fun δ => u₀ + p.s * δ)
    ((Continuous.tendsto' (by fun_prop) _ _ (by simp)).mono_left nhdsWithin_le_nhds) (ev_pos.mono fun δ hδ => ?_)
  --> δ : ℝ;  hδ : 0 < δ  ⊢ x p ≤ u₀ + p.s * δ
  refine le_of_tendsto_of_tendsto (h.1 p) ((p.lim.mul_const δ).const_add u₀)
    (p.before (Q := fun a t => u a t ≤ u₀ + a * t * δ) ?_ (by simpa))
  --> ⊢ ∀ᶠ (a : ℝ) in 𝓝[>] 0, ∀ (t : ℕ), a * ↑t ≤ p.s + 1 → u a t ≤ u₀ + a * ↑t * δ → u a (t + 1) ≤ u₀ + a * ↑(t + 1) * δ
  filter_upwards [ev_pos, uniform (Q := fun a t => a⁻¹ * (u a (t + 1) - u a t) ≤ δ) (p.s + 1)
    fun p => (h.2 p).eventually_le_const ((h' p).trans_lt hδ)] with a ha h t ht ih
  --> a : ℝ;  ha : 0 < a;  h : ∀ (t : ℕ), a * ↑t ≤ p.s + 1 → a⁻¹ * (u a (t + 1) - u a t) ≤ δ;  t : ℕ
  --> ht : a * ↑t ≤ p.s + 1;  ih : u a t ≤ u₀ + a * ↑t * δ
  push_cast
  --> ⊢ u a (t + 1) ≤ u₀ + a * (↑t + 1) * δ
  linarith [(inv_mul_le_iff₀ ha).1 (h t ht)]

theorem sum (h : ∀ p : Pt, p.Lim u (x p)) : ∃ y, Euler (fun a t => a * ∑ s ∈ Finset.range t, u a s) y x := by
  have e (a t) := (congrArg (a * ·) (Finset.sum_range_succ (u a) t)).trans (mul_add ..)
  --> e : ∀ (a : ℝ) (t : ℕ), a * ∑ x ∈ Finset.range (t + 1), u a x = a * ∑ x ∈ Finset.range t, u a x + a * u a t
  refine (gronwall (u₀ := 0) (c := fun a t => ‖u a t‖) (fun p => (h p).norm) le_rfl (by simp) (ev_pos.mono fun a ha t => ?_)).imp
    fun y hy => of_step hy h fun a _ => e a
  --> a : ℝ;  ha : 0 < a;  t : ℕ
  --> ⊢ ‖a * ∑ s ∈ Finset.range (t + 1), u a s‖ ≤ ‖a * ∑ s ∈ Finset.range t, u a s‖ + a * (0 * ‖a * ∑ s ∈ Finset.range t, u a s‖ + ‖u a t‖)
  grw [e, norm_add_le]
  --> ⊢ ‖a * ∑ x ∈ Finset.range t, u a x‖ + ‖a * u a t‖ ≤ …
  simp [abs_of_pos ha]

end

variable {u v : ℝ → ℕ → Matrix D N ℝ} {x x' y y' : Pt → Matrix D N ℝ}

theorem mul {v : ℝ → ℕ → Matrix N M ℝ} {y y'} (h : Euler u x x') (h' : Euler v y y') :
    Euler (fun a t => u a t * v a t) (fun p => x p * y p) fun p => x' p * y p + x p * y' p :=
  h.bilin h' (· * ·) tendsto_mmul (by simp [Matrix.sub_mul, Matrix.mul_sub, smul_sub])

theorem ip (l Γ) (h : Euler u x x') (h' : Euler v y y') :
    Euler (fun a t => ip l Γ (u a t) (v a t)) (fun p => ip l Γ (x p) (y p)) fun p => ip l Γ (x' p) (y p) + ip l Γ (x p) (y' p) :=
  h.bilin h' _ (tendsto_ip l Γ) (by simp [← ipB_apply, mul_sub])

theorem eq_zero (h : Euler u x x') (h0 : ∀ a, u a 0 = 0) (h' : ∀ p, x' p = 0) (p : Pt) : x p = 0 := by
  ext i j
  --> i : D;  j : N  ⊢ x p i j = 0 i j
  have (c : ℝ) := ((const c).bilin h (fun c x => c * x i j) (fun h h' => h.mul ((h'.apply_nhds i).apply_nhds j))
    (by intros; simp; ring)).le 0 (by simp [h0]) (by simp [h']) p
  --> this : ∀ (c : ℝ), c * x p i j ≤ 0
  exact le_antisymm (by simpa using this 1) (by simpa using this (-1))

theorem pow [DecidableEq D] (P : Matrix D D ℝ) :
    Euler (fun a t => (1 + a • P) ^ t) (fun p => NormedSpace.exp (p.s • P)) fun p => NormedSpace.exp (p.s • P) * P :=
  have (p : Pt) := tendsto_one_add_smul_pow p.zero p.lim (tendsto_const_nhds (x := P))
  of_step this (fun p => tendsto_mmul (this p) tendsto_const_nhds) (by simp [pow_succ, mul_add])

open scoped Matrix.Norms.Operator in
theorem linear (P : Matrix D D ℝ) (T T' : Matrix N N ℝ) {u₀} (hv : ∀ p : Pt, p.Lim v (y p)) (h0 : ∀ a, u a 0 = u₀)
    (h : ∀ a t, u a (t + 1) = u a t + a • (P * u a t + u a t * (T + a • T') + v a t)) :
    ∃ x, Euler u x fun p => P * x p + x p * T + y p := by
  have := FiniteDimensional.proper_real (Matrix D N ℝ)
  --> this : ProperSpace (Matrix D N ℝ)
  refine (gronwall (c := fun a t => ‖v a t‖) (C := ‖P‖ + ‖T‖ + 1) (fun p => (hv p).norm) (by positivity) h0 ?_).imp fun x hx =>
    (of_step hx (fun p => ((tendsto_mmul (tendsto_const_nhds (x := P)) (hx p)).add
      (tendsto_mmul (hx p) ((p.zero.smul_const T').const_add T))).add (hv p)) fun a _ => h a).congr (by simp)
  --> ⊢ ∀ᶠ (a : ℝ) in 𝓝[>] 0, ∀ (t : ℕ), ‖u a (t + 1)‖ ≤ ‖u a t‖ + a * ((‖P‖ + ‖T‖ + 1) * ‖u a t‖ + ‖v a t‖)
  filter_upwards [ev_pos, ev_lt (fun a => ‖T + a • T'‖) (fun _ => ‖T‖ + 1) (by simp)] with a ha h1 t
  --> a : ℝ;  ha : 0 < a;  h1 : ‖T + a • T'‖ < ‖T‖ + 1;  t : ℕ
  grw [h, norm_add_le, norm_smul, norm_add₃_le, linfty_opNorm_mul, linfty_opNorm_mul, h1, Real.norm_of_nonneg ha.le]
  --> ⊢ ‖u a t‖ + a * (‖P‖ * ‖u a t‖ + ‖u a t‖ * (‖T‖ + 1) + ‖v a t‖) ≤ …
  linarith

end Euler
end
end Phi.Ring
end

section -- Ring.Norm
/-! The inner product `wp l Γ` of matrices of words, between states with Gram matrices `l` and `Γ`. -/

namespace Phi.Ring
open Matrix Mpo St Filter Topology
open scoped Kronecker MatrixOrder RealInnerProductSpace
noncomputable section

/-- Expands bilinear forms. -/
scoped macro "bsimp" "[" ts:Lean.Parser.Tactic.simpLemma,* "]" loc:(Lean.Parser.Tactic.location)? : tactic =>
  `(tactic| simp only [map_add, map_sub, map_neg, map_smul, map_sum, map_zero, LinearMap.add_apply, LinearMap.sub_apply,
    LinearMap.neg_apply, LinearMap.smul_apply, LinearMap.sum_apply, LinearMap.zero_apply, smul_eq_mul, ← ipB_apply, $ts,*] $(loc)?)

section
variable {V : Type} [AddCommGroup V] [Module ℝ V] {β : LinearMap.BilinForm ℝ V}

structure IsPsd (β : LinearMap.BilinForm ℝ V) : Prop where
  comm : ∀ x y, β x y = β y x
  nonneg : ∀ x, 0 ≤ β x x

def nrm (β : LinearMap.BilinForm ℝ V) (x : V) : ℝ := √(β x x)

theorem IsPsd.le (h : IsPsd β) (x y : V) : β x y ≤ nrm β x * nrm β y :=
  (Real.le_sqrt_of_sq_le (β.apply_sq_le_of_symm h.2 ⟨h.1⟩ x y)).trans_eq (Real.sqrt_mul (h.2 x) _)

theorem IsPsd.sq (h : IsPsd β) (x : V) : nrm β x ^ 2 = β x x := Real.sq_sqrt (h.2 x)

theorem IsPsd.add_le (h : IsPsd β) (x y : V) : nrm β (x + y) ≤ nrm β x + nrm β y := by
  rw [nrm, Real.sqrt_le_left (by unfold nrm; /-> ⊢ 0 ≤ √((β x) x) + √((β y) y) -/ positivity)]
  --> ⊢ (β (x + y)) (x + y) ≤ (nrm β x + nrm β y) ^ 2
  bsimp []
  --> ⊢ (β x) x + (β y) x + ((β x) y + (β y) y) ≤ (nrm β x + nrm β y) ^ 2
  linarith [h.le x y, h.1 x y, h.sq x, h.sq y]

theorem IsPsd.sub_le (h : IsPsd β) (x y z : V) : nrm β (x - y) ≤ nrm β (x - z) + nrm β (y - z) := by
  simpa only [nrm, map_neg, LinearMap.neg_apply, neg_neg, ← sub_eq_add_neg, sub_sub_sub_cancel_right] using h.add_le (x - z) (-(y - z))

end

variable {D N D' N' : Type} [Fintype D] [Fintype N] [Fintype D'] [Fintype N'] {l l' : Matrix D D ℝ} {Γ Γ' : Matrix N N ℝ}
  {F G : Matrix D N Word} {k : ℕ} {p p' : Word} {a c : ℝ}

theorem isPsd_ip (hl : l.PosSemidef) (hΓ : Γ.PosSemidef) : IsPsd (ipB l Γ) := ⟨ip_comm (psd_symm hl) (psd_symm hΓ), ip_nonneg hl hΓ⟩

def unc (X : Matrix D N ℝ) (p : D × N) : ℝ := X p.1 p.2

theorem kron_unc (A A' : Matrix D N ℝ) : A ⊗ₖ A' *ᵥ unc Γ = unc (A * Γ * A'ᵀ) := by
  ext; /-> x✝ : D × D  ⊢ (kroneckerMap (fun x1 x2 => x1 * x2) A A' *ᵥ unc Γ) x✝ = unc (A * Γ * A'ᵀ) x✝ -/ simp [unc, mulVec, dotProduct, mul_apply, Fintype.sum_prod_type_right, Finset.sum_mul, mul_right_comm]

def wp (l : Matrix D D ℝ) (Γ : Matrix N N ℝ) : LinearMap.BilinForm ℝ (Matrix D N Word) :=
  .mk₂ ℝ (fun F G => unc l ⬝ᵥ tm F G *ᵥ unc Γ) (by simp [tm_add_left, add_mulVec]) (by simp [tm_smul_left, smul_mulVec])
    (by simp [tm_add_right, add_mulVec]) (by simp [tm_smul_right, smul_mulVec])

theorem wp_apply : wp l Γ F G = unc l ⬝ᵥ tm F G *ᵥ unc Γ := rfl

theorem wp_add_l : wp (l + l') Γ F G = wp l Γ F G + wp l' Γ F G := add_dotProduct (unc l) (unc l') _

theorem wp_smul_l : wp (c • l) Γ F G = c * wp l Γ F G := smul_dotProduct c (unc l) _

theorem wp_add_r : wp l (Γ + Γ') F G = wp l Γ F G + wp l Γ' F G := by simp only [wp_apply, ← dotProduct_add, ← mulVec_add]; /-> ⊢ unc l ⬝ᵥ tm F G *ᵥ unc (Γ + Γ') = unc l ⬝ᵥ tm F G *ᵥ (unc Γ + unc Γ') -/ rfl

theorem wp_smul_r : wp l (c • Γ) F G = c * wp l Γ F G := by simp only [wp_apply, dotProduct_mulVec]; /-> ⊢ unc l ᵥ* tm F G ⬝ᵥ unc (c • Γ) = c * unc l ᵥ* tm F G ⬝ᵥ unc Γ -/ exact dotProduct_smul c _ (unc Γ)

theorem wp_tens (A A' : Matrix D N ℝ) : wp l Γ (tens p A) (tens p' A') = ⟪p, p'⟫ * ip l Γᵀ A A' := by
  rw [wp_apply, tm_tens, smul_mulVec, kron_unc, dotProduct_smul, ip, Matrix.mul_assoc, Matrix.mul_assoc, Matrix.mul_assoc,
    trace_mul_comm, Matrix.mul_assoc, ← show (A * (Γ * A'ᵀ))ᵀ = A' * Γᵀ * Aᵀ by simp]
  --> ⊢ ⟪p, p'⟫ • (unc l ⬝ᵥ unc (A * (Γ * A'ᵀ))) = ⟪p, p'⟫ * (l * (A * (Γ * A'ᵀ))ᵀ).trace
  exact congrArg _ (Fintype.sum_prod_type _)

theorem wp_mul_tens (hF : MLen k F) (hG : MLen k G) (A A' : Matrix N N' ℝ) (Γ : Matrix N' N' ℝ) :
    wp l Γ (F * tens p A) (G * tens p' A') = ⟪p, p'⟫ * wp l (A * Γ * A'ᵀ) F G := by
  rw [wp_apply, tm_mul_mul hF hG, ← mulVec_mulVec, tm_tens, smul_mulVec, kron_unc]; /-> ⊢ unc l ⬝ᵥ tm F G *ᵥ ⟪p, p'⟫ • unc (A * Γ * A'ᵀ) = ⟪p, p'⟫ * ((wp l (A * Γ * A'ᵀ)) F) G -/ exact wp_smul_r

theorem wp_tens_mul (hp : Len k p) (hp' : Len k p') (A A' : Matrix D' D ℝ) (l : Matrix D' D' ℝ) :
    wp l Γ (tens p A * F) (tens p' A' * G) = ⟪p, p'⟫ * wp (Aᵀ * l * A') Γ F G := by
  rw [wp_apply, tm_mul_mul (.tens hp _) (.tens hp' _), ← mulVec_mulVec, tm_tens, smul_mulVec, dotProduct_smul,
    dotProduct_mulVec, ← mulVec_transpose, ← kroneckerMap_transpose, kron_unc]; /-> ⊢ ⟪p, p'⟫ • (unc (Aᵀ * l * A'ᵀᵀ) ⬝ᵥ tm F G *ᵥ unc Γ) = ⟪p, p'⟫ * ((wp (Aᵀ * l * A') Γ) F) G -/ rfl

theorem exists_tm (F : Matrix D N Word) : ∃ C : D × N → Matrix D N ℝ,
    tm F F = ∑ w, C w ⊗ₖ C w ∧ ∀ l Γ, wp l Γ F F = ∑ w, ip l Γᵀ (C w) (C w) := by
  obtain ⟨g, h1, h2⟩ := exists_sqrt (posSemidef_gram ℝ fun x : D × N => F x.1 x.2)
  --> g : Matrix (D × N) (D × N) ℝ;  h1 : gᵀ = g;  h2 : g * g = gram ℝ fun x => F x.1 x.2
  refine ⟨fun w => of fun i j => g w (i, j), (and_iff_left_of_imp fun h l Γ => ?_).2 ?_⟩
  --> h : tm F F = ∑ w, kroneckerMap (fun x1 x2 => x1 * x2) ((fun w => of fun i j => g w (i, j)) w) ((fun w => of fun i j => g w (i, j)) w)
  --> l : Matrix D D ℝ;  Γ : Matrix N N ℝ
  --> ⊢ ((wp l Γ) F) F = ∑ w, ip l Γᵀ ((fun w => of fun i j => g w (i, j)) w) ((fun w => of fun i j => g w (i, j)) w)
  · rw [wp_apply, h, sum_mulVec, dotProduct_sum]
    --> ⊢ ∑ i, unc l ⬝ᵥ kroneckerMap (fun x1 x2 => x1 * x2) ((fun w => of fun i j => g w (i, j)) i) ((fun w => of fun i j => g w (i, j)) i) *ᵥ unc Γ = …
    exact Finset.sum_congr rfl fun _ _ => by simpa [wp_apply, tm_tens] using wp_tens (l := l) (Γ := Γ) (p := 1) (p' := 1) _ _
  --> ⊢ tm F F = ∑ w, kroneckerMap (fun x1 x2 => x1 * x2) ((fun w => of fun i j => g w (i, j)) w) ((fun w => of fun i j => g w (i, j)) w)
  · nth_rw 1 [← h1] at h2
    --> h2 : gᵀ * g = gram ℝ fun x => F x.1 x.2
    ext i j
    --> i : D × D;  j : N × N  ⊢ tm F F i j = (∑ w, …) i j
    rw [Matrix.sum_apply]; /-> ⊢ tm F F i j = ∑ c, kroneckerMap (fun x1 x2 => x1 * x2) ((fun w => of fun i j => g w (i, j)) c) ((fun w => of fun i j => g w (i, j)) c) i j -/ exact congrFun₂ h2.symm (i.1, j.1) (i.2, j.2)

theorem isPsd_wp (hl : l.PosSemidef) (hΓ : Γ.PosSemidef) : IsPsd (wp l Γ) where
  comm F G := Fintype.sum_equiv (.prodComm _ _) _ _ fun i => congrArg₂ _ (hl.1.apply i.2 i.1) <|
    Fintype.sum_equiv (.prodComm _ _) _ _ fun j => congrArg₂ _ (real_inner_comm (F := Word) ..) (hΓ.1.apply j.2 j.1)
  nonneg F := by
    --> ⊢ 0 ≤ ((wp l Γ) F) F
    obtain ⟨C, -, h⟩ := exists_tm F
    --> C : D × N → Matrix D N ℝ
    --> h : ∀ (l : Matrix D D ℝ) (Γ : Matrix N N ℝ), ((wp l Γ) F) F = ∑ w, ip l Γᵀ (C w) (C w)
    exact h l Γ ▸ Finset.sum_nonneg fun _ _ => ip_nonneg hl hΓ.transpose _

theorem wp_mono_l (h : l ≤ l') (hΓ : Γ.PosSemidef) : wp l Γ F F ≤ wp l' Γ F F := by
  rw [← add_sub_cancel l l', wp_add_l]; /-> ⊢ ((wp l Γ) F) F ≤ ((wp l Γ) F) F + ((wp (l' - l) Γ) F) F -/ exact le_add_of_nonneg_right ((isPsd_wp h hΓ).2 F)

theorem wp_mono_r (hl : l.PosSemidef) (h : Γ ≤ Γ') : wp l Γ F F ≤ wp l Γ' F F := by
  rw [← add_sub_cancel Γ Γ', wp_add_r]; /-> ⊢ ((wp l Γ) F) F ≤ ((wp l Γ) F) F + ((wp l (Γ' - Γ)) F) F -/ exact le_add_of_nonneg_right ((isPsd_wp hl h).2 F)

variable [DecidableEq N] [DecidableEq D] {T : Ten N N}

theorem exists_le_smul (hΓ : Γ.PosSemidef) (hΓ' : Γ'.PosSemidef) (h : ∀ v, Γ *ᵥ v = 0 → Γ' *ᵥ v = 0) : ∃ C ≥ (0 : ℝ), Γ' ≤ C • Γ := by
  obtain ⟨g, h1, h2⟩ := exists_sqrt hΓ
  --> g : Matrix N N ℝ;  h1 : gᵀ = g;  h2 : g * g = Γ
  obtain ⟨i, hi⟩ : ∃ i : Matrix N N ℝ, Γ * i * Γ = Γ := by
    have hc (f : ℝ → ℝ) := Γ.finite_real_spectrum.continuousOn f
    --> hc : ∀ (f : ℝ → ℝ), ContinuousOn f (spectrum ℝ Γ)
    have := cfc_congr (a := Γ) fun (x : ℝ) _ => mul_inv_mul_cancel x
    --> this : cfc (fun x => x * x⁻¹ * x) Γ = cfc (fun x => x) Γ
    rw [cfc_mul _ _ _ (hc _) (hc _), cfc_mul _ _ _ (hc _) (hc _), show cfc (fun x : ℝ => x) Γ = Γ from cfc_id' ℝ Γ hΓ.1.isSelfAdjoint] at this
    --> this : Γ * cfc Inv.inv Γ * Γ = Γ
    exact ⟨_, this⟩
  have h3 : Γ' * (i * Γ) = Γ' := ext_iff_mulVec.2 fun v => by
    --> v : N → ℝ  ⊢ (Γ' * (i * Γ)) *ᵥ v = Γ' *ᵥ v
    simpa [mulVec_sub, sub_eq_zero, ← mul_assoc, hi] using h ((i * Γ) *ᵥ v - v)
  have h4 := congrArg (fun M : Matrix N N ℝ => Mᵀ * (i * Γ)) h3
  --> h4 : (Γ' * (i * Γ))ᵀ * (i * Γ) = Γ'ᵀ * (i * Γ)
  have h5 := psd_conj hΓ' (g * iᵀ)
  --> h5 : (g * iᵀ * Γ' * (g * iᵀ)ᵀ).PosSemidef
  refine ⟨_, h5.trace_nonneg, ?_⟩
  --> ⊢ Γ' ≤ (g * iᵀ * Γ' * (g * iᵀ)ᵀ).trace • Γ
  rw [transpose_mul, psd_symm hΓ', h3] at h4
  --> h4 : (i * Γ)ᵀ * Γ' * (i * Γ) = Γ'
  simp only [← h2, transpose_mul, h1, mul_assoc] at h4
  --> h4 : g * (g * (iᵀ * (Γ' * (i * (g * g))))) = Γ'
  simpa [h1, mul_assoc, h4, ← h2] using conj_mono (le_trace_smul h5 .one) g

theorem exists_drift (hΓ : Γ.PosSemidef) (hT : lind T T Γ = 0) : ∃ C ≥ (0 : ℝ), T.1 * Γ * T.1ᵀ ≤ C • Γ := by
  refine exists_le_smul hΓ (psd_conj hΓ _) fun v hv => ?_
  --> v : N → ℝ;  hv : Γ *ᵥ v = 0  ⊢ (T.1 * Γ * T.1ᵀ) *ᵥ v = 0
  have h1 := congrArg (· *ᵥ v) hT
  --> h1 : (lind T T) Γ *ᵥ v = 0 *ᵥ v
  simp only [lind_apply, add_mulVec, ← mulVec_mulVec, hv, mulVec_zero, zero_add, zero_mulVec] at h1 ⊢
  --> h1 : Γ *ᵥ T.1ᵀ *ᵥ v + T.2 *ᵥ Γ *ᵥ T.2ᵀ *ᵥ v = 0  ⊢ T.1 *ᵥ Γ *ᵥ T.1ᵀ *ᵥ v = 0
  have h2 := congrArg (v ⬝ᵥ ·) h1
  --> h2 : v ⬝ᵥ (Γ *ᵥ T.1ᵀ *ᵥ v + T.2 *ᵥ Γ *ᵥ T.2ᵀ *ᵥ v) = v ⬝ᵥ 0
  simp only [dotProduct_add, dotProduct_mulVec v, ← mulVec_transpose, psd_symm hΓ, hv, zero_dotProduct, zero_add,
    dotProduct_zero] at h2
  --> h2 : T.2ᵀ *ᵥ v ⬝ᵥ Γ *ᵥ T.2ᵀ *ᵥ v = 0
  rw [(hΓ.dotProduct_mulVec_zero_iff (T.2ᵀ *ᵥ v)).1 h2, mulVec_zero, add_zero] at h1
  --> h1 : Γ *ᵥ T.1ᵀ *ᵥ v = 0
  rw [h1, mulVec_zero]

theorem wp_mul_site (ha : 0 ≤ a) (hF : MLen k F) (hG : MLen k G) (A A' B B' : Matrix N N' ℝ) (Γ : Matrix N' N' ℝ) :
    wp l Γ (F * (tens (ket 0) A + tens (ket 1) (√a • B))) (G * (tens (ket 0) A' + tens (ket 1) (√a • B'))) =
      wp l (A * Γ * A'ᵀ + a • (B * Γ * B'ᵀ)) F G := by
  rw [wp_apply, tm_mul_mul hF hG, ← mulVec_mulVec, tm_site ha, add_mulVec, smul_mulVec, kron_unc, kron_unc]; /-> ⊢ unc l ⬝ᵥ tm F G *ᵥ (unc (A * Γ * A'ᵀ) + a • unc (B * Γ * B'ᵀ)) = … -/ rfl

theorem wp_mul_uten (ha : 0 ≤ a) (hT : lind T T Γ = 0) (hF : MLen k F) :
    wp l Γ (F * uten a T) (F * uten a T) = wp l Γ F F + a ^ 2 * wp l (T.1 * Γ * T.1ᵀ) F F := by
  rw [uten_eq, wp_mul_site ha hF hF, ← wp_smul_r, ← wp_add_r]
  --> ⊢ ((wp l ((1 + a • T.1) * Γ * (1 + a • T.1)ᵀ + a • (T.2 * Γ * T.2ᵀ))) F) F = ((wp l (Γ + a ^ 2 • (T.1 * Γ * T.1ᵀ))) F) F
  refine congrArg (wp l · F F) ?_
  --> ⊢ (1 + a • T.1) * Γ * (1 + a • T.1)ᵀ + a • (T.2 * Γ * T.2ᵀ) = Γ + a ^ 2 • (T.1 * Γ * T.1ᵀ)
  simp only [transpose_add, transpose_one, transpose_smul, mul_add, add_mul, mul_one, one_mul, smul_mul, Matrix.mul_smul]
  --> ⊢ Γ + a • (T.1 * Γ) + (a • (Γ * T.1ᵀ) + a • a • (T.1 * Γ * T.1ᵀ)) + a • (T.2 * Γ * T.2ᵀ) = Γ + a ^ 2 • (T.1 * Γ * T.1ᵀ)
  linear_combination (norm := module) a • (lind_apply ..).symm.trans hT

theorem ev_pow_le {κ C : ℝ} (hκ : 1 < κ) (hC : 0 ≤ C) (L : ℝ) : ∀ᶠ a in 𝓝[>] 0, ∀ j : ℕ, a * j ≤ L → (a ^ 2 * C + 1) ^ j ≤ κ := by
  filter_upwards [ev_pos, ev_lt (fun a => Real.exp (L * (a * C))) (fun _ => κ) (by simpa)] with a ha h j hj
  --> a : ℝ;  ha : 0 < a;  h : Real.exp (L * (a * C)) < κ;  j : ℕ;  hj : a * ↑j ≤ L
  grw [Real.add_one_le_exp, ← h, ← hj, ← Real.exp_nat_mul]
  --> ⊢ Real.exp (↑j * (a ^ 2 * C)) ≤ Real.exp (a * ↑j * (a * C))
  exact le_of_eq (by ring_nf)

/-- Appending sites hardly changes the norm. -/
def Pad (l : Matrix D D ℝ) (Γ : Matrix N N ℝ) (T : Ten N N) (L κ a : ℝ) : Prop :=
  ∀ j : ℕ, a * j ≤ L → ∀ {k F}, MLen k F →
    wp l Γ F F ≤ wp l Γ (F * uten a T ^ j) (F * uten a T ^ j) ∧ wp l Γ (F * uten a T ^ j) (F * uten a T ^ j) ≤ κ * wp l Γ F F

theorem ev_pad (hl : l.PosSemidef) (hΓ : Γ.PosSemidef) (hT : lind T T Γ = 0) {κ : ℝ} (hκ : 1 < κ) (L : ℝ) :
    ∀ᶠ a in 𝓝[>] 0, Pad l Γ T L κ a := by
  obtain ⟨C, h0, hC⟩ := exists_drift hΓ hT
  --> C : ℝ;  h0 : C ≥ 0;  hC : T.1 * Γ * T.1ᵀ ≤ C • Γ
  filter_upwards [ev_pos, ev_pow_le hκ h0 L] with a ha h j hj k F hF
  --> a : ℝ;  ha : 0 < a;  h : ∀ (j : ℕ), a * ↑j ≤ L → (a ^ 2 * C + 1) ^ j ≤ κ;  j : ℕ;  hj : a * ↑j ≤ L
  --> k : ℕ;  F : Matrix D N Word;  hF : MLen k F
  --> ⊢ ((wp l Γ) F) F ≤ ((wp l Γ) (F * uten a T ^ j)) (F * uten a T ^ j) ∧ ((wp l Γ) (F * uten a T ^ j)) (F * uten a T ^ j) ≤ κ * ((wp l Γ) F) F
  refine And.imp_right (fun h' => le_trans h' (mul_le_mul_of_nonneg_right (h j hj) ((isPsd_wp hl hΓ).2 F))) ?_
  --> ⊢ … ∧ … ≤ (a ^ 2 * C + 1) ^ j * ((wp l Γ) F) F
  clear hj
  induction j with
  --> ⊢ ((wp l Γ) F) F ≤ ((wp l Γ) (F * uten a T ^ 0)) (F * uten a T ^ 0) ∧ ((wp l Γ) (F * uten a T ^ 0)) (F * uten a T ^ 0) ≤ (a ^ 2 * C + 1) ^ 0 * ((wp l Γ) F) F
  | zero => simp
  | succ j ih =>
    --> ih : ((wp l Γ) F) F ≤ ((wp l Γ) (F * uten a T ^ j)) (F * uten a T ^ j) ∧ ((wp l Γ) (F * uten a T ^ j)) (F * uten a T ^ j) ≤ (a ^ 2 * C + 1) ^ j * ((wp l Γ) F) F
    --> ⊢ ((wp l Γ) F) F ≤ ((wp l Γ) (F * uten a T ^ (j + 1))) (F * uten a T ^ (j + 1)) ∧ ((wp l Γ) (F * uten a T ^ (j + 1))) (F * uten a T ^ (j + 1)) ≤ (a ^ 2 * C + 1) ^ (j + 1) * ((wp l Γ) F) F
    rw [pow_succ, ← Matrix.mul_assoc, wp_mul_uten ha.le hT (hF.mul (MLen.uten.pow j))]
    --> ⊢ ((wp l Γ) F) F ≤ ((wp l Γ) (F * uten a T ^ j)) (F * uten a T ^ j) + a ^ 2 * ((wp l (T.1 * Γ * T.1ᵀ)) (F * uten a T ^ j)) (F * uten a T ^ j) ∧ ((wp l Γ) (F * uten a T ^ j)) (F * uten a T ^ j) + a ^ 2 * ((wp l (T.1 * Γ * T.1ᵀ)) (F * uten a T ^ j)) (F * uten a T ^ j) ≤ …
    constructor
    --> ⊢ ((wp l Γ) F) F ≤ ((wp l Γ) (F * uten a T ^ j)) (F * uten a T ^ j) + a ^ 2 * ((wp l (T.1 * Γ * T.1ᵀ)) (F * uten a T ^ j)) (F * uten a T ^ j)
    · linear_combination ih.1 + a ^ 2 * (isPsd_wp hl (psd_conj hΓ T.1)).2 (F * uten a T ^ j)
    --> ⊢ ((wp l Γ) (F * uten a T ^ j)) (F * uten a T ^ j) + a ^ 2 * ((wp l (T.1 * Γ * T.1ᵀ)) (F * uten a T ^ j)) (F * uten a T ^ j) ≤ (a ^ 2 * C + 1) ^ (j + 1) * ((wp l Γ) F) F
    · grw [wp_mono_r hl hC, wp_smul_r]; /-> ⊢ … + a ^ 2 * (C * ((wp l Γ) (F * uten a T ^ j)) (F * uten a T ^ j)) ≤ … -/ linear_combination (a ^ 2 * C + 1) * ih.2

theorem tendsto_wp_pow (p : Pt) (X : Matrix D N ℝ) :
    p.Lim (fun a t => wp l Γ (tens 1 X * uten a T ^ t) (tens 1 X * uten a T ^ t)) (ip l (flow T T p.s Γᵀ) X X) := by
  refine ((Continuous.tendsto' (f := fun M => unc l ⬝ᵥ tm (tens 1 X) (tens 1 X) *ᵥ M *ᵥ unc Γ) (by fun_prop) _ _
    ((wp_tens (Γ := flow T T p.s Γ) X X).trans (by simp [flow_transpose]))).comp
    (tendsto_transfer (B := T) (A := T) p.zero p.lim)).congr' (p.ev_pos.mono fun z hz => ?_)
  --> z : ℝ × ℕ;  hz : 0 < z.1
  --> ⊢ ((fun M => unc l ⬝ᵥ tm ((tens 1) X) ((tens 1) X) *ᵥ M *ᵥ unc Γ) ∘ fun x => (kroneckerMap (fun x1 x2 => x1 * x2) (1 + x.1 • T.1) (1 + x.1 • T.1) + x.1 • kroneckerMap (fun x1 x2 => x1 * x2) T.2 T.2) ^ x.2) z = (fun z => … z.1 z.2) z
  dsimp only [Function.comp]
  --> ⊢ unc l ⬝ᵥ tm ((tens 1) X) ((tens 1) X) *ᵥ (kroneckerMap (fun x1 x2 => x1 * x2) (1 + z.1 • T.1) (1 + z.1 • T.1) + z.1 • …) ^ z.2 *ᵥ unc Γ = ((wp l Γ) ((tens 1) X * uten z.1 T ^ z.2)) ((tens 1) X * uten z.1 T ^ z.2)
  rw [wp_apply, tm_mul_mul (.const _) (.const _), tm_pow_pow .uten .uten, uten_eq, tm_site hz.le, mulVec_mulVec]

end
end Phi.Ring
end

section -- Ring.Bessel
/-! Tangent vectors in the left gauge at different sites of the circle are almost orthogonal. -/

namespace Phi.Ring
open Matrix Mpo St Fock Filter Topology Finset
open scoped Kronecker MatrixOrder RealInnerProductSpace FockNorm
noncomputable section

section
variable {V : Type} [NormedAddCommGroup V] [InnerProductSpace ℝ V] {n m m' : ℕ} [NeZero n] {v : ZMod n → V}

theorem sum_zmod_range {V : Type} [AddCommMonoid V] (v : ZMod n → V) : ∑ x, v x = ∑ x ∈ range n, v x :=
  sum_nbij' ZMod.val (↑) (by simp [ZMod.val_lt]) (by simp) (by simp) (by simp +contextual [Nat.mod_eq_of_lt]) (by simp)

theorem inner_arc (h : ∀ x y t, ⟪v (t + x), v (t + y)⟫ = ⟪v x, v y⟫) (m : ℕ) :
    n * ⟪∑ x ∈ range m, v x, ∑ x, v x⟫ = m * ‖∑ x, v x‖ ^ 2 := by
  have h1 (x) : ⟪v x, ∑ y, v y⟫ = ∑ y, ⟪v 0, v y⟫ := by
    rw [inner_sum, ← Equiv.sum_comp (.addLeft x)]; /-> ⊢ ∑ i, ⟪v x, v ((Equiv.addLeft x) i)⟫ = ∑ y, ⟪v 0, v y⟫ -/ simp [← h 0 _ x]
  simp only [← real_inner_self_eq_norm_sq, sum_inner, h1]
  --> ⊢ ↑n * ∑ x ∈ range m, ∑ y, ⟪v 0, v y⟫ = ↑m * ∑ x, ∑ y, ⟪v 0, v y⟫
  simp [mul_left_comm]

theorem norm_le_arc (h : ∀ x y t, ⟪v (t + x), v (t + y)⟫ = ⟪v x, v y⟫) (m : ℕ) :
    m ^ 2 * ‖∑ x, v x‖ ^ 2 ≤ n ^ 2 * ‖∑ x ∈ range m, v x‖ ^ 2 := by
  linear_combination sq_nonneg (m * ‖∑ x, v x‖ - n * ‖∑ x ∈ range m, v x‖) - 2 * m * inner_arc h m +
    2 * m * n * real_inner_le_norm (∑ x ∈ range m, v x) (∑ x, v x)

theorem norm_eq_arcs (h : ∀ x y t, ⟪v (t + x), v (t + y)⟫ = ⟪v x, v y⟫) (e : m + m' = n) :
    (2 * m - n) * ‖∑ x, v x‖ ^ 2 = n * (‖∑ x ∈ range m, v x‖ ^ 2 - ‖∑ x ∈ range m', v x‖ ^ 2) := by
  have : ‖∑ x ∈ range m', v x‖ ^ 2 = ‖∑ x ∈ range m, v x - ∑ x ∈ range (m + m'), v x‖ ^ 2 := by
    rw [sum_range_add, sub_add_cancel_left, norm_neg]
    --> ⊢ ‖∑ x ∈ range m', v ↑x‖ ^ 2 = ‖∑ x ∈ range m', v ↑(m + x)‖ ^ 2
    simp only [← real_inner_self_eq_norm_sq, sum_inner, inner_sum, Nat.cast_add, h]
  rw [this, e, ← sum_zmod_range, norm_sub_sq_real]
  --> ⊢ (2 * ↑m - ↑n) * ‖∑ x, v x‖ ^ 2 = ↑n * (‖∑ x ∈ range m, v ↑x‖ ^ 2 - (‖∑ x ∈ range m, v ↑x‖ ^ 2 - 2 * ⟪∑ x ∈ range m, v ↑x, ∑ x, v x⟫ + ‖∑ x, v x‖ ^ 2))
  linarith [inner_arc h m]

end

variable {D : Type} [Fintype D] [DecidableEq D] {A : Ten D D} {l r : Matrix D D ℝ} {a b s κ η η' L C : ℝ} {n k : ℕ}

theorem tendsto_ceil (hb : 0 ≤ b) : Tendsto (fun a : ℝ => a * ⌈b / a⌉₊) (𝓝[>] 0) (𝓝 b) :=
  ((tendsto_nat_ceil_mul_div_atTop hb).comp tendsto_inv_nhdsGT_zero).congr (by simp [div_eq_mul_inv, mul_comm])

theorem ev_mixing (hA : Stationary A l r) (h : Mixing A l r b η) (hb : 0 ≤ b) (hη : η < η') : ∀ᶠ a in 𝓝[>] 0,
    ∀ k F, MLen k F → |‖trace (F * uten a A ^ ⌈b / a⌉₊)‖ ^ 2 - wp l r F F| ≤ η' * wp l r F F := by
  have h0 (C : Matrix D D ℝ) (i j) : C i j ^ 2 ≤ trace (l⁻¹ * 1) * trace (r⁻¹ * 1) * ip l r C C := by
    grw [← ip_smul_smul, ← ip_mono .one .one (le_trace_smul .one hA.1) (le_trace_smul .one hA.2), ← diagonal_one, ip_diagonal]
    --> ⊢ C i j ^ 2 ≤ ∑ i, ∑ j, 1 * 1 * C i j ^ 2
    simpa [Fintype.sum_prod_type] using single_le_sum (fun (p : D × D) _ => sq_nonneg (C p.1 p.2)) (mem_univ (i, j))
  generalize trace (l⁻¹ * 1) * trace (r⁻¹ * 1) = K at h0
  --> K : ℝ;  h0 : ∀ (C : Matrix D D ℝ) (i j : D), C i j ^ 2 ≤ K * ip l r C C
  filter_upwards [ev_pos, (tendsto_transfer (B := A) (A := A) (tendsto_id'.2 nhdsWithin_le_nhds) (tendsto_ceil hb)).eventually
    ((Continuous.tendsto (f := fun M => ∑ i, ∑ j, K * |(M - transfer A A b) j i|) (by fun_prop) _).eventually_le_const
    (u := η' - η) (by simpa))] with a ha h1 k F hF
  --> a : ℝ;  ha : 0 < a
  --> h1 : ∑ i, ∑ j, K * |((kroneckerMap (fun x1 x2 => x1 * x2) (1 + id a • A.1) (1 + id a • A.1) + id a • kroneckerMap (fun x1 x2 => x1 * x2) A.2 A.2) ^ ⌈b / a⌉₊ - transfer A A b) j i| ≤ η' - η
  --> k : ℕ;  F : Matrix D D Word;  hF : MLen k F
  obtain ⟨C, h2, h3⟩ := exists_tm F
  --> C : D × D → Matrix D D ℝ;  h2 : tm F F = ∑ w, kroneckerMap (fun x1 x2 => x1 * x2) (C w) (C w)
  --> h3 : ∀ (l Γ : Matrix D D ℝ), ((wp l Γ) F) F = ∑ w, ip l Γᵀ (C w) (C w)
  rw [id, ← tm_site ha.le, ← uten_eq] at h1
  --> h1 : ∑ i, ∑ j, K * |(tm (uten a A) (uten a A) ^ ⌈b / a⌉₊ - transfer A A b) j i| ≤ η' - η
  rw [← real_inner_self_eq_norm_sq, inner_trace, tm_mul_mul hF hF, tm_pow_pow .uten .uten, h3, h2, psd_symm hA.2.posSemidef,
    Finset.sum_mul, trace_sum, ← sum_sub_distrib, Finset.mul_sum, ← sub_add_cancel (_ ^ _) (transfer A A b)]
  --> ⊢ |∑ x, ((kroneckerMap (fun x1 x2 => x1 * x2) (C x) (C x) * (tm (uten a A) (uten a A) ^ ⌈b / a⌉₊ - transfer A A b + transfer A A b)).trace - ip l r (C x) (C x))| ≤ ∑ i, η' * ip l r (C i) (C i)
  generalize _ - transfer A A b = M at h1 ⊢
  --> M : Matrix (D × D) (D × D) ℝ;  h1 : ∑ i, ∑ j, K * |M j i| ≤ η' - η
  --> ⊢ |∑ x, ((… * (M + transfer A A b)).trace - ip l r (C x) (C x))| ≤ ∑ i, η' * ip l r (C i) (C i)
  refine (abs_sum_le_sum_abs _ _).trans (sum_le_sum fun w _ => ?_)
  --> w : D × D;  x✝ : w ∈ univ
  --> ⊢ |(kroneckerMap (fun x1 x2 => x1 * x2) (C w) (C w) * (M + transfer A A b)).trace - ip l r (C w) (C w)| ≤ η' * ip l r (C w) (C w)
  generalize C w = C
  --> h2 : tm F F = ∑ w, kroneckerMap (fun x1 x2 => x1 * x2) (C✝ w) (C✝ w)
  --> h3 : ∀ (l Γ : Matrix D D ℝ), ((wp l Γ) F) F = ∑ w, ip l Γᵀ (C✝ w) (C✝ w);  C : Matrix D D ℝ
  --> ⊢ |(kroneckerMap (fun x1 x2 => x1 * x2) C C * (M + transfer A A b)).trace - ip l r C C| ≤ η' * ip l r C C
  have : |trace (C ⊗ₖ C * M)| ≤ (η' - η) * ip l r C C := by
    refine le_trans ?_ (mul_le_mul_of_nonneg_right h1 (ip_nonneg hA.1.posSemidef hA.2.posSemidef C))
    --> ⊢ |(kroneckerMap (fun x1 x2 => x1 * x2) C C * M).trace| ≤ (∑ i, ∑ j, K * |M j i|) * ip l r C C
    simp only [Finset.sum_mul, mul_right_comm K _ (ip _ _ _ _)]
    --> ⊢ |(kroneckerMap (fun x1 x2 => x1 * x2) C C * M).trace| ≤ ∑ x, ∑ x_1, K * ip l r C C * |M x_1 x|
    refine norm_sum_le_of_le (E := ℝ) _ fun i _ => norm_sum_le_of_le _ fun j _ => norm_mul_le_of_le (abs_le.2 ?_) le_rfl
    --> i : D × D;  x✝¹ : i ∈ univ;  j : D × D;  x✝ : j ∈ univ
    --> ⊢ -(K * ip l r C C) ≤ (fun j => kroneckerMap (fun x1 x2 => x1 * x2) C C i j) j ∧ (fun j => kroneckerMap (fun x1 x2 => x1 * x2) C C i j) j ≤ K * ip l r C C
    dsimp only [kroneckerMap_apply]
    --> ⊢ -(K * ip l r C C) ≤ C i.1 j.1 * C i.2 j.2 ∧ C i.1 j.1 * C i.2 j.2 ≤ K * ip l r C C
    constructor <;> linarith [h0 C i.1 j.1, h0 C i.2 j.2, sq_nonneg (C i.1 j.1 + C i.2 j.2), sq_nonneg (C i.1 j.1 - C i.2 j.2)]
  grw [mul_add, trace_add, add_sub_assoc, abs_add_le, this, h C]
  --> ⊢ (η' - η) * ip l r C C + η * ip l r C C ≤ η' * ip l r C C
  linarith

def ndag (A : Ten D D) (l : Matrix D D ℝ) : Ten D D := (-(l⁻¹ * A.2ᵀ * l), 1)

theorem wp_left_step (hA : Stationary A l r) (ha : 0 ≤ a) (F G : Matrix D D Word) :
    wp l r (uten a A * F + dten a (ndag A l) * G) (uten a A * F + dten a (ndag A l) * G) = wp l r F F + a * wp l r G G +
      a ^ 2 * wp l r (tens 1 A.1 * F + tens 1 (ndag A l).1 * G) (tens 1 A.1 * F + tens 1 (ndag A l).1 * G) := by
  have h1 : l * (ndag A l).1 = (-1 : ℝ) • (A.2ᵀ * l) := by simp [ndag, ← mul_assoc, hA.1.det_pos.ne']
  have h2 : (ndag A l).1ᵀ * l = (-1 : ℝ) • (l * A.2) := by simpa [psd_symm hA.1.posSemidef] using congrArg transpose h1
  have h3 := congrArg (wp · r F F) (hA.left.trans (zero_smul ℝ l).symm)
  --> h3 : ((wp ((lind (adj A) (adj A)) l) r) F) F = ((wp (0 • l) r) F) F
  simp only [lind_apply, adj, wp_add_l, wp_smul_l, transpose_transpose] at h3
  --> h3 : ((wp (A.1ᵀ * l) r) F) F + ((wp (l * A.1) r) F) F + ((wp (A.2ᵀ * l * A.2) r) F) F = 0 * ((wp l r) F) F
  bsimp [uten_eq, dten_eq, add_mul, smul_mul_assoc, wp_tens_mul (.ket _) (.ket _), wp_tens_mul .one .one]
  simp only [show (ndag A l).2 = 1 from rfl, transpose_one, one_mul, mul_one, h1, h2, wp_smul_l]
  rw [← Real.sq_sqrt ha]
  generalize hb : √a = b
  --> b : ℝ;  hb : √a = b  ⊢ (long)
  simp [Real.sqrt_sq (hb ▸ a.sqrt_nonneg)]
  linear_combination b ^ 2 * h3

def arc (A : Ten D D) (l : Matrix D D ℝ) (a : ℝ) (m : ℕ) (B : ℕ → Matrix D D Word) : Matrix D D Word :=
  ∑ x ∈ range m, uten a A ^ x * (dten a (ndag A l) * B x)

theorem ev_arc (hA : Stationary A l r) (hκ : 1 < κ) (L : ℝ) : ∀ᶠ a in 𝓝[>] 0, ∀ m : ℕ, a * m ≤ L → ∀ B,
    a * ∑ x ∈ range m, wp l r (B x) (B x) ≤ wp l r (arc A l a m B) (arc A l a m B) ∧
      wp l r (arc A l a m B) (arc A l a m B) ≤ κ * κ * (a * ∑ x ∈ range m, wp l r (B x) (B x)) := by
  have hp := isPsd_wp hA.1.posSemidef hA.2.posSemidef
  --> hp : IsPsd (wp l r)
  have h1 (X : Matrix D D ℝ) : ∃ C ≥ 0, ∀ F : Matrix D D Word, wp l r (tens 1 X * F) (tens 1 X * F) ≤ C * wp l r F F :=
    have := psd_conj hA.1.posSemidef Xᵀ
    ⟨_, trace_mul_nonneg hA.1.inv.posSemidef this, fun F => by
      --> X : Matrix D D ℝ;  this : (Xᵀ * l * Xᵀᵀ).PosSemidef;  F : Matrix D D Word
      --> ⊢ ((wp l r) ((tens 1) X * F)) ((tens 1) X * F) ≤ (l⁻¹ * (Xᵀ * l * Xᵀᵀ)).trace * ((wp l r) F) F
      simpa [wp_tens_mul .one .one, wp_smul_l] using wp_mono_l (F := F) (le_trace_smul this hA.1) hA.2.posSemidef⟩
  obtain ⟨C, hC, h2⟩ := h1 A.1
  --> C : ℝ;  hC : C ≥ 0
  --> h2 : ∀ (F : Matrix D D Word), ((wp l r) ((tens 1) A.1 * F)) ((tens 1) A.1 * F) ≤ C * ((wp l r) F) F
  obtain ⟨C', hC', h3⟩ := h1 (ndag A l).1
  --> C' : ℝ;  hC' : C' ≥ 0
  --> h3 : ∀ (F : Matrix D D Word), ((wp l r) ((tens 1) (ndag A l).1 * F)) ((tens 1) (ndag A l).1 * F) ≤ C' * ((wp l r) F) F
  have h4 (F G) : wp l r (F + G) (F + G) ≤ 2 * wp l r F F + 2 * wp l r G G := by
    have := hp.2 (F - G); bsimp [] at this ⊢; /-> this : 0 ≤ ((wp l r) F) F - ((wp l r) G) F - (((wp l r) F) G - ((wp l r) G) G)  ⊢ ((wp l r) F) F + ((wp l r) G) F + (((wp l r) F) G + ((wp l r) G) G) ≤ 2 * ((wp l r) F) F + 2 * ((wp l r) G) G -/ linarith
  filter_upwards [ev_pos, ev_pow_le (C := 2 * C) hκ (by positivity) L, ev_lt (· * (2 * C') + 1) (fun _ => κ) (by simpa)]
    with a ha h5 h6 m hm B
  --> a : ℝ;  ha : 0 < a;  h5 : ∀ (j : ℕ), a * ↑j ≤ L → (a ^ 2 * (2 * C) + 1) ^ j ≤ κ
  --> h6 : a * (2 * C') + 1 < κ;  m : ℕ;  hm : a * ↑m ≤ L;  B : ℕ → Matrix D D Word
  have := sum_nonneg (s := range m) fun x _ => hp.2 (B x)
  --> this : 0 ≤ ∑ i ∈ range m, ((wp l r) (B i)) (B i)
  grw [← mul_le_mul (h5 m hm) h6.le (by positivity) (by positivity)]
  --> ⊢ … ∧ … ≤ (a ^ 2 * (2 * C) + 1) ^ m * (a * (2 * C') + 1) * …
  clear hm this
  induction m generalizing B with
  --> ⊢ a * ∑ x ∈ range 0, ((wp l r) (B x)) (B x) ≤ ((wp l r) (arc A l a 0 B)) (arc A l a 0 B) ∧ ((wp l r) (arc A l a 0 B)) (arc A l a 0 B) ≤ (a ^ 2 * (2 * C) + 1) ^ 0 * (a * (2 * C') + 1) * (a * ∑ x ∈ range 0, ((wp l r) (B x)) (B x))
  | zero => simp [arc]
  | succ m ih =>
    --> ih : ∀ (B : ℕ → Matrix D D Word), a * ∑ x ∈ range m, ((wp l r) (B x)) (B x) ≤ ((wp l r) (arc A l a m B)) (arc A l a m B) ∧ ((wp l r) (arc A l a m B)) (arc A l a m B) ≤ (a ^ 2 * (2 * C) + 1) ^ m * (a * (2 * C') + 1) * (a * ∑ x ∈ range m, ((wp l r) (B x)) (B x))
    --> ⊢ a * ∑ x ∈ range (m + 1), ((wp l r) (B x)) (B x) ≤ ((wp l r) (arc A l a (m + 1) B)) (arc A l a (m + 1) B) ∧ ((wp l r) (arc A l a (m + 1) B)) (arc A l a (m + 1) B) ≤ (a ^ 2 * (2 * C) + 1) ^ (m + 1) * (a * (2 * C') + 1) * (a * ∑ x ∈ range (m + 1), ((wp l r) (B x)) (B x))
    obtain ⟨h7, h8⟩ := ih fun x => B (x + 1)
    --> h7 : a * ∑ x ∈ range m, ((wp l r) (B (x + 1))) (B (x + 1)) ≤ ((wp l r) (arc A l a m fun x => B (x + 1))) (arc A l a m fun x => B (x + 1))
    --> h8 : ((wp l r) (arc A l a m fun x => B (x + 1))) (arc A l a m fun x => B (x + 1)) ≤ (a ^ 2 * (2 * C) + 1) ^ m * (a * (2 * C') + 1) * (a * ∑ x ∈ range m, ((wp l r) (B (x + 1))) (B (x + 1)))
    rw [show arc A l a (m + 1) B = uten a A * arc A l a m (fun x => B (x + 1)) + dten a (ndag A l) * B 0 by
      simp [arc, sum_range_succ', Finset.mul_sum, pow_succ', mul_assoc], wp_left_step hA ha.le, sum_range_succ']
    constructor
    --> ⊢ a * (∑ k ∈ range m, ((wp l r) (B (k + 1))) (B (k + 1)) + ((wp l r) (B 0)) (B 0)) ≤ ((wp l r) (arc A l a m fun x => B (x + 1))) (arc A l a m fun x => B (x + 1)) + a * ((wp l r) (B 0)) (B 0) + a ^ 2 * ((wp l r) (((tens 1) A.1 * arc A l a m fun x => B (x + 1)) + (tens 1) (ndag A l).1 * B 0)) (((tens 1) A.1 * arc A l a m fun x => B (x + 1)) + (tens 1) (ndag A l).1 * B 0)
    · grw [← hp.2 (_ + _)]; /-> ⊢ … ≤ … + a ^ 2 * 0 -/ linarith
    --> ⊢ ((wp l r) (arc A l a m fun x => B (x + 1))) (arc A l a m fun x => B (x + 1)) + a * ((wp l r) (B 0)) (B 0) + a ^ 2 * ((wp l r) (((tens 1) A.1 * arc A l a m fun x => B (x + 1)) + (tens 1) (ndag A l).1 * B 0)) (((tens 1) A.1 * arc A l a m fun x => B (x + 1)) + (tens 1) (ndag A l).1 * B 0) ≤ … * (a * (∑ k ∈ range m, ((wp l r) (B (k + 1))) (B (k + 1)) + ((wp l r) (B 0)) (B 0)))
    · have := hp.2 (B 0)
      --> this : 0 ≤ ((wp l r) (B 0)) (B 0)
      grw [h4, h2, h3, h8]
      --> ⊢ (a ^ 2 * (2 * C) + 1) ^ m * (a * (2 * C') + 1) * (a * ∑ x ∈ range m, ((wp l r) (B (x + 1))) (B (x + 1))) + a * ((wp l r) (B 0)) (B 0) + a ^ 2 * (2 * (C * ((a ^ 2 * (2 * C) + 1) ^ m * (a * (2 * C') + 1) * (a * ∑ x ∈ range m, ((wp l r) (B (x + 1))) (B (x + 1))))) + 2 * (C' * ((wp l r) (B 0)) (B 0))) ≤ …
      linear_combination (a * (2 * C') + 1) * a * wp l r (B 0) (B 0) *
        one_le_pow₀ (n := m + 1) (le_add_of_nonneg_left (show 0 ≤ a ^ 2 * (2 * C) by positivity))

/-- `Tr S B U ⋯ U`, for `B` of length `k`. -/
def tang (A S : Ten D D) (a : ℝ) (n k : ℕ) : Matrix D D Word →ₗ[ℝ] Word where
  toFun B := trace (dten a S * B * uten a A ^ (n - 1 - k))
  map_add' _ _ := by simp [mul_add, add_mul]
  map_smul' _ _ := by simp

theorem tang_apply (S : Ten D D) (B) : tang A S a n k B = trace (dten a S * B * uten a A ^ (n - 1 - k)) := rfl

theorem ev_local (hA : Stationary A l r) (h : Mixing A l r b η) (hb : 0 ≤ b) (h0 : 0 ≤ η) (h1 : η < 1) (hη : η < η') (L : ℝ) :
    ∀ᶠ a in 𝓝[>] 0, ∀ n k m : ℕ, a * n = L → k + m + ⌈b / a⌉₊ ≤ n → ∀ B : ℕ → Matrix D D Word, (∀ x, MLen k (B x)) →
      ‖∑ x ∈ range m, emb (x : ZMod n) (tang A (ndag A l) a n k (B x))‖ ^ 2 ∈ Set.Icc
        ((1 - η') * (a * ∑ x ∈ range m, wp l r (B x) (B x))) ((1 + η') * (a * ∑ x ∈ range m, wp l r (B x) (B x))) := by
  obtain ⟨δ, hδ, h2, h3⟩ := (ev_pos.and ((ev_lt 0 (fun δ => 1 - (η + δ)) (by simpa)).and
    (ev_lt (fun δ => (1 + (η + δ)) * (1 + δ) ^ 3) (fun _ => 1 + η') (by simpa)))).exists
  --> δ : ℝ;  hδ : 0 < δ;  h2 : 0 δ < 1 - (η + δ);  h3 : (1 + (η + δ)) * (1 + δ) ^ 3 < 1 + η'
  have hκ := lt_add_of_pos_right 1 hδ
  --> hκ : 1 < 1 + δ
  filter_upwards [ev_pos, ev_mixing hA h hb (lt_add_of_pos_right η hδ), ev_arc hA hκ L,
    ev_pad hA.1.posSemidef hA.2.posSemidef hA.right hκ L] with a ha h4 h5 h6 n k m hn hm B hB
  --> a : ℝ;  ha : 0 < a
  --> h4 : ∀ (k : ℕ) (F : Matrix D D Word), MLen k F → |‖(F * uten a A ^ ⌈b / a⌉₊).trace‖ ^ 2 - ((wp l r) F) F| ≤ (η + δ) * ((wp l r) F) F
  --> h5 : ∀ (m : ℕ), a * ↑m ≤ L → ∀ (B : ℕ → Matrix D D Word), a * ∑ x ∈ range m, ((wp l r) (B x)) (B x) ≤ ((wp l r) (arc A l a m B)) (arc A l a m B) ∧ ((wp l r) (arc A l a m B)) (arc A l a m B) ≤ (1 + δ) * (1 + δ) * (a * ∑ x ∈ range m, ((wp l r) (B x)) (B x))
  --> h6 : Pad l r A L (1 + δ) a;  n k m : ℕ;  hn : a * ↑n = L;  hm : k + m + ⌈b / a⌉₊ ≤ n
  --> B : ℕ → Matrix D D Word;  hB : ∀ (x : ℕ), MLen k (B x)
  generalize ⌈b / a⌉₊ = j at *
  --> j : ℕ
  --> h4 : ∀ (k : ℕ) (F : Matrix D D Word), MLen k F → |‖(F * uten a A ^ j).trace‖ ^ 2 - ((wp l r) F) F| ≤ (η + δ) * ((wp l r) F) F
  --> hm : k + m + j ≤ n
  have hL {m : ℕ} (h : m ≤ n) : a * m ≤ L := by grw [h, hn]
  have hl (x) := (MLen.dten (a := a) (T := ndag A l)).mul (hB x)
  --> hl : ∀ (x : ℕ), MLen (1 + k) ((dten a) (ndag A l) * B x)
  have hF : MLen (n - j) (arc A l a m fun x => B x * uten a A ^ (n - j - 1 - k - x)) := .sum fun x hx => by
    --> x : ℕ;  hx : x ∈ range m
    --> ⊢ MLen (n - j) (uten a A ^ x * ((dten a) (ndag A l) * (fun x => B x * uten a A ^ (n - j - 1 - k - x)) x))
    rw [mem_range] at hx
    --> hx : x < m
    exact ((MLen.uten.pow x).mul (MLen.dten.mul ((hB x).mul (MLen.uten.pow _)))).cast
  replace h4 := abs_le.1 (h4 _ _ hF)
  rw [← norm_emb (0 : ZMod n) (hF.mul (MLen.uten.pow j)).trace (by omega)] at h4
  rw [show emb 0 _ = ∑ x ∈ range m, emb (x : ZMod n) (tang A (ndag A l) a n k (B x)) from ?_] at h4
  · replace h5 := h5 m (hL (by omega)) fun x => B x * uten a A ^ (n - j - 1 - k - x)
    replace h6 (x) := h6 (n - j - 1 - k - x) (hL (by omega)) (hB x)
    --> h6 : ∀ (x : ℕ), ((wp l r) (B x)) (B x) ≤ ((wp l r) (B x * uten a A ^ (n - j - 1 - k - x))) (B x * uten a A ^ (n - j - 1 - k - x)) ∧ ((wp l r) (B x * uten a A ^ (n - j - 1 - k - x))) (B x * uten a A ^ (n - j - 1 - k - x)) ≤ (1 + δ) * ((wp l r) (B x)) (B x)
    have h7 := sum_le_sum (s := range m) fun x _ => (h6 x).1
    --> h7 : ∑ i ∈ range m, ((wp l r) (B i)) (B i) ≤ ∑ i ∈ range m, ((wp l r) (B i * uten a A ^ (n - j - 1 - k - i))) (B i * uten a A ^ (n - j - 1 - k - i))
    have h8 := sum_le_sum (s := range m) fun x _ => (h6 x).2
    --> h8 : ∑ i ∈ range m, ((wp l r) (B i * uten a A ^ (n - j - 1 - k - i))) (B i * uten a A ^ (n - j - 1 - k - i)) ≤ ∑ i ∈ range m, (1 + δ) * ((wp l r) (B i)) (B i)
    have := sum_nonneg (s := range m) fun x _ => (isPsd_wp hA.1.posSemidef hA.2.posSemidef).2 (B x)
    --> this : 0 ≤ ∑ i ∈ range m, ((wp l r) (B i)) (B i)
    have h9 := (le_mul_of_one_le_right (by positivity) (one_le_pow₀ hκ.le)).trans h3.le
    --> h9 : 1 + (η + δ) ≤ 1 + η'
    rw [← Finset.mul_sum] at h8
    --> h8 : … ≤ (1 + δ) * ∑ i ∈ range m, ((wp l r) (B i)) (B i)
    generalize ∑ x ∈ range m, wp l r (B x) (B x) = σ at *
    --> σ : ℝ
    --> h7 : σ ≤ ∑ i ∈ range m, ((wp l r) (B i * uten a A ^ (n - j - 1 - k - i))) (B i * uten a A ^ (n - j - 1 - k - i))
    --> h8 : … ≤ (1 + δ) * σ;  this : 0 ≤ σ  ⊢ … ∈ Set.Icc ((1 - η') * (a * σ)) ((1 + η') * (a * σ))
    rw [Pi.zero_apply] at h2
    --> h2 : 0 < 1 - (η + δ)
    constructor
    --> ⊢ (1 - η') * (a * σ) ≤ ‖∑ x ∈ range m, (emb ↑x) ((tang A (ndag A l) a n k) (B x))‖ ^ 2
    · linear_combination h4.1 + (1 - (η + δ)) * (h5.1 + a * h7) + a * σ * h9
    --> ⊢ ‖∑ x ∈ range m, (emb ↑x) ((tang A (ndag A l) a n k) (B x))‖ ^ 2 ≤ (1 + η') * (a * σ)
    · linear_combination h4.2 + (1 + (η + δ)) * (h5.2 + (1 + δ) ^ 2 * a * h8) + a * σ * h3.le
  --> ⊢ (emb 0) ((arc A l a m fun x => B x * uten a A ^ (n - j - 1 - k - x)) * uten a A ^ j).trace = …
  rw [arc, Finset.sum_mul, trace_sum, map_sum]
  --> ⊢ ∑ x ∈ range m, (emb 0) (uten a A ^ x * ((dten a) (ndag A l) * (B x * uten a A ^ (n - j - 1 - k - x))) * uten a A ^ j).trace = …
  refine sum_congr rfl fun x hx => ?_
  --> x : ℕ;  hx : x ∈ range m
  --> ⊢ (emb 0) (uten a A ^ x * ((dten a) (ndag A l) * (B x * uten a A ^ (n - j - 1 - k - x))) * uten a A ^ j).trace = (emb ↑x) ((tang A (ndag A l) a n k) (B x))
  rw [mem_range] at hx
  --> hx : x < m
  rw [mul_assoc, ← mul_assoc (dten _ _), ← emb_trace_rotate 0 (MLen.uten.pow x) (((hl x).mul (MLen.uten.pow _)).mul
    (MLen.uten.pow j)) (by omega), zero_add, tang_apply, show n - 1 - k = n - j - 1 - k - x + j + x by omega]
  --> ⊢ (emb ↑x) ((dten a) (ndag A l) * B x * uten a A ^ (n - j - 1 - k - x) * uten a A ^ j * uten a A ^ x).trace = (emb ↑x) ((dten a) (ndag A l) * B x * uten a A ^ (n - j - 1 - k - x + j + x)).trace
  simp only [pow_add, mul_assoc]

def BesselAt (A : Ten D D) (l r : Matrix D D ℝ) (a : ℝ) (n : ℕ) [NeZero n] (k : ℕ) (C : ℝ) : Prop :=
  ∀ B : ZMod n → Matrix D D Word, (∀ z, MLen k (B z)) →
    ∑ z, ‖∑ x, emb x (tang A (ndag A l) a n k (B (z - x)))‖ ^ 2 ≤ C * ∑ z, wp l r (B z) (B z)

/-- Bessel's inequality holds with constant `C` for segments of length `s`, on the circle of length `L`. -/
def Bessel (A : Ten D D) (l r : Matrix D D ℝ) (L s C : ℝ) : Prop :=
  ∀ᶠ a in 𝓝[>] 0, ∀ (n : ℕ) [NeZero n], a * n = L → ∀ k ≤ ⌈s / a⌉₊, BesselAt A l r a n k (C * L)

theorem bessel (hA : Stationary A l r) (h : Mixing A l r b η) (hb : 0 ≤ b) (hs : 0 ≤ s) (h0 : 0 ≤ η) (h1 : η < 1) (hL : s + b < L)
    (hC : (1 + η) * L < C * (L - s - b) ∨ L < 2 * (L - s - b) ∧ η * L < (C - 1) * (2 * (L - s - b) - L)) : Bessel A l r L s C := by
  have ho : IsOpen {p : ℝ × ℝ | (1 + p.1) * L < C * p.2 ∨ L < 2 * p.2 ∧ p.1 * L < (C - 1) * (2 * p.2 - L)} := by
    rw [Set.setOf_or]
    --> ⊢ IsOpen ({a | (1 + a.1) * L < C * a.2} ∪ {a | L < 2 * a.2 ∧ a.1 * L < (C - 1) * (2 * a.2 - L)})
    refine .union (isOpen_lt ?_ ?_) (.and (isOpen_lt ?_ ?_) (isOpen_lt ?_ ?_)) <;> fun_prop
  obtain ⟨η', hη, h2⟩ := (ho.eventually_mem (x := (η, _)) hC).curry_nhds.exists_gt
  --> η' : ℝ;  hη : η < η'
  --> h2 : ∀ᶠ (y' : ℝ) in 𝓝 (L - s - b), (η', y') ∈ {p | (1 + p.1) * L < C * p.2 ∨ L < 2 * p.2 ∧ p.1 * L < (C - 1) * (2 * p.2 - L)}
  filter_upwards [ev_pos, ev_local hA h hb h0 h1 hη L, (((tendsto_ceil hs).const_sub L).sub (tendsto_ceil hb)).eventually
    (h2.and (eventually_gt_nhds (b := 0) (by linarith)))] with a ha h3 ⟨h4, h5⟩ n _ hn k hk B hB
  --> a : ℝ;  ha : 0 < a
  --> h3 : ∀ (n k m : ℕ), a * ↑n = L → k + m + ⌈b / a⌉₊ ≤ n → ∀ (B : ℕ → Matrix D D Word), (∀ (x : ℕ), MLen k (B x)) → ‖∑ x ∈ range m, (emb ↑x) ((tang A (ndag A l) a n k) (B x))‖ ^ 2 ∈ Set.Icc ((1 - η') * (a * ∑ x ∈ range m, ((wp l r) (B x)) (B x))) ((1 + η') * (a * ∑ x ∈ range m, ((wp l r) (B x)) (B x)))
  --> h4 : (1 + η') * L < C * (L - a * ↑⌈s / a⌉₊ - a * ↑⌈b / a⌉₊) ∨ L < 2 * (L - a * ↑⌈s / a⌉₊ - a * ↑⌈b / a⌉₊) ∧ η' * L < (C - 1) * (2 * (L - a * ↑⌈s / a⌉₊ - a * ↑⌈b / a⌉₊) - L)
  --> h5 : 0 < L - a * ↑⌈s / a⌉₊ - a * ↑⌈b / a⌉₊;  n : ℕ;  hn : a * ↑n = L;  k : ℕ;  hk : k ≤ ⌈s / a⌉₊
  --> B : ZMod n → Matrix D D Word;  hB : ∀ (z : ZMod n), MLen k (B z)
  --> ⊢ ∑ z, ‖∑ x, (emb x) ((tang A (ndag A l) a n k) (B (z - x)))‖ ^ 2 ≤ C * L * ∑ z, ((wp l r) (B z)) (B z)
  clear ho h2 hC hL
  subst hn
  --> h3 : ∀ (n_1 k m : ℕ), a * ↑n_1 = a * ↑n → k + m + ⌈b / a⌉₊ ≤ n_1 → ∀ (B : ℕ → Matrix D D Word), (∀ (x : ℕ), MLen k (B x)) → ‖∑ x ∈ range m, (emb ↑x) ((tang A (ndag A l) a n_1 k) (B x))‖ ^ 2 ∈ …
  --> h4 : (1 + η') * (a * ↑n) < C * (a * ↑n - a * ↑⌈s / a⌉₊ - a * ↑⌈b / a⌉₊) ∨ a * ↑n < 2 * (a * ↑n - a * ↑⌈s / a⌉₊ - a * ↑⌈b / a⌉₊) ∧ η' * (a * ↑n) < (C - 1) * (2 * (a * ↑n - a * ↑⌈s / a⌉₊ - a * ↑⌈b / a⌉₊) - a * ↑n)
  --> h5 : 0 < a * ↑n - a * ↑⌈s / a⌉₊ - a * ↑⌈b / a⌉₊
  --> ⊢ ∑ z, ‖∑ x, (emb x) ((tang A (ndag A l) a n k) (B (z - x)))‖ ^ 2 ≤ C * (a * ↑n) * ∑ z, ((wp l r) (B z)) (B z)
  obtain ⟨m, hm⟩ := Nat.le.dest (n := ⌈s / a⌉₊ + ⌈b / a⌉₊) (m := n)
    (Nat.cast_le.1 (le_of_mul_le_mul_left (by push_cast; linarith) ha))
  --> m : ℕ;  hm : ⌈s / a⌉₊ + ⌈b / a⌉₊ + m = n
  rw [show a * n - a * ⌈s / a⌉₊ - a * ⌈b / a⌉₊ = a * m by rw [← hm]; push_cast; ring] at h4 h5
  --> h5 : 0 < a * ↑m
  --> h4 : (1 + η') * (a * ↑n) < C * (a * ↑m) ∨ a * ↑n < 2 * (a * ↑m) ∧ η' * (a * ↑n) < (C - 1) * (2 * (a * ↑m) - a * ↑n)
  let v (x : ZMod n) : PiLp 2 fun _ : ZMod n => Fock (ZMod n) := .toLp 2 fun z => emb x (tang A (ndag A l) a n k (B (z - x)))
  have hv (x y t) : ⟪v (t + x), v (t + y)⟫ = ⟪v x, v y⟫ := Fintype.sum_equiv (.subRight t) _ _ fun z => by
    --> x y t z : ZMod n
    --> ⊢ ⟪(v (t + x)).ofLp z, (v (t + y)).ofLp z⟫ = ⟪(v x).ofLp ((Equiv.subRight t) z), (v y).ofLp ((Equiv.subRight t) z)⟫
    refine Eq.trans ?_ (fip_rename (add_left_injective t) _ _)
    --> ⊢ … = fip ((MvPolynomial.rename fun x => x + t) ((v x).ofLp ((Equiv.subRight t) z))) ((MvPolynomial.rename fun x => x + t) ((v y).ofLp ((Equiv.subRight t) z)))
    simp only [v, rename_emb, Equiv.subRight_apply, sub_sub, add_comm t, inner_eq_fip]
  have h6 (i) (hi : i ≤ m) := fun z (_ : z ∈ univ) => h3 n k i rfl (by omega) (fun x => B (z - x)) fun _ => hB _
  --> h6 : ∀ i ≤ m, ∀ z ∈ univ, ‖∑ x ∈ range i, (emb ↑x) ((tang A (ndag A l) a n k) (B (z - ↑x)))‖ ^ 2 ∈ Set.Icc ((1 - η') * (a * ∑ x ∈ range i, ((wp l r) (B (z - ↑x))) (B (z - ↑x)))) ((1 + η') * (a * ∑ x ∈ range i, ((wp l r) (B (z - ↑x))) (B (z - ↑x))))
  have h7 (i) (hi : i ≤ m) := And.intro (sum_le_sum fun z hz => (h6 i hi z hz).1) (sum_le_sum fun z hz => (h6 i hi z hz).2)
  --> h7 : ∀ i ≤ m, ∑ i_1, (1 - η') * (a * ∑ x ∈ range i, ((wp l r) (B (i_1 - ↑x))) (B (i_1 - ↑x))) ≤ ∑ i_1, ‖∑ x ∈ range i, (emb ↑x) ((tang A (ndag A l) a n k) (B (i_1 - ↑x)))‖ ^ 2 ∧ ∑ i_1, ‖∑ x ∈ range i, (emb ↑x) ((tang A (ndag A l) a n k) (B (i_1 - ↑x)))‖ ^ 2 ≤ ∑ i_1, (1 + η') * (a * ∑ x ∈ range i, ((wp l r) (B (i_1 - ↑x))) (B (i_1 - ↑x)))
  have e1 (x : ZMod n) : ∑ z, wp l r (B (z - x)) (B (z - x)) = ∑ z, wp l r (B z) (B z) :=
    Fintype.sum_equiv (.subRight x) _ _ fun _ => rfl
  have e2 {α : Type} (s : Finset α) (f : α → ZMod n) :
      ∑ z, ‖∑ x ∈ s, emb (f x) (tang A (ndag A l) a n k (B (z - f x)))‖ ^ 2 = ‖∑ x ∈ s, v (f x)‖ ^ 2 := by
    simp [PiLp.norm_sq_eq_of_L2, v]
  simp only [← Finset.mul_sum, sum_comm (t := range _), e1, e2, sum_const, card_range, nsmul_eq_mul] at h7 ⊢
  --> h7 : ∀ i ≤ m, (1 - η') * (a * (↑i * ∑ z, ((wp l r) (B z)) (B z))) ≤ ‖∑ x ∈ range i, v ↑x‖ ^ 2 ∧ ‖∑ x ∈ range i, v ↑x‖ ^ 2 ≤ (1 + η') * (a * (↑i * ∑ z, ((wp l r) (B z)) (B z)))
  --> ⊢ ‖∑ x, v x‖ ^ 2 ≤ C * (a * ↑n) * ∑ z, ((wp l r) (B z)) (B z)
  have := sum_nonneg (s := univ) fun x _ => (isPsd_wp hA.1.posSemidef hA.2.posSemidef).2 (B x)
  --> this : 0 ≤ ∑ i, ((wp l r) (B i)) (B i)
  generalize ∑ z, wp l r (B z) (B z) = σ at *
  --> σ : ℝ;  e1 : ∀ (x : ZMod n), ∑ z, ((wp l r) (B (z - x))) (B (z - x)) = σ
  --> h7 : ∀ i ≤ m, (1 - η') * (a * (↑i * σ)) ≤ ‖∑ x ∈ range i, v ↑x‖ ^ 2 ∧ ‖∑ x ∈ range i, v ↑x‖ ^ 2 ≤ (1 + η') * (a * (↑i * σ))
  --> this : 0 ≤ σ  ⊢ ‖∑ x, v x‖ ^ 2 ≤ C * (a * ↑n) * σ
  have hm0 := pos_of_mul_pos_right h5 ha.le
  --> hm0 : 0 < ↑m
  obtain h4 | ⟨h4, h8⟩ := h4
  --> h4 : (1 + η') * (a * ↑n) < C * (a * ↑m)
  · refine le_of_mul_le_mul_left ?_ (pow_pos hm0 2)
    --> ⊢ ↑m ^ 2 * ‖∑ x, v x‖ ^ 2 ≤ ↑m ^ 2 * (C * (a * ↑n) * σ)
    linear_combination norm_le_arc hv m + (n : ℝ) ^ 2 * (h7 m le_rfl).2 + (n : ℝ) * m * σ * h4.le
  --> h4 : a * ↑n < 2 * (a * ↑m);  h8 : η' * (a * ↑n) < (C - 1) * (2 * (a * ↑m) - a * ↑n)
  · have h9 : (n : ℝ) < 2 * m := lt_of_mul_lt_mul_left (by linarith only [h4]) ha.le
    have : n < 2 * m := mod_cast h9
    have h10 := (h7 (n - m) (by omega)).1
    --> h10 : (1 - η') * (a * (↑(n - m) * σ)) ≤ ‖∑ x ∈ range (n - m), v ↑x‖ ^ 2
    rw [Nat.cast_sub (by omega)] at h10
    --> h10 : (1 - η') * (a * ((↑n - ↑m) * σ)) ≤ ‖∑ x ∈ range (n - m), v ↑x‖ ^ 2
    refine le_of_mul_le_mul_left ?_ (sub_pos.2 h9)
    --> ⊢ (2 * ↑m - ↑n) * ‖∑ x, v x‖ ^ 2 ≤ (2 * ↑m - ↑n) * (C * (a * ↑n) * σ)
    linear_combination norm_eq_arcs (m := m) (m' := n - m) hv (by omega) + (n : ℝ) * ((h7 m le_rfl).2 + h10 + σ * h8.le)

theorem BesselAt.norm_le [NeZero n] (h : BesselAt A l r a n k C) (hC : 0 ≤ C) {B} (hB : MLen k B) :
    ‖cyc n (tang A (ndag A l) a n k B)‖ ≤ √C * nrm (wp l r) B := by
  rw [nrm, ← Real.sqrt_mul hC, cyc_apply]
  --> ⊢ ‖∑ x, (emb x) ((tang A (ndag A l) a n k) B)‖ ≤ √(C * ((wp l r) B) B)
  exact Real.le_sqrt_of_sq_le (by simpa [mul_left_comm C, NeZero.pos] using h _ fun _ => hB)

end
end Phi.Ring
end

section -- Ring.Drive
/-! Matrices of words that are driven by a source acting on the empty word, and the ODE for their norm. -/

namespace Phi.Ring
open Matrix Mpo St Filter Topology Finset
open scoped MatrixOrder RealInnerProductSpace
noncomputable section

variable {D N I : Type} [Fintype D] [Fintype N] [Fintype I] {l : Matrix D D ℝ} {Γ : Matrix N N ℝ} {T : Ten N N}
  {F : Matrix D N Word} {u v : Word} {k : ℕ} {a lam : ℝ}

def coef (u : Word) : Matrix D N Word →ₗ[ℝ] Matrix D N ℝ := (wip u).mapMatrix

theorem coef_apply (i j) : coef u F i j = ⟪u, F i j⟫ := rfl

theorem coef_tens (X : Matrix D N ℝ) : coef u (tens v X) = ⟪u, v⟫ • X := by ext; /-> i✝ : D;  j✝ : N  ⊢ (coef u) ((tens v) X) i✝ j✝ = (⟪u, v⟫ • X) i✝ j✝ -/ simp [coef_apply, inner_smul_right, mul_comm]

theorem coef_mul (hu : Len k u) (hF : MLen k F) (G : Matrix N I Word) : coef (u * v) (F * G) = coef u F * coef v G := by
  ext; /-> i✝ : D;  j✝ : I  ⊢ (coef (u * v)) (F * G) i✝ j✝ = ((coef u) F * (coef v) G) i✝ j✝ -/ simp [coef_apply, mul_apply, inner_sum, inner_mul_mul hu (hF _ _)]

theorem wp_coef (X) : wp l Γ F (tens u X) = ip l Γᵀ (coef u F) X := by
  rw [wp_apply, show tm F (tens u X) = tm (tens 1 (coef u F)) (tens 1 X) by
    ext; simp [coef_apply, inner_smul_right, inner_smul_left, real_inner_comm u], ← wp_apply]
  --> ⊢ ((wp l Γ) ((tens 1) ((coef u) F))) ((tens 1) X) = ip l Γᵀ ((coef u) F) X
  simp [wp_tens]

theorem len_vac : ∀ t : ℕ, Len t (ket 0 ^ t)
  | 0 => .one
  | t + 1 => (len_vac t).mul (.ket 0)

@[simp] theorem norm_vac (t : ℕ) : ‖ket 0 ^ t‖ = 1 := by induction t <;> simp [pow_succ, (len_vac _).norm_mul, *]

variable [DecidableEq D] [DecidableEq N] {Z : Matrix D N ℝ} {S₀ S₁ : ℝ → ℕ → Matrix D N ℝ} {s₀ s₁ : Pt → Matrix D N ℝ}

theorem exp_mul_comm (P : Matrix D D ℝ) (s : ℝ) : NormedSpace.exp (s • P) * P = P * NormedSpace.exp (s • P) :=
  ((Commute.refl P).smul_left s).exp_left

theorem Euler.unique (h : Euler S₀ s₀ s₁) (P : Matrix D D ℝ) (T : Matrix N N ℝ) (h0 : ∀ a, S₀ a 0 = 0)
    (h1 : ∀ p, s₁ p = -(P * s₀ p + s₀ p * T)) (p : Pt) : s₀ p = 0 := by
  have := (((pow P).mul h).mul (pow T)).eq_zero (by simpa) (fun p => by
    --> ⊢ (NormedSpace.exp (p.s • P) * P * s₀ p + NormedSpace.exp (p.s • P) * s₁ p) * NormedSpace.exp (p.s • T) + NormedSpace.exp (p.s • P) * s₀ p * (NormedSpace.exp (p.s • T) * T) = 0
    simp [h1, exp_mul_comm T, Matrix.mul_add, Matrix.mul_assoc]) p
  --> this : NormedSpace.exp (p.s • P) * s₀ p * NormedSpace.exp (p.s • T) = 0
  let _ := (isUnit_exp (p.s • P)).invertible
  let _ := (isUnit_exp (p.s • T)).invertible
  simpa using congrArg ((NormedSpace.exp (p.s • P))⁻¹ * ·) (congrArg (· * (NormedSpace.exp (p.s • T))⁻¹) this)

def drive (T : Ten N N) (lam : ℝ) (Z : Matrix D N ℝ) (S₀ S₁ : ℝ → ℕ → Matrix D N ℝ) (a : ℝ) : ℕ → Matrix D N Word
  | 0 => tens 1 Z
  | t + 1 => (1 - a * lam) • (drive T lam Z S₀ S₁ a t * uten a T) + a • tens (ket 0 ^ t * ket 0) (S₀ a t) -
    √a • tens (ket 0 ^ t * ket 1) (S₁ a t)

theorem mlen_src (t j : ℕ) : MLen (t + 1) (tens (ket 0 ^ t * ket j) Z) := .tens ((len_vac t).mul (.ket j)) _

theorem mlen_drive : ∀ t, MLen t (drive T lam Z S₀ S₁ a t)
  | 0 => .const Z
  | t + 1 => ((((mlen_drive t).mul .uten).smul _).add ((mlen_src t 0).smul _)).sub ((mlen_src t 1).smul _)

theorem euler_drive (hl : l.PosSemidef) (hΓ : Γ.PosSemidef) (hT : lind T T Γ = 0) (h0 : 0 ≤ lam) (Z)
    (h₀ : ∀ p : Pt, p.Lim S₀ (s₀ p)) (h₁ : ∀ p : Pt, p.Lim S₁ (s₁ p)) : letI F := drive T lam Z S₀ S₁
    ∃ f ν, Euler (fun a t => coef (ket 0 ^ t) (F a t)) f (fun p => f p * T.1 - lam • f p + s₀ p) ∧
      Euler (fun a t => wp l Γ (F a t) (F a t)) ν
        (fun p => 2 * (ip l Γ (f p) (s₀ p) - ip l Γ (f p * T.2) (s₁ p) - lam * ν p) + ip l Γ (s₁ p) (s₁ p)) ∧
      ∀ p, ip l Γ (f p) (f p) ≤ ν p := by
  set F := drive T lam Z S₀ S₁
  --> ⊢ ∃ f ν, (Euler (fun a t => (coef (ket 0 ^ t)) (F a t)) f …) ∧ (Euler (fun a t => ((wp l Γ) (F a t)) (F a t)) ν …) ∧ …
  set g := fun a t => coef (ket 0 ^ t) (F a t)
  --> ⊢ ∃ f ν, (Euler g f …) ∧ …
  set n := fun a t => wp l Γ (F a t) (F a t)
  --> ⊢ ∃ f ν, … ∧ (Euler n ν …) ∧ …
  have hp := isPsd_wp hl hΓ
  --> hp : IsPsd (wp l Γ)
  obtain ⟨f, hf⟩ := Euler.linear (u := g) (u₀ := Z) 0 (T.1 - lam • 1) (-lam • T.1) h₀ (by simp [g, F, drive, coef_tens]) fun a t => by
    --> a : ℝ;  t : ℕ
    --> ⊢ g a (t + 1) = g a t + a • (0 * g a t + g a t * (T.1 - lam • 1 + a • -lam • T.1) + S₀ a t)
    bsimp [g, F, drive, pow_succ, coef_mul (len_vac t) (mlen_drive t), uten_eq, coef_tens, inner_mul_mul (len_vac t) (len_vac t)]
    simp [Matrix.mul_add, Matrix.mul_sub]
    --> ⊢ (1 - a * lam) • (coef (ket 0 ^ t)) (drive T lam Z S₀ S₁ a t) + (1 - a * lam) • a • ((coef (ket 0 ^ t)) (drive T lam Z S₀ S₁ a t) * T.1) + a • S₀ a t = (coef (ket 0 ^ t)) (drive T lam Z S₀ S₁ a t) + (a • ((coef (ket 0 ^ t)) (drive T lam Z S₀ S₁ a t) * T.1 - lam • (coef (ket 0 ^ t)) (drive T lam Z S₀ S₁ a t)) + -(a • a • lam • ((coef (ket 0 ^ t)) (drive T lam Z S₀ S₁ a t) * T.1)) + a • S₀ a t)
    module
  --> f : Pt → Matrix D N ℝ;  hf : Euler g f fun p => 0 * f p + f p * (T.1 - lam • 1) + s₀ p
  let c (a t) := 2 * (1 - a * lam) * (ip l Γ (g a t) (S₀ a t) + a * ip l Γ (g a t * T.1) (S₀ a t) - ip l Γ (g a t * T.2) (S₁ a t)) +
    a * ip l Γ (S₀ a t) (S₀ a t) + ip l Γ (S₁ a t) (S₁ a t)
  have hρ (p : Pt) := (p.zero.mul_const lam).const_sub 1
  --> hρ : ∀ (p : Pt), Tendsto (fun x => 1 - x.1 * lam) (↑p.U) (𝓝 (1 - 0 * lam))
  have hg (X : Matrix N N ℝ) := (hf.mul (.const X)).1
  --> hg : ∀ (X : Matrix N N ℝ) (p : Pt), p.Lim (fun a t => g a t * X) (f p * X)
  have hc (p : Pt) := ((((hρ p).const_mul 2).mul (((tendsto_ip l Γ (hf.1 p) (h₀ p)).add (p.zero.mul (tendsto_ip l Γ (hg T.1 p)
    (h₀ p)))).sub (tendsto_ip l Γ (hg T.2 p) (h₁ p)))).add (p.zero.mul (tendsto_ip l Γ (h₀ p) (h₀ p)))).add (tendsto_ip l Γ (h₁ p) (h₁ p))
  let d (a t) := wp l (T.1 * Γ * T.1ᵀ) (F a t) (F a t)
  obtain ⟨C, -, hC⟩ := exists_drift hΓ hT
  --> C : ℝ;  hC : T.1 * Γ * T.1ᵀ ≤ C • Γ
  have hd (a t) : d a t ≤ C * n a t := (wp_mono_r hl hC).trans_eq wp_smul_r
  have e (a) (ha : 0 < a) (t) : n a (t + 1) = n a t + a * ((a * lam ^ 2 - 2 * lam) * n a t + (1 - a * lam) ^ 2 * (a * d a t) + c a t) := by
    bsimp [n, c, d, g, F, drive, wp_mul_uten ha.le hT (mlen_drive t), hp.1 (tens _ _) (drive T lam Z S₀ S₁ a t * uten a T), wp_coef]
    bsimp [psd_symm hΓ, coef_mul (len_vac t) (mlen_drive t), uten_eq, coef_tens, inner_mul_mul (len_vac t) (len_vac t)]
    simp [Matrix.mul_add]
    ring_nf; rw [Real.sq_sqrt ha.le]; ring
  obtain ⟨ν, hν⟩ := gronwall (u := n) (u₀ := n 0 0) (c := c) hc zero_le_one (fun _ => rfl) <| by
    --> ⊢ ∀ᶠ (a : ℝ) in 𝓝[>] 0, ∀ (t : ℕ), ‖n a (t + 1)‖ ≤ ‖n a t‖ + a * (1 * ‖n a t‖ + c a t)
    filter_upwards [ev_pos, ev_lt (fun a => a * (lam ^ 2 + (1 - a * lam) ^ 2 * C)) (fun _ => 1 + 2 * lam) (by linarith)] with a ha h t
    --> a : ℝ;  ha : 0 < a;  h : a * (lam ^ 2 + (1 - a * lam) ^ 2 * C) < 1 + 2 * lam;  t : ℕ
    have hn (t) : 0 ≤ n a t := hp.2 _
    have := hn t
    --> this : 0 ≤ n a t
    rw [Real.norm_of_nonneg (hn _), Real.norm_of_nonneg this, e a ha]
    --> ⊢ n a t + a * ((a * lam ^ 2 - 2 * lam) * n a t + (1 - a * lam) ^ 2 * (a * d a t) + c a t) ≤ n a t + a * (1 * n a t + c a t)
    linear_combination a * n a t * h.le + (a * (1 - a * lam)) ^ 2 * hd a t
  --> ν : Pt → ℝ;  hν : ∀ (p : Pt), p.Lim n (ν p)
  have hd0 (p : Pt) : p.Lim (fun a t => a * d a t) 0 := squeeze_zero'
    (p.ev_pos.mono fun z hz => mul_nonneg hz.le ((isPsd_wp hl (psd_conj hΓ _)).2 _))
    (p.ev_pos.mono fun z hz => mul_le_mul_of_nonneg_left (hd ..) hz.le) (by simpa using p.zero.mul ((hν p).const_mul C))
  refine ⟨f, ν, hf.congr (by simp [Matrix.mul_sub]), (Euler.of_step hν (fun p => ((((p.zero.mul_const _).sub_const _).mul (hν p)).add
    (((hρ p).pow 2).mul (hd0 p))).add (hc p)) e).congr fun p => by ring,
    fun p => le_of_tendsto_of_tendsto' ((hf.ip l Γ hf).1 p) (hν p) fun ⟨a, t⟩ => ?_⟩
  --> p : Pt;  x✝ : ℝ × ℕ;  a : ℝ;  t : ℕ
  --> ⊢ (fun a t => ip l Γ (g a t) (g a t)) (a, t).1 (a, t).2 ≤ n (a, t).1 (a, t).2
  simpa [hp.1 (tens _ _) (F a t), wp_coef, coef_tens, psd_symm hΓ, g] using hp.2 (F a t - tens (ket 0 ^ t) (g a t))

end
end Phi.Ring
end

section -- Ring.Marked
/-! The lattice form of `Marked`. Families `Fin m → Matrix D N ℝ` are treated as matrices with rows `I = Fin m × D`. -/

namespace Phi.Ring
open Matrix Mpo St Filter Topology Finset
open scoped Kronecker MatrixOrder
noncomputable section

/-- The form with kernel `exp (-lam |t|)` of `H' + lam H`. -/
def form {V : Type} [AddCommGroup V] [Module ℝ V] (β : LinearMap.BilinForm ℝ V) (lam a : ℝ) (H : ℕ → V) (k : ℕ) : ℝ :=
  β (H k) (H k) + 2 * lam * (a * ∑ t ∈ range k, β (H t) (H t))

variable {D N I : Type} [Fintype D] [Fintype N] [Fintype I] {l : Matrix D D ℝ} {Γ : Matrix N N ℝ} {T : Ten N N}
  {l' P : Matrix I I ℝ} {c : Matrix I D ℝ} {Z : Matrix D N ℝ} {y Y ζ : Matrix I N ℝ} {lam b θ δ ρ ρ' q q' : ℝ}

theorem ip_adj (h : cᵀ * l' = l * cᵀ) (Z Y) : ip l' Γ (c * (Z : Matrix D N ℝ)) Y = ip l Γ Z (cᵀ * Y) := by
  rw [ip, transpose_mul, Matrix.mul_assoc Zᵀ, h]; /-> ⊢ (Zᵀ * (l * cᵀ) * Y * Γ).trace = ip l Γ Z (cᵀ * Y) -/ simp only [ip, Matrix.mul_assoc]

theorem ip_stat (hl : l.PosSemidef) (hΓ : Γ.PosSemidef) (hT : lind T T Γ = 0) (Z : Matrix D N ℝ) :
    2 * ip l Γ (Z * T.1) Z + ip l Γ (Z * T.2) (Z * T.2) = 0 := by
  have h := congrArg (ip l · Z Z) hT
  --> h : ip l ((lind T T) Γ) Z Z = ip l 0 Z Z
  have h' := ip_comm (psd_symm hl) (psd_symm hΓ) (Z * T.1) Z
  --> h' : ip l Γ (Z * T.1) Z = ip l Γ Z (Z * T.1)
  simp only [ip, lind_apply, mul_add, trace_add, mul_zero, trace_zero, transpose_mul, Matrix.mul_assoc, trace_mul_comm T.1ᵀ,
    trace_mul_comm T.2ᵀ] at h h' ⊢
  --> h : (Zᵀ * (l * (Z * (T.1 * Γ)))).trace + (Zᵀ * (l * (Z * (Γ * T.1ᵀ)))).trace + (Zᵀ * (l * (Z * (T.2 * (Γ * T.2ᵀ))))).trace = 0
  --> h' : (Zᵀ * (l * (Z * (Γ * T.1ᵀ)))).trace = (Zᵀ * (l * (Z * (T.1 * Γ)))).trace
  --> ⊢ 2 * (Zᵀ * (l * (Z * (Γ * T.1ᵀ)))).trace + (Zᵀ * (l * (Z * (T.2 * (Γ * T.2ᵀ))))).trace = 0
  linarith

structure Frame (l : Matrix D D ℝ) (Γ : Matrix N N ℝ) (T : Ten N N) (l' P : Matrix I I ℝ) (c : Matrix I D ℝ) : Prop where
  hl : l.PosSemidef
  hΓ : Γ.PosSemidef
  hT : lind T T Γ = 0
  pos : l'.PosSemidef
  comm : Pᵀ * l' = l' * Pᵀ
  hom : cᵀ * l' = l * cᵀ
  lyap : Pᵀ = -P - c * cᵀ

variable [DecidableEq D] [DecidableEq N] [DecidableEq I]

namespace Frame
variable (h : Frame l Γ T l' P c)
include h

theorem psd : IsPsd (ipB l' Γ) := isPsd_ip h.pos h.hΓ

theorem ip_gen (Y : Matrix I N ℝ) : 2 * ip l' Γ (P * Y) Y + ip l Γ (cᵀ * Y) (cᵀ * Y) = 0 := by
  have := (ip_adj h.comm Y Y).trans (h.psd.1 ..)
  --> this : ip l' Γ (P * Y) Y = ((ipB l' Γ) (Pᵀ * Y)) Y
  rw [← ip_adj h.hom]
  --> ⊢ 2 * ip l' Γ (P * Y) Y + ip l' Γ (c * (cᵀ * Y)) Y = 0
  bsimp [h.lyap, Matrix.sub_mul, Matrix.neg_mul, Matrix.mul_assoc] at this ⊢
  --> this : ((ipB l' Γ) (P * Y)) Y = -((ipB l' Γ) (P * Y)) Y - ((ipB l' Γ) (c * (cᵀ * Y))) Y
  --> ⊢ 2 * ((ipB l' Γ) (P * Y)) Y + ((ipB l' Γ) (c * (cᵀ * Y))) Y = 0
  linarith

theorem pyth (hy : P * y + y * T.1 + c * Z = 0) :
    ip l Γ (Z - cᵀ * y) (Z - cᵀ * y) + ip l' Γ (y * T.2) (y * T.2) = ip l Γ Z Z := by
  linear_combination (norm := (bsimp []; ring1)) h.ip_gen y + ip_stat h.pos h.hΓ h.hT y - 2 * congrArg (ip l' Γ · y) hy +
    2 * ip_adj (Γ := Γ) h.hom Z y + (isPsd_ip h.hl h.hΓ).1 Z (cᵀ * y)

variable {w : ℝ → ℕ → Matrix I N ℝ} {x} (hw : Euler w x fun p => Pᵀ * x p)
include hw

theorem mass (h0 : ∀ a, w a 0 = Y) (p : Pt) :
    ∃ ν ≤ ip l' Γ Y Y, p.Lim (fun a k => a * ∑ t ∈ range k, ip l Γ (cᵀ * w a t) (cᵀ * w a t)) ν := by
  have hμ := (Euler.const cᵀ).mul hw
  --> hμ : Euler (fun a t => cᵀ * w a t) (fun p => cᵀ * x p) fun p => 0 * x p + cᵀ * (Pᵀ * x p)
  obtain ⟨ν, hν⟩ := Euler.sum (hμ.ip l Γ hμ).1
  --> ν : Pt → ℝ
  --> hν : Euler (fun a t => a * ∑ s ∈ range t, ip l Γ (cᵀ * w a s) (cᵀ * w a s)) ν fun p => ip l Γ (cᵀ * x p) (cᵀ * x p)
  refine ⟨_, le_of_add_le_of_nonneg_left ((hν.add (hw.ip l' Γ hw)).le _ (by simp [h0]) (fun p => ?_) p) (h.psd.2 _), hν.1 p⟩
  --> ⊢ ip l Γ (cᵀ * x p) (cᵀ * x p) + (ip l' Γ (Pᵀ * x p) (x p) + ip l' Γ (x p) (Pᵀ * x p)) ≤ 0
  linarith [h.ip_gen (x p), ip_adj (Γ := Γ) h.comm (x p) (x p), ip_comm (psd_symm h.pos) (psd_symm h.hΓ) (x p) (Pᵀ * x p)]

theorem rest (h0 : ∀ a, w a 0 = y * T.2) (hy : P * y + y * T.1 + c * Z = 0) (hρ : ip l Γ (Z - cᵀ * y) (Z - cᵀ * y) ≤ ρ ^ 2)
    (hρ0 : 0 ≤ ρ) (p : Pt) :
    ∃ ν ≤ ρ + nrm (ipB l' Γ) (x p), p.Lim (fun a t => nrm (wp l Γ) (drive T 0 Z 0 (fun a t => cᵀ * w a t) a t)) ν := by
  obtain ⟨f, ν, hf, hν, h1⟩ := euler_drive h.hl h.hΓ h.hT le_rfl Z (Euler.const 0).1 ((Euler.const cᵀ).mul hw).1
  --> f : Pt → Matrix D N ℝ;  ν : Pt → ℝ
  --> hf : Euler (fun a t => (coef (ket 0 ^ t)) (drive T 0 Z (fun x x_1 => 0) (fun a t => cᵀ * w a t) a t)) f fun p => f p * T.1 - 0 • f p + 0
  --> hν : Euler (fun a t => ((wp l Γ) (drive T 0 Z (fun x x_1 => 0) (fun a t => cᵀ * w a t) a t)) (drive T 0 Z (fun x x_1 => 0) (fun a t => cᵀ * w a t) a t)) ν fun p => 2 * (ip l Γ (f p) 0 - ip l Γ (f p * T.2) (cᵀ * x p) - 0 * ν p) + ip l Γ (cᵀ * x p) (cᵀ * x p)
  --> h1 : ∀ (p : Pt), ip l Γ (f p) (f p) ≤ ν p
  have h2 := ((Euler.const y).mul (.pow T.1)).congr (y' := fun p => y * NormedSpace.exp (p.s • T.1) * T.1) (by simp [Matrix.mul_assoc])
  --> h2 : Euler (fun a t => y * (1 + a • T.1) ^ t) (fun p => y * NormedSpace.exp (p.s • T.1)) fun p => y * NormedSpace.exp (p.s • T.1) * T.1
  obtain ⟨e, he⟩ : ∃ e : Pt → _, ∀ p, y * NormedSpace.exp (p.s • T.1) = e p := ⟨_, fun _ => rfl⟩
  --> e : Pt → Matrix I N ℝ;  he : ∀ (p : Pt), y * NormedSpace.exp (p.s • T.1) = e p
  simp only [he] at h2
  --> h2 : Euler (fun a t => y * (1 + a • T.1) ^ t) (fun p => e p) fun p => e p * T.1
  have h3 := ((((Euler.const P).mul h2).add (h2.mul (.const T.1))).add ((Euler.const c).mul hf)).unique 0 (-T.1)
    (by simpa [drive, coef_tens]) (by simp [Matrix.add_mul, Matrix.mul_assoc, -neg_add_rev])
  --> h3 : ∀ (p : Pt), P * e p + e p * T.1 + c * f p = 0
  have h4 := ((hν.sub (((h2.mul (.const T.2)).ip l' Γ hw).smul 2)).add (hw.ip l' Γ hw)).le (ρ ^ 2)
    (by simp [drive, wp_tens, h0, psd_symm h.hΓ]; linarith [h.pyth hy]) (fun p => le_of_eq ?_) p
  --> h4 : ν p - 2 • ip l' Γ (e p * T.2) (x p) + ip l' Γ (x p) (x p) ≤ ρ ^ 2
  · refine ⟨_, sub_le_iff_le_add.1 (le_of_sq_le_sq ?_ hρ0), (hν.1 p).sqrt⟩
    --> ⊢ (√(ν p) - nrm (ipB l' Γ) (x p)) ^ 2 ≤ ρ ^ 2
    have h5 : ipB l' Γ _ _ ≤ _ := le_of_add_le_of_nonneg_right ((h.pyth (h3 p)).trans_le (h1 p)) (ip_nonneg h.hl h.hΓ _)
    --> h5 : ((ipB l' Γ) (e p * T.2)) (e p * T.2) ≤ ν p
    linear_combination (norm := (bsimp [nrm]; linarith only)) h4 + 2 * h.psd.le (e p * T.2) (x p) + h.psd.sq (x p) +
      2 * √(ip l' Γ (x p) (x p)) * Real.sqrt_le_sqrt h5 + Real.sq_sqrt ((h.psd.2 _).trans h5)
  --> ⊢ 2 * (ip l Γ (f p) 0 - ip l Γ (f p * T.2) (cᵀ * x p) - 0 * ν p) + ip l Γ (cᵀ * x p) (cᵀ * x p) - 2 • (ip l' Γ (e p * T.1 * T.2 + e p * 0) (x p) + ip l' Γ (e p * T.2) (Pᵀ * x p)) + (ip l' Γ (Pᵀ * x p) (x p) + ip l' Γ (x p) (Pᵀ * x p)) = 0
  linear_combination (norm := (bsimp [Matrix.add_mul, Matrix.mul_assoc, Matrix.mul_zero, Matrix.zero_mul]; ring1))
    h.ip_gen (x p) - 2 * ip_adj (Γ := Γ) h.comm (x p) (x p) - h.psd.1 (x p) (Pᵀ * x p) +
    2 * (ip_adj (Γ := Γ) h.comm (e p * T.2) (x p) + ip_adj (Γ := Γ) h.hom (f p * T.2) (x p) - congr(ip l' Γ ($(h3 p) * T.2) (x p)))

theorem form (h0 : ∀ a, w a 0 = Y) (hζ : lam • ζ - P * ζ - ζ * T.1 = Y) (hl : 0 < lam) (hδ : 0 < δ) (p : Pt) : 0 ≤ ip l' Γ ζ Y ∧
    ∃ ν ≤ (1 + δ) * (2 * ip l' Γ ζ Y) + ip l' Γ (x p) (x p) / (2 * δ * lam),
      p.Lim (fun a => form (wp l Γ) lam a (drive T lam 0 (fun a t => cᵀ * w a t) 0 a)) ν := by
  obtain ⟨f, ν, hf, hν, h1⟩ := euler_drive h.hl h.hΓ h.hT hl.le 0 ((Euler.const cᵀ).mul hw).1 (Euler.const 0).1
  --> f : Pt → Matrix D N ℝ;  ν : Pt → ℝ
  --> hf : Euler (fun a t => (coef (ket 0 ^ t)) (drive T lam 0 (fun a t => cᵀ * w a t) (fun x x_1 => 0) a t)) f fun p => f p * T.1 - lam • f p + cᵀ * x p
  --> hν : Euler (fun a t => ((wp l Γ) (drive T lam 0 (fun a t => cᵀ * w a t) (fun x x_1 => 0) a t)) (drive T lam 0 (fun a t => cᵀ * w a t) (fun x x_1 => 0) a t)) ν fun p => 2 * (ip l Γ (f p) (cᵀ * x p) - ip l Γ (f p * T.2) 0 - lam * ν p) + ip l Γ 0 0
  --> h1 : ∀ (p : Pt), ip l Γ (f p) (f p) ≤ ν p
  obtain ⟨σ, hσ⟩ := Euler.sum hν.1
  --> σ : Pt → ℝ
  --> hσ : Euler (fun a t => a * ∑ s ∈ range t, ((wp l Γ) (drive T lam 0 (fun a t => cᵀ * w a t) (fun x x_1 => 0) a s)) (drive T lam 0 (fun a t => cᵀ * w a t) (fun x x_1 => 0) a s)) σ ν
  have hσ0 : 0 ≤ σ p := ge_of_tendsto (hσ.1 p) <|
    p.ev_pos.mono fun z hz => mul_nonneg hz.le (sum_nonneg fun _ _ => (isPsd_wp h.hl h.hΓ).2 _)
  have hF := hν.add (hσ.smul (2 * lam))
  obtain ⟨z, hz⟩ := (fun v y hv => Euler.linear (u := fun a => Nat.rec ζ fun t u => u + a • (-P * u + u * (0 + a • 0 : Matrix N N ℝ) + v a t))
    (v := v) (y := y) (u₀ := ζ) (-P) 0 0 hv (fun _ => rfl) fun _ _ => rfl) _ _ ((Euler.const (-c)).mul hf).1
  --> z : Pt → Matrix I N ℝ
  --> hz : Euler (fun a t => Nat.rec ζ (fun t u => u + a • (-P * u + u * (0 + a • 0) + -c * (coef (ket 0 ^ t)) (drive T lam 0 (fun a t => cᵀ * w a t) (fun x x_1 => 0) a t))) t) z fun p => -P * z p + z p * 0 + -c * f p
  have h2 := (((((hz.smul lam).sub ((Euler.const P).mul hz)).sub (hz.mul (.const T.1))).sub hw).sub ((Euler.const c).mul hf)).unique P 0
    (by simp [drive, h0, hζ]) (fun p => by simp [h.lyap, Matrix.add_mul, Matrix.mul_add, Matrix.sub_mul, Matrix.mul_sub, Matrix.mul_assoc]; abel) p
  --> h2 : lam • z p - P * z p - z p * T.1 - x p - c * f p = 0
  have h3 := (hF.add ((hz.ip l' Γ hw).smul 2)).le (2 * ip l' Γ ζ Y) (by simp [drive, h0]) (fun p => by
    --> hσ0 : 0 ≤ σ p✝;  h2 : lam • z p✝ - P * z p✝ - z p✝ * T.1 - x p✝ - c * f p✝ = 0
    --> ⊢ 2 * (ip l Γ (f p) (cᵀ * x p) - ip l Γ (f p * T.2) 0 - lam * ν p) + ip l Γ 0 0 + (2 * lam) • ν p + 2 • (ip l' Γ (-P * z p + z p * 0 + -c * f p) (x p) + ip l' Γ (z p) (Pᵀ * x p)) ≤ 0
    rw [← ip_adj h.comm, ← ip_adj h.hom]; bsimp [Matrix.neg_mul, Matrix.mul_zero]; linarith) p
  --> h3 : ν p + (2 * lam) • σ p + 2 • ip l' Γ (z p) (x p) ≤ 2 * ip l' Γ ζ Y
  have h4 : 2 * lam * ip l' Γ (z p) (z p) ≤ 2 * ip l' Γ ζ Y := by
    linear_combination (norm := (bsimp []; linarith only)) 2 * congrArg (ip l' Γ · (z p)) h2 + h3 + h1 p + 2 * lam * hσ0 +
      h.ip_gen (z p) + ip_stat h.pos h.hΓ h.hT (z p) + h.psd.2 (z p * T.2) + 2 * h.psd.1 (x p) (z p) +
      2 * ip_adj (Γ := Γ) h.hom (f p) (z p) + ip_nonneg h.hl h.hΓ (f p - cᵀ * z p) + (isPsd_ip h.hl h.hΓ).1 (f p) (cᵀ * z p)
  refine ⟨by linear_combination h4 / 2 + lam * ip_nonneg h.pos h.hΓ (z p), _, ?_, hF.1 p⟩
  --> ⊢ ν p + (2 * lam) • σ p ≤ (1 + δ) * (2 * ip l' Γ ζ Y) + ip l' Γ (x p) (x p) / (2 * δ * lam)
  rw [← sub_le_iff_le_add', le_div_iff₀ (by positivity)]
  --> ⊢ (ν p + (2 * lam) • σ p - (1 + δ) * (2 * ip l' Γ ζ Y)) * (2 * δ * lam) ≤ ip l' Γ (x p) (x p)
  linear_combination (norm := (bsimp []; linarith only)) 2 * δ * lam * (h3 + δ * h4 + h.psd.1 (x p) (z p)) +
    h.psd.2 (x p + (2 * δ * lam) • z p)

end Frame

theorem exp_decay {X : Matrix I I ℝ} {κ s : ℝ} (h : Pᵀ * X + X * P ≤ κ • X) (hs : 0 ≤ s) :
    (NormedSpace.exp (s • P))ᵀ * X * NormedSpace.exp (s • P) ≤ Real.exp (κ * s) • X := by
  rw [eq_flow (B := (Pᵀ, 0)) (A := (Pᵀ, 0)) (X := fun s => (NormedSpace.exp (s • P))ᵀ * X * NormedSpace.exp (s • P)) fun s => by
    --> hs : 0 ≤ s✝
    --> ⊢ MDeriv (fun s => …) ((lind (Pᵀ, 0) (Pᵀ, 0)) ((NormedSpace.exp (s • P))ᵀ * X * NormedSpace.exp (s • P))) s
    simpa [lind_apply, mul_assoc] using ((mderiv_exp P).transpose.mul (.const X)).mul (mderiv_exp P)]
  --> ⊢ (flow (Pᵀ, 0) (Pᵀ, 0) s) ((NormedSpace.exp (0 • P))ᵀ * X * NormedSpace.exp (0 • P)) ≤ Real.exp (κ * s) • X
  simpa using flow_le (A := (Pᵀ, 0)) (X := X) (by simpa [lind_apply]) hs

def flat (y : I → Matrix D N ℝ) : Matrix (I × D) N ℝ := of fun i => y i.1 i.2

theorem flat_mul {M : Type} (y : I → Matrix D N ℝ) (X : Matrix N M ℝ) : flat y * X = flat (y · * X) := rfl

theorem kron_mul_flat (y : I → Matrix D N ℝ) : P ⊗ₖ l * flat y = flat fun a => ∑ a', P a a' • (l * y a') := by
  ext; /-> i✝ : I × D;  j✝ : N  ⊢ (kroneckerMap (fun x1 x2 => x1 * x2) P l * flat y) i✝ j✝ = flat (fun a => ∑ a', P a a' • (l * y a')) i✝ j✝ -/ simp [flat, mul_apply, Matrix.sum_apply, Fintype.sum_prod_type, Finset.mul_sum, mul_assoc]

theorem flat_mul_flat {M : Type} (x : I → Matrix D M ℝ) (y : I → Matrix D N ℝ) : (flat x)ᵀ * flat y = ∑ a, (x a)ᵀ * y a := by
  ext; /-> i✝ : M;  j✝ : N  ⊢ ((flat x)ᵀ * flat y) i✝ j✝ = (∑ a, (x a)ᵀ * y a) i✝ j✝ -/ simp [flat, mul_apply, Matrix.sum_apply, Fintype.sum_prod_type]

theorem ip_flat (x y : I → Matrix D N ℝ) : ip (1 ⊗ₖ l) Γ (flat x) (flat y) = ∑ a, ip l Γ (x a) (y a) := by
  simp [ip, Matrix.mul_assoc _ᵀ, kron_mul_flat, flat_mul_flat, one_apply, Finset.sum_mul]

theorem lam_pos (k : Kern) (i) : 0 < k.lam i := one_half_pos.trans_le (k.lam_ge i)

theorem ev_marked {k : Kern} (hl : l.PosSemidef) (hΓ : Γ.PosSemidef) (hT : lind T T Γ = 0) (h : Marked l T Γ Z k b θ q ρ)
    (hb : 0 ≤ b) (hρ0 : 0 ≤ ρ) (hθ0 : 0 ≤ θ) (hδ : 0 < δ) (hθ : θ ^ 2 * k.symb 0 ≤ 4 * δ ^ 2 * k.c0) (hq : (1 + δ) * q < q')
    (hρ : ρ + θ * √(q / k.c0) < ρ') (L : ℝ) : ∃ μ, ∀ᶠ a in 𝓝[>] 0, ∀ t : ℕ, a * t ≤ L → b ≤ a * t →
      nrm (wp l Γ) (drive T 0 Z 0 μ a t) ≤ ρ' ∧ k.c0 * (a * ∑ s ∈ range t, ip l Γ (μ a s) (μ a s)) +
        ∑ i, k.c i * form (wp l Γ) (k.lam i) a (drive T (k.lam i) 0 μ 0 a) t ≤ q' := by
  obtain ⟨m, P, c, y, ζ, h1, ⟨X, κ, hκ, hX, hX', hP⟩, h2, h3, h4, h5⟩ := h
  --> m : ℕ;  P : Matrix (Fin m) (Fin m) ℝ;  c : Fin m → ℝ;  y : Fin m → Matrix D N ℝ
  --> ζ : Fin k.n → Fin m → Matrix D N ℝ;  h1 : P + Pᵀ + vecMulVec c c = 0;  X : Matrix (Fin m) (Fin m) ℝ
  --> κ : ℝ;  hκ : 0 < κ;  hX : 1 ≤ X;  hX' : X ≤ (θ * Real.exp (κ * b)) ^ 2 • 1
  --> hP : P * X + X * Pᵀ + (2 * κ) • X ≤ 0
  --> h2 : ∀ (a : Fin m), ∑ a', P a a' • y a' + y a * T.1 + c a • Z = 0
  --> h3 : ∀ (i : Fin k.n) (a : Fin m), k.lam i • ζ i a - ∑ a', P a a' • ζ i a' - ζ i a * T.1 = y a * T.2
  --> h4 : ∑ a, ip l Γ (k.c0 • (y a * T.2) + ∑ i, (2 * k.c i) • ζ i a) (y a * T.2) ≤ q
  --> h5 : ip l Γ (Z - ∑ a, c a • y a) (Z - ∑ a, c a • y a) ≤ ρ ^ 2
  have h : Frame l Γ T (1 ⊗ₖ l) (P ⊗ₖ 1) (flat (c · • 1)) := by
    refine ⟨hl, hΓ, hT, PosSemidef.one.kronecker hl, by simp [← kroneckerMap_transpose, ← mul_kronecker_mul], ?_, ?_⟩ <;> ext i j
    --> i : D;  j : Fin m × D
    --> ⊢ ((flat fun x => c x • 1)ᵀ * kroneckerMap (fun x1 x2 => x1 * x2) 1 l) i j = (l * (flat fun x => c x • 1)ᵀ) i j
    · simp [flat, mul_apply, one_apply, Fintype.sum_prod_type, mul_comm (c _)]
    --> i j : Fin m × D
    --> ⊢ …ᵀ i j = (-kroneckerMap (fun x1 x2 => x1 * x2) P 1 - (flat fun x => c x • 1) * (flat fun x => c x • 1)ᵀ) i j
    · have : P i.1 j.1 + P j.1 i.1 + c i.1 * c j.1 = 0 := congrFun₂ h1 i.1 j.1
      simp [flat, mul_apply, one_apply]; /-> ⊢ (if j.2 = i.2 then P j.1 i.1 else 0) = (-if i.2 = j.2 then P i.1 j.1 else 0) - if i.2 = j.2 then c i.1 * c j.1 else 0 -/ grind only
  have hw := (Euler.pow (P ⊗ₖ (1 : Matrix D D ℝ))ᵀ).mul (.const (flat y * T.2))
  --> hw : Euler (fun a t => (1 + a • (kroneckerMap (fun x1 x2 => x1 * x2) P 1)ᵀ) ^ t * (flat y * T.2)) (fun p => NormedSpace.exp (p.s • (kroneckerMap (fun x1 x2 => x1 * x2) P 1)ᵀ) * (flat y * T.2)) fun p => NormedSpace.exp (p.s • (kroneckerMap (fun x1 x2 => x1 * x2) P 1)ᵀ) * (kroneckerMap (fun x1 x2 => x1 * x2) P 1)ᵀ * (flat y * T.2) + NormedSpace.exp (p.s • (kroneckerMap (fun x1 x2 => x1 * x2) P 1)ᵀ) * 0
  simp only [Matrix.mul_zero, add_zero, exp_mul_comm, Matrix.mul_assoc] at hw
  --> hw : Euler … … fun p => … * (… * (flat y * T.2))
  refine ⟨fun a t => (flat (c · • (1 : Matrix D D ℝ)))ᵀ * ((1 + a • (P ⊗ₖ (1 : Matrix D D ℝ))ᵀ) ^ t * (flat y * T.2)),
    uniform_ge fun p hp => ?_⟩
  --> p : Pt;  hp : b ≤ p.s  ⊢ (long)
  obtain ⟨ν₀, b0, l0⟩ := h.mass (Y := flat y * T.2) hw (by simp) p
  --> ν₀ : ℝ;  b0 : ν₀ ≤ ip (kroneckerMap (fun x1 x2 => x1 * x2) 1 l) Γ (flat y * T.2) (flat y * T.2)
  --> l0 : p.Lim (fun a k => a * ∑ t ∈ range k, ip l Γ ((flat fun x => c x • 1)ᵀ * ((1 + a • (kroneckerMap (fun x1 x2 => x1 * x2) P 1)ᵀ) ^ t * (flat y * T.2))) ((flat fun x => c x • 1)ᵀ * ((1 + a • (kroneckerMap (fun x1 x2 => x1 * x2) P 1)ᵀ) ^ t * (flat y * T.2)))) ν₀
  --> ⊢ (long)
  obtain ⟨ν₁, b1, l1⟩ := h.rest (y := flat y) (Z := Z) hw (by simp)
    (by simpa [kron_mul_flat, flat_mul] using! congrArg flat (funext h2)) (by simpa [flat_mul_flat]) hρ0 p
  --> ν₁ : ℝ
  --> b1 : ν₁ ≤ ρ + nrm (ipB (kroneckerMap (fun x1 x2 => x1 * x2) 1 l) Γ) (NormedSpace.exp (p.s • (kroneckerMap (fun x1 x2 => x1 * x2) P 1)ᵀ) * (flat y * T.2))
  --> l1 : p.Lim (fun a t => nrm (wp l Γ) (drive T 0 Z 0 (fun a t => (flat fun x => c x • 1)ᵀ * ((1 + a • (kroneckerMap (fun x1 x2 => x1 * x2) P 1)ᵀ) ^ t * (flat y * T.2))) a t)) ν₁
  --> ⊢ (long)
  choose n2 ν b2 l2 using fun i => h.form (Y := flat y * T.2) (ζ := flat (ζ i)) hw (by simp)
    (by simpa [kron_mul_flat, flat_mul] using! congrArg flat (funext (h3 i))) (lam_pos k i) hδ p
  --> n2 : ∀ (i : Fin k.n), 0 ≤ ip (kroneckerMap (fun x1 x2 => x1 * x2) 1 l) Γ (flat (ζ i)) (flat y * T.2)
  --> ν : Fin k.n → ℝ
  --> b2 : ∀ (i : Fin k.n), ν i ≤ (1 + δ) * (2 * ip (kroneckerMap (fun x1 x2 => x1 * x2) 1 l) Γ (flat (ζ i)) (flat y * T.2)) + ip (kroneckerMap (fun x1 x2 => x1 * x2) 1 l) Γ (NormedSpace.exp (p.s • (kroneckerMap (fun x1 x2 => x1 * x2) P 1)ᵀ) * (flat y * T.2)) (NormedSpace.exp (p.s • (kroneckerMap (fun x1 x2 => x1 * x2) P 1)ᵀ) * (flat y * T.2)) / (2 * δ * k.lam i)
  --> l2 : ∀ (i : Fin k.n), p.Lim (fun a => form (wp l Γ) (k.lam i) a (drive T (k.lam i) 0 (fun a t => (flat fun x => c x • 1)ᵀ * ((1 + a • (kroneckerMap (fun x1 x2 => x1 * x2) P 1)ᵀ) ^ t * (flat y * T.2))) 0 a)) (ν i)
  --> ⊢ (long)
  replace h4 : k.c0 * ip (1 ⊗ₖ l) Γ (flat y * T.2) (flat y * T.2) + ∑ i, 2 * k.c i * ip (1 ⊗ₖ l) Γ (flat (ζ i)) (flat y * T.2) ≤ q := by
    simp only [flat_mul, ip_flat, Finset.mul_sum]
    --> ⊢ ∑ i, k.c0 * ip l Γ (y i * T.2) (y i * T.2) + ∑ x, ∑ i, 2 * k.c x * ip l Γ (ζ x i) (y i * T.2) ≤ q
    bsimp [sum_add_distrib] at h4 ⊢
    --> h4 : ∑ x, k.c0 * ((ipB l Γ) (y x * T.2)) (y x * T.2) + ∑ x, ∑ x_1, 2 * k.c x_1 * ((ipB l Γ) (ζ x_1 x)) (y x * T.2) ≤ q
    --> ⊢ ∑ i, k.c0 * ((ipB l Γ) (y i * T.2)) (y i * T.2) + ∑ x, ∑ i, 2 * k.c x * ((ipB l Γ) (ζ x i)) (y i * T.2) ≤ q
    rwa [sum_comm]
  clear hw h1 h2 h3 h5
  generalize flat y * T.2 = Y at *
  --> Y : Matrix (Fin m × D) N ℝ;  b0 : ν₀ ≤ ip (kroneckerMap (fun x1 x2 => x1 * x2) 1 l) Γ Y Y
  --> l0 : p.Lim (fun a k => a * ∑ t ∈ range k, ip l Γ ((flat fun x => c x • 1)ᵀ * (… * Y)) ((flat fun x => c x • 1)ᵀ * (… * Y))) ν₀
  --> b1 : ν₁ ≤ ρ + nrm … (… * Y)
  --> l1 : p.Lim (fun a t => nrm (wp l Γ) (drive T 0 Z 0 (fun a t => (flat fun x => c x • 1)ᵀ * (… * Y)) a t)) ν₁
  --> n2 : ∀ (i : Fin k.n), 0 ≤ ip (kroneckerMap (fun x1 x2 => x1 * x2) 1 l) Γ (flat (ζ i)) Y
  --> b2 : ∀ (i : Fin k.n), ν i ≤ (1 + δ) * (2 * ip … Γ (flat (ζ i)) Y) + ip … Γ (… * Y) (… * Y) / (2 * δ * k.lam i)
  --> l2 : ∀ (i : Fin k.n), p.Lim (fun a => form (wp l Γ) (k.lam i) a (drive T (k.lam i) 0 (fun a t => (flat fun x => c x • 1)ᵀ * (… * Y)) 0 a)) (ν i)
  --> h4 : k.c0 * ip … Γ Y Y + ∑ i, 2 * k.c i * ip … Γ (flat (ζ i)) Y ≤ q  ⊢ (long)
  set x := NormedSpace.exp (p.s • (P ⊗ₖ (1 : Matrix D D ℝ))ᵀ) * Y
  have hx : ip (1 ⊗ₖ l) Γ x x ≤ θ ^ 2 * ip (1 ⊗ₖ l) Γ Y Y := by
    have hm {X X' : Matrix (Fin m) (Fin m) ℝ} (h : X ≤ X') : X ⊗ₖ l ≤ X' ⊗ₖ l := by
      rw [← add_sub_cancel X X', add_kronecker]; /-> ⊢ … ≤ kroneckerMap (fun x1 x2 => x1 * x2) X l + kroneckerMap (fun x1 x2 => x1 * x2) (X' - X) l -/ exact le_add_of_nonneg_right (PosSemidef.kronecker h hl).nonneg
    rw [ip_mul_left]
    --> ⊢ ip ((NormedSpace.exp (p.s • (kroneckerMap (fun x1 x2 => x1 * x2) P 1)ᵀ))ᵀ * kroneckerMap (fun x1 x2 => x1 * x2) 1 l * NormedSpace.exp (p.s • (kroneckerMap (fun x1 x2 => x1 * x2) P 1)ᵀ)) Γ Y Y ≤ …
    refine (ip_mono (l' := θ ^ 2 • 1 ⊗ₖ l) (psd_conj h.pos _) hΓ ((conj_mono (hm hX) _).trans ?_) le_rfl _).trans_eq (by simp [ip])
    --> ⊢ … * kroneckerMap (fun x1 x2 => x1 * x2) X l * (NormedSpace.exp …)ᵀᵀ ≤ θ ^ 2 • kroneckerMap (fun x1 x2 => x1 * x2) 1 l
    refine (exp_decay (κ := -(2 * κ)) ?_ p.nonneg).trans ((smul_mono (hm hX') (Real.exp_nonneg _)).trans ?_)
    --> ⊢ …ᵀ * … + kroneckerMap (fun x1 x2 => x1 * x2) X l * … ≤ -(2 * κ) • kroneckerMap (fun x1 x2 => x1 * x2) X l
    · simpa [← kroneckerMap_transpose, ← mul_kronecker_mul, add_kronecker, smul_kronecker, le_neg_iff_add_nonpos_right] using hm hP
    --> ⊢ Real.exp (-(2 * κ) * p.s) • kroneckerMap (fun x1 x2 => x1 * x2) ((θ * Real.exp (κ * b)) ^ 2 • 1) l ≤ …
    rw [smul_kronecker, smul_smul]
    --> ⊢ (Real.exp (-(2 * κ) * p.s) * (θ * Real.exp (κ * b)) ^ 2) • … ≤ θ ^ 2 • kroneckerMap (fun x1 x2 => x1 * x2) 1 l
    refine smul_psd_mono h.pos ?_
    --> ⊢ Real.exp (-(2 * κ) * p.s) * (θ * Real.exp (κ * b)) ^ 2 ≤ θ ^ 2
    grw [hp, mul_pow, mul_left_comm, ← Real.exp_nat_mul, ← Real.exp_add]
    --> ⊢ θ ^ 2 * Real.exp (-(2 * κ) * p.s + ↑2 * (κ * p.s)) ≤ θ ^ 2
    simp [mul_assoc]
  have := k.c0_pos
  --> this : 0 < k.c0  ⊢ (long)
  have := ip_nonneg h.pos hΓ Y
  --> this : 0 ≤ ip (kroneckerMap (fun x1 x2 => x1 * x2) 1 l) Γ Y Y  ⊢ (long)
  refine (l1.eventually_le_const (b1.trans_lt (lt_of_le_of_lt ?_ hρ))).and
    (((l0.const_mul _).add (tendsto_finset_sum _ fun i _ => (l2 i).const_mul _)).eventually_le_const (lt_of_le_of_lt ?_ hq))
  --> ⊢ ρ + nrm (ipB (kroneckerMap (fun x1 x2 => x1 * x2) 1 l) Γ) x ≤ ρ + θ * √(q / k.c0)
  · grw [nrm, ipB_apply, hx, ← h4, ← sum_nonneg fun i _ => mul_nonneg (by linarith only [k.c_pos i]) (n2 i)]
    --> ⊢ ρ + √(θ ^ 2 * ip … Γ Y Y) ≤ ρ + θ * √((k.c0 * ip (kroneckerMap (fun x1 x2 => x1 * x2) 1 l) Γ Y Y + 0) / k.c0)
    simp [k.c0_pos.ne', hθ0]
  --> ⊢ k.c0 * ν₀ + ∑ c, k.c c * ν c ≤ (1 + δ) * q
  have h6 (i) : k.c i * ν i ≤ (1 + δ) * (2 * k.c i * ip (1 ⊗ₖ l) Γ (flat (ζ i)) Y) +
      θ ^ 2 * ip (1 ⊗ₖ l) Γ Y Y / (4 * δ) * (2 * k.lam i * k.c i / (k.lam i ^ 2 + 0)) := by
    have := k.c_pos i
    --> this : 0 < k.c i
    have := lam_pos k i
    --> this : 0 < k.lam i
    grw [b2, hx]; /-> ⊢ k.c i * ((1 + δ) * (2 * …) + … / (2 * δ * k.lam i)) ≤ (1 + δ) * (2 * k.c i * ip (kroneckerMap (fun x1 x2 => x1 * x2) 1 l) Γ (flat (ζ i)) Y) + θ ^ 2 * ip (kroneckerMap (fun x1 x2 => x1 * x2) 1 l) Γ Y Y / (4 * δ) * … -/ exact le_of_eq (by field_simp; /-> ⊢ (δ * (1 + δ) * 2 ^ 2 * … * k.lam i + …) * 4 * (k.lam i ^ 2 + 0) = 2 ^ 2 * k.lam i * (δ * (1 + δ) * … * 4 * (k.lam i ^ 2 + 0) + … * k.lam i) -/ ring)
  grw [b0, sum_le_sum fun i _ => h6 i, sum_add_distrib, ← Finset.mul_sum, ← Finset.mul_sum, ← h4]
  rw [Kern.symb] at hθ
  --> hθ : θ ^ 2 * (k.c0 + ∑ i, 2 * k.lam i * k.c i / (k.lam i ^ 2 + 0)) ≤ 4 * δ ^ 2 * k.c0  ⊢ (long)
  linear_combination ip (1 ⊗ₖ l) Γ Y Y * (δ⁻¹ / 4 * (hθ + θ ^ 2 * k.c0_pos.le) + δ * k.c0 * mul_inv_cancel₀ hδ.ne')

end
end Phi.Ring
end

section -- Ring.Circle
/-! Pulling out the marked particle on the circle. -/

namespace Phi.Ring
open Matrix Mpo St Fock Gauss Finset
open MvPolynomial (X pderiv)
open scoped MatrixOrder FockNorm
noncomputable section

variable {V ι : Type} [AddCommGroup V] [Module ℝ V] [Fintype ι] {β : LinearMap.BilinForm ℝ V} {n k m : ℕ} [NeZero n]
  {a lam L C ρ q : ℝ}

def gr (β : LinearMap.BilinForm ℝ V) (g : ι → V) : Matrix ι ι ℝ := of fun i j => β (g i) (g j)

theorem gr_act (K : Matrix ι ι ℝ) (g : ι → V) : gr β (fun i => ∑ j, K i j • g j) = K * (gr β g * Kᵀ) := by
  rw [← mul_assoc]; ext; /-> i✝ j✝ : ι  ⊢ gr β (fun i => ∑ j, K i j • g j) i✝ j✝ = (K * gr β g * Kᵀ) i✝ j✝ -/ simp [gr, mul_apply, mul_comm]

theorem IsPsd.gr (h : IsPsd β) (g : ι → V) : (gr β g).PosSemidef :=
  .of_dotProduct_mulVec_nonneg (Matrix.ext fun _ _ => h.1 ..) fun x => by
    --> ⊢ 0 ≤ star x ⬝ᵥ Ring.gr β g *ᵥ x
    rw [dotProduct_mulVec]; /-> ⊢ 0 ≤ star x ᵥ* Ring.gr β g ⬝ᵥ x -/ simpa [Ring.gr, vecMul, dotProduct, mul_comm] using h.2 (∑ i, x i • g i)

theorem circ_diff (hβ : IsPsd β) (ha : 0 < a) (hl : 0 < lam) (H : ZMod n → V) :
    trace (gr β (fun t => H (t + 1) - (1 - a * lam) • H t) * circ n fun j => (lam ^ 2 + khat2 (a * n) n j)⁻¹) ≤
      a ^ 2 * ∑ t, β (H t) (H t) := by
  let K : Matrix (ZMod n) (ZMod n) ℝ := of (fun i j => if i + 1 = j then 1 else 0) - (1 - a * lam) • 1
  have h1 : Kᵀ * K = circ n fun j => 1 + (1 - a * lam) ^ 2 - 2 * (1 - a * lam) * Real.cos (2 * Real.pi * j / n) := by
    rw [← circ_sub, ← circ_smul]; ext i j
    --> i j : ZMod n
    --> ⊢ (Kᵀ * K) i j = ((circ n fun j => 1 + (1 - a * lam) ^ 2) - (2 * (1 - a * lam)) • circ n fun j => Real.cos (2 * Real.pi * ↑j / ↑n)) i j
    have := circ_cos_apply 1 i j
    --> this : 2 * circ n (fun k => Real.cos (↑1 * (2 * Real.pi * ↑k / ↑n))) i j = (if i + ↑1 = j then 1 else 0) + if j + ↑1 = i then 1 else 0
    simp [K, mul_apply, one_apply, sub_mul, mul_sub, ← eq_sub_iff_add_eq, eq_comm (a := j) (b := i)] at this ⊢
    --> this : 2 * circ n (fun k => Real.cos (2 * Real.pi * ↑k / ↑n)) i j = (if i = j - 1 then 1 else 0) + if j = i - 1 then 1 else 0
    --> ⊢ ((if i = j then 1 else 0) - if i = j - 1 then 1 - a * lam else 0) - (((if j = i - 1 then 1 else 0) - if i = j then 1 - a * lam else 0) - ((if j = i - 1 then a * lam else 0) - if i = j then a * lam - a * lam * (a * lam) else 0)) = (if i = j then 1 + (1 - a * lam) ^ 2 else 0) - (2 * circ n (fun j => Real.cos (2 * Real.pi * ↑j / ↑n)) i j - 2 * (a * lam) * circ n (fun j => Real.cos (2 * Real.pi * ↑j / ↑n)) i j)
    split_ifs at this ⊢ <;> linear_combination (1 - a * lam) * this
  rw [show (fun t => H (t + 1) - (1 - a * lam) • H t) = fun i => ∑ j, K i j • H j by simp [K, sub_smul, one_apply], gr_act,
    mul_assoc, trace_mul_comm, mul_assoc, commute_of_shift (B := K) circ_shift (by simp [K, one_apply, add_right_comm _ _ (1 : ZMod n)]),
    mul_assoc, ← mul_assoc Kᵀ, h1, circ_mul]
  --> ⊢ (gr β H * circ n fun k => (1 + (1 - a * lam) ^ 2 - 2 * (1 - a * lam) * Real.cos (2 * Real.pi * ↑k / ↑n)) * (lam ^ 2 + khat2 (a * ↑n) n k)⁻¹).trace ≤ a ^ 2 * ∑ t, (β (H t)) (H t)
  refine (trace_mul_mono (l' := circ n fun _ => a ^ 2) (hβ.gr H) ?_).trans_eq (by simp; /-> ⊢ (gr β H).trace = ∑ t, (β (H t)) (H t) ∨ a = 0 -/ exact .inl rfl)
  --> ⊢ (circ n …) ≤ circ n fun x => a ^ 2
  rw [le_iff, circ_sub]
  --> ⊢ (circ n fun k => a ^ 2 - …).PosSemidef
  refine circ_posSemidef fun j _ => ?_
  --> j : ℕ;  x✝ : 2 * j ≤ n
  --> ⊢ 0 ≤ a ^ 2 - (1 + (1 - a * lam) ^ 2 - 2 * (1 - a * lam) * Real.cos (2 * Real.pi * ↑j / ↑n)) * (lam ^ 2 + khat2 (a * ↑n) n j)⁻¹
  have h2 : 0 ≤ khat2 (a * n) n j := sq_nonneg _
  have h3 : a ^ 2 * khat2 (a * n) n j = 2 - 2 * Real.cos (2 * Real.pi * j / n) := by
    have := NeZero.pos n
    --> this : 0 < n
    rw [khat2_eq_cos]; /-> ⊢ a ^ 2 * ((↑n / (a * ↑n)) ^ 2 * (2 - …)) = 2 - 2 * Real.cos (2 * Real.pi * ↑j / ↑n) -/ field_simp
  rw [sub_nonneg, mul_inv_le_iff₀ (by positivity)]
  --> ⊢ 1 + (1 - a * lam) ^ 2 - … ≤ a ^ 2 * (lam ^ 2 + khat2 (a * ↑n) n j)
  linear_combination a ^ 3 * lam * h2 - (1 - a * lam) * h3

theorem circle_form (hβ : IsPsd β) (ha : 0 < a) (hl : 0 < lam) (h1 : a * lam ≤ 1e-5) (e : k + m = n) (h2 : 12 ≤ a * lam * m)
    (H g : ℕ → V) (h0 : H 0 = 0) (hg : ∀ t < k, H (t + 1) = (1 - a * lam) • H t + √a • g t) :
    2 * lam * trace (gr β (fun t : ZMod n => if t.val < k then g t.val else 0) * circ n fun j => (lam ^ 2 + khat2 (a * n) n j)⁻¹) ≤
      1.00003 * form β lam a H k := by
  have hd := circ_diff (n := n) hβ ha hl
  --> hd : ∀ (H : ZMod n → V), ((gr β fun t => H (t + 1) - (1 - a * lam) • H t) * circ n fun j => (lam ^ 2 + khat2 (a * ↑n) n j)⁻¹).trace ≤ a ^ 2 * ∑ t, (β (H t)) (H t)
  set ρ := 1 - a * lam
  have hρ : 0 ≤ 1 - a * lam := by linarith
  have h3 : ρ ^ m ≤ 0.368 ^ 12 := by
    unfold ρ
    --> ⊢ (1 - a * lam) ^ m ≤ 0.368 ^ 12
    grw [Real.one_sub_le_exp_neg, ← Real.exp_neg_one_lt_d9.trans (c := 0.368) (by norm_num)]
    --> ⊢ Real.exp (-(a * lam)) ^ m ≤ Real.exp (-1) ^ 12
    simp only [← Real.exp_nat_mul, Real.exp_le_exp]; push_cast; /-> ⊢ ↑m * -(a * lam) ≤ 12 * -1 -/ linarith
  have h4 : ρ ^ n ≤ ρ ^ m := pow_le_pow_of_le_one hρ (sub_le_self _ (by positivity)) (by omega)
  obtain ⟨c, hc0, hc1, hc⟩ : ∃ c ≥ 0, c ≤ 1e-5 ∧ c * (1 - ρ ^ n) = ρ ^ m :=
    have : 0 < 1 - ρ ^ n := by linarith
    ⟨ρ ^ m / (1 - ρ ^ n), by positivity, (div_le_iff₀ this).2 (by linarith), by field_simp⟩
  let G (t : ℕ) := ρ ^ (t - k) • H (min t k)
  let G' (t : ℕ) := G t + (ρ ^ t * c) • H k
  have h5 (t : ZMod n) : G' (t + 1).val = G' (t.val + 1) := by
    rw [show t + 1 = (t.val + 1 : ℕ) by simp, ZMod.val_natCast]
    --> ⊢ G' ((t.val + 1) % n) = G' (t.val + 1)
    obtain h | h := (Nat.add_one_le_of_lt t.val_lt).lt_or_eq
    --> h : t.val + 1 < n
    · rw [Nat.mod_eq_of_lt h]
    --> h : t.val + 1 = n
    rw [h]; subst e; simp [G', G, h0]; /-> hd : ∀ (H : ZMod (k + m) → V), ((gr β fun t => H (t + 1) - ρ • H t) * circ (k + m) fun j => (lam ^ 2 + khat2 (a * ↑(k + m)) (k + m) j)⁻¹).trace ≤ a ^ 2 * ∑ t, (β (H t)) (H t);  h4 : ρ ^ (k + m) ≤ ρ ^ m;  hc : c * (1 - ρ ^ (k + m)) = ρ ^ m;  t : ZMod (k + m);  h : t.val + 1 = k + m  ⊢ c • H k = ρ ^ m • H k + (ρ ^ (k + m) * c) • H k -/ linear_combination (norm := module) hc • H k
  replace hd := hd (G' ·.val)
  --> hd : ((gr β fun t => G' (t + 1).val - ρ • G' t.val) * …).trace ≤ a ^ 2 * ∑ t, (β (G' t.val)) (G' t.val)
  rw [show (fun t : ZMod n => G' (t + 1).val - ρ • G' t.val) = √a • fun t => if t.val < k then g t.val else 0 by
    ext t; rw [h5]; obtain h | h := lt_or_ge t.val k
    --> t : ZMod n;  h : t.val < k
    --> ⊢ G' (t.val + 1) - ρ • G' t.val = (√a • fun t => if t.val < k then g t.val else 0) t
    · simp [G', G, h, h.le, Nat.sub_eq_zero_of_le, hg]; /-> ⊢ ρ • H t.val + √a • g t.val + (ρ ^ (t.val + 1) * c) • H k - (ρ • H t.val + ρ • (ρ ^ t.val * c) • H k) = √a • g t.val -/ module
    --> t : ZMod n;  h : k ≤ t.val
    --> ⊢ G' (t.val + 1) - ρ • G' t.val = (√a • fun t => if t.val < k then g t.val else 0) t
    · simp [G', G, h, h.not_gt, h.step, Nat.sub_add_comm, Nat.le_add_right_of_le h]; /-> ⊢ ρ ^ (t.val - k + 1) • H k + (ρ ^ (t.val + 1) * c) • H k - (ρ • ρ ^ (t.val - k) • H k + ρ • (ρ ^ t.val * c) • H k) = 0 -/ module,
    show ∀ g : ZMod n → V, gr β (√a • g) = a • gr β g by intro g; ext; simp [gr, ← mul_assoc, ha.le], smul_mul, trace_smul, smul_eq_mul] at hd
  --> hd : a * ((gr β fun t => if t.val < k then g t.val else 0) * …).trace ≤ …
  have hk := hβ.2 (H k)
  --> hk : 0 ≤ (β (H k)) (H k)
  have h6 (t) : β (G' t) (G' t) ≤ 1.00001 * (β (G t) (G t) + 1e-5 * β (H k) (H k) * (ρ ^ 2) ^ t) := by
    linear_combination (norm := (bsimp [G']; linarith only)) 1e-5 * hβ.2 (G t - (1e5 * ρ ^ t * c) • H k) +
      100001 * (ρ ^ t) ^ 2 * β (H k) (H k) * pow_le_pow_left₀ hc0 hc1 2 + 1.00001e-5 * β (H k) (H k) * pow_right_comm ρ t 2
  have h7 (j) : 2 * a * lam * ∑ t ∈ range j, (ρ ^ 2) ^ t ≤ 1.000006 := by
    have : 0 ≤ a * lam * ∑ t ∈ range j, (ρ ^ 2) ^ t := by positivity
    have h := geom_sum_mul_neg (ρ ^ 2) j
    --> h : (∑ i ∈ range j, (ρ ^ 2) ^ i) * (1 - ρ ^ 2) = 1 - (ρ ^ 2) ^ j
    rw [show 1 - ρ ^ 2 = a * lam * (2 - a * lam) by ring] at h
    --> h : (∑ i ∈ range j, (ρ ^ 2) ^ i) * (a * lam * (2 - a * lam)) = 1 - (ρ ^ 2) ^ j
    linarith [mul_le_mul_of_nonneg_left h1 this, pow_nonneg (sq_nonneg ρ) j]
  have h8 : ∑ t ∈ range n, β (G t) (G t) = ∑ t ∈ range k, β (H t) (H t) + β (H k) (H k) * ∑ t ∈ range m, (ρ ^ 2) ^ t := by
    rw [← e, sum_range_add, Finset.mul_sum]
    --> ⊢ ∑ x ∈ range k, (β (G x)) (G x) + ∑ x ∈ range m, (β (G (k + x))) (G (k + x)) = ∑ t ∈ range k, (β (H t)) (H t) + ∑ i ∈ range m, (β (H k)) (H k) * (ρ ^ 2) ^ i
    refine congrArg₂ _ (sum_congr rfl fun t h => ?_) (sum_congr rfl fun t _ => by simp [G, pow_right_comm ρ 2]; /-> t : ℕ;  x✝ : t ∈ range m  ⊢ ρ ^ t * (ρ ^ t * (β (H k)) (H k)) = (β (H k)) (H k) * (ρ ^ t) ^ 2 -/ ring)
    --> t : ℕ;  h : t ∈ range k  ⊢ (β (G t)) (G t) = (β (H t)) (H t)
    simp [G, (mem_range.1 h).le]
  rw [sum_zmod_range, sum_congr rfl fun t h => by rw [ZMod.val_cast_of_lt (mem_range.1 h)]] at hd
  --> hd : … ≤ a ^ 2 * ∑ t ∈ range n, (β (G' t)) (G' t)
  grw [sum_le_sum fun t _ => h6 t, ← Finset.mul_sum, sum_add_distrib, ← Finset.mul_sum, h8] at hd
  --> hd : … ≤ a ^ 2 * (1.00001 * (∑ t ∈ range k, (β (H t)) (H t) + (β (H k)) (H k) * ∑ t ∈ range m, (ρ ^ 2) ^ t + 1e-5 * (β (H k)) (H k) * ∑ i ∈ range n, (ρ ^ 2) ^ i))
  refine le_of_mul_le_mul_left ?_ ha
  --> ⊢ a * (2 * lam * …) ≤ a * (1.00003 * form β lam a H k)
  unfold form
  --> ⊢ … ≤ a * (1.00003 * ((β (H k)) (H k) + 2 * lam * (a * ∑ t ∈ range k, (β (H t)) (H t))))
  linear_combination 2 * lam * hd + 1.00001 * a * β (H k) (H k) * (h7 m + 1e-5 * h7 n) + a * 3.9997799994e-6 * hk +
    4e-5 * lam * a ^ 2 * sum_nonneg (s := range k) fun t _ => hβ.2 (H t)

variable {D N : Type} [Fintype D] [DecidableEq D] [Fintype N] [DecidableEq N] {A : Ten D D} {l r : Matrix D D ℝ}
  {Γ : Matrix N N ℝ} {T : Ten N N} {W : Matrix N D ℝ} {Z : Matrix D N ℝ} {w : ℝ → ℝ} {κ : Kern}

theorem BesselAt.marker (h : BesselAt A l r a n k C) (hC : 0 ≤ C) (hl : l.PosSemidef) (hW : W * r * Wᵀ ≤ Γ)
    (hw : ∀ u, 0 ≤ u → 1 ≤ w u * κ.symb u) (G : ZMod n → Matrix D N Word) (hG : ∀ t, MLen k (G t)) (χ) :
    fip χ (∑ x, ∑ t, X (t + (x + 1)) * emb x (tang A (ndag A l) a n k (G t * tens 1 W))) ≤
      √(fip χ (kin L n w χ)) * √(C * trace (gr (wp l Γ) G * circ n fun j => κ.symb (khat2 L n j))) := by
  have h0 (u) (hu : 0 ≤ u) : 0 < κ.symb u := add_pos_of_pos_of_nonneg κ.c0_pos <| sum_nonneg fun i _ => by
    --> u : ℝ;  hu : 0 ≤ u;  i : Fin κ.n;  x✝ : i ∈ univ  ⊢ 0 ≤ 2 * κ.lam i * κ.c i / (κ.lam i ^ 2 + u)
    have := κ.c_pos i; have := lam_pos κ i; /-> this✝ : 0 < κ.c i;  this : 0 < κ.lam i -/ positivity
  set σ := fun j => κ.symb (khat2 L n j)
  --> ⊢ … ≤ √(fip χ ((kin L n w) χ)) * √(C * (gr (wp l Γ) G * circ n σ).trace)
  have hσ (j) : 0 < σ j := h0 _ (sq_nonneg _)
  let K := circ n fun j => √(σ j)
  have hK : circ n σ = Kᵀ * K := by simp [K, circ_mul, (hσ _).le]
  let F (y) := ∑ x, emb x (tang A (ndag A l) a n k (G (y - (x + 1)) * tens 1 W))
  have hp := circ_posSemidef (n := n) fun j _ => (inv_pos.2 (hσ j)).le
  --> hp : (circ n fun j => (σ j)⁻¹).PosSemidef
  refine le_trans (le_of_eq ?_) ((Real.le_sqrt_of_sq_le
    (sum_fip_pderiv_sq_le (w' := circ n σ) hp (by simp [circ_mul, (hσ _).ne']) χ F)).trans ?_)
  --> ⊢ … = ∑ i, fip ((pderiv i) χ) (F i)
  · simp only [fip_sum_right, fip_X_mul_right, F]
    --> ⊢ ∑ x, ∑ x_1, fip ((pderiv (x_1 + (x + 1))) χ) ((emb x) ((tang A (ndag A l) a n k) (G x_1 * (tens 1) W))) = ∑ x, ∑ a_1, fip ((pderiv x) χ) ((emb a_1) ((tang A (ndag A l) a n k) (G (x - (a_1 + 1)) * (tens 1) W)))
    exact (sum_congr rfl fun x _ => Fintype.sum_equiv (.addRight (x + 1)) _ _ (by simp [add_assoc])).trans sum_comm
  --> ⊢ √(fip χ ((dGamma (circ n fun j => (σ j)⁻¹)) χ) * gramF (circ n σ) F F) ≤ …
  rw [Real.sqrt_mul (dGamma_nonneg hp χ)]
  --> ⊢ √(fip χ …) * √(gramF (circ n σ) F F) ≤ …
  gcongr
  --> ⊢ fip χ ((dGamma (circ n fun j => (σ j)⁻¹)) χ) ≤ fip χ ((kin L n w) χ)
  · exact kin_mono (W := fun u => (κ.symb u)⁻¹) _ _ fun u hu => (inv_le_iff_one_le_mul₀ (h0 u hu)).2 (hw u hu)
  --> ⊢ gramF (circ n σ) F F ≤ C * (gr (wp l Γ) G * circ n σ).trace
  let B (z) := ∑ t, K z t • G t
  have hB (z) : MLen k (B z) := .sum fun t _ => (hG t).smul _
  refine le_trans (le_of_eq ?_) ((h (fun z => B (z - 1) * tens 1 W) fun z => (hB _).mul (.const W)).trans
    (mul_le_mul_of_nonneg_left ?_ hC))
  --> ⊢ gramF (circ n σ) F F = ∑ z, ‖∑ x, (emb x) ((tang A (ndag A l) a n k) (B (z - x - 1) * (tens 1) W))‖ ^ 2
  · rw [hK, gramF_mul]
    --> ⊢ ∑ k, fip (∑ i, Kᵀ i k • F i) (∑ j, K k j • F j) = …
    refine sum_congr rfl fun z _ => (fip_self_eq_norm_sq _).trans (congrArg (‖·‖ ^ 2) ?_)
    --> z : ZMod n;  x✝ : z ∈ univ
    --> ⊢ ∑ i, Kᵀ i z • F i = ∑ x, (emb x) ((tang A (ndag A l) a n k) (B (z - x - 1) * (tens 1) W))
    bsimp [F, B, Finset.smul_sum, Matrix.sum_mul, smul_mul, transpose_apply]
    --> ⊢ ∑ i, ∑ x, K z i • (emb x) ((tang A (ndag A l) a n k) (G (i - (x + 1)) * (tens 1) W)) = ∑ x, ∑ x_1, K (z - x - 1) x_1 • (emb x) ((tang A (ndag A l) a n k) (G x_1 * (tens 1) W))
    refine sum_comm.trans (sum_congr rfl fun x _ => Fintype.sum_equiv (.subRight (x + 1)) _ _ fun y => congrArg₂ _ ?_ rfl)
    --> x : ZMod n;  x✝ : x ∈ univ;  y : ZMod n  ⊢ K z y = K (z - x - 1) ((Equiv.subRight (x + 1)) y)
    exact .trans (by simp [K, sub_sub]) (circ_shift _ _ (x + 1))
  --> ⊢ ∑ z, ((wp l r) (B (z - 1) * (tens 1) W)) (B (z - 1) * (tens 1) W) ≤ (gr (wp l Γ) G * circ n σ).trace
  rw [hK, ← mul_assoc, trace_mul_comm, ← gr_act, ← Equiv.sum_comp (.addRight 1)]
  --> ⊢ ∑ i, ((wp l r) (B ((Equiv.addRight 1) i - 1) * (tens 1) W)) (B ((Equiv.addRight 1) i - 1) * (tens 1) W) ≤ (gr (wp l Γ) fun i => ∑ j, K i j • G j).trace
  refine sum_le_sum fun z _ => ?_
  --> z : ZMod n;  x✝ : z ∈ univ
  --> ⊢ ((wp l r) (B ((Equiv.addRight 1) z - 1) * (tens 1) W)) (B ((Equiv.addRight 1) z - 1) * (tens 1) W) ≤ ….diag z
  simpa [wp_mul_tens (hB z) (hB z), gr, -map_sum] using wp_mono_r (F := B z) hl hW

theorem emb_tang_ket (S : Ten D D) (x : ZMod n) (t : ℕ) (Q : Matrix N D Word) :
    emb x (tang A S a n k (tens (ket 0 ^ t * ket 1) Z * Q)) = X (t + (x + 1) : ZMod n) * emb x (tang A S a n k (tens (ket 0 ^ t * ket 0) Z * Q)) := by
  simp only [tang_apply, Matrix.mul_assoc]
  --> ⊢ (emb x) ((dten a) S * ((tens (ket 0 ^ t * ket 1)) Z * (Q * uten a A ^ (n - 1 - k)))).trace = X (↑t + (x + 1)) * (emb x) ((dten a) S * ((tens (ket 0 ^ t * ket 0)) Z * (Q * uten a A ^ (n - 1 - k)))).trace
  generalize Q * uten a A ^ _ = Q
  --> ⊢ (emb x) ((dten a) S * ((tens (ket 0 ^ t * ket 1)) Z * Q)).trace = X (↑t + (x + 1)) * (emb x) ((dten a) S * ((tens (ket 0 ^ t * ket 0)) Z * Q)).trace
  simp [trace, mul_apply, emb_mul x (MLen.dten _ _), mul_assoc, emb_mul _ (len_vac t), emb_ket_mul, Finset.mul_sum,
    add_comm (t : ZMod n), mul_left_comm (X _)]

theorem drive_step {S₀ S₁} {t : ℕ} (h : t < k) : drive T lam Z S₀ S₁ a (t + 1) * uten a T ^ (k - (t + 1)) =
    (1 - a * lam) • (drive T lam Z S₀ S₁ a t * uten a T ^ (k - t)) + a • (tens (ket 0 ^ t * ket 0) (S₀ a t) * uten a T ^ (k - (t + 1))) -
      √a • (tens (ket 0 ^ t * ket 1) (S₁ a t) * uten a T ^ (k - (t + 1))) := by
  simp [show k - t = k - (t + 1) + 1 by omega, drive, pow_succ', Matrix.sub_mul, Matrix.add_mul, Matrix.mul_assoc]

theorem BesselAt.marked (h : BesselAt A l r a n k C) (hC : 0 ≤ C) (hl : l.PosSemidef) (hΓ : Γ.PosSemidef) (hW : W * r * Wᵀ ≤ Γ)
    (hw : ∀ u, 0 ≤ u → 1 ≤ w u * κ.symb u) (ha : 0 < a) (hn : a * n = L) (hP : Pad l Γ T L 1.00001 a) (hk : a * k + 24 ≤ L)
    (hlam : ∀ i, a * κ.lam i < 1e-5) {μ} (hμ : nrm (wp l Γ) (drive T 0 Z 0 μ a k) ≤ ρ ∧ κ.c0 * (a * ∑ s ∈ range k, ip l Γ (μ a s) (μ a s)) +
      ∑ i, κ.c i * form (wp l Γ) (κ.lam i) a (drive T (κ.lam i) 0 μ 0 a) k ≤ q) (χ) :
    fip χ (cyc n (tang A (ndag A l) a n k (tens 1 Z * uten a T ^ k * tens 1 W))) ≤
      √C * (√(1.00005 * q) * √(fip χ (kin L n w χ)) + ρ * ‖χ‖) := by
  subst hn
  --> hP : Pad l Γ T (a * ↑n) 1.00001 a;  hk : a * ↑k + 24 ≤ a * ↑n
  --> ⊢ … ≤ √C * (√(1.00005 * q) * √(fip χ ((kin (a * ↑n) n w) χ)) + ρ * ‖χ‖)
  obtain ⟨m, hm⟩ := Nat.le.dest (n := k) (m := n) (Nat.cast_le.1 (le_of_mul_le_mul_left (by linarith) ha))
  --> m : ℕ;  hm : k + m = n
  replace hP {t F} (j) (hF : MLen t F) := (hP (k - j) (by gcongr; omega) hF).2
  --> hP : ∀ {t : ℕ} {F : Matrix D N Word} (j : ℕ), MLen t F → ((wp l Γ) (F * uten a T ^ (k - j))) (F * uten a T ^ (k - j)) ≤ 1.00001 * ((wp l Γ) F) F
  let g (j t) := √a • (tens (ket 0 ^ t * ket j) (μ a t) * uten a T ^ (k - (t + 1)))
  let G (t : ZMod n) := if t.val < k then g 0 t.val else 0
  have hs {V : Type} [AddCommMonoid V] (f : ZMod n → _ → V) (h : ∀ t, f t 0 = 0) : ∑ t, f t (G t) = ∑ t ∈ range k, f t (g 0 t) := by
    rw [sum_zmod_range]
    --> ⊢ ∑ x ∈ range n, f (↑x) (G ↑x) = ∑ t ∈ range k, f (↑t) (g 0 t)
    refine (sum_subset_zero_on_sdiff (range_mono (by omega)) (by simp +contextual [G, Nat.mod_eq_of_lt, h, not_lt_of_ge]) fun t ht => ?_).symm
    --> t : ℕ;  ht : t ∈ range k  ⊢ f (↑t) (g 0 t) = f (↑t) (G ↑t)
    rw [mem_range] at ht
    --> ht : t < k
    simp [G, Nat.mod_eq_of_lt (show t < n by omega), ht]
  have e : tens 1 Z * uten a T ^ k - drive T 0 Z 0 μ a k = ∑ t ∈ range k, g 1 t := by
    refine Eq.trans (by simp [drive]) ((sum_range_sub' (fun t => drive T 0 Z 0 μ a t * uten a T ^ (k - t)) k).symm.trans
      (sum_congr rfl fun t ht => by simp [drive_step (mem_range.1 ht), g]))
  rw [eq_add_of_sub_eq e, Matrix.add_mul, map_add, map_add, fip_add_right, mul_add]
  --> ⊢ fip χ ((cyc n) ((tang A (ndag A l) a n k) ((∑ t ∈ range k, g 1 t) * (tens 1) W))) + fip χ ((cyc n) ((tang A (ndag A l) a n k) (drive T 0 Z 0 μ a k * (tens 1) W))) ≤ √C * (√(1.00005 * q) * √(fip χ ((kin (a * ↑n) n w) χ))) + √C * (ρ * ‖χ‖)
  gcongr
  --> ⊢ fip χ ((cyc n) ((tang A (ndag A l) a n k) ((∑ t ∈ range k, g 1 t) * (tens 1) W))) ≤ √C * (√(1.00005 * q) * √(fip χ ((kin (a * ↑n) n w) χ)))
  · refine le_trans (le_of_eq (congrArg _ ?_)) ((h.marker (L := a * n) hC hl hW hw G (fun t => ?_) χ).trans ?_)
    --> ⊢ (cyc n) … = ∑ x, ∑ t, X (t + (x + 1)) * (emb x) ((tang A (ndag A l) a n k) (G t * (tens 1) W))
    · refine (cyc_apply _).trans (sum_congr rfl fun x _ => ?_)
      --> x : ZMod n;  x✝ : x ∈ univ
      --> ⊢ (emb x) ((tang A (ndag A l) a n k) ((∑ t ∈ range k, g 1 t) * (tens 1) W)) = ∑ t, X (t + (x + 1)) * (emb x) ((tang A (ndag A l) a n k) (G t * (tens 1) W))
      rw [hs (fun t G => X (t + (x + 1)) * emb x (tang A (ndag A l) a n k (G * tens 1 W))) (by simp)]
      --> ⊢ … = ∑ t ∈ range k, X (↑t + (x + 1)) * (emb x) ((tang A (ndag A l) a n k) (g 0 t * (tens 1) W))
      bsimp [g, Matrix.sum_mul, smul_mul, Matrix.mul_assoc, emb_tang_ket, mul_smul_comm]
    --> t : ZMod n  ⊢ MLen k (G t)
    · unfold G; split
      --> h✝ : t.val < k  ⊢ MLen k (g 0 t.val)
      exacts [(((mlen_src _ 0).mul (MLen.uten.pow _)).smul _).cast, .zero]
    --> ⊢ √(fip χ ((kin (a * ↑n) n w) χ)) * √(C * (gr (wp l Γ) G * circ n fun j => κ.symb (khat2 (a * ↑n) n j)).trace) ≤ …
    suffices h : trace (gr (wp l Γ) G * circ n fun j => κ.symb (khat2 (a * n) n j)) ≤ 1.00005 * q by
      --> h : (gr (wp l Γ) G * circ n fun j => κ.symb (khat2 (a * ↑n) n j)).trace ≤ 1.00005 * q
      grw [h, Real.sqrt_mul hC]; /-> ⊢ √(fip χ ((kin (a * ↑n) n w) χ)) * (√C * √(1.00005 * q)) ≤ … -/ linarith only
    simp only [Kern.symb, ← circ_add, ← circ_sum, div_eq_mul_inv, ← circ_smul, mul_add, Finset.mul_sum, circ_const, Matrix.mul_smul,
      mul_one, trace_add, trace_sum, trace_smul, smul_eq_mul]
    --> ⊢ κ.c0 * (gr (wp l Γ) G).trace + ∑ x, 2 * κ.lam x * κ.c x * (gr (wp l Γ) G * circ n fun k => (κ.lam x ^ 2 + khat2 (a * ↑n) n k)⁻¹).trace ≤ 1.00005 * q
    grw [← hμ.2, mul_add, Finset.mul_sum univ]
    --> ⊢ … ≤ 1.00005 * (κ.c0 * (a * ∑ s ∈ range k, ip l Γ (μ a s) (μ a s))) + ∑ i, 1.00005 * (κ.c i * form (wp l Γ) (κ.lam i) a (drive T (κ.lam i) 0 μ 0 a) k)
    have hp := isPsd_wp hl hΓ
    --> hp : IsPsd (wp l Γ)
    refine add_le_add ?_ (sum_le_sum fun i _ => ?_)
    --> ⊢ κ.c0 * (gr (wp l Γ) G).trace ≤ 1.00005 * (κ.c0 * (a * ∑ s ∈ range k, ip l Γ (μ a s) (μ a s)))
    · rw [mul_left_comm, mul_le_mul_iff_right₀ κ.c0_pos, Finset.mul_sum, Finset.mul_sum]
      --> ⊢ (gr (wp l Γ) G).trace ≤ ∑ i ∈ range k, 1.00005 * (a * ip l Γ (μ a i) (μ a i))
      refine (hs (fun _ G => wp l Γ G G) (by simp)).trans_le (sum_le_sum fun t _ => ?_)
      --> t : ℕ;  x✝ : t ∈ range k  ⊢ ((wp l Γ) (g 0 t)) (g 0 t) ≤ 1.00005 * (a * ip l Γ (μ a t) (μ a t))
      bsimp [g, ← mul_assoc √a, Real.mul_self_sqrt ha.le]
      --> ⊢ a * ((wp l Γ) ((tens (ket 0 ^ t * ket 0)) (μ a t) * uten a T ^ (k - (t + 1)))) ((tens (ket 0 ^ t * ket 0)) (μ a t) * uten a T ^ (k - (t + 1))) ≤ 1.00005 * (a * ((ipB l Γ) (μ a t)) (μ a t))
      grw [hP _ (mlen_src t 0), wp_tens, ← pow_succ, real_inner_self_eq_norm_sq, norm_vac, psd_symm hΓ, ipB_apply]
      --> ⊢ a * (1.00001 * (1 ^ 2 * ip l Γ (μ a t) (μ a t))) ≤ 1.00005 * (a * ip l Γ (μ a t) (μ a t))
      linear_combination 4e-5 * a * ip_nonneg hl hΓ (μ a t)
    --> i : Fin κ.n;  x✝ : i ∈ univ
    --> ⊢ 2 * κ.lam i * κ.c i * (gr (wp l Γ) G * circ n fun k => (κ.lam i ^ 2 + khat2 (a * ↑n) n k)⁻¹).trace ≤ …
    have h0 := lam_pos κ i
    --> h0 : 0 < κ.lam i
    have := κ.c_pos i
    --> this : 0 < κ.c i
    have h1 := circle_form hp ha h0 (hlam i).le hm (by grw [← κ.lam_ge i]; rw [← hm] at hk; push_cast at hk; /-> hk : a * ↑k + 24 ≤ a * (↑k + ↑m)  ⊢ 12 ≤ a * (1 / 2) * ↑m -/ linarith)
      (fun t => drive T (κ.lam i) 0 μ 0 a t * uten a T ^ (k - t)) (g 0) (by simp [drive]) fun t ht => by
        --> t : ℕ;  ht : t < k
        --> ⊢ drive T (κ.lam i) 0 μ 0 a (t + 1) * uten a T ^ (k - (t + 1)) = (1 - a * κ.lam i) • (drive T (κ.lam i) 0 μ 0 a t * uten a T ^ (k - t)) + √a • g 0 t
        simp [drive_step ht, g, smul_smul, ha.le]
    --> h1 : 2 * κ.lam i * ((gr (wp l Γ) fun t => if t.val < k then g 0 t.val else 0) * circ n fun j => (κ.lam i ^ 2 + khat2 (a * ↑n) n j)⁻¹).trace ≤ 1.00003 * form (wp l Γ) (κ.lam i) a (fun t => drive T (κ.lam i) 0 μ 0 a t * uten a T ^ (k - t)) k
    unfold form at h1 ⊢
    --> h1 : … ≤ 1.00003 * (((wp l Γ) (… k)) ((fun t => drive T (κ.lam i) 0 μ 0 a t * uten a T ^ (k - t)) k) + 2 * κ.lam i * (a * ∑ t ∈ range k, ((wp l Γ) ((fun t => drive T (κ.lam i) 0 μ 0 a t * uten a T ^ (k - t)) t)) ((fun t => drive T (κ.lam i) 0 μ 0 a t * uten a T ^ (k - t)) t)))
    --> ⊢ … ≤ 1.00005 * (κ.c i * (((wp l Γ) (drive T (κ.lam i) 0 μ 0 a k)) (drive T (κ.lam i) 0 μ 0 a k) + 2 * κ.lam i * (a * ∑ t ∈ range k, ((wp l Γ) (drive T (κ.lam i) 0 μ 0 a t)) (drive T (κ.lam i) 0 μ 0 a t))))
    grw [hP _ (mlen_drive k), sum_le_sum fun t _ => hP t (mlen_drive t), ← Finset.mul_sum] at h1
    --> h1 : … ≤ 1.00003 * (1.00001 * ((wp l Γ) (drive T (κ.lam i) 0 μ 0 a k)) (drive T (κ.lam i) 0 μ 0 a k) + 2 * κ.lam i * (a * (1.00001 * ∑ i_1 ∈ range k, ((wp l Γ) (drive T (κ.lam i) 0 μ 0 a i_1)) (drive T (κ.lam i) 0 μ 0 a i_1))))
    generalize drive T (κ.lam i) 0 μ 0 a = H at *
    --> H : ℕ → Matrix D N Word
    --> h1 : … ≤ 1.00003 * (1.00001 * ((wp l Γ) (H k)) (H k) + 2 * κ.lam i * (a * (1.00001 * ∑ i ∈ range k, ((wp l Γ) (H i)) (H i))))
    --> ⊢ … ≤ 1.00005 * (κ.c i * (((wp l Γ) (H k)) (H k) + 2 * κ.lam i * (a * ∑ t ∈ range k, ((wp l Γ) (H t)) (H t))))
    linear_combination κ.c i * (h1 + 9.9997e-6 * (hp.2 (H k) + 2 * κ.lam i * a * sum_nonneg (s := range k) fun t _ => hp.2 (H t)))
  --> ⊢ fip χ ((cyc n) ((tang A (ndag A l) a n k) (drive T 0 Z 0 μ a k * (tens 1) W))) ≤ √C * (ρ * ‖χ‖)
  grw [fip_le, h.norm_le hC ((mlen_drive k).mul (.const W)), ← hμ.1, nrm, wp_mul_tens (mlen_drive k) (mlen_drive k),
    real_inner_self_eq_norm_sq, wp_mono_r hl hW]
  --> ⊢ ‖χ‖ * (√C * √(‖1‖ ^ 2 * ((wp l Γ) (drive T 0 Z 0 μ a k)) (drive T 0 Z 0 μ a k))) ≤ √C * (nrm (wp l Γ) (drive T 0 Z 0 μ a k) * ‖χ‖)
  simp [nrm, mul_comm ‖χ‖, mul_assoc]

end
end Phi.Ring
end

section -- Mpo.Asym
/-! Crude bounds, uniform in the lattice spacing `a = b²`: products of site tensors are `O(1)`,
and they change by `O(b)` when the continuum data do. -/

namespace Phi.Mpo
open Matrix Finset Fock
open scoped FockNorm RealInnerProductSpace
noncomputable section

/-- A lattice on the circle of length `L`, and a cutoff. -/
structure Cut (L : ℝ) where
  (n K : ℕ) (b : ℝ) (pos : 0 < b) (le_one : b ≤ 1) (vol : L / n = b ^ 2) (lt : K < n) (two : 2 ≤ n)

variable {L : ℝ} {e e' : ℕ}

instance Cut.neZero (t : Cut L) : NeZero t.n := ⟨t.lt.ne_bot⟩

theorem Cut.mul_eq (t : Cut L) : t.n * t.b ^ 2 = L := by rw [← t.vol, mul_div_cancel₀ _ (NeZero.ne _)]

theorem Cut.sqrt_eq (t : Cut L) : √(L / t.n) = t.b := by rw [t.vol, Real.sqrt_sq t.pos.le]

section
variable {E F G : Cut L → Type} [∀ t, SeminormedAddCommGroup (E t)] [∀ t, SeminormedAddCommGroup (F t)]
  [∀ t, SeminormedAddCommGroup (G t)] {f f' : ∀ t, E t} {g : ∀ t, F t} {u : ∀ t, G t}

def BigO (e : ℕ) (f : ∀ t, E t) : Prop := ∃ C ≥ 0, ∀ t, ‖f t‖ ≤ C * t.b ^ e

namespace BigO

theorem const {E : Type} [SeminormedAddCommGroup E] (x : E) : BigO 0 fun _ : Cut L => x := ⟨‖x‖, by simp⟩

theorem pow (e : ℕ) : BigO e fun t : Cut L => t.b ^ e := ⟨1, zero_le_one, fun t => by simp [abs_of_pos t.pos]⟩

theorem b : BigO 1 fun t : Cut L => t.b := by simpa using pow 1

theorem zero : BigO e fun t => (0 : E t) := ⟨0, by simp⟩

theorem of_le (hf : BigO e f) (h : ∀ t, ‖g t‖ ≤ ‖f t‖) : BigO e g :=
  hf.imp fun _ hC => ⟨hC.1, fun t => (h t).trans (hC.2 t)⟩

theorem congr (hf : BigO e f) (h : ∀ t, f' t = f t) : BigO e f' := funext h ▸ hf

theorem mono (hf : BigO e f) (h : e' ≤ e := by omega) : BigO e' f :=
  hf.imp fun _ hC => ⟨hC.1, fun t => (hC.2 t).trans (mul_le_mul_of_nonneg_left (pow_le_pow_of_le_one t.pos.le t.le_one h) hC.1)⟩

theorem of_le_mul (hf : BigO e f) (hg : BigO e' g) (h : ∀ t, ‖u t‖ ≤ ‖f t‖ * ‖g t‖) : BigO (e + e') u := by
  obtain ⟨C, h0, hC⟩ := hf
  --> C : ℝ;  h0 : C ≥ 0;  hC : ∀ (t : Cut L), ‖f t‖ ≤ C * t.b ^ e
  obtain ⟨D, h1, hD⟩ := hg
  --> D : ℝ;  h1 : D ≥ 0;  hD : ∀ (t : Cut L), ‖g t‖ ≤ D * t.b ^ e'
  exact ⟨C * D, mul_nonneg h0 h1, fun t => (h t).trans <|
    (mul_le_mul (hC t) (hD t) (norm_nonneg _) ((norm_nonneg _).trans (hC t))).trans_eq (by ring)⟩

theorem smul [∀ t, NormedSpace ℝ (E t)] {c : Cut L → ℝ} (hc : BigO e c) (hf : BigO e' f) :
    BigO (e + e') fun t => c t • f t := hc.of_le_mul hf fun _ => norm_smul_le _ _

theorem add (h : BigO e f) (h' : BigO e f') : BigO e fun t => f t + f' t := by
  obtain ⟨C, h0, hC⟩ := h
  --> C : ℝ;  h0 : C ≥ 0;  hC : ∀ (t : Cut L), ‖f t‖ ≤ C * t.b ^ e
  obtain ⟨D, h1, hD⟩ := h'
  --> D : ℝ;  h1 : D ≥ 0;  hD : ∀ (t : Cut L), ‖f' t‖ ≤ D * t.b ^ e
  exact ⟨C + D, add_nonneg h0 h1, fun t => add_mul C D _ ▸ norm_add_le_of_le (hC t) (hD t)⟩

theorem sub (h : BigO e f) (h' : BigO e f') : BigO e fun t => f t - f' t :=
  (h.add (h'.of_le fun _ => (norm_neg _).le)).congr fun _ => sub_eq_add_neg _ _

theorem sum {α : Type} (s : Finset α) {f : α → ∀ t, E t} (h : ∀ a, BigO e (f a)) : BigO e fun t => ∑ a ∈ s, f a t := by
  induction s using Finset.cons_induction with
  --> ⊢ BigO e fun t => ∑ a ∈ ∅, f a t
  | empty => exact zero
  --> a : α;  h✝ : a ∉ s;  ih : BigO e fun t => ∑ a ∈ s, f a t  ⊢ BigO e fun t => ∑ a ∈ cons a s h✝, f a t
  | cons a s _ ih => simpa only [sum_cons] using (h a).add ih

end BigO
end

/-- `O(b²) ket 0 + O(b) ket 1 + O(b) ket 2 + …` -/
inductive IsSite : (Cut L → Word) → Prop
  | vac {c : Cut L → ℝ} : BigO 2 c → IsSite fun t => c t • ket 0
  | occ (j : ℕ) {c : Cut L → ℝ} : BigO 1 c → IsSite fun t => c t • ket (j + 1)
  | add {f g} : IsSite f → IsSite g → IsSite fun t => f t + g t

theorem norm_cyc_ket_succ_le {n k : ℕ} [NeZero n] {g : Word} (hg : Len k g) (hk : k ≤ n) (j : ℕ) :
    ‖cyc n (ket (j + 1) * g)‖ ≤ √(j.factorial * (2 ^ j) ^ 2) * √n * ‖tilt 2 g‖ := by
  rw [norm_eq_sqrt_fip, norm_eq_sqrt_real_inner, ← Real.sqrt_mul (by positivity), ← Real.sqrt_mul (by positivity), ← nq_one]
  --> ⊢ √(nq (fun x => 1) ((cyc n) (ket (j + 1) * g))) ≤ √(↑j.factorial * (2 ^ j) ^ 2 * ↑n * ⟪(tilt 2) g, (tilt 2) g⟫)
  simp only [cyc_apply, emb_ket_mul, pow_succ' _ j, mul_assoc]
  --> ⊢ √(nq (fun x => 1) (∑ x, MvPolynomial.X x * (MvPolynomial.X x ^ j * (emb (x + 1)) g))) ≤ √(↑j.factorial * ((2 ^ j) ^ 2 * (↑n * ⟪(tilt 2) g, (tilt 2) g⟫)))
  refine Real.sqrt_le_sqrt <| (nq_sum_X_mul_le (fun _ => zero_le_one) _).trans <|
    (sum_le_card_nsmul _ _ (j.factorial * ((2 ^ j) ^ 2 * ⟪tilt 2 g, tilt 2 g⟫)) fun x _ => ?_).trans_eq (by simp; /-> ⊢ ↑n * (↑j.factorial * ((2 ^ j) ^ 2 * ‖(tilt 2) g‖ ^ 2)) = ↑j.factorial * ((2 ^ j) ^ 2 * (↑n * ‖(tilt 2) g‖ ^ 2)) -/ ring)
  --> x : ZMod n;  x✝ : x ∈ univ
  --> ⊢ nq (fun k => 1 * (↑k + 1)) … ≤ ↑j.factorial * ((2 ^ j) ^ 2 * ⟪(tilt 2) g, (tilt 2) g⟫)
  refine (nq_mul_le _ (MvPolynomial.isHomogeneous_X_pow x j) fun _ => by positivity).trans ?_
  --> ⊢ fip (MvPolynomial.X x ^ j) (MvPolynomial.X x ^ j) * nq (fun k => 1 * (↑(k + j) + 1) * ↑((k + j).choose j)) ((emb (x + 1)) g) ≤ …
  rw [fip_X_pow, if_pos rfl, ← fip_emb (x + 1) (hg.tilt 2) (hg.tilt 2) hk, emb_tilt, fip_funN_self,
    ← nq_const_mul _ _ (_ ^ 2)]
  --> ⊢ ↑j.factorial * … ≤ ↑j.factorial * nq (fun k => (2 ^ j) ^ 2 * (2 ^ k) ^ 2) ((emb (x + 1)) g)
  refine mul_le_mul_of_nonneg_left (nq_mono _ fun k => ?_) (by positivity)
  --> hg : Len k✝ g;  hk : k✝ ≤ n  ⊢ 1 * (↑(k + j) + 1) * ↑((k + j).choose j) ≤ (2 ^ j) ^ 2 * (2 ^ k) ^ 2
  rw [one_mul, ← mul_pow, ← pow_add, add_comm j, sq]
  --> ⊢ (↑(k + j) + 1) * ↑((k + j).choose j) ≤ 2 ^ (k + j) * 2 ^ (k + j)
  exact mod_cast Nat.mul_le_mul Nat.lt_two_pow_self (Nat.choose_le_two_pow _ _)

namespace IsSite
variable {f g : Cut L → Word} {c : Cut L → ℝ}

theorem congr (hf : IsSite f) (h : ∀ t, g t = f t) : IsSite g := funext h ▸ hf

theorem any (j : ℕ) (h : BigO 2 c) : IsSite fun t => c t • ket j := by
  cases j; /-> ⊢ IsSite fun t => c t • ket 0 -/ exacts [vac h, occ _ h.mono]

theorem zero : IsSite fun _ : Cut L => 0 := (vac .zero).congr (by simp)

theorem smul (hc : BigO 0 c) (h : IsSite f) : IsSite fun t => c t • f t := by
  induction h with
  --> h : BigO 2 c✝  ⊢ IsSite fun t => c t • (fun t => c✝ t • ket 0) t
  | vac h => exact (vac (hc.smul h)).congr fun _ => smul_smul ..
  --> j : ℕ;  h : BigO 1 c✝  ⊢ IsSite fun t => c t • (fun t => c✝ t • ket (j + 1)) t
  | occ j h => exact (occ j (hc.smul h)).congr fun _ => smul_smul ..
  --> a✝¹ : IsSite f✝;  a✝ : IsSite g✝;  h : IsSite fun t => c t • f✝ t;  h' : IsSite fun t => c t • g✝ t
  --> ⊢ IsSite fun t => c t • (fun t => f✝ t + g✝ t) t
  | add _ _ h h' => exact (h.add h').congr fun _ => smul_add ..

theorem len (h : IsSite f) (t : Cut L) : Len 1 (f t) := by
  induction h with
  --> a✝¹ : IsSite f✝;  a✝ : IsSite g✝;  h : Len 1 (f✝ t);  h' : Len 1 (g✝ t)
  --> ⊢ Len 1 ((fun t => f✝ t + g✝ t) t)
  | add _ _ h h' => exact h.add h'
  | _ => exact .smul _ (.ket _)

theorem tilt (h : IsSite f) (c : ℝ) : IsSite fun t => tilt c (f t) := by
  induction h with
  --> c✝ : Cut L → ℝ;  h : BigO 2 c✝  ⊢ IsSite fun t => (Mpo.tilt c) ((fun t => c✝ t • ket 0) t)
  | vac h => exact (vac h).congr (by simp)
  --> j : ℕ;  c✝ : Cut L → ℝ;  h : BigO 1 c✝
  --> ⊢ IsSite fun t => (Mpo.tilt c) ((fun t => c✝ t • ket (j + 1)) t)
  | occ j h => exact (occ j (h.smul (.const (c ^ (j + 1))))).congr (by simp [smul_smul])
  --> a✝¹ : IsSite f✝;  a✝ : IsSite g✝;  h : IsSite fun t => (Mpo.tilt c) (f✝ t)
  --> h' : IsSite fun t => (Mpo.tilt c) (g✝ t)  ⊢ IsSite fun t => (Mpo.tilt c) ((fun t => f✝ t + g✝ t) t)
  | add _ _ h h' => exact (h.add h').congr (by simp)

theorem bigO (h : IsSite f) : BigO 1 f ∧ BigO 2 fun t => ⟪ket 0, f t⟫ := by
  induction h with
  --> c✝ : Cut L → ℝ;  h : BigO 2 c✝
  --> ⊢ (BigO 1 fun t => c✝ t • ket 0) ∧ BigO 2 fun t => ⟪ket 0, (fun t => c✝ t • ket 0) t⟫
  | vac h => exact ⟨(h.smul (.const _)).mono, h.congr (by simp [inner_smul_right])⟩
  --> j : ℕ;  c✝ : Cut L → ℝ;  h : BigO 1 c✝
  --> ⊢ (BigO 1 fun t => c✝ t • ket (j + 1)) ∧ BigO 2 fun t => ⟪ket 0, (fun t => c✝ t • ket (j + 1)) t⟫
  | occ j h => exact ⟨h.smul (.const _), BigO.zero.congr (by simp [inner_smul_right])⟩
  --> a✝¹ : IsSite f✝;  a✝ : IsSite g✝;  h : BigO 1 f✝ ∧ BigO 2 fun t => ⟪ket 0, f✝ t⟫
  --> h' : BigO 1 g✝ ∧ BigO 2 fun t => ⟪ket 0, g✝ t⟫
  --> ⊢ (BigO 1 fun t => f✝ t + g✝ t) ∧ BigO 2 fun t => ⟪ket 0, (fun t => f✝ t + g✝ t) t⟫
  | add _ _ h h' => exact ⟨h.1.add h'.1, (h.2.add h'.2).congr fun _ => inner_add_right ..⟩

theorem cyc (h : IsSite f) {k : Cut L → ℕ} (hk : ∀ t, k t ≤ t.n) (hl : ∀ t, Len (k t) (g t))
    (hg : ∀ c, BigO e fun t => Mpo.tilt c (g t)) : BigO e fun t => cyc t.n (f t * g t) := by
  induction h with
  --> a✝¹ : IsSite f✝;  a✝ : IsSite g✝;  h : BigO e fun t => (Mpo.cyc t.n) (f✝ t * g t)
  --> h' : BigO e fun t => (Mpo.cyc t.n) (g✝ t * g t)
  --> ⊢ BigO e fun t => (Mpo.cyc t.n) ((fun t => f✝ t + g✝ t) t * g t)
  | add _ _ h h' => exact (h.add h').congr (by simp [add_mul])
  | @vac c h =>
    --> c : Cut L → ℝ;  h : BigO 2 c  ⊢ BigO e fun t => (Mpo.cyc t.n) ((fun t => c t • ket 0) t * g t)
    obtain ⟨C, h0, hC⟩ := h
    --> C : ℝ;  h0 : C ≥ 0;  hC : ∀ (t : Cut L), ‖c t‖ ≤ C * t.b ^ 2
    refine (BigO.of_le_mul (.const (C * L)) (hg 1) fun t => ?_).mono
    --> t : Cut L  ⊢ ‖(Mpo.cyc t.n) ((fun t => c t • ket 0) t * g t)‖ ≤ ‖C * L‖ * ‖(Mpo.tilt 1) (g t)‖
    have : ‖Mpo.cyc t.n (ket 0 * g t)‖ ≤ t.n * ‖Mpo.tilt 1 (g t)‖ := by
      rw [cyc_apply, ← norm_emb 0 ((hl t).tilt 1) (hk t), emb_tilt]
      --> ⊢ ‖∑ x, (emb x) (ket 0 * g t)‖ ≤ ↑t.n * ‖(funN fun x => 1 ^ x) ((emb 0) (g t))‖
      exact (norm_sum_le _ _).trans (by simp [emb_ket_mul, norm_emb _ (hl t) (hk t)])
    rw [smul_mul_assoc, map_smul, norm_smul]
    --> ⊢ ‖c t‖ * ‖(Mpo.cyc t.n) (ket 0 * g t)‖ ≤ ‖C * L‖ * ‖(Mpo.tilt 1) (g t)‖
    grw [this, hC t, ← Real.le_norm_self]
    --> ⊢ C * t.b ^ 2 * (↑t.n * ‖(Mpo.tilt 1) (g t)‖) ≤ C * L * ‖(Mpo.tilt 1) (g t)‖
    linear_combination C * ‖Mpo.tilt 1 (g t)‖ * t.mul_eq
  | @occ j c h =>
    --> j : ℕ;  c : Cut L → ℝ;  h : BigO 1 c
    --> ⊢ BigO e fun t => (Mpo.cyc t.n) ((fun t => c t • ket (j + 1)) t * g t)
    obtain ⟨C, h0, hC⟩ := h
    --> C : ℝ;  h0 : C ≥ 0;  hC : ∀ (t : Cut L), ‖c t‖ ≤ C * t.b ^ 1
    refine (BigO.of_le_mul (.const (C * √(j.factorial * (2 ^ j) ^ 2) * √L)) (hg 2) fun t => ?_).mono
    --> t : Cut L  ⊢ ‖…‖ ≤ ‖C * √(↑j.factorial * (2 ^ j) ^ 2) * √L‖ * ‖(Mpo.tilt 2) (g t)‖
    rw [smul_mul_assoc, map_smul, norm_smul]
    --> ⊢ ‖c t‖ * ‖(Mpo.cyc t.n) (ket (j + 1) * g t)‖ ≤ ‖C * √(↑j.factorial * (2 ^ j) ^ 2) * √L‖ * ‖(Mpo.tilt 2) (g t)‖
    grw [norm_cyc_ket_succ_le (hl t) (hk t), hC t, ← Real.le_norm_self, ← t.sqrt_eq, Real.sqrt_div' _ t.n.cast_nonneg]
    --> ⊢ C * (√L / √↑t.n) ^ 1 * (√(↑j.factorial * (2 ^ j) ^ 2) * √↑t.n * ‖(Mpo.tilt 2) (g t)‖) ≤ … * ‖(Mpo.tilt 2) (g t)‖
    have := NeZero.pos t.n
    --> this : 0 < t.n
    exact le_of_eq (by field_simp)

end IsSite

variable {l m r D M : Type} [Fintype D] [DecidableEq D] [Fintype M] [DecidableEq M] {k k' : Cut L → ℕ}

def MSite (S : Cut L → Matrix l r Word) : Prop := ∀ i j, IsSite (S · i j)

def MUnit (P : Cut L → Matrix D D Word) : Prop := MSite fun t => P t - tens (ket 0) 1

def MNear (P P' : Cut L → Matrix l r Word) : Prop := MSite fun t => t.b⁻¹ • (P t - P' t)

theorem MNear.site {S S' : Cut L → Matrix l r Word} (h : MNear S S') (h' : MSite S') : MSite S :=
  fun i j => (((h i j).smul BigO.b.mono).add (h' i j)).congr fun t => by simp [t.pos.ne']

theorem MNear.unit {P P' : Cut L → Matrix D D Word} (h : MNear P P') (h' : MUnit P') : MUnit P :=
  MNear.site (by simpa [MNear] using h) h'

theorem MSite.dten (T : Ten l r) : MSite fun t : Cut L => dten (L / t.n) T := fun i j =>
  ((IsSite.vac ((BigO.pow 2).smul (.const (T.1 i j)))).add (.occ 0 (BigO.b.smul (.const (T.2 i j))))).congr fun t => by
    --> ⊢ (fun t => (Mpo.dten (L / ↑t.n)) T) t i j = (t.b ^ 2 • T.1 i j) • ket 0 + (t.b • T.2 i j) • ket (0 + 1)
    simp only [dten_eq, t.sqrt_eq]; rw [t.vol]; /-> ⊢ ((tens (ket 0)) (t.b ^ 2 • T.1) + (tens (ket 1)) (t.b • T.2)) i j = … -/ rfl

theorem MUnit.uten (A : Ten D D) : MUnit fun t : Cut L => uten (L / t.n) A := by
  simpa [MUnit, Mpo.uten] using MSite.dten A

/-- Segments of length `k` and size `O(b ^ e)`, with any exponential weight. -/
structure Seg (k : Cut L → ℕ) (e : ℕ) (F : Cut L → Matrix l r Word) : Prop where
  len : ∀ t, MLen (k t) (F t)
  bigO : ∀ i j c, BigO e fun t => tilt c (F t i j)

def Close (k : Cut L → ℕ) (F G : Cut L → Matrix l r Word) : Prop := Seg k 0 G ∧ Seg k 1 fun t => F t - G t

variable {F G : Cut L → Matrix l r Word} {F' G' : Cut L → Matrix r m Word}

namespace Seg

theorem congr (hF : Seg k e F) (h : ∀ t, G t = F t) : Seg k e G := funext h ▸ hF

theorem mono (hF : Seg k e F) (h : e' ≤ e := by omega) : Seg k e' F := ⟨hF.1, fun i j c => (hF.2 i j c).mono⟩

theorem const {k : ℕ} {P : Matrix l r Word} (h : MLen k P) : Seg (fun _ : Cut L => k) 0 fun _ => P :=
  ⟨fun _ => h, fun _ _ _ => .const _⟩

theorem add (hF : Seg k e F) (hG : Seg k e G) : Seg k e fun t => F t + G t :=
  ⟨fun t => (hF.1 t).add (hG.1 t), fun i j c => ((hF.2 i j c).add (hG.2 i j c)).congr fun _ => map_add ..⟩

theorem smul {c : Cut L → ℝ} (hc : BigO e c) (hF : Seg k e' F) : Seg k (e + e') fun t => c t • F t :=
  ⟨fun t => (hF.1 t).smul _, fun i j c => (hc.smul (hF.2 i j c)).congr (by simp)⟩

theorem mul [Fintype r] (h : Seg k e F) (h' : Seg k' e' F') : Seg (fun t => k t + k' t) (e + e') fun t => F t * F' t := by
  refine ⟨fun t => (h.1 t).mul (h'.1 t), fun i j c => ?_⟩
  --> i : l;  j : m;  c : ℝ  ⊢ BigO (e + e') fun t => (tilt c) ((F t * F' t) i j)
  simp only [mul_apply, map_sum, map_mul]
  --> ⊢ BigO (e + e') fun t => ∑ x, (tilt c) (F t i x) * (tilt c) (F' t x j)
  exact .sum _ fun x => (h.2 i x c).of_le_mul (h'.2 x j c) fun t => (((h.1 t i x).tilt c).norm_mul _).le

theorem trace [Fintype l] {F : Cut L → Matrix l l Word} (h : Seg k e F) (c : ℝ) : BigO e fun t => tilt c (F t).trace :=
  (BigO.sum _ fun i => h.2 i i c).congr fun _ => map_sum ..

theorem cyc [Fintype l] [Fintype r] {S : Cut L → Matrix r l Word} (h : Seg k e F) (hk : ∀ t, k t ≤ t.n) (hS : MSite S) :
    BigO e fun t => cyc t.n (S t * F t).trace := by
  simp only [Matrix.trace, Matrix.diag, mul_apply, map_sum]
  --> ⊢ BigO e fun t => ∑ x, ∑ x_1, (Mpo.cyc t.n) (S t x x_1 * F t x_1 x)
  exact .sum _ fun i => .sum _ fun j => (hS i j).cyc hk (h.1 · j i) (h.2 j i)

end Seg

theorem MSite.seg (h : MSite F) : Seg (fun _ => 1) 1 F := ⟨fun t i j => (h i j).len t, fun i j c => ((h i j).tilt c).bigO.1⟩

theorem Close.seg (h : Close k F G) : Seg k 0 F := (h.1.add h.2.mono).congr (by simp)

theorem Close.mul [Fintype r] (h : Close k F G) (h' : Close k' F' G') :
    Close (fun t => k t + k' t) (fun t => F t * F' t) fun t => G t * G' t :=
  ⟨h.1.mul h'.1, ((h.2.mul h'.seg).add (h.1.mul h'.2)).congr (by simp [Matrix.mul_sub, Matrix.sub_mul])⟩

theorem Close.cyc [Fintype l] [Fintype r] {S S' : Cut L → Matrix r l Word} (h : Close k F G) (hk : ∀ t, k t ≤ t.n)
    (hS : MNear S S') (hS' : MSite S') : (BigO 0 fun t => cyc t.n (S' t * G t).trace) ∧
      BigO 1 fun t => cyc t.n (S t * F t).trace - cyc t.n (S' t * G t).trace :=
  ⟨h.1.cyc hk hS', (((h.seg.smul .b).cyc hk hS).add (h.2.cyc hk hS')).congr fun t => by
    --> ⊢ (Mpo.cyc t.n) (S t * F t).trace - (Mpo.cyc t.n) (S' t * G t).trace = (Mpo.cyc t.n) (t.b⁻¹ • (S t - S' t) * t.b • F t).trace + (Mpo.cyc t.n) (S' t * (F t - G t)).trace
    simp [Matrix.mul_sub, Matrix.sub_mul, t.pos.ne']⟩

theorem abs_pow_apply_le {T : Matrix D D ℝ} {ε : ℝ} (h : ∑ i, ∑ j, |(T - 1) i j| ≤ ε) (d : ℕ) (i j : D) :
    |(T ^ d) i j| ≤ Real.exp ε ^ d := by
  induction d generalizing i with
  --> ⊢ |(T ^ 0) i j| ≤ Real.exp ε ^ 0
  | zero => by_cases h : i = j <;> simp [h]
  | succ d ih =>
    --> ih : ∀ (i : D), |(T ^ d) i j| ≤ Real.exp ε ^ d  ⊢ |(T ^ (d + 1)) i j| ≤ Real.exp ε ^ (d + 1)
    rw [show T ^ (d + 1) = (T - 1) * T ^ d + T ^ d by simp [sub_mul, pow_succ'], Matrix.add_apply, mul_apply, pow_succ']
    --> ⊢ |∑ j_1, (T - 1) i j_1 * (T ^ d) j_1 j + (T ^ d) i j| ≤ Real.exp ε * Real.exp ε ^ d
    have h1 := (single_le_sum (fun _ _ => by positivity) (mem_univ i)).trans h
    --> h1 : ∑ j, |(T - 1) i j| ≤ ε
    calc _ ≤ ∑ x, |(T - 1) i x| * Real.exp ε ^ d + Real.exp ε ^ d := by
          grw [abs_add_le, abs_sum_le_sum_abs, ih]; simp only [abs_mul]; gcongr; /-> x : D;  a✝ : x ∈ univ  ⊢ |(T ^ d) x j| ≤ Real.exp ε ^ d -/ apply ih
      _ ≤ _ := by rw [← sum_mul, ← add_one_mul]; /-> ⊢ (∑ i_1, |(T - 1) i i_1| + 1) * Real.exp ε ^ d ≤ Real.exp ε * Real.exp ε ^ d -/ grw [h1, Real.add_one_le_exp]

namespace MUnit
variable {P P' : Cut L → Matrix D D Word}

theorem close (h : MUnit P) : Close (fun _ => 1) P fun _ => tens (ket 0) 1 := ⟨.const (.tens (.ket 0) _), h.seg⟩

theorem len (h : MUnit P) (t : Cut L) : MLen 1 (P t) := h.close.seg.len t

theorem bigO_pow (h : MUnit P) (hk : ∀ t, k t ≤ t.n) (i j : D) : BigO 0 fun t => (P t ^ k t) i j := by
  obtain ⟨C, h0, hC⟩ : BigO 2 fun t => ∑ i, ∑ j, |(tm (P t) (P t) - 1) i j| := by
    refine .sum _ fun i => .sum _ fun j => ?_
    --> i j : D × D  ⊢ BigO 2 fun t => |(tm (P t) (P t) - 1) i j|
    obtain ⟨h1, h2⟩ := (h i.1 j.1).bigO
    --> h1 : BigO 1 fun x => (fun t => P t - (tens (ket 0)) 1) x i.1 j.1
    --> h2 : BigO 2 fun t => ⟪ket 0, (fun t => P t - (tens (ket 0)) 1) t i.1 j.1⟫
    obtain ⟨h3, h4⟩ := (h i.2 j.2).bigO
    --> h3 : BigO 1 fun x => (fun t => P t - (tens (ket 0)) 1) x i.2 j.2
    --> h4 : BigO 2 fun t => ⟪ket 0, (fun t => P t - (tens (ket 0)) 1) t i.2 j.2⟫
    refine (((h1.of_le_mul h3 fun _ => norm_inner_le_norm (𝕜 := ℝ) _ _).add (h2.smul (.const ((1 : Matrix D D ℝ) i.2 j.2)))).add
      (h4.smul (.const ((1 : Matrix D D ℝ) i.1 j.1)))).of_le fun t => ((abs_abs _).trans (congrArg _ ?_)).le
    --> t : Cut L
    --> ⊢ (tm (P t) (P t) - 1) i j = ⟪(fun t => P t - (tens (ket 0)) 1) t i.1 j.1, (fun t => P t - (tens (ket 0)) 1) t i.2 j.2⟫ + ⟪ket 0, (fun t => P t - (tens (ket 0)) 1) t i.1 j.1⟫ • 1 i.2 j.2 + ⟪ket 0, (fun t => P t - (tens (ket 0)) 1) t i.2 j.2⟫ • 1 i.1 j.1
    rw [← one_kronecker_one]
    --> ⊢ (tm (P t) (P t) - kroneckerMap (fun x1 x2 => x1 * x2) 1 1) i j = …
    simp only [Matrix.sub_apply, kroneckerMap_apply, tm_apply, tens_apply, inner_sub_left, inner_sub_right,
      real_inner_smul_left, real_inner_smul_right, real_inner_comm (ket 0), inner_ket]
    --> ⊢ ⟪P t i.1 j.1, P t i.2 j.2⟫ - 1 i.1 j.1 * 1 i.2 j.2 = ⟪P t i.1 j.1, P t i.2 j.2⟫ - 1 i.1 j.1 * ⟪ket 0, P t i.2 j.2⟫ - (1 i.2 j.2 * ⟪ket 0, P t i.1 j.1⟫ - 1 i.2 j.2 * (1 i.1 j.1 * if True then ↑(Nat.factorial 0) else 0)) + (⟪ket 0, P t i.1 j.1⟫ - 1 i.1 j.1 * if True then ↑(Nat.factorial 0) else 0) • 1 i.2 j.2 + (⟪ket 0, P t i.2 j.2⟫ - 1 i.2 j.2 * if True then ↑(Nat.factorial 0) else 0) • 1 i.1 j.1
    simp; /-> ⊢ … = … - (1 i.2 j.2 * ⟪ket 0, P t i.1 j.1⟫ - 1 i.2 j.2 * 1 i.1 j.1) + (⟪ket 0, P t i.1 j.1⟫ - 1 i.1 j.1) * 1 i.2 j.2 + (⟪ket 0, P t i.2 j.2⟫ - 1 i.2 j.2) * 1 i.1 j.1 -/ ring
  refine ⟨√(Real.exp (C * L)), by positivity, fun t => ?_⟩
  --> t : Cut L  ⊢ ‖(fun t => (P t ^ k t) i j) t‖ ≤ √(Real.exp (C * L)) * t.b ^ 0
  have := le_of_abs_le (abs_pow_apply_le (le_of_abs_le (hC t)) (k t) (i, i) (j, j))
  --> this : (tm (P t) (P t) ^ k t) (i, i) (j, j) ≤ Real.exp (C * t.b ^ 2) ^ k t
  rw [← tm_pow_pow (h.len t) (h.len t), ← Real.exp_nat_mul] at this
  --> this : tm (P t ^ k t) (P t ^ k t) (i, i) (j, j) ≤ Real.exp (↑(k t) * (C * t.b ^ 2))
  rw [pow_zero, mul_one, norm_eq_sqrt_real_inner]
  --> ⊢ √⟪(fun t => (P t ^ k t) i j) t, (fun t => (P t ^ k t) i j) t⟫ ≤ √(Real.exp (C * L))
  refine Real.sqrt_le_sqrt (this.trans ?_)
  --> ⊢ Real.exp (↑(k t) * (C * t.b ^ 2)) ≤ Real.exp (C * L)
  grw [hk t, mul_left_comm, t.mul_eq]

theorem pow (h : MUnit P) (hk : ∀ t, k t ≤ t.n) : Seg k 0 fun t => P t ^ k t := by
  refine ⟨fun t => (h.len t).pow _, fun i j c => ?_⟩
  --> i j : D;  c : ℝ  ⊢ BigO 0 fun t => (tilt c) ((P t ^ k t) i j)
  have : MUnit fun t => (tilt c).mapMatrix (P t) := fun i j => ((h i j).tilt c).congr (by simp)
  exact (this.bigO_pow hk i j).congr fun t => by rw [← map_pow]; /-> t : Cut L  ⊢ (tilt c) ((P t ^ k t) i j) = (tilt c).mapMatrix (P t ^ k t) i j -/ rfl

theorem blocks {B : Cut L → Matrix M M Word} {E : Cut L → Matrix M D Word} (hB : MUnit B) (hE : MSite E) (h : MUnit P) :
    MUnit fun t => fromBlocks (B t) (E t) 0 (P t) := by
  rintro (i | i) (j | j)
  --> i j : M
  --> ⊢ IsSite fun x => (fun t => (fun t => fromBlocks (B t) (E t) 0 (P t)) t - (tens (ket 0)) 1) x (Sum.inl i) (Sum.inl j)
  · simpa [one_apply] using hB i j
  --> i : M;  j : D
  --> ⊢ IsSite fun x => (fun t => (fun t => fromBlocks (B t) (E t) 0 (P t)) t - (tens (ket 0)) 1) x (Sum.inl i) (Sum.inr j)
  · simpa using hE i j
  --> i : D;  j : M
  --> ⊢ IsSite fun x => (fun t => (fun t => fromBlocks (B t) (E t) 0 (P t)) t - (tens (ket 0)) 1) x (Sum.inr i) (Sum.inl j)
  · simpa using .zero
  --> i j : D
  --> ⊢ IsSite fun x => (fun t => (fun t => fromBlocks (B t) (E t) 0 (P t)) t - (tens (ket 0)) 1) x (Sum.inr i) (Sum.inr j)
  · simpa [one_apply] using h i j

end MUnit

/-- The Duhamel sum. -/
def duh (B : Matrix M M Word) (E : Matrix M D Word) (A : Matrix D D Word) (K : ℕ) : Matrix M D Word :=
  ∑ d ∈ range K, B ^ d * E * A ^ (K - (d + 1))

section
variable (B : Matrix M M Word) (E : Matrix M D Word) (A : Matrix D D Word) (K : ℕ)

@[simp] theorem duh_zero : duh B E A 0 = 0 := rfl

theorem duh_succ : duh B E A (K + 1) = B * duh B E A K + E * A ^ K := by
  simp [duh, sum_range_succ', Matrix.mul_sum, pow_succ', Matrix.mul_assoc]

theorem blocks_pow : fromBlocks B E 0 A ^ K = fromBlocks (B ^ K) (duh B E A K) 0 (A ^ K) := by
  induction K <;> simp [pow_succ', duh_succ, fromBlocks_multiply, *]

theorem duh_telescope : duh B (B * E - E * A) A K = B ^ K * E - E * A ^ K := by
  induction K <;> simp [pow_succ', duh_succ, Matrix.mul_sub, Matrix.sub_mul, Matrix.mul_assoc, *]

end

variable {P P' : Cut L → Matrix D D Word} {B B' : Cut L → Matrix M M Word} {E E' : Cut L → Matrix M D Word}

theorem Seg.corner {l' r' : Type} {F : Cut L → Matrix (l ⊕ l') (r' ⊕ r) Word} (h : Seg k e F) :
    Seg k e fun t => (F t).toBlocks₁₂ := ⟨fun t _ _ => h.1 t _ _, fun _ _ => h.2 _ _⟩

theorem MNear.pow (h : MNear P P') (h' : MUnit P') (hk : ∀ t, k t ≤ t.n) :
    Close k (fun t => P t ^ k t) fun t => P' t ^ k t := by
  refine ⟨h'.pow hk, ((((h.unit h').blocks h h').pow hk).corner.smul .b).congr fun t => ?_⟩
  --> t : Cut L
  --> ⊢ (fun t => P t ^ k t) t - (fun t => P' t ^ k t) t = t.b • (fromBlocks (P t) (t.b⁻¹ • (P t - P' t)) 0 (P' t) ^ k t).toBlocks₁₂
  have := duh_telescope (P t) (t.b⁻¹ • 1) (P' t) (k t)
  --> this : duh (P t) (P t * t.b⁻¹ • 1 - t.b⁻¹ • 1 * P' t) (P' t) (k t) = P t ^ k t * t.b⁻¹ • 1 - t.b⁻¹ • 1 * P' t ^ k t
  simp only [mul_smul_comm, smul_mul_assoc, mul_one, one_mul, ← smul_sub] at this
  --> this : duh (P t) (t.b⁻¹ • (P t - P' t)) (P' t) (k t) = t.b⁻¹ • (P t ^ k t - P' t ^ k t)
  simp [blocks_pow, this, t.pos.ne']

theorem MNear.duh (hB : MNear B B') (hB' : MUnit B') (hE : MNear E E') (hE' : MSite E') (h : MNear P P') (h' : MUnit P')
    (hk : ∀ t, k t ≤ t.n) : Close k (fun t => duh (B t) (E t) (P t) (k t)) fun t => duh (B' t) (E' t) (P' t) (k t) := by
  have : MNear (fun t => fromBlocks (B t) (E t) 0 (P t)) fun t => fromBlocks (B' t) (E' t) 0 (P' t) := by
    rintro (i | i) (j | j)
    --> i j : M
    --> ⊢ IsSite fun x => (fun t => t.b⁻¹ • (… t - (fun t => fromBlocks (B' t) (E' t) 0 (P' t)) t)) x (Sum.inl i) (Sum.inl j)
    exacts [hB i j, hE i j, by simpa using .zero, h i j]
  obtain ⟨h1, h2⟩ := this.pow (hB'.blocks hE' h') hk
  --> h1 : Seg k 0 fun t => fromBlocks (B' t) (E' t) 0 (P' t) ^ k t
  --> h2 : Seg k 1 fun t => (fun t => fromBlocks (B t) (E t) 0 (P t) ^ k t) t - (fun t => fromBlocks (B' t) (E' t) 0 (P' t) ^ k t) t
  simp only [blocks_pow] at h1 h2
  --> h1 : Seg k 0 fun t => fromBlocks (B' t ^ k t) (Mpo.duh (B' t) (E' t) (P' t) (k t)) 0 (P' t ^ k t)
  --> h2 : Seg k 1 fun t => fromBlocks (B t ^ k t) (Mpo.duh (B t) (E t) (P t) (k t)) 0 (P t ^ k t) - fromBlocks (B' t ^ k t) (Mpo.duh (B' t) (E' t) (P' t) (k t)) 0 (P' t ^ k t)
  exact ⟨h1.corner, h2.corner⟩

theorem twoSite_sum_eq {n K : ℕ} [NeZero n] (h : K < n) (S : Matrix D M Word) (B : Matrix M M Word) (E : Matrix M D Word)
    (A : Matrix D D Word) : ∑ d ∈ range K, cyc n (trace (S * B ^ d * E * A ^ (n - 2 - d))) =
      cyc n (trace (S * (duh B E A K * A ^ (n - 1 - K)))) := by
  simp only [duh, Matrix.sum_mul, Matrix.mul_sum, trace_sum, map_sum, Matrix.mul_assoc, ← pow_add]
  --> ⊢ ∑ x ∈ range K, (cyc n) (S * (B ^ x * (E * A ^ (n - 2 - x)))).trace = ∑ x ∈ range K, (cyc n) (S * (B ^ x * (E * A ^ (K - (x + 1) + (n - 1 - K))))).trace
  exact sum_congr rfl fun d hd => by rw [show n - 2 - d = K - (d + 1) + (n - 1 - K) by rw [mem_range] at hd; /-> d : ℕ;  hd : d < K -/ omega]

end
end Phi.Mpo
end

section -- Ring.Cut
/-! Cutting off the pending states, and gauge transformations. -/

namespace Phi.Ring
open Matrix Mpo St Filter Topology
open scoped MatrixOrder FockNorm
noncomputable section

variable {D M N : Type} [Fintype D] [DecidableEq D] [Fintype M] [DecidableEq M] [Fintype N] [DecidableEq N]
  {A : Ten D D} {B : Ten M M} {E : Ten M D} {T : Ten N N} {l r : Matrix D D ℝ} {Γ : Matrix (M ⊕ D) (M ⊕ D) ℝ}
  {X : Matrix D N ℝ} {W : Matrix N D ℝ} {a b η C L ε : ℝ} {n k : ℕ} [NeZero n]

def sec (T : Ten N N) (a : ℝ) (X : Matrix D N ℝ) (k : ℕ) (W : Matrix N D ℝ) := tens 1 X * uten a T ^ k * tens 1 W

theorem mlen_sec : MLen k (sec T a X k W) := (((MLen.const X).mul (MLen.uten.pow k)).mul (.const W)).cast

theorem mlen_pad (k j) : MLen (k + j) (sec T a X k W * uten a A ^ j) := mlen_sec.mul (MLen.uten.pow j)

variable (D M) in
def proj : Matrix D (M ⊕ D) ℝ := fromCols 0 1

def incl : Matrix (M ⊕ D) D ℝ := fromRows 0 1

theorem nrm_proj {F} (hΓ : IsGram (hat B E A) r Γ) (hF : MLen k F) : nrm (wp l r) F = nrm (wp l Γ) (F * tens 1 (proj D M)) := by
  rw [nrm, nrm, wp_mul_tens hF hF, ← fromBlocks_toBlocks Γ]
  --> ⊢ √(((wp l r) F) F) = √(inner ℝ 1 1 * ((wp l (proj D M * fromBlocks Γ.toBlocks₁₁ Γ.toBlocks₁₂ Γ.toBlocks₂₁ Γ.toBlocks₂₂ * (proj D M)ᵀ)) F) F)
  simp [proj, transpose_fromCols, fromCols_mul_fromBlocks, fromCols_mul_fromRows, hΓ.done]

theorem uten_hat : uten a (hat B E A) = fromBlocks (uten a B) (dten a E) 0 (uten a A) := by
  refine Matrix.ext ?_; /-> ⊢ ∀ (i j : M ⊕ D), uten a (hat B E A) i j = fromBlocks (uten a B) ((dten a) E) 0 (uten a A) i j -/ rintro (i | i) (j | j) <;> simp [uten, dten_eq, hat, one_apply]

theorem pow_mul_proj : uten a A ^ k * tens 1 (proj D M) = tens 1 (proj D M) * uten a (hat B E A) ^ k := by
  have : tens 1 (proj D M) = fromCols 0 1 := by ext1 i j; /-> i : D;  j : M ⊕ D  ⊢ (tens 1) (proj D M) i j = fromCols 0 1 i j -/ cases j <;> simp [proj, one_apply]
  simp [this, uten_hat, blocks_pow, fromCols_mul_fromBlocks]

/-- Replacing `e` by `W u` leaves pending states with Gram matrix `S`. -/
def Leaves (Γ : Matrix (M ⊕ D) (M ⊕ D) ℝ) (W : Matrix (M ⊕ D) D ℝ) (S : Matrix M M ℝ) : Prop :=
  (W * proj D M - 1) * Γ * (W * proj D M - 1)ᵀ = fromBlocks S 0 0 0

theorem leaves_incl : Leaves Γ incl Γ.toBlocks₁₁ := by
  rw [← fromBlocks_toBlocks Γ, Leaves, incl, proj, fromRows_mul_fromCols, ← fromBlocks_one, sub_eq_add_neg, fromBlocks_neg]
  --> ⊢ (fromBlocks (0 * 0) (0 * 1) (1 * 0) (1 * 1) + fromBlocks (-1) (-0) (-0) (-1)) * fromBlocks Γ.toBlocks₁₁ Γ.toBlocks₁₂ Γ.toBlocks₂₁ Γ.toBlocks₂₂ * (fromBlocks (0 * 0) (0 * 1) (1 * 0) (1 * 1) + fromBlocks (-1) (-0) (-0) (-1))ᵀ = fromBlocks (fromBlocks Γ.toBlocks₁₁ Γ.toBlocks₁₂ Γ.toBlocks₂₁ Γ.toBlocks₂₂).toBlocks₁₁ 0 0 0
  simp [fromBlocks_add, fromBlocks_transpose, fromBlocks_multiply]

theorem exists_schur (hΓ : IsGram (hat B E A) r Γ) (hr : r.PosDef) :
    ∃ W, Leaves Γ W (Γ.toBlocks₁₁ - Γ.toBlocks₁₂ * r⁻¹ * Γ.toBlocks₂₁) ∧ W * r * Wᵀ ≤ Γ := by
  let _ := hr.isUnit.invertible
  obtain ⟨S, R, rfl⟩ : ∃ S R, Γ = fromBlocks S R Rᵀ r := ⟨_, Γ.toBlocks₁₂, (fromBlocks_toBlocks Γ).symm.trans
    (congrArg₂ _ (congrArg toBlocks₂₁ hΓ.pos.1.symm) hΓ.done)⟩
  --> ⊢ ∃ W, Leaves (fromBlocks S R Rᵀ r) W ((fromBlocks S R Rᵀ r).toBlocks₁₁ - (fromBlocks S R Rᵀ r).toBlocks₁₂ * r⁻¹ * (fromBlocks S R Rᵀ r).toBlocks₂₁) ∧ W * r * Wᵀ ≤ fromBlocks S R Rᵀ r
  refine ⟨fromRows (R * r⁻¹) 1, (and_iff_left_of_imp fun h => ?_).2 ?_⟩
  --> h : Leaves (fromBlocks S R Rᵀ r) ((R * r⁻¹).fromRows 1) ((fromBlocks S R Rᵀ r).toBlocks₁₁ - (fromBlocks S R Rᵀ r).toBlocks₁₂ * r⁻¹ * (fromBlocks S R Rᵀ r).toBlocks₂₁)
  --> ⊢ (R * r⁻¹).fromRows 1 * r * ((R * r⁻¹).fromRows 1)ᵀ ≤ fromBlocks S R Rᵀ r
  · refine Eq.subst (h.trans ?_) (psd_conj hΓ.pos _) |> le_iff.2
    --> ⊢ fromBlocks ((fromBlocks S R Rᵀ r).toBlocks₁₁ - (fromBlocks S R Rᵀ r).toBlocks₁₂ * r⁻¹ * (fromBlocks S R Rᵀ r).toBlocks₂₁) 0 0 0 = fromBlocks S R Rᵀ r - …
    rw [fromRows_mul, transpose_fromRows, fromRows_mul_fromCols]
    --> ⊢ … = fromBlocks S R Rᵀ r - fromBlocks (R * r⁻¹ * r * (R * r⁻¹)ᵀ) (R * r⁻¹ * r * 1ᵀ) (1 * r * (R * r⁻¹)ᵀ) (1 * r * 1ᵀ)
    simp [eq_sub_iff_add_eq, fromBlocks_add, psd_symm hr.inv.posSemidef, Matrix.mul_assoc]
  --> ⊢ Leaves (fromBlocks S R Rᵀ r) ((R * r⁻¹).fromRows 1) …
  rw [Leaves, proj, fromRows_mul_fromCols, ← fromBlocks_one, sub_eq_add_neg, fromBlocks_neg]
  --> ⊢ (fromBlocks (R * r⁻¹ * 0) (R * r⁻¹ * 1) (1 * 0) (1 * 1) + fromBlocks (-1) (-0) (-0) (-1)) * fromBlocks S R Rᵀ r * (fromBlocks (R * r⁻¹ * 0) (R * r⁻¹ * 1) (1 * 0) (1 * 1) + fromBlocks (-1) (-0) (-0) (-1))ᵀ = fromBlocks … 0 0 0
  simp [fromBlocks_add, fromBlocks_transpose, fromBlocks_multiply, neg_add_eq_sub]

theorem ev_sec {F W S} (Q : ℝ → ℕ → Prop) (hl : l.PosSemidef) (hΓ : IsGram (hat B E A) r Γ) (hS : Leaves Γ W S) (hε : 0 < ε) (L : ℝ)
    (h : ∀ p : Pt, (∀ᶠ z in p.U.1, Q z.1 z.2) → ip l (flow B B p.s S) (toCols₁ F) F.toCols₁ ≤ ε ^ 2) :
    ∀ᶠ a in 𝓝[>] 0, ∀ k j : ℕ, a * (k + j : ℕ) ≤ L → Q a k → nrm (wp l Γ)
      (sec (hat B E A) a F k W * uten a A ^ j * tens 1 (proj D M) - tens 1 F * uten a (hat B E A) ^ (k + j)) ≤ 1.001 * ε := by
  let f (a) (k : ℕ) := tens 1 F * uten a (hat B E A) ^ k
  have h1 := uniform (Q := fun a k => Q a k → wp l (fromBlocks S 0 0 0) (f a k) (f a k) ≤ 1.001 * ε ^ 2) L fun p =>
    Ultrafilter.eventually_imp.2 fun hp => (tendsto_wp_pow p F).eventually_le_const <|
    lt_of_le_of_lt (le_of_eq_of_le ?_ (h p hp)) (by linarith [pow_pos hε 2])
  --> h1 : ∀ᶠ (a : ℝ) in 𝓝[>] 0, ∀ (t : ℕ), a * ↑t ≤ L → Q a t → ((wp l (fromBlocks S 0 0 0)) (f a t)) (f a t) ≤ 1.001 * ε ^ 2
  · filter_upwards [ev_pos, h1, ev_pad (κ := 1.001) hl hΓ.pos hΓ.stat (by norm_num) L] with a ha h1 h2 k j h3 h4
    --> a : ℝ;  ha : 0 < a
    --> h1 : ∀ (t : ℕ), a * ↑t ≤ L → Q a t → ((wp l (fromBlocks S 0 0 0)) (f a t)) (f a t) ≤ 1.001 * ε ^ 2
    --> h2 : Pad l Γ (hat B E A) L 1.001 a;  k j : ℕ;  h3 : a * ↑(k + j) ≤ L;  h4 : Q a k
    have hf : MLen _ (f a k) := (MLen.const F).mul (MLen.uten.pow k)
    --> hf : MLen (0 + k) (f a k)
    rw [show _ - _ = f a k * tens 1 (W * proj D M - 1) * uten a (hat B E A) ^ j by
      simp [sec, f, Matrix.mul_assoc, pow_mul_proj (B := B) (E := E), pow_add, Matrix.mul_sub, Matrix.sub_mul,
        ← Matrix.mul_assoc (tens 1 W) (tens 1 _), tens_mul_tens], nrm, Real.sqrt_le_left (by positivity)]
    --> ⊢ ((wp l Γ) (f a k * (tens 1) (W * proj D M - 1) * uten a (hat B E A) ^ j)) (f a k * (tens 1) (W * proj D M - 1) * uten a (hat B E A) ^ j) ≤ (1.001 * ε) ^ 2
    grw [(h2 j (by grw [← h3, ← le_add_self]) (hf.mul (.const _))).2, wp_mul_tens hf hf, hS.trans rfl, real_inner_self_eq_norm_sq,
      h1 k (by grw [← h3, ← le_self_add]) h4, norm_word_one]
    --> ⊢ 1.001 * (1 ^ 2 * (1.001 * ε ^ 2)) ≤ (1.001 * ε) ^ 2
    linarith
  --> p : Pt;  hp : ∀ᶠ (x : ℝ × ℕ) in ↑p.U, Q x.1 x.2
  --> ⊢ ip l ((flow (hat B E A) (hat B E A) p.s) (fromBlocks S 0 0 0)ᵀ) F F = ip l ((flow B B p.s) S) F.toCols₁ F.toCols₁
  rw [psd_symm (hS ▸ psd_conj hΓ.pos _), flow_hat₁₁, ← fromCols_toCols F]
  --> ⊢ ip l (fromBlocks ((flow B B p.s) S) 0 0 0) (F.toCols₁.fromCols F.toCols₂) (F.toCols₁.fromCols F.toCols₂) = ip l ((flow B B p.s) S) (F.toCols₁.fromCols F.toCols₂).toCols₁ (F.toCols₁.fromCols F.toCols₂).toCols₁
  simp only [ip, transpose_fromCols, fromRows_mul _ _ l, fromRows_mul_fromCols, fromBlocks_multiply]
  --> ⊢ (fromBlocks (F.toCols₁ᵀ * l * F.toCols₁ * (flow B B p.s) S + F.toCols₁ᵀ * l * F.toCols₂ * 0) (F.toCols₁ᵀ * l * F.toCols₁ * 0 + F.toCols₁ᵀ * l * F.toCols₂ * 0) (F.toCols₂ᵀ * l * F.toCols₁ * (flow B B p.s) S + F.toCols₂ᵀ * l * F.toCols₂ * 0) (F.toCols₂ᵀ * l * F.toCols₁ * 0 + F.toCols₂ᵀ * l * F.toCols₂ * 0)).trace = (…ᵀ * l * … * (flow B B p.s) S).trace
  simp [trace]

theorem ev_trace (hA : Stationary A l r) (h : Mixing A l r b η) (hb : 0 ≤ b) (hη : 0 ≤ η) (hC : 1 + η < C ^ 2) (h0 : 0 ≤ C) (L : ℝ) :
    ∀ᶠ a in 𝓝[>] 0, ∀ (n : ℕ) [NeZero n], a * n = L → ∀ {k F}, MLen k F → k + ⌈b / a⌉₊ ≤ n →
      ‖cyc n (trace (F * uten a A ^ (n - k)))‖ ≤ n * (C * nrm (wp l r) F) := by
  obtain ⟨δ, hδ, h1⟩ := (ev_pos.and (ev_lt (fun δ => (1 + (η + δ)) * (1 + δ)) (fun _ => C ^ 2) (by simpa))).exists
  --> δ : ℝ;  hδ : 0 < δ;  h1 : (1 + (η + δ)) * (1 + δ) < C ^ 2
  filter_upwards [ev_pos, ev_mixing hA h hb (lt_add_of_pos_right η hδ),
    ev_pad hA.1.posSemidef hA.2.posSemidef hA.right (lt_add_of_pos_right 1 hδ) L] with a ha h2 h3 n _ hn k F hF hk
  --> a : ℝ;  ha : 0 < a
  --> h2 : ∀ (k : ℕ) (F : Matrix D D Word), MLen k F → |‖(F * uten a A ^ ⌈b / a⌉₊).trace‖ ^ 2 - ((wp l r) F) F| ≤ (η + δ) * ((wp l r) F) F
  --> h3 : Pad l r A L (1 + δ) a;  n : ℕ;  hn : a * ↑n = L;  k : ℕ;  F : Matrix D D Word;  hF : MLen k F
  --> hk : k + ⌈b / a⌉₊ ≤ n
  obtain ⟨j, hj⟩ := Nat.le.dest hk
  --> j : ℕ;  hj : k + ⌈b / a⌉₊ + j = n
  have hp := isPsd_wp hA.1.posSemidef hA.2.posSemidef
  --> hp : IsPsd (wp l r)
  rw [cyc_apply]
  --> ⊢ ‖∑ x, (emb x) (F * uten a A ^ (n - k)).trace‖ ≤ ↑n * (C * nrm (wp l r) F)
  refine (norm_sum_le_of_le (n := fun _ => C * nrm (wp l r) F) _ fun x _ => le_of_sq_le_sq ?_ (by unfold nrm; positivity)).trans (by simp)
  --> x : ZMod n;  x✝ : x ∈ Finset.univ
  --> ⊢ ‖(emb x) (F * uten a A ^ (n - k)).trace‖ ^ 2 ≤ (C * nrm (wp l r) F) ^ 2
  rw [norm_emb x (hF.mul (MLen.uten.pow _)).trace (by omega), show n - k = j + ⌈b / a⌉₊ by omega, pow_add (uten a A), ← mul_assoc,
    mul_pow, hp.sq]
  --> ⊢ ‖(F * uten a A ^ j * uten a A ^ ⌈b / a⌉₊).trace‖ ^ 2 ≤ C ^ 2 * ((wp l r) F) F
  have := hp.2 F
  --> this : 0 ≤ ((wp l r) F) F
  linear_combination (abs_le.1 (h2 _ _ (hF.mul ((MLen.uten (a := a) (A := A)).pow j)))).2 +
    (1 + (η + δ)) * (h3 j (by grw [← hn, show j ≤ n by omega]) hF).2 + wp l r F F * h1.le

theorem sites_eq (G S) (h : k < n) : oneSite L n G A + twoSite L n k S B E A = cyc n
    (trace (dten (L / n) (hatStart S G) * uten (L / n) (hat B E A) ^ k * tens 1 (@incl D M _) * uten (L / n) A ^ (n - 1 - k))) := by
  have h1 : tens 1 (@incl D M _) = fromRows 0 1 := by ext1 i j; /-> i : M ⊕ D;  j : D  ⊢ (tens 1) incl i j = fromRows 0 1 i j -/ cases i <;> simp [incl, one_apply]
  --> h1 : (tens 1) incl = fromRows 0 1
  have h2 (a) : dten a (hatStart S G) = fromCols (dten a S) (dten a G) := by ext1 i j; /-> i : D;  j : M ⊕ D  ⊢ (dten a) (hatStart S G) i j = ((dten a) S).fromCols ((dten a) G) i j -/ cases j <;> rfl
  rw [twoSite, twoSite_sum_eq h, h1, h2, uten_hat, blocks_pow, fromCols_mul_fromBlocks, fromCols_mul_fromRows, add_comm]
  --> ⊢ (cyc n) ((dten (L / ↑n)) S * (duh (uten (L / ↑n) B) ((dten (L / ↑n)) E) (uten (L / ↑n) A) k * uten (L / ↑n) A ^ (n - 1 - k))).trace + oneSite L n G A = (cyc n) ((((dten (L / ↑n)) S * uten (L / ↑n) B ^ k + (dten (L / ↑n)) G * 0) * 0 + ((dten (L / ↑n)) S * duh (uten (L / ↑n) B) ((dten (L / ↑n)) E) (uten (L / ↑n) A) k + (dten (L / ↑n)) G * uten (L / ↑n) A ^ k) * 1) * uten (L / ↑n) A ^ (n - 1 - k)).trace
  simp [oneSite, add_mul, Matrix.mul_assoc, ← pow_add, show k ≤ n - 1 by omega]

theorem gauge_eq {S Z} (l) (hZ : Z = gauged A T S X) (h : k < n) :
    cyc n (trace (dten a S * uten a T ^ k * tens 1 W * uten a A ^ (n - 1 - k))) = cyc n (tang A (ndag A l) a n k (sec T a Z.2 k W)) +
      a • cyc n (trace (tens (ket 0) 1 * sec T a (gaugeRes A l Z) k W * uten a A ^ (n - (1 + k)))) +
      (cyc n (trace (sec T a X k W * uten a A ^ (n - k))) - cyc n (trace (sec T a X (k + 1) W * uten a A ^ (n - (k + 1))))) := by
  have : dten a S = dten a (ndag A l) * tens 1 Z.2 + a • (tens (ket 0) (1 : Matrix D D ℝ) * tens 1 (gaugeRes A l Z)) +
      (uten a A * tens 1 X - tens 1 X * uten a T) := by
    rw [uten_mul_sub, dten_mul_const, tens_mul_tens]
    --> ⊢ (dten a) S = (dten a) ((ndag A l).1 * Z.2, (ndag A l).2 * Z.2) + a • (tens (ket 0 * 1)) (1 * gaugeRes A l Z) + (dten a) (A.1 * X - X * T.1, A.2 * X - X * T.2)
    simp [dten_eq, gaugeRes, ndag, hZ, gauged]; module
  rw [show n - k = n - 1 - k + 1 by omega, pow_succ (uten a A), ← mul_assoc (sec T a X k W),
    cyc_trace_comm (mlen_sec.mul (MLen.uten.pow _)) .uten (by omega), this]
  --> ⊢ (cyc n) (((dten a) (ndag A l) * (tens 1) Z.2 + a • ((tens (ket 0)) 1 * (tens 1) (gaugeRes A l Z)) + (uten a A * (tens 1) X - (tens 1) X * uten a T)) * uten a T ^ k * (tens 1) W * uten a A ^ (n - 1 - k)).trace = … + ((cyc n) (uten a A * (sec T a X k W * uten a A ^ (n - 1 - k))).trace - …)
  simp only [tang_apply, sec, pow_succ', Matrix.add_mul, Matrix.sub_mul, smul_mul, Matrix.mul_assoc, Nat.sub_sub, add_comm 1 k]
  simp

theorem forLarge_of_ev {P : (n : ℕ) → [NeZero n] → Prop} (hL : 0 < L)
    (h : ∀ᶠ a in 𝓝[>] 0, ∀ (n : ℕ) [NeZero n], a * n = L → L / n = a → P n) : ForLarge P :=
  (eventually_atTop.1 ((tendsto_inv_atTop_nhdsGT_zero.comp (tendsto_natCast_atTop_atTop.atTop_div_const hL)).eventually h)).imp
    fun _ h n _ hn => h n hn n (by simp [NeZero.ne]) (by simp)

end
end Phi.Ring
end

section -- Ring.Api
namespace Phi.Ring
open Matrix Mpo St Fock Filter Finset
open scoped FockNorm

variable {D M : Type} [Fintype D] [DecidableEq D] [Fintype M] [DecidableEq M]

/-- What Sk/ proves on the infinite line. `G` includes the term `(-energy • 1, 0)`. -/
def LineBound (A G : Ten D D) (S : Ten D M) (B : Ten M M) (E : Ten M D) (l r : Matrix D D ℝ) (k : Kern)
    (b' ℓ θ ε q ρ₁ ρ₂ : ℝ) : Prop :=
  ∃ Γ X Z, IsGram (hat B E A) r Γ ∧ Z = gauged A (hat B E A) (hatStart S G) X ∧
    Marked l (hat B E A) Γ Z.2 k b' θ q ρ₁ ∧ ip l Γ (gaugeRes A l Z) (gaugeRes A l Z) ≤ ρ₂ ^ 2 ∧
    ip l (flow B B b' (Γ.toBlocks₁₁ - Γ.toBlocks₁₂ * r⁻¹ * Γ.toBlocks₂₁)) Z.2.toCols₁ Z.2.toCols₁ ≤ ε ^ 2 ∧
    ∀ F ∈ [X, Z.2, gaugeRes A l Z], ∀ t, ℓ ≤ t → ip l (flow B B t Γ.toBlocks₁₁) F.toCols₁ F.toCols₁ ≤ (ε / 1000) ^ 2

theorem residual_bound {A G : Ten D D} {S : Ten D M} {B : Ten M M} {E : Ten M D} {l r : Matrix D D ℝ} {k : Kern} {w : ℝ → ℝ}
    {L b b' ℓ η θ δ ε q ρ₁ ρ₂ C J : ℝ} (hA : Stationary A l r) (hmix : Mixing A l r b η)
    (h : LineBound A G S B E l r k b' ℓ θ ε q ρ₁ ρ₂) (hw : ∀ u, 0 ≤ u → 1 ≤ w u * k.symb u)
    (hθ : θ ^ 2 * k.symb 0 ≤ 4 * δ ^ 2 * k.c0) (hC : η * L < (C ^ 2 - 1) * (L - 2 * (b + b')))
    (hJ : 1.14 * L ≤ J ^ 2 * (L - ℓ - b - 2)) (hℓ : b' ≤ ℓ) (hL₁ : b' + 25 ≤ L) (hL₂ : L ≤ 400)
    (h0 : 0 ≤ b ∧ 0 ≤ b' ∧ 0 ≤ η ∧ η < 1 ∧ 0 ≤ θ ∧ 0 < δ ∧ 0 < ε ∧ 0 < q ∧ 0 ≤ ρ₁ ∧ 0 ≤ ρ₂ ∧ 1 ≤ C ∧ 0 < J) :
    ForLarge fun n _ => ∀ χ, ∃ K : ℕ, ℓ ≤ L / n * K ∧ K < n ∧
      fip χ (oneSite L n G A + twoSite L n K S B E A) ≤
        C * √L * (√(1.0001 * (1 + δ) * q) * √(fip χ (kin L n w χ)) + (ρ₁ + √L * ρ₂ + J * ε + θ * √(q / k.c0)) * ‖χ‖) := by
  obtain ⟨hb, hb', hη, hη1, hθ0, hδ, hε, hq, h₁, h₂, hC1, hJ0⟩ := h0
  --> hb : 0 ≤ b;  hb' : 0 ≤ b';  hη : 0 ≤ η;  hη1 : η < 1;  hθ0 : 0 ≤ θ;  hδ : 0 < δ;  hε : 0 < ε
  --> hq : 0 < q;  h₁ : 0 ≤ ρ₁;  h₂ : 0 ≤ ρ₂;  hC1 : 1 ≤ C;  hJ0 : 0 < J
  obtain ⟨Γ, X, Z, hΓ, hZ, hM, hG, hS, hT⟩ := h
  --> Γ : Matrix (M ⊕ D) (M ⊕ D) ℝ;  X : Matrix D (M ⊕ D) ℝ;  Z : Ten D (M ⊕ D)
  --> hΓ : IsGram (hat B E A) r Γ;  hZ : Z = gauged A (hat B E A) (hatStart S G) X
  --> hM : Marked l (hat B E A) Γ Z.2 k b' θ q ρ₁;  hG : ip l Γ (gaugeRes A l Z) (gaugeRes A l Z) ≤ ρ₂ ^ 2
  --> hS : ip l ((flow B B b') (Γ.toBlocks₁₁ - Γ.toBlocks₁₂ * r⁻¹ * Γ.toBlocks₂₁)) Z.2.toCols₁ Z.2.toCols₁ ≤ ε ^ 2
  --> hT : ∀ F ∈ [X, Z.2, gaugeRes A l Z], ∀ (t : ℝ), ℓ ≤ t → ip l ((flow B B t) Γ.toBlocks₁₁) F.toCols₁ F.toCols₁ ≤ (ε / 1000) ^ 2
  obtain ⟨W, hW, hW'⟩ := exists_schur hΓ hA.2
  --> W : Matrix (M ⊕ D) D ℝ;  hW : Leaves Γ W (Γ.toBlocks₁₁ - Γ.toBlocks₁₂ * r⁻¹ * Γ.toBlocks₂₁)
  --> hW' : W * r * Wᵀ ≤ Γ
  have hl := hA.1.posSemidef
  --> hl : l.PosSemidef
  have hp := isPsd_wp hl hΓ.pos
  --> hp : IsPsd (wp l Γ)
  have hL : 0 < L := by linarith only [hb', hL₁]
  have hℓ0 := hb'.trans hℓ
  --> hℓ0 : 0 ≤ ℓ
  have c1 := sub_nonneg.2 (one_le_pow₀ (n := 2) hC1)
  --> c1 : 0 ≤ C ^ 2 - 1
  have c2 := pos_of_mul_pos_right (hC.trans_le' (by positivity)) c1
  --> c2 : 0 < L - 2 * (b + b')
  have c3 : 1 + η < C ^ 2 := lt_of_mul_lt_mul_right (by linear_combination hC + 2 * (b + b') * c1) hL.le
  have c4 := pos_of_mul_pos_right (hJ.trans_lt' (by positivity)) (sq_nonneg J)
  --> c4 : 0 < L - ℓ - b - 2
  have c5 : 1.067 ≤ J := le_of_sq_le_sq (le_of_mul_le_mul_right (by
    --> ⊢ 1.067 ^ 2 * L ≤ J ^ 2 * L
    linear_combination hJ + J ^ 2 * (hℓ0 + hb) + 2 * sq_nonneg J + 0.001511 * hL) hL) hJ0.le
  obtain ⟨μ, hμ⟩ := ev_marked (q' := 1.00004 * ((1 + δ) * q)) hl hΓ.pos hΓ.stat hM hb' h₁ hθ0 hδ hθ
    (lt_mul_left (by positivity) (by norm_num)) (lt_add_of_pos_right (b := ε / 1e5) _ (by positivity)) L
  --> μ : ℝ → ℕ → Matrix D (M ⊕ D) ℝ
  --> hμ : ∀ᶠ (a : ℝ) in nhdsWithin 0 (Set.Ioi 0), ∀ (t : ℕ), a * ↑t ≤ L → b' ≤ a * ↑t → nrm (wp l Γ) (drive (hat B E A) 0 Z.2 0 μ a t) ≤ ρ₁ + θ * √(q / k.c0) + ε / 1e5 ∧ k.c0 * (a * ∑ s ∈ range t, ip l Γ (μ a s) (μ a s)) + ∑ i, k.c i * form (wp l Γ) (k.lam i) a (drive (hat B E A) (k.lam i) 0 μ 0 a) t ≤ 1.00004 * ((1 + δ) * q)
  replace hT (F hF) := ev_sec (fun a k => ℓ ≤ a * k) hl hΓ leaves_incl (by positivity) L fun p h => hT F hF _ (ge_of_tendsto p.lim h)
  --> hT : ∀ F ∈ [X, Z.2, gaugeRes A l Z], ∀ᶠ (a : ℝ) in nhdsWithin 0 (Set.Ioi 0), ∀ (k j : ℕ), a * ↑(k + j) ≤ L → ℓ ≤ a * ↑k → nrm (wp l Γ) (sec (hat B E A) a F k incl * uten a A ^ j * (tens 1) (proj D M) - (tens 1) F * uten a (hat B E A) ^ (k + j)) ≤ 1.001 * (ε / 1000)
  refine forLarge_of_ev hL ?_
  --> ⊢ ∀ᶠ (a : ℝ) in nhdsWithin 0 (Set.Ioi 0), ∀ (n : ℕ) [inst : NeZero n], a * ↑n = L → L / ↑n = a → …
  filter_upwards [ev_pos, ev_lt (fun a => a) (fun _ => 0.1) (by norm_num), hμ, hT X (by simp), hT Z.2 (by simp), hT (gaugeRes A l Z) (by simp),
    ev_sec (fun a k => k = ⌈b' / a⌉₊) hl hΓ hW hε L fun p h => tendsto_nhds_unique_of_eventuallyEq p.lim
      ((tendsto_ceil hb').comp p.pos) (h.mono fun _ h => by simp [h]) ▸ hS,
    uniform (Q := fun a t => nrm (wp l Γ) (tens 1 (gaugeRes A l Z) * uten a (hat B E A) ^ t) ≤ ρ₂ + ε / 1e5) L fun p =>
      (tendsto_wp_pow p _).sqrt.eventually_le_const (by
        --> p : Pt
        --> ⊢ √(ip l ((flow (hat B E A) (hat B E A) p.s) Γᵀ) (gaugeRes A l Z) (gaugeRes A l Z)) < ρ₂ + ε / 1e5
        grw [psd_symm hΓ.pos, flow_fixed hΓ.stat, hG, Real.sqrt_sq h₂]; /-> ⊢ ρ₂ < ρ₂ + ε / 1e5 -/ linarith only [hε]),
    bessel (L := L) (C := C ^ 2) hA hmix hb hb' hη hη1 (by linarith only [c4, hℓ]) (.inr ⟨by linarith only [c2], by linarith only [hC]⟩),
    bessel (L := L) (s := ℓ + 2) (C := (C * J / 1.067) ^ 2) hA hmix hb (by positivity) hη hη1 (by linarith only [c4])
      (.inl (by linear_combination L * c3 + (C / 1.067) ^ 2 * (hJ + 0.001511 * hL))),
    ev_trace hA hmix hb hη c3 (by positivity) L, ev_pad (κ := 1.00001) hl hΓ.pos hΓ.stat (by norm_num) L,
    eventually_all.2 fun i => ev_lt (· * k.lam i) (fun _ => 1e-5) (by norm_num)]
    with a ha ha1 hμ' tX tZ tG tS nG B₁ B₂ htr hP hlam n _ hn hn' χ
  --> a : ℝ;  ha : 0 < a;  ha1 : a < 0.1
  --> hμ' : ∀ (t : ℕ), a * ↑t ≤ L → b' ≤ a * ↑t → nrm (wp l Γ) (drive (hat B E A) 0 Z.2 0 μ a t) ≤ ρ₁ + θ * √(q / k.c0) + ε / 1e5 ∧ k.c0 * (a * ∑ s ∈ range t, ip l Γ (μ a s) (μ a s)) + ∑ i, k.c i * form (wp l Γ) (k.lam i) a (drive (hat B E A) (k.lam i) 0 μ 0 a) t ≤ 1.00004 * ((1 + δ) * q)
  --> tX : ∀ (k j : ℕ), a * ↑(k + j) ≤ L → ℓ ≤ a * ↑k → nrm (wp l Γ) (sec (hat B E A) a X k incl * uten a A ^ j * (tens 1) (proj D M) - (tens 1) X * uten a (hat B E A) ^ (k + j)) ≤ 1.001 * (ε / 1000)
  --> tZ : ∀ (k j : ℕ), a * ↑(k + j) ≤ L → ℓ ≤ a * ↑k → nrm (wp l Γ) (sec (hat B E A) a Z.2 k incl * uten a A ^ j * (tens 1) (proj D M) - (tens 1) Z.2 * uten a (hat B E A) ^ (k + j)) ≤ 1.001 * (ε / 1000)
  --> tG : ∀ (k j : ℕ), a * ↑(k + j) ≤ L → ℓ ≤ a * ↑k → nrm (wp l Γ) (sec (hat B E A) a (gaugeRes A l Z) k incl * uten a A ^ j * (tens 1) (proj D M) - (tens 1) (gaugeRes A l Z) * uten a (hat B E A) ^ (k + j)) ≤ 1.001 * (ε / 1000)
  --> tS : ∀ (k j : ℕ), a * ↑(k + j) ≤ L → k = ⌈b' / a⌉₊ → nrm (wp l Γ) (sec (hat B E A) a Z.2 k W * uten a A ^ j * (tens 1) (proj D M) - (tens 1) Z.2 * uten a (hat B E A) ^ (k + j)) ≤ 1.001 * ε
  --> nG : ∀ (t : ℕ), a * ↑t ≤ L → nrm (wp l Γ) ((tens 1) (gaugeRes A l Z) * uten a (hat B E A) ^ t) ≤ ρ₂ + ε / 1e5
  --> B₁ : ∀ (n : ℕ) [inst : NeZero n], a * ↑n = L → ∀ k ≤ ⌈b' / a⌉₊, BesselAt A l r a n k (C ^ 2 * L)
  --> B₂ : ∀ (n : ℕ) [inst : NeZero n], a * ↑n = L → ∀ k ≤ ⌈(ℓ + 2) / a⌉₊, BesselAt A l r a n k ((C * J / 1.067) ^ 2 * L)
  --> htr : ∀ (n : ℕ) [inst : NeZero n], a * ↑n = L → ∀ {k : ℕ} {F : Matrix D D Word}, MLen k F → k + ⌈b / a⌉₊ ≤ n → ‖(cyc n) (F * uten a A ^ (n - k)).trace‖ ≤ ↑n * (C * nrm (wp l r) F)
  --> hP : Pad l Γ (hat B E A) L 1.00001 a;  hlam : ∀ (i : Fin k.n), a * k.lam i < 1e-5;  n : ℕ
  --> hn : a * ↑n = L;  hn' : L / ↑n = a;  χ : Fock (ZMod n)
  clear hμ hT hS hG hM hθ hC hJ c1 c3
  have hc {s} (h : 0 ≤ s) : s ≤ a * ⌈s / a⌉₊ ∧ a * ⌈s / a⌉₊ ≤ s + a := ⟨(div_le_iff₀' ha).1 (Nat.le_ceil _), by
    --> s : ℝ;  h : 0 ≤ s  ⊢ a * ↑⌈s / a⌉₊ ≤ s + a
    grw [Nat.ceil_lt_add_one (by positivity)]; /-> ⊢ a * (s / a + 1) ≤ s + a -/ simp [mul_add, mul_div_cancel₀, ha.ne']⟩
  have hk : ⌈b' / a⌉₊ ≤ ⌈ℓ / a⌉₊ := by gcongr
  have hm : 0 < ⌈1 / a⌉₊ := by positivity
  have hN : ⌈ℓ / a⌉₊ + ⌈1 / a⌉₊ ≤ ⌈(ℓ + 2) / a⌉₊ ∧ ⌈ℓ / a⌉₊ + ⌈1 / a⌉₊ + ⌈b / a⌉₊ ≤ n := by
    constructor <;> refine Nat.cast_le.1 (le_of_mul_le_mul_left ?_ ha) <;> push_cast <;>
      linarith only [hc hℓ0, hc zero_le_one, hc hb, hc (s := ℓ + 2) (by positivity), hn, ha1, c4]
  have hle {k : ℕ} (h : k ≤ n) : a * k ≤ L := by grw [h, hn]
  have hge {k} (h : ⌈ℓ / a⌉₊ ≤ k) : ℓ ≤ a * k := by grw [← h, ← (hc hℓ0).1]
  have hm1 := (hc zero_le_one).1
  --> hm1 : 1 ≤ a * ↑⌈1 / a⌉₊
  generalize ⌈ℓ / a⌉₊ = K₀, ⌈1 / a⌉₊ = m at *
  --> K₀ m : ℕ;  hk : ⌈b' / a⌉₊ ≤ K₀;  hm : 0 < m;  hN : K₀ + m ≤ ⌈(ℓ + 2) / a⌉₊ ∧ K₀ + m + ⌈b / a⌉₊ ≤ n
  --> hge : ∀ {k : ℕ}, K₀ ≤ k → ℓ ≤ a * ↑k;  hm1 : 1 ≤ a * ↑m
  let Φ (K) := cyc n (trace (sec (hat B E A) a X K incl * uten a A ^ (n - K)))
  obtain ⟨i, hi, t4⟩ : ∃ i ∈ range m, fip χ (Φ (K₀ + i) - Φ (K₀ + i + 1)) ≤ ‖χ‖ * (L * C * 0.002002 * ε) := by
    refine exists_le_of_sum_le (nonempty_range_iff.2 hm.ne') ?_
    --> ⊢ ∑ i ∈ range m, fip χ (Φ (K₀ + i) - Φ (K₀ + i + 1)) ≤ ∑ i ∈ range m, ‖χ‖ * (L * C * 2002e-6 * ε)
    have e : ∑ i ∈ range m, (Φ (K₀ + i) - Φ (K₀ + i + 1)) = cyc n (trace ((sec (hat B E A) a X K₀ incl * uten a A ^ m -
        sec (hat B E A) a X (K₀ + m) incl * uten a A ^ 0) * uten a A ^ (n - (K₀ + m)))) :=
      (sum_range_sub' (fun i => Φ (K₀ + i)) m).trans (by simp [Φ, sub_mul, mul_assoc, show n - K₀ = m + (n - (K₀ + m)) by omega, pow_add])
    grw [← fip_sum_right, e, fip_le, htr n hn ?l (by omega), nrm_proj hΓ ?l, Matrix.sub_mul,
      hp.sub_le _ _ _ |>.trans (add_le_add (tX K₀ m (hle (by omega)) (hge le_rfl)) (tX (K₀ + m) 0 (hle (by omega)) (hge (by omega))))]
    case l => exact (mlen_pad _ m).sub (mlen_pad (K₀ + m) 0)
    --> ⊢ ‖χ‖ * (↑n * (C * (1.001 * (ε / 1000) + 1.001 * (ε / 1000)))) ≤ ∑ i ∈ range m, ‖χ‖ * (L * C * 2002e-6 * ε)
    rw [sum_const, card_range, nsmul_eq_mul, ← hn]
    --> ⊢ ‖χ‖ * (↑n * (C * (1.001 * (ε / 1000) + 1.001 * (ε / 1000)))) ≤ ↑m * (‖χ‖ * (a * ↑n * C * 2002e-6 * ε))
    linear_combination ‖χ‖ * n * C * 0.002002 * ε * hm1
  rw [mem_range] at hi
  --> hi : i < m
  obtain ⟨j, hj⟩ := Nat.le.dest (Nat.le_add_right_of_le (k := i) hk)
  --> j : ℕ;  hj : ⌈b' / a⌉₊ + j = K₀ + i
  generalize hK : K₀ + i = K at t4 hj
  --> K : ℕ;  hK : K₀ + i = K;  t4 : fip χ (Φ K - Φ (K + 1)) ≤ ‖χ‖ * (L * C * 2002e-6 * ε)
  --> hj : ⌈b' / a⌉₊ + j = K
  refine ⟨K, hn' ▸ hge (by omega), by omega, ?_⟩
  --> ⊢ fip χ (oneSite L n G A + twoSite L n K S B E A) ≤ C * √L * (√(1.0001 * (1 + δ) * q) * √(fip χ ((kin L n w) χ)) + (ρ₁ + √L * ρ₂ + J * ε + θ * √(q / k.c0)) * ‖χ‖)
  have t1 := (B₁ n hn _ le_rfl).marked (by positivity) hl hΓ.pos hW' hw ha hn hP (by linarith only [hc hb', ha1, hL₁]) hlam
    (hμ' _ (hle (by omega)) (hc hb').1) χ
  --> t1 : fip χ ((cyc n) ((tang A (ndag A l) a n ⌈b' / a⌉₊) ((tens 1) Z.2 * uten a (hat B E A) ^ ⌈b' / a⌉₊ * (tens 1) W))) ≤ √(C ^ 2 * L) * (√(1.00005 * (1.00004 * ((1 + δ) * q))) * √(fip χ ((kin L n w) χ)) + (ρ₁ + θ * √(q / k.c0) + ε / 1e5) * ‖χ‖)
  generalize ⌈b' / a⌉₊ = k' at *
  --> k' : ℕ;  tS : ∀ (k j : ℕ), a * ↑(k + j) ≤ L → k = k' → …
  --> B₁ : ∀ (n : ℕ) [inst : NeZero n], a * ↑n = L → ∀ k ≤ k', BesselAt A l r a n k (C ^ 2 * L)
  --> hk : k' ≤ K₀;  hj : k' + j = K
  --> t1 : fip χ ((cyc n) ((tang A (ndag A l) a n k') ((tens 1) Z.2 * uten a (hat B E A) ^ k' * (tens 1) W))) ≤ …
  let F := sec (hat B E A) a Z.2 K incl * uten a A ^ 0 - sec (hat B E A) a Z.2 k' W * uten a A ^ j
  have hF : MLen K F := (mlen_pad K 0).sub (mlen_pad _ j).cast
  have e : tang A (ndag A l) a n K (sec (hat B E A) a Z.2 K incl) =
      tang A (ndag A l) a n k' (sec (hat B E A) a Z.2 k' W) + tang A (ndag A l) a n K F := by
    simp [F, tang_apply, sub_mul, mul_sub, mul_assoc, show n - 1 - k' = j + (n - 1 - K) by omega, pow_add]
  have t2 := (hp.sub_le _ _ _).trans (add_le_add (tZ K 0 (hle (by omega)) (hge (by omega))) (hj ▸ tS k' j (hle (by omega)) rfl :))
  --> t2 : nrm (wp l Γ) (sec (hat B E A) a Z.2 K incl * uten a A ^ 0 * (tens 1) (proj D M) - sec (hat B E A) a Z.2 k' W * uten a A ^ j * (tens 1) (proj D M)) ≤ 1.001 * (ε / 1000) + 1.001 * ε
  rw [← Matrix.sub_mul, ← nrm_proj hΓ hF] at t2
  --> t2 : nrm (wp l r) F ≤ 1.001 * (ε / 1000) + 1.001 * ε
  have t3 := (hp.add_le _ _).trans (add_le_add (tG K 0 (hle (by omega)) (hge (by omega))) (nG K (hle (by omega))))
  --> t3 : nrm (wp l Γ) (sec (hat B E A) a (gaugeRes A l Z) K incl * uten a A ^ 0 * (tens 1) (proj D M) - (tens 1) (gaugeRes A l Z) * uten a (hat B E A) ^ (K + 0) + (tens 1) (gaugeRes A l Z) * uten a (hat B E A) ^ K) ≤ 1.001 * (ε / 1000) + (ρ₂ + ε / 1e5)
  rw [add_zero, sub_add_cancel, pow_zero, mul_one, ← nrm_proj hΓ mlen_sec] at t3
  --> t3 : nrm (wp l r) (sec (hat B E A) a (gaugeRes A l Z) K incl) ≤ 1.001 * (ε / 1000) + (ρ₂ + ε / 1e5)
  have e' (F) : nrm (wp l r) (tens (ket 0) 1 * F) = nrm (wp l r) F := by simp [nrm, wp_tens_mul (.ket 0) (.ket 0)]
  rw [sites_eq G S (by omega), hn', gauge_eq l hZ (by omega), e, map_add, fip_add_right, fip_add_right, fip_add_right, fip_smul_right]
  --> ⊢ fip χ ((cyc n) ((tang A (ndag A l) a n k') (sec (hat B E A) a Z.2 k' W))) + fip χ ((cyc n) ((tang A (ndag A l) a n K) F)) + a * fip χ ((cyc n) ((tens (ket 0)) 1 * sec (hat B E A) a (gaugeRes A l Z) K incl * uten a A ^ (n - (1 + K))).trace) + fip χ ((cyc n) (sec (hat B E A) a X K incl * uten a A ^ (n - K)).trace - (cyc n) (sec (hat B E A) a X (K + 1) incl * uten a A ^ (n - (K + 1))).trace) ≤ …
  refine (add_le_add (add_le_add_three t1 (fip_le ..) le_rfl) t4).trans ?_
  --> ⊢ √(C ^ 2 * L) * (√(1.00005 * (1.00004 * ((1 + δ) * q))) * √(fip χ ((kin L n w) χ)) + (ρ₁ + θ * √(q / k.c0) + ε / 1e5) * ‖χ‖) + ‖χ‖ * ‖(cyc n) ((tang A (ndag A l) a n K) F)‖ + … + ‖χ‖ * (L * C * 2002e-6 * ε) ≤ …
  grw [fip_le χ (cyc n _), (B₂ n hn K (by omega)).norm_le (by positivity) hF, t2,
    htr n hn ((MLen.tens (.ket 0) _).mul mlen_sec) (by omega), e', t3, Real.sqrt_mul' _ hL.le, Real.sqrt_mul' _ hL.le,
    Real.sqrt_sq (by positivity), Real.sqrt_sq (by positivity),
    show 1.00005 * (1.00004 * ((1 + δ) * q)) ≤ 1.0001 * (1 + δ) * q by linarith only [hq, mul_pos hδ hq]]
  --> ⊢ C * √L * (… + (ρ₁ + θ * √(q / k.c0) + ε / 1e5) * ‖χ‖) + ‖χ‖ * (C * J / 1.067 * √L * (1.001 * (ε / 1000) + 1.001 * ε)) + a * (‖χ‖ * (↑n * (C * (1.001 * (ε / 1000) + (ρ₂ + ε / 1e5))))) + ‖χ‖ * (L * C * 2002e-6 * ε) ≤ C * √L * (√(1.0001 * (1 + δ) * q) * √(fip χ ((kin L n w) χ)) + …)
  have h20 : √L ≤ 20 := (Real.sqrt_le_left (by norm_num)).2 (by linarith only [hL₂])
  have c6 : 1e-5 + J / 1.067 * 1.002001 + 0.003013 * √L ≤ J := by linear_combination 0.003013 * h20 + 5909 / 97000 * c5
  linear_combination C * ‖χ‖ * ((ρ₂ + 0.001011 * ε) * hn.le + (ρ₂ + 0.003013 * ε) * (Real.sq_sqrt hL.le).ge + √L * ε * c6)

end Phi.Ring
end

section -- Sk.Core
/-! The Gram matrix in terms of an approximate environment, and `LineBound`. -/

namespace Phi.Sk
open Matrix Mpo St
open scoped MatrixOrder
noncomputable section

variable {D M J : Type} [Fintype D] [DecidableEq D] [Fintype M] [DecidableEq M] {A G : Ten D D} {S : Ten D M} {B B' : Ten M M} {E : Ten M D}
  {l r : Matrix D D ℝ} {N : Matrix M M ℝ} {c κ θ p : ℝ}

def top (M D : Type) [DecidableEq M] : Matrix (M ⊕ D) M ℝ := fromRows 1 0

theorem top_conj : top M D * N * (top M D)ᵀ = fromBlocks N 0 0 0 := by
  rw [top, transpose_fromRows, fromRows_mul, fromRows_mul_fromCols]; /-> ⊢ fromBlocks (1 * N * 1ᵀ) (1 * N * 0ᵀ) (0 * N * 1ᵀ) (0 * N * 0ᵀ) = fromBlocks N 0 0 0 -/ simp

theorem mul_top (F : Matrix J (M ⊕ D) ℝ) : F.toCols₁ = F * top M D := by
  ext; /-> i✝ : J;  j✝ : M  ⊢ F.toCols₁ i✝ j✝ = (F * top M D) i✝ j✝ -/ simp [top, mul_apply, one_apply]

theorem conj_top (Γ : Matrix (M ⊕ D) (M ⊕ D) ℝ) : Γ.toBlocks₁₁ = (top M D)ᵀ * Γ * top M D := by
  ext; /-> i✝ j✝ : M  ⊢ Γ.toBlocks₁₁ i✝ j✝ = ((top M D)ᵀ * Γ * top M D) i✝ j✝ -/ simp [top, mul_apply, one_apply, toBlocks₁₁]

theorem isUnit_sub (h : IsSuper B 0 0 N) (hp : 0 < p) : IsUnit (p • 1 - B.1) := by
  rw [isUnit_iff_isUnit_det, isUnit_iff_ne_zero, Ne, ← exists_vecMul_eq_zero_iff]
  --> ⊢ ¬∃ v, v ≠ 0 ∧ v ᵥ* (p • 1 - B.1) = 0
  rintro ⟨v, hv, e⟩
  --> v : M → ℝ;  hv : v ≠ 0;  e : v ᵥ* (p • 1 - B.1) = 0  ⊢ False
  have h1 := quad_mono h.lind_le v
  --> h1 : v ⬝ᵥ (lind B B) N *ᵥ v ≤ v ⬝ᵥ (0 • N) *ᵥ v
  have h2 := h.pos.dotProduct_mulVec_pos hv
  --> h2 : 0 < star v ⬝ᵥ N *ᵥ v
  simp [vecMul_sub, sub_eq_zero, vecMul_smul] at e h2
  --> e : p • v = v ᵥ* B.1;  h2 : 0 < v ⬝ᵥ N *ᵥ v
  simp only [lind_apply, add_mulVec, dotProduct_add] at h1
  --> h1 : v ⬝ᵥ (B.1 * N) *ᵥ v + v ⬝ᵥ (N * B.1ᵀ) *ᵥ v + v ⬝ᵥ (B.2 * N * B.2ᵀ) *ᵥ v ≤ v ⬝ᵥ (0 • N) *ᵥ v
  grw [← dot_nonneg (psd_conj h.pos.posSemidef B.2)] at h1
  --> h1 : v ⬝ᵥ (B.1 * N) *ᵥ v + v ⬝ᵥ (N * B.1ᵀ) *ᵥ v + 0 ≤ v ⬝ᵥ (0 • N) *ᵥ v
  simp [← mulVec_mulVec, dotProduct_mulVec _ B.1, mulVec_transpose, ← e, mulVec_smul] at h1
  --> h1 : p * v ⬝ᵥ N *ᵥ v ≤ 0
  exact h1.not_gt (by positivity)

theorem isUnit_hat (h : IsSuper B 0 c N) (hc : c ≤ 0) (hA : Stationary A l r) (p : ℝ) (hp : 0 < p) : IsUnit (p • 1 - (hat B E A).1) := by
  simpa [hat, ← fromBlocks_one, fromBlocks_smul, sub_eq_add_neg, fromBlocks_neg, fromBlocks_add] using
    And.intro (isUnit_sub (h.mono le_rfl hc) hp) (isUnit_sub hA.isSuper hp)

theorem le_of_lind (h : IsSuper B 0 c N) (hc : c + 2 * κ < 0) {X Y : Matrix M M ℝ} (hX : X.PosSemidef) (hY : Y.PosSemidef)
    (e : lind B B Y + (2 * κ) • Y ≤ lind B B X + (2 * κ) • X) : X ≤ Y :=
  (h.shift (-κ)).le_of_lind_le (by linarith) (psd_symm hX) (psd_symm hY) (by simpa [lind_shift])

theorem exists_green (h : IsSuper B 0 c N) (hc : c + 2 * κ < 0) : ∃ g : Module.End ℝ (Matrix M M ℝ),
    ∀ F, F.PosSemidef → (g F).PosSemidef ∧ lind B B (g F) + (2 * κ) • g F = -F := by
  let s : Module.End ℝ (Matrix M M ℝ) := 1 + (transposeLinearEquiv M M ℝ ℝ).toLinearMap
  let f := lind (shift B (-κ)) (shift B (-κ)) ∘ₗ s
  obtain ⟨g, hg⟩ := f.rangeRestrict.exists_rightInverse_of_surjective f.range_rangeRestrict
  --> g : ↥f.range →ₗ[ℝ] Matrix M M ℝ;  hg : f.rangeRestrict ∘ₗ g = LinearMap.id
  obtain ⟨g, rfl⟩ := g.exists_extend
  --> g : Matrix M M ℝ →ₗ[ℝ] Matrix M M ℝ;  hg : f.rangeRestrict ∘ₗ g ∘ₗ f.range.subtype = LinearMap.id
  replace hc : c - 2 * -κ < 0 := by linarith
  refine ⟨s ∘ₗ g ∘ₗ (-1), fun F hF => ?_⟩
  --> F : Matrix M M ℝ;  hF : F.PosSemidef
  --> ⊢ ((s ∘ₗ g ∘ₗ (-1)) F).PosSemidef ∧ (lind B B) ((s ∘ₗ g ∘ₗ (-1)) F) + (2 * κ) • (s ∘ₗ g ∘ₗ (-1)) F = -F
  obtain ⟨X, hX, e⟩ := (h.shift (-κ)).exists_solve hc hF
  --> X : Matrix M M ℝ;  hX : X.PosSemidef;  e : (lind (shift B (-κ)) (shift B (-κ))) X + F = 0
  rw [add_eq_zero_iff_eq_neg] at e
  --> e : (lind (shift B (-κ)) (shift B (-κ))) X = -F
  have h1 : f (g (-F)) = -F := congr(($hg ⟨-F, (2⁻¹ : ℝ) • X, by simp [f, s, psd_symm hX, e]; module⟩).1)
  have h2 : (s (g (-F)))ᵀ = s (g (-F)) := by simp [s, add_comm]
  obtain rfl := le_antisymm ((h.shift _).le_of_lind_le hc h2 (psd_symm hX) (h1.trans e.symm).ge)
    ((h.shift _).le_of_lind_le hc (psd_symm hX) h2 (h1.trans e.symm).le)
  --> hX : (s (g (-F))).PosSemidef;  e : (lind (shift B (-κ)) (shift B (-κ))) (s (g (-F))) = -F
  exact ⟨hX, by simpa [lind_shift, sub_eq_add_neg] using e⟩

theorem conj_add_le [Fintype J] (h : r.PosSemidef) (hθ : 0 < θ) (F G : Matrix J D ℝ) :
    (F + G) * r * (F + G)ᵀ ≤ (1 + θ) • (F * r * Fᵀ) + (1 + θ⁻¹) • (G * r * Gᵀ) :=
  le_of_sub_eq (cross_le h hθ F G) (by mat_simp []; /-> ⊢ (1 + θ) • (F * (r * Fᵀ)) + (1 + θ⁻¹) • (G * (r * Gᵀ)) - (F * (r * Fᵀ) + G * (r * Fᵀ) + (F * (r * Gᵀ) + G * (r * Gᵀ))) = θ • (F * (r * Fᵀ)) + θ⁻¹ • (G * (r * Gᵀ)) - (F * (r * Gᵀ) + G * (r * Fᵀ)) -/ module)

theorem exists_gram_le (h : IsSuper B 0 c N) (hc : c < 0) (hA : Stationary A l r) (hθ : 0 < θ) (hκ : 0 < κ) {X Y ρ : Matrix (M ⊕ D) D ℝ}
    (hX : X.toRows₂ = r) (hY : (hat B E A).2 * X - X * (r⁻¹ * (A.2 * r)) = Y) (hρ : lind (hat B E A) A X = ρ) :
    top M D * (top M D)ᵀ * Y = Y ∧ top M D * (top M D)ᵀ * ρ = ρ ∧
    ∃ (Γ : _) (Ξ : Matrix M M ℝ), IsGram (hat B E A) r Γ ∧ Ξ.PosSemidef ∧ Γ.toBlocks₁₁ - Γ.toBlocks₁₂ * r⁻¹ * Γ.toBlocks₂₁ ≤ Ξ ∧
      Γ ≤ (1 + θ) • (X * r⁻¹ * Xᵀ) + top M D * Ξ * (top M D)ᵀ ∧ X * r⁻¹ * Xᵀ ≤ (1 + θ) • Γ + top M D * Ξ * (top M D)ᵀ ∧
      -((1 + θ) • ((top M D)ᵀ * (Y * r⁻¹ * Yᵀ + (2 * κ * θ)⁻¹ • (ρ * r⁻¹ * ρᵀ)) * top M D)) ≤ lind B B Ξ + (2 * κ) • Ξ := by
  have hr := hA.2.posSemidef
  --> hr : r.PosSemidef
  have hs := psd_symm hr
  --> hs : rᵀ = r
  have := hA.2.isUnit.invertible
  --> this : Invertible r
  obtain ⟨V, W, hW, e1, e2⟩ := h.exists_leak hc hA E
  --> V : Matrix M D ℝ;  W : Matrix M M ℝ;  hW : W.PosSemidef
  --> e1 : (lind B A) (V * r) + (E.1 * r + E.2 * r * A.2ᵀ) = 0
  --> e2 : (lind B B) W + (E.2 + B.2 * V - V * A.2) * r * (E.2 + B.2 * V - V * A.2)ᵀ = 0
  have hΓ := isGram_of_leak hA.2 hA.right hW e1 e2
  --> hΓ : IsGram (hat B E A) r (fromBlocks (W + V * r * Vᵀ) (V * r) (r * Vᵀ) r)
  obtain ⟨Δ, rfl⟩ : ∃ Δ, fromRows ((V - Δ) * r) r = X := ⟨V - X.toRows₁ * r⁻¹, by simp; /-> ⊢ X.toRows₁.fromRows r = X -/ simp [← hX]⟩
  --> ⊢ top M D * (top M D)ᵀ * Y = Y ∧ top M D * (top M D)ᵀ * ρ = ρ ∧ ∃ Γ Ξ, IsGram (hat B E A) r Γ ∧ Ξ.PosSemidef ∧ … ∧ Γ ≤ (1 + θ) • (((V - Δ) * r).fromRows r * r⁻¹ * (((V - Δ) * r).fromRows r)ᵀ) + top M D * Ξ * (top M D)ᵀ ∧ ((V - Δ) * r).fromRows r * r⁻¹ * (((V - Δ) * r).fromRows r)ᵀ ≤ … ∧ …
  rw [add_eq_zero_iff_eq_neg] at e1 e2
  --> e1 : (lind B A) (V * r) = -(E.1 * r + E.2 * r * A.2ᵀ)
  --> e2 : (lind B B) W = -((E.2 + B.2 * V - V * A.2) * r * (E.2 + B.2 * V - V * A.2)ᵀ)
  have ht (F : Matrix M D ℝ) : top M D * F = fromRows F 0 := by simp [top]
  obtain rfl : top M D * ((E.2 + B.2 * V - V * A.2 - (B.2 * Δ - Δ * A.2)) * r) = Y := by
    rw [← hY, ht, hat, fromBlocks_mul_fromRows, fromRows_mul]; mat_simp []; ext (i | i) j <;> simp; /-> i : M;  j : D  ⊢ (E.2 * r) i j + (B.2 * (V * r)) i j - (V * (A.2 * r)) i j - ((B.2 * (Δ * r)) i j - (Δ * (A.2 * r)) i j) = (B.2 * (V * r)) i j - (B.2 * (Δ * r)) i j + (E.2 * r) i j - ((V * (A.2 * r)) i j - (Δ * (A.2 * r)) i j) -/ ring
  obtain rfl : top M D * -lind B A (Δ * r) = ρ := by
    rw [← hρ, ht, lind_hat_left, hA.right, Matrix.sub_mul, map_sub, e1]; congr 1; /-> ⊢ -(lind B A) (Δ * r) = -(E.1 * r + E.2 * r * A.2ᵀ) - (lind B A) (Δ * r) + (E.1 * r + E.2 * r * A.2ᵀ) -/ abel
  have h1 : (top M D)ᵀ * top M D = 1 := by simp [top, transpose_fromRows, fromCols_mul_fromRows]
  have h2 {J : Type} (F : Matrix M J ℝ) : (top M D)ᵀ * (top M D * F) = F := by rw [← Matrix.mul_assoc, h1, Matrix.one_mul]
  have h3 := (psd_conj hr Δ).smul (a := 1 + θ⁻¹) (by positivity)
  --> h3 : ((1 + θ⁻¹) • (Δ * r * Δᵀ)).PosSemidef  ⊢ (long)
  refine ⟨by rw [Matrix.mul_assoc, h2], by rw [Matrix.mul_assoc, h2], _, _, hΓ, hW.add h3, by simpa [Matrix.mul_assoc] using h3.nonneg, ?_⟩
  rw [show fromBlocks (W + V * r * Vᵀ) (V * r) (r * Vᵀ) r = top M D * W * (top M D)ᵀ + fromRows V 1 * r * (fromRows V 1)ᵀ by
      rw [top_conj, fromRows_mul, transpose_fromRows, fromRows_mul_fromCols]; /-> ⊢ … = fromBlocks W 0 0 0 + fromBlocks (V * r * Vᵀ) (V * r * 1ᵀ) (1 * r * Vᵀ) (1 * r * 1ᵀ) -/ simp [fromBlocks_add],
    show fromRows ((V - Δ) * r) r = fromRows V 1 * r - top M D * (Δ * r) by ext (i | i) j <;> simp [ht, Matrix.sub_mul]]
  generalize fromRows V (1 : Matrix D D ℝ) = U, E.2 + B.2 * V - V * A.2 = Y at e2 ⊢
  --> U : Matrix (M ⊕ D) D ℝ;  Y : Matrix M D ℝ;  e2 : (lind B B) W = -(Y * r * Yᵀ)  ⊢ (long)
  refine ⟨le_of_sub_eq (conj_add_le hr hθ (U - top M D * Δ) (top M D * Δ)) (by mat_simp [hs]; module),
    le_of_sub_eq (add_le_add (conj_add_le hr hθ U (-(top M D * Δ))) ((psd_conj hW (top M D)).smul (a := 2 + θ) (by positivity)).nonneg)
      (by mat_simp [hs]; module), ?_⟩
  --> ⊢ -((1 + θ) • ((top M D)ᵀ * (top M D * ((Y - (B.2 * Δ - Δ * A.2)) * r) * r⁻¹ * (top M D * ((Y - (B.2 * Δ - Δ * A.2)) * r))ᵀ + (2 * κ * θ)⁻¹ • (top M D * -(lind B A) (Δ * r) * r⁻¹ * (top M D * -(lind B A) (Δ * r))ᵀ)) * top M D)) ≤ (lind B B) (W + (1 + θ⁻¹) • (Δ * r * Δᵀ)) + (2 * κ) • (W + (1 + θ⁻¹) • (Δ * r * Δᵀ))
  have e3 : lind B B (Δ * r * Δᵀ) = (B.2 * Δ - Δ * A.2) * r * (B.2 * Δ - Δ * A.2)ᵀ + lind B A (Δ * r) * Δᵀ + Δ * (lind B A (Δ * r))ᵀ -
      Δ * lind A A r * Δᵀ := by mat_simp [lind_apply, hs]; abel
  rw [map_add, map_smul, e2, e3, hA.right]
  --> ⊢ … ≤ -(Y * r * Yᵀ) + (1 + θ⁻¹) • ((B.2 * Δ - Δ * A.2) * r * (B.2 * Δ - Δ * A.2)ᵀ + (lind B A) (Δ * r) * Δᵀ + Δ * ((lind B A) (Δ * r))ᵀ - Δ * 0 * Δᵀ) + …
  generalize B.2 * Δ - Δ * A.2 = Y', lind B A (Δ * r) = ρ
  --> Y' ρ : Matrix M D ℝ
  --> ⊢ -((1 + θ) • ((top M D)ᵀ * (top M D * ((Y - Y') * r) * r⁻¹ * (top M D * ((Y - Y') * r))ᵀ + (2 * κ * θ)⁻¹ • (top M D * -ρ * r⁻¹ * (top M D * -ρ)ᵀ)) * top M D)) ≤ -(Y * r * Yᵀ) + (1 + θ⁻¹) • (Y' * r * Y'ᵀ + ρ * Δᵀ + Δ * ρᵀ - Δ * 0 * Δᵀ) + …
  refine le_of_sub_eq (add_le_add_three (conj_add_le hr hθ (Y - Y') Y') (hW.smul (mul_pos two_pos hκ).le).nonneg
    (smul_mono (a := 1 + θ⁻¹) (cross_le hr (mul_pos two_pos hκ) Δ (-ρ * r⁻¹)) (by positivity))) ?_
  rw [sub_add_cancel]
  --> ⊢ … - -((1 + θ) • ((top M D)ᵀ * (top M D * ((Y - Y') * r) * r⁻¹ * (top M D * ((Y - Y') * r))ᵀ + (2 * κ * θ)⁻¹ • (top M D * -ρ * r⁻¹ * (top M D * -ρ)ᵀ)) * top M D)) = (1 + θ) • ((Y - Y') * r * (Y - Y')ᵀ) + (1 + θ⁻¹) • (Y' * r * Y'ᵀ) + (2 * κ) • W + (1 + θ⁻¹) • ((2 * κ) • (Δ * r * Δᵀ) + (2 * κ)⁻¹ • (-ρ * r⁻¹ * r * (-ρ * r⁻¹)ᵀ)) - (Y * r * Yᵀ + 0 + (1 + θ⁻¹) • (Δ * r * (-ρ * r⁻¹)ᵀ + -ρ * r⁻¹ * r * Δᵀ))
  generalize Y - Y' = Z
  --> Z : Matrix M D ℝ
  --> ⊢ … - -((1 + θ) • ((top M D)ᵀ * (top M D * (Z * r) * r⁻¹ * (top M D * (Z * r))ᵀ + …) * top M D)) = (1 + θ) • (Z * r * Zᵀ) + (1 + θ⁻¹) • (Y' * r * Y'ᵀ) + (2 * κ) • W + … - …
  mat_simp [hs, h1, h2]
  --> ⊢ -(Y * (r * Yᵀ)) + (1 + θ⁻¹) • (Y' * (r * Y'ᵀ) + ρ * Δᵀ + Δ * ρᵀ - 0) + (2 * κ) • (W + (1 + θ⁻¹) • (Δ * (r * Δᵀ))) - -((1 + θ) • (Z * (r * Zᵀ) + (2 * κ * θ)⁻¹ • - -(ρ * (r⁻¹ * ρᵀ)))) = (1 + θ) • (Z * (r * Zᵀ)) + (1 + θ⁻¹) • (Y' * (r * Y'ᵀ)) + (2 * κ) • W + (1 + θ⁻¹) • ((2 * κ) • (Δ * (r * Δᵀ)) + (2 * κ)⁻¹ • - -(ρ * (r⁻¹ * ρᵀ))) - (Y * (r * Yᵀ) + 0 + (1 + θ⁻¹) • (-(Δ * ρᵀ) + -(ρ * Δᵀ)))
  rw [show 1 + θ = (1 + θ⁻¹) * θ by field]
  --> ⊢ … - -(((1 + θ⁻¹) * θ) • …) = ((1 + θ⁻¹) * θ) • (Z * (r * Zᵀ)) + (1 + θ⁻¹) • (Y' * (r * Y'ᵀ)) + (2 * κ) • W + … - …
  generalize 1 + θ⁻¹ = c
  --> h : IsSuper B 0 c✝ N;  hc : c✝ < 0
  --> ⊢ -(Y * (r * Yᵀ)) + c • … + (2 * κ) • (W + c • (Δ * (r * Δᵀ))) - -((c * θ) • …) = (c * θ) • (Z * (r * Zᵀ)) + c • (Y' * (r * Y'ᵀ)) + (2 * κ) • W + c • … - (Y * (r * Yᵀ) + 0 + c • (-(Δ * ρᵀ) + -(ρ * Δᵀ)))
  match_scalars <;> field

theorem total_mul (σ : Scheme) (Z : Fin 2 → Matrix D M ℝ) (Γ) :
    σ.total B B' (fun e => r * Z e) l Γ = σ.total B B' Z (rᵀ * l * r) Γ := by
  have h (x) : ∀ e, σ.leaf B B' (fun e => r * Z e) x e = r * σ.leaf B B' Z x e := by
    mat_simp [Fin.forall_fin_two, Scheme.leaf, Matrix.mul_sum, and_self]
  simp only [Scheme.total, h, ip_mul_left]

theorem lineBound {σ : Scheme} {k b c₀ c₁ ℓ ε U Γ} {a n : ℝ} {W V : Matrix M M ℝ} {X : Matrix (M ⊕ D) D ℝ} {Z : Fin 2 → Matrix D (M ⊕ D) ℝ}
    (hA : Stationary A l r) (hN : IsSuper B 0 (-1.6) N) (hσ : σ.Majorant k b θ c₀ c₁)
    (hΓ : IsGram (hat B E A) r Γ) (hW : Γ.toBlocks₁₁ - Γ.toBlocks₁₂ * r⁻¹ * Γ.toBlocks₂₁ ≤ W) (hW' : flow B B b W ≤ a • V)
    (hV : ∀ t ≥ ℓ, flow B B t 1 ≤ n • V) (hb : 0 ≤ b) (hℓ : 0 ≤ ℓ) (h0 : ((hat B E A).2ᵀ * X + (hatStart S G).2ᵀ * l - X * (l⁻¹ * (A.2ᵀ * l)))ᵀ = Z 0)
    (h1 : ((hat B E A).1ᵀ * X + (hatStart S G).1ᵀ * l + X * A.1 + ((hat B E A).2ᵀ * X + (hatStart S G).2ᵀ * l) * A.2)ᵀ = Z 1)
    (h2 : σ.total (hat B E A) (hat B E A) Z l⁻¹ (fun _ => Γ) ≤ U)
    (h3 : a * ip l⁻¹ (top M D * V * (top M D)ᵀ) (Z 0) (Z 0) ≤ ε ^ 2)
    (h4 : ∀ F ∈ [Xᵀ, Z 0, Z 1], trace Γ.toBlocks₁₁ * (n * ip l⁻¹ (top M D * V * (top M D)ᵀ) F F) ≤ (ε / 1000) ^ 2) :
    ∃ q ρ₁ ρ₂, 0 ≤ q ∧ 0 ≤ ρ₁ ∧ 0 ≤ ρ₂ ∧ q + c₀ * ρ₁ ^ 2 + c₁ * ρ₂ ^ 2 ≤ U ∧ ∀ q' ≥ q, Ring.LineBound A G S B E l r k b ℓ θ ε q' ρ₁ ρ₂ := by
  have hl := hA.1.posSemidef
  --> hl : l.PosSemidef
  have hs := psd_symm hl
  --> hs : lᵀ = l
  have := hA.1.isUnit.invertible
  --> this : Invertible l
  have e : l⁻¹ᵀ * l * l⁻¹ = l⁻¹ := by mat_simp [hs]
  have key {P P' : Matrix M M ℝ} (F : Matrix D _ ℝ) (h : P ≤ P') :
      ip l P (l⁻¹ * F).toCols₁ (l⁻¹ * F).toCols₁ ≤ ip l⁻¹ (top M D * P' * (top M D)ᵀ) F F := by
    have := ip_nonneg hl h (l⁻¹ * F).toCols₁
    --> this : 0 ≤ ip l (P' - P) (l⁻¹ * F).toCols₁ (l⁻¹ * F).toCols₁
    rwa [ip_sub₂, sub_nonneg, mul_top, ip_mul_right (Γ := P'), ip_mul_left l⁻¹, e, ← mul_top] at this
  obtain ⟨q, ρ, hq, hρ, hM, hU⟩ := hσ.marked (fun e => l⁻¹ * Z e) hl hΓ.pos hΓ.stat (isUnit_hat hN (by norm_num) hA)
  --> q ρ : ℝ;  hq : 0 ≤ q;  hρ : 0 ≤ ρ;  hM : Marked l (hat B E A) Γ (l⁻¹ * Z 0) k b θ q ρ
  --> hU : q + c₀ * ρ ^ 2 + c₁ * ip l Γ (l⁻¹ * Z 1) (l⁻¹ * Z 1) ≤ σ.total (hat B E A) (hat B E A) (fun e => l⁻¹ * Z e) l fun x => Γ
  rw [total_mul, e, ← Real.sq_sqrt (ip_nonneg hl hΓ.pos _)] at hU
  --> hU : q + c₀ * ρ ^ 2 + c₁ * √(ip l Γ (l⁻¹ * Z 1) (l⁻¹ * Z 1)) ^ 2 ≤ σ.total (hat B E A) (hat B E A) Z l⁻¹ fun x => Γ
  refine ⟨q, ρ, _, hq, hρ, Real.sqrt_nonneg _, hU.trans h2, fun q' hq' => ⟨Γ, l⁻¹ * Xᵀ, _, hΓ, rfl, ?_⟩⟩
  --> q' : ℝ;  hq' : q' ≥ q  ⊢ (long)
  rw [show gaugeRes A l _ = l⁻¹ * Z 1 from ?_, show (gauged A _ _ _).2 = l⁻¹ * Z 0 by rw [← h0, gauged]; mat_simp [hs]; /-> ⊢ (hatStart S G).2 + l⁻¹ * (Xᵀ * (hat B E A).2) - A.2 * (l⁻¹ * Xᵀ) = l⁻¹ * (Xᵀ * (hat B E A).2) + (hatStart S G).2 - A.2 * (l⁻¹ * Xᵀ) -/ abel]
  --> ⊢ Marked l (hat B E A) Γ (l⁻¹ * Z 0) k b θ q' ρ ∧ ip l Γ (l⁻¹ * Z 1) (l⁻¹ * Z 1) ≤ √(ip l Γ (l⁻¹ * Z 1) (l⁻¹ * Z 1)) ^ 2 ∧ ip l ((flow B B b) (Γ.toBlocks₁₁ - Γ.toBlocks₁₂ * r⁻¹ * Γ.toBlocks₂₁)) (l⁻¹ * Z 0).toCols₁ (l⁻¹ * Z 0).toCols₁ ≤ ε ^ 2 ∧ ∀ F ∈ [l⁻¹ * Xᵀ, l⁻¹ * Z 0, l⁻¹ * Z 1], ∀ (t : ℝ), ℓ ≤ t → ip l ((flow B B t) Γ.toBlocks₁₁) F.toCols₁ F.toCols₁ ≤ (ε / 1000) ^ 2
  · refine ⟨let ⟨m, P, c, y, ζ, h⟩ := hM; ⟨m, P, c, y, ζ, h.1, h.2.1, h.2.2.1, h.2.2.2.1, h.2.2.2.2.imp_left (·.trans hq')⟩, (Real.sq_sqrt (ip_nonneg hl hΓ.pos _)).ge,
      (key _ ((flow_mono hW hb).trans hW')).trans (by simpa [ip_smul₂] using h3),
      (List.forall_mem_map (f := (l⁻¹ * ·)) (l := [Xᵀ, Z 0, Z 1])).2 fun F hF t ht => ?_⟩
    --> F : Matrix D (M ⊕ D) ℝ;  hF : F ∈ [Xᵀ, Z 0, Z 1];  t : ℝ;  ht : ℓ ≤ t
    --> ⊢ ip l ((flow B B t) Γ.toBlocks₁₁) (l⁻¹ * F).toCols₁ (l⁻¹ * F).toCols₁ ≤ (ε / 1000) ^ 2
    have hp : Γ.toBlocks₁₁.PosSemidef := hΓ.pos.submatrix _
    have h5 := le_trace_smul hp .one
    --> h5 : Γ.toBlocks₁₁ ≤ (1⁻¹ * Γ.toBlocks₁₁).trace • 1
    rw [inv_one, one_mul] at h5
    --> h5 : Γ.toBlocks₁₁ ≤ Γ.toBlocks₁₁.trace • 1
    refine (key _ ((flow_mono h5 (hℓ.trans ht)).trans ((map_smul ..).trans_le (smul_mono (hV t ht) hp.trace_nonneg)))).trans ?_
    --> ⊢ ip l⁻¹ (top M D * Γ.toBlocks₁₁.trace • n • V * (top M D)ᵀ) F F ≤ (ε / 1000) ^ 2
    simpa [ip_smul₂] using h4 F hF
  --> ⊢ gaugeRes A l (gauged A (hat B E A) (hatStart S G) (l⁻¹ * Xᵀ)) = l⁻¹ * Z 1
  · refine .trans (b := l⁻¹ * Z 1 - l⁻¹ * lind (adj A) (adj A) l * l⁻¹ * Xᵀ) ?_ (by simp [hA.left])
    --> ⊢ … = l⁻¹ * Z 1 - l⁻¹ * (lind (adj A) (adj A)) l * l⁻¹ * Xᵀ
    rw [← h1]; mat_simp [gaugeRes, gauged, lind_apply, adj, hs]; /-> ⊢ (hatStart S G).1 + l⁻¹ * (Xᵀ * (hat B E A).1) - A.1 * (l⁻¹ * Xᵀ) + (l⁻¹ * (A.2ᵀ * (l * (hatStart S G).2)) + l⁻¹ * (A.2ᵀ * (Xᵀ * (hat B E A).2)) - l⁻¹ * (A.2ᵀ * (l * (A.2 * (l⁻¹ * Xᵀ))))) = l⁻¹ * (Xᵀ * (hat B E A).1) + (hatStart S G).1 + l⁻¹ * (A.1ᵀ * Xᵀ) + (l⁻¹ * (A.2ᵀ * (Xᵀ * (hat B E A).2)) + l⁻¹ * (A.2ᵀ * (l * (hatStart S G).2))) - (l⁻¹ * (A.1ᵀ * Xᵀ) + A.1 * (l⁻¹ * Xᵀ) + l⁻¹ * (A.2ᵀ * (l * (A.2 * (l⁻¹ * Xᵀ))))) -/ abel

end
end Phi.Sk
end

section -- Cr.Mode
namespace Phi.Cr
open Matrix Mpo St Sk Finset
open scoped MatrixOrder Kronecker

variable {D M : Type} [Fintype D] [DecidableEq D] [Fintype M] [DecidableEq M] {A : Ten D D} {H : CMpo M} {N S P Q : Matrix D D ℝ}
  {u v y ρ : D → ℝ} {σ θ κ : ℝ}

theorem diag_mono (h : ∀ i, u i ≤ v i) : diagonal u ≤ diagonal v := by
  rw [le_iff, diagonal_sub]; /-> ⊢ (diagonal fun i => v i - u i).PosSemidef -/ exact .diagonal (sub_nonneg.2 h)

theorem conj_diag (i) : (Q * diagonal u * Qᵀ) i i = ∑ j, Q i j ^ 2 * u j := by
  rw [mul_apply]; /-> ⊢ ∑ j, (Q * diagonal u) i j * Qᵀ j i = ∑ j, Q i j ^ 2 * u j -/ simp [sq, mul_right_comm]

theorem le_abs_sum (h : Qᵀ = Q) : Q ≤ diagonal fun i => ∑ j, |Q i j| := (le_iff_quad h (diagonal_transpose _)).2 fun v => by
  --> ⊢ v ⬝ᵥ Q *ᵥ v ≤ v ⬝ᵥ (diagonal fun i => ∑ j, |Q i j|) *ᵥ v
  have e (i j) : 2 * (v i * (Q i j * v j)) ≤ v i * (|Q i j| * v i) + v j * (|Q j i| * v j) := by
    rw [show Q j i = Q i j from congrFun₂ h i j]
    --> ⊢ 2 * (v i * (Q i j * v j)) ≤ v i * (|Q i j| * v i) + v j * (|Q i j| * v j)
    linear_combination ((v i + v j) ^ 2 * le_abs_self (Q i j) + (v i - v j) ^ 2 * neg_le_abs (Q i j)) / 2
  replace e := sum_le_sum (s := univ) fun i _ => sum_le_sum (s := univ) fun j _ => e i j
  --> e : ∑ i, ∑ i_1, 2 * (v i * (Q i i_1 * v i_1)) ≤ ∑ i, ∑ i_1, (v i * (|Q i i_1| * v i) + v i_1 * (|Q i_1 i| * v i_1))
  simp only [sum_add_distrib] at e
  --> e : … ≤ ∑ x, ∑ x_1, v x * (|Q x x_1| * v x) + ∑ x, ∑ x_1, v x_1 * (|Q x_1 x| * v x_1)
  rw [sum_comm (f := fun i j => v j * _)] at e
  --> e : … ≤ ∑ x, ∑ x_1, v x * (|Q x x_1| * v x) + ∑ y, ∑ x, v y * (|Q y x| * v y)
  simp only [← mul_sum, ← sum_mul, ← two_mul] at e
  --> e : 2 * ∑ i, v i * ∑ i_1, Q i i_1 * v i_1 ≤ 2 * ∑ x, v x * ((∑ i, |Q x i|) * v x)
  simpa only [dotProduct, mulVec_diagonal] using! le_of_mul_le_mul_left e two_pos

theorem kron_sub (X : Matrix M M ℝ) : X ⊗ₖ (P - Q) = X ⊗ₖ P - X ⊗ₖ Q ∧ (P - Q) ⊗ₖ X = P ⊗ₖ X - Q ⊗ₖ X :=
  ⟨ext fun _ _ => mul_sub .., ext fun _ _ => sub_mul ..⟩

structure Paired (Q : Matrix D D ℝ) (ρ u : D → ℝ) : Prop where
  rate : Q + Qᵀ ≤ -diagonal ρ
  pos (i) : 0 ≤ u i
  eq (i j) : Q i j = 0 ∨ u i = u j

theorem Paired.le (h : Paired Q ρ u) : Q * diagonal u + diagonal u * Qᵀ ≤ -diagonal (ρ * u) := by
  have e (i) := Real.sq_sqrt (h.pos i)
  --> e : ∀ (i : D), √(u i) ^ 2 = u i
  convert conj_mono h.rate (diagonal fun i => √(u i)) <;> ext i j <;>
    simp only [diagonal_transpose, mul_diagonal, diagonal_mul, Matrix.add_apply, Matrix.neg_apply, transpose_apply, diagonal_apply, Pi.mul_apply] <;>
    grind only [h.eq i j, h.eq j i, e i, e j]

theorem le_split (h : S.PosSemidef) (hu : S ≤ diagonal u) (hy : ∀ i, 0 ≤ y i) (hθ : 0 < θ)
    (hv : ∀ i, (if y i = 0 then (1 + θ) * u i else (1 + θ⁻¹) * (∑ j, y j * S j j) / y i) ≤ v i) : S ≤ diagonal v := by
  obtain ⟨y, rfl⟩ : ∃ x : D → ℝ, x * x = y := ⟨_, funext fun i => Real.mul_self_sqrt (hy i)⟩
  have h1 := conj_add_le h hθ (diagonal (1 - y⁻¹ * y)) (diagonal y⁻¹ * diagonal y)
  --> h1 : (diagonal (1 - y⁻¹ * y) + diagonal y⁻¹ * diagonal y) * S * (diagonal (1 - y⁻¹ * y) + diagonal y⁻¹ * diagonal y)ᵀ ≤ (1 + θ) • (diagonal (1 - y⁻¹ * y) * S * (diagonal (1 - y⁻¹ * y))ᵀ) + (1 + θ⁻¹) • (diagonal y⁻¹ * diagonal y * S * (diagonal y⁻¹ * diagonal y)ᵀ)
  rw [show diagonal (1 - y⁻¹ * y) + diagonal y⁻¹ * diagonal y = 1 by simp] at h1
  --> h1 : 1 * S * 1ᵀ ≤ …
  have h2 := le_trace_smul (psd_conj h (diagonal y)) .one
  --> h2 : diagonal y * S * (diagonal y)ᵀ ≤ (1⁻¹ * (diagonal y * S * (diagonal y)ᵀ)).trace • 1
  rw [show trace _ = ∑ j, (y * y) j * S j j by simp [trace, mul_right_comm]] at h2
  --> h2 : diagonal y * S * (diagonal y)ᵀ ≤ (∑ j, (y * y) j * S j j) • 1
  refine le_trans (le_of_sub_eq h1 (by mat_simp [])) ((add_le_add (smul_mono (a := 1 + θ) (conj_mono hu (diagonal (1 - y⁻¹ * y))) (by positivity))
    (smul_mono (a := 1 + θ⁻¹) (conj_mono h2 (diagonal y⁻¹)) (by positivity))).trans ?_)
  --> ⊢ (1 + θ) • (diagonal (1 - y⁻¹ * y) * diagonal u * (diagonal (1 - y⁻¹ * y))ᵀ) + (1 + θ⁻¹) • (diagonal y⁻¹ * (∑ j, (y * y) j * S j j) • 1 * (diagonal y⁻¹)ᵀ) ≤ diagonal v
  simp only [smul_one_eq_diagonal, diagonal_transpose, diagonal_mul_diagonal, ← diagonal_smul, diagonal_add]
  --> ⊢ (diagonal fun i => ((1 + θ) • fun i => (1 - y⁻¹ * y) i * u i * (1 - y⁻¹ * y) i) i + ((1 + θ⁻¹) • fun i => (y⁻¹ i * ∑ j, (y * y) j * S j j) * y⁻¹ i) i) ≤ diagonal v
  refine diag_mono fun i => (hv i).trans_eq' ?_
  --> i : D
  --> ⊢ (if (y * y) i = 0 then (1 + θ) * u i else ((1 + θ⁻¹) * ∑ j, (y * y) j * S j j) / (y * y) i) = …
  by_cases e : y i = 0 <;> simp [e]; /-> e : ¬y i = 0  ⊢ ((1 + θ⁻¹) * ∑ x, y x * y x * S x x) / (y i * y i) = (1 + θ⁻¹) * (((y i)⁻¹ * ∑ x, y x * y x * S x x) * (y i)⁻¹) -/ ring

theorem trace_le (h : Paired A.1 ρ y) (hS : S.PosSemidef) (hu : S ≤ diagonal u) (hy : ∀ i, y i = 0 ∨ 0 < (7 / 8 * σ + ρ i) * y i)
    (e : (7 / 8 * σ) • S ≤ A.1 * S + S * A.1ᵀ + P + (5 : ℝ) • diagonal v + A.2 * ((1.25 : ℝ) • S + (8 / σ) • diagonal v) * A.2ᵀ) :
    (1 - ∑ i, y i * ∑ j, A.2 i j ^ 2 * if y j = 0 then 0 else 2.5 / ((7 / 8 * σ + ρ j) * y j)) * ∑ i, (7 / 8 * σ + ρ i) * y i * S i i ≤
      ∑ i, y i * P i i + ∑ i, y i * (5 * v i + ∑ j, A.2 i j ^ 2 * ((if y j = 0 then 2.5 * u j else 0) + 8 * v j / σ)) := by
  generalize hL : ∑ i, (7 / 8 * σ + ρ i) * y i * S i i = L
  --> L : ℝ;  hL : ∑ i, (7 / 8 * σ + ρ i) * y i * S i i = L
  --> ⊢ (1 - ∑ i, y i * ∑ j, A.2 i j ^ 2 * if y j = 0 then 0 else 2.5 / ((7 / 8 * σ + ρ j) * y j)) * L ≤ ∑ i, y i * P i i + ∑ i, y i * (5 * v i + ∑ j, A.2 i j ^ 2 * ((if y j = 0 then 2.5 * u j else 0) + 8 * v j / σ))
  let a (j) := if y j = 0 then 0 else 2.5 / ((7 / 8 * σ + ρ j) * y j)
  let b (j) := if y j = 0 then 2.5 * u j else 0
  have h1 : S ≤ diagonal fun j => 0.8 * (a j * L + b j) := le_split hS hu (fun i => (hy i).elim (by simp [·]) le_of_lt) one_pos fun i => by
    --> i : D
    --> ⊢ (if (7 / 8 * σ + ρ i) * y i = 0 then (1 + 1) * u i else ((1 + 1⁻¹) * ∑ j, (7 / 8 * σ + ρ j) * y j * S j j) / ((7 / 8 * σ + ρ i) * y i)) ≤ 0.8 * (a i * L + b i)
    obtain e | e := hy i
    --> e : y i = 0
    · simp only [a, b, e, mul_zero, if_true]; /-> ⊢ (1 + 1) * u i ≤ 0.8 * (0 * L + 2.5 * u i) -/ linarith only
    --> e : 0 < (7 / 8 * σ + ρ i) * y i
    simp only [a, b, hL, if_neg e.ne', if_neg (right_ne_zero_of_mul e.ne')]
    --> ⊢ (1 + 1⁻¹) * L / ((7 / 8 * σ + ρ i) * y i) ≤ 0.8 * (2.5 / ((7 / 8 * σ + ρ i) * y i) * L + 0)
    exact le_of_eq (by ring)
  replace e := trace_mul_mono (.diagonal h.pos) (e.trans (add_le_add le_rfl (conj_mono (add_le_add (smul_mono h1 (by norm_num)) le_rfl) _)))
  --> e : (diagonal y * (7 / 8 * σ) • S).trace ≤ (diagonal y * (… + A.2 * ((1.25 • diagonal fun j => 0.8 * (a j * L + b j)) + (8 / σ) • diagonal v) * A.2ᵀ)).trace
  have h2 := trace_mul_mono hS (Paired.le (Q := A.1ᵀ) ⟨(add_comm ..).trans_le h.rate, h.pos, fun i j => (h.eq j i).imp_right .symm⟩)
  --> h2 : (S * (A.1ᵀ * diagonal y + diagonal y * A.1ᵀᵀ)).trace ≤ (S * -diagonal (ρ * y)).trace
  rw [mul_add, trace_add, ← mul_assoc, trace_mul_comm, trace_mul_comm S, mul_assoc, transpose_transpose] at h2
  --> h2 : (diagonal y * (S * A.1ᵀ)).trace + (diagonal y * (A.1 * S)).trace ≤ (S * -diagonal (ρ * y)).trace
  rw [← diagonal_smul, ← diagonal_smul, ← diagonal_smul, diagonal_add, add_assoc, add_assoc, mul_add, mul_add, trace_add, trace_add] at e
  --> e : … ≤ (diagonal y * (A.1 * S)).trace + (diagonal y * (S * A.1ᵀ)).trace + (diagonal y * (P + (diagonal (5 • v) + (A.2 * diagonal fun i => (1.25 • fun j => 0.8 * (a j * L + b j)) i + ((8 / σ) • v) i) * A.2ᵀ))).trace
  generalize trace (_ * (A.1 * S)) = p, trace (_ * (S * A.1ᵀ)) = q at e h2
  --> p q : ℝ
  --> e : (diagonal y * (7 / 8 * σ) • S).trace ≤ p + q + (diagonal y * (P + (diagonal (5 • v) + (A.2 * diagonal fun i => (1.25 • fun j => 0.8 * (a j * L + b j)) i + ((8 / σ) • v) i) * A.2ᵀ))).trace
  --> h2 : q + p ≤ (S * -diagonal (ρ * y)).trace
  simp only [trace, Matrix.diag, diagonal_neg, diagonal_mul, mul_diagonal, Matrix.add_apply, conj_diag] at e h2
  --> e : ∑ i, y i * ((7 / 8 * σ) • S) i i ≤ p + q + ∑ i, y i * (P i i + (diagonal (5 • v) i i + ∑ j, A.2 i j ^ 2 * (… j + ((8 / σ) • v) j)))
  --> h2 : q + p ≤ ∑ i, S i i * -(ρ * y) i
  rw [one_sub_mul, sum_mul]
  --> ⊢ L - ∑ i, (y i * …) * L ≤ …
  conv_lhs => arg 1; rw [← hL]
  --> ⊢ ∑ i, (7 / 8 * σ + ρ i) * y i * S i i - … ≤ …
  refine sub_nonneg.1 ((sub_nonneg.2 (add_le_add e h2)).trans_eq ?_)
  --> ⊢ p + q + ∑ i, y i * (P i i + (diagonal (5 • v) i i + ∑ j, A.2 i j ^ 2 * ((1.25 • fun j => 0.8 * (a j * L + b j)) j + ((8 / σ) • v) j))) + ∑ i, S i i * -(ρ * y) i - (∑ i, y i * ((7 / 8 * σ) • S) i i + (q + p)) = … - (∑ i, (7 / 8 * σ + ρ i) * y i * S i i - ∑ i, (y i * ∑ j, A.2 i j ^ 2 * if y j = 0 then 0 else 2.5 / ((7 / 8 * σ + ρ j) * y j)) * L)
  have h3 (r j) : r * (1.25 * (0.8 * (a j * L + b j)) + 8 / σ * v j) = r * a j * L + r * (b j + 8 * v j / σ) := by ring
  rw [show ∀ a b c, p + q + a + b - (c + (q + p)) = a + b - c by intros; /-> ⊢ p + q + a✝ + b✝ - (c✝ + (q + p)) = a✝ + b✝ - c✝ -/ ring]
  --> ⊢ … + ∑ i, S i i * -(ρ * y) i - ∑ i, y i * ((7 / 8 * σ) • S) i i = …
  simp only [← sum_add_distrib, ← sum_sub_distrib, Pi.smul_apply, Pi.mul_apply, Matrix.smul_apply, smul_eq_mul, diagonal_apply_eq, h3]
  --> ⊢ ∑ x, (y x * (P x x + (5 * v x + ∑ x_1, (A.2 x x_1 ^ 2 * a x_1 * L + A.2 x x_1 ^ 2 * (b x_1 + 8 * v x_1 / σ)))) + S x x * -(ρ x * y x) - y x * (7 / 8 * σ * S x x)) = ∑ x, (y x * P x x + y x * (5 * v x + ∑ j, A.2 x j ^ 2 * …) - ((7 / 8 * σ + ρ x) * y x * S x x - (y x * ∑ j, A.2 x j ^ 2 * …) * L))
  exact sum_congr rfl fun i _ => by rw [sum_add_distrib, ← sum_mul]; /-> i : D;  x✝ : i ∈ univ  ⊢ y i * (P i i + (5 * v i + ((∑ i_1, A.2 i i_1 ^ 2 * a i_1) * L + ∑ x, A.2 i x ^ 2 * (b x + 8 * v x / σ)))) + S i i * -(ρ i * y i) - y i * (7 / 8 * σ * S i i) = y i * P i i + y i * (5 * v i + ∑ j, A.2 i j ^ 2 * …) - ((7 / 8 * σ + ρ i) * y i * S i i - (y i * ∑ j, A.2 i j ^ 2 * …) * L) -/ ring

variable (hW : H.Wm = H.Wp)
include hW

local notation "𝐋" => lind (H.mid A) (H.mid A)

theorem lind_kron {o μ c f lo hi g σ w} (h : Weight A o μ κ c f lo hi N) (hμ : 0 < μ) (hw : H.Wp * diagonal g = diagonal g * (w : Matrix M M ℝ))
    (e : w * wᵀ + μ⁻¹ • ((w + wᵀ) * (w + wᵀ)ᵀ) ≤ diagonal σ) :
    𝐋 (diagonal (g ^ 2) ⊗ₖ N) + diagonal (g ^ 2) ⊗ₖ diagonal f + diagonal (fun m => (2 * H.s m - c - σ m) * g m ^ 2) ⊗ₖ N ≤ 0 := by
  have p := h.pos.posSemidef
  --> p : N.PosSemidef
  rw [← diagonal_pow, sq, show diagonal (fun m => (2 * H.s m - c - σ m) * g m ^ 2) = diagonal H.s * diagonal g * diagonal g +
    diagonal g * diagonal g * diagonal H.s - diagonal g * (c • 1 + diagonal σ) * diagonal g by simp [smul_one_eq_diagonal]; intro; /-> i✝ : M  ⊢ (2 * H.s i✝ - c - σ i✝) * g i✝ ^ 2 = H.s i✝ * g i✝ * g i✝ + g i✝ * g i✝ * H.s i✝ - g i✝ * (c + σ i✝) * g i✝ -/ ring]
  --> ⊢ (lind (H.mid A) (H.mid A)) (kroneckerMap (fun x1 x2 => x1 * x2) (diagonal g * diagonal g) N) + kroneckerMap (fun x1 x2 => x1 * x2) (diagonal g * diagonal g) (diagonal f) + kroneckerMap (fun x1 x2 => x1 * x2) (diagonal H.s * diagonal g * diagonal g + diagonal g * diagonal g * diagonal H.s - diagonal g * (c • 1 + diagonal σ) * diagonal g) N ≤ 0
  have hg := diagonal_transpose g
  --> hg : (diagonal g)ᵀ = diagonal g
  generalize diagonal g = g at hg hw ⊢
  --> g : Matrix M M ℝ;  hg : gᵀ = g;  hw : H.Wp * g = g * w
  --> ⊢ (lind (H.mid A) (H.mid A)) (kroneckerMap (fun x1 x2 => x1 * x2) (g * g) N) + kroneckerMap (fun x1 x2 => x1 * x2) (g * g) (diagonal f) + kroneckerMap (fun x1 x2 => x1 * x2) (diagonal H.s * g * g + g * g * diagonal H.s - g * (c • 1 + diagonal σ) * g) N ≤ 0
  have h1 := congr($hwᵀ)
  --> h1 : (H.Wp * g)ᵀ = (g * w)ᵀ
  have h2 (X : Matrix M M ℝ) := congr($hw * X)
  --> h2 : ∀ (X : Matrix M M ℝ), H.Wp * g * X = g * w * X
  mat_simp [hg] at h1 h2
  --> h1 : g * H.Wpᵀ = wᵀ * g;  h2 : ∀ (X : Matrix M M ℝ), H.Wp * (g * X) = g * (w * X)
  refine le_of_sub_eq (add_le_add_three (cross_le (.kronecker .one p) hμ (g ⊗ₖ A.2) ((g * (w + wᵀ)) ⊗ₖ 1))
    ((psd_conj .one g).kronecker h.le).nonneg (PosSemidef.kronecker (conj_mono e g) p).nonneg) ?_
  mat_simp [lind_apply, CMpo.mid, hW, ← kroneckerMap_transpose, ← mul_kronecker_mul, kron_sub, add_kronecker, kronecker_add, smul_kronecker,
    kronecker_smul, hg, h1, h2, diagonal_transpose]
  module

theorem lind_diag {u F : M → D → ℝ} (h : ∀ m, Paired A.1 ρ (u m)) (h0 : ∀ m, u m = 0 ∨ ∀ n, H.Wp n m = 0) (hF : ∀ m i, 0 < F m i) :
    𝐋 (diagonal fun x => u x.1 x.2) ≤
      diagonal fun x => (∑ j, u x.1 j * ∑ i, A.2 i j ^ 2 * (1 / F x.1 i)) * F x.1 x.2 - (2 * H.s x.1 + ρ x.2) * u x.1 x.2 := by
  have e (u : M × D → ℝ) : diagonal u = ∑ m, diagonal (Pi.single m 1) ⊗ₖ diagonal fun i => u (m, i) := by
    ext; /-> i✝ j✝ : M × D  ⊢ diagonal u i✝ j✝ = (∑ m, …) i✝ j✝ -/ simp [diagonal_kronecker_diagonal, Matrix.sum_apply, diagonal_apply, Pi.single_apply]
  simp only [e, map_sum]
  --> ⊢ ∑ x, (lind (H.mid A) (H.mid A)) (kroneckerMap (fun x1 x2 => x1 * x2) (diagonal (Pi.single x 1)) (diagonal fun i => u x i)) ≤ ∑ x, kroneckerMap (fun x1 x2 => x1 * x2) (diagonal (Pi.single x 1)) (diagonal fun i => (∑ x_1, u x x_1 * ∑ x_2, A.2 x_2 x_1 ^ 2 * (1 / F x x_2)) * F x i - (2 * H.s x + ρ i) * u x i)
  refine sum_le_sum fun m _ => ?_
  --> m : M;  x✝ : m ∈ univ
  --> ⊢ (lind (H.mid A) (H.mid A)) (kroneckerMap (fun x1 x2 => x1 * x2) (diagonal (Pi.single m 1)) (diagonal fun i => u m i)) ≤ kroneckerMap (fun x1 x2 => x1 * x2) (diagonal (Pi.single m 1)) (diagonal fun i => (∑ x, u m x * ∑ x_1, A.2 x_1 x ^ 2 * (1 / F m x_1)) * F m i - (2 * H.s m + ρ i) * u m i)
  obtain h0 | h0 := h0 m
  --> h0 : u m = 0
  · simp [h0]
  --> h0 : ∀ (n : M), H.Wp n m = 0
  have p : (diagonal (Pi.single m (1 : ℝ))).PosSemidef := .diagonal (by simp)
  have h1 : H.Wp * diagonal (Pi.single m 1) = 0 := by ext; /-> ⊢ (H.Wp * diagonal (Pi.single m 1)) i✝ j✝ = 0 i✝ j✝ -/ simp +contextual [Pi.single_apply, h0]
  have h2 : diagonal H.s * diagonal (Pi.single m 1) = H.s m • diagonal (Pi.single m 1) := by simp +contextual [← diagonal_smul, Pi.single_apply]
  generalize diagonal (Pi.single m (1 : ℝ)) = E at p h1 h2 ⊢
  --> E : Matrix M M ℝ;  p : E.PosSemidef;  h1 : H.Wp * E = 0;  h2 : diagonal H.s * E = H.s m • E
  --> ⊢ (lind (H.mid A) (H.mid A)) (kroneckerMap (fun x1 x2 => x1 * x2) E (diagonal fun i => u m i)) ≤ kroneckerMap (fun x1 x2 => x1 * x2) E …
  have h3 := And.intro congr($h1ᵀ) congr($h2ᵀ)
  --> h3 : (H.Wp * E)ᵀ = 0ᵀ ∧ (diagonal H.s * E)ᵀ = (H.s m • E)ᵀ
  mat_simp [psd_symm p, diagonal_transpose] at h3
  --> h3 : E * H.Wpᵀ = 0 ∧ E * diagonal H.s = H.s m • E
  have h4 := le_smul_diagonal (psd_conj (.diagonal (h m).pos) A.2) (conj_diag · |>.le) (hF m)
  --> h4 : A.2 * diagonal (u m) * A.2ᵀ ≤ (∑ i, (∑ j, A.2 i j ^ 2 * u m j) * (1 / F m i)) • diagonal (F m)
  rw [show ∑ i, _ = ∑ j, u m j * ∑ i, A.2 i j ^ 2 * (1 / F m i) by simp only [sum_mul, mul_sum, mul_assoc, mul_left_comm (u m _)]; exact sum_comm] at h4
  --> h4 : A.2 * diagonal (u m) * A.2ᵀ ≤ (∑ j, u m j * ∑ i, A.2 i j ^ 2 * (1 / F m i)) • diagonal (F m)
  generalize ∑ j, u m j * _ = b at h4 ⊢
  --> b : ℝ;  h4 : A.2 * diagonal (u m) * A.2ᵀ ≤ b • diagonal (F m)
  --> ⊢ … ≤ kroneckerMap (fun x1 x2 => x1 * x2) E (diagonal fun i => b * F m i - (2 * H.s m + ρ i) * u m i)
  rw [show diagonal (fun i => b * F m i - _) = b • diagonal (F m) - diagonal (ρ * u m) - (2 * H.s m) • diagonal (u m) by
    simp [← diagonal_smul]; intro; /-> i✝ : D  ⊢ b * F m i✝ - (2 * H.s m + ρ i✝) * u m i✝ = b * F m i✝ - ρ i✝ * u m i✝ - 2 * H.s m * u m i✝ -/ ring]
  --> ⊢ … ≤ kroneckerMap (fun x1 x2 => x1 * x2) E (b • diagonal (F m) - diagonal (ρ * u m) - (2 * H.s m) • diagonal (u m))
  refine le_of_sub_eq (p.kronecker ((add_le_add h4 (h m).le).trans_eq (sub_eq_add_neg ..).symm)).nonneg ?_
  --> ⊢ … - (lind (H.mid A) (H.mid A)) (kroneckerMap (fun x1 x2 => x1 * x2) E (diagonal fun i => u m i)) = kroneckerMap (fun x1 x2 => x1 * x2) E (b • diagonal (F m) - diagonal (ρ * u m) - (A.2 * diagonal (u m) * A.2ᵀ + (A.1 * diagonal (u m) + diagonal (u m) * A.1ᵀ))) - 0
  mat_simp [lind_apply, CMpo.mid, hW, ← kroneckerMap_transpose, ← mul_kronecker_mul, kron_sub, kronecker_add, smul_kronecker,
    kronecker_smul, h1, h2, h3, diagonal_transpose, zero_kronecker]
  module

theorem mode_le {S P : Matrix (M × D) (M × D) ℝ} {u} (n) (hS : S.PosSemidef) (hu : S ≤ diagonal u) (hκ : κ < H.s n) (e : 𝐋 S + (2 * κ) • S = -P) :
    letI σ := 2 * (H.s n - κ); letI X := S.submatrix (n, ·) (n, ·); letI V := diagonal fun i => ∑ m, H.Wp n m ^ 2 * u (m, i)
    (7 / 8 * σ) • X ≤ A.1 * X + X * A.1ᵀ + P.submatrix (n, ·) (n, ·) + (5 : ℝ) • V + A.2 * ((1.25 : ℝ) • X + (8 / σ) • V) * A.2ᵀ := by
  let E := rowK (Pi.single n 1) (1 : Matrix D D ℝ)
  let x := rowK (H.Wp n) (1 : Matrix D D ℝ)
  have h1 (X : Matrix (M × D) (M × D) ℝ) : X.submatrix (n, ·) (n, ·) = E * X * Eᵀ := by
    ext; /-> i✝ j✝ : D  ⊢ X.submatrix (fun x => (n, x)) (fun x => (n, x)) i✝ j✝ = (E * X * Eᵀ) i✝ j✝ -/ simp [E, rowK, mul_apply, Fintype.sum_prod_type, one_apply, Pi.single_apply]
  have h2 : E * (H.mid A).1 = A.1 * E - H.s n • E + A.2 * x ∧ E * (H.mid A).2 = A.2 * E + x := by
    constructor <;> ext i ⟨m, j⟩ <;>
      simp [E, x, CMpo.mid, hW, rowK, mul_apply, Fintype.sum_prod_type, one_apply, Pi.single_apply, diagonal_apply, eq_comm (a := n), mul_comm]
  have h3 : x * S * xᵀ ≤ diagonal fun i => ∑ m, H.Wp n m ^ 2 * u (m, i) := (conj_mono hu x).trans_eq <| by
    --> ⊢ x * diagonal u * xᵀ = diagonal fun i => ∑ m, H.Wp n m ^ 2 * u (m, i)
    ext; rw [mul_apply]; /-> i✝ j✝ : D  ⊢ ∑ j, (x * diagonal u) i✝ j * xᵀ j j✝ = diagonal (fun i => ∑ m, H.Wp n m ^ 2 * u (m, i)) i✝ j✝ -/ simp +contextual [x, rowK, Fintype.sum_prod_type, one_apply, diagonal_apply, sq, mul_right_comm]
  have h4 : E * 𝐋 S * Eᵀ = E * (H.mid A).1 * S * Eᵀ + E * S * (E * (H.mid A).1)ᵀ + E * (H.mid A).2 * S * (E * (H.mid A).2)ᵀ := by
    mat_simp [lind_apply]
  rw [h2.1, h2.2, eq_sub_of_add_eq e] at h4
  --> h4 : E * (-P - (2 * κ) • S) * Eᵀ = (A.1 * E - H.s n • E + A.2 * x) * S * Eᵀ + E * S * (A.1 * E - H.s n • E + A.2 * x)ᵀ + (A.2 * E + x) * S * (A.2 * E + x)ᵀ
  have p : 0 < 2 * (H.s n - κ) / 8 := by linarith only [hκ]
  refine le_of_sub_eq (add_le_add_three (add_le_add_three h4.le (cross_le hS p E (A.2 * x)) (cross_le hS four_pos x (A.2 * E)))
    (smul_mono (a := 5) h3 (by simp)) (smul_mono (conj_mono h3 A.2) (inv_pos.2 p).le)) ?_
  mat_simp [h1, inv_div]
  module

omit hW in
theorem flow_two {a b t : ℝ} (h : lind A A P ≤ b • N - (a + b) • P) (hN : lind A A N ≤ -a • N) (p : N.PosSemidef) (hb : 0 ≤ b) (ht : 0 ≤ t) :
    flow A A t P ≤ Real.exp (-a * t) • (N + Real.exp (-b * t) • P) := by
  refine le_trans (by simp) <| (flow_le_of_deriv (A := A) (fun s => .smul (hasDerivAt_const_mul (-a)).exp
    (.add (.const N) (.smul (hasDerivAt_const_mul (-b)).exp (.const (P - N))))) (fun s hs => ?_) ht).trans
    (smul_mono (add_le_add le_rfl (smul_mono (sub_le_self _ p.nonneg) (by positivity))) (by positivity))
  --> s : ℝ;  hs : s ∈ Set.Icc 0 t
  --> ⊢ (lind A A) (Real.exp (-a * s) • (N + Real.exp (-b * s) • (P - N))) ≤ (Real.exp (-a * s) * -a) • (N + Real.exp (-b * s) • (P - N)) + Real.exp (-a * s) • (0 + ((Real.exp (-b * s) * -b) • (P - N) + Real.exp (-b * s) • 0))
  exact le_of_sub_eq (smul_mono (add_le_add (smul_mono h (Real.exp_nonneg (-b * s))) (smul_mono hN (a := 1 - Real.exp (-b * s))
    (by simpa using mul_nonneg hb hs.1))) (Real.exp_nonneg (-a * s))) (by simp only [map_add, map_smul, map_sub]; /-> ⊢ … - Real.exp (-a * s) • ((lind A A) N + Real.exp (-b * s) • ((lind A A) P - (lind A A) N)) = Real.exp (-a * s) • (Real.exp (-b * s) • (b • N - (a + b) • P) + (1 - Real.exp (-b * s)) • -a • N) - Real.exp (-a * s) • (Real.exp (-b * s) • (lind A A) P + (1 - Real.exp (-b * s)) • (lind A A) N) -/ module)

end Phi.Cr
end

section -- Sk.Split
/-! Matrices of definite parity. -/

namespace Phi.Sk
open Matrix Mpo St
open scoped MatrixOrder
noncomputable section

class Split (I : Type) (J : outParam Type) where
  e : Fin 2 × J ≃ I

instance Split.prod {J} : Split (Fin 2 × J) J := ⟨.refl _⟩

open Split (e)

@[simp] theorem flip_self : ∀ t : Fin 2, t + t = 0 := by decide

@[simp] theorem flip_flip : ∀ t c : Fin 2, t + c + c = t := by decide

theorem flip_comm : ∀ {t u c : Fin 2}, t = u + c ↔ u = t + c := by decide

variable {I I' I'' J J' J'' : Type} [Split I J] [Split I' J'] [Split I'' J''] {c c' t u : Fin 2} {f g : Fin 2 → Matrix J J' ℝ}
  {X Y : Matrix I I' ℝ}

def block (t u : Fin 2) : Matrix I I' ℝ →ₗ[ℝ] Matrix J J' ℝ :=
  ⟨⟨fun X => X.submatrix (fun i => e (t, i)) fun j => e (u, j), fun _ _ => rfl⟩, fun _ _ => rfl⟩

theorem block_apply (i j) : block t u X i j = X (e (t, i)) (e (u, j)) := rfl

theorem block_transpose : block t u Xᵀ = (block u t X)ᵀ := rfl

theorem block_ext (h : ∀ t u, block t u X = block t u Y) : X = Y :=
  ext <| e.surjective.forall.2 fun x => e.surjective.forall.2 fun y => congrFun₂ (h x.1 y.1) x.2 y.2

theorem block_mono {X Y : Matrix I I ℝ} (h : X ≤ Y) : block t t X ≤ block t t Y := PosSemidef.submatrix h _

variable (I I') in
def gm (c : Fin 2) (f : Fin 2 → Matrix J J' ℝ) : Matrix I I' ℝ :=
  reindex e e <| of fun x y => if y.1 = x.1 + c then f x.1 x.2 y.2 else 0

@[simp] theorem block_gm : block t u (gm I I' c f) = if u = t + c then f t else 0 := by
  ext; /-> i✝ : J;  j✝ : J'  ⊢ (block t u) (gm I I' c f) i✝ j✝ = (if u = t + c then f t else 0) i✝ j✝ -/ split <;> simp [block_apply, gm, *]

@[simp] theorem gm_add : gm I I' c f + gm I I' c g = gm I I' c fun t => f t + g t := block_ext (by simp [ite_add_ite])

@[simp] theorem gm_sub : gm I I' c f - gm I I' c g = gm I I' c fun t => f t - g t := block_ext (by simp [ite_sub_ite])

@[simp] theorem gm_smul (a : ℝ) : a • gm I I' c f = gm I I' c fun t => a • f t := block_ext (by simp)

@[simp] theorem gm_sum {α : Type} (s) (f : α → Fin 2 → Matrix J J' ℝ) : ∑ a ∈ s, gm I I' c (f a) = gm I I' c fun t => ∑ a ∈ s, f a t :=
  block_ext (by simp)

@[simp] theorem gm_transpose : (gm I I' c f)ᵀ = gm I' I c fun t => (f (t + c))ᵀ := block_ext fun t u => by
  --> ⊢ (block t u) (gm I I' c f)ᵀ = (block t u) (gm I' I c fun t => (f (t + c))ᵀ)
  simp only [block_transpose, block_gm, flip_comm (t := t)]; /-> ⊢ (if u = t + c then f u else 0)ᵀ = if u = t + c then (f (t + c))ᵀ else 0 -/ split <;> simp [*]

theorem gm_inj : gm I I' c f = gm I I' c g ↔ ∀ t, f t = g t :=
  ⟨fun h t => by simpa using congr(block t (t + c) $h), fun h => congrArg _ (funext h)⟩

variable [Fintype I] [Fintype I'] [Fintype J] [Fintype J'] [DecidableEq I] [DecidableEq J]

theorem block_mul (Y : Matrix I' I'' ℝ) : block t u (X * Y) = ∑ s, block t s X * block s u Y := by
  ext; /-> i✝ : J;  j✝ : J''  ⊢ (block t u) (X * Y) i✝ j✝ = (∑ s, (block t s) X * (block s u) Y) i✝ j✝ -/ simp only [block_apply, mul_apply, Matrix.sum_apply, ← (e (I := I')).sum_comp, Fintype.sum_prod_type]

@[simp] theorem block_gm_mul (Y : Matrix I' I'' ℝ) : block t u (gm I I' c f * Y) = f t * block (t + c) u Y := by
  rw [block_mul, Fintype.sum_eq_single (t + c)] <;> simp +contextual

@[simp] theorem block_mul_gm (Y : Matrix I'' I ℝ) : block t u (Y * gm I I' c f) = block t (u + c) Y * f (u + c) := by
  ext; simp only [block_apply, mul_apply, ← (e (I := I)).sum_comp, Fintype.sum_prod_type]
  --> i✝ : J'';  j✝ : J'
  --> ⊢ ∑ x, ∑ y, Y (e (t, i✝)) (e (x, y)) * gm I I' c f (e (x, y)) (e (u, j✝)) = ∑ j, Y (e (t, i✝)) (e (u + c, j)) * f (u + c) j j✝
  simp [gm, flip_comm (t := u)]

@[simp] theorem gm_mul (g : Fin 2 → Matrix J' J'' ℝ) : gm I I' c f * gm I' I'' c' g = gm I I'' (c + c') fun t => f t * g (t + c) :=
  block_ext fun t u => by simp only [block_gm_mul, block_gm, add_assoc]; /-> ⊢ (f t * if u = t + (c + c') then g (t + c) else 0) = if u = t + (c + c') then f t * g (t + c) else 0 -/ split <;> simp

theorem trace_block (X : Matrix I I ℝ) : trace X = ∑ t, trace (block t t X) := by
  simp only [block_apply, trace, diag, ← (e (I := I)).sum_comp, Fintype.sum_prod_type]

variable (I) in
theorem gm_one : 1 = gm I I 0 fun _ => 1 := block_ext fun t u => by
  --> ⊢ (block t u) 1 = (block t u) (gm I I 0 fun x => 1)
  ext; /-> i✝ j✝ : J  ⊢ (block t u) 1 i✝ j✝ = (block t u) (gm I I 0 fun x => 1) i✝ j✝ -/ by_cases h : t = u <;> simp [block_apply, gm, one_apply, h, eq_comm (a := u)]

variable {v : Fin 2 → Matrix J J ℝ}

theorem mul_block_inv (h : IsUnit (gm I I 0 v)) : v t * block t t (gm I I 0 v)⁻¹ = 1 := by
  simpa [gm_one I] using congr(block t t $(mul_nonsing_inv _ ((isUnit_iff_isUnit_det _).1 h)))

theorem gm_inv (h : IsUnit (gm I I 0 v)) : (gm I I 0 v)⁻¹ = gm I I 0 fun t => (v t)⁻¹ :=
  inv_eq_right_inv (by simp [inv_eq_right_inv (mul_block_inv h), mul_block_inv h, gm_one I])

theorem gm_psd (h : ∀ t, (v t).PosSemidef) : (gm I I 0 v).PosSemidef := by
  choose s h1 h2 using fun t => exists_sqrt (h t)
  --> s : Fin 2 → Matrix J J ℝ;  h1 : ∀ (t : Fin 2), (s t)ᵀ = s t;  h2 : ∀ (t : Fin 2), s t * s t = v t
  simpa [h1, h2] using psd_conj .one (gm I I 0 s)

theorem gm_mono {w} (h : ∀ t, v t ≤ w t) : gm I I 0 v ≤ gm I I 0 w := by
  rw [le_iff, gm_sub]; /-> ⊢ (gm I I 0 fun t => w t - v t).PosSemidef -/ exact gm_psd h

variable [DecidableEq I'] [DecidableEq J']

theorem ip_gm (Γ) : ip (gm I I 0 v) Γ (gm I I' c f) (gm I I' c f) = ∑ t, ip (v t) (block (t + c) (t + c) Γ) (f t) (f t) := by
  rw [ip, trace_block, ← Equiv.sum_comp (.addRight c)]
  --> ⊢ ∑ i, ((block ((Equiv.addRight c) i) ((Equiv.addRight c) i)) ((gm I I' c f)ᵀ * gm I I 0 v * gm I I' c f * Γ)).trace = …
  simp [ip, -Fin.sum_univ_two]

variable (I) in
def gt (T : Fin 2 → Ten J J) : Ten I I := (gm I I 0 fun t => (T t).1, gm I I 1 fun t => (T t).2)

variable {T : Fin 2 → Ten J J}

theorem block_lind (Γ) : block t t (lind (gt I T) (gt I T) Γ) = lin T (fun t => block t t Γ) t := by
  simp [lind_apply, gt, lin]

theorem sub_gt (p : ℝ) : p • 1 - (gt I T).1 = gm I I 0 fun t => p • 1 - (T t).1 := by simp [gm_one I, gt]

variable (hT : ∀ p : ℝ, 0 < p → IsUnit (p • 1 - (gt I T).1))
include hT

theorem isUnit_of_gt (t) {p : ℝ} (h : 0 < p) : IsUnit (p • 1 - (T t).1) :=
  .of_mul_eq_one _ (mul_block_inv (sub_gt (I := I) p ▸ hT p h))

theorem absorb_gt {p} (h : 0 < p) : absorb (gt I T) p = gm I I 0 fun t => absorb (T t) p := by
  rw [absorb, sub_gt, gm_inv (sub_gt (I := I) p ▸ hT p h), gm_smul]; /-> ⊢ (gm I I 0 fun t => (2 * p) • (p • 1 - (T t).1)⁻¹) = gm I I 0 fun t => absorb (T t) p -/ rfl

theorem wave_gt {p : ℕ → ℝ} {m} (h : ∀ a < m, 0 < p a) : ∀ a ≤ m, wave (gt I T) p a = gm I I 0 fun t => wave (T t) p a
  | 0, _ => gm_one I
  | a + 1, ha => by simp [wave, wave_gt h a (by omega), absorb_gt hT (h a ha), gm_one I]

theorem total_gt {σ : Scheme} (h : ∀ f < 2, ∀ a < σ.m f, 0 < σ.p f a) (Z : Fin 2 → Fin 2 → Matrix J' J ℝ) (l Γ) :
    σ.total (gt I T) (gt I T) (fun e => gm I' I (e + 1) fun t => Z (t + 1) e) (gm I' I' 0 l) (fun _ => Γ) =
      ∑ p, σ.total (T p) (T (p + 1)) (Z p) (l (p + 1)) fun e => block (p + e) (p + e) Γ := by
  have h1 (f) (hf : f < 2) (a : Fin (σ.m f)) : tap (gt I T) (σ.p f) a = gm I I 1 fun t => tap (T t) (σ.p f) a := by
    rw [tap, wave_gt hT (h f hf) a a.2.le, absorb_gt hT (h f hf a a.2)]; /-> ⊢ ((gm I I 0 fun t => wave (T t) (σ.p f) ↑a) * gm I I 0 fun t => absorb (T t) (σ.p f ↑a)) * (gt I T).2 = … -/ simp [gt, tap]
  have h2 (x e) : σ.leaf (gt I T) (gt I T) (fun e => gm I' I (e + 1) fun t => Z (t + 1) e) x e =
      gm I' I (e + 1) fun t => σ.leaf (T (t + 1)) (T t) (Z (t + 1)) x e := by
    revert e; /-> ⊢ ∀ (e : Fin 2), … -/ simp [Scheme.leaf, Finset.sum_range, h1, fun f hf => wave_gt hT (h f hf) _ le_rfl]
  simp only [Scheme.total, h2, ip_gm]
  --> ⊢ ∑ x, ∑ x_1 ∈ Finset.range (σ.size ↑x), σ.w (↑x) x_1 * ∑ t, ip (l t) ((block (t + (x + 1)) (t + (x + 1))) Γ) (σ.leaf (T (t + 1)) (T t) (Z (t + 1)) x_1 x) (σ.leaf (T (t + 1)) (T t) (Z (t + 1)) x_1 x) = ∑ p, ∑ x, ∑ x_1 ∈ Finset.range (σ.size ↑x), σ.w (↑x) x_1 * ip (l (p + 1)) ((block (p + x) (p + x)) Γ) (σ.leaf (T p) (T (p + 1)) (Z p) x_1 x) (σ.leaf (T p) (T (p + 1)) (Z p) x_1 x)
  simp [mul_add, Finset.sum_add_distrib]; ring

end
end Phi.Sk
end

section -- Sk.Grade
/-! The matrices of a `Net` are the blocks of the full ones. -/

namespace Phi.Sk
open Matrix Mpo St Numerics
noncomputable section

abbrev Pend (d : ℕ) := Fin skK × Idx d

abbrev Full (d : ℕ) := Pend d ⊕ Idx d

variable {d : ℕ} {J : Type} (o : Net d) (k : ℕ) (t u : Fin 2)

instance Split.full : Split (Full d) (Vec d) where
  e.toFun x := x.2.1.lastCases (.inr (x.1, x.2.2)) fun n => .inl (n, x.1 + par n, x.2.2)
  e.invFun := Sum.elim (fun y => (y.2.1 + par y.1, y.1.castSucc, y.2.2)) fun y => (y.1, .last _, y.2)
  e.left_inv := by simp [Function.LeftInverse, Fin.forall_fin_succ' (n := skK), -Fin.forall_fin_two]
  e.right_inv := by rintro (y | y) <;> simp

@[simp] theorem e_last (i : Fin d) : Split.e (I := Full d) (t, .last _, i) = .inr (t, i) := Fin.lastCases_last (motive := fun _ => Full d)

@[simp] theorem e_castSucc (n : Fin skK) (i : Fin d) : Split.e (I := Full d) (t, n.castSucc, i) = .inl (n, t + par n, i) :=
  Fin.lastCases_castSucc (motive := fun _ => Full d) n

@[simp] theorem e_idx (x : Idx d) : Split.e (I := Idx d) x = x := rfl

@[simp] theorem e_symm_idx (x : Idx d) : Split.e.symm x = x := rfl

@[simp] theorem skS_done : skS skK = 0 := by simp [skS]

theorem par_cases (n m) : par m = par n + 1 ∨ par m = par n ∧ ∀ c, skW c n m = 0 :=
  Or.imp_right (fun h => ⟨h, (skW_par · h.symm)⟩) (by omega)

theorem pend_eq : pend d t = (top (Pend d) (Idx d)).submatrix (fun i => Split.e (t, i)) id := by
  ext ⟨m, i⟩ ⟨n, p, j⟩
  --> m : Fin (skK + 1);  i : Fin d;  n : Fin skK;  p : Fin 2;  j : Fin d
  --> ⊢ pend d t (m, i) (n, p, j) = (top (Pend d) (Idx d)).submatrix (fun i => Split.e (t, i)) id (m, i) (n, p, j)
  cases m using Fin.lastCases <;> simp [pend, top, one_apply, (Fin.castSucc_ne_last n).symm]
  --> ⊢ (if (i✝ = n ∧ i = j) ∧ p = t + par ↑n then 1 else 0) = if i✝ = n ∧ t + par ↑i✝ = p ∧ i = j then 1 else 0
  grind -ring

theorem block_top (S : Matrix (Pend d) (Pend d) ℝ) : block t t (top (Pend d) (Idx d) * S * (top (Pend d) (Idx d))ᵀ) = pend d t * S * (pend d t)ᵀ := by
  rw [pend_eq]; /-> ⊢ … = (top (Pend d) (Idx d)).submatrix (fun i => Split.e (t, i)) id * S * ((top (Pend d) (Idx d)).submatrix (fun i => Split.e (t, i)) id)ᵀ -/ rfl

theorem block_top_one : block t u (top (Pend d) (Idx d) * (top (Pend d) (Idx d))ᵀ) = pend d t * (pend d u)ᵀ := by
  rw [pend_eq, pend_eq]; /-> ⊢ … = (top (Pend d) (Idx d)).submatrix (fun i => Split.e (t, i)) id * ((top (Pend d) (Idx d)).submatrix (fun i => Split.e (u, i)) id)ᵀ -/ rfl

theorem top_gm : top (Pend d) (Idx d) * (top (Pend d) (Idx d))ᵀ = gm _ _ 0 fun t => pend d t * (pend d t)ᵀ := block_ext fun t u => by
  --> ⊢ (block t u) (top (Pend d) (Idx d) * (top (Pend d) (Idx d))ᵀ) = (block t u) (gm (Pend d ⊕ Idx d) (Pend d ⊕ Idx d) 0 fun t => pend d t * (pend d t)ᵀ)
  rw [block_top_one, block_gm, add_zero]
  --> ⊢ pend d t * (pend d u)ᵀ = if u = t then pend d t * (pend d t)ᵀ else 0
  split; /-> h✝ : u = t  ⊢ pend d t * (pend d u)ᵀ = pend d t * (pend d t)ᵀ -/ simp [*]
  --> h✝ : ¬u = t  ⊢ pend d t * (pend d u)ᵀ = 0
  refine ext fun x y => Finset.sum_eq_zero fun z _ => ?_
  --> x y : Vec d;  z : Fin skK × Idx d;  x✝ : z ∈ Finset.univ
  --> ⊢ (fun j => pend d t x j) z * (fun j => (pend d u)ᵀ j y) z = 0
  simp [pend]; /-> ⊢ y = (z.1.castSucc, z.2.2) → z.2.1 = u + par ↑z.1 → x = (z.1.castSucc, z.2.2) → ¬z.2.1 = t + par ↑z.1 -/ omega

theorem top_conj_gm (f : Fin 2 → Matrix (Vec d) (Vec d) ℝ) :
    (top (Pend d) (Idx d))ᵀ * gm (Full d) (Full d) 0 f * top (Pend d) (Idx d) = ∑ t, (pend d t)ᵀ * f t * pend d t := by
  ext; simp only [mul_apply, Matrix.sum_apply, ← (Split.e (I := Full d)).sum_comp, Fintype.sum_prod_type (α₁ := Fin 2)]
  --> i✝ j✝ : Pend d
  --> ⊢ ∑ x, ∑ y, (∑ x_1, ∑ y_1, (top (Pend d) (Idx d))ᵀ i✝ (Split.e (x_1, y_1)) * gm (Full d) (Full d) 0 f (Split.e (x_1, y_1)) (Split.e (x, y))) * top (Pend d) (Idx d) (Split.e (x, y)) j✝ = ∑ x, ∑ x_1, (∑ j, (pend d x)ᵀ i✝ j * f x j x_1) * pend d x x_1 j✝
  simp [gm, pend_eq, -Fin.sum_univ_two]

theorem stack_add (F G : ℕ → Matrix (Fin d) J ℝ) : stack (F + G) = stack F + stack G := rfl

namespace Net

def A := gt (Idx d) fun t => (o.Q 1 t, o.R 1 t)

def G : Ten (Idx d) (Idx d) := (-o.E • 1, mir.w0 • o.A.2)

def S : Ten (Vec d) (Fin d) :=
  (stack fun m => skW 1 (skK + 1) m • o.R 0 (t + par m) - (if m = skK then o.E else 0) • 1,
    stack fun m => skW 0 (skK + 1) m • 1 + (if m = skK then skW0 else 0) • o.R 0 (t + par m))

def fix := gm (Idx d) (Idx d) 0 (o.r k)

def hint := stack fun m => o.X k m (t + par m)

structure Adj : Prop where
  Q : ∀ t, o.Q 0 t = (o.Q 1 t)ᵀ
  R : ∀ t, o.R 0 t = (o.R 1 (t + 1))ᵀ

theorem T_apply (m n i j) :
    (o.T t).1 (m, i) (n, j) = (if m = n then o.Q 1 (t + par m) i j - if i = j then skS m else 0 else 0) + skW 1 m n * o.R 1 (t + par m) i j ∧
    (o.T t).2 (m, i) (n, j) = (if m = n then o.R 1 (t + par m) i j else 0) + if i = j then skW 0 m n else 0 := by
  simp [T, stack, drift, jump, site, mix, unit, mul_apply, Matrix.sum_apply, ite_and, Fin.val_inj, ite_sub_ite, n.2.le, Nat.lt_succ_iff, mul_comm]

theorem hat_apply (A : Ten (Idx d) (Idx d)) (m n : Fin (skK + 1)) (i j) : letI x := (t + par m, i); letI y := (u + par n, j)
    (hat (mir.mid A) (mir.stop A) A).1 (Split.e (t, m, i)) (Split.e (u, n, j)) =
      (if m = n then A.1 x y - if x = y then skS m else 0 else 0) + skW 1 m n * A.2 x y ∧
    (hat (mir.mid A) (mir.stop A) A).2 (Split.e (t, m, i)) (Split.e (u, n, j)) =
      (if m = n then A.2 x y else 0) + if x = y then skW 0 m n else 0 := by
  cases m using Fin.lastCases <;> cases n using Fin.lastCases <;>
    simp [hat, CMpo.mid, CMpo.stop, colK, mir, one_apply, diagonal_apply, (Fin.castSucc_ne_last _).symm]
  --> i✝¹ i✝ : Fin skK
  --> ⊢ ((if i✝¹ = i✝ then A.1 (t + par ↑i✝¹, i) (u + par ↑i✝, j) else 0) - if t + par ↑i✝¹ = u + par ↑i✝ ∧ i = j then if i✝¹ = i✝ then skS ↑i✝¹ else 0 else 0) = if i✝¹ = i✝ then A.1 (t + par ↑i✝¹, i) (u + par ↑i✝, j) - if t + par ↑i✝¹ = u + par ↑i✝ ∧ i = j then skS ↑i✝¹ else 0 else 0
  split <;> simp

theorem hat_eq : hat (mir.mid o.A) (mir.stop o.A) o.A = gt (Full d) o.T := by
  refine Prod.ext ?_ ?_ <;> refine block_ext fun t u => ext fun ⟨m, i⟩ ⟨n, j⟩ => ?_
  --> t u : Fin 2;  x✝¹ x✝ : Vec d;  m : Fin (skK + 1);  i : Fin d;  n : Fin (skK + 1);  j : Fin d
  --> ⊢ (block t u) (hat (mir.mid o.A) (mir.stop o.A) o.A).1 (m, i) (n, j) = (block t u) (gt (Full d) o.T).1 (m, i) (n, j)
  all_goals
    rw [block_apply]
    simp only [gt, block_gm, apply_ite fun X : Matrix _ _ ℝ => X (m, i) (n, j), T_apply, hat_apply]
    obtain rfl | e := eq_or_ne m n
    · simp +contextual [A, gt, gm, skW_par, eq_comm (a := t), ite_and, ite_sub_ite, add_right_comm _ (par _)]
    obtain h | h := par_cases m n <;> simp [A, gt, gm, e, h, ite_and, ← add_assoc, add_right_comm _ (par _), flip_comm (t := t)]

variable {o} (h : o.Adj)
include h

theorem start_eq : adj (hatStart (mir.start o.A) o.G) = (gm _ _ 0 fun t => (o.S t).1, gm _ _ 1 fun t => (o.S t).2) := by
  refine Prod.ext ?_ ?_ <;> refine block_ext fun t u => ext fun ⟨m, i⟩ j => ?_
  --> t u : Fin 2;  x✝ : Vec d;  j : Fin d;  m : Fin (skK + 1);  i : Fin d
  --> ⊢ (block t u) (adj (hatStart (mir.start o.A) o.G)).1 (m, i) j = (block t u) ….1 (m, i) j
  all_goals
    simp only [block_gm, apply_ite fun X : Matrix _ _ ℝ => X (m, i) j]
    cases m using Fin.lastCases with
      simp +contextual [block_apply, adj, hatStart, CMpo.start, rowK, A, G, S, stack, gt, gm, mir, one_apply, h.R, (Fin.is_lt _).ne,
        eq_comm (a := j), ite_and, flip_comm (u := u), neg_ite]
    | cast m => obtain e | e := par_cases (skK + 1) m <;> simp [e]

theorem T_mul₀ (F : ℕ → Matrix (Fin d) J ℝ) : stack (o.drift 0 t F) = (o.T t).1ᵀ * stack F + (o.S t).1 * F (skK + 1) ∧
    stack (o.jump 0 t F) = (o.T (t + 1)).2ᵀ * stack F + (o.S t).2 * F (skK + 1) := by
  have e (n m i j) : skW 1 n m * o.R 1 (t + par n) i j = skW 1 n m * o.R 0 (t + par m) j i := by
    obtain e | e := par_cases n m <;> simp [e, h.R, ← add_assoc]
  have h1 : (o.T t).1ᵀ * stack F = stack fun m => o.Q 0 (t + par m) * F m - skS m • F m +
      ∑ n : Fin (skK + 1), skW 1 n m • (o.R 0 (t + par m) * F n) := by
    ext ⟨m, i⟩; simp [stack, mul_apply, Fintype.sum_prod_type, T_apply, e, add_mul, sub_mul, Finset.sum_add_distrib, Matrix.sum_apply, h.Q,
      Finset.mul_sum, mul_assoc]
  have h2 : (o.T (t + 1)).2ᵀ * stack F = stack fun m => o.R 0 (t + par m) * F m + ∑ n : Fin (skK + 1), skW 0 n m • F n := by
    ext ⟨m, i⟩; /-> m : Fin (skK + 1);  i : Fin d;  j✝ : J  ⊢ ((o.T (t + 1)).2ᵀ * stack F) (m, i) j✝ = stack (fun m => …) (m, i) j✝ -/ simp [stack, mul_apply, Fintype.sum_prod_type, T_apply, add_mul, Finset.sum_add_distrib, Matrix.sum_apply, h.R, add_right_comm t]
  rw [h1, h2, S, stack_mul, stack_mul]
  constructor <;> refine (stack_congr fun m _ => ?_).trans (stack_add ..) <;>
    simp only [drift, jump, mix, site, Finset.sum_range_succ _ (skK + 1), Finset.sum_range (n := skK + 1), if_true, Pi.add_apply, true_and] <;>
    split <;> mat_simp [Matrix.mul_sum] <;> module

end Net

theorem Net.stack_env (η : Matrix (Fin d) J ℝ) : stack (o.env k t η) = o.hint k t * η := rfl

theorem Net.env_start (η : Matrix (Fin d) J ℝ) : o.env 0 t η (skK + 1) = o.r 0 t * η := by simp [env, r]

theorem stack_sub (F G : ℕ → Matrix (Fin d) J ℝ) : stack (F - G) = stack F - stack G := rfl

theorem Net.hint_done : (gm (Full d) (Idx d) 0 (o.hint 1)).toRows₂ = o.fix 1 := by
  ext; /-> i✝ j✝ : Idx d  ⊢ (gm (Full d) (Idx d) 0 (o.hint 1)).toRows₂ i✝ j✝ = o.fix 1 i✝ j✝ -/ simp [gm, Split.e, hint, fix, r, stack]

end
end Phi.Sk
end

section -- St.Cert
/-! The concrete state, and everything that is proved about it (`Phi.St.cert`, in St/Main.lean).
Side `k = 0` is the right side, and side `1` is its mirror image: `r 1` is `l`. -/

namespace Phi.St
open Matrix Mpo Numerics
noncomputable section

def ten0 (k : ℕ) : Ten (Idx stD) (Idx stD) := (bm stD 0 (pairs stA (stB k)), bm stD 1 (stR k))

/-- The true state is `ten x 0`. -/
abbrev ten (x : ℝ) (k : ℕ) := shift (ten0 k) x

abbrev fix0 (k : ℕ) := bm stD 0 (stFix k)

abbrev wt (w k : ℕ) := bm stD 0 (stN w k)

def vac : Idx stD := (0, ⟨0, by decide⟩)

structure Cert (x : ℝ) (r : ℕ → Matrix (Idx stD) (Idx stD) ℝ) : Prop where
  crude : stD % 2 = 0 ∧ stD ≤ 1000 ∧ 0 < stW ∧ stP ≤ 2 ∧ stRate ≤ 1e14 ∧ stComm ≤ 1e5 ∧ stMix ≤ 100
  gamma_ge : 0.88 ≤ stGamma
  c_le : ∀ w < stW, stC w ≤ 0.1
  adj : ∀ k < 2, adj (ten0 k) = ten0 (1 - k)
  parity : HasParity (ten x 0)
  abs_le : |x| ≤ stFlat
  stat : ∀ k < 2, Stationary (ten x k) (r (1 - k)) (r k)
  white : ∀ k < 2, White stDelta (bm stD 0 (stLam k)) (fix0 k)
  inv_le : ∀ k < 2, ∀ i, (fix0 k)⁻¹ i i ≤ dv stD (stU k) i
  fix : ∀ k < 2, Fix (ten x k) (1.1 * stEps) stRel (r k) (fix0 k)
  flat : ∀ k < 2, ipn (wt 0 k)⁻¹ (wt 0 (1 - k)) (fix0 k - r k) ≤ stFlat
  norm : ∀ k < 2, ipn (wt 0 k)⁻¹ (wt 0 (1 - k)) (r k) ≤ 1.01 * stP
  weight : ∀ w < stW, ∀ k < 2,
    Weight (ten x k) vac (stTilt w - 1) (stKappa w) (stC w) (dv stD (stF w k)) (dv stD (stLo w k)) (dv stD (stHi w k)) (wt w k)
  maps : ∀ w < stW, ∀ k < 2, Maps √stRate (wt w k) (wt w k) (ten0 k).2ᵀ ∧ Maps √stRate (wt w k)⁻¹ (wt w k)⁻¹ (ten0 k).2
  decay : Decay (ten x 0) (wt 0 0) (wt 0 1) (r 1) (r 0) stGamma √(1 + (1.01 * stP) ^ 4)
  mixing : ∀ t, stMix ≤ t → Mixing (ten x 0) (r 1) (r 0) t (1e-4 * Real.exp (-stGamma * (t - stMix)))
  regular : ∀ w < stW, ∀ {L c B₁ B₂ : ℝ}, stMix ≤ L → 1 < c → c ^ 2 ≤ stTilt w → 0 ≤ B₁ → 0 ≤ B₂ →
    Real.exp (stC w * L) * (1 + Real.exp (-(stKappa w - 3 / 2 * stC w) * L) * (2 * stD) ^ 2) < B₁ ^ 2 → stComm < B₂ ^ 2 →
    Regular L (ten x 0) c B₁ B₂

end
end Phi.St
end

section -- Cr.Bound
namespace Phi.Cr
open Matrix Mpo St Sk Finset Numerics
open scoped MatrixOrder Kronecker
noncomputable section

attribute [local irreducible] stD skK arVal arScale

variable {x t : ℝ} {r : ℕ → Matrix (Idx stD) (Idx stD) ℝ} {k : ℕ} {S P : Matrix (Pend stD) (Pend stD) ℝ}

def pv (u : ℕ → ℕ → ℕ → ℝ) (y : Pend stD) := u y.1 y.2.1 y.2.2

def kron (u : ℕ → ℝ) : Matrix (Pend stD) (Pend stD) ℝ := diagonal (fun m : Fin skK => u m) ⊗ₖ wt 1 1

def super (k : ℕ) := kron (crG k · ^ 2)

theorem kron_add (a b : ℝ) (u v) : a • kron u + b • kron v = kron fun m => a * u m + b * v m := by
  simp only [kron, ← smul_kronecker, ← add_kronecker, ← diagonal_smul, diagonal_add]; /-> ⊢ kroneckerMap (fun x1 x2 => x1 * x2) (diagonal fun i => (a • fun m => u ↑m) i + (b • fun m => v ↑m) i) (wt 1 1) = kroneckerMap (fun x1 x2 => x1 * x2) (diagonal fun m => a * u ↑m + b * v ↑m) (wt 1 1) -/ rfl

theorem mir_eq : mir.Wm = mir.Wp := ext fun n m => by
  --> ⊢ mir.Wm n m = mir.Wp n m
  have := skSec_lt n.2; have := skSec_lt m.2
  --> this✝ : skSec ↑n < 4;  this : skSec ↑m < 4
  have e (i) (h : i ∈ [51, 50, 4, 14]) : 10 * skSec n + skSec m ≠ i := by simp at h; /-> h : i = 51 ∨ i = 50 ∨ i = 4 ∨ i = 14 -/ omega
  simp only [mir, of_apply, skW, e, List.mem_cons, true_or, or_true, if_false]

theorem D_nonneg (k m p i) : 0 ≤ crD k m p i := by unfold crD; /-> ⊢ 0 ≤ if skSec m ≠ k ∨ crExp k m p (i / 2) = 0 then 0 else Real.exp (↑(crExp k m p (i / 2)) / 4 - 128) -/ positivity

theorem D_or (m) : crD 0 m = 0 ∨ ∀ n < skK, skW 0 n m = 0 := (ne_or_eq (skSec m) 0).imp (fun h => funext₂ fun _ _ => if_pos (.inl h))
  fun h n hn => skW_eq_zero _ (by have := skSec_lt hn; simp; /-> this : skSec n < 4  ⊢ ¬10 * skSec n + skSec m = 12 ∧ ¬10 * skSec n + skSec m = 23 ∧ ¬10 * skSec n + skSec m = 34 ∧ ¬10 * skSec n + skSec m = 51 ∧ ¬10 * skSec n + skSec m = 50 ∧ ¬10 * skSec n + skSec m = 4 ∧ ¬10 * skSec n + skSec m = 14 -/ omega)

theorem sum_sq (i : Idx stD) (u : ℕ → ℕ → ℝ) : ∑ j ∈ range stD, crR i.1 i.2 j * u (1 - i.1) j = ∑ j, (ten x 1).2 i j ^ 2 * u j.1 j.2 ∧
    ∑ j ∈ range stD, crR (1 - i.1) j i.2 * u (1 - i.1) j = ∑ j, (ten x 1).2 j i ^ 2 * u j.1 j.2 := by
  revert i; /-> ⊢ ∀ (i : Idx stD), … -/ simp [shift, ten0, bm, crR, Fintype.sum_prod_type, sum_range]

theorem fro_eq (x c m) : crFro c m = ∑ i : Idx stD, crD (min c 1) m i.1 i.2 * ((if c = 2 then 5 * (crX m * stHi 1 1 i.1 i.2) else 0) +
    ∑ j, (if c = 0 then (ten x 1).2 j i else (ten x 1).2 i j) ^ 2 * crVec c m j.1 j.2) := by
  rw [crFro, ← sum_idx]
  --> ⊢ (∑ x, if crD (min c 1) m ↑x.1 ↑x.2 = 0 then 0 else crD (min c 1) m ↑x.1 ↑x.2 * ((if c = 2 then 5 * (crX m * stHi 1 1 ↑x.1 ↑x.2) else 0) + ∑ j ∈ range stD, (if c = 0 then crR (1 - ↑x.1) j ↑x.2 else crR (↑x.1) (↑x.2) j) * crVec c m (1 - ↑x.1) j)) = …
  refine sum_congr rfl fun i _ => ?_
  --> i : Idx stD;  x✝ : i ∈ univ
  --> ⊢ (if crD (min c 1) m ↑i.1 ↑i.2 = 0 then 0 else crD (min c 1) m ↑i.1 ↑i.2 * (… + ∑ j ∈ range stD, (if c = 0 then crR (1 - ↑i.1) j ↑i.2 else crR (↑i.1) (↑i.2) j) * crVec c m (1 - ↑i.1) j)) = crD (min c 1) m ↑i.1 ↑i.2 * ((if c = 2 then 5 * (crX m * stHi 1 1 ↑i.1 ↑i.2) else 0) + …)
  rw [ite_eq_right_iff.2 (by simp [·])]
  --> ⊢ crD (min c 1) m ↑i.1 ↑i.2 * ((if c = 2 then 5 * (crX m * stHi 1 1 ↑i.1 ↑i.2) else 0) + ∑ j ∈ range stD, (if c = 0 then crR (1 - ↑i.1) j ↑i.2 else crR (↑i.1) (↑i.2) j) * crVec c m (1 - ↑i.1) j) = crD (min c 1) m ↑i.1 ↑i.2 * ((if c = 2 then 5 * (crX m * stHi 1 1 ↑i.1 ↑i.2) else 0) + ∑ j, (if c = 0 then (ten x 1).2 j i else (ten x 1).2 i j) ^ 2 * crVec c m ↑j.1 ↑j.2)
  by_cases e : c = 0 <;> simp only [e, if_true, if_false, @sum_sq x]

variable (h : Cert x r)
include h

theorem paired (k m) : Paired (ten x 1).1 (dv stD crRho) (dv stD (crD k m)) where
  pos _ := D_nonneg ..
  rate := by
    --> ⊢ (ten x 1).1 + (ten x 1).1ᵀ ≤ -diagonal (dv stD crRho)
    let X := bm stD 0 (pairs 0 (stB 1))
    have e (a) := pairs_transpose (d := stD) (u := a) (v := stB 1) fun _ _ _ _ => rfl
    --> e : ∀ (a : ℕ → ℕ → ℝ), (bm stD 0 (pairs a (stB 1)))ᵀ = bm stD 0 (pairs a fun x x_1 => stB 1 x (mate x_1))
    have h1 (i : Idx stD) : ∑ j, |(X + Xᵀ) i j| = |stB 1 i.1 i.2 + stB 1 i.1 (mate i.2)| := by
      have := (sum_bm_mul (c := 0) (f := pairs 0 fun p i => |stB 1 p i + stB 1 p (mate i)|) i 1).trans (sum_pairs_mul h.crude.1 i.2.2 ..)
      --> this : ∑ y, bm stD 0 (pairs 0 fun p i => |stB 1 p i + stB 1 p (mate i)|) i y * 1 ↑y.1 ↑y.2 = 0 ↑i.1 ↑i.2 * 1 ((↑i.1 + 0) % 2) ↑i.2 + |stB 1 ↑i.1 ↑i.2 + stB 1 (↑i.1) (mate ↑i.2)| * 1 ((↑i.1 + 0) % 2) (mate ↑i.2)
      simp only [X, e]
      --> ⊢ ∑ x, |(bm stD 0 (pairs 0 (stB 1)) + bm stD 0 (pairs 0 fun x x_1 => stB 1 x (mate x_1))) i x| = …
      simpa [bm, pairs, ite_add_ite, apply_ite abs] using this
    refine le_of_sub_eq (add_le_add (le_abs_sum (Q := X + Xᵀ) (add_comm _ X)) (smul_mono (smul_psd_mono .one (neg_le_of_abs_le h.abs_le)) zero_le_two)) ?_
    --> ⊢ -diagonal (dv stD crRho) - ((ten x 1).1 + (ten x 1).1ᵀ) = (diagonal fun i => ∑ j, |(X + Xᵀ) i j|) + 2 • x • 1 - (X + Xᵀ + 2 • -stFlat • 1)
    simp only [h1]
    --> ⊢ … = (diagonal fun i => |stB 1 ↑i.1 ↑i.2 + stB 1 (↑i.1) (mate ↑i.2)|) + 2 • x • 1 - (X + Xᵀ + 2 • -stFlat • 1)
    mat_simp [X, shift, ten0, e, diagonal_dv, show diagonal (fun i : Idx stD => |_|) = _ from diagonal_dv (u := fun p i => |stB 1 p i + stB 1 p (mate i)|)]
    --> ⊢ (-bm stD 0 fun p i j => if i = j then crRho p i else 0) - (bm stD 0 (pairs stA (stB 1)) - x • 1 + (bm stD 0 (pairs stA fun x x_1 => stB 1 x (mate x_1)) - x • 1)) = (bm stD 0 fun p i j => if i = j then |stB 1 p i + stB 1 p (mate i)| else 0) + 2 • x • 1 - (bm stD 0 (pairs 0 (stB 1)) + bm stD 0 (pairs 0 fun x x_1 => stB 1 x (mate x_1)) + 2 • -stFlat • 1)
    rw [← neg_one_smul ℝ (bm _ _ _)]
    --> ⊢ (-1 • bm stD 0 fun p i j => if i = j then crRho p i else 0) - (bm stD 0 (pairs stA (stB 1)) - x • 1 + (bm stD 0 (pairs stA fun x x_1 => stB 1 x (mate x_1)) - x • 1)) = (bm stD 0 fun p i j => if i = j then |stB 1 p i + stB 1 p (mate i)| else 0) + 2 • x • 1 - (bm stD 0 (pairs 0 (stB 1)) + bm stD 0 (pairs 0 fun x x_1 => stB 1 x (mate x_1)) + 2 • -stFlat • 1)
    simp only [one_eq_bm, smul_bm, bm_add, bm_sub]
    exact bm_congr fun p _ i _ j _ => by simp only [pairs, crRho, mate, eq_comm (a := i), Pi.zero_apply]; /-> p : ℕ;  x✝² : p < 2;  i : ℕ;  x✝¹ : i < stD;  j : ℕ;  x✝ : j < stD  ⊢ (long) -/ split_ifs <;> ring
  eq i j := by
    --> ⊢ (ten x 1).1 i j = 0 ∨ dv stD (crD k m) i = dv stD (crD k m) j
    by_cases e : i.1.1 = j.1 ∧ i.2.1 / 2 = j.2 / 2
    --> e : ↑i.1 = ↑j.1 ∧ ↑i.2 / 2 = ↑j.2 / 2
    · simp only [dv, crD, e, or_true]
    --> e : ¬(↑i.1 = ↑j.1 ∧ ↑i.2 / 2 = ↑j.2 / 2)
    have := i.1.2
    --> this : ↑i.1 < 2
    simp only [shift, ten0, Matrix.sub_apply, Matrix.smul_apply, one_apply_ne (show i ≠ j by rintro rfl; simp at e), bm, pairs, of_apply]
    --> ⊢ (if ↑j.1 = (↑i.1 + 0) % 2 then (if ↑j.2 = ↑i.2 then stA ↑i.1 ↑i.2 else 0) + if ↑j.2 = mate ↑i.2 then stB 1 ↑i.1 ↑i.2 else 0 else 0) - x • 0 = 0 ∨ …
    have : mate i.2 = _ := mate.eq_1 _
    --> this : mate ↑i.2 = ↑i.2 + 1 - 2 * (↑i.2 % 2)
    left; /-> ⊢ (if ↑j.1 = (↑i.1 + 0) % 2 then (if ↑j.2 = ↑i.2 then stA ↑i.1 ↑i.2 else 0) + if ↑j.2 = mate ↑i.2 then stB 1 ↑i.1 ↑i.2 else 0 else 0) - x • 0 = 0 -/ split_ifs <;> first | omega | simp

local notation "𝐁" => mir.mid (ten x 1)

variable (hF : Facts_Cr_Lmi)
include hF

theorem weight : type_of% (h.weight 1 hF.2.1.1 1 one_lt_two) := h.weight 1 hF.2.1.1 1 one_lt_two

theorem kron_le {u v} (e : ∀ m < skK, u m ≤ v m) : kron u ≤ kron v :=
  le_of_sub_eq (PosSemidef.kronecker (diag_mono fun m : Fin _ => e m m.2) (weight h hF).pos.posSemidef).nonneg (by rw [(kron_sub _).2, sub_zero]; /-> ⊢ kron v - kron u = kroneckerMap (fun x1 x2 => x1 * x2) (diagonal fun m => v ↑m) (wt 1 1) - kroneckerMap (fun x1 x2 => x1 * x2) (diagonal fun m => u ↑m) (wt 1 1) -/ rfl)

theorem kron_mem {u} (e : ∀ m < skK, 0 ≤ u m) : diagonal (pv (u · * stLo 1 1 · ·)) ≤ kron u ∧ kron u ≤ diagonal (pv (u · * stHi 1 1 · ·)) := by
  have p := PosSemidef.diagonal (d := fun m : Fin skK => u m) fun m => e m m.2
  --> p : (diagonal fun m => u ↑m).PosSemidef
  simpa only [kron_sub, diagonal_kronecker_diagonal] using! And.intro (p.kronecker (weight h hF).lo_le) (p.kronecker (weight h hF).le_hi)

theorem lind_super (hk : k < 3) :
    lind 𝐁 𝐁 (super k) + diagonal (pv (crG k · ^ 2 * stF 1 1 · ·)) + kron (fun m => crRate k m * crG k m ^ 2) ≤ 0 := by
  have := lind_kron mir_eq (weight h hF) hF.2.1.2.1 (g := (crG k ·)) (σ := (crSig k ·)) (w := blk _ (crW k))
  rw [diagonal_kronecker_diagonal] at this
  refine this (ext fun i j => by simp [mir, blk, crW, crG, mul_div_cancel₀]) ((le_iff_quad (by mat_simp []; module) (diagonal_transpose _)).2 fun v => ?_)
  --> v : Fin skK → ℝ
  --> ⊢ v ⬝ᵥ (blk skK (crW k) * (blk skK (crW k))ᵀ + (stTilt 1 - 1)⁻¹ • ((blk skK (crW k) + (blk skK (crW k))ᵀ) * (blk skK (crW k) + (blk skK (crW k))ᵀ)ᵀ)) *ᵥ v ≤ v ⬝ᵥ (diagonal fun x => crSig k ↑x) *ᵥ v
  rw [← sub_nonneg, ← dotProduct_sub, ← sub_mulVec]
  --> ⊢ 0 ≤ v ⬝ᵥ ((diagonal fun x => crSig k ↑x) - …) *ᵥ v
  refine (hF.1 k hk fun i => if h : i < skK then v ⟨i, h⟩ else 0).trans_eq ?_
  --> ⊢ (∑ i ∈ range skK, ∑ j ∈ range skK, (if h : i < skK then v ⟨i, h⟩ else 0) * (fun n m => (if n = m then crSig k n else 0) - ∑ j ∈ range skK, crTerm (crW k n j) (crW k m j) (crW k j n) (crW k j m)) i j * if h : j < skK then v ⟨j, h⟩ else 0) = …
  have e (a b c d) : crTerm a b c d = a * b + crMu⁻¹ * ((a + c) * (b + d)) := by simp +contextual [crTerm, inv_mul_eq_div]
  simp only [e, sum_range, dotProduct, mulVec, mul_apply, blk, mul_sum, mul_assoc, sum_add_distrib, diagonal_apply, Fin.val_inj, crMu,
    Fin.is_lt, dif_pos, Matrix.sub_apply, Matrix.add_apply, Matrix.smul_apply, transpose_apply, of_apply, smul_eq_mul]

theorem super_le (hk : k < 3) {u} (e : ∀ m < skK, -(crRate k m * crG k m ^ 2) ≤ u m) : lind 𝐁 𝐁 (super k) ≤ kron u := by
  have h1 := kron_add 1 1 (fun m => -(crRate k m * crG k m ^ 2)) fun m => crRate k m * crG k m ^ 2
  --> h1 : ((1 • kron fun m => -(crRate k m * crG k m ^ 2)) + 1 • kron fun m => crRate k m * crG k m ^ 2) = kron fun m => 1 * -(crRate k m * crG k m ^ 2) + 1 * (crRate k m * crG k m ^ 2)
  refine le_of_sub_eq (add_le_add (add_le_add_three (lind_super h hF hk) (kron_le h hF e) (h1.trans (c := 0) (by simp [kron])).ge)
    (PosSemidef.diagonal (d := pv (crG k · ^ 2 * stF 1 1 · ·)) fun y => mul_nonneg (sq_nonneg _) ((weight h hF).f_pos y.2).le).nonneg) (by module)

theorem super_pos : (super k).PosDef := .kronecker (.diagonal fun _ => sq_pos_of_pos (Real.exp_pos _)) (weight h hF).pos

theorem isSuper : IsSuper 𝐁 0 (-crNu 0) (super 2) := by
  refine ⟨super_pos h hF, le_of_sub_eq
    ((super_le h hF .refl fun m hm => ?_).trans (kron_add (-crNu 0) 0 (crG 2 · ^ 2) 0).ge) (by unfold super; /-> ⊢ (-crNu 0 • kron fun x => crG 2 x ^ 2) - ((lind (mir.mid (ten x 1)) (mir.mid (ten x 1))) (kron fun x => crG 2 x ^ 2) + 0 • (((mir.mid (ten x 1)).2 * kron fun x => crG 2 x ^ 2) * (mir.mid (ten x 1)).2ᵀ)) = (-crNu 0 • kron fun x => crG 2 x ^ 2) + 0 • kron 0 - (lind (mir.mid (ten x 1)) (mir.mid (ten x 1))) (kron fun x => crG 2 x ^ 2) -/ module)⟩
  --> m : ℕ;  hm : m < skK  ⊢ -(crRate 2 m * crG 2 m ^ 2) ≤ -crNu 0 * crG 2 m ^ 2 + 0 * 0 m
  linear_combination crG 2 m ^ 2 * (hF.2.1.2.2.2.2.2 m hm).2.2.1

theorem flow_super (ht : 0 ≤ t) {s} (hs : t ≤ s) : flow 𝐁 𝐁 s (super 1) ≤ Real.exp (-crNu 0 * (s - t)) • diagonal (pv (crLate t · * stHi 1 1 · ·)) := by
  obtain ⟨-, -, -, -, h1, h2⟩ := hF.2.1
  --> h1 : 0 ≤ crNu 1
  --> h2 : ∀ m < skK, 2 * chKappa ≤ crRate 0 m ∧ chKappa < skS m ∧ crNu 0 ≤ crRate 2 m ∧ (crNu 0 + crNu 1 - crRate 1 m) * crG 1 m ^ 2 ≤ crNu 1 * crG 2 m ^ 2
  refine (flow_two (a := crNu 0) ?_ (isSuper h hF).lind_le (isSuper h hF).1.posSemidef h1 (ht.trans hs)).trans
    (le_trans ?_ (smul_mono (kron_mem h hF fun _ _ => by unfold crLate; positivity).2 (by positivity)))
  --> ⊢ (lind (mir.mid (ten x 1)) (mir.mid (ten x 1))) (super 1) ≤ crNu 1 • super 2 - (crNu 0 + crNu 1) • super 1
  · rw [sub_eq_add_neg, ← neg_smul]
    --> ⊢ (lind (mir.mid (ten x 1)) (mir.mid (ten x 1))) (super 1) ≤ crNu 1 • super 2 + -(crNu 0 + crNu 1) • super 1
    exact (super_le h hF (by omega) fun m hm => by linear_combination (h2 m hm).2.2.2).trans (kron_add ..).ge
  --> ⊢ Real.exp (-crNu 0 * s) • (super 2 + Real.exp (-crNu 1 * s) • super 1) ≤ Real.exp (-crNu 0 * (s - t)) • kron (crLate t)
  rw [show -crNu 0 * s = -crNu 0 * (s - t) + -crNu 0 * t by ring, Real.exp_add, mul_smul, smul_add, smul_smul _ _ (super 1), super, super, kron_add]
  --> ⊢ (Real.exp (-crNu 0 * (s - t)) • kron fun m => Real.exp (-crNu 0 * t) * crG 2 m ^ 2 + Real.exp (-crNu 0 * t) * Real.exp (-crNu 1 * s) * crG 1 m ^ 2) ≤ …
  exact smul_mono (kron_le h hF fun m _ => by simp only [crLate, mul_add, mul_assoc, neg_mul]; gcongr) (by positivity)

omit h in
theorem entry (y : Pend stD) : type_of% ((hF.2.2.2.1 _ y.1.2).2.2 _ y.2.1.2 _ y.2.2.2) := (hF.2.2.2.1 _ y.1.2).2.2 _ y.2.1.2 _ y.2.2.2

variable (hS : S.PosSemidef) (hP : P.PosSemidef) (e : lind (mir.mid (ten x 1)) (mir.mid (ten x 1)) S + (2 * chKappa) • S = -P)
  (ht : ∑ y, P y y * pv crWt y ≤ 1)
include hS hP e ht

theorem le_super : S ≤ super 0 + diagonal (pv (crD 0)) := by
  obtain ⟨-, -, h1, h2, -, h3⟩ := hF.2.1
  --> h1 : chKappa ≤ 0.8;  h2 : 1.61 ≤ crNu 0
  --> h3 : ∀ m < skK, 2 * chKappa ≤ crRate 0 m ∧ chKappa < skS m ∧ crNu 0 ≤ crRate 2 m ∧ (crNu 0 + crNu 1 - crRate 1 m) * crG 1 m ^ 2 ≤ crNu 1 * crG 2 m ^ 2
  have p (y : Pend stD) := mul_pos (sub_pos.2 (hF.2.2.2.1 _ y.1.2).1) (entry hF y).1
  --> p : ∀ (y : Pend stD), 0 < (1 - crFro 0 ↑y.1) * crF ↑y.1 ↑y.2.1 ↑y.2.2
  refine le_of_lind (κ := chKappa) (isSuper h hF) (by linarith only [h1, h2]) hS
    ((super_pos h hF).posSemidef.add (.diagonal (d := pv (crD 0)) fun _ => D_nonneg ..)) ?_
  --> ⊢ (lind (mir.mid (ten x 1)) (mir.mid (ten x 1))) (super 0 + diagonal (pv (crD 0))) + (2 * chKappa) • (super 0 + diagonal (pv (crD 0))) ≤ (lind (mir.mid (ten x 1)) (mir.mid (ten x 1))) S + (2 * chKappa) • S
  have a1 := (le_smul_diagonal hP (fun _ => le_rfl) p).trans <| smul_psd_mono (PosDef.diagonal p).posSemidef <| ht.trans' <|
    sum_le_sum fun y _ => mul_le_mul_of_nonneg_left (by grw [pv, crWt, ← D_nonneg]; simp [crVec, div_eq_mul_inv]) hP.diag_nonneg
  --> a1 : P ≤ 1 • diagonal fun i => (1 - crFro 0 ↑i.1) * crF ↑i.1 ↑i.2.1 ↑i.2.2
  have a2 := lind_diag (F := fun m => dv stD (crF m.1)) mir_eq (fun m => paired h 0 m)
    (fun m => (D_or m.1).imp (fun e => by rw [e]; rfl) fun e n => e n.1 n.2) fun m i => (entry hF (m, i)).1
  --> a2 : (lind (mir.mid (ten x 1)) (mir.mid (ten x 1))) (diagonal fun x => dv stD (crD 0 ↑x.1) x.2) ≤ diagonal fun x_1 => (∑ j, dv stD (crD 0 ↑x_1.1) j * ∑ i, (ten x 1).2 i j ^ 2 * (1 / dv stD (crF ↑x_1.1) i)) * dv stD (crF ↑x_1.1) x_1.2 - (2 * mir.s x_1.1 + dv stD crRho x_1.2) * dv stD (crD 0 ↑x_1.1) x_1.2
  change lind _ _ (diagonal (pv (crD 0))) ≤ _ at a2
  --> a2 : … (diagonal (pv (crD 0))) ≤ …
  have a3 := (kron_mem h hF (u := fun m => 1 * (crRate 0 m * crG 0 m ^ 2) + -2 * chKappa * crG 0 m ^ 2)
    fun m hm => by linear_combination crG 0 m ^ 2 * (h3 m hm).1).1.trans (kron_add ..).ge
  --> a3 : diagonal (pv fun x1 x2 x3 => (1 * (crRate 0 x1 * crG 0 x1 ^ 2) + -2 * chKappa * crG 0 x1 ^ 2) * stLo 1 1 x2 x3) ≤ (1 • kron fun m => crRate 0 m * crG 0 m ^ 2) + (-2 * chKappa) • kron fun m => crG 0 m ^ 2
  refine le_of_sub_eq (add_le_add ((add_le_add_three a1 a2 (neg_le_neg a3)).trans_eq
    (c := diagonal (pv (crG 0 · ^ 2 * stF 1 1 · ·)) - (2 * chKappa) • diagonal (pv (crD 0))) ?_) (lind_super h hF three_pos)) (by rw [e, map_add, super]; module)
  simp only [← diagonal_smul, diagonal_neg, diagonal_add, diagonal_sub]
  congr 1; ext y
  --> y : Pend stD  ⊢ (long)
  simp [fro_eq x, crVec, pv, dv]
  generalize ∑ _ : Idx stD, (_ : ℝ) = b
  --> b : ℝ
  --> ⊢ (1 - b) * crF ↑y.1 ↑y.2.1 ↑y.2.2 + (b * crF ↑y.1 ↑y.2.1 ↑y.2.2 - (2 * mir.s y.1 + crRho ↑y.2.1 ↑y.2.2) * crD 0 ↑y.1 ↑y.2.1 ↑y.2.2) + -((crRate 0 ↑y.1 * crG 0 ↑y.1 ^ 2 + -(2 * chKappa * crG 0 ↑y.1 ^ 2)) * stLo 1 1 ↑y.2.1 ↑y.2.2) = crG 0 ↑y.1 ^ 2 * stF 1 1 ↑y.2.1 ↑y.2.2 - 2 * chKappa * crD 0 ↑y.1 ↑y.2.1 ↑y.2.2
  simp only [crF, crS, crRate, mir]; ring

theorem le_H : S ≤ super 1 ∧ S ≤ diagonal (pv crH) := by
  constructor
  --> ⊢ S ≤ super 1
  · refine le_of_sub_eq (add_le_add (le_super h hF hS hP e ht) ((diag_mono (u := pv (crD 0)) fun y => (entry hF y).2.2.2).trans
      ((kron_mem h hF (u := fun m => crG 1 m ^ 2 - crG 0 m ^ 2) fun m hm => nonneg_of_mul_nonneg_left
      ((D_nonneg ..).trans (entry hF (⟨m, hm⟩, vac)).2.2.2) ((weight h hF).lo_pos vac)).1.trans_eq (c := super 1 - super 0) ?_))) (by abel)
    --> ⊢ (kron fun m => crG 1 m ^ 2 - crG 0 m ^ 2) = super 1 - super 0
    simp only [super, kron, ← diagonal_sub, kron_sub]
  --> ⊢ S ≤ diagonal (pv crH)
  have h1 : S ≤ diagonal (pv crUp) := (le_super h hF hS hP e ht).trans
    ((add_le_add (kron_mem h hF fun _ _ => sq_nonneg _).2 le_rfl).trans_eq (diagonal_add ..))
  have h2 (m : Fin skK) : ∑ i : Idx stD, (1 - crFro 1 m) * crY m i.1 i.2 * S (m, i) (m, i) ≤ ∑ i, pv (crD 1) (m, i) * P (m, i) (m, i) + crFro 2 m := by
    have h2 (i) : ∑ n, mir.Wp m n ^ 2 * pv crUp (n, i) = crX m * stHi 1 1 i.1 i.2 := by
      rw [crX, sum_range, sum_mul]
      --> ⊢ ∑ n, mir.Wp m n ^ 2 * pv crUp (n, i) = ∑ i_1, (skW 0 ↑m ↑i_1 * crG 0 ↑i_1) ^ 2 * stHi 1 1 ↑i.1 ↑i.2
      exact sum_congr rfl fun n _ => by obtain e | e := D_or n <;> simp [mir, pv, crUp, e, mul_pow, mul_assoc]
    have := trace_le (paired h 1 m) (hS.submatrix (m, ·)) (σ := crS m)
      (le_of_le_of_eq (by exact PosSemidef.submatrix h1 (m, ·)) (submatrix_diagonal (pv crUp) _ (Prod.mk_right_injective m)))
      (fun i => (entry hF (m, i)).2.1) (mode_le mir_eq m hS h1 (hF.2.1.2.2.2.2.2 m m.2).2.1 e)
    simp only [h2] at this
    simpa only [mul_assoc (1 - _ : ℝ), ← mul_sum, fro_eq x, Nat.reduceEqDiff, if_true, if_false, zero_add] using! this
  have h3 (y : Pend stD) : 0 ≤ (1 - crFro 1 y.1) * crY y.1 y.2.1 y.2.2 :=
    mul_nonneg (sub_pos.2 (hF.2.2.2.1 _ y.1.2).2.1).le ((entry hF y).2.1.elim (by simp [crY, ·]) le_of_lt)
  have h4 : 16 * ∑ y, pv (crD 1) y * P y y ≤ 1 := by
    grw [← ht, mul_sum]
    --> ⊢ ∑ i, 16 * (pv (crD 1) i * P i i) ≤ ∑ y, P y y * pv crWt y
    refine sum_le_sum fun y _ => ?_
    --> y : Pend stD;  x✝ : y ∈ univ  ⊢ 16 * (pv (crD 1) y * P y y) ≤ P y y * pv crWt y
    have : 0 < crVec 0 y.1 y.2.1 y.2.2 / _ := div_pos (one_div_pos.2 (entry hF y).1) (sub_pos.2 (hF.2.2.2.1 _ y.1.2).1)
    --> this : 0 < crVec 0 ↑y.1 ↑y.2.1 ↑y.2.2 / (1 - crFro 0 ↑y.1)
    simp only [pv, crWt]; /-> ⊢ 16 * (crD 1 ↑y.1 ↑y.2.1 ↑y.2.2 * P y y) ≤ P y y * (crVec 0 ↑y.1 ↑y.2.1 ↑y.2.2 / (1 - crFro 0 ↑y.1) + 16 * crD 1 ↑y.1 ↑y.2.1 ↑y.2.2) -/ linear_combination mul_nonneg (hP.diag_nonneg (i := y)) this.le
  let u (y : Pend stD) := if 8 / 7 * pv crUp y ≤ pv crH y then 0 else (1 - crFro 1 y.1) * crY y.1 y.2.1 y.2.2
  have h5 : ∑ y, u y * S y y ≤ 1 / 8 := by
    grw [sum_le_sum fun y _ => mul_le_mul_of_nonneg_right ((ite_le_sup ..).trans (sup_le (h3 y) le_rfl)) hS.diag_nonneg, Fintype.sum_prod_type,
      sum_le_sum fun m _ => h2 m, sum_add_distrib, ← sum_range, hF.2.2.1]
    --> ⊢ ∑ x, ∑ i, pv (crD 1) (x, i) * P (x, i) (x, i) + 1 / 16 ≤ 1 / 8
    rw [Fintype.sum_prod_type] at h4
    --> h4 : 16 * ∑ x, ∑ y, pv (crD 1) (x, y) * P (x, y) (x, y) ≤ 1
    linear_combination h4 / 16
  refine le_split hS h1 (y := u) (θ := 1 / 7) (fun y => ite_nonneg le_rfl (h3 y)) (by simp) fun y => ?_
  --> y : Pend stD
  --> ⊢ (if u y = 0 then (1 + 1 / 7) * pv crUp y else ((1 + (1 / 7)⁻¹) * ∑ j, u j * S j j) / u y) ≤ pv crH y
  obtain ⟨-, -, h6 : 8 / 7 * pv crUp y ≤ pv crH y ∨ 1 ≤ _ * pv crH y, -⟩ := entry hF y
  --> h6 : 8 / 7 * pv crUp y ≤ pv crH y ∨ 1 ≤ (1 - crFro 1 ↑y.1) * crY ↑y.1 ↑y.2.1 ↑y.2.2 * pv crH y
  specialize h3 y
  --> h3 : 0 ≤ (1 - crFro 1 ↑y.1) * crY ↑y.1 ↑y.2.1 ↑y.2.2
  generalize ∑ y, u y * S y y = a at h5
  --> a : ℝ;  h5 : a ≤ 1 / 8
  --> ⊢ (if u y = 0 then (1 + 1 / 7) * pv crUp y else (1 + (1 / 7)⁻¹) * a / u y) ≤ pv crH y
  by_cases h7 : 8 / 7 * pv crUp y ≤ pv crH y <;> simp only [u, h7, if_true, if_false, false_or] at h6 ⊢
  --> h7 : 8 / 7 * pv crUp y ≤ pv crH y
  --> h6 : True ∨ 1 ≤ (1 - crFro 1 ↑y.1) * crY ↑y.1 ↑y.2.1 ↑y.2.2 * pv crH y
  --> ⊢ (1 + 1 / 7) * pv crUp y ≤ pv crH y
  · linear_combination h7
  --> h7 : ¬8 / 7 * pv crUp y ≤ pv crH y;  h6 : 1 ≤ (1 - crFro 1 ↑y.1) * crY ↑y.1 ↑y.2.1 ↑y.2.2 * pv crH y
  --> ⊢ (if (1 - crFro 1 ↑y.1) * crY ↑y.1 ↑y.2.1 ↑y.2.2 = 0 then (1 + 1 / 7) * pv crUp y else (1 + (1 / 7)⁻¹) * a / ((1 - crFro 1 ↑y.1) * crY ↑y.1 ↑y.2.1 ↑y.2.2)) ≤ pv crH y
  replace h3 := h3.lt_of_ne' (left_ne_zero_of_mul (one_pos.trans_le h6).ne')
  --> h3 : 0 < (1 - crFro 1 ↑y.1) * crY ↑y.1 ↑y.2.1 ↑y.2.2
  rw [if_neg h3.ne', div_le_iff₀' h3]
  --> ⊢ (1 + (1 / 7)⁻¹) * a ≤ (1 - crFro 1 ↑y.1) * crY ↑y.1 ↑y.2.1 ↑y.2.2 * pv crH y
  linear_combination h6 + 8 * h5

end
end Phi.Cr
end

section -- Sk.Line
/-! The `Frame` of a `Net`, and `LineBound` from a bound on `goal`. -/

namespace Phi.Sk.Net
open Matrix Mpo St Numerics
open scoped MatrixOrder
noncomputable section

variable {d : ℕ} {o : Net d} {w : ℕ → Fin 2 → Fin d → ℝ} {δ ϑ κ w' c a n : ℝ} {N W V : Matrix (Pend d) (Pend d) ℝ} {Γ : Matrix (Full d) (Full d) ℝ}

abbrev Out (d : ℕ) := Matrix (Fin d ⊕ Fin d) (Fin d ⊕ Fin d) ℝ

structure Ok (o : Net d) (N : Matrix (Pend d) (Pend d) ℝ) (w : ℕ → Fin 2 → Fin d → ℝ) (δ ϑ κ w' c : ℝ) : Prop where
  adj : o.Adj
  stat : Stationary o.A (o.fix 0) (o.fix 1)
  super : IsSuper (mir.mid o.A) 0 (-1.61) N
  inv_le : ∀ j < 4, ∀ t, (o.r (min j 1) t)⁻¹ ≤ δ • (o.Λ j t * diagonal (w j t) * (o.Λ j t)ᵀ)
  le_inv (t) : o.Λ 1 t * (o.Λ 1 t)ᵀ ≤ c • (o.r 1 t)⁻¹
  w_pos (t) : 0 ≤ w 0 t
  w_le : ∀ j < 2, ∀ t, diagonal (w j t) ≤ 1
  tail (t) : diagonal (w 2 t) ≤ w' • 1 ∧ diagonal (w 3 t) ≤ (2 * κ * ϑ * w') • 1
  pos : 0 < δ ∧ 0 < ϑ ∧ 0 < κ ∧ κ ≤ 0.8 ∧ 0 ≤ w' ∧ w' ≤ 1 ∧ 0 ≤ c

def congr {I J : Type} [Fintype J] (F : Matrix I J ℝ) : Matrix J J ℝ →ₗ[ℝ] Matrix I I ℝ :=
  mulRightLinearMap I ℝ Fᵀ ∘ₗ mulLeftLinearMap J ℝ F

def src (o : Net d) := ∑ t, congr (pend d t)ᵀ ∘ₗ congr (o.O t)

def blocks (d : ℕ) := LinearMap.pi fun t => congr (pend d t)

theorem src_apply (H : Out d) : o.src H = ∑ t, (pend d t)ᵀ * (o.O t * H * (o.O t)ᵀ) * pend d t := LinearMap.sum_apply ..

theorem src_psd {H} (h : PosSemidef H) : (o.src H).PosSemidef :=
  src_apply H ▸ posSemidef_sum _ fun _ _ => psd_conj (psd_conj h _) _

theorem ip_mono_left {D J : Type} [Fintype D] [Fintype J] {l l' : Matrix D D ℝ} {Γ : Matrix J J ℝ} (h : l ≤ l') (hΓ : Γ.PosSemidef) (F) :
    ip l Γ F F ≤ ip l' Γ F F := sub_nonneg.1 (ip_sub₁ F F ▸ ip_nonneg h hΓ F)

namespace Ok
variable (h : o.Ok N w δ ϑ κ w' c)
include h

theorem fix_inv {k} (hk : k < 2) : (o.fix k)⁻¹ = gm _ _ 0 fun t => (o.r k t)⁻¹ :=
  gm_inv (match k, hk with | 0, _ => h.stat.1.isUnit | 1, _ => h.stat.2.isUnit)

theorem fix_le {j} (hj : j < 4) {v : Fin 2 → _} (hv : ∀ t, diagonal (w j t) ≤ v t) :
    (o.fix (min j 1))⁻¹ ≤ δ • (gm (Idx d) (Idx d) 0 (o.Λ j) * gm (Idx d) (Idx d) 0 v * (gm (Idx d) (Idx d) 0 (o.Λ j))ᵀ) := by
  simp only [h.fix_inv (k := min j 1) (by omega), gm_transpose, gm_mul, gm_smul, add_zero]
  --> ⊢ (gm (Idx d) (Idx d) 0 fun t => (o.r (min j 1) t)⁻¹) ≤ gm (Idx d) (Idx d) 0 fun t => δ • (o.Λ j t * v t * (o.Λ j t)ᵀ)
  exact gm_mono fun t => (h.inv_le j hj t).trans (smul_mono (conj_mono (hv t) _) h.pos.1.le)

theorem green {κ : ℝ} (hκ : κ ≤ 0.8) : ∃ Ξ : Out d →ₗ[ℝ] Matrix (Pend d) (Pend d) ℝ,
    ∀ H, PosSemidef H → (Ξ H).PosSemidef ∧ lind (mir.mid o.A) (mir.mid o.A) (Ξ H) + (2 * κ) • Ξ H = -o.src H :=
  let ⟨g, hg⟩ := exists_green (κ := κ) h.super (by linarith)
  ⟨g ∘ₗ o.src, fun _ hH => hg _ (src_psd hH)⟩

theorem gram : (∀ t, pend d t * (pend d t)ᵀ * o.O t = o.O t) ∧ ∃ Γ, IsGram (gt (Full d) o.T) (o.fix 1) Γ ∧
    ∀ W : Matrix (Pend d) (Pend d) ℝ, PosSemidef W → lind (mir.mid o.A) (mir.mid o.A) W + (2 * κ) • W = -o.src 1 →
      Γ.toBlocks₁₁ - Γ.toBlocks₁₂ * (o.fix 1)⁻¹ * Γ.toBlocks₂₁ ≤ ((1 + ϑ) * δ) • W ∧ ∀ t,
      block t t Γ ≤ ((1 + ϑ) * δ) • (o.U 1 t * diagonal (w 1 t) * (o.U 1 t)ᵀ + w' • (pend d t * W * (pend d t)ᵀ)) ∧
      o.U 1 t * (o.U 1 t)ᵀ ≤ c • ((1 + ϑ) • block t t Γ + ((1 + ϑ) * δ) • (pend d t * W * (pend d t)ᵀ)) := by
  obtain ⟨hδ, hϑ, hκ, hκ', hw, hw', hc⟩ := h.pos
  --> hδ : 0 < δ;  hϑ : 0 < ϑ;  hκ : 0 < κ;  hκ' : κ ≤ 0.8;  hw : 0 ≤ w';  hw' : w' ≤ 1;  hc : 0 ≤ c
  obtain ⟨Y, hY⟩ := exists_eq' (a' := (gt (Full d) o.T).2 * gm (Full d) (Idx d) 0 (o.hint 1) -
    gm (Full d) (Idx d) 0 (o.hint 1) * ((o.fix 1)⁻¹ * (o.A.2 * o.fix 1)))
  --> Y : Matrix (Full d) (Idx d) ℝ
  --> hY : (gt (Full d) o.T).2 * gm (Full d) (Idx d) 0 (o.hint 1) - gm (Full d) (Idx d) 0 (o.hint 1) * ((o.fix 1)⁻¹ * (o.A.2 * o.fix 1)) = Y
  obtain ⟨ρ, hρ⟩ := exists_eq' (a' := lind (gt (Full d) o.T) o.A (gm _ _ 0 (o.hint 1)))
  --> ρ : Matrix (Full d) (Idx d) ℝ
  --> hρ : (lind (gt (Full d) o.T) o.A) (gm (Full d) (Idx d) 0 (o.hint 1)) = ρ
  obtain ⟨p1, p2, Γ, Ξ, hΓ, hΞ, h1, h2, h3, h4⟩ :=
    exists_gram_le h.super (by norm_num) h.stat hϑ hκ o.hint_done (o.hat_eq.symm ▸ hY :) (o.hat_eq.symm ▸ hρ :)
  --> p1 : top (Fin skK × Idx d) (Idx d) * (top (Fin skK × Idx d) (Idx d))ᵀ * Y = Y
  --> p2 : top (Fin skK × Idx d) (Idx d) * (top (Fin skK × Idx d) (Idx d))ᵀ * ρ = ρ
  --> Γ : Matrix (Fin skK × Idx d ⊕ Idx d) (Fin skK × Idx d ⊕ Idx d) ℝ
  --> Ξ : Matrix (Fin skK × Idx d) (Fin skK × Idx d) ℝ
  --> hΓ : IsGram (hat (mir.mid o.A) (mir.stop o.A) o.A) (o.fix 1) Γ;  hΞ : Ξ.PosSemidef
  --> h1 : Γ.toBlocks₁₁ - Γ.toBlocks₁₂ * (o.fix 1)⁻¹ * Γ.toBlocks₂₁ ≤ Ξ
  --> h2 : Γ ≤ (1 + ϑ) • (gm (Full d) (Idx d) 0 (o.hint 1) * (o.fix 1)⁻¹ * (gm (Full d) (Idx d) 0 (o.hint 1))ᵀ) + top (Fin skK × Idx d) (Idx d) * Ξ * (top (Fin skK × Idx d) (Idx d))ᵀ
  --> h3 : gm (Full d) (Idx d) 0 (o.hint 1) * (o.fix 1)⁻¹ * (gm (Full d) (Idx d) 0 (o.hint 1))ᵀ ≤ (1 + ϑ) • Γ + top (Fin skK × Idx d) (Idx d) * Ξ * (top (Fin skK × Idx d) (Idx d))ᵀ
  --> h4 : -((1 + ϑ) • ((top (Fin skK × Idx d) (Idx d))ᵀ * (Y * (o.fix 1)⁻¹ * Yᵀ + (2 * κ * ϑ)⁻¹ • (ρ * (o.fix 1)⁻¹ * ρᵀ)) * top (Fin skK × Idx d) (Idx d))) ≤ (lind (mir.mid o.A) (mir.mid o.A)) Ξ + (2 * κ) • Ξ
  replace hY : Y * gm (Idx d) (Idx d) 0 (o.Λ 2) = gm _ _ 1 fun t => (o.O t).toCols₁ := by
    rw [← hY, h.fix_inv one_lt_two]
    --> ⊢ ((gt (Full d) o.T).2 * gm (Full d) (Idx d) 0 (o.hint 1) - gm (Full d) (Idx d) 0 (o.hint 1) * ((gm (Idx d) (Idx d) 0 fun t => (o.r 1 t)⁻¹) * (o.A.2 * o.fix 1))) * gm (Idx d) (Idx d) 0 (o.Λ 2) = …
    simp [gt, A, fix, O, leak, stack_sub, ← (o.T_mul _ _).2, stack_env, Matrix.sub_mul, Matrix.mul_assoc]
  --> hY : Y * gm (Idx d) (Idx d) 0 (o.Λ 2) = gm (Full d) (Idx d) 1 fun t => (o.O t).toCols₁
  replace hρ : ρ * gm (Idx d) (Idx d) 0 (o.Λ 3) = gm _ _ 0 fun t => (o.O t).toCols₂ := by
    simp [← hρ, lind_apply, gt, A, O, resid, stack_add, ← (o.T_mul _ _).1, ← (o.T_mul _ _).2, stack_env, Matrix.add_mul, Matrix.mul_assoc]
  --> hρ : ρ * gm (Idx d) (Idx d) 0 (o.Λ 3) = gm (Full d) (Idx d) 0 fun t => (o.O t).toCols₂
  refine ⟨fun t => ?_, Γ, o.hat_eq ▸ hΓ, fun W hW e => ?_⟩
  --> t : Fin 2  ⊢ pend d t * (pend d t)ᵀ * o.O t = o.O t
  · replace p1 := congr(block t (t + 1) ($p1 * gm (Idx d) (Idx d) 0 (o.Λ 2)))
    --> p1 : (block t (t + 1)) (… * gm (Idx d) (Idx d) 0 (o.Λ 2)) = (block t (t + 1)) (Y * gm (Idx d) (Idx d) 0 (o.Λ 2))
    replace p2 := congr(block t t ($p2 * gm (Idx d) (Idx d) 0 (o.Λ 3)))
    --> p2 : (block t t) (… * gm (Idx d) (Idx d) 0 (o.Λ 3)) = (block t t) (ρ * gm (Idx d) (Idx d) 0 (o.Λ 3))
    rw [top_gm, Matrix.mul_assoc] at p1 p2
    --> p1 : (block t (t + 1)) ((gm (Pend d ⊕ Idx d) (Pend d ⊕ Idx d) 0 fun t => pend d t * (pend d t)ᵀ) * (Y * gm (Idx d) (Idx d) 0 (o.Λ 2))) = …
    --> p2 : (block t t) ((gm (Pend d ⊕ Idx d) (Pend d ⊕ Idx d) 0 fun t => pend d t * (pend d t)ᵀ) * (ρ * gm (Idx d) (Idx d) 0 (o.Λ 3))) = …
    simp only [hY, hρ, block_gm_mul, block_gm, add_zero, if_true] at p1 p2
    --> p1 : pend d t * (pend d t)ᵀ * (o.O t).toCols₁ = (o.O t).toCols₁
    --> p2 : pend d t * (pend d t)ᵀ * (o.O t).toCols₂ = (o.O t).toCols₂
    rw [← fromCols_toCols (o.O t), mul_fromCols, p1, p2]
  --> W : Matrix (Pend d) (Pend d) ℝ;  hW : W.PosSemidef
  --> e : (lind (mir.mid o.A) (mir.mid o.A)) W + (2 * κ) • W = -o.src 1
  have h5 : Ξ ≤ ((1 + ϑ) * δ * w') • W := by
    refine le_of_lind (κ := κ) h.super (by linarith only [hκ']) hΞ (hW.smul (by positivity)) (le_trans ?_ h4)
    --> ⊢ (lind (mir.mid o.A) (mir.mid o.A)) (((1 + ϑ) * δ * w') • W) + (2 * κ) • ((1 + ϑ) * δ * w') • W ≤ -((1 + ϑ) • ((top (Fin skK × Idx d) (Idx d))ᵀ * (Y * (o.fix 1)⁻¹ * Yᵀ + (2 * κ * ϑ)⁻¹ • (ρ * (o.fix 1)⁻¹ * ρᵀ)) * top (Fin skK × Idx d) (Idx d)))
    have e1 := conj_mono (h.fix_le (j := 2) (by omega) fun t => (h.tail t).1) Y
    --> e1 : Y * (o.fix (min 2 1))⁻¹ * Yᵀ ≤ Y * δ • ((gm (Idx d) (Idx d) 0 (o.Λ 2) * gm (Idx d) (Idx d) 0 fun t => w' • 1) * (gm (Idx d) (Idx d) 0 (o.Λ 2))ᵀ) * Yᵀ
    have e2 := conj_mono (h.fix_le (j := 3) (by omega) fun t => (h.tail t).2) ρ
    --> e2 : ρ * (o.fix (min 3 1))⁻¹ * ρᵀ ≤ ρ * δ • ((gm (Idx d) (Idx d) 0 (o.Λ 3) * gm (Idx d) (Idx d) 0 fun t => (2 * κ * ϑ * w') • 1) * (gm (Idx d) (Idx d) 0 (o.Λ 3))ᵀ) * ρᵀ
    have e3 := congr($hY * $hYᵀ + $hρ * $hρᵀ).trans (c := gm (Full d) (Full d) 0 fun t => o.O t * (1 : Out d) * (o.O t)ᵀ)
      (by simp [O, transpose_fromCols, fromCols_mul_fromRows])
    --> e3 : Y * gm (Idx d) (Idx d) 0 (o.Λ 2) * (Y * gm (Idx d) (Idx d) 0 (o.Λ 2))ᵀ + ρ * gm (Idx d) (Idx d) 0 (o.Λ 3) * (ρ * gm (Idx d) (Idx d) 0 (o.Λ 3))ᵀ = gm (Full d) (Full d) 0 fun t => o.O t * 1 * (o.O t)ᵀ
    rw [map_smul, smul_comm (2 * κ), ← smul_add, e, smul_neg, neg_le_neg_iff, src_apply, ← top_conj_gm, ← e3, mul_assoc (1 + ϑ),
      mul_smul (1 + ϑ), ← Matrix.smul_mul (δ * w'), ← Matrix.mul_smul _ (δ * w')]
    --> ⊢ (1 + ϑ) • … ≤ (1 + ϑ) • ((top (Pend d) (Idx d))ᵀ * (δ * w') • (Y * gm (Idx d) (Idx d) 0 (o.Λ 2) * (Y * gm (Idx d) (Idx d) 0 (o.Λ 2))ᵀ + ρ * gm (Idx d) (Idx d) 0 (o.Λ 3) * (ρ * gm (Idx d) (Idx d) 0 (o.Λ 3))ᵀ) * top (Pend d) (Idx d))
    refine smul_mono (conj_mono ((add_le_add e1 (smul_mono e2 (by positivity))).trans_eq ?_) _) (by positivity)
    --> ⊢ Y * δ • ((gm (Idx d) (Idx d) 0 (o.Λ 2) * gm (Idx d) (Idx d) 0 fun t => w' • 1) * (gm (Idx d) (Idx d) 0 (o.Λ 2))ᵀ) * Yᵀ + (2 * κ * ϑ)⁻¹ • (ρ * δ • ((gm (Idx d) (Idx d) 0 (o.Λ 3) * gm (Idx d) (Idx d) 0 fun t => (2 * κ * ϑ * w') • 1) * (gm (Idx d) (Idx d) 0 (o.Λ 3))ᵀ) * ρᵀ) = …
    mat_simp [← gm_smul, ← gm_one]
    --> ⊢ δ • w' • (Y * (gm (Idx d) (Idx d) 0 (o.Λ 2) * ((gm (Idx d) (Idx d) 0 (o.Λ 2))ᵀ * Yᵀ))) + (2 * κ * ϑ)⁻¹ • δ • (2 * κ * ϑ * w') • (ρ * (gm (Idx d) (Idx d) 0 (o.Λ 3) * ((gm (Idx d) (Idx d) 0 (o.Λ 3))ᵀ * ρᵀ))) = (δ * w') • (Y * (gm (Idx d) (Idx d) 0 (o.Λ 2) * ((gm (Idx d) (Idx d) 0 (o.Λ 2))ᵀ * Yᵀ)) + ρ * (gm (Idx d) (Idx d) 0 (o.Λ 3) * ((gm (Idx d) (Idx d) 0 (o.Λ 3))ᵀ * ρᵀ)))
    match_scalars <;> field
  have h6 := h5.trans (smul_psd_mono hW (mul_le_of_le_one_right (by positivity) hw'))
  --> h6 : Ξ ≤ ((1 + ϑ) * δ) • W
  refine ⟨h1.trans h6, fun t => ?_⟩
  --> t : Fin 2
  replace h2 := block_mono (t := t) h2
  --> h2 : (block t t) Γ ≤ (block t t) (… + …)
  replace h3 := block_mono (t := t) h3
  --> h3 : (block t t) (… * (gm (Full d) (Idx d) 0 (o.hint 1))ᵀ) ≤ (block t t) ((1 + ϑ) • Γ + …)
  simp only [map_add, map_smul, block_top, h.fix_inv one_lt_two, gm_transpose, gm_mul, block_gm, add_zero, if_true] at h2 h3
  --> h2 : (block t t) Γ ≤ (1 + ϑ) • (o.hint 1 t * (o.r 1 t)⁻¹ * (o.hint 1 t)ᵀ) + pend d t * Ξ * (pend d t)ᵀ
  --> h3 : o.hint 1 t * (o.r 1 t)⁻¹ * (o.hint 1 t)ᵀ ≤ (1 + ϑ) • (block t t) Γ + pend d t * Ξ * (pend d t)ᵀ
  refine ⟨h2.trans ((add_le_add (smul_mono (conj_mono (h.inv_le 1 (by omega) t) _) (by positivity)) (conj_mono h5 _)).trans_eq ?_),
    le_of_sub_eq (add_le_add (conj_mono (h.le_inv t) (o.hint 1 t)) (smul_mono (h3.trans (add_le_add le_rfl (conj_mono h6 _))) hc)) ?_⟩ <;>
    mat_simp [U, stack_env] <;> module

theorem line {σ : Scheme} {k b θ c₀ c₁ ℓ ε u τ₁ τ₂ τ₃} (hσ : σ.Majorant k b θ c₀ c₁) (hΓ : IsGram (gt (Full d) o.T) (o.fix 1) Γ)
    (hV : PosSemidef V) (hW₁ : Γ.toBlocks₁₁ - Γ.toBlocks₁₂ * (o.fix 1)⁻¹ * Γ.toBlocks₂₁ ≤ W)
    (hW₂ : flow (mir.mid o.A) (mir.mid o.A) b W ≤ a • V) (hW₃ : ∀ t ≥ ℓ, flow (mir.mid o.A) (mir.mid o.A) t 1 ≤ n • V)
    (ha : 0 ≤ a) (hn : 0 ≤ n) (hb : 0 ≤ b) (hℓ : 0 ≤ ℓ)
    (hu : δ * ∑ p, σ.total (o.T p) (o.T (p + 1)) (o.Z p) (diagonal (w 0 (p + 1))) (fun e => block (p + e) (p + e) Γ) ≤ u)
    (h₁ : ∀ t, ip 1 (pend d t * V * (pend d t)ᵀ) (o.Z t 0) (o.Z t 0) ≤ τ₁)
    (h₂ : ∀ t, ∀ F ∈ [(o.U 0 t)ᵀ, o.Z t 0, o.Z (t + 1) 1], ip 1 (pend d t * V * (pend d t)ᵀ) F F ≤ τ₂)
    (h₃ : ∀ t, trace (pend d t * (pend d t)ᵀ * block t t Γ) ≤ τ₃)
    (hε : a * (δ * (2 * τ₁)) ≤ ε ^ 2) (hε' : 2 * τ₃ * (n * (δ * (2 * τ₂))) ≤ (ε / 1000) ^ 2) :
    ∃ q ρ₁ ρ₂, 0 ≤ q ∧ 0 ≤ ρ₁ ∧ 0 ≤ ρ₂ ∧ q + c₀ * ρ₁ ^ 2 + c₁ * ρ₂ ^ 2 ≤ u ∧
      ∀ q' ≥ q, Ring.LineBound o.A o.G (mir.start o.A) (mir.mid o.A) (mir.stop o.A) (o.fix 0) (o.fix 1) k b ℓ θ ε q' ρ₁ ρ₂ := by
  obtain ⟨hδ, -⟩ := h.pos
  --> hδ : 0 < δ
  let X := gm (Full d) (Idx d) 0 (o.hint 0)
  let L := (gm (Idx d) (Idx d) 0 (o.Λ 0))ᵀ
  let T := hat (mir.mid o.A) (mir.stop o.A) o.A
  let S := St.adj (hatStart (mir.start o.A) o.G)
  obtain ⟨Z, z0, z1⟩ : ∃ Z : Fin 2 → _, (T.2ᵀ * X + S.2 * o.fix 0 - X * ((o.fix 0)⁻¹ * (o.A.2ᵀ * o.fix 0)))ᵀ = Z 0 ∧
      (T.1ᵀ * X + S.1 * o.fix 0 + X * o.A.1 + (T.2ᵀ * X + S.2 * o.fix 0) * o.A.2)ᵀ = Z 1 := ⟨![_, _], rfl, rfl⟩
  --> Z : Fin 2 → Matrix (Idx d) (Fin skK × Idx d ⊕ Idx d) ℝ
  --> z0 : (T.2ᵀ * X + S.2 * o.fix 0 - X * ((o.fix 0)⁻¹ * (o.A.2ᵀ * o.fix 0)))ᵀ = Z 0
  --> z1 : (T.1ᵀ * X + S.1 * o.fix 0 + X * o.A.1 + (T.2ᵀ * X + S.2 * o.fix 0) * o.A.2)ᵀ = Z 1
  have hZ : ∀ e, L * Z e = gm _ _ (e + 1) fun t => o.Z (t + 1) e := by
    simp only [Fin.forall_fin_two, ← z0, ← z1, T, S, hat_eq, start_eq h.adj, h.fix_inv two_pos, L, ← transpose_mul]
    simp [gt, A, fix, X, Net.Z, leak, resid, stack_add, stack_sub, T_mul₀ _ h.adj, stack_env, env_start, Matrix.add_mul, Matrix.sub_mul,
      Matrix.mul_assoc, h.adj.Q, h.adj.R]
  --> hZ : ∀ (e : Fin 2), L * Z e = gm (Idx d) (Fin skK × Idx d ⊕ Idx d) (e + 1) fun t => o.Z (t + 1) e
  have key {P F e f τ} (hP : PosSemidef P) (hF : L * (F : Matrix (Idx d) (Full d) ℝ) = gm _ _ e f)
      (hf : ∀ t, ip 1 (block t t P) (f (t + e)) (f (t + e)) ≤ τ) : ip (o.fix 0)⁻¹ P F F ≤ δ * (2 * τ) := by
    refine (ip_mono_left (h.fix_le (j := 0) (by omega) (h.w_le 0 two_pos)) hP F).trans ?_
    --> ⊢ ip (δ • ((gm (Idx d) (Idx d) 0 (o.Λ 0) * gm (Idx d) (Idx d) 0 fun t => 1) * (gm (Idx d) (Idx d) 0 (o.Λ 0))ᵀ)) P F F ≤ δ * (2 * τ)
    grw [ip_smul₁, ← transpose_transpose (gm _ _ 0 (o.Λ 0)), transpose_transpose L, ← ip_mul_left, hF, ip_gm, ← Equiv.sum_comp (.addRight e),
      Finset.sum_le_card_nsmul _ _ τ fun t _ => by simpa using hf t]
    --> ⊢ δ * Finset.univ.card • τ ≤ δ * (2 * τ)
    simp
  refine lineBound h.stat (h.super.mono le_rfl (by norm_num)) hσ (o.hat_eq.symm ▸ hΓ :) hW₁ hW₂ hW₃ hb hℓ z0 z1 ?_ ?_ ?_
  --> ⊢ (σ.total (hat (mir.mid o.A) (mir.stop o.A) o.A) (hat (mir.mid o.A) (mir.stop o.A) o.A) Z (o.fix 0)⁻¹ fun x => Γ) ≤ u
  · have := isUnit_hat (E := mir.stop o.A) h.super (by norm_num) h.stat
    --> this : ∀ (p : ℝ), 0 < p → IsUnit (p • 1 - (hat (mir.mid o.A) (mir.stop o.A) o.A).1)
    rw [hat_eq] at this ⊢
    --> this : ∀ (p : ℝ), 0 < p → IsUnit (p • 1 - (gt (Full d) o.T).1)
    --> ⊢ (σ.total (gt (Full d) o.T) (gt (Full d) o.T) Z (o.fix 0)⁻¹ fun x => Γ) ≤ u
    rw [← total_gt (I' := Idx d) this hσ.p_pos o.Z (fun t => diagonal (w 0 t)), ← funext hZ, total_mul] at hu
    --> hu : (δ * σ.total (gt (Fin skK × Idx d ⊕ Idx d) o.T) (gt (Fin skK × Idx d ⊕ Idx d) o.T) Z ((Lᵀ * gm (Idx d) (Idx d) 0 fun t => diagonal (w 0 t)) * L) fun x => Γ) ≤ u
    refine le_trans ?_ hu
    --> ⊢ … ≤ δ * σ.total (gt (Fin skK × Idx d ⊕ Idx d) o.T) (gt (Fin skK × Idx d ⊕ Idx d) o.T) Z ((Lᵀ * gm (Idx d) (Idx d) 0 fun t => diagonal (w 0 t)) * L) fun x => Γ
    simp only [Scheme.total, Finset.mul_sum, mul_left_comm δ, ← ip_smul₁ (a := δ)]
    --> ⊢ ∑ x, ∑ x_1 ∈ Finset.range (σ.size ↑x), σ.w (↑x) x_1 * ip (o.fix 0)⁻¹ Γ (σ.leaf (gt (Full d) o.T) (gt (Full d) o.T) Z x_1 x) (σ.leaf (gt (Full d) o.T) (gt (Full d) o.T) Z x_1 x) ≤ ∑ x, ∑ x_1 ∈ Finset.range (σ.size ↑x), σ.w (↑x) x_1 * ip (δ • …) Γ (σ.leaf (gt (Fin skK × Idx d ⊕ Idx d) o.T) (gt (Fin skK × Idx d ⊕ Idx d) o.T) Z x_1 x) (σ.leaf (gt (Fin skK × Idx d ⊕ Idx d) o.T) (gt (Fin skK × Idx d ⊕ Idx d) o.T) Z x_1 x)
    gcongr with e _ x hx
    --> e : Fin 2;  a✝ : e ∈ Finset.univ;  x : ℕ;  hx : x ∈ Finset.range (σ.size ↑e)  ⊢ 0 ≤ σ.w (↑e) x
    exacts [(hσ.w_pos e e.2 x (Finset.mem_range.1 hx)).1.le, ip_mono_left (h.fix_le (j := 0) (by omega) fun _ => le_rfl) hΓ.pos _]
  --> ⊢ a * ip (o.fix 0)⁻¹ (top (Fin skK × Idx d) (Idx d) * V * (top (Fin skK × Idx d) (Idx d))ᵀ) (Z 0) (Z 0) ≤ ε ^ 2
  · grw [key (psd_conj hV _) (hZ 0) (by simpa only [block_top, zero_add, flip_flip] using h₁), hε]
  --> ⊢ ∀ F ∈ [Xᵀ, Z 0, Z 1], Γ.toBlocks₁₁.trace * (n * ip (o.fix 0)⁻¹ (top (Fin skK × Idx d) (Idx d) * V * (top (Fin skK × Idx d) (Idx d))ᵀ) F F) ≤ (ε / 1000) ^ 2
  intro F hF
  --> F : Matrix (Idx d) (Fin skK × Idx d ⊕ Idx d) ℝ;  hF : F ∈ [Xᵀ, Z 0, Z 1]
  have hP := psd_conj hV (top (Pend d) (Idx d))
  --> hP : (top (Pend d) (Idx d) * V * (top (Pend d) (Idx d))ᵀ).PosSemidef
  have h0 := ip_nonneg h.stat.1.inv.posSemidef hP F
  --> h0 : 0 ≤ ip (o.fix 0)⁻¹ (top (Pend d) (Idx d) * V * (top (Pend d) (Idx d))ᵀ) F F
  have e1 : trace Γ.toBlocks₁₁ ≤ 2 * τ₃ := by
    grw [conj_top, trace_mul_cycle, top_gm, trace_block, Finset.sum_le_card_nsmul _ _ τ₃ fun t _ => by simpa using h₃ t]; /-> ⊢ Finset.univ.card • τ₃ ≤ 2 * τ₃ -/ simp
  refine (mul_le_mul e1 ?_ (by positivity) (e1.trans' (hΓ.pos.submatrix _).trace_nonneg)).trans hε'
  --> ⊢ n * … ≤ n * (δ * (2 * τ₂))
  gcongr _ * ?_
  --> ⊢ ip (o.fix 0)⁻¹ (top (Fin skK × Idx d) (Idx d) * V * (top (Fin skK × Idx d) (Idx d))ᵀ) F F ≤ δ * (2 * τ₂)
  simp only [← block_top] at h₂
  --> h₂ : ∀ (t : Fin 2), ∀ F ∈ …, ip 1 ((block t t) (top (Pend d) (Idx d) * V * (top (Pend d) (Idx d))ᵀ)) F F ≤ τ₂
  obtain _ | ⟨_, _ | ⟨_, _ | ⟨_, ⟨⟩⟩⟩⟩ := hF
  --> h0 : 0 ≤ ip (o.fix 0)⁻¹ (top (Pend d) (Idx d) * V * (top (Pend d) (Idx d))ᵀ) Xᵀ Xᵀ
  --> ⊢ ip (o.fix 0)⁻¹ (top (Fin skK × Idx d) (Idx d) * V * (top (Fin skK × Idx d) (Idx d))ᵀ) Xᵀ Xᵀ ≤ δ * (2 * τ₂)
  · exact key (e := 0) (f := fun t => (o.U 0 t)ᵀ) hP (by simp [L, X, U, stack_env]) fun t => h₂ t _ (by simp)
  --> h0 : 0 ≤ ip (o.fix 0)⁻¹ (top (Pend d) (Idx d) * V * (top (Pend d) (Idx d))ᵀ) (Z 0) (Z 0)
  --> ⊢ ip (o.fix 0)⁻¹ … (Z 0) (Z 0) ≤ δ * (2 * τ₂)
  all_goals exact key hP (hZ _) fun t => h₂ t _ (by simp)

theorem frame : ∃ (Ξ : Out d →ₗ[ℝ] _) (Γ : _), Frame o.T (o.U 1) o.O κ (c * (1 + ϑ) * δ * (2 + ϑ) + 1) (blocks d ∘ₗ Ξ) Γ ∧
    letI B := mir.mid o.A; (∀ H, PosSemidef H → (Ξ H).PosSemidef ∧ lind B B (Ξ H) + (2 * κ) • Ξ H = -o.src H) ∧
    ∀ {σ : Scheme} {k b θ c₀ c₁ ℓ ε u τ₁ τ₂ τ₃ V} {n : ℝ}, σ.Majorant k b θ c₀ c₁ → 0 ≤ b → 0 ≤ ℓ → 0 ≤ n → PosSemidef V →
    flow B B b (Ξ 1) ≤ V → (∀ t ≥ ℓ, flow B B t 1 ≤ n • V) → σ.goal o.T (o.U 1) (blocks d (Ξ 1)) o.Z w w' ≤ u →
    (∀ t, ip 1 (blocks d V t) (o.Z t 0) (o.Z t 0) ≤ τ₁) → (∀ t, ∀ F ∈ [(o.U 0 t)ᵀ, o.Z t 0, o.Z (t + 1) 1], ip 1 (blocks d V t) F F ≤ τ₂) →
    (∀ t, trace (pend d t * (pend d t)ᵀ * (o.U 1 t * (o.U 1 t)ᵀ + blocks d (Ξ 1) t)) ≤ τ₃) →
    2 * (1 + ϑ) * δ ^ 2 * τ₁ ≤ ε ^ 2 → 4000000 * (1 + ϑ) * δ ^ 2 * n * τ₂ * τ₃ ≤ ε ^ 2 →
    ∃ q ρ₁ ρ₂, 0 ≤ q ∧ 0 ≤ ρ₁ ∧ 0 ≤ ρ₂ ∧ q + c₀ * ρ₁ ^ 2 + c₁ * ρ₂ ^ 2 ≤ (1 + ϑ) * δ ^ 2 * u ∧
      ∀ q' ≥ q, Ring.LineBound o.A o.G (mir.start o.A) (mir.mid o.A) (mir.stop o.A) (o.fix 0) (o.fix 1) k b ℓ θ ε q' ρ₁ ρ₂ := by
  obtain ⟨hδ, hϑ, hκ, hκ', hw, hw', hc⟩ := h.pos
  --> hδ : 0 < δ;  hϑ : 0 < ϑ;  hκ : 0 < κ;  hκ' : κ ≤ 0.8;  hw : 0 ≤ w';  hw' : w' ≤ 1;  hc : 0 ≤ c
  obtain ⟨hO, Γ, hΓ, h1⟩ := h.gram
  --> hO : ∀ (t : Fin 2), pend d t * (pend d t)ᵀ * o.O t = o.O t
  --> Γ : Matrix (Pend d ⊕ Idx d) (Pend d ⊕ Idx d) ℝ;  hΓ : IsGram (gt (Full d) o.T) (o.fix 1) Γ
  --> h1 : ∀ (W : Matrix (Pend d) (Pend d) ℝ), W.PosSemidef → (lind (mir.mid o.A) (mir.mid o.A)) W + (2 * κ) • W = -o.src 1 → Γ.toBlocks₁₁ - Γ.toBlocks₁₂ * (o.fix 1)⁻¹ * Γ.toBlocks₂₁ ≤ ((1 + ϑ) * δ) • W ∧ ∀ (t : Fin 2), (block t t) Γ ≤ ((1 + ϑ) * δ) • (o.U 1 t * diagonal (w 1 t) * (o.U 1 t)ᵀ + w' • (pend d t * W * (pend d t)ᵀ)) ∧ o.U 1 t * (o.U 1 t)ᵀ ≤ c • ((1 + ϑ) • (block t t) Γ + ((1 + ϑ) * δ) • (pend d t * W * (pend d t)ᵀ))
  choose Ξ p e using h.green hκ'
  --> Ξ : Out d →ₗ[ℝ] Matrix (Pend d) (Pend d) ℝ
  --> p : ∀ (H : Matrix (Fin d ⊕ Fin d) (Fin d ⊕ Fin d) ℝ), H.PosSemidef → (Ξ H).PosSemidef
  --> e : ∀ (H : Matrix (Fin d ⊕ Fin d) (Fin d ⊕ Fin d) ℝ), H.PosSemidef → (lind (mir.mid o.A) (mir.mid o.A)) (Ξ H) + (2 * κ) • Ξ H = -o.src H
  obtain ⟨h1, h2⟩ := h1 _ (p 1 .one) (e 1 .one)
  --> h1 : Γ.toBlocks₁₁ - Γ.toBlocks₁₂ * (o.fix 1)⁻¹ * Γ.toBlocks₂₁ ≤ ((1 + ϑ) * δ) • Ξ 1
  --> h2 : ∀ (t : Fin 2), (block t t) Γ ≤ ((1 + ϑ) * δ) • (o.U 1 t * diagonal (w 1 t) * (o.U 1 t)ᵀ + w' • (pend d t * Ξ 1 * (pend d t)ᵀ)) ∧ o.U 1 t * (o.U 1 t)ᵀ ≤ c • ((1 + ϑ) • (block t t) Γ + ((1 + ϑ) * δ) • (pend d t * Ξ 1 * (pend d t)ᵀ))
  have h4 (t) := (h2 t).1.trans (smul_mono (add_le_add (conj_mono (h.w_le 1 one_lt_two t) _) (smul_psd_mono (psd_conj (p 1 .one) _) hw'))
    (by positivity))
  --> h4 : ∀ (t : Fin 2), (block t t) Γ ≤ ((1 + ϑ) * δ) • (o.U 1 t * 1 * (o.U 1 t)ᵀ + 1 • (pend d t * Ξ 1 * (pend d t)ᵀ))
  simp only [Matrix.mul_one, one_smul] at h4
  --> h4 : ∀ (t : Fin 2), (block t t) Γ ≤ ((1 + ϑ) * δ) • (o.U 1 t * (o.U 1 t)ᵀ + pend d t * Ξ 1 * (pend d t)ᵀ)
  have h5 (H : Out d) (hH : H.PosSemidef) : lind (gt (Full d) o.T) (gt (Full d) o.T) (top (Pend d) (Idx d) * Ξ H * (top (Pend d) (Idx d))ᵀ) =
      -gm _ _ 0 (fun t => o.O t * H * (o.O t)ᵀ) - (2 * κ) • (top (Pend d) (Idx d) * Ξ H * (top (Pend d) (Idx d))ᵀ) := by
    have e1 : top (Pend d) (Idx d) * (top (Pend d) (Idx d))ᵀ * gm (Full d) (Full d) 0 (fun t => o.O t * H * (o.O t)ᵀ) *
        (top (Pend d) (Idx d) * (top (Pend d) (Idx d))ᵀ) = gm _ _ 0 fun t => o.O t * H * (o.O t)ᵀ := by
      simp only [top_gm, gm_mul, add_zero, gm_inj]
      --> ⊢ ∀ (t : Fin 2), pend d t * (pend d t)ᵀ * (o.O t * H * (o.O t)ᵀ) * (pend d t * (pend d t)ᵀ) = o.O t * H * (o.O t)ᵀ
      exact fun t => .trans (by mat_simp []) congr($(hO t) * H * $(hO t)ᵀ)
    --> e1 : (top (Pend d) (Idx d) * (top (Pend d) (Idx d))ᵀ * gm (Full d) (Full d) 0 fun t => o.O t * H * (o.O t)ᵀ) * (top (Pend d) (Idx d) * (top (Pend d) (Idx d))ᵀ) = gm (Pend d ⊕ Idx d) (Pend d ⊕ Idx d) 0 fun t => o.O t * H * (o.O t)ᵀ
    rw [← hat_eq, ← Hom.lind (F := top _ _) (G := top _ _) hom_inl hom_inl, eq_sub_of_add_eq (e H hH), src_apply, ← top_conj_gm]
    --> ⊢ top (Fin skK × Idx d) (Idx d) * (-(((top (Pend d) (Idx d))ᵀ * gm (Full d) (Full d) 0 fun t => o.O t * H * (o.O t)ᵀ) * top (Pend d) (Idx d)) - (2 * κ) • Ξ H) * (top (Fin skK × Idx d) (Idx d))ᵀ = …
    conv_rhs => rw [← e1]
    --> ⊢ … = -((top (Pend d) (Idx d) * (top (Pend d) (Idx d))ᵀ * gm (Full d) (Full d) 0 fun t => o.O t * H * (o.O t)ᵀ) * (top (Pend d) (Idx d) * (top (Pend d) (Idx d))ᵀ)) - …
    mat_simp []
  --> h5 : ∀ (H : Out d), PosSemidef H → (lind (gt (Full d) o.T) (gt (Full d) o.T)) (top (Pend d) (Idx d) * Ξ H * (top (Pend d) (Idx d))ᵀ) = (-gm (Pend d ⊕ Idx d) (Pend d ⊕ Idx d) 0 fun t => o.O t * H * (o.O t)ᵀ) - (2 * κ) • (top (Pend d) (Idx d) * Ξ H * (top (Pend d) (Idx d))ᵀ)
  have hπ (W t) : blocks d W t = pend d t * W * (pend d t)ᵀ := rfl
  refine ⟨Ξ, fun t => block t t ((c * (1 + ϑ)) • Γ + (c * (1 + ϑ) * δ + 1) • (top (Pend d) (Idx d) * Ξ 1 * (top (Pend d) (Idx d))ᵀ)),
    ⟨isUnit_of_gt (o.hat_eq ▸ isUnit_hat h.super (by norm_num) h.stat), fun t hH => psd_conj (p _ hH) _, fun t hH => ?_, fun t => ?_,
      fun t => le_of_sub_eq (h2 t).2 ?_, fun t => le_of_sub_eq (add_le_add (smul_mono (a := c * (1 + ϑ)) (h4 t) (by positivity))
        ((psd_conj .one (o.U 1 t)).smul (a := c * (1 + ϑ) * δ + 1) (by positivity)).nonneg) ?_⟩,
    fun H hH => ⟨p H hH, e H hH⟩, ?_⟩
  --> H✝ : Matrix (Fin d ⊕ Fin d) (Fin d ⊕ Fin d) ℝ;  t : Fin 2;  hH : H✝.PosSemidef
  --> ⊢ lin o.T ((blocks d ∘ₗ Ξ) H✝) t + (2 * κ) • (blocks d ∘ₗ Ξ) H✝ t + o.O t * H✝ * (o.O t)ᵀ = 0
  · simp only [LinearMap.comp_apply, funext (hπ _), ← block_top, ← block_lind, h5 _ hH]; /-> ⊢ (block t t) ((-gm (Pend d ⊕ Idx d) (Pend d ⊕ Idx d) 0 fun t => o.O t * H✝ * (o.O t)ᵀ) - (2 * κ) • (top (Pend d) (Idx d) * Ξ H✝ * (top (Pend d) (Idx d))ᵀ)) + (2 * κ) • (block t t) (top (Pend d) (Idx d) * Ξ H✝ * (top (Pend d) (Idx d))ᵀ) + o.O t * H✝ * (o.O t)ᵀ = 0 -/ simp
  --> t : Fin 2
  --> ⊢ lin o.T (fun t => (block t t) ((c * (1 + ϑ)) • Γ + (c * (1 + ϑ) * δ + 1) • (top (Pend d) (Idx d) * Ξ 1 * (top (Pend d) (Idx d))ᵀ))) t ≤ 0
  · rw [← block_lind, map_add, map_smul, map_smul, hΓ.stat, h5 1 .one, smul_zero, zero_add, ← neg_add', smul_neg]
    --> ⊢ (block t t) (-((c * (1 + ϑ) * δ + 1) • ((gm (Pend d ⊕ Idx d) (Pend d ⊕ Idx d) 0 fun t => o.O t * 1 * (o.O t)ᵀ) + (2 * κ) • …))) ≤ 0
    exact block_mono (Y := 0) (neg_nonpos.2 (((gm_psd fun _ => psd_conj .one _).add ((psd_conj (p 1 .one) _).smul (by positivity))).smul
      (by positivity)).nonneg)
  --> t : Fin 2
  --> ⊢ (block t t) ((c * (1 + ϑ)) • Γ + (c * (1 + ϑ) * δ + 1) • (top (Pend d) (Idx d) * Ξ 1 * (top (Pend d) (Idx d))ᵀ)) - (o.U 1 t * (o.U 1 t)ᵀ + (blocks d ∘ₗ Ξ) 1 t) = c • ((1 + ϑ) • (block t t) Γ + ((1 + ϑ) * δ) • (pend d t * Ξ 1 * (pend d t)ᵀ)) - o.U 1 t * (o.U 1 t)ᵀ
  iterate 2 mat_simp [↓map_add, ↓map_smul, ↓block_top, LinearMap.comp_apply, hπ]; module
  intro σ k b θ c₀ c₁ ℓ ε u τ₁ τ₂ τ₃ V n hσ hb hℓ hn hV f₁ f₂ hu t₁ t₂ t₃ hε hε'
  --> σ : Scheme;  k : Kern;  b θ c₀ c₁ ℓ ε u τ₁ τ₂ τ₃ : ℝ
  --> V : Matrix (Fin skK × Idx d) (Fin skK × Idx d) ℝ;  n : ℝ;  hσ : σ.Majorant k b θ c₀ c₁;  hb : 0 ≤ b
  --> hℓ : 0 ≤ ℓ;  hn : 0 ≤ n;  hV : V.PosSemidef;  f₁ : (flow (mir.mid o.A) (mir.mid o.A) b) (Ξ 1) ≤ V
  --> f₂ : ∀ t ≥ ℓ, (flow (mir.mid o.A) (mir.mid o.A) t) 1 ≤ n • V
  --> hu : σ.goal o.T (o.U 1) ((blocks d) (Ξ 1)) o.Z w w' ≤ u
  --> t₁ : ∀ (t : Fin 2), ip 1 ((blocks d) V t) (o.Z t 0) (o.Z t 0) ≤ τ₁
  --> t₂ : ∀ (t : Fin 2), ∀ F ∈ [(o.U 0 t)ᵀ, o.Z t 0, o.Z (t + 1) 1], ip 1 ((blocks d) V t) F F ≤ τ₂
  --> t₃ : ∀ (t : Fin 2), (pend d t * (pend d t)ᵀ * (o.U 1 t * (o.U 1 t)ᵀ + (blocks d) (Ξ 1) t)).trace ≤ τ₃
  --> hε : 2 * (1 + ϑ) * δ ^ 2 * τ₁ ≤ ε ^ 2;  hε' : 4000000 * (1 + ϑ) * δ ^ 2 * n * τ₂ * τ₃ ≤ ε ^ 2
  have ha : 0 ≤ (1 + ϑ) * δ := by positivity
  refine h.line (τ₃ := (1 + ϑ) * δ * τ₃) hσ hΓ hV h1 ((map_smul ..).trans_le (smul_mono f₁ ha)) f₂ ha hn
    hb hℓ ?_ t₁ t₂ (fun t => ?_) (by linarith only [hε]) (by linarith only [hε'])
  --> ⊢ (δ * ∑ p, σ.total (o.T p) (o.T (p + 1)) (o.Z p) (diagonal (w 0 (p + 1))) fun e => (block (p + e) (p + e)) Γ) ≤ (1 + ϑ) * δ ^ 2 * u
  · grw [← hu, sq, ← mul_assoc, mul_comm (_ * δ) δ, mul_assoc δ]
    --> ⊢ … ≤ δ * ((1 + ϑ) * δ * σ.goal o.T (o.U 1) ((blocks d) (Ξ 1)) o.Z w w')
    gcongr
    --> ⊢ (∑ p, …) ≤ (1 + ϑ) * δ * …
    simp only [Scheme.goal, Scheme.total, Finset.mul_sum, mul_left_comm (_ * δ), ← ip_smul₂ (a := _ * δ)]
    gcongr with t _ e _ x hx
    --> t : Fin 2;  a✝¹ : t ∈ Finset.univ;  e : Fin 2;  a✝ : e ∈ Finset.univ;  x : ℕ
    --> hx : x ∈ Finset.range (σ.size ↑e)  ⊢ 0 ≤ σ.w (↑e) x
    exacts [(hσ.w_pos e e.2 x (Finset.mem_range.1 hx)).1.le, ip_mono (.diagonal (h.w_pos _)) (hΓ.pos.submatrix _) le_rfl (h2 _).1 _]
  --> t : Fin 2  ⊢ (pend d t * (pend d t)ᵀ * (block t t) Γ).trace ≤ (1 + ϑ) * δ * τ₃
  · grw [← t₃ t, ← smul_eq_mul (_ * δ), ← trace_smul, ← Matrix.mul_smul]
    --> ⊢ … ≤ (pend d t * (pend d t)ᵀ * ((1 + ϑ) * δ) • (o.U 1 t * (o.U 1 t)ᵀ + (blocks d) (Ξ 1) t)).trace
    exact trace_mul_mono (posSemidef_self_mul_conjTranspose _) (h4 t)

end Ok
end
end Phi.Sk.Net
end

section -- Sk.Inst
namespace Phi.Sk
open Matrix St Numerics

/-- The true state, with hints `X k m p`, changes of basis `J n p` and trial energy `E`. -/
noncomputable def net (x : ℝ) (r : ℕ → Matrix (Idx stD) (Idx stD) ℝ) (X : ℕ → ℕ → ℕ → ℕ → ℕ → ℝ) (J : ℕ → ℕ → ℕ → ℕ → ℝ) (E : ℝ) :
    Net stD where
  Q k p := blk stD (pairs stA (stB k) p) - x • 1
  R k p := blk stD (stR k p)
  Λ n p := (blk stD (stLam (min n 1) p))ᵀ * blk stD (J n p)
  X k m p := if m = skK + 1 - k then (r k).submatrix (p, ·) (p, ·) else blk stD (X k m p)
  E := E

end Phi.Sk
end

section -- Sk.Ok
/-! The true state gives a `Net` that is `Ok`. -/

namespace Phi.Sk
open Matrix Mpo St Numerics Filter
open scoped MatrixOrder

theorem decay_trace {D : Type} [Fintype D] [DecidableEq D] {A : Ten D D} {N N' l r X Y : Matrix D D ℝ} {γ P} (h : Decay A N N' l r γ P)
    (hγ : 0 < γ) (e : ∀ t, trace (Y * flow A A t X) = trace (Y * X)) : trace (Y * X) = trace (l * X) * trace (Y * r) := by
  have := ge_of_tendsto ((((Real.tendsto_exp_atBot.comp (tendsto_id.const_mul_atTop_of_neg (neg_neg_of_pos hγ))).const_mul P).mul_const
    (ipn N⁻¹ N' X)).const_mul (ipn N'⁻¹ N Y)) (b := |trace (Y * X) - trace (l * X) * trace (Y * r)|) <| (eventually_ge_atTop 0).mono fun t ht => by
    --> t : ℝ;  ht : 0 ≤ t
    --> ⊢ |(Y * X).trace - (l * X).trace * (Y * r).trace| ≤ ipn N'⁻¹ N Y * (P * (Real.exp ∘ fun x => -γ * id x) t * ipn N⁻¹ N' X)
    simpa [mul_sub, e] using (abs_trace_le_ipn h.pos h.pos' Y _).trans (mul_le_mul_of_nonneg_left (h.le t ht X) ipn_nonneg)
  --> this : |(Y * X).trace - (l * X).trace * (Y * r).trace| ≤ ipn N'⁻¹ N Y * (P * 0 * ipn N⁻¹ N' X)
  simpa [sub_eq_zero] using this

theorem bm_eq {d} (c : Fin 2) (f) : bm d c f = gm _ _ c fun t => blk d (f t) := by
  ext; /-> i✝ j✝ : Idx d  ⊢ bm d (↑c) f i✝ j✝ = gm (Idx d) (Idx d) c (fun t => blk d (f ↑t)) i✝ j✝ -/ simp [bm, gm, blk, Fin.ext_iff, Fin.val_add]

theorem bm_zero {d} (f) : bm d 0 f = gm _ _ 0 fun t => blk d (f t) := bm_eq 0 f

variable {x E : ℝ} {r : ℕ → Matrix (Idx stD) (Idx stD) ℝ} {X : ℕ → ℕ → ℕ → ℕ → ℕ → ℝ} {J : ℕ → ℕ → ℕ → ℕ → ℝ} {k : ℕ}

attribute [local irreducible] stD

local notation "𝐨" => net x r X J E

theorem ten_eq (k) : gt (Idx stD) (fun t => ((𝐨).Q k t, (𝐨).R k t)) = ten x k :=
  Prod.ext (by simp [St.shift, ten0, gt, net, bm_zero, gm_one (Idx stD)]) (bm_eq 1 _).symm

theorem net_A : (𝐨).A = ten x 1 := ten_eq 1

theorem net_r (k t) : (𝐨).r k t = block t t (r k) := if_pos rfl

variable (h : Cert x r)
include h

theorem null_eq_zero (hk : k < 2) {F} (e : lind (ten x k) (ten x k) F = 0) (h0 : trace F = 0) : F = 0 := by
  have key {X Y} := decay_trace (X := X) (Y := Y) h.decay (h.gamma_ge.trans_lt' (by norm_num))
  --> key : ∀ {X Y : Matrix (Idx stD) (Idx stD) ℝ}, (∀ (t : ℝ), (Y * (flow (ten x 0) (ten x 0) t) X).trace = (Y * X).trace) → (Y * X).trace = (r 1 * X).trace * (Y * r 0).trace
  have : Nonempty (Idx stD) := ⟨vac⟩
  have hr := (h.stat k hk).2.trace_pos.ne'
  --> hr : (r k).trace ≠ 0
  interval_cases k
  --> hk : 0 < 2;  e : (lind (ten x 0) (ten x 0)) F = 0;  hr : (r 0).trace ≠ 0
  · replace key (Y) := @key F Y fun _ => by rw [flow_fixed e]
    --> key : ∀ (Y : Matrix (Idx stD) (Idx stD) ℝ), (Y * F).trace = (r 1 * F).trace * (Y * r 0).trace
    have := key 1
    --> this : (1 * F).trace = (r 1 * F).trace * (1 * r 0).trace
    simp [h0, hr] at this
    --> this : (r 1 * F).trace = 0
    exact ext_iff_trace_mul_left.2 fun Y => by rw [key]; /-> Y : Matrix (Idx stD) (Idx stD) ℝ  ⊢ (r 1 * F).trace * (Y * r 0).trace = (Y * 0).trace -/ simp [this]
  --> hk : 1 < 2;  e : (lind (ten x 1) (ten x 1)) F = 0;  hr : (r 1).trace ≠ 0
  · replace key (Y) := @key Y F fun _ => by rw [trace_mul_flow, adj_shift, h.adj 0 two_pos, flow_fixed e]
    --> key : ∀ (Y : Matrix (Idx stD) (Idx stD) ℝ), (F * Y).trace = (r 1 * Y).trace * (F * r 0).trace
    have := key 1
    --> this : (F * 1).trace = (r 1 * 1).trace * (F * r 0).trace
    simp [h0, hr] at this
    --> this : (F * r 0).trace = 0
    exact ext_iff_trace_mul_right.2 fun Y => by rw [key]; /-> Y : Matrix (Idx stD) (Idx stD) ℝ  ⊢ (r 1 * Y).trace * (F * r 0).trace = (0 * Y).trace -/ simp [this]

theorem net_fix (hk : k < 2) : (𝐨).fix k = r k := by
  refine sub_eq_zero.1 (null_eq_zero h hk ?_ (by rw [trace_block]; /-> ⊢ ∑ t, ((block t t) (𝐨.fix k - r k)).trace = 0 -/ simp [Net.fix, net_r]))
  --> ⊢ (lind (ten x k) (ten x k)) (𝐨.fix k - r k) = 0
  have e := (h.stat k hk).right
  --> e : (lind (ten x k) (ten x k)) (r k) = 0
  rw [map_sub, e, sub_zero]
  --> ⊢ (lind (ten x k) (ten x k)) (𝐨.fix k) = 0
  rw [← @ten_eq x E r X J] at e ⊢
  --> e : (lind (gt (Idx stD) fun t => (𝐨.Q k t, 𝐨.R k t)) (gt (Idx stD) fun t => (𝐨.Q k t, 𝐨.R k t))) (r k) = 0
  --> ⊢ (lind (gt (Idx stD) fun t => (𝐨.Q k t, 𝐨.R k t)) (gt (Idx stD) fun t => (𝐨.Q k t, 𝐨.R k t))) (𝐨.fix k) = 0
  refine .trans (b := gm _ _ 0 fun t => block t t (0 : Matrix (Idx stD) (Idx stD) ℝ)) ?_ (block_ext (by simp))
  --> ⊢ … = gm (Idx stD) (Idx stD) 0 fun t => (block t t) 0
  simp only [← e, block_lind]
  --> ⊢ … = gm (Idx stD) (Idx stD) 0 fun t => lin (fun t => (𝐨.Q k t, 𝐨.R k t)) (fun t => (block t t) (r k)) t
  simp [lind_apply, gt, lin, Net.fix, net_r]

theorem net_adj : (𝐨).Adj := by
  have e : St.adj (ten x 1) = ten x 0 := by rw [adj_shift, h.adj 1 one_lt_two]
  simp only [← @ten_eq x E r X J, St.adj, gt, gm_transpose, Prod.mk.injEq, gm_inj, add_zero] at e
  --> e : (∀ (t : Fin 2), (𝐨.Q 1 t)ᵀ = 𝐨.Q 0 t) ∧ ∀ (t : Fin 2), (𝐨.R 1 (t + 1))ᵀ = 𝐨.R 0 t
  exact ⟨fun t => (e.1 t).symm, fun t => (e.2 t).symm⟩

theorem net_white (hk : k < 2) (t : Fin 2) : letI Λ := (blk stD (stLam k t))ᵀ
    ((𝐨).r k t)⁻¹ ≤ ((1 + stRel) / (1 - stDelta)) • (Λ * 1 * Λᵀ) ∧ Λ * 1 * Λᵀ ≤ ((1 + stDelta) * 1.002) • ((𝐨).r k t)⁻¹ := by
  have hf := h.fix k hk
  --> hf : St.Fix (ten x k) (1.1 * stEps) stRel (r k) (fix0 k)
  have hw := h.white k hk
  --> hw : White stDelta (bm stD 0 (stLam k)) (fix0 k)
  have h0 := add_pos_of_pos_of_nonneg one_pos hf.nonneg
  --> h0 : 0 < 1 + stRel
  have h1 := block_mono (t := t) ((inv_le_smul hf.pos₀ hf.pos h0 (Within.sub_iff.1 hf.near).2).trans (smul_mono hw.inv_le h0.le))
  --> h1 : (block t t) (r k)⁻¹ ≤ (block t t) ((1 + stRel) • (1 - stDelta)⁻¹ • ((bm stD 0 (stLam k))ᵀ * bm stD 0 (stLam k)))
  have h2 := block_mono (t := t) ((Within.sub_iff.1 hw.inv).2.trans (smul_mono (inv_le_smul hf.pos hf.pos₀ (by norm_num) hf.le)
    (add_nonneg zero_le_one hw.nonneg)))
  --> h2 : (block t t) ((bm stD 0 (stLam k))ᵀ * bm stD 0 (stLam k)) ≤ (block t t) ((1 + stDelta) • 1.002 • (r k)⁻¹)
  have := hf.pos.isUnit
  --> this : IsUnit (r k)
  rw [← @net_fix x E r X J k h hk] at h1 h2 this
  --> h1 : (block t t) (𝐨.fix k)⁻¹ ≤ …
  --> h2 : (block t t) ((bm stD 0 (stLam k))ᵀ * bm stD 0 (stLam k)) ≤ (block t t) ((1 + stDelta) • 1.002 • (𝐨.fix k)⁻¹)
  --> this : IsUnit (𝐨.fix k)
  simpa [Net.fix, gm_inv this, bm_zero, smul_smul, div_eq_mul_inv] using And.intro h1 h2

theorem net_ok {N w ϑ κ w' m c} (hN : IsSuper (mir.mid (ten x 1)) 0 (-1.61) N)
    (h1 : ∀ j < 4, ∀ t : Fin 2, 1 ≤ blk stD (J j t) * diagonal (w j t) * (blk stD (J j t))ᵀ)
    (h2 : ∀ t : Fin 2, blk stD (J 1 t) * diagonal (w 1 t) * (blk stD (J 1 t))ᵀ ≤ (1.02 : ℝ) • 1)
    (h3 : ∀ j < 2, ∀ t i, 0 ≤ w j t i ∧ w j t i ≤ 1) (h4 : ∀ t i, 1 ≤ m * w 1 t i ∧ w 2 t i ≤ w' ∧ w 3 t i ≤ 2 * κ * ϑ * w')
    (hc : m * 1.02 * ((1 + stDelta) * 1.002) = c) (h0 : 0 < ϑ ∧ 0 < κ ∧ κ ≤ 0.8 ∧ 0 ≤ w' ∧ w' ≤ 1 ∧ 0 ≤ m) :
    (𝐨).Ok N w ((1 + stRel) / (1 - stDelta)) ϑ κ w' c := by
  obtain ⟨a1, a2, a3, a4, a5, hm⟩ := h0
  --> a1 : 0 < ϑ;  a2 : 0 < κ;  a3 : κ ≤ 0.8;  a4 : 0 ≤ w';  a5 : w' ≤ 1;  hm : 0 ≤ m
  obtain ⟨b1, b2, -⟩ := h.white 0 two_pos
  --> b1 : 0 ≤ stDelta;  b2 : stDelta < 1
  have b3 := (h.fix 0 two_pos).nonneg
  --> b3 : 0 ≤ stRel
  have mono {u v : Fin stD → ℝ} (h : u ≤ v) : diagonal u ≤ diagonal v := by
    rw [le_iff, diagonal_sub]; exact .diagonal (sub_nonneg.2 h)
  subst hc
  --> ⊢ 𝐨.Ok N w ((1 + stRel) / (1 - stDelta)) ϑ κ w' (m * 1.02 * ((1 + stDelta) * 1.002))
  refine ⟨net_adj h, ?_, by rwa [net_A], fun j hj t => ?_, fun t => ?_, fun t i => (h3 0 two_pos t i).1, fun j hj t => mono (h3 j hj t · |>.2),
    fun t => ?_, div_pos (by positivity) (sub_pos.2 b2), a1, a2, a3, a4, a5, by positivity⟩
  --> ⊢ Stationary 𝐨.A (𝐨.fix 0) (𝐨.fix 1)
  · rw [net_A, net_fix h two_pos, net_fix h one_lt_two]; /-> ⊢ Stationary (ten x 1) (r 0) (r 1) -/ exact h.stat 1 one_lt_two
  --> j : ℕ;  hj : j < 4;  t : Fin 2
  --> ⊢ (𝐨.r (min j 1) t)⁻¹ ≤ ((1 + stRel) / (1 - stDelta)) • (𝐨.Λ j t * diagonal (w j t) * (𝐨.Λ j t)ᵀ)
  · exact (net_white h (by omega) t).1.trans (smul_mono ((conj_mono (h1 j hj t) _).trans_eq (by mat_simp [net]))
      (div_nonneg (by positivity) (sub_pos.2 b2).le))
  --> t : Fin 2  ⊢ 𝐨.Λ 1 t * (𝐨.Λ 1 t)ᵀ ≤ (m * 1.02 * ((1 + stDelta) * 1.002)) • (𝐨.r 1 t)⁻¹
  · have : 1 ≤ m • diagonal (w 1 t) := (mono (h4 t · |>.1)).trans_eq (diagonal_smul m _)
    refine le_of_sub_eq (add_le_add_three (conj_mono this ((𝐨).Λ 1 t)) (smul_mono (conj_mono (h2 t) (blk stD (stLam 1 t))ᵀ) hm)
      (smul_mono (a := m * 1.02) (@net_white x E r X J 1 h one_lt_two t).2 (by positivity))) ?_
    --> ⊢ … - 𝐨.Λ 1 t * (𝐨.Λ 1 t)ᵀ = 𝐨.Λ 1 t * m • diagonal (w 1 t) * (𝐨.Λ 1 t)ᵀ + m • ((blk stD (stLam 1 ↑t))ᵀ * 1.02 • 1 * (blk stD (stLam 1 ↑t))ᵀᵀ) + (m * 1.02) • ((1 + stDelta) * 1.002) • (𝐨.r 1 t)⁻¹ - (𝐨.Λ 1 t * 1 * (𝐨.Λ 1 t)ᵀ + m • ((blk stD (stLam 1 ↑t))ᵀ * (blk stD (J 1 ↑t) * diagonal (w 1 t) * (blk stD (J 1 ↑t))ᵀ) * (blk stD (stLam 1 ↑t))ᵀᵀ) + (m * 1.02) • ((blk stD (stLam 1 ↑t))ᵀ * 1 * (blk stD (stLam 1 ↑t))ᵀᵀ))
    mat_simp [show (𝐨).Λ 1 t = (blk stD (stLam 1 t))ᵀ * blk stD (J 1 t) from rfl]; module
  --> t : Fin 2  ⊢ diagonal (w 2 t) ≤ w' • 1 ∧ diagonal (w 3 t) ≤ (2 * κ * ϑ * w') • 1
  · simp only [smul_one_eq_diagonal]
    --> ⊢ (diagonal (w 2 t) ≤ diagonal fun x => w') ∧ diagonal (w 3 t) ≤ diagonal fun x => 2 * κ * ϑ * w'
    exact ⟨mono (h4 t · |>.2.1), mono (h4 t · |>.2.2)⟩

end Phi.Sk
end

section -- En.Defs
/-! The energy density of the fine cMPO on the infinite line. -/

namespace Phi.En
open Matrix Mpo St Numerics Finset
open scoped MatrixOrder
noncomputable section

variable {D : Type} [Fintype D] [DecidableEq D] (A : Ten D D) (l r : Matrix D D ℝ)

/-- The action of `p a† + m a` on a right environment. -/
def leg (p m : ℝ) : Module.End ℝ (Matrix D D ℝ) := m • LinearMap.mulLeft ℝ A.2 + p • LinearMap.mulRight ℝ A.2ᵀ

theorem leg_apply (p m : ℝ) (X : Matrix D D ℝ) : leg A p m X = m • (A.2 * X) + p • (X * A.2ᵀ) := rfl

def res (s : ℝ) : Module.End ℝ (Matrix D D ℝ) := Ring.inverse (s • 1 - lind A A)

/-- The mean of `k² / (k² + s²)`, if `l` and `r` stand for `l R` and `r Rᵀ`. -/
def kinF (s : ℝ) : ℝ := trace (l * (r - s • res A s r))

def kinSymb (w0 : ℝ) (w : ℕ → ℝ) (u : ℝ) : ℝ := w0 + ∑ m ∈ range kinM, w m * (u / (u + kinS m ^ 2))

def kinE (w0 : ℝ) (w : ℕ → ℝ) : ℝ :=
  w0 * trace (l * A.2 * (r * A.2ᵀ)) + ∑ m ∈ range kinM, w m * kinF A (l * A.2) (r * A.2ᵀ) (kinS m)

def nextEnv (j : ℕ) (W : ℕ → ℕ → ℝ) (X : ℕ → Matrix D D ℝ) (α : ℕ) : Matrix D D ℝ :=
  res A (kerS j α) (∑ β ∈ range kerM, W α β • leg A 1 1 (X β))

def potE : ℝ := ∑ α ∈ range kerM,
  kerW4 α * trace (l * leg A 1 1 (nextEnv A 3 kerW3 (nextEnv A 2 kerW2 fun β => res A (kerS 1 β) (kerW1 β • leg A 1 1 r)) α))

def lineE : ℝ := kinE A l r kinW0 kinW + potE A l r

variable {A l r} {s c : ℝ} {N N' : Matrix D D ℝ}

theorem isUnit_sub_lind (h : IsSuper A 0 c N) (h' : IsSuper (adj A) 0 c N') (hs : c < s) : IsUnit (s • 1 - lind A A) := by
  convert ((Module.End.isUnit_iff _).2 ((h.shift (s / 2)).bijective (adj_shift (A := A) ▸ h'.shift (s / 2)) (by linarith))).neg using 1
  --> ⊢ s • 1 - lind A A = -lind (shift A (s / 2)) (shift A (s / 2))
  refine LinearMap.ext fun X => ?_
  --> X : Matrix D D ℝ  ⊢ (s • 1 - lind A A) X = (-lind (shift A (s / 2)) (shift A (s / 2))) X
  simp [lind_shift, mul_div_cancel₀]

theorem res_eq_iff (h : IsUnit (s • 1 - lind A A)) {X F : Matrix D D ℝ} : res A s F = X ↔ s • X - lind A A X = F :=
  ⟨(· ▸ LinearMap.congr_fun (Ring.mul_inverse_cancel _ h) F), (· ▸ LinearMap.congr_fun (Ring.inverse_mul_cancel _ h) X)⟩

theorem sub_lind_res (h : Stationary A l r) (hs : 0 < s) (F : Matrix D D ℝ) : s • res A s F - lind A A (res A s F) = F :=
  (res_eq_iff (isUnit_sub_lind h.isSuper h.adj.isSuper hs)).1 rfl

theorem ipn_sum_le {ι : Type} {S : Finset ι} {X : ι → Matrix D D ℝ} {x : ι → ℝ} (h : N.PosSemidef) (h' : N'.PosSemidef)
    (hX : ∀ i ∈ S, ipn N N' (X i) ≤ x i) : ipn N N' (∑ i ∈ S, X i) ≤ ∑ i ∈ S, x i :=
  (le_sum_of_subadditive _ (by simp [ipn, ip]) (fun _ _ => ipn_add_le h h') S X).trans (sum_le_sum hX)

theorem ipn_sub_le {X Y : Matrix D D ℝ} (h : N.PosSemidef) (h' : N'.PosSemidef) : ipn N N' (X - Y) ≤ ipn N N' X + ipn N N' Y := by
  grw [sub_eq_add_neg, ipn_add_le h h', ipn_neg]

theorem mul_ipn_le {X : Matrix D D ℝ} (h : N.PosSemidef) (h' : N'.PosSemidef) (hX : ip N N' X (lind A A X) ≤ c * ip N N' X X) :
    (s - c) * ipn N N' X ≤ ipn N N' (s • X - lind A A X) := by
  obtain e | e := (ipn_nonneg : 0 ≤ ipn N N' X).eq_or_lt
  --> e : 0 = ipn N N' X
  · simp [← e, ipn_nonneg]
  --> e : 0 < ipn N N' X
  have := le_of_abs_le (abs_ip_le (F := X) (G := s • X - lind A A X) h h')
  --> this : ip N N' X (s • X - (lind A A) X) ≤ ipn N N' X * ipn N N' (s • X - (lind A A) X)
  simp only [ip_sub_right, ip_smul_right, ← ipn_sq h h'] at this hX
  --> this : s * ipn N N' X ^ 2 - ip N N' X ((lind A A) X) ≤ ipn N N' X * ipn N N' (s • X - (lind A A) X)
  --> hX : ip N N' X ((lind A A) X) ≤ c * ipn N N' X ^ 2
  exact le_of_mul_le_mul_left (by linarith) e

end
end Phi.En
end

section -- Mpo.Full
/-! The actual trial state has up to three particles on a site. This keeps `⟨dΓ(k²)⟩` bounded. -/

namespace Phi.Mpo
open Matrix Fock
open MvPolynomial (pderiv)
open scoped FockNorm
noncomputable section

variable {L : ℝ} {f g : Cut L → Word} {u p q u' p' q' : ℝ}

theorem IsSite.wxi (h : IsSite f) (c m : ℝ) : IsSite fun t => t.b • wxi c m (f t) := by
  induction h with
  --> c✝ : Cut L → ℝ;  h : BigO 2 c✝  ⊢ IsSite fun t => t.b • (Mpo.wxi c m) ((fun t => c✝ t • ket 0) t)
  | vac h => exact (any 1 (BigO.b.smul (h.smul (.const c))).mono).congr (by simp [smul_smul])
  --> j : ℕ;  c✝ : Cut L → ℝ;  h : BigO 1 c✝
  --> ⊢ IsSite fun t => t.b • (Mpo.wxi c m) ((fun t => c✝ t • ket (j + 1)) t)
  | occ j h => exact ((any (j + 2) (BigO.b.smul (h.smul (.const c)))).add
      (any j (BigO.b.smul (h.smul (.const (m * (j + 1))))))).congr (by simp [smul_smul])
  --> a✝¹ : IsSite f✝;  a✝ : IsSite g✝;  h : IsSite fun t => t.b • (Mpo.wxi c m) (f✝ t)
  --> h' : IsSite fun t => t.b • (Mpo.wxi c m) (g✝ t)
  --> ⊢ IsSite fun t => t.b • (Mpo.wxi c m) ((fun t => f✝ t + g✝ t) t)
  | add _ _ h h' => exact (h.add h').congr (by simp)

theorem IsSite.num (h : IsSite f) : IsSite fun t => Mpo.wxi 1 0 (Mpo.wxi 0 1 (f t)) := by
  induction h with
  --> c✝ : Cut L → ℝ;  h : BigO 2 c✝
  --> ⊢ IsSite fun t => (Mpo.wxi 1 0) ((Mpo.wxi 0 1) ((fun t => c✝ t • ket 0) t))
  | vac h => exact zero.congr (by simp)
  --> j : ℕ;  c✝ : Cut L → ℝ;  h : BigO 1 c✝
  --> ⊢ IsSite fun t => (Mpo.wxi 1 0) ((Mpo.wxi 0 1) ((fun t => c✝ t • ket (j + 1)) t))
  | occ j h => exact (occ j (h.smul (.const (j + 1 : ℝ)))).congr (by simp [smul_smul])
  --> a✝¹ : IsSite f✝;  a✝ : IsSite g✝;  h : IsSite fun t => (Mpo.wxi 1 0) ((Mpo.wxi 0 1) (f✝ t))
  --> h' : IsSite fun t => (Mpo.wxi 1 0) ((Mpo.wxi 0 1) (g✝ t))
  --> ⊢ IsSite fun t => (Mpo.wxi 1 0) ((Mpo.wxi 0 1) ((fun t => f✝ t + g✝ t) t))
  | add _ _ h h' => exact (h.add h').congr (by simp)

/-- The leading coefficients of a one-site state. -/
def Lead (f : Cut L → Word) (u p q : ℝ) : Prop :=
  ∃ Δ, IsSite Δ ∧ ∀ t, f t = (u + t.b ^ 2 * p) • ket 0 + (t.b * q) • ket 1 + t.b • Δ t

namespace Lead

theorem add (h : Lead f u p q) (h' : Lead g u' p' q') : Lead (fun t => f t + g t) (u + u') (p + p') (q + q') := by
  obtain ⟨_, h, e⟩ := h
  --> h : IsSite w✝;  e : ∀ (t : Cut L), f t = (u + t.b ^ 2 * p) • ket 0 + (t.b * q) • ket 1 + t.b • w✝ t
  obtain ⟨_, h', e'⟩ := h'
  --> h : IsSite w✝¹;  e : ∀ (t : Cut L), f t = (u + t.b ^ 2 * p) • ket 0 + (t.b * q) • ket 1 + t.b • w✝¹ t
  --> h' : IsSite w✝
  --> e' : ∀ (t : Cut L), g t = (u' + t.b ^ 2 * p') • ket 0 + (t.b * q') • ket 1 + t.b • w✝ t
  exact ⟨_, h.add h', fun t => by simp only [e, e']; /-> t : Cut L  ⊢ (u + t.b ^ 2 * p) • ket 0 + (t.b * q) • ket 1 + t.b • w✝¹ t + ((u' + t.b ^ 2 * p') • ket 0 + (t.b * q') • ket 1 + t.b • w✝ t) = (u + u' + t.b ^ 2 * (p + p')) • ket 0 + (t.b * (q + q')) • ket 1 + t.b • (w✝¹ t + w✝ t) -/ module⟩

theorem smul (h : Lead f u p q) (c : ℝ) : Lead (fun t => c • f t) (c * u) (c * p) (c * q) := by
  obtain ⟨_, h, e⟩ := h
  --> h : IsSite w✝;  e : ∀ (t : Cut L), f t = (u + t.b ^ 2 * p) • ket 0 + (t.b * q) • ket 1 + t.b • w✝ t
  exact ⟨_, h.smul (.const c), fun t => by simp only [e]; /-> t : Cut L  ⊢ c • ((u + t.b ^ 2 * p) • ket 0 + (t.b * q) • ket 1 + t.b • w✝ t) = (c * u + t.b ^ 2 * (c * p)) • ket 0 + (t.b * (c * q)) • ket 1 + t.b • c • w✝ t -/ module⟩

theorem decay (h : Lead f u p q) (s : ℝ) : Lead (fun t => (1 - t.b ^ 2 * s) • f t) u (p - s * u) q := by
  obtain ⟨_, h, e⟩ := h
  --> h : IsSite w✝;  e : ∀ (t : Cut L), f t = (u + t.b ^ 2 * p) • ket 0 + (t.b * q) • ket 1 + t.b • w✝ t
  exact ⟨_, (h.smul ((BigO.const 1).sub ((BigO.pow 2).smul (.const s)).mono)).add
    ((IsSite.vac ((BigO.pow 3).smul (.const (-s * p))).mono).add (.any 1 ((BigO.pow 2).smul (.const (-s * q))))),
    fun t => by simp only [e, smul_eq_mul]; /-> t : Cut L  ⊢ (1 - t.b ^ 2 * s) • ((u + t.b ^ 2 * p) • ket 0 + (t.b * q) • ket 1 + t.b • w✝ t) = (u + t.b ^ 2 * (p - s * u)) • ket 0 + (t.b * q) • ket 1 + t.b • ((1 - t.b ^ 2 * s) • w✝ t + ((t.b ^ 3 * (-s * p)) • ket 0 + (t.b ^ 2 * (-s * q)) • ket 1)) -/ module⟩

theorem wxi (h : Lead f u p q) (c m : ℝ) : Lead (fun t => t.b • wxi c m (f t)) 0 (m * q) (c * u) := by
  obtain ⟨_, h, e⟩ := h
  --> h : IsSite w✝;  e : ∀ (t : Cut L), f t = (u + t.b ^ 2 * p) • ket 0 + (t.b * q) • ket 1 + t.b • w✝ t
  exact ⟨_, (h.wxi c m).add ((IsSite.any 1 ((BigO.pow 2).smul (.const (c * p)))).add
    (.occ 1 (BigO.b.smul (.const (c * q))))), fun t => by simp [e]; /-> t : Cut L  ⊢ t.b • (u + t.b ^ 2 * p) • c • ket 1 + (t.b • (t.b * q) • c • ket 2 + t.b • (t.b * q) • m • ket 0) + t.b • t.b • (Mpo.wxi c m) (w✝ t) = (t.b ^ 2 * (m * q)) • ket 0 + (t.b * (c * u)) • ket 1 + (t.b • t.b • (Mpo.wxi c m) (w✝ t) + (t.b • (t.b ^ 2 * (c * p)) • ket 1 + t.b • (t.b * (c * q)) • ket 2)) -/ module⟩

theorem num (h : Lead f u p q) : Lead (fun t => Mpo.wxi 1 0 (Mpo.wxi 0 1 (f t))) 0 0 q := by
  obtain ⟨_, h, e⟩ := h
  --> h : IsSite w✝;  e : ∀ (t : Cut L), f t = (u + t.b ^ 2 * p) • ket 0 + (t.b * q) • ket 1 + t.b • w✝ t
  exact ⟨_, h.num, by simp [e]⟩

theorem near (h : Lead f u p q) (hu : u = u') (hp : p = p') (hq : q = q') :
    IsSite fun t => t.b⁻¹ • (f t - ((u' + L / t.n * p') • ket 0 + (√(L / t.n) * q') • ket 1)) := by
  obtain ⟨_, h, e⟩ := h
  --> h : IsSite w✝;  e : ∀ (t : Cut L), f t = (u + t.b ^ 2 * p) • ket 0 + (t.b * q) • ket 1 + t.b • w✝ t
  exact h.congr fun t => by rw [t.sqrt_eq, t.vol]; /-> t : Cut L  ⊢ t.b⁻¹ • (f t - ((u' + t.b ^ 2 * p') • ket 0 + (t.b * q') • ket 1)) = w✝ t -/ simp [e, hu, hp, hq, t.pos.ne']

end Lead

variable {D κ : Type} [Fintype D] [DecidableEq D] [Fintype κ] [DecidableEq κ] (H : CMpo κ) (A : Ten D D)

/-- `a Q + exp (√a z R)`, to third order. -/
def full (b : ℝ) : Matrix D D Word := tens (ket 0) 1 + b • tens (ket 1) A.2 +
  b ^ 2 • (tens (ket 0) A.1 + (2⁻¹ : ℝ) • tens (ket 2) (A.2 * A.2)) + b ^ 3 • (6⁻¹ : ℝ) • tens (ket 3) (A.2 * (A.2 * A.2))

theorem lead_full (i j : D) : Lead (fun t : Cut L => full A t.b i j) ((1 : Matrix D D ℝ) i j) (A.1 i j) (A.2 i j) :=
  ⟨_, (IsSite.occ 1 (BigO.b.smul (.const ((A.2 * A.2) i j / 2)))).add
    (.any 3 ((BigO.pow 2).smul (.const ((A.2 * (A.2 * A.2)) i j / 6)))), fun t => by simp [full]; /-> ⊢ 1 i j • ket 0 + t.b • A.2 i j • ket 1 + (t.b ^ 2 • A.1 i j • ket 0 + t.b ^ 2 • 2⁻¹ • (A.2 * A.2) i j • ket 2) + t.b ^ 3 • 6⁻¹ • (A.2 * (A.2 * A.2)) i j • ket 3 = (1 i j + t.b ^ 2 * A.1 i j) • ket 0 + (t.b * A.2 i j) • ket 1 + (t.b • (t.b * ((A.2 * A.2) i j / 2)) • ket 2 + t.b • (t.b ^ 2 * ((A.2 * (A.2 * A.2)) i j / 6)) • ket 3) -/ module⟩

theorem near_full : MNear (fun t : Cut L => full A t.b) fun t => uten (L / t.n) A := by
  simp only [uten_eq]; /-> ⊢ MNear (fun t => full A t.b) fun t => (tens (ket 0)) (1 + (L / ↑t.n) • A.1) + (tens (ket 1)) (√(L / ↑t.n) • A.2) -/ exact fun i j => (lead_full A i j).near rfl rfl rfl

theorem len_full (t : Cut L) : MLen 1 (full A t.b) := ((near_full A).unit (.uten A)).len t

theorem near_actM : MNear (fun t : Cut L => actM H t.b (full A t.b)) fun t => uten (L / t.n) (H.mid A) := by
  simp only [uten_eq]
  --> ⊢ MNear (fun t => actM H t.b (full A t.b)) fun t => (tens (ket 0)) (1 + (L / ↑t.n) • (H.mid A).1) + (tens (ket 1)) (√(L / ↑t.n) • (H.mid A).2)
  refine fun i j => ((((lead_full A _ _).decay _).smul _).add ((lead_full A _ _).wxi _ _)).near ?_ ?_ rfl <;>
    by_cases h : i.1 = j.1 <;> simp [CMpo.mid, one_apply, Prod.ext_iff, h]

theorem near_dten {l r : Type} {S : Cut L → Matrix l r Word} {T : Ten l r}
    (h : ∀ i j, Lead (S · i j) 0 (T.1 i j) (T.2 i j)) : MNear S fun t => dten (L / t.n) T :=
  fun i j => ((h i j).near rfl rfl rfl).congr fun t => by simp [dten_eq, smul_smul]

def fullMps (t : Cut L) : Fock (ZMod t.n) := emb 0 (trace (full A t.b ^ t.n))

theorem bigO_op : (BigO 0 fun t : Cut L => hmps L t.n t.K H A) ∧
    BigO 1 fun t : Cut L => H.op t.b t.n t.K (fullMps A t) - hmps L t.n t.K H A := by
  have hS : MNear (fun t : Cut L => actS H t.b (full A t.b)) _ :=
    near_dten (T := H.start A) fun _ _ => (lead_full A _ _).wxi _ _
  --> hS : MNear (fun t => actS H t.b (full A t.b)) fun t => (dten (L / ↑t.n)) (H.start A)
  have hE : MNear (fun t : Cut L => actE H t.b (full A t.b)) _ :=
    near_dten (T := H.stop A) fun _ _ => (lead_full A _ _).wxi _ _
  --> hE : MNear (fun t => actE H t.b (full A t.b)) fun t => (dten (L / ↑t.n)) (H.stop A)
  have hD : MNear (fun t : Cut L => actD H (full A t.b)) _ :=
    near_dten (T := (0, H.w0 • A.2)) fun i j => by simpa [actD] using (lead_full A i j).num.smul H.w0
  --> hD : MNear (fun t => actD H (full A t.b)) fun t => (dten (L / ↑t.n)) (0, H.w0 • A.2)
  have h1 := ((near_full A).pow (.uten A) (k := fun t => t.n - 1) fun _ => by omega).cyc (fun _ => by omega) hD (.dten _)
  --> h1 : (BigO 0 fun t => (cyc t.n) ((dten (L / ↑t.n)) (0, H.w0 • A.2) * uten (L / ↑t.n) A ^ (t.n - 1)).trace) ∧ BigO 1 fun t => (cyc t.n) (actD H (full A t.b) * full A t.b ^ (t.n - 1)).trace - (cyc t.n) ((dten (L / ↑t.n)) (0, H.w0 • A.2) * uten (L / ↑t.n) A ^ (t.n - 1)).trace
  have h2 := (((near_actM H A).duh (.uten _) hE (.dten _) (near_full A) (.uten A) fun t => t.lt.le).mul
    ((near_full A).pow (.uten A) (k := fun t => t.n - 1 - t.K) fun _ => by omega)).cyc
    (fun t => by have := t.lt; omega) hS (.dten _)
  simp only [hmps, oneSite, twoSite, fullMps, op_emb (len_full A _) (Cut.lt _), twoSite_sum_eq (Cut.lt _), add_sub_add_comm]
  exact ⟨h1.1.add h2.1, h1.2.add h2.2⟩

theorem bigO_tilt (c : ℝ) :
    BigO 1 fun t : Cut L => tilt c (trace (full A t.b ^ t.n)) - trace (uten (L / t.n) (A.1, c • A.2) ^ t.n) := by
  simpa [tilt_trace_pow, map_tilt_uten] using ((near_full (L := L) A).pow (.uten A) fun _ => le_rfl).2.trace c

theorem bigO_mps : (BigO 0 fun t : Cut L => fullMps A t) ∧ BigO 1 fun t : Cut L => fullMps A t - mps L t.n A := by
  have h := (near_full (L := L) A).pow (.uten A) fun _ => le_rfl
  --> h : Close Cut.n (fun t => full A t.b ^ t.n) fun t => uten (L / ↑t.n) A ^ t.n
  have key {e} {F : Cut L → Matrix D D Word} (h : Seg Cut.n e F) : BigO e fun t => emb (0 : ZMod t.n) (trace (F t)) :=
    (h.trace 1).of_le fun t => by simp [← norm_emb 0 ((h.1 t).trace.tilt 1) le_rfl, emb_tilt]
  exact ⟨key h.seg, (key h.2).congr (by simp [fullMps, mps])⟩

variable {A} in
theorem isSym_fullMps (h : HasParity A) (t : Cut L) : IsSym (fullMps A t) where
  shift x := by rw [fullMps, rename_emb, emb_trace_pow _ (len_full A t)]
  even := by
    --> ⊢ (MvPolynomial.aeval fun i => -MvPolynomial.X i) (fullMps A t) = fullMps A t
    obtain ⟨Z, h0, h1, h2⟩ := h
    --> Z : Matrix D D ℝ;  h0 : Z * Z = 1;  h1 : Z * A.1 = A.1 * Z;  h2 : Z * A.2 = -(A.2 * Z)
    have h3 (M) : Z * (A.2 * M) = -(A.2 * (Z * M : Matrix D D ℝ)) := by simp [← mul_assoc, h2]
    have : SemiconjBy (tens 1 Z) (full A t.b) (full A (-t.b)) := by
      simp [SemiconjBy, full, mul_add, add_mul, tens_mul_tens, h1, h2, h3, mul_assoc]; /-> ⊢ -(t.b ^ 3 • 6⁻¹ • (tens (ket 3)) (A.2 * (A.2 * (A.2 * Z)))) = (-t.b) ^ 3 • 6⁻¹ • (tens (ket 3)) (A.2 * (A.2 * (A.2 * Z))) -/ module
    have h4 : tens 1 Z * tens 1 Z = 1 := by simp [tens_mul_tens, h0]
    rw [aeval_neg_X, fullMps, ← emb_tilt, tilt_trace_pow,
      show (full A t.b).map (tilt (-1)) = full A (-t.b) by ext1; simp [full]; module, ← mul_one (full A _ ^ _), ← h4,
      ← mul_assoc, ← (this.pow_right _).eq, trace_mul_const, ← mul_assoc, h4, one_mul]

theorem pderiv_sub_pderiv {n : ℕ} [NeZero n] (hn : 2 ≤ n) {P : Matrix D D Word} (hP : MLen 1 P) :
    pderiv 1 (emb (0 : ZMod n) (trace (P ^ n))) - pderiv 0 (emb 0 (trace (P ^ n))) =
      emb 0 (trace ((P * P.map (wxi 0 1) - P.map (wxi 0 1) * P) * P ^ (n - 2))) := by
  have hP' : MLen 1 (P.map (wxi 0 1)) := fun _ _ => len_wxi ..
  have h (x : ZMod n) : pderiv x (emb 0 (trace (P ^ n))) = emb x (trace (P.map (wxi 0 1) * P ^ (n - 1))) := by
    rw [← emb_trace_pow x hP, ← mul_pow_sub_one (NeZero.ne n), ← show ∀ f, xi x 0 1 f = pderiv x f by simp [xi_apply]]
    --> ⊢ (xi x 0 1) ((emb x) (P * P ^ (n - 1)).trace) = (emb x) (P.map ⇑(wxi 0 1) * P ^ (n - 1)).trace
    simp only [trace, diag, map_sum, emb_mul_apply x hP, emb_mul_apply x hP', map_apply,
      xi_emb x _ _ (hP _ _) (hP.pow (n - 1) _ _) (by omega)]
  have := emb_trace_rotate (0 : ZMod n) hP (hP'.mul (hP.pow (n - 2))) (by omega)
  --> this : (emb (0 + ↑1)) (P.map ⇑(wxi 0 1) * P ^ (n - 2) * P).trace = (emb 0) (P * (P.map ⇑(wxi 0 1) * P ^ (n - 2))).trace
  rw [h, h, show n - 1 = n - 2 + 1 by omega, sub_mul, trace_sub, map_sub, mul_assoc, ← this, mul_assoc, mul_assoc,
    ← pow_succ, ← pow_succ', zero_add, Nat.cast_one]

theorem close_comm : Close (fun _ => 2) (fun t : Cut L => (t.b ^ 3)⁻¹ •
    (full A t.b * (full A t.b).map (wxi 0 1) - (full A t.b).map (wxi 0 1) * full A t.b))
    fun _ => tens 1 (A.1 * A.2 - A.2 * A.1) * (tens (ket 0) 1 * tens (ket 0) 1) := by
  have h (b : ℝ) : (full A b).map (wxi 0 1) =
      b • tens (ket 0) A.2 + b ^ 2 • tens (ket 1) (A.2 * A.2) + (b ^ 3 / 2) • tens (ket 2) (A.2 * (A.2 * A.2)) := by
    ext1; simp [full]; /-> i✝ j✝ : D  ⊢ b • A.2 i✝ j✝ • ket 0 + b ^ 2 • 2⁻¹ • (A.2 * A.2) i✝ j✝ • 2 • ket 1 + b ^ 3 • 6⁻¹ • (A.2 * (A.2 * A.2)) i✝ j✝ • 3 • ket 2 = b • A.2 i✝ j✝ • ket 0 + b ^ 2 • (A.2 * A.2) i✝ j✝ • ket 1 + (b ^ 3 / 2) • (A.2 * (A.2 * A.2)) i✝ j✝ • ket 2 -/ module
  have c (e i j : ℕ) (x : ℝ) (X Y : Matrix D D ℝ) : Seg (fun _ => 2) 1 fun t : Cut L =>
      t.b ^ (e + 1) • x • (tens (ket i * ket j) (X * Y) - tens (ket j * ket i) (Y * X)) :=
    (Seg.smul (.pow _) (.const (.smul _ (.sub (.tens ((Len.ket _).mul (.ket _)) _) (.tens ((Len.ket _).mul (.ket _)) _))))).mono
  --> c : ∀ (e i j : ℕ) (x : ℝ) (X Y : Matrix D D ℝ), Seg (fun x => 2) 1 fun t => t.b ^ (e + 1) • x • ((tens (ket i * ket j)) (X * Y) - (tens (ket j * ket i)) (Y * X))
  refine ⟨.const ((MLen.const _).mul ((MLen.tens (.ket 0) _).mul (.tens (.ket 0) _))), ((((c 0 1 2 (1 / 2) A.2 (A.2 * (A.2 * A.2))).add
    (c 0 0 1 1 A.1 (A.2 * A.2))).add ((c 0 2 1 (1 / 2) A.2 (A.2 * (A.2 * A.2))).add (c 0 3 0 (1 / 6) A.2 (A.2 * (A.2 * A.2))))).add
    (((c 1 0 2 (1 / 2) A.1 (A.2 ^ 3)).add (c 1 3 1 (1 / 6) A.2 (A.2 ^ 4))).add (c 2 3 2 (1 / 12) A.2 (A.2 ^ 5)))).congr fun t => ?_⟩
  --> t : Cut L  ⊢ (long)
  rw [sub_eq_iff_eq_add, inv_smul_eq_iff₀ (pow_pos t.pos 3).ne', h]
  simp only [full, mul_add, add_mul, mul_smul_comm, smul_mul_assoc, tens_mul_tens, pow_succ A.2, pow_zero, one_mul, mul_one,
    mul_assoc, map_sub, sub_mul]
  module

theorem bigO_khat2 : ∃ g : Cut L → Word, (BigO 1 fun t => g t - trace (tens 1 (A.1 * A.2 - A.2 * A.1) * uten (L / t.n) A ^ t.n)) ∧
    ∀ t, fip (fullMps A t) (dGamma (circ t.n (khat2 L t.n)) (fullMps A t)) = L * ‖g t‖ ^ 2 := by
  have h0 := (near_full (L := L) A).pow (.uten A) (k := fun t => t.n - 2) fun _ => by omega
  --> h0 : Close (fun t => t.n - 2) (fun t => full A t.b ^ (t.n - 2)) fun t => uten (L / ↑t.n) A ^ (t.n - 2)
  have h1 := (close_comm A).mul h0
  --> h1 : Close (fun t => 2 + (t.n - 2)) (fun t => (t.b ^ 3)⁻¹ • (full A t.b * (full A t.b).map ⇑(wxi 0 1) - (full A t.b).map ⇑(wxi 0 1) * full A t.b) * full A t.b ^ (t.n - 2)) fun t => (tens 1) (A.1 * A.2 - A.2 * A.1) * ((tens (ket 0)) 1 * (tens (ket 0)) 1) * uten (L / ↑t.n) A ^ (t.n - 2)
  have h2 := ((Seg.const (.const (A.1 * A.2 - A.2 * A.1))).mul ((MUnit.uten A).close.mul (MUnit.uten A).close).2).mul h0.1
  --> h2 : Seg (fun t => 0 + (1 + 1) + (t.n - 2)) (0 + 1 + 0) fun t => (tens 1) (A.1 * A.2 - A.2 * A.1) * ((fun t => uten (L / ↑t.n) A * uten (L / ↑t.n) A) t - (fun t => (tens (ket 0)) 1 * (tens (ket 0)) 1) t) * uten (L / ↑t.n) A ^ (t.n - 2)
  have h3 := (h1.2.trace 1).sub (h2.trace 1)
  have e (p : Word) : tilt 1 p = p := by induction p using word_ind <;> simp [tilt_word, *]
  have e' (t : Cut L) (P : Matrix D D Word) : P * (P * P ^ (t.n - 2)) = P ^ t.n := by
    rw [← mul_assoc, ← sq, pow_mul_pow_sub _ t.two]
  simp only [e, mul_sub, sub_mul (tens 1 _ * _), trace_sub, sub_sub_sub_cancel_right, mul_assoc, e'] at h3
  --> h3 : BigO 1 fun t => ((t.b ^ 3)⁻¹ • (full A t.b * (full A t.b).map ⇑(wxi 0 1) - (full A t.b).map ⇑(wxi 0 1) * full A t.b) * full A t.b ^ (t.n - 2)).trace - ((tens 1) (A.1 * A.2 - A.2 * A.1) * uten (L / ↑t.n) A ^ t.n).trace
  refine ⟨_, h3, fun t => ?_⟩
  --> t : Cut L
  --> ⊢ … = L * ‖((t.b ^ 3)⁻¹ • (full A t.b * (full A t.b).map ⇑(wxi 0 1) - (full A t.b).map ⇑(wxi 0 1) * full A t.b) * full A t.b ^ (t.n - 2)).trace‖ ^ 2
  rw [← norm_emb (0 : ZMod t.n) (h1.seg.1 t).trace (by have := t.two; omega), fullMps,
    fip_dGamma_khat2 _ _ fun x => by rw [rename_emb, emb_trace_pow _ (len_full A t)], pderiv_sub_pderiv t.two (len_full A t)]
  --> ⊢ (↑t.n / L) ^ 2 * ↑t.n * fip ((emb 0) (… * full A t.b ^ (t.n - 2)).trace) ((emb 0) ((full A t.b * (full A t.b).map ⇑(wxi 0 1) - (full A t.b).map ⇑(wxi 0 1) * full A t.b) * full A t.b ^ (t.n - 2)).trace) = L * ‖(emb 0) ((t.b ^ 3)⁻¹ • (full A t.b * (full A t.b).map ⇑(wxi 0 1) - (full A t.b).map ⇑(wxi 0 1) * full A t.b) * full A t.b ^ (t.n - 2)).trace‖ ^ 2
  simp only [← fip_self_eq_norm_sq, smul_mul_assoc, trace_smul, map_smul, fip_smul_left, fip_smul_right, ← mul_assoc]
  --> ⊢ … = L * (t.b ^ 3)⁻¹ * (t.b ^ 3)⁻¹ * fip ((emb 0) (… * full A t.b ^ (t.n - 2)).trace) ((emb 0) ((full A t.b * (full A t.b).map ⇑(wxi 0 1) - (full A t.b).map ⇑(wxi 0 1) * full A t.b) * full A t.b ^ (t.n - 2)).trace)
  congr 1
  --> ⊢ (↑t.n / L) ^ 2 * ↑t.n = L * (t.b ^ 3)⁻¹ * (t.b ^ 3)⁻¹
  obtain ⟨n, b, hn, hb, rfl, e1, e2⟩ : ∃ n b : ℝ, n ≠ 0 ∧ 0 < b ∧ n * b ^ 2 = L ∧ t.n = n ∧ t.b = b :=
    ⟨_, _, NeZero.ne _, t.pos, t.mul_eq, rfl, rfl⟩
  --> ⊢ (↑t.n / (n * b ^ 2)) ^ 2 * ↑t.n = n * b ^ 2 * (t.b ^ 3)⁻¹ * (t.b ^ 3)⁻¹
  rw [e1, e2]; /-> ⊢ (n / (n * b ^ 2)) ^ 2 * n = n * b ^ 2 * (b ^ 3)⁻¹ * (b ^ 3)⁻¹ -/ field_simp

open Filter in
theorem BigO.eventually {E : Cut L → Type} [∀ t, SeminormedAddCommGroup (E t)] {f : ∀ t, E t} (h : BigO 1 f) {δ : ℝ}
    (hδ : 0 < δ) : ∀ᶠ N in atTop, ∀ t : Cut L, t.n = N → ‖f t‖ ≤ δ := by
  obtain ⟨C, -, hC⟩ := h
  --> C : ℝ;  hC : ∀ (t : Cut L), ‖f t‖ ≤ C * t.b ^ 1
  filter_upwards [((tendsto_const_div_atTop_nhds_zero_nat L).sqrt.const_mul C).eventually_le_const (u := δ) (by simpa)]
  --> ⊢ ∀ (a : ℕ), C * √(L / ↑a) ≤ δ → ∀ (t : Cut L), t.n = a → ‖f t‖ ≤ δ
  rintro _ h t rfl
  --> t : Cut L;  h : C * √(L / ↑t.n) ≤ δ
  exact (hC t).trans (by rwa [pow_one, ← t.sqrt_eq])

variable {A} in
theorem Regular.exists_near {c B₁ B₂ δ : ℝ} (h : Regular L A c B₁ B₂) (hL : 0 < L) (hδ : 0 < δ) :
    ForLarge fun n _ => ∀ K < n, ∃ b ψ, L / n = b ^ 2 ∧ IsSym ψ ∧ ‖ψ - mps L n A‖ ≤ δ ∧
      ‖H.op b n K ψ - hmps L n K H A‖ ≤ δ ∧ |fip ψ (H.op b n K ψ) - fip (mps L n A) (hmps L n K H A)| ≤ δ ∧
      ‖funN (c ^ ·) ψ‖ ≤ B₁ + δ ∧ fip ψ (dGamma (circ n (khat2 L n)) ψ) ≤ L * (B₂ + δ) ^ 2 := by
  obtain ⟨h0, h1⟩ := bigO_mps (L := L) A
  --> h0 : BigO 0 fun t => fullMps A t;  h1 : BigO 1 fun t => fullMps A t - mps L t.n A
  obtain ⟨h0', h2⟩ := bigO_op (L := L) H A
  --> h0' : BigO 0 fun t => hmps L t.n t.K H A
  --> h2 : BigO 1 fun t => (H.op t.b t.n t.K) (fullMps A t) - hmps L t.n t.K H A
  obtain ⟨g, h5, hg⟩ := bigO_khat2 (L := L) A
  --> g : Cut L → Word
  --> h5 : BigO 1 fun t => g t - ((tens 1) (A.1 * A.2 - A.2 * A.1) * uten (L / ↑t.n) A ^ t.n).trace
  --> hg : ∀ (t : Cut L), fip (fullMps A t) ((dGamma (circ t.n (khat2 L t.n))) (fullMps A t)) = L * ‖g t‖ ^ 2
  have h3 := (h0.of_le_mul h2 fun _ => norm_inner_le_norm (𝕜 := ℝ) _ _).add (h1.of_le_mul h0' fun _ => norm_inner_le_norm _ _)
  --> h3 : BigO (0 + 1) fun t => inner ℝ (fullMps A t) ((H.op t.b t.n t.K) (fullMps A t) - hmps L t.n t.K H A) + inner ℝ (fullMps A t - mps L t.n A) (hmps L t.n t.K H A)
  simp only [inner_eq_fip, fip_sub_left, fip_sub_right, sub_add_sub_cancel] at h3
  --> h3 : BigO (0 + 1) fun t => fip (fullMps A t) ((H.op t.b t.n t.K) (fullMps A t)) - fip (mps L t.n A) (hmps L t.n t.K H A)
  obtain ⟨n₀, hn₀⟩ := Filter.eventually_atTop.1 <| (h1.eventually hδ).and <| (h2.eventually hδ).and <| (h3.eventually hδ).and <|
    ((bigO_tilt (L := L) A c).eventually hδ).and <| (h5.eventually hδ).and <| h.tilted.and h.comm
  --> n₀ : ℕ
  refine ⟨n₀ + 2 + ⌈L⌉₊, fun n _ hn K hK => ?_⟩
  --> n : ℕ;  x✝ : NeZero n;  hn : n₀ + 2 + ⌈L⌉₊ ≤ n;  K : ℕ;  hK : K < n
  obtain ⟨h1, h2, h3, h4, h5, h6, h7⟩ := hn₀ n (by omega)
  --> h1 : ∀ (t : Cut L), t.n = n → ‖fullMps A t - mps L t.n A‖ ≤ δ
  --> h2 : ∀ (t : Cut L), t.n = n → ‖(H.op t.b t.n t.K) (fullMps A t) - hmps L t.n t.K H A‖ ≤ δ
  --> h3 : ∀ (t : Cut L), t.n = n → ‖…‖ ≤ δ
  --> h4 : ∀ (t : Cut L), t.n = n → ‖(tilt c) (full A t.b ^ t.n).trace - (uten (L / ↑t.n) (A.1, c • A.2) ^ t.n).trace‖ ≤ δ
  --> h5 : ∀ (t : Cut L), t.n = n → ‖g t - ((tens 1) (A.1 * A.2 - A.2 * A.1) * uten (L / ↑t.n) A ^ t.n).trace‖ ≤ δ
  --> h6 : ‖(uten (L / ↑n) (A.1, c • A.2) ^ n).trace‖ ≤ B₁
  --> h7 : ‖((tens 1) (A.1 * A.2 - A.2 * A.1) * uten (L / ↑n) A ^ n).trace‖ ≤ B₂
  have : 0 < L / n := div_pos hL (Nat.cast_pos.2 (NeZero.pos n))
  let t : Cut L := ⟨n, K, √(L / n), by positivity, Real.sqrt_le_one.2 (div_le_one_of_le₀ (Nat.ceil_le.1 (by omega)) n.cast_nonneg),
    (Real.sq_sqrt this.le).symm, hK, by omega⟩
  refine ⟨t.b, fullMps A t, t.vol, isSym_fullMps h.parity t, h1 t rfl, h2 t rfl, h3 t rfl, ?_, (hg t).trans_le ?_⟩
  --> ⊢ ‖(funN fun x => c ^ x) (fullMps A t)‖ ≤ B₁ + δ
  · rw [fullMps, ← emb_tilt, norm_emb _ (((len_full A t).pow _).trace.tilt c) le_rfl]
    --> ⊢ ‖(tilt c) (full A t.b ^ n).trace‖ ≤ B₁ + δ
    exact (norm_le_insert' _ _).trans (add_le_add h6 (h4 t rfl))
  --> ⊢ L * ‖g t‖ ^ 2 ≤ L * (B₂ + δ) ^ 2
  · gcongr
    --> ⊢ ‖g t‖ ≤ B₂ + δ
    exact (norm_le_insert' _ _).trans (add_le_add h7 (h5 t rfl))

end
end Phi.Mpo
end

section -- En.Circle
/-! The mean of a cMPO on the circle is exponentially close to its mean on the line. -/

namespace Phi.En
open Matrix Mpo St Filter Topology
open scoped MatrixOrder Kronecker FockNorm
noncomputable section

variable {D M M' D' κ : Type} [Fintype D] [DecidableEq D] [Fintype M] [Fintype κ] [DecidableEq κ] {A : Ten D D} {H : CMpo κ}
  {N N' l r : Matrix D D ℝ} {γ P ϱ ε L : ℝ}

theorem abs_trace_end_le (h : N.PosDef) (h' : N'.PosDef) (Φ : Module.End ℝ (Matrix D D ℝ))
    (hΦ : ∀ X, ipn N N' (Φ X) ≤ ε * ipn N N' X) : |Φ.trace ℝ _| ≤ Fintype.card D ^ 2 * ε := by
  have p := h.posSemidef
  --> p : N.PosSemidef
  have p' := h'.posSemidef
  --> p' : N'.PosSemidef
  obtain ⟨v, hv⟩ := (ipB N N').exists_orthogonal_basis ⟨ip_comm (psd_symm p) (psd_symm p')⟩
  --> v : Module.Basis (Fin (Module.finrank ℝ (Matrix D D ℝ))) ℝ (Matrix D D ℝ)
  --> hv : LinearMap.IsOrthoᵢ (ipB N N') ⇑v
  rw [LinearMap.trace_eq_matrix_trace ℝ v]
  --> ⊢ |((LinearMap.toMatrix v v) Φ).trace| ≤ ↑(Fintype.card D) ^ 2 * ε
  refine (norm_sum_le_of_le (E := ℝ) (n := fun _ => ε) _ fun i _ => ?_).trans_eq (by simp [Module.finrank_matrix, sq])
  --> i : Fin (Module.finrank ℝ (Matrix D D ℝ));  x✝ : i ∈ Finset.univ
  --> ⊢ ‖((LinearMap.toMatrix v v) Φ).diag i‖ ≤ ε
  have h0 := lt_of_not_ge (mt (eq_zero_of_ip h h') (v.ne_zero i))
  --> h0 : 0 < ip N N' (v i) (v i)
  have e (X) : ip N N' (v i) X = v.repr X i * ip N N' (v i) (v i) := by
    conv_lhs => rw [← v.sum_repr X, ← ipB_apply, map_sum]
    --> ⊢ ∑ x, ((ipB N N') (v i)) ((v.repr X) x • v x) = (v.repr X) i * ip N N' (v i) (v i)
    exact (Fintype.sum_eq_single i fun j hj => by simp [show _ = _ from hv hj.symm]).trans (map_smul ..)
  have := abs_ip_le (F := v i) (G := Φ (v i)) p p'
  --> this : |ip N N' (v i) (Φ (v i))| ≤ ipn N N' (v i) * ipn N N' (Φ (v i))
  grw [hΦ, e, abs_mul, abs_of_pos h0, mul_left_comm, ← sq, ipn_sq p p'] at this
  --> this : |(v.repr (Φ (v i))) i| * ip N N' (v i) (v i) ≤ ε * ip N N' (v i) (v i)
  exacts [by simpa [LinearMap.toMatrix_apply] using le_of_mul_le_mul_right this h0, ipn_nonneg]

def app (T : Matrix (M' × D') (M × D) ℝ) : Matrix M D ℝ →ₗ[ℝ] Matrix M' D' ℝ where
  toFun X := of fun i j => ∑ p, T (i, j) p * X p.1 p.2
  map_add' X Y := by ext; /-> i✝ : M';  j✝ : D'  ⊢ of (fun i j => ∑ p, T (i, j) p * (X + Y) p.1 p.2) i✝ j✝ = ((of fun i j => ∑ p, T (i, j) p * X p.1 p.2) + of fun i j => ∑ p, T (i, j) p * Y p.1 p.2) i✝ j✝ -/ simp [mul_add, Finset.sum_add_distrib]
  map_smul' c X := by ext; /-> i✝ : M';  j✝ : D'  ⊢ of (fun i j => ∑ p, T (i, j) p * (c • X) p.1 p.2) i✝ j✝ = ((RingHom.id ℝ) c • of fun i j => ∑ p, T (i, j) p * X p.1 p.2) i✝ j✝ -/ simp [Finset.mul_sum, mul_left_comm]

theorem app_mul [Fintype M'] (T : Matrix (D' × D) (M' × D) ℝ) (T' : Matrix (M' × D) (M × D) ℝ) (X) :
    app (T * T') X = app T (app T' X) := ext fun i j => (congrFun (mulVec_mulVec (fun p : M × D => X p.1 p.2) T T') (i, j)).symm

theorem app_add (T T' : Matrix (M' × D) (M × D) ℝ) (X) : app (T + T') X = app T X + app T' X :=
  ext fun i j => congrFun (add_mulVec T T' fun p => X p.1 p.2) (i, j)

theorem app_kron (K : Matrix M' M ℝ) (K' : Matrix D D ℝ) (X) : app (K ⊗ₖ K') X = K * X * K'ᵀ := by
  ext; /-> i✝ : M';  j✝ : D  ⊢ (app (kroneckerMap (fun x1 x2 => x1 * x2) K K')) X i✝ j✝ = (K * X * K'ᵀ) i✝ j✝ -/ simp [app, mul_apply, Fintype.sum_prod_type_right, Finset.sum_mul, mul_right_comm]

theorem trace_app (T : Matrix (D × D) (D × D) ℝ) : (app T).trace ℝ _ = trace T := by
  rw [← trace_toLin'_eq, ← LinearMap.trace_conj' _ ((LinearEquiv.curry ℝ ℝ D D).trans (ofLinearEquiv ℝ))]; /-> ⊢ … = (LinearMap.trace ℝ (Matrix D D ℝ)) ((LinearEquiv.curry ℝ ℝ D D ≪≫ₗ ofLinearEquiv ℝ).conj (toLin' T)) -/ rfl

def stack (X : κ → Matrix D D ℝ) : Matrix (κ × D) D ℝ := of fun i => X i.1 i.2

theorem kron_mul_stack (W : Matrix κ κ ℝ) (F : Matrix D D ℝ) (X) : W ⊗ₖ F * stack X = stack fun α => ∑ β, W α β • (F * X β) := by
  ext; /-> i✝ : κ × D;  j✝ : D  ⊢ (kroneckerMap (fun x1 x2 => x1 * x2) W F * stack X) i✝ j✝ = stack (fun α => ∑ β, W α β • (F * X β)) i✝ j✝ -/ simp [stack, mul_apply, Fintype.sum_prod_type, Matrix.sum_apply, Finset.mul_sum, mul_assoc]

theorem rowK_mul_stack (v : κ → ℝ) (F : Matrix D D ℝ) (X) : rowK v F * stack X = ∑ β, v β • (F * X β) := by
  ext; /-> i✝ j✝ : D  ⊢ (rowK v F * stack X) i✝ j✝ = (∑ β, v β • (F * X β)) i✝ j✝ -/ simp [stack, rowK, mul_apply, Fintype.sum_prod_type, Matrix.sum_apply, Finset.mul_sum, mul_assoc]

def src (H : CMpo κ) (A : Ten D D) (X : κ → Matrix D D ℝ) (r : Matrix D D ℝ) (α : κ) : Matrix D D ℝ :=
  leg A (H.rp α) (H.rm α) r + ∑ β, leg A (H.Wp α β) (H.Wm α β) (X β)

def out (H : CMpo κ) (A : Ten D D) (X : κ → Matrix D D ℝ) (r : Matrix D D ℝ) : Matrix D D ℝ :=
  leg A 0 H.w0 (r * A.2ᵀ) + ∑ α, leg A (H.lp α) (H.lm α) (X α)

theorem lind_stack (X Y) : lind (hat (H.mid A) (H.stop A) A) A (fromRows (stack X) Y) =
    fromRows (stack fun α => src H A X Y α - (H.s α • X α - lind A A (X α))) (lind A A Y) := by
  have h1 (X : κ → Matrix D D ℝ) (F : Matrix D D ℝ) : stack X * F = stack (X · * F) := rfl
  have h2 (v : κ → ℝ) (F : Matrix D D ℝ) : colK v F = stack (v · • F) := rfl
  have h3 (X Y : κ → Matrix D D ℝ) : stack X + stack Y = stack (X + Y) ∧ stack X - stack Y = stack (X - Y) := ⟨rfl, rfl⟩
  rw [lind_hat_left]
  --> ⊢ ((lind (H.mid A) A) (stack X) + ((H.stop A).1 * Y + (H.stop A).2 * Y * A.2ᵀ)).fromRows ((lind A A) Y) = …
  simp only [lind_apply, CMpo.mid, CMpo.stop, Matrix.add_mul, Matrix.sub_mul, kron_mul_stack, h1, h2, h3]
  congr 2; ext1 α
  --> α : κ
  --> ⊢ ((((((fun α => ∑ β, 1 α β • (A.1 * X β)) - fun α => ∑ β, diagonal H.s α β • (1 * X β)) + fun α => ∑ β, H.Wm α β • (A.2 * X β)) + fun x => X x * A.1ᵀ) + fun x => ((fun α => ∑ β, 1 α β • (A.2 * X β)) + fun α => ∑ β, H.Wp α β • (1 * X β)) x * A.2ᵀ) + ((fun x => H.rm x • A.2 * Y) + fun x => H.rp x • 1 * Y * A.2ᵀ)) α = src H A X Y α - (H.s α • X α - (A.1 * X α + X α * A.1ᵀ + A.2 * X α * A.2ᵀ))
  simp [src, leg_apply, one_apply, diagonal_apply, Finset.sum_add_distrib, add_mul, Finset.sum_mul]
  --> ⊢ A.1 * X α - H.s α • X α + ∑ β, H.Wm α β • (A.2 * X β) + X α * A.1ᵀ + (A.2 * X α * A.2ᵀ + ∑ x, H.Wp α x • (X x * A.2ᵀ)) + (H.rm α • (A.2 * Y) + H.rp α • (Y * A.2ᵀ)) = H.rm α • (A.2 * Y) + H.rp α • (Y * A.2ᵀ) + (∑ x, H.Wm α x • (A.2 * X x) + ∑ x, H.Wp α x • (X x * A.2ᵀ)) - …
  abel

def cuts (L : ℝ) : Filter (Cut L) := comap Cut.n atTop

theorem tendsto_cuts (L : ℝ) : Tendsto (fun t : Cut L => L / t.n) (cuts L) (𝓝 0) :=
  (tendsto_const_div_atTop_nhds_zero_nat L).comp tendsto_comap

theorem tendsto_tm [DecidableEq M] (B : Ten M M) (A : Ten D D) {j : ℕ} (hj : j ≤ 2) :
    Tendsto (fun t : Cut L => tm (uten (L / t.n) B ^ (t.n - j)) (uten (L / t.n) A ^ (t.n - j))) (cuts L) (𝓝 (transfer B A L)) := by
  refine (tendsto_transfer (k := fun t => t.n - j) (tendsto_cuts L) ?_).congr fun t => ?_
  --> ⊢ Tendsto (fun x => L / ↑x.n * ↑(x.n - j)) (cuts L) (𝓝 L)
  · simpa [Nat.cast_sub (hj.trans (Cut.two _)), mul_sub, NeZero.ne] using ((tendsto_cuts L).mul_const (j : ℝ)).const_sub L
  --> t : Cut L
  --> ⊢ (kroneckerMap (fun x1 x2 => x1 * x2) (1 + (L / ↑t.n) • B.1) (1 + (L / ↑t.n) • A.1) + (L / ↑t.n) • kroneckerMap (fun x1 x2 => x1 * x2) B.2 A.2) ^ (t.n - j) = …
  · rw [tm_pow_pow .uten .uten, uten_eq, uten_eq, tm_site (t.vol ▸ sq_nonneg _)]

theorem tendsto_sites [DecidableEq M] (G A : Ten D D) (S : Ten D M) (B : Ten M M) (E : Ten M D) :
    Tendsto (fun t : Cut L => fip (mps L t.n A) (oneSite L t.n G A + twoSite L t.n (t.n - 1) S B E A)) (cuts L)
      (𝓝 (L * trace (((hatStart S G).1 ⊗ₖ 1 + (hatStart S G).2 ⊗ₖ A.2) *
        (transfer (hat B E A) A L * (fromRows 0 1 : Matrix (M ⊕ D) D ℝ) ⊗ₖ (1 : Matrix D D ℝ))))) := by
  have c : Continuous fun x : ℝ × Matrix ((M ⊕ D) × D) ((M ⊕ D) × D) ℝ =>
      L * trace (((hatStart S G).1 ⊗ₖ 1 + x.1 • (hatStart S G).1 ⊗ₖ A.1 + (hatStart S G).2 ⊗ₖ A.2) *
        (x.2 * (fromRows 0 1 : Matrix (M ⊕ D) D ℝ) ⊗ₖ (1 : Matrix D D ℝ))) := by fun_prop
  have := (c.tendsto _).comp ((tendsto_cuts L).prodMk_nhds (tendsto_tm (hat B E A) A one_le_two))
  simp only [zero_smul, add_zero] at this
  refine this.congr fun t => ?_
  --> t : Cut L
  --> ⊢ ((fun x => L * ((… + x.1 • kroneckerMap (fun x1 x2 => x1 * x2) (hatStart S G).1 A.1 + …) * (x.2 * …)).trace) ∘ fun c => (L / ↑c.n, tm (uten (L / ↑c.n) (hat B E A) ^ (c.n - 1)) (uten (L / ↑c.n) A ^ (c.n - 1)))) t = fip (mps L t.n A) (oneSite L t.n G A + twoSite L t.n (t.n - 1) S B E A)
  have hn : t.n - 1 < t.n := by have := t.two; /-> this : 2 ≤ t.n -/ omega
  have e : oneSite L t.n G A + twoSite L t.n (t.n - 1) S B E A = cyc t.n (trace (dten (L / t.n) (hatStart S G) *
      (uten (L / t.n) (hat B E A) ^ (t.n - 1) * tens 1 (fromRows 0 1 : Matrix (M ⊕ D) D ℝ)))) := by
    have h1 (a) : uten a (hat B E A) = fromBlocks (uten a B) (dten a E) 0 (uten a A) := by
      ext1 (i | i) (j | j) <;> simp [uten_eq, dten_eq, hat, one_apply]
    have h2 (a) : dten a (hatStart S G) = fromCols (dten a S) (dten a G) := by ext1 i (j | j) <;> rfl
    have h3 : tens 1 (fromRows 0 1 : Matrix (M ⊕ D) D ℝ) = fromRows 0 1 := by ext1 (i | i) j <;> simp [one_apply]
    simp [oneSite, twoSite, twoSite_sum_eq hn, h1, h2, h3, blocks_pow, fromBlocks_mul_fromRows, fromCols_mul_fromRows, add_comm]
  rw [e, fip_mps_cyc _ _ (MLen.dten.mul ((MLen.uten.pow _).mul (.const _))).trace.cast, real_inner_comm, inner_trace,
    ← mul_pow_sub_one (NeZero.ne t.n), ← mul_one (uten _ A ^ _), tm_mul_mul .dten .uten, tm_mul_mul (.pow .uten _) (.pow .uten _),
    ← tens_one_one, tm_tens, dten_eq]
  --> ⊢ … = ↑t.n * (tm ((tens (ket 0)) ((L / ↑t.n) • (hatStart S G).1) + (tens (ket 1)) (√(L / ↑t.n) • (hatStart S G).2)) (uten (L / ↑t.n) A) * (tm (uten (L / ↑t.n) (hat B E A) ^ (t.n - 1)) (uten (L / ↑t.n) A ^ (t.n - 1)) * inner ℝ 1 1 • kroneckerMap (fun x1 x2 => x1 * x2) (fromRows 0 1) 1)).trace
  nth_rw 1 [uten_eq]
  --> ⊢ … = ↑t.n * (tm … ((tens (ket 0)) (1 + (L / ↑t.n) • A.1) + (tens (ket 1)) (√(L / ↑t.n) • A.2)) * …).trace
  rw [tm_site (t.vol ▸ sq_nonneg _), smul_kronecker, ← smul_add, Matrix.smul_mul, trace_smul, smul_eq_mul, ← mul_assoc,
    mul_div_cancel₀ _ (NeZero.ne _)]
  --> ⊢ … = L * ((kroneckerMap (fun x1 x2 => x1 * x2) (hatStart S G).1 (1 + (L / ↑t.n) • A.1) + kroneckerMap (fun x1 x2 => x1 * x2) (hatStart S G).2 A.2) * …).trace
  simp [kronecker_add, kronecker_smul]

/-- What we need from St. -/
structure Crude (A : Ten D D) (N N' l r : Matrix D D ℝ) (γ P ϱ : ℝ) : Prop extends Decay A N N' l r γ P where
  stat : Stationary A l r
  γ_nonneg : 0 ≤ γ
  one_le : 1 ≤ ϱ
  diss : ∀ X, ip N⁻¹ N' X (lind A A X) ≤ (0.99 - γ) * ip N⁻¹ N' X X
  left : ∀ X, ipn N⁻¹ N' (A.2 * X) ≤ ϱ * ipn N⁻¹ N' X
  right : ∀ X, ipn N⁻¹ N' (X * A.2ᵀ) ≤ ϱ * ipn N⁻¹ N' X

structure Graded (H : CMpo κ) (lev : κ → ℕ) (n : ℕ) : Prop where
  le : ∀ α, lev α ≤ n
  zero : ∀ α β, lev α ≤ lev β → H.Wp α β = 0 ∧ H.Wm α β = 0
  rate : ∀ α, 1 ≤ H.s α
  sum : ∀ α, |H.rp α| + |H.rm α| + ∑ β, (|H.Wp α β| + |H.Wm α β|) ≤ 2 * H.s α

namespace Crude
variable (h : Crude A N N' l r γ P ϱ) {x s t : ℝ} {lev : κ → ℕ} {n : ℕ}
include h

theorem leg_le {X} (hX : ipn N⁻¹ N' X ≤ x) (p m) : ipn N⁻¹ N' (leg A p m X) ≤ (|p| + |m|) * (ϱ * x) := by
  have := h.one_le
  --> this : 1 ≤ ϱ
  grw [leg_apply, ipn_add_le h.pos.inv.posSemidef h.pos'.posSemidef, ipn_smul, ipn_smul, h.left, h.right, hX, add_mul, add_comm]

theorem src_le (hH : Graded H lev n) {α X Y} (hY : ipn N⁻¹ N' Y ≤ x)
    (hX : ∀ β, lev β < lev α → ipn N⁻¹ N' (X β) ≤ (200 * ϱ) ^ (lev β + 1) * x) :
    ipn N⁻¹ N' (src H A X Y α) ≤ (H.s α - 0.99) * ((200 * ϱ) ^ (lev α + 1) * x) := by
  have := ipn_nonneg.trans hY
  --> this : 0 ≤ x
  have := h.one_le
  --> this : 1 ≤ ϱ
  have h1 : 1 ≤ 200 * ϱ := by linarith
  grw [src, ipn_add_le h.pos.inv.posSemidef h.pos'.posSemidef,
    h.leg_le (hY.trans (le_mul_of_one_le_left ‹_› (one_le_pow₀ (n := lev α) h1))),
    ipn_sum_le (x := fun β => (|H.Wp α β| + |H.Wm α β|) * (ϱ * ((200 * ϱ) ^ lev α * x))) h.pos.inv.posSemidef h.pos'.posSemidef,
    ← Finset.sum_mul, ← add_mul, hH.sum, ← show H.s α / 100 ≤ H.s α - 0.99 by linarith [hH.rate α]]
  --> ⊢ 2 * H.s α * (ϱ * ((200 * ϱ) ^ lev α * x)) ≤ H.s α / 100 * ((200 * ϱ) ^ (lev α + 1) * x)
  · exact le_of_eq (by ring)
  --> ⊢ ∀ i ∈ Finset.univ, ipn N⁻¹ N' ((leg A (H.Wp α i) (H.Wm α i)) (X i)) ≤ (|H.Wp α i| + |H.Wm α i|) * (ϱ * ((200 * ϱ) ^ lev α * x))
  intro β _
  --> β : κ;  a✝ : β ∈ Finset.univ
  --> ⊢ ipn N⁻¹ N' ((leg A (H.Wp α β) (H.Wm α β)) (X β)) ≤ (|H.Wp α β| + |H.Wm α β|) * (ϱ * ((200 * ϱ) ^ lev α * x))
  obtain e | e := lt_or_ge (lev β) (lev α)
  --> e : lev β < lev α
  · exact h.leg_le ((hX β e).trans (by gcongr; exact e)) _ _
  --> e : lev α ≤ lev β
  · simp [hH.zero α β e, leg_apply, ipn, ip]

theorem gronwall {X F : ℝ → Matrix D D ℝ} (hs : 1 ≤ s) (d : ∀ t, MDeriv X (F t - (s • X t - lind A A (X t))) t)
    (hF : ∀ t ≥ 0, ipn N⁻¹ N' (F t) ≤ (s - 0.99) * (x * Real.exp (-γ * t))) (h0 : ipn N⁻¹ N' (X 0) ≤ x) (ht : 0 ≤ t) :
    ipn N⁻¹ N' (X t) ≤ x * Real.exp (-γ * t) := by
  have p := h.pos.inv.posSemidef
  --> p : N⁻¹.PosSemidef
  have p' := h.pos'.posSemidef
  --> p' : N'.PosSemidef
  have hx := ipn_nonneg.trans h0
  --> hx : 0 ≤ x
  have d' (t) := ((d t).ip (d t) N⁻¹ N').fun_sub (((hasDerivAt_const_mul (-γ)).exp.const_mul x).fun_pow 2)
  --> d' : ∀ (t : ℝ), HasDerivAt (fun i => ip N⁻¹ N' (X i) (X i) - (x * Real.exp (-γ * i)) ^ 2) (ip N⁻¹ N' (F t - (s • X t - (lind A A) (X t))) (X t) + ip N⁻¹ N' (X t) (F t - (s • X t - (lind A A) (X t))) - ↑2 * (x * Real.exp (-γ * t)) ^ (2 - 1) * (x * (Real.exp (-γ * t) * -γ))) t
  have := le_gronwallBound_of_liminf_deriv_right_le (δ := 0) (ε := 0) (K := 0.99 - s - 2 * γ)
    (HasDerivAt.continuousOn fun t _ => d' t) (fun t _ _ => (d' t).hasDerivWithinAt.liminf_right_slope_le)
    (by simpa using (Real.sqrt_le_left hx).1 h0) (fun t ht => ?_) t ⟨ht, le_rfl⟩
  --> this : ip N⁻¹ N' (X t) (X t) - (x * Real.exp (-γ * t)) ^ 2 ≤ gronwallBound 0 (0.99 - s - 2 * γ) 0 (t - 0)
  · exact (Real.sqrt_le_left (by positivity)).2 (by rwa [gronwallBound_ε0_δ0, sub_nonpos] at this)
  --> ht✝ : 0 ≤ t✝;  ht : t ∈ Set.Ico 0 t✝
  --> ⊢ ip N⁻¹ N' (F t - (s • X t - (lind A A) (X t))) (X t) + ip N⁻¹ N' (X t) (F t - (s • X t - (lind A A) (X t))) - ↑2 * (x * Real.exp (-γ * t)) ^ (2 - 1) * (x * (Real.exp (-γ * t) * -γ)) ≤ (0.99 - s - 2 * γ) * (ip N⁻¹ N' (X t) (X t) - (x * Real.exp (-γ * t)) ^ 2) + 0
  have h1 := (le_of_abs_le (abs_ip_le (F := X t) p p')).trans (mul_le_mul_of_nonneg_left (hF t ht.1) ipn_nonneg)
  --> h1 : ip N⁻¹ N' (X t) (F t) ≤ ipn N⁻¹ N' (X t) * ((s - 0.99) * (x * Real.exp (-γ * t)))
  have h2 := h.diss (X t)
  --> h2 : ip N⁻¹ N' (X t) ((lind A A) (X t)) ≤ (0.99 - γ) * ip N⁻¹ N' (X t) (X t)
  rw [ip_comm (psd_symm p) (psd_symm p')]
  --> ⊢ … + ip N⁻¹ N' (X t) (F t - (s • X t - (lind A A) (X t))) - … ≤ …
  simp only [ip_sub_right, ip_smul_right, ← ipn_sq p p'] at h2 ⊢
  --> h2 : ip N⁻¹ N' (X t) ((lind A A) (X t)) ≤ (0.99 - γ) * ipn N⁻¹ N' (X t) ^ 2
  --> ⊢ ip N⁻¹ N' (X t) (F t) - (s * ipn N⁻¹ N' (X t) ^ 2 - ip N⁻¹ N' (X t) ((lind A A) (X t))) + (ip N⁻¹ N' (X t) (F t) - (s * ipn N⁻¹ N' (X t) ^ 2 - ip N⁻¹ N' (X t) ((lind A A) (X t)))) - … ≤ (0.99 - s - 2 * γ) * (ipn N⁻¹ N' (X t) ^ 2 - (x * Real.exp (-γ * t)) ^ 2) + 0
  linear_combination 2 * h1 + 2 * h2 + mul_nonneg (show 0 ≤ s - 0.99 by linarith only [hs]) (sq_nonneg (ipn N⁻¹ N' (X t) - x * Real.exp (-γ * t)))

theorem env_le (hH : Graded H lev n) {X Y} (hY : ipn N⁻¹ N' Y ≤ x) (hX : ∀ α, H.s α • X α - lind A A (X α) = src H A X Y α) (α) :
    ipn N⁻¹ N' (X α) ≤ (200 * ϱ) ^ (lev α + 1) * x := by
  have := (mul_ipn_le h.pos.inv.posSemidef h.pos'.posSemidef (h.diss _)).trans (hX α ▸ h.src_le hH hY fun β _ => env_le hH hY hX β)
  --> this : (H.s α - (0.99 - γ)) * ipn N⁻¹ N' (X α) ≤ (H.s α - 0.99) * ((200 * ϱ) ^ (lev α + 1) * x)
  exact le_of_mul_le_mul_left (le_trans (mul_le_mul_of_nonneg_right (by linarith [h.γ_nonneg]) ipn_nonneg) this) (by linarith [hH.rate α])
termination_by lev α

theorem out_le (hH : Graded H lev n) {X : ℝ → κ → Matrix D D ℝ} {Y : ℝ → Matrix D D ℝ}
    (hY : ∀ t ≥ 0, ipn N⁻¹ N' (Y t) ≤ x * Real.exp (-γ * t)) (h0 : ∀ α, ipn N⁻¹ N' (X 0 α) ≤ (200 * ϱ) ^ (lev α + 1) * x)
    (d : ∀ α t, MDeriv (X · α) (src H A (X t) (Y t) α - (H.s α • X t α - lind A A (X t α))) t) (ht : 0 ≤ t) :
    ipn N⁻¹ N' (out H A (X t) (Y t)) ≤ (|H.w0| + ∑ α, (|H.lp α| + |H.lm α|)) * (ϱ * ((200 * ϱ) ^ (n + 1) * (x * Real.exp (-γ * t)))) := by
  have key (α) : ∀ t ≥ 0, ipn N⁻¹ N' (X t α) ≤ (200 * ϱ) ^ (lev α + 1) * (x * Real.exp (-γ * t)) := by
    induction α using (measure lev).wf.induction with | _ α ih
    --> ih : ∀ (y : κ), WellFoundedRelation.rel y α → ∀ t ≥ 0, ipn N⁻¹ N' (X t y) ≤ (200 * ϱ) ^ (lev y + 1) * (x * Real.exp (-γ * t))
    refine fun t ht => (h.gronwall (hH.rate α) (d α) (fun t ht => ?_) (h0 α) ht).trans_eq (mul_assoc ..)
    --> ht✝¹ : 0 ≤ t✝¹;  ht✝ : t✝ ≥ 0;  ht : t ≥ 0
    --> ⊢ ipn N⁻¹ N' (src H A (X t) (Y t) α) ≤ (H.s α - 0.99) * ((200 * ϱ) ^ (lev α + 1) * x * Real.exp (-γ * t))
    exact (h.src_le hH (hY t ht) (ih · · t ht)).trans_eq (by rw [mul_assoc])
  have := ipn_nonneg.trans (hY t ht)
  --> this : 0 ≤ x * Real.exp (-γ * t)
  have := h.one_le
  --> this : 1 ≤ ϱ
  have h1 : 1 ≤ 200 * ϱ := by linarith
  grw [out, ipn_add_le h.pos.inv.posSemidef h.pos'.posSemidef, add_mul, Finset.sum_mul]
  --> ⊢ ipn N⁻¹ N' ((leg A 0 H.w0) (Y t * A.2ᵀ)) + ipn N⁻¹ N' (∑ α, (leg A (H.lp α) (H.lm α)) (X t α)) ≤ |H.w0| * … + ∑ i, (|H.lp i| + |H.lm i|) * (ϱ * ((200 * ϱ) ^ (n + 1) * (x * Real.exp (-γ * t))))
  refine add_le_add ((h.leg_le ?_ _ _).trans_eq (by rw [abs_zero, zero_add])) (ipn_sum_le h.pos.inv.posSemidef h.pos'.posSemidef
    fun α _ => h.leg_le ((key α t ht).trans (by gcongr; exact hH.le α)) _ _)
  --> ⊢ ipn N⁻¹ N' (Y t * A.2ᵀ) ≤ (200 * ϱ) ^ (n + 1) * (x * Real.exp (-γ * t))
  grw [h.right, hY t ht, ← le_self_pow₀ h1 n.succ_ne_zero]
  --> ⊢ ϱ * (x * Real.exp (-γ * t)) ≤ 200 * ϱ * (x * Real.exp (-γ * t))
  gcongr; /-> ⊢ ϱ ≤ 200 * ϱ -/ linarith

theorem mean (hH : Graded H lev n) {X} (hX : ∀ α, H.s α • X α - lind A A (X α) = src H A X r α) (hL : 0 ≤ L) :
    ∃ e, Tendsto (fun t : Cut L => fip (fullMps A t) (H.op t.b t.n (t.n - 1) (fullMps A t))) (cuts L) (𝓝 (L * e)) ∧
      |e - trace (l * out H A X r)| ≤ Fintype.card D ^ 2 *
        ((P + 1) * Real.exp (-γ * L) * ϱ * (200 * ϱ) ^ (n + 1) * (|H.w0| + ∑ α, (|H.lp α| + |H.lm α|))) := by
  refine ⟨_, (tendsto_sites (0, H.w0 • A.2) A (H.start A) (H.mid A) (H.stop A)).congr_dist ?_, ?_⟩
  --> ⊢ Tendsto (fun x => dist (fip (mps L x.n A) (oneSite L x.n (0, H.w0 • A.2) A + twoSite L x.n (x.n - 1) (H.start A) (H.mid A) (H.stop A) A)) (fip (fullMps A x) ((H.op x.b x.n (x.n - 1)) (fullMps A x)))) (cuts L) (𝓝 0)
  · obtain ⟨h0, h1⟩ := bigO_mps (L := L) A
    --> h0 : BigO 0 fun t => fullMps A t;  h1 : BigO 1 fun t => fullMps A t - mps L t.n A
    obtain ⟨h0', h2⟩ := bigO_op (L := L) H A
    --> h0' : BigO 0 fun t => hmps L t.n t.K H A
    --> h2 : BigO 1 fun t => (H.op t.b t.n t.K) (fullMps A t) - hmps L t.n t.K H A
    obtain ⟨C, -, h3⟩ := (h0.of_le_mul h2 fun _ => norm_inner_le_norm (𝕜 := ℝ) _ _).add (h1.of_le_mul h0' fun _ => norm_inner_le_norm _ _)
    --> C : ℝ
    --> h3 : ∀ (t : Cut L), ‖(fun t => inner ℝ (fullMps A t) ((H.op t.b t.n t.K) (fullMps A t) - hmps L t.n t.K H A) + inner ℝ (fullMps A t - mps L t.n A) (hmps L t.n t.K H A)) t‖ ≤ C * t.b ^ (0 + 1)
    simp only [Fock.inner_eq_fip, Fock.fip_sub_left, Fock.fip_sub_right, sub_add_sub_cancel, ← dist_eq_norm'] at h3
    --> h3 : ∀ (t : Cut L), dist (fip (mps L t.n A) (hmps L t.n t.K H A)) (fip (fullMps A t) ((H.op t.b t.n t.K) (fullMps A t))) ≤ C * t.b ^ (0 + 1)
    exact squeeze_zero (fun _ => dist_nonneg) (fun t => h3 { t with K := t.n - 1, lt := Nat.sub_one_lt (NeZero.ne _) })
      (by simpa only [Cut.sqrt_eq, zero_add, pow_one, Real.sqrt_zero, mul_zero] using (tendsto_cuts L).sqrt.const_mul C)
  --> ⊢ |((kroneckerMap (fun x1 x2 => x1 * x2) (hatStart (H.start A) (0, H.w0 • A.2)).1 1 + kroneckerMap (fun x1 x2 => x1 * x2) (hatStart (H.start A) (0, H.w0 • A.2)).2 A.2) * (transfer (hat (H.mid A) (H.stop A) A) A L * kroneckerMap (fun x1 x2 => x1 * x2) (fromRows 0 1) 1)).trace - (l * out H A X r).trace| ≤ …
  let τ := traceLinearMap D ℝ ℝ ∘ₗ LinearMap.mulLeft ℝ l
  rw [← trace_app, ← show _ = trace (l * _) from LinearMap.trace_smulRight τ (out H A X r), ← map_sub]
  --> ⊢ |(LinearMap.trace ℝ (Matrix D D ℝ)) (app … - τ.smulRight (out H A X r))| ≤ …
  refine abs_trace_end_le h.pos.inv h.pos' _ fun F => ?_
  --> F : Matrix D D ℝ  ⊢ ipn N⁻¹ N' (… F) ≤ … * … * ipn N⁻¹ N' F
  have lin (c : ℝ) (X X' Y Y') : out H A (X + c • X') (Y + c • Y') = out H A X Y + c • out H A X' Y' := by
    simp [out, add_mul, Finset.sum_add_distrib, Finset.smul_sum]; /-> ⊢ (leg A 0 H.w0) (Y * A.2ᵀ) + c • (leg A 0 H.w0) (Y' * A.2ᵀ) + (∑ x, (leg A (H.lp x) (H.lm x)) (X x) + ∑ x, c • (leg A (H.lp x) (H.lm x)) (X' x)) = (leg A 0 H.w0) (Y * A.2ᵀ) + ∑ x, (leg A (H.lp x) (H.lm x)) (X x) + (c • (leg A 0 H.w0) (Y' * A.2ᵀ) + ∑ x, c • (leg A (H.lp x) (H.lm x)) (X' x)) -/ abel
  have hX' (α) : H.s α • (-τ F • X) α - lind A A ((-τ F • X) α) = src H A (-τ F • X) (-τ F • r) α := by
    simp only [Pi.smul_apply, map_smul, src, ← Finset.smul_sum, ← smul_add, smul_comm (H.s α), ← smul_sub, hX]
  obtain ⟨Z, Y, e⟩ : ∃ (Z : ℝ → κ → Matrix D D ℝ) (Y : ℝ → Matrix D D ℝ),
      ∀ t, flow (hat (H.mid A) (H.stop A) A) A t (fromRows (stack (-τ F • X)) (F - τ F • r)) = fromRows (stack (Z t)) (Y t) :=
    ⟨fun t α i j => flow (hat (H.mid A) (H.stop A) A) A t _ (.inl (α, i)) j, _, fun t => (fromRows_toRows _).symm⟩
  have eY (t) : Y t = flow A A t F - τ F • r := by
    simpa [e, -neg_smul, fromCols_mul_fromRows, flow_fixed h.stat.right] using
      (hom_snd (B := H.mid A) (E := H.stop A) (A := A)).flow (t := t) (hom_one (A := A)) (fromRows (stack (-τ F • X)) (F - τ F • r))
  have e0 : Z 0 = -τ F • X := by ext α i j; /-> α : κ;  i j : D  ⊢ Z 0 α i j = (-τ F • X) α i j -/ exact congrFun₂ ((e 0).symm.trans (flow_zero _)) (.inl (α, i)) j
  have eL : flow (hat (H.mid A) (H.stop A) A) A L (fromRows 0 F) = fromRows (stack (Z L + τ F • X)) (Y L + τ F • r) := by
    rw [show fromRows 0 F = fromRows (stack (-τ F • X)) (F - τ F • r) + τ F • fromRows (stack X) r by
      ext (i | i) j <;> simp [stack], map_add, map_smul, e, flow_fixed]
    --> ⊢ (stack (Z L)).fromRows (Y L) + τ F • (stack X).fromRows r = (stack (Z L + τ F • X)).fromRows (Y L + τ F • r)
    · ext (i | i) j <;> rfl
    --> ⊢ (lind (hat (H.mid A) (H.stop A) A) A) ((stack X).fromRows r) = 0
    · simp only [lind_stack, hX, h.stat.right, sub_self]; /-> ⊢ (stack fun α => 0).fromRows 0 = 0 -/ exact fromRows_zero
  have : 0 ≤ ipn N⁻¹ N' F := ipn_nonneg
  convert h.out_le (X := Z) (Y := Y) (x := (P + 1) * ipn N⁻¹ N' F) hH (fun t ht => ?_) (fun α => ?_) (fun α t i j => ?_) hL using 1
  --> ⊢ … = ipn N⁻¹ N' (out H A (Z L) (Y L))
  · simp only [LinearMap.sub_apply, app_mul, app_add, app_kron, show ⇑(app (transfer _ A L)) = flow _ A L from rfl]
    --> ⊢ ipn N⁻¹ N' (… * (flow (hat (H.mid A) (H.stop A) A) A L) (fromRows 0 1 * F * 1ᵀ) * 1ᵀ + … * (flow (hat (H.mid A) (H.stop A) A) A L) (fromRows 0 1 * F * 1ᵀ) * A.2ᵀ - (τ.smulRight (out H A X r)) F) = ipn N⁻¹ N' (out H A (Z L) (Y L))
    rw [← add_sub_cancel_right (out H A (Z L) _) (τ F • out H A X r), ← lin]
    --> ⊢ … = ipn N⁻¹ N' (out H A (Z L + τ F • X) (Y L + τ F • r) - τ F • out H A X r)
    congr 2
    --> ⊢ (hatStart (H.start A) (0, H.w0 • A.2)).1 * (flow (hat (H.mid A) (H.stop A) A) A L) (fromRows 0 1 * F * 1ᵀ) * 1ᵀ + (hatStart (H.start A) (0, H.w0 • A.2)).2 * (flow (hat (H.mid A) (H.stop A) A) A L) (fromRows 0 1 * F * 1ᵀ) * A.2ᵀ = out H A (Z L + τ F • X) (Y L + τ F • r)
    simp [eL, hatStart, CMpo.start, fromCols_mul_fromRows, rowK_mul_stack, out, leg_apply, Finset.sum_add_distrib, add_mul, mul_add,
      Finset.sum_mul, mul_assoc]
    --> ⊢ ∑ x, H.lm x • (A.2 * Z L x) + ∑ x, H.lm x • τ F • (A.2 * X x) + (∑ x, H.lp x • (Z L x * A.2ᵀ) + ∑ x, H.lp x • τ F • (X x * A.2ᵀ) + (H.w0 • (A.2 * (Y L * A.2ᵀ)) + τ F • H.w0 • (A.2 * (r * A.2ᵀ)))) = H.w0 • (A.2 * (Y L * A.2ᵀ)) + H.w0 • τ F • (A.2 * (r * A.2ᵀ)) + (∑ x, H.lm x • (A.2 * Z L x) + ∑ x, H.lm x • τ F • (A.2 * X x) + (∑ x, H.lp x • (Z L x * A.2ᵀ) + ∑ x, H.lp x • τ F • (X x * A.2ᵀ)))
    module
  --> ⊢ … = (|H.w0| + ∑ α, (|H.lp α| + |H.lm α|)) * (ϱ * ((200 * ϱ) ^ (n + 1) * ((P + 1) * ipn N⁻¹ N' F * Real.exp (-γ * L))))
  · ring
  --> t : ℝ;  ht : t ≥ 0  ⊢ ipn N⁻¹ N' (Y t) ≤ (P + 1) * ipn N⁻¹ N' F * Real.exp (-γ * t)
  · grw [eY, ← le_add_of_nonneg_right zero_le_one, mul_right_comm]; /-> ⊢ ipn N⁻¹ N' ((flow A A t) F - τ F • r) ≤ P * Real.exp (-γ * t) * ipn N⁻¹ N' F -/ exact h.le t ht F
  --> α : κ  ⊢ ipn N⁻¹ N' (Z 0 α) ≤ (200 * ϱ) ^ (lev α + 1) * ((P + 1) * ipn N⁻¹ N' F)
  · refine e0 ▸ h.env_le hH ?_ hX' α
    --> ⊢ ipn N⁻¹ N' (-τ F • r) ≤ (P + 1) * ipn N⁻¹ N' F
    grw [show -τ F • r = flow A A 0 F - trace (l * F) • r - F by simp [τ], ipn_sub_le h.pos.inv.posSemidef h.pos'.posSemidef, h.le 0 le_rfl]
    --> ⊢ P * Real.exp (-γ * 0) * ipn N⁻¹ N' F + ipn N⁻¹ N' F ≤ (P + 1) * ipn N⁻¹ N' F
    simp [add_mul]
  --> α : κ;  t : ℝ;  i j : D
  --> ⊢ HasDerivAt (fun x => (fun x => Z x α) x i j) ((src H A (Z t) (Y t) α - (H.s α • Z t α - (lind A A) (Z t α))) i j) t
  · have := mderiv_flow (B := hat (H.mid A) (H.stop A) A) (A := A) (t := t) (fromRows (stack (-τ F • X)) (F - τ F • r))
    --> this : MDeriv (fun x => (flow (hat (H.mid A) (H.stop A) A) A x) ((stack (-τ F • X)).fromRows (F - τ F • r))) ((lind (hat (H.mid A) (H.stop A) A) A) ((flow (hat (H.mid A) (H.stop A) A) A t) ((stack (-τ F • X)).fromRows (F - τ F • r)))) t
    simp only [e, lind_stack] at this
    --> this : MDeriv (fun x => (stack (Z x)).fromRows (Y x)) ((stack fun α => src H A (Z t) (Y t) α - (H.s α • Z t α - (lind A A) (Z t α))).fromRows ((lind A A) (Y t))) t
    exact this (.inl (α, i)) j

end Crude
end
end Phi.En
end

section -- En.Cong
/-! Congruence and size of dyadic numbers, and the rules that gen/en/mod.py uses. -/

namespace Phi.En
open Numerics Finset Ar
noncomputable section

variable {ι : Type} {S : Finset ι} {f g : ι → ℝ} {h run lo hi lo' hi' a b a' b' c e n o w u d up dn : ℕ} {x y z x' y' : ℝ} {p : Prop}
  {ip : Decidable p}

abbrev Dy := Localization.Away (2 : ℤ)

theorem two_mul_half (h : ℕ) : (2 * (h + 1) : ZMod (2 * h + 1)) = 1 := by
  linear_combination (norm := (push_cast; ring1)) ZMod.natCast_self (2 * h + 1)

@[irreducible] def dyReal : Dy →+* ℝ := Localization.awayLift (Int.castRingHom _) 2 (by simp)

@[irreducible] def dyMod (h : ℕ) : Dy →+* ZMod (2 * h + 1) :=
  Localization.awayLift (Int.castRingHom _) 2 (by simpa using IsUnit.of_mul_eq_one _ (two_mul_half h))

theorem dyReal_inj : Function.Injective dyReal :=
  (IsLocalization.injective_iff_map_algebraMap_eq (.powers (2 : ℤ)) _).2 fun _ _ => ⟨congrArg _, by simp +contextual⟩

/-- `x` and `y` are dyadic, and congruent modulo `2h + 1`. -/
structure Cg (h : ℕ) (x y : ℝ) : Prop where
  out : ∃ a b, dyReal a = x ∧ dyReal b = y ∧ dyMod h a = dyMod h b

theorem cg_int {a b : ℤ} : Cg h a b ↔ (a : ZMod (2 * h + 1)) = b :=
  ⟨fun ⟨H⟩ => by simp only [← map_intCast dyReal, dyReal_inj.eq_iff] at H; simpa using H, fun H => ⟨a, b, by simpa⟩⟩

namespace Cg

theorem nat (n : ℕ) : Cg h n n := ⟨n, n, by simp⟩
theorem zero : Cg h 0 0 := by simpa using nat 0
theorem mod : Cg h (n % (2 * h + 1) : ℕ) n := ⟨_, _, map_natCast .., map_natCast .., by simp⟩
theorem symm : Cg h x y → Cg h y x := fun ⟨a, b, H⟩ => ⟨b, a, by simp [H]⟩
theorem add : Cg h x y → Cg h x' y' → Cg h (x + x') (y + y') := fun ⟨a, b, H⟩ ⟨c, d, G⟩ => ⟨a + c, b + d, by simp [H, G]⟩
theorem sub : Cg h x y → Cg h x' y' → Cg h (x - x') (y - y') := fun ⟨a, b, H⟩ ⟨c, d, G⟩ => ⟨a - c, b - d, by simp [H, G]⟩
theorem mul : Cg h x y → Cg h x' y' → Cg h (x * x') (y * y') := fun ⟨a, b, H⟩ ⟨c, d, G⟩ => ⟨a * c, b * d, by simp [H, G]⟩

theorem trans : Cg h x y → Cg h y z → Cg h x z :=
  fun ⟨a, b, H⟩ ⟨c, d, G⟩ => ⟨a, d, by simp [H, G, dyReal_inj (H.2.1.trans G.1.symm)]⟩

theorem ite (H : p → Cg h x y) (G : ¬p → Cg h x' y') : Cg h (if p then x else x') (if p then y else y') := by split <;> simp [*]

theorem pow (H : Cg h x y) (n : ℕ) : Cg h (x ^ n) (y ^ n) := have ⟨a, b, H⟩ := H; ⟨a ^ n, b ^ n, by simp [H]⟩

theorem sum (H : ∀ i ∈ S, Cg h (f i) (g i)) : Cg h (∑ i ∈ S, f i) (∑ i ∈ S, g i) := by
  choose! a b H using fun i hi => (H i hi).1
  --> a b : ι → Dy
  --> H : ∀ i ∈ S, dyReal (a i) = f i ∧ dyReal (b i) = g i ∧ (dyMod h) (a i) = (dyMod h) (b i)
  exact ⟨∑ i ∈ S, a i, ∑ i ∈ S, b i, by simp +contextual [H]⟩

theorem half : Cg h (h + 1 : ℕ) 2⁻¹ := by
  have e := IsLocalization.Away.mul_invSelf (S := Dy) (2 : ℤ)
  --> e : (algebraMap ℤ Dy) 2 * IsLocalization.Away.invSelf 2 = 1
  have e' := congrArg (dyMod h) e
  --> e' : (dyMod h) ((algebraMap ℤ Dy) 2 * IsLocalization.Away.invSelf 2) = (dyMod h) 1
  refine ⟨_, _, map_natCast .., eq_inv_of_mul_eq_one_right (by simpa [map_ofNat] using congrArg dyReal e), ?_⟩
  --> ⊢ (dyMod h) ↑(h + 1) = (dyMod h) (IsLocalization.Away.invSelf 2)
  simp only [map_mul, map_ofNat, map_one] at e'
  --> e' : 2 * (dyMod h) (IsLocalization.Away.invSelf 2) = 1
  simpa using left_inv_eq_right_inv ((mul_comm ..).trans (two_mul_half h)) e'

theorem enPow (H : Cg (enHalf run) a x) (n) : Cg (enHalf run) (Numerics.enPow run a n) (x ^ n) := by
  fun_induction Numerics.enPow run a n generalizing x with
  --> H : Cg (enHalf run) (↑x✝) x  ⊢ Cg (enHalf run) (↑1) (x ^ 0)
  | case1 => simpa using nat 1
  | case2 a n _ ih =>
    --> h✝ : ¬n = 0
    --> ih : ∀ {x : ℝ}, Cg (enHalf run) (↑(a * a % enP run)) x → Cg (enHalf run) (↑(Numerics.enPow run (a * a % enP run) (n / 2))) (x ^ (n / 2))
    --> ⊢ Cg (enHalf run) (↑(Numerics.enPow run (a * a % enP run) (n / 2) * a ^ (n % 2) % enP run)) (x ^ n)
    refine mod.trans ?_
    --> ⊢ Cg (enHalf run) (↑(Numerics.enPow run (a * a % enP run) (n / 2) * a ^ (n % 2))) (x ^ n)
    simpa [← sq, ← pow_mul, ← pow_add, Nat.div_add_mod] using (ih (x := x * x) (mod.trans (by simpa using H.mul H))).mul (H.pow (n % 2))

end Cg

/-- `x` has at most `lo` bits after the point, and `hi` before it. -/
structure Sz (lo hi : ℕ) (x : ℝ) : Prop where
  int : x * 2 ^ lo ∈ (⊥ : Subring ℝ)
  le : |x| ≤ 2 ^ hi

namespace Sz

theorem zero : Sz 0 0 0 := ⟨by simp, by simp⟩

theorem mono (H : Sz lo hi x) (h : lo ≤ lo' ∧ hi ≤ hi') : Sz lo' hi' x :=
  ⟨by simpa [mul_assoc, ← pow_add, h] using mul_mem H.1 (natCast_mem _ (2 ^ (lo' - lo))), H.2.trans (pow_le_pow_right₀ one_le_two h.2)⟩

theorem add (H : Sz lo hi x) (G : Sz lo' hi' y) : Sz (max lo lo') (max hi hi' + 1) (x + y) := by
  replace H : Sz (max lo lo') (max hi hi') x := H.mono (by simp)
  replace G : Sz (max lo lo') (max hi hi') y := G.mono (by simp)
  exact ⟨add_mul x .. ▸ add_mem H.1 G.1, by grw [abs_add_le, H.2, G.2, pow_succ, mul_two]⟩

theorem sub (H : Sz lo hi x) (G : Sz lo' hi' y) : Sz (max lo lo') (max hi hi' + 1) (x - y) :=
  H.add ⟨by simpa using G.1, by simpa using G.2⟩

theorem mul (H : Sz lo hi x) (G : Sz lo' hi' y) : Sz (lo + lo') (hi + hi') (x * y) :=
  ⟨by rw [pow_add, mul_mul_mul_comm]; exact mul_mem H.1 G.1, by grw [abs_mul, H.2, G.2, pow_add]⟩

theorem ite (H : p → Sz lo hi x) (G : ¬p → Sz lo' hi' y) : Sz (max lo lo') (max hi hi') (if p then x else y) := by
  split
  --> h✝ : p  ⊢ Sz (max lo lo') (max hi hi') x
  exacts [(H ‹_›).mono (by simp), (G ‹_›).mono (by simp)]

theorem sum (H : ∀ i ∈ S, Sz lo hi (f i)) (hS : #S ≤ 2048) : Sz lo (hi + 11) (∑ i ∈ S, f i) :=
  ⟨sum_mul S f _ ▸ sum_mem fun i h => (H i h).1, by
    --> ⊢ |∑ i ∈ S, f i| ≤ 2 ^ (hi + 11)
    grw [abs_sum_le_sum_abs, sum_le_card_nsmul _ _ _ fun i h => (H i h).2, nsmul_eq_mul, hS, pow_add, mul_comm]; /-> ⊢ 2 ^ hi * ↑2048 ≤ 2 ^ hi * 2 ^ 11 -/ norm_num⟩

theorem cg (H : Sz lo hi x) : Cg h x x := by
  obtain ⟨m, e⟩ := Subring.mem_bot.1 H.1
  --> m : ℤ;  e : ↑m = x * 2 ^ lo
  simpa [e] using (cg_int (a := m).2 rfl).mul ((Cg.half.symm.trans .half).pow lo)

theorem word (hw : w < 𝐇) : Sz 0 62 (sg w) := ⟨by simp, by norm_cast; rw [abs_le, sg]; /-> ⊢ -↑(2 ^ 62) ≤ ↑w - 4611686018427387904 ∧ ↑w - 4611686018427387904 ≤ ↑(2 ^ 62) -/ omega⟩

end Sz

theorem sg_add : sg (n + 𝐁) = n := by simp [sg]

structure Wd (run a b : ℕ) : Prop where
  out : a < 𝐇 → b < 𝐇 ∧ Cg (enHalf run) (sg a) (sg b)

theorem Wd.id : Wd run w w := ⟨(⟨·, cg_int.2 rfl⟩)⟩

theorem Wd.red : Wd run (enRed run w) w := by
  constructor
  --> ⊢ enRed run w < 9223372036854775808 → w < 9223372036854775808 ∧ Cg (enHalf run) ↑(sg (enRed run w)) ↑(sg w)
  simp only [enRed]
  split_ifs with h
  --> h : 4611686018427387904 ≤ w + enP run * 34359738368 + enHalf run ∧ w < 9223372036854775808 ∧ enHalf run ≤ 4611686018427387904
  --> ⊢ (w + enP run * 34359738368 + enHalf run - 4611686018427387904) % enP run + (4611686018427387904 - enHalf run) < 9223372036854775808 → w < 9223372036854775808 ∧ Cg (enHalf run) ↑(sg ((w + enP run * 34359738368 + enHalf run - 4611686018427387904) % enP run + (4611686018427387904 - enHalf run))) ↑(sg w)
  · refine fun _ => ⟨h.2.1, cg_int.2 ?_⟩
    --> x✝ : (w + enP run * 34359738368 + enHalf run - 4611686018427387904) % enP run + (4611686018427387904 - enHalf run) < 9223372036854775808
    --> ⊢ ↑(sg ((w + enP run * 34359738368 + enHalf run - 4611686018427387904) % enP run + (4611686018427387904 - enHalf run))) = ↑(sg w)
    simp only [sg, Int.cast_sub, Int.cast_natCast]
    --> ⊢ ↑… - ↑4611686018427387904 = ↑w - ↑4611686018427387904
    rw [Nat.cast_add, enP, ZMod.natCast_mod, Nat.cast_sub (by exact h.1), Nat.cast_sub h.2.2, Nat.cast_add, Nat.cast_add, Nat.cast_mul, ZMod.natCast_self]
    --> ⊢ ↑w + 0 * ↑34359738368 + ↑(enHalf run) - ↑4611686018427387904 + (↑4611686018427387904 - ↑(enHalf run)) - ↑4611686018427387904 = ↑w - ↑4611686018427387904
    push_cast; /-> ⊢ ↑w + 0 * 34359738368 + ↑(enHalf run) - 4611686018427387904 + (4611686018427387904 - ↑(enHalf run)) - 4611686018427387904 = ↑w - 4611686018427387904 -/ ring
  --> h : ¬(4611686018427387904 ≤ w + enP run * 34359738368 + enHalf run ∧ w < 9223372036854775808 ∧ enHalf run ≤ 4611686018427387904)
  --> ⊢ 9223372036854775808 < 9223372036854775808 → w < 9223372036854775808 ∧ Cg (enHalf run) ↑(sg 9223372036854775808) ↑(sg w)
  · simp

theorem mul_spec : enMul a b < 𝐇 → a < 𝐇 ∧ b < 𝐇 ∧ sg (enMul a b) = sg a * sg b := by
  simp only [enMul]
  split_ifs with h
  --> h : 4611686018158952448 ≤ a ∧ 4611686018158952448 ≤ b ∧ (a - 4611686018158952448 + (b - 4611686018158952448)) * 268435456 ≤ (a - 4611686018158952448) * (b - 4611686018158952448) + 4683743612465315840 ∧ a < 9223372036854775808 ∧ b < 9223372036854775808
  --> ⊢ (a - 4611686018158952448) * (b - 4611686018158952448) + 4683743612465315840 - (a - 4611686018158952448 + (b - 4611686018158952448)) * 268435456 < 9223372036854775808 → a < 9223372036854775808 ∧ b < 9223372036854775808 ∧ sg ((a - 4611686018158952448) * (b - 4611686018158952448) + 4683743612465315840 - (a - 4611686018158952448 + (b - 4611686018158952448)) * 268435456) = sg a * sg b
  · exact fun _ => ⟨h.2.2.2.1, h.2.2.2.2, by rw [sg, Nat.cast_sub h.2.2.1]; push_cast [h.1, h.2.1, sg]; /-> x✝ : (a - 4611686018158952448) * (b - 4611686018158952448) + 4683743612465315840 - (a - 4611686018158952448 + (b - 4611686018158952448)) * 268435456 < 9223372036854775808  ⊢ (↑a - 4611686018158952448) * (↑b - 4611686018158952448) + 4683743612465315840 - (↑a - 4611686018158952448 + (↑b - 4611686018158952448)) * 268435456 - 4611686018427387904 = (↑a - 4611686018427387904) * (↑b - 4611686018427387904) -/ ring⟩
  --> h : ¬(4611686018158952448 ≤ a ∧ 4611686018158952448 ≤ b ∧ (a - 4611686018158952448 + (b - 4611686018158952448)) * 268435456 ≤ (a - 4611686018158952448) * (b - 4611686018158952448) + 4683743612465315840 ∧ a < 9223372036854775808 ∧ b < 9223372036854775808)
  --> ⊢ 9223372036854775808 < 9223372036854775808 → a < 9223372036854775808 ∧ b < 9223372036854775808 ∧ sg 9223372036854775808 = sg a * sg b
  · simp

structure Res (h lo hi : ℕ) (y x : ℝ) : Prop where
  cg : Cg h y x
  sz : Sz lo hi x

/-- The word `e` is a residue of `x`, unless it has failed. -/
structure Md (run lo hi e : ℕ) (x : ℝ) : Prop where
  out : e < 𝐇 → Res (enHalf run) lo hi (sg e) x

namespace Md

theorem zero : Md run 0 0 𝐁 0 := ⟨fun _ => ⟨by simpa [sg] using Cg.zero, .zero⟩⟩

theorem cast (h : x = y) (H : Md run lo hi e y) : Md run lo hi e x := h ▸ H

theorem word (H : Is w 𝐎 up dn x) (h : up = 0 + dn) : Md run 0 62 w x :=
  ⟨fun hw => by rw [H.val hw, arScale_up 0 h, pow_zero, mul_one]; /-> ⊢ Res (enHalf run) 0 62 ↑(sg w) ↑(sg w) -/ exact ⟨cg_int.2 rfl, .word hw⟩⟩

theorem mul (ha : Wd run a' a) (hb : Wd run b' b) (H : Is a b up dn x) (h : up = 0 + dn) : Md run 0 124 (enMul a' b') x := by
  refine ⟨fun hw => ?_⟩
  --> hw : enMul a' b' < 9223372036854775808  ⊢ Res (enHalf run) 0 124 (↑(sg (enMul a' b'))) x
  obtain ⟨h1, h2, e⟩ := mul_spec hw
  --> h1 : a' < 9223372036854775808;  h2 : b' < 9223372036854775808;  e : sg (enMul a' b') = sg a' * sg b'
  replace ha := ha.1 h1
  --> ha : a < 9223372036854775808 ∧ Cg (enHalf run) ↑(sg a') ↑(sg a)
  replace hb := hb.1 h2
  --> hb : b < 9223372036854775808 ∧ Cg (enHalf run) ↑(sg b') ↑(sg b)
  rw [H.1 ha.1 hb.1, arScale_up 0 h, pow_zero, mul_one, e, Int.cast_mul]
  --> ⊢ Res (enHalf run) 0 124 (↑(sg a') * ↑(sg b')) (↑(sg a) * ↑(sg b))
  exact ⟨ha.2.mul hb.2, (Sz.word ha.1).mul (.word hb.1)⟩

theorem scaled (H : Is w 𝐎 u d x) (h : u + dn = up + d) : Md run lo hi (enMul (enSized run w up dn lo hi) (enTwo run (up + 4096 - dn))) x := by
  refine ⟨fun hw => ?_⟩
  --> hw : enMul (enSized run w up dn lo hi) (enTwo run (up + 4096 - dn)) < 9223372036854775808
  --> ⊢ Res (enHalf run) lo hi (↑(sg (enMul (enSized run w up dn lo hi) (enTwo run (up + 4096 - dn))))) x
  obtain ⟨h1, -, e⟩ := mul_spec hw
  --> h1 : enSized run w up dn lo hi < 9223372036854775808
  --> e : sg (enMul (enSized run w up dn lo hi) (enTwo run (up + 4096 - dn))) = sg (enSized run w up dn lo hi) * sg (enTwo run (up + 4096 - dn))
  have h2 := by_contra fun hp => h1.ne (if_neg hp)
  --> h2 : w < 9223372036854775808 ∧ dn ≤ min lo 4096 + up ∧ up ≤ hi + dn ∧ max w (9223372036854775808 - w) ≤ 4611686018427387904 + arPow (min (hi + dn - up) 62)
  rw [e, enSized, if_pos h2, H.val h2.1, Int.cast_mul, enTwo, sg_add, Int.cast_natCast]
  --> ⊢ Res (enHalf run) lo hi (↑(sg (w % enP run + (4611686018427387904 - 4611686018427387904 % enP run))) * ↑(enPow run 2 (up + 4096 - dn) * enPow run (enHalf run + 1) 4096 % enP run)) (↑(sg w) * arScale u d)
  clear hw h1 e
  generalize 4096 = n at *
  --> n : ℕ;  h2 : w < 9223372036854775808 ∧ dn ≤ min lo n + up ∧ …
  --> ⊢ Res (enHalf run) lo hi (… * ↑(enPow run 2 (up + n - dn) * enPow run (enHalf run + 1) n % enP run)) (↑(sg w) * arScale u d)
  refine ⟨.mul (cg_int.2 ?_) (Cg.mod.trans ?_), ?_, ?_⟩
  --> ⊢ ↑(sg (w % enP run + (4611686018427387904 - 4611686018427387904 % enP run))) = ↑(sg w)
  · rw [sg, Int.cast_sub, Int.cast_natCast, Nat.cast_add, Nat.cast_sub (Nat.mod_le ..)]
    --> ⊢ ↑(w % enP run) + (↑4611686018427387904 - ↑(4611686018427387904 % enP run)) - ↑4611686018427387904 = ↑(sg w)
    simp [enP, sg]
  --> ⊢ Cg (enHalf run) (↑(enPow run 2 (up + n - dn) * enPow run (enHalf run + 1) n)) (arScale u d)
  · rw [arScale_congr (up' := up + n - dn) (dn' := n) (by omega), arScale_eq, Nat.cast_mul, div_eq_mul_inv, ← inv_pow]
    --> ⊢ Cg (enHalf run) (↑(enPow run 2 (up + n - dn)) * ↑(enPow run (enHalf run + 1) n)) (2 ^ (up + n - dn) * 2⁻¹ ^ n)
    exact ((Cg.nat 2).enPow _).mul (Cg.half.enPow _)
  --> ⊢ ↑(sg w) * arScale u d * 2 ^ lo ∈ ⊥
  · rw [← arScale_up (dn := 0) lo rfl, mul_assoc, arScale_mul, arScale_up (u + lo - d) (by omega)]
    --> ⊢ ↑(sg w) * 2 ^ (u + lo - d) ∈ ⊥
    exact mod_cast intCast_mem _ _
  --> ⊢ |↑(sg w) * arScale u d| ≤ 2 ^ hi
  · rw [arPow_eq (by simp)] at h2
    --> h2 : w < 9223372036854775808 ∧ dn ≤ min lo n + up ∧ up ≤ hi + dn ∧ max w (9223372036854775808 - w) ≤ 4611686018427387904 + 2 ^ min (hi + dn - up) 62
    have : |(sg w : ℝ)| ≤ 2 ^ min (hi + dn - up) 62 := by norm_cast; rw [abs_le, sg]; /-> ⊢ -↑(2 ^ min (hi + dn - up) 62) ≤ ↑w - 4611686018427387904 ∧ ↑w - 4611686018427387904 ≤ ↑(2 ^ min (hi + dn - up) 62) -/ omega
    grw [abs_mul, this, pow_le_pow_right₀ one_le_two (min_le_left ..), abs_of_pos arScale_pos, ← arScale_up (dn := 0) _ rfl, arScale_mul,
      arScale_up hi (by omega)]

theorem add (H : Md run lo hi a x) (G : Md run lo' hi' b y) : Md run (max lo lo') (max hi hi' + 1) (arAdd a b) (x + y) := by
  refine ⟨fun hw => ?_⟩
  --> hw : arAdd a b < 9223372036854775808
  --> ⊢ Res (enHalf run) (max lo lo') (max hi hi' + 1) (↑(sg (arAdd a b))) (x + y)
  obtain ⟨ha, hb, e⟩ := add_spec hw
  --> ha : a < 9223372036854775808;  hb : b < 9223372036854775808;  e : sg (arAdd a b) = sg a + sg b
  rw [e, Int.cast_add]
  --> ⊢ Res (enHalf run) (max lo lo') (max hi hi' + 1) (↑(sg a) + ↑(sg b)) (x + y)
  exact ⟨(H.1 ha).1.add (G.1 hb).1, (H.1 ha).2.add (G.1 hb).2⟩

theorem ite (H : p → Md run lo hi a x) (G : ¬p → Md run lo' hi' b y) :
    Md run (max lo lo') (max hi hi') (if p then a else b) (if p then x else y) := by
  split_ifs with h <;> refine ⟨fun hw => ?_⟩
  --> h : p;  hw : a < 9223372036854775808  ⊢ Res (enHalf run) (max lo lo') (max hi hi') (↑(sg a)) x
  exacts [⟨((H h).1 hw).1, ((H h).1 hw).2.mono (by simp)⟩, ⟨((G h).1 hw).1, ((G h).1 hw).2.mono (by simp)⟩]

theorem red (H : Md run lo hi e x) : Md run lo hi (enRed run e) x :=
  ⟨fun hw => have ⟨h1, h2⟩ := Wd.red.1 hw; ⟨h2.trans (H.1 h1).1, (H.1 h1).2⟩⟩

theorem sum {e : ℕ → ℕ} {f : ℕ → ℝ} (H : ∀ k, Md run lo hi (e k) (f k)) (h : n * c + o = 𝐁 ∧ n ≤ 2048) :
    Md run lo (hi + 11) (∑ k ∈ range n, arAdd (enRed run (e k)) c + o) (∑ k ∈ range n, f k) := by
  refine ⟨fun hw => ?_⟩
  --> hw : ∑ k ∈ range n, arAdd (enRed run (e k)) c + o < 9223372036854775808
  --> ⊢ Res (enHalf run) lo (hi + 11) (↑(sg (∑ k ∈ range n, arAdd (enRed run (e k)) c + o))) (∑ k ∈ range n, f k)
  have h1 (k) (hk : k ∈ range n) := add_spec ((single_le_sum (f := fun k => arAdd (enRed run (e k)) c) (by simp) hk).trans_lt (Nat.lt_of_add_right_lt hw))
  --> h1 : ∀ k ∈ range n, enRed run (e k) < 9223372036854775808 ∧ c < 9223372036854775808 ∧ sg (arAdd (enRed run (e k)) c) = sg (enRed run (e k)) + sg c
  replace H (k hk) := (H k).red.1 (h1 k hk).1
  --> H : ∀ k ∈ range n, Res (enHalf run) lo hi (↑(sg (enRed run (e k)))) (f k)
  refine ⟨.trans ?_ (.sum fun k hk => (H k hk).1), .sum (fun k hk => (H k hk).2) (by simp [h])⟩
  --> ⊢ Cg (enHalf run) … (∑ i ∈ range n, ↑(sg (enRed run (e i))))
  rw [← Int.cast_sum]
  --> ⊢ Cg (enHalf run) ↑(sg (∑ k ∈ range n, arAdd (enRed run (e k)) c + o)) ↑(∑ x ∈ range n, sg (enRed run (e x)))
  refine cg_int.2 (congrArg _ ?_)
  --> ⊢ sg (∑ k ∈ range n, arAdd (enRed run (e k)) c + o) = ∑ x ∈ range n, sg (enRed run (e x))
  replace h1 := sum_congr rfl fun k hk => (h1 k hk).2.2
  --> h1 : ∑ k ∈ range n, sg (arAdd (enRed run (e k)) c) = ∑ k ∈ range n, (sg (enRed run (e k)) + sg c)
  zify [sg, sum_add_distrib, sum_sub_distrib, sum_const, card_range, nsmul_eq_mul] at h h1 ⊢
  --> h : ↑n * ↑c + ↑o = 4611686018427387904 ∧ ↑n ≤ 2048
  --> h1 : ∑ x ∈ range n, ↑(arAdd (enRed run (e x)) c) - ↑n * 4611686018427387904 = ∑ x ∈ range n, ↑(enRed run (e x)) - ↑n * 4611686018427387904 + (↑n * ↑c - ↑n * 4611686018427387904)
  --> ⊢ ∑ x ∈ range n, ↑(arAdd (enRed run (e x)) c) + ↑o - 4611686018427387904 = ∑ x ∈ range n, ↑(enRed run (e x)) - ↑n * 4611686018427387904
  linear_combination h.1 + h1

theorem res (hy : Is w 𝐎 up dn y) (h : Has w (enRed run e)) (H : Md run lo hi e x) (h1 : up = 0 + dn) (h2 : lo ≤ lo' ∧ hi ≤ hi') :
    Res (enHalf run) lo' hi' y x := by
  rw [h.val hy, arScale_up 0 h1, pow_zero, mul_one]
  --> ⊢ Res (enHalf run) lo' hi' (↑(sg (enRed run e))) x
  exact ⟨(H.red.1 h.2).1, (H.red.1 h.2).2.mono h2⟩

end Md
end
end Phi.En
end

section -- En.Entry
/-! Congruence and size of matrices. -/

namespace Phi.En
open Matrix St Finset

variable {d h c c' c'' lo hi lo' hi' n : ℕ} {f g : ℕ → ℕ → ℕ → ℝ} {u v u' v' : ℕ → ℕ → ℝ} {X Y : Matrix (Idx d) (Idx d) ℝ} {x y : ℝ} {P : Prop}
  {iP : Decidable P}

structure Bm (h c : ℕ) (f : ℕ → ℕ → ℕ → ℝ) (X : Matrix (Idx d) (Idx d) ℝ) : Prop where
  out : ∃ g, X = bm d c g ∧ ∀ {p i l}, p < 2 ∧ i < d ∧ l < d → Cg h (f p i l) (g p i l)

theorem bm_mod : bm d (c % 2) f = bm d c f := by simp [bm]

namespace Bm

theorem of (H : ∀ p i l, p < 2 → i < d → l < d → Res h lo hi (f p i l) (g p i l)) : Bm h c f (bm d c g) :=
  ⟨g, rfl, fun h => (H _ _ _ h.1 h.2.1 h.2.2).1⟩

theorem trans : Bm h c g X → (∀ p i l, p < 2 → i < d → l < d → Cg h (f p i l) (g p i l)) → Bm h c f X :=
  fun ⟨_, e, G⟩ H => ⟨_, e, fun h => (H _ _ _ h.1 h.2.1 h.2.2).trans (G h)⟩

theorem res (G : Bm h c g X) (H : ∀ p i l, p < 2 → i < d → l < d → Res h lo hi (f p i l) (g p i l)) : Bm h c f X :=
  G.trans fun p i l hp hi hl => (H p i l hp hi hl).1

theorem cast (H : Bm h c f X) (e : c = c' ∧ X = Y) : Bm h c' f Y := e.1 ▸ e.2 ▸ H

theorem zero : @Bm d h c (fun _ _ _ => 0) 0 := ⟨0, by ext; simp [bm], fun _ => .zero⟩

theorem add : Bm h c f X → Bm h c g Y → Bm h c (fun p i l => f p i l + g p i l) (X + Y) :=
  fun ⟨_, e, H⟩ ⟨_, e', G⟩ => ⟨_, by rw [e, e', bm_add], fun h => (H h).add (G h)⟩

theorem sub : Bm h c f X → Bm h c g Y → Bm h c (fun p i l => f p i l - g p i l) (X - Y) :=
  fun ⟨_, e, H⟩ ⟨_, e', G⟩ => ⟨_, by rw [e, e', bm_sub], fun h => (H h).sub (G h)⟩

theorem smul : Bm h c f X → Cg h x y → Bm h c (fun p i l => x * f p i l) (y • X) :=
  fun ⟨_, e, H⟩ G => ⟨_, by rw [e, smul_bm], fun h => G.mul (H h)⟩

theorem transpose : Bm h c f X → Bm h c (fun p i l => f ((p + c) % 2) l i) Xᵀ :=
  fun ⟨_, e, H⟩ => ⟨_, by rw [e, bm_transpose], fun h => H ⟨Nat.mod_lt _ two_pos, h.2.symm⟩⟩

theorem ite (H : P → Bm h c f X) (G : ¬P → Bm h c g Y) : Bm h c (fun p i l => if P then f p i l else g p i l) (if P then X else Y) := by
  split_ifs with h
  --> H : P → Bm h✝ c f X;  G : ¬P → Bm h✝ c g Y;  h : P  ⊢ Bm h✝ c (fun p i l => f p i l) X
  exacts [H h, G h]

theorem sum {f : ℕ → ℕ → ℕ → ℕ → ℝ} {X : ℕ → _} (H : ∀ b < n, @Bm d h c (f b) (X b)) :
    Bm h c (fun p i l => ∑ b ∈ range n, f b p i l) (∑ b ∈ range n, X b) := by
  induction n with
  --> H : ∀ b < 0, Bm h c (f b) (X b)
  --> ⊢ Bm h c (fun p i l => ∑ b ∈ range 0, f b p i l) (∑ b ∈ range 0, X b)
  | zero => exact zero
  --> ih : (∀ b < n, Bm h c (f b) (X b)) → Bm h c (fun p i l => ∑ b ∈ range n, f b p i l) (∑ b ∈ range n, X b)
  --> H : ∀ b < n + 1, Bm h c (f b) (X b)
  --> ⊢ Bm h c (fun p i l => ∑ b ∈ range (n + 1), f b p i l) (∑ b ∈ range (n + 1), X b)
  | succ n ih => simpa only [sum_range_succ] using (ih fun b h => H b h.step).add (H n n.lt_succ_self)

theorem dot (H : Bm h c' f X) (G : Bm h c'' g Y) (c) (e : (c' + c'') % 2 = c) :
    Bm h c (fun p i l => ∑ k ∈ range d, f p i k * g ((p + c) % 2) l k) (X * Yᵀ) := by
  obtain ⟨f', rfl, H⟩ := H
  --> f' : ℕ → ℕ → ℕ → ℝ;  H : ∀ {p i l : ℕ}, p < 2 ∧ i < d ∧ l < d → Cg h (f p i l) (f' p i l)
  --> ⊢ Bm h c (fun p i l => ∑ k ∈ range d, f p i k * g ((p + c) % 2) l k) (bm d c' f' * Yᵀ)
  obtain ⟨g', rfl, G⟩ := G
  --> g' : ℕ → ℕ → ℕ → ℝ;  G : ∀ {p i l : ℕ}, p < 2 ∧ i < d ∧ l < d → Cg h (g p i l) (g' p i l)
  --> ⊢ Bm h c (fun p i l => ∑ k ∈ range d, f p i k * g ((p + c) % 2) l k) (bm d c' f' * (bm d c'' g')ᵀ)
  rw [bm_transpose, bm_mul, e]
  --> ⊢ Bm h c … (bm d c fun p i j => ∑ k ∈ range d, f' p i k * g' (((p + c') % 2 + c'') % 2) j k)
  refine ⟨_, rfl, fun {p i l} h => .sum fun k hk => ?_⟩
  --> H : ∀ {p i l : ℕ}, p < 2 ∧ i < d ∧ l < d → Cg h✝ (f p i l) (f' p i l)
  --> G : ∀ {p i l : ℕ}, p < 2 ∧ i < d ∧ l < d → Cg h✝ (g p i l) (g' p i l);  p i l : ℕ
  --> h : p < 2 ∧ i < d ∧ l < d;  k : ℕ;  hk : k ∈ range d
  --> ⊢ Cg h✝ (f p i k * g ((p + c) % 2) l k) (f' p i k * g' (((p + c') % 2 + c'') % 2) l k)
  rw [show ((p + c') % 2 + c'') % 2 = (p + c) % 2 by omega]
  --> ⊢ Cg h✝ (f p i k * g ((p + c) % 2) l k) (f' p i k * g' ((p + c) % 2) l k)
  exact (H ⟨h.1, h.2.1, mem_range.1 hk⟩).mul (G ⟨Nat.mod_lt _ two_pos, h.2.2, mem_range.1 hk⟩)

theorem drift (H : Bm h c f X) (G : d % 2 = 0 ∧ ∀ p < 2, ∀ i < d, Cg h (u p i) (u' p i) ∧ Cg h (v p i) (v' p i)) :
    Bm h c (fun p i l => u p i * f p i l + v p i * f p (mate i) l) (bm d 0 (pairs u' v') * X) := by
  obtain ⟨f', rfl, H⟩ := H
  --> f' : ℕ → ℕ → ℕ → ℝ;  H : ∀ {p i l : ℕ}, p < 2 ∧ i < d ∧ l < d → Cg h (f p i l) (f' p i l)
  --> ⊢ Bm h c (fun p i l => u p i * f p i l + v p i * f p (mate i) l) (bm d 0 (pairs u' v') * bm d c f')
  refine ⟨_, (pairs_mul G.1).trans bm_mod, fun h => ?_⟩
  --> G : d % 2 = 0 ∧ ∀ p < 2, ∀ i < d, Cg h✝ (u p i) (u' p i) ∧ Cg h✝ (v p i) (v' p i)
  --> H : ∀ {p i l : ℕ}, p < 2 ∧ i < d ∧ l < d → Cg h✝ (f p i l) (f' p i l);  h : p✝ < 2 ∧ i✝ < d ∧ l✝ < d
  --> ⊢ Cg h✝ (u p✝ i✝ * f p✝ i✝ l✝ + v p✝ i✝ * f p✝ (mate i✝) l✝) (u' p✝ i✝ * f' p✝ i✝ l✝ + v' p✝ i✝ * f' p✝ (mate i✝) l✝)
  have := G.2 _ h.1 _ h.2.1
  --> this : Cg h✝ (u p✝ i✝) (u' p✝ i✝) ∧ Cg h✝ (v p✝ i✝) (v' p✝ i✝)
  exact (this.1.mul (H h)).add (this.2.mul (H ⟨h.1, mate_lt G.1 h.2.1, h.2.2⟩))

theorem drift' (H : Bm h c f X) (G : d % 2 = 0 ∧ ∀ p < 2, ∀ i < d, Cg h (u p i) (u' p i) ∧ Cg h (v p i) (v' p i)) :
    Bm h c (fun p i l => u ((p + c) % 2) l * f p i l + v ((p + c) % 2) l * f p i (mate l)) (bm d 0 (pairs u' v') * Xᵀ)ᵀ :=
  have ⟨_, e, H⟩ := (H.transpose.drift G).transpose
  ⟨_, e, fun {p _ _} h => by simpa only [show ((p + c) % 2 + c) % 2 = p by omega] using H h⟩

theorem trace (H : Bm h c f X) (G : Bm h c g Y) :
    Cg h (∑ p ∈ range 2, ∑ i ∈ range d, ∑ l ∈ range d, f p i l * g p i l) (trace (X * Yᵀ)) := by
  obtain ⟨_, e, H⟩ := H.dot G 0 (by omega)
  --> e : X * Yᵀ = bm d 0 w✝
  --> H : ∀ {p i l : ℕ}, p < 2 ∧ i < d ∧ l < d → Cg h (∑ k ∈ range d, f p i k * g ((p + 0) % 2) l k) (w✝ p i l)
  rw [e, trace_bm]
  --> ⊢ Cg h (∑ p ∈ range 2, ∑ i ∈ range d, ∑ l ∈ range d, f p i l * g p i l) (∑ p ∈ range 2, ∑ i ∈ range d, w✝ p i i)
  refine .sum fun p hp => .sum fun i hi => ?_
  --> p : ℕ;  hp : p ∈ range 2;  i : ℕ;  hi : i ∈ range d
  --> ⊢ Cg h (∑ l ∈ range d, f p i l * g p i l) (w✝ p i i)
  rw [mem_range] at hp hi
  --> hp : p < 2;  hi : i < d
  simpa only [add_zero, Nat.mod_eq_of_lt hp] using H ⟨hp, hi, hi⟩

end Bm

structure MSz (lo hi : ℕ) (X : Matrix (Idx d) (Idx d) ℝ) : Prop where
  out : ∀ i j, Sz lo hi (X i j)

namespace MSz

theorem of (H : ∀ p i l, p < 2 → i < d → l < d → Sz lo hi (f p i l)) : MSz lo hi (bm d c f) :=
  ⟨fun i j => (Sz.ite (fun _ => H _ _ _ i.1.2 i.2.2 j.2.2) fun _ => .zero).mono (by simp)⟩

theorem res (H : ∀ p i l, p < 2 → i < d → l < d → Res h lo hi (g p i l) (f p i l)) : MSz lo hi (bm d c f) :=
  of fun p i l hp hi hl => (H p i l hp hi hl).2

theorem zero : @MSz d 0 0 0 := ⟨fun _ _ => .zero⟩

theorem ite (H : P → MSz lo hi X) (G : MSz lo' hi' Y) : MSz (max lo lo') (max hi hi') (if P then X else Y) :=
  ⟨fun i j => apply_ite (fun X : Matrix _ _ ℝ => X i j) P X Y ▸ .ite (fun h => (H h).1 i j) fun _ => G.1 i j⟩

theorem sum {X : ℕ → _} (H : ∀ b < n, @MSz d lo hi (X b)) (hn : n ≤ 2048) : MSz lo (hi + 11) (∑ b ∈ range n, X b) :=
  ⟨fun i j => by rw [Matrix.sum_apply]; /-> ⊢ Sz lo (hi + 11) (∑ c ∈ range n, X c i j) -/ exact .sum (fun b hb => (H b (mem_range.1 hb)).1 i j) (by simpa)⟩

variable (H : MSz lo hi X)
include H

theorem add (G : MSz lo' hi' Y) : MSz (max lo lo') (max hi hi' + 1) (X + Y) := ⟨fun i j => (H.1 i j).add (G.1 i j)⟩
theorem sub (G : MSz lo' hi' Y) : MSz (max lo lo') (max hi hi' + 1) (X - Y) := ⟨fun i j => (H.1 i j).sub (G.1 i j)⟩
theorem transpose : MSz lo hi Xᵀ := ⟨fun i j => H.1 j i⟩
theorem trace (hd : d ≤ 1000) : Sz lo (hi + 11) X.trace := .sum (fun i _ => H.1 i i) (by simp; /-> ⊢ 2 * d ≤ 2048 -/ omega)

theorem mul (G : MSz lo' hi' Y) (hd : d ≤ 1000) : MSz (lo + lo') (hi + hi' + 11) (X * Y) :=
  ⟨fun i j => .sum (S := univ) (fun k _ => (H.1 i k).mul (G.1 k j)) (by simp; omega)⟩

end MSz

theorem sz_packed {T s r k} (H : Ar.Packed T s) (hr : r ≤ s.R) (hk : k < n) (hn : n ≤ s.c * s.W * 2) (e : x = Numerics.arVal (s.get T r k) 0 0) :
    Sz 0 28 x := by
  obtain ⟨_, _, h, -⟩ := H.2 r (by omega) (k / 2) (by omega)
  --> h : Ar.Fields (T (s.pos r (k / 2))) w✝¹ w✝
  have := And.intro h.2 H.1.choose_spec.2.2.2.2.2.2.2.2
  --> this : (w✝¹ < 268435456 ∧ w✝ < 268435456) ∧ s.β ≤ 134217728
  rw [e, Ar.arVal_eq, Ar.arScale_up (up := 0) 0 rfl, pow_zero, mul_one]
  --> ⊢ Sz 0 28 ↑(Ar.sg (s.get T r k))
  refine ⟨by simp, ?_⟩
  --> ⊢ |↑(Ar.sg (s.get T r k))| ≤ 2 ^ 28
  norm_cast
  --> ⊢ |Ar.sg (s.get T r k)| ≤ ↑(2 ^ 28)
  rw [H.sg_get, Ar.Shape.field, h.field, abs_le]; /-> ⊢ -↑(2 ^ 28) ≤ ↑(if k % 2 = 0 then w✝¹ else w✝) - ↑s.β ∧ ↑(if k % 2 = 0 then w✝¹ else w✝) - ↑s.β ≤ ↑(2 ^ 28) -/ split <;> omega

end Phi.En
end

section -- En.Mean
/-! Norm, moments and energy of the trial state `fullMps`. -/

namespace Phi.En
open Matrix Mpo St Filter Topology Numerics Fock Gauss Finset
open scoped FockNorm
noncomputable section

variable {D : Type} [Fintype D] [DecidableEq D] {A : Ten D D} {l r : Matrix D D ℝ} {L c B₁ B₂ : ℝ}

theorem of_forLarge {P : (n : ℕ) → [NeZero n] → Prop} (h : ForLarge P) : ∀ᶠ t in cuts L, P t.n :=
  h.elim fun n h => ((eventually_ge_atTop n).comap _).mono fun t => h t.n

theorem forLarge_of {P : (n : ℕ) → [NeZero n] → Prop} (hL : 0 < L) (h : ∀ᶠ t in cuts L, P t.n) : ForLarge P := by
  obtain ⟨n₀, h⟩ := eventually_atTop.1 (eventually_comap.1 h)
  --> n₀ : ℕ;  h : ∀ (b : ℕ), n₀ ≤ b → ∀ (a : Cut L), a.n = b → P a.n
  refine ⟨n₀ + 2 + ⌈L⌉₊, fun n _ hn => ?_⟩
  --> n : ℕ;  x✝ : NeZero n;  hn : n₀ + 2 + ⌈L⌉₊ ≤ n  ⊢ P n
  have : 0 < L / n := div_pos hL (Nat.cast_pos.2 (NeZero.pos n))
  exact h n (by omega) ⟨n, 0, √(L / n), by positivity, Real.sqrt_le_one.2 (div_le_one_of_le₀ (Nat.ceil_le.1 (by omega)) n.cast_nonneg),
    (Real.sq_sqrt this.le).symm, by omega, by omega⟩ rfl

theorem small {E : Cut L → Type} [∀ t, SeminormedAddCommGroup (E t)] {f : ∀ t, E t} (h : BigO 1 f) {δ : ℝ} (hδ : 0 < δ) :
    ∀ᶠ t in cuts L, ‖f t‖ ≤ δ := eventually_comap.2 (h.eventually hδ)

theorem tilted_le (h : Regular L A c B₁ B₂) {B : ℝ} (hB : B₁ < B) : ∀ᶠ t in cuts L, ‖funN (c ^ ·) (fullMps A t)‖ ≤ B := by
  filter_upwards [small (bigO_tilt A c) (sub_pos.2 hB), h.tilted.comap _] with t h1 h2
  --> t : Cut L
  --> h1 : ‖(tilt c) (full A t.b ^ t.n).trace - (uten (L / ↑t.n) (A.1, c • A.2) ^ t.n).trace‖ ≤ B - B₁
  --> h2 : ‖(uten (L / ↑t.n) (A.1, c • A.2) ^ t.n).trace‖ ≤ B₁
  rw [fullMps, ← emb_tilt, norm_emb _ (((len_full A t).pow _).trace.tilt c) le_rfl]
  --> ⊢ ‖(tilt c) (full A t.b ^ t.n).trace‖ ≤ B
  exact (norm_le_insert' _ _).trans ((add_le_add h2 h1).trans_eq (add_sub_cancel ..))

theorem kin_id_le (h : Regular L A c B₁ B₂) {B : ℝ} (hB : B₂ < B) :
    ∀ᶠ t in cuts L, fip (fullMps A t) (kin L t.n id (fullMps A t)) ≤ L * B ^ 2 := by
  obtain ⟨g, h5, hg⟩ := bigO_khat2 (L := L) A
  --> g : Cut L → Word
  --> h5 : BigO 1 fun t => g t - ((tens 1) (A.1 * A.2 - A.2 * A.1) * uten (L / ↑t.n) A ^ t.n).trace
  --> hg : ∀ (t : Cut L), fip (fullMps A t) ((dGamma (circ t.n (khat2 L t.n))) (fullMps A t)) = L * ‖g t‖ ^ 2
  filter_upwards [small h5 (sub_pos.2 hB), h.comm.comap _] with t h1 h2
  --> t : Cut L;  h1 : ‖g t - ((tens 1) (A.1 * A.2 - A.2 * A.1) * uten (L / ↑t.n) A ^ t.n).trace‖ ≤ B - B₂
  --> h2 : ‖((tens 1) (A.1 * A.2 - A.2 * A.1) * uten (L / ↑t.n) A ^ t.n).trace‖ ≤ B₂
  have : 0 ≤ L := le_of_le_of_eq (by positivity) t.mul_eq
  exact (hg t).trans_le (by grw [(norm_le_insert' _ _).trans (add_le_add h2 h1), add_sub_cancel])

structure Setup (L : ℝ) (A : Ten D D) (l r : Matrix D D ℝ) : Prop where
  ker : Facts_Ker_Num
  size : Facts_En_Size
  len : 160 ≤ L
  reg : ∃ c B₁ B₂, Regular L A c B₁ B₂ ∧ 1.1 ≤ c ∧ B₁ < 4 ∧ B₂ < 2
  crude : ∃ N N' γ P ϱ, Crude A N N' l r γ P ϱ ∧ ϱ ≤ 1e9 ∧ Fintype.card D ^ 2 * (P + 1) * Real.exp (-γ * L) * ϱ ^ 2 ≤ 1e-48

theorem near_of_tendsto {f : Cut L → ℝ} {e x ε ε' : ℝ} (hL : 0 < L) (h : Tendsto f (cuts L) (𝓝 (L * e))) (he : |e - x| ≤ ε)
    (hε : ε < ε') : ∀ᶠ t in cuts L, |f t - L * x| ≤ L * ε' :=
  (h.sub_const _).abs.eventually_le_const (by rw [← mul_sub, abs_mul, abs_of_pos hL]; gcongr; /-> ⊢ |e - x| < ε' -/ exact he.trans_lt hε)

theorem abs_dGamma_le {n : ℕ} [NeZero n] (p : Fock (ZMod n)) {σ σ' f : ℕ → ℝ} (h : ∀ k, |σ k - σ' k| ≤ f k) :
    |fip p (dGamma (circ n σ) p) - fip p (dGamma (circ n σ') p)| ≤ fip p (dGamma (circ n f) p) := by
  grw [← fip_sub_right, ← LinearMap.sub_apply, ← dGamma_sub, circ_sub, abs_fip_dGamma_circ_le p p h h,
    Real.mul_self_sqrt (dGamma_nonneg (circ_posSemidef fun k _ => (abs_nonneg _).trans (h k)) p)]

theorem res_transpose (h : Stationary A l r) {s : ℝ} (hs : 0 < s) (F : Matrix D D ℝ) : (res A s F)ᵀ = res A s Fᵀ :=
  ((res_eq_iff (isUnit_sub_lind h.isSuper h.adj.isSuper hs)).2 (by simpa [lind_transpose] using congrArg transpose (sub_lind_res h hs F))).symm

namespace Setup
variable (h : Setup L A l r)
include h

theorem pos : 0 < L := by linarith [h.len]

theorem isSym (t : Cut L) : IsSym (fullMps A t) := have ⟨_, _, _, h, _⟩ := h.reg; isSym_fullMps h.parity t

theorem norm_sq : ∀ᶠ t in cuts L, |‖fullMps A t‖ ^ 2 - 1| ≤ 1e-40 := by
  obtain ⟨N, N', γ, P, ϱ, hC, -, h1⟩ := h.crude
  --> N N' : Matrix D D ℝ;  γ P ϱ : ℝ;  hC : Crude A N N' l r γ P ϱ
  --> h1 : ↑(Fintype.card D) ^ 2 * (P + 1) * Real.exp (-γ * L) * ϱ ^ 2 ≤ 1e-48
  have := hC.nonneg
  --> this : 0 ≤ P
  have h2 := abs_trace_transfer_le hC.pos hC.pos' (hC.le L h.pos.le) (by positivity)
  --> h2 : |(transfer A A L).trace - (l * r).trace| ≤ P * Real.exp (-γ * L) * ↑(Fintype.card D) ^ 2
  rw [hC.stat.norm] at h2
  --> h2 : |(transfer A A L).trace - 1| ≤ P * Real.exp (-γ * L) * ↑(Fintype.card D) ^ 2
  grw [← one_le_pow₀ hC.one_le] at h1
  --> h1 : ↑(Fintype.card D) ^ 2 * (P + 1) * Real.exp (-γ * L) * 1 ≤ 1e-48
  obtain ⟨h3, h4⟩ := bigO_mps (L := L) A
  --> h3 : BigO 0 fun t => fullMps A t;  h4 : BigO 1 fun t => fullMps A t - mps L t.n A
  filter_upwards [small (((h3.sub h4.mono).add h3).of_le_mul h4 fun _ => norm_inner_le_norm (𝕜 := ℝ) _ _) (δ := 1e-41) (by norm_num),
    (((continuous_id.matrix_trace.tendsto _).comp (tendsto_tm (L := L) A A zero_le_two)).sub_const 1).abs.eventually_le_const
    (u := 1e-41) (h2.trans_lt (by linarith [(by positivity : 0 ≤ Fintype.card D ^ 2 * Real.exp (-γ * L))]))] with t h1 h2
  --> t : Cut L
  --> h1 : ‖inner ℝ (fullMps A t - (fullMps A t - mps L t.n A) + fullMps A t) (fullMps A t - mps L t.n A)‖ ≤ 1e-41
  --> h2 : |((fun x => (id x).trace) ∘ fun t => tm (uten (L / ↑t.n) A ^ (t.n - 0)) (uten (L / ↑t.n) A ^ (t.n - 0))) t - 1| ≤ 1e-41
  rw [Function.comp_apply, id, Nat.sub_zero, ← inner_trace, ← fip_mps_emb L A 0 (MLen.uten.pow _).trace, ← mps] at h2
  --> h2 : |fip (mps L t.n A) (mps L t.n A) - 1| ≤ 1e-41
  refine le_of_eq_of_le (congrArg _ ?_) ((norm_add_le_of_le h1 h2).trans (by norm_num))
  --> ⊢ ‖fullMps A t‖ ^ 2 - 1 = inner ℝ (fullMps A t - (fullMps A t - mps L t.n A) + fullMps A t) (fullMps A t - mps L t.n A) + (fip (mps L t.n A) (mps L t.n A) - 1)
  simp [← inner_eq_fip, inner_add_left, inner_add_right, inner_sub_right, real_inner_comm (mps ..)]; /-> ⊢ ‖fullMps A t‖ ^ 2 - 1 = inner ℝ (mps L t.n A) (fullMps A t) + ‖fullMps A t‖ ^ 2 - (‖mps L t.n A‖ ^ 2 + inner ℝ (mps L t.n A) (fullMps A t)) + (‖mps L t.n A‖ ^ 2 - 1) -/ ring

theorem norm : ∀ᶠ t in cuts L, |‖fullMps A t‖ - 1| ≤ 1e-6 := h.norm_sq.mono fun t h => by
  --> ⊢ |‖fullMps A t‖ - 1| ≤ 1e-6
  grw [sq, mul_self_sub_one, abs_mul, ← le_abs_self (_ + 1), ← le_add_of_nonneg_left (norm_nonneg _)] at h
  --> h : 1 * |‖fullMps A t‖ - 1| ≤ 1e-40
  linarith

theorem moments : ∀ᶠ t in cuts L, nq (1.21 ^ ·) (fullMps A t) ≤ 4 ^ 2 ∧ nq (↑) (fullMps A t) ≤ L := by
  obtain ⟨c, _, _, hR, hc, h1, -⟩ := h.reg
  --> c : ℝ;  hR : Regular L A c w✝¹ w✝;  hc : 1.1 ≤ c;  h1 : w✝¹ < 4
  filter_upwards [tilted_le hR h1] with t h1
  --> t : Cut L;  h1 : ‖(funN fun x => c ^ x) (fullMps A t)‖ ≤ 4
  replace h1 : nq (1.21 ^ ·) (fullMps A t) ≤ 4 ^ 2 := by
    grw [← h1, ← fip_self_eq_norm_sq, fip_funN_self]
    --> ⊢ nq (fun x => 1.21 ^ x) (fullMps A t) ≤ nq (fun k => (c ^ k) ^ 2) (fullMps A t)
    exact nq_mono _ fun k => by grw [pow_right_comm, ← hc]; /-> k : ℕ  ⊢ 1.21 ^ k ≤ (1.1 ^ 2) ^ k -/ norm_num
  have := nq_mono (fullMps A t) (f := (0.21 * ·)) (g := (1.21 ^ ·)) fun k => by
    --> k : ℕ  ⊢ 0.21 * ↑k ≤ 1.21 ^ k
    linarith only [one_add_mul_sub_le_pow (a := (1.21 : ℝ)) (by norm_num) k]
  --> this : nq (fun x => 0.21 * ↑x) (fullMps A t) ≤ nq (fun x => 1.21 ^ x) (fullMps A t)
  rw [nq_const_mul] at this
  --> this : 0.21 * nq Nat.cast (fullMps A t) ≤ nq (fun x => 1.21 ^ x) (fullMps A t)
  exact ⟨h1, by linarith [h.len]⟩

theorem kin_near (w0 : ℝ) (w : ℕ → ℝ) : ∀ᶠ t in cuts L, |fip (fullMps A t) (kin L t.n (kinSymb w0 w) (fullMps A t)) -
    L * kinE A l r w0 w| ≤ L * (1e-40 * (1 + |w0|) + ∑ m ∈ range kinM, |w m| * enTiny m) := by
  obtain ⟨N, N', γ, P, ϱ, hC, -, h1⟩ := h.crude
  --> N N' : Matrix D D ℝ;  γ P ϱ : ℝ;  hC : Crude A N N' l r γ P ϱ
  --> h1 : ↑(Fintype.card D) ^ 2 * (P + 1) * Real.exp (-γ * L) * ϱ ^ 2 ≤ 1e-48
  have hs (m : Fin kinM) := (one_lt_kinS h.ker m.2).le
  --> hs : ∀ (m : Fin kinM), 1 ≤ kinS ↑m
  have hs0 (m : Fin kinM) := one_pos.trans_le (hs m)
  --> hs0 : ∀ (m : Fin kinM), 0 < kinS ↑m
  have hL := h.pos
  --> hL : 0 < L
  let H := kinMpo w0 (fun m : Fin kinM => kinS m) fun m => w m
  obtain ⟨e, h2, h3⟩ := hC.mean (H := H) (lev := 0) (n := 0) (X := fun α => res A (H.s α) (leg A (H.rp α) (H.rm α) r))
    ⟨fun _ => le_rfl, fun _ _ _ => ⟨rfl, rfl⟩, Sum.rec hs hs, by simp [H, kinMpo, abs_of_pos, hs0]⟩
    (fun α => (sub_lind_res hC.stat (by cases α <;> apply hs0) _).trans (by simp [src, H, kinMpo, leg_apply])) hL.le
  --> e : ℝ
  --> h2 : Tendsto (fun t => fip (fullMps A t) ((H.op t.b t.n (t.n - 1)) (fullMps A t))) (cuts L) (𝓝 (L * e))
  --> h3 : |e - (l * out H A (fun α => (res A (H.s α)) ((leg A (H.rp α) (H.rm α)) r)) r).trace| ≤ ↑(Fintype.card D) ^ 2 * ((P + 1) * Real.exp (-γ * L) * ϱ * (200 * ϱ) ^ (0 + 1) * (|H.w0| + ∑ α, (|H.lp α| + |H.lm α|)))
  rw [show trace _ = kinE A l r w0 w by
    have (m : Fin kinM) : trace (l * (res A (kinS m) (A.2 * r) * A.2ᵀ)) = trace (l * (A.2 * res A (kinS m) (r * A.2ᵀ))) := by
      rw [trace_mul_comm, ← trace_transpose]
      --> ⊢ ((res A (kinS ↑m)) (A.2 * r) * A.2ᵀ * l)ᵀ.trace = (l * (A.2 * (res A (kinS ↑m)) (r * A.2ᵀ))).trace
      simp [res_transpose hC.stat (hs0 m), psd_symm hC.stat.1.posSemidef, psd_symm hC.stat.2.posSemidef]
    simp only [out, Fintype.sum_sum_type, ← sum_add_distrib]
    --> ⊢ (l * ((leg A 0 H.w0) (r * A.2ᵀ) + ∑ x, ((leg A (H.lp (Sum.inl x)) (H.lm (Sum.inl x))) ((res A (H.s (Sum.inl x))) ((leg A (H.rp (Sum.inl x)) (H.rm (Sum.inl x))) r)) + (leg A (H.lp (Sum.inr x)) (H.lm (Sum.inr x))) ((res A (H.s (Sum.inr x))) ((leg A (H.rp (Sum.inr x)) (H.rm (Sum.inr x))) r))))).trace = kinE A l r w0 w
    simp [H, kinMpo, leg_apply, kinE, kinF, mul_add, mul_sum, this, mul_assoc, add_mul, add_assoc, sum_range, sum_mul, mul_sub, -sum_sub_distrib]
    --> ⊢ ∑ i, w ↑i * (l * (A.2 * (r * A.2ᵀ))).trace + ∑ x, (kinS ↑x * (-w ↑x / 2 * (l * (A.2 * (res A (kinS ↑x)) (r * A.2ᵀ))).trace) + kinS ↑x * (-w ↑x / 2 * (l * (A.2 * (res A (kinS ↑x)) (r * A.2ᵀ))).trace)) = ∑ i, (w ↑i * (l * (A.2 * (r * A.2ᵀ))).trace - w ↑i * (kinS ↑i * (l * (A.2 * (res A (kinS ↑i)) (r * A.2ᵀ))).trace))
    exact sum_add_distrib.symm.trans (sum_congr rfl fun _ _ => by ring)] at h3
  --> h3 : |e - kinE A l r w0 w| ≤ …
  have S0 : 0 ≤ ∑ m : Fin kinM, |w m| := by positivity
  replace h3 := near_of_tendsto (ε' := 1e-41 + 1e-40 * |w0| + 4e-46 * ∑ m : Fin kinM, |w m|) hL h2 h3 (by
    --> ⊢ ↑(Fintype.card D) ^ 2 * ((P + 1) * Real.exp (-γ * L) * ϱ * (200 * ϱ) ^ (0 + 1) * (|H.w0| + ∑ α, (|H.lp α| + |H.lm α|))) < 1e-41 + 1e-40 * |w0| + 4e-46 * ∑ m, |w ↑m|
    have := hC.nonneg
    --> this : 0 ≤ P
    have := hC.one_le
    --> this : 1 ≤ ϱ
    grw [show |H.w0| + _ ≤ |w0| + ∑ m : Fin kinM, |w m| + ∑ m : Fin kinM, |w m| from add_le_add
      ((abs_add_le _ _).trans (by grw [abs_sum_le_sum_abs])) (by simp [H, kinMpo, abs_div, ← sum_div])]
    --> ⊢ ↑(Fintype.card D) ^ 2 * (… * (|w0| + ∑ m, |w ↑m| + ∑ m, |w ↑m|)) < …
    linarith [mul_le_mul_of_nonneg_left h1 S0, mul_le_mul_of_nonneg_left h1 (abs_nonneg w0), abs_nonneg w0])
  --> h3 : ∀ᶠ (t : Cut L) in cuts L, |fip (fullMps A t) ((H.op t.b t.n (t.n - 1)) (fullMps A t)) - L * kinE A l r w0 w| ≤ L * (1e-41 + 1e-40 * |w0| + 4e-46 * ∑ m, |w ↑m|)
  have ev (c) {ε : ℝ} (h : 0 < ε) : ∀ᶠ t in cuts L, L / t.n * c ≤ ε := ((tendsto_cuts L).mul_const c).eventually_le_const (by simpa)
  filter_upwards [h3, h.moments, eventually_all.2 fun m : Fin kinM => ev (kinS m) one_half_pos,
    ev (∑ m : Fin kinM, |w m| * kinS m) (ε := 1e-41) (by norm_num), ev 1 one_pos] with t h3 h4 h5 h6 h7
  --> t : Cut L
  --> h3 : |fip (fullMps A t) ((H.op t.b t.n (t.n - 1)) (fullMps A t)) - L * kinE A l r w0 w| ≤ L * (1e-41 + 1e-40 * |w0| + 4e-46 * ∑ m, |w ↑m|)
  --> h4 : nq (fun x => 1.21 ^ x) (fullMps A t) ≤ 4 ^ 2 ∧ nq Nat.cast (fullMps A t) ≤ L
  --> h5 : ∀ (i : Fin kinM), L / ↑t.n * kinS ↑i ≤ 1 / 2;  h6 : L / ↑t.n * ∑ m, |w ↑m| * kinS ↑m ≤ 1e-41
  --> h7 : L / ↑t.n * 1 ≤ 1
  have hK : 60 ≤ L / t.n * (t.n - 1 : ℕ) := by
    rw [Nat.cast_pred (NeZero.pos _), mul_sub, div_mul_cancel₀ _ (NeZero.ne _)]; /-> ⊢ 60 ≤ L - L / ↑t.n * 1 -/ linarith only [h7, h.len]
  rw [op_kinMpo _ _ _ _ (Nat.sub_one_lt (NeZero.ne _)), ← t.vol] at h3
  --> h3 : |fip (fullMps A t) ((dGamma (circ t.n fun k => w0 + ∑ m, w ↑m * geomSymb (L / ↑t.n) (kinS ↑m) t.n (t.n - 1) k)) (fullMps A t)) - L * kinE A l r w0 w| ≤ …
  refine (abs_sub_le _ _ _).trans ((add_le_add (abs_dGamma_le _
    (f := fun _ => 1e-41 + ∑ m : Fin kinM, |w m| * (2e-26 * (1 / (1 + kinS m ^ 2)))) fun k => ?_) h3).trans ?_)
  --> k : ℕ
  --> ⊢ |kinSymb w0 w (khat2 L t.n k) - (w0 + ∑ m, w ↑m * geomSymb (L / ↑t.n) (kinS ↑m) t.n (t.n - 1) k)| ≤ 1e-41 + ∑ m, |w ↑m| * (2e-26 * (1 / (1 + kinS ↑m ^ 2)))
  · grw [abs_sub_comm, kinSymb, sum_range, add_sub_add_left_eq_sub, ← sum_sub_distrib, ← h6, mul_sum, ← sum_add_distrib, abs_sum_le_sum_abs]
    --> ⊢ ∑ i, |w ↑i * geomSymb (L / ↑t.n) (kinS ↑i) t.n (t.n - 1) k - w ↑i * (khat2 L t.n k / (khat2 L t.n k + kinS ↑i ^ 2))| ≤ ∑ x, (L / ↑t.n * (|w ↑x| * kinS ↑x) + |w ↑x| * (2e-26 * (1 / (1 + kinS ↑x ^ 2))))
    gcongr with m
    --> m : Fin kinM;  a✝ : m ∈ univ
    --> ⊢ |w ↑m * geomSymb (L / ↑t.n) (kinS ↑m) t.n (t.n - 1) k - w ↑m * (khat2 L t.n k / (khat2 L t.n k + kinS ↑m ^ 2))| ≤ L / ↑t.n * (|w ↑m| * kinS ↑m) + |w ↑m| * (2e-26 * (1 / (1 + kinS ↑m ^ 2)))
    grw [← mul_sub, abs_mul, abs_geomSymb_sub_le hL (hs m) (h5 m) hK, mul_add, mul_left_comm]
  --> ⊢ fip (fullMps A t) ((dGamma (circ t.n fun x => 1e-41 + ∑ m, |w ↑m| * (2e-26 * (1 / (1 + kinS ↑m ^ 2))))) (fullMps A t)) + L * (1e-41 + 1e-40 * |w0| + 4e-46 * ∑ m, |w ↑m|) ≤ …
  · grw [circ_const, dGamma_smul, dGamma_id, LinearMap.smul_apply, fip_smul_right, ← nq, h4.2]
    --> ⊢ (1e-41 + …) * L + … ≤ …
    simp only [enTiny, sum_range, mul_add |w _|, sum_add_distrib, ← sum_mul]
    --> ⊢ … ≤ L * (1e-40 * (1 + |w0|) + ((∑ m, |w ↑m|) * 4e-46 + ∑ m, |w ↑m| * (2e-26 * (1 / (1 + kinS ↑m ^ 2)))))
    linarith only [hL]

theorem pot_near : ∀ᶠ t in cuts L,
    |fip (fullMps A t) (wmul (mpoPoly (L / t.n) t.n t.n) (fullMps A t)) - L * potE A l r| ≤ L * 2e-21 := by
  obtain ⟨N, N', γ, P, ϱ, hC, h0, h1⟩ := h.crude
  --> N N' : Matrix D D ℝ;  γ P ϱ : ℝ;  hC : Crude A N N' l r γ P ϱ;  h0 : ϱ ≤ 1e9
  --> h1 : ↑(Fintype.card D) ^ 2 * (P + 1) * Real.exp (-γ * L) * ϱ ^ 2 ≤ 1e-48
  have hs (j) (m : Fin kerM) : 1 ≤ kerS (j + 1) m := le_trans (by simp) (le_kerS h.ker _ m.2)
  have hr (j m) := sub_lind_res hC.stat (one_pos.trans_le (hs j m))
  --> hr : ∀ (j : ℕ) (m : Fin kerM) (F : Matrix D D ℝ), kerS (j + 1) ↑m • (res A (kerS (j + 1) ↑m)) F - (lind A A) ((res A (kerS (j + 1) ↑m)) F) = F
  let H := potMpo (fun m : Fin kerM => kerS 1 m) (fun m : Fin kerM => kerS 2 m) (fun m : Fin kerM => kerS 3 m) (fun m => kerW1 m)
    (.of fun i j => kerW2 i j) (.of fun i j => kerW3 i j) fun m => kerW4 m
  let X (β) := res A (kerS 1 β) (kerW1 β • leg A 1 1 r)
  obtain ⟨e, h2, h3⟩ := hC.mean (H := H) (lev := Sum.elim (Sum.elim 0 1) 2) (n := 2)
    (X := Sum.elim (Sum.elim (X ·) (nextEnv A 2 kerW2 X ·)) (nextEnv A 3 kerW3 (nextEnv A 2 kerW2 X) ·))
    (by have (m : Fin kerM) := h.size.1 m m.2; simp only [sum_range] at this; /-> this : ∀ (m : Fin kerM), |kerW1 ↑m| ≤ kerS 1 ↑m ∧ ∑ i, |kerW2 ↑m ↑i| ≤ kerS 2 ↑m ∧ ∑ i, |kerW3 ↑m ↑i| ≤ kerS 3 ↑m  ⊢ Graded H (0 ⊕ᵥ 1 ⊕ᵥ 2) 2 -/ constructor <;> simp [H, potMpo, xiMpo, hs, ← two_mul, ← mul_sum, this])
    (by rintro ((α | α) | α) <;> refine (hr _ α _).trans ?_ <;> simp [src, H, potMpo, xiMpo, leg_apply, sum_range]) h.pos.le
  --> e : ℝ
  --> h2 : Tendsto (fun t => fip (fullMps A t) ((H.op t.b t.n (t.n - 1)) (fullMps A t))) (cuts L) (𝓝 (L * e))
  --> h3 : |e - (l * out H A (((fun x => X ↑x) ⊕ᵥ fun x => nextEnv A 2 kerW2 X ↑x) ⊕ᵥ fun x => nextEnv A 3 kerW3 (nextEnv A 2 kerW2 X) ↑x) r).trace| ≤ ↑(Fintype.card D) ^ 2 * ((P + 1) * Real.exp (-γ * L) * ϱ * (200 * ϱ) ^ (2 + 1) * (|H.w0| + ∑ α, (|H.lp α| + |H.lm α|)))
  rw [show trace _ = potE A l r by simp [out, H, potMpo, xiMpo, leg_apply, potE, X, mul_sum, mul_add, sum_range]] at h3
  --> h3 : |e - potE A l r| ≤ …
  refine (near_of_tendsto (ε' := 2e-21) h.pos h2 h3 ?_).mono fun t h => ?_
  --> ⊢ ↑(Fintype.card D) ^ 2 * ((P + 1) * Real.exp (-γ * L) * ϱ * (200 * ϱ) ^ (2 + 1) * (|H.w0| + ∑ α, (|H.lp α| + |H.lm α|))) < 2e-21
  · have := hC.nonneg
    --> this : 0 ≤ P
    have := hC.one_le
    --> this : 1 ≤ ϱ
    grw [show |H.w0| + _ ≤ 2 * 100 by simpa [H, potMpo, xiMpo, ← two_mul, ← mul_sum, sum_range] using h.size.2.1]
    --> ⊢ ↑(Fintype.card D) ^ 2 * ((P + 1) * Real.exp (-γ * L) * ϱ * (200 * ϱ) ^ (2 + 1) * (2 * 100)) < 2e-21
    linarith only [mul_le_mul h1 (pow_le_pow_left₀ (by positivity) h0 2) (by positivity) (by positivity)]
  --> t : Cut L
  --> h : |fip (fullMps A t) ((H.op t.b t.n (t.n - 1)) (fullMps A t)) - L * potE A l r| ≤ L * 2e-21
  · rw [op_potMpo _ _ _ _ _ _ _ _ (Nat.sub_one_lt (NeZero.ne _)), ← t.vol, Nat.sub_one_add_one (NeZero.ne _)] at h
    --> h : |fip (fullMps A t) ((wmul ((L / ↑t.n) ^ 2 • ∑ x, ∑ d3 ∈ range t.n, ∑ d2 ∈ range t.n, ∑ d1 ∈ range t.n, (if d3 + d2 + d1 + 4 ≤ t.n then ∑ i, kerW4 ↑i * ((1 - L / ↑t.n * kerS 3 ↑i) ^ d3 * ∑ j, of (fun i j => kerW3 ↑i ↑j) i j * ((1 - L / ↑t.n * kerS 2 ↑j) ^ d2 * ∑ k, of (fun i j => kerW2 ↑i ↑j) j k * ((1 - L / ↑t.n * kerS 1 ↑k) ^ d1 * kerW1 ↑k))) else 0) • legs x d3 d2 d1)) (fullMps A t)) - L * potE A l r| ≤ L * 2e-21
    simpa only [mpoPoly, mpoCoef, sum_range (n := kerM), of_apply] using h

theorem ham_near : ∀ᶠ t in cuts L, ∀ J, ‖potPoly L J - mpoPoly (L / t.n) t.n t.n‖ ≤ 3e-21 * √L → ∀ E, |E| ≤ 1 →
    |fip (fullMps A t) (ham L t.n disp J (fullMps A t) - (E * L) • fullMps A t) - L * (lineE A l r - E)| ≤ L * 2.8e-19 := by
  obtain ⟨_, _, _, hR, -, -, h1⟩ := h.reg
  --> hR : Regular L A w✝² w✝¹ w✝;  h1 : w✝ < 2
  filter_upwards [kin_id_le hR h1, h.moments, h.kin_near kinW0 kinW, h.pot_near, h.norm_sq, h.norm] with t h1 h2 h3 h4 h5 h6 J hJ E hE
  --> t : Cut L;  h1 : fip (fullMps A t) ((kin L t.n id) (fullMps A t)) ≤ L * 2 ^ 2
  --> h2 : nq (fun x => 1.21 ^ x) (fullMps A t) ≤ 4 ^ 2 ∧ nq Nat.cast (fullMps A t) ≤ L
  --> h3 : |fip (fullMps A t) ((kin L t.n (kinSymb kinW0 kinW)) (fullMps A t)) - L * kinE A l r kinW0 kinW| ≤ L * (1e-40 * (1 + |kinW0|) + ∑ m ∈ range kinM, |kinW m| * enTiny m)
  --> h4 : |fip (fullMps A t) ((wmul (mpoPoly (L / ↑t.n) t.n t.n)) (fullMps A t)) - L * potE A l r| ≤ L * 2e-21
  --> h5 : |‖fullMps A t‖ ^ 2 - 1| ≤ 1e-40;  h6 : |‖fullMps A t‖ - 1| ≤ 1e-6
  --> J : Matrix (ZMod t.n) (ZMod t.n) ℝ;  hJ : ‖potPoly L J - mpoPoly (L / ↑t.n) t.n t.n‖ ≤ 3e-21 * √L
  --> E : ℝ;  hE : |E| ≤ 1
  generalize fullMps A t = ψ at *
  --> ψ : Fock (ZMod t.n);  h1 : fip ψ ((kin L t.n id) ψ) ≤ L * 2 ^ 2
  --> h2 : nq (fun x => 1.21 ^ x) ψ ≤ 4 ^ 2 ∧ nq Nat.cast ψ ≤ L
  --> h3 : |fip ψ ((kin L t.n (kinSymb kinW0 kinW)) ψ) - L * kinE A l r kinW0 kinW| ≤ …
  --> h4 : |fip ψ ((wmul (mpoPoly (L / ↑t.n) t.n t.n)) ψ) - L * potE A l r| ≤ L * 2e-21
  --> h5 : |‖ψ‖ ^ 2 - 1| ≤ 1e-40;  h6 : |‖ψ‖ - 1| ≤ 1e-6
  --> ⊢ |fip ψ ((ham L t.n disp J) ψ - (E * L) • ψ) - L * (lineE A l r - E)| ≤ L * 28e-20
  have hL := h.pos
  --> hL : 0 < L
  have h7 : |fip ψ (kin L t.n disp ψ) - fip ψ (kin L t.n (kinSymb kinW0 kinW) ψ)| ≤ fip ψ (kin L t.n (fun u => 1e-24 * (1 + id u)) ψ) :=
    abs_dGamma_le ψ fun k => abs_disp_sub_dispM h.ker (sq_nonneg _)
  grw [kin_const_mul, kin_add, kin_const, one_smul, LinearMap.smul_apply, LinearMap.add_apply, fip_smul_right, fip_add_right, h1, ← nq, h2.2] at h7
  --> h7 : |fip ψ ((kin L t.n disp) ψ) - fip ψ ((kin L t.n (kinSymb kinW0 kinW)) ψ)| ≤ 1e-24 * (L + L * 2 ^ 2)
  have h8 := abs_fip_le ψ (wmul (potPoly L J - mpoPoly (L / t.n) t.n t.n) ψ)
  --> h8 : |fip ψ ((wmul (potPoly L J - mpoPoly (L / ↑t.n) t.n t.n)) ψ)| ≤ ‖ψ‖ * ‖(wmul (potPoly L J - mpoPoly (L / ↑t.n) t.n t.n)) ψ‖
  grw [norm_wmul_le_exp ψ ((isHomogeneous_potPoly L J).sub (isHomogeneous_mpoPoly ..)) (ρ := 1.21) (by norm_num), h2.1, hJ,
    ← show 0.17 ≤ Real.log 1.21 from le_trans (by norm_num) (Real.one_sub_inv_le_log_of_pos (by norm_num)),
    show √L ≤ L / 12 from (Real.sqrt_le_left (by positivity)).2 (by nlinarith only [h.len]),
    sub_le_iff_le_add.1 (le_of_abs_le h6), Real.sqrt_sq zero_le_four, map_sub, LinearMap.sub_apply, fip_sub_right] at h8
  --> h8 : |fip ψ ((wmul (potPoly L J)) ψ) - fip ψ ((wmul (mpoPoly (L / ↑t.n) t.n t.n)) ψ)| ≤ (1e-6 + 1) * (0.45 * (1.21 ^ 2 + 4 * 1.21 + 11) / 0.17 ^ 2 * (3e-21 * (L / 12)) * 4)
  grw [h.size.2.2.1] at h3
  --> h3 : |fip ψ ((kin L t.n (kinSymb kinW0 kinW)) ψ) - L * kinE A l r kinW0 kinW| ≤ L * 1e-21
  replace h5 : |E * L * (‖ψ‖ ^ 2 - 1)| ≤ 1 * L * 1e-40 := by grw [abs_mul, abs_mul, h5, hE, abs_of_pos hL]
  rw [fip_sub_right, fip_smul_right, fip_self_eq_norm_sq, ham, LinearMap.add_apply, fip_add_right, pot_eq_wmul, lineE]
  --> ⊢ |fip ψ ((kin L t.n disp) ψ) + fip ψ ((wmul (potPoly L J)) ψ) - E * L * ‖ψ‖ ^ 2 - L * (kinE A l r kinW0 kinW + potE A l r - E)| ≤ L * 28e-20
  refine le_of_eq_of_le (congrArg _ (by ring)) ((norm_sub_le_of_le (E := ℝ)
    (norm_add_le_of_le (norm_add_le_of_le h3 h4) (norm_add_le_of_le h7 h8)) h5).trans (by norm_num; /-> ⊢ L * (1 / 1000000000000000000000) + L * (1 / 500000000000000000000) + (1 / 1000000000000000000000000 * (L + L * 4) + 1000001 / 1000000 * (1557369 / 5780 * (3 / 1000000000000000000000 * (L / 12)) * 4)) + L * (1 / 10000000000000000000000000000000000000000) ≤ L * (7 / 25000000000000000000) -/ linarith only [hL]))

end Setup
end
end Phi.En
end

section -- Fk.Wave
/-! The Schrödinger representation: `wave · p` is the Wick-ordered polynomial `:p:` in `L²(gauss 1)`. -/

namespace Phi.Fk
open MeasureTheory ProbabilityTheory MvPolynomial Matrix Phi.Fock Phi.Gauss
noncomputable section

variable {ι : Type}

@[elab_as_elim]
theorem ind2 {P : Fock ι → Prop} (p : Fock ι) (one : P 1) (smul : ∀ (c : ℝ) p, P p → P (c • p))
    (add : ∀ p q, P p → P q → P (p + q)) (X_mul : ∀ i p, P p → (∀ j, P (pderiv j p)) → P (X i * p)) : P p := by
  induction p using MvPolynomial.induction_on' with
  --> p q : MvPolynomial ι ℝ;  hp : P p;  hq : P q  ⊢ P (p + q)
  | add p q hp hq => exact add _ _ hp hq
  | monomial α c =>
    --> α : ι →₀ ℕ;  c : ℝ  ⊢ P ((monomial α) c)
    induction α using WellFoundedLT.induction generalizing c with | _ α ih
    --> ih : ∀ y < α, ∀ (c : ℝ), P ((monomial y) c)
    obtain rfl | h := eq_or_ne α 0
    --> ih : ∀ y < 0, ∀ (c : ℝ), P ((monomial y) c)  ⊢ P ((monomial 0) c)
    · rw [monomial_zero', C_eq_smul_one]; /-> ⊢ P (c • 1) -/ exact smul _ _ one
    --> h : α ≠ 0
    obtain ⟨i, hi⟩ := Finsupp.ne_iff.1 h
    --> i : ι;  hi : α i ≠ 0 i
    obtain ⟨β, rfl⟩ := exists_add_of_le (Finsupp.single_le_iff.2 (Nat.one_le_iff_ne_zero.2 hi))
    --> β : ι →₀ ℕ;  ih : ∀ y < (fun₀ | i => 1) + β, ∀ (c : ℝ), P ((monomial y) c)
    --> h : (fun₀ | i => 1) + β ≠ 0;  hi : ((fun₀ | i => 1) + β) i ≠ 0 i
    --> ⊢ P ((monomial ((fun₀ | i => 1) + β)) c)
    have hβ : β < Finsupp.single i 1 + β := lt_add_of_pos_left _ (pos_iff_ne_zero.2 (by simp))
    rw [monomial_single_add, pow_one]
    --> ⊢ P (X i * (monomial β) c)
    exact X_mul _ _ (ih _ hβ _) fun j => by rw [pderiv_monomial]; /-> j : ι  ⊢ P ((monomial (β - fun₀ | j => 1)) (c * ↑(β j))) -/ exact ih _ (tsub_le_self.trans_lt hβ) _

def herm (t : ℝ) : ℕ → ℝ
  | 0 => 1
  | 1 => t
  | k + 2 => t * herm t (k + 1) - (k + 1) * herm t k

theorem herm_succ (t : ℝ) (k : ℕ) : herm t (k + 1) = t * herm t k - k * herm t (k - 1) := by
  cases k <;> simp [herm]

variable [Fintype ι] (x v : ι → ℝ) (p q : Fock ι)

def wave (x : ι → ℝ) : Fock ι →ₗ[ℝ] ℝ := (basisMonomials ι ℝ).constr ℝ fun α => ∏ i, herm (x i) (α i)

theorem wave_monomial (α : ι →₀ ℕ) (c : ℝ) : wave x (monomial α c) = c * ∏ i, herm (x i) (α i) := by
  have : monomial α c = c • basisMonomials ι ℝ α := by simp [smul_monomial]
  rw [this, map_smul, wave, Module.Basis.constr_basis, smul_eq_mul]

/-- The wave function of `p`. -/
def wf (p : Fock ι) (x : ι → ℝ) : ℝ := wave x p

@[simp] theorem wf_one : wf 1 x = 1 := by rw [wf, MvPolynomial.one_def, wave_monomial]; /-> ⊢ 1 * ∏ i, herm (x i) (0 i) = 1 -/ simp [herm]

@[simp] theorem wf_zero : wf 0 x = 0 := map_zero _

@[simp] theorem wf_add : wf (p + q) x = wf p x + wf q x := map_add ..

@[simp] theorem wf_smul (c : ℝ) : wf (c • p) x = c * wf p x := (wave x).map_smul ..

@[simp] theorem wf_sum {α : Type} (s : Finset α) (p : α → Fock ι) : wf (∑ a ∈ s, p a) x = ∑ a ∈ s, wf (p a) x :=
  map_sum ..

theorem wf_X_mul (i : ι) : wf (X i * p) x = x i * wf p x - wf (pderiv i p) x := by
  classical
  induction p using MvPolynomial.induction_on' with
  --> p q : MvPolynomial ι ℝ;  hp : wf (X i * p) x = x i * wf p x - wf ((pderiv i) p) x
  --> hq : wf (X i * q) x = x i * wf q x - wf ((pderiv i) q) x
  --> ⊢ wf (X i * (p + q)) x = x i * wf (p + q) x - wf ((pderiv i) (p + q)) x
  | add p q hp hq => simp only [mul_add, map_add, wf_add, hp, hq]; /-> ⊢ x i * wf p x - wf ((pderiv i) p) x + (x i * wf q x - wf ((pderiv i) q) x) = x i * wf p x + x i * wf q x - (wf ((pderiv i) p) x + wf ((pderiv i) q) x) -/ ring
  | monomial α c =>
    --> α : ι →₀ ℕ;  c : ℝ
    --> ⊢ wf (X i * (monomial α) c) x = x i * wf ((monomial α) c) x - wf ((pderiv i) ((monomial α) c)) x
    have key (β : ι →₀ ℕ) (h : ∀ j ≠ i, β j = α j) :
        ∏ j, herm (x j) (β j) = herm (x i) (β i) * ∏ j ∈ {i}ᶜ, herm (x j) (α j) := by
      rw [Fintype.prod_eq_mul_prod_compl i]
      --> ⊢ herm (x i) (β i) * ∏ i ∈ {i}ᶜ, herm (x i) (β i) = herm (x i) (β i) * ∏ j ∈ {i}ᶜ, herm (x j) (α j)
      exact congrArg _ (Finset.prod_congr rfl fun j hj => by rw [h j (by simpa using hj)])
    rw [mul_comm, X, monomial_mul, pderiv_monomial]
    --> ⊢ wf ((monomial (α + fun₀ | i => 1)) (c * 1)) x = x i * wf ((monomial α) c) x - wf ((monomial (α - fun₀ | i => 1)) (c * ↑(α i))) x
    simp only [wf, wave_monomial]
    --> ⊢ c * 1 * ∏ i_1, herm (x i_1) ((α + fun₀ | i => 1) i_1) = x i * (c * ∏ i, herm (x i) (α i)) - c * ↑(α i) * ∏ i_1, herm (x i_1) ((α - fun₀ | i => 1) i_1)
    rw [key _ (by simp +contextual), key α (by simp), key _ (by simp +contextual)]
    --> ⊢ c * 1 * (herm (x i) ((α + fun₀ | i => 1) i) * ∏ j ∈ {i}ᶜ, herm (x j) (α j)) = x i * (c * (herm (x i) (α i) * ∏ j ∈ {i}ᶜ, herm (x j) (α j))) - c * ↑(α i) * (herm (x i) ((α - fun₀ | i => 1) i) * ∏ j ∈ {i}ᶜ, herm (x j) (α j))
    simp only [Finsupp.add_apply, Finsupp.tsub_apply, Finsupp.single_eq_same, herm_succ]
    --> ⊢ c * 1 * ((x i * herm (x i) (α i) - ↑(α i) * herm (x i) (α i - 1)) * ∏ j ∈ {i}ᶜ, herm (x j) (α j)) = … - c * ↑(α i) * (herm (x i) (α i - 1) * ∏ j ∈ {i}ᶜ, herm (x j) (α j))
    ring

theorem wf_ann : wf (ann v p) x = ∑ i, v i * wf (pderiv i p) x := by simp [ann_apply]

theorem wf_lin_mul : wf (lin v * p) x = v ⬝ᵥ x * wf p x - wf (ann v p) x := by
  simp [lin_def, Finset.sum_mul, wf_X_mul, wf_ann, dotProduct, mul_sub, mul_assoc]

theorem wf_lin_pow : wf (lin v ^ 4) x = Problem.wick (v ⬝ᵥ v) (v ⬝ᵥ x) := by
  rw [show lin v ^ 4 = lin v * (lin v * (lin v * (lin v * 1))) by ring]
  --> ⊢ wf (lin v * (lin v * (lin v * (lin v * 1)))) x = Problem.wick (v ⬝ᵥ v) (v ⬝ᵥ x)
  simp only [wf_add, wf_smul, wf_zero, wf_one, wf_lin_mul, ann_lin_mul, map_add, map_smul, map_zero, ann_one, Problem.wick]
  ring

theorem wf_wmul : wf (wmul p q) x = wf p x * wf q x := by
  induction p using ind2 with
  | X_mul i p hp hd =>
    --> i : ι;  hp : wf ((wmul p) q) x = wf p x * wf q x
    --> hd : ∀ (j : ι), wf ((wmul ((pderiv j) p)) q) x = wf ((pderiv j) p) x * wf q x
    --> ⊢ wf ((wmul (X i * p)) q) x = wf (X i * p) x * wf q x
    rw [wmul_X_mul', sub_eq_add_neg, ← neg_one_smul ℝ]
    --> ⊢ wf ((wmul (X i)) ((wmul p) q) + -1 • (wmul ((pderiv i) p)) q) x = wf (X i * p) x * wf q x
    simp only [wmul_X, wf_add, wf_smul, wf_X_mul, hp, hd]; /-> ⊢ x i * (wf p x * wf q x) - wf ((pderiv i) ((wmul p) q)) x + wf ((pderiv i) ((wmul p) q)) x + -1 * (wf ((pderiv i) p) x * wf q x) = (x i * wf p x - wf ((pderiv i) p) x) * wf q x -/ ring
  | _ => simp [*, add_mul, mul_assoc]
theorem exists_wf_eq_eval : ∃ q : Fock ι, ∀ x, wf q x = eval x p := by
  induction p using Fock.ind with
  --> ⊢ ∃ q, ∀ (x : ι → ℝ), wf q x = (eval x) 1
  | one => exact ⟨1, by simp⟩
  --> c : ℝ;  hp : ∃ q, ∀ (x : ι → ℝ), wf q x = (eval x) p  ⊢ ∃ q, ∀ (x : ι → ℝ), wf q x = (eval x) (c • p)
  | smul c p hp => obtain ⟨q, h⟩ := hp; /-> q : Fock ι;  h : ∀ (x : ι → ℝ), wf q x = (eval x) p -/ exact ⟨c • q, by simp [h]⟩
  --> r : Fock ι;  hp : ∃ q, ∀ (x : ι → ℝ), wf q x = (eval x) p
  --> hr : ∃ q, ∀ (x : ι → ℝ), wf q x = (eval x) r  ⊢ ∃ q, ∀ (x : ι → ℝ), wf q x = (eval x) (p + r)
  | add p r hp hr => obtain ⟨q, h⟩ := hp; obtain ⟨s, h'⟩ := hr; /-> q : Fock ι;  h : ∀ (x : ι → ℝ), wf q x = (eval x) p;  s : Fock ι;  h' : ∀ (x : ι → ℝ), wf s x = (eval x) r -/ exact ⟨q + s, by simp [h, h']⟩
  --> i : ι;  hp : ∃ q, ∀ (x : ι → ℝ), wf q x = (eval x) p
  --> ⊢ ∃ q, ∀ (x : ι → ℝ), wf q x = (eval x) (X i * p)
  | X_mul i p hp => obtain ⟨q, h⟩ := hp; exact ⟨X i * q + pderiv i q, by simp [wf_X_mul, h]⟩

@[fun_prop] theorem tame_wf : Tame fun x => wf p x := by
  induction p using ind2 with
  --> i : ι;  hp : Tame fun x => wf p x;  hd : ∀ (j : ι), Tame fun x => wf ((pderiv j) p) x
  --> ⊢ Tame fun x => wf (X i * p) x
  | X_mul i p hp hd => have := hd i; simp only [wf_X_mul]; /-> this : Tame fun x => wf ((pderiv i) p) x  ⊢ Tame fun x => x i * wf p x - wf ((pderiv i) p) x -/ fun_prop
  | _ => simp only [wf_one, wf_add, wf_smul]; fun_prop

theorem hasDerivAt_wf : HasDerivAt (fun t : ℝ => wf p (x + t • v)) (wf (ann v p) x) 0 := by
  induction p using ind2 with
  --> ⊢ HasDerivAt (fun t => wf 1 (x + t • v)) (wf ((ann v) 1) x) 0
  | one => simpa using hasDerivAt_const (0 : ℝ) (1 : ℝ)
  --> c : ℝ;  hp : HasDerivAt (fun t => wf p (x + t • v)) (wf ((ann v) p) x) 0
  --> ⊢ HasDerivAt (fun t => wf (c • p) (x + t • v)) (wf ((ann v) (c • p)) x) 0
  | smul c p hp => simpa using hp.const_mul c
  --> q : Fock ι;  hp : HasDerivAt (fun t => wf p (x + t • v)) (wf ((ann v) p) x) 0
  --> hq : HasDerivAt (fun t => wf q (x + t • v)) (wf ((ann v) q) x) 0
  --> ⊢ HasDerivAt (fun t => wf (p + q) (x + t • v)) (wf ((ann v) (p + q)) x) 0
  | add p q hp hq => simpa using hp.fun_add hq
  | X_mul i p hp hd =>
    --> i : ι;  hp : HasDerivAt (fun t => wf p (x + t • v)) (wf ((ann v) p) x) 0
    --> hd : ∀ (j : ι), HasDerivAt (fun t => wf ((pderiv j) p) (x + t • v)) (wf ((ann v) ((pderiv j) p)) x) 0
    --> ⊢ HasDerivAt (fun t => wf (X i * p) (x + t • v)) (wf ((ann v) (X i * p)) x) 0
    simp only [wf_X_mul]
    --> ⊢ HasDerivAt (fun t => (x + t • v) i * wf p (x + t • v) - wf ((pderiv i) p) (x + t • v)) (wf ((ann v) (X i * p)) x) 0
    refine ((((hasDerivAt_mul_const (v i)).const_add (x i)).fun_mul hp).fun_sub (hd i)).congr_deriv ?_
    --> ⊢ v i * wf p (x + 0 • v) + (x i + 0 * v i) * wf ((ann v) p) x - wf ((ann v) ((pderiv i) p)) x = wf ((ann v) (X i * p)) x
    simp [ann_X_mul, wf_X_mul, pderiv_ann]; /-> ⊢ v i * wf p x + x i * wf ((ann v) p) x - wf ((ann v) ((pderiv i) p)) x = x i * wf ((ann v) p) x - wf ((ann v) ((pderiv i) p)) x + v i * wf p x -/ ring

variable [DecidableEq ι]

/-- Closes integrability goals for tame functions. -/
scoped macro "tame_int" : tactic => `(tactic| exact Tame.integrable (by fun_prop))

theorem integral_wf_add {R C : Matrix ι ι ℝ} (hC : C.PosSemidef) (h : R * Rᵀ + C = 1) :
    ∫ z, wf p (R *ᵥ x + z) ∂gauss C = wf (gamma Rᵀ p) x := by
  induction p using ind2 with
  --> ⊢ ∫ (z : ι → ℝ), wf 1 (R *ᵥ x + z) ∂gauss C = wf ((gamma Rᵀ) 1) x
  | one => simp
  --> c : ℝ;  hp : ∫ (z : ι → ℝ), wf p (R *ᵥ x + z) ∂gauss C = wf ((gamma Rᵀ) p) x
  --> ⊢ ∫ (z : ι → ℝ), wf (c • p) (R *ᵥ x + z) ∂gauss C = wf ((gamma Rᵀ) (c • p)) x
  | smul c p hp => simp [integral_const_mul, hp]
  --> q : Fock ι;  hp : ∫ (z : ι → ℝ), wf p (R *ᵥ x + z) ∂gauss C = wf ((gamma Rᵀ) p) x
  --> hq : ∫ (z : ι → ℝ), wf q (R *ᵥ x + z) ∂gauss C = wf ((gamma Rᵀ) q) x
  --> ⊢ ∫ (z : ι → ℝ), wf (p + q) (R *ᵥ x + z) ∂gauss C = wf ((gamma Rᵀ) (p + q)) x
  | add p q hp hq => simp (disch := tame_int) only [wf_add, map_add, integral_add, hp, hq]
  | X_mul i p hp hd =>
    --> i : ι;  hp : ∫ (z : ι → ℝ), wf p (R *ᵥ x + z) ∂gauss C = wf ((gamma Rᵀ) p) x
    --> hd : ∀ (j : ι), ∫ (z : ι → ℝ), wf ((pderiv j) p) (R *ᵥ x + z) ∂gauss C = wf ((gamma Rᵀ) ((pderiv j) p)) x
    --> ⊢ ∫ (z : ι → ℝ), wf (X i * p) (R *ᵥ x + z) ∂gauss C = wf ((gamma Rᵀ) (X i * p)) x
    have h1 := stein_eval hC i (F := fun z => wf p (R *ᵥ x + z)) (F' := fun z => wf (ann (C i) p) (R *ᵥ x + z))
      (by fun_prop) (by fun_prop) fun z => by
        --> z : ι → ℝ
        --> ⊢ HasDerivAt (fun t => wf p (R *ᵥ x + fun y => z y + t * C i y)) (wf ((ann (C i)) p) (R *ᵥ x + z)) 0
        have := hasDerivAt_wf (R *ᵥ x + z) (C i) p
        --> this : HasDerivAt (fun t => wf p (R *ᵥ x + z + t • C i)) (wf ((ann (C i)) p) (R *ᵥ x + z)) 0
        simp only [add_assoc] at this
        --> this : HasDerivAt (fun t => wf p (R *ᵥ x + (z + t • C i))) (wf ((ann (C i)) p) (R *ᵥ x + z)) 0
        exact this
    --> h1 : ∫ (φ : ι → ℝ), φ i * wf p (R *ᵥ x + φ) ∂gauss C = ∫ (φ : ι → ℝ), wf ((ann (C i)) p) (R *ᵥ x + φ) ∂gauss C
    have h2 : R i ᵥ* Rᵀ = (1 - C) i := by rw [← h, add_sub_cancel_right]; /-> ⊢ R i ᵥ* Rᵀ = (R * Rᵀ) i -/ rfl
    simp (disch := tame_int) only [wf_X_mul, Pi.add_apply, add_mul, integral_sub, integral_add, integral_const_mul, h1,
      wf_ann, map_mul, gamma_X, wf_lin_mul _ _ (gamma _ _), transpose_transpose]
    --> ⊢ (R *ᵥ x) i * ∫ (a : ι → ℝ), wf p (R *ᵥ x + a) ∂gauss C + ∫ (φ : ι → ℝ), ∑ i_1, C i i_1 * wf ((pderiv i_1) p) (R *ᵥ x + φ) ∂gauss C - ∫ (a : ι → ℝ), wf ((pderiv i) p) (R *ᵥ x + a) ∂gauss C = R i ⬝ᵥ x * wf ((gamma Rᵀ) p) x - ∑ i_1, R i i_1 * wf ((pderiv i_1) ((gamma Rᵀ) p)) x
    rw [integral_finsetSum _ fun _ _ => by tame_int, ← wf_ann, ann_gamma, h2]
    --> ⊢ … + ∑ i_1, ∫ (a : ι → ℝ), C i i_1 * wf ((pderiv i_1) p) (R *ᵥ x + a) ∂gauss C - … = R i ⬝ᵥ x * wf ((gamma Rᵀ) p) x - wf ((gamma Rᵀ) ((ann ((1 - C) i)) p)) x
    simp [integral_const_mul, hp, hd, ann_apply, sub_mul, one_apply, mulVec]
    --> ⊢ (fun j => R i j) ⬝ᵥ x * wf ((gamma Rᵀ) p) x + ∑ x_1, C i x_1 * wf ((gamma Rᵀ) ((pderiv x_1) p)) x - wf ((gamma Rᵀ) ((pderiv i) p)) x = R i ⬝ᵥ x * wf ((gamma Rᵀ) p) x - (wf ((gamma Rᵀ) ((pderiv i) p)) x - ∑ x_1, C i x_1 * wf ((gamma Rᵀ) ((pderiv x_1) p)) x)
    ring

theorem wf_gamma {R : Matrix ι ι ℝ} (h : R * Rᵀ = 1) : wf (gamma Rᵀ p) x = wf p (R *ᵥ x) := by
  simpa using (integral_wf_add x p (R := R) .zero (by simpa)).symm

theorem integral_wf_mul : ∫ x, wf p x * wf q x ∂gauss 1 = fip p q := by
  induction p using ind2 generalizing q with
  | one =>
    --> ⊢ ∫ (x : ι → ℝ), wf 1 x * wf q x ∂gauss 1 = fip 1 q
    have : wf (gamma (0 : Matrix ι ι ℝ) q) 0 = constantCoeff q := by
      induction q using Fock.ind <;> simp [*, show ∀ i, (0 : Matrix ι ι ℝ) i = 0 from fun _ => rfl]
    simpa [this, fip_one_left, constantCoeff_eq] using integral_wf_add 0 q (R := 0) .one (by simp)
  --> c : ℝ;  hp : ∀ (q : Fock ι), ∫ (x : ι → ℝ), wf p x * wf q x ∂gauss 1 = fip p q
  --> ⊢ ∫ (x : ι → ℝ), wf (c • p) x * wf q x ∂gauss 1 = fip (c • p) q
  | smul c p hp => simp only [wf_smul, mul_assoc, integral_const_mul, hp, fip_smul_left]
  --> r : Fock ι;  hp : ∀ (q : Fock ι), ∫ (x : ι → ℝ), wf p x * wf q x ∂gauss 1 = fip p q
  --> hr : ∀ (q : Fock ι), ∫ (x : ι → ℝ), wf r x * wf q x ∂gauss 1 = fip r q
  --> ⊢ ∫ (x : ι → ℝ), wf (p + r) x * wf q x ∂gauss 1 = fip (p + r) q
  | add p r hp hr => simp (disch := tame_int) only [wf_add, add_mul, integral_add, hp, hr, fip_add_left]
  | X_mul i p hp hd =>
    --> i : ι;  hp : ∀ (q : Fock ι), ∫ (x : ι → ℝ), wf p x * wf q x ∂gauss 1 = fip p q
    --> hd : ∀ (j : ι) (q : Fock ι), ∫ (x : ι → ℝ), wf ((pderiv j) p) x * wf q x ∂gauss 1 = fip ((pderiv j) p) q
    --> ⊢ ∫ (x : ι → ℝ), wf (X i * p) x * wf q x ∂gauss 1 = fip (X i * p) q
    have (x : ι → ℝ) : wf (X i * p) x * wf q x = wf p x * wf (X i * q + pderiv i q) x - wf (pderiv i p) x * wf q x := by
      simp only [wf_add, wf_X_mul]; /-> ⊢ (x i * wf p x - wf ((pderiv i) p) x) * wf q x = wf p x * (x i * wf q x - wf ((pderiv i) q) x + wf ((pderiv i) q) x) - wf ((pderiv i) p) x * wf q x -/ ring
    simp (disch := tame_int) only [this, integral_sub, hp, hd, fip_add_right, fip_X_mul_right, fip_X_mul_left,
      add_sub_cancel_left]

theorem integral_wf_sq : ∫ x, wf p x ^ 2 ∂gauss 1 = fip p p := by simp only [sq, integral_wf_mul]

end
end Phi.Fk
end

section -- Fk.Dense
/-! Polynomials are dense in `L²(gauss 1)`. The Ornstein-Uhlenbeck operator `ou R` extends `gamma R`. -/

namespace Phi.Fk
open MeasureTheory ProbabilityTheory Filter Topology Real Matrix Phi.Fock Phi.Gauss
noncomputable section

section
variable {Ω Ω' : Type} [MeasurableSpace Ω] [MeasurableSpace Ω'] {μ : Measure Ω} {ν : Measure Ω'}
  {f g : ℕ → Ω → ℝ} {F G : Ω → ℝ}

structure L2Lim (μ : Measure Ω) (f : ℕ → Ω → ℝ) (F : Ω → ℝ) : Prop where
  seq : ∀ k, MemLp (f k) 2 μ
  mem : MemLp F 2 μ
  lim : Tendsto (fun k => (seq k).toLp _) atTop (𝓝 (mem.toLp F))

theorem inner_toLp (hF : MemLp F 2 μ) (hG : MemLp G 2 μ) : inner ℝ (hF.toLp F) (hG.toLp G) = ∫ x, F x * G x ∂μ := by
  refine integral_congr_ae ?_
  --> ⊢ (fun a => inner ℝ (↑↑(MemLp.toLp F hF) a) (↑↑(MemLp.toLp G hG) a)) =ᵐ[μ] fun x => F x * G x
  filter_upwards [hF.coeFn_toLp, hG.coeFn_toLp] with x h1 h2
  --> x : Ω;  h1 : ↑↑(MemLp.toLp F hF) x = F x;  h2 : ↑↑(MemLp.toLp G hG) x = G x
  --> ⊢ inner ℝ (↑↑(MemLp.toLp F hF) x) (↑↑(MemLp.toLp G hG) x) = F x * G x
  simp [h1, h2, mul_comm]

theorem L2Lim.integral_mul (hf : L2Lim μ f F) (hg : L2Lim μ g G) :
    Tendsto (fun k => ∫ x, f k x * g k x ∂μ) atTop (𝓝 (∫ x, F x * G x ∂μ)) := by
  simpa only [inner_toLp] using hf.lim.inner (𝕜 := ℝ) hg.lim

theorem L2Lim.comp (hf : L2Lim μ f F) {T : Ω' → Ω} (hT : MeasurePreserving T ν μ) :
    L2Lim ν (fun k x => f k (T x)) fun x => F (T x) :=
  ⟨fun k => (hf.seq k).comp_measurePreserving hT, hf.mem.comp_measurePreserving hT,
    ((Lp.isometry_compMeasurePreserving hT).continuous.tendsto _).comp hf.lim⟩

theorem L2Lim.sum {α : Type} {f : α → ℕ → Ω → ℝ} {F : α → Ω → ℝ} (h : ∀ a, L2Lim μ (f a) (F a)) (s : Finset α) :
    L2Lim μ (fun k x => ∑ a ∈ s, f a k x) fun x => ∑ a ∈ s, F a x := by
  induction s using Finset.cons_induction with
  --> ⊢ L2Lim μ (fun k x => ∑ a ∈ ∅, f a k x) fun x => ∑ a ∈ ∅, F a x
  | empty => exact ⟨fun _ => .zero, .zero, tendsto_const_nhds⟩
  | cons a s ha ih =>
    --> a : α;  ha : a ∉ s;  ih : L2Lim μ (fun k x => ∑ a ∈ s, f a k x) fun x => ∑ a ∈ s, F a x
    --> ⊢ L2Lim μ (fun k x => ∑ a ∈ Finset.cons a s ha, f a k x) fun x => ∑ a ∈ Finset.cons a s ha, F a x
    simp only [Finset.sum_cons]
    --> ⊢ L2Lim μ (fun k x => f a k x + ∑ a ∈ s, f a k x) fun x => F a x + ∑ a ∈ s, F a x
    exact ⟨fun k => ((h a).seq k).add (ih.seq k), (h a).mem.add ih.mem, (h a).lim.add ih.lim⟩

end

variable {ι : Type} [Fintype ι] [DecidableEq ι] {F G : (ι → ℝ) → ℝ}

theorem ae_zero_of_fourier {μ : Measure (ι → ℝ)} [SigmaFinite μ] (hF : Integrable F μ)
    (h : ∀ v, ∫ x, F x • Complex.exp ((v ⬝ᵥ x : ℝ) * Complex.I) ∂μ = 0) : F =ᵐ[μ] 0 := by
  have h1 := isFiniteMeasure_withDensity_ofReal hF.2
  --> h1 : IsFiniteMeasure (μ.withDensity fun x => ENNReal.ofReal (F x))
  have h2 := isFiniteMeasure_withDensity_ofReal hF.neg.2
  --> h2 : IsFiniteMeasure (μ.withDensity fun x => ENNReal.ofReal ((-F) x))
  have m1 := hF.aemeasurable.ennreal_ofReal
  --> m1 : AEMeasurable (fun x => ENNReal.ofReal (F x)) μ
  have m2 := hF.neg.aemeasurable.ennreal_ofReal
  --> m2 : AEMeasurable (fun x => ENNReal.ofReal ((-F) x)) μ
  have := (withDensity_eq_iff_of_sigmaFinite m1 m2).1 <| Measure.ext_of_charFunDual <| funext fun L => by
    --> L : StrongDual ℝ (ι → ℝ)
    --> ⊢ charFunDual (μ.withDensity fun x => ENNReal.ofReal (F x)) L = charFunDual (μ.withDensity fun x => ENNReal.ofReal ((-F) x)) L
    obtain ⟨v, hv⟩ : ∃ v, ∀ x, L x = v ⬝ᵥ x :=
      ⟨_, fun x => (L.toLinearMap.pi_apply_eq_sum_univ x).trans (dotProduct_comm _ _)⟩
    have hi {F : (ι → ℝ) → ℝ} (hF : Integrable F μ) :
        Integrable (fun x => max (F x) 0 • Complex.exp ((v ⬝ᵥ x : ℝ) * Complex.I)) μ :=
      hF.pos_part.smul_bdd 1 (by fun_prop) (.of_forall fun x => (Complex.norm_exp_ofReal_mul_I _).le)
    rw [charFunDual_apply, charFunDual_apply, integral_withDensity_eq_integral_toReal_smul₀ m1 (by simp),
      integral_withDensity_eq_integral_toReal_smul₀ m2 (by simp), ← sub_eq_zero]
    --> ⊢ ∫ (x : ι → ℝ), (ENNReal.ofReal (F x)).toReal • Complex.exp (↑(L x) * Complex.I) ∂μ - ∫ (x : ι → ℝ), (ENNReal.ofReal ((-F) x)).toReal • Complex.exp (↑(L x) * Complex.I) ∂μ = 0
    simp only [hv, ENNReal.toReal_ofReal', ← integral_sub (hi hF) (hi hF.neg)]
    --> ⊢ ∫ (a : ι → ℝ), max (F a) 0 • Complex.exp (↑(v ⬝ᵥ a) * Complex.I) - max ((-F) a) 0 • Complex.exp (↑(v ⬝ᵥ a) * Complex.I) ∂μ = 0
    simp only [← sub_smul, Pi.neg_apply, max_zero_sub_eq_self, h]
  --> this : (fun x => ENNReal.ofReal (F x)) =ᵐ[μ] fun x => ENNReal.ofReal ((-F) x)
  filter_upwards [this] with x hx
  --> x : ι → ℝ;  hx : ENNReal.ofReal (F x) = ENNReal.ofReal ((-F) x)  ⊢ F x = 0 x
  have := congrArg ENNReal.toReal hx
  --> this : (ENNReal.ofReal (F x)).toReal = (ENNReal.ofReal ((-F) x)).toReal
  rw [← sub_eq_zero] at this
  --> this : (ENNReal.ofReal (F x)).toReal - (ENNReal.ofReal ((-F) x)).toReal = 0
  simpa [ENNReal.toReal_ofReal'] using this

theorem memLp_exp_abs (v : ι → ℝ) : MemLp (fun x => exp |v ⬝ᵥ x|) 2 (gauss 1) := by
  have := integrable_exp_mul_abs (μ := (gauss 1).map (v ⬝ᵥ ·)) (X := fun t => t) (t := (2 : ℕ))
    (gauss_map_dot .one v ▸ integrable_exp_mul_gaussianReal _) (gauss_map_dot .one v ▸ integrable_exp_mul_gaussianReal _)
  --> this : Integrable (fun ω => rexp (↑2 * |ω|)) (Measure.map (fun x => v ⬝ᵥ x) (gauss 1))
  simp only [exp_nat_mul] at this
  --> this : Integrable (fun ω => rexp |ω| ^ 2) (Measure.map (fun x => v ⬝ᵥ x) (gauss 1))
  exact (memLp_two_iff_integrable_sq (by fun_prop)).2 (this.comp_measurable (by fun_prop))

theorem ae_zero_of_moments (hF : MemLp F 2 (gauss 1)) (h : ∀ p, ∫ x, wf p x * F x ∂gauss 1 = 0) :
    F =ᵐ[gauss 1] 0 := by
  refine ae_zero_of_fourier (hF.integrable one_le_two) fun v => ?_
  --> v : ι → ℝ  ⊢ ∫ (x : ι → ℝ), F x • Complex.exp (↑(v ⬝ᵥ x) * Complex.I) ∂gauss 1 = 0
  have hm := hF.1
  --> hm : AEStronglyMeasurable F (gauss 1)
  have hs (x) : HasSum (fun k : ℕ => |v ⬝ᵥ x| ^ k / k.factorial * |F x|) (exp |v ⬝ᵥ x| * |F x|) := by
    rw [exp_eq_exp_ℝ]; /-> ⊢ HasSum (fun k => |v ⬝ᵥ x| ^ k / ↑k.factorial * |F x|) (NormedSpace.exp |v ⬝ᵥ x| * |F x|) -/ exact (NormedSpace.expSeries_div_hasSum_exp |v ⬝ᵥ x|).mul_right _
  have hs' (t c : ℝ) : HasSum (fun k : ℕ => (t ^ k * c) • (Complex.I ^ k / k.factorial)) (c • Complex.exp (t * Complex.I)) := by
    rw [Complex.exp_eq_exp_ℂ]
    --> ⊢ HasSum (fun k => (t ^ k * c) • (Complex.I ^ k / ↑k.factorial)) (c • NormedSpace.exp (↑t * Complex.I))
    exact ((NormedSpace.expSeries_div_hasSum_exp (t * Complex.I)).const_smul c).congr_fun fun k => by simp; /-> k : ℕ  ⊢ ↑t ^ k * ↑c * (Complex.I ^ k / ↑k.factorial) = ↑c * ((↑t * Complex.I) ^ k / ↑k.factorial) -/ ring
  have := hasSum_integral_of_dominated_convergence (μ := gauss 1) (fun (k : ℕ) x => |v ⬝ᵥ x| ^ k / k.factorial * |F x|)
    (fun k => by fun_prop) (fun k => .of_forall fun x => le_of_eq (by simp; ring)) (.of_forall fun x => (hs x).summable)
    (by simp only [(hs _).tsum_eq]; exact (memLp_exp_abs v).integrable_mul hF.abs) (.of_forall fun x => hs' (v ⬝ᵥ x) (F x))
  --> this : HasSum (fun n => ∫ (a : ι → ℝ), ((v ⬝ᵥ a) ^ n * F a) • (Complex.I ^ n / ↑n.factorial) ∂gauss 1) (∫ (a : ι → ℝ), F a • Complex.exp (↑(v ⬝ᵥ a) * Complex.I) ∂gauss 1)
  refine this.unique (hasSum_zero.congr_fun fun k => ?_)
  --> k : ℕ  ⊢ ∫ (a : ι → ℝ), ((v ⬝ᵥ a) ^ k * F a) • (Complex.I ^ k / ↑k.factorial) ∂gauss 1 = 0
  · obtain ⟨q, hq⟩ := exists_wf_eq_eval (lin v ^ k)
    --> q : Fock ι;  hq : ∀ (x : ι → ℝ), wf q x = (MvPolynomial.eval x) (lin v ^ k)
    have := h q
    --> this : ∫ (x : ι → ℝ), wf q x * F x ∂gauss 1 = 0
    simp only [hq, map_pow, eval_lin] at this
    --> this : ∫ (x : ι → ℝ), (v ⬝ᵥ x) ^ k * F x ∂gauss 1 = 0
    rw [integral_smul_const, this, zero_smul]

theorem memLp_tame (F : (ι → ℝ) → ℝ) {C : Matrix ι ι ℝ} (h : Tame F := by fun_prop) : MemLp F 2 (gauss C) :=
  (memLp_two_iff_integrable_sq h.cont.aestronglyMeasurable).2 (by tame_int)

theorem tame_mono {E : Type} [NormedAddCommGroup E] [NormedSpace ℝ E] [MeasurableSpace E] [BorelSpace E]
    [FiniteDimensional ℝ E] {μ : Measure E} [IsGaussian μ] {F G : E → ℝ} (h : ∀ x, F x ≤ G x) (hF : Tame F := by fun_prop)
    (hG : Tame G := by fun_prop) : ∫ x, F x ∂μ ≤ ∫ x, G x ∂μ := integral_mono hF.integrable hG.integrable h

theorem exists_l2Lim (hF : MemLp F 2 (gauss 1)) : ∃ p : ℕ → Fock ι, L2Lim (gauss 1) (fun k => wf (p k)) F := by
  let U : Fock ι →ₗ[ℝ] Lp ℝ 2 (gauss (1 : Matrix ι ι ℝ)) :=
    { toFun p := (memLp_tame (wf p)).toLp _
      map_add' p q := by rw [← MemLp.toLp_add]; /-> p q : Fock ι  ⊢ MemLp.toLp (wf (p + q)) ⋯ = MemLp.toLp (wf p + wf q) ⋯ -/ exact MemLp.toLp_congr _ _ (.of_forall fun x => wf_add ..)
      map_smul' c p := by rw [← MemLp.toLp_const_smul]; exact MemLp.toLp_congr _ _ (.of_forall fun x => wf_smul ..) }
  have : Dense (LinearMap.range U : Set (Lp ℝ 2 (gauss (1 : Matrix ι ι ℝ)))) := by
    rw [Submodule.dense_iff_topologicalClosure_eq_top, Submodule.topologicalClosure_eq_top_iff, Submodule.eq_bot_iff]
    --> ⊢ ∀ x ∈ U.rangeᗮ, x = 0
    refine fun f hf => Lp.eq_zero_iff_ae_eq_zero.2 (ae_zero_of_moments (Lp.memLp f) fun p => ?_)
    --> f : ↥(Lp ℝ 2 (gauss 1));  hf : f ∈ U.rangeᗮ;  p : Fock ι
    --> ⊢ ∫ (x : ι → ℝ), wf p x * ↑↑f x ∂gauss 1 = 0
    rw [← inner_toLp (memLp_tame (wf p)) (Lp.memLp f), Lp.toLp_coeFn]
    --> ⊢ inner ℝ (MemLp.toLp (wf p) ⋯) f = 0
    exact hf _ ⟨p, rfl⟩
  obtain ⟨f, hf, h⟩ := mem_closure_iff_seq_limit.1 (this (hF.toLp F))
  --> f : ℕ → ↥(Lp ℝ 2 (gauss 1));  hf : ∀ (n : ℕ), f n ∈ ↑U.range
  --> h : Tendsto f atTop (𝓝 (MemLp.toLp F hF))
  choose p hp using hf
  --> p : ℕ → Fock ι;  hp : ∀ (n : ℕ), U (p n) = f n
  exact ⟨p, fun k => memLp_tame _, hF, h.congr fun k => (hp k).symm⟩

structure IsContr (R : Matrix ι ι ℝ) : Prop where
  symm : Rᵀ = R
  psd : (1 - R * R).PosSemidef

def ou (R : Matrix ι ι ℝ) (F : (ι → ℝ) → ℝ) (x : ι → ℝ) : ℝ := ∫ z, F (R *ᵥ x + z) ∂gauss (1 - R * R)

def ouForm (R : Matrix ι ι ℝ) (F G : (ι → ℝ) → ℝ) : ℝ := ∫ x, F x * ou R G x ∂gauss 1

variable {R : Matrix ι ι ℝ}

@[fun_prop] theorem tame_ou (hF : Tame F) : Tame fun x => ou R F x := Tame.integral (by fun_prop)

theorem sq_ou_le (hF : Tame F) (x : ι → ℝ) : ou R F x ^ 2 ≤ ou R (fun y => F y ^ 2) x :=
  sub_nonneg.1 ((variance_nonneg _ _).trans_eq (variance_eq_sub (memLp_tame fun z => F (R *ᵥ x + z))))

namespace IsContr
variable (hR : IsContr R)
include hR

theorem ou_wf (p : Fock ι) (x : ι → ℝ) : ou R (wf p) x = wf (gamma R p) x := by
  rw [ou, integral_wf_add _ _ hR.psd (by simp [hR.symm]), hR.symm]

theorem ouForm_wf (p q : Fock ι) : ouForm R (wf p) (wf q) = fip p (gamma R q) := by
  simp only [ouForm, hR.ou_wf, integral_wf_mul]

theorem step : MeasurePreserving (fun ω => R *ᵥ ω.1 + ω.2) ((gauss 1).prod (gauss (1 - R * R))) (gauss 1) := by
  have h := gauss_add (PosSemidef.one.mul_mul_conjTranspose_same R) hR.psd
  --> h : gauss (R * 1 * Rᴴ + (1 - R * R)) = gauss (R * 1 * Rᴴ) ∗ gauss (1 - R * R)
  refine MeasurePreserving.comp (g := fun ω : _ × _ => ω.1 + ω.2) ⟨by fun_prop, h.symm.trans (by simp [hR.symm])⟩
    (.prod ⟨by fun_prop, gauss_map_mulVec .one R⟩ (.id _))

theorem integrable (hF : MemLp F 2 (gauss 1)) (hG : MemLp G 2 (gauss 1)) :
    Integrable (fun ω => F ω.1 * G (R *ᵥ ω.1 + ω.2)) ((gauss 1).prod (gauss (1 - R * R))) :=
  (hF.comp_measurePreserving measurePreserving_fst).integrable_mul (hG.comp_measurePreserving hR.step)

theorem integrable_ou (hF : MemLp F 2 (gauss 1)) (hG : MemLp G 2 (gauss 1)) :
    Integrable (fun x => F x * ou R G x) (gauss 1) := by
  simpa only [integral_const_mul, ou] using (hR.integrable hF hG).integral_prod_left

theorem ouForm_eq (hF : MemLp F 2 (gauss 1)) (hG : MemLp G 2 (gauss 1)) :
    ouForm R F G = ∫ ω, F ω.1 * G (R *ᵥ ω.1 + ω.2) ∂(gauss 1).prod (gauss (1 - R * R)) := by
  simp only [integral_prod _ (hR.integrable hF hG), integral_const_mul, ouForm, ou]

theorem tendsto {f g : ℕ → (ι → ℝ) → ℝ} (hf : L2Lim (gauss 1) f F) (hg : L2Lim (gauss 1) g G) :
    Tendsto (fun k => ouForm R (f k) (g k)) atTop (𝓝 (ouForm R F G)) := by
  simp only [hR.ouForm_eq, hf.seq, hg.seq, hf.mem, hg.mem]
  --> ⊢ Tendsto (fun k => ∫ (ω : (ι → ℝ) × (ι → ℝ)), f k ω.1 * g k (R *ᵥ ω.1 + ω.2) ∂(gauss 1).prod (gauss (1 - R * R))) atTop (𝓝 (∫ (ω : (ι → ℝ) × (ι → ℝ)), F ω.1 * G (R *ᵥ ω.1 + ω.2) ∂(gauss 1).prod (gauss (1 - R * R))))
  exact (hf.comp measurePreserving_fst).integral_mul (hg.comp hR.step)

theorem ouForm_comm (hF : MemLp F 2 (gauss 1)) (hG : MemLp G 2 (gauss 1)) : ouForm R F G = ouForm R G F := by
  obtain ⟨p, hp⟩ := exists_l2Lim hF
  --> p : ℕ → Fock ι;  hp : L2Lim (gauss 1) (fun k => wf (p k)) F
  obtain ⟨q, hq⟩ := exists_l2Lim hG
  --> q : ℕ → Fock ι;  hq : L2Lim (gauss 1) (fun k => wf (q k)) G
  refine tendsto_nhds_unique (hR.tendsto hp hq) ((hR.tendsto hq hp).congr fun k => ?_)
  --> k : ℕ  ⊢ ouForm R (wf (q k)) (wf (p k)) = ouForm R (wf (p k)) (wf (q k))
  rw [hR.ouForm_wf, hR.ouForm_wf, fip_comm, fip_gamma_left, hR.symm]

/-- Jensen's inequality with a weight. -/
theorem integral_mul_sq_le (hF : Tame F) (hG : Tame G) (h0 : ∀ x, 0 ≤ F x) (h : ∀ x, ou R F x ≤ G x) (p : Fock ι) :
    ∫ x, F x * wf (gamma R p) x ^ 2 ∂gauss 1 ≤ ∫ x, wf p x ^ 2 * G x ∂gauss 1 := by
  calc _ ≤ ouForm R F fun y => wf p y ^ 2 := tame_mono fun x =>
        mul_le_mul_of_nonneg_left (hR.ou_wf p x ▸ sq_ou_le (tame_wf p) x) (h0 x)
    _ = _ := hR.ouForm_comm (memLp_tame _) (memLp_tame _)
    _ ≤ _ := tame_mono fun x => mul_le_mul_of_nonneg_left (h x) (sq_nonneg _)

end IsContr
end
end Phi.Fk
end

section -- Fk.Sym
/-! The symmetry group (translations and `φ → -φ`) as orthogonal matrices. -/

namespace Phi.Fk
open MeasureTheory MvPolynomial Matrix Phi.Fock Phi.Gauss
noncomputable section

abbrev SymGroup (n : ℕ) := ZMod n × Additive ℤˣ

variable {n : ℕ} (g g' : SymGroup n) {A : Matrix (ZMod n) (ZMod n) ℝ} {p : Fock (ZMod n)}

def symMat : Matrix (ZMod n) (ZMod n) ℝ := .of fun x y => if x = y + g.1 then (g.2.toMul : ℤ) else 0

theorem symMat_zero : symMat (0 : SymGroup n) = 1 := by ext; /-> i✝ j✝ : ZMod n  ⊢ symMat 0 i✝ j✝ = 1 i✝ j✝ -/ simp [symMat, one_apply]

theorem symMat_transpose : (symMat g)ᵀ = symMat (-g) := by
  ext x y; /-> x y : ZMod n  ⊢ (symMat g)ᵀ x y = symMat (-g) x y -/ simp [symMat, eq_add_neg_iff_add_eq, eq_comm (a := y)]

variable [NeZero n]

theorem symMat_mul : symMat g * symMat g' = symMat (g' + g) := by
  ext; simp only [symMat, Matrix.mul_apply, of_apply, mul_ite]; /-> i✝ j✝ : ZMod n  ⊢ (∑ j, if j = j✝ + g'.1 then (if i✝ = j + g.1 then ↑↑(Additive.toMul g.2) else 0) * ↑↑(Additive.toMul g'.2) else (if i✝ = j + g.1 then ↑↑(Additive.toMul g.2) else 0) * 0) = if i✝ = j✝ + (g' + g).1 then ↑↑(Additive.toMul (g' + g).2) else 0 -/ simp [add_assoc, mul_comm]

theorem symMat_orth : symMat g * (symMat g)ᵀ = 1 := by rw [symMat_transpose, symMat_mul, neg_add_cancel, symMat_zero]

theorem symMat_comm (hA : ∀ x y t, A (x + t) (y + t) = A x y) : symMat g * A = A * symMat g :=
  commute_of_shift (fun x y t => by simp [symMat, add_right_comm y t]) hA

theorem symMat_dot (hA : ∀ x y t, A (x + t) (y + t) = A x y) (x y : ZMod n → ℝ) :
    symMat g *ᵥ x ⬝ᵥ A *ᵥ symMat g *ᵥ y = x ⬝ᵥ A *ᵥ y := by
  rw [mulVec_mulVec, ← symMat_comm g hA, ← mulVec_mulVec, dotProduct_mulVec, vecMul_mulVec, mul_eq_one_comm.1 (symMat_orth g),
    vecMul_one]

theorem measurePreserving_symMat : MeasurePreserving (symMat g *ᵥ ·) (gauss 1) (gauss 1) :=
  ⟨by fun_prop, by rw [gauss_map_mulVec .one, mul_one, symMat_orth]⟩

theorem gamma_symMat : gamma (symMat g) p = rename (· + g.1) (aeval (fun i => ((g.2.toMul : ℤ) : ℝ) • X i) p) := by
  rw [comp_aeval_apply, gamma]
  --> ⊢ (aeval fun i => lin ((symMat g)ᵀ i)) p = (aeval fun i => (rename fun x => x + g.1) (↑↑(Additive.toMul g.2) • X i)) p
  congr! 3 with i
  --> i : ZMod n  ⊢ lin ((symMat g)ᵀ i) = (rename fun x => x + g.1) (↑↑(Additive.toMul g.2) • X i)
  simp [lin_def, symMat]

theorem isSym_iff : IsSym p ↔ ∀ g, gamma (symMat g) p = p := by
  simp only [gamma_symMat]
  --> ⊢ IsSym p ↔ ∀ (g : SymGroup n), (rename fun x => x + g.1) ((aeval fun i => ↑↑(Additive.toMul g.2) • X i) p) = p
  refine ⟨fun h g => ?_, fun h => ⟨fun t => by simpa using h (t, 0), by simpa [← Function.id_def] using h (0, .ofMul (-1))⟩⟩
  --> h : IsSym p;  g : SymGroup n
  obtain e | e := Int.units_eq_one_or g.2.toMul <;>
    simp only [e, Units.val_one, Units.val_neg, Int.cast_one, Int.cast_neg, one_smul, neg_smul, h.2, h.1, aeval_X_left_apply]

theorem isSym_gamma (hA : ∀ x y t, A (x + t) (y + t) = A x y) (h : IsSym p) : IsSym (gamma A p) :=
  isSym_iff.2 fun g => by rw [gamma_gamma, symMat_comm g hA, ← gamma_gamma, isSym_iff.1 h]

theorem wf_symMat (h : IsSym p) (x : ZMod n → ℝ) : wf p (symMat g *ᵥ x) = wf p x := by
  rw [← wf_gamma _ _ (symMat_orth g), symMat_transpose, isSym_iff.1 h]

theorem isSym_potPoly (hA : ∀ x y t, A (x + t) (y + t) = A x y) (L : ℝ) : IsSym (potPoly L A) := by
  refine isSym_iff.2 fun g => ?_
  --> g : SymGroup n  ⊢ (gamma (symMat g)) (potPoly L A) = potPoly L A
  rw [potPoly, map_smul, map_sum]
  --> ⊢ (↑n / (4 * L)) • ∑ x, (gamma (symMat g)) (lin (A x) ^ 4) = (↑n / (4 * L)) • ∑ x, lin (A x) ^ 4
  refine congrArg _ (Fintype.sum_equiv (.addRight g.1) _ _ fun x => ?_)
  --> x : ZMod n  ⊢ (gamma (symMat g)) (lin (A x) ^ 4) = lin (A ((Equiv.addRight g.1) x)) ^ 4
  have : symMat g *ᵥ A x = ((g.2.toMul : ℤ) : ℝ) • A (x + g.1) := by
    ext y; /-> y : ZMod n  ⊢ (symMat g *ᵥ A x) y = (↑↑(Additive.toMul g.2) • A (x + g.1)) y -/ simp [symMat, mulVec, dotProduct, ← sub_eq_iff_eq_add, ← hA x _ g.1]
  obtain e | e := Int.units_eq_one_or g.2.toMul <;> simp [gamma_lin, this, e, Even.neg_pow (n := 4) ⟨2, rfl⟩]

theorem exists_l2Lim_sym {F : (ZMod n → ℝ) → ℝ} (hF : MemLp F 2 (gauss 1)) : ∃ p : ℕ → Fock (ZMod n), (∀ k, IsSym (p k)) ∧
    L2Lim (gauss 1) (fun k => wf (p k)) fun x => ∑ g, F (symMat g *ᵥ x) := by
  obtain ⟨p, hp⟩ := exists_l2Lim hF
  --> p : ℕ → Fock (ZMod n);  hp : L2Lim (gauss 1) (fun k => wf (p k)) F
  refine ⟨fun k => ∑ g, gamma (symMat g)ᵀ (p k), fun k => isSym_iff.2 fun g => ?_, ?_⟩
  --> k : ℕ;  g : SymGroup n
  --> ⊢ (gamma (symMat g)) ((fun k => ∑ g, (gamma (symMat g)ᵀ) (p k)) k) = (fun k => ∑ g, (gamma (symMat g)ᵀ) (p k)) k
  · rw [map_sum]
    --> ⊢ ∑ x, (gamma (symMat g)) ((gamma (symMat x)ᵀ) (p k)) = (fun k => ∑ g, (gamma (symMat g)ᵀ) (p k)) k
    refine Fintype.sum_equiv (.subRight g) _ _ fun g' => ?_
    --> g' : SymGroup n
    --> ⊢ (gamma (symMat g)) ((gamma (symMat g')ᵀ) (p k)) = (gamma (symMat ((Equiv.subRight g) g'))ᵀ) (p k)
    simp only [gamma_gamma, symMat_transpose, symMat_mul, Equiv.subRight_apply, neg_sub, neg_add_eq_sub]
  --> ⊢ L2Lim (gauss 1) (fun k => wf ((fun k => ∑ g, (gamma (symMat g)ᵀ) (p k)) k)) fun x => ∑ g, F (symMat g *ᵥ x)
  · convert L2Lim.sum (fun g => hp.comp (measurePreserving_symMat g)) .univ with k x
    --> k : ℕ;  x : ZMod n → ℝ
    --> ⊢ wf ((fun k => ∑ g, (gamma (symMat g)ᵀ) (p k)) k) x = ∑ a, wf (p k) (symMat a *ᵥ x)
    simp only [wf_sum, wf_gamma _ _ (symMat_orth _)]

end
end Phi.Fk
end

section -- Fk.Core
/-! One step of the Trotter product, compared with the Hamiltonian `dΓ(w) + :P:`. -/

namespace Phi.Fk
open MeasureTheory ProbabilityTheory Filter Topology Real MvPolynomial Matrix Phi.Fock Phi.Gauss
noncomputable section

theorem abs_exp_neg_sub {y : ℝ} (h : -1 ≤ y) : |exp (-y) - 1 + y| ≤ y ^ 2 := by
  obtain h1 | h1 := le_total y 1
  --> h1 : y ≤ 1
  · simpa using abs_exp_sub_one_sub_id_le (x := -y) (by simp [abs_le, h, h1])
  --> h1 : 1 ≤ y
  · rw [abs_of_nonneg (by linarith [add_one_le_exp (-y)])]
    --> ⊢ rexp (-y) - 1 + y ≤ y ^ 2
    linarith [exp_le_one_iff.2 (show -y ≤ 0 by linarith), le_self_pow₀ h1 two_ne_zero]

section
variable {ι : Type} [Fintype ι] {P : Fock ι} {b l τ : ℝ}

omit [Fintype ι] in
theorem coeff_of_diag (A : Module.End ℝ (Fock ι)) {a : (ι →₀ ℕ) → ℝ} (h : ∀ α c, A (monomial α c) = a α • monomial α c)
    (p : Fock ι) (α : ι →₀ ℕ) : coeff α (A p) = a α * coeff α p := by
  classical
  induction p using MvPolynomial.induction_on' with
  --> p r : MvPolynomial ι ℝ;  hp : coeff α (A p) = a α * coeff α p;  hr : coeff α (A r) = a α * coeff α r
  --> ⊢ coeff α (A (p + r)) = a α * coeff α (p + r)
  | add p r hp hr => simp only [map_add, coeff_add, hp, hr, mul_add]
  --> β : ι →₀ ℕ;  c : ℝ  ⊢ coeff α (A ((monomial β) c)) = a α * coeff α ((monomial β) c)
  | monomial β c => by_cases h' : β = α <;> simp [h, h']

open scoped FockNorm in
theorem exists_wmul_le (hP : P.IsHomogeneous 4) (h0 : 0 < l) (h1 : l < 1) :
    ∃ C, ∀ g, fip (wmul P (funN (l ^ ·) g)) (wmul P (funN (l ^ ·) g)) ≤ C * fip g g := by
  obtain ⟨C, hC⟩ := (tendsto_pow_const_mul_const_pow_of_lt_one 4 (sq_nonneg l) (pow_lt_one₀ h0.le h1 two_ne_zero)).bddAbove_range
  --> C : ℝ;  hC : C ∈ upperBounds (Set.range fun n => ↑n ^ 4 * (l ^ 2) ^ n)
  refine ⟨(18 * ‖P‖) ^ 2 * (C / l ^ 2), fun g => ?_⟩
  --> g : Fock ι  ⊢ … ≤ (18 * ‖P‖) ^ 2 * (C / l ^ 2) * fip g g
  grw [fip_self_eq_norm_sq, norm_wmul_le_poly _ hP, mul_pow, sq_sqrt (nq_nonneg _ fun _ => by positivity), nq_funN, mul_assoc]
  --> ⊢ (18 * ‖P‖) ^ 2 * nq (fun k => (↑k + 1) ^ 4 * (l ^ k) ^ 2) g ≤ (18 * ‖P‖) ^ 2 * (C / l ^ 2 * fip g g)
  gcongr
  --> ⊢ nq (fun k => (↑k + 1) ^ 4 * (l ^ k) ^ 2) g ≤ C / l ^ 2 * fip g g
  refine nq_le_of_totalDegree fun k _ => (le_div_iff₀ (by positivity)).2 (hC ⟨k + 1, ?_⟩)
  --> k : ℕ;  x✝ : k ≤ totalDegree g
  --> ⊢ (fun n => ↑n ^ 4 * (l ^ 2) ^ n) (k + 1) = (↑k + 1) ^ 4 * (l ^ k) ^ 2 * l ^ 2
  push_cast; /-> ⊢ (↑k + 1) ^ 4 * (l ^ 2) ^ (k + 1) = (↑k + 1) ^ 4 * (l ^ k) ^ 2 * l ^ 2 -/ ring

variable [DecidableEq ι]

/-- Jensen's inequality for `l ^ N` replaces `g` by a state `h` on which the potential is bounded. -/
theorem integral_exp_le (hP : P.IsHomogeneous 4) (hb : 0 ≤ b) (hV : ∀ x, -b ≤ wf P x) (h0 : 0 < l) (h1 : l < 1) (hτ : 0 < τ)
    (hτb : τ * b ≤ 1) {g h : Fock ι} (hh : funN (l ^ ·) g = h) : ∫ x, exp (-(τ * wf P x)) * wf g x ^ 2 ∂gauss 1 ≤
      (exp (τ * b) + (1 - l ^ 4) * (τ * b) * 3) * fip g g - τ * b * fip h h - τ * fip h (wmul P h) +
        τ ^ 2 * fip (wmul P h) (wmul P h) := by
  have hl (k : ℕ) : 0 ≤ 1 - l ^ k := sub_nonneg.2 (pow_le_one₀ h0.le h1.le)
  have hR : IsContr (l • 1 : Matrix ι ι ℝ) :=
    ⟨by simp, by simpa [sub_smul, sq, smul_smul] using (PosSemidef.one (n := ι) (R := ℝ)).smul (hl 2)⟩
  have hy (x) : -(τ * wf P x) ≤ τ * b := by linarith [mul_le_mul_of_nonneg_left (hV x) hτ.le]
  have he := tame_exp (by fun_prop) _ hy
  --> he : Tame fun x => rexp (-(τ * wf P x))
  have hJ (x) : exp (-(τ * (l ^ 4 * wf P x))) ≤ ou (l • 1) (fun x => exp (-(τ * wf P x))) x := by
    refine le_trans ?_ (exp_integral_le (by tame_int) (he.comp (by fun_prop)).integrable)
    --> ⊢ rexp (-(τ * (l ^ 4 * wf P x))) ≤ rexp (∫ (x_1 : ι → ℝ), -(τ * wf P ((l • 1) *ᵥ x + x_1)) ∂gauss (1 - l • 1 * l • 1))
    rw [integral_neg, integral_const_mul, ← ou, hR.ou_wf, gamma_smul, gamma_id, funN_of_isHomogeneous _ hP, wf_smul]
  obtain ⟨e, hx⟩ : ∃ e : (ι → ℝ) → ℝ, ∀ x, exp (-(τ * wf P x)) = e x := ⟨_, fun _ => rfl⟩
  simp only [hx] at he hJ ⊢
  --> he : Tame fun x => e x
  --> hJ : ∀ (x : ι → ℝ), rexp (-(τ * (l ^ 4 * wf P x))) ≤ ou (l • 1) (fun x => e x) x
  --> ⊢ ∫ (x : ι → ℝ), e x * wf g x ^ 2 ∂gauss 1 ≤ …
  have h2 := hR.integral_mul_sq_le (F := fun x => exp (τ * b) - e x)
    (G := fun x => exp (τ * b) + (1 - l ^ 4) * (τ * b) * 3 - e x) (by fun_prop) (by fun_prop)
    (fun x => by simp [← hx, hy]) (fun x => ?_) g
  --> h2 : ∫ (x : ι → ℝ), (rexp (τ * b) - e x) * wf ((gamma (l • 1)) g) x ^ 2 ∂gauss 1 ≤ ∫ (x : ι → ℝ), wf g x ^ 2 * (rexp (τ * b) + (1 - l ^ 4) * (τ * b) * 3 - e x) ∂gauss 1
  · rw [gamma_smul, gamma_id, hh] at h2
    --> h2 : ∫ (x : ι → ℝ), (rexp (τ * b) - e x) * wf h x ^ 2 ∂gauss 1 ≤ …
    have h3 := (tame_mono (F := fun x => τ * b * wf h x ^ 2 + τ * (wf h x * wf (wmul P h) x) - τ ^ 2 * wf (wmul P h) x ^ 2)
      (fun x => ?_) (by fun_prop) (by fun_prop)).trans h2
    --> h3 : ∫ (x : ι → ℝ), τ * b * wf h x ^ 2 + τ * (wf h x * wf ((wmul P) h) x) - τ ^ 2 * wf ((wmul P) h) x ^ 2 ∂gauss 1 ≤ ∫ (x : ι → ℝ), wf g x ^ 2 * (rexp (τ * b) + (1 - l ^ 4) * (τ * b) * 3 - e x) ∂gauss 1
    · simp (disch := tame_int) only [mul_comm (wf g _ ^ 2), sub_mul _ (e _), integral_sub, integral_add, integral_const_mul,
        integral_wf_sq, integral_wf_mul] at h3
      --> h3 : τ * b * fip h h + τ * fip h ((wmul P) h) - τ ^ 2 * fip ((wmul P) h) ((wmul P) h) ≤ (rexp (τ * b) + (1 - l ^ 4) * (τ * b) * 3) * fip g g - ∫ (a : ι → ℝ), e a * wf g a ^ 2 ∂gauss 1
      linarith
    --> x : ι → ℝ
    --> ⊢ τ * b * wf h x ^ 2 + τ * (wf h x * wf ((wmul P) h) x) - τ ^ 2 * wf ((wmul P) h) x ^ 2 ≤ (rexp (τ * b) - e x) * wf h x ^ 2
    · have := (abs_le.1 (abs_exp_neg_sub (neg_le.1 ((hy x).trans hτb)))).2
      --> this : rexp (-(τ * wf P x)) - 1 + τ * wf P x ≤ (τ * wf P x) ^ 2
      rw [wf_wmul, ← hx]
      --> ⊢ τ * b * wf h x ^ 2 + τ * (wf h x * (wf P x * wf h x)) - τ ^ 2 * (wf P x * wf h x) ^ 2 ≤ (rexp (τ * b) - rexp (-(τ * wf P x))) * wf h x ^ 2
      linear_combination wf h x ^ 2 * (this + add_one_le_exp (τ * b))
  --> x : ι → ℝ
  --> ⊢ ou (l • 1) (fun x => rexp (τ * b) - e x) x ≤ rexp (τ * b) + (1 - l ^ 4) * (τ * b) * 3 - e x
  · have h3 := mul_le_mul_of_nonneg_right (add_one_le_exp ((1 - l ^ 4) * (τ * wf P x))) (exp_nonneg (-(τ * wf P x)))
    --> h3 : ((1 - l ^ 4) * (τ * wf P x) + 1) * rexp (-(τ * wf P x)) ≤ rexp ((1 - l ^ 4) * (τ * wf P x)) * rexp (-(τ * wf P x))
    rw [← exp_add, show _ + -(τ * wf P x) = -(τ * (l ^ 4 * wf P x)) by ring, hx] at h3
    --> h3 : ((1 - l ^ 4) * (τ * wf P x) + 1) * e x ≤ rexp (-(τ * (l ^ 4 * wf P x)))
    have h4 := mul_le_mul (hy x) ((exp_le_exp.2 ((hy x).trans hτb)).trans exp_one_lt_three.le) (exp_nonneg _) (by positivity)
    --> h4 : -(τ * wf P x) * rexp (-(τ * wf P x)) ≤ τ * b * 3
    rw [hx] at h4
    --> h4 : -(τ * wf P x) * e x ≤ τ * b * 3
    rw [ou, integral_sub (by tame_int) (by tame_int), ← ou.eq_1 _ e, integral_const, probReal_univ, one_smul]
    --> ⊢ rexp (τ * b) - ou (l • 1) e x ≤ rexp (τ * b) + (1 - l ^ 4) * (τ * b) * 3 - e x
    linear_combination h3 + hJ x + mul_le_mul_of_nonneg_left h4 (hl 4)

end

variable {n : ℕ} [NeZero n] {w : ℕ → ℝ} {w₀ b τ E E' : ℝ} {P p q r : Fock (ZMod n)} {α : ZMod n →₀ ℕ}

/-- `exp (-τ w)` -/
def decay (n : ℕ) [NeZero n] (w : ℕ → ℝ) (τ : ℝ) : Matrix (ZMod n) (ZMod n) ℝ := circ n fun k => exp (-(τ * w k))

theorem one_sub_decay : 1 - decay n w τ * decay n w τ = circ n fun k => 1 - exp (-(τ * w k)) ^ 2 := by
  simp [← circ_sub, decay, circ_mul, sq]

theorem one_sub_exp_sq_pos {x : ℝ} (h : 0 < x) : 0 < 1 - exp (-x) ^ 2 := by simpa

theorem isContr_decay (hw : ∀ k, 0 < w k) (hτ : 0 < τ) : IsContr (decay n w τ) :=
  ⟨circ_transpose, by rw [one_sub_decay]; /-> ⊢ (circ n fun k => 1 - rexp (-(τ * w k)) ^ 2).PosSemidef -/ exact circ_posSemidef fun k _ => (one_sub_exp_sq_pos (mul_pos hτ (hw k))).le⟩

/-- Coordinates in the basis of eigenstates of the free Hamiltonian. -/
def co (p : Fock (ZMod n)) (α : ZMod n →₀ ℕ) : ℝ := coeff α (gamma (hartley n) p)

def en (w : ℕ → ℝ) (α : ZMod n →₀ ℕ) : ℝ := ∑ k, w (zabs k) * α k

theorem hartley_mul_circ : hartley n * circ n w = diagonal (fun k => w (zabs k)) * hartley n := by
  simp [circ_eq_spec, spec, ← mul_assoc]

theorem co_add : co (p + q) α = co p α + co q α := by simp [co]

theorem co_smul : co (b • p) α = b * co p α := by simp [co]

theorem co_funN : co (funN w p) α = w α.degree * co p α := by simp [co, ← funN_gamma]

theorem co_dGamma : co (dGamma (circ n w) p) α = en w α * co p α := by
  rw [co, ← dGamma_gamma hartley_mul_circ.symm]
  --> ⊢ coeff α ((dGamma (diagonal fun k => w (zabs k))) ((gamma (hartley n)) p)) = en w α * co p α
  exact coeff_of_diag _ (dGamma_diagonal_monomial _) _ _

theorem co_decay : co (gamma (decay n w τ) p) α = exp (-(τ * en w α)) * co p α := by
  rw [co, gamma_gamma, decay, hartley_mul_circ, ← gamma_gamma]
  --> ⊢ coeff α ((gamma (diagonal fun k => rexp (-(τ * w (zabs k))))) ((gamma (hartley n)) p)) = rexp (-(τ * en w α)) * co p α
  refine coeff_of_diag (gamma _).toLinearMap (a := fun α => exp (-(τ * en w α))) (fun α c => ?_) _ _
  --> c : ℝ  ⊢ ….toLinearMap ((monomial α) c) = rexp (-(τ * en w α)) • (monomial α) c
  have (d : ZMod n → ℝ) (i) : diagonal d i = Pi.single i (d i) := row_diagonal d i
  simp only [monomial_eq, Finsupp.prod_pow, C_mul', map_smul, AlgHom.toLinearMap_apply, map_prod, map_pow, gamma_X,
    diagonal_transpose, this, lin_single, smul_pow, Finset.prod_smul, smul_comm c, ← exp_nat_mul, ← exp_sum, en]
  --> ⊢ rexp (∑ x, ↑(α x) * -(τ * w (zabs x))) • c • ∏ i, X i ^ α i = rexp (-(τ * ∑ k, w (zabs k) * ↑(α k))) • c • ∏ a, X a ^ α a
  simp [Finset.mul_sum, mul_comm (α _ : ℝ), mul_assoc]

theorem fip_eq_co : fip p q = ∑ α ∈ (gamma (hartley n) p).support, fw α * (co p α * co q α) := by
  rw [← fip_gamma_gamma hartley_orth, fip_def]; /-> ⊢ ∑ α ∈ support ((gamma (hartley n)) p), fw α * coeff α ((gamma (hartley n)) p) * coeff α ((gamma (hartley n)) q) = … -/ simp only [mul_assoc, co]

theorem fip_le_of_co (p q r : Fock (ZMod n)) (h : ∀ α, co p α * co q α ≤ co p α * co r α) : fip p q ≤ fip p r := by
  rw [fip_eq_co, fip_eq_co]
  --> ⊢ ∑ α ∈ support ((gamma (hartley n)) p), fw α * (co p α * co q α) ≤ ∑ α ∈ support ((gamma (hartley n)) p), fw α * (co p α * co r α)
  exact Finset.sum_le_sum fun α _ => mul_le_mul_of_nonneg_left (h α) (fw_pos α).le

theorem hasDerivAt_decay (w : ℕ → ℝ) (p q : Fock (ZMod n)) :
    HasDerivAt (fun τ => fip p (gamma (decay n w τ) q)) (-fip p (dGamma (circ n w) q)) 0 := by
  simp only [fip_eq_co, co_decay, co_dGamma, ← Finset.sum_neg_distrib]
  --> ⊢ HasDerivAt (fun τ => ∑ x ∈ support ((gamma (hartley n)) p), fw x * (co p x * (rexp (-(τ * en w x)) * co q x))) (∑ x ∈ support ((gamma (hartley n)) p), -(fw x * (co p x * (en w x * co q x)))) 0
  exact .fun_sum fun α _ => ((((hasDerivAt_mul_const _).neg.exp.mul_const _).const_mul _).const_mul _).congr_deriv (by simp)

theorem eventually_funN_le (h0 : 0 < w₀) (hw : ∀ k, w₀ ≤ w k) (A : ℝ) {ε : ℝ} (hε : 0 < ε) :
    ∀ᶠ l : ℝ in 𝓝 1, 0 < l → l < 1 → ∀ g h, funN (l ^ ·) g = h →
      fip h (dGamma (circ n w) h + (-A) • h) ≤ fip g (dGamma (circ n w) g + (ε - A) • g) := by
  obtain ⟨K, hK⟩ := exists_nat_ge (A / w₀)
  --> K : ℕ;  hK : A / w₀ ≤ ↑K
  filter_upwards [(Continuous.tendsto (f := fun l : ℝ => (1 - (l ^ K) ^ 2) * A) (by fun_prop) 1).eventually_le_const
    (u := ε) (by simpa)]
  --> ⊢ ∀ (a : ℝ), (1 - (a ^ K) ^ 2) * A ≤ ε → 0 < a → a < 1 → ∀ (g h : Fock (ZMod n)), (funN fun x => a ^ x) g = h → …
  rintro l hl hl0 hl1 g _ rfl
  --> l : ℝ;  hl : (1 - (l ^ K) ^ 2) * A ≤ ε;  hl0 : 0 < l;  hl1 : l < 1;  g : Fock (ZMod n)
  --> ⊢ fip ((funN fun x => l ^ x) g) ((dGamma (circ n w)) ((funN fun x => l ^ x) g) + -A • (funN fun x => l ^ x) g) ≤ …
  rw [fip_funN_left]
  --> ⊢ fip g ((funN fun x => l ^ x) …) ≤ …
  refine fip_le_of_co _ _ _ fun α => ?_
  --> α : ZMod n →₀ ℕ  ⊢ co g α * co … α ≤ co g α * co … α
  simp only [co_funN, co_add, co_smul, co_dGamma]
  --> ⊢ co g α * (l ^ Finsupp.degree α * (en w α * (l ^ Finsupp.degree α * co g α) + -A * (l ^ Finsupp.degree α * co g α))) ≤ co g α * (en w α * co g α + (ε - A) * co g α)
  suffices (1 - (l ^ α.degree) ^ 2) * (A - en w α) ≤ ε by linear_combination co g α ^ 2 * this
  have h1 (k : ℕ) : 0 ≤ 1 - (l ^ k) ^ 2 := by rw [← pow_mul]; /-> ⊢ 0 ≤ 1 - l ^ (k * 2) -/ exact sub_nonneg.2 (pow_le_one₀ hl0.le hl1.le)
  have h2 : w₀ * α.degree ≤ en w α := by
    rw [Finsupp.degree_eq_sum, Nat.cast_sum, Finset.mul_sum, en]; gcongr; /-> i : ZMod n;  a✝ : i ∈ Finset.univ  ⊢ w₀ ≤ w (zabs i) -/ apply hw
  obtain h | h := le_total (A - en w α) 0
  --> h : A - en w α ≤ 0
  · exact (mul_nonpos_of_nonneg_of_nonpos (h1 _) h).trans hε.le
  --> h : 0 ≤ A - en w α
  refine (mul_le_mul ?_ (sub_le_self _ (le_trans (by positivity) h2)) h (h1 K)).trans hl
  --> ⊢ 1 - (l ^ Finsupp.degree α) ^ 2 ≤ 1 - (l ^ K) ^ 2
  gcongr 1 - ?_ ^ 2
  --> ⊢ l ^ K ≤ l ^ Finsupp.degree α
  exact pow_le_pow_of_le_one hl0.le hl1.le (Nat.cast_le.1 (((le_div_iff₀' h0).2 (by linarith)).trans hK))

theorem core_upper (hP : P.IsHomogeneous 4) (hb : 0 ≤ b) (hV : ∀ x, -b ≤ wf P x) (h0 : 0 < w₀) (hw : ∀ k, w₀ ≤ w k)
    (hE : E' < E) (H : ∀ χ, IsSym χ → E * fip χ χ ≤ fip χ (dGamma (circ n w) χ) + fip χ (wmul P χ)) :
    ∀ᶠ τ in 𝓝[>] 0, ∀ p, IsSym p → ∫ x, exp (-(τ * wf P x)) * wf (gamma (decay n w τ) p) x ^ 2 ∂gauss 1 ≤
      exp (-(τ * E')) * fip p (gamma (decay n w τ) p) := by
  have hε := half_pos (sub_pos.2 hE)
  --> hε : 0 < (E - E') / 2
  obtain ⟨l, hl1, hl0, h1, h2⟩ := ((eventually_gt_nhds one_pos).and ((eventually_funN_le (n := n) h0 hw (E + b) hε).and
    ((Continuous.tendsto (f := fun l : ℝ => (1 - l ^ 4) * b * 3) (by fun_prop) 1).eventually_lt_const
      (u := (E - E') / 2) (by simpa)))).exists_lt
  --> l : ℝ;  hl1 : l < 1;  hl0 : 0 < l
  --> h1 : 0 < l → l < 1 → ∀ (g h : Fock (ZMod n)), (funN fun x => l ^ x) g = h → fip h ((dGamma (circ n w)) h + -(E + b) • h) ≤ fip g ((dGamma (circ n w)) g + ((E - E') / 2 - (E + b)) • g)
  --> h2 : (1 - l ^ 4) * b * 3 < (E - E') / 2
  obtain ⟨C, hC⟩ := exists_wmul_le hP hl0 hl1
  --> C : ℝ
  --> hC : ∀ (g : Fock (ZMod n)), fip ((wmul P) ((funN fun x => l ^ x) g)) ((wmul P) ((funN fun x => l ^ x) g)) ≤ C * fip g g
  rw [eventually_nhdsWithin_iff]
  --> ⊢ ∀ᶠ (x : ℝ) in 𝓝 0, x ∈ Set.Ioi 0 → ∀ (p : Fock (ZMod n)), IsSym p → ∫ (x_1 : ZMod n → ℝ), rexp (-(x * wf P x_1)) * wf ((gamma (decay n w x)) p) x_1 ^ 2 ∂gauss 1 ≤ rexp (-(x * E')) * fip p ((gamma (decay n w x)) p)
  filter_upwards [(tendsto_id.mul_const b).eventually_le_const (u := 1) (by simp),
    ((tendsto_id.mul_const (b ^ 2 + C)).add_const ((1 - l ^ 4) * b * 3)).eventually_le_const (u := (E - E') / 2) (by simpa)]
    with τ (h3 : τ * b ≤ 1) (h4 : τ * _ + _ ≤ _) (hτ : 0 < τ) p hp
  --> τ : ℝ;  h3 : τ * b ≤ 1;  h4 : τ * (b ^ 2 + C) + (1 - l ^ 4) * b * 3 ≤ (E - E') / 2;  hτ : 0 < τ
  --> p : Fock (ZMod n);  hp : IsSym p
  --> ⊢ ∫ (x : ZMod n → ℝ), rexp (-(τ * wf P x)) * wf ((gamma (decay n w τ)) p) x ^ 2 ∂gauss 1 ≤ rexp (-(τ * E')) * fip p ((gamma (decay n w τ)) p)
  have hg : IsSym (gamma (decay n w τ) p) := isSym_gamma circ_shift hp
  have h5 := fip_le_of_co p (gamma (decay n w τ) ((1 - τ * E') • gamma (decay n w τ) p +
    τ • dGamma (circ n w) (gamma (decay n w τ) p))) (exp (-(τ * E')) • gamma (decay n w τ) p) fun α => by
      --> α : ZMod n →₀ ℕ
      --> ⊢ co p α * co ((gamma (decay n w τ)) ((1 - τ * E') • (gamma (decay n w τ)) p + τ • (dGamma (circ n w)) ((gamma (decay n w τ)) p))) α ≤ co p α * co (rexp (-(τ * E')) • (gamma (decay n w τ)) p) α
      simp only [co_decay, co_add, co_smul, co_dGamma]
      --> ⊢ co p α * (rexp (-(τ * en w α)) * ((1 - τ * E') * (rexp (-(τ * en w α)) * co p α) + τ * (en w α * (rexp (-(τ * en w α)) * co p α)))) ≤ co p α * (rexp (-(τ * E')) * (rexp (-(τ * en w α)) * co p α))
      rw [show -(τ * E') = τ * (en w α - E') + -(τ * en w α) by ring, exp_add]
      --> ⊢ … ≤ co p α * (rexp (τ * (en w α - E')) * rexp (-(τ * en w α)) * (rexp (-(τ * en w α)) * co p α))
      linear_combination (exp (-(τ * en w α)) * co p α) ^ 2 * add_one_le_exp (τ * (en w α - E'))
  --> h5 : fip p ((gamma (decay n w τ)) ((1 - τ * E') • (gamma (decay n w τ)) p + τ • (dGamma (circ n w)) ((gamma (decay n w τ)) p))) ≤ fip p (rexp (-(τ * E')) • (gamma (decay n w τ)) p)
  rw [fip_smul_right, fip_comm, fip_gamma_left, show (decay n w τ)ᵀ = decay n w τ from circ_transpose, fip_comm] at h5
  --> h5 : fip ((gamma (decay n w τ)) p) … ≤ rexp (-(τ * E')) * fip p ((gamma (decay n w τ)) p)
  generalize gamma (decay n w τ) p = g at *
  --> g : Fock (ZMod n);  hg : IsSym g
  --> h5 : fip g ((1 - τ * E') • g + τ • (dGamma (circ n w)) g) ≤ rexp (-(τ * E')) * fip p g
  --> ⊢ ∫ (x : ZMod n → ℝ), rexp (-(τ * wf P x)) * wf g x ^ 2 ∂gauss 1 ≤ rexp (-(τ * E')) * fip p g
  have h6 := h1 hl0 hl1 g _ rfl
  --> h6 : fip ((funN fun x => l ^ x) g) ((dGamma (circ n w)) ((funN fun x => l ^ x) g) + -(E + b) • (funN fun x => l ^ x) g) ≤ fip g ((dGamma (circ n w)) g + ((E - E') / 2 - (E + b)) • g)
  have h7 := (abs_le.1 (abs_exp_neg_sub (neg_le_neg h3))).2
  --> h7 : rexp (- -(τ * b)) - 1 + -(τ * b) ≤ (-(τ * b)) ^ 2
  have := fip_self_nonneg g
  --> this : 0 ≤ fip g g
  simp only [fip_add_right, fip_smul_right, neg_neg] at h5 h6 h7
  --> h5 : (1 - τ * E') * fip g g + τ * fip g ((dGamma (circ n w)) g) ≤ rexp (-(τ * E')) * fip p g
  --> h6 : fip ((funN fun x => l ^ x) g) ((dGamma (circ n w)) ((funN fun x => l ^ x) g)) + -(E + b) * fip ((funN fun x => l ^ x) g) ((funN fun x => l ^ x) g) ≤ fip g ((dGamma (circ n w)) g) + ((E - E') / 2 - (E + b)) * fip g g
  --> h7 : rexp (τ * b) - 1 + -(τ * b) ≤ (-(τ * b)) ^ 2
  linear_combination integral_exp_le hP hb hV hl0 hl1 hτ h3 (g := g) rfl + τ ^ 2 * hC g + h5 + τ * h6 +
    τ * H _ (isSym_funN hg (l ^ ·)) + fip g g * (h7 + τ * h4)

theorem pointwise_lower {u v : ℝ} (a c : ℝ) (hu : -1 ≤ τ * u) (hv : -1 ≤ τ * v) :
    a * c - τ / 2 * (u * a * c + a * (v * c)) - τ ^ 2 * ((1 + u ^ 4) * a ^ 2 + (1 + v ^ 4) * c ^ 2) ≤
      exp (-(τ * u) / 2) * a * (exp (-(τ * v) / 2) * c) := by
  have h1 := abs_exp_neg_sub (y := τ * (u + v) / 2) (by linarith)
  --> h1 : |rexp (-(τ * (u + v) / 2)) - 1 + τ * (u + v) / 2| ≤ (τ * (u + v) / 2) ^ 2
  rw [show -(τ * (u + v) / 2) = -(τ * u) / 2 + -(τ * v) / 2 by ring, exp_add] at h1
  --> h1 : |rexp (-(τ * u) / 2) * rexp (-(τ * v) / 2) - 1 + τ * (u + v) / 2| ≤ (τ * (u + v) / 2) ^ 2
  have h2 := neg_le_of_abs_le ((abs_mul _ (a * c)).trans_le (mul_le_mul_of_nonneg_right h1 (abs_nonneg _)))
  --> h2 : -((τ * (u + v) / 2) ^ 2 * |a * c|) ≤ (rexp (-(τ * u) / 2) * rexp (-(τ * v) / 2) - 1 + τ * (u + v) / 2) * (a * c)
  have h3 : (u + v) ^ 2 * |a * c| ≤ (1 + u ^ 4) * a ^ 2 + (1 + v ^ 4) * c ^ 2 := by
    rw [abs_mul, ← sq_abs a, ← sq_abs c]
    --> ⊢ (u + v) ^ 2 * (|a| * |c|) ≤ (1 + u ^ 4) * |a| ^ 2 + (1 + v ^ 4) * |c| ^ 2
    linear_combination |a| * |c| * sq_nonneg (u - v) + sq_nonneg (u ^ 2 * |a| - |c|) + sq_nonneg (v ^ 2 * |c| - |a|)
  have h4 : 0 ≤ (u + v) ^ 2 * |a * c| := by positivity
  linear_combination h2 + τ ^ 2 * (h3 + 3 / 4 * h4)

/-- `exp (-τ V / 2) F` -/
def damp (P : Fock (ZMod n)) (τ : ℝ) (F : (ZMod n → ℝ) → ℝ) (x : ZMod n → ℝ) : ℝ := exp (-(τ * wf P x) / 2) * F x

theorem core_lower (hV : ∀ x, -b ≤ wf P x) (hw : ∀ k, 0 < w k)
    (H : fip p (dGamma (circ n w) p) + fip p (wmul P p) < E * fip p p) :
    ∀ᶠ τ in 𝓝[>] 0, exp (-(τ * E)) * fip p p ≤ ouForm (decay n w τ) (damp P τ (wf p)) (damp P τ (wf p)) := by
  obtain ⟨q, hq⟩ : ∃ q, ∀ x, wf q x = (1 + wf P x ^ 4) * wf p x ^ 2 :=
    ⟨wmul (1 + wmul (wmul P P) (wmul P P)) (wmul p p), fun x => by simp only [wf_wmul, wf_add, wf_one]; /-> x : ZMod n → ℝ  ⊢ (1 + wf P x * wf P x * (wf P x * wf P x)) * (wf p x * wf p x) = (1 + wf P x ^ 4) * wf p x ^ 2 -/ ring⟩
  have d := hasDerivAt_decay (n := n) w
  --> d : ∀ (p q : Fock (ZMod n)), HasDerivAt (fun τ => fip p ((gamma (decay n w τ)) q)) (-fip p ((dGamma (circ n w)) q)) 0
  have h1 := (((d p p).sub (((hasDerivAt_id' 0).div_const 2).mul ((d (wmul P p) p).add (d p (wmul P p))))).sub
    ((hasDerivAt_pow 2 0).mul ((d q 1).add (d 1 q)))).sub ((hasDerivAt_mul_const E).neg.exp.mul_const (fip p p))
  have h0 : decay n w 0 = 1 := by simp [decay]
  filter_upwards [self_mem_nhdsWithin, h1.tendsto_slope_zero_right.eventually_const_lt (u := 0)
    (by simp [h0, fip_wmul_symm]; linarith), nhdsWithin_le_nhds ((tendsto_id.mul_const b).eventually_le_const (u := 1) (by simp))]
    with τ (hτ : 0 < τ) h2 (h3 : τ * b ≤ 1)
  --> τ : ℝ;  hτ : 0 < τ;  h3 : τ * b ≤ 1
  simp [h0, hτ, -map_one] at h2
  --> h2 : rexp (-(τ * E)) * fip p p < fip p ((gamma (decay n w τ)) p) - τ / 2 * (fip ((wmul P) p) ((gamma (decay n w τ)) p) + fip p ((gamma (decay n w τ)) ((wmul P) p))) - τ ^ 2 * (fip q ((gamma (decay n w τ)) 1) + fip 1 ((gamma (decay n w τ)) q))
  have hR := isContr_decay (n := n) hw hτ
  --> hR : IsContr (decay n w τ)
  have hy (x) := mul_le_mul_of_nonneg_left (hV x) hτ.le
  --> hy : ∀ (x : ZMod n → ℝ), τ * -b ≤ τ * wf P x
  have ht : Tame (damp P τ (wf p)) := (tame_exp (by fun_prop) 1 fun x => by linarith [hy x]).mul (tame_wf p)
  have h4 (p q) := (hR.ouForm_eq (memLp_tame (wf p)) (memLp_tame (wf q))).symm.trans (hR.ouForm_wf p q)
  --> h4 : ∀ (p q : Fock (ZMod n)), ∫ (ω : (ZMod n → ℝ) × (ZMod n → ℝ)), wf p ω.1 * wf q (decay n w τ *ᵥ ω.1 + ω.2) ∂(gauss 1).prod (gauss (1 - decay n w τ * decay n w τ)) = fip p ((gamma (decay n w τ)) q)
  grw [h2, hR.ouForm_eq (memLp_tame _ ht) (memLp_tame _ ht)]
  --> ⊢ fip p ((gamma (decay n w τ)) p) - τ / 2 * (fip ((wmul P) p) ((gamma (decay n w τ)) p) + fip p ((gamma (decay n w τ)) ((wmul P) p))) - τ ^ 2 * (fip q ((gamma (decay n w τ)) 1) + fip 1 ((gamma (decay n w τ)) q)) ≤ ∫ (ω : (ZMod n → ℝ) × (ZMod n → ℝ)), damp P τ (wf p) ω.1 * damp P τ (wf p) (decay n w τ *ᵥ ω.1 + ω.2) ∂(gauss 1).prod (gauss (1 - decay n w τ * decay n w τ))
  simp (disch := tame_int) only [← h4, ← integral_add, ← integral_sub, ← integral_const_mul]
  refine tame_mono (fun ω => ?_) (by fun_prop) ((ht.comp (by fun_prop)).mul (ht.comp (by fun_prop)))
  --> ω : (ZMod n → ℝ) × (ZMod n → ℝ)
  --> ⊢ wf p ω.1 * wf p (decay n w τ *ᵥ ω.1 + ω.2) - τ / 2 * (wf ((wmul P) p) ω.1 * wf p (decay n w τ *ᵥ ω.1 + ω.2) + wf p ω.1 * wf ((wmul P) p) (decay n w τ *ᵥ ω.1 + ω.2)) - τ ^ 2 * (wf q ω.1 * wf 1 (decay n w τ *ᵥ ω.1 + ω.2) + wf 1 ω.1 * wf q (decay n w τ *ᵥ ω.1 + ω.2)) ≤ …
  have h5 (x) : -1 ≤ τ * wf P x := by linarith [hy x]
  simp only [wf_wmul, hq, wf_one, one_mul, mul_one]
  --> ⊢ … - τ / 2 * (wf P ω.1 * wf p ω.1 * wf p (decay n w τ *ᵥ ω.1 + ω.2) + wf p ω.1 * (wf P (decay n w τ *ᵥ ω.1 + ω.2) * wf p (decay n w τ *ᵥ ω.1 + ω.2))) - τ ^ 2 * ((1 + wf P ω.1 ^ 4) * wf p ω.1 ^ 2 + (1 + wf P (decay n w τ *ᵥ ω.1 + ω.2) ^ 4) * wf p (decay n w τ *ᵥ ω.1 + ω.2) ^ 2) ≤ …
  exact pointwise_lower _ _ (h5 _) (h5 _)

end
end Phi.Fk
end

section -- Lpa.NelsonApi
namespace Phi

/-- Ultraviolet stability in finite volume. -/
theorem nelson {vol g : ℝ} (hvol : 0 < vol) (hg : 0 ≤ g) (A : ℝ) :
    ∃ B : ℝ, ∀ (n m : ℕ) [NeZero n] [NeZero m] (σ : ℕ → ℕ → ℝ), Dominated n m A σ → torusZ n m vol g σ ≤ B := by
  obtain ⟨B, hB⟩ := Lpa.nelson_aux hg |A| (C := 8 * 8 / vol) (by positivity)
  --> B : ℝ
  --> hB : ∀ (L T vol_1 : ℝ), 1 ≤ L → 1 ≤ T → 0 < vol_1 → L * T / vol_1 ≤ 8 * 8 / vol → ∀ (n m : ℕ) [inst : NeZero n] [inst_1 : NeZero m] (σ : ℕ → ℕ → ℝ), (∀ (i j : ℕ), 2 * i ≤ n → 2 * j ≤ m → 0 ≤ σ i j ∧ σ i j ≤ |A| * freeSymb L T i j) → torusZ n m vol_1 g σ ≤ Real.exp (B * vol_1)
  refine ⟨_, fun n m _ _ σ h => hB 8 8 vol (by norm_num) (by norm_num) hvol le_rfl n m σ fun i j hi hj =>
    ⟨(h i j hi hj).1, (h i j hi hj).2.trans ?_⟩⟩
  --> n m : ℕ;  x✝¹ : NeZero n;  x✝ : NeZero m;  σ : ℕ → ℕ → ℝ;  h : Dominated n m A σ;  i j : ℕ
  --> hi : 2 * i ≤ n;  hj : 2 * j ≤ m  ⊢ A / (1 + ↑i ^ 2 + ↑j ^ 2) ≤ |A| * freeSymb 8 8 i j
  have h8 (k : ℕ) : 2 * Real.pi * k / 8 ≤ k := by linear_combination (k / 4 : ℝ) * Real.pi_le_four
  rw [freeSymb, mul_one_div, mom2, mom2]
  --> ⊢ A / (1 + ↑i ^ 2 + ↑j ^ 2) ≤ |A| / (1 + (2 * Real.pi * ↑i / 8) ^ 2 + (2 * Real.pi * ↑j / 8) ^ 2)
  gcongr
  --> ⊢ A ≤ |A|
  exacts [le_abs_self A, h8 i, h8 j]

/-- Ultraviolet stability, uniformly in the volume. -/
theorem nelson_unif {g : ℝ} (hg : 0 ≤ g) (A : ℝ) :
    ∃ B : ℝ, ∀ L T : ℝ, 1 ≤ L → 1 ≤ T → ∀ (n m : ℕ) [NeZero n] [NeZero m] (σ : ℕ → ℕ → ℝ),
      (∀ i j, 2 * i ≤ n → 2 * j ≤ m → 0 ≤ σ i j ∧ σ i j ≤ A * freeSymb L T i j) →
      Real.log (torusZ n m (L * T) g σ) ≤ B * (L * T) := by
  obtain ⟨B, hB⟩ := Lpa.nelson_aux hg A one_pos
  --> B : ℝ
  --> hB : ∀ (L T vol : ℝ), 1 ≤ L → 1 ≤ T → 0 < vol → L * T / vol ≤ 1 → ∀ (n m : ℕ) [inst : NeZero n] [inst_1 : NeZero m] (σ : ℕ → ℕ → ℝ), (∀ (i j : ℕ), 2 * i ≤ n → 2 * j ≤ m → 0 ≤ σ i j ∧ σ i j ≤ A * freeSymb L T i j) → torusZ n m vol g σ ≤ Real.exp (B * vol)
  refine ⟨B, fun L T hL hT n m _ _ σ h => ?_⟩
  --> L T : ℝ;  hL : 1 ≤ L;  hT : 1 ≤ T;  n m : ℕ;  x✝¹ : NeZero n;  x✝ : NeZero m;  σ : ℕ → ℕ → ℝ
  --> h : ∀ (i j : ℕ), 2 * i ≤ n → 2 * j ≤ m → 0 ≤ σ i j ∧ σ i j ≤ A * freeSymb L T i j
  have hvol : 0 < L * T := by positivity
  exact (Real.log_le_iff_le_exp (Gauss.torusZ_pos hvol hg)).2 (hB L T _ hL hT hvol (div_self_le_one _) n m σ h)

end Phi
end

section -- Gauss.Cutoff
/-! An ultraviolet cutoff changes `torusZ` little, uniformly in the lattice spacing. -/

namespace Phi.Gauss
open MeasureTheory ProbabilityTheory Filter Topology Real Matrix
noncomputable section

def moment12 : ℝ := ∫ t, (4 * t ^ 3 - 12 * t) ^ 4 ∂gaussianReal 0 1

lemma moment12_nonneg : 0 ≤ moment12 := by unfold moment12; /-> ⊢ 0 ≤ ∫ (t : ℝ), (4 * t ^ 3 - 12 * t) ^ 4 ∂gaussianReal 0 1 -/ positivity

section
variable {ι : Type} [Fintype ι] [DecidableEq ι] {B P : Matrix ι ι ℝ} {κ c d K : ℝ}

lemma integral_grad_le (hB : B.PosSemidef) (hκ : 0 ≤ κ) (hc : ∀ x, B x x = c) (hK0 : 0 ≤ K)
    (hK : ∀ v, v ⬝ᵥ P *ᵥ v ≤ K * ∑ x, v x ^ 2) :
    ∫ φ, exp (-κ * ∑ x, Problem.wick c (φ x)) *
      ((fun x => 4 * φ x ^ 3 - 12 * c * φ x) ⬝ᵥ P *ᵥ fun x => 4 * φ x ^ 3 - 12 * c * φ x) ∂gauss B ≤
        K * ∑ _x : ι, (gaussZ B (2 * κ) c + moment12 * c ^ 6) := by
  have hi (x : ι) := ((tame_exp_wick hκ c).pow 2).add (g := fun φ => (4 * φ x ^ 3 - 12 * c * φ x) ^ 4) (by fun_prop)
  --> hi : ∀ (x : ι), Tame fun x_1 => rexp (-κ * ∑ x, Problem.wick c (x_1 x)) ^ 2 + (4 * x_1 x ^ 3 - 12 * c * x_1 x) ^ 4
  refine (integral_mono ((tame_exp_wick hκ c).mul (by fun_prop)).integrable
    ((tame_sum .univ hi).integrable.const_mul K) fun φ => ?_).trans_eq ?_
  --> φ : ι → ℝ
  --> ⊢ (… * …) ≤ K * ∑ i, (rexp (-κ * ∑ x, Problem.wick c (φ x)) ^ 2 + (4 * φ i ^ 3 - 12 * c * φ i) ^ 4)
  · beta_reduce
    grw [hK, mul_left_comm, Finset.mul_sum _ _ (exp _)]
    --> ⊢ K * ∑ i, … * (4 * φ i ^ 3 - 12 * c * φ i) ^ 2 ≤ …
    gcongr with x
    --> x : ι;  a✝ : x ∈ Finset.univ
    --> ⊢ … * (4 * φ x ^ 3 - 12 * c * φ x) ^ 2 ≤ … + (4 * φ x ^ 3 - 12 * c * φ x) ^ 4
    exact (fun a b : ℝ => (by linarith [sq_nonneg (a - b ^ 2), sq_nonneg a, sq_nonneg (b ^ 2)] : a * b ^ 2 ≤ a ^ 2 + b ^ 4)) _ _
  --> ⊢ ∫ (x : ι → ℝ), K * ∑ i, (rexp (-κ * ∑ x_1, Problem.wick c (x x_1)) ^ 2 + (4 * x i ^ 3 - 12 * c * x i) ^ 4) ∂gauss B = …
  rw [integral_const_mul, integral_finsetSum _ fun x _ => (hi x).integrable]
  --> ⊢ K * ∑ i, ∫ (a : ι → ℝ), rexp (-κ * ∑ x, Problem.wick c (a x)) ^ 2 + (4 * a i ^ 3 - 12 * c * a i) ^ 4 ∂gauss B = …
  congr with x
  --> x : ι
  --> ⊢ ∫ (a : ι → ℝ), … + (4 * a x ^ 3 - 12 * c * a x) ^ 4 ∂gauss B = gaussZ B (2 * κ) c + moment12 * c ^ 6
  rw [integral_add ((tame_exp_wick hκ c).pow 2).integrable (Tame.integrable (by fun_prop)), gaussZ_eq, moment12,
    integral_gauss_eval hB x (f := fun y => (4 * y ^ 3 - 12 * c * y) ^ 4) (by fun_prop), ← integral_mul_const]
  --> ⊢ ∫ (a : ι → ℝ), … ∂gauss B + ∫ (t : ℝ), (4 * (√(B x x) * t) ^ 3 - 12 * c * (√(B x x) * t)) ^ 4 ∂gaussianReal 0 1 = ∫ (φ : ι → ℝ), rexp (-(2 * κ) * ∑ x, Problem.wick c (φ x)) ∂gauss B + ∫ (a : ℝ), (4 * a ^ 3 - 12 * a) ^ 4 * c ^ 6 ∂gaussianReal 0 1
  congr 1 <;> congr with φ
  --> φ : ι → ℝ  ⊢ rexp (-κ * ∑ x, Problem.wick c (φ x)) ^ 2 = rexp (-(2 * κ) * ∑ x, Problem.wick c (φ x))
  · rw [sq, ← exp_add]; /-> ⊢ rexp (-κ * ∑ x, Problem.wick c (φ x) + -κ * ∑ x, Problem.wick c (φ x)) = … -/ ring_nf
  --> φ : ℝ  ⊢ (4 * (√(B x x) * φ) ^ 3 - 12 * c * (√(B x x) * φ)) ^ 4 = (4 * φ ^ 3 - 12 * φ) ^ 4 * c ^ 6
  · rw [← (sq_sqrt hB.diag_nonneg).trans (hc x)]; /-> ⊢ (4 * (√(B x x) * φ) ^ 3 - 12 * √(B x x) ^ 2 * (√(B x x) * φ)) ^ 4 = (4 * φ ^ 3 - 12 * φ) ^ 4 * (√(B x x) ^ 2) ^ 6 -/ ring

lemma gaussZ_add_le [Inhabited ι] (hB : B.PosSemidef) (hP : P.PosSemidef) (hκ : 0 ≤ κ) (hc : ∀ x, B x x = c)
    (hd : ∀ x, P x x = d) (hK0 : 0 ≤ K) (hK : ∀ v, v ⬝ᵥ P *ᵥ v ≤ K * ∑ x, v x ^ 2) :
    gaussZ (B + P) κ (c + d) - gaussZ B κ c ≤
      κ * (κ / 2 * (K * ∑ _x : ι, (gaussZ (B + P) (2 * κ) (c + d) + moment12 * (c + d) ^ 6))) := by
  have h : IsFlow 0 1 (fun t => Problem.wick (c + (1 - t) * d)) (fun t y => d / 2 * (12 * (y ^ 2 - (c + (1 - t) * d))))
      (fun t y => 4 * y ^ 3 - 12 * (c + (1 - t) * d) * y) fun t y => 12 * (y ^ 2 - (c + (1 - t) * d)) := by
    refine ⟨one_pos, ?_, ?_, ?_, ?_, ?_, fun t _ y => ?_, fun t _ y => ?_, fun t _ y => ?_⟩
    --> ⊢ TameOn 0 1 fun t => Problem.wick (c + (1 - t) * d)
    iterate 4 exact Tame.tameOn (by fun_prop)
    --> ⊢ ∃ M, ∀ t ∈ Set.Icc 0 1, ∀ (y : ℝ), M ≤ Problem.wick (c + (1 - t) * d) y
    · exact (isCompact_Icc.bddBelow_image (f := fun t => -6 * (c + (1 - t) * d) ^ 2) (by fun_prop)).imp
        fun M hM t ht y => (hM ⟨t, ht, rfl⟩).trans (wick_ge _ _)
    --> t : ℝ;  x✝ : t ∈ Set.Ioo 0 1;  y : ℝ
    --> ⊢ HasDerivAt (fun x => Problem.wick (c + (1 - x) * d) y) (d / 2 * (12 * (y ^ 2 - (c + (1 - t) * d)))) t
    · have := (((hasDerivAt_id' t).const_sub 1).mul_const d).const_add c
      --> this : HasDerivAt (fun x => c + (1 - x) * d) (-1 * d) t
      exact ((((this.const_mul 6).mul_const _).const_sub _).fun_add ((this.fun_pow 2).const_mul 3)).congr_deriv (by ring)
    --> t : ℝ;  x✝ : t ∈ Set.Ioo 0 1;  y : ℝ
    --> ⊢ HasDerivAt (Problem.wick (c + (1 - t) * d)) (4 * y ^ 3 - 12 * (c + (1 - t) * d) * y) y
    · exact (((hasDerivAt_pow 4 y).fun_sub ((hasDerivAt_pow 2 y).const_mul _)).add_const _).congr_deriv (by ring)
    --> t : ℝ;  x✝ : t ∈ Set.Ioo 0 1;  y : ℝ
    --> ⊢ HasDerivAt (fun y => 4 * y ^ 3 - 12 * (c + (1 - t) * d) * y) (12 * (y ^ 2 - (c + (1 - t) * d))) y
    · exact (((hasDerivAt_pow 3 y).const_mul 4).fun_sub (hasDerivAt_const_mul _)).congr_deriv (by ring)
  obtain ⟨t, ⟨h0, h1⟩, e⟩ := h.mean_value hB hP hκ
  --> t : ℝ;  h0 : 0 < t;  h1 : t < 1
  replace h1 := (sub_pos.2 h1).le
  --> h1 : 0 ≤ 1 - t
  simp only [sub_zero, one_mul, one_smul, sub_self, zero_mul, add_zero, hd, Finset.sum_const_zero, zero_add, ← gaussZ_eq,
    mul_left_comm (exp _), integral_const_mul] at e
  --> e : gaussZ (B + P) κ (c + d) - gaussZ B κ c = κ * (κ / 2 * ∫ (a : ι → ℝ), rexp (-κ * ∑ x, Problem.wick (c + (1 - t) * d) (a x)) * (fun x => 4 * a x ^ 3 - 12 * (c + (1 - t) * d) * a x) ⬝ᵥ P *ᵥ fun x => 4 * a x ^ 3 - 12 * (c + (1 - t) * d) * a x ∂gauss (B + (1 - t) • P))
  have hC := hB.add (hP.smul h1)
  --> hC : (B + (1 - t) • P).PosSemidef
  have := hc default ▸ hB.diag_nonneg
  --> this : 0 ≤ c
  have := hd default ▸ hP.diag_nonneg
  --> this : 0 ≤ d
  grw [e, integral_grad_le hC hκ (by simp [hc, hd]) hK0 hK,
    gaussZ_le_add (d := t * d) hC (hP.smul h0.le) (by positivity) (by simp [hd])]
  --> ⊢ κ * (κ / 2 * (K * ∑ _x, (gaussZ (B + (1 - t) • P + t • P) (2 * κ) (c + (1 - t) * d + t * d) + moment12 * (c + (1 - t) * d) ^ 6))) ≤ …
  gcongr
  --> _x : ι;  a✝ : _x ∈ Finset.univ
  --> ⊢ gaussZ (B + (1 - t) • P + t • P) (2 * κ) (c + (1 - t) * d + t * d) ≤ gaussZ (B + P) (2 * κ) (c + d)
  · simp [add_assoc, sub_smul, sub_mul]
  --> _x : ι;  a✝ : _x ∈ Finset.univ  ⊢ 0 ≤ moment12
  · exact moment12_nonneg
  --> _x : ι;  a✝ : _x ∈ Finset.univ  ⊢ (1 - t) * d ≤ d
  · exact mul_le_of_le_one_left ‹0 ≤ d› (sub_le_self 1 h0.le)

end

variable {vol g t : ℝ}

lemma dist_torusZ_le {n m : ℕ} [NeZero n] [NeZero m] {σ τ : ℕ → ℕ → ℝ} (hvol : 0 < vol) (hg : 0 ≤ g) (ht : 0 ≤ t)
    (h : ∀ i j, 2 * i ≤ n → 2 * j ≤ m → 0 ≤ σ i j ∧ σ i j ≤ τ i j) (h' : ∀ i j, τ i j - t ≤ σ i j) :
    dist (torusZ n m vol g σ) (torusZ n m vol g τ) ≤
      g ^ 2 * vol / 2 * (torusZ n m vol (2 * g) τ + moment12 * torusVar n m vol τ ^ 6) * t := by
  rw [dist_comm, Real.dist_eq, abs_of_nonneg (sub_nonneg.2 (torusZ_mono hvol hg h))]
  --> ⊢ torusZ n m vol g τ - torusZ n m vol g σ ≤ …
  have := gaussZ_add_le (κ := g * vol / (n * m)) (torusCov_posSemidef hvol fun i j hi hj => (h i j hi hj).1)
    (torusCov_posSemidef hvol fun i j hi hj => sub_nonneg.2 (h i j hi hj).2) (by positivity) torusCov_apply_self
    torusCov_apply_self (by positivity) (quad_torusCov_le hvol fun i j _ _ => sub_le_comm.1 (h' i j))
  simp only [torusCov_add, torusVar_add, add_sub_cancel] at this
  --> this : gaussZ (torusCov n m vol fun i j => τ i j) (g * vol / (↑n * ↑m)) (torusVar n m vol fun i j => τ i j) - gaussZ (torusCov n m vol σ) (g * vol / (↑n * ↑m)) (torusVar n m vol σ) ≤ g * vol / (↑n * ↑m) * (g * vol / (↑n * ↑m) / 2 * (↑n * ↑m / vol * t * ∑ x, (gaussZ (torusCov n m vol fun i j => τ i j) (2 * (g * vol / (↑n * ↑m))) (torusVar n m vol fun i j => τ i j) + moment12 * (torusVar n m vol fun i j => τ i j) ^ 6)))
  refine this.trans_eq ?_
  --> ⊢ g * vol / (↑n * ↑m) * (g * vol / (↑n * ↑m) / 2 * (↑n * ↑m / vol * t * ∑ x, (gaussZ (torusCov n m vol fun i j => τ i j) (2 * (g * vol / (↑n * ↑m))) (torusVar n m vol fun i j => τ i j) + moment12 * (torusVar n m vol fun i j => τ i j) ^ 6))) = …
  have := NeZero.pos n
  --> this : 0 < n
  have := NeZero.pos m
  --> this : 0 < m
  simp [torusZ, mul_assoc 2 g, mul_div_assoc 2 (g * vol)]
  --> ⊢ g * vol / (↑n * ↑m) * (g * vol / (↑n * ↑m) / 2 * (↑n * ↑m / vol * t * (↑n * ↑m * … + ↑n * ↑m * (moment12 * …)))) = g ^ 2 * vol / 2 * (gaussZ (torusCov n m vol τ) (2 * (g * vol / (↑n * ↑m))) (torusVar n m vol τ) + moment12 * torusVar n m vol τ ^ 6) * t
  generalize gaussZ (torusCov n m vol τ) _ _ = Z
  --> Z : ℝ
  --> ⊢ g * vol / (↑n * ↑m) * (g * vol / (↑n * ↑m) / 2 * (↑n * ↑m / vol * t * (↑n * ↑m * Z + …))) = g ^ 2 * vol / 2 * (Z + moment12 * torusVar n m vol τ ^ 6) * t
  field_simp

def cutoff (t : ℝ) (σ : ℕ → ℕ → ℝ) (i j : ℕ) : ℝ := max (σ i j - t) 0

lemma torusVar_cutoff_le (hvol : 0 < vol) (A : ℝ) : ∃ M, ∀ (n m : ℕ) [NeZero n] [NeZero m] σ, Dominated n m A σ →
    ∀ s : ℝ, 0 < s → torusVar n m vol (cutoff (s ^ 7) σ) ≤ M / s := by
  obtain ⟨w, h0, hs, hw⟩ : ∃ w : ℕ → ℝ, (∀ i, 0 ≤ w i) ∧ Summable (w · ^ 8) ∧
      ∀ i j : ℕ, A / (1 + i ^ 2 + j ^ 2) ≤ (w i * w j) ^ 7 := by
    refine ⟨fun i => ((|A| + 1) / (i + 1)) ^ (7⁻¹ : ℝ), fun i => by positivity, ?_, fun i j => ?_⟩
    --> ⊢ Summable fun x => (fun i => ((|A| + 1) / (↑i + 1)) ^ 7⁻¹) x ^ 8
    · refine (((summable_one_div_nat_add_rpow 1 (8 / 7)).2 (by norm_num)).mul_left ((|A| + 1) ^ (8 / 7 : ℝ))).congr fun i => ?_
      --> i : ℕ
      --> ⊢ (|A| + 1) ^ (8 / 7) * (1 / |↑i + 1| ^ (8 / 7)) = (fun i => ((|A| + 1) / (↑i + 1)) ^ 7⁻¹) i ^ 8
      rw [← rpow_mul_natCast, mul_one_div, div_rpow, abs_of_pos (a := (i + 1 : ℝ)) (Nat.cast_add_one_pos i)]
      --> ⊢ (|A| + 1) ^ (8 / 7) / (↑i + 1) ^ (8 / 7) = (|A| + 1) ^ (7⁻¹ * ↑8) / (↑i + 1) ^ (7⁻¹ * ↑8)
      · norm_num
      --> ⊢ 0 ≤ |A| + 1
      all_goals positivity
    --> i j : ℕ
    --> ⊢ A / (1 + ↑i ^ 2 + ↑j ^ 2) ≤ ((fun i => ((|A| + 1) / (↑i + 1)) ^ 7⁻¹) i * (fun i => ((|A| + 1) / (↑i + 1)) ^ 7⁻¹) j) ^ 7
    · rw [mul_pow, ← rpow_mul_natCast (by positivity), ← rpow_mul_natCast (by positivity)]
      --> ⊢ A / (1 + ↑i ^ 2 + ↑j ^ 2) ≤ ((|A| + 1) / (↑i + 1)) ^ (7⁻¹ * ↑7) * ((|A| + 1) / (↑j + 1)) ^ (7⁻¹ * ↑7)
      norm_num
      --> ⊢ A / (1 + ↑i ^ 2 + ↑j ^ 2) ≤ (|A| + 1) / (↑i + 1) * ((|A| + 1) / (↑j + 1))
      grw [div_mul_div_comm, ← mul_div_mul_left A _ two_ne_zero]
      --> ⊢ 2 * A / (2 * (1 + ↑i ^ 2 + ↑j ^ 2)) ≤ (|A| + 1) * (|A| + 1) / ((↑i + 1) * (↑j + 1))
      gcongr ?_ / ?_
      --> ⊢ 2 * A ≤ (|A| + 1) * (|A| + 1)
      · linarith [le_abs_self A, sq_nonneg |A|]
      --> ⊢ (↑i + 1) * (↑j + 1) ≤ 2 * (1 + ↑i ^ 2 + ↑j ^ 2)
      · linarith [sq_nonneg (i - j : ℝ), sq_nonneg (i - 1 / 3 : ℝ), sq_nonneg (j - 1 / 3 : ℝ)]
  have hz (n : ℕ) [NeZero n] := sum_zabs_le (n := n) (f := (w · ^ 8)) fun N _ =>
    ((summable_nat_add_iff 1).2 hs).sum_le_tsum _ fun _ _ => by positivity
  --> hz : ∀ (n : ℕ) [inst : NeZero n], ∑ k, w (zabs k) ^ 8 ≤ w 0 ^ 8 + 2 * ∑' (i : ℕ), w (i + 1) ^ 8
  generalize w 0 ^ 8 + _ = S at hz
  --> S : ℝ;  hz : ∀ (n : ℕ) [inst : NeZero n], ∑ k, w (zabs k) ^ 8 ≤ S
  refine ⟨S * S / vol, fun n m _ _ σ hσ s hs => ?_⟩
  --> n m : ℕ;  x✝¹ : NeZero n;  x✝ : NeZero m;  σ : ℕ → ℕ → ℝ;  hσ : Dominated n m A σ;  s : ℝ;  hs : 0 < s
  --> ⊢ torusVar n m vol (cutoff (s ^ 7) σ) ≤ S * S / vol / s
  rw [torusVar, div_right_comm]
  --> ⊢ (∑ p, cutoff (s ^ 7) σ (zabs p.1) (zabs p.2)) / vol ≤ S * S / s / vol
  grw [← mul_le_mul_of_nonneg (hz n) (hz m) (by positivity) (le_trans (by positivity) (hz m)), Finset.sum_mul_sum,
    ← Fintype.sum_prod_type', Finset.sum_div _ _ s]
  --> ⊢ (∑ p, cutoff (s ^ 7) σ (zabs p.1) (zabs p.2)) / vol ≤ (∑ i, w (zabs i.1) ^ 8 * w (zabs i.2) ^ 8 / s) / vol
  gcongr with p
  --> p : ZMod n × ZMod m;  a✝ : p ∈ Finset.univ
  --> ⊢ cutoff (s ^ 7) σ (zabs p.1) (zabs p.2) ≤ w (zabs p.1) ^ 8 * w (zabs p.2) ^ 8 / s
  grw [cutoff, (hσ _ _ (two_mul_zabs_le _) (two_mul_zabs_le _)).2, hw, ← mul_pow]
  --> ⊢ max ((w (zabs p.1) * w (zabs p.2)) ^ 7 - s ^ 7) 0 ≤ (w (zabs p.1) * w (zabs p.2)) ^ 8 / s
  have := mul_nonneg (h0 (zabs p.1)) (h0 (zabs p.2))
  --> this : 0 ≤ w (zabs p.1) * w (zabs p.2)
  generalize w _ * w _ = u at this
  --> u : ℝ;  this : 0 ≤ u  ⊢ max (u ^ 7 - s ^ 7) 0 ≤ u ^ 8 / s
  refine max_le ?_ (by positivity)
  --> ⊢ u ^ 7 - s ^ 7 ≤ u ^ 8 / s
  rcases le_total s u with h | h
  --> h : s ≤ u
  · grw [sub_le_self _ (by positivity), le_div_iff₀ hs, h, ← pow_succ]
  --> h : u ≤ s
  · exact (sub_nonpos.2 (by gcongr)).trans (by positivity)

lemma exists_cutoff (hvol : 0 < vol) (hg : 0 ≤ g) (A : ℝ) {ε : ℝ} (hε : 0 < ε) :
    ∃ t > 0, ∀ (n m : ℕ) [NeZero n] [NeZero m] σ, Dominated n m A σ →
      dist (torusZ n m vol g (cutoff t σ)) (torusZ n m vol g σ) < ε := by
  obtain ⟨M, hM⟩ := torusVar_cutoff_le hvol A
  --> M : ℝ
  --> hM : ∀ (n m : ℕ) [inst : NeZero n] [inst_1 : NeZero m] (σ : ℕ → ℕ → ℝ), Dominated n m A σ → ∀ (s : ℝ), 0 < s → torusVar n m vol (cutoff (s ^ 7) σ) ≤ M / s
  obtain ⟨B, hB⟩ := nelson (g := 2 * g) hvol (by positivity) A
  --> B : ℝ
  --> hB : ∀ (n m : ℕ) [inst : NeZero n] [inst_1 : NeZero m] (σ : ℕ → ℕ → ℝ), Dominated n m A σ → torusZ n m vol (2 * g) σ ≤ B
  have h0 := tendsto_pow_atTop_nhds_zero_of_lt_one (r := (1 / 2 : ℝ)) (by simp) one_half_lt_one
  --> h0 : Tendsto (fun n => (1 / 2) ^ n) atTop (𝓝 0)
  have := moment12_nonneg
  --> this : 0 ≤ moment12
  let D := g ^ 2 * vol / 2 * (|B| + moment12 * (2 * M) ^ 6)
  obtain ⟨k, hk⟩ := (((h0.const_mul D).div_const (1 - 1 / 2)).eventually_lt_const (u := ε) (by simpa)).exists
  --> k : ℕ;  hk : D * (1 / 2) ^ k / (1 - 1 / 2) < ε
  refine ⟨((1 / 2) ^ k) ^ 7, by positivity, fun n m _ _ σ hσ => lt_of_le_of_lt ?_ hk⟩
  --> n m : ℕ;  x✝¹ : NeZero n;  x✝ : NeZero m;  σ : ℕ → ℕ → ℝ;  hσ : Dominated n m A σ
  --> ⊢ dist (torusZ n m vol g (cutoff (((1 / 2) ^ k) ^ 7) σ)) (torusZ n m vol g σ) ≤ D * (1 / 2) ^ k / (1 - 1 / 2)
  have hle (k i j : ℕ) (hi : 2 * i ≤ n) (hj : 2 * j ≤ m) : cutoff (((1 / 2) ^ k) ^ 7) σ i j ≤ σ i j :=
    max_le (by simp) (hσ i j hi hj).1
  refine dist_le_of_le_geometric_of_tendsto (f := fun k => torusZ n m vol g (cutoff (((1 / 2) ^ k) ^ 7) σ)) _ D
    one_half_lt_one (fun k => ?_) ?_ k
  --> hk : D * (1 / 2) ^ k✝ / (1 - 1 / 2) < ε
  --> ⊢ dist … (torusZ n m vol g (cutoff (((1 / 2) ^ (k + 1)) ^ 7) σ)) ≤ D * (1 / 2) ^ k
  · refine (dist_torusZ_le (t := ((1 / 2) ^ k) ^ 7) hvol hg (by positivity)
      (fun i j _ _ => ⟨le_max_right .., ?_⟩) fun i j => ?_).trans ?_
    --> i j : ℕ;  x✝¹ : 2 * i ≤ n;  x✝ : 2 * j ≤ m
    --> ⊢ max (σ i j - ((1 / 2) ^ k) ^ 7) 0 ≤ cutoff (((1 / 2) ^ (k + 1)) ^ 7) σ i j
    · unfold cutoff; gcongr max (_ - ?_ ^ 7) 0; /-> ⊢ (1 / 2) ^ (k + 1) ≤ (1 / 2) ^ k -/ exact pow_le_pow_of_le_one (by simp) (by norm_num) (by simp)
    --> i j : ℕ
    --> ⊢ cutoff (((1 / 2) ^ (k + 1)) ^ 7) σ i j - ((1 / 2) ^ k) ^ 7 ≤ max (σ i j - ((1 / 2) ^ k) ^ 7) 0
    · rw [cutoff, ← max_sub_sub_right]; /-> ⊢ max (σ i j - ((1 / 2) ^ (k + 1)) ^ 7 - ((1 / 2) ^ k) ^ 7) (0 - ((1 / 2) ^ k) ^ 7) ≤ max (σ i j - ((1 / 2) ^ k) ^ 7) 0 -/ apply max_le_max <;> simp
    --> ⊢ g ^ 2 * vol / 2 * (torusZ n m vol (2 * g) … + moment12 * torusVar n m vol (cutoff (((1 / 2) ^ (k + 1)) ^ 7) σ) ^ 6) * ((1 / 2) ^ k) ^ 7 ≤ D * (1 / 2) ^ k
    have := torusVar_nonneg (n := n) (m := m) (σ := cutoff (((1 / 2) ^ (k + 1)) ^ 7) σ) hvol fun _ _ _ _ => le_max_right ..
    --> this : 0 ≤ torusVar n m vol (cutoff (((1 / 2) ^ (k + 1)) ^ 7) σ)
    have hB' : B ≤ |B| / ((1 / 2) ^ k) ^ 6 := (le_abs_self B).trans (le_div_self (by simp) (by positivity) (by bound))
    grw [hM n m σ hσ _ (by positivity),
      hB n m _ fun i j hi hj => ⟨by simp [cutoff], (hle _ i j hi hj).trans (hσ i j hi hj).2⟩, hB', pow_succ _ k]
    --> ⊢ g ^ 2 * vol / 2 * (|B| / ((1 / 2) ^ k) ^ 6 + moment12 * (M / ((1 / 2) ^ k * (1 / 2))) ^ 6) * ((1 / 2) ^ k) ^ 7 ≤ D * (1 / 2) ^ k
    apply le_of_eq; unfold D; /-> ⊢ … = g ^ 2 * vol / 2 * (|B| + moment12 * (2 * M) ^ 6) * (1 / 2) ^ k -/ field_simp
  --> ⊢ Tendsto (fun k => torusZ n m vol g (cutoff (((1 / 2) ^ k) ^ 7) σ)) atTop (𝓝 (torusZ n m vol g σ))
  · refine tendsto_iff_dist_tendsto_zero.2 (squeeze_zero (fun _ => dist_nonneg) (fun k => dist_torusZ_le hvol hg (by positivity)
      (fun i j hi hj => ⟨le_max_right .., hle k i j hi hj⟩) fun i j => le_max_left ..) ?_)
    --> ⊢ Tendsto (fun k => g ^ 2 * vol / 2 * (torusZ n m vol (2 * g) σ + moment12 * torusVar n m vol σ ^ 6) * ((1 / 2) ^ k) ^ 7) atTop (𝓝 0)
    convert (h0.pow 7).const_mul _; /-> ⊢ 0 = g ^ 2 * vol / 2 * (torusZ n m vol (2 * g) σ + moment12 * torusVar n m vol σ ^ 6) * 0 ^ 7 -/ simp

end
end Phi.Gauss
end

section -- Gauss.Modes
/-! The continuum limit exists for symbols with finitely many modes. -/

namespace Phi.Gauss
open MeasureTheory Filter Topology Real Matrix Finset
noncomputable section

/-- Riemann sums of a locally uniformly convergent family. -/
lemma tendsto_riemann {α : Type} {l : Filter α} {n : α → ℕ} (hn : Tendsto n l atTop) {F : α → ℝ → ℝ} {f : ℝ → ℝ}
    (hf : Continuous f) (h : ∀ u, Tendsto (fun p : α × ℝ => F p.1 p.2) (l ×ˢ 𝓝 u) (𝓝 (f u))) :
    Tendsto (fun t => (∑ i ∈ range (n t), F t (i / n t)) / n t) l (𝓝 (∫ u in 0..1, f u)) := by
  refine Metric.nhds_basis_closedBall.tendsto_right_iff.2 fun ε hε => ?_
  --> ε : ℝ;  hε : 0 < ε
  --> ⊢ ∀ᶠ (x : α) in l, (∑ i ∈ range (n x), F x (↑i / ↑(n x))) / ↑(n x) ∈ Metric.closedBall (∫ (u : ℝ) in 0..1, f u) ε
  have : ∀ᶠ p : (α × ℝ) × ℝ in (l ×ˢ 𝓝 0) ×ˢ 𝓝ˢ (Set.Icc 0 1), ‖F p.1.1 (p.2 - p.1.2) - f p.2‖ ≤ ε :=
    isCompact_Icc.mem_prod_nhdsSet_of_forall fun u _ => (((h _).comp (tendsto_fst.fst.prodMk
      (tendsto_snd.sub tendsto_fst.snd))).sub ((hf.tendsto u).comp tendsto_snd)).norm.eventually_le_const (by simpa)
  filter_upwards [Tendsto.eventually (tendsto_id.prodMk ((tendsto_closedBall_smallSets (0 : ℝ)).comp
    (tendsto_one_div_atTop_nhds_zero_nat.comp hn))) (show ∀ᶠ p : α × Set ℝ in l ×ˢ (𝓝 0).smallSets,
      ∀ δ ∈ p.2, ∀ u ∈ Set.Icc 0 1, ‖F p.1 (u - δ) - f u‖ ≤ ε by
      obtain ⟨P, hP, Q, hQ, H⟩ := eventually_prod_iff.1 this.curry
      --> P : α → Prop;  hP : ∀ᶠ (x : α) in l, P x;  Q : ℝ → Prop;  hQ : ∀ᶠ (y : ℝ) in 𝓝 0, Q y
      --> H : ∀ {x : α}, P x → ∀ {y : ℝ}, Q y → ∀ᶠ (y_1 : ℝ) in 𝓝ˢ (Set.Icc 0 1), ‖F ((x, y), y_1).1.1 (((x, y), y_1).2 - ((x, y), y_1).1.2) - f ((x, y), y_1).2‖ ≤ ε
      exact (hP.prod_mk hQ.smallSets).mono fun p hp δ hδ => (H hp.1 (hp.2 δ hδ)).self_of_nhdsSet),
    hn.eventually_gt_atTop 0] with t ht h0
  --> t : α
  --> ht : ∀ δ ∈ (Metric.closedBall 0 ∘ (fun n => 1 / ↑n) ∘ n) t, ∀ u ∈ Set.Icc 0 1, ‖F (id t) (u - δ) - f u‖ ≤ ε
  --> h0 : 0 < n t
  --> ⊢ (∑ i ∈ range (n t), F t (↑i / ↑(n t))) / ↑(n t) ∈ Metric.closedBall (∫ (u : ℝ) in 0..1, f u) ε
  have e := intervalIntegral.sum_integral_adjacent_intervals (μ := volume) (a := fun i => i / n t) (n := n t)
    fun _ _ => hf.intervalIntegrable _ _
  --> e : ∑ k ∈ range (n t), ∫ (x : ℝ) in ↑k / ↑(n t)..↑(k + 1) / ↑(n t), f x = ∫ (x : ℝ) in ↑0 / ↑(n t)..↑(n t) / ↑(n t), f x
  rw [Nat.cast_zero, zero_div, div_self (by positivity)] at e
  --> e : ∑ k ∈ range (n t), ∫ (x : ℝ) in ↑k / ↑(n t)..↑(k + 1) / ↑(n t), f x = ∫ (x : ℝ) in 0..1, f x
  rw [← e, sum_div]
  --> ⊢ ∑ i ∈ range (n t), F t (↑i / ↑(n t)) / ↑(n t) ∈ Metric.closedBall (∑ k ∈ range (n t), ∫ (x : ℝ) in ↑k / ↑(n t)..↑(k + 1) / ↑(n t), f x) ε
  refine (dist_sum_sum_le_of_le (d := fun _ => ε / n t) _ fun i hi => ?_).trans (by simp; field_simp; /-> ⊢ 1 ≤ 1 -/ rfl)
  --> i : ℕ;  hi : i ∈ range (n t)
  --> ⊢ dist (F t (↑i / ↑(n t)) / ↑(n t)) (∫ (x : ℝ) in ↑i / ↑(n t)..↑(i + 1) / ↑(n t), f x) ≤ ε / ↑(n t)
  convert intervalIntegral.norm_integral_le_of_norm_le_const (f := fun u => F t (i / n t) - f u) (C := ε)
    (a := i / n t) (b := (i + 1) / n t) (fun u hu => ?_) using 1
  --> ⊢ … = ‖∫ (x : ℝ) in ↑i / ↑(n t)..(↑i + 1) / ↑(n t), F t (↑i / ↑(n t)) - f x‖
  · simp [hf.intervalIntegrable, Real.dist_eq]; /-> ⊢ |F t (↑i / ↑(n t)) / ↑(n t) - ∫ (x : ℝ) in ↑i / ↑(n t)..(↑i + 1) / ↑(n t), f x| = |((↑i + 1) / ↑(n t) - ↑i / ↑(n t)) * F t (↑i / ↑(n t)) - ∫ (x : ℝ) in ↑i / ↑(n t)..(↑i + 1) / ↑(n t), f x| -/ ring_nf
  --> ⊢ ε / ↑(n t) = ε * |(↑i + 1) / ↑(n t) - ↑i / ↑(n t)|
  · simp [add_div]; /-> ⊢ ε / ↑(n t) = ε * (↑(n t))⁻¹ -/ rfl
  --> u : ℝ;  hu : u ∈ Set.uIoc (↑i / ↑(n t)) ((↑i + 1) / ↑(n t))  ⊢ ‖F t (↑i / ↑(n t)) - f u‖ ≤ ε
  rw [Set.uIoc_of_le (by gcongr; simp)] at hu
  --> hu : u ∈ Set.Ioc (↑i / ↑(n t)) ((↑i + 1) / ↑(n t))
  simpa using ht (u - i / n t) (by simpa [abs_of_pos, hu.1, add_div, add_comm] using hu.2) u
    ⟨le_trans (by positivity) hu.1.le, hu.2.trans (div_le_one_of_le₀ (mod_cast mem_range.1 hi) (by simp))⟩

abbrev Mode (R : ℕ) : Type := Icc (-R : ℤ) R

section
variable {n m R : ℕ} [NeZero n] [NeZero m] {vol : ℝ} {σ : ℕ → ℕ → ℝ}

lemma sum_modes (hn : 2 * R < n) (f : ℕ → ZMod n → ℝ) (h : ∀ k, R < zabs k → f (zabs k) k = 0) :
    ∑ k, f (zabs k) k = ∑ i : Mode R, f i.1.natAbs i.1 := by
  have e (i : Mode R) : (i.1 : ZMod n).valMinAbs = i := by
    have := mem_Icc.1 i.2
    --> this : -↑R ≤ ↑i ∧ ↑i ≤ ↑R
    exact (ZMod.valMinAbs_spec _ _).2 ⟨rfl, by omega, by omega⟩
  simp only [zabs, ← ZMod.valMinAbs_natAbs_eq_min] at h ⊢
  --> h : ∀ (k : ZMod n), R < k.valMinAbs.natAbs → f k.valMinAbs.natAbs k = 0
  --> ⊢ ∑ x, f x.valMinAbs.natAbs x = ∑ i, f (↑i).natAbs ↑↑i
  refine (Fintype.sum_of_injective (fun i : Mode R => (i.1 : ZMod n)) (fun i j hij => ?_) _ _
    (fun k hk => h k ?_) (by simp only [e, implies_true])).symm
  --> i j : Mode R;  hij : (fun i => ↑↑i) i = (fun i => ↑↑i) j  ⊢ i = j
  · exact Subtype.ext (by simpa only [e] using congrArg ZMod.valMinAbs hij)
  --> k : ZMod n;  hk : k ∉ Set.range fun i => ↑↑i  ⊢ R < k.valMinAbs.natAbs
  · contrapose! hk
    --> hk : k.valMinAbs.natAbs ≤ R  ⊢ k ∈ Set.range fun i => ↑↑i
    exact ⟨⟨k.valMinAbs, mem_Icc.2 (by omega)⟩, by simp⟩

lemma sum_modes2 (hn : 2 * R < n) (hm : 2 * R < m) (h : ∀ i j, 2 * i ≤ n → 2 * j ≤ m → R < i + j → σ i j = 0)
    (f : ZMod n → ZMod m → ℝ) : ∑ p : ZMod n × ZMod m, σ (zabs p.1) (zabs p.2) * f p.1 p.2 =
      ∑ p : Mode R × Mode R, σ p.1.1.natAbs p.2.1.natAbs * f p.1.1 p.2.1 := by
  rw [Fintype.sum_prod_type, Fintype.sum_prod_type, sum_modes hn fun i k => ∑ j, σ i (zabs j) * f k j]
  --> ⊢ ∑ i, ∑ j, σ (↑i).natAbs (zabs j) * f (↑↑i) j = ∑ x, ∑ y, σ (↑(x, y).1).natAbs (↑(x, y).2).natAbs * f ↑↑(x, y).1 ↑↑(x, y).2
  · refine sum_congr rfl fun i _ => sum_modes hm (fun j k => σ _ j * f _ k) fun k hk => ?_
    --> i : Mode R;  x✝ : i ∈ univ;  k : ZMod m;  hk : R < zabs k  ⊢ σ (↑i).natAbs (zabs k) * f (↑↑i) k = 0
    have := mem_Icc.1 i.2
    --> this : -↑R ≤ ↑i ∧ ↑i ≤ ↑R
    rw [h _ _ (by omega) (two_mul_zabs_le _) (by omega), zero_mul]
  --> ⊢ ∀ (k : ZMod n), R < zabs k → ∑ j, σ (zabs k) (zabs j) * f k j = 0
  · exact fun k hk => sum_eq_zero fun j _ => by rw [h _ _ (two_mul_zabs_le _) (two_mul_zabs_le _) (by omega), zero_mul]

lemma cas_eq_hartley (x : ZMod n) (i : ℤ) : cas (2 * π * i * (x.val / n)) = √n * hartley n x i := by
  have : ZMod.stdAddChar (i * x : ZMod n) = Complex.exp ((2 * π * i * (x.val / n) : ℝ) * Complex.I) := by
    rw [show i * x = (i * x.val : ℤ) by simp, ZMod.stdAddChar_coe]
    --> ⊢ Complex.exp (2 * ↑π * Complex.I * ↑(i * ↑x.val) / ↑n) = …
    push_cast; /-> ⊢ Complex.exp (2 * ↑π * Complex.I * (↑i * ↑x.val) / ↑n) = Complex.exp (2 * ↑π * ↑i * (↑x.val / ↑n) * Complex.I) -/ ring_nf
  rw [hartley_apply, this, Complex.exp_ofReal_mul_I_re, Complex.exp_ofReal_mul_I_im,
    mul_div_cancel₀ _ (by simp [NeZero.ne n]), cas]

def modeAmp (vol : ℝ) (σ : ℕ → ℕ → ℝ) (u v : ℝ) (p : Mode R × Mode R) : ℝ :=
  √(σ p.1.1.natAbs p.2.1.natAbs / vol) * (cas (2 * π * p.1.1 * u) * cas (2 * π * p.2.1 * v))

def modeVar (R : ℕ) (vol : ℝ) (σ : ℕ → ℕ → ℝ) : ℝ := (∑ p : Mode R × Mode R, σ p.1.1.natAbs p.2.1.natAbs) / vol

lemma torusZ_eq_modes (hvol : 0 < vol) (hn : 2 * R < n) (hm : 2 * R < m) (h0 : ∀ i j, 2 * i ≤ n → 2 * j ≤ m → 0 ≤ σ i j)
    (h : ∀ i j, 2 * i ≤ n → 2 * j ≤ m → R < i + j → σ i j = 0) (g : ℝ) :
    ∫ ξ : Mode R × Mode R → ℝ, exp (-(g * vol * ((∑ i ∈ range n, (∑ j ∈ range m,
      Problem.wick (modeVar R vol σ) (modeAmp vol σ (i / n) (j / m) ⬝ᵥ ξ)) / m) / n))) ∂gauss 1 = torusZ n m vol g σ := by
  let A : Matrix (ZMod n × ZMod m) (Mode R × Mode R) ℝ := .of fun x => modeAmp vol σ (x.1.val / n) (x.2.val / m)
  have hv : torusVar n m vol σ = modeVar R vol σ := congrArg (· / vol) (by simpa using sum_modes2 hn hm h 1)
  have hC : torusCov n m vol σ = A * (1 : Matrix (Mode R × Mode R) (Mode R × Mode R) ℝ) * Aᵀ := by
    ext x y
    --> x y : ZMod n × ZMod m  ⊢ torusCov n m vol σ x y = (A * 1 * Aᵀ) x y
    rw [torusCov_eq_spec, spec_apply, Matrix.mul_one, Matrix.mul_apply]
    --> ⊢ ∑ k, ↑n * ↑m / vol * σ (zabs k.1) (zabs k.2) * (kroneckerMap (fun x1 x2 => x1 * x2) (hartley n) (hartley m) x k * kroneckerMap (fun x1 x2 => x1 * x2) (hartley n) (hartley m) y k) = ∑ j, A x j * Aᵀ j y
    convert sum_modes2 hn hm h fun k j =>
      n * m / vol * (hartley n x.1 k * hartley n y.1 k * hartley m x.2 j * hartley m y.2 j) using 2 with p _ p
    --> p : ZMod n × ZMod m;  a✝ : p ∈ univ
    --> ⊢ ↑n * ↑m / vol * σ (zabs p.1) (zabs p.2) * (kroneckerMap (fun x1 x2 => x1 * x2) (hartley n) (hartley m) x p * kroneckerMap (fun x1 x2 => x1 * x2) (hartley n) (hartley m) y p) = σ (zabs p.1) (zabs p.2) * (↑n * ↑m / vol * (hartley n x.1 p.1 * hartley n y.1 p.1 * hartley m x.2 p.2 * hartley m y.2 p.2))
    · simp; /-> ⊢ … * (hartley n x.1 p.1 * hartley m x.2 p.2 * (hartley n y.1 p.1 * hartley m y.2 p.2)) = … -/ ring
    --> p : Mode R × Mode R;  a✝ : p ∈ univ
    --> ⊢ A x p * Aᵀ p y = σ (↑p.1).natAbs (↑p.2).natAbs * (↑n * ↑m / vol * (hartley n x.1 ↑↑p.1 * hartley n y.1 ↑↑p.1 * hartley m x.2 ↑↑p.2 * hartley m y.2 ↑↑p.2))
    have := mem_Icc.1 p.1.2
    --> this : -↑R ≤ ↑p.1 ∧ ↑p.1 ≤ ↑R
    have := mem_Icc.1 p.2.2
    --> this : -↑R ≤ ↑p.2 ∧ ↑p.2 ≤ ↑R
    simp only [A, transpose_apply, of_apply, modeAmp, cas_eq_hartley]
    --> ⊢ √(σ (↑p.1).natAbs (↑p.2).natAbs / vol) * (√↑n * hartley n x.1 ↑↑p.1 * (√↑m * hartley m x.2 ↑↑p.2)) * (√(σ (↑p.1).natAbs (↑p.2).natAbs / vol) * (√↑n * hartley n y.1 ↑↑p.1 * (√↑m * hartley m y.2 ↑↑p.2))) = …
    rw [mul_mul_mul_comm, mul_self_sqrt (div_nonneg (h0 _ _ (by omega) (by omega)) hvol.le)]
    --> ⊢ σ (↑p.1).natAbs (↑p.2).natAbs / vol * (√↑n * hartley n x.1 ↑↑p.1 * (√↑m * hartley m x.2 ↑↑p.2) * …) = …
    conv_rhs => rw [← sq_sqrt n.cast_nonneg, ← sq_sqrt m.cast_nonneg]
    --> ⊢ … = σ (↑p.1).natAbs (↑p.2).natAbs * (√↑n ^ 2 * √↑m ^ 2 / vol * …)
    ring
  rw [torusZ, gaussZ_eq, hv, hC, integral_gauss_conj .one _ (Continuous.measurable (by fun_prop))]
  --> ⊢ … = ∫ (φ : Mode R × Mode R → ℝ), rexp (-(g * vol / (↑n * ↑m)) * ∑ x, Problem.wick (modeVar R vol σ) ((A *ᵥ φ) x)) ∂gauss 1
  congr with ξ; congr 1
  --> ξ : Mode R × Mode R → ℝ
  --> ⊢ -… = -(g * vol / (↑n * ↑m)) * ∑ x, Problem.wick (modeVar R vol σ) ((A *ᵥ ξ) x)
  simp only [← sum_zmod_val, ← sum_div, Fintype.sum_prod_type, A, mulVec, of_apply]
  --> ⊢ -(g * vol * ((∑ k, ∑ k_1, Problem.wick (modeVar R vol σ) (modeAmp vol σ (↑k.val / ↑n) (↑k_1.val / ↑m) ⬝ᵥ ξ)) / ↑m / ↑n)) = -(g * vol / (↑n * ↑m)) * ∑ x, ∑ x_1, Problem.wick (modeVar R vol σ) ((fun j => modeAmp vol σ (↑x.val / ↑n) (↑x_1.val / ↑m) j) ⬝ᵥ ξ)
  ring

end

lemma exists_tendsto_modes {α : Type} {l : Filter α} [l.IsCountablyGenerated] {n m : α → ℕ} [∀ t, NeZero (n t)]
    [∀ t, NeZero (m t)] {σs : α → ℕ → ℕ → ℝ} {σ : ℕ → ℕ → ℝ} {vol g : ℝ} (hvol : 0 < vol) (hg : 0 ≤ g)
    (hn : Tendsto n l atTop) (hm : Tendsto m l atTop) (hσ : Tendsto σs l (𝓝 σ)) (h0 : ∀ t i j, 0 ≤ σs t i j) (R : ℕ)
    (h : ∀ᶠ t in l, ∀ i j, 2 * i ≤ n t → 2 * j ≤ m t → R < i + j → σs t i j = 0) :
    ∃ z, Tendsto (fun t => torusZ (n t) (m t) vol g (σs t)) l (𝓝 z) := by
  have hv : Continuous (modeVar R vol) := by unfold modeVar; /-> ⊢ Continuous fun σ => (∑ p, σ (↑p.1).natAbs (↑p.2).natAbs) / vol -/ fun_prop
  obtain ⟨M, hM⟩ := ((((hv.tendsto σ).comp hσ).pow 2).const_mul (-6)).isBoundedUnder_ge.eventually_ge
  --> M : ℝ;  hM : ∀ᶠ (x : α) in l, M ≤ -6 * (modeVar R vol ∘ σs) x ^ 2
  let f (ξ : Mode R × Mode R → ℝ) σ u v := Problem.wick (modeVar R vol σ) (modeAmp vol σ u v ⬝ᵥ ξ)
  have hf ξ : Continuous fun p : _ × ℝ × ℝ => f ξ p.1 p.2.1 p.2.2 := by unfold f modeAmp cas; /-> ⊢ Continuous fun p => Problem.wick (modeVar R vol p.1) ((fun p_1 => √(p.1 (↑p_1.1).natAbs (↑p_1.2).natAbs / vol) * ((cos (2 * π * ↑↑p_1.1 * p.2.1) + sin (2 * π * ↑↑p_1.1 * p.2.1)) * (cos (2 * π * ↑↑p_1.2 * p.2.2) + sin (2 * π * ↑↑p_1.2 * p.2.2)))) ⬝ᵥ ξ) -/ fun_prop
  --> hf : ∀ (ξ : Mode R × Mode R → ℝ), Continuous fun p => f ξ p.1 p.2.1 p.2.2
  have key ξ := tendsto_riemann (F := fun t u => (∑ j ∈ range (m t), f ξ (σs t) u (j / m t)) / m t)
    (f := fun u => ∫ v in 0..1, f ξ σ u v) hn (by unfold f modeAmp cas; fun_prop) fun u =>
    tendsto_riemann (F := fun p => f ξ (σs p.1) p.2) (hm.comp tendsto_fst) (by unfold f modeAmp cas; fun_prop) fun v =>
      (((hf ξ).tendsto (σ, u, v)).comp ((hσ.comp tendsto_fst.fst).prodMk_nhds (tendsto_fst.snd.prodMk_nhds tendsto_snd)) :)
  --> key : ∀ (ξ : Mode R × Mode R → ℝ), Tendsto (fun t => (∑ i ∈ range (n t), (∑ j ∈ range (m t), f ξ (σs t) (↑i / ↑(n t)) (↑j / ↑(m t))) / ↑(m t)) / ↑(n t)) l (𝓝 (∫ (u : ℝ) (v : ℝ) in 0..1, f ξ σ u v))
  refine ⟨_, (tendsto_integral_filter_of_norm_le_const (μ := gauss 1) (.of_forall fun t => ?_) ⟨exp (-(g * vol * M)), ?_⟩
    (.of_forall fun ξ => ((key ξ).const_mul (g * vol)).neg.rexp)).congr' ?_⟩
  --> t : α
  --> ⊢ AEStronglyMeasurable (fun ξ => rexp (-(g * vol * ((∑ i ∈ range (n t), (∑ j ∈ range (m t), f ξ (σs t) (↑i / ↑(n t)) (↑j / ↑(m t))) / ↑(m t)) / ↑(n t))))) (gauss 1)
  · exact Continuous.aestronglyMeasurable (by unfold f; /-> ⊢ Continuous fun ξ => rexp (-(g * vol * ((∑ i ∈ range (n t), (∑ j ∈ range (m t), Problem.wick (modeVar R vol (σs t)) (modeAmp vol (σs t) (↑i / ↑(n t)) (↑j / ↑(m t)) ⬝ᵥ ξ)) / ↑(m t)) / ↑(n t)))) -/ fun_prop)
  --> ⊢ ∀ᶠ (n_1 : α) in l, ∀ᵐ (ω : Mode R × Mode R → ℝ) ∂gauss 1, ‖rexp (-(g * vol * ((∑ i ∈ range (n n_1), (∑ j ∈ range (m n_1), f ω (σs n_1) (↑i / ↑(n n_1)) (↑j / ↑(m n_1))) / ↑(m n_1)) / ↑(n n_1))))‖ ≤ rexp (-(g * vol * M))
  · refine hM.mono fun t ht => .of_forall fun ξ => ?_
    --> t : α;  ht : M ≤ -6 * (modeVar R vol ∘ σs) t ^ 2;  ξ : Mode R × Mode R → ℝ
    --> ⊢ ‖rexp (-(g * vol * ((∑ i ∈ range (n t), (∑ j ∈ range (m t), f ξ (σs t) (↑i / ↑(n t)) (↑j / ↑(m t))) / ↑(m t)) / ↑(n t))))‖ ≤ rexp (-(g * vol * M))
    have mean (k : ℕ) [NeZero k] (F : ℕ → ℝ) (hF : ∀ i, M ≤ F i) : M ≤ (∑ i ∈ range k, F i) / k := by
      grw [← hF]; /-> ⊢ M ≤ (∑ i ∈ range k, M) / ↑k -/ simp [NeZero.ne k]
    rw [norm_eq_abs, abs_exp]; gcongr
    --> ⊢ M ≤ (∑ i ∈ range (n t), (∑ j ∈ range (m t), f ξ (σs t) (↑i / ↑(n t)) (↑j / ↑(m t))) / ↑(m t)) / ↑(n t)
    exact mean _ _ fun i => mean _ _ fun j => ht.trans (wick_ge _ _)
  --> ⊢ (fun n_1 => ∫ (ω : Mode R × Mode R → ℝ), rexp (-(g * vol * ((∑ i ∈ range (n n_1), (∑ j ∈ range (m n_1), f ω (σs n_1) (↑i / ↑(n n_1)) (↑j / ↑(m n_1))) / ↑(m n_1)) / ↑(n n_1)))) ∂gauss 1) =ᶠ[l] fun t => torusZ (n t) (m t) vol g (σs t)
  · filter_upwards [h, hn.eventually_gt_atTop (2 * R), hm.eventually_gt_atTop (2 * R)] with t h hn hm
    --> t : α;  h : ∀ (i j : ℕ), 2 * i ≤ n t → 2 * j ≤ m t → R < i + j → σs t i j = 0;  hn : 2 * R < n t
    --> hm : 2 * R < m t
    --> ⊢ ∫ (ω : Mode R × Mode R → ℝ), rexp (-(g * vol * ((∑ i ∈ range (n t), (∑ j ∈ range (m t), f ω (σs t) (↑i / ↑(n t)) (↑j / ↑(m t))) / ↑(m t)) / ↑(n t)))) ∂gauss 1 = torusZ (n t) (m t) vol g (σs t)
    exact torusZ_eq_modes hvol hn hm (fun i j _ _ => h0 t i j) h g

end
end Phi.Gauss
end

section -- Gauss.Api
namespace Phi
open Real Filter Topology

lemma Gauss.exists_tendsto_torusZ {α : Type} {l : Filter α} [l.IsCountablyGenerated] [l.NeBot] {n m : α → ℕ}
    [∀ t, NeZero (n t)] [∀ t, NeZero (m t)] {σs : α → ℕ → ℕ → ℝ} {σ : ℕ → ℕ → ℝ} {vol g A : ℝ} (hvol : 0 < vol)
    (hg : 0 ≤ g) (hn : Tendsto n l atTop) (hm : Tendsto m l atTop) (hσ : Tendsto σs l (𝓝 σ))
    (hdom : ∀ᶠ t in l, Dominated (n t) (m t) A (σs t)) :
    ∃ z, Tendsto (fun t => torusZ (n t) (m t) vol g (σs t)) l (𝓝 z) := by
  rw [← cauchy_map_iff_exists_tendsto, cauchy_map_iff', Metric.uniformity_basis_dist.tendsto_right_iff]
  --> ⊢ ∀ (i : ℝ), 0 < i → ∀ᶠ (x : α × α) in l ×ˢ l, (torusZ (n x.1) (m x.1) vol g (σs x.1), torusZ (n x.2) (m x.2) vol g (σs x.2)) ∈ {p | dist p.1 p.2 < i}
  intro ε hε
  --> ε : ℝ;  hε : 0 < ε  ⊢ ∀ᶠ (x : α × α) in l ×ˢ l, … ∈ {p | dist p.1 p.2 < ε}
  have h4 := div_pos hε four_pos
  --> h4 : 0 < ε / 4
  obtain ⟨s, hs, h⟩ := exists_cutoff hvol hg A h4
  --> s : ℝ;  hs : s > 0
  --> h : ∀ (n m : ℕ) [inst : NeZero n] [inst_1 : NeZero m] (σ : ℕ → ℕ → ℝ), Dominated n m A σ → dist (torusZ n m vol g (cutoff s σ)) (torusZ n m vol g σ) < ε / 4
  obtain ⟨R, hR⟩ := exists_nat_ge (A / s)
  --> R : ℕ;  hR : A / s ≤ ↑R
  obtain ⟨z, hz⟩ := exists_tendsto_modes hvol hg hn hm
    (((by unfold cutoff; fun_prop : Continuous (cutoff s)).tendsto σ).comp hσ) (fun _ _ _ => le_max_right ..) R <|
    hdom.mono fun t ht i j hi hj h => max_eq_right <| by
      --> t : α;  ht : Dominated (n t) (m t) A (σs t);  i j : ℕ;  hi : 2 * i ≤ n t;  hj : 2 * j ≤ m t
      --> h : R < i + j  ⊢ σs t i j - s ≤ 0
      grw [(ht i j hi hj).2, sub_nonpos, div_le_comm₀ (by positivity) hs, hR]
      --> ⊢ ↑R ≤ 1 + ↑i ^ 2 + ↑j ^ 2
      norm_cast; /-> ⊢ R ≤ 1 + i ^ 2 + j ^ 2 -/ linarith [Nat.le_mul_self i, Nat.le_mul_self j]
  --> z : ℝ;  hz : Tendsto (fun t => torusZ (n t) (m t) vol g ((cutoff s ∘ σs) t)) l (𝓝 z)
  have := (hdom.mono fun t => h _ _ _).and (Metric.tendsto_nhds.1 hz _ h4)
  --> this : ∀ᶠ (x : α) in l, dist (torusZ (n x) (m x) vol g (cutoff s (σs x))) (torusZ (n x) (m x) vol g (σs x)) < ε / 4 ∧ dist (torusZ (n x) (m x) vol g ((cutoff s ∘ σs) x)) z < ε / 4
  filter_upwards [this.prod_mk this] with p
  --> p : α × α  ⊢ (long)
  simp only [Real.dist_eq, abs_lt, and_imp, Function.comp]
  intros; constructor <;> linarith

/-- Universality: the continuum limit in finite volume exists and depends only on the limiting symbol. -/
theorem tendsto_torusZ {α : Type} {l : Filter α} (n m : α → ℕ) [∀ t, NeZero (n t)] [∀ t, NeZero (m t)]
    (σs : α → ℕ → ℕ → ℝ) (σ : ℕ → ℕ → ℝ) {vol g : ℝ} (A : ℝ) (hvol : 0 < vol) (hg : 0 ≤ g)
    (hn : Tendsto n l atTop) (hm : Tendsto m l atTop) (hσ : ∀ i j, Tendsto (fun t => σs t i j) l (𝓝 (σ i j)))
    (hdom : ∀ᶠ t in l, Dominated (n t) (m t) A (σs t)) :
    Tendsto (fun t => torusZ (n t) (m t) vol g (σs t)) l (𝓝 (contZ vol g σ)) := by
  rcases l.eq_or_neBot with rfl | _
  --> hn : Tendsto n ⊥ atTop;  hm : Tendsto m ⊥ atTop
  --> hσ : ∀ (i j : ℕ), Tendsto (fun t => σs t i j) ⊥ (𝓝 (σ i j))
  --> hdom : ∀ᶠ (t : α) in ⊥, Dominated (n t) (m t) A (σs t)
  --> ⊢ Tendsto (fun t => torusZ (n t) (m t) vol g (σs t)) ⊥ (𝓝 (contZ vol g σ))
  · simp
  --> h✝ : l.NeBot
  have hD (k : ℕ) : Dominated k k A σ := fun i j _ _ => isClosed_Icc.mem_of_tendsto (hσ i j) <| by
    --> k i j : ℕ;  x✝¹ : 2 * i ≤ k;  x✝ : 2 * j ≤ k
    --> ⊢ ∀ᶠ (x : α) in l, σs x i j ∈ Set.Icc 0 (A / (1 + ↑i ^ 2 + ↑j ^ 2))
    filter_upwards [hdom, hn.eventually_ge_atTop (2 * i), hm.eventually_ge_atTop (2 * j)] with t h using h i j
  let F := (atTop ×ˢ atTop ×ˢ 𝓝 σ) ⊓ 𝓟 {q : ℕ × ℕ × _ | Dominated (q.1 + 1) (q.2.1 + 1) A q.2.2}
  have h0 : Tendsto id F _ := inf_le_left
  --> h0 : Tendsto id F (atTop ×ˢ atTop ×ˢ 𝓝 σ)
  have h1 : Tendsto (fun k => (k, k, σ)) atTop F :=
    tendsto_inf.2 ⟨tendsto_id.prodMk (tendsto_id.prodMk tendsto_const_nhds), by simp [hD]⟩
  have e (k : ℕ) [NeZero k] := Nat.sub_one_add_one (NeZero.ne k)
  --> e : ∀ (k : ℕ) [NeZero k], k - 1 + 1 = k
  have h2 : Tendsto (fun t => (n t - 1, m t - 1, σs t)) l F :=
    tendsto_inf.2 ⟨((tendsto_sub_atTop_nat 1).comp hn).prodMk (((tendsto_sub_atTop_nat 1).comp hm).prodMk
      (by simpa only [tendsto_pi_nhds])), by simpa [e]⟩
  have : F.NeBot := h1.neBot
  obtain ⟨z, hz⟩ := Gauss.exists_tendsto_torusZ (l := F) (n := (·.1 + 1)) (m := (·.2.1 + 1)) (A := A) hvol hg
    ((tendsto_add_atTop_nat 1).comp h0.fst) ((tendsto_add_atTop_nat 1).comp h0.snd.fst) h0.snd.snd
    (mem_inf_of_right (mem_principal_self _))
  --> z : ℝ;  hz : Tendsto (fun t => torusZ (t.1 + 1) (t.2.1 + 1) vol g (id t).2.2) F (𝓝 z)
  rw [show contZ vol g σ = z from (hz.comp h1).limUnder_eq]
  --> ⊢ Tendsto (fun t => torusZ (n t) (m t) vol g (σs t)) l (𝓝 z)
  exact (hz.comp h2).congr fun t => by simp [e]

theorem one_le_torusZ (n m : ℕ) [NeZero n] [NeZero m] {vol g : ℝ} (hvol : 0 < vol) (hg : 0 ≤ g) (σ : ℕ → ℕ → ℝ)
    (hσ : ∀ i j, 2 * i ≤ n → 2 * j ≤ m → 0 ≤ σ i j) : 1 ≤ torusZ n m vol g σ :=
  (log_nonneg_iff (Gauss.torusZ_pos hvol hg)).1 (Gauss.log_torusZ_nonneg hvol hg hσ)

end Phi
end

section -- Gauss.Momenta
/-! Lattice momenta: bounds, limits, and exact sums and products. -/

namespace Phi.Gauss
open Real Finset Filter Topology

lemma khat2_nonneg (L : ℝ) (n k : ℕ) : 0 ≤ khat2 L n k := sq_nonneg _

lemma mom2_nonneg (L : ℝ) (k : ℕ) : 0 ≤ mom2 L k := sq_nonneg _

lemma khat2_eq_sinc (L : ℝ) {n : ℕ} (hn : n ≠ 0) (k : ℕ) : khat2 L n k = mom2 L k * sinc (π * k / n) ^ 2 := by
  rcases eq_or_ne k 0 with rfl | hk
  --> ⊢ khat2 L n 0 = mom2 L 0 * sinc (π * ↑0 / ↑n) ^ 2
  · simp [khat2, mom2]
  --> hk : k ≠ 0
  rw [sinc_of_ne_zero (by positivity), khat2, mom2]; /-> ⊢ (2 * ↑n / L * sin (π * ↑k / ↑n)) ^ 2 = (2 * π * ↑k / L) ^ 2 * (sin (π * ↑k / ↑n) / (π * ↑k / ↑n)) ^ 2 -/ field_simp

lemma khat2_le_mom2 (L : ℝ) (n k : ℕ) : khat2 L n k ≤ mom2 L k := by
  rcases eq_or_ne n 0 with rfl | hn
  --> ⊢ khat2 L 0 k ≤ mom2 L k
  · simp [khat2, mom2_nonneg]
  --> hn : n ≠ 0
  rw [khat2_eq_sinc L hn]
  --> ⊢ mom2 L k * sinc (π * ↑k / ↑n) ^ 2 ≤ mom2 L k
  exact mul_le_of_le_one_right (mom2_nonneg ..) (by simpa using abs_sinc_le_one _)

lemma mom2_le_khat2 (L : ℝ) {n k : ℕ} (h : 2 * k ≤ n) : 4 / π ^ 2 * mom2 L k ≤ khat2 L n k := by
  rcases eq_or_ne n 0 with rfl | hn
  --> h : 2 * k ≤ 0  ⊢ 4 / π ^ 2 * mom2 L k ≤ khat2 L 0 k
  · simp [khat2, mom2, show k = 0 by omega]
  --> hn : n ≠ 0
  rify at h
  --> h : 2 * ↑k ≤ ↑n
  grw [khat2, mul_pow, ← mul_le_sin (x := π * k / n) (by positivity) (by field_simp; linarith), mom2]
  --> ⊢ 4 / π ^ 2 * (2 * π * ↑k / L) ^ 2 ≤ (2 * ↑n / L) ^ 2 * (2 / π * (π * ↑k / ↑n)) ^ 2
  apply le_of_eq; field_simp; /-> ⊢ 4 * ↑k ^ 2 / L ^ 2 = 2 ^ 2 * ↑k ^ 2 / L ^ 2 -/ ring

lemma tendsto_khat2 (L : ℝ) (k : ℕ) : Tendsto (fun n => khat2 L n k) atTop (𝓝 (mom2 L k)) := by
  have := (((continuous_sinc.tendsto 0).comp (tendsto_const_div_atTop_nhds_zero_nat (π * k))).pow 2).const_mul (mom2 L k)
  --> this : Tendsto (fun x => mom2 L k * (sinc ∘ fun n => π * ↑k / ↑n) x ^ 2) atTop (𝓝 (mom2 L k * sinc 0 ^ 2))
  simpa using this.congr' ((eventually_ne_atTop 0).mono fun n hn => (khat2_eq_sinc L hn k).symm)

lemma sq_le_khat2 {L : ℝ} (hL : 0 < L) {n k : ℕ} (h : 2 * k ≤ n) : (k : ℝ) ^ 2 ≤ L ^ 2 / 16 * khat2 L n k := by
  grw [← mom2_le_khat2 L h, mom2]
  --> ⊢ ↑k ^ 2 ≤ L ^ 2 / 16 * (4 / π ^ 2 * (2 * π * ↑k / L) ^ 2)
  apply le_of_eq; field_simp; /-> ⊢ ↑k ^ 2 * 16 = ↑k ^ 2 * 4 * 2 ^ 2 -/ ring

lemma dominated_of_khat2_le {L T : ℝ} (hL : 0 < L) (hT : 0 < T) {n m : ℕ} {f g : ℕ → ℝ}
    (hf : ∀ i, khat2 L n i ≤ f i) (hg : ∀ j, khat2 T m j ≤ g j) :
    Dominated n m (1 + L ^ 2 + T ^ 2) fun i j => 1 / (1 + f i + g j) := by
  intro i j hi hj
  --> i j : ℕ;  hi : 2 * i ≤ n;  hj : 2 * j ≤ m
  --> ⊢ 0 ≤ (fun i j => 1 / (1 + f i + g j)) i j ∧ (fun i j => 1 / (1 + f i + g j)) i j ≤ (1 + L ^ 2 + T ^ 2) / (1 + ↑i ^ 2 + ↑j ^ 2)
  have := (khat2_nonneg ..).trans (hf i)
  --> this : 0 ≤ f i
  have := (khat2_nonneg ..).trans (hg j)
  --> this : 0 ≤ g j
  refine ⟨by positivity, ?_⟩
  --> ⊢ (fun i j => 1 / (1 + f i + g j)) i j ≤ (1 + L ^ 2 + T ^ 2) / (1 + ↑i ^ 2 + ↑j ^ 2)
  grw [div_le_div_iff₀ (by positivity) (by positivity), sq_le_khat2 hL hi, sq_le_khat2 hT hj, hf, hg, one_mul,
    mul_add, mul_add]
  --> ⊢ 1 + L ^ 2 / 16 * f i + T ^ 2 / 16 * g j ≤ (1 + L ^ 2 + T ^ 2) * 1 + (1 + L ^ 2 + T ^ 2) * f i + (1 + L ^ 2 + T ^ 2) * g j
  gcongr <;> linarith [sq_nonneg L, sq_nonneg T]

lemma dominated_lattice {L T : ℝ} (hL : 0 < L) (hT : 0 < T) (n m : ℕ) :
    Dominated n m (1 + L ^ 2 + T ^ 2) fun i j => 1 / (1 + khat2 L n i + khat2 T m j) :=
  dominated_of_khat2_le hL hT (fun _ => le_rfl) fun _ => le_rfl

lemma dominated_freeSymb {L T : ℝ} (hL : 0 < L) (hT : 0 < T) (n m : ℕ) :
    Dominated n m (1 + L ^ 2 + T ^ 2) (freeSymb L T) :=
  dominated_of_khat2_le hL hT (khat2_le_mom2 L n) (khat2_le_mom2 T m)

lemma dominated_of_le {n m : ℕ} {A K : ℝ} {σ τ : ℕ → ℕ → ℝ} (hσ : Dominated n m A σ) (hK : 0 ≤ K)
    (h : ∀ i j, 2 * i ≤ n → 2 * j ≤ m → 0 ≤ τ i j ∧ τ i j ≤ K * σ i j) : Dominated n m (K * A) τ :=
  fun i j hi hj => ⟨(h i j hi hj).1, by grw [(h i j hi hj).2, (hσ i j hi hj).2, mul_div]⟩

lemma sum_inv_one_add_sq_le (n : ℕ) [NeZero n] : ∑ k : ZMod n, 1 / (1 + (zabs k : ℝ) ^ 2) ≤ 7 / 2 := by
  refine (sum_zabs_le (f := fun i => 1 / (1 + (i : ℝ) ^ 2)) (B := 5 / 4) fun N _ => ?_).trans (by norm_num)
  --> N : ℕ;  x✝ : 2 * N ≤ n  ⊢ ∑ i ∈ range N, 1 / (1 + ↑(i + 1) ^ 2) ≤ 5 / 4
  refine (sum_le_sum fun i _ => ?_).trans ((sum_range_sub' (fun i => 5 / 4 / (i + 1 : ℝ)) N).trans_le ?_)
  --> i : ℕ;  x✝ : i ∈ range N  ⊢ 1 / (1 + ↑(i + 1) ^ 2) ≤ 5 / 4 / (↑i + 1) - 5 / 4 / (↑(i + 1) + 1)
  · push_cast; field_simp; /-> ⊢ (↑i + 1) * 4 * (↑i + 1 + 1) ≤ (1 + (↑i + 1) ^ 2) * 5 * (↑i + 1 + 1 - (↑i + 1)) -/ linarith [sq_nonneg (i - 1 : ℝ)]
  --> ⊢ 5 / 4 / (↑0 + 1) - 5 / 4 / (↑N + 1) ≤ 5 / 4
  · simp; /-> ⊢ 0 ≤ 5 / 4 / (↑N + 1) -/ positivity

lemma sum_sq_le_of_dominated {n m : ℕ} [NeZero n] [NeZero m] {A : ℝ} {σ : ℕ → ℕ → ℝ} (h : Dominated n m A σ) :
    ∑ p : ZMod n × ZMod m, σ (zabs p.1) (zabs p.2) ^ 2 ≤ 14 * A ^ 2 := by
  trans (∑ k : ZMod n, 1 / (1 + (zabs k : ℝ) ^ 2)) * (∑ k : ZMod m, 1 / (1 + (zabs k : ℝ) ^ 2)) * A ^ 2
  --> ⊢ ∑ p, σ (zabs p.1) (zabs p.2) ^ 2 ≤ ((∑ k, 1 / (1 + ↑(zabs k) ^ 2)) * ∑ k, 1 / (1 + ↑(zabs k) ^ 2)) * A ^ 2
  · rw [sum_mul_sum, ← Fintype.sum_prod_type', sum_mul]
    --> ⊢ ∑ p, σ (zabs p.1) (zabs p.2) ^ 2 ≤ ∑ i, 1 / (1 + ↑(zabs i.1) ^ 2) * (1 / (1 + ↑(zabs i.2) ^ 2)) * A ^ 2
    gcongr with p
    --> p : ZMod n × ZMod m;  a✝ : p ∈ univ
    --> ⊢ σ (zabs p.1) (zabs p.2) ^ 2 ≤ 1 / (1 + ↑(zabs p.1) ^ 2) * (1 / (1 + ↑(zabs p.2) ^ 2)) * A ^ 2
    obtain ⟨h0, h1⟩ := h _ _ (two_mul_zabs_le p.1) (two_mul_zabs_le p.2)
    --> h0 : 0 ≤ σ (zabs p.1) (zabs p.2)
    --> h1 : σ (zabs p.1) (zabs p.2) ≤ A / (1 + ↑(zabs p.1) ^ 2 + ↑(zabs p.2) ^ 2)
    grw [h1, div_pow, one_div_mul_one_div, one_div_mul_eq_div, sq (_ + _)]
    --> ⊢ A ^ 2 / ((1 + ↑(zabs p.1) ^ 2 + ↑(zabs p.2) ^ 2) * (1 + ↑(zabs p.1) ^ 2 + ↑(zabs p.2) ^ 2)) ≤ A ^ 2 / ((1 + ↑(zabs p.1) ^ 2) * (1 + ↑(zabs p.2) ^ 2))
    gcongr _ / (?_ * ?_) <;> simp
  --> ⊢ ((∑ k, 1 / (1 + ↑(zabs k) ^ 2)) * ∑ k, 1 / (1 + ↑(zabs k) ^ 2)) * A ^ 2 ≤ 14 * A ^ 2
  · grw [sum_inv_one_add_sq_le, sum_inv_one_add_sq_le]; gcongr; /-> ⊢ 7 / 2 * (7 / 2) ≤ 14 -/ norm_num

lemma prod_cosh_sub_cos (m : ℕ) [NeZero m] (ε : ℝ) :
    ∏ j : ZMod m, (2 * cosh ε - 2 * cos (2 * π * zabs j / m)) = (2 * sinh (m * ε / 2)) ^ 2 := by
  have h := congrArg (fun p => Complex.normSq (p.eval (exp ε : ℂ)))
    (X_pow_sub_C_eq_prod (Complex.isPrimitiveRoot_exp m (NeZero.ne m)) (NeZero.pos m) (one_pow m))
  --> h : Complex.normSq (Polynomial.eval (↑(rexp ε)) (Polynomial.X ^ m - Polynomial.C 1)) = Complex.normSq (Polynomial.eval (↑(rexp ε)) (∏ i ∈ range m, (Polynomial.X - Polynomial.C (Complex.exp (2 * ↑π * Complex.I / ↑m) ^ i * 1))))
  have e (i : ℕ) : Complex.normSq (exp ε - Complex.exp (2 * π * Complex.I / m) ^ i) =
      exp ε * (2 * cosh ε - 2 * cos (2 * π * i / m)) := by
    rw [← Complex.exp_nat_mul, show i * (2 * π * Complex.I / m) = (2 * π * i / m : ℝ) * Complex.I by push_cast; /-> ⊢ ↑i * (2 * ↑π * Complex.I / ↑m) = 2 * ↑π * ↑i / ↑m * Complex.I -/ ring]
    --> ⊢ Complex.normSq (↑(rexp ε) - Complex.exp (↑(2 * π * ↑i / ↑m) * Complex.I)) = …
    generalize 2 * π * i / m = θ
    --> θ : ℝ
    --> ⊢ Complex.normSq (↑(rexp ε) - Complex.exp (↑θ * Complex.I)) = rexp ε * (2 * cosh ε - 2 * cos θ)
    simp [Complex.normSq_apply, -Complex.ofReal_exp, cosh_eq, exp_neg]
    --> ⊢ (rexp ε - cos θ) * (rexp ε - cos θ) + sin θ * sin θ = rexp ε * (2 * ((rexp ε + (rexp ε)⁻¹) / 2) - 2 * cos θ)
    field_simp; /-> ⊢ (rexp ε - cos θ) ^ 2 + sin θ ^ 2 = rexp ε ^ 2 + 1 - rexp ε * cos θ * 2 -/ linarith [sin_sq θ]
  simp only [Polynomial.eval_prod, Polynomial.eval_sub, Polynomial.eval_pow, Polynomial.eval_X, Polynomial.eval_C,
    map_prod, mul_one, e, prod_mul_distrib, prod_const, card_range] at h
  --> h : Complex.normSq (↑(rexp ε) ^ m - 1) = rexp ε ^ m * ∏ x ∈ range m, (2 * cosh ε - 2 * cos (2 * π * ↑x / ↑m))
  rw [← prod_zmod_val, ← Complex.ofReal_pow, ← Complex.ofReal_one, ← Complex.ofReal_sub, Complex.normSq_ofReal] at h
  --> h : (rexp ε ^ m - 1) * (rexp ε ^ m - 1) = rexp ε ^ m * ∏ k, (2 * cosh ε - 2 * cos (2 * π * ↑k.val / ↑m))
  apply mul_left_cancel₀ (pow_ne_zero m (exp_ne_zero ε))
  --> ⊢ rexp ε ^ m * ∏ j, (2 * cosh ε - 2 * cos (2 * π * ↑(zabs j) / ↑m)) = rexp ε ^ m * (2 * sinh (↑m * ε / 2)) ^ 2
  simp only [cos_zabs, ← h, sinh_eq, exp_neg]
  --> ⊢ (rexp ε ^ m - 1) * (rexp ε ^ m - 1) = rexp ε ^ m * (2 * ((rexp (↑m * ε / 2) - (rexp (↑m * ε / 2))⁻¹) / 2)) ^ 2
  rw [show exp ε ^ m = exp (m * ε / 2) ^ 2 by rw [sq, ← exp_add, add_halves, exp_nat_mul]]
  --> ⊢ (rexp (↑m * ε / 2) ^ 2 - 1) * (rexp (↑m * ε / 2) ^ 2 - 1) = rexp (↑m * ε / 2) ^ 2 * …
  field_simp

lemma sum_inv_cosh_sub_cos (m : ℕ) [NeZero m] {ε : ℝ} (hε : 0 < ε) :
    ∑ j : ZMod m, sinh ε / (cosh ε - cos (2 * π * zabs j / m)) = m * (1 + 2 / (exp (m * ε) - 1)) := by
  have hm := NeZero.pos m
  --> hm : 0 < m
  have hp {e : ℝ} (he : 0 < e) (θ : ℝ) : 2 * cosh e - 2 * cos θ ≠ 0 := by linarith [cos_le_one θ, one_lt_cosh.2 he.ne']
  have h1 := HasDerivAt.fun_sum (u := univ) fun (j : ZMod m) _ =>
    (((hasDerivAt_cosh ε).const_mul 2).sub_const _).log (hp hε (2 * π * zabs j / m))
  --> h1 : HasDerivAt (fun y => ∑ i, log (2 * cosh y - 2 * cos (2 * π * ↑(zabs i) / ↑m))) (∑ i, 2 * sinh ε / (2 * cosh ε - 2 * cos (2 * π * ↑(zabs i) / ↑m))) ε
  have h2 := (((((hasDerivAt_id' ε).const_mul (m : ℝ)).div_const 2).sinh.const_mul 2).fun_pow 2).log (by positivity)
  --> h2 : HasDerivAt (fun y => log ((2 * sinh (↑m * y / 2)) ^ 2)) (↑2 * (2 * sinh (↑m * ε / 2)) ^ (2 - 1) * (2 * (cosh (↑m * ε / 2) * (↑m * 1 / 2))) / (2 * sinh (↑m * ε / 2)) ^ 2) ε
  convert h1.unique (h2.congr_of_eventuallyEq ?_) using 1
  --> ⊢ … = ∑ i, 2 * sinh ε / (2 * cosh ε - 2 * cos (2 * π * ↑(zabs i) / ↑m))
  · simp only [← mul_sub, mul_div_mul_left _ _ (two_ne_zero' ℝ)]
  --> ⊢ ↑m * (1 + 2 / (rexp (↑m * ε) - 1)) = ↑2 * (2 * sinh (↑m * ε / 2)) ^ (2 - 1) * (2 * (cosh (↑m * ε / 2) * (↑m * 1 / 2))) / (2 * sinh (↑m * ε / 2)) ^ 2
  · have : exp (m * ε) - 1 ≠ 0 := sub_ne_zero.2 (one_lt_exp_iff.2 (by positivity)).ne'
    rw [show exp (m * ε) = exp (m * ε / 2) ^ 2 by rw [sq, ← exp_add, add_halves]] at this ⊢
    --> this : rexp (↑m * ε / 2) ^ 2 - 1 ≠ 0  ⊢ ↑m * (1 + 2 / (rexp (↑m * ε / 2) ^ 2 - 1)) = …
    simp [sinh_eq, cosh_eq, exp_neg]
    --> ⊢ … = 2 * (2 * ((rexp (↑m * ε / 2) - (rexp (↑m * ε / 2))⁻¹) / 2)) * (2 * ((rexp (↑m * ε / 2) + (rexp (↑m * ε / 2))⁻¹) / 2 * (↑m / 2))) / (2 * ((rexp (↑m * ε / 2) - (rexp (↑m * ε / 2))⁻¹) / 2)) ^ 2
    field_simp; /-> ⊢ rexp (↑m * ε / 2) ^ 2 - 1 + 2 = rexp (↑m * ε / 2) ^ 2 + 1 -/ ring
  --> ⊢ (fun y => ∑ i, log (2 * cosh y - 2 * cos (2 * π * ↑(zabs i) / ↑m))) =ᶠ[𝓝 ε] fun y => log ((2 * sinh (↑m * y / 2)) ^ 2)
  · filter_upwards [lt_mem_nhds hε] with e he
    --> e : ℝ;  he : 0 < e
    --> ⊢ ∑ i, log (2 * cosh e - 2 * cos (2 * π * ↑(zabs i) / ↑m)) = log ((2 * sinh (↑m * e / 2)) ^ 2)
    rw [← prod_cosh_sub_cos, log_prod fun j _ => hp he _]

end Phi.Gauss
end

section -- Fk.Symbol
/-! The trace of the Trotter product is close to the continuum partition function. -/

namespace Phi.Fk
open Filter Topology Real Phi.Gauss
noncomputable section

variable {L T u v τ w : ℝ} {W : ℝ → ℝ} {n m i j : ℕ}

theorem one_le_disp (hu : 0 ≤ u) : 1 ≤ disp u := one_le_sqrt.2 (by linarith)

theorem soft_ge (hW : IsSoft W) (hu : 0 ≤ u) : 1 / 1000 ≤ W u := by linarith [hW.lower u hu, one_le_disp hu]

theorem soft_pos (hW : IsSoft W) (hu : 0 ≤ u) : 0 < W u := by linarith [soft_ge hW hu]

theorem soft_sq (hW : IsSoft W) (hu : 0 ≤ u) {s : ℝ} (hs : W u ≤ s) : (1 + u) / 1000 ^ 2 ≤ s ^ 2 := by
  rw [← sq_sqrt (show 0 ≤ 1 + u by positivity), ← div_pow]
  --> ⊢ (√(1 + u) / 1000) ^ 2 ≤ s ^ 2
  exact pow_le_pow_left₀ (by unfold disp; positivity) ((hW.lower u hu).trans hs) 2

theorem soft_ratio (hW : IsSoft W) (hu : 0 ≤ u) (hv : 0 ≤ v) {s a : ℝ} (hs : W u ≤ s) (ha : 0 ≤ a) (ha' : a ≤ 9 * W u) :
    0 ≤ a / disp u / (v + s ^ 2) ∧ a / disp u / (v + s ^ 2) ≤ 9 * 1000 ^ 2 * (1 / (1 + u + v)) := by
  have := one_le_disp hu
  --> this : 1 ≤ disp u
  refine ⟨by positivity, ?_⟩
  --> ⊢ a / disp u / (v + s ^ 2) ≤ 9 * 1000 ^ 2 * (1 / (1 + u + v))
  rw [mul_one_div, ← div_div_eq_mul_div]
  --> ⊢ a / disp u / (v + s ^ 2) ≤ 9 / ((1 + u + v) / 1000 ^ 2)
  exact div_le_div₀ (by norm_num) ((div_le_iff₀ (by positivity)).2 (by linarith [hW.upper u hu])) (by positivity)
    (by linarith [soft_sq hW hu hs])

theorem tendsto_log_torusZ {α : Type} {l : Filter α} {n m : α → ℕ} {σs : α → ℕ → ℕ → ℝ} {σ : ℕ → ℕ → ℝ} {A : ℝ}
    (hL : 0 < L) (hT : 0 < T) (hn : Tendsto n l atTop) (hm : Tendsto m l atTop)
    (hσ : ∀ i j, Tendsto (fun t => σs t i j) l (𝓝 (σ i j)))
    (hdom : ∀ᶠ t in l, ∀ i j, 2 * i ≤ n t + 1 → 2 * j ≤ m t + 1 → 0 ≤ σs t i j ∧ σs t i j ≤ A * freeSymb L T i j)
    (hA : 0 ≤ A) : Tendsto (fun t => log (torusZ (n t + 1) (m t + 1) (L * T) (1 / 4) (σs t))) l
      (𝓝 (log (contZ (L * T) (1 / 4) σ))) := by
  obtain rfl | hl := l.eq_or_neBot
  --> hn : Tendsto n ⊥ atTop;  hm : Tendsto m ⊥ atTop
  --> hσ : ∀ (i j : ℕ), Tendsto (fun t => σs t i j) ⊥ (𝓝 (σ i j));  hdom : ∀ᶠ (t : α) in ⊥, …
  --> ⊢ Tendsto … ⊥ (𝓝 (log (contZ (L * T) (1 / 4) σ)))
  · exact tendsto_bot
  --> hl : l.NeBot
  have := tendsto_torusZ (n · + 1) (m · + 1) σs σ (g := 1 / 4) _ (mul_pos hL hT) (by norm_num)
    ((tendsto_add_atTop_nat 1).comp hn) ((tendsto_add_atTop_nat 1).comp hm) hσ
    (hdom.mono fun t ht => dominated_of_le (dominated_freeSymb hL hT _ _) hA ht)
  --> this : Tendsto (fun t => torusZ (n t + 1) (m t + 1) (L * T) (1 / 4) (σs t)) l (𝓝 (contZ (L * T) (1 / 4) σ))
  exact this.log (one_pos.trans_le (ge_of_tendsto this (hdom.mono fun t ht =>
    one_le_torusZ _ _ (mul_pos hL hT) (by norm_num) _ fun i j hi hj => (ht i j hi hj).1))).ne'

def logZ (L : ℝ) (W : ℝ → ℝ) (T : ℝ) : ℝ := log (contZ (L * T) (1 / 4) (softSymb L T W))

theorem tendsto_logZ (hW : IsSoft W) (hL : 0 < L) (hT : 0 < T) :
    Tendsto (fun n => log (torusZ (n + 1) (n + 1) (L * T) (1 / 4) (softSymb L T W))) atTop (𝓝 (logZ L W T)) :=
  tendsto_log_torusZ hL hT tendsto_id tendsto_id (fun _ _ => tendsto_const_nhds) (.of_forall fun n i j _ _ =>
    have := soft_pos hW (mom2_nonneg L i)
    soft_ratio hW (mom2_nonneg L i) (mom2_nonneg T j) le_rfl this.le (by linarith)) (by norm_num)

/-- The symbol of the periodic Ornstein-Uhlenbeck chain with `m` steps. -/
def ouSymb (L T : ℝ) (W : ℝ → ℝ) (n m i j : ℕ) : ℝ :=
  T / m / (2 * disp (khat2 L n i)) *
    (sinh (T / m * W (khat2 L n i)) / (cosh (T / m * W (khat2 L n i)) - cos (2 * π * j / m)))

def circVar (L : ℝ) (n : ℕ) [NeZero n] : ℝ := (∑ k : ZMod n, 1 / (2 * disp (khat2 L n (zabs k)))) / L

def bose (x : ℝ) : ℝ := 1 / (exp x - 1)

/-- The trace of the Trotter product for `exp (-T H)` with `m` steps. -/
def trotter (L : ℝ) (W : ℝ → ℝ) (n : ℕ) [NeZero n] (T : ℝ) (m : ℕ) [NeZero m] : ℝ :=
  (∏ k : ZMod n, (1 + bose (T * W (khat2 L n (zabs k))))) *
    gaussZ (torusCov n m (L * T) (ouSymb L T W n m)) (1 / 4 * (L * T) / (n * m)) (circVar L n)

def sh (τ w : ℝ) : ℝ := sinh (τ * w / 2) / (τ / 2)

theorem le_sh (hτ : 0 < τ) (hw : 0 < w) : w ≤ sh τ w :=
  (le_div_iff₀ (by positivity)).2 (by linarith [self_le_sinh_iff.2 (show 0 ≤ τ * w / 2 by positivity)])

theorem sh_le (hτ : 0 < τ) : sh τ w ≤ w * exp (τ * w / 2) := by
  have := mul_le_mul_of_nonneg_right (add_one_le_exp (-(τ * w))) (exp_nonneg (τ * w / 2))
  --> this : (-(τ * w) + 1) * rexp (τ * w / 2) ≤ rexp (-(τ * w)) * rexp (τ * w / 2)
  rw [sh, div_le_iff₀ (by positivity), sinh_eq, show -(τ * w / 2) = -(τ * w) + τ * w / 2 by ring, exp_add]
  --> ⊢ (rexp (τ * w / 2) - rexp (-(τ * w)) * rexp (τ * w / 2)) / 2 ≤ w * rexp (τ * w / 2) * (τ / 2)
  linarith

theorem ouSymb_eq (hτ : 0 < T / m) : ouSymb L T W n m i j =
    sh (T / m) (W (khat2 L n i)) * cosh (T / m * W (khat2 L n i) / 2) / disp (khat2 L n i) /
      (khat2 T m j + sh (T / m) (W (khat2 L n i)) ^ 2) := by
  rw [ouSymb, khat2_eq_cos T, ← inv_div T]
  --> ⊢ T / ↑m / (2 * disp (khat2 L n i)) * (sinh (T / ↑m * W (khat2 L n i)) / (cosh (T / ↑m * W (khat2 L n i)) - cos (2 * π * ↑j / ↑m))) = … / ((T / ↑m)⁻¹ ^ 2 * (2 - 2 * cos (2 * π * ↑j / ↑m)) + sh (T / ↑m) (W (khat2 L n i)) ^ 2)
  generalize T / m = τ, W _ = w, cos _ = c at *
  --> τ w c : ℝ;  hτ : 0 < τ
  --> ⊢ τ / (2 * disp (khat2 L n i)) * (sinh (τ * w) / (cosh (τ * w) - c)) = sh τ w * cosh (τ * w / 2) / disp (khat2 L n i) / (τ⁻¹ ^ 2 * (2 - 2 * c) + sh τ w ^ 2)
  have h : τ * w = 2 * (τ * w / 2) := by ring
  have h1 : cosh (τ * w) - c = τ ^ 2 / 2 * (τ⁻¹ ^ 2 * (2 - 2 * c) + sh τ w ^ 2) := by
    rw [h, cosh_two_mul, cosh_sq, sh]; field_simp; /-> ⊢ sinh (τ * w / 2) ^ 2 + 1 + sinh (τ * w / 2) ^ 2 - c = 1 - c + 2 * sinh (τ * w / 2) ^ 2 -/ ring
  rw [h1]
  --> ⊢ τ / (2 * disp (khat2 L n i)) * (sinh (τ * w) / (τ ^ 2 / 2 * …)) = sh τ w * cosh (τ * w / 2) / disp (khat2 L n i) / (τ⁻¹ ^ 2 * (2 - 2 * c) + sh τ w ^ 2)
  generalize _ + sh τ w ^ 2 = D
  --> D : ℝ  ⊢ τ / (2 * disp (khat2 L n i)) * (sinh (τ * w) / (τ ^ 2 / 2 * D)) = … / D
  nth_rw 1 [h]
  --> ⊢ τ / (2 * disp (khat2 L n i)) * (sinh (2 * (τ * w / 2)) / (τ ^ 2 / 2 * D)) = …
  rw [sinh_two_mul, sh]
  --> ⊢ τ / (2 * disp (khat2 L n i)) * (2 * sinh (τ * w / 2) * cosh (τ * w / 2) / (τ ^ 2 / 2 * D)) = sinh (τ * w / 2) / (τ / 2) * cosh (τ * w / 2) / disp (khat2 L n i) / D
  field_simp

theorem mom2_le_four (L : ℝ) (h : 2 * i ≤ n) : mom2 L i ≤ 4 * khat2 L n i := by
  have : 4 / 4 ^ 2 * mom2 L i ≤ 4 / π ^ 2 * mom2 L i := by gcongr; /-> ⊢ 0 ≤ mom2 L i -/ exacts [mom2_nonneg _ _, pi_le_four]
  linarith [mom2_le_khat2 L h]

theorem ouSymb_le (hW : IsSoft W) (hτ : 0 < T / m) (hi : 2 * i ≤ n) (hj : 2 * j ≤ m) (h : T / m * W (khat2 L n i) ≤ 2) :
    0 ≤ ouSymb L T W n m i j ∧ ouSymb L T W n m i j ≤ 9 * 1000 ^ 2 * 4 * freeSymb L T i j := by
  have hu := khat2_nonneg L n i
  --> hu : 0 ≤ khat2 L n i
  have hv := khat2_nonneg T m j
  --> hv : 0 ≤ khat2 T m j
  have hw := soft_pos hW hu
  --> hw : 0 < W (khat2 L n i)
  have hs := hw.trans_le (le_sh hτ hw)
  --> hs : 0 < sh (T / ↑m) (W (khat2 L n i))
  rw [ouSymb_eq hτ]
  --> ⊢ 0 ≤ sh (T / ↑m) (W (khat2 L n i)) * cosh (T / ↑m * W (khat2 L n i) / 2) / disp (khat2 L n i) / (khat2 T m j + sh (T / ↑m) (W (khat2 L n i)) ^ 2) ∧ sh (T / ↑m) (W (khat2 L n i)) * cosh (T / ↑m * W (khat2 L n i) / 2) / disp (khat2 L n i) / (khat2 T m j + sh (T / ↑m) (W (khat2 L n i)) ^ 2) ≤ 9 * 1000 ^ 2 * 4 * freeSymb L T i j
  refine (soft_ratio hW hu hv (le_sh hτ hw) (by positivity) ?_).imp id fun h => h.trans ?_
  --> ⊢ sh (T / ↑m) (W (khat2 L n i)) * cosh (T / ↑m * W (khat2 L n i) / 2) ≤ 9 * W (khat2 L n i)
  · generalize T / m = τ, W (khat2 L n i) = w at *
    --> τ w : ℝ;  hτ : 0 < τ;  h : τ * w ≤ 2;  hw : 0 < w;  hs : 0 < sh τ w
    --> ⊢ sh τ w * cosh (τ * w / 2) ≤ 9 * w
    have h1 : exp (τ * w / 2) ≤ 3 := (exp_le_exp.2 (by linarith)).trans exp_one_lt_three.le
    have h2 : cosh (τ * w / 2) ≤ 3 := by linarith [cosh_add_sinh (τ * w / 2), show 0 ≤ sinh (τ * w / 2) by positivity]
    grw [h2, sh_le hτ, h1]
    --> ⊢ w * 3 * 3 ≤ 9 * w
    linarith
  --> h : sh (T / ↑m) (W (khat2 L n i)) * cosh (T / ↑m * W (khat2 L n i) / 2) / disp (khat2 L n i) / (khat2 T m j + sh (T / ↑m) (W (khat2 L n i)) ^ 2) ≤ 9 * 1000 ^ 2 * (1 / (1 + khat2 L n i + khat2 T m j))
  --> ⊢ 9 * 1000 ^ 2 * (1 / (1 + khat2 L n i + khat2 T m j)) ≤ 9 * 1000 ^ 2 * 4 * freeSymb L T i j
  · rw [mul_assoc _ (4 : ℝ), freeSymb, mul_one_div 4]
    --> ⊢ 9 * 1000 ^ 2 * (1 / (1 + khat2 L n i + khat2 T m j)) ≤ 9 * 1000 ^ 2 * (4 / (1 + mom2 L i + mom2 T j))
    gcongr _ * ?_
    --> ⊢ 1 / (1 + khat2 L n i + khat2 T m j) ≤ 4 / (1 + mom2 L i + mom2 T j)
    rw [div_le_div_iff₀ (by positivity) (by unfold mom2; /-> ⊢ 0 < 1 + (2 * π * ↑i / L) ^ 2 + (2 * π * ↑j / T) ^ 2 -/ positivity)]
    --> ⊢ 1 * (1 + mom2 L i + mom2 T j) ≤ 4 * (1 + khat2 L n i + khat2 T m j)
    linarith [mom2_le_four L hi, mom2_le_four T hj]

theorem tendsto_step (hT : 0 < T) : Tendsto (fun m : ℕ => T / (m + 1 : ℕ)) atTop (𝓝[>] 0) :=
  tendsto_nhdsWithin_iff.2 ⟨(tendsto_const_div_atTop_nhds_zero_nat T).comp (tendsto_add_atTop_nat 1),
    .of_forall fun m => Set.mem_Ioi.2 (by positivity)⟩

theorem eventually_ouSymb_le (hW : IsSoft W) (hT : 0 < T) (L : ℝ) (n : ℕ) : ∀ᶠ m in atTop, ∀ i j, 2 * i ≤ n → 2 * j ≤ m + 1 →
    0 ≤ ouSymb L T W n (m + 1) i j ∧ ouSymb L T W n (m + 1) i j ≤ 9 * 1000 ^ 2 * 4 * freeSymb L T i j := by
  filter_upwards [(Set.finite_Iic n).eventually_all.2 fun i _ =>
    (((tendsto_step hT).mono_right nhdsWithin_le_nhds).mul_const (W (khat2 L n i))).eventually_le_const
      (u := 2) (by simp)] with m hm i j hi hj
  --> m : ℕ;  hm : ∀ i ∈ Set.Iic n, T / ↑(m + 1) * W (khat2 L n i) ≤ 2;  i j : ℕ;  hi : 2 * i ≤ n
  --> hj : 2 * j ≤ m + 1
  exact ouSymb_le hW (by positivity) hi hj (hm i (Set.mem_Iic.2 (by omega)))

theorem tendsto_ouSymb {α : Type} {l : Filter α} {n m : α → ℕ} (hW : IsSoft W) (hT : 0 < T) (hn : Tendsto n l atTop)
    (hm : Tendsto m l atTop) (i j : ℕ) :
    Tendsto (fun t => ouSymb L T W (n t + 1) (m t + 1) i j) l (𝓝 (softSymb L T W i j)) := by
  have h0 (t) : 0 < T / (m t + 1 : ℕ) := by positivity
  have hu := (tendsto_khat2 L i).comp ((tendsto_add_atTop_nat 1).comp hn)
  --> hu : Tendsto ((fun n => khat2 L n i) ∘ (fun a => a + 1) ∘ n) l (𝓝 (mom2 L i))
  have hv := (tendsto_khat2 T j).comp ((tendsto_add_atTop_nat 1).comp hm)
  --> hv : Tendsto ((fun n => khat2 T n j) ∘ (fun a => a + 1) ∘ m) l (𝓝 (mom2 T j))
  have hw := (hW.cont _ (mom2_nonneg L i)).tendsto.comp (tendsto_nhdsWithin_iff.2 ⟨hu, .of_forall fun _ => khat2_nonneg ..⟩)
  --> hw : Tendsto (W ∘ (fun n => khat2 L n i) ∘ (fun a => a + 1) ∘ n) l (𝓝 (W (mom2 L i)))
  have hx := ((((tendsto_step hT).mono_right nhdsWithin_le_nhds).comp hm).mul hw).div_const 2
  --> hx : Tendsto (fun a => ((fun m => T / ↑(m + 1)) ∘ m) a * (W ∘ (fun n => khat2 L n i) ∘ (fun a => a + 1) ∘ n) a / 2) l (𝓝 (0 * W (mom2 L i) / 2))
  have hs := hw.squeeze (by simpa only [zero_mul, zero_div, exp_zero, mul_one] using! hw.mul hx.rexp)
    (fun t => le_sh (h0 t) (soft_pos hW (khat2_nonneg ..))) fun t => sh_le (h0 t)
  --> hs : Tendsto (fun t => sh (T / ↑(m t + 1)) ((W ∘ (fun n => khat2 L n i) ∘ (fun a => a + 1) ∘ n) t)) l (𝓝 (W (mom2 L i)))
  have := ((hs.mul ((continuous_cosh.tendsto' _ 1 (by simp)).comp hx)).div (hu.const_add 1).sqrt
    (by unfold mom2; positivity)).div (hv.add (hs.pow 2))
    (add_pos_of_nonneg_of_pos (mom2_nonneg ..) (pow_pos (soft_pos hW (mom2_nonneg ..)) 2)).ne'
  rw [mul_one] at this
  exact this.congr fun t => (ouSymb_eq (h0 t)).symm

theorem bose_pos (hu : 0 < u) : 0 < bose u := one_div_pos.2 (sub_pos.2 (one_lt_exp_iff.2 hu))

theorem sum_bose_le [NeZero n] (hW : IsSoft W) (hL : 0 < L) (hT : 0 < T) :
    ∑ k : ZMod n, bose (T * W (khat2 L n (zabs k))) ≤ 2 * 1000 ^ 2 * (1 + L ^ 2 + 1 ^ 2) * 5 / T ^ 2 := by
  have h1 (N : ℕ) : ∑ i ∈ Finset.range N, 1 / (1 + ((i + 1 : ℕ) : ℝ) ^ 2) ≤ 2 := by
    refine le_trans ?_ ((sum_Ioo_inv_sq_le 0 (N + 1)).trans (by simp))
    --> ⊢ ∑ i ∈ Finset.range N, 1 / (1 + ↑(i + 1) ^ 2) ≤ ∑ i ∈ Finset.Ioo 0 (N + 1), (↑i ^ 2)⁻¹
    rw [← Finset.Ico_add_one_left_eq_Ioo, ← Finset.sum_Ico_add', Finset.range_eq_Ico]
    --> ⊢ ∑ i ∈ Finset.Ico 0 N, 1 / (1 + ↑(i + 1) ^ 2) ≤ ∑ x ∈ Finset.Ico 0 N, (↑(x + 1) ^ 2)⁻¹
    simp only [one_div]
    --> ⊢ ∑ x ∈ Finset.Ico 0 N, (1 + ↑(x + 1) ^ 2)⁻¹ ≤ ∑ x ∈ Finset.Ico 0 N, (↑(x + 1) ^ 2)⁻¹
    gcongr
    --> x : ℕ;  a✝ : x ∈ Finset.Ico 0 N  ⊢ ↑(x + 1) ^ 2 ≤ 1 + ↑(x + 1) ^ 2
    linarith
  have h2 := sum_zabs_le (n := n) (f := fun i => 1 / (1 + (i : ℝ) ^ 2)) fun N _ => h1 N
  --> h2 : ∑ k, 1 / (1 + ↑(zabs k) ^ 2) ≤ 1 / (1 + ↑0 ^ 2) + 2 * 2
  have h3 (k : ZMod n) : bose (T * W (khat2 L n (zabs k))) ≤
      2 * 1000 ^ 2 / T ^ 2 * ((1 + L ^ 2 + 1 ^ 2) / (1 + (zabs k : ℝ) ^ 2 + (0 : ℕ) ^ 2)) := by
    grw [← (dominated_lattice hL one_pos n 0 _ 0 (two_mul_zabs_le k) le_rfl).2]
    --> ⊢ bose (T * W (khat2 L n (zabs k))) ≤ 2 * 1000 ^ 2 / T ^ 2 * (fun i j => 1 / (1 + khat2 L n i + khat2 1 0 j)) (zabs k) 0
    have hu := khat2_nonneg L n (zabs k)
    --> hu : 0 ≤ khat2 L n (zabs k)
    have hw := (mul_pos hT (soft_pos hW hu)).le
    --> hw : 0 ≤ T * W (khat2 L n (zabs k))
    refine (one_div_le_one_div_of_le (a := T ^ 2 * ((1 + khat2 L n (zabs k)) / 1000 ^ 2) / 2) (by positivity) ?_).trans_eq ?_
    --> ⊢ T ^ 2 * ((1 + khat2 L n (zabs k)) / 1000 ^ 2) / 2 ≤ rexp (T * W (khat2 L n (zabs k))) - 1
    · grw [soft_sq hW hu le_rfl]
      --> ⊢ T ^ 2 * W (khat2 L n (zabs k)) ^ 2 / 2 ≤ rexp (T * W (khat2 L n (zabs k))) - 1
      linarith [quadratic_le_exp_of_nonneg hw]
    --> ⊢ 1 / (T ^ 2 * ((1 + khat2 L n (zabs k)) / 1000 ^ 2) / 2) = …
    · simp only [show khat2 1 0 0 = 0 by simp [khat2], add_zero]
      --> ⊢ … = 2 * 1000 ^ 2 / T ^ 2 * (1 / (1 + khat2 L n (zabs k)))
      field_simp
  grw [h3]
  --> ⊢ ∑ k, 2 * 1000 ^ 2 / T ^ 2 * ((1 + L ^ 2 + 1 ^ 2) / (1 + ↑(zabs k) ^ 2 + ↑0 ^ 2)) ≤ …
  simp only [Nat.cast_zero, zero_pow two_ne_zero, add_zero, div_eq_mul_one_div (_ + _), ← Finset.mul_sum]
  --> ⊢ 2 * 1000 ^ 2 / T ^ 2 * ((1 + L ^ 2 + 1 ^ 2) * ∑ i, 1 / (1 + ↑(zabs i) ^ 2)) ≤ …
  grw [h2]
  --> ⊢ 2 * 1000 ^ 2 / T ^ 2 * ((1 + L ^ 2 + 1 ^ 2) * (1 / (1 + ↑0 ^ 2) + 2 * 2)) ≤ …
  exact le_of_eq (by push_cast; /-> ⊢ 2 * 1000 ^ 2 / T ^ 2 * ((1 + L ^ 2 + 1 ^ 2) * (1 / (1 + 0 ^ 2) + 2 * 2)) = … -/ ring)

variable [NeZero n] [NeZero m]

theorem abs_circVar_sub_le (hW : IsSoft W) (hL : 1 ≤ L) (hT : 0 < T) :
    |circVar L n - torusVar n m (L * T) (ouSymb L T W n m)| ≤ ∑ k : ZMod n, bose (T * W (khat2 L n (zabs k))) := by
  have hm := NeZero.pos m
  --> hm : 0 < m
  rw [abs_sub_comm, circVar, torusVar, Fintype.sum_prod_type, Finset.sum_div, Finset.sum_div, ← Finset.sum_sub_distrib]
  --> ⊢ |∑ x, ((∑ y, ouSymb L T W n m (zabs (x, y).1) (zabs (x, y).2)) / (L * T) - 1 / (2 * disp (khat2 L n (zabs x))) / L)| ≤ …
  refine (Finset.abs_sum_le_sum_abs _ _).trans (Finset.sum_le_sum fun k _ => ?_)
  --> k : ZMod n;  x✝ : k ∈ Finset.univ
  --> ⊢ |(∑ y, ouSymb L T W n m (zabs (k, y).1) (zabs (k, y).2)) / (L * T) - 1 / (2 * disp (khat2 L n (zabs k))) / L| ≤ bose (T * W (khat2 L n (zabs k)))
  have hw := soft_pos hW (khat2_nonneg L n (zabs k))
  --> hw : 0 < W (khat2 L n (zabs k))
  have hd := one_le_disp (khat2_nonneg L n (zabs k))
  --> hd : 1 ≤ disp (khat2 L n (zabs k))
  have hb := bose_pos (mul_pos hT hw)
  --> hb : 0 < bose (T * W (khat2 L n (zabs k)))
  refine le_trans (le_of_eq ?_) (div_le_self hb.le (one_le_mul_of_one_le_of_one_le hL hd))
  --> ⊢ … = bose (T * W (khat2 L n (zabs k))) / (L * disp (khat2 L n (zabs k)))
  refine (congrArg _ ?_).trans (abs_of_pos (by positivity))
  --> ⊢ (∑ y, ouSymb L T W n m (zabs (k, y).1) (zabs (k, y).2)) / (L * T) - 1 / (2 * disp (khat2 L n (zabs k))) / L = bose (T * W (khat2 L n (zabs k))) / (L * disp (khat2 L n (zabs k)))
  simp only [ouSymb, ← Finset.mul_sum, bose]
  --> ⊢ (T / ↑m / (2 * disp (khat2 L n (zabs k))) * ∑ i, sinh (T / ↑m * W (khat2 L n (zabs k))) / (cosh (T / ↑m * W (khat2 L n (zabs k))) - cos (2 * π * ↑(zabs i) / ↑m))) / (L * T) - … = 1 / (rexp (T * W (khat2 L n (zabs k))) - 1) / (L * disp (khat2 L n (zabs k)))
  rw [sum_inv_cosh_sub_cos m (by positivity)]
  --> ⊢ … * (↑m * (1 + 2 / (rexp (↑m * (T / ↑m * W (khat2 L n (zabs k)))) - 1))) / (L * T) - … = …
  field_simp
  --> ⊢ 1 + 2 / (rexp (T * W (khat2 L n (zabs k))) - 1) - 1 = 2 / (rexp (T * W (khat2 L n (zabs k))) - 1)
  ring

theorem trotter_pos (hW : IsSoft W) (hL : 0 < L) (hT : 0 < T) : 0 < trotter L W n T m :=
  mul_pos (Finset.prod_pos fun _ _ => add_pos one_pos (bose_pos (mul_pos hT (soft_pos hW (khat2_nonneg ..)))))
    (gaussZ_pos (by positivity))

theorem abs_log_trotter_sub_le (hW : IsSoft W) (hL : 0 < L) (hT : 0 < T) : |log (trotter L W n T m) -
    log (gaussZ (torusCov n m (L * T) (ouSymb L T W n m)) (1 / 4 * (L * T) / (n * m)) (circVar L n))| ≤
      ∑ k : ZMod n, bose (T * W (khat2 L n (zabs k))) := by
  have hb (k : ZMod n) := bose_pos (mul_pos hT (soft_pos hW (khat2_nonneg L n (zabs k))))
  --> hb : ∀ (k : ZMod n), 0 < bose (T * W (khat2 L n (zabs k)))
  have h (k : ZMod n) (_ : k ∈ Finset.univ) := (add_pos one_pos (hb k)).ne'
  --> h : ∀ k ∈ Finset.univ, 1 + bose (T * W (khat2 L n (zabs k))) ≠ 0
  rw [trotter, log_mul (Finset.prod_ne_zero_iff.2 h) (gaussZ_pos (by positivity)).ne', add_sub_cancel_right, log_prod h]
  --> ⊢ |∑ i, log (1 + bose (T * W (khat2 L n (zabs i))))| ≤ ∑ k, bose (T * W (khat2 L n (zabs k)))
  refine (Finset.abs_sum_le_sum_abs _ _).trans (Finset.sum_le_sum fun k _ => ?_)
  --> k : ZMod n;  x✝ : k ∈ Finset.univ
  --> ⊢ |log (1 + bose (T * W (khat2 L n (zabs k))))| ≤ bose (T * W (khat2 L n (zabs k)))
  rw [abs_of_pos (log_pos (by linarith [hb k]))]
  --> ⊢ log (1 + bose (T * W (khat2 L n (zabs k)))) ≤ bose (T * W (khat2 L n (zabs k)))
  linarith [log_le_sub_one_of_pos (add_pos one_pos (hb k))]

/-- An error `O(1/T²)` in the Wick constant does not matter. -/
theorem wick_shift {A ε : ℝ} (hA : 0 ≤ A) (hL : 1 ≤ L) (hε : 0 < ε) (C : ℝ) : ∀ᶠ T in atTop,
    ∀ (n m : ℕ) [NeZero n] [NeZero m] (σ : ℕ → ℕ → ℝ) (c : ℝ),
      (∀ i j, 2 * i ≤ n → 2 * j ≤ m → 0 ≤ σ i j ∧ σ i j ≤ A * freeSymb L T i j) → |c - torusVar n m (L * T) σ| ≤ C / T ^ 2 →
      |log (gaussZ (torusCov n m (L * T) σ) (1 / 4 * (L * T) / (n * m)) c) - log (torusZ n m (L * T) (1 / 4) σ)| ≤ ε * T := by
  obtain ⟨B, hB⟩ := nelson_unif (g := 1 / 2) (by norm_num) A
  --> B : ℝ
  --> hB : ∀ (L T : ℝ), 1 ≤ L → 1 ≤ T → ∀ (n m : ℕ) [inst : NeZero n] [inst_1 : NeZero m] (σ : ℕ → ℕ → ℝ), (∀ (i j : ℕ), 2 * i ≤ n → 2 * j ≤ m → 0 ≤ σ i j ∧ σ i j ≤ A * freeSymb L T i j) → log (torusZ n m (L * T) (1 / 2) σ) ≤ B * (L * T)
  have small {f : ℝ → ℝ} {ε : ℝ} (hf : Continuous f) (h : f 0 < ε) : ∀ᶠ x in 𝓝 0, f x < ε :=
    (hf.tendsto 0).eventually_lt_const h
  obtain ⟨η, h0, h1, h2⟩ := ((eventually_lt_nhds one_half_pos).and
    (small (f := (· * (B * L))) (ε := ε) (by fun_prop) (by simpa))).exists_gt
  --> η : ℝ;  h0 : 0 < η;  h1 : η < 1 / 2;  h2 : η * (B * L) < ε
  filter_upwards [eventually_ge_atTop 1,
    tendsto_inv_atTop_zero.eventually (small (f := fun x => 24 * (1 / 4) * (C * x ^ 2) * A) (ε := η) (by fun_prop) (by simpa)),
    tendsto_inv_atTop_zero.eventually (small (f := fun x => η * (B * L) +
      (63 / η * (A * ((1 + L ^ 2) * x ^ 2 + 1)) ^ 2 * x + 3 / 2 * L * x ^ 4) * C ^ 2) (ε := ε) (by fun_prop) (by simpa))]
    with T hT h3 h4 n m _ _ σ c hσ hc
  --> T : ℝ;  hT : 1 ≤ T;  h3 : 24 * (1 / 4) * (C * T⁻¹ ^ 2) * A < η
  --> h4 : η * (B * L) + (63 / η * (A * ((1 + L ^ 2) * T⁻¹ ^ 2 + 1)) ^ 2 * T⁻¹ + 3 / 2 * L * T⁻¹ ^ 4) * C ^ 2 < ε
  --> n m : ℕ;  σ : ℕ → ℕ → ℝ;  c : ℝ
  --> hσ : ∀ (i j : ℕ), 2 * i ≤ n → 2 * j ≤ m → 0 ≤ σ i j ∧ σ i j ≤ A * freeSymb L T i j
  --> hc : |c - torusVar n m (L * T) σ| ≤ C / T ^ 2
  have hC := (abs_nonneg _).trans hc
  --> hC : 0 ≤ C / T ^ 2
  refine (abs_log_gaussZ_sub_le (g' := 1 / 2) (by positivity) (by norm_num) (by norm_num) h0 (by linarith)
    fun i j hi hj => ⟨(hσ i j hi hj).1, le_trans ?_ h3.le⟩).trans ?_
  --> i j : ℕ;  hi : 2 * i ≤ n;  hj : 2 * j ≤ m
  --> ⊢ 24 * (1 / 4) * |c - torusVar n m (L * T) σ| * σ i j ≤ 24 * (1 / 4) * (C * T⁻¹ ^ 2) * A
  · obtain ⟨h5, h6⟩ := hσ i j hi hj
    --> h5 : 0 ≤ σ i j;  h6 : σ i j ≤ A * freeSymb L T i j
    rw [inv_pow, ← div_eq_mul_inv]
    --> ⊢ 24 * (1 / 4) * |c - torusVar n m (L * T) σ| * σ i j ≤ 24 * (1 / 4) * (C / T ^ 2) * A
    gcongr
    --> ⊢ σ i j ≤ A
    have := mom2_nonneg L i
    --> this : 0 ≤ mom2 L i
    have := mom2_nonneg T j
    --> this : 0 ≤ mom2 T j
    exact h6.trans (mul_le_of_le_one_right hA (div_le_one_of_le₀ (by linarith) (by positivity)))
  --> ⊢ η * (1 / 4) / (1 / 2 - 1 / 4) * log (torusZ n m (L * T) (1 / 2) σ) + (72 * (1 / 4) ^ 2 / η * ∑ p, σ (zabs p.1) (zabs p.2) ^ 2 + 6 * (1 / 4) * (L * T)) * (c - torusVar n m (L * T) σ) ^ 2 ≤ ε * T
  · grw [hB L T hL hT n m σ hσ,
      sum_sq_le_of_dominated (dominated_of_le (dominated_freeSymb (by positivity) (by positivity) n m) hA hσ),
      ← sq_abs (c - _), hc, ← h4]
    --> ⊢ η * (1 / 4) / (1 / 2 - 1 / 4) * (B * (L * T)) + (72 * (1 / 4) ^ 2 / η * (14 * (A * (1 + L ^ 2 + T ^ 2)) ^ 2) + 6 * (1 / 4) * (L * T)) * (C / T ^ 2) ^ 2 ≤ (η * (B * L) + (63 / η * (A * ((1 + L ^ 2) * T⁻¹ ^ 2 + 1)) ^ 2 * T⁻¹ + 3 / 2 * L * T⁻¹ ^ 4) * C ^ 2) * T
    refine le_of_eq ?_
    --> ⊢ η * (1 / 4) / (1 / 2 - 1 / 4) * (B * (L * T)) + (72 * (1 / 4) ^ 2 / η * (14 * (A * (1 + L ^ 2 + T ^ 2)) ^ 2) + 6 * (1 / 4) * (L * T)) * (C / T ^ 2) ^ 2 = (η * (B * L) + (63 / η * (A * ((1 + L ^ 2) * T⁻¹ ^ 2 + 1)) ^ 2 * T⁻¹ + 3 / 2 * L * T⁻¹ ^ 4) * C ^ 2) * T
    field_simp
    --> ⊢ 2 * (η ^ 2 * 4 ^ 2 * 2 * B * L * T ^ 5 + (4 - 2) * (72 * 14 * A ^ 2 * (1 + L ^ 2 + T ^ 2) ^ 2 + η * 4 * L * T * 6) * C ^ 2) = 4 ^ 2 * (4 - 2) * (η ^ 2 * 2 * B * L * T ^ 5 + C ^ 2 * (2 * A ^ 2 * (1 + L ^ 2 + T ^ 2) ^ 2 * 63 + η * L * T * 3))
    ring

theorem trotter_approx (hW : IsSoft W) (hL : 1 ≤ L) {ε : ℝ} (hε : 0 < ε) :
    ∀ᶠ T in atTop, ∀ᶠ n in atTop, ∀ᶠ m in atTop, |log (trotter L W (n + 1) T (m + 1)) - logZ L W T| ≤ ε * T := by
  have hL0 : 0 < L := by positivity
  obtain ⟨C, hC⟩ : ∃ C, ∀ n T, 0 < T → ∑ k : ZMod (n + 1), bose (T * W (khat2 L (n + 1) (zabs k))) ≤ C / T ^ 2 :=
    ⟨_, fun n T => sum_bose_le hW hL0⟩
  filter_upwards [eventually_gt_atTop 0, wick_shift (A := 9 * 1000 ^ 2 * 4) (by norm_num) hL (half_pos hε) C,
    ((tendsto_pow_atTop two_ne_zero).const_div_atTop C).eventually_le_const one_pos,
    (tendsto_id.const_mul_atTop hε).eventually_ge_atTop 4] with T hT h1 h2 (h3 : 4 ≤ ε * T)
  --> T : ℝ;  hT : 0 < T
  --> h1 : ∀ (n m : ℕ) [inst : NeZero n] [inst_1 : NeZero m] (σ : ℕ → ℕ → ℝ) (c : ℝ), (∀ (i j : ℕ), 2 * i ≤ n → 2 * j ≤ m → 0 ≤ σ i j ∧ σ i j ≤ 9 * 1000 ^ 2 * 4 * freeSymb L T i j) → |c - torusVar n m (L * T) σ| ≤ C / T ^ 2 → |log (gaussZ (torusCov n m (L * T) σ) (1 / 4 * (L * T) / (↑n * ↑m)) c) - log (torusZ n m (L * T) (1 / 4) σ)| ≤ ε / 2 * T
  --> h2 : C / T ^ 2 ≤ 1;  h3 : 4 ≤ ε * T
  have hn := (tendsto_fst (f := atTop (α := ℕ)) (g := atTop (α := ℕ))).mono_left curry_le_prod
  --> hn : Tendsto Prod.fst (atTop.curry atTop) atTop
  have hm := (tendsto_snd (f := atTop (α := ℕ)) (g := atTop (α := ℕ))).mono_left curry_le_prod
  --> hm : Tendsto Prod.snd (atTop.curry atTop) atTop
  have := tendsto_log_torusZ hL0 hT hn hm (tendsto_ouSymb hW hT hn hm)
    (eventually_curry_iff.2 (.of_forall fun n => eventually_ouSymb_le hW hT L (n + 1))) (by norm_num)
  --> this : Tendsto (fun t => log (torusZ (t.1 + 1) (t.2 + 1) (L * T) (1 / 4) (ouSymb L T W (t.1 + 1) (t.2 + 1)))) (atTop.curry atTop) (𝓝 (log (contZ (L * T) (1 / 4) (softSymb L T W))))
  filter_upwards [eventually_curry_iff.1 (Metric.tendsto_nhds.1 this 1 one_pos)] with n hn
  --> n : ℕ
  --> hn : ∀ᶠ (y : ℕ) in atTop, dist (log (torusZ (n + 1) (y + 1) (L * T) (1 / 4) (ouSymb L T W (n + 1) (y + 1)))) (log (contZ (L * T) (1 / 4) (softSymb L T W))) < 1
  --> ⊢ ∀ᶠ (m : ℕ) in atTop, |log (trotter L W (n + 1) T (m + 1)) - logZ L W T| ≤ ε * T
  filter_upwards [hn, eventually_ouSymb_le hW hT L (n + 1)] with m h4 h5
  --> m : ℕ
  --> h4 : dist (log (torusZ (n + 1) (m + 1) (L * T) (1 / 4) (ouSymb L T W (n + 1) (m + 1)))) (log (contZ (L * T) (1 / 4) (softSymb L T W))) < 1
  --> h5 : ∀ (i j : ℕ), 2 * i ≤ n + 1 → 2 * j ≤ m + 1 → 0 ≤ ouSymb L T W (n + 1) (m + 1) i j ∧ ouSymb L T W (n + 1) (m + 1) i j ≤ 9 * 1000 ^ 2 * 4 * freeSymb L T i j
  refine (dist_triangle4 _ _ _ (logZ L W T)).trans ((add_le_add_three
    ((abs_log_trotter_sub_le hW hL0 hT).trans (hC n T hT))
    (h1 _ _ _ _ h5 ((abs_circVar_sub_le hW hL hT).trans (hC n T hT))) h4.le).trans (by linarith))

end
end Phi.Fk
end

section -- Tm.KernelDefs
/-! Positive semidefinite kernels of finite trace, and their cyclic integrals. -/

namespace Phi
open MeasureTheory

variable {X : Type}

/-- `K` is positive semidefinite. -/
def IsGram (K : X → X → ℝ) : Prop :=
  ∃ (H : Type) (_ : NormedAddCommGroup H) (_ : InnerProductSpace ℝ H) (_ : CompleteSpace H) (Φ : X → H),
    ∀ x y, K x y = inner ℝ (Φ x) (Φ y)

variable [MeasurableSpace X]

structure IsTraceKernel [TopologicalSpace X] (μ : Measure X) (K : X → X → ℝ) : Prop where
  gram : IsGram K
  cont : Continuous fun p : X × X => K p.1 p.2
  diag : Integrable (fun x => K x x) μ

/-- `Tr K^m` -/
noncomputable def cyc (μ : Measure X) (K : X → X → ℝ) (m : ℕ) [NeZero m] : ℝ :=
  ∫ x : ZMod m → X, ∏ t, K (x t) (x (t + 1)) ∂Measure.pi fun _ => μ

/-- `⟨f, K f⟩` -/
noncomputable def kquad (μ : Measure X) (K : X → X → ℝ) (f : X → ℝ) : ℝ :=
  ∫ x, f x * ∫ y, K x y * f y ∂μ ∂μ

end Phi
end

section -- Tm.Frame
/-! The operator `∫ |Φ x⟩⟨Φ x|` of a square-integrable feature map, and its traces. -/

namespace Phi.Tm
open MeasureTheory InnerProductSpace Module.End
open scoped RealInnerProductSpace

variable {X H : Type} [NormedAddCommGroup H] [InnerProductSpace ℝ H] [CompleteSpace H]

lemma exists_eigenbasis {S : H →L[ℝ] H} (hc : IsCompactOperator S) (hs : S.IsSymmetric) :
    ∃ (ι : Type) (e : HilbertBasis ι ℝ H) (l : ι → ℝ), ∀ i, S (e i) = l i • e i := by
  choose w b _ using fun l : ℝ => exists_hilbertBasis ℝ (eigenspace (S : Module.End ℝ H) l)
  --> w : (l : ℝ) → Set ↥(eigenspace (↑S) l);  b : (l : ℝ) → HilbertBasis ↑(w l) ℝ ↥(eigenspace (↑S) l)
  --> x✝ : ∀ (l : ℝ), ⇑(b l) = Subtype.val
  have ho := hs.orthogonalFamily_eigenspaces.orthonormal_sigma_orthonormal fun l => (b l).orthonormal
  --> ho : Orthonormal ℝ fun a => (eigenspace (↑S) a.fst).subtypeₗᵢ ((b a.fst) a.snd)
  refine ⟨_, .mkOfOrthogonalEqBot ho ?_, Sigma.fst, fun i => ?_⟩
  --> ⊢ (Submodule.span ℝ (Set.range fun a => (eigenspace (↑S) a.fst).subtypeₗᵢ ((b a.fst) a.snd)))ᗮ = ⊥
  · rw [eq_bot_iff, ← S.orthogonalComplement_iSup_eigenspaces_eq_bot hc hs, ← Submodule.iInf_orthogonal]
    --> ⊢ … ≤ ⨅ i, (eigenspace (↑S) i)ᗮ
    refine le_iInf fun l v hv u hu => ?_
    --> l : ℝ;  v : H
    --> hv : v ∈ (Submodule.span ℝ (Set.range fun a => (eigenspace (↑S) a.fst).subtypeₗᵢ ((b a.fst) a.snd)))ᗮ
    --> u : H;  hu : u ∈ eigenspace (↑S) l  ⊢ ⟪u, v⟫ = 0
    have h := ((b l).hasSum_repr ⟨u, hu⟩).mapL ((innerSL ℝ v).comp (Submodule.subtypeL _))
    --> h : HasSum (fun b_1 => ((innerSL ℝ) v ∘SL (eigenspace (↑S) l).subtypeL) (↑((b l).repr ⟨u, hu⟩) b_1 • (b l) b_1)) (((innerSL ℝ) v ∘SL (eigenspace (↑S) l).subtypeL) ⟨u, hu⟩)
    have h0 (i) : ⟪v, (b l i : H)⟫ = 0 := real_inner_comm v _ ▸ hv _ (Submodule.subset_span ⟨⟨l, i⟩, rfl⟩)
    rw [real_inner_comm]
    --> ⊢ ⟪v, u⟫ = 0
    exact h.unique (by simp [h0])
  --> i : (i : ℝ) × ↑(w i)
  --> ⊢ S ((HilbertBasis.mkOfOrthogonalEqBot ho ⋯) i) = i.fst • (HilbertBasis.mkOfOrthogonalEqBot ho ⋯) i
  · rw [HilbertBasis.coe_mkOfOrthogonalEqBot]
    --> ⊢ S ((eigenspace (↑S) i.fst).subtypeₗᵢ ((b i.fst) i.snd)) = i.fst • (eigenspace (↑S) i.fst).subtypeₗᵢ ((b i.fst) i.snd)
    exact mem_eigenspace_iff.1 (b i.1 i.2).2

lemma hasSum_eigen {ι : Type} {S : H →L[ℝ] H} {e : HilbertBasis ι ℝ H} {l : ι → ℝ}
    (h : ∀ i, S (e i) = l i • e i) (m : ℕ) (v : H) :
    HasSum (fun i => l i ^ m * ⟪v, e i⟫ ^ 2) ⟪v, (S ^ m) v⟫ := by
  have hp (i) : (S ^ m) (e i) = l i ^ m • e i := by
    induction m with
    --> ⊢ (S ^ 0) (e i) = l i ^ 0 • e i
    | zero => simp
    --> ih : (S ^ m) (e i) = l i ^ m • e i  ⊢ (S ^ (m + 1)) (e i) = l i ^ (m + 1) • e i
    | succ m ih => rw [pow_succ, ContinuousLinearMap.mul_apply, h, map_smul, ih, smul_smul, pow_succ']
  refine ((e.hasSum_repr v).mapL ((innerSL ℝ v).comp (S ^ m))).congr_fun fun i => ?_
  --> i : ι  ⊢ l i ^ m * ⟪v, e i⟫ ^ 2 = ((innerSL ℝ) v ∘SL (S ^ m)) (↑(e.repr v) i • e i)
  simp only [map_smul, ContinuousLinearMap.comp_apply, hp, innerSL_apply_apply, e.repr_apply_apply, smul_eq_mul,
    real_inner_comm v]
  --> ⊢ l i ^ m * ⟪v, e i⟫ ^ 2 = ⟪v, e i⟫ * (l i ^ m * ⟪v, e i⟫)
  ring

variable [MeasurableSpace X] {μ : Measure X} {Φ : X → H}

noncomputable def frame (μ : Measure X) (Φ : X → H) : H →L[ℝ] H := ∫ x, rankOne ℝ (Φ x) (Φ x) ∂μ

lemma integral_mem_submodule {E : Type} [NormedAddCommGroup E] [NormedSpace ℝ E] [CompleteSpace E]
    (V : Submodule ℝ E) (hV : IsClosed (V : Set E)) {F : X → E} (h : ∀ x, F x ∈ V) : ∫ x, F x ∂μ ∈ V := by
  have e : ∫ x, F x ∂μ = (∫ x, ⟨F x, h x⟩ ∂μ : V) := V.subtypeₗᵢ.integral_comp_comm fun x => ⟨F x, h x⟩
  exact e ▸ Submodule.coe_mem _

lemma frame_compact : IsCompactOperator (frame μ Φ) := by
  refine integral_mem_submodule (compactOperator (RingHom.id ℝ) H H) isClosed_setOfPred_isCompactOperator fun x => ?_
  --> x : X  ⊢ ((rankOne ℝ) (Φ x)) (Φ x) ∈ compactOperator (RingHom.id ℝ) H H
  exact (isCompactOperator_of_locallyCompactSpace_dom (innerSL ℝ (Φ x))).clm_comp (.toSpanSingleton ℝ (Φ x))

lemma inner_frame (h : MemLp Φ 2 μ) (A : H →L[ℝ] H) (u v : H) :
    ⟪u, A (frame μ Φ v)⟫ = ∫ x, ⟪Φ x, v⟫ * ⟪u, A (Φ x)⟫ ∂μ := by
  have hi : Integrable (fun x => rankOne ℝ (Φ x) (Φ x)) μ :=
    ((memLp_two_iff_integrable_sq_norm h.1).1 h).mono'
      (Continuous.comp_aestronglyMeasurable (g := fun v : H => rankOne ℝ v v)
        ((rankOne ℝ : H →L[ℝ] H →L[ℝ] H →L[ℝ] H).continuous.clm_apply continuous_id) h.1)
      (.of_forall fun x => by simp [sq])
  simpa [frame, inner_smul_right] using
    (((innerSL ℝ u).comp (A.comp (ContinuousLinearMap.apply ℝ H v))).integral_comp_comm hi).symm

lemma inner_frame_self (h : MemLp Φ 2 μ) (v : H) : ⟪v, frame μ Φ v⟫ = ∫ x, ⟪Φ x, v⟫ ^ 2 ∂μ := by
  simpa [sq, real_inner_comm v] using inner_frame h 1 v v

lemma frame_symm (h : MemLp Φ 2 μ) : (frame μ Φ).IsSymmetric := fun u v => by
  --> ⊢ ⟪↑(frame μ Φ) u, v⟫ = ⟪u, ↑(frame μ Φ) v⟫
  rw [real_inner_comm]
  --> ⊢ ⟪v, ↑(frame μ Φ) u⟫ = ⟪u, ↑(frame μ Φ) v⟫
  refine (inner_frame h 1 v u).trans (.trans ?_ (inner_frame h 1 u v).symm)
  --> ⊢ ∫ (x : X), ⟪Φ x, u⟫ * ⟪v, 1 (Φ x)⟫ ∂μ = ∫ (x : X), ⟪Φ x, v⟫ * ⟪u, 1 (Φ x)⟫ ∂μ
  simp [real_inner_comm u, real_inner_comm v, mul_comm]

lemma kquad_frame (h : MemLp Φ 2 μ) {f : X → ℝ} (hf : MemLp f 2 μ) :
    ∃ v : H, kquad μ (fun x y => ⟪Φ x, Φ y⟫) f = ⟪v, v⟫ ∧ ⟪v, v⟫ ^ 2 ≤ (∫ x, f x ^ 2 ∂μ) * ⟪v, frame μ Φ v⟫ := by
  have hi : Integrable (fun x => f x • Φ x) μ := memLp_one_iff_integrable.1 (h.smul hf)
  have e := integral_inner (𝕜 := ℝ) hi
  --> e : ∀ (c : H), ∫ (x : X), ⟪c, f x • Φ x⟫ ∂μ = ⟪c, ∫ (x : X), f x • Φ x ∂μ⟫
  generalize ∫ x, f x • Φ x ∂μ = v at e
  --> v : H;  e : ∀ (c : H), ∫ (x : X), ⟪c, f x • Φ x⟫ ∂μ = ⟪c, v⟫
  simp only [inner_smul_right] at e
  --> e : ∀ (c : H), ∫ (x : X), f x * ⟪c, Φ x⟫ ∂μ = ⟪c, v⟫
  refine ⟨v, ?_, ?_⟩
  --> ⊢ kquad μ (fun x y => ⟪Φ x, Φ y⟫) f = ⟪v, v⟫
  · simp only [kquad, mul_comm ⟪_, _⟫, e, real_inner_comm v]
  --> ⊢ ⟪v, v⟫ ^ 2 ≤ (∫ (x : X), f x ^ 2 ∂μ) * ⟪v, (frame μ Φ) v⟫
  · have hg : MemLp (fun x => ⟪v, Φ x⟫) 2 μ := h.const_inner v
    have hfg : Integrable (fun x => f x * ⟪v, Φ x⟫) μ := hf.integrable_mul hg
    have hd := discrim_le_zero (a := ∫ x, f x ^ 2 ∂μ) (b := 2 * ⟪v, v⟫) (c := ⟪v, frame μ Φ v⟫) fun t => by
      --> t : ℝ  ⊢ 0 ≤ (∫ (x : X), f x ^ 2 ∂μ) * (t * t) + 2 * ⟪v, v⟫ * t + ⟪v, (frame μ Φ) v⟫
      have h1 := hf.integrable_sq.mul_const (t * t)
      --> h1 : Integrable (fun x => f x ^ 2 * (t * t)) μ
      have h2 := (hfg.const_mul 2).mul_const t
      --> h2 : Integrable (fun x => 2 * (f x * ⟪v, Φ x⟫) * t) μ
      simp only [inner_frame_self h, real_inner_comm v (Φ _)]
      --> ⊢ 0 ≤ (∫ (x : X), f x ^ 2 ∂μ) * (t * t) + 2 * ⟪v, v⟫ * t + ∫ (x : X), ⟪v, Φ x⟫ ^ 2 ∂μ
      rw [← e v, ← integral_const_mul, ← integral_mul_const, ← integral_mul_const, ← integral_add h1 h2,
        ← integral_add (h1.fun_add h2) hg.integrable_sq]
      --> ⊢ 0 ≤ ∫ (a : X), f a ^ 2 * (t * t) + 2 * (f a * ⟪v, Φ a⟫) * t + ⟪v, Φ a⟫ ^ 2 ∂μ
      exact integral_nonneg fun x => (sq_nonneg (f x * t + ⟪v, Φ x⟫)).trans_eq (by ring)
    --> hd : discrim (∫ (x : X), f x ^ 2 ∂μ) (2 * ⟪v, v⟫) ⟪v, (frame μ Φ) v⟫ ≤ 0
    unfold discrim at hd
    --> hd : (2 * ⟪v, v⟫) ^ 2 - (4 * ∫ (x : X), f x ^ 2 ∂μ) * ⟪v, (frame μ Φ) v⟫ ≤ 0
    linarith

def chain (Φ : X → H) (A : H →L[ℝ] H) (m : ℕ) (x : Fin (m + 1) → X) : ℝ :=
  (∏ t : Fin m, ⟪Φ (x t.castSucc), Φ (x t.succ)⟫) * ⟪Φ (x (Fin.last m)), A (Φ (x 0))⟫

lemma prod_eq_chain (m : ℕ) (x : Fin (m + 1) → X) : ∏ t, ⟪Φ (x t), Φ (x (t + 1))⟫ = chain Φ 1 m x := by
  simp [chain, Fin.prod_univ_castSucc]

variable [SigmaFinite μ]

lemma integrable_chain (h : MemLp Φ 2 μ) (A : H →L[ℝ] H) (m : ℕ) :
    Integrable (chain Φ A m) (Measure.pi fun _ => μ) := by
  have hm (t : Fin (m + 1)) : AEStronglyMeasurable (fun x : Fin (m + 1) → X => Φ (x t)) (Measure.pi fun _ => μ) :=
    h.1.comp_quasiMeasurePreserving (Measure.quasiMeasurePreserving_eval (fun _ => μ) t)
  --> hm : ∀ (t : Fin (m + 1)), AEStronglyMeasurable (fun x => Φ (x t)) (Measure.pi fun x => μ)
  refine ((Integrable.fintype_prod fun _ => (memLp_two_iff_integrable_sq_norm h.1).1 h).const_mul ‖A‖).mono'
    ((Finset.aestronglyMeasurable_fun_prod _ fun t _ => (hm _).inner (hm _)).mul
      ((hm _).inner (A.continuous.comp_aestronglyMeasurable (hm _)))) (.of_forall fun x => ?_)
  --> x : Fin (m + 1) → X  ⊢ ‖chain Φ A m x‖ ≤ ‖A‖ * ∏ i, ‖Φ (x i)‖ ^ 2
  calc _ ≤ (∏ t : Fin m, ‖Φ (x t.castSucc)‖ * ‖Φ (x t.succ)‖) * (‖Φ (x (Fin.last m))‖ * (‖A‖ * ‖Φ (x 0)‖)) := by
        rw [chain, norm_mul, norm_prod]
        --> ⊢ (∏ b, ‖⟪Φ (x b.castSucc), Φ (x b.succ)⟫‖) * ‖⟪Φ (x (Fin.last m)), A (Φ (x 0))⟫‖ ≤ …
        gcongr
        --> b : Fin m;  a✝ : b ∈ Finset.univ
        --> ⊢ ‖⟪Φ (x b.castSucc), Φ (x b.succ)⟫‖ ≤ ‖Φ (x b.castSucc)‖ * ‖Φ (x b.succ)‖
        · exact norm_inner_le_norm _ _
        --> ⊢ ‖⟪Φ (x (Fin.last m)), A (Φ (x 0))⟫‖ ≤ ‖Φ (x (Fin.last m))‖ * (‖A‖ * ‖Φ (x 0)‖)
        · grw [norm_inner_le_norm, A.le_opNorm]
    _ = ‖A‖ * ((∏ t, ‖Φ (x t)‖) * (‖Φ (x 0)‖ * ∏ t : Fin m, ‖Φ (x t.succ)‖)) := by
        rw [Finset.prod_mul_distrib, Fin.prod_univ_castSucc]; /-> ⊢ ((∏ x_1, ‖Φ (x x_1.castSucc)‖) * ∏ x_1, ‖Φ (x x_1.succ)‖) * … = ‖A‖ * ((∏ i, ‖Φ (x i.castSucc)‖) * ‖Φ (x (Fin.last m))‖ * (‖Φ (x 0)‖ * ∏ t, ‖Φ (x t.succ)‖)) -/ ring
    _ = _ := by rw [Finset.prod_pow, Fin.prod_univ_succ, sq]

lemma integral_chain (h : MemLp Φ 2 μ) (A : H →L[ℝ] H) (m : ℕ) :
    ∫ x, chain Φ A m x ∂Measure.pi (fun _ => μ) = ∫ x, ⟪Φ x, A ((frame μ Φ ^ m) (Φ x))⟫ ∂μ := by
  induction m generalizing A with
  | zero =>
    --> ⊢ (∫ (x : Fin (0 + 1) → X), chain Φ A 0 x ∂Measure.pi fun x => μ) = ∫ (x : X), ⟪Φ x, A ((frame μ Φ ^ 0) (Φ x))⟫ ∂μ
    rw [← (measurePreserving_funUnique μ (Fin 1)).integral_comp']
    --> ⊢ … = ∫ (x : Fin 1 → X), ⟪Φ ((MeasurableEquiv.funUnique (Fin 1) X) x), A ((frame μ Φ ^ 0) (Φ ((MeasurableEquiv.funUnique (Fin 1) X) x)))⟫ ∂Measure.pi fun x => μ
    simp only [chain, Finset.univ_eq_empty, Finset.prod_empty, one_mul]
    --> ⊢ (∫ (x : Fin (0 + 1) → X), ⟪Φ (x (Fin.last 0)), A (Φ (x 0))⟫ ∂Measure.pi fun x => μ) = …
    congr!
  | succ m ih =>
    --> ih : ∀ (A : H →L[ℝ] H), (∫ (x : Fin (m + 1) → X), chain Φ A m x ∂Measure.pi fun x => μ) = ∫ (x : X), ⟪Φ x, A ((frame μ Φ ^ m) (Φ x))⟫ ∂μ
    --> ⊢ (∫ (x : Fin (m + 1 + 1) → X), chain Φ A (m + 1) x ∂Measure.pi fun x => μ) = ∫ (x : X), ⟪Φ x, A ((frame μ Φ ^ (m + 1)) (Φ x))⟫ ∂μ
    have hp := (measurePreserving_piFinSuccAbove (fun _ : Fin (m + 2) => μ) 0).symm
    --> hp : MeasurePreserving (⇑(MeasurableEquiv.piFinSuccAbove (fun x => X) 0).symm) (μ.prod (Measure.pi fun j => μ)) (Measure.pi fun x => μ)
    rw [← hp.integral_comp', integral_prod_symm _ (by exact hp.integrable_comp_of_integrable (integrable_chain h A _)),
      pow_succ']
    --> ⊢ (∫ (y : Fin (m + 1) → X), ∫ (x : X), chain Φ A (m + 1) ((MeasurableEquiv.piFinSuccAbove (fun x => X) 0).symm (x, y)) ∂μ ∂Measure.pi fun j => μ) = ∫ (x : X), ⟪Φ x, A ((frame μ Φ * frame μ Φ ^ m) (Φ x))⟫ ∂μ
    refine .trans (integral_congr_ae (.of_forall fun y => ?_)) (ih (A * frame μ Φ))
    --> y : Fin (m + 1) → X  ⊢ (fun y => …) y = chain Φ (A * frame μ Φ) m y
    conv_rhs => rw [chain, ContinuousLinearMap.mul_apply, inner_frame h, ← integral_const_mul]
    --> ⊢ … = ∫ (a : X), (∏ t, ⟪Φ (y t.castSucc), Φ (y t.succ)⟫) * (⟪Φ a, Φ (y 0)⟫ * ⟪Φ (y (Fin.last m)), A (Φ a)⟫) ∂μ
    refine integral_congr_ae (.of_forall fun z => ?_)
    --> z : X  ⊢ (fun x => …) z = (fun a => …) z
    simp [chain, Fin.prod_univ_succ]
    --> ⊢ (⟪Φ z, Φ (y 0)⟫ * ∏ x, ⟪Φ (y x.castSucc), Φ (y x.succ)⟫) * ⟪Φ (y (Fin.last m)), A (Φ z)⟫ = (∏ x, ⟪Φ (y x.castSucc), Φ (y x.succ)⟫) * (⟪Φ z, Φ (y 0)⟫ * ⟪Φ (y (Fin.last m)), A (Φ z)⟫)
    ring

variable [TopologicalSpace X] [SecondCountableTopology X]

lemma hasSum_integral_of_continuous {ι : Type} {F : ι → X → ℝ} {f : X → ℝ} (hc : ∀ i, Continuous (F i))
    (hm : ∀ i, AEStronglyMeasurable (F i) μ) (h0 : ∀ i x, 0 ≤ F i x) (h : ∀ x, HasSum (F · x) (f x))
    (hf : Integrable f μ) : HasSum (fun i => ∫ x, F i x ∂μ) (∫ x, f x ∂μ) := by
  obtain ⟨D, hD, hd⟩ := TopologicalSpace.exists_countable_dense X
  --> D : Set X;  hD : D.Countable;  hd : Dense D
  let s := ⋃ x ∈ D, Function.support (F · x)
  have : Countable s := hD.biUnion fun x _ => (h x).summable.countable_support
  have hs (i) (hi : i ∉ s) : F i = 0 := (hc i).ext_on hd continuous_const (by simpa [s, Set.EqOn] using hi)
  have h' (x) : HasSum (fun i : s => F i x) (f x) :=
    (hasSum_subtype_iff_of_support_subset (Function.support_subset_iff'.2 fun i hi => congrFun (hs i hi) x)).2 (h x)
  refine (hasSum_subtype_iff_of_support_subset (s := s)
    (Function.support_subset_iff'.2 fun i hi => by simp [hs i hi])).1 ?_
  --> ⊢ HasSum ((fun i => ∫ (x : X), F i x ∂μ) ∘ Subtype.val) (∫ (x : X), f x ∂μ)
  exact hasSum_integral_of_dominated_convergence (fun i : s => F i) (fun i => hm i)
    (fun i => .of_forall fun x => (abs_of_nonneg (h0 i x)).le) (.of_forall fun x => (h' x).summable)
    (by simpa only [(h' _).tsum_eq] using hf) (.of_forall h')

lemma exists_mercer (h : MemLp Φ 2 μ) (hc : Continuous Φ) :
    ∃ (ι : Type) (e : HilbertBasis ι ℝ H) (l : ι → ℝ), (∀ i, frame μ Φ (e i) = l i • e i) ∧
      (∀ i, ∫ x, ⟪Φ x, e i⟫ ^ 2 ∂μ = l i) ∧ (∀ i, 0 ≤ l i) ∧
      ∀ (m : ℕ) [NeZero m], HasSum (fun i => l i ^ m) (cyc μ (fun x y => ⟪Φ x, Φ y⟫) m) := by
  obtain ⟨ι, e, l, he⟩ := exists_eigenbasis frame_compact (frame_symm h)
  --> ι : Type;  e : HilbertBasis ι ℝ H;  l : ι → ℝ;  he : ∀ (i : ι), (frame μ Φ) (e i) = l i • e i
  have hl (i) : ∫ x, ⟪Φ x, e i⟫ ^ 2 ∂μ = l i := by
    simp [← inner_frame_self h, he, inner_smul_right, e.orthonormal.1 i]
  have h0 (i) : 0 ≤ l i := hl i ▸ integral_nonneg fun _ => sq_nonneg _
  refine ⟨ι, e, l, he, hl, h0, fun m hm => ?_⟩
  --> m : ℕ;  hm : NeZero m
  obtain ⟨m, rfl⟩ := Nat.exists_eq_add_one_of_ne_zero hm.1
  --> hm : NeZero (m + 1)  ⊢ HasSum (fun i => l i ^ (m + 1)) (cyc μ (fun x y => ⟪Φ x, Φ y⟫) (m + 1))
  have hi : Integrable (fun x => ⟪Φ x, (frame μ Φ ^ m) (Φ x)⟫) μ :=
    (h.norm.integrable_mul ((frame μ Φ ^ m).comp_memLp' h).norm).mono'
      (h.1.inner ((frame μ Φ ^ m).comp_memLp' h).1) (.of_forall fun _ => norm_inner_le_norm _ _)
  have hs := hasSum_integral_of_continuous (F := fun i x => l i ^ m * ⟪Φ x, e i⟫ ^ 2) (fun i => by fun_prop)
    (fun i => ((h.inner_const _).integrable_sq.const_mul _).1)
    (fun i x => mul_nonneg (pow_nonneg (h0 i) m) (sq_nonneg _)) (fun x => hasSum_eigen he m (Φ x)) hi
  --> hs : HasSum (fun i => ∫ (x : X), l i ^ m * ⟪Φ x, e i⟫ ^ 2 ∂μ) (∫ (x : X), ⟪Φ x, (frame μ Φ ^ m) (Φ x)⟫ ∂μ)
  have hc : cyc μ (fun x y => ⟪Φ x, Φ y⟫) (m + 1) = ∫ x, ⟪Φ x, (frame μ Φ ^ m) (Φ x)⟫ ∂μ :=
    .trans (integral_congr_ae (.of_forall (prod_eq_chain m))) (integral_chain h 1 m)
  simpa only [integral_const_mul, hl, pow_succ (l _), hc] using hs

end Phi.Tm
end

section -- Tm.KernelApi
namespace Phi
open MeasureTheory ProbabilityTheory Real Tm
open scoped RealInnerProductSpace

variable {X : Type} {K : X → X → ℝ}

theorem isGram_of_integral {Z : Type} [MeasurableSpace Z] (ν : Measure Z) (k : X → Z → ℝ)
    (hk : ∀ x, MemLp (k x) 2 ν) (h : ∀ x y, K x y = ∫ z, k x z * k y z ∂ν) : IsGram K := by
  refine ⟨Lp ℝ 2 ν, inferInstance, inferInstance, inferInstance, fun x => (hk x).toLp, fun x y => ?_⟩
  --> x y : X  ⊢ K x y = ⟪(fun x => MemLp.toLp (k x) ⋯) x, (fun x => MemLp.toLp (k x) ⋯) y⟫
  rw [h, L2.inner_def]
  --> ⊢ ∫ (z : Z), k x z * k y z ∂ν = ∫ (a : Z), ⟪↑↑((fun x => MemLp.toLp (k x) ⋯) x) a, ↑↑((fun x => MemLp.toLp (k x) ⋯) y) a⟫ ∂ν
  refine integral_congr_ae ?_
  --> ⊢ (fun z => k x z * k y z) =ᵐ[ν] fun a => …
  filter_upwards [(hk x).coeFn_toLp, (hk y).coeFn_toLp] with z hx hy
  --> z : Z;  hx : ↑↑(MemLp.toLp (k x) ⋯) z = k x z;  hy : ↑↑(MemLp.toLp (k y) ⋯) z = k y z
  --> ⊢ k x z * k y z = ⟪↑↑(MemLp.toLp (k x) ⋯) z, ↑↑(MemLp.toLp (k y) ⋯) z⟫
  simp [hx, hy, mul_comm]

theorem isGram_exp {ι : Type} [Fintype ι] (w : X → ℝ) (A : X → ι → ℝ) (b : ι → ℝ) (hb : ∀ k, 0 ≤ b k)
    (h : ∀ x y, K x y = w x * exp (∑ k, b k * A x k * A y k) * w y) : IsGram K := by
  let ν (k : ι) := gaussianReal 0 (b k).toNNReal
  let F (x : X) (z : ι → ℝ) := w x * ∏ k, exp (A x k * z k - b k * A x k ^ 2 / 2)
  let G (x y : X) (k : ι) (t : ℝ) := exp (-b k * (A x k ^ 2 + A y k ^ 2) / 2) * exp ((A x k + A y k) * t)
  have e (x y z) : F x z * F y z = w x * (∏ k, G x y k (z k)) * w y := by
    rw [mul_mul_mul_comm, mul_right_comm, ← Finset.prod_mul_distrib]
    --> ⊢ (w x * ∏ x_1, rexp (A x x_1 * z x_1 - b x_1 * A x x_1 ^ 2 / 2) * rexp (A y x_1 * z x_1 - b x_1 * A y x_1 ^ 2 / 2)) * w y = (w x * ∏ k, G x y k (z k)) * w y
    simp only [G, ← exp_add]
    --> ⊢ (w x * ∏ x_1, rexp (A x x_1 * z x_1 - b x_1 * A x x_1 ^ 2 / 2 + …)) * w y = (w x * ∏ x_1, rexp (-b x_1 * (A x x_1 ^ 2 + A y x_1 ^ 2) / 2 + (A x x_1 + A y x_1) * z x_1)) * w y
    congr! 4
    --> x✝ : ι;  a✝ : x✝ ∈ Finset.univ
    --> ⊢ A x x✝ * z x✝ - b x✝ * A x x✝ ^ 2 / 2 + (A y x✝ * z x✝ - b x✝ * A y x✝ ^ 2 / 2) = -b x✝ * (A x x✝ ^ 2 + A y x✝ ^ 2) / 2 + (A x x✝ + A y x✝) * z x✝
    ring
  refine isGram_of_integral (.pi ν) F (fun x => (memLp_two_iff_integrable_sq (by fun_prop)).2 ?_) fun x y => ?_
  --> x : X  ⊢ Integrable (fun x_1 => F x x_1 ^ 2) (Measure.pi ν)
  · simp only [sq, e]
    --> ⊢ Integrable (fun x_1 => (w x * ∏ k, G x x k (x_1 k)) * w x) (Measure.pi ν)
    exact ((Integrable.fintype_prod (f := G x x) fun k =>
      (integrable_exp_mul_gaussianReal _).const_mul _).const_mul _).mul_const _
  --> x y : X  ⊢ K x y = ∫ (z : ι → ℝ), F x z * F y z ∂Measure.pi ν
  · simp only [e, h, integral_mul_const, integral_const_mul, integral_fintype_prod_eq_prod, exp_sum]
    --> ⊢ (w x * ∏ x_1, rexp (b x_1 * A x x_1 * A y x_1)) * w y = (w x * ∏ i, ∫ (x_1 : ℝ), G x y i x_1 ∂ν i) * w y
    congr! 3 with k
    --> k : ι;  a✝ : k ∈ Finset.univ  ⊢ rexp (b k * A x k * A y k) = ∫ (x_1 : ℝ), G x y k x_1 ∂ν k
    have hm (t) : ∫ z, exp (t * z) ∂ν k = _ := congrFun mgf_id_gaussianReal t
    --> hm : ∀ (t : ℝ), ∫ (z : ℝ), rexp (t * z) ∂ν k = rexp (0 * t + ↑(b k).toNNReal * t ^ 2 / 2)
    rw [integral_const_mul, hm, ← exp_add, coe_toNNReal _ (hb k)]
    --> ⊢ rexp (b k * A x k * A y k) = rexp (-b k * (A x k ^ 2 + A y k ^ 2) / 2 + (0 * (A x k + A y k) + b k * (A x k + A y k) ^ 2 / 2))
    congr 1
    --> ⊢ b k * A x k * A y k = -b k * (A x k ^ 2 + A y k ^ 2) / 2 + …
    ring

variable [MeasurableSpace X] [TopologicalSpace X] [SecondCountableTopology X] [OpensMeasurableSpace X]
  {μ : Measure X} [SigmaFinite μ]

lemma Tm.feature_memLp {H : Type} [NormedAddCommGroup H] [InnerProductSpace ℝ H] {Φ : X → H}
    (hK : IsTraceKernel μ fun x y => ⟪Φ x, Φ y⟫) : MemLp Φ 2 μ ∧ Continuous Φ := by
  have hc : Continuous Φ := by
    refine continuous_iff_continuous_dist.2 ?_
    --> ⊢ Continuous fun x => dist (Φ x.1) (Φ x.2)
    simp only [dist_eq_norm, norm_eq_sqrt_real_inner, inner_sub_left, inner_sub_right]
    --> ⊢ Continuous fun x => √(⟪Φ x.1, Φ x.1⟫ - ⟪Φ x.2, Φ x.1⟫ - (⟪Φ x.1, Φ x.2⟫ - ⟪Φ x.2, Φ x.2⟫))
    have h {f g : X × X → X} (hf : Continuous f) (hg : Continuous g) : Continuous fun p => ⟪Φ (f p), Φ (g p)⟫ :=
      hK.cont.comp (hf.prodMk hg)
    refine (((h ?_ ?_).sub (h ?_ ?_)).sub ((h ?_ ?_).sub (h ?_ ?_))).sqrt <;> fun_prop
  exact ⟨(memLp_two_iff_integrable_sq_norm hc.aestronglyMeasurable).2 (by simpa using hK.diag), hc⟩

/-- Mercer's theorem. -/
theorem IsTraceKernel.spectrum (hK : IsTraceKernel μ K) :
    ∃ (ι : Type) (l : ι → ℝ), (∀ i, 0 ≤ l i) ∧ ∀ (m : ℕ) [NeZero m], HasSum (fun i => l i ^ m) (cyc μ K m) := by
  obtain ⟨H, _, _, _, Φ, hΦ⟩ := hK.gram
  --> H : Type;  w✝² : NormedAddCommGroup H;  w✝¹ : InnerProductSpace ℝ H;  w✝ : CompleteSpace H;  Φ : X → H
  --> hΦ : ∀ (x y : X), K x y = ⟪Φ x, Φ y⟫
  obtain rfl := funext₂ hΦ
  --> hK : IsTraceKernel μ fun a b => ⟪Φ a, Φ b⟫
  --> hΦ : ∀ (x y : X), (fun a b => ⟪Φ a, Φ b⟫) x y = ⟪Φ x, Φ y⟫
  --> ⊢ ∃ ι l, (∀ (i : ι), 0 ≤ l i) ∧ ∀ (m : ℕ) [inst : NeZero m], HasSum (fun i => l i ^ m) (cyc μ (fun a b => ⟪Φ a, Φ b⟫) m)
  obtain ⟨ι, -, l, -, -, h⟩ := exists_mercer (feature_memLp hK).1 (feature_memLp hK).2
  --> ι : Type;  l : ι → ℝ
  --> h : (∀ (i : ι), 0 ≤ l i) ∧ ∀ (m : ℕ) [inst : NeZero m], HasSum (fun i => l i ^ m) (cyc μ (fun x y => ⟪Φ x, Φ y⟫) m)
  exact ⟨ι, l, h⟩

theorem IsTraceKernel.integrable_cyc (hK : IsTraceKernel μ K) (m : ℕ) [NeZero m] :
    Integrable (fun x : ZMod m → X => ∏ t, K (x t) (x (t + 1))) (Measure.pi fun _ => μ) := by
  obtain ⟨H, _, _, _, Φ, hΦ⟩ := hK.gram
  --> H : Type;  w✝² : NormedAddCommGroup H;  w✝¹ : InnerProductSpace ℝ H;  w✝ : CompleteSpace H;  Φ : X → H
  --> hΦ : ∀ (x y : X), K x y = ⟪Φ x, Φ y⟫
  obtain rfl := funext₂ hΦ
  --> hK : IsTraceKernel μ fun a b => ⟪Φ a, Φ b⟫
  --> hΦ : ∀ (x y : X), (fun a b => ⟪Φ a, Φ b⟫) x y = ⟪Φ x, Φ y⟫
  --> ⊢ Integrable (fun x => ∏ t, (fun a b => ⟪Φ a, Φ b⟫) (x t) (x (t + 1))) (Measure.pi fun x => μ)
  obtain ⟨m, rfl⟩ := Nat.exists_eq_add_one_of_ne_zero (NeZero.ne m)
  exact (integrable_chain (feature_memLp hK).1 1 m).congr (.of_forall fun x => (prod_eq_chain m x).symm)

theorem IsTraceKernel.kquad_nonneg (hK : IsTraceKernel μ K) {f : X → ℝ} (hf : MemLp f 2 μ) :
    0 ≤ kquad μ K f := by
  obtain ⟨H, _, _, _, Φ, hΦ⟩ := hK.gram
  --> H : Type;  w✝² : NormedAddCommGroup H;  w✝¹ : InnerProductSpace ℝ H;  w✝ : CompleteSpace H;  Φ : X → H
  --> hΦ : ∀ (x y : X), K x y = ⟪Φ x, Φ y⟫
  obtain rfl := funext₂ hΦ
  --> hK : IsTraceKernel μ fun a b => ⟪Φ a, Φ b⟫
  --> hΦ : ∀ (x y : X), (fun a b => ⟪Φ a, Φ b⟫) x y = ⟪Φ x, Φ y⟫  ⊢ 0 ≤ kquad μ (fun a b => ⟪Φ a, Φ b⟫) f
  obtain ⟨v, e, -⟩ := kquad_frame (feature_memLp hK).1 hf
  --> v : H;  e : kquad μ (fun x y => ⟪Φ x, Φ y⟫) f = ⟪v, v⟫
  exact e ▸ real_inner_self_nonneg

theorem IsTraceKernel.kquad_pow_le (hK : IsTraceKernel μ K) {f : X → ℝ} (hf : MemLp f 2 μ) (m : ℕ) [NeZero m] :
    kquad μ K f ^ m ≤ cyc μ K m * (∫ x, f x ^ 2 ∂μ) ^ m := by
  obtain ⟨H, _, _, _, Φ, hΦ⟩ := hK.gram
  --> H : Type;  w✝² : NormedAddCommGroup H;  w✝¹ : InnerProductSpace ℝ H;  w✝ : CompleteSpace H;  Φ : X → H
  --> hΦ : ∀ (x y : X), K x y = ⟪Φ x, Φ y⟫
  obtain rfl := funext₂ hΦ
  --> hK : IsTraceKernel μ fun a b => ⟪Φ a, Φ b⟫
  --> hΦ : ∀ (x y : X), (fun a b => ⟪Φ a, Φ b⟫) x y = ⟪Φ x, Φ y⟫
  --> ⊢ kquad μ (fun a b => ⟪Φ a, Φ b⟫) f ^ m ≤ cyc μ (fun a b => ⟪Φ a, Φ b⟫) m * (∫ (x : X), f x ^ 2 ∂μ) ^ m
  obtain ⟨v, hv, hle⟩ := kquad_frame (feature_memLp hK).1 hf
  --> v : H;  hv : kquad μ (fun x y => ⟪Φ x, Φ y⟫) f = ⟪v, v⟫
  --> hle : ⟪v, v⟫ ^ 2 ≤ (∫ (x : X), f x ^ 2 ∂μ) * ⟪v, (frame μ Φ) v⟫
  obtain ⟨ι, e, l, he, -, h0, hs⟩ := exists_mercer (feature_memLp hK).1 (feature_memLp hK).2
  --> ι : Type;  e : HilbertBasis ι ℝ H;  l : ι → ℝ;  he : ∀ (i : ι), (frame μ Φ) (e i) = l i • e i
  --> h0 : ∀ (i : ι), 0 ≤ l i
  --> hs : ∀ (m : ℕ) [inst : NeZero m], HasSum (fun i => l i ^ m) (cyc μ (fun x y => ⟪Φ x, Φ y⟫) m)
  have hc := (hs m).nonneg fun i => pow_nonneg (h0 i) m
  --> hc : 0 ≤ cyc μ (fun x y => ⟪Φ x, Φ y⟫) m
  obtain ⟨B, hB, eB⟩ : ∃ B, 0 ≤ B ∧ B ^ m = cyc μ (fun x y => ⟪Φ x, Φ y⟫) m :=
    ⟨_, rpow_nonneg hc _, rpow_inv_natCast_pow hc (NeZero.ne m)⟩
  have hl (i) : l i ≤ B := le_of_pow_le_pow_left₀ (NeZero.ne m) hB
    (eB ▸ le_hasSum (hs m) i fun j _ => pow_nonneg (h0 j) m)
  have hS : ⟪v, frame μ Φ v⟫ ≤ B * ⟪v, v⟫ :=
    hasSum_le (fun i => by simpa using mul_le_mul_of_nonneg_right (hl i) (sq_nonneg _)) (hasSum_eigen he 1 v)
      ((hasSum_eigen he 0 v).mul_left B)
  have hn : 0 ≤ ∫ x, f x ^ 2 ∂μ := by positivity
  rw [hv, ← eB, ← mul_pow]
  --> ⊢ ⟪v, v⟫ ^ m ≤ (B * ∫ (x : X), f x ^ 2 ∂μ) ^ m
  refine pow_le_pow_left₀ real_inner_self_nonneg (not_lt.1 fun hlt => ?_) m
  --> hlt : B * ∫ (x : X), f x ^ 2 ∂μ < ⟪v, v⟫  ⊢ False
  have := mul_lt_mul_of_pos_right hlt ((mul_nonneg hB hn).trans_lt hlt)
  --> this : (B * ∫ (x : X), f x ^ 2 ∂μ) * ⟪v, v⟫ < ⟪v, v⟫ * ⟪v, v⟫
  linarith [mul_le_mul_of_nonneg_left hS hn]

/-- It is enough to bound the quadratic form on continuous eigenfunctions. -/
theorem IsTraceKernel.cyc_le (hK : IsTraceKernel μ K) {B : ℝ} (hB : 0 ≤ B)
    (h : ∀ (f : X → ℝ) (l : ℝ), MemLp f 2 μ → Continuous f → (∀ x, f x ^ 2 ≤ K x x) → 0 < l →
      (∀ x, ∫ y, K x y * f y ∂μ = l * f x) → kquad μ K f ≤ B * ∫ x, f x ^ 2 ∂μ)
    (m m' : ℕ) [NeZero m] [NeZero m'] (hm : m ≤ m') : cyc μ K m' ≤ B ^ (m' - m) * cyc μ K m := by
  obtain ⟨H, _, _, _, Φ, hΦ⟩ := hK.gram
  --> H : Type;  w✝² : NormedAddCommGroup H;  w✝¹ : InnerProductSpace ℝ H;  w✝ : CompleteSpace H;  Φ : X → H
  --> hΦ : ∀ (x y : X), K x y = ⟪Φ x, Φ y⟫
  obtain rfl := funext₂ hΦ
  --> hK : IsTraceKernel μ fun a b => ⟪Φ a, Φ b⟫
  --> h : ∀ (f : X → ℝ) (l : ℝ), MemLp f 2 μ → Continuous f → (∀ (x : X), f x ^ 2 ≤ (fun a b => ⟪Φ a, Φ b⟫) x x) → 0 < l → (∀ (x : X), ∫ (y : X), (fun a b => ⟪Φ a, Φ b⟫) x y * f y ∂μ = l * f x) → kquad μ (fun a b => ⟪Φ a, Φ b⟫) f ≤ B * ∫ (x : X), f x ^ 2 ∂μ
  --> hΦ : ∀ (x y : X), (fun a b => ⟪Φ a, Φ b⟫) x y = ⟪Φ x, Φ y⟫
  --> ⊢ cyc μ (fun a b => ⟪Φ a, Φ b⟫) m' ≤ B ^ (m' - m) * cyc μ (fun a b => ⟪Φ a, Φ b⟫) m
  obtain ⟨h2, hc⟩ := feature_memLp hK
  --> h2 : MemLp Φ 2 μ;  hc : Continuous Φ
  obtain ⟨ι, e, l, he, hl, h0, hs⟩ := exists_mercer h2 hc
  --> ι : Type;  e : HilbertBasis ι ℝ H;  l : ι → ℝ;  he : ∀ (i : ι), (frame μ Φ) (e i) = l i • e i
  --> hl : ∀ (i : ι), ∫ (x : X), ⟪Φ x, e i⟫ ^ 2 ∂μ = l i;  h0 : ∀ (i : ι), 0 ≤ l i
  --> hs : ∀ (m : ℕ) [inst : NeZero m], HasSum (fun i => l i ^ m) (cyc μ (fun x y => ⟪Φ x, Φ y⟫) m)
  have hle (i) : l i ≤ B := by
    obtain hi | hi := le_or_gt (l i) 0
    --> hi : l i ≤ 0
    · exact hi.trans hB
    --> hi : 0 < l i
    have ev (x) : ∫ y, ⟪Φ x, Φ y⟫ * ⟪Φ y, e i⟫ ∂μ = l i * ⟪Φ x, e i⟫ := by
      simpa [he, inner_smul_right, mul_comm] using (inner_frame h2 1 (Φ x) (e i)).symm
    have := h (fun x => ⟪Φ x, e i⟫) (l i) (h2.inner_const _) (by fun_prop)
      (fun x => by simpa [sq, e.orthonormal.1 i] using real_inner_mul_inner_self_le (Φ x) (e i)) hi ev
    --> this : (kquad μ (fun a b => ⟪Φ a, Φ b⟫) fun x => ⟪Φ x, e i⟫) ≤ B * ∫ (x : X), ⟪Φ x, e i⟫ ^ 2 ∂μ
    simp only [kquad, ev, mul_left_comm _ (l i), integral_const_mul, ← sq ⟪_, _⟫, hl] at this
    --> this : l i * l i ≤ B * l i
    exact le_of_mul_le_mul_right this hi
  refine hasSum_le (fun i => ?_) (hs m') ((hs m).mul_left _)
  --> i : ι  ⊢ l i ^ m' ≤ B ^ (m' - m) * l i ^ m
  rw [← pow_sub_mul_pow _ hm]
  --> ⊢ l i ^ (m' - m) * l i ^ m ≤ B ^ (m' - m) * l i ^ m
  exact mul_le_mul_of_nonneg_right (pow_le_pow_left₀ (h0 i) (hle i) _) (pow_nonneg (h0 i) _)

end Phi
end

section -- Fk.Mehler
/-! The kernel of `exp (-τV/2) exp (-τH₀) exp (-τV/2)`, and its cyclic integral. -/

namespace Phi.Fk
open MeasureTheory ProbabilityTheory Filter Topology Real Matrix Phi.Fock Phi.Gauss
open scoped Kronecker
noncomputable section

section
variable {ι κ : Type} [Fintype ι] [Fintype κ]

theorem kron_mulVec (M : Matrix ι ι ℝ) (N : Matrix κ κ ℝ) (φ : ι × κ → ℝ) (p : ι × κ) :
    (M ⊗ₖ N *ᵥ φ) p = (M *ᵥ fun j => (N *ᵥ fun s => φ (j, s)) p.2) p.1 := by
  simp [mulVec, dotProduct, Fintype.sum_prod_type, Finset.mul_sum, mul_assoc]

theorem quad_kron (M : Matrix ι ι ℝ) (N : Matrix κ κ ℝ) (x : κ → ι → ℝ) :
    (fun p : ι × κ => x p.2 p.1) ⬝ᵥ M ⊗ₖ N *ᵥ (fun p => x p.2 p.1) = ∑ t, x t ⬝ᵥ M *ᵥ fun j => (N *ᵥ fun s => x s j) t := by
  simp only [dotProduct, kron_mulVec, Fintype.sum_prod_type_right]

variable [DecidableEq ι] [DecidableEq κ]

theorem integral_tilt {K : Matrix ι ι ℝ} (hK : K.PosDef) (a : ι → ℝ) (F : (ι → ℝ) → ℝ) :
    ∫ φ, F (a + φ) ∂gauss K⁻¹ = √K.det * ∫ φ, F φ * exp ((φ ⬝ᵥ 1 *ᵥ φ - (φ - a) ⬝ᵥ K *ᵥ (φ - a)) / 2) ∂gauss 1 := by
  have := hK.det_pos
  --> this : 0 < K.det
  refine mul_left_cancel₀ (a := √((2 * π) ^ Fintype.card ι / K.det)) (by positivity) ?_
  --> ⊢ √((2 * π) ^ Fintype.card ι / K.det) * ∫ (φ : ι → ℝ), F (a + φ) ∂gauss K⁻¹ = √((2 * π) ^ Fintype.card ι / K.det) * (√K.det * …)
  rw [← integral_mul_exp_quad hK, ← mul_assoc, ← sqrt_mul' _ this.le, div_mul_cancel₀ _ this.ne']
  --> ⊢ ∫ (φ : ι → ℝ), F (a + φ) * rexp (-(φ ⬝ᵥ K *ᵥ φ) / 2) = √((2 * π) ^ Fintype.card ι) * …
  have h := integral_mul_exp_quad (ι := ι) .one
  --> h : ∀ (F : (ι → ℝ) → ℝ), ∫ (φ : ι → ℝ), F φ * rexp (-(φ ⬝ᵥ 1 *ᵥ φ) / 2) = √((2 * π) ^ Fintype.card ι / det 1) * ∫ (φ : ι → ℝ), F φ ∂gauss 1⁻¹
  simp only [det_one, div_one, inv_one] at h
  --> h : ∀ (F : (ι → ℝ) → ℝ), … = √((2 * π) ^ Fintype.card ι) * ∫ (φ : ι → ℝ), F φ ∂gauss 1
  rw [← h, ← integral_sub_right_eq_self _ a]
  --> ⊢ ∫ (x : ι → ℝ), F (a + (x - a)) * rexp (-((x - a) ⬝ᵥ K *ᵥ (x - a)) / 2) ∂ℙ = ∫ (φ : ι → ℝ), … * rexp (-(φ ⬝ᵥ 1 *ᵥ φ) / 2)
  congr! 2 with φ
  --> ⊢ F (a + (x✝ - a)) * rexp (-((x✝ - a) ⬝ᵥ K *ᵥ (x✝ - a)) / 2) = F x✝ * rexp ((x✝ ⬝ᵥ 1 *ᵥ x✝ - (x✝ - a) ⬝ᵥ K *ᵥ (x✝ - a)) / 2) * rexp (-(x✝ ⬝ᵥ 1 *ᵥ x✝) / 2)
  rw [add_sub_cancel, mul_assoc, ← exp_add]
  --> ⊢ F x✝ * … = F x✝ * rexp (… / 2 + -(x✝ ⬝ᵥ 1 *ᵥ x✝) / 2)
  congr 2; /-> ⊢ -((x✝ - a) ⬝ᵥ K *ᵥ (x✝ - a)) / 2 = (x✝ ⬝ᵥ 1 *ᵥ x✝ - (x✝ - a) ⬝ᵥ K *ᵥ (x✝ - a)) / 2 + -(x✝ ⬝ᵥ 1 *ᵥ x✝) / 2 -/ ring

theorem integral_gauss_prod {F : (ι × κ → ℝ) → ℝ} (hF : Continuous F) :
    ∫ φ, F φ ∂gauss 1 = ∫ x, F (fun p => x p.2 p.1) ∂Measure.pi fun _ : κ => gauss (1 : Matrix ι ι ℝ) := by
  have hm : Measurable fun (x : κ → ι → ℝ) (p : ι × κ) => x p.2 p.1 := by fun_prop
  rw [← integral_map hm.aemeasurable hF.aestronglyMeasurable]
  --> ⊢ ∫ (φ : ι × κ → ℝ), F φ ∂gauss 1 = ∫ (y : ι × κ → ℝ), F y ∂Measure.map (fun x p => x p.2 p.1) (Measure.pi fun x => gauss 1)
  congr 1
  --> ⊢ gauss 1 = Measure.map (fun x p => x p.2 p.1) (Measure.pi fun x => gauss 1)
  refine (eq_gauss .one fun v => ?_).symm
  --> v : ι × κ → ℝ
  --> ⊢ ∫ (φ : ι × κ → ℝ), Complex.exp (↑(v ⬝ᵥ φ) * Complex.I) ∂… = ↑(rexp (-(v ⬝ᵥ 1 *ᵥ v) / 2))
  rw [integral_map hm.aemeasurable (by fun_prop)]
  --> ⊢ (∫ (x : κ → ι → ℝ), Complex.exp (↑(v ⬝ᵥ fun p => x p.2 p.1) * Complex.I) ∂Measure.pi fun x => gauss 1) = ↑(rexp (-(v ⬝ᵥ 1 *ᵥ v) / 2))
  have := integral_fintype_prod_eq_prod (μ := fun _ => gauss 1) fun t x => Complex.exp (((v ⟨·, t⟩) ⬝ᵥ x : ℝ) * Complex.I)
  --> this : (∫ (x : κ → ι → ℝ), ∏ i, Complex.exp (↑((fun x => v (x, i)) ⬝ᵥ x i) * Complex.I) ∂Measure.pi fun x => gauss 1) = ∏ i, ∫ (x : ι → ℝ), Complex.exp (↑((fun x => v (x, i)) ⬝ᵥ x) * Complex.I) ∂gauss 1
  simp only [integral_cexp_gauss .one, ← Complex.exp_sum, ← Complex.ofReal_prod, ← exp_sum, ← Finset.sum_mul,
    ← Complex.ofReal_sum, ← Finset.sum_div, Finset.sum_neg_distrib] at this
  --> this : (∫ (x : κ → ι → ℝ), Complex.exp (↑(∑ i, (fun x => v (x, i)) ⬝ᵥ x i) * Complex.I) ∂Measure.pi fun x => gauss 1) = ↑(rexp ((-∑ x, (fun x_1 => v (x_1, x)) ⬝ᵥ 1 *ᵥ fun x_1 => v (x_1, x)) / 2))
  simpa only [one_mulVec, dotProduct, Fintype.sum_prod_type_right] using this

end

def gain (ε : ℝ) : ℝ := (1 - exp (-ε) ^ 2)⁻¹

theorem gain_pos {ε : ℝ} (h : 0 < ε) : 0 < gain ε := inv_pos.2 (one_sub_exp_sq_pos h)

theorem gain_mul {ε : ℝ} (h : 0 < ε) : gain ε * (1 - exp (-ε) ^ 2) = 1 := inv_mul_cancel₀ (one_sub_exp_sq_pos h).ne'

theorem exp_mul_exp_neg (ε : ℝ) : exp ε * exp (-ε) = 1 := by simp [← exp_add]

def kmat (n : ℕ) [NeZero n] (w : ℕ → ℝ) (τ : ℝ) (j : ℕ) := circ n fun k => exp (-(τ * w k)) ^ j * gain (τ * w k)

variable {n m : ℕ} [NeZero n] [NeZero m] {w : ℕ → ℝ} {τ L T : ℝ} {P : Fock (ZMod n)} {J : Matrix (ZMod n) (ZMod n) ℝ}

def kern (P : Fock (ZMod n)) (w : ℕ → ℝ) (τ : ℝ) (x y : ZMod n → ℝ) : ℝ :=
  √(kmat n w τ 0).det * exp (x ⬝ᵥ kmat n w τ 1 *ᵥ y -
    (τ * wf P x + x ⬝ᵥ kmat n w τ 2 *ᵥ x) / 2 - (τ * wf P y + y ⬝ᵥ kmat n w τ 2 *ᵥ y) / 2)

theorem dot_circ (x y : ZMod n → ℝ) : x ⬝ᵥ circ n w *ᵥ y = ∑ k, w (zabs k) * (hartley n *ᵥ x) k * (hartley n *ᵥ y) k := by
  rw [circ_eq_spec, spec, ← mulVec_mulVec, ← mulVec_mulVec, dotProduct_mulVec, ← mulVec_transpose, hartley_transpose]
  --> ⊢ hartley n *ᵥ x ⬝ᵥ (diagonal fun k => w (zabs k)) *ᵥ hartley n *ᵥ y = …
  exact Finset.sum_congr rfl fun k _ => by rw [mulVec_diagonal]; /-> k : ZMod n;  x✝ : k ∈ Finset.univ  ⊢ (hartley n *ᵥ x) k * (w (zabs k) * (hartley n *ᵥ y) k) = w (zabs k) * (hartley n *ᵥ x) k * (hartley n *ᵥ y) k -/ ring

theorem integral_kern (hw : ∀ k, 0 < τ * w k) (F : (ZMod n → ℝ) → ℝ) (x : ZMod n → ℝ) :
    ∫ y, kern P w τ x y * F y ∂gauss 1 = damp P τ (ou (decay n w τ) (damp P τ F)) x := by
  have h1 : 1 - decay n w τ * decay n w τ = (kmat n w τ 0)⁻¹ :=
    (inv_eq_right_inv (by simp [one_sub_decay, kmat, circ_mul, gain_mul (hw _)])).symm
  rw [damp, ou, h1, integral_tilt (K := kmat n w τ 0) (circ_posDef fun k _ => by simpa using gain_pos (hw k)),
    ← integral_const_mul, ← integral_const_mul]
  --> ⊢ … = ∫ (a : ZMod n → ℝ), rexp (-(τ * wf P x) / 2) * (√(kmat n w τ 0).det * (damp P τ F a * rexp ((a ⬝ᵥ 1 *ᵥ a - (a - decay n w τ *ᵥ x) ⬝ᵥ kmat n w τ 0 *ᵥ (a - decay n w τ *ᵥ x)) / 2))) ∂gauss 1
  refine congrArg _ (funext fun y => ?_)
  --> y : ZMod n → ℝ
  --> ⊢ kern P w τ x y * F y = rexp (-(τ * wf P x) / 2) * (√(kmat n w τ 0).det * (damp P τ F y * rexp ((y ⬝ᵥ 1 *ᵥ y - (y - decay n w τ *ᵥ x) ⬝ᵥ kmat n w τ 0 *ᵥ (y - decay n w τ *ᵥ x)) / 2)))
  have h2 : y ⬝ᵥ 1 *ᵥ y - (y - decay n w τ *ᵥ x) ⬝ᵥ kmat n w τ 0 *ᵥ (y - decay n w τ *ᵥ x) =
      2 * (x ⬝ᵥ kmat n w τ 1 *ᵥ y) - x ⬝ᵥ kmat n w τ 2 *ᵥ x - y ⬝ᵥ kmat n w τ 2 *ᵥ y := by
    rw [show 1 = circ n fun _ => 1 by simp]
    --> ⊢ y ⬝ᵥ (circ n fun x => 1) *ᵥ y - … = …
    simp only [kmat, dot_circ, Finset.mul_sum, ← Finset.sum_sub_distrib]
    refine Finset.sum_congr rfl fun k _ => ?_
    --> k : ZMod n;  x✝ : k ∈ Finset.univ  ⊢ (long)
    rw [mulVec_sub, mulVec_mulVec, decay, hartley_mul_circ, ← mulVec_mulVec, Pi.sub_apply, mulVec_diagonal]
    linear_combination -(hartley n *ᵥ y) k ^ 2 * gain_mul (hw (zabs k))
  have h3 (a b c d e : ℝ) : exp b * (a * (exp c * e * exp d)) = a * exp (b + c + d) * e := by simp only [exp_add]; /-> ⊢ rexp b * (a * (rexp c * e * rexp d)) = a * (rexp b * rexp c * rexp d) * e -/ ring
  rw [h2, kern, damp, h3]
  --> ⊢ √(kmat n w τ 0).det * rexp (x ⬝ᵥ kmat n w τ 1 *ᵥ y - (τ * wf P x + x ⬝ᵥ kmat n w τ 2 *ᵥ x) / 2 - (τ * wf P y + y ⬝ᵥ kmat n w τ 2 *ᵥ y) / 2) * F y = √(kmat n w τ 0).det * rexp (-(τ * wf P x) / 2 + -(τ * wf P y) / 2 + (2 * x ⬝ᵥ kmat n w τ 1 *ᵥ y - x ⬝ᵥ kmat n w τ 2 *ᵥ x - y ⬝ᵥ kmat n w τ 2 *ᵥ y) / 2) * F y
  congr 3; /-> ⊢ x ⬝ᵥ kmat n w τ 1 *ᵥ y - (τ * wf P x + x ⬝ᵥ kmat n w τ 2 *ᵥ x) / 2 - (τ * wf P y + y ⬝ᵥ kmat n w τ 2 *ᵥ y) / 2 = -(τ * wf P x) / 2 + -(τ * wf P y) / 2 + (2 * x ⬝ᵥ kmat n w τ 1 *ᵥ y - x ⬝ᵥ kmat n w τ 2 *ᵥ x - y ⬝ᵥ kmat n w τ 2 *ᵥ y) / 2 -/ ring

theorem cyc_kern (hw : ∀ k, 0 < τ * w k) : cyc (gauss 1) (kern P w τ) m =
    (∏ k : ZMod n, (1 + bose (m * (τ * w (zabs k))))) * ∫ φ, exp (-(τ * ∑ t, wf P fun i => φ (i, t)))
      ∂gauss (torusCov n m (n * m) fun i j => sinh (τ * w i) / (cosh (τ * w i) - cos (2 * π * j / m))) := by
  have hn := NeZero.pos n
  --> hn : 0 < n
  have hm := NeZero.pos m
  --> hm : 0 < m
  have hv : 0 < (n * m : ℝ) := by positivity
  have hc (k θ) : 0 < cosh (τ * w k) - cos θ := by linarith [one_lt_cosh.2 (hw k).ne', cos_le_one θ]
  have hmw (k) : 0 < m * (τ * w k) := mul_pos (by positivity) (hw k)
  obtain ⟨Q, hQ⟩ : ∃ Q, Q = torusCov n m (n * m) fun i j =>
    exp (-(τ * w i)) * gain (τ * w i) * (2 * cosh (τ * w i) - 2 * cos (2 * π * j / m)) := ⟨_, rfl⟩
  have h1 : Q.PosDef := hQ ▸ torusCov_posDef hv fun i j _ _ =>
    mul_pos (mul_pos (exp_pos _) (gain_pos (hw i))) (by linarith [hc i (2 * π * j / m)])
  have h2 : Q⁻¹ = torusCov n m (n * m) fun i j => sinh (τ * w i) / (cosh (τ * w i) - cos (2 * π * j / m)) :=
    hQ ▸ torusCov_inv hv fun i j _ _ => by
      --> i j : ℕ;  x✝¹ : 2 * i ≤ n;  x✝ : 2 * j ≤ m
      --> ⊢ rexp (-(τ * w i)) * gain (τ * w i) * (2 * cosh (τ * w i) - 2 * cos (2 * π * ↑j / ↑m)) * (sinh (τ * w i) / …) = ↑n * ↑m / (↑n * ↑m)
      rw [div_self hv.ne', ← mul_sub, mul_assoc, mul_assoc 2, mul_div_cancel₀ _ (hc ..).ne', sinh_eq]
      --> ⊢ rexp (-(τ * w i)) * gain (τ * w i) * (2 * ((rexp (τ * w i) - rexp (-(τ * w i))) / 2)) = 1
      linear_combination gain_mul (hw i) + gain (τ * w i) * exp_mul_exp_neg (τ * w i)
  have h3 : (∏ k : ZMod n, (1 + bose (m * (τ * w (zabs k))))) * √Q.det = √(kmat n w τ 0).det ^ m := by
    rw [← sq_eq_sq₀ (mul_nonneg (Finset.prod_nonneg fun k _ => (add_pos one_pos (bose_pos (hmw _))).le) (sqrt_nonneg _))
      (by positivity), mul_pow, sq_sqrt h1.det_pos.le, pow_right_comm, kmat, det_circ,
      sq_sqrt (Finset.prod_nonneg fun k _ => by simpa using (gain_pos (hw _)).le), hQ, det_torusCov, ← Finset.prod_pow,
      ← Finset.prod_pow, ← Finset.prod_mul_distrib]
    --> ⊢ ∏ x, (1 + bose (↑m * (τ * w (zabs x)))) ^ 2 * ∏ j, rexp (-(τ * w (zabs x))) * gain (τ * w (zabs x)) * (2 * cosh (τ * w (zabs x)) - 2 * cos (2 * π * ↑(zabs j) / ↑m)) = ∏ x, (rexp (-(τ * w (zabs x))) ^ 0 * gain (τ * w (zabs x))) ^ m
    refine Finset.prod_congr rfl fun k _ => ?_
    --> k : ZMod n;  x✝ : k ∈ Finset.univ
    --> ⊢ (1 + bose (↑m * (τ * w (zabs k)))) ^ 2 * ∏ j, rexp (-(τ * w (zabs k))) * gain (τ * w (zabs k)) * (2 * cosh (τ * w (zabs k)) - 2 * cos (2 * π * ↑(zabs j) / ↑m)) = (rexp (-(τ * w (zabs k))) ^ 0 * gain (τ * w (zabs k))) ^ m
    have := (sub_pos.2 (one_lt_exp_iff.2 (hmw (zabs k)))).ne'
    --> this : rexp (↑m * (τ * w (zabs k))) - 1 ≠ 0
    rw [Finset.prod_mul_distrib, prod_cosh_sub_cos, Finset.prod_const, Finset.card_univ, ZMod.card, mul_pow _ _ m,
      ← exp_nat_mul, mul_neg, bose, sinh_eq, exp_neg, exp_neg]
    --> ⊢ (1 + 1 / (rexp (↑m * (τ * w (zabs k))) - 1)) ^ 2 * ((rexp (↑m * (τ * w (zabs k))))⁻¹ * gain (τ * w (zabs k)) ^ m * (2 * ((rexp (↑m * (τ * w (zabs k)) / 2) - (rexp (↑m * (τ * w (zabs k)) / 2))⁻¹) / 2)) ^ 2) = …
    generalize m * (τ * w (zabs k)) = s at *
    --> s : ℝ;  this : rexp s - 1 ≠ 0
    --> ⊢ (1 + 1 / (rexp s - 1)) ^ 2 * ((rexp s)⁻¹ * gain (τ * w (zabs k)) ^ m * (2 * ((rexp (s / 2) - (rexp (s / 2))⁻¹) / 2)) ^ 2) = …
    rw [show exp s = exp (s / 2) ^ 2 by rw [sq, ← exp_add, add_halves]] at this ⊢
    --> this : rexp (s / 2) ^ 2 - 1 ≠ 0
    --> ⊢ (1 + 1 / (rexp (s / 2) ^ 2 - 1)) ^ 2 * ((rexp (s / 2) ^ 2)⁻¹ * gain (τ * w (zabs k)) ^ m * …) = …
    field_simp; /-> ⊢ (rexp (s / 2) ^ 2 - 1 + 1) ^ 2 * gain (τ * w (zabs k)) ^ m = rexp (s / 2) ^ 4 * gain (τ * w (zabs k)) ^ m -/ ring
  have h4 : Q = 1 + (2 : ℝ) • kmat n w τ 2 ⊗ₖ circ m (fun _ => 1) +
      (-2 : ℝ) • kmat n w τ 1 ⊗ₖ circ m fun j => cos (2 * π * j / m) := by
    rw [show 1 = torusCov n m (n * m) fun _ _ => 1 by rw [torusCov_const, div_self hv.ne', one_mul, one_smul], hQ]
    --> ⊢ (torusCov n m (↑n * ↑m) fun i j => rexp (-(τ * w i)) * gain (τ * w i) * (2 * cosh (τ * w i) - 2 * cos (2 * π * ↑j / ↑m))) = (torusCov n m (↑n * ↑m) fun x x_1 => 1) + … + …
    simp only [kmat, ← torusCov_kron, torusCov_smul, torusCov_add, cosh_eq]
    --> ⊢ (torusCov n m (↑n * ↑m) fun i j => rexp (-(τ * w i)) * gain (τ * w i) * (2 * ((rexp (τ * w i) + rexp (-(τ * w i))) / 2) - 2 * cos (2 * π * ↑j / ↑m))) = torusCov n m (↑n * ↑m) fun i j => 1 + 2 * (rexp (-(τ * w i)) ^ 2 * gain (τ * w i) * 1) + -2 * (rexp (-(τ * w i)) ^ 1 * gain (τ * w i) * cos (2 * π * ↑j / ↑m))
    congr! 3 with i j
    --> i j : ℕ
    --> ⊢ rexp (-(τ * w i)) * gain (τ * w i) * (2 * ((rexp (τ * w i) + rexp (-(τ * w i))) / 2) - 2 * cos (2 * π * ↑j / ↑m)) = 1 + 2 * (rexp (-(τ * w i)) ^ 2 * gain (τ * w i) * 1) + -2 * (rexp (-(τ * w i)) ^ 1 * gain (τ * w i) * cos (2 * π * ↑j / ↑m))
    linear_combination gain_mul (hw i) + gain (τ * w i) * exp_mul_exp_neg (τ * w i)
  --> h4 : Q = 1 + 2 • kroneckerMap (fun x1 x2 => x1 * x2) (kmat n w τ 2) (circ m fun x => 1) + -2 • kroneckerMap (fun x1 x2 => x1 * x2) (kmat n w τ 1) (circ m fun j => cos (2 * π * ↑j / ↑m))
  have h5 := integral_tilt h1 0
  --> h5 : ∀ (F : (ZMod n × ZMod m → ℝ) → ℝ), ∫ (φ : ZMod n × ZMod m → ℝ), F (0 + φ) ∂gauss Q⁻¹ = √Q.det * ∫ (φ : ZMod n × ZMod m → ℝ), F φ * rexp ((φ ⬝ᵥ 1 *ᵥ φ - (φ - 0) ⬝ᵥ Q *ᵥ (φ - 0)) / 2) ∂gauss 1
  simp only [zero_add, sub_zero] at h5
  --> h5 : ∀ (F : (ZMod n × ZMod m → ℝ) → ℝ), ∫ (φ : ZMod n × ZMod m → ℝ), F φ ∂gauss Q⁻¹ = √Q.det * ∫ (φ : ZMod n × ZMod m → ℝ), F φ * rexp ((φ ⬝ᵥ 1 *ᵥ φ - φ ⬝ᵥ Q *ᵥ φ) / 2) ∂gauss 1
  have h6 := (tame_wf P).cont
  --> h6 : Continuous fun x => wf P x
  rw [← h2, h5, ← mul_assoc, h3, integral_gauss_prod (by fun_prop), ← integral_const_mul, cyc]
  --> ⊢ (∫ (x : ZMod m → ZMod n → ℝ), ∏ t, kern P w τ (x t) (x (t + 1)) ∂Measure.pi fun x => gauss 1) = ∫ (a : ZMod m → ZMod n → ℝ), √(kmat n w τ 0).det ^ m * (rexp (-(τ * ∑ t, wf P fun i => (fun p => a p.2 p.1) (i, t))) * rexp ((((fun p => a p.2 p.1) ⬝ᵥ 1 *ᵥ fun p => a p.2 p.1) - (fun p => a p.2 p.1) ⬝ᵥ Q *ᵥ fun p => a p.2 p.1) / 2)) ∂Measure.pi fun x => gauss 1
  refine congrArg _ (funext fun x => ?_)
  --> x : ZMod m → ZMod n → ℝ
  --> ⊢ ∏ t, kern P w τ (x t) (x (t + 1)) = √(kmat n w τ 0).det ^ m * (rexp (-(τ * ∑ t, wf P fun i => (fun p => x p.2 p.1) (i, t))) * rexp ((((fun p => x p.2 p.1) ⬝ᵥ 1 *ᵥ fun p => x p.2 p.1) - (fun p => x p.2 p.1) ⬝ᵥ Q *ᵥ fun p => x p.2 p.1) / 2))
  simp only [kern, Finset.prod_mul_distrib, Finset.prod_const, Finset.card_univ, ZMod.card, ← exp_sum, ← exp_add]
  --> ⊢ √(kmat n w τ 0).det ^ m * rexp (∑ x_1, (x x_1 ⬝ᵥ kmat n w τ 1 *ᵥ x (x_1 + 1) - (τ * wf P (x x_1) + x x_1 ⬝ᵥ kmat n w τ 2 *ᵥ x x_1) / 2 - (τ * wf P (x (x_1 + 1)) + x (x_1 + 1) ⬝ᵥ kmat n w τ 2 *ᵥ x (x_1 + 1)) / 2)) = √(kmat n w τ 0).det ^ m * rexp (-(τ * ∑ x_1, wf P fun i => x x_1 i) + … / 2)
  congr 2
  --> ⊢ ∑ x_1, … = -(τ * ∑ x_1, wf P fun i => x x_1 i) + …
  have h7 (a b : ZMod n → ℝ) : (fun j => (a j + b j) / 2) = (2⁻¹ : ℝ) • (a + b) := funext fun _ => div_eq_inv_mul ..
  have h8 : ∑ t, x t ⬝ᵥ kmat n w τ 1 *ᵥ x (t + 1) = ∑ t, x t ⬝ᵥ kmat n w τ 1 *ᵥ x (t - 1) :=
    Fintype.sum_equiv (.addRight 1) _ _ fun t => by
      --> t : ZMod m
      --> ⊢ x t ⬝ᵥ kmat n w τ 1 *ᵥ x (t + 1) = x ((Equiv.addRight 1) t) ⬝ᵥ kmat n w τ 1 *ᵥ x ((Equiv.addRight 1) t - 1)
      simp only [kmat, dot_circ, Equiv.coe_addRight, add_sub_cancel_right, mul_right_comm _ ((hartley n *ᵥ x t) _)]
  have h9 := Equiv.sum_comp (.addRight 1) fun t => τ * wf P (x t) + x t ⬝ᵥ kmat n w τ 2 *ᵥ x t
  --> h9 : ∑ i, (τ * wf P (x ((Equiv.addRight 1) i)) + x ((Equiv.addRight 1) i) ⬝ᵥ kmat n w τ 2 *ᵥ x ((Equiv.addRight 1) i)) = ∑ i, (τ * wf P (x i) + x i ⬝ᵥ kmat n w τ 2 *ᵥ x i)
  simp only [h4, add_mulVec, smul_mulVec, dotProduct_add, dotProduct_smul, quad_kron, circ_const, one_smul, one_mulVec,
    circ_cos_mulVec, h7, mulVec_smul, mulVec_add, smul_eq_mul, Finset.sum_sub_distrib, Finset.sum_add_distrib,
    ← Finset.sum_div, ← Finset.mul_sum, Equiv.coe_addRight] at h9 ⊢
  --> h9 : τ * ∑ i, wf P (x (i + 1)) + ∑ x_1, x (x_1 + 1) ⬝ᵥ kmat n w τ 2 *ᵥ x (x_1 + 1) = τ * ∑ i, wf P (x i) + ∑ x_1, x x_1 ⬝ᵥ kmat n w τ 2 *ᵥ x x_1
  --> ⊢ (long)
  linear_combination h8 / 2 - h9 / 2

theorem wf_potPoly (hL : 0 < L) (hJ : IsRoot L n J) (φ : ZMod n → ℝ) :
    wf (potPoly L J) φ = L / (4 * n) * ∑ x, Problem.wick (circVar L n) (√(n / L) * (J *ᵥ φ) x) := by
  have hn := NeZero.pos n
  --> hn : 0 < n
  simp only [potPoly, wf_smul, wf_sum, wf_lin_pow, Finset.mul_sum]
  --> ⊢ ∑ i, ↑n / (4 * L) * Problem.wick (J i ⬝ᵥ J i) (J i ⬝ᵥ φ) = ∑ i, L / (4 * ↑n) * Problem.wick (circVar L n) (√(↑n / L) * (J *ᵥ φ) i)
  refine Finset.sum_congr rfl fun x _ => ?_
  --> x : ZMod n;  x✝ : x ∈ Finset.univ
  --> ⊢ ↑n / (4 * L) * Problem.wick (J x ⬝ᵥ J x) (J x ⬝ᵥ φ) = L / (4 * ↑n) * Problem.wick (circVar L n) (√(↑n / L) * (J *ᵥ φ) x)
  rw [show J x ⬝ᵥ J x = (J * Jᵀ) x x from rfl, hJ.sq, circ_apply_self, show J x ⬝ᵥ φ = (J *ᵥ φ) x from rfl]
  --> ⊢ ↑n / (4 * L) * Problem.wick ((∑ k, 1 / (2 * disp (khat2 L n (zabs k)))) / ↑n) ((J *ᵥ φ) x) = …
  simp only [Problem.wick, circVar, mul_pow, show √(n / L) ^ 4 = _ from pow_mul _ 2 2, sq_sqrt (show 0 ≤ n / L by positivity)]
  --> ⊢ ↑n / (4 * L) * ((J *ᵥ φ) x ^ 4 - 6 * … * (J *ᵥ φ) x ^ 2 + 3 * ((∑ k, 1 / (2 * disp (khat2 L n (zabs k)))) / ↑n) ^ 2) = L / (4 * ↑n) * ((↑n / L) ^ 2 * (J *ᵥ φ) x ^ 4 - 6 * ((∑ k, 1 / (2 * disp (khat2 L n (zabs k)))) / L) * (↑n / L * (J *ᵥ φ) x ^ 2) + 3 * ((∑ k, 1 / (2 * disp (khat2 L n (zabs k)))) / L) ^ 2)
  generalize ∑ k : ZMod n, 1 / (2 * disp (khat2 L n (zabs k))) = c
  --> c : ℝ
  --> ⊢ ↑n / (4 * L) * ((J *ᵥ φ) x ^ 4 - 6 * (c / ↑n) * (J *ᵥ φ) x ^ 2 + 3 * (c / ↑n) ^ 2) = L / (4 * ↑n) * ((↑n / L) ^ 2 * (J *ᵥ φ) x ^ 4 - 6 * (c / L) * (↑n / L * (J *ᵥ φ) x ^ 2) + 3 * (c / L) ^ 2)
  field_simp

theorem conj_torusCov (hL : 0 < L) (hT : 0 < T) (hJ : IsRoot L n J) (σ : ℕ → ℕ → ℝ) :
    torusCov n m (L * T) (fun i j => T / m / (2 * disp (khat2 L n i)) * σ i j) =
      √(n / L) • J ⊗ₖ 1 * torusCov n m (n * m) σ * (√(n / L) • J ⊗ₖ 1)ᵀ := by
  have hn := NeZero.pos n
  --> hn : 0 < n
  have hm := NeZero.pos m
  --> hm : 0 < m
  ext x y
  --> x y : ZMod n × ZMod m  ⊢ torusCov n m (L * T) (fun i j => …) x y = (… * …) x y
  have h : (J ⊗ₖ 1 * torusCov n m (n * m) σ * (J ⊗ₖ 1)ᵀ : Matrix (ZMod n × ZMod m) (ZMod n × ZMod m) ℝ) x y =
      (J * circ n (fun i => circ m (σ i) x.2 y.2) * Jᵀ) x.1 y.1 := by
    simp [Matrix.mul_apply, Fintype.sum_prod_type, one_apply, torusCov_apply, hn.ne', hm.ne']
  simp only [transpose_smul, smul_mul, Matrix.mul_smul, smul_smul, Matrix.smul_apply, h, smul_eq_mul]
  --> ⊢ … = √(↑n / L) * (√(↑n / L) * ((J * circ n fun i => circ m (σ i) x.2 y.2) * Jᵀ) x.1 y.1)
  rw [← mul_assoc, mul_self_sqrt (by positivity), commute_of_shift hJ.shift circ_shift, mul_assoc _ J, hJ.sq, circ_mul]
  --> ⊢ … = ↑n / L * circ n (fun k => circ m (σ k) x.2 y.2 * (1 / (2 * disp (khat2 L n k)))) x.1 y.1
  simp only [torusCov, circ, of_apply, Fintype.sum_prod_type, Finset.sum_div, Finset.sum_mul, Finset.mul_sum]
  --> ⊢ ∑ x_1, ∑ i, T / ↑m / (2 * disp (khat2 L n (zabs x_1))) * σ (zabs x_1) (zabs i) * cosK x_1 (x.1 - y.1) * cosK i (x.2 - y.2) / (L * T) = ∑ x_1, ∑ i, ↑n / L * (σ (zabs x_1) (zabs i) * cosK i (x.2 - y.2) / ↑m * (1 / (2 * disp (khat2 L n (zabs x_1)))) * cosK x_1 (x.1 - y.1) / ↑n)
  congr! 2
  --> x✝¹ : ZMod n;  a✝¹ : x✝¹ ∈ Finset.univ;  x✝ : ZMod m;  a✝ : x✝ ∈ Finset.univ
  --> ⊢ T / ↑m / (2 * disp (khat2 L n (zabs x✝¹))) * σ (zabs x✝¹) (zabs x✝) * cosK x✝¹ (x.1 - y.1) * cosK x✝ (x.2 - y.2) / (L * T) = ↑n / L * (σ (zabs x✝¹) (zabs x✝) * cosK x✝ (x.2 - y.2) / ↑m * (1 / (2 * disp (khat2 L n (zabs x✝¹)))) * cosK x✝¹ (x.1 - y.1) / ↑n)
  field_simp

theorem cyc_eq_trotter {W : ℝ → ℝ} (hW : IsSoft W) (hL : 0 < L) (hT : 0 < T) (hJ : IsRoot L n J) :
    cyc (gauss 1) (kern (potPoly L J) (fun k => W (khat2 L n k)) (T / m)) m = trotter L W n T m := by
  have hn := NeZero.pos n
  --> hn : 0 < n
  have hm := NeZero.pos m
  --> hm : 0 < m
  have hw (k) : 0 < T / m * W (khat2 L n k) := mul_pos (by positivity) (soft_pos hW (khat2_nonneg ..))
  have hC := torusCov_posSemidef (n := n) (m := m) (vol := n * m) (by positivity) fun i j _ _ => div_nonneg
    (sinh_pos_iff.2 (hw i)).le (sub_nonneg.2 ((cos_le_one (2 * π * j / m)).trans (one_lt_cosh.2 (hw i).ne').le))
  --> hC : (torusCov n m (↑n * ↑m) fun i j => sinh (T / ↑m * W (khat2 L n i)) / (cosh (T / ↑m * W (khat2 L n i)) - cos (2 * π * ↑j / ↑m))).PosSemidef
  unfold trotter ouSymb
  --> ⊢ … = (∏ k, (1 + bose (T * W (khat2 L n (zabs k))))) * gaussZ (torusCov n m (L * T) fun i j => T / ↑m / (2 * disp (khat2 L n i)) * (sinh (T / ↑m * W (khat2 L n i)) / (cosh (T / ↑m * W (khat2 L n i)) - cos (2 * π * ↑j / ↑m)))) (1 / 4 * (L * T) / (↑n * ↑m)) (circVar L n)
  rw [cyc_kern hw, gaussZ_eq, conj_torusCov hL hT hJ]
  refine congrArg₂ _ (Finset.prod_congr rfl fun k _ => by field_simp)
    (.trans ?_ (integral_gauss_conj hC _ (Continuous.measurable (by fun_prop))).symm)
  refine congrArg _ (funext fun φ => congrArg exp ?_)
  --> φ : ZMod n × ZMod m → ℝ
  --> ⊢ -(T / ↑m * ∑ t, wf (potPoly L J) fun i => φ (i, t)) = -(1 / 4 * (L * T) / (↑n * ↑m)) * ∑ x, Problem.wick (circVar L n) (((√(↑n / L) • kroneckerMap (fun x1 x2 => x1 * x2) J 1) *ᵥ φ) x)
  simp only [wf_potPoly hL hJ, ← Finset.mul_sum, Fintype.sum_prod_type_right, smul_mulVec, Pi.smul_apply, kron_mulVec,
    one_mulVec, smul_eq_mul]
  --> ⊢ -(T / ↑m * (L / (4 * ↑n) * ∑ i, ∑ x, Problem.wick (circVar L n) (√(↑n / L) * (J *ᵥ fun i_1 => φ (i_1, i)) x))) = -(1 / 4 * (L * T) / (↑n * ↑m)) * ∑ i, ∑ x, Problem.wick (circVar L n) (√(↑n / L) * (J *ᵥ fun i_1 => φ (i_1, i)) x)
  ring

end
end Phi.Fk
end

section -- Fk.Bounds
/-! Variational bounds on the Hamiltonian give bounds on the partition function. -/

namespace Phi.Fk
open MeasureTheory ProbabilityTheory Filter Topology Real Matrix Phi.Fock Phi.Gauss

variable {n : ℕ} [NeZero n] {w : ℕ → ℝ} {τ b B E E' L T : ℝ} {P : Fock (ZMod n)} {J : Matrix (ZMod n) (ZMod n) ℝ}
  {F : (ZMod n → ℝ) → ℝ} {W : ℝ → ℝ}

theorem isTraceKernel_kern (hw : ∀ k, 0 < τ * w k) (h : cyc (gauss 1) (kern P w τ) 1 ≠ 0) :
    IsTraceKernel (gauss 1) (kern P w τ) where
  gram := isGram_exp (fun x => √√(kmat n w τ 0).det / exp ((τ * wf P x + x ⬝ᵥ kmat n w τ 2 *ᵥ x) / 2)) (hartley n *ᵥ ·)
    (fun k => exp (-(τ * w (zabs k))) ^ 1 * gain (τ * w (zabs k))) (fun k => mul_nonneg (by positivity) (gain_pos (hw _)).le)
    fun x y => by
      --> ⊢ kern P w τ x y = √√(kmat n w τ 0).det / rexp ((τ * wf P x + x ⬝ᵥ kmat n w τ 2 *ᵥ x) / 2) * rexp (∑ k, rexp (-(τ * w (zabs k))) ^ 1 * gain (τ * w (zabs k)) * (hartley n *ᵥ x) k * (hartley n *ᵥ y) k) * (√√(kmat n w τ 0).det / rexp ((τ * wf P y + y ⬝ᵥ kmat n w τ 2 *ᵥ y) / 2))
      rw [← show x ⬝ᵥ kmat n w τ 1 *ᵥ y = _ from dot_circ x y, kern, exp_sub, exp_sub]
      --> ⊢ √(kmat n w τ 0).det * (rexp (x ⬝ᵥ kmat n w τ 1 *ᵥ y) / … / …) = √√(kmat n w τ 0).det / rexp ((τ * wf P x + x ⬝ᵥ kmat n w τ 2 *ᵥ x) / 2) * rexp (x ⬝ᵥ kmat n w τ 1 *ᵥ y) * (√√(kmat n w τ 0).det / rexp ((τ * wf P y + y ⬝ᵥ kmat n w τ 2 *ᵥ y) / 2))
      field_simp
      --> ⊢ √(kmat n w τ 0).det = √√(kmat n w τ 0).det ^ 2
      rw [sq_sqrt (sqrt_nonneg _)]
  cont := by have := (tame_wf P).cont; unfold kern; /-> this : Continuous fun x => wf P x  ⊢ Continuous fun p => √(kmat n w τ 0).det * rexp (p.1 ⬝ᵥ kmat n w τ 1 *ᵥ p.2 - (τ * wf P p.1 + p.1 ⬝ᵥ kmat n w τ 2 *ᵥ p.1) / 2 - (τ * wf P p.2 + p.2 ⬝ᵥ kmat n w τ 2 *ᵥ p.2) / 2) -/ fun_prop
  diag := .of_integral_ne_zero <| by
    --> ⊢ ∫ (a : ZMod n → ℝ), kern P w τ a a ∂gauss 1 ≠ 0
    rw [← (measurePreserving_funUnique (gauss 1) (ZMod 1)).integral_comp']
    --> ⊢ (∫ (x : ZMod 1 → ZMod n → ℝ), kern P w τ ((MeasurableEquiv.funUnique (ZMod 1) (ZMod n → ℝ)) x) ((MeasurableEquiv.funUnique (ZMod 1) (ZMod n → ℝ)) x) ∂Measure.pi fun x => gauss 1) ≠ 0
    simp only [cyc, Fintype.prod_unique, Unique.eq_default (_ + 1 : ZMod 1)] at h
    --> h : (∫ (x : ZMod 1 → ZMod n → ℝ), kern P w τ (x default) (x default) ∂Measure.pi fun x => gauss 1) ≠ 0
    convert! h

theorem integrable_kern_mul {K : (ZMod n → ℝ) → (ZMod n → ℝ) → ℝ} (hK : IsTraceKernel (gauss 1) K)
    (hF : MemLp F 2 (gauss 1)) (x : ZMod n → ℝ) : Integrable (fun y => K x y * F y) (gauss 1) := by
  obtain ⟨H, _, _, _, Φ, h⟩ := hK.gram
  --> H : Type;  w✝² : NormedAddCommGroup H;  w✝¹ : InnerProductSpace ℝ H;  w✝ : CompleteSpace H
  --> Φ : (ZMod n → ℝ) → H;  h : ∀ (x y : ZMod n → ℝ), K x y = inner ℝ (Φ x) (Φ y)
  obtain rfl := funext₂ h
  --> hK : IsTraceKernel (gauss 1) fun a b => inner ℝ (Φ a) (Φ b)
  --> h : ∀ (x y : ZMod n → ℝ), (fun a b => inner ℝ (Φ a) (Φ b)) x y = inner ℝ (Φ x) (Φ y)
  --> ⊢ Integrable (fun y => (fun a b => inner ℝ (Φ a) (Φ b)) x y * F y) (gauss 1)
  exact ((Tm.feature_memLp hK).1.const_inner (Φ x)).integrable_mul hF

theorem kquad_kern (hw : ∀ k, 0 < τ * w k) :
    kquad (gauss 1) (kern P w τ) F = ouForm (decay n w τ) (damp P τ F) (damp P τ F) := by
  simp only [kquad, integral_kern hw, ouForm, damp, mul_left_comm (F _), mul_assoc]

theorem memLp_damp (hτ : 0 < τ) (hV : ∀ x, -b ≤ wf P x) (hF : MemLp F 2 (gauss 1)) : MemLp (damp P τ F) 2 (gauss 1) := by
  have := (tame_wf P).cont
  --> this : Continuous fun x => wf P x
  refine hF.of_le_mul (c := exp (-(τ * -b) / 2)) (.mul (by fun_prop) hF.1) (.of_forall fun x => ?_)
  --> x : ZMod n → ℝ  ⊢ ‖damp P τ F x‖ ≤ rexp (-(τ * -b) / 2) * ‖F x‖
  grw [damp, norm_mul, norm_eq_abs, abs_exp, hV x]

theorem kquad_kern_le (hw : ∀ k, 0 < w k) (hτ : 0 < τ) (hV : ∀ x, -b ≤ wf P x) (hB : 0 < B) (hF : MemLp F 2 (gauss 1))
    {p : ℕ → Fock (ZMod n)} (hp : L2Lim (gauss 1) (fun k => wf (p k)) (damp P τ F))
    (H : ∀ k, ∫ x, exp (-(τ * wf P x)) * wf (gamma (decay n w τ) (p k)) x ^ 2 ∂gauss 1 ≤
      B * fip (p k) (gamma (decay n w τ) (p k))) : kquad (gauss 1) (kern P w τ) F ≤ B * ∫ x, F x ^ 2 ∂gauss 1 := by
  have hR := isContr_decay (n := n) hw hτ
  --> hR : IsContr (decay n w τ)
  have := le_of_tendsto_of_tendsto' ((hR.tendsto (f := fun _ => _) ⟨fun _ => hp.mem, hp.mem, tendsto_const_nhds⟩ hp).const_mul
    (2 * B)) (((hR.tendsto hp hp).const_mul B).const_add (B ^ 2 * ∫ x, F x ^ 2 ∂gauss 1)) fun k => ?_
  --> this : 2 * B * ouForm (decay n w τ) (damp P τ F) (damp P τ F) ≤ B ^ 2 * ∫ (x : ZMod n → ℝ), F x ^ 2 ∂gauss 1 + B * ouForm (decay n w τ) (damp P τ F) (damp P τ F)
  · rw [kquad_kern fun k => mul_pos hτ (hw k)]
    --> ⊢ ouForm (decay n w τ) (damp P τ F) (damp P τ F) ≤ B * ∫ (x : ZMod n → ℝ), F x ^ 2 ∂gauss 1
    exact le_of_mul_le_mul_left (by linarith) hB
  --> k : ℕ
  --> ⊢ 2 * B * ouForm (decay n w τ) (damp P τ F) (wf (p k)) ≤ B ^ 2 * … + B * ouForm (decay n w τ) (wf (p k)) (wf (p k))
  have h1 := hF.integrable_sq.const_mul (B ^ 2)
  --> h1 : Integrable (fun x => B ^ 2 * F x ^ 2) (gauss 1)
  have h2 := ((tame_exp (u := fun x => -(τ * wf P x)) (by fun_prop) (-(τ * -b)) fun x => by grw [hV x]).mul
    ((tame_wf (gamma (decay n w τ) (p k))).pow 2)).integrable (μ := gauss 1)
  --> h2 : Integrable (fun x => rexp (-(τ * wf P x)) * wf ((gamma (decay n w τ)) (p k)) x ^ 2) (gauss 1)
  grw [hR.ouForm_wf, ← H, ouForm, ← integral_const_mul, ← integral_const_mul, ← integral_add h1 h2]
  --> ⊢ ∫ (a : ZMod n → ℝ), 2 * B * (damp P τ F a * ou (decay n w τ) (wf (p k)) a) ∂gauss 1 ≤ ∫ (a : ZMod n → ℝ), B ^ 2 * F a ^ 2 + rexp (-(τ * wf P a)) * wf ((gamma (decay n w τ)) (p k)) a ^ 2 ∂gauss 1
  refine integral_mono ((hR.integrable_ou hp.mem (hp.seq k)).const_mul _) (h1.add h2) fun x => ?_
  --> x : ZMod n → ℝ
  --> ⊢ 2 * B * (damp P τ F x * ou (decay n w τ) (wf (p k)) x) ≤ B ^ 2 * F x ^ 2 + rexp (-(τ * wf P x)) * wf ((gamma (decay n w τ)) (p k)) x ^ 2
  simp only [hR.ou_wf, damp]
  --> ⊢ 2 * B * (rexp (-(τ * wf P x) / 2) * F x * wf ((gamma (decay n w τ)) (p k)) x) ≤ …
  nth_rw 2 [← add_halves (-(τ * wf P x))]
  --> ⊢ … ≤ B ^ 2 * F x ^ 2 + rexp (-(τ * wf P x) / 2 + -(τ * wf P x) / 2) * …
  rw [exp_add]
  --> ⊢ … ≤ B ^ 2 * F x ^ 2 + rexp (-(τ * wf P x) / 2) * rexp (-(τ * wf P x) / 2) * …
  linear_combination sq_nonneg (B * F x - exp (-(τ * wf P x) / 2) * wf (gamma (decay n w τ) (p k)) x)

/-- Symmetrising an eigenfunction gives a symmetric subsolution. -/
theorem cyc_kern_le (hw : ∀ k, 0 < w k) (hτ : 0 < τ) (hV : ∀ x, -b ≤ wf P x) (hB : 0 < B) (hP : IsSym P)
    (hK : IsTraceKernel (gauss 1) (kern P w τ))
    (H : ∀ p, IsSym p → ∫ x, exp (-(τ * wf P x)) * wf (gamma (decay n w τ) p) x ^ 2 ∂gauss 1 ≤
      B * fip p (gamma (decay n w τ) p)) (m m' : ℕ) [NeZero m] [NeZero m'] (hm : m ≤ m') :
    cyc (gauss 1) (kern P w τ) m' ≤ B ^ (m' - m) * cyc (gauss 1) (kern P w τ) m := by
  refine hK.cyc_le hB.le (fun f l hf _ _ hl he => ?_) m m' hm
  --> f : (ZMod n → ℝ) → ℝ;  l : ℝ;  hf : MemLp f 2 (gauss 1);  x✝¹ : Continuous f
  --> x✝ : ∀ (x : ZMod n → ℝ), f x ^ 2 ≤ kern P w τ x x;  hl : 0 < l
  --> he : ∀ (x : ZMod n → ℝ), ∫ (y : ZMod n → ℝ), kern P w τ x y * f y ∂gauss 1 = l * f x
  --> ⊢ kquad (gauss 1) (kern P w τ) f ≤ B * ∫ (x : ZMod n → ℝ), f x ^ 2 ∂gauss 1
  simp only [kquad, he, mul_left_comm _ l, integral_const_mul, ← sq]
  --> ⊢ l * ∫ (a : ZMod n → ℝ), f a ^ 2 ∂gauss 1 ≤ B * ∫ (a : ZMod n → ℝ), f a ^ 2 ∂gauss 1
  have h0 : 0 ≤ ∫ x, f x ^ 2 ∂gauss 1 := by positivity
  obtain hlB | hlB := le_total l B
  --> hlB : l ≤ B
  · gcongr
  --> hlB : B ≤ l
  have hg (g) : MemLp (fun x => |f (symMat g *ᵥ x)|) 2 (gauss 1) := hf.abs.comp_measurePreserving (measurePreserving_symMat g)
  obtain ⟨F, hF⟩ : ∃ F, F = fun x => ∑ g, |f (symMat g *ᵥ x)| := ⟨_, rfl⟩
  have hF2 : MemLp F 2 (gauss 1) := hF ▸ memLp_finsetSum _ fun g _ => hg g
  have h1 (x : ZMod n → ℝ) : |f x| ≤ F x := by
    simpa [hF, symMat_zero] using Finset.single_le_sum (fun g _ => abs_nonneg (f (symMat g *ᵥ x))) (Finset.mem_univ 0)
  have h2 (x : ZMod n → ℝ) : l * F x ≤ ∫ y, kern P w τ x y * F y ∂gauss 1 := by
    simp only [hF, Finset.mul_sum]
    --> ⊢ ∑ i, l * |f (symMat i *ᵥ x)| ≤ ∫ (y : ZMod n → ℝ), ∑ i, kern P w τ x y * |f (symMat i *ᵥ y)| ∂gauss 1
    rw [integral_finsetSum _ fun g _ => integrable_kern_mul hK (hg g) x]
    --> ⊢ ∑ i, l * |f (symMat i *ᵥ x)| ≤ ∑ i, ∫ (a : ZMod n → ℝ), kern P w τ x a * |f (symMat i *ᵥ a)| ∂gauss 1
    gcongr with g
    --> g : SymGroup n;  a✝ : g ∈ Finset.univ
    --> ⊢ l * |f (symMat g *ᵥ x)| ≤ ∫ (a : ZMod n → ℝ), kern P w τ x a * |f (symMat g *ᵥ a)| ∂gauss 1
    rw [← abs_of_pos hl, ← abs_mul, ← he]
    --> ⊢ |∫ (y : ZMod n → ℝ), kern P w τ (symMat g *ᵥ x) y * f y ∂gauss 1| ≤ …
    refine abs_integral_le_integral_abs.trans_eq ?_
    --> ⊢ ∫ (a : ZMod n → ℝ), |kern P w τ (symMat g *ᵥ x) a * f a| ∂gauss 1 = …
    rw [← (measurePreserving_symMat g).hasLaw.integral_comp (integrable_kern_mul hK hf _).abs.1]
    --> ⊢ ∫ (x_1 : ZMod n → ℝ), ((fun a => …) ∘ fun x => symMat g *ᵥ x) x_1 ∂gauss 1 = …
    simp only [Function.comp, kern, kmat, symMat_dot g circ_shift, wf_symMat g hP, abs_mul, abs_exp, abs_of_nonneg (sqrt_nonneg _)]
  have h3 : l * ∫ x, F x ^ 2 ∂gauss 1 ≤ kquad (gauss 1) (kern P w τ) F := by
    rw [← integral_const_mul]
    --> ⊢ ∫ (a : ZMod n → ℝ), l * F a ^ 2 ∂gauss 1 ≤ kquad (gauss 1) (kern P w τ) F
    refine integral_mono (hF2.integrable_sq.const_mul l) ?_ fun x => ?_
    --> ⊢ Integrable (fun x => F x * ∫ (y : ZMod n → ℝ), kern P w τ x y * F y ∂gauss 1) (gauss 1)
    · simpa only [integral_kern fun k => mul_pos hτ (hw k), damp, mul_left_comm (F _), mul_assoc] using
        (isContr_decay hw hτ).integrable_ou (memLp_damp hτ hV hF2) (memLp_damp hτ hV hF2)
    --> x : ZMod n → ℝ  ⊢ l * F x ^ 2 ≤ F x * ∫ (y : ZMod n → ℝ), kern P w τ x y * F y ∂gauss 1
    · linear_combination mul_le_mul_of_nonneg_left (h2 x) ((abs_nonneg _).trans (h1 x))
  have h4 := integral_mono hf.integrable_sq hF2.integrable_sq fun x => sq_le_sq.2 ((h1 x).trans (le_abs_self _))
  --> h4 : ∫ (x : ZMod n → ℝ), f x ^ 2 ∂gauss 1 ≤ ∫ (x : ZMod n → ℝ), F x ^ 2 ∂gauss 1
  obtain ⟨p, hp, hlim⟩ := exists_l2Lim_sym (memLp_damp hτ hV hf.abs)
  --> p : ℕ → Fock (ZMod n);  hp : ∀ (k : ℕ), IsSym (p k)
  --> hlim : L2Lim (gauss 1) (fun k => wf (p k)) fun x => ∑ g, damp P τ |f| (symMat g *ᵥ x)
  simp only [damp, wf_symMat _ hP, ← Finset.mul_sum] at hlim
  --> hlim : L2Lim (gauss 1) (fun k => wf (p k)) fun x => rexp (-(τ * wf P x) / 2) * ∑ i, |f| (symMat i *ᵥ x)
  linear_combination kquad_kern_le hw hτ hV hB hF2 (hF ▸ hlim) (fun k => H _ (hp k)) + h3 +
    mul_le_mul_of_nonneg_left h4 (sub_nonneg.2 hlB)

theorem potPoly_ge (hL : 0 < L) (hJ : IsRoot L n J) : ∃ b, 0 ≤ b ∧ ∀ x, -b ≤ wf (potPoly L J) x := by
  simp only [wf_potPoly hL hJ, neg_le (b := _ * _), ← neg_mul]
  --> ⊢ ∃ b, 0 ≤ b ∧ ∀ (x : ZMod n → ℝ), -(L / (4 * ↑n)) * ∑ x_1, Problem.wick (circVar L n) (√(↑n / L) * (J *ᵥ x) x_1) ≤ b
  exact ⟨6 * (L / (4 * n)) * Fintype.card (ZMod n) * circVar L n ^ 2, by positivity,
    fun x => neg_mul_sum_wick_le (by positivity) _ _⟩

theorem isTraceKernel_pot (hW : IsSoft W) (hL : 0 < L) (hτ : 0 < τ) (hJ : IsRoot L n J) :
    IsTraceKernel (gauss 1) (kern (potPoly L J) (fun k => W (khat2 L n k)) τ) :=
  isTraceKernel_kern (fun _ => mul_pos hτ (soft_pos hW (khat2_nonneg ..))) <| by
    --> ⊢ cyc (gauss 1) (kern (potPoly L J) (fun k => W (khat2 L n k)) τ) 1 ≠ 0
    simpa using (cyc_eq_trotter (m := 1) hW hL hτ hJ).trans_ne (trotter_pos hW hL hτ).ne'

theorem le_log_trotter (hW : IsSoft W) (hL : 0 < L) (hT : 0 < T) (hJ : IsRoot L n J) {ψ : Fock (ZMod n)}
    (H : fip ψ (ham L n W J ψ) < E * fip ψ ψ) : ∀ᶠ m in atTop, -(T * E) ≤ log (trotter L W n T (m + 1)) := by
  have h0 := fip_self_pos (p := ψ) (by rintro rfl; /-> H : fip 0 ((ham L n W J) 0) < E * fip 0 0  ⊢ False -/ simp at H)
  --> h0 : 0 < fip ψ ψ
  have hw (k) := soft_pos hW (khat2_nonneg L n k)
  --> hw : ∀ (k : ℕ), 0 < W (khat2 L n k)
  obtain ⟨b, -, hV⟩ := potPoly_ge hL hJ
  --> b : ℝ;  hV : ∀ (x : ZMod n → ℝ), -b ≤ wf (potPoly L J) x
  rw [ham, pot_eq_wmul, LinearMap.add_apply, fip_add_right] at H
  --> H : fip ψ ((kin L n W) ψ) + fip ψ ((wmul (potPoly L J)) ψ) < E * fip ψ ψ
  filter_upwards [(tendsto_step hT).eventually (core_lower hV hw H)] with m hm
  --> m : ℕ
  --> hm : rexp (-(T / ↑(m + 1) * E)) * fip ψ ψ ≤ ouForm (decay n (fun k => W (khat2 L n k)) (T / ↑(m + 1))) (damp (potPoly L J) (T / ↑(m + 1)) (wf ψ)) (damp (potPoly L J) (T / ↑(m + 1)) (wf ψ))
  have hτ : 0 < T / (m + 1 : ℕ) := by positivity
  have := (isTraceKernel_pot hW hL hτ hJ).kquad_pow_le (memLp_tame (wf ψ)) (m + 1)
  --> this : kquad (gauss 1) (kern (potPoly L J) (fun k => W (khat2 L n k)) (T / ↑(m + 1))) (wf ψ) ^ (m + 1) ≤ cyc (gauss 1) (kern (potPoly L J) (fun k => W (khat2 L n k)) (T / ↑(m + 1))) (m + 1) * (∫ (x : ZMod n → ℝ), wf ψ x ^ 2 ∂gauss 1) ^ (m + 1)
  rw [cyc_eq_trotter hW hL hT hJ, integral_wf_sq, kquad_kern fun k => mul_pos hτ (hw k)] at this
  --> this : ouForm (decay n (fun k => W (khat2 L n k)) (T / ↑(m + 1))) (damp (potPoly L J) (T / ↑(m + 1)) (wf ψ)) (damp (potPoly L J) (T / ↑(m + 1)) (wf ψ)) ^ (m + 1) ≤ trotter L W n T (m + 1) * fip ψ ψ ^ (m + 1)
  grw [← hm, mul_pow, mul_le_mul_iff_left₀ (by positivity), ← exp_nat_mul, mul_neg, ← mul_assoc, mul_div_cancel₀ _ (by positivity)] at this
  --> this : rexp (-(T * E)) ≤ trotter L W n T (m + 1)
  exact (le_log_iff_exp_le (trotter_pos hW hL hT)).2 this

theorem log_trotter_le (hW : IsSoft W) (hL : 0 < L) (hT : 0 < T) (hJ : IsRoot L n J) (hE : E' < E)
    (H : ∀ χ, IsSym χ → E * fip χ χ ≤ fip χ (ham L n W J χ)) :
    ∀ᶠ m in atTop, log (trotter L W n (2 * T) (2 * m + 1 + 1)) ≤ -(T * E') + log (trotter L W n T (m + 1)) := by
  obtain ⟨b, hb, hV⟩ := potPoly_ge hL hJ
  --> b : ℝ;  hb : 0 ≤ b;  hV : ∀ (x : ZMod n → ℝ), -b ≤ wf (potPoly L J) x
  simp only [ham, pot_eq_wmul, LinearMap.add_apply, fip_add_right] at H
  --> H : ∀ (χ : Fock (ZMod n)), IsSym χ → E * fip χ χ ≤ fip χ ((kin L n W) χ) + fip χ ((wmul (potPoly L J)) χ)
  filter_upwards [(tendsto_step hT).eventually (core_upper (isHomogeneous_potPoly L J) hb hV (by norm_num)
    (fun k => soft_ge hW (khat2_nonneg L n k)) hE H)] with m hm
  --> m : ℕ
  --> hm : ∀ (p : Fock (ZMod n)), IsSym p → ∫ (x : ZMod n → ℝ), rexp (-(T / ↑(m + 1) * wf (potPoly L J) x)) * wf ((gamma (decay n (fun k => W (khat2 L n k)) (T / ↑(m + 1)))) p) x ^ 2 ∂gauss 1 ≤ rexp (-(T / ↑(m + 1) * E')) * fip p ((gamma (decay n (fun k => W (khat2 L n k)) (T / ↑(m + 1)))) p)
  have hτ : 0 < T / (m + 1 : ℕ) := by positivity
  have := cyc_kern_le (fun k => soft_pos hW (khat2_nonneg L n k)) hτ hV (exp_pos _) (isSym_potPoly hJ.shift L)
    (isTraceKernel_pot hW hL hτ hJ) hm (m + 1) (2 * m + 1 + 1) (by omega)
  --> this : cyc (gauss 1) (kern (potPoly L J) (fun k => W (khat2 L n k)) (T / ↑(m + 1))) (2 * m + 1 + 1) ≤ rexp (-(T / ↑(m + 1) * E')) ^ (2 * m + 1 + 1 - (m + 1)) * cyc (gauss 1) (kern (potPoly L J) (fun k => W (khat2 L n k)) (T / ↑(m + 1))) (m + 1)
  rw [cyc_eq_trotter hW hL hT hJ, show 2 * m + 1 + 1 - (m + 1) = m + 1 by omega, ← exp_nat_mul, mul_neg, ← mul_assoc,
    mul_div_cancel₀ _ (by positivity), show T / (m + 1 : ℕ) = 2 * T / (2 * m + 1 + 1 : ℕ) by push_cast; field_simp; /-> ⊢ ↑m * 2 + 1 + 1 = (↑m + 1) * 2 -/ ring,
    cyc_eq_trotter hW hL (by positivity) hJ] at this
  --> this : trotter L W n (2 * T) (2 * m + 1 + 1) ≤ rexp (-(T * E')) * trotter L W n T (m + 1)
  rwa [log_le_iff_le_exp (trotter_pos hW hL (by positivity)), exp_add, exp_log (trotter_pos hW hL hT)]

theorem le_logZ (hW : IsSoft W) (hL : 1 ≤ L) (hE : E < E')
    (H : ∃ᶠ n in atTop, ∃ J, IsRoot L (n + 1) J ∧ ∃ ψ, fip ψ (ham L (n + 1) W J ψ) < E * fip ψ ψ) :
    ∀ᶠ T in atTop, -(T * E') ≤ logZ L W T := by
  filter_upwards [eventually_gt_atTop 0, trotter_approx hW hL (sub_pos.2 hE)] with T hT h
  --> T : ℝ;  hT : 0 < T
  --> h : ∀ᶠ (n : ℕ) (m : ℕ) in atTop, |log (trotter L W (n + 1) T (m + 1)) - logZ L W T| ≤ (E' - E) * T
  obtain ⟨n, ⟨J, hJ, ψ, hψ⟩, hn⟩ := (H.and_eventually h).exists
  --> n : ℕ;  hn : ∀ᶠ (m : ℕ) in atTop, |log (trotter L W (n + 1) T (m + 1)) - logZ L W T| ≤ (E' - E) * T
  --> J : Matrix (ZMod (n + 1)) (ZMod (n + 1)) ℝ;  hJ : IsRoot L (n + 1) J;  ψ : Fock (ZMod (n + 1))
  --> hψ : fip ψ ((ham L (n + 1) W J) ψ) < E * fip ψ ψ
  obtain ⟨m, h1, h2⟩ := (hn.and (le_log_trotter hW (by positivity) hT hJ hψ)).exists
  --> m : ℕ;  h1 : |log (trotter L W (n + 1) T (m + 1)) - logZ L W T| ≤ (E' - E) * T
  --> h2 : -(T * E) ≤ log (trotter L W (n + 1) T (m + 1))
  linarith [le_of_abs_le h1]

theorem forLarge_eventually {P : (n : ℕ) → [NeZero n] → Prop} (h : ForLarge P) : ∀ᶠ n in atTop, P (n + 1) :=
  eventually_atTop.2 (h.imp fun _ h _ hn => h _ (by omega))

theorem logZ_le (hW : IsSoft W) (hL : 1 ≤ L) (hE : E' < E)
    (H : ∀ᶠ n in atTop, ∃ J, IsRoot L (n + 1) J ∧ ∀ χ, IsSym χ → E * fip χ χ ≤ fip χ (ham L (n + 1) W J χ)) :
    ∀ᶠ T in atTop, logZ L W (2 * T) ≤ -(T * E') + logZ L W T := by
  have := trotter_approx hW hL (ε := (E - E') / 4) (by linarith)
  --> this : ∀ᶠ (T : ℝ) in atTop, ∀ᶠ (n : ℕ) (m : ℕ) in atTop, |log (trotter L W (n + 1) T (m + 1)) - logZ L W T| ≤ (E - E') / 4 * T
  filter_upwards [eventually_gt_atTop 0, this, (tendsto_id.const_mul_atTop two_pos).eventually this] with T hT h h'
  --> T : ℝ;  hT : 0 < T
  --> h : ∀ᶠ (n : ℕ) (m : ℕ) in atTop, |log (trotter L W (n + 1) T (m + 1)) - logZ L W T| ≤ (E - E') / 4 * T
  --> h' : ∀ᶠ (n : ℕ) (m : ℕ) in atTop, |log (trotter L W (n + 1) (2 * id T) (m + 1)) - logZ L W (2 * id T)| ≤ (E - E') / 4 * (2 * id T)
  obtain ⟨n, ⟨J, hJ, hχ⟩, hn, hn'⟩ := (H.and (h.and h')).exists
  --> n : ℕ;  J : Matrix (ZMod (n + 1)) (ZMod (n + 1)) ℝ;  hJ : IsRoot L (n + 1) J
  --> hχ : ∀ (χ : Fock (ZMod (n + 1))), IsSym χ → E * fip χ χ ≤ fip χ ((ham L (n + 1) W J) χ)
  --> hn : ∀ᶠ (m : ℕ) in atTop, |log (trotter L W (n + 1) T (m + 1)) - logZ L W T| ≤ (E - E') / 4 * T
  --> hn' : ∀ᶠ (m : ℕ) in atTop, |log (trotter L W (n + 1) (2 * id T) (m + 1)) - logZ L W (2 * id T)| ≤ (E - E') / 4 * (2 * id T)
  have : Tendsto (2 * · + 1) atTop (atTop (α := ℕ)) := tendsto_atTop_mono (fun m => by simp; omega) tendsto_id
  obtain ⟨m, ⟨h1, h2⟩, h3⟩ := ((hn.and (this.eventually hn')).and
    (log_trotter_le (E' := E - (E - E') / 4) hW (by positivity) hT hJ (by linarith) hχ)).exists
  --> m : ℕ
  --> h3 : log (trotter L W (n + 1) (2 * T) (2 * m + 1 + 1)) ≤ -(T * (E - (E - E') / 4)) + log (trotter L W (n + 1) T (m + 1))
  --> h1 : |log (trotter L W (n + 1) T (m + 1)) - logZ L W T| ≤ (E - E') / 4 * T
  --> h2 : |log (trotter L W (n + 1) (2 * id T) (2 * m + 1 + 1)) - logZ L W (2 * id T)| ≤ (E - E') / 4 * (2 * id T)
  dsimp only [id] at h2
  --> h2 : |log (trotter L W (n + 1) (2 * T) (2 * m + 1 + 1)) - logZ L W (2 * T)| ≤ (E - E') / 4 * (2 * T)
  linarith [le_of_abs_le h1, neg_le_of_abs_le h2]

theorem isSoft_disp : IsSoft disp :=
  ⟨by unfold disp; fun_prop, fun u hu => by linarith [one_le_disp hu], fun _ _ => le_rfl⟩

theorem logZ_disp : log (contZ (L * T) (1 / 4) (freeSymb L T)) = logZ L disp T := by
  rw [logZ]
  --> ⊢ log (contZ (L * T) (1 / 4) (freeSymb L T)) = log (contZ (L * T) (1 / 4) (softSymb L T disp))
  congr! 2
  --> ⊢ freeSymb L T = softSymb L T disp
  ext i j
  --> i j : ℕ  ⊢ freeSymb L T i j = softSymb L T disp i j
  have h := mom2_nonneg L i
  --> h : 0 ≤ mom2 L i
  rw [softSymb, div_self (soft_pos isSoft_disp h).ne', disp, sq_sqrt (by positivity), add_comm, freeSymb]

theorem le_logZ_of_hasTrial (hL : 1 ≤ L) (hE : E < E') (h : HasTrial L E) :
    ∀ᶠ T : ℕ in atTop, -E' ≤ logZ L disp T / (L * T) := by
  obtain ⟨e, h1, h2⟩ := exists_between (mul_lt_mul_of_pos_right hE (one_pos.trans_le hL))
  --> e : ℝ;  h1 : E * L < e;  h2 : e < E' * L
  filter_upwards [eventually_gt_atTop 0, (le_logZ isSoft_disp hL h2 ((forLarge_eventually h).frequently.mono
    fun n ⟨J, hJ, ψ, h0, h⟩ => ⟨J, hJ, ψ, h.trans_lt (mul_lt_mul_of_pos_right h1 (fip_self_pos h0))⟩)).natCast_atTop] with T hT h
  --> T : ℕ;  hT : 0 < T;  h : -(↑T * (E' * L)) ≤ logZ L disp ↑T
  exact (le_div_iff₀ (by positivity)).2 (by linarith)

end Phi.Fk
end

section -- Tm.Bose
/-! The lattice dispersion relation, and the thermal corrections to the free covariance. -/

namespace Phi.Tm
open Real Gauss
noncomputable section

variable {a : ℝ} {n m n' m' : ℕ} [NeZero n] [NeZero m] [NeZero n'] [NeZero m']

/-- The energy of the mode `k`, in lattice units. -/
def eps (a : ℝ) (n k : ℕ) : ℝ := arcosh (1 + (a ^ 2 / 2 + 2 * sin (π * k / n) ^ 2))

/-- The mean number of particles. -/
def bose (a : ℝ) (n m : ℕ) [NeZero n] : ℝ := ∑ k : ZMod n, 1 / (exp (m * eps a n (zabs k)) - 1)

def latSymb (L T : ℝ) (n m i j : ℕ) : ℝ := 1 / (1 + khat2 L n i + khat2 T m j)

def latVar (a : ℝ) (n m : ℕ) [NeZero n] [NeZero m] : ℝ := torusVar n m (a * n * (a * m)) (latSymb (a * n) (a * m) n m)

lemma latSymb_pos (L T : ℝ) (n m i j : ℕ) : 0 < latSymb L T n m i j := by unfold latSymb khat2; /-> ⊢ 0 < 1 / (1 + (2 * ↑n / L * sin (π * ↑i / ↑n)) ^ 2 + (2 * ↑m / T * sin (π * ↑j / ↑m)) ^ 2) -/ positivity

lemma latSymb_le_one (L T : ℝ) (n m i j : ℕ) : latSymb L T n m i j ≤ 1 := by
  apply div_le_one_of_le₀ <;> linarith [khat2_nonneg L n i, khat2_nonneg T m j]

lemma latSymb_comm (L T : ℝ) (n m i j : ℕ) : latSymb L T n m i j = latSymb T L m n j i := by
  rw [latSymb, add_right_comm, latSymb]

lemma cosh_eps (a : ℝ) (n k : ℕ) : cosh (eps a n k) = 1 + (a ^ 2 / 2 + 2 * sin (π * k / n) ^ 2) :=
  cosh_arcosh (le_add_of_nonneg_right (by positivity))

lemma eps_pos (ha : 0 < a) (n k : ℕ) : 0 < eps a n k := arcosh_pos (lt_add_of_pos_right _ (by positivity))

lemma exp_eps_pos (ha : 0 < a) (m n k : ℕ) [NeZero m] : 0 < exp (m * eps a n k) - 1 :=
  sub_pos.2 (one_lt_exp_iff.2 (mul_pos (Nat.cast_pos.2 (NeZero.pos m)) (eps_pos ha n k)))

lemma le_sinh_eps (ha : 0 < a) (n k : ℕ) : a ≤ sinh (eps a n k) := by
  refine le_of_sq_le_sq ?_ (sinh_nonneg_iff.2 (eps_pos ha n k).le)
  --> ⊢ a ^ 2 ≤ sinh (eps a n k) ^ 2
  rw [sinh_sq, cosh_eps]
  --> ⊢ a ^ 2 ≤ (1 + (a ^ 2 / 2 + 2 * sin (π * ↑k / ↑n) ^ 2)) ^ 2 - 1
  linarith [sq_nonneg (a ^ 2 / 2 + 2 * sin (π * k / n) ^ 2), sq_nonneg (sin (π * k / n))]

lemma symb_eq_cosh (ha : 0 < a) (i j : ℕ) :
    a ^ 2 * (1 + khat2 (a * n) n i + khat2 (a * m) m j) = 2 * cosh (eps a n i) - 2 * cos (2 * π * j / m) := by
  have := NeZero.ne (n : ℝ)
  --> this : ↑n ≠ 0
  have := NeZero.ne (m : ℝ)
  --> this : ↑m ≠ 0
  rw [cosh_eps, khat2_eq_cos _ m, khat2]
  --> ⊢ a ^ 2 * (1 + (2 * ↑n / (a * ↑n) * sin (π * ↑i / ↑n)) ^ 2 + (↑m / (a * ↑m)) ^ 2 * (2 - 2 * cos (2 * π * ↑j / ↑m))) = 2 * (1 + (a ^ 2 / 2 + 2 * sin (π * ↑i / ↑n) ^ 2)) - 2 * cos (2 * π * ↑j / ↑m)
  field_simp
  --> ⊢ a ^ 2 + 2 ^ 2 * sin (π * ↑i / ↑n) ^ 2 + 2 * (1 - cos (2 * π * ↑j / ↑m)) = 2 + (a ^ 2 + 2 ^ 2 * sin (π * ↑i / ↑n) ^ 2) - 2 * cos (2 * π * ↑j / ↑m)
  ring

lemma cosh_linear_le {α β θ : ℝ} (ha : 0 < a) (ha1 : a ≤ 0.0005) (hθ : 0 ≤ θ) (hθ1 : θ ≤ π / 2)
    (h : 0 ≤ α ∧ α ≤ 1 ∧ 0 ≤ β ∧ β ≤ 0.88 ∧ α ^ 2 + β ^ 2 / 4 ≤ 0.99) :
    cosh (α * a + β * θ) ≤ 1 + (a ^ 2 / 2 + 2 * sin θ ^ 2) := by
  obtain ⟨hα, hα1, hβ, hβ1, h⟩ := h
  --> hα : 0 ≤ α;  hα1 : α ≤ 1;  hβ : 0 ≤ β;  hβ1 : β ≤ 0.88;  h : α ^ 2 + β ^ 2 / 4 ≤ 0.99
  have key (y b : ℝ) (h1 : (α * a + β * θ) ^ 2 / 2 ≤ y) (h2 : y ≤ b) (h3 : b ≤ 1) :
      cosh (α * a + β * θ) ≤ 1 + y + b * y := by
    have h0 : 0 ≤ y := le_trans (by positivity) h1
    have := le_of_abs_le (abs_exp_sub_one_sub_id_le ((abs_of_nonneg h0).trans_le (h2.trans h3)))
    --> this : rexp y - 1 - y ≤ y ^ 2
    linarith only [this, (cosh_le_exp_half_sq _).trans (exp_le_exp.2 h1), mul_le_mul_of_nonneg_left h2 h0]
  obtain hs | hs := le_total θ 0.05
  --> hs : θ ≤ 5e-2
  · have h1 := pow_le_pow_left₀ hθ hs 2
    --> h1 : θ ^ 2 ≤ 5e-2 ^ 2
    have h2 : 0.999 * θ ≤ sin θ := by linarith only [sin_ge_sub_cube hθ, mul_le_mul_of_nonneg_left h1 hθ, hθ]
    refine (key (0.99 * (a ^ 2 / 2 + 2 * θ ^ 2)) 0.005 ?_ ?_ (by norm_num)).trans ?_
    --> ⊢ (α * a + β * θ) ^ 2 / 2 ≤ 0.99 * (a ^ 2 / 2 + 2 * θ ^ 2)
    · grw [← h]; /-> ⊢ (α * a + β * θ) ^ 2 / 2 ≤ (α ^ 2 + β ^ 2 / 4) * (a ^ 2 / 2 + 2 * θ ^ 2) -/ linarith only [sq_nonneg (2 * α * θ - β * a / 2)]
    --> ⊢ 0.99 * (a ^ 2 / 2 + 2 * θ ^ 2) ≤ 5e-3
    · linarith only [h1, pow_le_pow_left₀ ha.le ha1 2]
    --> ⊢ 1 + 0.99 * (a ^ 2 / 2 + 2 * θ ^ 2) + 5e-3 * (0.99 * (a ^ 2 / 2 + 2 * θ ^ 2)) ≤ 1 + (a ^ 2 / 2 + 2 * sin θ ^ 2)
    · linarith only [pow_le_pow_left₀ (by positivity) h2 2, sq_nonneg a, sq_nonneg θ]
  --> hs : 5e-2 ≤ θ
  · have h1 : α * a + β * θ ≤ 0.89 * θ := by grw [hα1, hβ1]; /-> ⊢ 1 * a + 0.88 * θ ≤ 0.89 * θ -/ linarith
    have h2 : 0.634 * θ ≤ sin θ := by grw [← mul_le_sin hθ hθ1, pi_lt_d2]; /-> ⊢ 0.634 * θ ≤ 2 / 3.15 * θ -/ linarith only [hθ]
    refine (key (0.4 * θ ^ 2) 1 ?_ ?_ le_rfl).trans ?_
    --> ⊢ (α * a + β * θ) ^ 2 / 2 ≤ 0.4 * θ ^ 2
    · grw [h1]; /-> ⊢ (0.89 * θ) ^ 2 / 2 ≤ 0.4 * θ ^ 2 -/ linarith only [sq_nonneg θ]
    --> ⊢ 0.4 * θ ^ 2 ≤ 1
    · grw [hθ1, pi_lt_d2]; /-> ⊢ 0.4 * (3.15 / 2) ^ 2 ≤ 1 -/ norm_num
    --> ⊢ 1 + 0.4 * θ ^ 2 + 1 * (0.4 * θ ^ 2) ≤ 1 + (a ^ 2 / 2 + 2 * sin θ ^ 2)
    · linarith only [pow_le_pow_left₀ (by positivity) h2 2, sq_nonneg a, sq_nonneg θ]

lemma le_eps (ha : 0 < a) (ha1 : a ≤ 0.0005) {k : ℕ} (hk : 2 * k ≤ n) (α β : ℝ)
    (h : 0 ≤ α ∧ α ≤ 1 ∧ 0 ≤ β ∧ β ≤ 0.88 ∧ α ^ 2 + β ^ 2 / 4 ≤ 0.99) : α * a + β * (π * k / n) ≤ eps a n k := by
  have hk' : (k / n : ℝ) ≤ 1 / 2 := by
    rw [div_le_div_iff₀ (Nat.cast_pos.2 (NeZero.pos n)) two_pos]; norm_cast; /-> ⊢ k * 2 ≤ 1 * n -/ omega
  have := cosh_linear_le (θ := π * k / n) ha ha1 (by positivity) (by grw [mul_div_assoc, hk', mul_one_div]) h
  --> this : cosh (α * a + β * (π * ↑k / ↑n)) ≤ 1 + (a ^ 2 / 2 + 2 * sin (π * ↑k / ↑n) ^ 2)
  rw [← cosh_eps, cosh_le_cosh, abs_of_pos (eps_pos ha n k)] at this
  --> this : |α * a + β * (π * ↑k / ↑n)| ≤ eps a n k
  exact le_of_abs_le this

lemma le_exp_nat_add (k : ℕ) {x y : ℝ} (h : k ≤ x ∧ y ≤ 2.718 ^ k * (1 + (x - k) + (x - k) ^ 2 / 2)) : y ≤ exp x := by
  have h0 := sub_nonneg.2 h.1
  --> h0 : 0 ≤ x - ↑k
  have : 2.718 ≤ exp 1 := by linarith [exp_one_gt_d9]
  grw [h.2, quadratic_le_exp_of_nonneg h0, this, ← exp_nat_mul, ← exp_add]
  --> ⊢ rexp (↑k * 1 + (x - ↑k)) ≤ rexp x
  simp

lemma geom_exp_le {y z : ℝ} (hz : 0 < z) (h : 1 + z ≤ exp y) (K : ℕ) :
    ∑ i ∈ Finset.range K, (exp y)⁻¹ ^ (i + 1) ≤ 1 / z := by
  induction K with
  --> ⊢ ∑ i ∈ Finset.range 0, (rexp y)⁻¹ ^ (i + 1) ≤ 1 / z
  | zero => simp [hz.le]
  | succ K ih =>
    --> ih : ∑ i ∈ Finset.range K, (rexp y)⁻¹ ^ (i + 1) ≤ 1 / z
    --> ⊢ ∑ i ∈ Finset.range (K + 1), (rexp y)⁻¹ ^ (i + 1) ≤ 1 / z
    simp only [Finset.sum_range_succ', pow_succ _ (_ + 1), ← Finset.sum_mul]
    --> ⊢ (∑ i ∈ Finset.range K, (rexp y)⁻¹ ^ (i + 1)) * (rexp y)⁻¹ + (rexp y)⁻¹ ^ (0 + 1) ≤ 1 / z
    grw [ih, ← h]
    --> ⊢ 1 / z * (1 + z)⁻¹ + (1 + z)⁻¹ ^ (0 + 1) ≤ 1 / z
    exact le_of_eq (by rw [pow_one]; /-> ⊢ 1 / z * (1 + z)⁻¹ + (1 + z)⁻¹ = 1 / z -/ field_simp)

lemma bose_le (ha : 0 < a) (ha1 : a ≤ 0.0005) (hm : 5 ≤ a * m) {z : ℝ} (hz : 0 < z)
    (h : 1 + z ≤ exp (2.76 * (m / n))) :
    bose a n m ≤ 1.008 / exp (0.99 * (a * m)) + 2 * (1.008 / exp (0.89 * (a * m)) * (1 / z)) := by
  have key {k : ℕ} (hk : 2 * k ≤ n) {x : ℝ} (hx : x ≤ eps a n k) :
      1 / (exp (m * eps a n k) - 1) ≤ 1.008 / exp (m * x) := by
    have : 126 ≤ exp (m * eps a n k) := (le_exp_nat_add 4 (x := 4.95) (by norm_num)).trans <| exp_le_exp.2 <| by
      --> ⊢ 4.95 ≤ ↑m * eps a n k
      grw [← le_eps ha ha1 hk 0.99 0 (by norm_num)]; /-> ⊢ 4.95 ≤ ↑m * (0.99 * a + 0 * (π * ↑k / ↑n)) -/ linarith
    rw [div_le_div_iff₀ (by linarith) (exp_pos _)]
    --> ⊢ 1 * rexp (↑m * x) ≤ 1.008 * (rexp (↑m * eps a n k) - 1)
    grw [hx]; /-> ⊢ 1 * rexp (↑m * eps a n k) ≤ 1.008 * (rexp (↑m * eps a n k) - 1) -/ linarith
  refine (sum_zabs_le (f := fun k => 1 / (exp (m * eps a n k) - 1)) fun K hK => ?_).trans (add_le_add ?_ le_rfl)
  --> K : ℕ;  hK : 2 * K ≤ n
  --> ⊢ ∑ i ∈ Finset.range K, 1 / (rexp (↑m * eps a n (i + 1)) - 1) ≤ 1.008 / rexp (0.89 * (a * ↑m)) * (1 / z)
  · grw [← geom_exp_le hz h K, Finset.mul_sum]
    --> ⊢ … ≤ ∑ i ∈ Finset.range K, 1.008 / rexp (0.89 * (a * ↑m)) * (rexp (2.76 * (↑m / ↑n)))⁻¹ ^ (i + 1)
    refine Finset.sum_le_sum fun i hi => ?_
    --> i : ℕ;  hi : i ∈ Finset.range K
    --> ⊢ 1 / (rexp (↑m * eps a n (i + 1)) - 1) ≤ 1.008 / rexp (0.89 * (a * ↑m)) * (rexp (2.76 * (↑m / ↑n)))⁻¹ ^ (i + 1)
    have hk : 2 * (i + 1) ≤ n := by have := Finset.mem_range.1 hi; /-> this : i < K -/ omega
    refine (key hk (le_eps ha ha1 hk 0.89 0.88 (by norm_num))).trans ?_
    --> ⊢ 1.008 / rexp (↑m * (0.89 * a + 0.88 * (π * ↑(i + 1) / ↑n))) ≤ …
    rw [inv_pow, ← div_eq_mul_inv, div_div, ← exp_nat_mul, ← exp_add]
    --> ⊢ … ≤ 1.008 / rexp (0.89 * (a * ↑m) + ↑(i + 1) * (2.76 * (↑m / ↑n)))
    gcongr _ / exp ?_
    --> ⊢ 0.89 * (a * ↑m) + ↑(i + 1) * (2.76 * (↑m / ↑n)) ≤ ↑m * (0.89 * a + 0.88 * (π * ↑(i + 1) / ↑n))
    grw [← pi_gt_d2, show (2.76 : ℝ) ≤ 0.88 * 3.14 by norm_num]
    --> ⊢ 0.89 * (a * ↑m) + ↑(i + 1) * (0.88 * 3.14 * (↑m / ↑n)) ≤ ↑m * (0.89 * a + 0.88 * (3.14 * ↑(i + 1) / ↑n))
    exact le_of_eq (by ring)
  --> ⊢ 1 / (rexp (↑m * eps a n 0) - 1) ≤ 1.008 / rexp (0.99 * (a * ↑m))
  · exact (key (k := 0) (by omega) (le_eps ha ha1 (by omega) 0.99 0 (by norm_num))).trans_eq (by congr 2; /-> ⊢ ↑m * (0.99 * a + 0 * (π * ↑0 / ↑n)) = 0.99 * (a * ↑m) -/ ring)

lemma bose_small (ha : 0 < a) (ha1 : a ≤ 0.0005) (hm : a * m = 5) : bose a (2 * m) m ≤ 0.01581 := by
  have := NeZero.ne (m : ℝ)
  --> this : ↑m ≠ 0
  have e : (m / (2 * m : ℕ) : ℝ) = 1 / 2 := by push_cast; /-> ⊢ ↑m / (2 * ↑m) = 1 / 2 -/ field_simp
  grw [bose_le (z := 2.94) ha ha1 hm.ge (by norm_num) (le_exp_nat_add 1 (by rw [e]; norm_num)), hm,
    ← le_exp_nat_add 4 (x := 0.99 * 5) (y := 131) (by norm_num),
    ← le_exp_nat_add 4 (x := 0.89 * 5) (y := 84.6) (by norm_num)]
  --> ⊢ 1.008 / 131 + 2 * (1.008 / 84.6 * (1 / 2.94)) ≤ 1581e-5
  norm_num

lemma bose_large (ha : 0 < a) (ha1 : a ≤ 0.0005) (hn : 5 ≤ a * n) {T E : ℝ} (hT : 5 ≤ T) (hm : T ≤ a * m)
    (hE0 : 0 < E) (hE : E ≤ exp (0.89 * T)) : bose a n m / (a * n) ≤ 0.4 / E := by
  have hn0 : (0 : ℝ) < n := Nat.cast_pos.2 (NeZero.pos n)
  have hm0 : (0 : ℝ) < m := Nat.cast_pos.2 (NeZero.pos m)
  have h1 : E ≤ exp (0.89 * (a * m)) := by grw [hE, hm]
  have h2 : E ≤ exp (0.99 * (a * m)) := hE.trans (exp_le_exp.2 (by linarith))
  grw [bose_le (z := 2.76 * (m / n)) ha ha1 (hT.trans hm) (by positivity) ((add_comm _ _).trans_le (add_one_le_exp _)),
    ← h1, ← h2]
  --> ⊢ (1.008 / E + 2 * (1.008 / E * (1 / (2.76 * (↑m / ↑n))))) / (a * ↑n) ≤ 0.4 / E
  calc _ = (1.008 / (a * n) + 2 * 1.008 / 2.76 / (a * m)) / E := by field_simp
    _ ≤ _ := by gcongr; grw [← hn, ← hm, ← hT]; /-> ⊢ 1.008 / 5 + 2 * 1.008 / 2.76 / 5 ≤ 0.4 -/ norm_num

lemma sum_latSymb (ha : 0 < a) (i : ℕ) : ∑ j : ZMod m, latSymb (a * n) (a * m) n m i (zabs j) =
    a * m * (a / sinh (eps a n i) * (1 / 2 + 1 / (exp (m * eps a n i) - 1))) := by
  have hs := ha.trans_le (le_sinh_eps ha n i)
  --> hs : 0 < sinh (eps a n i)
  have e (j : ℕ) : latSymb (a * n) (a * m) n m i j =
      a ^ 2 / (2 * sinh (eps a n i)) * (sinh (eps a n i) / (cosh (eps a n i) - cos (2 * π * j / m))) := by
    rw [latSymb, ← mul_div_mul_left _ _ (sq_pos_of_pos ha).ne', symb_eq_cosh ha, ← mul_sub]
    --> ⊢ a ^ 2 * 1 / (2 * …) = a ^ 2 / (2 * sinh (eps a n i)) * (sinh (eps a n i) / (cosh (eps a n i) - cos (2 * π * ↑j / ↑m)))
    field_simp
  simp only [e, ← Finset.mul_sum, sum_inv_cosh_sub_cos m (eps_pos ha n i)]
  --> ⊢ a ^ 2 / (2 * sinh (eps a n i)) * (↑m * (1 + 2 / (rexp (↑m * eps a n i) - 1))) = …
  ring

lemma sum_latSymb_zero_le (ha : 0 < a) (ha1 : a ≤ 0.0005) (hm : 5 ≤ a * m) :
    ∑ j : ZMod m, 1 / (1 + khat2 (a * m) m (zabs j)) ≤ 0.51 * (a * m) := by
  have hs := le_sinh_eps ha m 0
  --> hs : a ≤ sinh (eps a m 0)
  have : 126 ≤ exp (m * eps a m 0) := (le_exp_nat_add 4 (x := 4.95) (by norm_num)).trans <| exp_le_exp.2 <| by
    --> ⊢ 4.95 ≤ ↑m * eps a m 0
    grw [← le_eps ha ha1 (by omega) 0.99 0 (by norm_num)]; /-> ⊢ 4.95 ≤ ↑m * (0.99 * a + 0 * (π * ↑0 / ↑m)) -/ linarith
  have h0 := exp_eps_pos ha m m 0
  --> h0 : 0 < rexp (↑m * eps a m 0) - 1
  calc _ = ∑ j : ZMod m, latSymb (a * m) (a * m) m m 0 (zabs j) := by simp [latSymb, khat2]
    _ ≤ a * m * (a / a * (1 / 2 + 1 / (126 - 1))) := by rw [sum_latSymb ha]; /-> ⊢ a * ↑m * (a / sinh (eps a m 0) * (1 / 2 + 1 / (rexp (↑m * eps a m 0) - 1))) ≤ … -/ gcongr
    _ ≤ _ := by rw [div_self ha.ne']; /-> ⊢ a * ↑m * (1 * (1 / 2 + 1 / (126 - 1))) ≤ 0.51 * (a * ↑m) -/ linarith

lemma sum_latSymb_sq_le (ha : 0 < a) (ha1 : a ≤ 0.0005) (hn : 5 ≤ a * n) (hm : 5 ≤ a * m) :
    ∑ p : ZMod n × ZMod m, latSymb (a * n) (a * m) n m (zabs p.1) (zabs p.2) ^ 2 ≤ 0.2601 * (a * n * (a * m)) := by
  refine le_trans ?_ ((mul_le_mul (sum_latSymb_zero_le ha ha1 hn) (sum_latSymb_zero_le ha ha1 hm)
    (by unfold khat2; positivity) (by positivity)).trans_eq (by ring))
  --> ⊢ … ≤ (∑ j, 1 / (1 + khat2 (a * ↑n) n (zabs j))) * ∑ j, 1 / (1 + khat2 (a * ↑m) m (zabs j))
  rw [Finset.sum_mul_sum, Fintype.sum_prod_type]
  --> ⊢ ∑ x, ∑ y, latSymb (a * ↑n) (a * ↑m) n m (zabs (x, y).1) (zabs (x, y).2) ^ 2 ≤ ∑ i, ∑ j, 1 / (1 + khat2 (a * ↑n) n (zabs i)) * (1 / (1 + khat2 (a * ↑m) m (zabs j)))
  gcongr with i _ j
  --> i : ZMod n;  a✝¹ : i ∈ Finset.univ;  j : ZMod m;  a✝ : j ∈ Finset.univ
  --> ⊢ latSymb (a * ↑n) (a * ↑m) n m (zabs (i, j).1) (zabs (i, j).2) ^ 2 ≤ …
  have h1 := khat2_nonneg (a * n) n (zabs i)
  --> h1 : 0 ≤ khat2 (a * ↑n) n (zabs i)
  have h2 := khat2_nonneg (a * m) m (zabs j)
  --> h2 : 0 ≤ khat2 (a * ↑m) m (zabs j)
  rw [latSymb, one_div_pow, one_div_mul_one_div]
  --> ⊢ 1 / (1 + khat2 (a * ↑n) n (zabs (i, j).1) + khat2 (a * ↑m) m (zabs (i, j).2)) ^ 2 ≤ 1 / ((1 + khat2 (a * ↑n) n (zabs i)) * (1 + khat2 (a * ↑m) m (zabs j)))
  generalize khat2 (a * n) n (zabs i) = x, khat2 (a * m) m (zabs j) = y at h1 h2 ⊢
  --> x y : ℝ;  h1 : 0 ≤ x;  h2 : 0 ≤ y  ⊢ 1 / (1 + x + y) ^ 2 ≤ 1 / ((1 + x) * (1 + y))
  gcongr
  --> ⊢ (1 + x) * (1 + y) ≤ (1 + x + y) ^ 2
  linarith only [h1, h2, mul_nonneg h1 h2, sq_nonneg x, sq_nonneg y]

lemma latVar_comm : latVar a n m = latVar a m n := by
  simp only [latVar, torusVar, latSymb_comm (a * n), mul_comm (a * n)]
  --> ⊢ (∑ x, latSymb (a * ↑m) (a * ↑n) m n (zabs x.2) (zabs x.1)) / (a * ↑m * (a * ↑n)) = (∑ p, latSymb (a * ↑m) (a * ↑n) m n (zabs p.1) (zabs p.2)) / (a * ↑m * (a * ↑n))
  rw [Fintype.sum_prod_type, Fintype.sum_prod_type_right]

lemma latVar_eq (ha : 0 < a) : latVar a n m =
    (∑ k : ZMod n, a / sinh (eps a n (zabs k)) * (1 / 2 + 1 / (exp (m * eps a n (zabs k)) - 1))) / (a * n) := by
  simp only [latVar, torusVar, Fintype.sum_prod_type, sum_latSymb ha, ← Finset.mul_sum]
  --> ⊢ (a * ↑m * ∑ i, a / sinh (eps a n (zabs i)) * (1 / 2 + 1 / (rexp (↑m * eps a n (zabs i)) - 1))) / (a * ↑n * (a * ↑m)) = (∑ i, a / sinh (eps a n (zabs i)) * (1 / 2 + 1 / (rexp (↑m * eps a n (zabs i)) - 1))) / (a * ↑n)
  rw [mul_comm, mul_div_mul_right _ _ (mul_ne_zero ha.ne' (NeZero.ne _))]

lemma latVar_sub_right (ha : 0 < a) (h : m ≤ m') :
    0 ≤ latVar a n m - latVar a n m' ∧ latVar a n m - latVar a n m' ≤ bose a n m / (a * n) := by
  simp only [latVar_eq ha, ← sub_div, ← Finset.sum_sub_distrib, ← mul_sub, add_sub_add_left_eq_sub, bose]
  --> ⊢ 0 ≤ (∑ x, a / sinh (eps a n (zabs x)) * (1 / (rexp (↑m * eps a n (zabs x)) - 1) - 1 / (rexp (↑m' * eps a n (zabs x)) - 1))) / (a * ↑n) ∧ (∑ x, a / sinh (eps a n (zabs x)) * (1 / (rexp (↑m * eps a n (zabs x)) - 1) - 1 / (rexp (↑m' * eps a n (zabs x)) - 1))) / (a * ↑n) ≤ (∑ k, 1 / (rexp (↑m * eps a n (zabs k)) - 1)) / (a * ↑n)
  have hs (k) := ha.trans_le (le_sinh_eps ha n k)
  --> hs : ∀ (k : ℕ), 0 < sinh (eps a n k)
  have h1 (k) : 0 ≤ 1 / (exp (m * eps a n k) - 1) - 1 / (exp (m' * eps a n k) - 1) := by
    have := eps_pos ha n k
    --> this : 0 < eps a n k
    have := exp_eps_pos ha m n k
    --> this : 0 < rexp (↑m * eps a n k) - 1
    rw [sub_nonneg]; /-> ⊢ 1 / (rexp (↑m' * eps a n k) - 1) ≤ 1 / (rexp (↑m * eps a n k) - 1) -/ gcongr
  refine ⟨div_nonneg (Finset.sum_nonneg fun k _ => mul_nonneg (div_pos ha (hs _)).le (h1 _)) (by positivity), ?_⟩
  --> ⊢ (∑ x, a / sinh (eps a n (zabs x)) * (1 / (rexp (↑m * eps a n (zabs x)) - 1) - 1 / (rexp (↑m' * eps a n (zabs x)) - 1))) / (a * ↑n) ≤ (∑ k, 1 / (rexp (↑m * eps a n (zabs k)) - 1)) / (a * ↑n)
  gcongr with k
  --> k : ZMod n;  a✝ : k ∈ Finset.univ
  --> ⊢ a / sinh (eps a n (zabs k)) * (… - 1 / (rexp (↑m' * eps a n (zabs k)) - 1)) ≤ 1 / (rexp (↑m * eps a n (zabs k)) - 1)
  exact (mul_le_of_le_one_left (h1 _) (div_le_one_of_le₀ (le_sinh_eps ha _ _) (hs _).le)).trans
    (sub_le_self _ (one_div_pos.2 (exp_eps_pos ha _ _ _)).le)

lemma latVar_sub (ha : 0 < a) (hn : n ≤ n') (hm : m ≤ m') : 0 ≤ latVar a n m - latVar a n' m' ∧
    latVar a n m - latVar a n' m' ≤ bose a n m / (a * n) + bose a m' n / (a * m') := by
  have h1 := latVar_sub_right (n := n) ha hm
  --> h1 : 0 ≤ latVar a n m - latVar a n m' ∧ latVar a n m - latVar a n m' ≤ bose a n m / (a * ↑n)
  have h2 := latVar_sub_right (n := m') ha hn
  --> h2 : 0 ≤ latVar a m' n - latVar a m' n' ∧ latVar a m' n - latVar a m' n' ≤ bose a m' n / (a * ↑m')
  simp only [latVar_comm (n := m')] at h2
  --> h2 : 0 ≤ latVar a n m' - latVar a n' m' ∧ latVar a n m' - latVar a n' m' ≤ bose a m' n / (a * ↑m')
  constructor <;> linarith

end
end Phi.Tm
end

section -- Tm.Double
/-! Finite-size errors square when a reflection-positive torus is doubled. -/

namespace Phi.Tm
open Real

/-- `f n m` is the pressure per site of a model on the `n × m` torus with positive transfer operators. -/
structure IsRP (f : ℕ → ℕ → ℝ) : Prop where
  symm : ∀ n m, f n m = f m n
  spec : ∀ n, 0 < n → ∃ (ι : Type) (l : ι → ℝ), (∀ i, 0 ≤ l i) ∧
    ∀ m, 0 < m → HasSum (fun i => l i ^ m) (exp (n * m * f n m))

def defect (f : ℕ → ℕ → ℝ) (n m : ℕ) : ℝ := 2 * n * m * (f n m - f n (2 * m))

lemma power_sums {ι : Type} {p : ι → ℝ} (hp : ∀ i, 0 ≤ p i) {A B C : ℝ} (hA : HasSum p A)
    (hB : HasSum (p · ^ 2) B) (hC : HasSum (p · ^ 4) C) : 2 * (B ^ 2 - C) ≤ (A ^ 2 - B) ^ 2 := by
  refine le_of_tendsto_of_tendsto' (((Filter.Tendsto.pow hB 2).sub hC).const_mul 2)
    (((Filter.Tendsto.pow hA 2).sub hB).pow 2) fun s => ?_
  --> s : Finset ι
  --> ⊢ 2 * ((∑ b ∈ s, (fun x => p x ^ 2) b) ^ 2 - ∑ b ∈ s, (fun x => p x ^ 4) b) ≤ ((∑ b ∈ s, p b) ^ 2 - ∑ b ∈ s, (fun x => p x ^ 2) b) ^ 2
  induction s using Finset.cons_induction with
  --> ⊢ 2 * ((∑ b ∈ ∅, (fun x => p x ^ 2) b) ^ 2 - ∑ b ∈ ∅, (fun x => p x ^ 4) b) ≤ ((∑ b ∈ ∅, p b) ^ 2 - ∑ b ∈ ∅, (fun x => p x ^ 2) b) ^ 2
  | empty => simp
  | cons i s _ ih =>
    --> i : ι;  h✝ : i ∉ s
    --> ih : 2 * ((∑ b ∈ s, (fun x => p x ^ 2) b) ^ 2 - ∑ b ∈ s, (fun x => p x ^ 4) b) ≤ ((∑ b ∈ s, p b) ^ 2 - ∑ b ∈ s, (fun x => p x ^ 2) b) ^ 2
    --> ⊢ 2 * ((∑ b ∈ Finset.cons i s h✝, (fun x => p x ^ 2) b) ^ 2 - ∑ b ∈ Finset.cons i s h✝, (fun x => p x ^ 4) b) ≤ ((∑ b ∈ Finset.cons i s h✝, p b) ^ 2 - ∑ b ∈ Finset.cons i s h✝, (fun x => p x ^ 2) b) ^ 2
    have h := sub_nonneg.2 (Finset.sum_sq_le_sq_sum_of_nonneg (s := s) fun i _ => hp i)
    --> h : 0 ≤ (∑ i ∈ s, p i) ^ 2 - ∑ i ∈ s, p i ^ 2
    simp only [Finset.sum_cons]
    --> ⊢ 2 * ((p i ^ 2 + ∑ x ∈ s, p x ^ 2) ^ 2 - (p i ^ 4 + ∑ x ∈ s, p x ^ 4)) ≤ ((p i + ∑ b ∈ s, p b) ^ 2 - (p i ^ 2 + ∑ x ∈ s, p x ^ 2)) ^ 2
    linarith [mul_nonneg h (sq_nonneg (p i)), mul_nonneg h (mul_nonneg (hp i) (s.sum_nonneg fun i _ => hp i))]

lemma square_of_exp_le {x y z : ℝ} (h0 : 0 ≤ y) (hy : y ≤ x) (hx : x ≤ 0.3)
    (h : 2 * (1 - exp (-z)) ≤ (exp y - 1) ^ 2) : z ≤ (0.5 + 0.7 * x) * x ^ 2 := by
  have hx0 := h0.trans hy
  --> hx0 : 0 ≤ x
  have p (k : ℕ) : x * x ^ k ≤ 0.3 * x ^ k := by gcongr
  have h1 : exp y - 1 ≤ x + 0.57 * x ^ 2 := by
    have := exp_bound' hx0 (by linarith) (n := 3) (by norm_num)
    --> this : rexp x ≤ ∑ m ∈ Finset.range 3, x ^ m / ↑m.factorial + x ^ 3 * (↑3 + 1) / (↑(Nat.factorial 3) * ↑3)
    norm_num [Finset.sum_range_succ, Nat.factorial] at this
    --> this : rexp x ≤ 1 + x + x ^ 2 / 2 + x ^ 3 * 4 / 18
    linarith [exp_le_exp.2 hy, p 2, sq_nonneg x]
  have h2 := pow_le_pow_left₀ (sub_nonneg.2 (one_le_exp h0)) h1 2
  --> h2 : (rexp y - 1) ^ 2 ≤ (x + 0.57 * x ^ 2) ^ 2
  obtain ⟨u, eu⟩ : ∃ u, u = 0.5 * x ^ 2 + 0.62 * x ^ 3 := ⟨_, rfl⟩
  have u0 : 0 ≤ u := by rw [eu]; /-> ⊢ 0 ≤ 0.5 * x ^ 2 + 0.62 * x ^ 3 -/ positivity
  have u1 : u ≤ 0.686 * x ^ 2 := by linarith [p 2]
  have u2 : u ≤ 0.07 := by linarith [p 1]
  have h3 : 1 - u ≤ exp (-z) := by linarith [p 3, pow_nonneg hx0 3]
  have h4 : exp z ≤ 1 + u + 1.08 * u ^ 2 := by
    have := mul_le_mul_of_nonneg_left h3 (exp_pos z).le
    --> this : rexp z * (1 - u) ≤ rexp z * rexp (-z)
    rw [← exp_add, add_neg_cancel, exp_zero] at this
    --> this : rexp z * (1 - u) ≤ 1
    refine le_of_mul_le_mul_right (this.trans ?_) (by linarith)
    --> ⊢ 1 ≤ (1 + u + 1.08 * u ^ 2) * (1 - u)
    linarith only [mul_le_mul_of_nonneg_left u2 (sq_nonneg u), sq_nonneg u]
  obtain hz | hz := le_total z 0
  --> hz : z ≤ 0
  · exact hz.trans (by positivity)
  --> hz : 0 ≤ z
  linarith only [self_le_sinh_iff.2 hz, sinh_eq z, h3, h4, eu, pow_le_pow_left₀ u0 u1 2, p 3, pow_nonneg hx0 3]

namespace IsRP
variable {f : ℕ → ℕ → ℝ} (hf : IsRP f) {n m n' m' T : ℕ} {x : ℝ}
include hf

lemma anti_right (hn : 0 < n) (hm : 0 < m) (h : m ≤ m') : f n m' ≤ f n m := by
  obtain ⟨ι, l, h0, hs⟩ := hf.spec n hn
  --> ι : Type;  l : ι → ℝ;  h0 : ∀ (i : ι), 0 ≤ l i
  --> hs : ∀ (m : ℕ), 0 < m → HasSum (fun i => l i ^ m) (rexp (↑n * ↑m * f n m))
  have e (k : ℕ) : exp (n * k * f n m) = exp (n * f n m) ^ k := by rw [← exp_nat_mul]; /-> ⊢ rexp (↑n * ↑k * f n m) = rexp (↑k * (↑n * f n m)) -/ ring_nf
  have hl (i) : l i ≤ exp (n * f n m) := le_of_pow_le_pow_left₀ hm.ne' (exp_pos _).le
    (e m ▸ le_hasSum (hs m hm) i fun j _ => pow_nonneg (h0 j) m)
  have hm' := hm.trans_le h
  --> hm' : 0 < m'
  refine le_of_mul_le_mul_left (a := (n * m' : ℝ)) (exp_le_exp.1 ?_) (by positivity)
  --> ⊢ rexp (↑n * ↑m' * f n m') ≤ rexp (↑n * ↑m' * f n m)
  rw [e, ← pow_sub_mul_pow _ h, ← e m]
  --> ⊢ rexp (↑n * ↑m' * f n m') ≤ rexp (↑n * f n m) ^ (m' - m) * rexp (↑n * ↑m * f n m)
  refine hasSum_le (fun i => ?_) (hs m' hm') ((hs m hm).mul_left _)
  --> i : ι  ⊢ l i ^ m' ≤ rexp (↑n * f n m) ^ (m' - m) * l i ^ m
  rw [← pow_sub_mul_pow _ h]
  --> ⊢ l i ^ (m' - m) * l i ^ m ≤ rexp (↑n * f n m) ^ (m' - m) * l i ^ m
  exact mul_le_mul_of_nonneg_right (pow_le_pow_left₀ (h0 i) (hl i) _) (pow_nonneg (h0 i) _)

lemma anti (hn : 0 < n) (hm : 0 < m) (hn' : n ≤ n') (hm' : m ≤ m') : f n' m' ≤ f n m :=
  (hf.anti_right (hn.trans_le hn') hm hm').trans (by simpa only [hf.symm m] using hf.anti_right hm hn hn')

lemma defect_nonneg (hn : 0 < n) (hm : 0 < m) : 0 ≤ defect f n m :=
  mul_nonneg (by positivity) (sub_nonneg.2 (hf.anti_right hn hm (by omega)))

lemma double (hn : 0 < n) (hm : 0 < m) (h : defect f n m ≤ x) (hx : x ≤ 0.3) :
    defect f n (2 * m) ≤ (0.5 + 0.7 * x) * x ^ 2 := by
  obtain ⟨ι, l, h0, hs⟩ := hf.spec n hn
  --> ι : Type;  l : ι → ℝ;  h0 : ∀ (i : ι), 0 ≤ l i
  --> hs : ∀ (m : ℕ), 0 < m → HasSum (fun i => l i ^ m) (rexp (↑n * ↑m * f n m))
  have H (k : ℕ) (hk : 0 < k) : HasSum (fun i => (l i ^ m / exp (n * m * f n (2 * m))) ^ k)
      (exp (k * n * m * (f n (k * m) - f n (2 * m)))) := by
    simp only [div_pow, ← pow_mul', ← exp_nat_mul]
    --> ⊢ HasSum (fun i => l i ^ (k * m) / rexp (↑k * (↑n * ↑m * f n (2 * m)))) …
    convert! (hs (k * m) (by positivity)).div_const _ using 1
    --> ⊢ rexp … = rexp (↑n * ↑(k * m) * f n (k * m)) / rexp (↑k * (↑n * ↑m * f n (2 * m)))
    rw [← exp_sub]; push_cast; /-> ⊢ … = rexp (↑n * (↑k * ↑m) * f n (k * m) - ↑k * (↑n * ↑m * f n (2 * m))) -/ ring_nf
  have := power_sums (p := fun i => l i ^ m / exp (n * m * f n (2 * m))) (fun i => by have := h0 i; /-> i : ι;  this : 0 ≤ l i  ⊢ 0 ≤ l i ^ m / rexp (↑n * ↑m * f n (2 * m)) -/ positivity)
    (by simpa only [pow_one] using H 1 one_pos) (H 2 two_pos) (H 4 four_pos)
  --> this : 2 * (rexp (↑2 * ↑n * ↑m * (f n (2 * m) - f n (2 * m))) ^ 2 - rexp (↑4 * ↑n * ↑m * (f n (4 * m) - f n (2 * m)))) ≤ (rexp (↑1 * ↑n * ↑m * (f n (1 * m) - f n (2 * m))) ^ 2 - rexp (↑2 * ↑n * ↑m * (f n (2 * m) - f n (2 * m)))) ^ 2
  refine square_of_exp_le (hf.defect_nonneg hn hm) h hx ?_
  --> ⊢ 2 * (1 - rexp (-defect f n (2 * m))) ≤ (rexp (defect f n m) - 1) ^ 2
  simp only [sub_self, mul_zero, exp_zero, one_pow, ← exp_nat_mul] at this
  --> this : 2 * (1 - …) ≤ (rexp (↑2 * …) - 1) ^ 2
  convert this using 4 <;> simp only [defect] <;> push_cast <;> ring_nf

lemma step (hT : 0 < T) (h : defect f (2 * T) T ≤ x) (y z : ℝ)
    (hy : 2 * x + (0.5 + 0.7 * x) * x ^ 2 ≤ y ∧ y ≤ 0.3 ∧ (0.5 + 0.7 * y) * y ^ 2 ≤ z) :
    defect f (2 * (2 * T)) (2 * T) ≤ z := by
  have h2 : 0 < 2 * T := by omega
  have hx := (hf.defect_nonneg h2 hT).trans h
  --> hx : 0 ≤ x
  have h0 : 0 ≤ (0.5 + 0.7 * x) * x ^ 2 := by positivity
  have e : defect f (2 * (2 * T)) T = 2 * defect f (2 * T) T + defect f (2 * T) (2 * T) - 2 * defect f T (2 * T) := by
    simp only [defect, hf.symm T, hf.symm (2 * T) (2 * (2 * T))]; push_cast; /-> ⊢ 2 * (2 * (2 * ↑T)) * ↑T * (f (2 * (2 * T)) T - f (2 * (2 * T)) (2 * T)) = 2 * (2 * (2 * ↑T) * ↑T * (f (2 * T) T - f (2 * T) (2 * T))) + 2 * (2 * ↑T) * (2 * ↑T) * (f (2 * T) (2 * T) - f (2 * (2 * T)) (2 * T)) - 2 * (2 * ↑T * (2 * ↑T) * (f (2 * T) T - f (2 * (2 * T)) T)) -/ ring
  refine (hf.double (by omega) hT ?_ hy.2.1).trans hy.2.2
  --> ⊢ defect f (2 * (2 * T)) T ≤ y
  linarith [hf.double h2 hT h (by linarith), hf.defect_nonneg hT h2]

lemma tail (hT : 0 < T) (h : defect f (2 * T) T ≤ x) (hx : x ≤ 0.04) (hn : 0 < n) (hm : 0 < m) :
    4 * T ^ 2 * (f (2 * T) (2 * T) - f n m) ≤ 0.85 * x ^ 2 := by
  obtain ⟨k, hk⟩ : ∃ k, n + m ≤ T + k := ⟨n + m, by omega⟩
  induction k generalizing T x with
  | zero =>
    --> hk : n + m ≤ T + 0
    exact (mul_nonpos_of_nonneg_of_nonpos (by positivity)
      (sub_nonpos.2 (hf.anti hn hm (by omega) (by omega)))).trans (by positivity)
  | succ k ih =>
    --> ih : ∀ {T : ℕ} {x : ℝ}, 0 < T → defect f (2 * T) T ≤ x → x ≤ 4e-2 → n + m ≤ T + k → 4 * ↑T ^ 2 * (f (2 * T) (2 * T) - f n m) ≤ 0.85 * x ^ 2
    --> hk : n + m ≤ T + (k + 1)
    have h2 : 0 < 2 * T := by omega
    have h0 := (hf.defect_nonneg h2 hT).trans h
    --> h0 : 0 ≤ x
    have p (k : ℕ) : x * x ^ k ≤ 0.04 * x ^ k := by gcongr
    have h3 := hf.double h2 hT h (by linarith)
    --> h3 : defect f (2 * T) (2 * T) ≤ (0.5 + 0.7 * x) * x ^ 2
    have h4 := hf.step hT h (2.03 * x) (2.3 * x ^ 2)
      ⟨by linarith [p 1, p 2], by linarith, by linarith [p 2, sq_nonneg x]⟩
    --> h4 : defect f (2 * (2 * T)) (2 * T) ≤ 2.3 * x ^ 2
    have h5 := ih h2 h4 (by linarith [p 1]) (by omega)
    --> h5 : 4 * ↑(2 * T) ^ 2 * (f (2 * (2 * T)) (2 * (2 * T)) - f n m) ≤ 0.85 * (2.3 * x ^ 2) ^ 2
    simp only [defect, hf.symm (2 * T) (2 * (2 * T))] at h3 h4
    --> h4 : 2 * ↑(2 * (2 * T)) * ↑(2 * T) * (f (2 * (2 * T)) (2 * T) - f (2 * (2 * T)) (2 * (2 * T))) ≤ 2.3 * x ^ 2
    --> h3 : 2 * ↑(2 * T) * ↑(2 * T) * (f (2 * T) (2 * T) - f (2 * (2 * T)) (2 * T)) ≤ (0.5 + 0.7 * x) * x ^ 2
    push_cast at h3 h4 h5
    --> h3 : 2 * (2 * ↑T) * (2 * ↑T) * (f (2 * T) (2 * T) - f (2 * (2 * T)) (2 * T)) ≤ (0.5 + 0.7 * x) * x ^ 2
    --> h4 : 2 * (2 * (2 * ↑T)) * (2 * ↑T) * (f (2 * (2 * T)) (2 * T) - f (2 * (2 * T)) (2 * (2 * T))) ≤ 2.3 * x ^ 2
    --> h5 : 4 * (2 * ↑T) ^ 2 * (f (2 * (2 * T)) (2 * (2 * T)) - f n m) ≤ 0.85 * (2.3 * x ^ 2) ^ 2
    linarith only [h3, h4, h5, p 2, p 3, sq_nonneg x]

lemma close (hT : 0 < T) (h : defect f (2 * T) T ≤ 0.1037) (hn : 32 * T ≤ n) (hm : 32 * T ≤ m)
    (hn' : 0 < n') (hm' : 0 < m') : T ^ 2 * (f n m - f n' m') ≤ 1.1e-23 := by
  have h1 := hf.step hT h 0.21356 0.029623 (by norm_num)
  --> h1 : defect f (2 * (2 * T)) (2 * T) ≤ 29623e-6
  have h2 := hf.step (by omega) h1 0.05971 0.001932 (by norm_num)
  --> h2 : defect f (2 * (2 * (2 * T))) (2 * (2 * T)) ≤ 1932e-6
  have h3 := hf.step (by omega) h2 0.003866 7.514e-6 (by norm_num)
  --> h3 : defect f (2 * (2 * (2 * (2 * T)))) (2 * (2 * (2 * T))) ≤ 7514e-9
  have h4 := hf.step (by omega) h3 1.503e-5 1.13e-10 (by norm_num)
  --> h4 : defect f (2 * (2 * (2 * (2 * (2 * T))))) (2 * (2 * (2 * (2 * T)))) ≤ 113e-12
  have h5 := hf.tail (by omega) h4 (by norm_num) hn' hm'
  --> h5 : 4 * ↑(2 * (2 * (2 * (2 * T)))) ^ 2 * (f (2 * (2 * (2 * (2 * (2 * T))))) (2 * (2 * (2 * (2 * (2 * T))))) - f n' m') ≤ 0.85 * 113e-12 ^ 2
  rw [show 2 * (2 * (2 * (2 * (2 * T)))) = 32 * T by ring] at h5
  --> h5 : 4 * ↑(2 * (2 * (2 * (2 * T)))) ^ 2 * (f (32 * T) (32 * T) - f n' m') ≤ 0.85 * 113e-12 ^ 2
  push_cast at h5
  --> h5 : 4 * (2 * (2 * (2 * (2 * ↑T)))) ^ 2 * (f (32 * T) (32 * T) - f n' m') ≤ 0.85 * 113e-12 ^ 2
  linarith only [h5, mul_le_mul_of_nonneg_left (hf.anti (by omega) (by omega) hn hm) (sq_nonneg (T : ℝ))]

end IsRP
end Phi.Tm
end

section -- Tm.Lattice
/-! Nearest-neighbour models on a torus are reflection positive. -/

namespace Phi.Tm
open MeasureTheory Real
noncomputable section

variable {V : ℝ → ℝ} {n m : ℕ} [NeZero n] [NeZero m]

def latY (V : ℝ → ℝ) (n m : ℕ) [NeZero n] [NeZero m] : ℝ :=
  ∫ φ : ZMod n × ZMod m → ℝ, exp (-∑ x, (((φ (x + (1, 0)) - φ x) ^ 2 + (φ (x + (0, 1)) - φ x) ^ 2) / 2 + V (φ x)))

def dens (V : ℝ → ℝ) (n m : ℕ) : ℝ :=
  if h : n ≠ 0 ∧ m ≠ 0 then log (@latY V n m ⟨h.1⟩ ⟨h.2⟩) / (n * m) else 0

lemma mul_dens : n * m * dens V n m = log (latY V n m) := by
  rw [dens, dif_pos ⟨NeZero.ne n, NeZero.ne m⟩, mul_div_cancel₀ _ (NeZero.ne _)]

def ringS (V : ℝ → ℝ) (u : ZMod n → ℝ) : ℝ := ∑ i, ((u (i + 1) - u i) ^ 2 / 2 + V (u i))

def transfer (V : ℝ → ℝ) (n : ℕ) [NeZero n] (u v : ZMod n → ℝ) : ℝ :=
  exp (-(ringS V u + ringS V v + ∑ i, (v i - u i) ^ 2) / 2)

lemma isTraceKernel_transfer (hc : Continuous V) (hi : Integrable fun t => exp (-V t)) :
    IsTraceKernel volume (transfer V n) := by
  have hK : Continuous fun p : _ × _ => transfer V n p.1 p.2 := by unfold transfer ringS; /-> ⊢ Continuous fun p => rexp (-(∑ i, ((p.1 (i + 1) - p.1 i) ^ 2 / 2 + V (p.1 i)) + ∑ i, ((p.2 (i + 1) - p.2 i) ^ 2 / 2 + V (p.2 i)) + ∑ i, (p.2 i - p.1 i) ^ 2) / 2) -/ fun_prop
  --> hK : Continuous fun p => transfer V n p.1 p.2
  refine ⟨isGram_exp (fun u => exp (-(ringS V u + ∑ i, u i ^ 2) / 2)) id 1 (by simp) fun u v => ?_, hK, ?_⟩
  --> u v : ZMod n → ℝ
  --> ⊢ transfer V n u v = rexp (-(ringS V u + ∑ i, u i ^ 2) / 2) * rexp (∑ k, 1 k * id u k * id v k) * rexp (-(ringS V v + ∑ i, v i ^ 2) / 2)
  · simp only [transfer, ← exp_add, sub_sq, Finset.sum_add_distrib, Finset.sum_sub_distrib, mul_assoc,
      ← Finset.mul_sum, Pi.one_apply, id, mul_comm (v _)]
    --> ⊢ rexp (-(ringS V u + ringS V v + (∑ x, v x ^ 2 - 2 * ∑ i, u i * v i + ∑ x, u x ^ 2)) / 2) = rexp (-(ringS V u + ∑ i, u i ^ 2) / 2 + 1 * ∑ i, u i * v i + -(ringS V v + ∑ i, v i ^ 2) / 2)
    congr 1; /-> ⊢ … / 2 = … + -(ringS V v + ∑ i, v i ^ 2) / 2 -/ ring
  --> ⊢ Integrable (fun x => transfer V n x x) volume
  · refine (Integrable.fintype_prod fun _ => hi).mono'
      (hK.comp (continuous_id.prodMk continuous_id)).aestronglyMeasurable (.of_forall fun u => ?_)
    --> u : ZMod n → ℝ  ⊢ ‖transfer V n u u‖ ≤ ∏ i, rexp (-V (u i))
    have : ∑ i, V (u i) ≤ ringS V u := Finset.sum_le_sum fun i _ => le_add_of_nonneg_left (by positivity)
    simp [transfer, ← exp_sum]
    --> ⊢ ∑ x, V (u x) ≤ ringS V u
    linarith

lemma latY_comm : latY V n m = latY V m n := by
  rw [latY, ← (volume_preserving_arrowCongr' (Equiv.prodComm (ZMod m) (ZMod n)) (.refl ℝ) (.id _)).integral_comp']
  refine integral_congr_ae (.of_forall fun φ => congrArg (exp <| -·) ?_)
  --> φ : ZMod m × ZMod n → ℝ  ⊢ (long)
  refine Fintype.sum_equiv (Equiv.prodComm _ _) _ _ fun x => ?_
  --> x : ZMod n × ZMod m  ⊢ (long)
  rw [add_comm (_ ^ 2)]
  rfl

lemma volume_preserving_uncurry (ι κ : Type) [Fintype ι] [Fintype κ] :
    MeasurePreserving (MeasurableEquiv.curry ι κ ℝ).symm := by
  refine ⟨MeasurableEquiv.measurable _, (Measure.pi_eq fun s _ => ?_).symm⟩
  --> s : ι × κ → Set ℝ;  x✝ : ∀ (i : ι × κ), MeasurableSet (s i)
  --> ⊢ (Measure.map (⇑(MeasurableEquiv.curry ι κ ℝ).symm) volume) (Set.univ.pi s) = ∏ i, volume (s i)
  have : (MeasurableEquiv.curry ι κ ℝ).symm ⁻¹' Set.univ.pi s = Set.univ.pi fun i => Set.univ.pi fun j => s (i, j) := by
    ext; /-> x✝ : ι → κ → ℝ  ⊢ x✝ ∈ … ↔ x✝ ∈ … -/ simp
  simp only [MeasurableEquiv.map_apply, this, volume_pi_pi, Fintype.prod_prod_type]

lemma latY_eq_cyc : latY V n m = cyc volume (transfer V n) m := by
  rw [latY_comm, latY, ← (volume_preserving_uncurry _ _).integral_comp']
  --> ⊢ ∫ (x : ZMod m → ZMod n → ℝ), rexp (-∑ x_1, ((((MeasurableEquiv.curry (ZMod m) (ZMod n) ℝ).symm x (x_1 + (1, 0)) - (MeasurableEquiv.curry (ZMod m) (ZMod n) ℝ).symm x x_1) ^ 2 + ((MeasurableEquiv.curry (ZMod m) (ZMod n) ℝ).symm x (x_1 + (0, 1)) - (MeasurableEquiv.curry (ZMod m) (ZMod n) ℝ).symm x x_1) ^ 2) / 2 + V ((MeasurableEquiv.curry (ZMod m) (ZMod n) ℝ).symm x x_1))) ∂volume = cyc volume (transfer V n) m
  refine integral_congr_ae (.of_forall fun φ => ?_)
  --> φ : ZMod m → ZMod n → ℝ  ⊢ (fun x => …) φ = (fun x => ∏ t, transfer V n (x t) (x (t + 1))) φ
  have : ∑ t, ringS V (φ (t + 1)) = ∑ t, ringS V (φ t) := Fintype.sum_equiv (.addRight 1) _ _ fun _ => rfl
  simp only [transfer, ← exp_sum, ← Finset.sum_div, Finset.sum_neg_distrib, Finset.sum_add_distrib, this]
  --> ⊢ rexp (-((∑ x, (… φ (x + (1, 0)) - … φ x) ^ 2 + ∑ x, (… φ (x + (0, 1)) - … φ x) ^ 2) / 2 + ∑ x, V (… φ x))) = rexp (-(∑ x, ringS V (φ x) + ∑ x, ringS V (φ x) + ∑ x, ∑ i, (φ (x + 1) i - φ x i) ^ 2) / 2)
  simp [ringS, Fintype.sum_prod_type, ← Finset.sum_div, Finset.sum_add_distrib]
  --> ⊢ -∑ x, ∑ y, V (φ x y) + -((∑ x, ∑ x_1, (φ (x + 1) x_1 - φ x x_1) ^ 2 + ∑ x, ∑ x_1, (φ x (x_1 + 1) - φ x x_1) ^ 2) / 2) = (-∑ x, ∑ i, (φ (x + 1) i - φ x i) ^ 2 + (-∑ x, ∑ y, V (φ x y) + -((∑ x, ∑ x_1, (φ x (x_1 + 1) - φ x x_1) ^ 2) / 2) + (-∑ x, ∑ y, V (φ x y) + -((∑ x, ∑ x_1, (φ x (x_1 + 1) - φ x x_1) ^ 2) / 2)))) / 2
  ring

lemma isRP_dens (hc : Continuous V) (hi : Integrable fun t => exp (-V t)) : IsRP (dens V) where
  symm n m := by
    --> ⊢ dens V n m = dens V m n
    by_cases h : n ≠ 0 ∧ m ≠ 0
    --> h : n ≠ 0 ∧ m ≠ 0
    · rw [dens, dens, dif_pos h, dif_pos h.symm, @latY_comm, mul_comm]
    --> h : ¬(n ≠ 0 ∧ m ≠ 0)
    · rw [dens, dens, dif_neg h, dif_neg (mt And.symm h)]
  spec n hn := by
    --> ⊢ ∃ ι l, (∀ (i : ι), 0 ≤ l i) ∧ ∀ (m : ℕ), 0 < m → HasSum (fun i => l i ^ m) (rexp (↑n * ↑m * dens V n m))
    have := NeZero.of_pos hn
    --> this : NeZero n
    have hK := isTraceKernel_transfer (n := n) hc hi
    --> hK : IsTraceKernel volume (transfer V n)
    obtain ⟨ι, l, h0, hs⟩ := hK.spectrum
    --> ι : Type;  l : ι → ℝ;  h0 : ∀ (i : ι), 0 ≤ l i
    --> hs : ∀ (m : ℕ) [inst : NeZero m], HasSum (fun i => l i ^ m) (cyc volume (transfer V n) m)
    refine ⟨ι, l, h0, fun m hm => ?_⟩
    --> m : ℕ;  hm : 0 < m
    have := NeZero.of_pos hm
    --> this : NeZero m
    rw [mul_dens, latY_eq_cyc, exp_log]
    --> ⊢ HasSum (fun i => l i ^ m) (cyc volume (transfer V n) m)
    · exact hs m
    --> ⊢ 0 < cyc volume (transfer V n) m
    have := hK.integrable_cyc m
    --> this : Integrable (fun x => ∏ t, transfer V n (x t) (x (t + 1))) (Measure.pi fun x => volume)
    simp only [cyc, transfer, ← exp_sum] at this ⊢
    --> this : Integrable (fun x => rexp (∑ x_1, -(ringS V (x x_1) + ringS V (x (x_1 + 1)) + ∑ i, (x (x_1 + 1) i - x x_1 i) ^ 2) / 2)) (Measure.pi fun x => volume)
    --> ⊢ 0 < ∫ (x : ZMod m → ZMod n → ℝ), rexp (∑ x_1, -(ringS V (x x_1) + ringS V (x (x_1 + 1)) + ∑ i, (x (x_1 + 1) i - x x_1 i) ^ 2) / 2) ∂Measure.pi fun x => volume
    exact integral_exp_pos this

end
end Phi.Tm
end

section -- Tm.Partition
/-! The lattice φ⁴ model in terms of `gaussZ`, and the free partition function. -/

namespace Phi.Tm
open MeasureTheory Real Gauss Matrix
noncomputable section

variable {a g c : ℝ} {n m : ℕ} [NeZero n] [NeZero m]

def potV (a g c t : ℝ) : ℝ := a ^ 2 * t ^ 2 / 2 + g * a ^ 2 * Problem.wick c t

def latCov (a : ℝ) (n m : ℕ) [NeZero n] [NeZero m] := torusCov n m (a * n * (a * m)) (latSymb (a * n) (a * m) n m)

def latZ (a g c : ℝ) (n m : ℕ) [NeZero n] [NeZero m] : ℝ := gaussZ (latCov a n m) (g * (a * n * (a * m)) / (n * m)) c

def press (a g c : ℝ) (n m : ℕ) [NeZero n] [NeZero m] : ℝ := log (latZ a g c n m) / (a * n * (a * m))

def logFree (a : ℝ) (n m : ℕ) [NeZero n] : ℝ :=
  n * m * log (2 * π) / 2 - ∑ k : ZMod n, log (2 * sinh (m * eps a n (zabs k) / 2))

lemma isRP_potV (ha : 0 < a) (hg : 0 ≤ g) (c : ℝ) : IsRP (dens (potV a g c)) := by
  have hc : Continuous (potV a g c) := by unfold potV; /-> ⊢ Continuous fun t => a ^ 2 * t ^ 2 / 2 + g * a ^ 2 * Problem.wick c t -/ fun_prop
  refine isRP_dens hc (((integrable_exp_neg_mul_sq (b := a ^ 2 / 2) (by positivity)).mul_const
    (exp (6 * g * a ^ 2 * c ^ 2))).mono' (by fun_prop) (.of_forall fun t => ?_))
  --> t : ℝ  ⊢ ‖rexp (-potV a g c t)‖ ≤ rexp (-(a ^ 2 / 2) * t ^ 2) * rexp (6 * g * a ^ 2 * c ^ 2)
  rw [norm_of_nonneg (exp_pos _).le, ← exp_add, exp_le_exp, potV]
  --> ⊢ -(a ^ 2 * t ^ 2 / 2 + g * a ^ 2 * Problem.wick c t) ≤ -(a ^ 2 / 2) * t ^ 2 + 6 * g * a ^ 2 * c ^ 2
  grw [← wick_ge]
  --> ⊢ -(a ^ 2 * t ^ 2 / 2 + g * a ^ 2 * (-6 * c ^ 2)) ≤ -(a ^ 2 / 2) * t ^ 2 + 6 * g * a ^ 2 * c ^ 2
  linarith

lemma vol_pos (ha : 0 < a) (n m : ℕ) [NeZero n] [NeZero m] : 0 < a * n * (a * m) := by
  have := NeZero.pos n
  --> this : 0 < n
  have := NeZero.pos m
  --> this : 0 < m
  positivity

lemma integral_free (ha : 0 < a) (F : (ZMod n × ZMod m → ℝ) → ℝ) :
    ∫ φ, F φ * exp (-∑ x, ((φ (x + (1, 0)) - φ x) ^ 2 + (φ (x + (0, 1)) - φ x) ^ 2 + a ^ 2 * φ x ^ 2) / 2) =
      exp (logFree a n m) * ∫ φ, F φ ∂gauss (latCov a n m) := by
  have hn := NeZero.pos n
  --> hn : 0 < n
  have hm := NeZero.pos m
  --> hm : 0 < m
  have hp (i j) : 0 < 1 + khat2 (a * n) n i + khat2 (a * m) m j := one_div_pos.1 (latSymb_pos ..)
  have h := integral_mul_exp_quad (torusCov_posDef (n := n) (m := m) (vol := n * m) (by positivity)
    fun i j _ _ => mul_pos (sq_pos_of_pos ha) (hp i j)) F
  rw [torusCov_inv (τ := latSymb (a * n) (a * m) n m) (vol_pos ha n m) fun i j _ _ => by
    --> i j : ℕ;  x✝¹ : 2 * i ≤ n;  x✝ : 2 * j ≤ m
    --> ⊢ a ^ 2 * (1 + khat2 (a * ↑n) n i + khat2 (a * ↑m) m j) * latSymb (a * ↑n) (a * ↑m) n m i j = a * ↑n * (a * ↑m) / (↑n * ↑m)
    have := (hp i j).ne'; rw [latSymb]; field_simp] at h
  --> h : ∫ (φ : ZMod n × ZMod m → ℝ), F φ * rexp (-(φ ⬝ᵥ (torusCov n m (↑n * ↑m) fun i j => a ^ 2 * (1 + khat2 (a * ↑n) n i + khat2 (a * ↑m) m j)) *ᵥ φ) / 2) = √((2 * π) ^ Fintype.card (ZMod n × ZMod m) / (torusCov n m (↑n * ↑m) fun i j => a ^ 2 * (1 + khat2 (a * ↑n) n i + khat2 (a * ↑m) m j)).det) * ∫ (φ : ZMod n × ZMod m → ℝ), F φ ∂gauss (torusCov n m (a * ↑n * (a * ↑m)) (latSymb (a * ↑n) (a * ↑m) n m))
  simp only [quad_torusCov_khat2, det_torusCov] at h
  --> h : ∫ (φ : ZMod n × ZMod m → ℝ), F φ * rexp (-(a ^ 2 * ∑ x, ((↑n / (a * ↑n)) ^ 2 * (φ (x + (1, 0)) - φ x) ^ 2 + (↑m / (a * ↑m)) ^ 2 * (φ (x + (0, 1)) - φ x) ^ 2 + φ x ^ 2)) / 2) = √(… / ∏ k, ∏ j, a ^ 2 * (1 + khat2 (a * ↑n) n (zabs k) + khat2 (a * ↑m) m (zabs j))) * …
  refine .trans ?_ (h.trans (congrArg (· * _) ?_))
  --> ⊢ … = ∫ (φ : ZMod n × ZMod m → ℝ), F φ * rexp (-(a ^ 2 * ∑ x, ((↑n / (a * ↑n)) ^ 2 * (φ (x + (1, 0)) - φ x) ^ 2 + (↑m / (a * ↑m)) ^ 2 * (φ (x + (0, 1)) - φ x) ^ 2 + φ x ^ 2)) / 2)
  · congr! 4 with φ
    --> φ : ZMod n × ZMod m → ℝ
    --> ⊢ -∑ x, ((φ (x + (1, 0)) - φ x) ^ 2 + (φ (x + (0, 1)) - φ x) ^ 2 + a ^ 2 * φ x ^ 2) / 2 = -(a ^ 2 * ∑ x, ((↑n / (a * ↑n)) ^ 2 * (φ (x + (1, 0)) - φ x) ^ 2 + (↑m / (a * ↑m)) ^ 2 * (φ (x + (0, 1)) - φ x) ^ 2 + φ x ^ 2)) / 2
    rw [neg_div, Finset.mul_sum, Finset.sum_div]
    --> ⊢ … = -∑ i, a ^ 2 * ((↑n / (a * ↑n)) ^ 2 * (φ (i + (1, 0)) - φ i) ^ 2 + (↑m / (a * ↑m)) ^ 2 * (φ (i + (0, 1)) - φ i) ^ 2 + φ i ^ 2) / 2
    congr! 2
    --> x✝ : ZMod n × ZMod m;  a✝ : x✝ ∈ Finset.univ
    --> ⊢ ((φ (x✝ + (1, 0)) - φ x✝) ^ 2 + (φ (x✝ + (0, 1)) - φ x✝) ^ 2 + a ^ 2 * φ x✝ ^ 2) / 2 = a ^ 2 * ((↑n / (a * ↑n)) ^ 2 * (φ (x✝ + (1, 0)) - φ x✝) ^ 2 + (↑m / (a * ↑m)) ^ 2 * (φ (x✝ + (0, 1)) - φ x✝) ^ 2 + φ x✝ ^ 2) / 2
    field_simp
  --> ⊢ √((2 * π) ^ Fintype.card (ZMod n × ZMod m) / ∏ k, ∏ j, a ^ 2 * (1 + khat2 (a * ↑n) n (zabs k) + khat2 (a * ↑m) m (zabs j))) = rexp (logFree a n m)
  · have hs (k) : 0 < (2 * sinh (m * eps a n k / 2)) ^ 2 := by have := eps_pos ha n k; /-> this : 0 < eps a n k -/ positivity
    have hd := Finset.univ.prod_pos fun (k : ZMod n) _ => hs (zabs k)
    --> hd : 0 < ∏ i, (2 * sinh (↑m * eps a n (zabs i) / 2)) ^ 2
    simp only [symb_eq_cosh ha, prod_cosh_sub_cos]
    --> ⊢ √(… / ∏ x, (2 * sinh (↑m * eps a n (zabs x) / 2)) ^ 2) = rexp (logFree a n m)
    rw [← exp_log (sqrt_pos.2 (by positivity)), log_sqrt (by positivity), log_div (by positivity) hd.ne',
      log_prod fun k _ => (hs _).ne']
    --> ⊢ rexp ((log ((2 * π) ^ Fintype.card (ZMod n × ZMod m)) - ∑ i, log ((2 * sinh (↑m * eps a n (zabs i) / 2)) ^ 2)) / 2) = rexp (logFree a n m)
    simp only [log_pow, ← Finset.mul_sum, logFree, Fintype.card_prod, ZMod.card]
    --> ⊢ rexp ((↑(n * m) * log (2 * π) - ↑2 * ∑ i, log …) / 2) = rexp (↑n * ↑m * log (2 * π) / 2 - ∑ k, log (2 * sinh (↑m * eps a n (zabs k) / 2)))
    congr 1; push_cast; /-> ⊢ (↑n * ↑m * log (2 * π) - 2 * …) / 2 = ↑n * ↑m * log (2 * π) / 2 - … -/ ring

lemma latZ_eq : latZ a g c n m = ∫ φ, exp (-(g * a ^ 2) * ∑ x, Problem.wick c (φ x)) ∂gauss (latCov a n m) := by
  have hn := NeZero.pos n
  --> hn : 0 < n
  have hm := NeZero.pos m
  --> hm : 0 < m
  rw [← gaussZ_eq, latZ]
  --> ⊢ gaussZ (latCov a n m) (g * (a * ↑n * (a * ↑m)) / (↑n * ↑m)) c = gaussZ (latCov a n m) (g * a ^ 2) c
  congr 1
  --> ⊢ g * (a * ↑n * (a * ↑m)) / (↑n * ↑m) = g * a ^ 2
  field_simp

lemma mul_dens_potV (ha : 0 < a) (hg : 0 ≤ g) : n * m * dens (potV a g c) n m = logFree a n m + log (latZ a g c n m) := by
  have : 0 < latZ a g c n m := gaussZ_pos (by positivity)
  rw [← log_exp (logFree ..), ← log_mul (exp_pos _).ne' this.ne', latZ_eq, ← integral_free ha, mul_dens, latY]
  --> ⊢ log (∫ (φ : ZMod n × ZMod m → ℝ), rexp (-∑ x, (((φ (x + (1, 0)) - φ x) ^ 2 + (φ (x + (0, 1)) - φ x) ^ 2) / 2 + potV a g c (φ x)))) = log (∫ (φ : ZMod n × ZMod m → ℝ), rexp (-(g * a ^ 2) * ∑ x, Problem.wick c (φ x)) * rexp (-∑ x, ((φ (x + (1, 0)) - φ x) ^ 2 + (φ (x + (0, 1)) - φ x) ^ 2 + a ^ 2 * φ x ^ 2) / 2))
  simp only [← exp_add, Finset.mul_sum, ← Finset.sum_neg_distrib, ← Finset.sum_add_distrib, potV]
  --> ⊢ log (∫ (φ : ZMod n × ZMod m → ℝ), rexp (∑ x, -(… + (a ^ 2 * φ x ^ 2 / 2 + g * a ^ 2 * Problem.wick c (φ x))))) = log (∫ (φ : ZMod n × ZMod m → ℝ), rexp (∑ x, (-(g * a ^ 2) * Problem.wick c (φ x) + -(… / 2))))
  congr! 5
  --> x✝¹ : ZMod n × ZMod m → ℝ;  x✝ : ZMod n × ZMod m;  a✝ : x✝ ∈ Finset.univ
  --> ⊢ -(((x✝¹ (x✝ + (1, 0)) - x✝¹ x✝) ^ 2 + (x✝¹ (x✝ + (0, 1)) - x✝¹ x✝) ^ 2) / 2 + (a ^ 2 * x✝¹ x✝ ^ 2 / 2 + g * a ^ 2 * Problem.wick c (x✝¹ x✝))) = -(g * a ^ 2) * Problem.wick c (x✝¹ x✝) + -(((x✝¹ (x✝ + (1, 0)) - x✝¹ x✝) ^ 2 + (x✝¹ (x✝ + (0, 1)) - x✝¹ x✝) ^ 2 + a ^ 2 * x✝¹ x✝ ^ 2) / 2)
  ring

lemma mul_dens_free (ha : 0 < a) : n * m * dens (potV a 0 0) n m = logFree a n m := by
  simp [mul_dens_potV ha, latZ_eq]

lemma press_eq (ha : 0 < a) (hg : 0 ≤ g) : press a g c n m = (dens (potV a g c) n m - dens (potV a 0 0) n m) / a ^ 2 := by
  have hn := NeZero.pos n
  --> hn : 0 < n
  have hm := NeZero.pos m
  --> hm : 0 < m
  rw [press, ← sub_eq_of_eq_add' (mul_dens_potV ha hg), ← mul_dens_free ha]
  --> ⊢ (↑n * ↑m * dens (potV a g c) n m - ↑n * ↑m * dens (potV a 0 0) n m) / (a * ↑n * (a * ↑m)) = …
  field_simp

lemma partition_eq (ha : 0 < a) : Problem.partition a n = latZ a (1 / 4) (latVar a n n) n n := by
  have h (F) : Problem.freeMean a n F = ∫ φ, F φ ∂gauss (latCov a n n) := by
    have := integral_free (n := n) (m := n) ha fun _ => 1
    --> this : ∫ (φ : ZMod n × ZMod n → ℝ), 1 * rexp (-∑ x, ((φ (x + (1, 0)) - φ x) ^ 2 + (φ (x + (0, 1)) - φ x) ^ 2 + a ^ 2 * φ x ^ 2) / 2) = rexp (logFree a n n) * ∫ (φ : ZMod n × ZMod n → ℝ), 1 ∂gauss (latCov a n n)
    simp only [one_mul] at this
    --> this : ∫ (φ : ZMod n × ZMod n → ℝ), … = …
    simp only [Problem.freeMean, Problem.freeWeight, integral_free ha, this]
    --> ⊢ (rexp (logFree a n n) * …) / (rexp (logFree a n n) * ∫ (φ : ZMod n × ZMod n → ℝ), 1 ∂gauss (latCov a n n)) = ∫ (φ : ZMod n × ZMod n → ℝ), F φ ∂gauss (latCov a n n)
    simp
  have hC : (latCov a n n).PosSemidef := torusCov_posSemidef (vol_pos ha n n) fun _ _ _ _ => (latSymb_pos ..).le
  have hv : ∫ φ, φ 0 ^ 2 ∂gauss (latCov a n n) = latVar a n n := by
    simp only [sq, integral_mul_gauss hC]
    --> ⊢ latCov a n n 0 0 = latVar a n n
    exact torusCov_apply_self _
  simp only [Problem.partition, h, hv, latZ_eq, one_div_mul_eq_div]

lemma log_coth_le {x : ℝ} (hx : 0 < x) : log (2 * sinh (2 * x / 2)) ≤ 2 * log (2 * sinh (x / 2)) + 2 * (1 / (exp x - 1)) := by
  have hs : 0 < sinh (x / 2) := by positivity
  have h := log_le_sub_one_of_pos (x := 2 * sinh (2 * x / 2) / (2 * sinh (x / 2)) ^ 2) (by positivity)
  --> h : log (2 * sinh (2 * x / 2) / (2 * sinh (x / 2)) ^ 2) ≤ 2 * sinh (2 * x / 2) / (2 * sinh (x / 2)) ^ 2 - 1
  rw [log_div (by positivity) (by positivity), log_pow, sub_le_iff_le_add'] at h
  --> h : log (2 * sinh (2 * x / 2)) ≤ ↑2 * log (2 * sinh (x / 2)) + (2 * sinh (2 * x / 2) / (2 * sinh (x / 2)) ^ 2 - 1)
  refine h.trans_eq (congrArg₂ (· + ·) rfl ?_)
  --> ⊢ 2 * sinh (2 * x / 2) / (2 * sinh (x / 2)) ^ 2 - 1 = 2 * (1 / (rexp x - 1))
  have e : exp x - 1 = 2 * sinh (x / 2) * (cosh (x / 2) + sinh (x / 2)) := by
    conv_lhs => rw [← add_halves x, exp_add, ← cosh_add_sinh]
    --> ⊢ (cosh (x / 2) + sinh (x / 2)) * (cosh (x / 2) + sinh (x / 2)) - 1 = …
    linear_combination cosh_sq (x / 2)
  rw [mul_div_assoc 2 x, sinh_two_mul, e]
  --> ⊢ 2 * (2 * sinh (x / 2) * cosh (x / 2)) / (2 * sinh (x / 2)) ^ 2 - 1 = 2 * (1 / (2 * sinh (x / 2) * (cosh (x / 2) + sinh (x / 2))))
  field_simp
  --> ⊢ (cosh (x / 2) - sinh (x / 2)) * (cosh (x / 2) + sinh (x / 2)) = 1
  linear_combination cosh_sq (x / 2)

lemma defect_free_le (ha : 0 < a) : defect (dens (potV a 0 0)) n m ≤ 2 * bose a n m := by
  have h1 := mul_dens_free (n := n) (m := m) ha
  --> h1 : ↑n * ↑m * dens (potV a 0 0) n m = logFree a n m
  have h2 := mul_dens_free (n := n) (m := 2 * m) ha
  --> h2 : ↑n * ↑(2 * m) * dens (potV a 0 0) n (2 * m) = logFree a n (2 * m)
  have h3 := Finset.univ.sum_le_sum fun (k : ZMod n) _ =>
    log_coth_le (mul_pos (Nat.cast_pos.2 (NeZero.pos m)) (eps_pos ha n (zabs k)))
  --> h3 : ∑ i, log (2 * sinh (2 * (↑m * eps a n (zabs i)) / 2)) ≤ ∑ i, (2 * log (2 * sinh (↑m * eps a n (zabs i) / 2)) + 2 * (1 / (rexp (↑m * eps a n (zabs i)) - 1)))
  simp only [Finset.sum_add_distrib, ← Finset.mul_sum, ← mul_assoc] at h3
  --> h3 : ∑ x, log (2 * sinh (2 * ↑m * eps a n (zabs x) / 2)) ≤ 2 * ∑ i, … + 2 * ∑ i, 1 / (rexp (↑m * eps a n (zabs i)) - 1)
  simp only [logFree, defect, bose, Nat.cast_mul, Nat.cast_ofNat] at h1 h2 ⊢
  --> h1 : ↑n * ↑m * dens (potV a 0 0) n m = ↑n * ↑m * log (2 * π) / 2 - ∑ k, log (2 * sinh (↑m * eps a n (zabs k) / 2))
  --> h2 : ↑n * (2 * ↑m) * dens (potV a 0 0) n (2 * m) = ↑n * (2 * ↑m) * log (2 * π) / 2 - ∑ x, log (2 * sinh (2 * ↑m * eps a n (zabs x) / 2))
  --> ⊢ 2 * ↑n * ↑m * (dens (potV a 0 0) n m - dens (potV a 0 0) n (2 * m)) ≤ 2 * ∑ k, 1 / (rexp (↑m * eps a n (zabs k)) - 1)
  linarith

end
end Phi.Tm
end

section -- Tm.Size
/-! The finite-size error at a fixed lattice spacing, from a bound on the `10 × 5` torus. -/

namespace Phi.Tm
open Real Gauss Filter

lemma abs_limsup_sub_le {u : ℕ → ℝ} {c ε : ℝ} (h : ∀ᶠ k in atTop, |u k - c| ≤ ε) : |limsup u atTop - c| ≤ ε := by
  have h1 : ∀ᶠ k in atTop, u k ≤ c + ε := h.mono fun k hk => by linarith [le_of_abs_le hk]
  have h2 : ∀ᶠ k in atTop, c - ε ≤ u k := h.mono fun k hk => by linarith [neg_le_of_abs_le hk]
  have h3 := limsup_le_of_le (isCoboundedUnder_le_of_eventually_le _ h2) h1
  --> h3 : limsup u atTop ≤ c + ε
  have h4 := le_limsup_of_frequently_le h2.frequently ⟨_, h1⟩
  --> h4 : c - ε ≤ limsup u atTop
  exact abs_le.2 ⟨by linarith, by linarith⟩

structure Seed (a : ℝ) (N : ℕ) [NeZero N] : Prop where
  pos : 0 < a
  fine : a ≤ 0.0005
  size : a * N = 5
  bound : press a 0.26 (latVar a (2 * N) N) (2 * N) N ≤ 0.003502

namespace Seed
variable {a g c : ℝ} {N n m k : ℕ} [NeZero N] [NeZero n] [NeZero m] [NeZero k] (S : Seed a N)
include S

omit [NeZero n] in
lemma le_size (hn : 32 * N ≤ n) : 160 ≤ a * n := by
  have := S.pos
  --> this : 0 < a
  grw [← hn]; push_cast; /-> ⊢ 160 ≤ a * (32 * ↑N) -/ linarith [S.size]

lemma size_two : a * (2 * N : ℕ) = 10 := by push_cast; /-> ⊢ a * (2 * ↑N) = 10 -/ linarith [S.size]

lemma press_eq (hg : 0 ≤ g) : press a g c n m = N ^ 2 * (dens (potV a g c) n m - dens (potV a 0 0) n m) / 25 := by
  rw [Tm.press_eq S.pos hg, show (25 : ℝ) = (a * N) ^ 2 by norm_num [S.size]]
  --> ⊢ … / a ^ 2 = ↑N ^ 2 * (dens (potV a g c) n m - dens (potV a 0 0) n m) / (a * ↑N) ^ 2
  have := NeZero.pos N
  --> this : 0 < N
  field_simp

lemma defect_free : defect (dens (potV a 0 0)) (2 * N) N ≤ 0.03162 := by
  grw [defect_free_le S.pos, bose_small S.pos S.fine S.size]; /-> ⊢ 2 * 1581e-5 ≤ 3162e-5 -/ norm_num

lemma free_le (n m : ℕ) [NeZero n] [NeZero m] : 4 * N ^ 2 * (dens (potV a 0 0) (2 * N) N - dens (potV a 0 0) n m) ≤ 0.0325 := by
  have h := S.defect_free
  --> h : defect (dens (potV a 0 0)) (2 * N) N ≤ 3162e-5
  have := (isRP_potV S.pos le_rfl 0).tail (NeZero.pos N) h (by norm_num) (NeZero.pos n) (NeZero.pos m)
  --> this : 4 * ↑N ^ 2 * (dens (potV a 0 0) (2 * N) (2 * N) - dens (potV a 0 0) n m) ≤ 0.85 * 3162e-5 ^ 2
  rw [defect] at h
  --> h : 2 * ↑(2 * N) * ↑N * (dens (potV a 0 0) (2 * N) N - dens (potV a 0 0) (2 * N) (2 * N)) ≤ 3162e-5
  push_cast at h
  --> h : 2 * (2 * ↑N) * ↑N * (dens (potV a 0 0) (2 * N) N - dens (potV a 0 0) (2 * N) (2 * N)) ≤ 3162e-5
  linarith

lemma small_le (hn : 32 * N ≤ n) (hm : 32 * N ≤ m) (g η u : ℝ) (h : 0 < g ∧ 0 < η ∧ η < 1 ∧ g / (1 - η) = 0.26 ∧
      (1 - η) * (0.003502 * (10 * 5)) + (6 * g * 0.00164) ^ 2 / η * (0.2601 * (10 * 5)) ≤ u * (10 * 5)) :
    press a g (latVar a n m) (2 * N) N ≤ u := by
  obtain ⟨hg, h0, h1, e, hu⟩ := h
  --> hg : 0 < g;  h0 : 0 < η;  h1 : η < 1;  e : g / (1 - η) = 0.26
  --> hu : (1 - η) * (3502e-6 * (10 * 5)) + (6 * g * 164e-5) ^ 2 / η * (0.2601 * (10 * 5)) ≤ u * (10 * 5)
  obtain ⟨d0, d1⟩ := latVar_sub (n := 2 * N) (m := N) (n' := n) (m' := m) S.pos (by omega) (by omega)
  --> d0 : 0 ≤ latVar a (2 * N) N - latVar a n m
  --> d1 : latVar a (2 * N) N - latVar a n m ≤ bose a (2 * N) N / (a * ↑(2 * N)) + bose a m (2 * N) / (a * ↑m)
  have hd : latVar a (2 * N) N - latVar a n m ≤ 0.00164 := by
    grw [d1, S.size_two, bose_small S.pos S.fine S.size, bose_large (E := 6800) S.pos S.fine
      (by linarith only [S.le_size hm]) (by norm_num) S.size_two.ge (by norm_num) (le_exp_nat_add 8 (by norm_num))]
    --> ⊢ 1581e-5 / 10 + 0.4 / 6800 ≤ 164e-5
    norm_num
  have hv := vol_pos S.pos (2 * N) N
  --> hv : 0 < a * ↑(2 * N) * (a * ↑N)
  rw [press, div_le_iff₀ hv, ← sub_sub_cancel (latVar a (2 * N) N) (latVar a n m)]
  --> ⊢ log (latZ a g (latVar a (2 * N) N - (latVar a (2 * N) N - latVar a n m)) (2 * N) N) ≤ u * (a * ↑(2 * N) * (a * ↑N))
  refine (log_gaussZ_sub_le_torusZ hv hg.le d0 h0 h1 fun _ _ _ _ => (latSymb_pos ..).le).trans ?_
  --> ⊢ (1 - η) * log (torusZ (2 * N) N (a * ↑(2 * N) * (a * ↑N)) (g / (1 - η)) fun x x_1 => latSymb (a * ↑(2 * N)) (a * ↑N) (2 * N) N x x_1) + (6 * g * (latVar a (2 * N) N - latVar a n m)) ^ 2 / η * ∑ p, latSymb (a * ↑(2 * N)) (a * ↑N) (2 * N) N (zabs p.1) (zabs p.2) ^ 2 ≤ u * (a * ↑(2 * N) * (a * ↑N))
  have hb : log (torusZ _ _ _ _ _) ≤ _ := (div_le_iff₀ hv).1 S.bound
  --> hb : log (torusZ (2 * N) N (a * ↑(2 * N) * (a * ↑N)) 0.26 (latSymb (a * ↑(2 * N)) (a * ↑N) (2 * N) N)) ≤ 3502e-6 * (a * ↑(2 * N) * (a * ↑N))
  have := sub_pos.2 h1
  --> this : 0 < 1 - η
  grw [e, hb, hd, sum_latSymb_sq_le S.pos S.fine (by linarith only [S.size_two]) S.size.ge, S.size, S.size_two, hu]

lemma press_le (hg : 0 ≤ g) (hn : 32 * N ≤ n) (hm : 32 * N ≤ m) : press a g c n m ≤ press a g c (2 * N) N + 0.001 := by
  have := (isRP_potV S.pos hg c).anti (n' := n) (m' := m) (NeZero.pos (2 * N)) (NeZero.pos N) (by omega) (by omega)
  --> this : dens (potV a g c) n m ≤ dens (potV a g c) (2 * N) N
  simp only [S.press_eq hg]
  --> ⊢ ↑N ^ 2 * (dens (potV a g c) n m - dens (potV a 0 0) n m) / 25 ≤ ↑N ^ 2 * (dens (potV a g c) (2 * N) N - dens (potV a 0 0) (2 * N) N) / 25 + 1e-3
  linarith only [S.free_le n m, mul_le_mul_of_nonneg_left this (sq_nonneg (N : ℝ))]

lemma press_wick (hn : 32 * N ≤ n) (hm : 32 * N ≤ m) (hnk : n ≤ k) (hmk : m ≤ k) :
    |press a (1 / 4) (latVar a k k) k k - press a (1 / 4) (latVar a n m) k k| ≤ 1e-29 := by
  have hk := hn.trans hnk
  --> hk : 32 * N ≤ k
  have h5 : 5 ≤ a * k := by linarith only [S.le_size hk]
  obtain ⟨d0, d1⟩ := latVar_sub S.pos hnk hmk
  --> d0 : 0 ≤ latVar a n m - latVar a k k
  --> d1 : latVar a n m - latVar a k k ≤ bose a n m / (a * ↑n) + bose a k n / (a * ↑k)
  have hd : |latVar a n m - latVar a k k| ≤ 1e-35 := by
    have hE : 1e35 ≤ exp (0.89 * 160) := le_exp_nat_add 80 (by norm_num)
    grw [abs_of_nonneg d0, d1, bose_large S.pos S.fine h5 (by norm_num) (S.le_size hn) (by norm_num) hE,
      bose_large S.pos S.fine (by linarith only [S.le_size hn]) (by norm_num) (S.le_size hm) (by norm_num) hE]
    --> ⊢ 0.4 / 1e35 + 0.4 / 1e35 ≤ 1e-35
    norm_num
  have hv := vol_pos S.pos k k
  --> hv : 0 < a * ↑k * (a * ↑k)
  have hp : press a 0.255 (latVar a k k) k k ≤ 0.005 := by
    grw [S.press_le (by norm_num) hk hk, S.small_le hk hk 0.255 (1 / 52) 0.004 (by norm_num)]; /-> ⊢ 4e-3 + 1e-3 ≤ 5e-3 -/ norm_num
  rw [abs_sub_comm, press, press, ← sub_div, abs_div, abs_of_pos hv, div_le_iff₀ hv]
  --> ⊢ |log (latZ a (1 / 4) (latVar a n m) k k) - log (latZ a (1 / 4) (latVar a k k) k k)| ≤ 1e-29 * (a * ↑k * (a * ↑k))
  refine (abs_log_gaussZ_sub_le (g' := 0.255) (η := 1e-30) hv (by norm_num) (by norm_num) (by norm_num) (by norm_num)
    fun i j _ _ => ⟨(latSymb_pos ..).le, ?_⟩).trans ?_
  --> i j : ℕ;  x✝¹ : 2 * i ≤ k;  x✝ : 2 * j ≤ k
  --> ⊢ 24 * (1 / 4) * |latVar a n m - torusVar k k (a * ↑k * (a * ↑k)) fun i j => latSymb (a * ↑k) (a * ↑k) k k i j| * latSymb (a * ↑k) (a * ↑k) k k i j ≤ 1e-30
  · rw [← latVar]; grw [latSymb_le_one, hd]; /-> ⊢ 24 * (1 / 4) * 1e-35 * 1 ≤ 1e-30 -/ norm_num
  --> ⊢ 1e-30 * (1 / 4) / (0.255 - 1 / 4) * log (torusZ k k (a * ↑k * (a * ↑k)) 0.255 fun i j => latSymb (a * ↑k) (a * ↑k) k k i j) + (72 * (1 / 4) ^ 2 / 1e-30 * ∑ p, latSymb (a * ↑k) (a * ↑k) k k (zabs p.1) (zabs p.2) ^ 2 + 6 * (1 / 4) * (a * ↑k * (a * ↑k))) * (latVar a n m - torusVar k k (a * ↑k * (a * ↑k)) fun i j => latSymb (a * ↑k) (a * ↑k) k k i j) ^ 2 ≤ 1e-29 * (a * ↑k * (a * ↑k))
  have hb : log (torusZ _ _ _ _ _) ≤ _ := (div_le_iff₀ hv).1 hp
  --> hb : log (torusZ k k (a * ↑k * (a * ↑k)) 0.255 (latSymb (a * ↑k) (a * ↑k) k k)) ≤ 5e-3 * (a * ↑k * (a * ↑k))
  rw [← latVar, ← sq_abs (_ - _)]
  --> ⊢ … + … * |latVar a n m - latVar a k k| ^ 2 ≤ 1e-29 * (a * ↑k * (a * ↑k))
  grw [hb, sum_latSymb_sq_le S.pos S.fine h5 h5, hd]
  --> ⊢ 1e-30 * (1 / 4) / (0.255 - 1 / 4) * (5e-3 * (a * ↑k * (a * ↑k))) + (72 * (1 / 4) ^ 2 / 1e-30 * (0.2601 * (a * ↑k * (a * ↑k))) + 6 * (1 / 4) * (a * ↑k * (a * ↑k))) * 1e-35 ^ 2 ≤ 1e-29 * (a * ↑k * (a * ↑k))
  generalize a * k * (a * k) = v at hv
  --> v : ℝ;  hv : 0 < v
  --> ⊢ 1e-30 * (1 / 4) / (0.255 - 1 / 4) * (5e-3 * v) + (72 * (1 / 4) ^ 2 / 1e-30 * (0.2601 * v) + 6 * (1 / 4) * v) * 1e-35 ^ 2 ≤ 1e-29 * v
  norm_num
  linarith only [hv]

lemma press_size (hn : 32 * N ≤ n) (hm : 32 * N ≤ m) (hnk : n ≤ k) (hmk : m ≤ k)
    (hlow : 0.002698 ≤ press a (1 / 4) (latVar a n m) n m) :
    |press a (1 / 4) (latVar a n m) k k - press a (1 / 4) (latVar a n m) n m| ≤ 4.4e-25 := by
  have hg : (0 : ℝ) ≤ 1 / 4 := by norm_num
  have hs := S.small_le hn hm (1 / 4) (1 / 26) 0.00341 (by norm_num)
  --> hs : press a (1 / 4) (latVar a n m) (2 * N) N ≤ 341e-5
  have hf := isRP_potV S.pos hg (latVar a n m)
  --> hf : IsRP (dens (potV a (1 / 4) (latVar a n m)))
  simp only [S.press_eq hg] at hs hlow ⊢
  --> hs : ↑N ^ 2 * (dens (potV a (1 / 4) (latVar a n m)) (2 * N) N - dens (potV a 0 0) (2 * N) N) / 25 ≤ 341e-5
  --> hlow : 2698e-6 ≤ ↑N ^ 2 * (dens (potV a (1 / 4) (latVar a n m)) n m - dens (potV a 0 0) n m) / 25
  --> ⊢ |↑N ^ 2 * (dens (potV a (1 / 4) (latVar a n m)) k k - dens (potV a 0 0) k k) / 25 - ↑N ^ 2 * (dens (potV a (1 / 4) (latVar a n m)) n m - dens (potV a 0 0) n m) / 25| ≤ 44e-26
  generalize dens (potV a (1 / 4) (latVar a n m)) = f at *
  --> f : ℕ → ℕ → ℝ;  hf : IsRP f;  hs : ↑N ^ 2 * (f (2 * N) N - dens (potV a 0 0) (2 * N) N) / 25 ≤ 341e-5
  --> hlow : 2698e-6 ≤ ↑N ^ 2 * (f n m - dens (potV a 0 0) n m) / 25
  --> ⊢ |↑N ^ 2 * (f k k - dens (potV a 0 0) k k) / 25 - ↑N ^ 2 * (f n m - dens (potV a 0 0) n m) / 25| ≤ 44e-26
  have key {f} (hf : IsRP f) (h : defect f (2 * N) N ≤ 0.1037) :
      0 ≤ N ^ 2 * (f n m - f k k) ∧ N ^ 2 * (f n m - f k k) ≤ 1.1e-23 :=
    ⟨mul_nonneg (sq_nonneg _) (sub_nonneg.2 (hf.anti (NeZero.pos n) (NeZero.pos m) hnk hmk)),
      hf.close (NeZero.pos N) h hn hm (NeZero.pos k) (NeZero.pos k)⟩
  have h1 := key (isRP_potV S.pos le_rfl 0) (S.defect_free.trans (by norm_num))
  --> h1 : 0 ≤ ↑N ^ 2 * (dens (potV a 0 0) n m - dens (potV a 0 0) k k) ∧ ↑N ^ 2 * (dens (potV a 0 0) n m - dens (potV a 0 0) k k) ≤ 11e-24
  have h2 := key hf <| by
    --> ⊢ defect f (2 * N) N ≤ 0.1037
    have := hf.anti (n' := n) (m' := m) (NeZero.pos (2 * N)) (NeZero.pos (2 * N)) (by omega) (by omega)
    --> this : f n m ≤ f (2 * N) (2 * N)
    rw [defect]
    --> ⊢ 2 * ↑(2 * N) * ↑N * (f (2 * N) N - f (2 * N) (2 * N)) ≤ 0.1037
    push_cast
    --> ⊢ 2 * (2 * ↑N) * ↑N * (f (2 * N) N - f (2 * N) (2 * N)) ≤ 0.1037
    linarith only [S.free_le n m, mul_le_mul_of_nonneg_left this (sq_nonneg (N : ℝ)), hs, hlow]
  --> h2 : 0 ≤ ↑N ^ 2 * (f n m - f k k) ∧ ↑N ^ 2 * (f n m - f k k) ≤ 11e-24
  exact abs_le.2 ⟨by linarith only [h1.1, h2.2], by linarith only [h1.2, h2.1]⟩

lemma pressure_close (hn : 32 * N ≤ n) (hm : 32 * N ≤ m) (hlow : 0.002698 ≤ press a (1 / 4) (latVar a n m) n m) :
    |min 1 (Problem.pressure a) - press a (1 / 4) (latVar a n m) n m| ≤ 5e-25 := by
  have h : |Problem.pressure a - press a (1 / 4) (latVar a n m) n m| ≤ 5e-25 := by
    refine abs_limsup_sub_le ((eventually_ge_atTop (n + m)).mono fun k hk => ?_)
    --> k : ℕ;  hk : n + m ≤ k
    --> ⊢ |log (Problem.partition a (k + 1)) / (a * (↑k + 1)) ^ 2 - press a (1 / 4) (latVar a n m) n m| ≤ 5e-25
    rw [partition_eq S.pos, sq, ← Nat.cast_succ]
    --> ⊢ |log (latZ a (1 / 4) (latVar a (k + 1) (k + 1)) (k + 1) (k + 1)) / (a * ↑k.succ * (a * ↑k.succ)) - press a (1 / 4) (latVar a n m) n m| ≤ 5e-25
    exact (abs_sub_le _ _ _).trans ((add_le_add (S.press_wick hn hm (k := k + 1) (by omega) (by omega))
      (S.press_size hn hm (by omega) (by omega) hlow)).trans (by norm_num))
  rwa [min_eq_right]
  --> ⊢ Problem.pressure a ≤ 1
  linarith only [le_of_abs_le h, S.press_le (g := 1 / 4) (c := latVar a n m) (by norm_num) hn hm,
    S.small_le hn hm (1 / 4) (1 / 26) 0.00341 (by norm_num)]

end Seed
end Phi.Tm
end

section -- Tm.Api
namespace Phi
open Real Filter Topology Gauss Tm

lemma Tm.tendsto_press (L T : ℕ) [NeZero L] [NeZero T] {g : ℝ} (hg : 0 ≤ g) (n m : ℕ → ℕ) [∀ N, NeZero (n N)]
    [∀ N, NeZero (m N)] (hn : ∀ N, n N = L * (N + 1)) (hm : ∀ N, m N = T * (N + 1)) :
    1 ≤ contZ (L * T) g (freeSymb L T) ∧
    Tendsto (fun N : ℕ => press (1 / (N + 1)) g (latVar (1 / (N + 1)) (n N) (m N)) (n N) (m N)) atTop
      (𝓝 (log (contZ (L * T) g (freeSymb L T)) / (L * T))) := by
  have key {L : ℕ} [NeZero L] {n : ℕ → ℕ} (hn : ∀ N, n N = L * (N + 1)) :
      (0 : ℝ) < L ∧ Tendsto n atTop atTop ∧ ∀ N : ℕ, 1 / (N + 1 : ℝ) * n N = L :=
    ⟨Nat.cast_pos.2 (NeZero.pos L),
      tendsto_atTop_mono (fun N => hn N ▸ N.le_succ.trans (Nat.le_mul_of_pos_left _ (NeZero.pos L))) tendsto_id,
      fun N => by rw [hn]; push_cast; /-> hn✝ : ∀ (N : ℕ), n✝ N = L✝ * (N + 1);  N : ℕ  ⊢ 1 / (↑N + 1) * (↑L * (↑N + 1)) = ↑L -/ field_simp⟩
  obtain ⟨hL, tn, en⟩ := key hn
  --> hL : 0 < ↑L;  tn : Tendsto n atTop atTop;  en : ∀ (N : ℕ), 1 / (↑N + 1) * ↑(n N) = ↑L
  obtain ⟨hT, tm, em⟩ := key hm
  --> hT : 0 < ↑T;  tm : Tendsto m atTop atTop;  em : ∀ (N : ℕ), 1 / (↑N + 1) * ↑(m N) = ↑T
  have h := tendsto_torusZ n m (fun N => latSymb L T (n N) (m N)) (freeSymb L T) _ (mul_pos hL hT) hg tn tm
    (fun i j => tendsto_const_nhds.div ((((tendsto_khat2 L i).comp tn).const_add 1).add ((tendsto_khat2 T j).comp tm))
      (by unfold mom2; positivity)) (.of_forall fun N => dominated_lattice hL hT _ _)
  --> h : Tendsto (fun t => torusZ (n t) (m t) (↑L * ↑T) g (latSymb (↑L) (↑T) (n t) (m t))) atTop (𝓝 (contZ (↑L * ↑T) g (freeSymb ↑L ↑T)))
  have h1 := ge_of_tendsto' h fun N => one_le_torusZ _ _ (mul_pos hL hT) hg _ fun _ _ _ _ => (latSymb_pos ..).le
  --> h1 : 1 ≤ contZ (↑L * ↑T) g (freeSymb ↑L ↑T)
  refine ⟨h1, ((h.log (by positivity)).div_const _).congr fun N => ?_⟩
  --> N : ℕ  ⊢ log (torusZ (n N) (m N) (↑L * ↑T) g (latSymb (↑L) (↑T) (n N) (m N))) / (↑L * ↑T) = …
  simp only [press, latZ, latCov, latVar, en, em, torusZ]

lemma Tm.eventually_seed (h : LpaFacts) : ∀ᶠ N : ℕ in atTop, Seed (1 / (N + 1)) (5 * (N + 1)) := by
  have hg : (0 : ℝ) ≤ 0.26 := by norm_num
  obtain ⟨h1, h2⟩ := tendsto_press 10 5 hg (fun N => 2 * (5 * (N + 1))) (fun N => 5 * (N + 1)) (by omega) fun _ => rfl
  --> h1 : 1 ≤ contZ (↑10 * ↑5) 0.26 (freeSymb ↑10 ↑5)
  --> h2 : Tendsto (fun N => press (1 / (↑N + 1)) 0.26 (latVar (1 / (↑N + 1)) (2 * (5 * (N + 1))) (5 * (N + 1))) (2 * (5 * (N + 1))) (5 * (N + 1))) atTop (𝓝 (log (contZ (↑10 * ↑5) 0.26 (freeSymb ↑10 ↑5)) / (↑10 * ↑5)))
  simp only [Nat.cast_ofNat, show (10 * 5 : ℝ) = 50 by norm_num] at h1 h2
  --> h1 : 1 ≤ contZ 50 0.26 (freeSymb 10 5)
  --> h2 : Tendsto … atTop (𝓝 (log (contZ 50 0.26 (freeSymb 10 5)) / 50))
  have h3 := tendsto_torusZ (vol := 50) (· + 1) (· + 1) (fun _ => freeSymb 10 5) (freeSymb 10 5) _ (by norm_num) hg
    (tendsto_add_atTop_nat 1) (tendsto_add_atTop_nat 1) (fun _ _ => tendsto_const_nhds)
    (.of_forall fun N => dominated_freeSymb (by norm_num) (by norm_num) _ _)
  --> h3 : Tendsto (fun t => torusZ (t + 1) (t + 1) 50 0.26 (freeSymb 10 5)) atTop (𝓝 (contZ 50 0.26 (freeSymb 10 5)))
  have h4 := le_of_tendsto (h3.log (by positivity)) (lpa_small h)
  --> h4 : log (contZ 50 0.26 (freeSymb 10 5)) ≤ 35e-4 * 50
  filter_upwards [h2.eventually_le_const (u := 0.003502) (by linarith only [h4]),
    tendsto_one_div_add_atTop_nhds_zero_nat.eventually_le_const (u := (0.0005 : ℝ)) (by norm_num)] with N hb ha
  --> N : ℕ
  --> hb : press (1 / (↑N + 1)) 0.26 (latVar (1 / (↑N + 1)) (2 * (5 * (N + 1))) (5 * (N + 1))) (2 * (5 * (N + 1))) (5 * (N + 1)) ≤ 3502e-6
  --> ha : 1 / (↑N + 1) ≤ 5e-4
  exact ⟨by positivity, ha, by push_cast; field_simp, hb⟩

theorem finite_size (h : LpaFacts) (L T : ℕ) (hL : 160 ≤ L) (hT : 160 ≤ T)
    (hlow : 0.002699 ≤ log (contZ (L * T) (1 / 4) (freeSymb L T)) / (L * T)) :
    |value - log (contZ (L * T) (1 / 4) (freeSymb L T)) / (L * T)| ≤ 1e-24 := by
  have : NeZero L := ⟨by omega⟩
  have : NeZero T := ⟨by omega⟩
  have ht := (tendsto_press L T (g := 1 / 4) (by norm_num) (fun N => L * (N + 1)) (fun N => T * (N + 1))
    (fun _ => rfl) fun _ => rfl).2
  --> ht : Tendsto (fun N => press (1 / (↑N + 1)) (1 / 4) (latVar (1 / (↑N + 1)) (L * (N + 1)) (T * (N + 1))) (L * (N + 1)) (T * (N + 1))) atTop (𝓝 (log (contZ (↑L * ↑T) (1 / 4) (freeSymb ↑L ↑T)) / (↑L * ↑T)))
  refine abs_limsup_sub_le ?_
  --> ⊢ ∀ᶠ (k : ℕ) in atTop, |min 1 (Problem.pressure (1 / (↑k + 1))) - …| ≤ 1e-24
  filter_upwards [eventually_seed h, Metric.tendsto_nhds.1 ht 1e-25 (by norm_num),
    ht.eventually_const_le (u := 0.002698) (by linarith only [hlow])] with N S h1 h2
  --> N : ℕ;  S : Seed (1 / (↑N + 1)) (5 * (N + 1))
  --> h1 : dist (press (1 / (↑N + 1)) (1 / 4) (latVar (1 / (↑N + 1)) (L * (N + 1)) (T * (N + 1))) (L * (N + 1)) (T * (N + 1))) (log (contZ (↑L * ↑T) (1 / 4) (freeSymb ↑L ↑T)) / (↑L * ↑T)) < 1e-25
  --> h2 : 2698e-6 ≤ press (1 / (↑N + 1)) (1 / 4) (latVar (1 / (↑N + 1)) (L * (N + 1)) (T * (N + 1))) (L * (N + 1)) (T * (N + 1))
  --> ⊢ |min 1 (Problem.pressure (1 / (↑N + 1))) - log (contZ (↑L * ↑T) (1 / 4) (freeSymb ↑L ↑T)) / (↑L * ↑T)| ≤ 1e-24
  have key {L : ℕ} (hL : 160 ≤ L) : 32 * (5 * (N + 1)) ≤ L * (N + 1) := by grw [← hL]; /-> ⊢ 32 * (5 * (N + 1)) ≤ 160 * (N + 1) -/ omega
  exact (abs_sub_le _ _ _).trans ((add_le_add (S.pressure_close (key hL) (key hT) h2) h1.le).trans (by norm_num))

end Phi
end

section -- Fk.Api
namespace Phi
open Filter Phi.Fk

theorem Fk.eventually_value (h : LpaFacts) (L : ℕ) (hL : 160 ≤ L) {E : ℝ} (hE : E ≤ -0.0027) (ht : HasTrial L E) :
    ∀ᶠ T : ℕ in atTop, |value - logZ L disp T / (L * T)| ≤ 1e-24 := by
  filter_upwards [eventually_ge_atTop 160,
    le_logZ_of_hasTrial (E' := -0.002699) (Nat.one_le_cast.2 (by omega)) (by linarith) ht] with T hT
  --> T : ℕ;  hT : 160 ≤ T
  --> ⊢ - -2699e-6 ≤ logZ (↑L) disp ↑T / (↑L * ↑T) → |value - logZ (↑L) disp ↑T / (↑L * ↑T)| ≤ 1e-24
  simpa only [logZ_disp, neg_neg] using finite_size h L T hL hT

theorem le_value (h : LpaFacts) (L : ℕ) (hL : 160 ≤ L) {E : ℝ} (hE : E ≤ -0.0027) (ht : HasTrial L E) :
    -E - 1e-23 ≤ value := by
  obtain ⟨T, h1, h2⟩ := ((eventually_value h L hL hE ht).and
    (le_logZ_of_hasTrial (E' := E + 1e-24) (Nat.one_le_cast.2 (by omega)) (by linarith) ht)).exists
  --> T : ℕ;  h1 : |value - logZ (↑L) disp ↑T / (↑L * ↑T)| ≤ 1e-24
  --> h2 : -(E + 1e-24) ≤ logZ (↑L) disp ↑T / (↑L * ↑T)
  linarith [neg_le_of_abs_le h1]

theorem value_le (h : LpaFacts) (L : ℕ) (hL : 160 ≤ L) {E E' : ℝ} (hE : E ≤ -0.0027) (ht : HasTrial L E)
    (hf : HasFloor L E') : value ≤ -E' + 1e-23 := by
  have hL1 : (1 : ℝ) ≤ L := Nat.one_le_cast.2 (by omega)
  have := eventually_value h L hL hE ht
  --> this : ∀ᶠ (T : ℕ) in atTop, |value - logZ (↑L) disp ↑T / (↑L * ↑T)| ≤ 1e-24
  obtain ⟨T, ⟨h1, h2⟩, hT, h3⟩ := ((this.and ((tendsto_id.const_mul_atTop' two_pos).eventually this)).and
    ((eventually_gt_atTop 0).and (logZ_le (E' := (E' - 1e-24) * L) isSoft_disp hL1 (by linarith)
      (forLarge_eventually hf))).natCast_atTop).exists
  --> T : ℕ;  h1 : |value - logZ (↑L) disp ↑T / (↑L * ↑T)| ≤ 1e-24
  --> h2 : |value - logZ (↑L) disp ↑(2 * id T) / (↑L * ↑(2 * id T))| ≤ 1e-24;  hT : 0 < ↑T
  --> h3 : logZ (↑L) disp (2 * ↑T) ≤ -(↑T * ((E' - 1e-24) * ↑L)) + logZ (↑L) disp ↑T
  rw [id, Nat.cast_mul, Nat.cast_ofNat] at h2
  --> h2 : |value - logZ (↑L) disp (2 * ↑T) / (↑L * (2 * ↑T))| ≤ 1e-24
  replace h1 := (div_le_iff₀ (by positivity)).1 (le_sub_comm.1 (neg_le_of_abs_le h1))
  --> h1 : logZ (↑L) disp ↑T ≤ (value - -1e-24) * (↑L * ↑T)
  replace h2 := (le_div_iff₀ (by positivity)).1 (sub_le_comm.1 (le_of_abs_le h2))
  --> h2 : (value - 1e-24) * (↑L * (2 * ↑T)) ≤ logZ (↑L) disp (2 * ↑T)
  have h0 : (0 : ℝ) < L * T := by positivity
  exact le_of_mul_le_mul_right (by linarith) h0

theorem softFloor_of_softBound {L : ℝ} (hL : 1 ≤ L) {W : ℝ → ℝ} (hW : IsSoft W) {u E : ℝ}
    (h : SoftBound L W u) (hE : E < -u) : SoftFloor L W E := by
  have hL0 : 0 < L := by positivity
  obtain ⟨e, h1, h2⟩ := exists_between (mul_lt_mul_of_pos_right hE hL0)
  --> e : ℝ;  h1 : E * L < e;  h2 : e < -u * L
  unfold SoftFloor ForLarge
  --> ⊢ ∃ n₀, ∀ (n : ℕ) [inst : NeZero n], n₀ ≤ n → (fun n x => ∀ (J : Matrix (ZMod n) (ZMod n) ℝ), IsRoot L n J → ∀ (χ : Fock (ZMod n)), E * L * fip χ χ ≤ fip χ ((ham L n W J) χ)) n inst
  by_contra! H
  --> H : ∀ (n₀ : ℕ), ∃ n, ∃ (h : NeZero n), n₀ ≤ n ∧ ∃ J, IsRoot L n J ∧ ∃ χ, fip χ ((ham L n W J) χ) < E * L * fip χ χ
  --> ⊢ False
  obtain ⟨T, h3, hT, h4⟩ := (Eventually.and h ((eventually_gt_atTop 0).and (le_logZ hW hL h1 <| frequently_atTop.2 fun k => by
    --> k : ℕ  ⊢ ∃ b, k ≤ b ∧ ∃ J, IsRoot L (b + 1) J ∧ ∃ ψ, fip ψ ((ham L (b + 1) W J) ψ) < E * L * fip ψ ψ
    obtain ⟨_ | n, _, hn, h⟩ := H (k + 1)
    --> w✝ : NeZero 0;  hn : k + 1 ≤ 0
    --> h : ∃ J, IsRoot L 0 J ∧ ∃ χ, fip χ ((ham L 0 W J) χ) < E * L * fip χ χ
    exacts [by omega, ⟨n, by omega, h⟩])).natCast_atTop).exists
  --> T : ℕ
  --> h3 : ∀ᶠ (n : ℕ) in atTop, Real.log (torusZ (n + 1) (n + 1) (L * ↑T) (1 / 4) (softSymb L (↑T) W)) ≤ u * (L * ↑T)
  --> hT : 0 < ↑T;  h4 : -(↑T * e) ≤ logZ L W ↑T
  linarith [le_of_tendsto (tendsto_logZ hW hL0 hT) h3, mul_lt_mul_of_pos_right h2 hT]

end Phi
end

section -- En.Final
/-! From the energy on the line and a residual bound to the two final bounds. -/

namespace Phi.En
open Mpo St Filter Fock MvPolynomial
open scoped FockNorm

variable {D κ : Type} [Fintype D] [DecidableEq D] [Fintype κ] [DecidableEq κ] {A : Ten D D} {l r : Matrix D D ℝ} {L E E' : ℝ}

theorem schur_nonneg {n : ℕ} {K : Module.End ℝ (Fock (ZMod n))} {ψ p : Fock (ZMod n)} {e : ℝ}
    (hK : ∀ p q, fip (K p) q = fip p (K q)) (hψ : IsSym ψ) (he : e ≤ fip ψ (K ψ))
    (h : ∀ χ, IsSym χ → coeff 0 χ = 0 → 0 ≤ fip χ (K χ) ∧ 2 * fip χ (K ψ) ≤ fip χ (K χ) + e) (h0 : coeff 0 ψ ≠ 0) (hp : IsSym p) :
    0 ≤ fip p (K p) := by
  by_cases hp0 : coeff 0 p = 0
  --> hp0 : coeff 0 p = 0
  · exact (h p hp hp0).1
  --> hp0 : ¬coeff 0 p = 0
  obtain ⟨t, χ, hχ, hχ0, rfl⟩ : ∃ (t : ℝ) (χ : _), IsSym χ ∧ coeff 0 χ = 0 ∧ p = t • (ψ - χ) :=
    ⟨coeff 0 p / coeff 0 ψ, ψ - (coeff 0 ψ / coeff 0 p) • p, (symAlg n).sub_mem hψ ((symAlg n).smul_mem hp _),
      by simp [hp0], by simp [smul_smul, hp0, h0]⟩
  --> t : ℝ;  χ : Fock (ZMod n);  hχ : IsSym χ;  hχ0 : coeff 0 χ = 0;  hp : IsSym (t • (ψ - χ))
  --> hp0 : ¬coeff 0 (t • (ψ - χ)) = 0  ⊢ 0 ≤ fip (t • (ψ - χ)) (K (t • (ψ - χ)))
  simp only [map_smul, map_sub, fip_smul_left, fip_smul_right, fip_sub_left, fip_sub_right]
  --> ⊢ 0 ≤ t * (t * (fip ψ (K ψ) - fip χ (K ψ)) - t * (fip ψ (K χ) - fip χ (K χ)))
  rw [← hK ψ χ, fip_comm (K ψ)]
  --> ⊢ 0 ≤ t * (t * (fip ψ (K ψ) - fip χ (K ψ)) - t * (fip χ (K ψ) - fip χ (K χ)))
  linear_combination t ^ 2 * (he + (h χ hχ hχ0).2)

theorem bigO_sites (H : CMpo κ) (A : Ten D D) (E : ℝ) : BigO 1 fun t : Cut L => H.op t.b t.n t.K (fullMps A t) - (E * L) • fullMps A t -
    (oneSite L t.n (-E • 1, H.w0 • A.2) A + twoSite L t.n t.K (H.start A) (H.mid A) (H.stop A) A) := by
  refine (((bigO_op H A).2.sub ((BigO.const (E * L)).smul (bigO_mps A).2)).sub ((BigO.pow 2).smul ((BigO.const E).smul
    (((MUnit.uten A).pow (k := fun t => t.n - 1) fun _ => by omega).cyc (fun _ => by omega) (.dten A)))).mono).congr fun t => ?_
  --> t : Cut L
  --> ⊢ … = (H.op t.b t.n t.K) (fullMps A t) - hmps L t.n t.K H A - (E * L) • (fullMps A t - mps L t.n A) - t.b ^ 2 • E • (Mpo.cyc t.n) ((dten (L / ↑t.n)) A * uten (L / ↑t.n) A ^ (t.n - 1)).trace
  have h1 : dten (L / t.n) (-E • 1, H.w0 • A.2) = dten (L / t.n) (0, H.w0 • A.2) + (L / t.n * E) • (dten (L / t.n) A - uten (L / t.n) A) := by
    simp only [uten, dten_eq, map_smul, map_zero]; /-> ⊢ (L / ↑t.n) • -E • (tens (ket 0)) 1 + √(L / ↑t.n) • H.w0 • (tens (ket 1)) A.2 = (L / ↑t.n) • 0 + √(L / ↑t.n) • H.w0 • (tens (ket 1)) A.2 + (L / ↑t.n * E) • ((L / ↑t.n) • (tens (ket 0)) A.1 + √(L / ↑t.n) • (tens (ket 1)) A.2 - ((tens (ket 0)) 1 + ((L / ↑t.n) • (tens (ket 0)) A.1 + √(L / ↑t.n) • (tens (ket 1)) A.2))) -/ module
  have h2 : Mpo.cyc t.n (uten (L / t.n) A * uten (L / t.n) A ^ (t.n - 1)).trace = (t.n : ℝ) • mps L t.n A := by
    rw [mul_pow_sub_one (NeZero.ne _), cyc_apply, Finset.sum_eq_card_nsmul fun x _ => emb_trace_pow x .uten, Nat.cast_smul_eq_nsmul]
    --> ⊢ Finset.univ.card • (emb 0) (uten (L / ↑t.n) A ^ t.n).trace = t.n • mps L t.n A
    simp [mps]
  simp only [hmps, oneSite, h1, add_mul, smul_mul_assoc, sub_mul, Matrix.trace_add, Matrix.trace_smul, Matrix.trace_sub, map_add, map_smul,
    map_sub, h2, ← t.vol]
  have := NeZero.pos t.n
  --> this : 0 < t.n  ⊢ (long)
  match_scalars <;> field

/-- Combines the bounds of Ring and Coarse. -/
theorem residual_le (H : CMpo κ) (A : Ten D D) (E : ℝ) : ∀ᶠ t in cuts L, ∀ K < t.n, ∀ χ p : Fock (ZMod t.n),
    fip χ (p - (E * L) • fullMps A t) ≤ fip χ (p - H.op t.b t.n K (fullMps A t)) +
      fip χ (oneSite L t.n (-E • 1, H.w0 • A.2) A + twoSite L t.n K (H.start A) (H.mid A) (H.stop A) A) + ‖χ‖ * 1e-20 := by
  filter_upwards [((bigO_sites (L := L) H A E).eventually (δ := 1e-20) (by norm_num)).comap _] with t h K hK χ p
  --> t : Cut L
  --> h : ∀ (t_1 : Cut L), t_1.n = t.n → ‖(H.op t_1.b t_1.n t_1.K) (fullMps A t_1) - (E * L) • fullMps A t_1 - (oneSite L t_1.n (-E • 1, H.w0 • A.2) A + twoSite L t_1.n t_1.K (H.start A) (H.mid A) (H.stop A) A)‖ ≤ 1e-20
  --> K : ℕ;  hK : K < t.n;  χ p : Fock (ZMod t.n)
  grw [← h { t with K := K, lt := hK } rfl, ← real_inner_le_norm, inner_eq_fip, ← fip_add_right, ← fip_add_right]
  simp [fullMps]

namespace Setup

theorem hasTrial (h : Setup L A l r) (hE : lineE A l r + 2.8e-19 ≤ E) (h1 : |E| ≤ 1) : HasTrial L E := by
  have hL : 60 ≤ L := by linarith [h.len]
  refine forLarge_of h.pos ?_
  --> ⊢ ∀ᶠ (t : Cut L) in cuts L, ∃ J, IsRoot L t.n J ∧ ∃ ψ, ψ ≠ 0 ∧ fip ψ ((ham L t.n disp J) ψ) ≤ E * L * fip ψ ψ
  filter_upwards [of_forLarge (norm_potPoly_sub_mpoPoly h.ker hL), h.ham_near, h.norm] with t ⟨J, hJ, h2⟩ h3 h4
  --> t : Cut L;  J : Matrix (ZMod t.n) (ZMod t.n) ℝ;  hJ : IsRoot L t.n J
  --> h2 : ∀ (K : ℕ), 60 ≤ L / ↑t.n * ↑K → K ≤ t.n → ‖potPoly L J - mpoPoly (L / ↑t.n) t.n K‖ ≤ 3e-21 * √L
  --> h3 : ∀ (J : Matrix (ZMod t.n) (ZMod t.n) ℝ), ‖potPoly L J - mpoPoly (L / ↑t.n) t.n t.n‖ ≤ 3e-21 * √L → ∀ (E : ℝ), |E| ≤ 1 → |fip (fullMps A t) ((ham L t.n disp J) (fullMps A t) - (E * L) • fullMps A t) - L * (lineE A l r - E)| ≤ L * 28e-20
  --> h4 : |‖fullMps A t‖ - 1| ≤ 1e-6
  have := le_of_abs_le (h3 J (h2 _ (by simpa [NeZero.ne]) le_rfl) E h1)
  --> this : fip (fullMps A t) ((ham L t.n disp J) (fullMps A t) - (E * L) • fullMps A t) - L * (lineE A l r - E) ≤ L * 28e-20
  rw [fip_sub_right, fip_smul_right] at this
  --> this : fip (fullMps A t) ((ham L t.n disp J) (fullMps A t)) - E * L * fip (fullMps A t) (fullMps A t) - L * (lineE A l r - E) ≤ L * 28e-20
  exact ⟨J, hJ, fullMps A t, fun e => by norm_num [e] at h4, by linear_combination this + L * hE⟩

theorem hasFloor (h : Setup L A l r) {W w : ℝ → ℝ} {Es μ m Δ a₁ a₂ e : ℝ} (hW : SoftFloor L W Es)
    (hr : ∀ᶠ t in cuts L, ∃ J, IsRoot L t.n J ∧ ‖potPoly L J - mpoPoly (L / t.n) t.n t.n‖ ≤ 3e-21 * √L ∧
      ∀ χ, IsSym χ → coeff 0 χ = 0 → fip χ (ham L t.n disp J (fullMps A t) - (E * L) • fullMps A t) ≤
        a₁ * √(fip χ (kin L t.n w χ)) + a₂ * √(nq (fun k => 1 + m * (k - 2)) χ))
    (hw : ∀ u, 0 ≤ u → 0 ≤ w u ∧ W u + w u + μ ≤ disp u) (hm : 0 ≤ m) (hμ : Δ * m ≤ μ) (hΔ : 0 < Δ) (hΔ' : Δ ≤ 2 * μ + (Es - E') * L)
    (ha : a₁ ^ 2 + (a₂ + 1.01 * |E - E'| * L) ^ 2 / Δ ≤ e) (he : 2 * e < Δ) (hE : e ≤ L * (lineE A l r - 2.8e-19 - E'))
    (h1 : |E'| ≤ 1) : HasFloor L E' := by
  have hL := h.pos
  --> hL : 0 < L
  refine forLarge_of hL ?_
  --> ⊢ ∀ᶠ (t : Cut L) in cuts L, ∃ J, IsRoot L t.n J ∧ ∀ (χ : Fock (ZMod t.n)), IsSym χ → E' * L * fip χ χ ≤ fip χ ((ham L t.n disp J) χ)
  filter_upwards [hr, h.ham_near, h.norm, of_forLarge hW] with t ⟨J, hJ, h2, hr⟩ h3 h4 hW
  --> t : Cut L;  J : Matrix (ZMod t.n) (ZMod t.n) ℝ;  hJ : IsRoot L t.n J
  --> h2 : ‖potPoly L J - mpoPoly (L / ↑t.n) t.n t.n‖ ≤ 3e-21 * √L
  --> hr : ∀ (χ : Fock (ZMod t.n)), IsSym χ → coeff 0 χ = 0 → fip χ ((ham L t.n disp J) (fullMps A t) - (E * L) • fullMps A t) ≤ a₁ * √(fip χ ((kin L t.n w) χ)) + a₂ * √(nq (fun k => 1 + m * (↑k - 2)) χ)
  --> h3 : ∀ (J : Matrix (ZMod t.n) (ZMod t.n) ℝ), ‖potPoly L J - mpoPoly (L / ↑t.n) t.n t.n‖ ≤ 3e-21 * √L → ∀ (E : ℝ), |E| ≤ 1 → |fip (fullMps A t) ((ham L t.n disp J) (fullMps A t) - (E * L) • fullMps A t) - L * (lineE A l r - E)| ≤ L * 28e-20
  --> h4 : |‖fullMps A t‖ - 1| ≤ 1e-6
  --> hW : ∀ (J : Matrix (ZMod t.n) (ZMod t.n) ℝ), IsRoot L t.n J → ∀ (χ : Fock (ZMod t.n)), Es * L * fip χ χ ≤ fip χ ((ham L t.n W J) χ)
  replace h3 := neg_le_of_abs_le (h3 J h2 E' h1)
  --> h3 : -(L * 28e-20) ≤ fip (fullMps A t) ((ham L t.n disp J) (fullMps A t) - (E' * L) • fullMps A t) - L * (lineE A l r - E')
  have hψ := h.isSym t
  --> hψ : IsSym (fullMps A t)
  generalize fullMps A t = ψ at *
  --> ψ : Fock (ZMod t.n)
  --> hr : ∀ (χ : Fock (ZMod t.n)), IsSym χ → coeff 0 χ = 0 → fip χ ((ham L t.n disp J) ψ - (E * L) • ψ) ≤ …
  --> h4 : |‖ψ‖ - 1| ≤ 1e-6
  --> h3 : -(L * 28e-20) ≤ fip ψ ((ham L t.n disp J) ψ - (E' * L) • ψ) - L * (lineE A l r - E')
  --> hψ : IsSym ψ
  obtain ⟨K, hK⟩ : ∃ K : Module.End ℝ _, ∀ p q, fip p (K q) = fip p (ham L t.n disp J q) - E' * L * fip p q :=
    ⟨ham L t.n disp J - (E' * L) • 1, by simp [fip_sub_right, fip_smul_right]⟩
  --> K : Module.End ℝ (Fock (ZMod t.n))
  --> hK : ∀ (p q : Fock (ZMod t.n)), fip p (K q) = fip p ((ham L t.n disp J) q) - E' * L * fip p q
  simp only [fip_sub_right, fip_smul_right, abs_le] at h3 hr h4
  --> h3 : -(L * 28e-20) ≤ fip ψ ((ham L t.n disp J) ψ) - E' * L * fip ψ ψ - L * (lineE A l r - E')
  --> hr : ∀ (χ : Fock (ZMod t.n)), IsSym χ → coeff 0 χ = 0 → fip χ ((ham L t.n disp J) ψ) - E * L * fip χ ψ ≤ …
  --> h4 : -1e-6 ≤ ‖ψ‖ - 1 ∧ ‖ψ‖ - 1 ≤ 1e-6
  have key (χ) (hχ : IsSym χ) (h0 : coeff 0 χ = 0) : Δ * ‖χ‖ ^ 2 ≤ fip χ (K χ) ∧ 2 * fip χ (K ψ) ≤ fip χ (K χ) + e := by
    have e1 := kin_mono (W := fun u => W u + w u + μ) (W' := disp) χ L fun u hu => (hw u hu).2
    --> e1 : fip χ ((kin L t.n fun u => W u + w u + μ) χ) ≤ fip χ ((kin L t.n disp) χ)
    have e2 := sub_nonneg.2 (two_mul_le_nq hχ h0)
    --> e2 : 0 ≤ nq Nat.cast χ - 2 * fip χ χ
    have e3 := hW J hJ χ
    --> e3 : Es * L * fip χ χ ≤ fip χ ((ham L t.n W J) χ)
    have e4 := hr χ hχ h0
    --> e4 : fip χ ((ham L t.n disp J) ψ) - E * L * fip χ ψ ≤ a₁ * √(fip χ ((kin L t.n w) χ)) + a₂ * √(nq (fun k => 1 + m * (↑k - 2)) χ)
    have e5 := kin_nonneg χ L fun u hu => (hw u hu).1
    --> e5 : 0 ≤ fip χ ((kin L t.n w) χ)
    have e6 := fip_self_nonneg χ
    --> e6 : 0 ≤ fip χ χ
    simp only [nq_add, nq_const_mul, nq_sub, nq_const, one_mul] at e4
    --> e4 : … ≤ a₁ * √(fip χ ((kin L t.n w) χ)) + a₂ * √(fip χ χ + m * (nq Nat.cast χ - 2 * fip χ χ))
    simp only [kin_add, kin_const, ham, LinearMap.add_apply, LinearMap.smul_apply, fip_add_right, fip_smul_right, ← nq.eq_1] at e1 e3
    --> e1 : fip χ ((kin L t.n W) χ) + fip χ ((kin L t.n w) χ) + μ * nq Nat.cast χ ≤ fip χ ((kin L t.n disp) χ)
    --> e3 : Es * L * fip χ χ ≤ fip χ ((kin L t.n W) χ) + fip χ ((pot L t.n J) χ)
    obtain ⟨x, hx, e7⟩ := exists_eq_right'.2 e2
    --> x : ℝ;  hx : 0 ≤ x;  e7 : nq Nat.cast χ - 2 * fip χ χ = x
    have e8 : ‖χ‖ ≤ √(fip χ χ + m * x) := by grw [norm_eq_sqrt_fip, ← mul_nonneg hm hx, add_zero]
    have e9 : √(fip χ (kin L t.n w χ)) ^ 2 + Δ * √(fip χ χ + m * x) ^ 2 ≤ fip χ (K χ) := by
      rw [Real.sq_sqrt e5, Real.sq_sqrt (by positivity), hK, ham, LinearMap.add_apply, fip_add_right]
      --> ⊢ fip χ ((kin L t.n w) χ) + Δ * (fip χ χ + m * x) ≤ fip χ ((kin L t.n disp) χ) + fip χ ((pot L t.n J) χ) - E' * L * fip χ χ
      linear_combination e1 + e3 + x * hμ + fip χ χ * hΔ' - μ * e7
    have : |(E - E') * fip χ ψ| ≤ |E - E'| * (√(fip χ χ + m * x) * 1.01) := by
      grw [abs_mul, abs_fip_le, e8, show ‖ψ‖ ≤ 1.01 by linarith only [h4.2]]
    refine ⟨by grw [← e9, e8, ← sq_nonneg √(fip ..), zero_add], ?_⟩
    --> ⊢ 2 * fip χ (K ψ) ≤ fip χ (K χ) + e
    obtain ⟨b, rfl⟩ : ∃ b, a₂ = Δ * b - 1.01 * |E - E'| * L := ⟨(a₂ + 1.01 * |E - E'| * L) / Δ, by field⟩
    rw [sub_add_cancel, show (Δ * b) ^ 2 / Δ = Δ * b ^ 2 by field] at ha
    --> ha : a₁ ^ 2 + Δ * b ^ 2 ≤ e
    rw [e7] at e4
    --> e4 : … ≤ a₁ * √(fip χ ((kin L t.n w) χ)) + (Δ * b - 1.01 * |E - E'| * L) * √(fip χ χ + m * x)
    linear_combination hK χ ψ * 2 + 2 * e4 + 2 * L * le_of_abs_le this + e9 + ha + sq_nonneg (√(fip χ (kin L t.n w χ)) - a₁) +
      Δ * sq_nonneg (√(fip χ χ + m * x) - b)
  refine ⟨J, hJ, fun p hp => sub_nonneg.1 (hK p p ▸ schur_nonneg (e := e)
    (fun p q => by rw [fip_comm, hK, hK, ← fip_ham_symm, fip_comm, fip_comm q]) hψ (by linarith only [hK ψ ψ, h3, hE])
    (fun χ hχ h0 => (key χ hχ h0).imp_left (le_trans (by positivity))) (fun h0 => ?_) hp)⟩
  --> p : Fock (ZMod t.n);  hp : IsSym p;  h0 : coeff 0 ψ = 0  ⊢ False
  obtain ⟨e1, e2⟩ := key ψ hψ h0
  --> e1 : Δ * ‖ψ‖ ^ 2 ≤ fip ψ (K ψ);  e2 : 2 * fip ψ (K ψ) ≤ fip ψ (K ψ) + e
  grw [← show 0.9 ≤ ‖ψ‖ by linarith only [h4.1]] at e1
  --> e1 : Δ * 0.9 ^ 2 ≤ fip ψ (K ψ)
  linarith only [e1, e2, he, hΔ]

theorem lower {L : ℕ} (h : Setup L A l r) (hF : LpaFacts) {x : ℝ} (hx : lineE A l r + 2.9e-19 ≤ -x) (h0 : 0.0027 ≤ x) (h1 : x ≤ 0.5) :
    Lower x :=
  le_trans (by linarith) (le_value (E := -x - 1e-21) hF L (mod_cast h.len) (by linarith)
    (h.hasTrial (by linarith) (abs_le.2 ⟨by linarith, by linarith⟩)))

theorem upper {L : ℕ} (h : Setup L A l r) (hF : LpaFacts) {x : ℝ} (h0 : lineE A l r ≤ -0.00271) (hx : HasFloor L (1e-23 - x)) :
    Upper x :=
  (value_le hF L (mod_cast h.len) le_rfl (h.hasTrial (by linarith) (by norm_num [abs_le])) hx).trans_eq (by ring)

end Setup
end Phi.En
end

section -- En.Tame
/-! The matrix inequalities behind En/Check.py. -/

namespace Phi.En
open Matrix Mpo St Finset
open scoped MatrixOrder

variable {D : Type} [Fintype D] [DecidableEq D] {A B : Ten D D} {N N' X Y l r l₀ r₀ : Matrix D D ℝ} {a b c s μ ε ρ : ℝ}

/-- In the gauge `N = 1`: `Q + Qᵀ + a RᵀR + b RRᵀ ≤ c`. -/
structure Tame (A : Ten D D) (c a b : ℝ) (N : Matrix D D ℝ) : Prop where
  pos : N.PosDef
  le : A.1ᵀ * N + N * A.1 + a • (A.2ᵀ * N * A.2) + b • (N * A.2 * N⁻¹ * A.2ᵀ * N) ≤ c • N

structure Damped (A : Ten D D) (c μ : ℝ) (N N' : Matrix D D ℝ) : Prop where
  pos : N.PosSemidef
  pos' : N'.PosSemidef
  nonneg : 0 ≤ μ
  le : ∀ X, ip N N' X (lind A A X) + μ / 4 * ipn N N' (leg A 1 1 X) ^ 2 ≤ c * ip N N' X X

theorem Tame.adj (h : Tame A c a b N) : Tame (adj A) c b a N⁻¹ :=
  have := h.pos.isUnit.invertible
  ⟨h.pos.inv, le_of_sub_eq (conj_mono h.le N⁻¹) (by mat_simp [St.adj, psd_symm h.pos.posSemidef, inv_inv_of_invertible]; /-> ⊢ c • N⁻¹ - (A.1 * N⁻¹ + N⁻¹ * A.1ᵀ + b • (A.2 * (N⁻¹ * A.2ᵀ)) + a • (N⁻¹ * (A.2ᵀ * (N * (A.2 * N⁻¹))))) = c • N⁻¹ - (N⁻¹ * A.1ᵀ + A.1 * N⁻¹ + a • (N⁻¹ * (A.2ᵀ * (N * (A.2 * N⁻¹)))) + b • (A.2 * (N⁻¹ * A.2ᵀ))) -/ abel)⟩

theorem Tame.damped (h : Tame A c a b N) (hb : 0 < b) (hμ : 0 ≤ μ) (ha : 1 / (4 * b) + μ ≤ a) : Damped A c μ N N := by
  have := h.pos.isUnit.invertible
  --> this : Invertible N
  have p := h.pos.posSemidef
  --> p : N.PosSemidef
  have s := psd_symm p
  --> s : Nᵀ = N
  have n := ip_nonneg p p
  --> n : ∀ (F : Matrix D D ℝ), 0 ≤ ip N N F F
  refine ⟨p, p, hμ, fun X => ?_⟩
  --> X : Matrix D D ℝ  ⊢ ip N N X ((lind A A) X) + μ / 4 * ipn N N ((leg A 1 1) X) ^ 2 ≤ c * ip N N X X
  have h1 := add_nonneg (ip_nonneg h.le p X) (ip_nonneg p h.le X)
  --> h1 : 0 ≤ ip (c • N - (A.1ᵀ * N + N * A.1 + a • (A.2ᵀ * N * A.2) + b • (N * A.2 * N⁻¹ * A.2ᵀ * N))) N X X + ip N (c • N - (A.1ᵀ * N + N * A.1 + a • (A.2ᵀ * N * A.2) + b • (N * A.2 * N⁻¹ * A.2ᵀ * N))) X X
  have h2 := add_nonneg (n ((2 * b) • (N⁻¹ * A.2ᵀ * N * X) - X * A.2ᵀ)) (n ((2 * b) • (X * N * A.2 * N⁻¹) - A.2 * X))
  --> h2 : 0 ≤ ip N N ((2 * b) • (N⁻¹ * A.2ᵀ * N * X) - X * A.2ᵀ) ((2 * b) • (N⁻¹ * A.2ᵀ * N * X) - X * A.2ᵀ) + ip N N ((2 * b) • (X * N * A.2 * N⁻¹) - A.2 * X) ((2 * b) • (X * N * A.2 * N⁻¹) - A.2 * X)
  have h3 := mul_le_mul_of_nonneg_right ha (add_nonneg (n (A.2 * X)) (n (X * A.2ᵀ)))
  --> h3 : (1 / (4 * b) + μ) * (ip N N (A.2 * X) (A.2 * X) + ip N N (X * A.2ᵀ) (X * A.2ᵀ)) ≤ a * (ip N N (A.2 * X) (A.2 * X) + ip N N (X * A.2ᵀ) (X * A.2ᵀ))
  have h4 := n (A.2 * X - X * A.2ᵀ)
  --> h4 : 0 ≤ ip N N (A.2 * X - X * A.2ᵀ) (A.2 * X - X * A.2ᵀ)
  have e := ip_comm s s X (lind A A X)
  --> e : ip N N X ((lind A A) X) = ip N N ((lind A A) X) X
  mat_simp [ipn_sq p p, ip, lind_apply, leg_apply, s, trace_add, trace_sub, trace_smul, smul_eq_mul, trace_mul_comm A.1, trace_mul_comm A.2,
    trace_mul_comm A.2ᵀ, trace_mul_comm N, trace_mul_comm N⁻¹] at h1 h2 h3 h4 e ⊢
  --> h3 : (1 / (4 * b) + μ) * ((Xᵀ * (A.2ᵀ * (N * (A.2 * (X * N))))).trace + (Xᵀ * (N * (X * (A.2ᵀ * (N * A.2))))).trace) ≤ a * ((Xᵀ * (A.2ᵀ * (N * (A.2 * (X * N))))).trace + (Xᵀ * (N * (X * (A.2ᵀ * (N * A.2))))).trace)
  --> h4 : 0 ≤ (Xᵀ * (A.2ᵀ * (N * (A.2 * (X * N))))).trace - (Xᵀ * (N * (A.2 * (X * (N * A.2))))).trace - ((Xᵀ * (A.2ᵀ * (N * (X * (A.2ᵀ * N))))).trace - (Xᵀ * (N * (X * (A.2ᵀ * (N * A.2))))).trace)
  --> e : (Xᵀ * (N * (A.1 * (X * N)))).trace + (Xᵀ * (N * (X * (A.1ᵀ * N)))).trace + (Xᵀ * (N * (A.2 * (X * (A.2ᵀ * N))))).trace = (Xᵀ * (A.1ᵀ * (N * (X * N)))).trace + (Xᵀ * (N * (X * (N * A.1)))).trace + (Xᵀ * (A.2ᵀ * (N * (X * (N * A.2))))).trace
  --> ⊢ (Xᵀ * (N * (A.1 * (X * N)))).trace + (Xᵀ * (N * (X * (A.1ᵀ * N)))).trace + (Xᵀ * (N * (A.2 * (X * (A.2ᵀ * N))))).trace + μ / 4 * (1 * (1 * (Xᵀ * (A.2ᵀ * (N * (A.2 * (X * N))))).trace + 1 * (Xᵀ * (N * (A.2 * (X * (N * A.2))))).trace) + 1 * (1 * (Xᵀ * (A.2ᵀ * (N * (X * (A.2ᵀ * N))))).trace + 1 * (Xᵀ * (N * (X * (A.2ᵀ * (N * A.2))))).trace)) ≤ c * (Xᵀ * (N * (X * N))).trace
  linear_combination (norm := exact le_of_eq (by field)) (h1 + h2 / (4 * b) + h3 + μ / 2 * h4 + e) / 2

theorem Damped.ipn_le (h : Damped A c μ N N') (hs : c < s) (X) : ipn N N' X ≤ (1 / √(s - c)) ^ 2 * ipn N N' (s • X - lind A A X) := by
  have := h.nonneg
  --> this : 0 ≤ μ
  grw [← mul_ipn_le h.pos h.pos' ((le_add_of_nonneg_right (by positivity)).trans (h.le X))]
  --> ⊢ ipn N N' X ≤ (1 / √(s - c)) ^ 2 * ((s - c) * ipn N N' X)
  simp [hs.le, sub_ne_zero.2 hs.ne']

theorem Damped.leg_le (h : Damped A c μ N N') (hμ : 0 < μ) (hs : c < s) (X) :
    ipn N N' (leg A 1 1 X) ≤ ipn N N' (s • X - lind A A X) / √(s - c) / √μ := by
  have h0 := sub_pos.2 hs
  --> h0 : 0 < s - c
  have h1 := le_of_abs_le (abs_ip_le (F := X) (G := s • X - lind A A X) h.pos h.pos')
  --> h1 : ip N N' X (s • X - (lind A A) X) ≤ ipn N N' X * ipn N N' (s • X - (lind A A) X)
  have h2 := h.le X
  --> h2 : ip N N' X ((lind A A) X) + μ / 4 * ipn N N' ((leg A 1 1) X) ^ 2 ≤ c * ip N N' X X
  simp only [ip_sub_right, ip_smul_right, ← ipn_sq h.pos h.pos'] at h1 h2
  --> h1 : s * ipn N N' X ^ 2 - ip N N' X ((lind A A) X) ≤ ipn N N' X * ipn N N' (s • X - (lind A A) X)
  --> h2 : ip N N' X ((lind A A) X) + μ / 4 * ipn N N' ((leg A 1 1) X) ^ 2 ≤ c * ipn N N' X ^ 2
  rw [div_div, le_div_iff₀ (by positivity)]
  --> ⊢ ipn N N' ((leg A 1 1) X) * (√(s - c) * √μ) ≤ ipn N N' (s • X - (lind A A) X)
  refine le_of_sq_le_sq ?_ ipn_nonneg
  --> ⊢ (ipn N N' ((leg A 1 1) X) * (√(s - c) * √μ)) ^ 2 ≤ ipn N N' (s • X - (lind A A) X) ^ 2
  rw [mul_pow, mul_pow, Real.sq_sqrt h0.le, Real.sq_sqrt hμ.le]
  --> ⊢ ipn N N' ((leg A 1 1) X) ^ 2 * ((s - c) * μ) ≤ ipn N N' (s • X - (lind A A) X) ^ 2
  linear_combination 4 * (s - c) * (h1 + h2) + sq_nonneg (2 * (s - c) * ipn N N' X - ipn N N' (s • X - lind A A X))

theorem ipn_le_of_within (h : Within a r X) (ha : 0 ≤ a) (p : N.PosSemidef) : ipn N N X ≤ a * ipn N N r := by
  rw [← abs_of_nonneg ha, ← ipn_smul]
  --> ⊢ ipn N N X ≤ ipn N N (a • r)
  have : 0 ≤ ip N N (a • r - X) (a • r - -X) := by
    simpa only [ip, psd_symm p, mul_assoc] using trace_mul_nonneg (PosSemidef.transpose h.1) (psd_conj h.2 N)
  rw [sub_neg_eq_add, ip_sub_left, ip_add_right, ip_add_right, ip_comm (psd_symm p) (psd_symm p) X] at this
  --> this : 0 ≤ ip N N (a • r) (a • r) + ip N N (a • r) X - (ip N N (a • r) X + ip N N X X)
  exact Real.sqrt_le_sqrt (by linarith)

theorem ipn_mul_within (h : Within a r X) (ha : 0 ≤ a) (hl : l.PosSemidef) (hr : r.PosDef) : ipn l r⁻¹ (Y * X) ≤ a * ipn l r Y := by
  simpa only [ipn, ← ip_transpose (l := l), transpose_mul, h.symm] using (h.maps hr).sqrt_ip_le ha hl Yᵀ

theorem abs_trace_le_inv (hl : l.PosDef) (hr : r.PosDef) : |trace (Y * X)| ≤ ipn r l⁻¹ Y * ipn l r⁻¹ X := by
  simpa only [ipn, ip_transpose, trace_transpose_mul] using abs_trace_le_ipn hr hl Yᵀ Xᵀ

theorem kin_slip (hr : Fix A ε ρ r r₀) (hl : Fix B ε ρ l l₀) (hb : |trace (Xᵀ * l₀ * (X * r₀))| ≤ 1.03 * b) (T : Module.End ℝ _) (hs : 0 < s)
    (hT : ∀ Y, s * ipn l r⁻¹ (T Y) ≤ ipn l r⁻¹ Y) : |trace (Xᵀ * l * T (X * r)) - trace (Xᵀ * l₀ * T (X * r₀))| ≤ 3 * ρ * b / s := by
  have h0 := hr.nonneg
  --> h0 : 0 ≤ ρ
  have p := hl.pos.posSemidef
  --> p : l.PosSemidef
  have q := hr.pos.posSemidef
  --> q : r.PosSemidef
  have : 0 ≤ ipn l r X := ipn_nonneg
  have key (T : Module.End ℝ _) {s} (hs : 0 < s) (hT : ∀ Y, s * ipn l r⁻¹ (T Y) ≤ ipn l r⁻¹ Y) :
      |trace (Xᵀ * l * T (X * r)) - trace (Xᵀ * l₀ * T (X * r₀))| ≤ (2 + ρ) * ρ * ipn l r X ^ 2 / s := by
    have {a b l' r'} (h1 : Within a l l') (ha : 0 ≤ a) (h2 : Within b r r') (hb : 0 ≤ b) :
        ‖trace (Xᵀ * l' * T (X * r'))‖ ≤ a * ipn l r X * (b * ipn l r X / s) := (abs_trace_le_inv hl.pos hr.pos).trans <|
      mul_le_mul (by grw [ipn_mul_within h1 ha q hl.pos, ipn, ip_transpose, ipn]) ((le_div_iff₀' hs).2 ((hT _).trans (ipn_mul_within h2 hb p hr.pos)))
        ipn_nonneg (by positivity)
    rw [abs_sub_comm]
    --> ⊢ |(Xᵀ * l₀ * T (X * r₀)).trace - (Xᵀ * l * T (X * r)).trace| ≤ (2 + ρ) * ρ * ipn l r X ^ 2 / s
    refine le_of_eq_of_le (congrArg _ ?_) ((norm_add_le_of_le (this hl.near h0 hr.near h0)
      (norm_add_le_of_le (this hl.near h0 (.self q) zero_le_one) (this (.self p) zero_le_one hr.near h0))).trans_eq (by ring))
    --> ⊢ … = (Xᵀ * (l₀ - l) * T (X * (r₀ - r))).trace + ((Xᵀ * (l₀ - l) * T (X * r)).trace + (Xᵀ * l * T (X * (r₀ - r))).trace)
    mat_simp [map_sub, trace_sub]; /-> ⊢ (Xᵀ * (l₀ * T (X * r₀))).trace - (Xᵀ * (l * T (X * r))).trace = (Xᵀ * (l₀ * T (X * r₀))).trace - (Xᵀ * (l * T (X * r₀))).trace - ((Xᵀ * (l₀ * T (X * r))).trace - (Xᵀ * (l * T (X * r))).trace) + ((Xᵀ * (l₀ * T (X * r))).trace - (Xᵀ * (l * T (X * r))).trace + ((Xᵀ * (l * T (X * r₀))).trace - (Xᵀ * (l * T (X * r))).trace)) -/ ring
  have h1 := le_of_abs_le (key 1 one_pos (by simp))
  --> h1 : (Xᵀ * l * 1 (X * r)).trace - (Xᵀ * l₀ * 1 (X * r₀)).trace ≤ (2 + ρ) * ρ * ipn l r X ^ 2 / 1
  grw [Module.End.one_apply, Module.End.one_apply, le_of_abs_le hb, ← mul_assoc, ← ip, ← ipn_sq p q, hr.small, hr.small] at h1
  --> h1 : ipn l r X ^ 2 - 1.03 * b ≤ (2 + 12e-4) * 12e-4 * ipn l r X ^ 2 / 1
  refine (key T hs hT).trans (div_le_div_of_nonneg_right ?_ hs.le)
  --> ⊢ (2 + ρ) * ρ * ipn l r X ^ 2 ≤ 3 * ρ * b
  replace h1 : 2.0012 * ipn l r X ^ 2 ≤ 3 * b := by linarith only [h1, sq_nonneg (ipn l r X)]
  linear_combination ρ * h1 + ρ * ipn l r X ^ 2 * hr.small

def comm (A : Ten D D) : Matrix D D ℝ := A.1 * A.2 - A.2 * A.1

theorem comm_adj : comm (adj A) = -(comm A)ᵀ := by simp [comm, adj]

theorem kinF_eq (h : Stationary A l r) (hs : 0 < s) : kinF A (l * A.2) (r * A.2ᵀ) s = trace ((comm A)ᵀ * l * res A s (comm A * r)) / s := by
  have e {A : Ten D D} {r} (h : lind A A r = 0) : lind A A (A.2 * r) = comm A * r := by
    linear_combination (norm := (mat_simp [lind_apply, comm]; abel)) A.2 * h
  have h1 : A.2 * r - s • res A s (A.2 * r) = -res A s (comm A * r) := by
    have := (res_eq_iff (isUnit_sub_lind h.isSuper h.adj.isSuper hs) (X := A.2 * r)).2 rfl
    --> this : (res A s) (s • (A.2 * r) - (lind A A) (A.2 * r)) = A.2 * r
    rw [e h.right, map_sub, map_smul] at this
    --> this : s • (res A s) (A.2 * r) - (res A s) (comm A * r) = A.2 * r
    linear_combination (norm := abel) -this
  have t {X Y : Matrix D D ℝ} : trace (Xᵀ * l * Y) = trace (l * X * Yᵀ) := by rw [← trace_transpose_mul]; /-> ⊢ ((Xᵀ * l)ᵀ * Yᵀ).trace = (l * X * Yᵀ).trace -/ simp [psd_symm h.1.posSemidef]
  have h2 := congr(trace (A.2ᵀ * l * $(sub_lind_res h hs (comm A * r))))
  --> h2 : (A.2ᵀ * l * (s • (res A s) (comm A * r) - (lind A A) ((res A s) (comm A * r)))).trace = (A.2ᵀ * l * (comm A * r)).trace
  have h3 (X) := trace_mul_lind (A := A) (A.2ᵀ * l) X
  --> h3 : ∀ (X : Matrix D D ℝ), (A.2ᵀ * l * (lind A A) X).trace = ((lind (adj A) (adj A)) (A.2ᵀ * l) * X).trace
  rw [show lind (adj A) (adj A) (A.2ᵀ * l) = comm (adj A) * l from e h.left] at h3
  --> h3 : ∀ (X : Matrix D D ℝ), (A.2ᵀ * l * (lind A A) X).trace = (comm (adj A) * l * X).trace
  simp only [comm_adj, neg_mul, trace_neg] at h3
  --> h3 : ∀ (X : Matrix D D ℝ), (A.2ᵀ * l * (lind A A) X).trace = -((comm A)ᵀ * l * X).trace
  have h4 := h3 (A.2 * r)
  --> h4 : (A.2ᵀ * l * (lind A A) (A.2 * r)).trace = -((comm A)ᵀ * l * (A.2 * r)).trace
  rw [e h.right, t (X := comm A), transpose_mul, psd_symm h.2.posSemidef, ← mul_assoc _ r, trace_mul_comm _ A.2ᵀ] at h4
  --> h4 : (A.2ᵀ * l * (comm A * r)).trace = -(A.2ᵀ * (l * comm A * r)).trace
  replace h1 := congr(trace (A.2ᵀ * l * $h1))
  --> h1 : (A.2ᵀ * l * (A.2 * r - s • (res A s) (A.2 * r))).trace = (A.2ᵀ * l * -(res A s) (comm A * r)).trace
  rw [t, transpose_sub, transpose_smul, res_transpose h hs, transpose_mul, psd_symm h.2.posSemidef] at h1
  --> h1 : (l * A.2 * (r * A.2ᵀ - s • (res A s) (r * A.2ᵀ))).trace = (A.2ᵀ * l * -(res A s) (comm A * r)).trace
  rw [mul_sub, trace_sub, h3] at h2
  --> h2 : (A.2ᵀ * l * s • (res A s) (comm A * r)).trace - -((comm A)ᵀ * l * (res A s) (comm A * r)).trace = (A.2ᵀ * l * (comm A * r)).trace
  rw [kinF, h1, eq_div_iff hs.ne']
  --> ⊢ (A.2ᵀ * l * -(res A s) (comm A * r)).trace * s = ((comm A)ᵀ * l * (res A s) (comm A * r)).trace
  mat_simp [trace_smul, trace_neg, smul_eq_mul] at h2 h4 ⊢
  --> h2 : s * (A.2ᵀ * (l * (res A s) (comm A * r))).trace - -((comm A)ᵀ * (l * (res A s) (comm A * r))).trace = (A.2ᵀ * (l * (comm A * r))).trace
  --> h4 : (A.2ᵀ * (l * (comm A * r))).trace = -(A.2ᵀ * (l * (comm A * r))).trace
  --> ⊢ -(A.2ᵀ * (l * (res A s) (comm A * r))).trace * s = ((comm A)ᵀ * (l * (res A s) (comm A * r))).trace
  linear_combination -h2 - h4 / 2

theorem mul_ipn_res_le (h : Stationary A l r) (hs : 0 < s) (X) : s * ipn l r⁻¹ (res A s X) ≤ ipn l r⁻¹ X := by
  have := h.isSuper.ip_lind_le h.adj.isSuper (res A s X)ᵀ
  --> this : 2 * ip r⁻¹ l ((res A s) X)ᵀ ((lind A A) ((res A s) X)ᵀ) ≤ (0 + 0) * ip r⁻¹ l ((res A s) X)ᵀ ((res A s) X)ᵀ
  rw [← lind_transpose, ip_transpose, ip_comm (psd_symm h.1.posSemidef) (psd_symm h.2.inv.posSemidef)] at this
  --> this : 2 * ip l r⁻¹ ((res A s) X) ((lind A A) ((res A s) X)) ≤ (0 + 0) * ip r⁻¹ l ((res A s) X)ᵀ ((res A s) X)ᵀ
  simpa only [sub_zero, sub_lind_res h hs] using mul_ipn_le (A := A) (X := res A s X) (s := s) (c := 0) h.1.posSemidef h.2.inv.posSemidef (by linarith)

theorem white_of_ip (h : ip 1 1 (X * Y - 1) (X * Y - 1) ≤ 0.00002) : White 0.0099 X (Y * Yᵀ) := by
  have h1 := (conj_le_ip_smul .one .one (X * Y - 1)).trans (smul_psd_mono (b := 0.00002) .one (by rwa [inv_one]))
  --> h1 : (X * Y - 1) * 1 * (X * Y - 1)ᵀ ≤ 2e-5 • 1
  have p (a : ℝ) := smul_mono (psd_conj .one (X * Y - a • 1)).nonneg (a := 200) (by norm_num)
  --> p : ∀ (a : ℝ), 200 • 0 ≤ 200 • ((X * Y - a • 1) * 1 * (X * Y - a • 1)ᵀ)
  have q := (PosSemidef.one (n := D) (R := ℝ)).smul (a := (0.00088 : ℝ)) (by norm_num) |>.nonneg
  --> q : 0 ≤ 88e-5 • 1
  refine ⟨by norm_num, by norm_num, le_of_sub_eq (add_le_add_three (smul_mono h1 (a := 201) (by norm_num)) (p 1.005) q) ?_,
    le_of_sub_eq (add_le_add (add_le_add_three (smul_mono h1 (a := 201) (by norm_num)) (p 0.995) q) (smul_mono (psd_conj .one (X * Y - 1)).nonneg zero_le_two)) ?_⟩
  --> ⊢ 99e-4 • 1 - (X * (Y * Yᵀ) * Xᵀ - 1) = 201 • 2e-5 • 1 + 200 • ((X * Y - 1.005 • 1) * 1 * (X * Y - 1.005 • 1)ᵀ) + 88e-5 • 1 - (201 • ((X * Y - 1) * 1 * (X * Y - 1)ᵀ) + 200 • 0 + 0)
  all_goals mat_simp []; module

theorem gram_le_of_abs {e : D → ℝ} (he : ∀ i, 0 < e i) (h : ∀ i j, |X i j - Y i j| ≤ e i) :
    Y * Yᵀ ≤ (1.001 : ℝ) • (X * Xᵀ) + (1001 * Fintype.card D ^ 2 : ℝ) • diagonal (e · ^ 2) := by
  have p (i) := pow_pos (he i) 2
  --> p : ∀ (i : D), 0 < e i ^ 2
  have h1 : ip (diagonal (e · ^ 2))⁻¹ 1 (X - Y) (X - Y) ≤ ∑ _i : D, ∑ _j : D, 1 := by
    rw [inv_diagonal_pos p, ← diagonal_one, ip_diagonal]
    --> ⊢ ∑ i, ∑ j, 1 / e i ^ 2 * 1 * (X - Y) i j ^ 2 ≤ ∑ _i, ∑ _j, 1
    gcongr with i _ j
    --> i : D;  a✝¹ : i ∈ univ;  j : D;  a✝ : j ∈ univ  ⊢ 1 / e i ^ 2 * 1 * (X - Y) i j ^ 2 ≤ 1
    grw [← sq_abs ((X - Y) i j), Matrix.sub_apply, h]
    --> ⊢ 1 / e i ^ 2 * 1 * e i ^ 2 ≤ 1
    simp [(he i).ne']
  refine le_of_sub_eq (add_le_add (smul_mono ((conj_le_ip_smul (.diagonal p) .one _).trans (smul_psd_mono (PosDef.diagonal p).posSemidef h1))
    (a := 1001) (by norm_num)) (smul_mono (psd_conj .one ((1.001 : ℝ) • X - Y)).nonneg (a := 1000) (by norm_num))) ?_
  --> ⊢ (1.001 • (X * Xᵀ) + …) - Y * Yᵀ = (1001 • (∑ _i, ∑ _j, 1) • diagonal fun i => e i ^ 2) + 1000 • ((1.001 • X - Y) * 1 * (1.001 • X - Y)ᵀ) - (1001 • ((X - Y) * 1 * (X - Y)ᵀ) + 1000 • 0)
  mat_simp [sum_const, card_univ, nsmul_eq_mul]; /-> ⊢ … = (1001 • (↑(Fintype.card D) * (↑(Fintype.card D) * 1)) • diagonal fun i => e i ^ 2) + 1000 • (1.001 • (1.001 • (X * Xᵀ) - Y * Xᵀ) - (1.001 • (X * Yᵀ) - Y * Yᵀ)) - (1001 • (X * Xᵀ - Y * Xᵀ - (X * Yᵀ - Y * Yᵀ)) + 1000 • 0) -/ module

theorem sum_mul_ip_le {S : Finset ℕ} {Δ : ℕ → ℕ → ℝ} {u : ℕ → ℝ} (p : N.PosSemidef) (q : N'.PosSemidef) (hu : ∀ a, 0 < u a) (hs : 0 ≤ s)
    (h : ∑ a ∈ S, ∑ b ∈ S, (Δ a b * (u a * u b) + if a = b then 2 * s else 0) ^ 2 ≤ s ^ 2) (Z : ℕ → Matrix D D ℝ) :
    ∑ a ∈ S, ∑ b ∈ S, Δ a b * ip N N' (Z a) (Z b) + s * ∑ a ∈ S, (ipn N N' (Z a) / u a) ^ 2 ≤ 0 := by
  have := sum_sq_le_sum_mul_sum_of_sq_le_mul (S ×ˢ S) (f := fun ⟨a, b⟩ => (Δ a b * (u a * u b) + if a = b then 2 * s else 0) ^ 2)
    (r := fun ⟨a, b⟩ => Δ a b * ip N N' (Z a) (Z b) + if a = b then 2 * s * (ipn N N' (Z a) / u a) ^ 2 else 0)
    (g := fun ⟨a, b⟩ => (ipn N N' (Z a) / u a) ^ 2 * (ipn N N' (Z b) / u b) ^ 2) (fun _ _ => sq_nonneg _) (fun _ _ => by positivity) fun ⟨a, b⟩ _ => by
      --> x✝¹ : ℕ × ℕ;  a b : ℕ;  x✝ : (a, b) ∈ S ×ˢ S
      --> ⊢ (match (a, b) with | (a, b) => Δ a b * ip N N' (Z a) (Z b) + if a = b then 2 * s * (ipn N N' (Z a) / u a) ^ 2 else 0) ^ 2 ≤ (match (a, b) with | (a, b) => (Δ a b * (u a * u b) + if a = b then 2 * s else 0) ^ 2) * match (a, b) with | (a, b) => (ipn N N' (Z a) / u a) ^ 2 * (ipn N N' (Z b) / u b) ^ 2
      simp only [div_pow, ipn_sq p q]
      --> ⊢ (Δ a b * ip N N' (Z a) (Z b) + if a = b then 2 * s * (ip N N' (Z a) (Z a) / u a ^ 2) else 0) ^ 2 ≤ … * (ip N N' (Z a) (Z a) / u a ^ 2 * (ip N N' (Z b) (Z b) / u b ^ 2))
      grw [div_mul_div_comm, ← ip_sq_le p q]
      --> ⊢ … ≤ … * (ip N N' (Z a) (Z b) ^ 2 / (u a ^ 2 * u b ^ 2))
      exact le_of_eq (by split <;> subst_vars <;> field [(hu _).ne'])
  --> this : (∑ i ∈ S ×ˢ S, match i with | (a, b) => Δ a b * ip N N' (Z a) (Z b) + if a = b then 2 * s * (ipn N N' (Z a) / u a) ^ 2 else 0) ^ 2 ≤ (∑ i ∈ S ×ˢ S, match i with | (a, b) => (Δ a b * (u a * u b) + if a = b then 2 * s else 0) ^ 2) * ∑ i ∈ S ×ˢ S, match i with | (a, b) => (ipn N N' (Z a) / u a) ^ 2 * (ipn N N' (Z b) / u b) ^ 2
  simp +contextual only [sum_product, sum_add_distrib, sum_ite_eq, if_true, ← mul_sum, ← sum_mul] at this
  --> this : (∑ x ∈ S, ∑ x_1 ∈ S, Δ x x_1 * ip N N' (Z x) (Z x_1) + 2 * s * ∑ i ∈ S, (ipn N N' (Z i) / u i) ^ 2) ^ 2 ≤ (∑ x ∈ S, ∑ x_1 ∈ S, (Δ x x_1 * (u x * u x_1) + if x = x_1 then 2 * s else 0) ^ 2) * ((∑ i ∈ S, (ipn N N' (Z i) / u i) ^ 2) * ∑ i ∈ S, (ipn N N' (Z i) / u i) ^ 2)
  grw [h, ← sq, ← mul_pow] at this
  --> this : … ≤ (s * ∑ i ∈ S, (ipn N N' (Z i) / u i) ^ 2) ^ 2
  linarith only [le_of_sq_le_sq this (by positivity)]

end Phi.En
end

section -- En.Glue
namespace Phi.En
open Matrix St Numerics

variable {x L : ℝ} {r : ℕ → Matrix (Idx stD) (Idx stD) ℝ} (h : Cert x r)
include h

theorem adj_ten : adj (ten x 0) = ten x 1 := adj_shift.trans (congrArg (shift · x) (h.adj 0 two_pos))

theorem crude : Crude (ten x 0) (wt 0 0) (wt 0 1) (r 1) (r 0) 0.88 5 1e7 := by
  obtain ⟨-, -, hW, hP, hR, -⟩ := h.crude
  --> hW : 0 < stW;  hP : stP ≤ 2;  hR : stRate ≤ 1e14
  have p := h.decay.pos.inv.posSemidef
  --> p : (wt 0 0)⁻¹.PosSemidef
  have p' := h.decay.pos'.posSemidef
  --> p' : (wt 0 1).PosSemidef
  have e : adj (ten0 0) = ten0 1 := h.adj 0 two_pos
  have h1 : √stRate ≤ 1e7 := (Real.sqrt_le_left (by norm_num)).2 (by linarith)
  refine ⟨⟨h.decay.pos, h.decay.pos', by norm_num, fun t ht X => ?_⟩, h.stat 0 two_pos, by norm_num, by norm_num, fun X => ?_, fun X => ?_, fun X => ?_⟩
  --> t : ℝ;  ht : t ≥ 0;  X : Matrix (Idx stD) (Idx stD) ℝ
  --> ⊢ ipn (wt 0 0)⁻¹ (wt 0 1) ((flow (ten x 0) (ten x 0) t) X - (r 1 * X).trace • r 0) ≤ 5 * Real.exp (-0.88 * t) * ipn (wt 0 0)⁻¹ (wt 0 1) X
  all_goals have : 0 ≤ ipn (wt 0 0)⁻¹ (wt 0 1) X := ipn_nonneg
  --> this : 0 ≤ ipn (wt 0 0)⁻¹ (wt 0 1) X
  · have := ipn_nonneg.trans (h.norm 0 two_pos)
    --> this : 0 ≤ 1.01 * stP
    grw [h.decay.le t ht, ← h.gamma_ge, hP, (Real.sqrt_le_left (y := 5) (by norm_num)).2 (by norm_num)]
  --> this : 0 ≤ ipn (wt 0 0)⁻¹ (wt 0 1) X
  --> ⊢ ip (wt 0 0)⁻¹ (wt 0 1) X ((lind (ten x 0) (ten x 0)) X) ≤ (0.99 - 0.88) * ip (wt 0 0)⁻¹ (wt 0 1) X X
  · linear_combination (((h.weight 0 hW 0 two_pos).isGap.isSuper).ip_lind_le (adj_ten h ▸ (h.weight 0 hW 1 one_lt_two).isGap.isSuper) X) / 2 +
      mul_nonneg (show 0 ≤ 0.11 - stC 0 by linarith [h.c_le 0 hW]) (ip_nonneg p p' X)
  --> this : 0 ≤ ipn (wt 0 0)⁻¹ (wt 0 1) X
  --> ⊢ ipn (wt 0 0)⁻¹ (wt 0 1) ((ten x 0).2 * X) ≤ 1e7 * ipn (wt 0 0)⁻¹ (wt 0 1) X
  · grw [← h1]; /-> ⊢ ipn (wt 0 0)⁻¹ (wt 0 1) ((ten x 0).2 * X) ≤ √stRate * ipn (wt 0 0)⁻¹ (wt 0 1) X -/ exact (h.maps 0 hW 0 two_pos).2.sqrt_ip_le (Real.sqrt_nonneg _) p' X
  --> this : 0 ≤ ipn (wt 0 0)⁻¹ (wt 0 1) X
  --> ⊢ ipn (wt 0 0)⁻¹ (wt 0 1) (X * (ten x 0).2ᵀ) ≤ 1e7 * ipn (wt 0 0)⁻¹ (wt 0 1) X
  · grw [← h1]
    --> ⊢ ipn (wt 0 0)⁻¹ (wt 0 1) (X * (ten x 0).2ᵀ) ≤ √stRate * ipn (wt 0 0)⁻¹ (wt 0 1) X
    simpa [ipn, ← e, adj, shift, ← ip_transpose (l := wt 0 1)] using (h.maps 0 hW 1 one_lt_two).1.sqrt_ip_le (Real.sqrt_nonneg _) p Xᵀ

theorem regular_of_comm {c B B₁ B₂ : ℝ} (hR : Mpo.Regular L (ten x 0) c B₁ B) (hL : 100 ≤ L) (h₂ : 0 ≤ B₂)
    (hC : 1.0001 * ip (r 1) (r 0) (comm (ten x 0)) (comm (ten x 0)) < B₂ ^ 2) : Mpo.Regular L (ten x 0) c B₁ B₂ := by
  have hM := h.crude.2.2.2.2.2.2.trans hL
  --> hM : stMix ≤ L
  have S : Stationary _ (r 1) _ := h.stat 0 two_pos
  --> S : Stationary (ten x 0) (r 1) (r 0)
  have := ip_nonneg S.1.posSemidef S.2.posSemidef (comm (ten x 0))
  --> this : 0 ≤ ip (r 1) (r 0) (comm (ten x 0)) (comm (ten x 0))
  have e := le_of_abs_le (h.mixing L hM (comm (ten x 0)))
  --> e : (kroneckerMap (fun x1 x2 => x1 * x2) (comm (ten x 0)) (comm (ten x 0)) * transfer (ten x 0) (ten x 0) L).trace - ip (r 1) (r 0) (comm (ten x 0)) (comm (ten x 0)) ≤ 1e-4 * Real.exp (-stGamma * (L - stMix)) * ip (r 1) (r 0) (comm (ten x 0)) (comm (ten x 0))
  grw [Real.exp_le_one_iff.2 (by nlinarith only [hM, h.gamma_ge])] at e
  --> e : … ≤ 1e-4 * 1 * …
  exact { hR with comm := eventually_norm_trace_le (C := comm _) (by linarith) h₂ (by linear_combination hC + e) }

theorem setup (h1 : Facts_Ker_Num) (h2 : Facts_En_Size) (hL : 182 ≤ L) (hw : 1 < stW) (ht : 1.21 ≤ stTilt 1)
    (hB : Real.exp (stC 1 * L) * (1 + Real.exp (-(stKappa 1 - 3 / 2 * stC 1) * L) * (2 * stD) ^ 2) < 15)
    (hc : ip (r 1) (r 0) (comm (ten x 0)) (comm (ten x 0)) ≤ 1) : Setup L (ten x 0) (r 1) (r 0) := by
  obtain ⟨-, hd, -, -, -, hC, hM⟩ := h.crude
  --> hd : stD ≤ 1000;  hC : stComm ≤ 1e5;  hM : stMix ≤ 100
  refine ⟨h1, h2, by linarith, ⟨1.1, 3.9, 1.9, regular_of_comm h (B := 317) (h.regular 1 hw ?_ ?_ ?_ ?_ ?_ ?_ ?_) ?_ ?_ ?_, by norm_num⟩,
    _, _, _, _, _, crude h, by norm_num, ?_⟩
  --> ⊢ stMix ≤ L
  iterate 10 linarith
  --> ⊢ ↑(Fintype.card (Idx stD)) ^ 2 * (5 + 1) * Real.exp (-0.88 * L) * 1e7 ^ 2 ≤ 1e-48
  have := pow_le_pow_left₀ (Real.exp_nonneg _) Real.exp_neg_one_lt_d9.le 160
  --> this : Real.exp (-1) ^ 160 ≤ 0.3678794412 ^ 160
  grw [Fintype.card_prod, Fintype.card_fin stD, hd, show -0.88 * L ≤ (160 : ℕ) * -1 by push_cast; linarith, Real.exp_nat_mul, this]
  --> ⊢ ↑(Fintype.card (Fin 2) * 1000) ^ 2 * (5 + 1) * 0.3678794412 ^ 160 * 1e7 ^ 2 ≤ 1e-48
  norm_num

end Phi.En
end

section -- St.Checked
/-! The blocks whose norms St/Num.py bounds. The generated file St/Norms.lean proves `stErrOk`, ... -/

namespace Phi.St
open Matrix Mpo Numerics Finset
open scoped MatrixOrder
noncomputable section

def sand (d : ℕ) (f x : ℕ → ℕ → ℝ) (i j : ℕ) : ℝ := ∑ k ∈ range d, f i k * ∑ m ∈ range d, f j m * x k m

def drift (a b : ℕ → ℝ) (x : ℕ → ℕ → ℝ) (i j : ℕ) : ℝ := a i * x i j + b i * x (mate i) j + (a j * x j i + b j * x (mate j) i)

section
variable {d c : ℕ} {f x : ℕ → ℕ → ℕ → ℝ} {a b : ℕ → ℕ → ℝ}

theorem flip_mod {p : ℕ} (hp : p < 2) : (p + 1) % 2 = 1 - p := by omega

theorem conj_bm {q : ℕ → ℕ} (h : ∀ p < 2, (p + c) % 2 = q p) :
    bm d c f * bm d 0 x * (bm d c f)ᵀ = bm d 0 fun p => sand d (f p) (x (q p)) := by
  rw [mul_assoc, bm_transpose, bm_mul, bm_mul, show (c + (0 + c) % 2) % 2 = 0 by omega]
  --> ⊢ (bm d 0 fun p i j => ∑ k ∈ range d, f p i k * ∑ k_1 ∈ range d, x ((p + c) % 2) k k_1 * f ((((p + c) % 2 + 0) % 2 + c) % 2) j k_1) = …
  refine bm_congr fun p hp i _ j _ => ?_
  --> p : ℕ;  hp : p < 2;  i : ℕ;  x✝¹ : i < d;  j : ℕ;  x✝ : j < d  ⊢ … = sand d (f p) (x (q p)) i j
  rw [show (((p + c) % 2 + 0) % 2 + c) % 2 = p by omega, h p hp]
  --> ⊢ ∑ k ∈ range d, f p i k * ∑ k_1 ∈ range d, x (q p) k k_1 * f p j k_1 = sand d (f p) (x (q p)) i j
  simp only [sand, mul_comm]

theorem conj_bm_even : bm d 0 f * bm d 0 x * (bm d 0 f)ᵀ = bm d 0 fun p => sand d (f p) (x p) := conj_bm fun _ => Nat.mod_eq_of_lt

theorem conj_bm_odd : bm d 1 f * bm d 0 x * (bm d 1 f)ᵀ = bm d 0 fun p => sand d (f p) (x (1 - p)) := conj_bm @flip_mod

theorem lind_bm (hd : d % 2 = 0) (hx : ∀ p i j, x p i j = x p j i) :
    lind (bm d 0 (pairs a b), bm d 1 f) (bm d 0 (pairs a b), bm d 1 f) (bm d 0 x) =
      bm d 0 fun p i j => sand d (f p) (x (1 - p)) i j + drift (a p) (b p) (x p) i j := by
  rw [lind_apply, ← transpose_transpose (bm d 0 x * _), transpose_mul, transpose_transpose, bm_symm hx]
  --> ⊢ (bm d 0 (pairs a b), bm d 1 f).1 * bm d 0 x + ((bm d 0 (pairs a b), bm d 1 f).1 * bm d 0 x)ᵀ + (bm d 0 (pairs a b), bm d 1 f).2 * bm d 0 x * (bm d 0 (pairs a b), bm d 1 f).2ᵀ = …
  simp only [pairs_mul hd, conj_bm_odd]
  --> ⊢ ((bm d (0 % 2) fun p i j => a p i * x p i j + b p i * x p (mate i) j) + (bm d (0 % 2) fun p i j => a p i * x p i j + b p i * x p (mate i) j)ᵀ + bm d 0 fun p => sand d (f p) (x (1 - p))) = …
  rw [bm_transpose, bm_add, bm_add]
  --> ⊢ (bm d (0 % 2) fun p i j => … + (a ((p + 0 % 2) % 2) j * x ((p + 0 % 2) % 2) j i + b ((p + 0 % 2) % 2) j * x ((p + 0 % 2) % 2) (mate j) i) + sand d (f p) (x (1 - p)) i j) = …
  exact bm_congr fun p hp i _ j _ => by rw [add_comm, show (p + 0 % 2) % 2 = p by omega, drift]

theorem outer_bm (o : Fin d) :
    vecMulVec (bm d 0 x (0, o)) (bm d 0 x (0, o)) = bm d 0 fun p i j => if p = 0 then x p o i * x p o j else 0 := by
  simp [← Matrix.ext_iff, vecMulVec_apply, bm]

theorem hasParity_bm : HasParity (bm d 0 f, bm d 1 x) :=
  ⟨diagonal fun i => (-1) ^ i.1.1, by simp [← mul_pow], by simp [← Matrix.ext_iff, bm]⟩

theorem sum_bm_sq (o : Fin d) (y : ℝ) : ∑ i, bm d 0 x (0, o) i ^ 2 / (dv d a i + if i = (0, o) then y else 0) =
    ∑ i ∈ range d, x 0 o i ^ 2 / (a 0 i + if i = o then y else 0) := by
  simp [Fintype.sum_prod_type, bm, dv, sum_range, Fin.val_inj]

theorem trace_bm_mul (hx : ∀ p i j, x p i j = x p j i) :
    trace (bm d 0 f * bm d 0 x) = ∑ p ∈ range 2, ∑ i ∈ range d, ∑ j ∈ range d, f p i j * x p i j := by
  simp [bm_mul, trace_bm, sum_range_succ, hx]

theorem trace_pairs : trace (bm d 0 (pairs a b)) = ∑ p ∈ range 2, ∑ i ∈ range d, a p i := by
  simp [trace_bm, pairs, show ∀ i, i ≠ mate i by unfold mate; /-> ⊢ ∀ (i : ℕ), i ≠ i + 1 - 2 * (i % 2) -/ omega]

theorem within_one_bm {X y} (e : X = bm d 0 x) (hX : Xᵀ = X) (h : ∀ p < 2, opn d (x p) ≤ y) : Within y 1 X :=
  (within_bm (y := 1) (u := fun _ => y) e hX (by simp) (by simpa using h)).trans (le_of_eq (by simp [smul_one_eq_diagonal, dv]))

theorem ip_bm_le {y : ℝ} (ha : ∀ i, 0 ≤ dv d a i) (hb : ∀ i, 0 ≤ dv d b i)
    (h : ∀ p < 2, fro d (fun i j => x p i j * √(a p i) * √(b p j)) ≤ y) :
    ipn (diagonal (dv d a)) (diagonal (dv d b)) (bm d 0 x) ≤ 1.5 * y := by
  simp only [fro, ipn, Real.sqrt_le_iff, ip_bm, sum_range] at h ⊢
  --> h : ∀ p < 2, 0 ≤ y ∧ ∑ i, ∑ i_1, (x p ↑i ↑i_1 * √(a p ↑i) * √(b p ↑i_1)) ^ 2 ≤ y ^ 2
  --> ⊢ 0 ≤ 1.5 * y ∧ ∑ i, ∑ i_1, ∑ i_2, a ↑i ↑i_1 * b ((↑i + 0) % 2) ↑i_2 * x ↑i ↑i_1 ↑i_2 ^ 2 ≤ (1.5 * y) ^ 2
  refine ⟨by linarith [(h 0 two_pos).1], (sum_le_sum fun p _ => le_of_eq_of_le ?_ (h p.1 p.2).2).trans (by simp; /-> ⊢ 2 * y ^ 2 ≤ (1.5 * y) ^ 2 -/ nlinarith only [sq_nonneg y])⟩
  --> p : Fin 2;  x✝ : p ∈ univ
  --> ⊢ ∑ i, ∑ i_1, a ↑p ↑i * b ((↑p + 0) % 2) ↑i_1 * x ↑p ↑i ↑i_1 ^ 2 = ∑ i, ∑ i_1, (x ↑p ↑i ↑i_1 * √(a ↑p ↑i) * √(b ↑p ↑i_1)) ^ 2
  refine sum_congr rfl fun i _ => sum_congr rfl fun j _ => ?_
  --> i : Fin d;  x✝¹ : i ∈ univ;  j : Fin d;  x✝ : j ∈ univ
  --> ⊢ a ↑p ↑i * b ((↑p + 0) % 2) ↑j * x ↑p ↑i ↑j ^ 2 = (x ↑p ↑i ↑j * √(a ↑p ↑i) * √(b ↑p ↑j)) ^ 2
  rw [mul_pow, mul_pow, Real.sq_sqrt (by exact ha (p, i)), Real.sq_sqrt (by exact hb (p, j)), add_zero, Nat.mod_eq_of_lt p.2]
  --> ⊢ a ↑p ↑i * b ↑p ↑j * x ↑p ↑i ↑j ^ 2 = x ↑p ↑i ↑j ^ 2 * a ↑p ↑i * b ↑p ↑j
  ring

end

theorem of_ite_lt {p : Prop} {_ : Decidable p} {a b c : ℝ} (h : a < c) (e : a = if p then b else c) : p ∧ b ≤ a := by grind

def resB (x : ℕ → ℕ → ℕ → ℝ) (k p i j : ℕ) : ℝ := sand stD (stR k p) (x (1 - p)) i j + drift (stA p) (stB k p) (x p) i j

def errB (w k p i j : ℕ) : ℝ := sand stD (stR k p) (stN w k (1 - p)) i j * stTilt w + (drift (stA p) (stB k p) (stN w k p) i j +
  stS w * stN w k p i j + (if i = j then stF0 w k p i else 0) - if p = 0 then stT w * (stN w k p 0 i * stN w k p 0 j) else 0)

def stErrOk (a : ℝ) (w k p : ℕ) : Prop := opn stD (fun i j => errB w k p i j * stG w k p i * stG w k p j) ≤ a

def stSpreadOk (a : ℝ) (w k p : ℕ) : Prop :=
  opn stD (fun i j => (stN w k p i j - if i = j then stMid w k p i else 0) * stH w k p i * stH w k p j) ≤ a

def stWhiteOk (a : ℝ) (_ k p : ℕ) : Prop := opn stD (fun i j => sand stD (stLam k p) (stFix k p) i j - if i = j then 1 else 0) ≤ a

def stResOk (a : ℝ) (_ k p : ℕ) : Prop := opn stD (sand stD (stLam k p) (resB (stFix k) k p)) ≤ a ∧
  fro stD (fun i j => resB (stFix k) k p i j * √(1 / stLo 0 k p i) * √(stHi 0 (1 - k) p j)) ≤ stEta0

end
end Phi.St
end

section -- En.Test
/-! Testing a polynomial identity at a random point, modulo a random prime. -/

namespace Phi.En
open Numerics Finset Polynomial Chance MeasureTheory

variable {f g : ℕ → ℝ} {h n N e lo hi b k u : ℕ} {c c' : ℝ}

/-- `f` is a dyadic polynomial of degree at most `n`, and `c` is its coefficient of degree `N`. -/
structure Pol (n N : ℕ) (f : ℕ → ℝ) (c : ℝ) : Prop where
  out : ∃ g : Dy[X], g.natDegree ≤ n ∧ (∀ t : ℕ, dyReal (g.eval t) = f t) ∧ dyReal (g.coeff N) = c

theorem Pol.zero : Pol n N (fun _ => 0) 0 := ⟨0, by simp⟩

theorem Pol.term (H : Sz lo hi c) (he : e ≤ n) : Pol n N (fun t => t ^ e * c) (if e = N then c else 0) :=
  have ⟨a, _, H, _⟩ := H.cg (h := 0)
  ⟨monomial e a, (natDegree_monomial_le a).trans he, by simp [H, mul_comm, coeff_monomial, apply_ite dyReal]⟩

theorem Pol.sub : Pol n N f c → Pol n N g c' → Pol n N (fun t => f t - g t) (c - c') :=
  fun ⟨a, H⟩ ⟨b, G⟩ => ⟨a - b, (natDegree_sub_le a b).trans (max_le H.1 G.1), by simp [H, G]⟩

theorem Pol.ite {p : Prop} [Decidable p] (H : p → Pol n N f c) : Pol n N (fun t => if p then f t else 0) (if p then c else 0) := by
  split <;> simp [*, zero]

theorem Pol.sum {ι : Type} {S : Finset ι} {f : ι → ℕ → ℝ} {c : ι → ℝ} (H : ∀ i ∈ S, Pol n N (f i) (c i)) :
    Pol n N (fun t => ∑ i ∈ S, f i t) (∑ i ∈ S, c i) := by
  choose! a G H using fun i hi => (H i hi).1
  --> a : ι → Dy[X];  G : ∀ i ∈ S, (a i).natDegree ≤ n
  --> H : ∀ i ∈ S, (∀ (t : ℕ), dyReal (eval (↑t) (a i)) = f i t) ∧ dyReal ((a i).coeff N) = c i
  exact ⟨_, natDegree_sum_le_of_forall_le S a G, by simp +contextual [H, eval_finsetSum]⟩

open Classical in
theorem Pol.card_le (H : Pol n N f c) (hp : (2 * h + 1).Prime) (hc : ¬Cg h c 0) (hb : b ≤ 2 * h) : #{t ∈ range b | Cg h (f t) 0} ≤ n := by
  obtain ⟨g, h1, h2, rfl⟩ := H
  --> g : Dy[X];  h1 : g.natDegree ≤ n;  h2 : ∀ (t : ℕ), dyReal (eval (↑t) g) = f t
  --> hc : ¬Cg h (dyReal (g.coeff N)) 0
  have := Fact.mk hp
  --> this : Fact (Nat.Prime (2 * h + 1))
  have key (a) : Cg h (dyReal a) 0 ↔ dyMod h a = 0 :=
    ⟨fun ⟨H⟩ => by simpa [dyReal_inj.eq_iff, map_eq_zero_iff _ dyReal_inj] using H, fun H => ⟨a, 0, by simpa⟩⟩
  grw [← h1, ← natDegree_map_le (f := dyMod h), ← card_roots', ← Multiset.toFinset_card_le]
  --> ⊢ #({t ∈ range b | Cg h (f t) 0}) ≤ #(Polynomial.map (dyMod h) g).roots.toFinset
  refine card_le_card_of_injOn Nat.cast (fun t ht => ?_) ((CharP.natCast_injOn_Iio _ (2 * h + 1)).mono fun t ht => ?_)
  --> t : ℕ;  ht : t ∈ ↑({t ∈ range b | Cg h (f t) 0})  ⊢ ↑t ∈ ↑(Polynomial.map (dyMod h) g).roots.toFinset
  · simpa using ⟨fun e => hc ((key _).2 (by simp [← coeff_map, e])), (key _).1 (h2 t ▸ (mem_filter.1 ht).2)⟩
  --> t : ℕ;  ht : t ∈ ↑({t ∈ range b | Cg h (f t) 0})  ⊢ t ∈ Set.Iio (2 * h + 1)
  · simp at ht ⊢; /-> ht : t < b ∧ Cg h (f t) 0  ⊢ t ≤ 2 * h -/ omega

theorem Sz.card_le (H : Sz lo hi c) (hc : c ≠ 0) {S : Finset ℕ} (hS : ∀ h ∈ S, (2 * h + 1).Prime ∧ 2 ^ b ≤ 2 * h ∧ Cg h c 0) :
    b * #S ≤ hi + lo := by
  obtain ⟨m, e⟩ := Subring.mem_bot.1 H.1
  --> m : ℤ;  e : ↑m = c * 2 ^ lo
  have h1 : |(m : ℝ)| ≤ 2 ^ (hi + lo) := by grw [e, abs_mul, H.2]; /-> ⊢ 2 ^ hi * |2 ^ lo| ≤ 2 ^ (hi + lo) -/ simp [pow_add]
  have h2 : ∏ h ∈ S, (2 * h + 1) ∣ m.natAbs := prod_dvd_of_isRelPrime
    (fun x hx y hy h => Nat.coprime_iff_isRelPrime.1 ((Nat.coprime_primes (hS x hx).1 (hS y hy).1).2 (by omega))) fun h hh => by
      --> h : ℕ;  hh : h ∈ S  ⊢ 2 * h + 1 ∣ m.natAbs
      rw [← Int.natCast_dvd, ← ZMod.intCast_zmod_eq_zero_iff_dvd, ← Int.cast_zero, ← cg_int, e]
      --> ⊢ Cg h (c * 2 ^ lo) ↑0
      simpa using (hS h hh).2.2.mul (.nat (2 ^ lo))
  grw [← Nat.pow_le_pow_iff_right one_lt_two, pow_mul, pow_card_le_prod S (2 * · + 1) _ fun h hh => (hS h hh).2.1.step,
    Nat.le_of_dvd (Int.natAbs_pos.2 fun h => by simp [h, hc] at e) h2]
  --> ⊢ m.natAbs ≤ 2 ^ (hi + lo)
  zify; /-> ⊢ |m| ≤ 2 ^ (hi + lo) -/ exact_mod_cast h1

theorem enSieve_spec (H : enSieve e n = 1) (h1 : 16385 - n ≤ k) (h2 : k < 16385) : e % k ≠ 0 := by
  fun_induction enSieve e n <;> grind

theorem enPrime_spec : ∃ rank : ℕ → ℕ, ∀ u, 2 ^ b ≤ 2 * enPrime u → rank (enPrime u) = u ∧ (2 * enPrime u + 1).Prime := by
  refine ⟨fun h => enBetween 0 (h - h % 8192) + enBetween (h - h % 8192) (h % 8192), fun u => ?_⟩
  --> u : ℕ
  --> ⊢ 2 ^ b ≤ 2 * enPrime u → (fun h => enBetween 0 (h - h % 8192) + enBetween (h - h % 8192) (h % 8192)) (enPrime u) = u ∧ Nat.Prime (2 * enPrime u + 1)
  have := b.two_pow_pos
  --> this : 0 < 2 ^ b
  simp only [enPrime]
  generalize enFind .. = h
  --> h : ℕ  ⊢ (long)
  split_ifs with H
  --> H : enBetween 0 (h - h % 8192) + enBetween (h - h % 8192) (h % 8192) = u ∧ h < 134217728 ∧ enSieve (2 * h + 1) 16383 = 1
  --> ⊢ 2 ^ b ≤ 2 * h → enBetween 0 (h - h % 8192) + enBetween (h - h % 8192) (h % 8192) = u ∧ Nat.Prime (2 * h + 1)
  · exact fun _ => ⟨H.1, Nat.prime_def_le_sqrt.2 ⟨by omega, fun m h1 h2 h3 =>
      enSieve_spec H.2.2 h1 (h2.trans_lt (Nat.sqrt_lt.2 (by omega))) (Nat.mod_eq_zero_of_dvd h3)⟩⟩
  --> H : ¬(enBetween 0 (h - h % 8192) + enBetween (h - h % 8192) (h % 8192) = u ∧ h < 134217728 ∧ enSieve (2 * h + 1) 16383 = 1)
  --> ⊢ 2 ^ b ≤ 2 * 0 → enBetween 0 (0 - 0 % 8192) + enBetween (0 - 0 % 8192) (0 % 8192) = u ∧ Nat.Prime (2 * 0 + 1)
  · omega

theorem law_all_le (P : ℕ → Prop) [DecidablePred P] (hn : 0 < n) :
    law.real {d | ∀ i < k, P (randint d i n)} ≤ (#{i ∈ range n | P i} / n) ^ k := by
  have := … (left out)
  refine (measureReal_mono fun d hd => ?_).trans (this.trans_le ?_)
  --> d : Draw;  hd : d ∈ {d | ∀ i < k, P (randint d i n)}
  · simpa using fun i hi => ⟨Nat.mod_lt _ hn, hd i hi⟩
  rw [ENNReal.toReal_prod, prod_eq_pow_card fun i _ => ?_, card_range]
  --> i : ℕ;  x✝ : i ∈ range k  ⊢ (law …).toReal = ↑(#({i ∈ range n | P i})) / ↑n
  rw [← Measure.real, ← sum_measureReal_preimage_singleton _ fun _ _ => by exact measurable_randint i n trivial,
    sum_eq_card_nsmul fun j hj => by exact law_randint i (mem_range.1 (mem_filter.1 hj).1)]
  --> ⊢ #(filter P (range n)) • (1 / ↑n) = ↑(#({i ∈ range n | P i})) / ↑n
  simp [div_eq_mul_inv]

/-- `k` trials, each with one of `U` primes and one of `T` points. -/
theorem Pol.eq_zero (H : Pol n N f c) (hc : Sz lo hi c) (good : ℕ → ℕ → Prop) (a b U : ℕ) {T M : ℕ} (hT : T = 2 ^ b ∧ M = U * T ∧ 0 < b ∧ 0 < U)
    (hg : ∀ u, ∀ t < T, good u t → T ≤ 2 * enPrime (u + a) ∧ Cg (enPrime (u + a)) (f t) 0)
    (hp : ((hi + lo) / b / U + n / T) ^ k < law.real {d | ∀ i < k, good (randint d i M / T) (randint d i M % T)}) : c = 0 := by
  classical
  obtain ⟨rfl, rfl, hb, hU⟩ := hT
  --> hg : ∀ (u t : ℕ), t < 2 ^ b → good u t → 2 ^ b ≤ 2 * enPrime (u + a) ∧ Cg (enPrime (u + a)) (f t) 0
  --> hp : ((↑hi + ↑lo) / ↑b / ↑U + ↑n / ↑(2 ^ b)) ^ k < law.real {d | ∀ i < k, good (randint d i (U * 2 ^ b) / 2 ^ b) (randint d i (U * 2 ^ b) % 2 ^ b)}
  --> hb : 0 < b;  hU : 0 < U
  obtain ⟨rank, hr⟩ := enPrime_spec (b := b)
  --> rank : ℕ → ℕ
  --> hr : ∀ (u : ℕ), 2 ^ b ≤ 2 * enPrime u → rank (enPrime u) = u ∧ Nat.Prime (2 * enPrime u + 1)
  contrapose! hp
  --> hp : c ≠ 0
  --> ⊢ law.real {d | ∀ i < k, good (randint d i (U * 2 ^ b) / 2 ^ b) (randint d i (U * 2 ^ b) % 2 ^ b)} ≤ ((↑hi + ↑lo) / ↑b / ↑U + ↑n / ↑(2 ^ b)) ^ k
  let bad (u) := 2 ^ b ≤ 2 * enPrime (u + a) ∧ Cg (enPrime (u + a)) c 0
  have h1 := hc.card_le hp (S := {u ∈ range U | bad u}.image fun u => enPrime (u + a)) (b := b) (forall_mem_image.2 (by simp +contextual [bad, hr]))
  --> h1 : b * #(image (fun u => enPrime (u + a)) ({u ∈ range U | bad u})) ≤ hi + lo
  rw [card_image_of_injOn (Set.LeftInvOn.injOn (f₁' := (rank · - a)) fun u hu => by simp [hr _ (mem_filter.1 hu).2.1])] at h1
  --> h1 : b * #({u ∈ range U | bad u}) ≤ hi + lo
  have h2 (u) : #{t ∈ range (2 ^ b) | good u t} ≤ (if bad u then 1 else 0) * 2 ^ b + n := by
    split_ifs with h
    --> h : bad u  ⊢ #({t ∈ range (2 ^ b) | good u t}) ≤ 1 * 2 ^ b + n
    · grw [card_filter_le]; /-> ⊢ #(range (2 ^ b)) ≤ 1 * 2 ^ b + n -/ simp
    --> h : ¬bad u  ⊢ #({t ∈ range (2 ^ b) | good u t}) ≤ 0 * 2 ^ b + n
    obtain e | ⟨t, ht⟩ := eq_empty_or_nonempty {t ∈ range (2 ^ b) | good u t}
    --> e : {t ∈ range (2 ^ b) | good u t} = ∅
    · simp [e]
    --> t : ℕ;  ht : t ∈ {t ∈ range (2 ^ b) | good u t}
    rw [mem_filter, mem_range] at ht
    --> ht : t < 2 ^ b ∧ good u t
    have := (hg u t ht.1 ht.2).1
    --> this : 2 ^ b ≤ 2 * enPrime (u + a)
    grw [zero_mul, zero_add, ← H.card_le (hr _ this).2 (h ⟨this, ·⟩) this]
    --> ⊢ #({t ∈ range (2 ^ b) | good u t}) ≤ #({t ∈ range (2 ^ b) | Cg (enPrime (u + a)) (f t) 0})
    exact card_le_card (monotone_filter_right _ fun t h g => (hg u t (mem_range.1 h) g).2)
  refine (law_all_le (fun i => good (i / 2 ^ b) (i % 2 ^ b)) (by positivity)).trans (pow_le_pow_left₀ (by positivity) ?_ k)
  --> ⊢ ↑(#({i ∈ range (U * 2 ^ b) | good (i / 2 ^ b) (i % 2 ^ b)})) / ↑(U * 2 ^ b) ≤ (↑hi + ↑lo) / ↑b / ↑U + ↑n / ↑(2 ^ b)
  rify at h1
  --> h1 : ↑b * ↑(#({u ∈ range U | bad u})) ≤ ↑hi + ↑lo
  grw [card_filter, Ar.sum_range_mul, sum_le_sum fun u _ => (h2 u).trans_eq' (by rw [card_filter]; /-> u : ℕ;  x✝ : u ∈ range U  ⊢ (∑ i ∈ range (2 ^ b), if good u i then 1 else 0) = ∑ j ∈ range (2 ^ b), if good ((u * 2 ^ b + j) / 2 ^ b) ((u * 2 ^ b + j) % 2 ^ b) then 1 else 0 -/ congr! 3 <;> simp_all only [mem_range, Ar.div_mod]),
    sum_add_distrib, ← sum_mul, ← card_filter, ← h1]
  --> ⊢ ↑(#({i ∈ range U | bad i}) * 2 ^ b + ∑ x ∈ range U, n) / ↑(U * 2 ^ b) ≤ ↑b * ↑(#({u ∈ range U | bad u})) / ↑b / ↑U + ↑n / ↑(2 ^ b)
  exact le_of_eq (by simp; /-> ⊢ (↑(#({i ∈ range U | bad i})) * 2 ^ b + ↑U * ↑n) / (↑U * 2 ^ b) = ↑b * ↑(#({i ∈ range U | bad i})) / ↑b / ↑U + ↑n / 2 ^ b -/ field)

end Phi.En
end

section -- St.Main
namespace Phi.St
open Matrix Mpo Numerics
open scoped MatrixOrder

variable {w k p : ℕ} {x : ℝ}

theorem run_split {P : ℕ → ℕ → ℕ → Prop} {n} (h : P (n / 4) (n / 2 % 2) (n % 2)) (e : n = 4 * w + 2 * k + p) (hk : k < 2) (hp : p < 2) :
    P w k p := by
  convert h <;> omega

theorem stN_symm (p i j) : stN w k p i j = stN w k p j i := by simp only [stN, max_comm i, min_comm i]

theorem stFix_symm (p i j) : stFix k p i j = stFix k p j i := by simp only [stFix, max_comm i, min_comm i]

theorem ten0_adj (h : Facts_St_Data) : adj (ten0 0) = ten0 1 :=
  Prod.ext (pairs_transpose h.1) (bm_transpose.trans (bm_congr fun p hp i hi j hj => by
    --> ⊢ stR 0 ((p + 1) % 2) j i = stR 1 p i j
    rw [stR_spec (sdOk h) 0 _ j i two_pos (by omega) hj hi, stR_spec (sdOk h) 1 p i j one_lt_two hp hi hj]
    --> ⊢ stRn (if 0 = 0 then (p + 1) % 2 else 1 - (p + 1) % 2) (if 0 = 0 then j else i) (if 0 = 0 then i else j) * (stRho 0 ((p + 1) % 2) j * stRho (1 - 0) (1 - (p + 1) % 2) i) = stRn (if 1 = 0 then p else 1 - p) (if 1 = 0 then i else j) (if 1 = 0 then j else i) * (stRho 1 p i * stRho (1 - 1) (1 - p) j)
    interval_cases p <;> simp [mul_comm]))

attribute [local irreducible] stD

variable (h : Facts_St_Num)
include h

theorem stD_even : stD % 2 = 0 := h.2.2.2.2.1.1

theorem wt_weight (hx : |x| ≤ 1e-6) (hw : w < stW) (hk : k < 2) :
    Weight (ten x k) vac (stTilt w - 1) (stKappa w) (stC w) (dv stD (stF w k)) (dv stD (stLo w k)) (dv stD (stHi w k)) (wt w k) := by
  obtain ⟨h1, -, h2, h3, -⟩ := id h
  --> h1 : ∀ n < 4 * stW, stErr n < 3 ∧ stSpread n < 3
  --> h2 : ∀ w < stW, 1 ≤ stTilt w ∧ 0 < stKappa w ∧ 0 < stC w ∧ stC w ≤ 0.1
  --> h3 : ∀ w < stW, ∀ k < 2, ∀ p < 2, ∀ i < stD, 0 < stF w k p i ∧ 0 < stLo w k p i ∧ 0 < stG w k p i ∧ 0 < stH w k p i
  obtain ⟨a1, a2, a3, -⟩ := h2 w hw
  --> a1 : 1 ≤ stTilt w;  a2 : 0 < stKappa w;  a3 : 0 < stC w
  replace h3 := h3 w hw k hk
  --> h3 : ∀ p < 2, ∀ i < stD, 0 < stF w k p i ∧ 0 < stLo w k p i ∧ 0 < stG w k p i ∧ 0 < stH w k p i
  refine .of_within (s := stS w) (t := stT w) (f := dv stD (stF0 w k)) (m := dv stD (stMid w k))
    (u := dv stD fun p i => stErr (4 * w + 2 * k + p) / stG w k p i ^ 2)
    (v := dv stD fun p i => stSpread (4 * w + 2 * k + p) / stH w k p i ^ 2) (sub_nonneg.2 a1) a2 a3
    (fun i => (h3 _ i.1.2 _ i.2.2).1) (fun i => (h3 _ i.1.2 _ i.2.2).2.1) ?_ ?_
    (within_bm (f := fun p i j => stN w k p i j - if i = j then stMid w k p i else 0)
      (by rw [diagonal_dv, bm_sub]) (by simp [bm_symm stN_symm]) (fun p hp i hi => (h3 p hp i hi).2.2.2)
      fun p hp => (run_split (stSpread_ok h _ (h1 _ (by omega)).2) rfl hk hp : stSpreadOk _ w k p))
    (within_bm (f := errB w k) ?_ ?_ (fun p hp i hi => (h3 p hp i hi).2.2.1)
      fun p hp => (run_split (stErr_ok h _ (h1 _ (by omega)).1) rfl hk hp : stErrOk _ w k p))
  --> ⊢ 2 * stKappa w ≤ stS w + 2 * x
  · rw [stKappa]; /-> ⊢ 2 * (stS w / 2 - 1e-6) ≤ stS w + 2 * x -/ linarith only [neg_le_of_abs_le hx]
  --> ⊢ stT w * wt w k vac vac ≤ 2 * stKappa w + stC w
  · have h4 : stN w k 0 0 0 ≤ max (stN w 0 0 0 0) (stN w 1 0 0 0) := by interval_cases k <;> simp
    refine (mul_le_mul_of_nonneg_left h4 (by unfold stT arScale arTwo; positivity)).trans ?_
    --> ⊢ stT w * max (stN w 0 0 0 0) (stN w 1 0 0 0) ≤ 2 * stKappa w + stC w
    rw [stKappa, stC]; /-> ⊢ … ≤ 2 * (stS w / 2 - 1e-6) + (stT w * max (stN w 0 0 0 0) (stN w 1 0 0 0) - stS w + 3e-6) -/ linarith only
  --> ⊢ (lind (ten0 k) (ten0 k)) (wt w k) + (stTilt w - 1) • ((ten0 k).2 * wt w k * (ten0 k).2ᵀ) + diagonal (dv stD (stF0 w k)) + stS w • wt w k - stT w • vecMulVec (wt w k vac) (wt w k vac) = bm stD 0 (errB w k)
  · rw [ten0, lind_bm (stD_even h) stN_symm]
    --> ⊢ (bm stD 0 fun p i j => sand stD (stR k p) (stN w k (1 - p)) i j + drift (stA p) (stB k p) (stN w k p) i j) + (stTilt w - 1) • ((bm stD 0 (pairs stA (stB k)), bm stD 1 (stR k)).2 * wt w k * (bm stD 0 (pairs stA (stB k)), bm stD 1 (stR k)).2ᵀ) + diagonal (dv stD (stF0 w k)) + stS w • wt w k - … = bm stD 0 (errB w k)
    simp only [conj_bm_odd, vac, outer_bm, diagonal_dv, smul_bm, bm_add, bm_sub, mul_ite, mul_zero]
    --> ⊢ (bm stD 0 fun p i j => (… + (stTilt w - 1) * sand stD (stR k p) (stN w k (1 - p)) i j + if i = j then stF0 w k p i else 0) + stS w * stN w k p i j - if p = 0 then stT w * (stN w k p 0 i * stN w k p 0 j) else 0) = bm stD 0 (errB w k)
    exact bm_congr fun _ _ _ _ _ _ => by rw [errB]; /-> x✝⁴ : x✝⁵ < 2;  x✝² : x✝³ < stD;  x✝ : x✝¹ < stD  ⊢ (long) -/ ring
  --> ⊢ ((lind (ten0 k) (ten0 k)) (wt w k) + (stTilt w - 1) • ((ten0 k).2 * wt w k * (ten0 k).2ᵀ) + diagonal (dv stD (stF0 w k)) + stS w • wt w k - stT w • vecMulVec (wt w k vac) (wt w k vac))ᵀ = (lind (ten0 k) (ten0 k)) (wt w k) + (stTilt w - 1) • ((ten0 k).2 * wt w k * (ten0 k).2ᵀ) + diagonal (dv stD (stF0 w k)) + stS w • wt w k - stT w • vecMulVec (wt w k vac) (wt w k vac)
  · mat_simp [lind_apply, bm_symm stN_symm, diagonal_transpose, transpose_vecMulVec]; abel

theorem wt_weight0 (hk : k < 2) :
    Weight (ten0 k) vac (stTilt 0 - 1) (stKappa 0) (stC 0) (dv stD (stF 0 k)) (dv stD (stLo 0 k)) (dv stD (stHi 0 k)) (wt 0 k) := by
  simpa [ten, shift] using wt_weight (x := 0) h (by norm_num) h.2.2.2.2.1.2.2.1 hk

theorem fix0_ok (hk : k < 2) (hp : p < 2) : stWhiteOk stDelta 0 k p ∧ stResOk (stEps * (1 - stDelta)) 0 k p := by
  obtain ⟨-, h1, -, -, -, ⟨d0, d1, e0, e1, -⟩, -⟩ := id h
  --> h1 : ∀ n < 4, stWhite n ≤ stDelta ∧ stRes n ≤ stEps * (1 - stDelta);  d0 : 0 < stDelta
  --> d1 : stDelta ≤ 1e-2;  e0 : 0 < stEps;  e1 : stEps ≤ 1e-6
  obtain ⟨h1, h2⟩ := h1 (4 * 0 + 2 * k + p) (by omega)
  --> h1 : stWhite (4 * 0 + 2 * k + p) ≤ stDelta;  h2 : stRes (4 * 0 + 2 * k + p) ≤ stEps * (1 - stDelta)
  exact ⟨le_trans (run_split (stWhite_ok h _ (by linarith)) rfl hk hp) h1,
    And.imp_left h2.trans' (run_split (stRes_ok h _ (by linarith [mul_pos e0 d0])) rfl hk hp)⟩

theorem fix0_white (hk : k < 2) : White stDelta (bm stD 0 (stLam k)) (fix0 k) :=
  have ⟨d0, d1, _⟩ := h.2.2.2.2.2.1
  ⟨d0.le, by linarith only [d1], within_one_bm (by rw [conj_bm_even, one_eq_bm, bm_sub]) (by simp [bm_symm stFix_symm, mul_assoc])
    fun _ hp => (fix0_ok h hk hp).1⟩

theorem fix0_inv_le (hk : k < 2) (i) : (fix0 k)⁻¹ i i ≤ dv stD (stU k) i :=
  ((fix0_white h hk).inv_apply_le i).trans_eq (by simp [bm_transpose, bm_mul, bm_diag, dv, stU, sq, Nat.mod_eq_of_lt i.1.2])

theorem near_consts : NearConsts stGamma stP stK stEps stEta stTime := by
  obtain ⟨⟨-, -, e0, e1, h1, g0, g1, h2, h3⟩, ⟨h4, h5, h6⟩, -⟩ := h.2.2.2.2.2
  --> e0 : 0 < stEps;  e1 : stEps ≤ 1e-6;  h1 : 0 < stEta;  g0 : 0.88 ≤ stGamma;  g1 : stGamma ≤ 1
  --> h2 : 1 ≤ stP;  h3 : 0 < stK;  h4 : stEps * stTime ≤ 1e-3;  h5 : stP * stFlat ≤ stEps / 10
  --> h6 : stK * (stDecay * Real.exp (-stGamma * stTime) * stFlat) ≤ stEps
  exact ⟨e0, by linarith only [e1, g0], g1, h1, h2, h3, le_max_of_le_left (by norm_num), h4, h5, h6⟩

theorem stEta_ge : 2 * stEta0 ≤ stEta ∧ |trace (fix0 1 * fix0 0) - 1| ≤ stEta / 11 := by
  have := (Real.sqrt_nonneg _).trans (fix0_ok h two_pos two_pos).2.2
  --> this : 0 ≤ stEta0
  rw [stEta, ← trace_bm_mul stFix_symm]
  --> ⊢ 2 * stEta0 ≤ 2 * stEta0 + 11 * |(bm stD 0 (stFix 1) * bm stD 0 (stFix 0)).trace - 1| ∧ |(fix0 1 * fix0 0).trace - 1| ≤ (2 * stEta0 + 11 * |(bm stD 0 (stFix 1) * bm stD 0 (stFix 0)).trace - 1|) / 11
  constructor <;> linarith only [this, abs_nonneg (trace (fix0 1 * fix0 0) - 1)]

theorem fix0_near (hk : k < 2) : IsNear (ten0 k) (wt 0 k) (wt 0 (1 - k)) stGamma stP stK stEps stEta (fix0 k) := by
  obtain ⟨⟨-, -, e0, e1, h0, g0, -, -, k0⟩, -, h1, -⟩ := h.2.2.2.2.2
  --> e0 : 0 < stEps;  e1 : stEps ≤ 1e-6;  h0 : 0 < stEta;  g0 : 0.88 ≤ stGamma;  k0 : 0 < stK
  --> h1 : ∀ k < 2, stPk k ≤ stP ∧ stKr k ≤ stK ∧ stKl k ≤ stK ∧ stRank k stBeta0 ≤ 1 ∧ stBeta0 * stU k 0 0 * 1.002 ≤ 2 * stKappa 0 * stBeta
  obtain ⟨h1, h2, h3, -⟩ := h1 k hk
  --> h1 : stPk k ≤ stP;  h2 : stKr k ≤ stK;  h3 : stKl k ≤ stK
  simp only [stKr, stKl, ← sum_idx] at h2 h3
  --> h2 : ∑ x, stU k ↑x.1 ↑x.2 * stHi 0 k ↑x.1 ↑x.2 ≤ stK
  --> h3 : ∑ x, stU k ↑x.1 ↑x.2 * (1 / stLo 0 (1 - k) ↑x.1 ↑x.2) ≤ stK
  have W := wt_weight0 h hk
  --> W : Weight (ten0 k) vac (stTilt 0 - 1) (stKappa 0) (stC 0) (dv stD (stF 0 k)) (dv stD (stLo 0 k)) (dv stD (stHi 0 k)) (wt 0 k)
  have W' := wt_weight0 h (show 1 - k < 2 by omega)
  --> W' : Weight (ten0 (1 - k)) vac (stTilt 0 - 1) (stKappa 0) (stC 0) (dv stD (stF 0 (1 - k))) (dv stD (stLo 0 (1 - k))) (dv stD (stHi 0 (1 - k))) (wt 0 (1 - k))
  have hΛ := fix0_white h hk
  --> hΛ : White stDelta (bm stD 0 (stLam k)) (fix0 k)
  have e : lind (ten0 k) (ten0 k) (fix0 k) = bm stD 0 (resB (stFix k) k) := lind_bm (stD_even h) stFix_symm
  refine ⟨hΛ.pos, h1.trans' (Real.sqrt_le_sqrt ((W.ip_le W').trans_eq ?_)), (Real.sqrt_le_sqrt (W.ip_le W')).trans ?_,
    hΛ.within_of (within_one_bm (by rw [e, conj_bm_even]) ?_ fun _ hp => (fix0_ok h hk hp).2.1) e0.le le_rfl,
    W.le_smul hΛ.pos (fix0_inv_le h hk) h2, W'.smul_ge hΛ.pos.inv.posSemidef (fix0_inv_le h hk) h3 k0.le⟩
  --> ⊢ ip (diagonal fun i => 1 / dv stD (stLo 0 k) i) (diagonal (dv stD (stHi 0 (1 - k)))) (fix0 k) (fix0 k) = ∑ p ∈ Finset.range 2, ∑ i ∈ Finset.range stD, ∑ j ∈ Finset.range stD, stHi 0 (1 - k) p j / stLo 0 k p i * stFix k p i j ^ 2
  · exact (ip_bm (u := fun p i => 1 / stLo 0 k p i)).trans (by simp [Finset.sum_range_succ, div_eq_inv_mul])
  --> ⊢ √(ip (diagonal fun i => 1 / dv stD (stLo 0 k) i) (diagonal (dv stD (stHi 0 (1 - k)))) ((lind (ten0 k) (ten0 k)) (fix0 k)) ((lind (ten0 k) (ten0 k)) (fix0 k))) ≤ (stGamma - stEps) * stEta
  · rw [e]
    --> ⊢ √(ip … … (bm stD 0 (resB (stFix k) k)) (bm stD 0 (resB (stFix k) k))) ≤ (stGamma - stEps) * stEta
    exact (ip_bm_le (a := fun p i => 1 / stLo 0 k p i) (fun i => (one_div_pos.2 (W.lo_pos i)).le) (fun i => (W'.hi_pos i).le)
      fun _ hp => (fix0_ok h hk hp).2.2).trans (by nlinarith only [(stEta_ge h).1, h0, g0, e1])
  --> ⊢ (bm stD 0 (stLam k) * (lind (ten0 k) (ten0 k)) (fix0 k) * (bm stD 0 (stLam k))ᵀ)ᵀ = bm stD 0 (stLam k) * (lind (ten0 k) (ten0 k)) (fix0 k) * (bm stD 0 (stLam k))ᵀ
  · mat_simp [lind_apply, bm_symm stFix_symm]; abel

theorem ten_maps (hx : |x| ≤ 1e-6) (hw : w < stW) (hk : k < 2) :
    Maps √stRate (wt w k) (wt w k) (ten0 k).2ᵀ ∧ Maps √stRate (wt w k)⁻¹ (wt w k)⁻¹ (ten0 k).2 := by
  have W := wt_weight h hx hw hk
  --> W : Weight (ten x k) vac (stTilt w - 1) (stKappa w) (stC w) (dv stD (stF w k)) (dv stD (stLo w k)) (dv stD (stHi w k)) (wt w k)
  refine (W.isSuper.mono W.μ_nonneg (h.2.2.1 w hw).2.2.2).maps ?_
  --> ⊢ 0.1 * ↑(Fintype.card (Idx stD)) - 2 * (ten x k).1.trace ≤ stRate
  simp only [ten, shift, ten0, trace_sub, trace_pairs, stRate, trace_smul, trace_one, smul_eq_mul, Fintype.card_prod, Fintype.card_fin]
  --> ⊢ 0.1 * ↑(2 * stD) - 2 * (∑ p ∈ Finset.range 2, ∑ i ∈ Finset.range stD, stA p i - x * ↑(2 * stD)) ≤ 2 * ↑stD - 2 * ∑ p ∈ Finset.range 2, ∑ i ∈ Finset.range stD, stA p i
  push_cast
  --> ⊢ 0.1 * (2 * ↑stD) - 2 * (… - x * (2 * ↑stD)) ≤ …
  nlinarith only [le_of_abs_le hx, stD.cast_nonneg (α := ℝ)]

theorem ten_comm (h₀ : Facts_St_Data) :
    (ten x 0).1 * (ten x 0).2 - (ten x 0).2 * (ten x 0).1 = bm stD 1 fun p i j => stQR 0 p i j - stQR 1 ((p + 1) % 2) j i := by
  have e (k) : bm stD 1 (stQR k) = (ten0 k).1 * (ten0 k).2 := (pairs_mul (c := 1) (stD_even h)).symm
  rw [← bm_sub, ← bm_transpose (f := stQR 1), e, e, ← ten0_adj h₀]
  --> ⊢ … = (ten0 0).1 * (ten0 0).2 - ((adj (ten0 0)).1 * (adj (ten0 0)).2)ᵀ
  mat_simp [ten, shift, adj]; /-> ⊢ (ten0 0).1 * (ten0 0).2 - x • (ten0 0).2 - ((ten0 0).2 * (ten0 0).1 - x • (ten0 0).2) = (ten0 0).1 * (ten0 0).2 - (ten0 0).2 * (ten0 0).1 -/ abel

theorem ip_comm_le (h₀ : Facts_St_Data) {A B ε ρ l r} (hr : Fix A ε ρ r (fix0 0)) (hl : Fix B ε ρ l (fix0 1)) {C η}
    (e : C = (ten x 0).1 * (ten x 0).2 - (ten x 0).2 * (ten x 0).1) (hη : η ≤ 1e-4) : (η + 1) * ip l r C C ≤ stComm := by
  have := ip_nonneg hl.pos.posSemidef hr.pos.posSemidef C
  --> this : 0 ≤ ip l r C C
  have h1 {A r k} (hr : Fix A ε ρ r (fix0 k)) : r ≤ stTr k • diagonal (dv stD (stDiag k)) := by
    rw [stTr, ← sum_idx]
    --> ⊢ r ≤ (1.002 * ∑ x, stFix k ↑x.1 ↑x.2 ↑x.2 * (1 / stDiag k ↑x.1 ↑x.2)) • diagonal (dv stD (stDiag k))
    exact hr.le_diagonal (fun i => (bm_diag i).le) fun i => by unfold stDiag arScale arTwo; /-> i : Idx stD  ⊢ 0 < if 1024 ≤ stDiag_e k ↑i.1 ↑i.2 + 1024 then 2 ^ (stDiag_e k ↑i.1 ↑i.2 + 1024 - 1024) / 2 ^ 1024 else 2 ^ stDiag_e k ↑i.1 ↑i.2 / 2 ^ 1024 -/ positivity
  refine mul_le_mul (by linarith) ((ip_mono hl.pos.posSemidef hr.pos.posSemidef (h1 hl) (h1 hr) C).trans_eq ?_) this (by norm_num)
  --> ⊢ ip (stTr 1 • diagonal (dv stD (stDiag 1))) (stTr 0 • diagonal (dv stD (stDiag 0))) C C = stTr 1 * stTr 0 * ∑ p ∈ Finset.range 2, ∑ i ∈ Finset.range stD, ∑ j ∈ Finset.range stD, stDiag 1 p i * stDiag 0 (1 - p) j * (stQR 0 p i j - stQR 1 (1 - p) j i) ^ 2
  rw [e, ten_comm h h₀, ip_smul_smul, ip_bm]
  --> ⊢ stTr 1 * stTr 0 * ∑ p ∈ Finset.range 2, ∑ i ∈ Finset.range stD, ∑ j ∈ Finset.range stD, stDiag 1 p i * stDiag 0 ((p + 1) % 2) j * (stQR 0 p i j - stQR 1 ((p + 1) % 2) j i) ^ 2 = …
  simp [Finset.sum_range_succ]

theorem cert (h₀ : Facts_St_Data) : ∃ x r, Cert x r := by
  obtain ⟨hb, ⟨-, -, e0, e1, η0, g0, -, p1, k0⟩, ⟨-, f1, -⟩, h1, ⟨b0, b1, b2, b3, b4⟩, b5, -⟩ := h.2.2.2.2
  --> hb : stD % 2 = 0 ∧ stD ≤ 1000 ∧ 0 < stW ∧ stP ≤ 2 ∧ stRate ≤ 100000000000000 ∧ stComm ≤ 100000 ∧ stMix ≤ 100
  --> e0 : 0 < stEps;  e1 : stEps ≤ 1e-6;  η0 : 0 < stEta;  g0 : 0.88 ≤ stGamma;  p1 : 1 ≤ stP
  --> k0 : 0 < stK;  f1 : stP * stFlat ≤ stEps / 10
  --> h1 : ∀ k < 2, stPk k ≤ stP ∧ stKr k ≤ stK ∧ stKl k ≤ stK ∧ stRank k stBeta0 ≤ 1 ∧ stBeta0 * stU k 0 0 * 1.002 ≤ 2 * stKappa 0 * stBeta
  --> b0 : 0 ≤ stBeta0;  b1 : 0 ≤ stBeta;  b2 : 0 ≤ stRelax;  b3 : 2 * stRelax ≤ stMix
  --> b4 : Real.exp (-(2 * stKappa 0) * stRelax) * (stK * 1.002) ≤ stBeta
  --> b5 : stDecay * Real.exp (-stGamma * (stMix - 2 * stRelax)) * stInv * (2 * stBeta * (2 * stBeta)) ≤ 1e-4
  have e := ten0_adj h₀
  --> e : adj (ten0 0) = ten0 1
  have hc := near_consts h
  --> hc : NearConsts stGamma stP stK stEps stEta stTime
  have two {P : ℕ → Prop} (a : P 0) (b : P 1) (k) (hk : k < 2) : P k := by interval_cases k <;> assumption
  obtain ⟨x, l, r, hx, hA, hD, hr, hl⟩ := exists_stationary (wt_weight0 h two_pos).isGap (e ▸ (wt_weight0 h one_lt_two).isGap)
    (fix0_near h two_pos) (e ▸ fix0_near h one_lt_two) hc (by rw [stGamma]; linarith only [e1]) (by nlinarith only [(stEta_ge h).2, p1, η0])
  --> x : ℝ;  l r : Matrix (Idx stD) (Idx stD) ℝ;  hx : |x| ≤ stP * stEta
  --> hA : Stationary (shift (ten0 0) x) l r
  --> hD : Decay (shift (ten0 0) x) (wt 0 0) (wt 0 (1 - 0)) l r stGamma √(1 + (1.01 * stP) ^ 4)
  --> hr : Within (1.2 * (stEps * stTime)) r (fix0 0 - r) ∧ ipn (wt 0 0)⁻¹ (wt 0 (1 - 0)) (fix0 0 - r) ≤ (1 + 2.2 * stP ^ 2) * stEta
  --> hl : Within (1.2 * (stEps * stTime)) l (fix0 1 - l) ∧ ipn (wt 0 (1 - 0))⁻¹ (wt 0 0) (fix0 1 - l) ≤ (1 + 2.2 * stP ^ 2) * stEta
  have e' : adj (ten x 0) = ten x 1 := by rw [adj_shift, e]
  let s (k : ℕ) := if k = 0 then r else l
  have F : ∀ k < 2, |x| ≤ stEps / 20 ∧ Fix (ten x k) (1.1 * stEps) stRel (s k) (fix0 k) :=
    two ((fix0_near h two_pos).fix hc hx hA.r_pos hr.1) ((fix0_near h one_lt_two).fix hc hx hA.l_pos hl.1)
  have flat : ∀ k < 2, ipn (wt 0 k)⁻¹ (wt 0 (1 - k)) (fix0 k - s k) ≤ stFlat := two hr.2 hl.2
  have x1 : |x| ≤ 1e-6 := by linarith only [(F 0 two_pos).1, e1]
  have W (w hw k hk) := @wt_weight w k x h x1 hw hk
  --> W : ∀ w < stW, ∀ k < 2, Weight (ten x k) vac (stTilt w - 1) (stKappa w) (stC w) (dv stD (stF w k)) (dv stD (stLo w k)) (dv stD (stHi w k)) (wt w k)
  have W0 := W 0 hb.2.2.1
  --> W0 : ∀ k < 2, Weight (ten x k) vac (stTilt 0 - 1) (stKappa 0) (stC 0) (dv stD (stF 0 k)) (dv stD (stLo 0 k)) (dv stD (stHi 0 k)) (wt 0 k)
  have R (k hk) := (W0 k hk).relaxes (F k hk).2 (fix0_inv_le h hk) ((sum_idx _).trans_le (h1 k hk).2.1) k0.le b0
    (by rw [vac, sum_bm_sq]; exact (h1 k hk).2.2.2.1) (h1 k hk).2.2.2.2
  --> R : ∀ k < 2, Relaxes (ten x k) (stKappa 0) stBeta (stK * 1.002) (s k) (wt 0 k)
  have M (t) (ht : stMix ≤ t) := hD.mixing_of_relaxes hA (R 0 two_pos) (e' ▸ R 1 one_lt_two) (W0 0 two_pos).κ_pos.le b1 b2 b3 b4
    (((W0 0 two_pos).trace_inv_le (W0 1 one_lt_two)).trans_eq (by rw [stInv, ← sum_idx]; rfl)) b5 ht
  --> M : ∀ (t : ℝ), stMix ≤ t → Mixing (shift (ten0 0) x) l r t (1e-4 * Real.exp (-stGamma * (t - stMix)))
  refine ⟨x, s, by convert hb <;> norm_num, g0, fun w hw => (h.2.2.1 w hw).2.2.2, two e (by rw [← e]; rfl), ?_,
    hx.trans (mul_le_mul_of_nonneg_right (by nlinarith only [p1]) η0.le), two hA (e' ▸ hA.adj), fun _ => fix0_white h, fun _ => fix0_inv_le h,
    fun k hk => (F k hk).2, flat, fun k hk => ?_, W, fun _ hw _ => ten_maps h x1 hw, hD, M, fun w hw L c B₁ B₂ hL c1 c2 h₁ h₂ h₃ h₄ => ?_⟩
  on_goal 3 =>
    --> w : ℕ;  hw : w < stW;  L c B₁ B₂ : ℝ;  hL : stMix ≤ L;  c1 : 1 < c;  c2 : c ^ 2 ≤ stTilt w
    --> h₁ : 0 ≤ B₁;  h₂ : 0 ≤ B₂
    --> h₃ : Real.exp (stC w * L) * (1 + Real.exp (-(stKappa w - 3 / 2 * stC w) * L) * (2 * ↑stD) ^ 2) < B₁ ^ 2
    --> h₄ : stComm < B₂ ^ 2  ⊢ Regular L (ten x 0) c B₁ B₂
    have L0 : 0 ≤ L := by linarith only [hL, b2, b3]
    refine regular_of_trace ?_ c1 L0 h₁ h₂ (((W w hw 0 two_pos).trace_le (e' ▸ W w hw 1 one_lt_two) hA c1.le (sub_le_sub_right c2 1) L0).trans_lt
      (by simpa using h₃)) (M L hL) ((ip_comm_le h h₀ (F 0 two_pos).2 (F 1 one_lt_two).2 rfl
        (mul_le_of_le_one_right (by norm_num) (Real.exp_le_one_iff.2 (by nlinarith only [hL, g0])))).trans_lt h₄)
  on_goal 2 =>
    --> k : ℕ;  hk : k < 2  ⊢ ipn (wt 0 k)⁻¹ (wt 0 (1 - k)) (s k) ≤ 1.01 * stP
    grw [← sub_sub_cancel (fix0 k) (s k), sub_eq_add_neg, ipn_add_le (W0 k hk).pos.inv.posSemidef (W0 _ (by omega)).pos.posSemidef,
      ipn_neg, flat k hk, (fix0_near h hk).norm]
    --> ⊢ stP + stFlat ≤ 1.01 * stP
    nlinarith only [f1, p1, e1]
  --> ⊢ HasParity (ten x 0)
  all_goals rw [ten, shift, ten0, one_eq_bm, smul_bm, bm_sub]; exact hasParity_bm

end Phi.St
end

section -- Fr.Kern
/-! `Dot.intro`, when the corrections for the rows of `C` are computed without reading `A`, and subtracted in an order that cannot overflow. -/

namespace Phi.Fr
open Finset Ar

theorem bare {w up dn x} (h : Is w 𝐎 up dn x) (e : up + 0 = 0 + dn) : Is w 𝐎 0 0 x := ⟨arScale_congr e ▸ h.1⟩

theorem hoist {A A' C s s' t u c m a J b L₁ L₂ L₃ D} (hA : Packed A s) (hC : Packed C s')
    (hQ : Pair A C (fun n v w x y => Ar.read within t A' C n v w x y % 𝐇) J) (hb : Step u b)
    (h₁ : Loop c L₁) (h₂ : Loop m L₂) (h₃ : Loop a L₃) (dead : ℕ → ℕ) (O Z : ℕ) (K : ℕ → ℕ → ℕ) (T : ℕ → ℕ)
    (hs : ((∀ i ∈ List.range a, dead i = 0) ∧ c = s.c ∧ s.W = m * (a * (u * 2)) ∧ s'.W = s.W ∧ s'.c = s.c ∧ O + Z = s.c * s.W * (s.β + s'.β) ^ 2) ∧ s.β = 2 ^ 27) :
    letI F t A (s : Shape) r q := (L₁ fun o => L₂ fun j => L₃ fun i => (b fun n x y =>
      Ar.read within t A C n (s.index m a (u * 2) r o j i - x) (s.index m a (u * 2) r o j i - y)
        (s'.index m a (u * 2) q o j i - x) (s'.index m a (u * 2) q o j i - y) % 𝐇) - dead i) - O
    (K, A') = (F t A' s, fun p => mirror (A p)) → (T = fun p => if p < s.R then K p s'.R else F 7 (fun _ => 4611686018561605632) s' 0 (p - s.R)) →
    (D = fun r q => letI z := 𝐁 + (K r q - T r) + (Z - T (s.R + q)) - (T r - K r q)
      if 0 < T r ∧ 0 < T (s.R + q) ∧ 0 < K r q ∧ T r - K r q ≤ 𝐁 ∧ T (s.R + q) - Z ≤ z ∧ r < s.R ∧ q < s'.R then z - (T (s.R + q) - Z) else 𝐇) →
    Dot D A C s s' := fun hK hT hD => by
  --> ⊢ Dot D A C s s'
  obtain ⟨hK, rfl⟩ := Prod.mk.inj hK
  --> hQ : Pair A C (fun n v w x y => Ar.read within t (fun p => mirror (A p)) C n v w x y % 9223372036854775808) J
  --> hK✝ : (K, fun p => mirror (A p)) = ((fun t A s r q => (L₁ fun o => L₂ fun j => L₃ fun i => (b fun n x y => Ar.read within t A C n (s.index m a (u * 2) r o j i - x) (s.index m a (u * 2) r o j i - y) (s'.index m a (u * 2) q o j i - x) (s'.index m a (u * 2) q o j i - y) % 9223372036854775808) - dead i) - O) t (fun p => mirror (A p)) s, fun p => mirror (A p))
  --> hK : K = … t (fun p => mirror (A p)) s
  refine .intro hA hC hQ hb h₁ h₂ h₃ dead O Z K T hs.1 hK (hT.trans (funext fun p => ?_))
    (hD.trans (funext₂ fun r q => by clear * -; /-> r q : ℕ  ⊢ (long) -/ exact ite_congr (propext (by omega)) (fun _ => by omega) fun _ => rfl))
  --> p : ℕ
  --> ⊢ (if p < s.R then K p s'.R else (fun t A s r q => (L₁ fun o => L₂ fun j => L₃ fun i => (b fun n x y => Ar.read within t A C n (s.index m a (u * 2) r o j i - x) (s.index m a (u * 2) r o j i - y) (s'.index m a (u * 2) q o j i - x) (s'.index m a (u * 2) q o j i - y) % 9223372036854775808) - dead i) - O) 7 (fun x => 4611686018561605632) s' 0 (p - s.R)) = K (min p s.R) (if p < s.R then s'.R else p - s.R)
  split_ifs with hp
  --> hp : p < s.R  ⊢ K p s'.R = K (min p s.R) s'.R
  rw [min_eq_left hp.le]
  --> hp : ¬p < s.R  ⊢ … = K (min p s.R) (p - s.R)
  obtain ⟨⟨-, e1, e2, -⟩, e5⟩ := hs
  --> e5 : s.β = 2 ^ 27;  e1 : c = s.c;  e2 : s.W = m * (a * (u * 2))
  simp only [min_eq_right (not_lt.1 hp), hK, h₁.1, h₂.1, h₃.1, hb.1, sum_range, Ar.read, wrap_eq]
  have (o : Fin c) (j : Fin m) (i : Fin a) (x) (hx : x < u * 2) : mirror (A (s.index m a (u * 2) s.R o j i - (u * 2 - 1 - x))) = 4611686018561605632 := by
    have ho := o.2.trans_eq e1
    --> ho : ↑o < s.c
    have := split_at ho s.W; have := split_at j.2 (a * (u * 2)); have := split_at i.2 (u * 2)
    --> this✝¹ : s.c * s.W = ↑o * s.W + s.W + (s.c - 1 - ↑o) * s.W
    --> this✝ : m * (a * (u * 2)) = ↑j * (a * (u * 2)) + a * (u * 2) + (m - 1 - ↑j) * (a * (u * 2))
    --> this : a * (u * 2) = ↑i * (u * 2) + u * 2 + (a - 1 - ↑i) * (u * 2)
    rw [(hA.index e2 s.R.lt_succ_self ho j.2 i.2 hx rfl).mirror.1, hA.zero, hA.zero] <;> omega
  simp (disch := omega) only [this]

end Phi.Fr
end

section -- Mpo.Main
/-! From `(ψ°, h°)` to `HasTrial` and `HasResidual`. -/

namespace Phi.Mpo
open Fock Gauss Filter Topology
open scoped FockNorm

variable {D κ : Type} [Fintype D] [DecidableEq D] [Fintype κ] [DecidableEq κ] {H : CMpo κ} {A : Ten D D} {L ε₁ ε₂ : ℝ}

theorem eventually_lt_small {f : ℝ → ℝ} {c : ℝ} (h : f 0 < c) (hf : Continuous f := by fun_prop) : ∀ᶠ δ in 𝓝 0, f δ < c :=
  (hf.tendsto 0).eventually_lt_const h

theorem Represents.approx {εV εK c B₁ B₂ : ℝ} (h : Represents H L εV εK) (hL : 0 < L) (hA : Regular L A c B₁ B₂)
    (hK : 0 ≤ εK) (h₀ : 0 ≤ ε₁) (h₁ : εK * (B₁ ^ 2 / (c ^ 2 - 1) + L * B₂ ^ 2) < ε₁ ^ 2)
    (h₂ : 0.45 * ((c ^ 2) ^ 2 + 4 * c ^ 2 + 11) / Real.log (c ^ 2) ^ 2 * εV * B₁ < ε₂) : Approx L H A ε₁ ε₂ := by
  intro η hη
  --> η : ℝ;  hη : η > 0
  --> ⊢ ForLarge fun n x => ∀ (K : ℕ), 60 ≤ L / ↑n * ↑K → K < n → ∃ J, IsRoot L n J ∧ ∃ ψ, IsSym ψ ∧ ‖ψ - mps L n A‖ ≤ η ∧ |fip ψ ((ham L n disp J) ψ) - fip (mps L n A) (hmps L n K H A)| ≤ ε₁ ^ 2 + ε₂ * ‖ψ‖ + η ∧ ∀ (χ : Fock (ZMod n)), |fip χ ((ham L n disp J) ψ - hmps L n K H A)| ≤ ε₁ * √(fip χ ((kin L n disp) χ)) + ε₂ * ‖χ‖
  set C := 0.45 * ((c ^ 2) ^ 2 + 4 * c ^ 2 + 11) / Real.log (c ^ 2) ^ 2
  obtain ⟨δ, hδ, hδη, h₁, h₂⟩ := ((eventually_lt_nhds hη).and <|
    (eventually_lt_small (f := fun δ => εK * ((B₁ + δ) ^ 2 / (c ^ 2 - 1) + L * (B₂ + δ) ^ 2)) (by simpa using h₁)).and <|
    eventually_lt_small (f := fun δ => δ + C * εV * (B₁ + δ)) (by simpa using h₂)).exists_gt
  --> δ : ℝ;  hδ : 0 < δ;  hδη : δ < η;  h₁ : εK * ((B₁ + δ) ^ 2 / (c ^ 2 - 1) + L * (B₂ + δ) ^ 2) < ε₁ ^ 2
  --> h₂ : δ + C * εV * (B₁ + δ) < ε₂
  obtain ⟨n₀, h⟩ := h
  --> n₀ : ℕ
  --> h : ∀ (n : ℕ) [inst : NeZero n], n₀ ≤ n → (fun n x => ∃ J, IsRoot L n J ∧ ∀ (K : ℕ) (b : ℝ), 60 ≤ L / ↑n * ↑K → K < n → L / ↑n = b ^ 2 → ∃ P σ, ham L n disp J = H.op b n K + wmul P + dGamma (circ n σ) ∧ MvPolynomial.IsHomogeneous P 4 ∧ ‖P‖ ≤ εV ∧ ∀ (k : ℕ), |σ k| ≤ disp (khat2 L n k) ∧ |σ k| ≤ εK * (1 + khat2 L n k)) n inst
  obtain ⟨n₁, h'⟩ := hA.exists_near H hL hδ
  --> n₁ : ℕ
  --> h' : ∀ (n : ℕ) [inst : NeZero n], n₁ ≤ n → (fun n x => ∀ K < n, ∃ b ψ, L / ↑n = b ^ 2 ∧ IsSym ψ ∧ ‖ψ - mps L n A‖ ≤ δ ∧ ‖(H.op b n K) ψ - hmps L n K H A‖ ≤ δ ∧ |fip ψ ((H.op b n K) ψ) - fip (mps L n A) (hmps L n K H A)| ≤ δ ∧ ‖(funN fun x => c ^ x) ψ‖ ≤ B₁ + δ ∧ fip ψ ((dGamma (circ n (khat2 L n))) ψ) ≤ L * (B₂ + δ) ^ 2) n inst
  refine ⟨n₀ + n₁, fun n _ hn K hK1 hK2 => ?_⟩
  --> n : ℕ;  x✝ : NeZero n;  hn : n₀ + n₁ ≤ n;  K : ℕ;  hK1 : 60 ≤ L / ↑n * ↑K;  hK2 : K < n
  obtain ⟨J, hJ, h⟩ := h n (by omega)
  --> J : Matrix (ZMod n) (ZMod n) ℝ;  hJ : IsRoot L n J
  --> h : ∀ (K : ℕ) (b : ℝ), 60 ≤ L / ↑n * ↑K → K < n → L / ↑n = b ^ 2 → ∃ P σ, ham L n disp J = H.op b n K + wmul P + dGamma (circ n σ) ∧ MvPolynomial.IsHomogeneous P 4 ∧ ‖P‖ ≤ εV ∧ ∀ (k : ℕ), |σ k| ≤ disp (khat2 L n k) ∧ |σ k| ≤ εK * (1 + khat2 L n k)
  obtain ⟨b, ψ, hb, hψ, e1, e2, e3, e4, e5⟩ := h' n (by omega) K hK2
  --> b : ℝ;  ψ : Fock (ZMod n);  hb : L / ↑n = b ^ 2;  hψ : IsSym ψ;  e1 : ‖ψ - mps L n A‖ ≤ δ
  --> e2 : ‖(H.op b n K) ψ - hmps L n K H A‖ ≤ δ
  --> e3 : |fip ψ ((H.op b n K) ψ) - fip (mps L n A) (hmps L n K H A)| ≤ δ
  --> e4 : ‖(funN fun x => c ^ x) ψ‖ ≤ B₁ + δ
  --> e5 : fip ψ ((dGamma (circ n (khat2 L n))) ψ) ≤ L * (B₂ + δ) ^ 2
  obtain ⟨P, σ, hH, hP, hV, hσ⟩ := h K b hK1 hK2 hb
  --> P : Fock (ZMod n);  σ : ℕ → ℝ;  hH : ham L n disp J = H.op b n K + wmul P + dGamma (circ n σ)
  --> hP : MvPolynomial.IsHomogeneous P 4;  hV : ‖P‖ ≤ εV
  --> hσ : ∀ (k : ℕ), |σ k| ≤ disp (khat2 L n k) ∧ |σ k| ≤ εK * (1 + khat2 L n k)
  have hc : 1 < c ^ 2 := one_lt_pow₀ hA.one_lt two_ne_zero
  have hN : nq ((c ^ 2) ^ ·) ψ = ‖funN (c ^ ·) ψ‖ ^ 2 := by
    simp only [← fip_self_eq_norm_sq, fip_funN_self, pow_right_comm c 2]
  have f1 : ‖wmul P ψ‖ ≤ C * εV * (B₁ + δ) := by
    have := (norm_nonneg _).trans hV
    --> this : 0 ≤ εV
    grw [norm_wmul_le_exp ψ hP hc, hN, Real.sqrt_sq (norm_nonneg _), hV, e4]
  have f2 : nq (↑) ψ ≤ (B₁ + δ) ^ 2 / (c ^ 2 - 1) := by
    grw [le_div_iff₀' (sub_pos.2 hc), ← e4, ← hN, ← nq_const_mul]
    --> ⊢ nq (fun k => (c ^ 2 - 1) * ↑k) ψ ≤ nq (fun x => (c ^ 2) ^ x) ψ
    exact nq_mono _ fun k => by linarith only [one_add_mul_sub_le_pow (show -1 ≤ c ^ 2 by linarith only [hc]) k]
  have f3 : √(fip ψ (dGamma (circ n fun k => εK * (1 + khat2 L n k)) ψ)) ≤ ε₁ := by
    rw [Real.sqrt_le_left h₀, ← circ_smul, ← circ_add, circ_const, one_smul, dGamma_smul, dGamma_add, dGamma_id,
      LinearMap.smul_apply, LinearMap.add_apply, fip_smul_right, fip_add_right]
    --> ⊢ εK * (fip ψ ((funN Nat.cast) ψ) + fip ψ ((dGamma (circ n (khat2 L n))) ψ)) ≤ ε₁ ^ 2
    exact (mul_le_mul_of_nonneg_left (add_le_add f2 e5) hK).trans h₁.le
  refine ⟨J, hJ, ψ, hψ, e1.trans hδη.le, ?_, fun χ => ?_⟩ <;> rw [hH, add_assoc (H.op b n K)] <;>
    simp only [LinearMap.add_apply, fip_add_right, add_sub_right_comm]
  --> ⊢ |fip ψ ((H.op b n K) ψ) - fip (mps L n A) (hmps L n K H A) + (fip ψ ((wmul P) ψ) + fip ψ ((dGamma (circ n σ)) ψ))| ≤ ε₁ ^ 2 + ε₂ * ‖ψ‖ + η
  · grw [abs_add_le, abs_add_le, e3, abs_fip_le, f1, abs_fip_dGamma_circ_le ψ ψ (hσ · |>.2) (hσ · |>.2), f3, f3, ← h₂]
    --> ⊢ δ + (‖ψ‖ * (C * εV * (B₁ + δ)) + ε₁ * ε₁) ≤ ε₁ ^ 2 + (δ + C * εV * (B₁ + δ)) * ‖ψ‖ + η
    linarith only [hδη, mul_nonneg hδ.le (norm_nonneg ψ)]
  --> χ : Fock (ZMod n)
  --> ⊢ |fip χ ((H.op b n K) ψ - hmps L n K H A) + (fip χ ((wmul P) ψ) + fip χ ((dGamma (circ n σ)) ψ))| ≤ …
  · grw [abs_add_le, abs_add_le, abs_fip_dGamma_circ_le χ ψ (hσ · |>.1) (hσ · |>.2), f3, abs_fip_le, abs_fip_le, e2, f1, ← h₂, kin]
    --> ⊢ ‖χ‖ * δ + (‖χ‖ * (C * εV * (B₁ + δ)) + √(fip χ ((dGamma (circ n fun x => disp (khat2 L n x))) χ)) * ε₁) ≤ ε₁ * √(fip χ ((dGamma (circ n fun k => disp (khat2 L n k))) χ)) + (δ + C * εV * (B₁ + δ)) * ‖χ‖
    exact le_of_eq (by ring)

theorem norm_sq_close {x y η : ℝ} (hy : 0.9 ≤ y) (h : |x - y| ≤ η) (hη : η < 0.001) (E : ℝ) :
    1 ≤ 1.25 * x ∧ x ≤ 1.25 * x ^ 2 ∧ 1 ≤ 1.25 * x ^ 2 ∧ y ≤ (1 + 1.25 * η) * x ∧
      |E * (y ^ 2 - x ^ 2)| ≤ |E| * (3 * η * x ^ 2) := by
  have h0 := (abs_nonneg _).trans h
  --> h0 : 0 ≤ η
  have ⟨h1, h2⟩ := abs_le.1 h
  --> h1 : -η ≤ x - y;  h2 : x - y ≤ η
  have hx : 0.899 ≤ x := by linarith
  have h3 : 0.899 * x ≤ x ^ 2 := by nlinarith only [hx]
  refine ⟨by linarith, by linarith, by linarith, by nlinarith only [h0, h1, hx], ?_⟩
  --> ⊢ |E * (y ^ 2 - x ^ 2)| ≤ |E| * (3 * η * x ^ 2)
  grw [abs_mul, sq_sub_sq, abs_mul, abs_sub_comm, h, show |y + x| ≤ 3 * x ^ 2 from abs_le.2 ⟨by linarith, by linarith⟩]
  --> ⊢ |E| * (3 * x ^ 2 * η) ≤ |E| * (3 * η * x ^ 2)
  exact le_of_eq (by ring)

theorem hasTrial_of_approx (hA : Approx L H A ε₁ ε₂) (h₂ : 0 ≤ ε₂) {E E' : ℝ} (hE : E * L + 1.25 * (ε₁ ^ 2 + ε₂) < E' * L)
    (h : ForLarge fun n _ => ∃ K : ℕ, 60 ≤ L / n * K ∧ K < n ∧ 0.9 ≤ ‖mps L n A‖ ∧
      fip (mps L n A) (hmps L n K H A) ≤ E * L * ‖mps L n A‖ ^ 2) : HasTrial L E' := by
  obtain ⟨η, h0, hη, hE⟩ := ((eventually_lt_nhds (show (0 : ℝ) < 0.001 by norm_num)).and <| eventually_lt_small
    (f := fun η => E * L + 1.25 * (ε₁ ^ 2 + ε₂ + η) + |E * L| * 3 * η) (by simpa using hE)).exists_gt
  --> η : ℝ;  h0 : 0 < η;  hη : η < 1e-3;  hE : E * L + 1.25 * (ε₁ ^ 2 + ε₂ + η) + |E * L| * 3 * η < E' * L
  obtain ⟨n₀, h⟩ := h
  --> n₀ : ℕ;  h : ∀ (n : ℕ) [inst : NeZero n], n₀ ≤ n → (fun n x => …) n inst
  obtain ⟨n₁, h'⟩ := hA η h0
  --> n₁ : ℕ
  --> h' : ∀ (n : ℕ) [inst : NeZero n], n₁ ≤ n → (fun n x => ∀ (K : ℕ), 60 ≤ L / ↑n * ↑K → K < n → ∃ J, IsRoot L n J ∧ ∃ ψ, IsSym ψ ∧ ‖ψ - mps L n A‖ ≤ η ∧ |fip ψ ((ham L n disp J) ψ) - fip (mps L n A) (hmps L n K H A)| ≤ ε₁ ^ 2 + ε₂ * ‖ψ‖ + η ∧ ∀ (χ : Fock (ZMod n)), |fip χ ((ham L n disp J) ψ - hmps L n K H A)| ≤ ε₁ * √(fip χ ((kin L n disp) χ)) + ε₂ * ‖χ‖) n inst
  refine ⟨n₀ + n₁, fun n _ hn => ?_⟩
  --> n : ℕ;  x✝ : NeZero n;  hn : n₀ + n₁ ≤ n
  --> ⊢ (fun n x => ∃ J, IsRoot L n J ∧ ∃ ψ, ψ ≠ 0 ∧ fip ψ ((ham L n disp J) ψ) ≤ E' * L * fip ψ ψ) n x✝
  obtain ⟨K, hK, hK', hy, h⟩ := h n (by omega)
  --> K : ℕ;  hK : 60 ≤ L / ↑n * ↑K;  hK' : K < n;  hy : 0.9 ≤ ‖mps L n A‖
  --> h : fip (mps L n A) (hmps L n K H A) ≤ E * L * ‖mps L n A‖ ^ 2
  --> ⊢ ∃ J, IsRoot L n J ∧ ∃ ψ, ψ ≠ 0 ∧ fip ψ ((ham L n disp J) ψ) ≤ E' * L * fip ψ ψ
  obtain ⟨J, hJ, ψ, -, e1, e2, -⟩ := h' n (by omega) K hK hK'
  --> J : Matrix (ZMod n) (ZMod n) ℝ;  hJ : IsRoot L n J;  ψ : Fock (ZMod n);  e1 : ‖ψ - mps L n A‖ ≤ η
  --> e2 : |fip ψ ((ham L n disp J) ψ) - fip (mps L n A) (hmps L n K H A)| ≤ ε₁ ^ 2 + ε₂ * ‖ψ‖ + η
  obtain ⟨f0, f1, f2, -, f3⟩ := norm_sq_close hy ((abs_norm_sub_norm_le _ _).trans e1) hη (E * L)
  --> f0 : 1 ≤ 1.25 * ‖ψ‖;  f1 : ‖ψ‖ ≤ 1.25 * ‖ψ‖ ^ 2;  f2 : 1 ≤ 1.25 * ‖ψ‖ ^ 2
  --> f3 : |E * L * (‖mps L n A‖ ^ 2 - ‖ψ‖ ^ 2)| ≤ |E * L| * (3 * η * ‖ψ‖ ^ 2)
  refine ⟨J, hJ, ψ, norm_pos_iff.1 (by linarith only [f0]), ?_⟩
  --> ⊢ fip ψ ((ham L n disp J) ψ) ≤ E' * L * fip ψ ψ
  rw [fip_self_eq_norm_sq]
  --> ⊢ fip ψ ((ham L n disp J) ψ) ≤ E' * L * ‖ψ‖ ^ 2
  linear_combination le_of_abs_le e2 + h + le_of_abs_le f3 + ε₂ * f1 + (ε₁ ^ 2 + η) * f2 + ‖ψ‖ ^ 2 * hE

theorem hasResidual_of_approx (hA : Approx L H A ε₁ ε₂) {E e e' a₁ a₁' a₂ a₂' r : ℝ} {w : ℝ → ℝ} (h₁ : 0 ≤ ε₁) (h₂ : 0 ≤ ε₂)
    (h₃ : 0 ≤ a₁) (h₄ : 0 ≤ a₂) (hr : 0 ≤ r) (hw : ∀ u, 0 ≤ u → disp u ≤ r ^ 2 * w u)
    (he : e + 1.25 * (ε₁ ^ 2 + ε₂) < e') (ha₁ : a₁ + 1.25 * (r * ε₁) < a₁') (ha₂ : a₂ + 1.25 * ε₂ < a₂')
    (h : ForLarge fun n _ => ∃ K : ℕ, 60 ≤ L / n * K ∧ K < n ∧ 0.9 ≤ ‖mps L n A‖ ∧
      (E * L - e) * ‖mps L n A‖ ^ 2 ≤ fip (mps L n A) (hmps L n K H A) ∧
      ∀ χ, IsSym χ → MvPolynomial.coeff 0 χ = 0 →
        |fip χ (hmps L n K H A - (E * L) • mps L n A)| ≤ (a₁ * √(fip χ (kin L n w χ)) + a₂ * ‖χ‖) * ‖mps L n A‖) :
    HasResidual L E w e' a₁' a₂' := by
  obtain ⟨η, h0, hη, he, ha₁, ha₂⟩ := ((eventually_lt_nhds (show (0 : ℝ) < 0.001 by norm_num)).and <|
    (eventually_lt_small (f := fun η => e + 1.25 * (ε₁ ^ 2 + ε₂ + η) + |E * L - e| * 3 * η) (by simpa using he)).and <|
    (eventually_lt_small (f := fun η => a₁ * (1 + 1.25 * η) + 1.25 * (r * ε₁)) (by simpa using ha₁)).and <|
    eventually_lt_small (f := fun η => a₂ * (1 + 1.25 * η) + 1.25 * (ε₂ + |E * L| * η)) (by simpa using ha₂)).exists_gt
  --> η : ℝ;  h0 : 0 < η;  hη : η < 1e-3;  he : e + 1.25 * (ε₁ ^ 2 + ε₂ + η) + |E * L - e| * 3 * η < e'
  --> ha₁ : a₁ * (1 + 1.25 * η) + 1.25 * (r * ε₁) < a₁'
  --> ha₂ : a₂ * (1 + 1.25 * η) + 1.25 * (ε₂ + |E * L| * η) < a₂'
  obtain ⟨n₀, h⟩ := h
  --> n₀ : ℕ;  h : ∀ (n : ℕ) [inst : NeZero n], n₀ ≤ n → (fun n x => …) n inst
  obtain ⟨n₁, h'⟩ := hA η h0
  --> n₁ : ℕ
  --> h' : ∀ (n : ℕ) [inst : NeZero n], n₁ ≤ n → (fun n x => ∀ (K : ℕ), 60 ≤ L / ↑n * ↑K → K < n → ∃ J, IsRoot L n J ∧ ∃ ψ, IsSym ψ ∧ ‖ψ - mps L n A‖ ≤ η ∧ |fip ψ ((ham L n disp J) ψ) - fip (mps L n A) (hmps L n K H A)| ≤ ε₁ ^ 2 + ε₂ * ‖ψ‖ + η ∧ ∀ (χ : Fock (ZMod n)), |fip χ ((ham L n disp J) ψ - hmps L n K H A)| ≤ ε₁ * √(fip χ ((kin L n disp) χ)) + ε₂ * ‖χ‖) n inst
  refine ⟨n₀ + n₁, fun n _ hn => ?_⟩
  --> n : ℕ;  x✝ : NeZero n;  hn : n₀ + n₁ ≤ n
  --> ⊢ (fun n x => ∃ J, IsRoot L n J ∧ ∃ ψ, IsSym ψ ∧ ψ ≠ 0 ∧ (E * L - e') * fip ψ ψ ≤ fip ψ ((ham L n disp J) ψ) ∧ ∀ (χ : Fock (ZMod n)), IsSym χ → MvPolynomial.coeff 0 χ = 0 → |fip χ ((ham L n disp J) ψ) - E * L * fip χ ψ| ≤ (a₁' * √(fip χ ((kin L n w) χ)) + a₂' * √(fip χ χ)) * √(fip ψ ψ)) n x✝
  obtain ⟨K, hK, hK', hy, h, hχ⟩ := h n (by omega)
  --> K : ℕ;  hK : 60 ≤ L / ↑n * ↑K;  hK' : K < n;  hy : 0.9 ≤ ‖mps L n A‖
  --> h : (E * L - e) * ‖mps L n A‖ ^ 2 ≤ fip (mps L n A) (hmps L n K H A)
  --> hχ : ∀ (χ : Fock (ZMod n)), IsSym χ → MvPolynomial.coeff 0 χ = 0 → |fip χ (hmps L n K H A - (E * L) • mps L n A)| ≤ (a₁ * √(fip χ ((kin L n w) χ)) + a₂ * ‖χ‖) * ‖mps L n A‖
  --> ⊢ ∃ J, IsRoot L n J ∧ ∃ ψ, IsSym ψ ∧ ψ ≠ 0 ∧ (E * L - e') * fip ψ ψ ≤ fip ψ ((ham L n disp J) ψ) ∧ ∀ (χ : Fock (ZMod n)), IsSym χ → MvPolynomial.coeff 0 χ = 0 → |fip χ ((ham L n disp J) ψ) - E * L * fip χ ψ| ≤ (a₁' * √(fip χ ((kin L n w) χ)) + a₂' * √(fip χ χ)) * √(fip ψ ψ)
  obtain ⟨J, hJ, ψ, hψ, e1, e2, e3⟩ := h' n (by omega) K hK hK'
  --> J : Matrix (ZMod n) (ZMod n) ℝ;  hJ : IsRoot L n J;  ψ : Fock (ZMod n);  hψ : IsSym ψ
  --> e1 : ‖ψ - mps L n A‖ ≤ η
  --> e2 : |fip ψ ((ham L n disp J) ψ) - fip (mps L n A) (hmps L n K H A)| ≤ ε₁ ^ 2 + ε₂ * ‖ψ‖ + η
  --> e3 : ∀ (χ : Fock (ZMod n)), |fip χ ((ham L n disp J) ψ - hmps L n K H A)| ≤ ε₁ * √(fip χ ((kin L n disp) χ)) + ε₂ * ‖χ‖
  obtain ⟨f0, f1, f2, f4, f3⟩ := norm_sq_close hy ((abs_norm_sub_norm_le _ _).trans e1) hη (E * L - e)
  --> f0 : 1 ≤ 1.25 * ‖ψ‖;  f1 : ‖ψ‖ ≤ 1.25 * ‖ψ‖ ^ 2;  f2 : 1 ≤ 1.25 * ‖ψ‖ ^ 2
  --> f4 : ‖mps L n A‖ ≤ (1 + 1.25 * η) * ‖ψ‖
  --> f3 : |(E * L - e) * (‖mps L n A‖ ^ 2 - ‖ψ‖ ^ 2)| ≤ |E * L - e| * (3 * η * ‖ψ‖ ^ 2)
  refine ⟨J, hJ, ψ, hψ, norm_pos_iff.1 (by linarith only [f0]), ?_, fun χ h1 h2 => ?_⟩
  --> ⊢ (E * L - e') * fip ψ ψ ≤ fip ψ ((ham L n disp J) ψ)
  · rw [fip_self_eq_norm_sq]
    --> ⊢ (E * L - e') * ‖ψ‖ ^ 2 ≤ fip ψ ((ham L n disp J) ψ)
    linear_combination neg_le_of_abs_le e2 + h + neg_le_of_abs_le f3 + ε₂ * f1 + (ε₁ ^ 2 + η) * f2 + ‖ψ‖ ^ 2 * he
  --> χ : Fock (ZMod n);  h1 : IsSym χ;  h2 : MvPolynomial.coeff 0 χ = 0
  have g1 := Real.sqrt_le_sqrt (kin_mono χ L hw)
  --> g1 : √(fip χ ((kin L n disp) χ)) ≤ √(fip χ ((kin L n fun u => r ^ 2 * w u) χ))
  rw [kin_const_mul, LinearMap.smul_apply, fip_smul_right, Real.sqrt_mul (sq_nonneg _), Real.sqrt_sq hr] at g1
  --> g1 : √(fip χ ((kin L n disp) χ)) ≤ r * √(fip χ ((kin L n w) χ))
  rw [show fip χ (ham L n disp J ψ) - E * L * fip χ ψ = fip χ (ham L n disp J ψ - hmps L n K H A) +
    fip χ (hmps L n K H A - (E * L) • mps L n A) - E * L * fip χ (ψ - mps L n A) by
      simp only [fip_sub_right, fip_smul_right]; ring, ← norm_eq_sqrt_fip, ← norm_eq_sqrt_fip]
  --> ⊢ |fip χ ((ham L n disp J) ψ - hmps L n K H A) + fip χ (hmps L n K H A - (E * L) • mps L n A) - E * L * fip χ (ψ - mps L n A)| ≤ (a₁' * √(fip χ ((kin L n w) χ)) + a₂' * ‖χ‖) * ‖ψ‖
  grw [abs_sub, abs_add_le, e3, hχ χ h1 h2, abs_mul, abs_fip_le, e1, g1, f4, ← ha₁, ← ha₂]
  --> ⊢ ε₁ * (r * √(fip χ ((kin L n w) χ))) + ε₂ * ‖χ‖ + (a₁ * √(fip χ ((kin L n w) χ)) + a₂ * ‖χ‖) * ((1 + 1.25 * η) * ‖ψ‖) + |E * L| * (‖χ‖ * η) ≤ ((a₁ * (1 + 1.25 * η) + 1.25 * (r * ε₁)) * √(fip χ ((kin L n w) χ)) + (a₂ * (1 + 1.25 * η) + 1.25 * (ε₂ + |E * L| * η)) * ‖χ‖) * ‖ψ‖
  linear_combination (ε₁ * r * √(fip χ (kin L n w χ)) + (ε₂ + |E * L| * η) * ‖χ‖) * f0

end Phi.Mpo
end

section -- Mpo.Api
namespace Phi.Mpo
open scoped FockNorm

variable {D κ : Type} [Fintype D] [DecidableEq D] [Fintype κ] [DecidableEq κ] {H : CMpo κ} {A : Ten D D} {L ε₁ ε₂ : ℝ}

theorem approx_fine (h : Facts_Ker_Num) (hL : 60 ≤ L) {c B₁ B₂ : ℝ} (hA : Regular L A c B₁ B₂) (h₀ : 0 ≤ ε₁)
    (h₁ : 1.1e-24 * (B₁ ^ 2 / (c ^ 2 - 1) + L * B₂ ^ 2) < ε₁ ^ 2)
    (h₂ : 0.45 * ((c ^ 2) ^ 2 + 4 * c ^ 2 + 11) / Real.log (c ^ 2) ^ 2 * (3e-21 * √L) * B₁ < ε₂) :
    Approx L fineMpo A ε₁ ε₂ :=
  (represents_fine (by linarith) (by norm_num) (fun _ hm => ⟨one_lt_kinS h hm, kinW_pos h hm⟩)
    (fun _ hu => ⟨abs_disp_sub_dispM h hu, dispM_le h hu⟩) (norm_potPoly_sub_mpoPoly h hL)).approx (by linarith) hA
    (by norm_num) h₀ (lt_of_eq_of_lt (by norm_num) h₁) h₂

theorem Approx.hasTrial (hA : Approx L H A ε₁ ε₂) (h₂ : 0 ≤ ε₂) {E E' : ℝ} (hE : E * L + 1.25 * (ε₁ ^ 2 + ε₂) < E' * L)
    (h : ForLarge fun n _ => ∃ K : ℕ, 60 ≤ L / n * K ∧ K < n ∧ 0.9 ≤ ‖mps L n A‖ ∧
      fip (mps L n A) (hmps L n K H A) ≤ E * L * ‖mps L n A‖ ^ 2) : HasTrial L E' :=
  hasTrial_of_approx hA h₂ hE h

theorem Approx.hasResidual (hA : Approx L H A ε₁ ε₂) {E e e' a₁ a₁' a₂ a₂' r : ℝ} {w : ℝ → ℝ} (h₁ : 0 ≤ ε₁) (h₂ : 0 ≤ ε₂)
    (h₃ : 0 ≤ a₁) (h₄ : 0 ≤ a₂) (hr : 0 ≤ r) (hw : ∀ u, 0 ≤ u → disp u ≤ r ^ 2 * w u)
    (he : e + 1.25 * (ε₁ ^ 2 + ε₂) < e') (ha₁ : a₁ + 1.25 * (r * ε₁) < a₁') (ha₂ : a₂ + 1.25 * ε₂ < a₂')
    (h : ForLarge fun n _ => ∃ K : ℕ, 60 ≤ L / n * K ∧ K < n ∧ 0.9 ≤ ‖mps L n A‖ ∧
      (E * L - e) * ‖mps L n A‖ ^ 2 ≤ fip (mps L n A) (hmps L n K H A) ∧
      ∀ χ, IsSym χ → MvPolynomial.coeff 0 χ = 0 →
        |fip χ (hmps L n K H A - (E * L) • mps L n A)| ≤ (a₁ * √(fip χ (kin L n w χ)) + a₂ * ‖χ‖) * ‖mps L n A‖) :
    Fock.HasResidual L E w e' a₁' a₂' :=
  hasResidual_of_approx hA h₁ h₂ h₃ h₄ hr hw he ha₁ ha₂ h

end Phi.Mpo
end

section -- Sk.Mirror
/-! Reflection takes `coMpo` on `A` to `mir` on `adj A`. -/

namespace Phi.Sk
open Matrix Mpo St Numerics Fock
open MvPolynomial (rename)
open scoped Kronecker
noncomputable section

variable {n K : ℕ} {L : ℝ} {D M M' : Type}

def rev : Word →ₗ[ℝ] Word := wlift (word ·.reverse)

theorem rev_mul (p q : Word) : rev (p * q) = rev q * rev p := by
  induction p using word_ind with
  --> u : List ℕ  ⊢ rev (word u * q) = rev q * rev (word u)
  | word u => induction q using word_ind with
    --> v : List ℕ  ⊢ rev (word u * word v) = rev (word v) * rev (word u)
    | word v => simp [rev, ← word_append]
    | _ => simp [mul_add, add_mul, *]
  | _ => simp [mul_add, add_mul, *]

theorem rev_ket (j) : rev (ket j) = ket j := wlift_word ..

theorem neg_emb : ∀ (w : List ℕ) (x : ZMod n), rename Neg.neg (emb x (word w.reverse)) = emb (1 - w.length - x : ZMod n) (word w)
  | [], _ => by simp
  | j :: w, x => by
    --> ⊢ (rename Neg.neg) ((emb x) (word (j :: w).reverse)) = (emb (1 - ↑(j :: w).length - x)) (word (j :: w))
    rw [List.reverse_cons, word_append, emb_mul x (.word _ rfl), map_mul, neg_emb, ← ket, word_cons, emb_ket_mul]
    --> ⊢ (emb (1 - ↑w.length - x)) (word w) * (rename Neg.neg) ((emb (x + ↑w.reverse.length)) (ket j)) = MvPolynomial.X (1 - ↑(j :: w).length - x) ^ j * (emb (1 - ↑(j :: w).length - x + 1)) (word w)
    simp; /-> ⊢ (emb (1 - ↑w.length - x)) (word w) * MvPolynomial.X (-↑w.length + -x) ^ j = MvPolynomial.X (-↑w.length - x) ^ j * (emb (-↑w.length - x + 1)) (word w) -/ ring_nf

def mrev (P : Matrix D M Word) : Matrix M D Word := (P.map rev)ᵀ

theorem mrev_mul [Fintype M] (P : Matrix D M Word) (Q : Matrix M M' Word) : mrev (P * Q) = mrev Q * mrev P :=
  ext fun _ _ => by simp [mrev, mul_apply, rev_mul]

theorem mrev_dten (a) (T : Ten D M) : mrev (dten a T) = dten a (adj T) := ext fun _ _ => by simp [mrev, dten, adj, rev_ket]

variable [NeZero n] [Fintype D] [DecidableEq D] [Fintype M] [DecidableEq M] [Fintype M'] [DecidableEq M']

theorem mrev_pow (a) (T : Ten D D) : ∀ k : ℕ, mrev (uten a T ^ k) = uten a (adj T) ^ k
  | 0 => by simp [mrev, Matrix.map_one rev (map_zero _) (word_nil ▸ wlift_word ..)]
  | k + 1 => by
    --> ⊢ mrev (uten a T ^ (k + 1)) = uten a (adj T) ^ (k + 1)
    rw [pow_succ, mrev_mul, mrev_pow, pow_succ']
    --> ⊢ mrev (uten a T) * uten a (adj T) ^ k = uten a (adj T) * uten a (adj T) ^ k
    exact congrArg (· * _) (ext fun _ _ => by simp [mrev, uten, dten, adj, rev_ket, one_apply, eq_comm, -ite_smul])

omit [DecidableEq D] in
theorem neg_cyc (P : Matrix D D Word) : cyc n (trace P) = rename Neg.neg (cyc n (trace (mrev P))) := by
  rw [show trace (mrev P) = rev (trace P) from (map_sum rev P.diag _).symm]
  --> ⊢ (cyc n) P.trace = (rename Neg.neg) ((cyc n) (rev P.trace))
  induction trace P using word_ind with
  --> w : List ℕ  ⊢ (cyc n) (word w) = (rename Neg.neg) ((cyc n) (rev (word w)))
  | word w => simp only [cyc_apply, map_sum, rev, wlift_word, neg_emb]; /-> ⊢ ∑ x, (emb x) (word w) = ∑ x, (emb (1 - ↑w.length - x)) (word w) -/ exact (Equiv.sum_comp (.subLeft _) _).symm
  | _ => simp only [map_add, map_smul]; congr 1

def sites (L : ℝ) (n K : ℕ) [NeZero n] (H : CMpo M) (E : ℝ) (A : Ten D D) :=
  oneSite L n (-E • 1, H.w0 • A.2) A + twoSite L n K (H.start A) (H.mid A) (H.stop A) A

def flip (H : CMpo M) : CMpo M := ⟨H.w0, H.s, H.rp, H.rm, H.lp, H.lm, H.Wpᵀ, H.Wmᵀ⟩

theorem sites_flip (hK : K < n) (H : CMpo M) (E) (A : Ten D D) : sites L n K H E A = rename Neg.neg (sites L n K (flip H) E (adj A)) := by
  have h : adj (H.start A) = (flip H).stop (adj A) ∧ adj (H.mid A) = (flip H).mid (adj A) ∧ adj (H.stop A) = (flip H).start (adj A) ∧
      adj (-E • 1, H.w0 • A.2) = (-E • 1, (flip H).w0 • (adj A).2) := by
    have (v : M → ℝ) (X : Matrix D D ℝ) : (rowK v X)ᵀ = colK v Xᵀ ∧ (colK v X)ᵀ = rowK v Xᵀ := ⟨rfl, rfl⟩
    simp [adj, flip, CMpo.start, CMpo.mid, CMpo.stop, this, ← kroneckerMap_transpose]
  simp only [sites, oneSite, twoSite, map_add, map_sum]
  refine congr($(?_) + $(Finset.sum_congr rfl fun k hk => ?_)) <;> refine (neg_cyc _).trans (congrArg _ ?_) <;>
    simp only [mrev_mul, mrev_pow, mrev_dten, h]
  --> ⊢ (cyc n) (uten (L / ↑n) (adj A) ^ (n - 1) * (dten (L / ↑n)) (-E • 1, (flip H).w0 • (adj A).2)).trace = (cyc n) ((dten (L / ↑n)) (-E • 1, (flip H).w0 • (adj A).2) * uten (L / ↑n) (adj A) ^ (n - 1)).trace
  · exact cyc_trace_comm (MLen.uten.pow _) .dten (by omega)
  --> k : ℕ;  hk : k ∈ Finset.range K
  --> ⊢ (cyc n) (uten (L / ↑n) (adj A) ^ (n - 2 - k) * ((dten (L / ↑n)) ((flip H).start (adj A)) * (uten (L / ↑n) ((flip H).mid (adj A)) ^ k * (dten (L / ↑n)) ((flip H).stop (adj A))))).trace = (cyc n) ((dten (L / ↑n)) ((flip H).start (adj A)) * uten (L / ↑n) ((flip H).mid (adj A)) ^ k * (dten (L / ↑n)) ((flip H).stop (adj A)) * uten (L / ↑n) (adj A) ^ (n - 2 - k)).trace
  rw [cyc_trace_comm (MLen.uten.pow _) (.mul .dten ((MLen.uten.pow _).mul .dten)) (by simp at hk; /-> hk : k < K  ⊢ n - 2 - k + (1 + (k + 1)) = n -/ omega)]
  --> ⊢ (cyc n) (… * … * uten (L / ↑n) (adj A) ^ (n - 2 - k)).trace = …
  simp only [Matrix.mul_assoc]

structure Rebase (f : Matrix M M' ℝ) (H : CMpo M) (H' : CMpo M') : Prop where
  w0 : H.w0 = H'.w0
  l : H.lp ᵥ* f = H'.lp ∧ H.lm ᵥ* f = H'.lm
  r : H.rp = f *ᵥ H'.rp ∧ H.rm = f *ᵥ H'.rm
  W : diagonal H.s * f = f * diagonal H'.s ∧ H.Wp * f = f * H'.Wp ∧ H.Wm * f = f * H'.Wm

theorem Rebase.sites_eq {f H H'} (h : @Rebase M M' _ _ _ _ f H H') (E) (A : Ten D D) : sites L n K H E A = sites L n K H' E A := by
  let F : Matrix (M × D) (M' × D) Word := tens 1 (f ⊗ₖ 1)
  have h1 (a) : uten a (H.mid A) * F = F * uten a (H'.mid A) := by
    rw [← sub_eq_zero, uten_mul_sub]
    --> ⊢ (dten a) ((H.mid A).1 * kroneckerMap (fun x1 x2 => x1 * x2) f 1 - kroneckerMap (fun x1 x2 => x1 * x2) f 1 * (H'.mid A).1, (H.mid A).2 * kroneckerMap (fun x1 x2 => x1 * x2) f 1 - kroneckerMap (fun x1 x2 => x1 * x2) f 1 * (H'.mid A).2) = 0
    mat_simp [CMpo.mid, ← mul_kronecker_mul, h.W, sub_self, Prod.mk_zero_zero, map_zero]
  have h2 (a) (k : ℕ) : uten a (H.mid A) ^ k * F = F * uten a (H'.mid A) ^ k := by
    induction k with
    --> ⊢ uten a (H.mid A) ^ 0 * F = F * uten a (H'.mid A) ^ 0
    | zero => simp
    --> ih : uten a (H.mid A) ^ k * F = F * uten a (H'.mid A) ^ k
    --> ⊢ uten a (H.mid A) ^ (k + 1) * F = F * uten a (H'.mid A) ^ (k + 1)
    | succ k ih => rw [pow_succ, Matrix.mul_assoc, h1, ← Matrix.mul_assoc, ih, pow_succ, Matrix.mul_assoc]
  have h3 (v) (X : Matrix D D ℝ) : rowK v X * f ⊗ₖ (1 : Matrix D D ℝ) = rowK (v ᵥ* f) X := by
    ext; /-> i✝ : D;  j✝ : M' × D  ⊢ (rowK v X * kroneckerMap (fun x1 x2 => x1 * x2) f 1) i✝ j✝ = rowK (v ᵥ* f) X i✝ j✝ -/ simp [rowK, mul_apply, Fintype.sum_prod_type, one_apply, vecMul, dotProduct, Finset.sum_mul, mul_right_comm]
  have h4 (v) (X : Matrix D D ℝ) : f ⊗ₖ (1 : Matrix D D ℝ) * colK v X = colK (f *ᵥ v) X := by
    ext; /-> i✝ : M × D;  j✝ : D  ⊢ (kroneckerMap (fun x1 x2 => x1 * x2) f 1 * colK v X) i✝ j✝ = colK (f *ᵥ v) X i✝ j✝ -/ simp [colK, mul_apply, Fintype.sum_prod_type, one_apply, mulVec, dotProduct, Finset.sum_mul, mul_assoc]
  have h5 (a) : dten a (H'.start A) = dten a (H.start A) * F ∧ dten a (H.stop A) = F * dten a (H'.stop A) := by
    simp only [F, dten_mul_const, const_mul_dten, CMpo.start, CMpo.stop, h3, h4, h.l, h.r, and_self]
  simp only [sites, twoSite, h.w0, h5, Matrix.mul_assoc _ F, ← h2]
  --> ⊢ oneSite L n (-E • 1, H'.w0 • A.2) A + ∑ x ∈ Finset.range K, (cyc n) ((dten (L / ↑n)) (H.start A) * uten (L / ↑n) (H.mid A) ^ x * (F * (dten (L / ↑n)) (H'.stop A)) * uten (L / ↑n) A ^ (n - 2 - x)).trace = oneSite L n (-E • 1, H'.w0 • A.2) A + ∑ x ∈ Finset.range K, (cyc n) ((dten (L / ↑n)) (H.start A) * (uten (L / ↑n) (H.mid A) ^ x * F) * (dten (L / ↑n)) (H'.stop A) * uten (L / ↑n) A ^ (n - 2 - x)).trace
  simp only [Matrix.mul_assoc]

def modes : CoIdx ≃ Fin skK :=
  ((((finSumFinEquiv.sumCongr (.refl _)).trans finSumFinEquiv).sumCongr (.refl _)).trans finSumFinEquiv).trans (finCongr (by rw [skK_eq]; /-> ⊢ coK 1 + coK 1 + coK 2 + coK 3 = 2 * coK 1 + coK 2 + coK 3 -/ omega))

theorem modes_spec (m) : skSec (modes m) = m.elim (Sum.elim (Sum.elim (fun _ => 0) fun _ => 1) fun _ => 2) (fun _ => 3) ∧
    skPos (modes m) = m.elim (Sum.elim (Sum.elim Fin.val Fin.val) Fin.val) Fin.val := by
  have := skK_eq
  --> this : skK = 2 * coK 1 + coK 2 + coK 3
  rcases m with ((m | m) | m) | m <;> have := m.2 <;> simp [modes] <;> simp (disch := omega) only [skSec, skPos, if_pos, if_neg, true_and] <;> omega

def shear (m : CoIdx) : CoIdx → ℝ := Sum.elim (Sum.elim (Sum.elim 0 fun i => if m = .inl (.inl (.inl i)) then 1 else 0) 0) 0

theorem rebase : Rebase (of fun m n => (if modes.symm m = n then 1 else 0) - shear (modes.symm m) n) mir (flip coMpo) := by
  refine ⟨congrArg (coKin0 + ·) (Finset.sum_range _), ?_, ?_, ?_⟩ <;>
    simp only [funext_iff, ← Matrix.ext_iff, diagonal_mul, mul_diagonal, ← modes.forall_congr_right, ← forall_and] <;>
    simp only [vecMul, mulVec, dotProduct, mul_apply, ← modes.sum_comp, of_apply, Equiv.symm_apply_apply, mul_sub, sub_mul,
      Finset.sum_sub_distrib, mul_boole, boole_mul, Finset.sum_ite_eq, Finset.sum_ite_eq', Finset.mem_univ, if_true] <;>
    rintro (((m | m) | m) | m) <;> try rintro (((m' | m') | m') | m')
  --> m : Fin (coK 1)
  --> ⊢ mir.lp (modes (Sum.inl (Sum.inl (Sum.inl m)))) - ∑ x, mir.lp (modes x) * shear x (Sum.inl (Sum.inl (Sum.inl m))) = (flip coMpo).lp (Sum.inl (Sum.inl (Sum.inl m))) ∧ mir.lm (modes (Sum.inl (Sum.inl (Sum.inl m)))) - ∑ x, mir.lm (modes x) * shear x (Sum.inl (Sum.inl (Sum.inl m))) = (flip coMpo).lm (Sum.inl (Sum.inl (Sum.inl m)))
  all_goals
    simp only [shear, Sum.elim_inl, Sum.elim_inr, Pi.zero_apply, mul_zero, Finset.sum_const_zero, mul_boole, Finset.sum_ite_eq']
    try simp only [Fintype.sum_sum_type, Sum.elim_inl, Sum.elim_inr, Pi.zero_apply, zero_mul, Finset.sum_const_zero, boole_mul, Sum.inl.injEq,
      reduceCtorEq, if_false, Finset.sum_ite_eq]
    simp only [mir, skS, skW, of_apply, modes_spec, skSec_done, skSec_start, Sum.elim_inl, Sum.elim_inr, Nat.reduceMul, Nat.reduceAdd,
      Nat.reduceEqDiff, ↓reduceIte]
    dsimp only [flip, coMpo, CMpo.stack, coKinMpo, kinMpo, potMpo, xiMpo]
    simp +contextual [neg_div, ← one_add_one_eq_two]

theorem sites_mir (hK : K < n) (E) (A : Ten D D) (χ) : fip χ (sites L n K coMpo E A) = fip (rename Neg.neg χ) (sites L n K mir E (adj A)) := by
  rw [sites_flip hK, rebase.sites_eq, ← fip_rename neg_injective]
  --> ⊢ fip ((rename Neg.neg) χ) ((rename Neg.neg) ((rename Neg.neg) (sites L n K (flip coMpo) E (adj A)))) = fip ((rename Neg.neg) χ) (sites L n K (flip coMpo) E (adj A))
  simp

theorem kin_neg (w) (χ : Fock (ZMod n)) : fip (rename Neg.neg χ) (kin L n w (rename Neg.neg χ)) = fip χ (kin L n w χ) := by
  simp only [kin, fip_dGamma, gramF]
  --> ⊢ ∑ x, ∑ x_1, circ n (fun k => w (khat2 L n k)) x x_1 * fip ((MvPolynomial.pderiv x) ((rename Neg.neg) χ)) ((MvPolynomial.pderiv x_1) ((rename Neg.neg) χ)) = ∑ x, ∑ x_1, circ n (fun k => w (khat2 L n k)) x x_1 * fip ((MvPolynomial.pderiv x) χ) ((MvPolynomial.pderiv x_1) χ)
  refine (Fintype.sum_equiv (.neg _) _ _ fun i => Fintype.sum_equiv (.neg _) _ _ fun j => ?_).symm
  --> i j : ZMod n
  --> ⊢ circ n (fun k => w (khat2 L n k)) i j * fip ((MvPolynomial.pderiv i) χ) ((MvPolynomial.pderiv j) χ) = circ n (fun k => w (khat2 L n k)) ((Equiv.neg (ZMod n)) i) ((Equiv.neg (ZMod n)) j) * fip ((MvPolynomial.pderiv ((Equiv.neg (ZMod n)) i)) ((rename Neg.neg) χ)) ((MvPolynomial.pderiv ((Equiv.neg (ZMod n)) j)) ((rename Neg.neg) χ))
  simp only [Equiv.neg_apply, MvPolynomial.pderiv_rename neg_injective, fip_rename neg_injective, ← Gauss.circ_shift (-i) (-j) (i + j)]
  --> ⊢ … = circ n (fun k => w (khat2 L n k)) (-i + (i + j)) (-j + (i + j)) * fip ((MvPolynomial.pderiv i) χ) ((MvPolynomial.pderiv j) χ)
  nth_rw 1 [← Gauss.circ_transpose]
  --> ⊢ (circ n fun k => w (khat2 L n k))ᵀ i j * … = …
  simp [-Gauss.circ_transpose]

end
end Phi.Sk
end

section -- Sk.Circle
/-! From `LineBound` to `Upper`. -/

namespace Phi.Sk
open Matrix Mpo St Numerics Fock En
open scoped FockNorm

theorem add_sq_le {a b : ℝ} (ha : 0 < a) (hb : 0 < b) (x y : ℝ) : (x + y) ^ 2 / (a + b) ≤ x ^ 2 / a + y ^ 2 / b :=
  (le_add_of_nonneg_right (b := (b * x - a * y) ^ 2 / (a * b * (a + b))) (by positivity)).trans_eq (by field)

theorem gap_le {A g L K Δ c₀ c₁ q : ℝ} (e₁ e₂ ρ₁ ρ₂ : ℝ) (h : 0 < A ∧ 0 < g ∧ 0 < L ∧ 0 < Δ ∧ 0 < c₀ ∧ 0 < c₁ ∧ 0 < q) (h₁ : A ^ 2 * g < K)
    (h₂ : A ^ 2 * (1 / c₀ + L / c₁) < Δ * K) : (e₁ + A * √(g * q)) ^ 2 + (e₂ + A * (ρ₁ + √L * ρ₂)) ^ 2 / Δ ≤
      K * (q + c₀ * ρ₁ ^ 2 + c₁ * ρ₂ ^ 2 + e₁ ^ 2 / (K - A ^ 2 * g) + e₂ ^ 2 / (Δ * K - A ^ 2 * (1 / c₀ + L / c₁))) := by
  obtain ⟨hA, hg, hL, hΔ, h0, h1, hq⟩ := h
  --> hA : 0 < A;  hg : 0 < g;  hL : 0 < L;  hΔ : 0 < Δ;  h0 : 0 < c₀;  h1 : 0 < c₁;  hq : 0 < q
  have hK : 0 < K := h₁.trans' (by positivity)
  have a := add_sq_le (sub_pos.2 h₁) (b := A ^ 2 * g) (by positivity) e₁ (A * √(g * q))
  --> a : (e₁ + A * √(g * q)) ^ 2 / (K - A ^ 2 * g + A ^ 2 * g) ≤ e₁ ^ 2 / (K - A ^ 2 * g) + (A * √(g * q)) ^ 2 / (A ^ 2 * g)
  have b := add_sq_le (sub_pos.2 h₂) (b := A ^ 2 * (1 / c₀ + L / c₁)) (by positivity) e₂ (A * (ρ₁ + √L * ρ₂))
  --> b : (e₂ + A * (ρ₁ + √L * ρ₂)) ^ 2 / (Δ * K - A ^ 2 * (1 / c₀ + L / c₁) + A ^ 2 * (1 / c₀ + L / c₁)) ≤ e₂ ^ 2 / (Δ * K - A ^ 2 * (1 / c₀ + L / c₁)) + (A * (ρ₁ + √L * ρ₂)) ^ 2 / (A ^ 2 * (1 / c₀ + L / c₁))
  rw [sub_add_cancel, div_le_iff₀ (by positivity), mul_pow A, mul_div_mul_left _ _ (by positivity)] at a b
  --> a : (e₁ + A * √(g * q)) ^ 2 ≤ (e₁ ^ 2 / (K - A ^ 2 * g) + √(g * q) ^ 2 / g) * K
  --> b : (e₂ + A * (ρ₁ + √L * ρ₂)) ^ 2 ≤ (… + (ρ₁ + √L * ρ₂) ^ 2 / (1 / c₀ + L / c₁)) * (Δ * K)
  grw [a, b, add_sq_le (a := 1 / c₀) (by positivity) (by positivity), mul_pow, Real.sq_sqrt hL.le, Real.sq_sqrt (by positivity)]
  --> ⊢ (e₁ ^ 2 / (K - A ^ 2 * g) + g * q / g) * K + (… + (ρ₁ ^ 2 / (1 / c₀) + L * ρ₂ ^ 2 / (L / c₁))) * (Δ * K) / Δ ≤ K * (q + c₀ * ρ₁ ^ 2 + c₁ * ρ₂ ^ 2 + e₁ ^ 2 / (K - A ^ 2 * g) + e₂ ^ 2 / (Δ * K - A ^ 2 * (1 / c₀ + L / c₁)))
  exact le_of_eq (by field)

theorem mixing_adj {D : Type} [Fintype D] [DecidableEq D] {A : Ten D D} {l r b η} (h : Mixing A l r b η) : Mixing (adj A) r l b η := fun C => by
  --> ⊢ |(kroneckerMap (fun x1 x2 => x1 * x2) C C * transfer (adj A) (adj A) b).trace - ip r l C C| ≤ η * ip r l C C
  rw [transfer_adj, ← trace_transpose_mul, transpose_transpose, ← kroneckerMap_transpose, ← ip_transpose]
  --> ⊢ |(kroneckerMap (fun x1 x2 => x1 * x2) Cᵀ Cᵀ * transfer A A b).trace - ip l r Cᵀ Cᵀ| ≤ η * ip l r Cᵀ Cᵀ
  exact h _

theorem norm_le_nq {n} {χ : Fock (ZMod n)} (h : IsSym χ) (h0 : MvPolynomial.coeff 0 χ = 0) {m} (hm : 0 ≤ m) :
    ‖χ‖ ≤ √(nq (fun k => 1 + m * (k - 2)) χ) :=
  Real.sqrt_le_sqrt (show fip χ χ ≤ _ by simpa [nq_add, nq_const_mul, nq_sub, nq_const] using mul_nonneg hm (sub_nonneg.2 (two_mul_le_nq h h0)))

theorem upper_of_line {x r E U K mom off B} (h : Cert x r) (hK : Facts_Ker_Num) (hS : Facts_En_Size) (hP : LpaFacts) (hD : Facts_Coarse_Data)
    (hM : Facts_Coarse_Med) (hC : Facts_Coarse_Num) (hG : Facts_Sk_Gap)
    (hq : ∃ q ρ₁ ρ₂, 0 ≤ q ∧ 0 ≤ ρ₁ ∧ 0 ≤ ρ₂ ∧ q + mjC 0 * ρ₁ ^ 2 + mjC 1 * ρ₂ ^ 2 ≤ U - 1e-40 ∧ ∀ q' ≥ q, letI A := ten x 1
      Ring.LineBound A (-E • 1, mir.w0 • A.2) (mir.start A) (mir.mid A) (mir.stop A) (r 0) (r 1) (coKern hD) mjB skEll mjTheta skEps q' ρ₁ ρ₂)
    (hg : ip (r 1) (r 0) (comm (ten x 0)) (comm (ten x 0)) ≤ 0.016)
    (hm : kinE (ten x 0) (r 1) (r 0) (coMom0 0) (coMom 0) ≤ mom) (ho : |E - (1e-23 - B)| = off) (h₁ : skG < K) (h₂ : skH < coDelta * K)
    (h₃ : 2 * skGap K U mom off < coDelta) (h₄ : skGap K U mom off ≤ skL * (lineE (ten x 0) (r 1) (r 0) - 2.8e-19 - (1e-23 - B)))
    (h₅ : lineE (ten x 0) (r 1) (r 0) ≤ -0.00271) (hB : 0.0027852551 ≤ B ∧ B ≤ 1) : Upper B := by
  obtain ⟨⟨a1, a2, a3, a4, a5, a6, a7, a8⟩, ⟨b1, b2, b3, b4, b5, b6, b7, b8⟩, ⟨c1, c2, c3, c4⟩, c5, -⟩ := hG
  --> a1 : 182 ≤ skL;  a2 : skL ≤ 400;  a3 : 1 < stW;  a4 : 1.5 ≤ stTilt 1;  a5 : stTilt 1 ≤ 2
  --> a6 : skTilt < 15;  a7 : skTilt < skB1 ^ 2;  a8 : 1.0001 * 16e-3 < skB2 ^ 2;  b1 : 60 ≤ skEll
  --> b2 : mjB ≤ skEll;  b3 : mjB + 25 ≤ skL;  b4 : 0 ≤ stMix;  b5 : 0 ≤ mjB;  b6 : 0 ≤ mjTheta
  --> b7 : 0 < skLoss;  b8 : 1 ≤ skC;  c1 : mjTheta ^ 2 * coSymb 0 ≤ 4 * skLoss ^ 2 * coC0
  --> c2 : 1e-4 * skL < (skC ^ 2 - 1) * skRoom;  c3 : 0 < mjC 0;  c4 : 0 < mjC 1
  --> c5 : (coDelta - 2 * coMu) / skL - 2785255e-9 < -lpa_u
  obtain ⟨q, ρ₁, ρ₂, q0, r1, r2, hU, hq⟩ := hq
  --> q ρ₁ ρ₂ : ℝ;  q0 : 0 ≤ q;  r1 : 0 ≤ ρ₁;  r2 : 0 ≤ ρ₂
  --> hU : q + mjC 0 * ρ₁ ^ 2 + mjC 1 * ρ₂ ^ 2 ≤ U - 1e-40
  --> hq : ∀ q' ≥ q, Ring.LineBound (ten x 1) (-E • 1, mir.w0 • (ten x 1).2) (mir.start (ten x 1)) (mir.mid (ten x 1)) (mir.stop (ten x 1)) (r 0) (r 1) (coKern hD) mjB skEll mjTheta skEps q' ρ₁ ρ₂
  have hs := setup h hK hS a1 a3 (a4.trans' (by norm_num)) a6 (hg.trans (by norm_num))
  --> hs : Setup skL (ten x 0) (r 1) (r 0)
  have hL := hs.pos
  --> hL : 0 < skL
  have hΔ := coDelta_pos hD
  --> hΔ : 0 < coDelta
  have hμ := (div_pos (coMu_pos hD) hΔ).le
  --> hμ : 0 ≤ coMu / coDelta
  have hc := zero_lt_one.trans_le b8
  --> hc : 0 < skC
  have q1 : 0 < q + 1e-40 := by positivity
  have q2 : q + 1e-40 ≤ U := by linear_combination hU + ρ₁ ^ 2 * c3.le + ρ₂ ^ 2 * c4.le
  have hρ := Real.sq_sqrt (a4.trans' (by norm_num))
  --> hρ : √(stTilt 1) ^ 2 = stTilt 1
  have reg := h.regular 1 a3 (L := skL) (by linarith only [a1, h.crude.2.2.2.2.2.2]) (Real.lt_sqrt_of_sq_lt (by linarith only [a4])) hρ.le
    (by unfold skB1; positivity) (Nat.ofNat_nonneg 400) a7 (by linarith only [h.crude.2.2.2.2.2.1])
  --> reg : Regular skL (ten x 0) (√(stTilt 1)) skB1 (OfNat.ofNat 400)
  replace reg := regular_of_comm (B₂ := skB2) h reg (by linarith only [a1]) (by norm_num [skB2]) (a8.trans_le' (by gcongr))
  --> reg : Regular skL (ten x 0) (√(stTilt 1)) skB1 skB2
  have mix := mixing_adj (h.mixing _ le_rfl)
  --> mix : Mixing (adj (ten x 0)) (r 0) (r 1) stMix (1e-4 * Real.exp (-stGamma * (stMix - stMix)))
  rw [adj_ten h, sub_self, mul_zero, Real.exp_zero, mul_one] at mix
  --> mix : Mixing (ten x 1) (r 0) (r 1) stMix 1e-4
  have symb (u) : (coKern hD).symb u = coSymb u := by rw [coSymb, Finset.sum_range]; /-> ⊢ (coKern hD).symb u = coC0 + ∑ i, 2 * coLam ↑i * coC ↑i / (coLam ↑i ^ 2 + u) -/ rfl
  have ring := Ring.residual_bound (J := 22) (h.stat 1 one_lt_two) mix (hq (q + 1e-40) (by norm_num)) (fun _ => one_le_coWeight_mul hD hC)
    (symb 0 ▸ c1) c2 (by unfold skEll; linarith only [a2]) b2 b3 a2
    ⟨b4, b5, by norm_num, by norm_num, b6, b7, by norm_num [skEps, Real.exp_pos], q1, r1, r2, b8, by norm_num⟩
  --> ring : ForLarge fun n x_1 => ∀ (χ : Fock (ZMod n)), ∃ K, skEll ≤ skL / ↑n * ↑K ∧ K < n ∧ fip χ (oneSite skL n (-E • 1, mir.w0 • (ten x 1).2) (ten x 1) + twoSite skL n K (mir.start (ten x 1)) (mir.mid (ten x 1)) (mir.stop (ten x 1)) (ten x 1)) ≤ skC * √skL * (√(1.0001 * (1 + skLoss) * (q + 1e-40)) * √(fip χ ((kin skL n coWeight) χ)) + (ρ₁ + √skL * ρ₂ + 22 * skEps + mjTheta * √((q + 1e-40) / (coKern hD).c0)) * ‖χ‖)
  refine hs.upper (L := lpa_L) hP h₅ (hs.hasFloor (E := E) (w := coWeight) (a₁ := skE1 mom + skC * √skL * √(1.0001 * (1 + skLoss) * (q + 1e-40)))
    (a₂ := skE2 U off + skC * √skL * (ρ₁ + √skL * ρ₂) - 1.01 * off * skL)
    (softFloor_of_softBound (a1.trans' (by norm_num)) isSoft_softW (lpa_soft hP) c5) ?_
    (fun u hu => ⟨(coWeight_pos hD hC hu).le, by unfold coWeight; linarith only⟩) hμ (mul_div_cancel₀ _ hΔ.ne').le hΔ ?_ ?_ h₃ h₄
    (abs_le.2 ⟨by linarith only [hB.2], by linarith only [hB.1]⟩))
  · have lt (x : ℝ) : x < x + 0.001 := by norm_num
    filter_upwards [of_forLarge ring, of_forLarge (norm_potPoly_causal hK hL), residual_le coMpo (ten x 0) E, hs.norm_sq, tilted_le reg (lt _),
      kin_id_le reg (lt _), hs.kin_near (coMom0 0) (coMom 0), of_forLarge (coarse_close hD hM hC (L := skL) (T := (skB1 + 0.001) ^ 2)
        (G := skL * (skB2 + 0.001) ^ 2) (M := skL * (mom + (1e-40 * (1 + |coMom0 0|) + ∑ m ∈ .range kinM, |coMom 0 m| * enTiny m)))
        rfl b1 (a4.trans' (by norm_num)) a5)] with t e1 e2 e3 e4 e5 e6 e7 e8
    --> t : Cut skL
    --> e1 : ∀ (χ : Fock (ZMod t.n)), ∃ K, skEll ≤ skL / ↑t.n * ↑K ∧ K < t.n ∧ fip χ (oneSite skL t.n (-E • 1, mir.w0 • (ten x 1).2) (ten x 1) + twoSite skL t.n K (mir.start (ten x 1)) (mir.mid (ten x 1)) (mir.stop (ten x 1)) (ten x 1)) ≤ skC * √skL * (√(1.0001 * (1 + skLoss) * (q + 1e-40)) * √(fip χ ((kin skL t.n coWeight) χ)) + (ρ₁ + √skL * ρ₂ + 22 * skEps + mjTheta * √((q + 1e-40) / (coKern hD).c0)) * ‖χ‖)
    --> e2 : ∀ (K : ℕ), 60 ≤ skL / ↑t.n * ↑K → K ≤ t.n → ‖potPoly skL ((skL / ↑t.n) • Ker.rootM (skL / ↑t.n) t.n) - mpoPoly (skL / ↑t.n) t.n K‖ ≤ 3e-21 * √skL
    --> e3 : ∀ K < t.n, ∀ (χ p : Fock (ZMod t.n)), fip χ (p - (E * skL) • fullMps (ten x 0) t) ≤ fip χ (p - (coMpo.op t.b t.n K) (fullMps (ten x 0) t)) + fip χ (oneSite skL t.n (-E • 1, coMpo.w0 • (ten x 0).2) (ten x 0) + twoSite skL t.n K (coMpo.start (ten x 0)) (coMpo.mid (ten x 0)) (coMpo.stop (ten x 0)) (ten x 0)) + ‖χ‖ * 1e-20
    --> e4 : |‖fullMps (ten x 0) t‖ ^ 2 - 1| ≤ 1e-40
    --> e5 : ‖(funN fun x => √(stTilt 1) ^ x) (fullMps (ten x 0) t)‖ ≤ skB1 + 1e-3
    --> e6 : fip (fullMps (ten x 0) t) ((kin skL t.n id) (fullMps (ten x 0) t)) ≤ skL * (skB2 + 1e-3) ^ 2
    --> e7 : |fip (fullMps (ten x 0) t) ((kin skL t.n (kinSymb (coMom0 0) (coMom 0))) (fullMps (ten x 0) t)) - skL * kinE (ten x 0) (r 1) (r 0) (coMom0 0) (coMom 0)| ≤ skL * (1e-40 * (1 + |coMom0 0|) + ∑ m ∈ Finset.range kinM, |coMom 0 m| * enTiny m)
    --> ⊢ (long)
    refine ⟨_, isRoot_causal hL _, e2 _ (by rw [div_mul_cancel₀ _ (NeZero.ne _)]; linarith only [a1]) le_rfl, fun χ hχ h0 => ?_⟩
    --> χ : Fock (ZMod t.n);  hχ : IsSym χ;  h0 : MvPolynomial.coeff 0 χ = 0
    --> ⊢ fip χ ((ham skL t.n disp ((skL / ↑t.n) • Ker.rootM (skL / ↑t.n) t.n)) (fullMps (ten x 0) t) - (E * skL) • fullMps (ten x 0) t) ≤ (skE1 mom + skC * √skL * √(1.0001 * (1 + skLoss) * (q + 1e-40))) * √(fip χ ((kin skL t.n coWeight) χ)) + (skE2 U off + skC * √skL * (ρ₁ + √skL * ρ₂) - 1.01 * off * skL) * √(nq (fun k => 1 + coMu / coDelta * (↑k - 2)) χ)
    obtain ⟨k, k1, k2, e1⟩ := e1 (MvPolynomial.rename Neg.neg χ)
    --> k : ℕ;  k1 : skEll ≤ skL / ↑t.n * ↑k;  k2 : k < t.n
    --> e1 : fip ((MvPolynomial.rename Neg.neg) χ) (… + twoSite skL t.n k (mir.start (ten x 1)) (mir.mid (ten x 1)) (mir.stop (ten x 1)) (ten x 1)) ≤ skC * √skL * (… * √(fip ((MvPolynomial.rename Neg.neg) χ) ((kin skL t.n coWeight) ((MvPolynomial.rename Neg.neg) χ))) + … * ‖(MvPolynomial.rename Neg.neg) χ‖)
    rw [kin_neg, norm_rename neg_injective] at e1
    --> e1 : … ≤ skC * √skL * (… * √(fip χ ((kin skL t.n coWeight) χ)) + … * ‖χ‖)
    replace e1 := (sites_mir k2 E (ten x 0) χ).trans_le (adj_ten h ▸ e1)
    --> e1 : fip χ (sites skL t.n k coMpo E (ten x 0)) ≤ …
    replace e8 := le_of_abs_le (e8 k _ _ χ k1 k2 t.vol (hs.isSym t) (by linarith only [neg_le_of_abs_le e4]) (by
      --> ⊢ nq (fun x => stTilt 1 ^ x) (fullMps (ten x 0) t) ≤ (skB1 + 1e-3) ^ 2
      grw [← e5, ← fip_self_eq_norm_sq, fip_funN_self]; simp only [pow_right_comm _ _ 2, hρ, le_rfl]) e6
      ((sub_le_iff_le_add'.1 (le_of_abs_le e7)).trans (by grw [hm, ← mul_add])) hχ h0)
    have : 0 < skEps := by norm_num [skEps, Real.exp_pos]
    grw [e3 k k2 χ, e8, ← sites, e1, norm_le_nq hχ h0 hμ,
      show (q + 1e-40) / (coKern hD).c0 ≤ U / coC0 from div_le_div_of_nonneg_right q2 (coKern hD).c0_pos.le]
    exact le_of_eq (by unfold skE1 skE2; ring)
  --> ⊢ coDelta ≤ 2 * coMu + ((coDelta - 2 * coMu) / skL - 2785255e-9 - (1e-23 - B)) * skL
  · grw [← hB.1, show (1e-23 : ℝ) - 0.0027852551 ≤ -0.002785255 by norm_num]
    --> ⊢ coDelta ≤ 2 * coMu + ((coDelta - 2 * coMu) / skL - 2785255e-9 - -2785255e-9) * skL
    exact le_of_eq (by field)
  --> ⊢ (skE1 mom + skC * √skL * √(1.0001 * (1 + skLoss) * (q + 1e-40))) ^ 2 + (skE2 U off + skC * √skL * (ρ₁ + √skL * ρ₂) - 1.01 * off * skL + 1.01 * |E - (1e-23 - B)| * skL) ^ 2 / coDelta ≤ skGap K U mom off
  · have : 0 < K := h₁.trans' (by unfold skG; /-> ⊢ 0 < (skC * √skL) ^ 2 * (1.0001 * (1 + skLoss)) -/ positivity)
    rw [ho, sub_add_cancel]
    --> ⊢ … + (skE2 U off + skC * √skL * (ρ₁ + √skL * ρ₂)) ^ 2 / coDelta ≤ skGap K U mom off
    refine (gap_le _ _ _ _ ⟨by positivity, by positivity, hL, hΔ, c3, c4, q1⟩ h₁ h₂).trans ?_
    --> ⊢ K * (q + 1e-40 + mjC 0 * ρ₁ ^ 2 + mjC 1 * ρ₂ ^ 2 + skE1 mom ^ 2 / (K - (skC * √skL) ^ 2 * (1.0001 * (1 + skLoss))) + skE2 U off ^ 2 / (coDelta * K - (skC * √skL) ^ 2 * (1 / mjC 0 + skL / mjC 1))) ≤ skGap K U mom off
    unfold skGap skG skH
    --> ⊢ … ≤ K * (U + skE1 mom ^ 2 / (K - (skC * √skL) ^ 2 * (1.0001 * (1 + skLoss))) + skE2 U off ^ 2 / (coDelta * K - (skC * √skL) ^ 2 * (1 / mjC 0 + skL / mjC 1)))
    gcongr K * (?_ + _ + _)
    --> ⊢ q + 1e-40 + mjC 0 * ρ₁ ^ 2 + mjC 1 * ρ₂ ^ 2 ≤ U
    linarith only [hU]

end Phi.Sk
end

section -- Tm.Baseline
/-! Fallback bounds that need no trial state: Jensen, and the local potential on the `10 × 5` torus. -/

namespace Phi.Tm
open Real Filter Gauss

lemma baseline (h : Facts_Lpa_Num) : |value - 0.0018675| ≤ 0.0018675 := by
  refine abs_limsup_sub_le ((eventually_seed h).mono fun N S => ?_)
  --> N : ℕ;  S : Seed (1 / (↑N + 1)) (5 * (N + 1))
  --> ⊢ |min 1 (Problem.pressure (1 / (↑N + 1))) - 18675e-7| ≤ 18675e-7
  generalize 1 / (N + 1 : ℝ) = a at S
  --> a : ℝ;  S : Seed a (5 * (N + 1))  ⊢ |min 1 (Problem.pressure a) - 18675e-7| ≤ 18675e-7
  have : |Problem.pressure a - 0.0018675| ≤ 0.0018675 := by
    refine abs_limsup_sub_le ((eventually_ge_atTop (32 * (5 * (N + 1)))).mono fun k hk => ?_)
    --> k : ℕ;  hk : 32 * (5 * (N + 1)) ≤ k
    --> ⊢ |log (Problem.partition a (k + 1)) / (a * (↑k + 1)) ^ 2 - 18675e-7| ≤ 18675e-7
    replace hk : _ ≤ k + 1 := hk.trans k.le_succ
    --> hk : 32 * (5 * (N + 1)) ≤ k + 1
    have hg : (0 : ℝ) ≤ 1 / 4 := by norm_num
    have hv := vol_pos S.pos (k + 1) (k + 1)
    --> hv : 0 < a * ↑(k + 1) * (a * ↑(k + 1))
    have h0 : 0 ≤ press a (1 / 4) (latVar a (k + 1) (k + 1)) (k + 1) (k + 1) :=
      div_nonneg (log_torusZ_nonneg hv hg fun _ _ _ _ => (latSymb_pos ..).le) hv.le
    have h1 := S.small_le hk hk (1 / 4) (1 / 26) 0.00341 (by norm_num)
    --> h1 : press a (1 / 4) (latVar a (k + 1) (k + 1)) (2 * (5 * (N + 1))) (5 * (N + 1)) ≤ 341e-5
    have h2 := (isRP_potV S.pos hg (latVar a (k + 1) (k + 1))).anti (n := 2 * (5 * (N + 1))) (m := 5 * (N + 1))
      (n' := k + 1) (m' := k + 1) (by omega) (by omega) (by omega) (by omega)
    --> h2 : dens (potV a (1 / 4) (latVar a (k + 1) (k + 1))) (k + 1) (k + 1) ≤ dens (potV a (1 / 4) (latVar a (k + 1) (k + 1))) (2 * (5 * (N + 1))) (5 * (N + 1))
    rw [partition_eq S.pos, sq, ← Nat.cast_add_one, ← press]
    --> ⊢ |press a (1 / 4) (latVar a (k + 1) (k + 1)) (k + 1) (k + 1) - 18675e-7| ≤ 18675e-7
    simp only [S.press_eq hg] at h0 h1 ⊢
    --> h0 : 0 ≤ ↑(5 * (N + 1)) ^ 2 * (dens (potV a (1 / 4) (latVar a (k + 1) (k + 1))) (k + 1) (k + 1) - dens (potV a 0 0) (k + 1) (k + 1)) / 25
    --> h1 : ↑(5 * (N + 1)) ^ 2 * (dens (potV a (1 / 4) (latVar a (k + 1) (k + 1))) (2 * (5 * (N + 1))) (5 * (N + 1)) - dens (potV a 0 0) (2 * (5 * (N + 1))) (5 * (N + 1))) / 25 ≤ 341e-5
    --> ⊢ |↑(5 * (N + 1)) ^ 2 * (dens (potV a (1 / 4) (latVar a (k + 1) (k + 1))) (k + 1) (k + 1) - dens (potV a 0 0) (k + 1) (k + 1)) / 25 - 18675e-7| ≤ 18675e-7
    refine abs_le.2 ⟨?_, ?_⟩ <;>
      linarith only [h0, h1, S.free_le (k + 1) (k + 1), mul_le_mul_of_nonneg_left h2 (sq_nonneg ((5 * (N + 1) : ℕ) : ℝ))]
  rwa [min_eq_right (by linarith only [le_of_abs_le this])]

end Phi.Tm
end
```
